# Interface tension of the Ising model in three dimensions: bounds proved in Lean

## Problem

Spins ±1 in the cube [−n, n]³ of the cubic lattice have weight exp((3/5) Σ σ(x) σ(y)), summed over the bonds that touch the cube. Let Z₊(n) be the partition function when all spins outside the cube are plus. Let Z±(n) be the partition function when those outside are plus where their third coordinate is at least 0, and minus elsewhere. The number is the interface tension in units of the temperature: the limit of log(Z₊(n) / Z±(n)) / (2n + 1)².

## Result

The exact value is between 1.18121494022563584319892797828716 and 1.1812149402256358431989279784130993. The gap is 1.1e-28 of its size. This result is probabilistic: some of the numerical facts use random numbers, and the proof shows that the chance of a false bound passing is at most 10⁻⁹.

## The claim in Lean 4

```lean
import Mathlib

namespace Problem

noncomputable section

abbrev Site := Fin 3 → ℤ

def box (n : ℕ) : Finset Site := Fintype.piFinset fun _ => Finset.Icc (-(n : ℤ)) n

/-- In `box n` the minus spins are those in `S`. Outside it the spins are given by `outside`. -/
def spin (outside : Site → ℝ) (n : ℕ) (S : Finset Site) (x : Site) : ℝ :=
  if x ∈ box n then (if x ∈ S then -1 else 1) else outside x

/-- The sum of `σ x * σ y` over the bonds that touch `box n`. -/
def agreement (n : ℕ) (σ : Site → ℝ) : ℝ :=
  ∑ x ∈ box (n + 1), ∑ i : Fin 3,
    if x ∈ box n ∨ x + Pi.single i 1 ∈ box n then σ x * σ (x + Pi.single i 1) else 0

def partition (outside : Site → ℝ) (n : ℕ) : ℝ :=
  ∑ S ∈ (box n).powerset, Real.exp (3 / 5 * agreement n (spin outside n S))

def interfaceCost (n : ℕ) : ℝ :=
  Real.log (partition (fun _ => 1) n / partition (fun x => if 0 ≤ x 2 then 1 else -1) n)

end

end Problem

noncomputable def value : ℝ :=
  Filter.limsup (fun n : ℕ => Problem.interfaceCost n / (2 * (n : ℝ) + 1) ^ 2) Filter.atTop

def Lower (b : ℝ) : Prop := b ≤ value

def Upper (b : ℝ) : Prop := value ≤ b
```

## Numerical facts for the lower bound

The proof assumes some finite numerical facts, as the proposition `Facts`, with their definitions in the namespace `Numerics`. They were checked in ball arithmetic by a generated program, which isn't shown.

Some assertions are random. `Passes d` says that those hold for a draw `d` of independent uniform numbers, whose law is `Chance.law`. Of them, `Facts` says only that they hold with probability above 10⁻⁹.

## Proof for the lower bound

Comments that start with `-->` or `/->` are Lean's own output: what is new in the first goal and its hypotheses before the next tactic, apart from very long entries. In them, … is a subterm that hasn't changed since that goal or hypothesis was last shown.

```lean
attribute [-instance] Quantale.instMulRightMono Quantale.instMulLeftMono AddQuantale.instAddRightMono AddQuantale.instAddLeftMono IsOrderedMonoid.toIsOrderedCancelMonoid
section -- Cert.First


/-! Owner: helper3. This comes first in a hand-in. These instances would make the kernels replay étale algebras. -/

attribute [instance 1] Module.Flat.isTorsionFree instIsStablyFiniteRingOfOrzechProperty

/-- Goes to the back of Lean's queue of tasks a few times, so that the kernel keeps up. See tools/order.py. -/
elab "#pace" : command => do
  for _ in [:24] do IO.wait (← BaseIO.asTask (pure ()))

-- Shortcuts.
namespace Cert.Quick
instance : CharZero ℝ := inferInstance
instance : AddLeftMono ℝ := inferInstance
instance : AddLeftMono ℕ := inferInstance
instance : AddRightMono ℝ := inferInstance
instance : AddRightMono ℕ := inferInstance
instance : MulRightMono ℕ := inferInstance
instance : AddLeftStrictMono ℝ := inferInstance
instance : AddRightStrictMono ℝ := inferInstance
instance : AddRightReflectLE ℝ := inferInstance
instance : PosMulReflectLT ℝ := inferInstance
instance : OrderedSub ℝ := inferInstance
end Cert.Quick

-- tools/order.py applies these to the whole hand-in. They only save time.

end

section -- Alg.Model


/-! A two-dimensional nearest-neighbour model (frozen: ask lead before changing). -/
namespace Alg

/-- Site weight `w`, edge weight `K`, and the state `g` used as boundary condition. -/
structure Model (C : Type) where
  g : C
  w : C → ℝ
  K : C → C → ℝ

namespace Model
variable {C : Type} [Fintype C] [DecidableEq C] (M : Model C)

/-- The weight of a row of `L` sites with neighbour `l` before it and `g` after it. -/
def rowW : (L : ℕ) → C → (Fin L → C) → ℝ
  | 0, l, _ => M.K l M.g
  | L + 1, l, r => M.K l (r 0) * M.w (r 0) * rowW L (r 0) (Fin.tail r)

def Vm (L : ℕ) : Matrix (Fin L → C) (Fin L → C) ℝ := Matrix.of fun a b => ∏ y, M.K (a y) (b y)

def Dm (L : ℕ) : Matrix (Fin L → C) (Fin L → C) ℝ := Matrix.diagonal (M.rowW L M.g)

/-- `Zm L n a b`: partition function of `n` free rows of width `L` between the fixed rows `a` and `b`. -/
def Zm (L n : ℕ) : Matrix (Fin L → C) (Fin L → C) ℝ := M.Vm L * (M.Dm L * M.Vm L) ^ n

def Zg (L n : ℕ) : ℝ := M.Zm L n (fun _ => M.g) (fun _ => M.g)

/-- All that the algebraic part knows about the physics: `f` is the pressure, pinning a site costs at most
a factor `p`, and the transfer matrix of every strip has `λ₁ ≤ θ λ₀`. -/
structure Good (f θ p : ℝ) : Prop where
  w_pos : ∀ a, 0 < M.w a
  K_pos : ∀ a b, 0 < M.K a b
  K_gg : M.K M.g M.g = 1
  upper : ∀ L n : ℕ, M.Zg L n ≤ Real.exp (f * L * n)
  lower : ∀ L n : ℕ, Real.exp (f * (L + 1) * (n + 1)) * p ^ (L + n + 1) ≤ M.Zg L n
  gap : ∀ L : ℕ, ∃ c : ℝ, ∀ (n : ℕ) (a b : Fin L → C),
    |M.Zm L n a b * M.Zg L n - M.Zm L n a (fun _ => M.g) * M.Zm L n (fun _ => M.g) b| ≤ c * θ ^ n * M.Zg L n ^ 2

end Model

/-- A column of the slab: entry `i` is 1 if the spin at height `i - H` is flipped. -/
abbrev Col (H : ℕ) := Fin (2 * H) → Fin 2

/-- The column shifted up by one and padded with unflipped spins. -/
def colExt {H : ℕ} (σ : Col H) (i : ℕ) : Fin 2 := if h : 0 < i ∧ i - 1 < 2 * H then σ ⟨i - 1, h.2⟩ else 0

noncomputable def slabModel (pm : Bool) (H : ℕ) : Model (Col H) where
  g := fun _ => 0
  w := fun σ => ∏ i ∈ Finset.range (2 * H + 1),
    if colExt σ i = colExt σ (i + 1) then 1
    else if pm = true ∧ i = H then (Real.exp (-(6 / 5)))⁻¹ else Real.exp (-(6 / 5))
  K := fun σ τ => ∏ i, if σ i = τ i then 1 else Real.exp (-(6 / 5))

end Alg

end

section -- Alg.Norm


/-! Owner: helper2. Euclidean, Hilbert-Schmidt, operator and Schatten 4 norms of real matrices. -/
namespace Alg
open Finset Matrix

variable {ι κ μ : Type}

/-- A matrix as a vector. -/
def flat (X : Matrix ι κ ℝ) : ι × κ → ℝ := fun p => X p.1 p.2

variable [Fintype ι] [Fintype κ] [Fintype μ]

noncomputable def nrm (x : ι → ℝ) : ℝ := √(x ⬝ᵥ x)

/-- The Hilbert-Schmidt norm. -/
noncomputable def hs (X : Matrix ι κ ℝ) : ℝ := nrm (flat X)

/-- The Hilbert-Schmidt inner product. -/
def ip (X Y : Matrix ι κ ℝ) : ℝ := flat X ⬝ᵥ flat Y

/-- The operator norm of `X` is at most `c`. -/
def OpLe (X : Matrix ι κ ℝ) (c : ℝ) : Prop := 0 ≤ c ∧ ∀ x, nrm (X *ᵥ x) ≤ c * nrm x

/-- The Schatten 4 norm. -/
noncomputable def s4 (X : Matrix ι κ ℝ) : ℝ := √(hs (Xᵀ * X))

section
variable (x y : ι → ℝ)

end

section
variable (X Y : Matrix ι κ ℝ)

end

namespace OpLe
variable {X Y : Matrix ι κ ℝ} {c d : ℝ}

end OpLe

section
variable (X Y : Matrix ι κ ℝ)

end

end Alg

end

section -- Alg.Spec


/-! Owner: helper2. Symmetric matrices with an isolated top eigenvalue: Rayleigh, Temple, moments. -/
namespace Alg
open Finset Matrix

variable {ι : Type} [Fintype ι]

/-- At most one eigenvalue of `E` exceeds `g`. -/
def Gap (E : Matrix ι ι ℝ) (g : ℝ) : Prop := ∃ u : ι → ℝ, ∀ x, u ⬝ᵥ x = 0 → x ⬝ᵥ E *ᵥ x ≤ g * (x ⬝ᵥ x)

/-- The Rayleigh quotient. -/
noncomputable def ray (E : Matrix ι ι ℝ) (x : ι → ℝ) : ℝ := x ⬝ᵥ E *ᵥ x / (x ⬝ᵥ x)

/-- The relative residual. -/
noncomputable def res (E : Matrix ι ι ℝ) (x : ι → ℝ) : ℝ := nrm (E *ᵥ x - x) / nrm x

noncomputable def vari (E : Matrix ι ι ℝ) (x : ι → ℝ) : ℝ := E *ᵥ x ⬝ᵥ E *ᵥ x / (x ⬝ᵥ x) - ray E x ^ 2

variable {E : Matrix ι ι ℝ} {x y b : ι → ℝ} {e g r : ℝ}

variable [DecidableEq ι]

/-- An orthonormal eigenbasis. -/
structure Eig (E : Matrix ι ι ℝ) where
  l : ι → ℝ
  φ : ι → ι → ℝ
  symm : Eᵀ = E
  eig : ∀ i, E *ᵥ φ i = l i • φ i
  orth : ∀ i j, φ i ⬝ᵥ φ j = if i = j then 1 else 0
  dot : ∀ x y, x ⬝ᵥ y = ∑ i, (φ i ⬝ᵥ x) * (φ i ⬝ᵥ y)

namespace Eig
variable (S : Eig E)

end Eig

/-- `e` is an eigenvalue of `E`, and all the others are at most `g < e`. -/
def IsTop (E : Matrix ι ι ℝ) (e g : ℝ) : Prop := ∃ (S : Eig E) (i : ι), S.l i = e ∧ g < e ∧ ∀ j ≠ i, S.l j ≤ g

namespace IsTop
variable (h : IsTop E e g)
end IsTop

end Alg

end

section -- Alg.Defs



/-! Owner: helper2. The operators of a trial state. See ./docs/ALGEBRA.md.
`u` is the site weight divided by `λ`, `Q σ s` factors the edge weight, and a three-leg tensor is a family of matrices. -/
namespace Alg
open Finset Matrix
open scoped Kronecker

variable {C V W : Type}

/-- A three-leg tensor as a tall matrix. -/
def stk (X : C → Matrix V W ℝ) : Matrix (C × V) W ℝ := of fun p b => X p.1 p.2 b

variable [Fintype C] (u : C → ℝ) (Q : Matrix C C ℝ)

/-- `trf Q` goes from the bond basis to the spin basis. -/
def trf (X : C → Matrix V W ℝ) (σ : C) : Matrix V W ℝ := ∑ s, Q σ s • X s

def dyad (σ : C) : Matrix C C ℝ := u σ • vecMulVec (Q σ) (Q σ)

/-- `lift u Q N (s, a) (t, b) = ∑ σ, u σ * Q σ s * Q σ t * N σ a b`. -/
def lift (N : C → Matrix V V ℝ) : Matrix (C × V) (C × V) ℝ := ∑ σ, dyad u Q σ ⊗ₖ N σ

/-- The tensor of the state `T ψ`. -/
def grow (A : C → Matrix V V ℝ) : C → Matrix (C × V) (C × V) ℝ := trf Qᵀ fun σ => dyad u Q σ ⊗ₖ trf Q A σ

def pair (X : C → Matrix V V ℝ) (Y : C → Matrix W W ℝ) : Matrix (V × W) (V × W) ℝ := ∑ s, X s ⊗ₖ Y s

variable [Fintype V] [Fintype W]

def act (X : C → Matrix V V ℝ) (Y : C → Matrix W W ℝ) (G : Matrix V W ℝ) : Matrix V W ℝ := ∑ s, X s * G * Y s

def E0 (A : C → Matrix V V ℝ) (G : Matrix V V ℝ) : Matrix V V ℝ := ∑ s, A s * G * A s

def E1 (A v : C → Matrix V V ℝ) : C → Matrix V V ℝ := trf Qᵀ fun σ => u σ • (trf Q A σ * trf Q v σ * trf Q A σ)

/-- `P = CA`. -/
def PP (A : C → Matrix V V ℝ) (c : Matrix V V ℝ) : Matrix (C × V) V ℝ := stk fun s => c * A s

/-- `v = CAC`. -/
def vv (A : C → Matrix V V ℝ) (c : Matrix V V ℝ) (s : C) : Matrix V V ℝ := c * A s * c

/-- The enlarged corner `M`. -/
def corner (A : C → Matrix V V ℝ) (c : Matrix V V ℝ) : Matrix (C × V) (C × V) ℝ :=
  lift u Q fun σ => trf Q A σ * c * trf Q A σ

noncomputable def rho0 (A : C → Matrix V V ℝ) (G : Matrix V V ℝ) : ℝ := ip G (E0 A G) / ip G G

noncomputable def rho1 (A v : C → Matrix V V ℝ) : ℝ := ip (stk v) (stk (E1 u Q A v)) / ip (stk v) (stk v)

/-- Divide the site weight by `lam`. -/
noncomputable def Model.scale (M : Model C) (lam : ℝ) : Model C := { M with w := fun σ => M.w σ / lam }

end Alg

end

section -- Alg.Mps


/-! Owner: helper2. Matrix product states, and the moments of the transfer matrix in them. -/
namespace Alg
open Finset Matrix
open scoped Kronecker

variable {C V W : Type} [Fintype C] {X : C → Matrix V V ℝ} {Y : C → Matrix W W ℝ} {u : C → ℝ} {Q : Matrix C C ℝ}

/-- Each matrix of the family is symmetric. -/
def Symm (X : C → Matrix V V ℝ) : Prop := ∀ s, (X s)ᵀ = X s

/-- The tensor product of two vectors. -/
def tens (x : V → ℝ) (y : W → ℝ) : V × W → ℝ := fun p => x p.1 * y p.2

def tpow (Q : Matrix C C ℝ) (L : ℕ) : Matrix (Fin L → C) (Fin L → C) ℝ := of fun σ s => ∏ i, Q (σ i) (s i)

variable [Fintype V] [Fintype W]

variable [DecidableEq V] [DecidableEq W]

def prd (X : C → Matrix V V ℝ) : (L : ℕ) → (Fin L → C) → Matrix V V ℝ
  | 0, _ => 1
  | L + 1, s => X (s 0) * prd X L (Fin.tail s)

def mps (X : C → Matrix V V ℝ) (N : Matrix V V ℝ) (L : ℕ) (s : Fin L → C) : ℝ := (prd X L s * N).trace

/-- The norm of the periodic state of `X` grows at most like `c ^ L`. The best `c` is the OH norm `|||X|||`. -/
def Growth (X : C → Matrix V V ℝ) (c : ℝ) : Prop := 0 ≤ c ∧ ∃ K, ∀ L, nrm (mps X 1 (L + 1)) ≤ K * c ^ (L + 1)

variable [DecidableEq C]

/-- What is known a priori. -/
structure Apriori (M : Model C) (Q : Matrix C C ℝ) (f θ p : ℝ) : Prop where
  good : M.Good f θ p
  gram : ∀ a b, Q a ⬝ᵥ Q b = M.K a b
  θ_nonneg : 0 ≤ θ
  θ_lt : θ < 1
  p_pos : 0 < p

namespace Apriori
variable {M : Model C} {f θ p : ℝ} (h : Apriori M Q f θ p)
end Apriori

end Alg

end

section -- Alg.Dom


/-! Owner: helper2. If `±A` is below a diagonal tensor, then `±E_j` is below a direct sum of `j`-site strips. -/
namespace Alg
open Finset Matrix
open scoped Kronecker

variable {C V W : Type} [Fintype C] [Fintype V] [Fintype W]

/-- `±X ≤ D` as quadratic forms. -/
def AbsLe (X D : Matrix V V ℝ) : Prop := (D - X).PosSemidef ∧ (D + X).PosSemidef

namespace AbsLe
variable {X D : Matrix V V ℝ} {Y D' : Matrix W W ℝ}

end AbsLe

variable {X A : C → Matrix V V ℝ} {Y : C → Matrix W W ℝ} {R : V → C → ℝ} {R' : W → C → ℝ} {u : C → ℝ} {Q : Matrix C C ℝ}

/-- The quadratic forms of the strips of one and two sites with boundary weights `ρ` and `ρ'`. -/
def strip1 (u : C → ℝ) (Q : Matrix C C ℝ) (ρ ρ' z : C → ℝ) : ℝ := ∑ σ, ρ σ * u σ * ρ' σ * (Q σ ⬝ᵥ z) ^ 2

def strip2 (u : C → ℝ) (Q : Matrix C C ℝ) (ρ ρ' : C → ℝ) (z : C × C → ℝ) : ℝ :=
  ∑ r : C × C, ρ r.1 * u r.1 * (Q r.1 ⬝ᵥ Q r.2 * u r.2 * ρ' r.2) * (tens (Q r.1) (Q r.2) ⬝ᵥ z) ^ 2

section
variable {ι β : Type} [Fintype ι] [Fintype β] {E : Matrix V V ℝ} {F : β → (ι → ℝ) → ℝ} {g : ℝ}

end

/-- `±X s ≤ diagonal (R · s)` as quadratic forms, for each `s`. -/
def Dom (X : C → Matrix V V ℝ) (R : V → C → ℝ) : Prop := Symm X ∧ ∀ s x, |x ⬝ᵥ X s *ᵥ x| ≤ ∑ a, R a s * x a ^ 2

variable [DecidableEq V] [DecidableEq W]

def dgt (R : V → C → ℝ) (s : C) : Matrix V V ℝ := diagonal (R · s)

namespace Apriori
variable [DecidableEq C] {M : Model C} {f θ p : ℝ}

variable (h : Apriori M Q f θ p)
end Apriori

end Alg

end

section -- Alg.Scale


/-! Owner: helper2. Choosing the width of the strip. -/
namespace Alg

variable {δ γ q θ c Y : ℝ}

/-- The side conditions on the exponent `k`. `q` is `p λ`, `c` the squared overlap, and `Y` (about 1.4) is free. -/
def Exponent (θ q c Y k : ℝ) : Prop :=
  θ ≤ 0.4 ∧ 0.85 ≤ q ∧ 0.98 ≤ c ∧ 1.1 ≤ q * Y ∧ Y ≤ 1.7 ∧ 1 ≤ k ∧
    Real.log (Y * 1.0001) ≤ k * Real.log (q * Y * ((1 + θ) * c - θ * (q * Y)))

end Alg

end

section -- Alg.Modes


/-! Owner: helper2. The upper bound, one eigenvector at a time. -/
namespace Alg
open Finset Matrix

variable {ι : Type} [Fintype ι] [DecidableEq ι] {E : Matrix ι ι ℝ} {x y : ι → ℝ} {b : ι} {e g lo k K D N δ ε o : ℝ}

def Spike (E : Matrix ι ι ℝ) (b : ι) (g : ℝ) : Prop := ∀ x, |x ⬝ᵥ E *ᵥ x| ≤ g * (x ⬝ᵥ x) + 2 * x b ^ 2

/-- Everything is nearly normalised. -/
structure Tuned (E : Matrix ι ι ℝ) (x y : ι → ℝ) : Prop where
  n : 0.9995 ≤ x ⬝ᵥ x
  z : |x ⬝ᵥ E *ᵥ x - x ⬝ᵥ x| ≤ 1.1e-7
  r : nrm (E *ᵥ x - x) ^ 2 ≤ 1e-6
  n' : |y ⬝ᵥ y - x ⬝ᵥ x| ≤ 1e-6
  z' : |y ⬝ᵥ E *ᵥ y - x ⬝ᵥ x| ≤ 1e-6

def Mode0 (k g K D : ℝ) : Prop := 0 ≤ K ∧ 1 ≤ D ∧ (D + 1.0011 * (1 - g)) * (1.001 * k * g - 0.9989 * K * (1 - g)) ≤ D
def Mode1 (k g K D : ℝ) : Prop := 0 ≤ K ∧ 2 ≤ D ∧ K ≤ 1 ∧ D ≤ (D - 1.0011 * (1 + g)) * (0.9998 * k * (1 - g) + 0.9989 * K * (1 + g))
def Mode2 (g lo K D : ℝ) : Prop := 0 ≤ K ∧ 0 < D ∧ D ≤ (D - 1.0011 * (1 - g)) * (0.9989 * K * (1 - g)) ∧ D ≤ (D - 1.0011 * (1 + lo)) * (0.9989 * K * (1 + lo))

namespace Tuned
variable (T : Tuned E x y)
variable (h : IsTop E e g) (hg : g ≤ 0.7)
end Tuned

variable {C V : Type} [Fintype C] [DecidableEq C] [Fintype V] [DecidableEq V] {M : Model C} {Q : Matrix C C ℝ} {A : C → Matrix V V ℝ}
  {vac : V} {f θ p g₂ Y K₀ K₁ K₂ D₀ D₁ D₂ : ℝ}

/-- What is known about the three spectra. -/
structure Spikes (M : Model C) (Q : Matrix C C ℝ) (A : C → Matrix V V ℝ) (vac : V) (f θ p g g₂ : ℝ) : Prop extends Apriori M Q f θ p where
  symm : Symm A
  row : Q M.g = Pi.single M.g 1
  zero : Spike (pair A A) (vac, vac) g
  one : ∀ t, 1 ≤ t → Real.exp f ≤ t → Spike (pair (grow M.w Q A) A) ((M.g, vac), vac) (t * g)
  two : ∀ t, g₂ ≤ t → Real.exp f ^ 2 * g ≤ t → Spike (pair (grow M.w Q A) (grow M.w Q A)) ((M.g, vac), M.g, vac) t
  le : 1.0003 * g ≤ g₂

def Ranges (o g g₂ : ℝ) : Prop := 0 ≤ o ∧ 0.99 ≤ o ^ 2 ∧ 0 ≤ g ∧ g ≤ 0.5 ∧ g₂ ≤ 0.7

/-- The numerical side conditions. -/
def Modes (θ p g g₂ o Y k K₀ D₀ K₁ D₁ K₂ D₂ : ℝ) : Prop :=
  Exponent θ (0.9999 * p) (o ^ 2) Y k ∧ k ≤ 9 ∧ Mode0 k g K₀ D₀ ∧ Mode1 k (1.0001 * g + 2 * (1 - o ^ 2)) K₁ D₁ ∧ Mode2 g₂ (g₂ + 0.05) K₂ D₂

end Alg

end

section -- Alg.Gaps



/-! Owner: helper2. The gaps of `E_j`, using that the vacuum's row sums are nearly orthogonal to the others. -/
namespace Alg
open Finset Matrix

variable {C V W : Type} [Fintype C] [DecidableEq C] [Fintype V] [DecidableEq V] [DecidableEq W] {M : Model C} {Q Ψ : Matrix C C ℝ}
  {A : C → Matrix V V ℝ} {R : V → C → ℝ} {vac : V} {u O ρ ρ' : C → ℝ} {f θ p c κ n s g g₂ : ℝ}

def cap (g : ℝ) (P : Prop) [Decidable P] : ℝ := g + if P then 2 else 0

structure Split (R : V → C → ℝ) (vac : V) (O : C → ℝ) (c κ n : ℝ) : Prop where
  one : ∀ t, 1 ≤ O t
  nonneg : ∀ a, 0 ≤ R a
  big : nrm (O * R vac) ≤ c
  small : ∀ a ≠ vac, nrm (R a) ≤ κ
  tilt : ∀ a ≠ vac, nrm (O⁻¹ * R a) ≤ n

/-- The tensor `grow ρ` is dominated by `s • Ψ`. -/
def Under (u : C → ℝ) (Q Ψ : Matrix C C ℝ) (ρ : C → ℝ) (s : ℝ) : Prop := ∀ o z, strip1 u Q (Q *ᵥ ρ) (Q · o) z ≤ s * ∑ t, Ψ t o * z t ^ 2

end Alg

end

section -- Cert.Fam


/-! Owner: helper3. Families of matrices, multiplied pointwise. Both `E₀` and `E₁` have the form `op F B`. -/
namespace Cert
open Finset Matrix Alg

abbrev Fam (C V : Type) := C → Matrix V V ℝ

variable {C V : Type} [Fintype C] [DecidableEq C] [Fintype V] [DecidableEq V] (X Y : Fam C V) {F : Matrix C C ℝ} {B ν v w : Fam C V} {n κ : ℝ}

def tp : Fam C V := fun s => (X s)ᵀ
def const (c : Matrix V V ℝ) : Fam C V := fun _ => c
def dg (w : C → V → ℝ) : Fam C V := fun s => diagonal (w s)
noncomputable def size : ℝ := hs (stk X)
def tr : ℝ := ∑ s, (X s).trace
def op (F : Matrix C C ℝ) (B v : Fam C V) : Fam C V := trf Fᵀ (B * trf F v * B)

end Cert

end

section -- Cert.Block


/-! Owner: helper3. A family as one matrix, with a spin on each leg. -/
namespace Cert
open Finset Matrix Alg

variable {C V : Type} [Fintype C] [DecidableEq C] [Zero C] [Fintype V] [DecidableEq V] {X Y : Fam C V} {F G : Matrix C C ℝ} {α β γ δ : C → V → ℝ}
  {c d : Matrix V V ℝ} {p q : C × V}

def drop : Matrix C C ℝ := of fun _ s => if s = 0 then 1 else 0
def keep : Matrix C C ℝ := of fun σ s => if σ = 0 then drop σ s else 0
def only (c : Matrix V V ℝ) : Fam C V := fun s => if s = 0 then c else 0

def block (α : C → V → ℝ) (F : Matrix C C ℝ) (X : Fam C V) (G : Matrix C C ℝ) (β : C → V → ℝ) : Matrix (C × V) (C × V) ℝ :=
  of fun p q => α p.1 p.2 * β q.1 q.2 * ∑ σ, F σ p.1 * G σ q.1 * X σ p.2 q.2

end Cert

end

section -- Prog.Core


/-! Owner: helper1. The meaning of a recursive table. See docs/CHECKER.md. -/

namespace Prog

def psd (n : ℕ) (m : ℕ → ℕ → ℝ) : Prop := … (left out)

section
variable {α : Type} [OfNat α 0] (F : (ℕ → α) → ℕ → α)

/-- The table whose entry `k` is `F t k`, where `t` has the earlier entries and is 0 from `k` on. -/
def fix (k : ℕ) : α := F (fun j => if j < k then fix j else 0) k

theorem fix_eq (k : ℕ) : fix F k = F (fun j => if j < k then fix F j else 0) k := by rw [fix]

theorem fix_induct (P : ℕ → α → Prop) (h : ∀ (t : ℕ → α) k, (∀ j < k, P j (t j)) → P k (F t k)) (k : ℕ) : P k (fix F k) := by
  induction k using Nat.strong_induction_on with | _ k ih
  --> ih : ∀ m < k, P m (fix F m)
  rw [fix]
  --> ⊢ P k (F (fun j => if j < k then fix F j else 0) k)
  exact h _ k fun j hj => by simpa only [if_pos hj] using ih j hj

theorem fix_eq_of (f : ℕ → α) (h : ∀ (t : ℕ → α) k, (∀ j < k, t j = f j) → F t k = f k) (k : ℕ) : fix F k = f k :=
  fix_induct F (fun k x => x = f k) h k

theorem eq_fix (f : ℕ → α) (h : ∀ k, f k = F (fun j => if j < k then f j else 0) k) : f = fix F := funext fun k => by
  --> ⊢ f k = fix F k
  induction k using Nat.strong_induction_on with | _ k ih
  --> ih : ∀ m < k, f m = fix F m
  rw [fix, h k]
  --> ⊢ F (fun j => if j < k then f j else 0) k = F (fun j => if j < k then fix F j else 0) k
  exact congrArg (F · k) (funext fun j => ite_congr rfl (ih j) fun _ => rfl)

variable {F} in
/-- `rw [fix_step h.t_eq]` unfolds a stage's recursive table once. -/
theorem fix_step {f : ℕ → α} (h : ∀ k, f k = fix F k) (k : ℕ) : f k = F (fun j => if j < k then f j else 0) k := by
  rw [funext h, fix]

end
end Prog

end

section -- Prog.Lib

-- Generated by tools/prog.py Prog.Lib

noncomputable def Prog.«P2» («i» : ℕ) : ℕ := (((2 : ℕ) ^ «i»))

-- Left out here: 19 repetitive declarations (sum4, sum6, dot, …, Chains).



-- Generated by tools/prog.py Mpo.View

noncomputable def Prog.«two16» («x» : ℝ) : ℝ := ((Real.exp (((Real.log (2 : ℝ)) * «x») / (16 : ℝ))))

-- Left out here: 11 repetitive declarations (divUp, Factors, Ok, …, viewFan).

noncomputable def Prog.«wordMant» («w» : ℕ) : ℕ := ((((2 : ℕ) ^ (23 : ℕ)) + ((«w» / (2 : ℕ)) % ((2 : ℕ) ^ (23 : ℕ)))))

-- Left out here: 32 repetitive declarations (fanExp, normBound, fanTerm, …, Ok).

structure Prog.MergeSort : Type where
  «levels» : ℕ
  «Merge» : (ℕ → ℕ)
  «Sorted» : (ℕ → ℕ)

structure Prog.MergeSort.Ok (Self : Prog.MergeSort) («n» : ℕ) («Key» : (ℕ → ℕ)) : Prop where

structure Prog.Arrange : Type where
  «L» : ℕ
  «mirror» : (ℕ → ℕ)
  «order» : (ℕ → ℕ → ℕ)
  «Rank» : (ℕ → ℕ)
  «start» : (ℕ → ℕ → ℕ)
  «half» : ℕ
  «Key» : (ℕ → ℕ)
  «sort» : Prog.MergeSort
  «First» : (ℕ → ℕ)
  «nodes» : ℕ
  «Orig» : (ℕ → ℕ)
  «Node» : (ℕ → ℕ)
  «Pos» : (ℕ → ℕ)
  «length» : (ℕ → ℕ)
  «Ptr» : (ℕ → ℕ)
  «Index» : (ℕ → ℕ)
  «later» : (ℕ → ℕ → ℕ)
  «dst» : (ℕ → ℕ)
  «Context» : (ℕ → ℕ)
  «Word» : (ℕ → ℕ)
  «twin» : (ℕ → ℕ)
  «size» : (ℕ → ℕ → ℕ)
  «orig» : (ℕ → ℕ → ℕ → ℕ)
  «pos» : (ℕ → (ℕ → ℕ))
  «layout» : (ℕ → Prog.Layout)

structure Prog.Arrange.Ok (Self : Prog.Arrange) («H» : ℕ) («count» : ℕ) («view» : (ℕ → Prog.View)) («G» : Prog.Quicks) («chain» : (ℕ → ℕ)) («s» : Prog.Norms) («key» : (ℕ → ℕ → ℕ → ℕ → ℕ)) («forward» : ℕ) : Prop where
  «sort» : (Self.«sort».Ok Self.«half» Self.«Key»)
  «pos_eq» : ∀ («l» : ℕ), … (the rest restates the numerics in Lean)

noncomputable def Prog.«wordDigit» («F» : Prog.Factors) («w» : ℕ) : (ℕ → ℕ) := ((«F».«digit» (Prog.«wordMant» («w» / ((2 : ℕ) ^ (22 : ℕ)))) («w» / ((2 : ℕ) ^ (46 : ℕ)))))

noncomputable def Prog.«wordFloat» («F» : Prog.Factors) («w» : ℕ) : ℕ := ((«F».«mant» (Prog.«wordMant» («w» / ((2 : ℕ) ^ (22 : ℕ)))) («w» / ((2 : ℕ) ^ (46 : ℕ)))))

structure Prog.Prep : Type where
  «s» : Prog.Norms
  «a» : Prog.Arrange
  «out» : Prog.Chains

structure Prog.Prep.Ok (Self : Prog.Prep) («F» : Prog.Factors) («H» : ℕ) («count» : ℕ) («view» : (ℕ → Prog.View)) («G» : Prog.Quicks) («chain» : (ℕ → ℕ)) («key» : (ℕ → ℕ → ℕ → ℕ → ℕ)) («forward» : ℕ) : Prop where
  «s» : (Self.«s».Ok «H» «count» «view» «G» «chain» (fun («Q» : Prog.Quick) («E» : … (the rest restates the numerics in Lean)

structure Prog.Schur : Type where
  «s» : Prog.Norms
  «bound» : ℝ

-- Left out here: 8 repetitive declarations (Ok, spinMat, spinSite, …, Weights).

structure Prog.Weights.Ok (Self : Prog.Weights) : Prop where

end

section -- Mpo.Defs



/-! Owner: helper3, but both engines depend on it. Matrix product operators with tagged nodes. See docs/ENGINE.md. -/
open Finset

/-- A tag for each of `n` rows. -/
abbrev Conf (D n : ℕ) := Fin n → Fin D

/-- With `W` rows, layers `0` and `W + 1` have one node. `T k x y` leads from node `y` of layer `k` to node `x` of layer `k + 1`. -/
structure Mpo where
  size : ℕ → ℕ
  row : ℕ → ℕ → ℕ
  col : ℕ → ℕ → ℕ
  T : ℕ → ℕ → ℕ → ℝ

namespace Mpo

/-- The operator on the `n` rows after node `y` of layer `k`. -/
noncomputable def back (X : Mpo) (D : ℕ) : (n k y : ℕ) → Matrix (Conf D n) (Conf D n) ℝ
  | 0, k, y => .of fun _ _ => X.T k 0 y
  | n + 1, k, y => .of fun a b => ∑ x ∈ range (X.size (k + 1)),
      if X.row (k + 1) x = a 0 ∧ X.col (k + 1) x = b 0 then X.T k x y * back X D n (k + 1) x (Fin.tail a) (Fin.tail b) else 0

variable (X : Mpo) (D W : ℕ)

noncomputable def den : Matrix (Conf D W) (Conf D W) ℝ := X.back D W 0 0

/-- The absolute-value recursion. It implies `hs (X.back D n k y) ≤ μ k y` for `k + n = W`. -/
structure Tame (μ : ℕ → ℕ → ℝ) : Prop where
  size_first : X.size 0 = 1
  size_last : X.size (W + 1) = 1
  tag_first : X.row 0 0 = 0 ∧ X.col 0 0 = 0
  tag_last : X.row (W + 1) 0 = 0 ∧ X.col (W + 1) 0 = 0
  tag_lt : ∀ k ≤ W + 1, ∀ x < X.size k, X.row k x < D ∧ X.col k x < D
  nonneg : ∀ k x, 0 ≤ μ k x
  last : 1 ≤ μ (W + 1) 0
  step : ∀ k ≤ W, ∀ y < X.size k, ∑ a ∈ range D, ∑ b ∈ range D, (∑ x ∈ range (X.size (k + 1)),
    if X.row (k + 1) x = a ∧ X.col (k + 1) x = b then |X.T k x y| * μ (k + 1) x else 0) ^ 2 ≤ μ k y ^ 2

structure Mirror : Prop where
  size : ∀ k l, k + l = W + 1 → X.size k = X.size l
  tag : ∀ k l, k + l = W + 1 → ∀ x < X.size k, X.row k x = X.row l x ∧ X.col k x = X.col l x
  T : ∀ k l, k + l = W → ∀ x < X.size (k + 1), ∀ y < X.size k, X.T k x y = X.T l y x

end Mpo

namespace Prog.Chains
variable (C : Chains)

def node (c k x : ℕ) : ℕ := C.first (c * (C.W + 2) + k) + x

noncomputable def bound (v : ℕ) : ℝ := C.norm v / 2 ^ 24 * 2 ^ C.ex v / 2 ^ 200

noncomputable def approx (e : ℕ) : ℝ := (-1) ^ C.neg e * ∑ l ∈ range 6, (C.digit e l : ℝ) / 2 ^ (24 * (l + 1))

/-- Chain `c` of `C` represents `X`. `val e` is the exact normalised value of entry `e`. Entries with the same ends add up. -/
structure Scaled (u : ℕ → ℕ) (D c : ℕ) (X : Mpo) (val : ℕ → ℝ) : Prop where
  tame : X.Tame D C.W fun k x => C.bound (C.node c k x)
  size : ∀ k ≤ C.W + 1, C.node c (k + 1) 0 = C.node c k (X.size k)
  tag : ∀ k ≤ C.W + 1, ∀ x < X.size k, C.row (C.node c k x) = X.row k x ∧ C.col (C.node c k x) = X.col k x
  norm_lt : ∀ v, C.norm v < 2 ^ 24
  neg_lt : ∀ e, C.neg e < 2
  top_lt : ∀ e, C.digit e 0 < 2 ^ 25
  digit_lt : ∀ e l, C.digit e (l + 1) < 2 ^ 24
  ptr_le : ∀ k ≤ C.W + 1, ∀ x < X.size k, C.ptr (C.node c k x) ≤ C.ptr (C.node c k x + 1)
  entry : ∀ k ≤ C.W, ∀ x < X.size (k + 1), ∀ e ∈ Ico (C.ptr (C.node c (k + 1) x)) (C.ptr (C.node c (k + 1) x + 1)),
    (∃ y < X.size k, C.src e = C.node c k y) ∧ |val e - C.approx e| ≤ 1 / 2 ^ 137
  T : ∀ k ≤ C.W, ∀ x < X.size (k + 1), ∀ y < X.size k, X.T k x y * 2 ^ u (C.node c (k + 1) x) = 2 ^ u (C.node c k y) *
    ∑ e ∈ Ico (C.ptr (C.node c (k + 1) x)) (C.ptr (C.node c (k + 1) x + 1)), if C.src e = C.node c k y then val e else 0
  dead : ∀ k ≤ C.W, ∀ x < X.size (k + 1), ∀ e ∈ Ico (C.ptr (C.node c (k + 1) x)) (C.ptr (C.node c (k + 1) x + 1)), C.live e = 0 → val e = 0
  float : ∀ k ≤ C.W, ∀ x < X.size (k + 1), ∀ e ∈ Ico (C.ptr (C.node c (k + 1) x)) (C.ptr (C.node c (k + 1) x + 1)), C.power e ≠ 0 →
    ∃ m : ℝ, |m - C.mant e| ≤ 4 ∧ val e = (-1) ^ C.neg e * m * 2 ^ ((C.power e - 7136) / 16 : ℝ)
  abs : ∃ A, {X with T := A}.Tame D C.W (fun k x => C.bound (C.node c k x)) ∧ {X with T := A}.Mirror C.W ∧
    ∀ k ≤ C.W, ∀ x < X.size (k + 1), ∀ y < X.size k, A k x y * 2 ^ u (C.node c (k + 1) x) = 2 ^ u (C.node c k y) *
      ∑ e ∈ Ico (C.ptr (C.node c (k + 1) x)) (C.ptr (C.node c (k + 1) x + 1)), if C.src e = C.node c k y then |val e| else 0

abbrev Rep := C.Scaled C.ex

end Prog.Chains

end

section -- Mpo.Store




/-! Owner: helper3. The meaning of a stored tensor, and of the checks in Mpo/Tensor.prog. -/
namespace Mpo
open Finset Prog
variable {H n m : ℕ} {X : Tensor}

noncomputable def wordVal (w : ℕ) : ℝ := (-1) ^ w * (wordMant w / 2 ^ 23) * two16 (16 * (w / 2 ^ 24 % 2 ^ 10 : ℕ) - 8192)

noncomputable def listVal (φ : ℝ → ℝ) (m : ℕ) (f : ℕ → ℕ) (y : ℕ) : ℝ := ∑ i ∈ range m, if f i / 2 ^ 34 = y then φ (wordVal (f i)) else 0

noncomputable def link (X : Tensor) (k x y : ℕ) : ℝ := listVal id (X.length k x) (X.word k x) y

/-- The entry with tags `t` on the `m` rows after node `y` of layer `k`. -/
noncomputable def amp (X : Tensor) : (m k y : ℕ) → (Fin m → ℕ) → ℝ
  | 0, k, y, _ => link X k 0 y
  | m + 1, k, y, t => ∑ x ∈ range (X.size (k + 1)), if X.tag (k + 1) x = t 0 then link X k x y * amp X m (k + 1) x (Fin.tail t) else 0

noncomputable def fam (W n : ℕ) (X : Tensor) (s : Conf 2 W) : Matrix (Conf n W) (Conf n W) ℝ :=
  .of fun a b => amp X W 0 0 fun i => 512 * a i + 2 * b i + s i

structure Valid (H n : ℕ) (X : Tensor) : Prop where
  small : n ≤ 128
  size0 : X.size 0 = 1
  tag0 : X.tag 0 0 = 0
  size : ∀ k l, k + l = 2 * H + 1 → X.size k = X.size l
  tag : ∀ k l, k + l = 2 * H + 1 → ∀ x < X.size k, X.tag k x = X.tag l x
  lt : ∀ k ≤ 2 * H + 1, ∀ x < X.size k, X.tag k x / 512 < n ∧ X.tag k x / 2 % 256 < n
  src : ∀ k ≤ 2 * H, ∀ x < X.size (k + 1), ∀ i < X.length k x, X.word k x i / 2 ^ 34 < X.size k
  sorted : ∀ k ≤ 2 * H, ∀ x < X.size (k + 1), ∀ i j, i < j → j < X.length k x → X.word k x i < X.word k x j
  mono : ∀ k ≤ 2 * H, ∀ x < X.size (k + 1), ∀ i j, i < j → j < X.length k x → X.tag k (X.word k x i / 2 ^ 34) ≤ X.tag k (X.word k x j / 2 ^ 34)
  link : ∀ k l, k + l = 2 * H → ∀ x < X.size (k + 1), ∀ y < X.size k, ∀ φ, listVal φ (X.length k x) (X.word k x) y = listVal φ (X.length l y) (X.word l y) x

end Mpo

end

section -- Mpo.Virtual


/-! Owner: helper3. A view as an MPO with four copies of every node, and its entries. -/
namespace Mpo
open Finset Prog
variable {H n D k l m : ℕ} {V : View}

/-- The product of `f` over the bonds of a path that starts from tag `p` in layer `k`. -/
noncomputable def mark (f : ℕ → ℕ → ℕ → ℝ) : (m k p : ℕ) → Conf D m → ℝ
  | 0, k, p, _ => f k 0 p
  | m + 1, k, p, a => f k (a 0) p * mark f m (k + 1) (a 0) (Fin.tail a)

noncomputable def legFactor (H : ℕ) (V : View) (leg k p q : ℕ) : ℝ :=
  V.bond leg (min k (2 * H - k)) ((p + q) % 2) * two16 (mirrored H (V.weight leg) k p q - 4096)

noncomputable def nodeTag (V : View) (leg k z : ℕ) : ℕ := legTag V leg (V.X.tag k (z / 4)) (z % 4)

noncomputable def scale (H : ℕ) (V : View) (k x y : ℕ) : ℝ := nodeRoot H V (k + 1) x * nodeRoot H V k y *
  (legFactor H V 0 k (nodeTag V 0 (k + 1) x) (nodeTag V 0 k y) * legFactor H V 1 k (nodeTag V 1 (k + 1) x) (nodeTag V 1 k y))

noncomputable def virt (H : ℕ) (V : View) : Mpo :=
  ⟨fun k => 4 * V.X.size k, nodeTag V 0, nodeTag V 1, fun k x y => scale H V k x y * link V.X k (x / 4) (y / 4)⟩

/-- The same, with `φ` applied to every entry. -/
noncomputable def virtBy (φ : ℝ → ℝ) (H : ℕ) (V : View) : Mpo :=
  ⟨fun k => 4 * V.X.size k, nodeTag V 0, nodeTag V 1, fun k x y => listVal (fun t => φ (scale H V k x y * t)) (V.X.length k (x / 4)) (V.X.word k (x / 4)) (y / 4)⟩

namespace Valid
variable (hX : Valid H n V.X)
end Valid
end Mpo

end

section -- Mpo.Factor


/-! Owner: helper3. The arithmetic of one entry of a view. -/
namespace Mpo
open Finset Prog
variable {H n k z i q m u : ℕ} {V : View} {F : Factors} {Q : Quick} {f : ℝ} {φ : ℝ → ℝ}

structure Fast (F : Factors) (H n : ℕ) (V : View) (Q : Quick) : Prop where
  ok : F.Ok
  valid : Valid H n V.X
  quick : quickOk F H n V Q = 1

/-- What the word `w` of the list of `z` contributes to the entry from copy `q` of its source. -/
noncomputable def term (H : ℕ) (V : View) (k z w q : ℕ) : ℝ := scale H V k z (w / 2 ^ 34 * 4 + q) * wordVal w

/-- `copy s` lists the copies that are needed. -/
def Lanes (V : View) (J : ℕ) (copy : ℕ → ℕ → ℕ) (lane : ℕ → ℕ) : Prop :=
  ∀ s < 2, (∀ j < J, copy s j < 4 ∧ lane (copy s j) = j) ∧ ∀ q < 4, V.root s q ≠ 0 → lane q < J ∧ copy s (lane q) = q

namespace Fast
variable (h : Fast F H n V Q)
variable (hk : k ≤ 2 * H) (hz : z < 4 * V.X.size (k + 1))
end Fast
end Mpo

end

section -- Mpo.Norm


/-! Owner: helper3. The absolute-value recursions. -/
namespace Mpo
open Finset Prog
variable {H n d D W : ℕ} {V : View} {F : Factors} {Q : Quick} {key : ℕ → ℕ} {mu : ℕ → ℕ → ℕ} {ι κ : Type} {φ : ℝ → ℝ}

/-- `μ` bounds the ℓ² norm over the classes `P p` of the ℓ¹ norm within a class. -/
def Step (X : Mpo) (W : ℕ) (μ : ℕ → ℕ → ℝ) (S : Finset ι) (P : ι → ℕ → ℕ → Prop) [∀ p, DecidableRel (P p)] : Prop :=
  ∀ k ≤ W, ∀ y < X.size k, ∑ p ∈ S, (∑ x ∈ range (X.size (k + 1)),
    if P p (X.row (k + 1) x) (X.col (k + 1) x) then |X.T k x y| * μ (k + 1) x else 0) ^ 2 ≤ μ k y ^ 2

end Mpo

end

section -- Mpo.Rep


/-! Owner: helper3. A chain that passes `chainOk` represents its view. -/
namespace Mpo
open Finset Prog
variable {H n c : ℕ} {V : View} {F : Factors} {Q : Quick} {mu : ℕ → ℕ → ℕ} {P : Layout} {C : Chains}

def pick (X : Mpo) (P : Layout) : Mpo :=
  ⟨P.size, fun k x => X.row k (P.orig k x), fun k x => X.col k (P.orig k x), fun k x y => X.T k (P.orig (k + 1) x) (P.orig k y)⟩

end Mpo

end

section -- Mpo.Tame


/-! Owner: lead. Operators as block matrices over their first row, and the norm bound that `Tame` gives. -/
namespace Mpo
open Finset Alg
variable {D W n k y : ℕ} (f g : ℕ → ℕ → Matrix (Conf D n) (Conf D n) ℝ)

def glue : Matrix (Conf D (n + 1)) (Conf D (n + 1)) ℝ := .of fun a b => f (a 0) (b 0) (Fin.tail a) (Fin.tail b)

end Mpo

end

section -- Ising.Defs


/-! Shared definitions (frozen: ask lead before changing). See ./docs/THEORY.md.
A configuration is the finite set `S` of sites that differ from the ground state.
`pm = true`: ground state is + for z ≥ 0 and - for z < 0. `pm = false`: all +. -/
namespace Ising
open Finset

noncomputable def xx : ℝ := Real.exp (-(6 / 5))

abbrev Pt := ℤ × ℤ
abbrev St := Pt × ℤ

def dirs : Finset St :=
  {((1, 0), 0), ((-1, 0), 0), ((0, 1), 0), ((0, -1), 0), ((0, 0), 1), ((0, 0), -1)}

/-- The factor of a bond with exactly one flipped end. -/
noncomputable def bond (pm : Bool) (v w : St) : ℝ := if pm = true ∧ v.2 + w.2 = -1 then xx⁻¹ else xx

/-- Boltzmann weight relative to the ground state. -/
noncomputable def wt (pm : Bool) (S : Finset St) : ℝ :=
  ∏ v ∈ S, ∏ d ∈ dirs, if v + d ∈ S then 1 else bond pm v (v + d)

noncomputable def Z (pm : Bool) (Λ : Finset St) : ℝ := ∑ S ∈ Λ.powerset, wt pm S

noncomputable def Ex (pm : Bool) (Λ : Finset St) (f : Finset St → ℝ) : ℝ :=
  (∑ S ∈ Λ.powerset, wt pm S * f S) / Z pm Λ

open Classical in
noncomputable def ind (p : Prop) : ℝ := if p then 1 else 0

noncomputable def Pr (pm : Bool) (Λ : Finset St) (E : Finset St → Prop) : ℝ := Ex pm Λ fun S => ind (E S)

noncomputable def rect (n L : ℕ) : Finset Pt := Ico 0 (n : ℤ) ×ˢ Ico 0 (L : ℤ)

/-- `lo` layers below the seam and `hi` layers above it. -/
noncomputable def slab (A : Finset Pt) (lo hi : ℕ) : Finset St := A ×ˢ Ico (-(lo : ℤ)) hi

/-- Free energy (pressure) per column. -/
noncomputable def fe (pm : Bool) (lo hi : ℕ) : ℝ :=
  ⨆ n : ℕ, Real.log (Z pm (slab (rect n n) lo hi)) / (n : ℝ) ^ 2

/-- The physical spin at `v` is minus. -/
def Minus (pm : Bool) (S : Finset St) (v : St) : Prop := v ∈ S ↔ ¬(pm = true ∧ v.2 < 0)

/-- A planar edge joins `e.1` and `e.1 + step e.2`. -/
abbrev Edge := Pt × Bool

def step (b : Bool) : Pt := if b then (1, 0) else (0, 1)

/-- The planar edges with exactly one end in `Q`. -/
def cut (Q : Finset Pt) : Finset Edge :=
  symmDiff (Q ×ˢ univ) ((Q ×ˢ univ).image fun e : Edge => (e.1 - step e.2, e.2))

def layer (S : Finset St) (z : ℤ) : Finset Pt := (S.filter fun v => v.2 = z).image Prod.fst

/-- The configuration as seen from the column `p`. -/
def shift (p : Pt) (S : Finset St) : Finset St := S.image fun v => (v.1 - p, v.2)

/-- Spatial average of the probability of an event in the `N × N` slab. -/
noncomputable def avg (pm : Bool) (lo hi : ℕ) (E : Finset St → Prop) (N : ℕ) : ℝ :=
  (∑ p ∈ rect N N, Pr pm (slab (rect N N) lo hi) fun S => E (shift p S)) / (N : ℝ) ^ 2

/-- Upper density of an event: monotone and finitely subadditive. -/
noncomputable def dens (pm : Bool) (lo hi : ℕ) (E : Finset St → Prop) : ℝ :=
  Filter.limsup (avg pm lo hi E) Filter.atTop

/-- A flipped site of the plus region. -/
def Up (pm : Bool) (S : Finset St) (v : St) : Prop := v ∈ S ∧ (pm = true → 0 ≤ v.2)

/-- `v` and `w` are joined by a path of flipped sites inside the plus region. -/
def Conn (pm : Bool) (S : Finset St) (v w : St) : Prop :=
  Up pm S v ∧ Relation.ReflTransGen (fun a b => b - a ∈ dirs ∧ Up pm S b) v w

end Ising

end

section -- Ising.Basic


/-! Owner: helper1. Elementary facts about `wt`, `Z`, `Ex`, `Pr` and `dens`. -/
namespace Ising
open Finset

section
variable {pm : Bool} {Λ Λ' S T : Finset St} {f g : Finset St → ℝ} {E F G : Finset St → Prop} {lo hi : ℕ}

/-! ### Unions -/
/-- Disjoint and not adjacent. -/
def Apart (S T : Finset St) : Prop := ∀ v ∈ S, ∀ w ∈ T, v ≠ w ∧ w - v ∉ dirs

/-! ### Symmetries -/
/-- A graph automorphism that preserves the seam. -/
structure IsSym (e : St ≃ St) : Prop where
  adj : ∀ v w, e w - e v ∈ dirs ↔ w - v ∈ dirs
  seam : ∀ v w, (e v).2 + (e w).2 = -1 ↔ v.2 + w.2 = -1

def shiftEquiv (p : Pt) : St ≃ St where
  toFun v := (v.1 - p, v.2)
  invFun v := (v.1 + p, v.2)
  left_inv v := by simp
  right_inv v := by simp

def mirrorEquiv : St ≃ St where
  toFun v := (v.1, -1 - v.2)
  invFun v := (v.1, -1 - v.2)
  left_inv v := by simp
  right_inv v := by simp

/-- The mirror image in the seam. -/
def mirror (S : Finset St) : Finset St := S.image mirrorEquiv

/-- All flipped sites have heights in `[-lo, hi)`. -/
def InSlab (lo hi : ℕ) (S : Finset St) : Prop := ∀ v ∈ S, -(lo : ℤ) ≤ v.2 ∧ v.2 < hi

end

end Ising

end

section -- Ising.Cone


/-! Owner: helper1. Abstract Ginibre cones, and the inequalities for a system of pairs of spins. -/
namespace Ising.Cor
open Finset

section
variable {α α' β X Y ι : Type*} {Ω : Finset α} {Ω' : Finset α'}

/-- The coordinates `c` identify `Ω` with the product of the sets `D b`. -/
structure IsProd (Ω : Finset α) (c : α → β → X) (D : β → X → Prop) : Prop where
  mem : ∀ ω ∈ Ω, ∀ b, D b (c ω b)
  inj : ∀ ω ω', (∀ b, c ω b = c ω' b) → ω = ω'
  surj : ∀ σ : β → X, (∀ b, D b (σ b)) → ∃ ω ∈ Ω, c ω = σ

/-- A closed multiplicative cone of functions with nonnegative sums. -/
structure IsCone (Ω : Finset α) (C : (α → ℝ) → Prop) : Prop where
  const : ∀ {a : ℝ}, 0 ≤ a → C fun _ => a
  add : ∀ {f g}, C f → C g → C fun ω => f ω + g ω
  mul : ∀ {f g}, C f → C g → C fun ω => f ω * g ω
  lim : ∀ {f : ℕ → α → ℝ} {g}, (∀ n, C (f n)) → (∀ ω ∈ Ω, Filter.Tendsto (f · ω) Filter.atTop (nhds (g ω))) → C g
  nonneg : ∀ {f}, C f → 0 ≤ ∑ ω ∈ Ω, f ω

/-- Nonnegative, or odd under a symmetry. -/
def Loc (D : X → Prop) (f : X → ℝ) : Prop :=
  (∀ x, D x → 0 ≤ f x) ∨ ∃ τ : X → X, (∀ x, τ (τ x) = x) ∧ ∀ x, D x → D (τ x) ∧ f (τ x) = -f x

variable {C : (α → ℝ) → Prop} {f g f' g' : α → ℝ}

/-! ### Griffiths' first inequality for the sums of pairs, given their differences -/
def PairOK (C : (α → ℝ) → Prop) (f g : α → ℝ) : Prop :=
  (C fun ω => f ω + g ω) ∧ (C fun ω => 2 + (f ω - g ω)) ∧ C fun ω => 2 + (g ω - f ω)

/-! ### Rotors -/
/-- The values of a spin with ground state `g` that is free if `p` holds. -/
def dom (p : Prop) (g x : ℝ) : Prop := x = g ∨ p ∧ x = -g

def rot (p : Prop) (x : ℝ × ℝ) : Prop := dom p 1 x.1 ∧ dom p 1 x.2

noncomputable def ss (x : ℝ × ℝ) : ℝ := (x.1 + x.2) / 2
noncomputable def tt (x : ℝ × ℝ) : ℝ := (x.1 - x.2) / 2

def Above (C : (α → ℝ) → Prop) (f g : α → ℝ) : Prop := (C fun ω => f ω + g ω) ∧ C fun ω => f ω - g ω

/-- `w` is a ferromagnet in `ss` and in `tt`, with bonds in `R`. -/
def IsRotor (Ω : Finset α) (c : α → β → ℝ × ℝ) (R : β → β → Prop) (w : α → ℝ) : Prop :=
  ∃ (E : Finset (St × St)) (π : St → β) (P Q : St × St → ℝ) (K : ℝ),
    (∀ e ∈ E, 0 ≤ P e ∧ 0 ≤ Q e ∧ R (π e.1) (π e.2) ∧ R (π e.2) (π e.1)) ∧ ∀ ω ∈ Ω, w ω = Real.exp (K + ∑ e ∈ E,
      (P e * (ss (c ω (π e.1)) * ss (c ω (π e.2))) + Q e * (tt (c ω (π e.1)) * tt (c ω (π e.2)))))

/-- The indicator that both spins are 1. -/
noncomputable def both (x : ℝ × ℝ) : ℝ := 1 / 2 * (ss x * ss x + ss x)

/-- `u` and `v` are joined by a path on which `tt = a`. -/
def Link (R : β → β → Prop) (σ : β → ℝ × ℝ) (a : ℝ) (u v : β) : Prop :=
  tt (σ u) = a ∧ Relation.ReflTransGen (fun b b' => R b b' ∧ tt (σ b') = a) u v

end

end Ising.Cor

end

section -- Ising.Spin


/-! Owner: helper1. The weight in terms of spins, and the Ginibre, FKG and van Beijeren inequalities. -/
namespace Ising.Cor
open Finset

section
variable {pm : Bool} {Λ S T : Finset St} {g : St → ℝ} {v w : St}

/-- The ground state. -/
noncomputable def gs (pm : Bool) (v : St) : ℝ := if pm = true ∧ v.2 < 0 then -1 else 1

noncomputable def sp (g : St → ℝ) (S : Finset St) (v : St) : ℝ := if v ∈ S then -g v else g v

noncomputable def eta : Finset St → St → ℝ := sp fun _ => 1

/-- The directed bonds that touch `Λ`. -/
def darts (Λ : Finset St) : Finset (St × St) := (Λ ×ˢ dirs).biUnion fun p => {(p.1, p.1 + p.2), (p.1 - p.2, p.1)}

/-! ### Van Beijeren -/
def refl (z : ℤ) (v : St) : St := (v.1, 2 * z - v.2)

variable (pm) (A : Finset Pt) (lo hi : ℕ) (z : ℤ) (h : pm = true → 0 ≤ z ∧ hi ≤ lo + 1)
end

end Ising.Cor

end

section -- Ising.Fold


/-! Owner: helper1. The slab folded along the seam, or two copies of it, as a system of rotors. -/
namespace Ising.Cor
open Finset

section
variable {A A' : Finset Pt} (H : ℕ)

def Near (v w : St) : Prop := v = w ∨ w - v ∈ dirs

noncomputable def Cov (pm : Bool) (Λ : Finset St) (f g : Finset St → ℝ) : ℝ :=
  Ex pm Λ (fun S => f S * g S) - Ex pm Λ f * Ex pm Λ g

/-! ### The fold -/
def bar (v : St) : St := (v.1, -1 - v.2)

abbrev Half := {v : St // ¬v.2 < 0}

end

end Ising.Cor

end

section -- Ising.Rows



/-! Owner: helper1. The transfer matrices of `Alg.slabModel` compute the slab's partition function. -/
namespace Ising.Rows
open Finset Alg

section
variable (pm : Bool) (H L : ℕ) {n : ℕ} {S T : Finset St}

/-- Coordinates in which the free sites start at 1. -/
def site (x y i : ℕ) : St := ((x - 1, y - 1), i - 1 - H)

def bit (S : Finset St) (v : St) : Fin 2 := if v ∈ S then 1 else 0

def col (S : Finset St) (x y : ℕ) : Col H := fun i => bit S (site H x y (i + 1))

def row (S : Finset St) (x : ℕ) : Fin L → Col H := fun y => col H S x (y + 1)

def sites (x : ℕ) : Finset St := univ.image fun p : Fin L × Fin (2 * H) => site H x (p.1 + 1) (p.2 + 1)

variable {H L} (hS : S ⊆ slab (rect n L) H H)
end

section
variable (pm : Bool) (H L : ℕ)

end

end Ising.Rows

end

section -- Ising.Pressure


/-! Owner: helper2. Existence of the pressure. -/
namespace Ising
open Finset

namespace Press

noncomputable def logZ (pm : Bool) (lo hi n L : ℕ) : ℝ := Real.log (Z pm (slab (rect n L) lo hi))

variable (pm : Bool) (lo hi : ℕ)

end Press

open Press

end Ising

end

section -- Ising.Consts


/-! Owner: helper3. Other modules must use only the lemmas below, never the values. -/
namespace Ising

/-- Horizontal decay rate. -/
noncomputable def theta : ℝ := 0.36
/-- Vertical decay rate. -/
noncomputable def rho : ℝ := 0.0186
/-- Bound on the probability that a column has a flipped site. -/
noncomputable def imperfect (H : ℕ) : ℝ := 0.02849 + 0.00171 * H

end Ising

end

section -- Ising.Atom


/-! Owner: helper3. Planar sets with a minimal cut, and their boundary walks.
The cell `v` is the unit square with lower left corner `v`. -/
namespace Ising.Poly
open Finset Relation

abbrev Dart := Pt × Fin 4

def vec : Fin 4 → Pt := ![(1, 0), (0, 1), (-1, 0), (0, -1)]
def lft : Fin 4 → Pt := ![(0, 0), (-1, 0), (-1, -1), (0, -1)]
def rgt : Fin 4 → Pt := ![(0, -1), (0, 0), (-1, 0), (-1, -1)]
def edg (e : Dart) : Edge := (e.1 + ![(0, -1), (-1, 0), (-1, -1), (-1, -1)] e.2, ![false, true, false, true] e.2)

def around (Q : Finset Pt) : Finset Dart := (Q ×ˢ univ).image fun e : Dart => (e.1 - lft e.2, e.2)

/-- The oriented boundary. -/
def bd (Q : Finset Pt) : Finset Dart := (around Q).filter fun e => e.1 + rgt e.2 ∉ Q

variable {Q R : Finset Pt}

/-- The cut of `Q` is minimal. -/
def Atom (Q : Finset Pt) : Prop := ∀ R, cut R ⊆ cut Q → (cut R).Nonempty → cut R = cut Q

def bit (p : Prop) [Decidable p] : ZMod 2 := if p then 1 else 0

/-- The edges crossed by an L-shaped path from the origin to `p`. -/
def ell (f : Edge) (p : Pt) : ZMod 2 :=
  bit (if f.2 then f.1.1 = -1 ∧ (f.1.2 < p.2 ↔ 0 ≤ f.1.2) else f.1.2 = p.2 - 1 ∧ (f.1.1 < p.1 ↔ 0 ≤ f.1.1))

/-- A self-avoiding walk in `V` from `p` to `(0, 1)`. -/
def Saw (V : Pt → Prop) (p : Pt) : List (Fin 4) → Prop
  | [] => V p ∧ p = (0, 1)
  | d :: w => V p ∧ p ≠ (0, 1) ∧ Saw (fun q => V q ∧ q ≠ p) (p + vec d) w

def along {G : Type} [AddCommGroup G] (ψ : Dart → G) (p : Pt) : List (Fin 4) → G
  | [] => 0
  | d :: w => ψ (p, d) + along ψ (p + vec d) w

def Half (p : Pt) : Prop := 0 < p.1 ∨ p.1 = 0 ∧ 0 < p.2

/-- An atom whose lexicographically first cell is the origin. -/
structure Rooted (Q : Finset Pt) : Prop where
  atom : Atom Q
  zero : (0, 0) ∈ Q
  half : ∀ v ∈ Q, 0 < v.1 ∨ v.1 = 0 ∧ 0 ≤ v.2

end Ising.Poly

end

section -- Ising.CountData


/-! Generated by tools/polygon_cert.py 4 8 8 36 590 760. -/
namespace Ising.Poly

def nM : ℕ := 21
def nR : ℕ := 9
def nY : ℕ := 8
def forb : List (List (ℤ × ℤ)) := [[(-1, 0)], [(-2, 0), (-1, 0)], [(-1, -1), (0, -1)], [(-1, 1), (0, 1)], [(-1, -1), (-1, 0)], [(0, -2), (0, -1)], [(0, -1), (1, -1), (1, 0)], [(-1, 0), (-1, 1)], [(0, 1), (1, 0), (1, 1)], [(0, 1), (0, 2)], [(-1, 0), (-1, 1), (0, 1)], [(1, -1), (1, 0)], [(0, -1), (1, -1)], [(1, 0), (2, 0)], [(-1, -1), (-1, 0), (0, -1)], [(0, 1), (1, 1)], [(1, 0), (1, 1)], [(0, 1), (1, 0), (1, 1)], [(-1, -1), (-1, 0), (0, -1)], [(-1, 0), (-1, 1), (0, 1)], [(0, -1), (1, -1), (1, 0)]]
def rootA : ℕ := 15497612735709013995321667
def rootT : ℕ := 386337595227514250445406505284720185
def tabN : ℕ := 0x150b051503151501151502…(170 characters)
noncomputable def tabA : List (List ℕ) := [[0x0,
  0x0,
  0x0,
  0x0,
  0x0,
  0x0,
  0x0,
  0x0,
  0x0,
  0x0,
  0x0,
  0x0,
  0x0,
  0x0,
… (a table of numbers)
noncomputable def tabT : List (List ℕ) := [[0x0,
  0x0,
  0x0,
  0x0,
  0x0,
  0x0,
  0x0,
  0x0,
  0x0,
  0x0,
  0x0,
  0x0,
  0x0,
  0x0,
… (a table of numbers)

end Ising.Poly

end

section -- Ising.CountCheck


/-! Owner: helper3. The kernel checks the Bellman inequalities. -/
namespace Ising.Poly

scoped infixl:65 " +ₙ " => Nat.add
scoped infixl:65 " -ₙ " => Nat.sub
scoped infixl:70 " *ₙ " => Nat.mul

/-- The `i`-th field of width `w`. -/
def fld (w c i : ℕ) : ℕ := Nat.mod (Nat.shiftRight c (w *ₙ i)) (Nat.pow 2 w)

def cell (tab : List (List ℕ)) (i j : ℕ) : ℕ := (tab.getD (min i nR) []).getD (min (j - 1) (2 * nY)) 0

def nxt (m d : ℕ) : ℕ := fld 8 tabN (4 *ₙ m +ₙ d)

noncomputable def band (a b : Bool) : Bool := a.rec false b
noncomputable def bimp (a b : Bool) : Bool := a.rec true b

noncomputable def allLt (n : ℕ) (f : ℕ → Bool) : Bool := n.rec true fun i r => (f i).rec false r

noncomputable def chk (tab : List (List ℕ)) (w fin : ℕ) (loc : ℕ → ℕ → ℕ → ℕ → ℕ → ℕ → Bool) : Bool :=
  (allLt nM fun m => fld w (cell tab 1 (nY + 2)) m == fin) &&
  allLt (nR + 1) fun x => allLt (2 * nY + 3) fun j => decide (x = 0 ∧ j ≤ nY + 2) || allLt nM fun m =>
    loc x (fld w (cell tab (x + 1) j) m) (fld w (cell tab (x + 2) j) (nxt m 0))
      (fld w (cell tab (x + 1) (j + 1)) (nxt m 1)) (fld w (cell tab x j) (nxt m 2))
      (fld w (cell tab (x + 1) (j - 1)) (nxt m 3))

def quadPos (a a' b b' c c' : ℕ) : Bool := Nat.ble (Nat.pow (b -ₙ b' +ₙ (b' -ₙ b)) 2 +ₙ 1) ((a -ₙ a') *ₙ (c -ₙ c'))

def quadLe (w k r w0 k0 w1 k1 w2 k2 w3 k3 r' : ℕ) : Bool :=
  quadPos w (w0 +ₙ w1 +ₙ w2 +ₙ w3) (w *ₙ k) (w0 *ₙ k0 +ₙ w1 *ₙ k1 +ₙ w2 *ₙ k2 +ₙ w3 *ₙ k3) (w *ₙ k *ₙ k +ₙ r)
    (w0 *ₙ k0 *ₙ k0 +ₙ w1 *ₙ k1 *ₙ k1 +ₙ w2 *ₙ k2 *ₙ k2 +ₙ w3 *ₙ k3 *ₙ k3 +ₙ r')

def mass (E : ℕ) : ℕ := Nat.mod E 4294967296
def mean (E : ℕ) : ℕ := Nat.mod (Nat.div E 4294967296) 33554432
def spread (E : ℕ) : ℕ := Nat.div E 144115188075855872

def locQ (u e E E0 E1 E2 E3 : ℕ) : Bool :=
  let ν := u +ₙ e
  let κ := 1048576 *ₙ ν
  let o := 16777216 *ₙ e
  quadLe (1000000 *ₙ mass E) (mean E *ₙ ν +ₙ (o +ₙ κ)) (1000000 *ₙ κ *ₙ κ *ₙ spread E)
    (228908 *ₙ mass E0) (mean E0 *ₙ (ν +ₙ e) +ₙ κ) (301195 *ₙ mass E1) (mean E1 *ₙ ν +ₙ (o +ₙ κ +ₙ κ))
    (396309 *ₙ mass E2) (mean E2 *ₙ u +ₙ (o +ₙ κ +ₙ o)) (301195 *ₙ mass E3) (mean E3 *ₙ ν +ₙ o)
    (228908 *ₙ Nat.pow (1048576 *ₙ (ν +ₙ e)) 2 *ₙ spread E0 +ₙ 301195 *ₙ κ *ₙ κ *ₙ (spread E1 +ₙ spread E3) +ₙ
      396309 *ₙ Nat.pow (1048576 *ₙ u) 2 *ₙ spread E2)

noncomputable def locA (x E E0 E1 E2 E3 : ℕ) : Bool :=
  band (locQ x 1 E E0 E1 E2 E3) (bimp (Nat.beq x nR) (locQ 1 0 E E0 E1 E2 E3))

/-- `p / q` is the weight of a step down. -/
noncomputable def locL (c0 c2 p q i E E0 E1 E2 E3 r0 r1 : ℕ) : Bool :=
  let S (i r : ℕ) := c0 *ₙ fld 32 E0 i +ₙ c2 *ₙ fld 32 E2 i +ₙ 301195 *ₙ (fld 32 E1 i +ₙ fld 32 E3 i +ₙ r)
  band (Nat.ble (S i r0) (1000000 *ₙ fld 32 E i))
    (Nat.ble (q *ₙ S (i +ₙ 1) r1 +ₙ 301195 *ₙ p *ₙ fld 32 E3 i) (1000000 *ₙ q *ₙ fld 32 E (i +ₙ 1)))

noncomputable def locT (x E E0 E1 E2 E3 : ℕ) : Bool :=
  band (locL 177705 510499 (Nat.pow 9 x) (Nat.pow 25 x) 0 E E0 E1 E2 E3 0 0)
    (locL 493625 183780 (Nat.pow 9 x) (Nat.pow 25 x) 2 E E0 E1 E2 E3 (fld 32 E1 0) (fld 32 E1 (0 +ₙ 1)))

end Ising.Poly

end

section -- Ising.Count



/-! Owner: helper3. Numerical bounds on sums over atoms. -/
namespace Ising.Poly
open Finset

/-- A weight on the vertical steps. -/
def vf (up dn : ℤ → ℝ) (e : Dart) : ℝ := ![0, up e.1.1, 0, dn e.1.1] e.2

def look (tab : List (List ℕ)) (w m : ℕ) (p : Pt) : ℕ := fld w (cell tab (p.1 + 1).toNat (p.2 + nY + 1).toNat) m

section
variable {tab : List (List ℕ)} {wd fin : ℕ} {loc : ℕ → ℕ → ℕ → ℕ → ℕ → ℕ → Bool} (hc : chk tab wd fin loc = true)
end

def qv (E : ℕ) (A ν : ℝ) : ℝ := mass E * (2 ^ 20 * A + (mean E - 2 ^ 24) * ν) ^ 2 + spread E * (2 ^ 20 * ν) ^ 2

def QLe (E E0 E1 E2 E3 : ℕ) (A ν e : ℝ) : Prop :=
  0.228908 * qv E0 A (ν + e) + 0.301195 * qv E1 (A + ν) ν + 0.396309 * qv E2 A (ν - e) +
    0.301195 * qv E3 (A - ν) ν ≤ qv E A ν

def area (w : List (Fin 4)) : ℝ := -1 + along (vf (· + 1) fun x => -(x + 1)) (1, 0) w

/-! ### The tilted moment -/
noncomputable def tv (E : ℕ) (x : ℤ) (A B : ℝ) : ℝ :=
  A * (fld 32 E 0 * B + fld 32 E 1) + (25 / 9) ^ x * (fld 32 E 2 * B + fld 32 E 3)

/-! ### From walks to atoms -/
/-- Every finite partial sum of `x ^ perimeter * f` over the family `A` is at most `c`. -/
def SumLe (A : Finset Pt → Prop) (f : Finset Pt → ℝ) (c : ℝ) : Prop :=
  ∀ T : Finset (Finset Pt), (∀ Q ∈ T, A Q) → ∑ Q ∈ T, xx ^ (cut Q).card * f Q ≤ c

def AtomAt (p : Pt) (Q : Finset Pt) : Prop := Atom Q ∧ p ∈ Q

end Ising.Poly

end

section -- Ising.Twist


/-! Owner: helper2. Twisting the positive definite bonds of a planar model cannot raise its growth rate. -/
namespace Ising.Twist
open Finset

variable {X : Type} [AddCommGroup X]

/-- The bonds of a chain with `l` before it and `0` after it, twisted by `b`. -/
def bonds (v : X → ℝ) : (n : ℕ) → (ℕ → X) → X → (Fin n → X) → ℝ
  | 0, b, l, _ => v (l + b 0)
  | n + 1, b, l, a => v (l + b 0 - a 0) * bonds v n (fun i => b (i + 1)) (a 0) (Fin.tail a)

def piKer (ι : Type) [Fintype ι] (v : X → ℝ) (a : ι → X) : ℝ := ∏ j, v (a j)

variable [Fintype X]

/-- A positive and positive definite function. -/
structure Ker (v : X → ℝ) : Prop where
  pos : ∀ a, 0 < v a
  zero : v 0 = 1
  gram : ∃ r : X → X → ℝ, ∀ a b, v (a - b) = ∑ s, r a s * r b s

def conv (v f : X → ℝ) (a : X) : ℝ := ∑ b, v (a - b) * f b

def form (v f g : X → ℝ) : ℝ := ∑ a, f a * conv v g a

def tr (v D f : X → ℝ) (a : X) : ℝ := D a * conv v f a

def chain (v : X → ℝ) (n : ℕ) (D : ℕ → X → ℝ) (b : ℕ → X) (l : X) : ℝ :=
  ∑ a : Fin n → X, (∏ i : Fin n, D i (a i)) * bonds v n b l a

variable {v : X → ℝ}

/-- The partition function of an `n × L` box with twists `b` and `c` in the two directions. -/
def Z2 (v w : X → ℝ) (n L : ℕ) (b c : ℕ → ℕ → X) : ℝ :=
  ∑ σ : Fin n → Fin L → X, (∏ i, ∏ j, w (σ i j)) *
    (∏ j : Fin L, bonds v n (b j) 0 fun i => σ i j) * ∏ i : Fin n, bonds v L (c i) 0 (σ i)

end Ising.Twist

end

section -- Ising.Bonds


/-! Owner: helper2. The weight as a product over the unsatisfied bonds in each direction. -/
namespace Ising.Bonds
open Finset

/-- The sites `v` such that exactly one of `v` and `v + d` is in `S`. -/
def dcut (d : St) (S : Finset St) : Finset St := symmDiff S (S.image (· - d))

def ax : Fin 3 → St
  | 0 => ((1, 0), 0)
  | 1 => ((0, 1), 0)
  | 2 => ((0, 0), 1)

variable {pm : Bool} {S T R Λ : Finset St} {v d : St}

/-- The bonds from `T` in direction `d` all touch `Λ`. -/
def Touch (d : St) (Λ T : Finset St) : Prop := ∀ v ∈ T, v ∈ Λ ∨ v + d ∈ Λ

/-- The weight of a set of bonds. -/
noncomputable def tw (pm : Bool) (F : Fin 3 → Finset St) : ℝ := ∏ i, ∏ v ∈ F i, bond pm v (v + ax i)

end Ising.Bonds

end

section -- Ising.StarFin




/-! Owner: helper2. The Peierls bound in a finite volume, up to a boundary factor. -/
namespace Ising.Bonds
open Finset Twist

noncomputable def k2 (a : ZMod 2) : ℝ := if a = 0 then 1 else xx

def colOf (I : Finset ℤ) (S : Finset St) (p : Pt) (z : I) : ZMod 2 := if (p, z.1) ∈ S then 1 else 0

def On {I : Finset ℤ} (σ : I → ZMod 2) (z : ℤ) : Prop := ∃ h : z ∈ I, σ ⟨z, h⟩ = 1

open Classical in
noncomputable def colW (pm : Bool) (lo hi : ℕ) (σ : Ico (-(lo : ℤ)) hi → ZMod 2) : ℝ :=
  ∏ z ∈ Ico (-(lo : ℤ) - 1) hi, if (On σ z ↔ ¬On σ (z + 1)) then bond pm (0, z) (0, z + 1) else 1

variable {pm : Bool} {S F : Finset St} {lo hi n L : ℕ}

end Ising.Bonds

end

section -- Ising.Star


/-! Owner: helper2. The Peierls bound from reflection positivity. -/
namespace Ising
open Finset

namespace Bonds

variable {pm : Bool} {Λ : Finset St} {lo hi : ℕ}

/-- The translates of `W` by the points of `P` are disjoint. -/
def Sparse (W P : Finset Pt) : Prop := ∀ p ∈ P, ∀ p' ∈ P, ∀ a, a - p ∈ W → a - p' ∈ W → p = p'

end Bonds

open Bonds

/-- The sites `v` whose bond to the site above has exactly one end in `S`. -/
def vertCut (S : Finset St) : Finset St := dcut (ax 2) S

end Ising

end

section -- Ising.Chain




/-! Owner: helper3. Chains of contours. -/
namespace Ising.Poly
open Finset Relation

variable {pm : Bool} {lo hi : ℕ}

def Unsat (B : Finset (Edge × ℤ)) (S : Finset St) : Prop := ∀ b ∈ B, b.1 ∈ cut (layer S b.2)

variable {B : Finset (Edge × ℤ)} {S : Finset St} {Q : Finset Pt} {z : ℤ}

/-- The bonds `B` are unsatisfied, and `v` reaches the goal through components that don't use them. -/
def Reach (pm : Bool) (G : St → Prop) (B : Finset (Edge × ℤ)) (v : St) (S : Finset St) : Prop :=
  Unsat B S ∧ ∃ S' w, (∀ z, ∀ e ∈ cut (layer S' z), e ∈ cut (layer S z) ∧ (e, z) ∉ B) ∧ Conn pm S' v w ∧ G w

def Bound (pm : Bool) (lo hi : ℕ) (G : St → Prop) (f : St → ℝ) : Prop :=
  ∀ B v, dens pm lo hi (Reach pm G B v) ≤ xx ^ B.card * f v

/-- The Bellman inequality: `g` before a component, `h` at its exit, `f` after it. -/
structure Super (G : St → Prop) (g h f : St → ℝ) : Prop where
  sum : ∀ p z, SumLe (AtomAt p) (fun Q => ∑ u ∈ Q, h (u, z)) (g (p, z))
  goal : ∀ w, G w → 1 ≤ h w
  move : ∀ u z, ¬G (u, z) → f (u, z + 1) + f (u, z - 1) ≤ h (u, z)

variable {G : St → Prop} {f g h : St → ℝ}

def Alone (u : Pt) (z : ℤ) (S : Finset St) : Prop := (u, z) ∉ S ∧ (u, z + 1) ∈ S ∧ (u, z + 1 + 1) ∉ S

end Ising.Poly

end

section -- Ising.Runs


/-! Vertical decay. Take a path to layer 0 with the fewest vertical runs. Every run but the last has two more unsatisfied bonds,
or an unused atom. Its top is within `j` layers of its entry, where `j` counts the atoms since the last unit square. -/
namespace Ising.Runs
open Finset Ising.Poly

abbrev In (S : Finset St) (p : Pt) (z : ℕ) : Prop := (p, (z : ℤ)) ∈ S

def Run (S : Finset St) (p : Pt) (y w : ℕ) : Prop := ∀ z, min y w ≤ z → z ≤ max y w → In S p z

/-- Layer 0 is at most `n` runs away. -/
inductive Near (S : Finset St) : ℕ → Pt → ℕ → Prop
  | zero {n p} : In S p 0 → Near S n p 0
  | run {m n p y w} : Near S m p w → m < n → Run S p y w → Near S n p y
  | side {n p q z} (b) : Near S n p z → q = p + step b ∨ p = q + step b → In S q z → Near S n q z

variable {S : Finset St} {p : Pt} {lo hi n y z : ℕ}

def Exit (S : Finset St) (Q : Finset Pt) (p : Pt) (z : ℕ) : Prop :=
  ∀ n, Near S n p z → z ≠ 0 → ∃ u ∈ Q, (∀ m, Near S m u z → Near S m p z) ∧ ∃ m < n, ∃ w, Run S u z w ∧ Near S m u w

def Touch (S : Finset St) (m : ℕ) (e : Edge) (z : ℕ) : Prop := Near S m e.1 z ∨ Near S m (e.1 + step e.2) z

/-- The bonds that are paid for: `T` has their distances and layers, and the runs `R` are at least `N` away. -/
structure Paid (B : Finset (Edge × ℤ)) (R S : Finset St) (T : ℕ → ℕ → Prop) (N : ℕ) : Prop where
  unsat : Unsat B S
  touch : ∀ e (z m : ℕ), (e, (z : ℤ)) ∈ B → Touch S m e z → T m z
  ends : vertCut R ⊆ vertCut S
  sub : ∀ v ∈ R, v ∈ S ∧ 1 ≤ v.2
  far : ∀ p y w m, In R p y → Run S p y w → Near S m p w → N ≤ m

abbrev State := Finset St → (ℕ → ℕ → Prop) → ℕ → Prop

def Le (lo hi : ℕ) (F : State) (c : ℝ) : Prop :=
  ∀ B R, dens true lo hi (fun S => ∃ T N, Paid B R S T N ∧ F S T N) ≤ xx ^ (B.card + (vertCut R).card) * c

variable {F G G' : State} {c d M : ℝ}

def Least (S : Finset St) (n : ℕ) (p : Pt) (y : ℕ) : Prop := ∀ w m, Run S p y w → Near S m p w → n ≤ m

def Top (S : Finset St) (p : Pt) (y t : ℕ) : Prop := y ≤ t ∧ Run S p y t ∧ ¬In S p (t + 1)

/-- The path enters a run at `(p, y)`, whose atom is paid for. -/
structure Enters (n : ℕ) (p : Pt) (y j : ℕ) (S : Finset St) (T : ℕ → ℕ → Prop) : Prop where
  far : ∀ m, Near S m p y → n < m
  next : ∃ w, Run S p y w ∧ Near S n p w
  paid : ∀ m z, T m z → n < m ∧ (m ≤ n + 1 → y ≤ z ∧ z ≠ y + j + 1)

def Entry (p : Pt) (y j : ℕ) : State := fun S T N => ∃ n < N, Enters n p y j S T

/-- It comes down to `(p, y)`. -/
structure Descends (n : ℕ) (p : Pt) (y j : ℕ) (top : Option ℕ) (S : Finset St) (T : ℕ → ℕ → Prop) : Prop where
  least : Least S n p y
  next : ∃ w ≤ y, Run S p y w ∧ Near S n p w
  paid : ∀ m z, T m z → n ≤ m ∧ (m ≤ n + 1 → y < z) ∧ (m ≤ n → z ≠ y + j + 1)
  top : ∀ t ∈ top, Top S p y t

def Down (p : Pt) (y j : ℕ) (top : Option ℕ) : State := fun S T N => ∃ n < N, Descends n p y j top S T

noncomputable def gain : Option ℕ → ℝ
  | none => 1
  | some _ => 0.106

def Entries (lo hi : ℕ) (M : ℝ) : Prop := ∀ p y (j : ℕ), Le lo hi (Entry p y j) (M * 0.0186 ^ y * (0.1212 + 0.106 * j))

end Ising.Runs

end

section -- Alg.Slab



/-! Owner: helper2. The factor `Q` of the slab: triangular in each row, times any rotation `o i`. -/
namespace Alg
open Finset Matrix

section
variable {ι κ : Type} [Fintype ι]

def kprod (q : ι → Matrix κ κ ℝ) : Matrix (ι → κ) (ι → κ) ℝ := of fun σ s => ∏ i, q i (σ i) (s i)

end

structure Tri {C : Type} [Fintype C] [DecidableEq C] (σ₀ : C) (Q O : Matrix C C ℝ) : Prop where
  orth : Oᵀ * O = 1
  nonneg : ∀ σ t, 0 ≤ (Q * Oᵀ) σ t
  row : (Q * Oᵀ) σ₀ = Pi.single σ₀ 1

noncomputable def tri : Matrix (Fin 2) (Fin 2) ℝ := !![1, 0; Real.exp (-(6 / 5)), √(1 - Real.exp (-(6 / 5)) ^ 2)]

variable {H : ℕ} {pm : Bool} {f θ p : ℝ} {o : Fin (2 * H) → Matrix (Fin 2) (Fin 2) ℝ}

noncomputable def slabQ (o : Fin (2 * H) → Matrix (Fin 2) (Fin 2) ℝ) : Matrix (Col H) (Col H) ℝ := kprod fun i => tri * o i

end Alg

end

section -- Cert.Legs





/-! Owner: helper3. A view is a `block`. -/
namespace Cert
open Finset Matrix Alg Mpo Prog
variable {H n D W : ℕ}

noncomputable def spins (H i : ℕ) : Matrix (Col H) (Col H) ℝ := kprod fun _ => of fun a b => spinMat i a b

noncomputable def innerMat (i r c : ℕ) : Matrix (Fin 2) (Fin 2) ℝ :=
  if r = 3 ∧ c = 3 ∧ i = 1 then !![1, -spinMat 4 1 0 / spinMat 4 1 1; 0, 1 / spinMat 4 1 1] else of fun a b => spinMat i a b

/-- The tag in layer `k`. -/
def pad (p : ℕ) (a : Conf D W) : ℕ → ℕ
  | 0 => p
  | k + 1 => if h : k < W then a ⟨k, h⟩ else 0

def join : Conf 2 W × Conf n W ≃ Conf (2 * n) W where
  toFun p i := ⟨2 * p.2 i + p.1 i, by omega⟩
  invFun t := (fun i => ⟨t i % 2, by omega⟩, fun i => ⟨t i / 2, by omega⟩)
  left_inv _ := by ext <;> dsimp only <;> omega
  right_inv _ := by ext; dsimp only; /-> x✝ : Fin W  ⊢ 2 * (↑(x✝¹ x✝) / 2) + ↑(x✝¹ x✝) % 2 = ↑(x✝¹ x✝) -/ omega

def legBond (b : ℕ → ℕ → ℝ) (s : Col H) : ℝ := ∏ k ∈ range (2 * H + 1), b (min k (2 * H - k)) ((pad 0 s (k + 1) + pad 0 s k) % 2)

noncomputable def legLog (w : ℕ → ℕ → ℕ → ℕ) (s : Col H) (a : Conf n (2 * H)) : ℝ :=
  ∑ k ∈ range (2 * H + 1), (mirrored H w k (pad 0 (join (s, a)) (k + 1)) (pad 0 (join (s, a)) k) - 4096)

def turn {C V : Type} (f : ℕ) (X : Fam C V) : Fam C V := if f = 0 then X else tp X

end Cert

end

section -- Luck.Noise


-- Generated by tools/prog.py Luck.Noise

structure Prog.Schedule : Type where
  «m» : (ℕ → ℕ)
  «gain» : (ℕ → ℕ)
  «Alias» : (ℕ → ℕ)

noncomputable def Prog.«rawNoise» («d» : Chance.Draw) («k» : ℕ) («w» : ℕ) : ℕ := ((Chance.randint «d» (((min «k» (255 : ℕ)) * ((2 : ℕ) ^ (48 : ℕ))) + («w» % ((2 : ℕ) ^ (48 : ℕ)))) ((2 : ℕ) ^ (62 : ℕ))))

noncomputable def Prog.«noiseIndex» («p» : ℕ) («q» : ℕ) («i» : ℕ) («h» : ℕ) : ℕ := (((((((«p» * (4096 : ℕ)) + «q») * (4096 : ℕ)) + «i») * (4096 : ℕ)) + «h»))

noncomputable def Prog.«gauss» («Alias» : (ℕ → ℕ)) («u» : ℕ) : ℕ := (let «b» : ℕ := («u» % (4096 : ℕ)); let «e» : ℕ := («Alias» «b»); let «a» : ℕ := («e» % (4096 : ℕ)); (if (((«u» % ((2 : ℕ) ^ (31 : ℕ))) / (4096 : ℕ)) < («e» / (4096 : ℕ))) then «b» else «a»))

end

section -- Luck.Check


-- Generated by tools/prog.py Luck.Check

noncomputable def Prog.«gaussFreq» («Alias» : (ℕ → ℕ)) («x» : ℕ) : ℕ := ((∑ «b» ∈ Finset.range (4096 : ℕ), ((if («b» = «x») then (min ((2 : ℕ) ^ (19 : ℕ)) ((«Alias» «b») / (4096 : ℕ))) else (0 : ℕ)) + (if (((«Alias» «b») % (4096 : ℕ)) = «x») then (((2 : ℕ) ^ (19 : ℕ)) - ((«Alias» «b») / (4096 : ℕ))) else (0 : ℕ)))))

structure Prog.GaussTable : Type where
  «Alias» : (ℕ → ℕ)
  «freq» : (ℕ → ℕ)
  «moment» : (ℕ → ℝ)

-- Left out here: 7 repetitive declarations (Ok, luckSplit, luckTangent, …, Ok).

structure Prog.Copies : Type where
  «round» : (ℕ → Chance.Draw → ℝ → ℝ)
  «test» : (Chance.Draw → ℝ)

structure Prog.Copies.Ok (Self : Prog.Copies) («F» : (Chance.Draw → ℝ)) («J» : ℕ) («b» : ℝ) : Prop where
  «round_eq» : ∀ («n» : ℕ) («d» : Chance.Draw) («x» : ℝ), Self.«round» «n» «d» «x» = ((if (((0 : ℕ) < «n») ∧ («x» ≤ «b»)) then «x» else ((«x» - «b») + ((∑ «i» ∈ Finset.range («J» + (7 : ℕ)), (if («i» < «J») then ((«F» (Chance.part «d» ((«n» * «J») + «i»)))) else (0 : ℝ))) / (Nat.cast «J» : ℝ)))))
  «test_eq» : ∀ («d» : Chance.Draw), Self.«test» «d» = ((Self.«round» (7 : ℕ) «d» (Self.«round» (6 : ℕ) «d» (Self.«round» (5 : ℕ) «d» (Self.«round» (4 : ℕ) «d» (Self.«round» (3 : ℕ) «d» (Self.«round» (2 : ℕ) «d» (Self.«round» (1 : ℕ) «d» (Self.«round» (0 : ℕ) «d» «b»)))))))))

end

section -- Luck.Gauss


/-! Owner: helper4. One entry of the noise is as good as a Gaussian. -/
namespace Luck
open Finset Real Prog
open scoped BigOperators

def NearGauss {α : Type} [Fintype α] (ξ : α → ℝ) : Prop := ∀ s t : ℝ, 0 ≤ s → s ≤ 0.61 →
  𝔼 u, exp (-s * ξ u ^ 2 + t * ξ u) ≤ exp (50100 * t ^ 2 / (1 + 200400 * s) - 0.498 * log (1 + 200400 * s))

end Luck

end

section -- Luck.Heat



/-! Owner: helper4. The Laplace transform of `‖a + Ω b‖²`. -/
namespace Luck
open Finset Real Alg Function
open scoped BigOperators

noncomputable def lap (A β M s : ℝ) : ℝ := exp (-s * A / (1 + β * s) - M * log (1 + β * s))

section
variable {α β γ ι κ : Type} [Fintype α] [Fintype β] [Fintype γ] [Fintype ι] [Fintype κ]

def Unif (f : α → β) : Prop := ∀ g : β → ℝ, 𝔼 a, g (f a) = 𝔼 b, g b

variable [DecidableEq ι]

variable [Nonempty α]

end
end Luck

end

section -- Luck.Table


/-! Owner: helper4. The checks at grid points hold in between. -/
namespace Luck
open Finset Real Prog
open scoped BigOperators

/-- Decreasing and log-convex. -/
def Falls (f : ℝ → ℝ) : Prop := Antitone f ∧ ∀ d p, ConvexOn ℝ (Set.Ici 0) fun y => f y / exp (d * (p - y))

/-- `Y` is as good as a noncentral χ² with mean about 1. -/
def Chi {Z : Type} [Fintype Z] (Y : Z → ℝ) (m : ℕ) (v β : ℝ) : Prop :=
  ∀ s ≥ 0, v * s ≤ 122244 → 𝔼 z, exp (-s * Y z) ≤ lap (1 - β) (v * β) (0.498 * m) s

variable {Z : Type} [Fintype Z] {Y : Z → ℝ} {R : LuckRows} {L : Prog.Luck} {W s k : ℕ} {y β : ℝ}

noncomputable def risk (L : Prog.Luck) (s k : ℕ) (y : ℝ) : ℝ := ∑ j ∈ range (L.terms s k), L.weight s k j * exp (-L.R.grid (L.Rate s k j) * y)

end Luck

end

section -- Sketch.Defs



namespace Sketch
open Finset Prog
variable {D n : ℕ}

/-- For each pair of tags a matrix, with the output index first. -/
abbrev Layer := ℕ → ℕ → ℕ → ℕ → ℝ

/-- For each component of the sketch, an operator on the `n` rows that are left. -/
abbrev State (D n : ℕ) := ℕ → Matrix (Conf D n) (Conf D n) ℝ

noncomputable def size (m : ℕ) (Φ : State D n) : ℝ := √(∑ j ∈ range m, Alg.hs (Φ j) ^ 2)

noncomputable def push (ω : Layer) (m : ℕ) (Φ : State D (n + 1)) : State D n := fun i => .of fun a c =>
  ∑ p : Fin D, ∑ q : Fin D, ∑ j ∈ range m, ω p q i j * Φ j (Fin.cons p a) (Fin.cons q c)

/-- `F g` is at least the size of the sketch of `Φ` by layers `ω k (g k)`, `ω (k + 1) (g (k + 1))`, ..., computed with errors, plus those errors.
An error may depend only on the noise used so far. -/
def Bounds {N : Type} (m : ℕ → ℕ) (ω : ℕ → N → Layer) : (n k : ℕ) → State D n → ((ℕ → N) → ℝ) → Prop
  | 0, k, Φ, F => ∀ g, size (m k) Φ ≤ F g
  | n + 1, k, Φ, F => ∀ z, ∃ Ψ, Bounds m ω n (k + 1) Ψ fun g => F (Function.update g k z) - size (m (k + 1)) (Ψ - push (ω k z) (m k) Φ)

/-- The matrices of row `k`, given its raw noise `z`. -/
noncomputable def omega (S : Schedule) (k : ℕ) (z : ℕ → ℕ) : Layer := fun p q i j =>
  if p = 0 ∧ q = 0 ∧ j < S.m (k + 1) then if i = j then 1 else 0
  else S.gain k / 2 ^ 24 * (gauss S.Alias (z (noiseIndex p q i (j / 2)) / (2 ^ 31) ^ (j % 2)) - 2048)

/-- `F` is a sketch of something of norm at least `r`. A result of 1 or more promises nothing. -/
def Measures (S : Schedule) (W : ℕ) (r : ℝ) (F : Chance.Draw → ℝ) : Prop :=
  ∀ d₀, F d₀ < 1 → ∃ D ≤ 4096, ∃ (Φ : State D W) (G : (ℕ → ℕ → ℕ) → ℝ),
    r ≤ size (S.m 0) Φ ∧ Bounds S.m (omega S) W 0 Φ G ∧ ∀ d, F d < 1 → G (rawNoise d) ≤ F d

section
variable {N : Type} (m : ℕ → ℕ) (ω : ℕ → N → Layer)

/-- The errors from row `k` on, plus the final size. `Φ n k` is the state with `n` rows left and `k` done. -/
noncomputable def total (Φ : (n : ℕ) → ℕ → State D n) (g : ℕ → N) : ℕ → ℕ → ℝ
  | 0, k => size (m k) (Φ 0 k)
  | n + 1, k => total Φ g n (k + 1) + size (m (k + 1)) (Φ n (k + 1) - push (ω k (g k)) (m k) (Φ (n + 1) k))

end

end Sketch

end

section -- Luck.Layer



/-! Owner: helper4. `risk` bounds the Laplace transform of one sketch. -/
namespace Luck
open Finset Real Alg Function Prog Sketch
open scoped BigOperators

variable {D n : ℕ}

def slice {m : ℕ} (Φ : State D (n + 1)) (c : Fin D × Fin D × Fin m) (x : Conf D n × Conf D n) : ℝ :=
  Φ c.2.2 (Fin.cons c.1 x.1) (Fin.cons c.2.1 x.2)

def Acts {Z : Type} [Fintype Z] (D m m' g : ℕ) (ω : Z → Layer) : Prop := ∀ n (Φ : State D (n + 1)), 0 < size m Φ →
  ∃ β ∈ Set.Icc 0 1, Chi (fun z => size m' (push (ω z) m Φ) ^ 2 / size m Φ ^ 2) m' (200400 * (g / (2 ^ 24 : ℕ)) ^ 2) β

section
variable {Z N : Type} [Fintype Z] {K : ℕ} (raw : Z → N)

def spread (g : Fin (K + 1) → Z) (k : ℕ) : N := raw (g (Fin.clamp k K))

end

def words {N B : ℕ} [NeZero N] (z : Fin N → Fin B) (w : ℕ) : ℕ := z (Fin.ofNat N w)

end Luck

end

section -- Luck.Jobs


/-! Owner: helper4. From averages over finite types to the checker's draw. -/
namespace Luck
open Finset Real Function Prog Sketch Chance MeasureTheory ProbabilityTheory
open scoped BigOperators

section
variable {ι α T : Type} [Fintype ι] [DecidableEq ι] [Fintype α] [MeasurableSpace α] [MeasurableSingletonClass α] [MeasurableSpace T]

def Fair (f : Draw → α) : Prop := Measurable f ∧ ∀ a, law.real (f ⁻¹' {a}) = 1 / Fintype.card α

end

variable {L : Prog.Luck} {W s J : ℕ}

end Luck

end

section -- Luck.Main


/-! Owner: helper4. Only one job can be unlucky. -/
namespace Sketch
open Finset Prog

/-- Weights on `J` scenarios. -/
structure Mix (J : ℕ) where
  t : ℕ → ℝ
  nonneg : ∀ i, 0 ≤ t i
  total : ∑ i ∈ range J, t i = 1

/-- `x` is between 0 and the average of `v` over the scenarios. Convex increasing operations preserve this. -/
def Mix.Le {J : ℕ} (μ : Mix J) (x : ℝ) (v : ℕ → ℝ) : Prop := 0 ≤ x ∧ x ≤ ∑ i ∈ range J, μ.t i * v i

namespace Mix
variable {J j : ℕ} (μ : Mix J) {x y c : ℝ} {v w : ℕ → ℝ}

def avg (v : ℕ → ℝ) : ℝ := ∑ i ∈ range J, μ.t i * v i

namespace Le
variable {μ}

end Le
end Mix
end Sketch

end

section -- Cert.Jobs



/-! Owner: helper3. What the jobs say about the operands. -/
namespace Prog.Views
open Finset Matrix Alg Mpo Cert
noncomputable section
variable (V : Views) (i j x : ℕ)

abbrev Label := Conf V.n (2 * V.H)
abbrev Family := Fam (Col V.H) V.Label

def wt (s : Col V.H) (a : V.Label) : ℝ := two16 (legLog (fun k => V.weight i (min (V.H - k) V.R)) s a)
def vertex : Col V.H → ℝ := legBond (V.Bond i)
def ten : V.Family := fam (2 * V.H) V.n (V.tensor i)
def opd : V.Family := V.vertex (x % 4) • trf (spins V.H (x / 4 % 4)) (turn (x / 16 % 2) (V.ten (x / 32)))
def seen (F x G : ℕ) : V.Family := V.vertex (x % 4) • trf (kprod fun _ => innerMat (x / 4 % 4) F G) (turn (x / 16 % 2) (V.ten (x / 32)))
def mat := block (V.wt (V.field i 3)) (spins V.H (V.field i 1)) (V.seen (V.field i 1) (V.field i 0) (V.field i 2)) (spins V.H (V.field i 2)) (V.wt (V.field i 4))
def norm : ℝ := hs (V.mat (8 * j) * V.mat (8 * j + 1) + V.mat (8 * j + 2) * V.mat (8 * j + 3))
def trace : ℝ := (V.mat (8 * j + 4) * V.mat (8 * j + 5) * V.mat (8 * j + 6)).trace
def Rows (r : ℝ) : Prop :=
  ((V.Mode j 2 = 1 → ∀ p, ∑ q, |V.mat (8 * j + 7) p q| ≤ r) ∧ (V.Mode j 2 = 2 → ∀ a, nrm (fun s => ∑ q, |V.mat (8 * j + 7) (s, a) q|) ≤ r)) ∧
    (V.Mode j 2 = 3 → OpLe (V.mat (8 * j + 7)) r)
def den (kind c : ℕ) := (virt V.H (V.view (V.chain j kind c) (V.Mode j kind % 2))).den (2 * V.n) (2 * V.H)

end

namespace Ok
variable {V : Views} {a b c i j t m X Y Z F G : ℕ} (h : V.Ok V.H V.n V.tensor V.weight)
def vac : V.Label := fun _ => ⟨0, h.sizes.2.2.1⟩

end Ok
end Prog.Views

namespace Prog.Env
open Finset Matrix Alg Mpo Cert Views

structure Ok (E : Env) (μ : Sketch.Mix (3 * E.V.J)) : Prop where
  V : E.V.Ok E.V.H E.V.n E.V.tensor E.V.weight
  norms : ∀ j < E.V.J, μ.Le (E.V.norm j) (E.b j)
  traces : ∀ j < E.V.J, E.V.Mode j 1 ≠ 0 → μ.Le |E.V.trace j - E.mid j| (E.rad j)
  sums : ∀ j < E.V.slots, E.V.Rows j (E.rows j)

namespace Ok
variable {E : Env} {μ : Sketch.Mix (3 * E.V.J)} {a b d j X Y Z P F G : ℕ} (h : E.Ok μ)
end Ok
end Prog.Env

end

section -- Cert.Bounds


-- Generated by tools/prog.py Cert.Bounds

noncomputable def Prog.«unit» : ℕ := ((Prog.«operand» (0 : ℕ) (0 : ℕ) (2 : ℕ) (0 : ℕ)))

noncomputable def Prog.«plain» («t» : ℕ) («flip» : ℕ) : ℕ := ((Prog.«operand» «t» «flip» (1 : ℕ) (0 : ℕ)))

structure Prog.Product : Type where
  «x» : ℝ
  «y» : ℝ
  «balance» : (ℝ → ℝ → ℝ)
  «t» : ℝ
  «bound» : (ℕ → ℝ)

structure Prog.Product.Ok (Self : Prog.Product) («E» : Prog.Env) («j» : ℕ) («k» : ℕ) : Prop where
  «signs» : (((0 : ℝ) ≤ Self.«x») ∧ (((0 : ℝ) ≤ Self.«y») ∧ ((0 : ℝ) < Self.«t»)))
  «bound_eq» : ∀ («i» : ℕ), Self.«bound» «i» = (let «X» : ℝ := (max ((«E».«b» «j» «i») - Self.«x») (0 : ℝ)); let «Y» : ℝ := (max ((«E».«b» «k» «i») - Self.«y») (0 : ℝ)); ((((Self.«x» * Self.«y») + (Self.«x» * «Y»)) + (Self.«y» * «X»)) + ((0.25 : ℝ) * (((Self.«t» * «X») + (((1 : ℝ) / Self.«t») * «Y»)) ^ (2 : ℕ)))))

structure Prog.Tilted : Type where
  «c» : ℕ
  «count» : ℕ
  «job» : (ℕ → ℕ)
  «p» : (ℕ → ℕ)
  «ends» : (ℕ → ℕ)
  «bonus» : (ℕ → ℕ)
  «at» : (ℕ → ℝ)
  «Most» : (ℕ → ℝ)
  «bound» : ℝ

structure Prog.Tilted.Ok (Self : Prog.Tilted) («E» : Prog.Env) («A» : ℕ) («h» : ℕ) («d» : ℕ) («others» : ℕ) («up» : ℕ) («down» : ℕ) : Prop where
  «at_eq» : ∀ («j» : ℕ), Self.«at» «j» = (((«E».«rows» (Self.«job» «j»)) / (Prog.«two16» ((((Nat.cast (Self.«ends» «j») : ℝ)) * ((Nat.cast ((2 : ℕ) * «others») : ℝ))) + ((Nat.cast (Self.«bonus» «j») : ℝ))))))
  «jobs» : (((0 : ℕ) < Self.«count») ∧ (∀ «j» : ℕ, «j» < Self.«count» → (((«E».«V».«isRows» (Self.«job» «j») «d» (Self.«p» «j») (1 : ℕ) (Prog.«plain» «A» (0 : ℕ)) (1 : ℕ) «h») = (1 : ℕ)) ∧ (((«E».«V».«tilts» («E».«V».«n» ^ «others») (Self.«p» «j») «h» (Self.«ends» «j») «up» «down» Self.«c» Self.«count» «j» (Self.«bonus» «j»)) = (1 : ℕ)) ∧ ((Self.«at» «j») ≤ Self.«bound»)))))

structure Prog.Ladder : Type where
  «bond» : (ℕ → ℕ → ℕ → ℝ)
  «Mu» : (ℕ → ℝ)
  «at» : (ℕ → ℕ → ℝ)

-- Left out here: 9 repetitive declarations (Ok, Gaps, Ok, …, Ok).

structure Prog.Ratio : Type where
  «value» : ℝ
  «error» : (ℕ → ℝ)

structure Prog.Ratio.Ok (Self : Prog.Ratio) («E» : Prog.Env) («a» : ℝ) («da» : (ℕ → ℝ)) («b» : ℝ) («db» : (ℕ → ℝ)) : Prop where
  «value_eq» : Self.«value» = (((«a» / «b») - (1 : ℝ)))
  «error_eq» : ∀ («i» : ℕ), Self.«error» «i» = (((1.002 : ℝ) * ((«da» «i») + («db» «i»))))
  «small» : (((0.9999 : ℝ) ≤ «b») ∧ (((|Self.«value»|) ≤ (0.0001 : ℝ)) ∧ (∀ «i» : ℕ, «i» < ((3 : ℕ) * «E».«V».«J») → ((Self.«error» «i») ≤ (0.0001 : ℝ)))))

structure Prog.Rayleigh : Type where
  «v» : ℕ
  «vv» : ℕ
  «S» : Prog.Square

-- Left out here: 8 repetitive declarations (Ok, quartic, Squares, …, Ok).

structure Prog.Tension : Type where
  «up» : Prog.AtMost
  «lo» : Prog.AtLeast
  «room» : ℝ

structure Prog.Tension.Ok (Self : Prog.Tension) («E» : Prog.Env) («m» : ℕ) («x» : ℝ) : Prop where
  «up» : (Self.«up».Ok «E» «m»)
  «lo» : (Self.«lo».Ok «E» ((3 : ℕ) - «m»))
  «room_eq» : Self.«room» = ((((if («m» = (1 : ℕ)) then («x» - ((6 : ℝ) / (5 : ℝ))) else ((((6 : ℝ) / (5 : ℝ)) - ((5 : ℝ) * ((0.0186 : ℝ) ^ («E».«V».«H» + (1 : ℕ))))) - «x»)) - Self.«up».«centre») + Self.«lo».«centre»))
  «model» : ((«m» = (1 : ℕ)) ∨ («m» = (2 : ℕ)))
  «enough» : (∀ «i» : ℕ, «i» < ((3 : ℕ) * «E».«V».«J») → ((((Self.«up».«error» «i»)) + ((Self.«lo».«error» «i»))) ≤ Self.«room»))

end

section -- Cert.Rows




/-! Owner: helper2. What the stage `Gaps` proves. -/
namespace Prog
open Finset Matrix Alg Mpo Cert

namespace Views
variable (V : Views) {m t F : ℕ}

noncomputable def vec (i t : ℕ) : V.Family := trf (spins _ i) (V.ten t)
noncomputable abbrev model (m : ℕ) := (slabModel (m = 2) V.H).scale (Real.exp (V.logLam m))

variable {V} (h : V.Ok V.H V.n V.tensor V.weight)
end Views

variable {E : Env} {μ : Sketch.Mix (3 * E.V.J)} {H m a b c d j t up down n bonus : ℕ}

def spinPow {W} (r : Fin W → ℝ) (t : Conf 2 W) : ℝ := ∏ i, r i ^ (t i).1

noncomputable def Views.rowSum (V : Views) (A h : ℕ) (a : V.Label) (t : Col V.H) : ℝ := ∑ b, |V.ten A t a b| * (V.wt h t b / V.wt h t a)

end Prog

end

section -- Cert.Norms



/-! Owner: helper2. From the norms that the jobs measure to those in `Spikes.vectors`. -/
namespace Cert
open Finset Matrix Alg Prog

variable {C V : Type} [Fintype C] [DecidableEq C] [Zero C] [Fintype V] [DecidableEq V] {A X Y P v : Fam C V} {F G : Matrix C C ℝ}
  {a b α β α' β' : C → V → ℝ} {n x y : ℝ}

/-- `‖a⁻¹ X b⁻¹‖ ≤ n`. -/
def Wtd (a : C → V → ℝ) (X : Matrix (C × V) (C × V) ℝ) (b : C → V → ℝ) (n : ℝ) : Prop :=
  0 ≤ n ∧ ∀ z, ∑ p, ((X *ᵥ z) p / a p.1 p.2) ^ 2 ≤ n ^ 2 * ∑ q, (z q * b q.1 q.2) ^ 2

noncomputable def share (s t : Fin 2) := if s = 0 then 1 - (t.1 : ℝ) else (Real.exp (-(6 / 5)) ^ 2) ^ (1 - t.1) / (1 + Real.exp (-(6 / 5)) ^ 2)

end Cert

end

section -- Ising.Cube


/-! Owner: helper2. The problem's partition functions in our notation. -/
namespace Ising.Cube
open Finset Bonds Problem

def toSite (v : St) : Site := ![v.1.1, v.1.2, v.2]

noncomputable def cube (n : ℕ) : Finset St := shift (n, n) (slab (rect (2 * n + 1) (2 * n + 1)) n (n + 1))

noncomputable def agr (n : ℕ) (σ : St → ℝ) : ℝ :=
  ∑ i, ∑ v ∈ (cube (n + 1)).filter fun v => v ∈ cube n ∨ v + ax i ∈ cube n, σ v * σ (v + ax i)

noncomputable def gs (pm : Bool) (v : St) : ℝ := if pm = true ∧ v.2 < 0 then -1 else 1

end Ising.Cube

end

section -- Ising.TopLayer



/-! Owner: helper2. The effect of adding a layer on top of the slab. -/
namespace Ising.TopLayer
open Finset

noncomputable def FF (Λ : Finset St) : ℝ := Real.log (Z true Λ) - Real.log (Z false Λ)

noncomputable def phi (lo hi : ℕ) : ℝ := fe true lo hi - fe false lo hi

variable {Λ Λ' S X : Finset St} {v w : St} {k : ℕ}

open Classical in
/-- The flipped sites that are joined to layer `k` inside the plus region. -/
noncomputable def reach (k : ℕ) (S : Finset St) : Finset St := S.filter fun w => ∃ p, Conn true S (p, k) w

end Ising.TopLayer

end

section -- Cert.Sound





/-! Owner: helper2. What the other stages of Cert/Bounds.prog prove. -/
namespace Prog
open Finset Matrix Alg Mpo Cert Sketch.Mix
attribute [local irreducible] spins Views.ten Views.opd Views.wt
variable {E : Env} {μ : Sketch.Mix (3 * E.V.J)} {F G B X N P m a t i j : ℕ} {x y a₀ b₀ : ℝ} {da db : ℕ → ℝ}

@[irreducible] noncomputable def Views.undo (V : Views) (t : ℕ) := trf (kprod fun _ => innerMat 1 3 3) (V.ten t)

-- Left out here: 12 repetitive declarations (trCross, trHigh, trCarry, …, trShare).
end Prog

structure Prog.TrRange : Type where
  «lo» : ℕ
  «n» : ℕ

structure Prog.TrSpot : Type where
  «weight» : ℕ
  «tags» : Prog.TrRange
  «child» : (ℕ → ℕ)
  «edges» : Prog.TrRange

structure Prog.TrEdge : Type where
  «weight» : ℕ
  «node» : ℕ
  «neg» : ℕ
  «mant» : ℕ
  «depth» : ℕ

structure Prog.TrRef : Type where
  «depth» : ℕ
  «group» : ℕ
  «base» : ℕ
  «pos» : ℕ

structure Prog.TrMember : Type where
  «depth» : ℕ
  «link» : ℕ
  «node» : ℕ
  «spot» : ℕ
  «shift» : ℕ

structure Prog.TrGroup : Type where
  «members» : Prog.TrRange
  «level» : ℕ

structure Prog.TrList : Type where
  «lo» : ℕ
  «n» : ℕ
  «bias» : ℕ

structure Prog.TrChunk : Type where
  «depth» : ℕ
  «row» : ℕ
  «col» : ℕ
  «bias» : ℕ
  «head» : ℕ

structure Prog.TrPlaces : Type where
  «pos» : (ℕ → ℕ)
  «coef» : (ℕ → ℕ → ℕ)

structure Prog.TrPlan : Type where
  «thr» : (ℕ → ℕ)
  «order» : (ℕ → ℕ → ℕ)
  «root» : (ℕ → ℕ → ℕ)
  «spot» : (ℕ → Prog.TrSpot)
  «edge» : (ℕ → Prog.TrEdge)
  «ref» : (ℕ → ℕ → ℕ → ℕ → ℕ → Prog.TrRef)
  «member» : (ℕ → ℕ → Prog.TrMember)
  «group» : (ℕ → ℕ → Prog.TrGroup)
  «count» : (ℕ → ℕ)
  «step» : (ℕ → ℕ)
  «base» : (ℕ → ℕ)
  «kin» : (ℕ → Prog.TrRange)
  «family» : (ℕ → ℕ → Prog.TrRange)
  «left» : (ℕ → (ℕ → Prog.TrRef))
  «right» : (ℕ → (ℕ → Prog.TrRef))
  «list» : (ℕ → ℕ → Prog.TrList)
  «chunk» : (ℕ → Prog.TrChunk)
  «places» : (ℕ → ℕ → Prog.TrPlaces)
  «shift» : (ℕ → ℕ → ℕ)

noncomputable def Prog.«trSpot» («P» : Prog.TrPlan) («k» : ℕ) («s» : ℕ) («v» : ℕ) («a» : ℕ) («b» : ℕ) : ℕ := (let «root» : ℕ := («P».«root» «s» «v»); let «half» : ℕ := (if ((«k» < (2 : ℕ)) ∧ ((«s» % (3 : ℕ)) = (2 : ℕ))) then ((«P».«spot» «root»).«child» «b») else «root»); (if ((«k» = (0 : ℕ)) ∧ ((«s» % (3 : ℕ)) ≠ (0 : ℕ))) then ((«P».«spot» «half»).«child» «a») else «half»))

noncomputable def Prog.«trKept» («C» : Prog.Chains) («P» : Prog.TrPlan) («s» : ℕ) («p» : ℕ) («q» : ℕ) («x» : ℕ) («depth» : ℕ) («old» : ℕ) : ℕ := (let «test» («j» : Prog.TrRef) («m» : Prog.TrRef) («i» : Prog.TrRef) : ℕ := ((if ((«m».«depth» < (511 : ℕ)) ∧ (((«depth» + «old») + (((«P».«group» (1 : ℕ) «m».«group»).«level» + («P».«group» (2 : ℕ) «i».«group»).«level») + «j».«depth»)) < ((«P».«thr» («s» + (1 : ℕ))) + «m».«depth»))) then (1 : ℕ) else (0 : ℕ))); (if («depth» < (256 : ℕ)) then («test» («P».«ref» (0 : ℕ) («s» + (1 : ℕ)) «p» («C».«col» «x») («C».«row» «q»)) («P».«ref» (1 : ℕ) («s» + (2 : ℕ)) «q» («C».«col» «p») («C».«row» «x»)) («P».«ref» (2 : ℕ) («s» + (3 : ℕ)) «x» («C».«col» «q») («C».«row» «p»))) else (0 : ℕ)))

end

section -- Prog.Steps


/-! Owner: helper1. The meaning of `repeat`. -/
namespace Prog
section
variable {S T : Type}

/-- `Steps ok out init n t`: `t` is the output of `n` stages, each of which reads the output of the one before. -/
inductive Steps (ok : ℕ → T → S → Prop) (out : S → T) (init : T) : ℕ → T → Prop
  | zero : Steps ok out init 0 init
  | succ {k t s} : Steps ok out init k t → ok k t s → Steps ok out init (k + 1) (out s)

-- Left out here: 8 repetitive declarations (trSecond, trThird, TrBlock, …, trReads).
end
end Prog

structure Prog.TrInt : Type where
  «plus» : ℕ
  «coefs» : ℕ
  «words» : ℕ

noncomputable def Prog.«trTerm» («x» : Prog.TrInt) («c» : ℕ) («v» : ℕ) : Prog.TrInt := (let «coefs» : ℕ := («x».«coefs» + «c»); let «words» : ℕ := («x».«words» + «v»); let «plus» : ℕ := («x».«plus» + (Prog.«trHigh» («c» % ((2 : ℕ) ^ (62 : ℕ))) («v» % ((2 : ℕ) ^ (61 : ℕ))))); (Prog.TrInt.mk «plus» «coefs» «words»))

noncomputable def Prog.«trFast» («z» : Prog.TrPlaces) («word» : (ℕ → ℕ)) («row» : ℕ) («n» : ℕ) («bias» : ℕ) : ℕ := (let «term» («u» : ℕ) («x» : Prog.TrInt) : Prog.TrInt := ((Prog.«trTerm» «x» («z».«coef» «u» (0 : ℕ)) (Prog.«trRead» «word» «row» «n» («z».«pos» «u»)))); let «x» : Prog.TrInt := («term» (4 : ℕ) («term» (2 : ℕ) («term» (0 : ℕ) (Prog.TrInt.mk «bias» (0 : ℕ) (0 : ℕ))))); let «minus» : ℕ := (((2 : ℕ) * «x».«words») + «x».«coefs»); let «y» : Prog.TrInt := («term» (5 : ℕ) («term» (3 : ℕ) («term» (1 : ℕ) (Prog.TrInt.mk «minus» «x».«plus» (0 : ℕ))))); ((((2 : ℕ) * «y».«words») + «y».«coefs») - «y».«plus»))

noncomputable def Prog.«trSlow» («z» : Prog.TrPlaces) («word» : (ℕ → ℕ)) («B» : Prog.TrBlock) («row» : ℕ) («plane» : ℕ) («i» : ℕ) : ℕ := (let «third» («u» : ℕ) («c» : ℕ) («d» : ℕ) («v» : ℕ) («w» : ℕ) : ℕ := ((Prog.«trThird» «c» «d» («z».«coef» «u» (2 : ℕ)) «v» «w» (Prog.«trReads» «word» «B» «row» … (the rest restates the numerics in Lean)

noncomputable def Prog.«trWord» («P» : Prog.TrPlan) («Y» : Prog.TrLayout) («add» : (ℕ → (ℕ → ℕ) → ℕ)) («word» : (ℕ → ℕ)) («off» : ℕ) («plane» : ℕ) («room» : ℕ) («j» : Prog.TrMember) («m» : Prog.TrMember) («link» : ℕ) : ℕ := (let «L» : Prog.TrList := («P».«list» «link» «room»); let «lo» : ℕ := … (the rest restates the numerics in Lean)

noncomputable def Prog.«TrInv» («n» : ℕ) : ℕ := (((((2 : ℕ) ^ (48 : ℕ)) / «n») + (1 : ℕ)))

noncomputable def Prog.«trDiv» («a» : ℕ) («n» : ℕ) : ℕ := (((«a» * (Prog.«TrInv» «n»)) / ((2 : ℕ) ^ (48 : ℕ))))

noncomputable def Prog.«trKernel» («P» : Prog.TrPlan) («Y» : Prog.TrLayout) («add» : (ℕ → (ℕ → ℕ) → ℕ)) («word» : (ℕ → ℕ)) («off» : ℕ) («a» : ℕ) : ℕ := (let «job» : Prog.TrJob := («Y».«job» («Y».«key» («a» / (16 : ℕ)))); let «B» : Prog.TrBlock := «job».«B»; let «r» : ℕ := (Prog.«trDiv» («a» - ((16 … (the rest restates the numerics in Lean)

noncomputable def Prog.«trSum» («n» : ℕ) («f» : (ℕ → ℕ)) : ℕ := ((∑ «k» ∈ Finset.range «n», («f» «k»)))

noncomputable def Prog.«trSevens» («add» : (ℕ → (ℕ → ℕ) → ℕ)) («n» : ℕ) («f» : (ℕ → ℕ)) : ℕ := ((«add» ((«n» + (6 : ℕ)) / (7 : ℕ)) (fun («k» : ℕ) => (Prog.«trSum» (min (7 : ℕ) («n» - ((7 : ℕ) * «k»))) (fun («i» : ℕ) => («f» (((7 : ℕ) * «k») + «i»)))))))

noncomputable def Prog.«trSerial» («copies» : ℕ) («n» : ℕ) («f» : (ℕ → ℕ)) : ℕ := ((if («copies» = (0 : ℕ)) then (Prog.«trSum» «n» «f») else (if («n» < (8 : ℕ)) then (Prog.«trSum» «n» «f») else (Prog.«trSevens» (fun («n» : ℕ) («f» : (ℕ → ℕ)) => (Prog.«trSevens» Prog.«trSum» «n» «f»)) «n» «f»))))

structure Prog.TrState : Type where
  «last» : (ℕ → ℕ)
  «word» : (ℕ → ℕ → ℕ)

-- Left out here: 8 repetitive declarations (TrStep, Ok, TrSweep, …, trView).

structure Prog.TrNodes : Type where
  «y» : ℕ
  «p» : ℕ
  «q» : ℕ

-- Left out here: 14 repetitive declarations (trNodes, trNodesOf, trThree, …, trMass).

structure Prog.TrNoise : Type where
  «Mids» : (ℕ → ℕ)
  «Items» : (ℕ → ℕ → ℕ)

structure Prog.TrNoise.Ok (Self : Prog.TrNoise) («P» : Prog.TrPlan) («tol» : ℕ) : Prop where
  «Mids_eq» : ∀ («g» : ℕ), Self.«Mids» «g» = ((Prog.«trMass» «P» (1 : ℕ) («P».«group» (1 : ℕ) «g») (fun («link» : ℕ) => (1 : ℕ))))
  «Items_eq» : ∀ («h» : ℕ) («fine» : ℕ), Self.«Items» «h» «fine» = ((Prog.«trMass» «P» (2 : ℕ) («P».«group» (2 : ℕ) «h») (fun («link» : ℕ) => (Prog.«trSlack» «P» «tol» «link» «fine»))))

noncomputable def Prog.«trCharge» («E» : Prog.TrEnv) («N» : Prog.TrNoise) («g» : ℕ) («h» : ℕ) : ℕ := (let «V» : Prog.TrView := (Prog.«trView» «E» «g» «h»); let «B» : Prog.TrBlock := «V».«B»; let «top» : ℕ := ((((1024 : ℕ) * «E».«unit») + (18500 : ℕ)) + («N».«Mids» «g»)); let «column» («pos» : ℕ) : ℕ := (let «o» : Prog.TrSpot := («E».«P».«spot» («E».«P».«member» (0 : ℕ) («V».«slots».«lo» + «pos»)).«spot»); let «fine» : ℕ := (if ((«B».«n» + «pos») < «B».«second») then (1 : ℕ) else (0 : ℕ)); (((Prog.«TrPow» ((«top» + («N».«Items» «h» «fine»)) - (((1024 : ℕ) * («V».«level» + (if («fine» = (0 : ℕ)) then (71 : ℕ) else (if ((«B».«second» + «pos») < «B».«width») then (137 : ℕ) else (102 : ℕ))))) + «o».«weight»))) + (1 : ℕ)) + («V».«rows» * (if («V».«s» < «E».«S») then ((«o».«edges».«n» / (3 : ℕ)) + (1 : ℕ)) else (2048 : ℕ))))); (∑ «pos» ∈ Finset.range «B».«n», («column» «pos»)))

noncomputable def Prog.«trDealt» («P» : Prog.TrPlan) («w» : ℕ) : ℕ := (((((«P».«count» (1 : ℕ)) + (63 : ℕ)) - «w») / (64 : ℕ)))

noncomputable def Prog.«trBlocks» («E» : Prog.TrEnv) («g» : ℕ) («f» : (ℕ → ℕ)) : ℕ := (let «K» : Prog.TrRange := («E».«P».«kin» «g»); let «base» : ℕ := («E».«P».«base» «g»); (∑ «i» ∈ Finset.range «K».«n», (if ((«E».«Y».«block» («base» + («K».«lo» + «i»))).«n» = (0 : ℕ)) then (0 : ℕ) else («f» («K».«lo» + «i»)))))

noncomputable def Prog.«TrTwo» («k» : ℕ) : ℝ := (((((2 : ℝ)) ^ «k») * ((0.5 : ℝ) ^ (1318 : ℕ))))

-- Left out here: 40 repetitive declarations (trProduct, trDot, TrAudit, …, trSigned).

structure Prog.TrArc : Type where
  «weight» : ℕ
  «share» : ℕ
  «entry» : ℕ

structure Prog.TrCuts : Type where
  «first» : ℕ
  «span» : ℕ
  «at» : (ℕ → Prog.TrList)

structure Prog.TrSite : Type where
  «s» : ℕ
  «v» : ℕ
  «a» : ℕ
  «b» : ℕ

end

section -- Index.Build



-- Generated by tools/prog.py Index.Build

structure Prog.TrInverse : Type where
  «search» : (ℕ → ℕ → ℕ → ℕ)
  «total» : ℕ
  «Index» : (ℕ → ℕ)
  «count» : (ℕ → ℕ)

structure Prog.TrInverse.Ok (Self : Prog.TrInverse) («n» : ℕ) («T» : (ℕ → ℕ)) : Prop where

structure Prog.TrRagged : Type where
  «Ptr» : (ℕ → ℕ)
  «inverse» : Prog.TrInverse
  «total» : ℕ
  «owner» : (ℕ → ℕ)

structure Prog.TrRagged.Ok (Self : Prog.TrRagged) («n» : ℕ) («size» : (ℕ → ℕ)) : Prop where
  «inverse» : (Self.«inverse».Ok «n» (fun («i» : ℕ) => (Self.«Ptr» («i» + (1 : ℕ)))))
  «owner_eq» : Self.«owner» = Self.«inverse».«count»

noncomputable def Prog.«trScan» («w» : ℕ) («f» : (ℕ → ℕ)) : ℕ := (let «four» («last» : ℕ) : ℕ := ((Prog.«sum4» (fun («d» : ℕ) => («f» («last» - «d»))))); let «eight» («last» : ℕ) : ℕ := (let «a» : ℕ := («f» «last»); ((((«a» + («f» («last» - (1 : ℕ)))) + («f» («last» - (2 : ℕ)))) + («f» («last» - (3 : ℕ)))) + («four» («last» - (4 : ℕ))))); (∑ «k» ∈ Finset.range (((«w» % ((2 : ℕ) ^ (32 : ℕ))) + (7 : ℕ)) / (8 : ℕ)), («eight» (((«w» / ((2 : ℕ) ^ (32 : ℕ))) + ((«k» % ((2 : ℕ) ^ (32 : ℕ))) * (8 : ℕ))) + (7 : ℕ)))))

structure Prog.TrSort : Type where
  «Key» : (ℕ → ℕ)
  «Rank» : (ℕ → ℕ)
  «Old» : (ℕ → ℕ)

structure Prog.TrSort.Ok (Self : Prog.TrSort) («n» : ℕ) («key» : (ℕ → ℕ)) («window» : (ℕ → ℕ)) : Prop where

-- Left out here: 40 repetitive declarations (TrEntries, Ok, TrLeaves, …, trAll).

structure Prog.TrChecked : Type where

structure Prog.TrChecked.Ok (Self : Prog.TrChecked) («X» : Prog.TrData) («P» : Prog.TrPlan) : Prop where
  «ptr» : (∀ «v» : ℕ, «v» < «X».«B».«nodes» → ((«X».«C».«ptr» «v») ≤ («X».«C».«ptr» («v» + (1 : ℕ)))))
  «dummies» : (((«X».«B».«ptr» (0 : ℕ)) = (0 : ℕ)) ∧ (((«X».«B».«ptr» (1 : ℕ)) = (0 : ℕ)) ∧ … (the rest restates the numerics in Lean)

structure Prog.TrIndex : Type where
  «B» : Prog.TrBuild
  «P» : Prog.TrPlan
  «checked» : Prog.TrChecked

-- Left out here: 8 repetitive declarations (Ok, Trace, Ok, …, skAll).

noncomputable def Prog.«skStop» : ℕ := ((((2 : ℕ) ^ (63 : ℕ)) + ((2 : ℕ) ^ (63 : ℕ))))

-- Left out here: 18 repetitive declarations (skLess, skRun, skLane, …, Ok).

structure Prog.SkCut : Type where
  «lo» : ℕ
  «minus» : ℕ
  «plus» : ℕ

-- Left out here: 18 repetitive declarations (SkHead, SkPlan, skPos, …, SkFew).

structure Prog.SkFew.Ok (Self : Prog.SkFew) («n» : ℕ) («size» : (ℕ → ℕ)) : Prop where

structure Prog.SkMany : Type where
  «Ptr» : (ℕ → ℕ)
  «total» : ℕ
  «search» : (ℕ → ℕ → ℕ → ℕ)
  «Index» : (ℕ → ℕ)
  «owner» : (ℕ → ℕ)

structure Prog.SkMany.Ok (Self : Prog.SkMany) («n» : ℕ) («size» : (ℕ → ℕ)) : Prop where

-- Left out here: 18 repetitive declarations (SkSelect, SkOnes, Ok, …, skBoth).

structure Prog.SkTerm : Type where
  «a» : ℕ
  «b» : ℕ
  «c» : ℕ

noncomputable def Prog.«skTerm» («a» : ℕ) («b» : ℕ) («c» : ℕ) : Prog.SkTerm := ((Prog.SkTerm.mk «a» «b» «c»))

noncomputable def Prog.«skLink» («term» : (ℕ → Prog.SkTerm)) («done» : (ℕ → ℕ → ℕ → ℕ)) («p» : ℕ) («next» : (ℕ → ℕ → ℕ → ℕ → ℕ)) : (ℕ → ℕ → ℕ → ℕ → ℕ) := (let «go» («t» : ℕ) («a» : ℕ) («b» : ℕ) («c» : ℕ) : ℕ := (let «f» : Prog.SkTerm := («term» «t»); let «x» : ℕ := («a» + «f».«a»); let «y» : ℕ := («b» + «f».«b»); let «z» : ℕ := («c» + «f».«c»); (if («p» < «t») then («next» («t» - (1 : ℕ)) «x» «y» «z») else («done» («x» - (0 : ℕ)) («y» - (0 : ℕ)) («z» - (0 : ℕ))))); «go»)

structure Prog.SkLinks : Type where
  «add» : ((ℕ → ℕ → ℕ → ℕ → ℕ) → (ℕ → ℕ → ℕ → ℕ → ℕ))

-- Left out here: 46 repetitive declarations (skThree, skFour, skFive, …, Ok).

structure Prog.SketchJob : Type where
  «p» : Prog.Job
  «s» : Prog.Sketcher
  «c» : Prog.Copies

structure Prog.SketchJob.Ok (Self : Prog.SketchJob) («V» : Prog.Views) («j» : ℕ) («S» : Prog.Schedule) («tune» : (ℕ → ℕ)) («slack» : ℝ) («copies» : ℕ) («bound» : ℝ) : Prop where
  «p» : (Self.«p».Ok «V» «j» (0 : ℕ))
  «s» : (Self.«s».Ok Self.«p».«prep».«out» ((2 : ℕ) * «V».«n») «S» «tune» «slack»)
  «c» : (Self.«c».Ok Self.«s».«sweep» «copies» «bound»)

structure Prog.TraceJob : Type where
  «p» : Prog.Job
  «shifts» : (ℕ → ℕ)
  «t» : Prog.Trace

structure Prog.TraceJob.Ok (Self : Prog.TraceJob) («V» : Prog.Views) («j» : ℕ) («copies» : ℕ) («tune» : (ℕ → ℕ)) («Shifts» : (ℕ → ℕ)) : Prop where
  «p» : (Self.«p».Ok «V» «j» (1 : ℕ))
  «t» : (Self.«t».Ok Self.«p».«prep».«out» ((2 : ℕ) * «V».«n») «copies» «tune» Self.«shifts»)

noncomputable def Prog.«lucky» («x» : ℝ) («extra» : ℝ) («j» : ℕ) («i» : ℕ) : ℝ := ((«x» + (if («j» = «i») then «extra» else (0 : ℝ))))

structure Prog.Claims : Type where
  «weights» : Prog.Weights
  «V» : Prog.Views
  «luck» : Prog.Luck
  «Tune» : (ℕ → ℕ → ℕ → ℕ)
  «Mid» : (ℕ → ℕ → ℝ)
  «Bound» : (ℕ → ℕ → ℝ)
  «mid» : (ℕ → ℝ)
  «sk» : (ℕ → Chance.Draw → ℝ)
  «copies» : ℕ
  «Shifts» : (ℕ → ℕ)
  «tr» : (ℕ → Chance.Draw → ℝ)
  «job» : (ℕ → ℕ → Chance.Draw → ℝ)
  «schur» : (ℕ → ℝ)
  «rows» : (ℕ → ℝ)
  «E» : Prog.Env
  «Task» : (ℕ → ℕ)
  «Place» : (ℕ → ℕ)
  «task» : (ℕ → ℕ → Chance.Draw → ℕ)
  «holds» : (Chance.Draw → ℕ)

structure Prog.Claims.Ok (Self : Prog.Claims) («H» : ℕ) («n» : ℕ) («tensor» : (ℕ → Prog.Tensor)) : Prop where
  «weights» : (Self.«weights».Ok)
  «V» : (Self.«V».Ok «H» «n» «tensor» Self.«weights».«at»)
  «luck» : (Self.«luck».Ok ((2 : ℕ) * Self.«V».«H»))
  «small» : (∀ «j» : ℕ, «j» < Self.«V».«J» … (the rest restates the numerics in Lean)

end

section -- Trace.Level



/-! Owner: helper4. Powers of two and rounded products. -/
namespace Tr
open Finset Prog
variable {i j : ℤ} {n k : ℕ} {a b x y : ℝ}

set_option hygiene false in
/-- Bounds the absolute value of an expression, using the hypotheses that bound its parts. -/
macro "triangle" : tactic => `(tactic| (
  apply le_trans
  · repeat with_reducible first | assumption | exact abs_two_pow | apply abs_add_le_of | apply abs_sub_le_of | apply abs_mul_le_of | apply abs_div_le_of))

noncomputable def lv (i : ℤ) : ℝ := 2 ^ (i / 1024 : ℝ)

/-- The limbs of a coefficient. -/
def Coef (a : ℝ) (c : ℕ → ℕ) := |(c 0 - 2 ^ 60 : ℝ)| ≤ 2 ^ 60 ∧ |(c 1 - 2 ^ 60 : ℝ)| ≤ 2 ^ 45 ∧ |(c 2 - 2 ^ 60 : ℝ)| ≤ 2 ^ 45 ∧
  |a * 2 ^ 149 - ((c 0 - 2 ^ 60) * 2 ^ 90 + (c 1 - 2 ^ 60) * 2 ^ 45 + (c 2 - 2 ^ 60))| ≤ 2 ^ 12

end Tr

end

section -- Trace.Arith



/-! Owner: helper4. Products of numbers with three planes. -/
namespace Tr
open Finset Prog
noncomputable section
variable {i j l : ℤ} {n k : ℕ} {a b x y : ℝ} {c v : ℕ → ℕ} {t u : ℕ → ℝ}

/-- `t` are the three planes of `x`, and `b` bounds them. -/
structure Near (a b x : ℝ) (t : ℕ → ℝ) : Prop where
  le : ∀ k, |t k| ≤ b
  one : |x - t 0 * 2 ^ 90| ≤ a
  two : |x - t 0 * 2 ^ 90 - t 1 * 2 ^ 45| ≤ b
  three : |x - t 0 * 2 ^ 90 - t 1 * 2 ^ 45 - t 2| ≤ b / 2 ^ 35

def term (c v : ℕ → ℕ) (k : ℕ) : ℝ := if k = 0 then trHigh (c 0) (v 0) + 2 ^ 60 - (2 * v 0 + c 0) else
  (if k = 1 then trSecond (c 0) (c 1) (v 0) (v 1) else trThird (c 0) (c 1) (c 2) (v 0) (v 1) (v 2) : ℕ) - 2 ^ 61

def planes (v : ℕ → ℕ) : ℝ := (v 0 - 2 ^ 59) * 2 ^ 90 + (v 1 - 2 ^ 59) * 2 ^ 45 + (v 2 - 2 ^ 59)

def InRange (n : ℕ) (v : ℕ → ℕ) := (∀ k, |(v k - 2 ^ 59 : ℝ)| ≤ 2 ^ 59) ∧ |(v 1 - 2 ^ 59 : ℝ)| ≤ n * 2 ^ 45

end
end Tr

end

section -- Luck.Mean


/-! Owner: helper4. Expectations of programs that use a draw, and bets on them. -/
namespace Luck
open Finset Real Chance MeasureTheory ProbabilityTheory
noncomputable section
variable {S : Finset ℕ} {j k n K : ℕ} {m e x δ : ℝ}

/-- `f` is the logarithm of the return on a bet that is at best fair. -/
def Bet (f : Draw → ℝ) := Measurable f ∧ ∫⁻ d, .ofReal (exp (f d)) ∂law ≤ 1

/-- What depends only on the first `n` parts. -/
abbrev past (n : ℕ) : MeasurableSpace Draw := ⨆ i ∈ Set.Iio n, .comap (part · i) inferInstance

/-- What depends only on the draw's own numbers from `j` on. -/
abbrev later (j : ℕ) : MeasurableSpace Draw := ⨆ i ∈ Set.Ici j, .comap (uniform · i) inferInstance

/-- `f - K` is a score between `-K` and `K`, with mean about `m`. -/
structure Mean (j : ℕ) (f : Draw → ℕ) (K : ℕ) (m e : ℝ) : Prop where
  meas : Measurable[later j] fun d => (f d - K : ℝ)
  le (d) : |(f d - K : ℝ)| ≤ K
  near : |∫ d, (f d - K : ℝ) ∂law - m| ≤ K * e

namespace Mean
variable {f : Draw → ℕ} {F : ℕ → Draw → ℕ} {μ : ℕ → ℝ}

end Mean
end
end Luck

end

section -- Trace.Helix



/-! Owner: helper4. Three chains, seen as one sequence of layers with normalised entries. -/
namespace Tr
open Finset Prog Mpo
noncomputable section

structure Helix where
  C : Chains
  D : ℕ
  X : ℕ → Mpo
  val : ℕ → ℕ → ℝ
  rep : ∀ s, C.Rep D (s % 3) (X (s % 3)) (val (s % 3))
  mirror : ∀ s, (X (s % 3)).Mirror C.W

namespace Helix
variable (G : Helix) (s t n v y x a b : ℕ)

def layer := Ico (trFirst G.C s 0) (trFirst G.C s 1)
def outs := Ico (G.C.ptr y) (G.C.ptr (y + 1))
def M : ℝ := ∑ e ∈ G.outs y, if G.C.src e = x then G.val (s % 3) e else 0
def sc : ℝ := 2 ^ G.C.ex v / 2 ^ 200
def fwd : ℝ := G.C.norm v / 2 ^ 24
def wt : ℝ := G.sc v * G.sc (trMirror G.C s v)
def bwd : ℝ := G.fwd (trMirror G.C s v) * G.wt s v
def mass : ℝ := ∑ x ∈ G.layer (s + 3), if G.C.row x = a ∧ G.C.col x = b then |G.M s y x| * G.bwd (s + 3) x else 0
def op := (G.sc v)⁻¹ • (G.X (s % 3)).back G.D n (G.C.W + 1 - s / 3) (v - trFirst G.C s 0)
def shared (o : ℕ → ℕ → ℕ) (s y x : ℕ) : ℝ := trShare G.C o s y x / 2 * G.M s y x
def Opp := t % 3 = s % 3 ∧ s / 3 + t / 3 = G.C.W + 1

variable {G s t n v x y} {c k l e : ℕ}

/-- Layer `s` is layer `l` of chain `c % 3`, and the mirror image of its layer `k`. -/
structure At (G : Helix) (s c k l : ℕ) : Prop where
  mem {v : ℕ} : v ∈ G.layer s ↔ ∃ x < (G.X (c % 3)).size l, G.C.node (c % 3) l x = v
  sum {A : Type} [AddCommMonoid A] (f : ℕ → A) : ∑ v ∈ G.layer s, f v = ∑ x ∈ range ((G.X (c % 3)).size l), f (G.C.node (c % 3) l x)
  size : (G.X (c % 3)).size k = (G.X (c % 3)).size l
  mirror (x : ℕ) : trMirror G.C s (G.C.node (c % 3) l x) = G.C.node (c % 3) k x
  op (n x : ℕ) : G.op s n (G.C.node (c % 3) l x) = (G.sc (G.C.node (c % 3) l x))⁻¹ • (G.X (c % 3)).back G.D n l x

end Helix
end
end Tr

end

section -- Trace.Spec



/-! Owners: helper3 and helper4. All that the sweep needs to know about the index. -/
def Prog.TrRange.set (r : TrRange) := Finset.Ico r.lo (r.lo + r.n)
abbrev Prog.TrPlan.at (P : TrPlan) (c : ℕ) := P.places c (P.chunk c).head

namespace Tr
open Finset Prog
noncomputable section

structure Index extends Helix where
  S : ℕ
  P : TrPlan
  /-- The exact value of an edge, given the layer and node that it leaves. -/
  coef : ℕ → ℕ → ℕ → ℝ

namespace Index
variable (R : Index) (k s v a b o t c y e p q : ℕ)

def β := lv (8192 - (R.P.spot o).weight)
def edges := (R.P.spot o).edges.set
abbrev child := (R.P.spot o).child t
abbrev dst := (R.P.edge e).node
abbrev size := lv (8192 - (R.P.edge e).weight)
def flow := R.coef s y e * R.β (R.P.root (s + 3) (R.dst e))
def port := {e ∈ R.edges (R.P.root s y) | trLeft R.C s y (R.dst e) = a ∧ trRight R.C s y (R.dst e) = b}

structure Splits (tag : ℕ → ℕ) : Prop where
  short : (R.P.spot o).edges.n < 2 ^ 24
  tags : (R.P.spot o).tags.set ⊆ range R.D
  cover : ∀ e ∈ R.edges o, tag (R.dst e) ∈ (R.P.spot o).tags.set
  edges : ∀ t < R.D, R.edges (R.child o t) = {e ∈ R.edges o | tag (R.dst e) = t}
  norm : ∑ t ∈ range R.D, R.β (R.child o t) ^ 2 ≤ R.β o ^ 2

structure Leaf : Prop where
  short : (R.P.spot o).edges.n ≤ 2 ^ 17
  norm : ∑ e ∈ R.edges o, |R.flow s y e| ≤ R.β o
  size : ∑ e ∈ R.edges o, R.size e ≤ 4 * R.β o

structure Tree : Prop where
  root : R.Splits (R.P.root s y) (if s % 3 = 2 then R.C.col else R.C.row)
  half : ∀ t < R.D, R.Splits (R.child (R.P.root s y) t) (if s % 3 = 2 then R.C.row else R.C.col)
  leaf : ∀ t < R.D, ∀ u < R.D, R.Leaf s (R.child (R.child (R.P.root s y) t) u) y
  edge : ∀ e ∈ R.edges (R.P.root s y), R.dst e ∈ R.layer (s + 3) ∧ (R.P.edge e).mant ≤ 2 ^ 60 ∧
    |R.flow s y e - (-1) ^ (R.P.edge e).neg * (R.P.edge e).mant / 2 ^ 60 * R.size e| ≤ R.size e / 2 ^ 39
  sum : ∀ x ∈ R.layer (s + 3), ∑ e ∈ R.edges (R.P.root s y) with R.dst e = x, R.coef s y e = R.shared R.P.order s y x

/-! Node `v` has role `k` in tensor `s`, so it is in layer `s + k`. -/
abbrev ref := R.P.ref k (s + k) v a b
abbrev spot := trSpot R.P k (s + k) v a b
abbrev Fit := ((k = 0 ↔ (s + k) % 3 = 0) → a = R.C.row v) ∧ ((k = 2 ↔ (s + k) % 3 = 2) → b = R.C.col v)
abbrev Has := s ≤ R.S ∧ v ∈ R.layer (s + k) ∧ a < R.D ∧ b < R.D ∧ (R.ref k s v a b).depth < 511
abbrev slot := R.ref 0 s y (R.C.col q) (R.C.row p)
abbrev mid := R.ref 1 s p c (R.C.row q)
abbrev item := R.ref 2 s q (R.C.col p) t
abbrev Line := R.Has 1 s p c (R.C.row q) ∧ R.Has 2 s q (R.C.col p) t
abbrev Present := R.Has 0 s y (R.C.col q) (R.C.row p) ∧ R.Line s (R.C.row y) (R.C.col y) p q

def Same (r r' : TrRef) := r = r' ∨ 511 ≤ r.depth ∧ 511 ≤ r'.depth

structure ChunkOk (h : TrChunk) (z : TrPlaces) (x : ℕ → ℝ) : Prop where
  row : h.row < R.D
  col : h.col < R.D
  coef : ∀ u < 6, Coef ((-1) ^ u * x u) (z.coef u)
  bias : ∑ u ∈ range 6, (absDiff (z.coef u 0) (2 ^ 60) + 3 * 2 ^ 46) ≤ h.bias * 2 ^ 47

/-- The `n` chunks from `lo` on have the edges by which step `s` reaches `v` in context `a, b`. `x` has their exact values. -/
structure Listed (L : ℕ → TrList) (lo n : ℕ) (x : ℕ → ℕ → ℝ) : Prop where
  chunk : ∀ i < n, R.ChunkOk (R.P.chunk (lo + i)) (R.P.at (lo + i)) (x i)
  cut : ∀ r ≤ 256, (L r).lo = lo ∧ (L r).n ≤ n ∧ (L r).bias = ∑ i ∈ range (L r).n, (R.P.chunk (lo + i)).bias ∧
    ∀ i < n, (R.P.chunk (lo + i)).depth < r → i < (L r).n
  sum (f : ℕ → ℕ → ℕ → ℕ → ℝ) :
    ∑ i ∈ range n, ∑ u ∈ range 6, x i u * f (R.P.chunk (lo + i)).depth (R.P.chunk (lo + i)).row (R.P.chunk (lo + i)).col ((R.P.at (lo + i)).pos u) =
    ∑ y ∈ R.layer s, ∑ e ∈ R.port s a b y with R.dst e = v ∧ (R.P.edge e).depth < 256, R.coef s y e * f (R.P.edge e).depth (R.C.row y) (R.C.col y) (R.ref 0 s y a b).pos

structure Is (n : ℕ) (m : TrMember) : Prop where
  fit : R.Fit k s v a b
  pos : (R.ref k s v a b).pos < n
  depth : m.depth = (R.ref k s v a b).depth
  node : m.node = v
  spot : m.spot = R.spot k s v a b
  shift : m.shift = R.P.shift k v ∧ m.shift < 16
  capped : k ≠ 0 → m.depth ≤ 14
  left : k = 0 → s ≠ 0 → ∀ c < R.D, Same (R.P.left m.link c) (R.P.ref 1 s v c b)
  right : k = 1 → s ≠ 0 → ∀ t < R.D, Same (R.P.right m.link t) (R.P.ref 2 (s + 1) v a t) ∧ m.depth ≤ (R.P.ref 2 (s + 1) v a t).depth
  list : k = 2 → s ≠ 0 → ∃ lo n x, R.Listed (s - 1) v a b (R.P.list m.link) lo n x

abbrev Member (r : TrRange) := R.Is k s v a b r.n (R.P.member k (r.lo + (R.ref k s v a b).pos))

structure Ok : Prop where
  tree : ∀ {s y}, s < 3 * R.C.W + 3 → y ∈ R.layer s → R.Tree s y
  mid : ∀ {s p a b}, R.Has 1 s p a b → letI m := R.ref 1 s p a b
    R.Member 1 s p a b (R.P.group 1 m.group).members ∧ m.base = R.P.base m.group ∧ m.group < R.P.count 1 ∧ R.P.step m.group = s
  item : ∀ {s q a b}, R.Has 2 s q a b → letI i := R.ref 2 s q a b
    R.Member 2 s q a b (R.P.group 2 i.group).members ∧ i.base = (R.P.group 2 i.group).members.n
  kin : ∀ {s t c p q}, R.Line s t c p q → (R.item s t p q).group ∈ (R.P.kin (R.mid s c p q).group).set
  slot : ∀ {s y p q}, R.Present s y p q → letI f := R.P.family (R.mid s (R.C.col y) p q).group (R.item s (R.C.row y) p q).group
    R.Member 0 s y (R.C.col q) (R.C.row p) f ∧ ∀ k < (R.slot s y p q).pos, (R.P.member 0 (f.lo + k)).depth ≤ (R.slot s y p q).depth
  onto : ∀ g < R.P.count 1, ∀ h ∈ (R.P.kin g).set, ∀ i < (R.P.group 1 g).members.n, ∀ j < (R.P.group 2 h).members.n, ∀ k < (R.P.family g h).n,
    ∃ s y p q, R.Present s y p q ∧ (R.mid s (R.C.col y) p q).group = g ∧ (R.item s (R.C.row y) p q).group = h ∧
      (R.mid s (R.C.col y) p q).pos = i ∧ (R.item s (R.C.row y) p q).pos = j ∧ (R.slot s y p q).pos = k
  /-- Dropped terms are small. -/
  drop : ∀ {s y p q}, s < R.S → R.Present s y p q → ∀ e ∈ R.port s (R.C.col q) (R.C.row p) y,
    letI old := (R.mid s (R.C.col y) p q).depth + (R.item s (R.C.row y) p q).depth
    trKept R.C R.P s p q (R.dst e) (R.P.edge e).depth old = 0 → 1024 * R.P.thr (s + 1) ≤ 1024 * (old + (R.P.shift 0 y + R.P.shift 1 p + R.P.shift 2 q)) + (R.P.edge e).weight +
      (R.P.spot (R.spot 0 (s + 1) p (R.C.col (R.dst e)) (R.C.row q))).weight + (R.P.spot (R.spot 1 (s + 1) q (R.C.col p) (R.C.row (R.dst e)))).weight
  ends : ∀ {s y a b}, s < R.S → y ∈ R.layer s → ∀ e ∈ R.port s a b y, (R.P.edge e).depth < 256 →
    (R.ref 0 s y a b).depth < 511 ∧ (R.ref 2 (s + 1) (R.dst e) a b).depth < 511

variable {R s y a b}

end Index
end
end Tr

end

section -- Trace.Choose




/-! Owner: helper4. Random choices, and sums of trials. -/
namespace Tr
open Finset Prog Luck Chance
variable {w f κ : ℕ → ℕ} {j k n u K Λ : ℕ} {ε δ m x : ℝ} {r : TrRange}

def Found (w : ℕ → ℕ) (n u k : ℕ) := k ≤ n ∧ ∀ m ≤ n, trSum m w ≤ u ↔ m ≤ k

/-- A walker at `x` scores `m` per unit of its weight. -/
def Worth (j K : ℕ) (F : ℕ → Draw → ℕ) (x : ℕ) (m ε : ℝ) := ∀ c, c / 256 = x → 0 < c % 256 ∧ c % 256 ≤ K → Mean j (F c) K ((c % 256 : ℕ) * m) ε

/-- `F` packs an estimate `X` of `m` and a penalty `Q`. -/
def Estimates (Λ : ℕ) (F : Draw → ℕ) (m : ℝ) := ∃ (X : Draw → ℤ) (Q : Draw → ℕ), (∀ d, F d = Q d * 2 ^ 25 + X d ∧ 2 ^ 13 * |X d| ≤ Q d) ∧
  ∀ σ : ℝ, |σ| = 1 → Bet fun d => (σ * (m - X d) - Q d / 2 ^ 24) / Λ

end Tr

end

section -- Trace.Exact


/-! Owner: helper4. The exact sweep, and the effect of errors on the trace. -/
namespace Tr
open Finset Prog Mpo
noncomputable section

abbrev Word := ℕ × ℕ × ℕ

namespace Helix
variable (G : Helix) (s : ℕ) (N : ℕ → ℕ → ℝ) (U V : Word → ℝ) (y p a b : ℕ) (w z : Word)

def cube := G.layer s ×ˢ G.layer (s + 1) ×ˢ G.layer (s + 2)
abbrev Ring := G.C.col w.1 = G.C.row w.2.1 ∧ G.C.col w.2.1 = G.C.row w.2.2 ∧ G.C.col w.2.2 = G.C.row w.1
abbrev Fits := trLeft G.C s y w.2.2 = G.C.col w.2.1 ∧ trRight G.C s y w.2.2 = G.C.row w.1
def step : ℝ := ∑ y ∈ G.layer s, (if G.Fits s y w then N y w.2.2 else 0) * V (y, w.1, w.2.1)
def turn := G.step (s + 2) (G.M (s + 2)) (G.step (s + 1) (G.M (s + 1)) (G.step s N V))
def flip : Word := (trMirror G.C s w.1, trMirror G.C (s + 1) w.2.1, trMirror G.C (s + 2) w.2.2)
def all3 (f : ℕ → ℕ → ℝ) (s : ℕ) (w : Word) := f s w.1 * f (s + 1) w.2.1 * f (s + 2) w.2.2
def kern := if G.Ring w ∧ G.Ring z then N w.1 z.1 * G.M (s + 1) w.2.1 z.2.1 * G.M (s + 2) w.2.2 z.2.2 else 0
def pair : ℝ := ∑ w ∈ G.cube s, (if G.Ring w then all3 G.wt s w else 0) * U (G.flip s w) * V w
def exact : ℕ → Word → ℝ
  | 0 => fun w => (all3 (fun _ => G.sc) 0 w)⁻¹
  | k + 1 => G.turn (3 * k) (G.M (3 * k)) (exact k)

/-- The influence of a word of tensor `s` on the product of `U` and tensor `s + n`. -/
def back (o : ℕ → ℕ → ℕ) : (n s : ℕ) → Word → ℝ
  | 0, s, w => (if G.Ring w then all3 G.wt s w else 0) * U (G.flip s w)
  | n + 1, s, w => ∑ x ∈ G.layer (s + 3), (if G.Fits s w.1 (w.2.1, w.2.2, x) then G.shared o s w.1 x else 0) * back o n (s + 1) (w.2.1, w.2.2, x)
def effect (o : ℕ → ℕ → ℕ) (n s : ℕ) (V : Word → ℝ) : ℝ := ∑ w ∈ G.cube s, G.back U o n s w * V w
def infl (o : ℕ → ℕ → ℕ) (V : ℕ → Word → ℝ) (S s : ℕ) (w : Word) : ℝ :=
  ∑ k ∈ range 2, if s < 3 * G.C.W + 3 - k * S then G.back (V (k * S)) o (3 * G.C.W + 3 - k * S - (s + 1)) (s + 1) w else 0

variable {G s N U V y p w z} {t k l : ℕ} {K : ℝ}

end Helix
end
end Tr

end

section -- Trace.Walker



/-! Owner: helper4. The mean score of a walker is the influence of its word, divided by the potential `Φ`. -/
namespace Tr
open Finset Prog Luck Chance Helix

namespace Index
variable (R : Index) (s y p q : ℕ)

abbrev Tied := ((y, p, q) ∈ R.cube s) ∧ R.Fit 0 s y (R.C.col q) (R.C.row p) ∧ R.Fit 1 s p (R.C.col y) (R.C.row q)
noncomputable def Φ := R.β (R.P.root (s + 2) q) * (R.β (R.spot 0 s y (R.C.col q) (R.C.row p)) * R.β (R.spot 1 s p (R.C.col y) (R.C.row q)))

variable {R s y p q} {a b e j n o K : ℕ} {ε c : ℝ} {U : Word → ℝ}

end Index
end Tr

end

section -- Trace.Valid




/-! Owner: helper4. The audit shows that the layout is valid, so the words that are held correspond to the cells of the blocks. -/
namespace Tr
open Finset Prog Helix Index
noncomputable section

def Computed (P : TrPlan) (Y : TrLayout) (word : ℕ → ℕ → ℕ) (S : ℕ) := (∀ s, ∀ a < 16, word s a = 2 ^ 59) ∧ ∀ s < S, ∀ a ≥ 16, Y.start (s + 1) ≤ Y.off (s + 1) + a →
  ∃ w, (∀ b, b < 16 ∨ Y.off s + b < Y.start (s + 1) → w b = word s b) ∧ word (s + 1) a = trKernel P Y trSum w (Y.off s) (Y.off (s + 1) + a)

structure Run extends Index where
  Y : TrLayout
  word : ℕ → ℕ → ℕ
  (unit tol H : ℕ)
  N : TrNoise
  A : TrAudit
  sizes : C.W = 2 * H ∧ S = 3 * H + 3 ∧ D ≤ 256
  ok : toIndex.Ok
  noise : N.Ok P tol
  audit : A.Ok ⟨C, S, P, Y, word, unit, tol⟩ N
  computed : Computed P Y word S
  tame : ∀ g < P.count 1, ∀ h ∈ (P.kin g).set, P.step g < S → letI E : TrEnv := ⟨C, S, P, Y, word, unit, tol⟩; letI V := trView E g h
    V.B.n ≠ 0 → ∀ k < V.rows * V.B.width, trTame E V k = 1

macro "arith" hs:(colGt ident)* : tactic => `(tactic| (clear * - $hs*; omega))

def planeAt (B : TrBlock) (k : ℕ) := if k = 0 then 0 else if k = 1 then B.n else B.second
def planeEnd (B : TrBlock) (k : ℕ) := if k = 0 then B.n else if k = 1 then B.second else B.width

namespace Run
variable (R : Run) (s t c y p q g h k : ℕ)

abbrev E : TrEnv := ⟨R.C, R.S, R.P, R.Y, R.word, R.unit, R.tol⟩
abbrev view := trView R.E g h
abbrev B := R.Y.block (R.P.base g + h)
abbrev rows := (R.P.group 1 g).members.n * (R.P.group 2 h).members.n
abbrev cells := R.rows g h * (R.B g h).width
abbrev cell := (R.view g h).cell k
abbrev Block := g < R.P.count 1 ∧ h ∈ (R.P.kin g).set
abbrev stored := trFind R.E s ⟨y, p, q⟩
def tensor (w : Word) : ℝ := planes (R.stored s w.1 w.2.1 w.2.2) / 2 ^ 149
abbrev reads (w : ℕ → ℕ) (m i : TrRef) := trReads w (R.Y.block (m.base + i.group)) (trRow (R.Y.block (m.base + i.group)) (R.Y.off s) m i)
abbrev room := R.P.thr s - ((R.P.group 1 g).level + (R.P.group 2 h).level + (R.P.member 0 ((R.P.family g h).lo + k)).depth)

structure Valid (B : TrBlock) : Prop where
  le : B.n ≤ (R.P.family g h).n ∧ B.second ≤ B.width ∧ B.width + B.n ≤ 2 * B.second ∧ B.second ≤ 2 * B.n
  small : R.cells g h < 2 ^ 24
  cut : B.n = (R.P.family g h).n ∨ R.room s g h B.n = 0
  light : ∀ k < B.n, B.n + k < B.second ∨ R.room s g h k ≤ 64
  inside : R.Y.start s ≤ 16 * B.lo ∧ 16 * B.lo + R.rows g h * B.width ≤ R.Y.start (s + 1)
  job : ∀ k < R.cells g h, R.Y.job (R.Y.key (B.lo + k / 16)) =
    ⟨B, (R.P.group 1 g).members, (R.P.group 2 h).members, (R.P.family g h).lo, R.P.thr s - ((R.P.group 1 g).level + (R.P.group 2 h).level)⟩
  tame : ∀ k < R.cells g h, letI a := absDiff (R.word s (16 * B.lo - R.Y.off s + k)) (2 ^ 59)
    a < 2 ^ 54 ∨ a < 2 ^ 59 ∧ (k % B.width < B.n ∨ B.second ≤ k % B.width ∨ a ≤ R.tol * 2 ^ 45) ∧
      (s % R.S ≠ 0 ∨ B.n ≤ k % B.width ∨ trChance R.E (3 * R.C.W + 3 - s) (trFlip R.C s (trNodesOf R.P (R.cell g h k))) a ≤ 2 ^ 59 + 2 ^ 19)

structure At : Prop where
  present : R.Present s y p q
  mids : (R.mid s (R.C.col y) p q).group = g
  items : (R.item s (R.C.row y) p q).group = h
  held : (R.slot s y p q).pos < (R.B g h).n
  eq : ((R.mid s (R.C.col y) p q).pos * (R.P.group 2 h).members.n + (R.item s (R.C.row y) p q).pos) * (R.B g h).width + (R.slot s y p q).pos = k

structure Cell (c : TrCell) : Prop where
  slot : R.Is 0 s y (R.C.col q) (R.C.row p) (R.P.family g h).n (R.P.member 0 c.slot)
  mid : R.Is 1 s p (R.C.col y) (R.C.row q) (R.P.group 1 g).members.n (R.P.member 1 c.mid)
  item : R.Is 2 s q (R.C.col p) (R.C.row y) (R.P.group 2 h).members.n (R.P.member 2 c.item)
  planes : c.planes = R.stored s y p q

def inner (F : ℕ → ℝ) := ∑ k ∈ range (R.cells g h), if (R.cell g h k).pos < (R.B g h).n then F k else 0
def lift (f : ℕ → Word → ℝ) (k : ℕ) := letI w := trNodesOf R.P (R.cell g h k); f (R.P.step g) (w.y, w.p, w.q)

variable {R s t c y p q g h k}

end Run
end
end Tr

end

section -- Trace.Word


/-! Owner: helper4. A word is the sum of its kept terms, rounded. -/
namespace Tr
open Finset Prog Helix Index
noncomputable section

namespace Run
variable (R : Run) (s y p q g h e i k : ℕ)

abbrev old := (R.mid s (R.C.col y) p q).depth + (R.item s (R.C.row y) p q).depth
abbrev Lost := trKept R.C R.P s p q (R.dst e) (R.P.edge e).depth (R.old s y p q) = 0
def kept (w : Word) : ℝ := ∑ y ∈ R.layer s, ∑ e ∈ R.port s (R.C.col w.2.1) (R.C.row w.1) y with R.dst e = w.2.2,
  if R.Lost s y w.1 w.2.1 e then 0 else R.coef s y e * R.tensor s (y, w.1, w.2.1)
abbrev fine := if (R.B g h).n + k < (R.B g h).second then 1 else 0
abbrev shift := if R.fine g h k = 0 then 71 else if (R.B g h).second + k < (R.B g h).width then 137 else 102
def slack : ℝ := trSlack R.P R.tol (R.P.member 2 i).link (R.fine g h k) / 2 ^ R.shift g h k

variable {R s y p q g h e i k} {x : ℕ}

end Run
end
end Tr

end

section -- Trace.Trial


/-! Owner: helper4. The trials of a block estimate the influence of the terms that its words lose. -/
namespace Tr
open Finset Prog Helix Index Luck Chance
noncomputable section

abbrev span (W : TrWalkers) (P : TrPlan) (s) (c : TrCell) := W.Span (c.slot * 16 + TrBucket (P.thr (s + 1) + 6 - trCodes P c / 2 ^ 17))

namespace Run
variable (R : Run) (s y p q e : ℕ)

abbrev sway := R.infl R.P.order R.tensor R.S s
abbrev bias : ℝ := (3 * R.C.W + 4) / 2 ^ 35
def loss : ℝ := if R.Lost s y p q e then R.coef s y e * R.sway s (p, q, R.dst e) else 0
def lost (w : Word) : ℝ := ∑ e ∈ R.port s (R.C.col w.2.2) (R.C.row w.2.1) w.1, R.loss s w.1 w.2.1 w.2.2 e
abbrev load := R.old s y p q + (R.P.shift 0 y + R.P.shift 1 p + R.P.shift 2 q)
abbrev rest := (R.P.spot (R.spot 1 s p (R.C.col y) (R.C.row q))).weight + (R.P.spot (R.spot 2 s q (R.C.col p) (R.C.row y))).weight
abbrev scale := lv (1024 * (R.P.thr (s + 1) - R.load s y p q - 24))
abbrev gain := lv (1024 * (9 + R.unit))

variable {R s y p q e} {t k g h J K Λ N : ℕ} {W : TrWalkers}

variable (hW : W.Ok R.E R.A.find J K Λ N)
end Run
end
end Tr

end

section -- Trace.Sound


/-! Owner: helper4. The roundings, the final product, and the sum over all blocks. -/
namespace Tr
open Finset Prog Helix Index Luck Chance

namespace Run

noncomputable def rounding (R : Run) : ℕ → Word → ℝ
  | 0, _ => 0
  | s + 1, w => R.sway s w * (R.kept s w - R.tensor (s + 1) w)

noncomputable def share (R : Run) (s : ℕ) (w : Word) : ℝ :=
  R.rounding s w * R.gain + R.tensor s w * (if s < R.S then R.lost s w else R.back (R.tensor (3 * R.H)) R.P.order 0 s w) * R.gain

variable {R : Run} {g h J K Λ N : ℕ} {W : TrWalkers}

variable (hW : W.Ok R.E R.A.find J K Λ N)
end Run
end Tr

end

section -- Index.Tree


/-! Owner: helper3. The tree of a node. -/
namespace Tr
open Finset Prog Mpo
noncomputable section

structure Built extends Helix where
  S : ℕ
  B : TrBuild
  thr : ℕ → ℕ
  order : ℕ → ℕ → ℕ
  ok : TrChecked.Ok ⟨⟩ ⟨C, D, S, B, order⟩ (trPlan C B thr order)
  small : D ≤ 256
  short : S ≤ 3 * C.W + 3

namespace Built
variable (G : Built) (s y e j : ℕ)

abbrev data : TrData := ⟨G.C, G.D, G.S, G.B, G.order⟩
def coef : ℝ := trShare G.C G.order s y (G.C.src e) / 2 * G.val (s % 3) e
abbrev ent := (G.B.arc j).entry
abbrev R : Index := ⟨G.toHelix, G.S, trPlan G.C G.B G.thr G.order, fun s y j => G.coef s y (G.ent j)⟩

structure Arc : Prop where
  mem : G.ent j ∈ G.outs y
  dst : G.R.dst j ∈ G.layer (s + 3)
  alive : G.C.live (G.ent j) ≠ 0 ∧ trPart G.data s y (G.C.src (G.ent j)) ≠ 0
  size : (G.R.P.edge j).weight = G.B.size (G.ent j)
  float : |G.R.flow s y j| ≤ G.R.size j ∧ (G.R.P.edge j).mant ≤ 2 ^ 60 ∧
    |G.R.flow s y j - (-1) ^ (G.R.P.edge j).neg * (G.R.P.edge j).mant / 2 ^ 60 * G.R.size j| ≤ G.R.size j / 2 ^ 39
  placed : G.S ≤ s ∨ G.B.place (G.ent j) < 6 * G.B.chunks ∧ G.B.entry (G.B.place (G.ent j)) = G.ent j

variable {G s y e j} {o z t n : ℕ}

structure Node (G : Built) (s y : ℕ) : Prop where
  lt : y < G.B.nodes
  layer : G.B.layer y = s
  tree : G.R.Tree s y
  arc : ∀ j ∈ G.R.edges (y + 2), G.Arc s y j
  inj : Set.InjOn G.ent (G.R.edges (y + 2))
  onto : ∀ e ∈ G.outs y, G.coef s y e = 0 ∨ ∃ j ∈ G.R.edges (y + 2), G.ent j = e

end Built
end
end Tr

end

section -- Index.Main


/-! Owner: helper3. Members, groups and lists. -/
namespace Tr.Built
open Finset Prog Mpo
noncomputable section
variable (G : Built) (k s v a b p : ℕ)

abbrev group := G.B.group k (G.R.ref k s v a b).group
abbrev member := G.B.member k ((G.group k s v a b).members.lo + (G.R.ref k s v a b).pos)
abbrev cuts := G.B.cuts (G.member 2 (s + 1) v a b).link
abbrev whole := (G.cuts s v a b).at (G.cuts s v a b).span
abbrev places := Ico ((G.whole s v a b).lo * 6) ((G.whole s v a b).lo * 6 + (G.whole s v a b).n * 6)

structure Mem (r : TrRef) (m : TrMember) (key : ℕ) : Prop where
  fit : G.R.Fit k s v a b
  pos : r.pos < (G.group k s v a b).members.n
  depth : m.depth = r.depth
  node : m.node = v
  spot : m.spot = G.R.spot k s v a b ∧ m.shift = G.B.shift k v ∧ m.shift < 16
  lt : r.group < G.B.groups k
  name : G.B.key k r.group = key
  capped : k = 0 ∨ r.depth ≤ 14
  link : k = 2 ∨ m.link = G.B.row (k + 1) (s + k) v (if k = 0 then b else a)
  slot : k = 0 → G.B.find key = r.group
  mid : k = 1 → r.base = G.B.base r.group ∧ 1024 * (G.group k s v a b).level ≤ G.B.weight (G.R.spot k s v a b) + 1024 * (r.depth + G.B.shift 2 v) ∧
    trAllTags G.D m.link (fun t => if r.depth ≤ (trRefs G.B 2 m.link t).depth then 1 else 0) = 1
  item : k = 2 → r.base = (G.group k s v a b).members.n ∧ G.B.related (key / 2 ^ 16) ≤ r.group ∧ r.group < G.B.related (key / 2 ^ 16 + 1) ∧
    ((s + k) % 3 ≠ 0 ∨ (trRef G.B 1 (s + 2) v a (G.C.col v)).depth < 511) ∧ trListOk G.data ⟨s - 1, v, a, b⟩ (G.group k s v a b).level (G.B.cuts m.link) = 1
  bonds : a * 256 + G.C.row v < 2 ^ 16 ∧ G.C.col v * 256 + b < 2 ^ 16
  tags : G.C.row v < 256 ∧ b < 256

structure Used (y e : ℕ) : Prop where
  layer : y ∈ G.layer s
  mem : e ∈ G.outs y
  site : G.C.src e = v ∧ trLeft G.C s y v = a ∧ trRight G.C s y v = b
  tags : G.C.row y = (G.B.chunk (p / 6)).row ∧ G.C.col y = (G.B.chunk (p / 6)).col ∧ (G.R.ref 0 s y a b).pos = (G.B.places (p / 6) (G.B.chunk (p / 6)).head).pos (p % 6)
  slot : (G.R.ref 0 s y a b).depth < 511
  depth : (G.B.chunk (p / 6)).depth < 256
  level : 1024 * ((G.B.chunk (p / 6)).depth + (G.group 2 (s + 1) v a b).level) ≤ G.B.size e + 1024 * G.B.shift 0 y

def exact : ℝ := if G.B.place (G.B.entry p) = p then G.coef s (G.B.source p) (G.B.entry p) else 0

variable {G k s v a b p} {y j g i t : ℕ}

end
end Tr.Built

end

section -- Sketch.Cells


/-! Owner: helper1. Norms that are ℓ¹ within a tag and ℓ² across tags. -/
namespace Sketch
open Finset
variable {ι κ τ σ : Type} {K : Finset τ} {I : Finset κ}

noncomputable def l2 (K : Finset τ) (w : τ → ℝ) : ℝ := √(∑ t ∈ K, w t ^ 2)

section
variable {w v : τ → ℝ}

end

structure Cells (ι τ : Type) where
  nodes : Finset ι
  tags : Finset τ
  tag : ι → τ

namespace Cells
variable (A : Cells ι τ) (B : Cells κ σ) {w v : ι → ℝ}

def prod : Cells (ι × κ) (τ × σ) := ⟨A.nodes ×ˢ B.nodes, A.tags ×ˢ B.tags, Prod.map A.tag B.tag⟩

variable [DecidableEq τ] [DecidableEq σ]

def cell (t : τ) : Finset ι := {x ∈ A.nodes | A.tag x = t}

noncomputable def norm (w : ι → ℝ) : ℝ := l2 A.tags fun t => ∑ x ∈ A.cell t, |w x|

variable {A B}

end Cells

end Sketch

end

section -- Sketch.Job





/-! Owner: helper1. The two chains of a product, with global numbers for the nodes, and in the units of the program. -/
namespace Sketch
open Finset Prog

/-- Product `j`, with an audited plan. Its side `s` is chain `2 * j + s`. -/
structure Job where
  C : Chains
  N : SkNodes
  Z : SkEdges
  P : SkPlan
  A : SkAudit
  M : SkMarks
  K : SkWalks
  L : SkSlips
  tune : ℕ → ℕ
  S : Schedule
  (D j : ℕ)
  X : ℕ → Mpo
  val : ℕ → ℕ → ℝ
  lt : j < 2
  gain : ∀ k < C.W, S.gain k < 2 ^ 19
  edges : Z.Ok C N
  ok : A.Ok C N Z P S
  marks : M.Ok C N Z P A.weight
  walks : K.Ok C N Z P M tune
  slips : L.Ok C N Z P S A M K tune
  rep : ∀ {s}, s < 2 → C.Scaled C.unit D (2 * j + s) (X s) (val s)

namespace Job
variable (J : Job) (s k x y : ℕ)

noncomputable def nodes : Finset ℕ := {_v ∈ Ico (skFirst J.C (2 * J.j + s) k) (skFirst J.C (2 * J.j + s) (k + 1)) | s < 2 ∧ k ≤ J.C.W + 1}

abbrev node : ℕ := J.C.node (2 * J.j + s) k x

def cls : ℕ := J.N.tag x / 256

def tag : ℕ := if s = 0 then J.C.row x else J.C.col x

noncomputable def cells : Cells ℕ ℕ := ⟨J.nodes s k, range J.D, J.tag s⟩

noncomputable def full : Cells ℕ (ℕ × ℕ) := ⟨J.nodes s k, range J.D ×ˢ range J.D, fun v => (J.C.row v, J.C.col v)⟩

noncomputable def unit : ℝ := 2 ^ J.C.ex (J.N.mirror x) / 2 ^ 200

noncomputable def after : ℝ := J.C.bound x * J.unit x

noncomputable def before : ℝ := J.C.bound (J.N.mirror x) / J.unit x

abbrev into : Finset ℕ := Ico (J.C.ptr x) (J.C.ptr (x + 1))

noncomputable def edge (g : ℕ → ℝ) : ℝ := ∑ e ∈ J.into x with J.C.src e = y, g e

noncomputable def mag : ℝ := J.edge x y fun e => |J.val s e|

variable {J s k x y} {o l v e : ℕ}

structure Node (J : Job) (s k v : ℕ) : Prop where
  mirror : J.N.mirror v + skFirst J.C (2 * J.j + s) k = v + skFirst J.C (2 * J.j + s) (J.C.W + 1 - k)
  scale : J.N.scale v = J.C.ex v + J.C.ex (J.N.mirror v)
  unit : J.C.unit v + J.C.ex (J.N.mirror v) = 1024
  first : k ≠ 0 ∨ J.C.ex (J.N.mirror v) = 201
  before : J.before v = J.N.norm v / 2 ^ 24
  pos : 0 < J.N.norm v
  tag : J.N.tag v % 256 = J.tag s v
  twin : J.N.tag (J.N.mirror v) = J.N.tag v
  lt : J.cls v < J.N.classes J.j k
  cls : ∃ t, t = (if s = 0 then J.C.col v else J.C.row v) ∧ J.cls v = J.N.classOf J.j k t ∧ (J.cls v = s ∨ 2 ≤ J.cls v ∧ J.N.tagOf J.j k (J.cls v) = t)
  group : J.N.group v = J.N.groups (2 * J.j + s) k + J.cls v
  fine : 16 ≤ J.P.fine v
  copy : J.P.copy v 0 = 0
  start : skStart J.N (skFirst J.C (2 * J.j + s) k) ≤ skStart J.N v ∧ skStart J.N (v + 1) ≤ skStart J.N (skFirst J.C (2 * J.j + s) (k + 1))

end Job
end Sketch

end

section -- Sketch.Slots


/-! Owner: helper1. The slots of a node: they are its edges, sorted, and a cut is an interval of them. -/
namespace Sketch.Job
open Finset Prog
variable (J : Job) (s k x y u key n : ℕ)

noncomputable def slots : Finset ℕ := Ico (skStart J.N x) (skStart J.N (x + 1))

def ent : ℕ := J.Z.entry (J.P.sorted u)

def src : ℕ := J.C.src (J.ent u)

noncomputable def lev : ℕ := skLevel (J.P.order u)

def coef : ℝ := J.val s (J.ent u)

noncomputable def digit (j : ℕ) : ℕ := skDigit (J.C.digit (J.ent u)) j

noncomputable def trunc : ℝ := ∑ j ∈ range (n + 1), (-1) ^ J.C.neg (J.ent u) * J.digit u j / 2 ^ (28 + 18 * j)

/-- The coefficient that is used in a row with room `n`. -/
noncomputable def used (u : ℕ) : ℝ := if J.lev u < n then J.trunc u (skExtra J.P x n) else 0

noncomputable def link (g : ℕ → ℝ) : ℝ := ∑ u ∈ J.slots x with J.src u = y, g u

noncomputable def cut : Finset ℕ := {u ∈ J.slots x | J.P.order u / 128 = key ∧ J.lev u < n}

def top : ℕ := J.P.top (J.P.block (J.N.group x) + key)

/-- Edge `t` is in run `i`, which leads from `tag` to `x`. -/
structure Run (e tag i t : ℕ) : Prop where
  entry : J.N.runEntry i + t = e + J.N.runStart i
  node : J.N.runNode i = x
  eq : J.N.runTag i = tag
  find : J.N.find x tag = i
  mem : t ∈ Ico (J.N.runStart i) (J.N.runStart (i + 1))
  all : i ∈ Ico (J.N.fan x 0) (J.N.fan (x + 1) 0)
  fan : t ∈ Ico (J.N.runStart (J.N.fan x (tag / 256))) (J.N.runStart (J.N.fan x (tag / 256 + 1)))
  listed : skFanOk J.N J.P x (tag / 256) = 1

structure Slot : Prop where
  mem : J.ent u ∈ J.into x
  cls : J.C.live (J.ent u) ≠ 0 ∧ 2 ≤ J.cls (J.src u)
  two : 2 ≤ J.cls x
  dst : J.P.dst u = x
  source : J.P.source u = J.cls (J.src u)
  order : J.P.order u / 64 + J.C.neg (J.ent u) = (1 - s) * J.cls (J.src u) * 2 + 1 ∧ J.C.neg (J.ent u) < 2
  sorted : u = skStart J.N x ∨ J.P.order (u - 1) * 2 ^ 32 + J.P.sorted (u - 1) < J.P.order u * 2 ^ 32 + J.P.sorted u
  lt : J.P.sorted u < 2 ^ 31 ∧ J.lev u ≤ 52
  run : J.Run x (J.ent u) (J.N.tag (J.src u)) (J.P.runOf (J.P.sorted u)) (J.P.sorted u)
  signed : J.P.signed (J.P.sorted u) = J.P.order u % 128
  used {n j} : J.lev u < n → n ≤ J.top x (J.P.order u / 128) → j ≤ skExtra J.P x n →
    J.P.origin (J.P.copy x j + u) = u * 8 + j ∧ J.P.level x ≤ J.lev u ∧ 52 ≤ J.lev u + J.P.room (J.A.input x (J.src u))

variable {J s k x y u key n} {v i t : ℕ}

variable (hx : x ∈ J.nodes s (k + 1))
variable (hu : u ∈ J.slots x)
end Sketch.Job

end

section -- Sketch.Word



/-! Owner: helper1. What words stand for, and how they are rounded. -/
namespace Sketch
open Finset Prog
variable {a c n t l bits down : ℕ} {w f : ℕ → ℕ}

noncomputable def worth (a c : ℕ) : ℝ := a - 2147483647.5 * c

noncomputable def plane (w : ℕ → ℕ) (t l : ℕ) : ℝ := worth (skLane (w (skItem l t)) (skHalf l t)) 1

/-- The first `n` planes of `f` approximate `z`. -/
def Holds (f : ℕ → ℝ) (n : ℕ) (z : ℝ) : Prop := ∀ l < n, |∑ i ∈ range (l + 1), f i / 2 ^ skPlane i - z| ≤ 1.001 / 2 ^ (27 * l + 1)

def Exact (a : ℕ) (z : ℝ) : Prop := a < 2 ^ 256 → z = (a - 2 ^ 63) / 2

/-- `W 1` has planes 0 and 1 of `z`, and `W 2` has plane 2. -/
def Wide (W : ℕ → ℕ) (z : ℝ) : Prop := W 1 < 2 ^ 64 → W 2 < 2 ^ 32 ∧ |2 ^ 32 * z + 2 ^ 63 - W 1| ≤ 14 ∧ |2 ^ 27 * (2 ^ 32 * z + 2 ^ 63 - W 1 + 15.5) - W 2| ≤ 14

end Sketch

end

section -- Sketch.Gather


/-! Owner: helper1. The inner loops. -/
namespace Sketch
open Finset Prog
variable {E : SkEnv} {term : ℕ → SkTerm} {done : ℕ → ℕ → ℕ → ℕ} {a b c p q n o t old gain : ℕ}

/-- From `p` on, `N` has a row `ω` of a matrix. -/
def Line (N : ℕ → ℕ) (p old gain : ℕ) (ω : ℕ → ℝ) : Prop := N (p + old) = ∑ u ∈ range old, (skTwo (N (p + u)) 1 1 + gain * 4096) ∧
  ∀ u < old, ∀ s < 2, (skLane (N (p + u)) s : ℝ) = 2 ^ 24 * ω (u * 2 + s) + gain * 2048

noncomputable def line (N : ℕ → ℕ) (p old gain : ℕ) (X : ℕ → ℕ → ℕ) : ℕ :=
  ∑ u ∈ range old, (skTwo (N (p + u)) (X u 0) (X u 1) + gain * 2048 * (2 ^ 33 - 2 - (X u 0 + X u 1)))

end Sketch

end

section -- Sketch.Tables




/-! Owner: helper1. The words of a sweep as a function of the noise, and where the vectors are. -/
namespace Sketch.Job
open Finset Prog
variable (J : Job) (g : ℕ → ℕ → ℕ) (s k t R x r i : ℕ)
noncomputable section

def noise (c : ℕ) : ℕ → ℕ := fix fun T i => skNoise J.P J.S (g (J.P.rowAt i)) c T i

def table : ℕ → ℕ := fix (skWord J.P J.A (J.noise g 0) (J.noise g 1))

def env (p : ℕ) : SkEnv := ⟨J.P, J.A, skEarlier (fun j => if j < p then J.table g j else 0) p,
  fun c i => if J.A.field t 5 ≤ i then skStop else if c = 0 then J.noise g 0 i else J.noise g 1 i⟩

def Fits : Prop := J.table g (J.P.begin (3 * J.C.W + 3) - 1) < 2 ^ 64

def word (w i : ℕ) : ℕ := J.table g (J.P.begin t + skPos J.P R x i * J.A.Half (t / 3) + w)

def lane : ℕ → ℝ := plane (J.word g t R x (i / 2)) (i % 2)

def planes : ℕ := if J.P.room R ≤ J.P.level x + J.P.gap 1 then 1 else if J.P.room R ≤ J.P.level x + J.P.gap 2 then 2 else 3

def stored : ℝ := ∑ l ∈ range (J.planes R x), J.lane g t R x i l / 2 ^ skPlane l

def row : ℕ := J.P.row r ((1 - s) * J.cls x)

abbrev room : ℕ := J.P.room (J.row s x r)

def spects : Finset ℕ := {r ∈ J.nodes (1 - s) (k + s - 1) | s = 0 ∧ 0 < k ∨ s = 1 ∧ J.cls r = J.cls x}

def live : Finset ℕ := {r ∈ J.spects s k x | J.P.level x < J.room s x r}

def Placed : Prop := ∀ i, (i + 1) / 2 < J.planes R x → skPos J.P R x i < J.P.size t

structure Row : Prop where
  le : J.P.level r + J.P.room R ≤ 52
  key : J.P.key R = (1 - s) * J.cls r
  top : J.P.room R ≤ J.top x (J.P.key R)
  listed : skListed J.P R (J.N.group x) (52 - J.P.room R) r ((1 - s) * J.cls x) = 1

def wideWord (E : SkEnv) (s : ℕ → ℕ) (G w c l : ℕ) : ℕ :=
  if s 0 = 1 then skAcc (skWide E (skLoops E 0) (skLoops E 1) G (s 3) w c) 28 (E.P.digits G 0 - 1) l else skAcc (skMixes E s G w c) 24 0 l

def oddWord (E : SkEnv) (H : ℕ) (a : ℕ → ℕ) (acc : ℕ → ℕ → ℕ) : ℕ := letI top (i) := E.In (a (skPos E.P (E.P.rowOf (H / 16)) (E.P.node (H / 16)) i)) / 2 ^ 32
  if H % 16 = 1 ∧ 1 < E.P.planes (H / 16) then skPack (top 1) (top 2) else skCell (H / 2 % 8) acc

def lightWord (E : SkEnv) (s : ℕ → ℕ) (h : SkHead) (w : ℕ) : ℕ := if h.some = 0 then 2 ^ 63 + 2 ^ 31 else
  if s 0 = 1 then skLight E (skLoops E 0) (skLoops E 1) (h.off * s 3 + w) h.cut.lo h.cut.minus h.cut.plus else skMix E (s 4) (s 6) h.input (h.noise + w * (s 4 + 1))

/-- How to prove that a vector approximates something with the property `Q`. -/
def Cell (wide : ℕ → Prop) (light : SkHead → Prop) : Prop := ∀ i (Q : ℝ → Prop), i / 2 < J.A.Half (t / 3) →
  (∀ G, J.P.node G = x ∧ J.P.rowOf G = R ∧ J.P.planes G = J.planes R x → wide G →
    ∃ W : ℕ → ℕ → ℕ, (∀ p ≥ J.P.begin t, ∀ c < 2, ∀ l, wideWord (J.env g t p) (J.A.field t) G (i / 2) c l = W c l) ∧ ∃ z, Wide (W (i % 2)) z ∧ Q z) →
  (∀ h, J.P.room R ≤ J.P.level x + J.P.gap 1 → light h → ∀ p ≥ J.P.begin t, ∃ (a c : ℕ → ℕ) (n : ℕ), (n = 24 ∨ n = 28) ∧
    lightWord (J.env g t p) (J.A.field t) h (i / 2) = skPack (skTop (a 0) (c 0) n) (skTop (a 1) (c 1) n) ∧ Q (worth (a (i % 2)) (c (i % 2)) / 2 ^ n)) →
  ∃ z, Holds (J.lane g t R x i) (J.planes R x) z ∧ Q z

variable {J g s k t R x r i} {p l u v w : ℕ}

/-- Component `i` of table `t` approximates `z`. -/
def Good (J : Job) (g : ℕ → ℕ → ℕ) (s k t i : ℕ) (z : ℕ → ℕ → ℝ) : Prop := ∀ x ∈ J.nodes s k, ∀ r ∈ J.live s k x,
  J.Placed t (J.row s x r) x ∧ Holds (J.lane g t (J.row s x r) x i) (J.planes (J.row s x r) x) (z x r)

def vec (J : Job) (g : ℕ → ℕ → ℕ) (k i x r : ℕ) : ℝ := if r ∈ J.live 1 (k + 1) x then J.stored g (3 * k + 2) (J.row 1 x r) x i else 0

end
end Sketch.Job

end

section -- Sketch.Half


/-! Owner: helper1. A half step, and its rounding error. -/
namespace Sketch.Job
open Finset Prog
variable {J : Job} {g : ℕ → ℕ → ℕ} {z : ℕ → ℕ → ℝ} {s k x r R u n j l i lo minus plus : ℕ}

/-- The slots whose digit `j` meets plane `l`. -/
noncomputable def terms (J : Job) (R x j l : ℕ) : Finset ℕ := {_u ∈ J.cut x (J.P.key R) (J.P.room R - J.P.gap l) | j ≤ skExtra J.P x (J.P.room R - J.P.gap l)}

variable (hx : x ∈ J.nodes s (k + 1)) (hr : r ∈ J.spects s (k + 1) x) (hR : J.row s x r = R)
variable (hg : J.Fits g) (good : J.Good g (1 - s) (k + s) (3 * k + s) i z) (hi : i / 2 < J.A.Half k)
/-- `b` accounts for the error of `y`, and on side 1 for that of storing it. -/
def Near (J : Job) (s R x b : ℕ) (z : ℕ → ℝ) (y : ℝ) : Prop :=
  (|y - ∑ u ∈ J.terms R x 0 0, J.trunc u (skExtra J.P x (J.P.room R)) * z (J.src u)| + s * (1.001 / 2 ^ (27 * (J.planes R x - 1) + 1))) *
    (2 ^ (2 * J.P.room R) * J.after x / 2 ^ J.P.unit) ≤ 1.001 * b

end Sketch.Job

end

section -- Sketch.Net




/-! Owner: helper1. Layered networks with tagged nodes: the operator that a state stands for, and how it changes with the network. -/
namespace Sketch
open Finset Alg Cells
variable {ι κ : Type}

noncomputable def move (T : ι → ι → ℝ) (S : Finset ι) : (ι → ℝ) →ₗ[ℝ] ι → ℝ := .pi fun x => ∑ y ∈ S, T x y • .proj y

def Gram (G : ι → ι → ℝ) : Prop := ∃ (κ : Type) (I : Finset κ) (v : κ → ι → ℝ), G = fun x y => ∑ i ∈ I, v i x * v i y

noncomputable def move₂ (T : ι → ι → ℝ) (S : Finset ι) (G : ι → ι → ℝ) (x x' : ι) : ℝ := ∑ y ∈ S, ∑ y' ∈ S, T x y * T x' y' * G y y'

namespace Gram
variable {G H : ι → ι → ℝ} (h : Gram G)
end Gram

/-- `mu` and `fw` bound what comes after and before a node, and `back` is a step of a random walk towards the start. -/
structure Net (ι : Type) (D W : ℕ) where
  layer : ℕ → Cells ι (ℕ × ℕ)
  (mu fw out : ι → ℝ)
  back : ι → ι → ℝ
  mirror : ι → ι
  tags : ∀ k, (layer k).tags = range D ×ˢ range D
  tag_mem : ∀ k, ∀ y ∈ (layer k).nodes, (layer k).tag y ∈ (layer k).tags
  pos : 0 < D
  last : ∀ x ∈ (layer (W + 1)).nodes, |out x| ≤ mu x
  nonneg : ∀ x y, 0 ≤ back x y
  tame : ∀ k, ∀ x ∈ (layer (k + 1)).nodes, (layer k).norm (back x) ≤ 1
  twin {k l x} : k + l = W + 1 → x ∈ (layer k).nodes → mirror x ∈ (layer l).nodes ∧ mirror (mirror x) = x ∧ (layer l).tag (mirror x) = (layer k).tag x

namespace Net
variable {D W n k : ℕ} (A : Net ι D W) (T U : ι → ι → ℝ)

noncomputable def entry : (n k : ℕ) → Conf D n → Conf D n → (ι → ℝ) →ₗ[ℝ] ℝ
  | 0, k, _, _ => ∑ x ∈ (A.layer k).cell 0, A.out x • .proj x
  | n + 1, k, p, q => entry n (k + 1) (Fin.tail p) (Fin.tail q) ∘ₗ move T ((A.layer k).cell (p 0, q 0))

noncomputable def mat (n k : ℕ) (a : ι → ℝ) : Matrix (Conf D n) (Conf D n) ℝ := .of fun p q => A.entry T n k p q a

structure Tame (ρ : ℝ) : Prop where
  one : 1 ≤ ρ
  mu {k x y} : x ∈ (A.layer (k + 1)).nodes → y ∈ (A.layer k).nodes → |T x y * A.mu x| ≤ ρ * |A.mu y| * A.back (A.mirror y) (A.mirror x)
  fw {k x y} : x ∈ (A.layer (k + 1)).nodes → y ∈ (A.layer k).nodes → |T x y * A.fw y| ≤ ρ * |A.fw x| * A.back x y

open Classical in
noncomputable def same (k : ℕ) (x y : ι) : ℝ := if x ∈ (A.layer k).nodes ∧ y ∈ (A.layer k).nodes ∧ (A.layer k).tag x = (A.layer k).tag y then 1 else 0

/-- Bounds the cosine between what comes before two nodes. -/
noncomputable def overlap : ℕ → ι → ι → ℝ
  | 0 => A.same 0
  | k + 1 => fun x y => A.same (k + 1) x y * move₂ A.back (A.layer k).nodes (overlap k) x y

variable {A T U} {ρ : ℝ} {a b : ι → ℝ}

noncomputable def cov (A : Net ι D W) (k : ℕ) (I : Finset κ) (a : κ → ι → ℝ) (x y : ι) : ℝ := (∑ i ∈ I, |a i x| * |a i y|) * A.same k x y

/-- The inner product of `G` with a bound on the Gram matrix of what follows layer `k`. -/
noncomputable def rest (A : Net ι D W) (n k : ℕ) (G : ι → ι → ℝ) : ℝ :=
  ∑ x ∈ (A.layer k).nodes, ∑ y ∈ (A.layer k).nodes, G x y * (|A.mu x| * |A.mu y| * A.overlap n (A.mirror x) (A.mirror y))

/-- The square of the effect of changing bond `k` by `T`. -/
noncomputable def gap (A : Net ι D W) (T : ι → ι → ℝ) (k : ℕ) : ℝ :=
  ∑ y ∈ (A.layer k).nodes, ∑ y' ∈ (A.layer k).nodes, |A.fw y| * |A.fw y'| * A.overlap k y y' * A.rest (W - k) (k + 1) fun x x' => |T x y| * |T x' y'|

end Net
end Sketch

end

section -- Sketch.Pair



/-! Owner: helper1. The network of pairs of nodes. With the exact coefficients it is the product of the two operators. -/
namespace Sketch.Job
open Finset Prog Cells
variable (J : Job)

/-- A half step from `y` to `x`, with spectator `r`. -/
noncomputable def kernel (s x r : ℕ) (g : ℕ → ℝ) (y : ℕ) : ℝ := if J.cls r = (if s = 0 then J.cls y else J.cls x) then J.link x y g else 0

noncomputable def flow (s x y : ℕ) : ℝ := J.link x y (|J.coef s ·|)

noncomputable def hop (s x y : ℕ) : ℝ := J.flow s x y * J.before y / J.before x

noncomputable def pair (g : ℕ → ℕ → ℕ → ℕ → ℝ) (x y : ℕ × ℕ) : ℝ := J.kernel 1 x.2 x.1 (g 1 x.2 x.1) y.2 * J.kernel 0 x.1 y.2 (g 0 x.1 y.2) y.1

noncomputable abbrev whole := J.pair fun s _ _ => J.coef s

noncomputable abbrev pruned := J.pair fun s x r => J.used x (J.room s x r)

variable {J} {s k n x y r a b : ℕ}

end Sketch.Job

end

section -- Sketch.Odds


/-! Owner: helper1. Programs with finitely many outcomes, and their random choices. -/
namespace Sketch
open Finset Prog Chance MeasureTheory ProbabilityTheory
variable {α β : Type} {n p q : ℕ}

noncomputable def expect (g : α → ℝ) (f : Draw → α) : ℝ := ∫ d, g (f d) ∂law

variable [MeasurableSpace α] [MeasurableSpace β] {f : Draw → α}

def Tidy (f : Draw → α) : Prop := Measurable f ∧ (Set.range f).Finite

section
variable [Countable α] [MeasurableSingletonClass α] {F : α → Draw → ℕ} {g : ℕ → ℝ}

end

variable {F : ℕ → Draw → ℕ} {g : ℕ → ℝ} {w : ℕ → ℕ}

variable {S : SkSums} (h : S.Ok n w)
end Sketch

end

section -- Sketch.Marks



/-! Owner: helper1. The probability of a mark is at least the size of the term that is dropped, divided by the total. -/
namespace Sketch.Job
open Finset Prog
variable {J : Job} {F : ℕ → Chance.Draw → ℕ} {next : ℕ → ℕ} {G : ℕ → ℝ} {s k x y r u a b n : ℕ}

/-- The edges of the other side that go with one from `y` to `x`, if the spectator is `r`. -/
noncomputable def pull (J : Job) (s k x y r : ℕ) (p : ℕ → ℝ) : ℝ := letI z := skFanned J.N r
  if J.cls r = (if s = 0 then J.cls y else J.cls x) then J.after z * J.before z *
    ∑ v ∈ J.nodes (1 - s) (if s = 0 then J.C.W - k else k), J.hop (1 - s) z v * if J.cls v = (if s = 0 then J.cls x else J.cls y) then p v else 0 else 0

def tips (J : Job) (m way : ℕ) : ℕ × ℕ := (J.K.node (m % 2 ^ 32) way, J.K.node (m / 2 ^ 32) way)

section
variable (hx : x ∈ J.nodes s (k + 1))
variable (hu : u ∈ J.slots x)
end

end Sketch.Job

end

section -- Sketch.Batch



/-! Owner: helper1. If two random marks are likely to meet, a batch of `K` by `K` of them is likely to have a hit. -/
namespace Sketch
open Finset Chance MeasureTheory
variable {α : Type} {K : ℕ} {x y : ℝ}

noncomputable def hit (n : ℕ) : ℝ := if n = 0 then 0 else 1

variable {f : Draw → ℕ} {H : ℕ → ℕ → Draw → ℕ} (hf : Tidy f) (hH : ∀ m n, Tidy (H m n))
def batch (f : Draw → ℕ) (H : ℕ → ℕ → Draw → ℕ) (K : ℕ) (d : Draw) : ℕ :=
  ∑ j ∈ range K, ∑ i ∈ range K, H (f (part (part d 0) i)) (f (part (part (part d 1) j) 0)) (part (part (part (part d 1) j) 1) i)

end Sketch

end

section -- Sketch.Walks



/-! Owner: helper1. Two marks meet with probability at least their overlap. So if few meet, pruning changes little. -/
namespace Sketch.Job
open Finset Prog Chance MeasureTheory
variable {J : Job} {F : ℕ → Draw → ℕ} {next : Draw → ℕ → ℕ → ℕ → ℕ → ℕ} {p : ℕ → ℝ} {s k x y a b n i : ℕ}

def Wins (p : ℝ) (f : Draw → ℕ) : Prop := Tidy f ∧ p ≤ expect hit f

/-- Bond `g` has an error of `e`, and this shows in its batches. -/
def Shows (K : SkWalks) (M : SkMarks) (g : ℕ) (e : ℝ) : Prop := ∃ b ∈ Set.Icc (0 : ℝ) 1, e ≤ M.total g * b ∧ ∀ x ∈ Set.Icc 0 b, letI y := K.Pool g * x
  ∀ s ∈ Set.Icc 0 1, s * y ≤ 2 → expect ((1 - s) ^ ·) (K.batch g) ≤ 1 - y ^ 2 * (s - s ^ 2 * (y + y ^ 2 / 2))

end Sketch.Job

end

section -- Sketch.Slips


/-! Owner: helper1. A slip is drawn with probability at least its size over the total. So if few slips meet, the rounding errors are nearly orthogonal. -/
namespace Sketch.Job
open Finset Prog Chance MeasureTheory
variable {J : Job} {f : Draw → ℕ} {F : ℕ → Draw → ℕ} {G : ℕ → ℝ} {s k n x R a u h : ℕ}

noncomputable def cost (J : Job) (G : ℕ → ℝ) (x R : ℕ) : ℝ := J.A.round x R (R + 1) * expect G (J.L.tips x R ·)

def unpair (J : Job) (m : ℕ) : ℕ × ℕ := (m % J.N.count, m / J.N.count)

noncomputable def cosine (L : SkSlips) (h : ℕ) : ℝ := √(expect hit (L.trial h ·))

end Sketch.Job

end

section -- Sketch.Gap


/-! Owner: helper1. What rounding does to the product. -/
namespace Sketch.Job
open Finset Prog Cells Alg
variable {J : Job} {g : ℕ → ℕ → ℕ} {z : ℕ → ℕ → ℝ} {s k n x r i : ℕ}

noncomputable def weight (J : Job) (s x r : ℕ) : ℝ := if s = 0 then J.Z.fan (J.N.mirror r) (J.cls x) * 2 ^ J.N.scale r / 2 ^ 200 / 2 ^ 236 else J.after r

variable (hg : J.Fits g) (hi : i / 2 < J.A.Half k)
noncomputable def slip (J : Job) (k : ℕ) : ℝ := ∑ s ∈ range 2, J.L.size (k * 4 + (2 * J.j + s)) * cosine J.L (k * 4 + (2 * J.j + s))

end Sketch.Job

end

section -- Prog.Tactic


/-! Owner: helper1. `prog_bridge% h` proves `∃ m : Prog.Main, m.Ok` from `h : Facts`.
It rewrites dead branches and helper functions into lambdas, after which the translation and the specification differ
only by β and ζ. The kernel checks that with the program's members replaced by variables, so it can't try to evaluate them. -/

namespace Prog.Tac
open Lean Meta

theorem dead (α : Type) (c : Prop) (i : Decidable c) (h : decide c = false) : @ite α c i = fun _ b => b :=
  funext₂ fun _ _ => if_neg (of_decide_eq_false h)

/-- The instance repeats the proposition, so that `n` nested `all`s would cost the kernel `3 ^ n`. -/
theorem ball : @Nat.decidableBallLT = fun _ _ _ => Classical.propDecidable _ := Subsingleton.elim ..

theorem peel {x y : ℕ} {c : Prop} {i : Decidable c} (e : x = if c then y else 0) (h : x = 1) : c ∧ y = 1 := by
  split_ifs at e with hc
  --> hc : c;  e : x = y
  exacts [⟨hc, by omega⟩, by omega]

theorem either (c a b : Prop) (f : ¬c → a) (g : c → b) : a ∨ b := (em' c).imp f g

theorem guards (α : Type) [OfNat α 0] (F : (ℕ → α) → (ℕ → α) → ℕ → α) (f : ℕ → α)
    (h : ∀ k, f k = F (fun j => if j < k then f j else 0) (fun j => if j < k ∨ j < k / 2 ∨ j < k / 3 then f j else 0) k) : f = fix fun t => F t t :=
  eq_fix _ f fun k => (h k).trans (congrArg (F _ · k) (funext fun _ => if_congr (by omega) rfl rfl))

structure St where
  h : Expr
  /-- The assertions not yet used, with their proofs. -/
  facts : List (Expr × Expr)
  members : Std.HashSet Expr := {}
  /-- Variables that stand for the `let`s of a call, and their values with proofs. -/
  locals : Std.HashMap Name Expr := {}
  defs : Std.HashMap Expr (Expr × Expr) := {}
  /-- For each step of a `repeat`, its input and its `Ok`. -/
  steps : Std.HashMap String (Array (Expr × Expr)) := {}
  memo : Std.HashMap Expr (Expr × Expr) := {}
  count : ℕ := 0

abbrev M := StateRefT St MetaM

def fresh (hint : String) : M Name := modifyGet fun s => (.str `Prog.bridge s!"{hint}_{s.count}", { s with count := s.count + 1 })

def addThm (hint : String) (type value : Expr) : M Expr := do
  if type.hasFVar || value.hasFVar then return ← mkExpectedTypeHint value type
  let name ← fresh hint
  let (type, value) := ShareCommon.shareCommon' (type, value)
  addDecl (.thmDecl { name, levelParams := [], type, value })
  return mkConst name

def abstracting (e : Expr) (p : Expr → Bool) (k : Array Expr → Array Expr → (Expr → Expr) → M (Expr × Expr)) : M (Expr × Expr) := do
  let found ← IO.mkRef #[]
  (e.forEachWhere p (fun t => found.modify (·.push t)) true : MetaM Unit)
  let ts ← found.get
  withLocalDeclsDND (← ts.mapM fun t => return (t.constName?.getD `x, ← inferType t)) fun xs =>
    let m := Std.HashMap.ofList (ts.zip xs).toList
    k ts xs (·.replace (m[·]?))

/-- `c = v`, compared through a definition of the same height, so that both sides unfold at once and `v` is left alone. -/
def delta (e : Expr) : M (Expr × Expr) := do
  if let some r := (← get).defs[e]? then return r
  let c := e.constName!
  let d ← getConstInfoDefn c
  let pf ← mkEqRefl (mkConst c)
  if d.value.isLambda then return (d.value, ← mkExpectedTypeHint pf (← mkEq (mkConst c) d.value))
  let name ← fresh "id"
  addDecl (.defnDecl { d with name, all := [name], type := ← mkArrow d.type d.type, value := .lam `x d.type (.bvar 0) .default })
  withLocalDeclD `x d.type fun x => do
    withLocalDeclD `h (← mkEq (mkConst c) (.app (mkConst name) x)) fun h => do
      return (d.value, mkApp2 (← mkLambdaFVars #[x, h] (← mkExpectedTypeHint h (← mkEq (mkConst c) x))) d.value pf)

def funexts (xs : Array Expr) (r : Expr × Expr) : M (Expr × Expr) :=
  return (← mkLambdaFVars xs r.1, ← xs.foldrM (init := r.2) fun x pf => do
    let some (β, a, b) := (← inferType pf).eq? | throwError "not an equation"
    let α ← inferType x
    return mkAppN (mkConst ``funext [← getLevel α, ← getLevel β]) (#[α] ++ (← #[β, a, b, pf].mapM (mkLambdaFVars #[x] ·))))

mutual
/-- `e'` and a proof of `e = e'`. -/
partial def expand (e : Expr) (self : Name := .anonymous) : M (Expr × Expr) := do
  let env ← getEnv
  let { members, defs, .. } ← get
  let isHead : Expr → Bool
    | c@(.fvar _) => defs.contains c && !members.contains c
    | c@(.const (.str `Numerics s) _) => !members.contains c && ["Pad", "Med", "Van", "Nil", "Nul"].all (· != s)
    | .const c _ => c == `Passes || c == ``Nat.decidableBallLT || c.getRoot == `Numerics && !c.isInternal || c.getPrefix == `Prog && c != ``fix && !isStructure env c
    | .app (.app (.app (.const ``ite _) _) c) _ =>
      [`Numerics.Nil, `Numerics.Nul].any ((if c.isAppOf ``And then c.getArg! 0 else c).getArgD 1 c).isAppOf
    | _ => false
  abstracting e (fun h => isHead h && !h.isConstOf self) fun hs xs sub => do
    let rs ← hs.mapM unfoldHead
    let pf ← rs.foldlM (fun pf r => mkCongr pf r.2) (← mkEqRefl (← mkLambdaFVars xs (sub e)))
    let e' := (sub e).replaceFVars xs (rs.map (·.1))
    return (e', ← mkExpectedTypeHint pf (← mkEq e e'))

partial def unfoldConst (h : Expr) : M (Expr × Expr) := do
  let c := h.constName
  let some eqn ← (if h.isConst then getUnfoldEqnFor? c else pure none) | do
    let (v, p) ← delta h
    let (v, q) ← expand v
    return (v, ← mkEqTrans p q)
  forallTelescope (← inferType (mkConst eqn)) fun xs t => do
    let (b, q) ← expand t.appArg! c
    let pf ← mkEqTrans (mkAppN (mkConst eqn) xs) q
    let f := mkAppN (mkConst c) xs.pop
    let k := xs.back!
    let test (e : Expr) := let c := e.getArg! 1; if c.isAppOf ``Or then c.getArg! 0 else c
    let guarded (e : Expr) := e.isAppOfArity ``ite 5 && (test e).isAppOf ``LT.lt && (test e).appArg! == k && e.getArg! 3 == .app f ((test e).getArg! 2)
    let some g := b.find? guarded | funexts xs (b, pf)
    let T ← inferType f
    let (F, G) ← withLocalDeclD `t T fun t => withLocalDeclD `u T fun u => do
      let b := b.replace fun e => if guarded e then some (.app (if test e == e.getArg! 1 then t else u) ((test e).getArg! 2)) else none
      return (← mkLambdaFVars #[t, k] (b.replaceFVar u t), ← mkLambdaFVars #[t, u, k] b)
    let app (c : Name) := mkApp3 (mkConst c) (g.getArg! 0) g.appArg!.headBeta.appArg!
    funexts xs.pop (app ``fix F, mkApp2 (app ``guards G) f (← mkLambdaFVars #[k] pf))

partial def unfoldHead (h : Expr) : M (Expr × Expr) := do
  if let some r := (← get).memo[h]? then return r
  let (v, pf) ← if !h.isApp && !h.isConstOf ``Nat.decidableBallLT then unfoldConst h else do
    let pf := if h.isApp then mkAppN (mkConst ``dead) (h.getAppArgs.push reflBoolFalse) else mkConst ``ball
    pure ((← inferType pf).appArg!, pf)
  let r := (v, ← addThm (h.getAppFn.constName?.getD `x).getString! (← mkEq h v) pf)
  modifyGet fun s => (r, { s with memo := s.memo.insert h r })
end

partial def projs (env : Environment) (e : Expr) : Expr := e.replace fun
  | .app (.const p _) r => do
    guard (p.getRoot == `Prog)
    let i ← env.getProjectionFnInfo? p
    let r := projs env r
    guard (r.isAppOf i.ctorName)
    r.getAppArgs[i.i]?
  | _ => none

/-- The members of a stage. Those that were inlined are metavariables, which `solve` fills in. -/
partial def record (S : Name) (path : String) : M Expr := do
  let env ← getEnv
  (getStructureFields env S).foldlM (init := mkConst (S ++ `mk)) fun r f => Expr.app r <$> do
    let t := (← inferType r).bindingDomain!
    let c := Name.str `Numerics (path ++ f.getString!)
    if (findField? env (S ++ `Ok) f).isSome then return ← record t.constName! (c.getString! ++ "_")
    let s ← get
    let some m := s.locals[Name.mkSimple c.getString!]? <|> (env.find? c).map fun _ => mkConst c | mkFreshExprMVar t
    if let some v := s.defs[m]?.map (·.1) <|> (env.find? c).bind (·.value?) then
      if v.isAppOf ``OfNat.ofNat && t == Nat.mkType then return v
    modifyGet fun s => (m, { s with members := s.members.insert m })

structure OkField where
  /-- The member that this is about, and its value. -/
  name : String
  value : Expr
  /-- "" for a stage, "_eq", "_run", "_steps" or "fact". -/
  kind : String
  type : Expr

def clean (e : Expr) : M Expr := return projs (← getEnv) (← instantiateMVars e)

def fields (goal : Expr) : M (Array OkField) := do
  let env ← getEnv
  let S := goal.getAppFn.constName!
  let ms := (getStructureFields env S.getPrefix).zip (goal.getArg! 0).getAppArgs
  forallTelescope (← inferType (mkAppN (mkConst (S ++ `mk)) goal.getAppArgs)) fun hs _ =>
    ((getStructureFields env S).zip hs).mapM fun (f, h) => do
      let t := projs env (← inferType h)
      for kind in ["", "_eq", "_run", "_steps"] do
        if let some (n, m) := ms.find? (·.1.appendAfter kind == f) then return ⟨n.getString!, m, kind, t⟩
      return ⟨"", t, "fact", t⟩

partial def solve (goal : Expr) (path : String) : M Expr := do
  for ⟨name, m, kind, t⟩ in ← fields goal do
    if kind == "" then discard (solve t s!"{path}{name}_")
    let .mvar m := m | continue
    let t ← clean t
    if kind == "_eq" then forallTelescope t fun xs e => do m.assign ((← getLCtx).mkLambda xs e.appArg!)
    let_expr Steps S _ ok out v n _ := t | continue
    let mut (v, steps) := (v, #[])
    for k in [: (← whnfD n).rawNatLit?.get!] do
      let s ← record S.constName! s!"{path}{name}_{k}_"
      let g ← solve (← clean (ok.beta #[mkNatLit k, v, s])) s!"{path}{name}_{k}_"
      steps := steps.push (v, g)
      v ← clean (out.beta #[g.getArg! 0])
    m.assign v
    modify fun s => { s with steps := s.steps.insert s!"{path}{name}_" steps }
  clean goal

/-- Proves `goal` from `raw` by `k`, with the global members replaced by variables. -/
def safely (goal : Expr) (raw : Array (Expr × Expr)) (k : Expr → Array Expr → (Expr → Expr) → M Expr) : M Expr := do
  let members := (← get).members
  Prod.snd <$> abstracting (mkAppN goal (raw.map (·.1))) (fun e => e.isConst && members.contains e) fun cs xs sub =>
    withLocalDeclsDND (raw.map fun r => (`h, sub r.1)) fun hs => do
      let e ← mkExpectedTypeHint (← k (sub goal) hs sub) (sub goal)
      return (goal, mkAppN (← mkLambdaFVars (xs ++ hs) e) (cs ++ raw.map (·.2)))

def expanded (r : Expr × Expr) : M (Expr × Expr) := do
  let (v, pf) ← expand r.1
  return (v, mkApp4 (mkConst ``Eq.mp [0]) r.1 v pf r.2)

def ofExpanded (t h : Expr) : M Expr := do
  let (v, pf) ← expand t
  return mkApp4 (mkConst ``Eq.mpr [0]) t v pf h

/-- The assertions of a call, from `h : x = 1`. -/
partial def checks (x h : Expr) (rest : List (Expr × Expr)) : M (List (Expr × Expr)) := do
  let some (v, e) := (← get).defs[x]? | return rest
  let p := mkApp6 (mkConst ``peel) x (v.getArg! 3) (v.getArg! 1) (v.getArg! 2) e h
  checks (v.getArg! 3) (.proj ``And 1 p) ((v.getArg! 1, .proj ``And 0 p) :: rest)

/-- Runs `k` on the body of `e`, with variables and equations for its `let`s. The result's type is under the same `let`s.
With the values substituted, the two sides of an equation must be identical, or nanoda walks the whole call tree. But binder names matter to it,
and the exporter takes those of the first term with the same de Bruijn indices. So `same` keeps the indices that a term has under the `let`s. -/
def withLets (args : Array Expr) (e : Expr) (k : Expr → Expr → M Expr) : M Expr := do
  let same (lets : Array (Name × Expr × Expr)) (ys : Array Expr) (v : Expr) : M Expr :=
    return mkAppN (← mkLambdaFVars args (lets.foldr (fun (n, t, _) b => .lam n t b .default) v)) (args ++ ys)
  let mut (lctx, b, ys, hs, lets) := (← getLCtx, e.consumeMData, #[], #[], #[])
  repeat
    let .letE n t v rest _ := b | break
    let (y, h, v') := (← mkFreshFVarId, ← mkFreshFVarId, v.consumeMData.instantiateRev ys)
    lctx := (lctx.mkLocalDecl y n t).mkLocalDecl h `h (mkApp3 (mkConst ``Eq [1]) t (.fvar y) (← same lets ys v))
    modify fun s => { s with locals := s.locals.insert n (.fvar y), defs := s.defs.insert (.fvar y) (v', .fvar h) }
    (b, ys, hs, lets) := (rest.consumeMData, ys.push (.fvar y), hs.push (.fvar h), lets.push (n, t, v))
  let inner ← withLCtx' lctx do mkLambdaFVars (ys ++ hs) (← k (b.instantiateRev ys) (← same lets ys b))
  let xs := lets.mapIdx fun i _ => Expr.bvar (lets.size - 1 - i)
  return lets.foldr (fun (n, t, v) b => .letE n t v b false)
    (mkAppN inner (xs ++ lets.zipWith (fun l x => mkApp2 (mkConst ``Eq.refl [1]) l.2.1 x) xs))

mutual
partial def prove (goal : Expr) (path : String) : M Expr := do
  let fs ← fields goal
  let raw ← fs.mapM fun ⟨name, m, kind, t⟩ => do
    match kind with
    | "" => return (t, ← prove t s!"{path}{name}_")
    | "_run" => return (t, ← proveRun t m s!"{path}{name}_")
    | "_steps" => return (t, ← proveSteps t s!"{path}{name}_")
    | "_eq" =>
      let (v, pf) ← if (← get).members.contains m && !(t.isEq && t.appArg! == m) then unfoldHead m else expand m
      return (← mkEq m v, pf)
    | _ => expanded (← modifyGet fun s => (s.facts.head!, { s with facts := s.facts.tail }))
  let pf ← safely goal raw fun goal hs sub => do
    let args ← (fs.zip hs).mapM fun (f, h) => do
      if f.kind == "fact" then return ← ofExpanded (sub f.type) h
      if f.kind != "_eq" then return h
      forallTelescope (sub f.type) fun ys e => do
        mkLambdaFVars ys (← mkEqTrans (← ys.foldlM (mkCongrFun · ·) h) (← mkEqSymm (← expand e.appArg!).2))
    return mkAppN (mkConst (goal.getAppFn.constName! ++ `mk)) (goal.getAppArgs ++ args)
  let h := (← get).h
  if (← getLCtx).lastDecl.any (·.toExpr != h) then return pf
  return .app (← addThm ("stage_" ++ path) (← mkForallFVars #[h] goal) (← mkLambdaFVars #[h] pf)) h

partial def proveSteps (goal : Expr) (path : String) : M Expr := do
  let steps := (← get).steps[path]!
  safely goal (← steps.mapIdxM fun k (_, g) => return (g, ← prove g s!"{path}{k}_")) fun goal hs sub => do
    let mk (c : Name) := mkAppN (mkConst c) (goal.getAppArgs.extract 0 5)
    return (steps.zip hs).zipIdx.foldl (init := mk ``Steps.zero) fun pf (((v, g), h), k) =>
      mkApp5 (mk ``Steps.succ) (mkNatLit k) (sub v) (sub (g.getArg! 0)) pf h

partial def proveRun (t m : Expr) (path : String) : M Expr := forallTelescope t fun early goal => do
  let ex := if goal.isAppOf ``Or then goal.appArg! else goal
  let (v, pv) ← delta m
  forallTelescope (ex.appArg!.beta #[m]).appArg! fun late eqn => do
    let lhs := eqn.getArg! 1
    let every (e pf : Expr) : M (Expr × Expr) := do expanded (← mkForallFVars late (← mkEq lhs e), ← mkLambdaFVars late pf)
    let good (r : M (Expr × Expr)) (facts : List (Expr × Expr)) : M Expr := do
      let old ← modifyGet fun s => (s.facts, { s with facts })
      let path := s!"{path}{ex.appArg!.bindingName!.getString!}_"
      let g ← solve ((ex.appArg!.beta #[← record (ex.getArg! 0).constName! path]).getArg! 0) path
      let pf ← prove g path
      modify ({ · with facts := old })
      safely ex #[(g, pf), ← r] fun ex hs sub => do
        let s := sub (g.getArg! 0)
        let both := ex.appArg!.beta #[s]
        return mkApp4 (mkConst ``Exists.intro [1]) (ex.getArg! 0) ex.appArg! s
          (mkApp4 (mkConst ``And.intro) (both.getArg! 0) both.appArg! hs[0]! (← ofExpanded (← clean both.appArg!) hs[1]!))
    let pf ← withLets early (v.beta lhs.getAppArgs) fun r same => do
      withLocalDeclD `h (← mkForallFVars late (← mkEq lhs same)) fun h => do
        if ex == goal then return ← mkLambdaFVars #[h] (← good (every r (mkAppN h late)) [])
        let_expr ite α c i a b := r | throwError "{path} doesn't end with its test"
        let branch (l : Name) (e hc : Expr) := do every e (← mkEqTrans (mkAppN h late) (mkApp6 (mkConst l [1]) c i hc α a b))
        let no ← withLocalDeclD `h (mkNot c) fun hc => do
          mkLambdaFVars #[hc] (← safely (goal.getArg! 0) #[← branch ``if_neg b hc] fun t hs _ => ofExpanded t hs[0]!)
        let yes ← withLocalDeclD `h c fun hc => do mkLambdaFVars #[hc] (← good (branch ``if_pos a hc) (← checks (c.getArg! 1) hc []))
        mkLambdaFVars #[h] (mkApp5 (mkConst ``either) c (goal.getArg! 0) ex no yes)
    mkLambdaFVars early (.app pf (← mkLambdaFVars late (← lhs.getAppArgs.foldlM (mkCongrFun · ·) pv)))
end

partial def conjuncts (t h : Expr) : List (Expr × Expr) :=
  if t.isAppOf ``And then (t.getArg! 0, .proj ``And 0 h) :: conjuncts t.appArg! (.proj ``And 1 h) else []

elab "prog_bridge% " h:ident : term => do
  let h ← Elab.Term.elabTerm h none
  let go : M Expr := do
    let g ← solve (.app (mkConst `Prog.Main.Ok) (← record `Prog.Main "")) ""
    return mkApp4 (mkConst ``Exists.intro [1]) (mkConst `Prog.Main) g.appFn! g.appArg! (← prove g "")
  go.run' { h, facts := conjuncts (← getConstInfoDefn `Facts).value h }

end Prog.Tac

end

section -- Codec.Lib


-- Generated by tools/prog.py Codec.Lib

structure Prog.Locate : Type where
  «search» : (ℕ → ℕ → ℕ → ℕ → ℕ)
  «Index» : (ℕ → ℕ)
  «find» : (ℕ → ℕ)

structure Prog.Locate.Ok (Self : Prog.Locate) («T» : (ℕ → ℕ)) («n» : ℕ) («step» : ℕ) : Prop where

structure Prog.Bitmap : Type where
  «Word» : (ℕ → ℕ)
  «count» : ℕ
  «word» : Prog.Locate
  «bit» : (ℕ → ℕ)
  «rank» : (ℕ → ℕ)
  «select» : (ℕ → ℕ)

structure Prog.Bitmap.Ok (Self : Prog.Bitmap) («n» : ℕ) («bits» : (ℕ → ℕ)) : Prop where
  «word» : (Self.«word».Ok (fun («i» : ℕ) => ((Self.«Word» «i») / ((2 : ℕ) ^ (32 : ℕ)))) «n» (16 : ℕ))
  «bit_eq» : ∀ («i» : ℕ), Self.«bit» «i» = ((((((Self.«Word» («i» / (32 : ℕ))) % ((2 : ℕ) ^ (32 : ℕ))) * (Prog.«P2» («i» % (32 : ℕ)))) / ((2 : ℕ) ^ (31 : ℕ))) % (2 : ℕ)))

structure Prog.Rans : Type where
  «start» : ℕ
  «State» : (ℕ → ℕ)
  «symbol» : (ℕ → ℕ)

structure Prog.Rans.Ok (Self : Prog.Rans) («read» : (ℕ → ℕ → ℕ)) («n» : ℕ) («model» : (ℕ → ℕ → ℕ)) : Prop where
  «symbol_eq» : ∀ («k» : ℕ), Self.«symbol» «k» = (((Self.«State» («k» + (1 : ℕ))) / ((2 : ℕ) ^ (55 : ℕ))))

structure Prog.Span : Type where
  «mask» : ℕ
  «width» : ℕ
  «slot» : ℕ

structure Prog.Numbers : Type where
  «raw» : ℕ
  «Freq» : (ℕ → ℕ)
  «Total» : (ℕ → ℕ)
  «Cum» : (ℕ → ℕ)
  «span» : (ℕ → ℕ → ℕ)
  «r» : Prog.Rans
  «Offset» : (ℕ → ℕ)
  «piece» : (ℕ → ℕ → ℕ)

structure Prog.Numbers.Ok (Self : Prog.Numbers) («read» : (ℕ → ℕ → ℕ)) («n» : ℕ) («context» : (ℕ → ℕ)) : Prop where
  «r» : (Self.«r».Ok «read» «n» (fun («k» : ℕ) («slot» : ℕ) => (Self.«span» («context» «k») «slot»)))

end

section -- Codec.Store



-- Generated by tools/prog.py Codec.Store

noncomputable def Prog.«place» («f» : ℕ) («g» : ℕ) («u» : ℕ) («U» : ℕ) («v» : ℕ) («V» : ℕ) : ℕ := (let «key» («a» : ℕ) («b» : ℕ) : ℕ := ((max ((«f» % (2 : ℕ)) * ((«a» * ((2 : ℕ) ^ (21 : ℕ))) + ((2 : ℕ) * «b»))) ((«g» % (2 : ℕ)) * ((«b» * ((2 : ℕ) ^ (21 : ℕ))) + ((2 : ℕ) * «a»))))); (min («key» («u» % ((2 : ℕ) ^ (18 : ℕ))) («v» % ((2 : ℕ) ^ (18 : ℕ)))) ((«key» ((«U» / (2 : ℕ)) % ((2 : ℕ) ^ (18 : ℕ))) ((«V» / (2 : ℕ)) % ((2 : ℕ) ^ (18 : ℕ)))) + (((«U» % (2 : ℕ)) + («V» % (2 : ℕ))) % (2 : ℕ)))))

structure Prog.Store : Type where
  «Code» : (ℕ → ℕ)
  «Delta» : (ℕ → ℕ)
  «Class» : (ℕ → ℕ)
  «Param» : (ℕ → ℕ)
  «Link» : (ℕ → ℕ)
  «Prob» : (ℕ → ℕ)
  «size» : ℕ
  «tags» : ℕ
  «matrices» : ℕ
  «layers» : ℕ
  «Window» : (ℕ → ℕ)
  «read» : (ℕ → ℕ → ℕ)
  «sign» : ℕ
  «bump» : ℕ
  «step» : ℕ
  … (the rest restates the numerics in Lean)

structure Prog.Store.Ok (Self : Prog.Store) («H» : ℕ) («extra» : (ℕ → ℕ)) : Prop where
  «inner_eq» : ∀ («m» : ℕ), Self.«inner» «m» = ((«m» - (min (1 : ℕ) («m» % («H» + (1 : ℕ))))))
  «twinOf_eq» : ∀ («o» : ℕ) («x» : ℕ), Self.«twinOf» «o» «x» = ((((Self.«Meta» ((Self.«twin» + «o») + «x»)) + ((2 : … (the rest restates the numerics in Lean)

end

section -- Out.LoV



-- Generated by tools/prog.py Out.LoV

structure Prog.Main : Type where
  «store» : Prog.Store
  «C» : Prog.Claims
  «t» : Prog.Tension

structure Prog.Main.Ok (Self : Prog.Main) : Prop where
  «store» : (Self.«store».Ok (17 : ℕ) (fun («i» : ℕ) => (0 : ℕ)))
  «C» : (Self.«C».Ok (17 : ℕ) (25 : ℕ) Self.«store».«tensor»)
  «t» : (Self.«t».Ok Self.«C».«E» (2 : ℕ) (1.18121494022563584319892797828716 : ℝ))
  «passes» : (1 : ℝ) / 10 ^ 9 < Chance.law.real {«draw» | ((Self.«C».«holds» «draw») = (1 : ℕ)) ∧ True}

end

section -- Out.LoVBridge




#pace
theorem Prog.bridge (h : Facts) : ∃ m : Prog.Main, m.Ok := prog_bridge% h

end

section -- Alg.Norm


/-! Owner: helper2. Euclidean, Hilbert-Schmidt, operator and Schatten 4 norms of real matrices. -/
namespace Alg
open Finset Matrix

variable {ι κ μ : Type}

#pace
theorem flat_sub (X Y : Matrix ι κ ℝ) : flat (X - Y) = flat X - flat Y := rfl

variable [Fintype ι] [Fintype κ] [Fintype μ]

section
variable (x y : ι → ℝ)

#pace
theorem dot_self_nonneg : 0 ≤ x ⬝ᵥ x := sum_nonneg fun _ _ => mul_self_nonneg _
#pace
theorem nrm_nonneg : 0 ≤ nrm x := Real.sqrt_nonneg _
#pace
theorem nrm_sq : nrm x ^ 2 = x ⬝ᵥ x := Real.sq_sqrt (dot_self_nonneg x)
#pace
theorem nrm_sq_eq_sum : nrm x ^ 2 = ∑ i, x i ^ 2 := by rw [nrm_sq]; /-> ⊢ x ⬝ᵥ x = ∑ i, x i ^ 2 -/ simp only [sq, dotProduct]

#pace
theorem nrm_eq_norm : nrm x = ‖WithLp.toLp 2 x‖ := by
  simp only [EuclideanSpace.norm_eq, nrm, ← nrm_sq_eq_sum, Real.norm_eq_abs, sq_abs, Real.sq_sqrt (dot_self_nonneg x)]

#pace
theorem nrm_add_le : nrm (x + y) ≤ nrm x + nrm y := by simp only [nrm_eq_norm]; /-> ⊢ ‖WithLp.toLp 2 (x + y)‖ ≤ ‖WithLp.toLp 2 x‖ + ‖WithLp.toLp 2 y‖ -/ exact norm_add_le (WithLp.toLp 2 x) _
#pace
theorem nrm_neg : nrm (-x) = nrm x := by simp [nrm]
#pace
theorem nrm_smul (c : ℝ) : nrm (c • x) = |c| * nrm x := by simp only [nrm_eq_norm]; /-> ⊢ ‖WithLp.toLp 2 (c • x)‖ = |c| * ‖WithLp.toLp 2 x‖ -/ exact norm_smul c (WithLp.toLp 2 x)
#pace
theorem nrm_sub_le : nrm (x - y) ≤ nrm x + nrm y := by simpa only [nrm_neg, ← sub_eq_add_neg] using nrm_add_le x (-y)
#pace
theorem nrm_sub_comm : nrm (x - y) = nrm (y - x) := by rw [← nrm_neg, neg_sub]
#pace
theorem nrm_le_add_sub : nrm x ≤ nrm y + nrm (x - y) := by simpa using nrm_add_le y (x - y)

#pace
theorem abs_dot_le : |x ⬝ᵥ y| ≤ nrm x * nrm y :=
  abs_le_of_sq_le_sq (by rw [mul_pow, nrm_sq_eq_sum, nrm_sq_eq_sum]; /-> ⊢ (x ⬝ᵥ y) ^ 2 ≤ (∑ i, x i ^ 2) * ∑ i, y i ^ 2 -/ exact sum_mul_sq_le_sq_mul_sq _ _ _)
    (mul_nonneg (nrm_nonneg _) (nrm_nonneg _))

#pace
theorem dot_le : x ⬝ᵥ y ≤ nrm x * nrm y := (le_abs_self _).trans (abs_dot_le x y)

#pace
theorem nrm_le_iff {x : ι → ℝ} {y : κ → ℝ} {c : ℝ} (hc : 0 ≤ c) : nrm x ≤ c * nrm y ↔ x ⬝ᵥ x ≤ c ^ 2 * (y ⬝ᵥ y) := by
  rw [← nrm_sq, ← nrm_sq, ← mul_pow, sq_le_sq₀ (nrm_nonneg _) (mul_nonneg hc (nrm_nonneg _))]

#pace
theorem nrm_mono {x y : ι → ℝ} (h : ∀ i, |x i| ≤ |y i|) : nrm x ≤ nrm y :=
  Real.sqrt_le_sqrt (sum_le_sum fun i _ => abs_le_iff_mul_self_le.1 (h i))

#pace
theorem mulVec_dot (X : Matrix ι κ ℝ) (z : κ → ℝ) : X *ᵥ z ⬝ᵥ x = z ⬝ᵥ Xᵀ *ᵥ x := by
  rw [dotProduct_mulVec, vecMul_transpose]

end

section
variable (X Y : Matrix ι κ ℝ)

#pace
theorem ip_eq_sum : ip X Y = ∑ i, ∑ j, X i j * Y i j := Fintype.sum_prod_type _
#pace
theorem ip_eq_trace : ip X Y = (X * Yᵀ).trace := ip_eq_sum X Y
#pace
theorem ip_comm : ip X Y = ip Y X := dotProduct_comm _ _
#pace
theorem ip_transpose : ip Xᵀ Yᵀ = ip X Y := by rw [ip_eq_sum, ip_eq_sum, sum_comm]; /-> ⊢ ∑ y, ∑ x, Xᵀ x y * Yᵀ x y = ∑ i, ∑ j, X i j * Y i j -/ rfl
#pace
theorem hs_nonneg : 0 ≤ hs X := nrm_nonneg _
#pace
theorem hs_sq : hs X ^ 2 = ip X X := nrm_sq _
#pace
theorem hs_sq_eq_sum : hs X ^ 2 = ∑ i, ∑ j, X i j ^ 2 := (nrm_sq_eq_sum _).trans (Fintype.sum_prod_type _)
#pace
theorem hs_transpose : hs Xᵀ = hs X := congrArg Real.sqrt (ip_transpose X X)
#pace
theorem hs_add_le : hs (X + Y) ≤ hs X + hs Y := nrm_add_le (flat X) (flat Y)
#pace
theorem hs_sub_le : hs (X - Y) ≤ hs X + hs Y := nrm_sub_le (flat X) (flat Y)
#pace
theorem hs_smul (c : ℝ) : hs (c • X) = |c| * hs X := nrm_smul (flat X) c
#pace
theorem hs_sub_comm : hs (X - Y) = hs (Y - X) := nrm_sub_comm (flat X) (flat Y)
#pace
theorem hs_le_add_sub : hs X ≤ hs Y + hs (X - Y) := nrm_le_add_sub (flat X) (flat Y)
#pace
theorem hs_triangle (Z : Matrix ι κ ℝ) : hs (X - Z) ≤ hs (X - Y) + hs (Y - Z) := by simpa using hs_add_le (X - Y) (Y - Z)
#pace
theorem abs_ip_le : |ip X Y| ≤ hs X * hs Y := abs_dot_le _ _

#pace
theorem ip_mul_left (Z : Matrix κ μ ℝ) (W : Matrix ι μ ℝ) : ip (X * Z) W = ip Z (Xᵀ * W) := by
  rw [ip_eq_trace, ip_eq_trace, transpose_mul, transpose_transpose, Matrix.mul_assoc, trace_mul_comm, Matrix.mul_assoc]

#pace
theorem ip_mul_right (Z : Matrix κ μ ℝ) (W : Matrix ι μ ℝ) : ip (X * Z) W = ip X (W * Zᵀ) := by
  rw [ip_eq_trace, ip_eq_trace, transpose_mul, transpose_transpose, Matrix.mul_assoc]

#pace
theorem opLe_hs : OpLe X (hs X) := by
  refine ⟨hs_nonneg X, fun x => (nrm_le_iff (hs_nonneg X)).2 ?_⟩
  --> x : κ → ℝ  ⊢ X *ᵥ x ⬝ᵥ X *ᵥ x ≤ hs X ^ 2 * x ⬝ᵥ x
  rw [← nrm_sq, ← nrm_sq, nrm_sq_eq_sum, nrm_sq_eq_sum, hs_sq_eq_sum, sum_mul]
  --> ⊢ ∑ i, (X *ᵥ x) i ^ 2 ≤ ∑ i, (∑ j, X i j ^ 2) * ∑ i, x i ^ 2
  exact sum_le_sum fun i _ => sum_mul_sq_le_sq_mul_sq _ _ _

end

namespace OpLe
variable {X Y : Matrix ι κ ℝ} {c d : ℝ}

#pace
theorem mono (h : OpLe X c) (hd : c ≤ d) : OpLe X d :=
  ⟨h.1.trans hd, fun x => (h.2 x).trans (mul_le_mul_of_nonneg_right hd (nrm_nonneg _))⟩

#pace
theorem dot_le (h : OpLe X c) (y : ι → ℝ) (x : κ → ℝ) : y ⬝ᵥ X *ᵥ x ≤ nrm y * (c * nrm x) :=
  (Alg.dot_le _ _).trans (mul_le_mul_of_nonneg_left (h.2 x) (nrm_nonneg _))

#pace
theorem form_le {E : Matrix ι ι ℝ} (h : OpLe E c) (x : ι → ℝ) : |x ⬝ᵥ E *ᵥ x| ≤ c * (x ⬝ᵥ x) :=
  (abs_dot_le _ _).trans ((mul_le_mul_of_nonneg_left (h.2 x) (nrm_nonneg _)).trans_eq (by rw [← nrm_sq]; /-> ⊢ nrm x * (c * nrm x) = c * nrm x ^ 2 -/ ring))

#pace
/-- The Schur test. -/
theorem of_schur (hc : 0 ≤ c) {p : ι → ℝ} {q : κ → ℝ} (hq : ∀ j, 0 < q j) (h1 : ∀ i, ∑ j, |X i j| * q j ≤ p i)
    (h2 : ∀ j, ∑ i, |X i j| * p i ≤ c ^ 2 * q j) : OpLe X c := by
  refine ⟨hc, fun x => (nrm_le_iff hc).2 ?_⟩
  --> x : κ → ℝ  ⊢ X *ᵥ x ⬝ᵥ X *ᵥ x ≤ c ^ 2 * x ⬝ᵥ x
  have h0 (j : κ) : 0 ≤ x j * x j / q j := div_nonneg (mul_self_nonneg _) (hq j).le
  trans ∑ i, p i * ∑ j, |X i j| * (x j * x j / q j)
  --> ⊢ X *ᵥ x ⬝ᵥ X *ᵥ x ≤ ∑ i, p i * ∑ j, |X i j| * (x j * x j / q j)
  · have h3 (i) (j) (_ : j ∈ univ) := mul_nonneg (abs_nonneg (X i j)) (h0 j)
    --> h3 : ∀ (i : ι), ∀ j ∈ univ, 0 ≤ |X i j| * (x j * x j / q j)
    refine sum_le_sum fun i _ => (sq _).ge.trans (le_trans ?_ (mul_le_mul_of_nonneg_right (h1 i) (sum_nonneg (h3 i))))
    --> i : ι;  x✝ : i ∈ univ  ⊢ (X *ᵥ x) i ^ 2 ≤ (∑ j, |X i j| * q j) * ∑ j, |X i j| * (x j * x j / q j)
    refine sum_sq_le_sum_mul_sum_of_sq_le_mul _ (fun j _ => mul_nonneg (abs_nonneg _) (hq j).le) (h3 i) fun j _ => le_of_eq ?_
    --> j : κ;  x✝ : j ∈ univ
    --> ⊢ ((fun j => X i j) j * x j) ^ 2 = |X i j| * q j * (|X i j| * (x j * x j / q j))
    have := hq j
    --> this : 0 < q j
    rw [mul_pow, ← sq_abs]
    --> ⊢ |(fun j => X i j) j| ^ 2 * x j ^ 2 = |X i j| * q j * (|X i j| * (x j * x j / q j))
    field_simp
  --> ⊢ ∑ i, p i * ∑ j, |X i j| * (x j * x j / q j) ≤ c ^ 2 * x ⬝ᵥ x
  simp only [mul_sum, dotProduct]
  --> ⊢ ∑ x_1, ∑ i, p x_1 * (|X x_1 i| * (x i * x i / q i)) ≤ ∑ i, c ^ 2 * (x i * x i)
  rw [sum_comm]
  --> ⊢ ∑ y, ∑ x_1, p x_1 * (|X x_1 y| * (x y * x y / q y)) ≤ ∑ i, c ^ 2 * (x i * x i)
  refine sum_le_sum fun j _ => le_of_eq_of_le ?_ ((mul_le_mul_of_nonneg_right (h2 j) (h0 j)).trans_eq ?_)
  --> j : κ;  x✝ : j ∈ univ
  --> ⊢ ∑ x_1, p x_1 * (|X x_1 j| * (x j * x j / q j)) = (∑ i, |X i j| * p i) * (x j * x j / q j)
  · exact (sum_congr rfl fun _ _ => by ring).trans (sum_mul ..).symm
  --> j : κ;  x✝ : j ∈ univ  ⊢ c ^ 2 * q j * (x j * x j / q j) = c ^ 2 * (x j * x j)
  · rw [mul_assoc, mul_div_cancel₀ _ (hq j).ne']

#pace
theorem of_dot (hc : 0 ≤ c) (h : ∀ y x, y ⬝ᵥ X *ᵥ x ≤ nrm y * (c * nrm x)) : OpLe X c := by
  refine ⟨hc, fun x => ?_⟩
  --> x : κ → ℝ  ⊢ nrm (X *ᵥ x) ≤ c * nrm x
  rcases (nrm_nonneg (X *ᵥ x)).eq_or_lt with e | e
  --> e : 0 = nrm (X *ᵥ x)
  · exact e ▸ mul_nonneg hc (nrm_nonneg _)
  --> e : 0 < nrm (X *ᵥ x)
  · exact le_of_mul_le_mul_left (by rw [← sq, nrm_sq]; exact h _ _) e

#pace
theorem transpose (h : OpLe X c) : OpLe Xᵀ c :=
  of_dot h.1 fun y x => by rw [← mulVec_dot, dotProduct_comm]; /-> ⊢ x ⬝ᵥ X *ᵥ y ≤ nrm y * (c * nrm x) -/ linarith [h.dot_le x y]

#pace
theorem hs_mul (h : OpLe X c) (Y : Matrix κ μ ℝ) : hs (X * Y) ≤ c * hs Y := by
  refine (nrm_le_iff h.1).2 ?_
  --> ⊢ flat (X * Y) ⬝ᵥ flat (X * Y) ≤ c ^ 2 * flat Y ⬝ᵥ flat Y
  rw [dotProduct, dotProduct, Fintype.sum_prod_type_right, Fintype.sum_prod_type_right, mul_sum]
  --> ⊢ ∑ y, ∑ x, flat (X * Y) (x, y) * flat (X * Y) (x, y) ≤ ∑ i, c ^ 2 * ∑ x, flat Y (x, i) * flat Y (x, i)
  exact sum_le_sum fun j _ => (nrm_le_iff h.1).1 (h.2 fun k => Y k j)

#pace
theorem mul_hs (h : OpLe X c) (Y : Matrix μ ι ℝ) : hs (Y * X) ≤ c * hs Y := by
  simpa only [← transpose_mul, hs_transpose] using h.transpose.hs_mul Yᵀ

end OpLe

#pace
theorem hs_mul_le (X : Matrix ι κ ℝ) (Y : Matrix κ μ ℝ) : hs (X * Y) ≤ hs X * hs Y := (opLe_hs X).hs_mul Y

section
variable (X Y : Matrix ι κ ℝ)

#pace
theorem s4_nonneg : 0 ≤ s4 X := Real.sqrt_nonneg _
#pace
theorem s4_sq : s4 X ^ 2 = hs (Xᵀ * X) := Real.sq_sqrt (hs_nonneg _)

#pace
theorem hs_gram_sq (Z : Matrix ι μ ℝ) : hs (Xᵀ * Z) ^ 2 = ip (X * Xᵀ) (Z * Zᵀ) := by
  rw [hs_sq, ip_mul_left, ip_comm (X * Xᵀ), ip_mul_right, transpose_transpose, transpose_transpose, Matrix.mul_assoc]

#pace
theorem s4_sq' : s4 X ^ 2 = hs (X * Xᵀ) := by rw [s4_sq, ← sq_eq_sq₀ (hs_nonneg _) (hs_nonneg _), hs_gram_sq, hs_sq]

#pace
theorem opLe_s4 : OpLe X (s4 X) := ⟨s4_nonneg X, fun x => (nrm_le_iff (s4_nonneg X)).2 (by
  --> ⊢ X *ᵥ x ⬝ᵥ X *ᵥ x ≤ s4 X ^ 2 * x ⬝ᵥ x
  rw [mulVec_dot, mulVec_mulVec, s4_sq]; /-> ⊢ x ⬝ᵥ (Xᵀ * X) *ᵥ x ≤ hs (Xᵀ * X) * x ⬝ᵥ x -/ exact (le_abs_self _).trans ((opLe_hs _).form_le x))⟩

end

end Alg

end

section -- Alg.Spec


/-! Owner: helper2. Symmetric matrices with an isolated top eigenvalue: Rayleigh, Temple, moments. -/
namespace Alg
open Finset Matrix

variable {ι : Type} [Fintype ι]

#pace
theorem le_of_pow_le {a c x y : ℝ} (ha : 0 < a) (hy : 0 ≤ y) (h : ∀ n : ℕ, a * x ^ n ≤ c * y ^ n) : x ≤ y := by
  by_contra! hlt
  --> hlt : y < x  ⊢ False
  have hx := hy.trans_lt hlt
  --> hx : 0 < x
  have hc : a ≤ c := by simpa using h 0
  obtain ⟨n, hn⟩ := exists_pow_lt_of_lt_one (div_pos ha (ha.trans_le hc)) ((div_lt_one hx).2 hlt)
  --> n : ℕ;  hn : (y / x) ^ n < a / c
  rw [div_pow, div_lt_div_iff₀ (pow_pos hx n) (ha.trans_le hc)] at hn
  --> hn : y ^ n * c < a * x ^ n
  linarith [h n]

variable {E : Matrix ι ι ℝ} {x y b : ι → ℝ} {e g r : ℝ}

#pace
theorem dot_self_pos (hx : 0 < nrm x) : 0 < x ⬝ᵥ x := Real.sqrt_pos.1 hx

#pace
theorem res_nonneg (E : Matrix ι ι ℝ) (x : ι → ℝ) : 0 ≤ res E x := div_nonneg (nrm_nonneg _) (nrm_nonneg _)

#pace
theorem nrm_sub_smul_sq (hx : 0 < nrm x) (t : ℝ) : (nrm (E *ᵥ x - t • x) / nrm x) ^ 2 = vari E x + (ray E x - t) ^ 2 := by
  have := dot_self_pos hx
  --> this : 0 < x ⬝ᵥ x
  simp only [div_pow, nrm_sq, vari, ray, sub_dotProduct, dotProduct_sub, smul_dotProduct, dotProduct_smul, smul_eq_mul,
    dotProduct_comm (E *ᵥ x) x]
  --> ⊢ (E *ᵥ x ⬝ᵥ E *ᵥ x - t * x ⬝ᵥ E *ᵥ x - t * (x ⬝ᵥ E *ᵥ x - t * x ⬝ᵥ x)) / x ⬝ᵥ x = E *ᵥ x ⬝ᵥ E *ᵥ x / x ⬝ᵥ x - (x ⬝ᵥ E *ᵥ x) ^ 2 / (x ⬝ᵥ x) ^ 2 + (x ⬝ᵥ E *ᵥ x / x ⬝ᵥ x - t) ^ 2
  field_simp
  --> ⊢ x ⬝ᵥ x * … = E *ᵥ x ⬝ᵥ E *ᵥ x * x ⬝ᵥ x - (x ⬝ᵥ E *ᵥ x) ^ 2 + (x ⬝ᵥ E *ᵥ x - t * x ⬝ᵥ x) ^ 2
  ring

#pace
theorem res_sq (hx : 0 < nrm x) : res E x ^ 2 = vari E x + (ray E x - 1) ^ 2 := by rw [← nrm_sub_smul_sq hx, one_smul, res]

#pace
theorem vari_nonneg (hx : 0 < nrm x) : 0 ≤ vari E x := by
  simpa using (sq_nonneg _).trans_eq (nrm_sub_smul_sq (E := E) hx (ray E x))

#pace
theorem abs_ray_sub_one (hx : 0 < nrm x) : |ray E x - 1| ≤ res E x :=
  abs_le_of_sq_le_sq ((le_add_of_nonneg_left (vari_nonneg hx)).trans (res_sq hx).ge) (res_nonneg _ _)

variable [DecidableEq ι]

#pace
theorem exists_eig (h : Eᵀ = E) : Nonempty (Eig E) := by
  have hE : E.IsHermitian := h
  refine ⟨hE.eigenvalues, fun i => hE.eigenvectorBasis i, h, hE.mulVec_eigenvectorBasis, fun i j => ?_, fun x y => ?_⟩
  --> i j : ι  ⊢ (hE.eigenvectorBasis i).ofLp ⬝ᵥ (hE.eigenvectorBasis j).ofLp = if i = j then 1 else 0
  · rw [← orthonormal_iff_ite.1 hE.eigenvectorBasis.orthonormal i j]
    --> ⊢ … = inner ℝ (hE.eigenvectorBasis i) (hE.eigenvectorBasis j)
    exact dotProduct_comm _ _
  --> x y : ι → ℝ  ⊢ x ⬝ᵥ y = ∑ i, (hE.eigenvectorBasis i).ofLp ⬝ᵥ x * (hE.eigenvectorBasis i).ofLp ⬝ᵥ y
  · refine (hE.eigenvectorBasis.sum_inner_mul_inner (WithLp.toLp 2 y) (WithLp.toLp 2 x)).symm.trans ?_
    --> ⊢ ∑ i, inner ℝ (WithLp.toLp 2 y) (hE.eigenvectorBasis i) * inner ℝ (hE.eigenvectorBasis i) (WithLp.toLp 2 x) = …
    exact sum_congr rfl fun i _ => by rw [mul_comm, dotProduct_comm _ x]; /-> i : ι;  x✝ : i ∈ univ  ⊢ … * inner ℝ (WithLp.toLp 2 y) (hE.eigenvectorBasis i) = x ⬝ᵥ (hE.eigenvectorBasis i).ofLp * (hE.eigenvectorBasis i).ofLp ⬝ᵥ y -/ rfl

namespace Eig
variable (S : Eig E)

#pace
theorem coef (i : ι) (x : ι → ℝ) : S.φ i ⬝ᵥ E *ᵥ x = S.l i * (S.φ i ⬝ᵥ x) := by
  rw [← smul_eq_mul, ← smul_dotProduct, ← S.eig, mulVec_dot, congrArg (· *ᵥ x) S.symm]

#pace
theorem coef_pow (n : ℕ) (i : ι) (x : ι → ℝ) : S.φ i ⬝ᵥ (E ^ n) *ᵥ x = S.l i ^ n * (S.φ i ⬝ᵥ x) := by
  induction n with
  --> ⊢ S.φ i ⬝ᵥ E ^ 0 *ᵥ x = S.l i ^ 0 * S.φ i ⬝ᵥ x
  | zero => simp
  --> ih : S.φ i ⬝ᵥ E ^ n *ᵥ x = S.l i ^ n * S.φ i ⬝ᵥ x
  --> ⊢ S.φ i ⬝ᵥ E ^ (n + 1) *ᵥ x = S.l i ^ (n + 1) * S.φ i ⬝ᵥ x
  | succ n ih => rw [pow_succ', ← mulVec_mulVec, S.coef, ih, pow_succ', mul_assoc]

#pace
theorem self (i : ι) : S.φ i ⬝ᵥ S.φ i = 1 := (S.orth i i).trans (if_pos rfl)

#pace
theorem mom (n : ℕ) (x y : ι → ℝ) : x ⬝ᵥ (E ^ n) *ᵥ y = ∑ i, (S.φ i ⬝ᵥ x) * (S.φ i ⬝ᵥ y) * S.l i ^ n :=
  (S.dot _ _).trans (sum_congr rfl fun i _ => by rw [S.coef_pow]; /-> ⊢ S.φ i ⬝ᵥ x * (S.l i ^ n * S.φ i ⬝ᵥ y) = S.φ i ⬝ᵥ x * S.φ i ⬝ᵥ y * S.l i ^ n -/ ring)

#pace
theorem mom_le (h : ∀ i, |S.l i| ≤ e) (n : ℕ) (x : ι → ℝ) : x ⬝ᵥ (E ^ n) *ᵥ x ≤ (x ⬝ᵥ x) * e ^ n := by
  rw [S.mom, S.dot x x, sum_mul]
  --> ⊢ ∑ i, S.φ i ⬝ᵥ x * S.φ i ⬝ᵥ x * S.l i ^ n ≤ ∑ i, S.φ i ⬝ᵥ x * S.φ i ⬝ᵥ x * e ^ n
  exact sum_le_sum fun i _ => mul_le_mul_of_nonneg_left
    ((le_abs_self _).trans ((abs_pow _ _).trans_le (pow_le_pow_left₀ (abs_nonneg _) (h i) n))) (mul_self_nonneg _)

#pace
theorem le_mom {n : ℕ} (h : ∀ i, 0 ≤ S.l i ^ n) (i : ι) (x : ι → ℝ) : (S.φ i ⬝ᵥ x) ^ 2 * S.l i ^ n ≤ x ⬝ᵥ (E ^ n) *ᵥ x := by
  rw [S.mom, sq]
  --> ⊢ S.φ i ⬝ᵥ x * S.φ i ⬝ᵥ x * S.l i ^ n ≤ ∑ i, S.φ i ⬝ᵥ x * S.φ i ⬝ᵥ x * S.l i ^ n
  exact single_le_sum (fun j _ => mul_nonneg (mul_self_nonneg (S.φ j ⬝ᵥ x)) (h j)) (mem_univ i)

#pace
theorem trace_pow (n : ℕ) : (E ^ n).trace = ∑ i, S.l i ^ n := by
  have h (a : ι) : (E ^ n) a a = ∑ i, S.φ i a * S.φ i a * S.l i ^ n := by simpa using S.mom n (Pi.single a 1) (Pi.single a 1)
  simp only [trace, diag_apply, h]
  --> ⊢ ∑ i, ∑ i_1, S.φ i_1 i * S.φ i_1 i * S.l i_1 ^ n = ∑ i, S.l i ^ n
  rw [sum_comm]
  --> ⊢ ∑ y, ∑ x, S.φ y x * S.φ y x * S.l y ^ n = ∑ i, S.l i ^ n
  exact sum_congr rfl fun i _ => by rw [← sum_mul, ← dotProduct, S.self, one_mul]

#pace
theorem opLe (he : 0 ≤ e) (h : ∀ i, |S.l i| ≤ e) : OpLe E e := by
  refine ⟨he, fun x => (nrm_le_iff he).2 ?_⟩
  --> x : ι → ℝ  ⊢ E *ᵥ x ⬝ᵥ E *ᵥ x ≤ e ^ 2 * x ⬝ᵥ x
  rw [mulVec_dot, S.symm, mulVec_mulVec, ← sq, mul_comm]
  --> ⊢ x ⬝ᵥ E ^ 2 *ᵥ x ≤ x ⬝ᵥ x * e ^ 2
  exact S.mom_le h 2 x

end Eig

#pace
theorem opLe_of_form (hE : Eᵀ = E) (he : 0 ≤ e) (h : ∀ x, |x ⬝ᵥ E *ᵥ x| ≤ e * (x ⬝ᵥ x)) : OpLe E e :=
  (exists_eig hE).elim fun S => S.opLe he fun i => by simpa only [S.coef, S.self, mul_one] using h (S.φ i)

#pace
theorem form_gram {κ : Type} [Fintype κ] (R : Matrix ι κ ℝ) (d : ι → ℝ) (x : κ → ℝ) :
    x ⬝ᵥ (Rᵀ * diagonal d * R) *ᵥ x = ∑ r, d r * (R r ⬝ᵥ x) ^ 2 := by
  rw [← mulVec_mulVec, ← mulVec_mulVec, ← mulVec_dot]
  --> ⊢ R *ᵥ x ⬝ᵥ diagonal d *ᵥ R *ᵥ x = ∑ r, d r * (R r ⬝ᵥ x) ^ 2
  exact sum_congr rfl fun r _ => by rw [mulVec_diagonal, mul_left_comm, sq]; /-> r : ι;  x✝ : r ∈ univ  ⊢ d r * ((R *ᵥ x) r * (R *ᵥ x) r) = d r * (R r ⬝ᵥ x * R r ⬝ᵥ x) -/ rfl

#pace
theorem Gap.exists_top (h : Gap E g) (hE : Eᵀ = E) (hx : 0 < nrm x) (hr : res E x < 1 - g) : ∃ e, IsTop E e g := by
  obtain ⟨S⟩ := exists_eig hE
  --> S : Eig E
  obtain ⟨u, hu⟩ := h
  --> u : ι → ℝ;  hu : ∀ (x : ι → ℝ), u ⬝ᵥ x = 0 → x ⬝ᵥ E *ᵥ x ≤ g * x ⬝ᵥ x
  have h1 : g * (x ⬝ᵥ x) < x ⬝ᵥ E *ᵥ x := (lt_div_iff₀ (dot_self_pos hx)).1
    (show g < ray E x by linarith [(abs_le.1 (abs_ray_sub_one (E := E) hx)).1])
  rw [S.dot x, S.dot x, mul_sum] at h1
  --> h1 : ∑ i, g * (S.φ i ⬝ᵥ x * S.φ i ⬝ᵥ x) < ∑ i, S.φ i ⬝ᵥ x * S.φ i ⬝ᵥ E *ᵥ x
  obtain ⟨i, -, hi⟩ := exists_lt_of_sum_lt h1
  --> i : ι;  hi : g * (S.φ i ⬝ᵥ x * S.φ i ⬝ᵥ x) < S.φ i ⬝ᵥ x * S.φ i ⬝ᵥ E *ᵥ x
  rw [S.coef, mul_left_comm _ (S.l i)] at hi
  --> hi : g * (S.φ i ⬝ᵥ x * S.φ i ⬝ᵥ x) < S.l i * (S.φ i ⬝ᵥ x * S.φ i ⬝ᵥ x)
  replace hi := lt_of_mul_lt_mul_right hi (mul_self_nonneg _)
  --> hi : g < S.l i
  refine ⟨_, S, i, rfl, hi, fun j ne => not_lt.1 fun hj => ?_⟩
  --> j : ι;  ne : j ≠ i;  hj : g < S.l j  ⊢ False
  have key (s t : ℝ) (e : s * (u ⬝ᵥ S.φ i) + t * (u ⬝ᵥ S.φ j) = 0) : (S.l i - g) * s ^ 2 + (S.l j - g) * t ^ 2 ≤ 0 := by
    have := hu (s • S.φ i + t • S.φ j) (by simpa using e)
    --> this : (s • S.φ i + t • S.φ j) ⬝ᵥ E *ᵥ (s • S.φ i + t • S.φ j) ≤ g * (s • S.φ i + t • S.φ j) ⬝ᵥ (s • S.φ i + t • S.φ j)
    simp only [mulVec_add, mulVec_smul, S.eig, add_dotProduct, dotProduct_add, smul_dotProduct, dotProduct_smul, S.orth,
      ne, ne.symm, if_true, if_false, smul_eq_mul] at this
    --> this : s * (S.l i * (s * 1 + t * 0)) + t * (S.l j * (s * 0 + t * 1)) ≤ g * (s * (s * 1 + t * 0) + t * (s * 0 + t * 1))
    linarith
  rw [← sub_pos] at hi hj
  --> hi : 0 < S.l i - g;  hj : 0 < S.l j - g
  by_cases e : u ⬝ᵥ S.φ i = 0
  --> e : u ⬝ᵥ S.φ i = 0
  · exact (key 1 0 (by simp [e])).not_gt (by positivity)
  --> e : ¬u ⬝ᵥ S.φ i = 0
  · exact (key (-(u ⬝ᵥ S.φ j)) (u ⬝ᵥ S.φ i) (by ring)).not_gt (by positivity)

namespace IsTop
variable (h : IsTop E e g)
include h

#pace
theorem exists_le : ∃ S : Eig E, ∀ i, S.l i ≤ e := by
  obtain ⟨S, i, rfl, hg, h⟩ := h
  --> S : Eig E;  i : ι;  hg : g < S.l i;  h : ∀ (j : ι), j ≠ i → S.l j ≤ g
  --> ⊢ ∃ S_1, ∀ (i_1 : ι), S_1.l i_1 ≤ S.l i
  exact ⟨S, fun j => if e : j = i then e ▸ le_rfl else (h j e).trans hg.le⟩

#pace
theorem rayleigh (x : ι → ℝ) : x ⬝ᵥ E *ᵥ x ≤ e * (x ⬝ᵥ x) := by
  obtain ⟨S, h⟩ := h.exists_le
  --> S : Eig E;  h : ∀ (i : ι), S.l i ≤ e
  rw [S.dot x, S.dot x, mul_sum]
  --> ⊢ ∑ i, S.φ i ⬝ᵥ x * S.φ i ⬝ᵥ E *ᵥ x ≤ ∑ i, e * (S.φ i ⬝ᵥ x * S.φ i ⬝ᵥ x)
  exact sum_le_sum fun i _ => by rw [S.coef, mul_left_comm]; /-> i : ι;  x✝ : i ∈ univ  ⊢ S.l i * (S.φ i ⬝ᵥ x * S.φ i ⬝ᵥ x) ≤ e * (S.φ i ⬝ᵥ x * S.φ i ⬝ᵥ x) -/ exact mul_le_mul_of_nonneg_right (h i) (mul_self_nonneg _)

#pace
theorem quadratic (x : ι → ℝ) : (e + g) * (x ⬝ᵥ E *ᵥ x) ≤ E *ᵥ x ⬝ᵥ E *ᵥ x + e * g * (x ⬝ᵥ x) := by
  obtain ⟨S, i, rfl, hg, h⟩ := h
  --> S : Eig E;  i : ι;  hg : g < S.l i;  h : ∀ (j : ι), j ≠ i → S.l j ≤ g
  --> ⊢ (S.l i + g) * x ⬝ᵥ E *ᵥ x ≤ E *ᵥ x ⬝ᵥ E *ᵥ x + S.l i * g * x ⬝ᵥ x
  rw [S.dot x, S.dot x, S.dot (E *ᵥ x), mul_sum, mul_sum, ← sum_add_distrib]
  --> ⊢ ∑ i_1, (S.l i + g) * (S.φ i_1 ⬝ᵥ x * S.φ i_1 ⬝ᵥ E *ᵥ x) ≤ ∑ x_1, (S.φ x_1 ⬝ᵥ E *ᵥ x * S.φ x_1 ⬝ᵥ E *ᵥ x + S.l i * g * (S.φ x_1 ⬝ᵥ x * S.φ x_1 ⬝ᵥ x))
  refine sum_le_sum fun j _ => ?_
  --> j : ι;  x✝ : j ∈ univ
  --> ⊢ (S.l i + g) * (S.φ j ⬝ᵥ x * S.φ j ⬝ᵥ E *ᵥ x) ≤ S.φ j ⬝ᵥ E *ᵥ x * S.φ j ⬝ᵥ E *ᵥ x + S.l i * g * (S.φ j ⬝ᵥ x * S.φ j ⬝ᵥ x)
  have : 0 ≤ (S.l i - S.l j) * (g - S.l j) :=
    if e : j = i then by simp [e] else mul_nonneg (sub_nonneg.2 ((h j e).trans hg.le)) (sub_nonneg.2 (h j e))
  rw [S.coef]
  --> ⊢ (S.l i + g) * (S.φ j ⬝ᵥ x * (S.l j * S.φ j ⬝ᵥ x)) ≤ S.l j * S.φ j ⬝ᵥ x * (S.l j * S.φ j ⬝ᵥ x) + …
  linarith [mul_nonneg this (mul_self_nonneg (S.φ j ⬝ᵥ x))]

#pace
/-- If the traces of all powers are nonnegative, the top eigenvalue is the spectral radius. -/
theorem exists_abs_le (he : 0 ≤ e) (ht : ∀ n, 0 ≤ (E ^ n).trace) : ∃ S : Eig E, ∀ i, |S.l i| ≤ e := by
  obtain ⟨S, h⟩ := h.exists_le
  --> S : Eig E;  h : ∀ (i : ι), S.l i ≤ e
  refine ⟨S, fun i => (le_or_gt 0 (S.l i)).elim (fun h0 => (abs_of_nonneg h0).trans_le (h i)) fun h0 => ?_⟩
  --> i : ι;  h0 : S.l i < 0
  refine abs_le_of_sq_le_sq (le_of_pow_le (c := Fintype.card ι * e) (neg_pos.2 h0) (sq_nonneg e) fun n => ?_) he
  --> n : ℕ  ⊢ -S.l i * (S.l i ^ 2) ^ n ≤ ↑(Fintype.card ι) * e * (e ^ 2) ^ n
  have h1 := single_le_sum (fun j _ => sub_nonneg.2 ((odd_two_mul_add_one n).pow_le_pow.2 (h j))) (mem_univ i)
  --> h1 : e ^ (2 * n + 1) - S.l i ^ (2 * n + 1) ≤ ∑ x, (e ^ (2 * n + 1) - S.l x ^ (2 * n + 1))
  rw [sum_sub_distrib, ← S.trace_pow, sum_const, card_univ, nsmul_eq_mul, pow_succ e, pow_succ (S.l i)] at h1
  --> h1 : e ^ (2 * n) * e - S.l i ^ (2 * n) * S.l i ≤ ↑(Fintype.card ι) * (e ^ (2 * n) * e) - (E ^ (2 * n + 1)).trace
  rw [← pow_mul, ← pow_mul]
  --> ⊢ -S.l i * S.l i ^ (2 * n) ≤ ↑(Fintype.card ι) * e * e ^ (2 * n)
  linarith [ht (2 * n + 1), mul_nonneg (pow_nonneg he (2 * n)) he]

end IsTop

end Alg

end

section -- Alg.Strip


/-! Owner: helper2. The spectrum of the transfer matrix of a strip. -/
namespace Alg.Model
open Finset Matrix

variable {C ι : Type} {M : Model C} {f θ p : ℝ}

#pace
theorem rowW_scale (lam : ℝ) : ∀ L l r, (M.scale lam).rowW L l r = lam⁻¹ ^ L * M.rowW L l r
  | 0, _, _ => by simp [rowW, scale]
  | L + 1, _, _ => by rw [rowW, rowW, rowW_scale lam L, scale]; /-> ⊢ { g := M.g, w := fun σ => M.w σ / lam, K := M.K }.K x✝¹ (x✝ 0) * { g := M.g, w := fun σ => M.w σ / lam, K := M.K }.w (x✝ 0) * (lam⁻¹ ^ L * M.rowW L (x✝ 0) (Fin.tail x✝)) = lam⁻¹ ^ (L + 1) * (M.K x✝¹ (x✝ 0) * M.w (x✝ 0) * M.rowW L (x✝ 0) (Fin.tail x✝)) -/ ring

variable [Fintype C] [DecidableEq C]

#pace
theorem Good.scale (h : M.Good f θ p) {lam : ℝ} (hl : 0 < lam) : (M.scale lam).Good (f - Real.log lam) θ (p * lam) := by
  have hD (L : ℕ) : (M.scale lam).Dm L = lam⁻¹ ^ L • M.Dm L :=
    (congrArg diagonal (funext (rowW_scale lam L _))).trans (diagonal_smul (lam⁻¹ ^ L) (M.rowW L M.g))
  have hZ (L n a b) : (M.scale lam).Zm L n a b = (lam⁻¹ ^ L) ^ n * M.Zm L n a b := by
    rw [Zm, hD, Matrix.smul_mul, smul_pow, Matrix.mul_smul]
    --> ⊢ ((lam⁻¹ ^ L) ^ n • ((M.scale lam).Vm L * (M.Dm L * (M.scale lam).Vm L) ^ n)) a b = (lam⁻¹ ^ L) ^ n * M.Zm L n a b
    rfl
  have hg (L n) : (M.scale lam).Zg L n = (lam⁻¹ ^ L) ^ n * M.Zg L n := hZ ..
  have he (L n : ℕ) : Real.exp ((f - Real.log lam) * L * n) = (lam⁻¹ ^ L) ^ n * Real.exp (f * L * n) := by
    simp only [Real.exp_mul, Real.rpow_natCast, Real.exp_sub, Real.exp_log hl, div_eq_inv_mul, mul_pow]
  refine ⟨fun a => div_pos (h.w_pos a) hl, h.K_pos, h.K_gg, fun L n => ?_, fun L n => ?_,
    fun L => (h.gap L).imp fun c hc n a b => ?_⟩
  --> L n : ℕ  ⊢ (M.scale lam).Zg L n ≤ Real.exp ((f - Real.log lam) * ↑L * ↑n)
  · rw [hg, he]
    --> ⊢ (lam⁻¹ ^ L) ^ n * M.Zg L n ≤ (lam⁻¹ ^ L) ^ n * Real.exp (f * ↑L * ↑n)
    exact mul_le_mul_of_nonneg_left (h.upper L n) (by positivity)
  --> L n : ℕ
  --> ⊢ Real.exp ((f - Real.log lam) * (↑L + 1) * (↑n + 1)) * (p * lam) ^ (L + n + 1) ≤ (M.scale lam).Zg L n
  · rw [hg, ← Nat.cast_succ, ← Nat.cast_succ, he]
    --> ⊢ (lam⁻¹ ^ L.succ) ^ n.succ * Real.exp (f * ↑L.succ * ↑n.succ) * (p * lam) ^ (L + n + 1) ≤ (lam⁻¹ ^ L) ^ n * M.Zg L n
    refine le_of_eq_of_le ?_ (mul_le_mul_of_nonneg_left (h.lower L n) (by positivity))
    --> ⊢ … = (lam⁻¹ ^ L) ^ n * (Real.exp (f * (↑L + 1) * (↑n + 1)) * p ^ (L + n + 1))
    simp only [Nat.cast_succ, Nat.succ_eq_add_one, inv_pow]
    --> ⊢ ((lam ^ (L + 1)) ^ (n + 1))⁻¹ * Real.exp (f * (↑L + 1) * (↑n + 1)) * (p * lam) ^ (L + n + 1) = ((lam ^ L) ^ n)⁻¹ * …
    field_simp
    --> ⊢ (p * lam) ^ (L + n + 1) * (lam ^ L) ^ n = (lam ^ (L + 1)) ^ (n + 1) * p ^ (L + n + 1)
    ring
  --> L : ℕ;  c : ℝ
  --> hc : ∀ (n : ℕ) (a b : Fin L → C), |M.Zm L n a b * M.Zg L n - (M.Zm L n a fun x => M.g) * M.Zm L n (fun x => M.g) b| ≤ c * θ ^ n * M.Zg L n ^ 2
  --> n : ℕ;  a b : Fin L → C
  --> ⊢ |(M.scale lam).Zm L n a b * (M.scale lam).Zg L n - ((M.scale lam).Zm L n a fun x => (M.scale lam).g) * (M.scale lam).Zm L n (fun x => (M.scale lam).g) b| ≤ c * θ ^ n * (M.scale lam).Zg L n ^ 2
  · have := mul_le_mul_of_nonneg_left (hc n a b) (abs_nonneg (((lam⁻¹ ^ L) ^ n) ^ 2))
    --> this : |((lam⁻¹ ^ L) ^ n) ^ 2| * |M.Zm L n a b * M.Zg L n - (M.Zm L n a fun x => M.g) * M.Zm L n (fun x => M.g) b| ≤ |((lam⁻¹ ^ L) ^ n) ^ 2| * (c * θ ^ n * M.Zg L n ^ 2)
    rw [← abs_mul, abs_sq] at this
    --> this : |((lam⁻¹ ^ L) ^ n) ^ 2 * (M.Zm L n a b * M.Zg L n - …)| ≤ ((lam⁻¹ ^ L) ^ n) ^ 2 * (c * θ ^ n * M.Zg L n ^ 2)
    simp only [hZ, hg]
    --> ⊢ |(lam⁻¹ ^ L) ^ n * M.Zm L n a b * ((lam⁻¹ ^ L) ^ n * M.Zg L n) - ((lam⁻¹ ^ L) ^ n * M.Zm L n a fun x => (M.scale lam).g) * ((lam⁻¹ ^ L) ^ n * M.Zm L n (fun x => (M.scale lam).g) b)| ≤ c * θ ^ n * ((lam⁻¹ ^ L) ^ n * M.Zg L n) ^ 2
    exact le_of_eq_of_le (congrArg _ (by rw [Model.scale]; ring)) (this.trans_eq (by ring))

#pace
theorem Good.rowW_pos (h : M.Good f θ p) : ∀ L l r, 0 < M.rowW L l r
  | 0, _, _ => h.K_pos _ _
  | L + 1, _, _ => mul_pos (mul_pos (h.K_pos _ _) (h.w_pos _)) (h.rowW_pos L _ _)

variable [Fintype ι] [DecidableEq ι]

#pace
theorem Good.strip (h : M.Good f θ p) (h0 : 0 ≤ θ) (h1 : θ < 1) (hp : 0 < p) {L : ℕ} {R : Matrix (Fin L → C) ι ℝ}
    (hR : R * Rᵀ = M.Vm L) :
    ∃ Λ, IsTop (Rᵀ * M.Dm L * R) Λ (θ * Λ) ∧ p * Real.exp f * Real.exp f ^ L ≤ Λ ∧ Λ ≤ Real.exp f ^ L := by
  obtain ⟨S⟩ := exists_eig (E := Rᵀ * M.Dm L * R) (by simp [Dm, Matrix.mul_assoc])
  --> S : Eig (Rᵀ * M.Dm L * R)
  have l0 (i : ι) : 0 ≤ S.l i := by
    have := (sum_nonneg fun r _ => mul_nonneg (h.rowW_pos _ _ r).le (sq_nonneg _)).trans (form_gram R (M.rowW L M.g) (S.φ i)).ge
    --> this : 0 ≤ S.φ i ⬝ᵥ (Rᵀ * diagonal (M.rowW L M.g) * R) *ᵥ S.φ i
    rwa [← Dm, S.coef, S.self, mul_one] at this
  have hZ (n : ℕ) : M.Zm L n = R * (Rᵀ * M.Dm L * R) ^ n * Rᵀ := by
    rw [Zm, ← hR, Matrix.mul_assoc, Matrix.mul_assoc]
    --> ⊢ R * (Rᵀ * (M.Dm L * (R * Rᵀ)) ^ n) = R * ((Rᵀ * M.Dm L * R) ^ n * Rᵀ)
    refine congrArg (R * ·) ?_
    --> ⊢ Rᵀ * (M.Dm L * (R * Rᵀ)) ^ n = (Rᵀ * M.Dm L * R) ^ n * Rᵀ
    induction n with
    --> ⊢ Rᵀ * (M.Dm L * (R * Rᵀ)) ^ 0 = (Rᵀ * M.Dm L * R) ^ 0 * Rᵀ
    | zero => simp
    --> ih : Rᵀ * (M.Dm L * (R * Rᵀ)) ^ n = (Rᵀ * M.Dm L * R) ^ n * Rᵀ
    --> ⊢ Rᵀ * (M.Dm L * (R * Rᵀ)) ^ (n + 1) = (Rᵀ * M.Dm L * R) ^ (n + 1) * Rᵀ
    | succ n ih => rw [pow_succ, ← Matrix.mul_assoc, ih]; /-> ⊢ (Rᵀ * M.Dm L * R) ^ n * Rᵀ * (M.Dm L * (R * Rᵀ)) = (Rᵀ * M.Dm L * R) ^ (n + 1) * Rᵀ -/ simp only [pow_succ, Matrix.mul_assoc]
  have hx (i : ι) : ∃ x : (Fin L → C) → ℝ, ∑ a, x a • R a = S.l i • S.φ i :=
    ⟨(M.Dm L * R) *ᵥ S.φ i, by rw [← vecMul_eq_sum, ← mulVec_transpose, mulVec_mulVec, ← Matrix.mul_assoc, S.eig]⟩
  generalize Rᵀ * M.Dm L * R = T at *
  --> T : Matrix ι ι ℝ;  S : Eig T;  hZ : ∀ (n : ℕ), M.Zm L n = R * T ^ n * Rᵀ
  --> ⊢ ∃ Λ, IsTop T Λ (θ * Λ) ∧ p * Real.exp f * Real.exp f ^ L ≤ Λ ∧ Λ ≤ Real.exp f ^ L
  replace hZ (n a b) : M.Zm L n a b = R a ⬝ᵥ (T ^ n) *ᵥ R b := by rw [hZ, Matrix.mul_assoc]; /-> ⊢ (R * (T ^ n * Rᵀ)) a b = R a ⬝ᵥ T ^ n *ᵥ R b -/ rfl
  have up := h.upper L
  --> up : ∀ (n : ℕ), M.Zg L n ≤ Real.exp (f * ↑L * ↑n)
  have lo := h.lower L
  --> lo : ∀ (n : ℕ), Real.exp (f * (↑L + 1) * (↑n + 1)) * p ^ (L + n + 1) ≤ M.Zg L n
  obtain ⟨c, gap⟩ := h.gap L
  --> c : ℝ
  --> gap : ∀ (n : ℕ) (a b : Fin L → C), |M.Zm L n a b * M.Zg L n - (M.Zm L n a fun x => M.g) * M.Zm L n (fun x => M.g) b| ≤ c * θ ^ n * M.Zg L n ^ 2
  simp only [Zg, hZ, ← Nat.cast_add_one, Real.exp_mul, Real.rpow_natCast] at up lo gap
  --> up : ∀ (n : ℕ), ((R fun x => M.g) ⬝ᵥ T ^ n *ᵥ R fun x => M.g) ≤ (Real.exp f ^ L) ^ n
  --> lo : ∀ (n : ℕ), (Real.exp f ^ (L + 1)) ^ (n + 1) * p ^ (L + n + 1) ≤ (R fun x => M.g) ⬝ᵥ T ^ n *ᵥ R fun x => M.g
  --> gap : ∀ (n : ℕ) (a b : Fin L → C), |(R a ⬝ᵥ T ^ n *ᵥ R b * (R fun x => M.g) ⬝ᵥ T ^ n *ᵥ R fun x => M.g) - (R a ⬝ᵥ T ^ n *ᵥ R fun x => M.g) * (R fun x => M.g) ⬝ᵥ T ^ n *ᵥ R b| ≤ c * θ ^ n * ((R fun x => M.g) ⬝ᵥ T ^ n *ᵥ R fun x => M.g) ^ 2
  generalize R (fun _ => M.g) = γ at *
  --> γ : ι → ℝ;  up : ∀ (n : ℕ), γ ⬝ᵥ T ^ n *ᵥ γ ≤ (Real.exp f ^ L) ^ n
  --> lo : ∀ (n : ℕ), (Real.exp f ^ (L + 1)) ^ (n + 1) * p ^ (L + n + 1) ≤ γ ⬝ᵥ T ^ n *ᵥ γ
  --> gap : ∀ (n : ℕ) (a b : Fin L → C), |R a ⬝ᵥ T ^ n *ᵥ R b * γ ⬝ᵥ T ^ n *ᵥ γ - R a ⬝ᵥ T ^ n *ᵥ γ * γ ⬝ᵥ T ^ n *ᵥ R b| ≤ c * θ ^ n * (γ ⬝ᵥ T ^ n *ᵥ γ) ^ 2
  have z0 (n : ℕ) := lt_of_lt_of_le (a := 0) (by positivity) (lo n)
  --> z0 : ∀ (n : ℕ), 0 < γ ⬝ᵥ T ^ n *ᵥ γ
  obtain ⟨j, hj, hm⟩ := exists_max_image (univ.filter fun i => S.φ i ⬝ᵥ γ ≠ 0) S.l (by
    --> ⊢ {i | S.φ i ⬝ᵥ γ ≠ 0}.Nonempty
    obtain ⟨i, -, hi⟩ := exists_ne_zero_of_sum_ne_zero ((z0 0).trans_eq (S.mom ..)).ne'
    --> i : ι;  hi : S.φ i ⬝ᵥ γ * S.φ i ⬝ᵥ γ * S.l i ^ 0 ≠ 0
    exact ⟨i, by simpa using hi⟩)
  --> j : ι;  hj : j ∈ {i | S.φ i ⬝ᵥ γ ≠ 0};  hm : ∀ x' ∈ {i | S.φ i ⬝ᵥ γ ≠ 0}, S.l x' ≤ S.l j
  simp only [mem_filter_univ] at hj hm
  --> hj : S.φ j ⬝ᵥ γ ≠ 0;  hm : ∀ (x' : ι), S.φ x' ⬝ᵥ γ ≠ 0 → S.l x' ≤ S.l j
  have z1 (n : ℕ) : γ ⬝ᵥ (T ^ n) *ᵥ γ ≤ (γ ⬝ᵥ γ) * S.l j ^ n := by
    rw [S.mom, S.dot γ γ, sum_mul]
    --> ⊢ ∑ i, S.φ i ⬝ᵥ γ * S.φ i ⬝ᵥ γ * S.l i ^ n ≤ ∑ i, S.φ i ⬝ᵥ γ * S.φ i ⬝ᵥ γ * S.l j ^ n
    exact sum_le_sum fun i _ => if e : S.φ i ⬝ᵥ γ = 0 then by simp [e] else
      mul_le_mul_of_nonneg_left (pow_le_pow_left₀ (l0 i) (hm i e) n) (mul_self_nonneg _)
  have hΛ : p * Real.exp f * Real.exp f ^ L ≤ S.l j := le_of_pow_le (a := (p * Real.exp f) ^ (L + 1)) (by positivity) (l0 j)
    fun n => le_of_eq_of_le (by ring) ((lo n).trans (z1 n))
  have Λ0 : 0 < S.l j := lt_of_lt_of_le (by positivity) hΛ
  refine ⟨S.l j, ⟨S, j, rfl, mul_lt_of_lt_one_left Λ0 h1, fun i ne => ?_⟩, hΛ,
    le_of_pow_le (by positivity) (by positivity) fun n => (S.le_mom (fun i => pow_nonneg (l0 i) n) j γ).trans
      ((up n).trans (one_mul _).ge)⟩
  --> i : ι;  ne : i ≠ j  ⊢ S.l i ≤ θ * S.l j
  rcases (l0 i).eq_or_lt with e | li
  --> e : 0 = S.l i
  · exact e ▸ mul_nonneg h0 Λ0.le
  --> li : 0 < S.l i
  obtain ⟨x, hx⟩ := hx i
  --> x : (Fin L → C) → ℝ;  hx : ∑ a, x a • R a = S.l i • S.φ i
  refine le_of_mul_le_mul_right (le_of_pow_le (a := (S.l i * (S.φ j ⬝ᵥ γ)) ^ 2)
    (c := (∑ a, ∑ b, |x a * x b|) * (|c| * (γ ⬝ᵥ γ) ^ 2)) (by positivity) (by positivity) fun n => ?_) Λ0
  --> n : ℕ
  --> ⊢ (S.l i * S.φ j ⬝ᵥ γ) ^ 2 * (S.l i * S.l j) ^ n ≤ (∑ a, ∑ b, |x a * x b|) * (|c| * (γ ⬝ᵥ γ) ^ 2) * (θ * S.l j * S.l j) ^ n
  have h2 := sum_le_sum fun a (_ : a ∈ univ) => sum_le_sum fun b (_ : b ∈ univ) => (le_abs_self _).trans <|
    (abs_mul _ _).trans_le <| mul_le_mul_of_nonneg_left ((gap n a b).trans <| mul_le_mul
      (mul_le_mul_of_nonneg_right (le_abs_self c) (pow_nonneg h0 n)) (pow_le_pow_left₀ (z0 n).le (z1 n) 2) (sq_nonneg _)
      (by positivity)) (abs_nonneg (x a * x b))
  --> h2 : ∑ i, ∑ i_1, x i * x i_1 * (R i ⬝ᵥ T ^ n *ᵥ R i_1 * γ ⬝ᵥ T ^ n *ᵥ γ - R i ⬝ᵥ T ^ n *ᵥ γ * γ ⬝ᵥ T ^ n *ᵥ R i_1) ≤ ∑ i, ∑ i_1, |x i * x i_1| * (|c| * θ ^ n * (γ ⬝ᵥ γ * S.l j ^ n) ^ 2)
  have h3 := (add_le_sum (fun k _ => mul_nonneg (mul_self_nonneg (S.φ k ⬝ᵥ γ)) (pow_nonneg (l0 k) n))
    (mem_univ i) (mem_univ j) ne).trans (S.mom n γ γ).ge
  --> h3 : S.φ i ⬝ᵥ γ * S.φ i ⬝ᵥ γ * S.l i ^ n + S.φ j ⬝ᵥ γ * S.φ j ⬝ᵥ γ * S.l j ^ n ≤ γ ⬝ᵥ T ^ n *ᵥ γ
  refine le_trans ?_ (h2.trans_eq (by simp only [← sum_mul]; /-> ⊢ (∑ i, ∑ i_1, |x i * x i_1|) * (|c| * θ ^ n * (γ ⬝ᵥ γ * S.l j ^ n) ^ 2) = … -/ ring))
  --> ⊢ … ≤ ∑ i, ∑ i_1, x i * x i_1 * (R i ⬝ᵥ T ^ n *ᵥ R i_1 * γ ⬝ᵥ T ^ n *ᵥ γ - R i ⬝ᵥ T ^ n *ᵥ γ * γ ⬝ᵥ T ^ n *ᵥ R i_1)
  generalize γ ⬝ᵥ (T ^ n) *ᵥ γ = z at h3
  --> z : ℝ;  h3 : S.φ i ⬝ᵥ γ * S.φ i ⬝ᵥ γ * S.l i ^ n + S.φ j ⬝ᵥ γ * S.φ j ⬝ᵥ γ * S.l j ^ n ≤ z
  --> ⊢ … ≤ ∑ i, ∑ i_1, x i * x i_1 * (R i ⬝ᵥ T ^ n *ᵥ R i_1 * z - …)
  trans ((∑ a, x a • R a) ⬝ᵥ (T ^ n) *ᵥ ∑ a, x a • R a) * z -
    ((∑ a, x a • R a) ⬝ᵥ (T ^ n) *ᵥ γ) * (γ ⬝ᵥ (T ^ n) *ᵥ ∑ a, x a • R a)
  --> ⊢ … ≤ ((∑ a, x a • R a) ⬝ᵥ T ^ n *ᵥ ∑ a, x a • R a) * z - (∑ a, x a • R a) ⬝ᵥ T ^ n *ᵥ γ * γ ⬝ᵥ T ^ n *ᵥ ∑ a, x a • R a
  · have e : γ ⬝ᵥ (T ^ n) *ᵥ S.φ i = (S.φ i ⬝ᵥ γ) * S.l i ^ n := by simp [S.mom, S.orth]
    simp only [hx, mulVec_smul, smul_dotProduct, dotProduct_smul, S.coef_pow, S.self, e, smul_eq_mul]
    --> ⊢ … ≤ S.l i * (S.l i * (S.l i ^ n * 1)) * z - S.l i * (S.l i ^ n * S.φ i ⬝ᵥ γ) * (S.l i * (S.φ i ⬝ᵥ γ * S.l i ^ n))
    linear_combination (S.l i ^ 2 * S.l i ^ n) * h3
  --> ⊢ ((∑ a, x a • R a) ⬝ᵥ T ^ n *ᵥ ∑ a, x a • R a) * z - (∑ a, x a • R a) ⬝ᵥ T ^ n *ᵥ γ * γ ⬝ᵥ T ^ n *ᵥ ∑ a, x a • R a ≤ …
  · rw [sum_dotProduct, sum_dotProduct, sum_mul, sum_mul, ← sum_sub_distrib]
    --> ⊢ ∑ x_1, ((x x_1 • R x_1 ⬝ᵥ T ^ n *ᵥ ∑ a, x a • R a) * z - x x_1 • R x_1 ⬝ᵥ T ^ n *ᵥ γ * γ ⬝ᵥ T ^ n *ᵥ ∑ a, x a • R a) ≤ …
    refine sum_le_sum fun a _ => ?_
    --> a : Fin L → C;  x✝ : a ∈ univ
    --> ⊢ (x a • R a ⬝ᵥ T ^ n *ᵥ ∑ a, x a • R a) * z - x a • R a ⬝ᵥ T ^ n *ᵥ γ * γ ⬝ᵥ T ^ n *ᵥ ∑ a, x a • R a ≤ ∑ i, x a * x i * (R a ⬝ᵥ T ^ n *ᵥ R i * z - R a ⬝ᵥ T ^ n *ᵥ γ * γ ⬝ᵥ T ^ n *ᵥ R i)
    simp only [mulVec_sum, dotProduct_sum, sum_mul, mul_sum, ← sum_sub_distrib, mulVec_smul, smul_dotProduct,
      dotProduct_smul, smul_eq_mul]
    --> ⊢ ∑ x_1, (x x_1 * (x a * R a ⬝ᵥ T ^ n *ᵥ R x_1) * z - x a * R a ⬝ᵥ T ^ n *ᵥ γ * (x x_1 * γ ⬝ᵥ T ^ n *ᵥ R x_1)) ≤ …
    exact sum_le_sum fun b _ => le_of_eq (by ring)

end Alg.Model

end

section -- Alg.Mps


/-! Owner: helper2. Matrix product states, and the moments of the transfer matrix in them. -/
namespace Alg
open Finset Matrix
open scoped Kronecker

variable {C V W : Type} [Fintype C] {X : C → Matrix V V ℝ} {Y : C → Matrix W W ℝ} {u : C → ℝ} {Q : Matrix C C ℝ}

#pace
theorem Symm.trf (h : Symm X) (Q : Matrix C C ℝ) : Symm (trf Q X) := fun σ => by
  --> ⊢ (Alg.trf Q X σ)ᵀ = Alg.trf Q X σ
  simp only [Alg.trf, transpose_sum, transpose_smul, h _]

#pace
theorem Symm.kron (h : Symm X) (h' : Symm Y) : Symm fun s => X s ⊗ₖ Y s := fun s => by
  --> ⊢ ((fun s => kroneckerMap (fun x1 x2 => x1 * x2) (X s) (Y s)) s)ᵀ = (fun s => kroneckerMap (fun x1 x2 => x1 * x2) (X s) (Y s)) s
  rw [← kroneckerMap_transpose, h, h']

#pace
theorem symm_dyad : Symm (dyad u Q) := fun σ => by rw [dyad, transpose_smul, transpose_vecMulVec]

#pace
theorem Symm.grow (h : Symm X) (u : C → ℝ) (Q : Matrix C C ℝ) : Symm (grow u Q X) := (symm_dyad.kron (h.trf Q)).trf _

#pace
theorem Symm.pair (h : Symm X) (h' : Symm Y) : (pair X Y)ᵀ = pair X Y :=
  (transpose_sum _ _).trans (sum_congr rfl fun s _ => h.kron h' s)

#pace
theorem vecMulVec_tens (x : V → ℝ) (y : W → ℝ) : vecMulVec (tens x y) (tens x y) = vecMulVec x x ⊗ₖ vecMulVec y y :=
  Matrix.ext fun _ _ => mul_mul_mul_comm _ _ _ _

#pace
theorem sum_cons {α : Type} [AddCommMonoid α] {L : ℕ} (F : (Fin (L + 1) → C) → α) :
    ∑ s, F s = ∑ a, ∑ s : Fin L → C, F (Fin.cons a s) :=
  ((Fin.consEquiv fun _ => C).sum_comp F).symm.trans (Fintype.sum_prod_type _)

variable [Fintype V] [Fintype W]

#pace
theorem tens_dot (x x' : V → ℝ) (y y' : W → ℝ) : tens x y ⬝ᵥ tens x' y' = (x ⬝ᵥ x') * (y ⬝ᵥ y') := by
  simp only [dotProduct, sum_mul_sum, Fintype.sum_prod_type, tens, mul_mul_mul_comm _ (y _)]

variable [DecidableEq V] [DecidableEq W]

#pace
theorem sum_prd (X : C → Matrix V V ℝ) : ∀ L, ∑ s, prd X L s = (∑ s, X s) ^ L
  | 0 => by simp [prd]
  | L + 1 => by simp only [sum_cons, prd, Fin.cons_zero, Fin.tail_cons, pow_succ', ← sum_prd X L, sum_mul_sum]

#pace
theorem prd_kron : ∀ L s, prd (fun s => X s ⊗ₖ Y s) L s = prd X L s ⊗ₖ prd Y L s
  | 0, _ => one_kronecker_one.symm
  | L + 1, _ => by simp only [prd, prd_kron L, mul_kronecker_mul]

#pace
theorem prd_trf : ∀ L σ, prd (trf Q X) L σ = ∑ s, tpow Q L σ s • prd X L s
  | 0, _ => by simp [prd, tpow]
  | L + 1, _ => by
    --> ⊢ prd (trf Q X) (L + 1) x✝ = ∑ s, tpow Q (L + 1) x✝ s • prd X (L + 1) s
    simp only [sum_cons, prd, prd_trf L, trf.eq_1 Q X, sum_mul_sum, tpow, of_apply, Fin.prod_univ_succ, Fin.cons_zero,
      Fin.cons_succ, Fin.tail_cons, smul_mul_smul_comm]
    --> ⊢ ∑ x, ∑ x_1, (Q (x✝ 0) x * ∏ i, Q (Fin.tail x✝ i) (x_1 i)) • (X x * prd X L x_1) = ∑ x, ∑ x_1, (Q (x✝ 0) x * ∏ x, Q (x✝ x.succ) (x_1 x)) • (X x * prd X L x_1)
    rfl

#pace
theorem mps_kron (N : Matrix V V ℝ) (N' : Matrix W W ℝ) (L : ℕ) :
    mps (fun s => X s ⊗ₖ Y s) (N ⊗ₖ N') L = mps X N L * mps Y N' L := funext fun s => by
  --> ⊢ mps (fun s => kroneckerMap (fun x1 x2 => x1 * x2) (X s) (Y s)) (kroneckerMap (fun x1 x2 => x1 * x2) N N') L s = (mps X N L * mps Y N' L) s
  simp only [mps, prd_kron, ← mul_kronecker_mul, trace_kronecker, Pi.mul_apply]

#pace
theorem mps_trf (N : Matrix V V ℝ) (L : ℕ) : mps (trf Q X) N L = tpow Q L *ᵥ mps X N L := funext fun s => by
  --> ⊢ mps (trf Q X) N L s = (tpow Q L *ᵥ mps X N L) s
  simp only [mps, prd_trf, sum_mul, trace_sum, Matrix.smul_mul, trace_smul]
  --> ⊢ ∑ x, tpow Q L s x • (prd X L x * N).trace = (tpow Q L *ᵥ mps X N L) s
  rfl

#pace
theorem mps_dot (N : Matrix V V ℝ) (N' : Matrix W W ℝ) (L : ℕ) :
    mps X N L ⬝ᵥ mps Y N' L = (pair X Y ^ L * N ⊗ₖ N').trace := by
  rw [pair, ← sum_prd, sum_mul, trace_sum]
  --> ⊢ mps X N L ⬝ᵥ mps Y N' L = ∑ i, (prd (fun s => kroneckerMap (fun x1 x2 => x1 * x2) (X s) (Y s)) L i * …).trace
  exact sum_congr rfl fun s _ => (congrFun (mps_kron N N' L) s).symm

#pace
theorem trace_pair (L : ℕ) : (pair X Y ^ L).trace = mps X 1 L ⬝ᵥ mps Y 1 L := by rw [mps_dot, one_kronecker_one, mul_one]

#pace
theorem trace_mul_vecMulVec (E : Matrix V V ℝ) (x : V → ℝ) : (E * vecMulVec x x).trace = x ⬝ᵥ E *ᵥ x := by
  rw [mul_vecMulVec, trace_vecMulVec, dotProduct_comm]

#pace
theorem mom_pair (x : V → ℝ) (y : W → ℝ) (L : ℕ) :
    tens x y ⬝ᵥ (pair X Y ^ L) *ᵥ tens x y = mps X (vecMulVec x x) L ⬝ᵥ mps Y (vecMulVec y y) L := by
  rw [mps_dot, ← vecMulVec_tens, trace_mul_vecMulVec]

#pace
theorem IsTop.pair_abs_le {e g : ℝ} (h : IsTop (pair X X) e g) (he : 0 ≤ e) : ∃ S : Eig (pair X X), ∀ i, |S.l i| ≤ e :=
  h.exists_abs_le he fun n => (dot_self_nonneg _).trans (trace_pair n).ge

#pace
theorem IsTop.mps_le {e g : ℝ} (h : IsTop (pair X X) e g) (he : 0 ≤ e) {x : V → ℝ} (hx : x ⬝ᵥ x = 1) (L : ℕ) :
    mps X (vecMulVec x x) L ⬝ᵥ mps X (vecMulVec x x) L ≤ e ^ L := by
  obtain ⟨S, hS⟩ := h.pair_abs_le he
  --> S : Eig (pair X X);  hS : ∀ (i : V × V), |S.l i| ≤ e
  simpa only [mom_pair, tens_dot, hx, one_mul] using S.mom_le hS L (tens x x)

#pace
theorem Growth.abs_eig_le {c d : ℝ} (hX : Growth X c) (hY : Growth Y d) (S : Eig (pair X Y)) (i) : |S.l i| ≤ c * d := by
  obtain ⟨c0, K, hK⟩ := hX
  --> c0 : 0 ≤ c;  K : ℝ;  hK : ∀ (L : ℕ), nrm (mps X 1 (L + 1)) ≤ K * c ^ (L + 1)
  obtain ⟨d0, K', hK'⟩ := hY
  --> d0 : 0 ≤ d;  K' : ℝ;  hK' : ∀ (L : ℕ), nrm (mps Y 1 (L + 1)) ≤ K' * d ^ (L + 1)
  by_cases hi : S.l i = 0
  --> hi : S.l i = 0
  · rw [hi, abs_zero]; /-> ⊢ 0 ≤ c * d -/ positivity
  --> hi : ¬S.l i = 0
  refine abs_le_of_sq_le_sq (le_of_pow_le (a := S.l i ^ 2) (c := K * K' * (c * d) ^ 2)
    (by positivity) (sq_nonneg _) fun n => ?_) (by positivity)
  --> n : ℕ  ⊢ S.l i ^ 2 * (S.l i ^ 2) ^ n ≤ K * K' * (c * d) ^ 2 * ((c * d) ^ 2) ^ n
  have := (single_le_sum (fun j _ => (even_two_mul (n + 1)).pow_nonneg (S.l j)) (mem_univ i)).trans
    ((S.trace_pow _).ge.trans ((trace_pair _).trans_le (dot_le _ _)))
  --> this : S.l i ^ (2 * (n + 1)) ≤ nrm (mps X 1 (2 * (n + 1))) * nrm (mps Y 1 (2 * (n + 1)))
  linear_combination this.trans (mul_le_mul_of_nonneg (hK (2 * n + 1)) (hK' (2 * n + 1))
    (nrm_nonneg _) ((nrm_nonneg _).trans (hK' _)))

#pace
theorem Growth.opLe {c d : ℝ} (hX : Growth X c) (hY : Growth Y d) (sX : Symm X) (sY : Symm Y) : OpLe (pair X Y) (c * d) :=
  (exists_eig (sX.pair sY)).elim fun S => S.opLe (mul_nonneg hX.1 hY.1) (hX.abs_eig_le hY S)

variable [DecidableEq C]

#pace
theorem mps_grow (N' : Matrix C C ℝ) (N : Matrix V V ℝ) (L : ℕ) :
    mps (grow u Q X) (N' ⊗ₖ N) L = (tpow Q L)ᵀ *ᵥ (mps (dyad u Q) N' L * tpow Q L *ᵥ mps X N L) := by
  rw [grow, mps_trf, mps_kron, mps_trf]
  --> ⊢ tpow Qᵀ L *ᵥ … = (tpow Q L)ᵀ *ᵥ (mps (dyad u Q) N' L * tpow Q L *ᵥ mps X N L)
  rfl

namespace Apriori
variable {M : Model C} {f θ p : ℝ} (h : Apriori M Q f θ p)
include h

#pace
theorem scale {lam : ℝ} (hl : 0 < lam) : Apriori (M.scale lam) Q (f - Real.log lam) θ (p * lam) :=
  ⟨h.good.scale hl, h.gram, h.θ_nonneg, h.θ_lt, mul_pos h.p_pos hl⟩

#pace
theorem strip (L : ℕ) : ∃ Λ, IsTop ((tpow Q L)ᵀ * M.Dm L * tpow Q L) Λ (θ * Λ) ∧
    p * Real.exp f * Real.exp f ^ L ≤ Λ ∧ Λ ≤ Real.exp f ^ L :=
  h.good.strip h.θ_nonneg h.θ_lt h.p_pos <| Matrix.ext fun a b => by
    --> ⊢ (tpow Q L * (tpow Q L)ᵀ) a b = M.Vm L a b
    simp only [mul_apply, transpose_apply, tpow, Model.Vm, of_apply, ← h.gram, dotProduct, Fintype.prod_sum, prod_mul_distrib]

#pace
theorem p_le : p * Real.exp f ≤ 1 := (h.strip 0).elim fun _ e => by simpa using e.2.1.trans e.2.2

#pace
theorem prd_dyad (L : ℕ) (l : C) (r : Fin (L + 1) → C) (y : C → ℝ) : Q l ⬝ᵥ prd (dyad M.w Q) (L + 1) r *ᵥ y =
    M.K l (r 0) * M.w (r 0) * (Q (r 0) ⬝ᵥ prd (dyad M.w Q) L (Fin.tail r) *ᵥ y) := by
  rw [prd, ← mulVec_mulVec, dyad, smul_mulVec, vecMulVec_mulVec, op_smul_eq_smul, dotProduct_smul, dotProduct_smul, h.gram,
    smul_eq_mul, smul_eq_mul]
  --> ⊢ M.w (r 0) * (… * M.K l (r 0)) = M.K l (r 0) * M.w (r 0) * Q (r 0) ⬝ᵥ prd (dyad M.w Q) L (Fin.tail r) *ᵥ y
  ring

#pace
theorem rowW_eq : ∀ L l r, Q l ⬝ᵥ prd (dyad M.w Q) L r *ᵥ Q M.g = M.rowW L l r
  | 0, _, _ => by rw [prd, one_mulVec, h.gram, Model.rowW]
  | L + 1, _, _ => by rw [h.prd_dyad, rowW_eq L, Model.rowW]

#pace
theorem ring_le : ∃ c, 0 ≤ c ∧ ∀ L r, mps (dyad M.w Q) 1 (L + 1) r ≤ c * M.rowW (L + 1) M.g r := by
  obtain ⟨c, hc⟩ := Finite.exists_le fun x : (C × C) × C × C => M.K x.1.1 x.1.2 / M.K x.2.1 x.2.2
  --> c : ℝ;  hc : ∀ (i : (C × C) × C × C), M.K i.1.1 i.1.2 / M.K i.2.1 i.2.2 ≤ c
  replace hc (a b a' b') := (div_le_iff₀ (h.good.K_pos a' b')).1 (hc ((a, b), a', b'))
  --> hc : ∀ (a b a' b' : C), M.K ((a, b), a', b').1.1 ((a, b), a', b').1.2 ≤ c * M.K a' b'
  have c0 : 0 ≤ c := zero_le_one.trans (by simpa [h.good.K_gg] using hc M.g M.g M.g M.g)
  have key (L m) : ∀ l r, Q l ⬝ᵥ prd (dyad M.w Q) L r *ᵥ Q m ≤ c * M.rowW L l r := by
    induction L with
    --> ⊢ ∀ (l : C) (r : Fin 0 → C), Q l ⬝ᵥ prd (dyad M.w Q) 0 r *ᵥ Q m ≤ c * M.rowW 0 l r
    | zero => exact fun l r => by rw [prd, one_mulVec, h.gram]; /-> l : C;  r : Fin 0 → C  ⊢ M.K l m ≤ c * M.rowW 0 l r -/ exact hc ..
    | succ L ih =>
      --> ih : ∀ (l : C) (r : Fin L → C), Q l ⬝ᵥ prd (dyad M.w Q) L r *ᵥ Q m ≤ c * M.rowW L l r
      --> ⊢ ∀ (l : C) (r : Fin (L + 1) → C), Q l ⬝ᵥ prd (dyad M.w Q) (L + 1) r *ᵥ Q m ≤ c * M.rowW (L + 1) l r
      intro l r
      --> l : C;  r : Fin (L + 1) → C
      rw [h.prd_dyad, Model.rowW, mul_left_comm c]
      --> ⊢ M.K l (r 0) * M.w (r 0) * Q (r 0) ⬝ᵥ prd (dyad M.w Q) L (Fin.tail r) *ᵥ Q m ≤ M.K l (r 0) * M.w (r 0) * (c * M.rowW L (r 0) (Fin.tail r))
      exact mul_le_mul_of_nonneg_left (ih _ _) (mul_pos (h.good.K_pos _ _) (h.good.w_pos _)).le
  refine ⟨c * c, mul_self_nonneg c, fun L r => ?_⟩
  --> L : ℕ;  r : Fin (L + 1) → C  ⊢ mps (dyad M.w Q) 1 (L + 1) r ≤ c * c * M.rowW (L + 1) M.g r
  rw [mps, mul_one, prd, trace_mul_comm, dyad, Matrix.mul_smul, trace_smul, trace_mul_vecMulVec, Model.rowW, smul_eq_mul]
  --> ⊢ M.w (r 0) * Q (r 0) ⬝ᵥ prd (dyad M.w Q) L (Fin.tail r) *ᵥ Q (r 0) ≤ c * c * (M.K M.g (r 0) * M.w (r 0) * M.rowW L (r 0) (Fin.tail r))
  have h1 := h.good.w_pos (r 0)
  --> h1 : 0 < M.w (r 0)
  have h2 := h.good.rowW_pos L (r 0) (Fin.tail r)
  --> h2 : 0 < M.rowW L (r 0) (Fin.tail r)
  linear_combination M.w (r 0) * key L (r 0) (r 0) (Fin.tail r) +
    (c * M.w (r 0) * M.rowW L (r 0) (Fin.tail r)) * h.good.K_gg.ge.trans (hc M.g M.g M.g (r 0))

#pace
theorem ring_nonneg (L r) : 0 ≤ mps (dyad M.w Q) 1 (L + 1) r := by
  rw [mps, mul_one, prd, trace_mul_comm, dyad, Matrix.mul_smul, trace_smul, trace_mul_vecMulVec]
  --> ⊢ 0 ≤ M.w (r 0) • (Q (r 0) ⬝ᵥ prd (dyad M.w Q) L (Fin.tail r) *ᵥ Q (r 0))
  suffices ∀ L l m r, 0 ≤ Q l ⬝ᵥ prd (dyad M.w Q) L r *ᵥ Q m from mul_nonneg (h.good.w_pos _).le (this ..)
  --> ⊢ ∀ (L : ℕ) (l m : C) (r : Fin L → C), 0 ≤ Q l ⬝ᵥ prd (dyad M.w Q) L r *ᵥ Q m
  intro L l m r
  --> r✝ : Fin (L✝ + 1) → C;  l m : C;  r : Fin L → C
  induction L generalizing l with
  --> r : Fin 0 → C  ⊢ 0 ≤ Q l ⬝ᵥ prd (dyad M.w Q) 0 r *ᵥ Q m
  | zero => rw [prd, one_mulVec, h.gram]; /-> ⊢ 0 ≤ M.K l m -/ exact (h.good.K_pos _ _).le
  --> ih : ∀ (l : C) (r : Fin L → C), 0 ≤ Q l ⬝ᵥ prd (dyad M.w Q) L r *ᵥ Q m;  r : Fin (L + 1) → C
  --> ⊢ 0 ≤ Q l ⬝ᵥ prd (dyad M.w Q) (L + 1) r *ᵥ Q m
  | succ L ih => rw [h.prd_dyad]; /-> ⊢ 0 ≤ M.K l (r 0) * M.w (r 0) * Q (r 0) ⬝ᵥ prd (dyad M.w Q) L (Fin.tail r) *ᵥ Q m -/ exact mul_nonneg (mul_pos (h.good.K_pos _ _) (h.good.w_pos _)).le (ih _ _)

#pace
theorem growth {d : ℝ} (hX : Growth X d) : Growth (grow M.w Q X) (Real.exp f * d) := by
  obtain ⟨c, c0, hc⟩ := h.ring_le
  --> c : ℝ;  c0 : 0 ≤ c
  --> hc : ∀ (L : ℕ) (r : Fin (L + 1) → C), mps (dyad M.w Q) 1 (L + 1) r ≤ c * M.rowW (L + 1) M.g r
  obtain ⟨d0, K, hK⟩ := hX
  --> d0 : 0 ≤ d;  K : ℝ;  hK : ∀ (L : ℕ), nrm (mps X 1 (L + 1)) ≤ K * d ^ (L + 1)
  refine ⟨by positivity, c * K, fun L => ?_⟩
  --> L : ℕ  ⊢ nrm (mps (grow M.w Q X) 1 (L + 1)) ≤ c * K * (Real.exp f * d) ^ (L + 1)
  obtain ⟨Λ, hT, -, hΛ⟩ := h.strip (L + 1)
  --> Λ : ℝ;  hT : IsTop ((tpow Q (L + 1))ᵀ * M.Dm (L + 1) * tpow Q (L + 1)) Λ (θ * Λ)
  --> hΛ : Λ ≤ Real.exp f ^ (L + 1)
  have key : OpLe ((tpow Q _)ᵀ * diagonal (mps (dyad M.w Q) 1 (L + 1)) * tpow Q _) (c * Real.exp f ^ (L + 1)) := by
    refine opLe_of_form (by simp [Matrix.mul_assoc]) (by positivity) fun x => ?_
    --> x : (Fin (L + 1) → C) → ℝ  ⊢ |x ⬝ᵥ … *ᵥ x| ≤ c * Real.exp f ^ (L + 1) * x ⬝ᵥ x
    rw [mul_assoc c]
    --> ⊢ … ≤ c * (Real.exp f ^ (L + 1) * x ⬝ᵥ x)
    refine le_trans ?_ (mul_le_mul_of_nonneg_left ((hT.rayleigh x).trans (mul_le_mul_of_nonneg_right hΛ (dot_self_nonneg _))) c0)
    --> ⊢ … ≤ c * x ⬝ᵥ ((tpow Q (L + 1))ᵀ * M.Dm (L + 1) * tpow Q (L + 1)) *ᵥ x
    rw [Model.Dm, form_gram, form_gram, mul_sum]
    --> ⊢ |∑ r, mps (dyad M.w Q) 1 (L + 1) r * (tpow Q (L + 1) r ⬝ᵥ x) ^ 2| ≤ ∑ i, c * (M.rowW (L + 1) M.g i * (tpow Q (L + 1) i ⬝ᵥ x) ^ 2)
    refine (abs_sum_le_sum_abs _ _).trans (sum_le_sum fun r _ => ?_)
    --> r : Fin (L + 1) → C;  x✝ : r ∈ univ  ⊢ |…| ≤ c * (M.rowW (L + 1) M.g r * (tpow Q (L + 1) r ⬝ᵥ x) ^ 2)
    rw [abs_mul, abs_sq, abs_of_nonneg (h.ring_nonneg L r), ← mul_assoc]
    --> ⊢ … ≤ c * M.rowW (L + 1) M.g r * (tpow Q (L + 1) r ⬝ᵥ x) ^ 2
    exact mul_le_mul_of_nonneg_right (hc L r) (sq_nonneg _)
  --> key : OpLe ((tpow Q (L + 1))ᵀ * diagonal (mps (dyad M.w Q) 1 (L + 1)) * tpow Q (L + 1)) (c * Real.exp f ^ (L + 1))
  refine le_of_eq_of_le ?_ (((key.2 _).trans (mul_le_mul_of_nonneg_left (hK L) key.1)).trans_eq (by ring))
  --> ⊢ nrm (mps (grow M.w Q X) 1 (L + 1)) = nrm (((tpow Q (L + 1))ᵀ * diagonal (mps (dyad M.w Q) 1 (L + 1)) * tpow Q (L + 1)) *ᵥ mps X 1 (L + 1))
  rw [← one_kronecker_one, mps_grow, ← mulVec_mulVec, ← mulVec_mulVec, funext (mulVec_diagonal _ _)]
  --> ⊢ nrm ((tpow Q (L + 1))ᵀ *ᵥ (mps (dyad M.w Q) 1 (L + 1) * tpow Q (L + 1) *ᵥ mps X 1 (L + 1))) = nrm ((tpow Q (L + 1))ᵀ *ᵥ fun x => mps (dyad M.w Q) 1 (L + 1) x * (tpow Q (L + 1) *ᵥ mps X 1 (L + 1)) x)
  rfl

#pace
/-- Temple's inequality for the strip of width `L`. -/
theorem moments {e₀ e₂ g₀ g₂ m : ℝ} (h0 : IsTop (pair X X) e₀ g₀) (he0 : 0 ≤ e₀)
    (h2 : IsTop (pair (grow M.w Q X) (grow M.w Q X)) e₂ g₂) (he2 : 0 ≤ e₂) {x : V → ℝ} (hx : x ⬝ᵥ x = 1) {L : ℕ} (m0 : 0 ≤ m)
    (hm : m ≤ tens (tens (Q M.g) x) x ⬝ᵥ (pair (grow M.w Q X) X ^ L) *ᵥ tens (tens (Q M.g) x) x) :
    m ^ 2 ≤ e₂ ^ L * e₀ ^ L ∧ ∃ Λ, p * Real.exp f * Real.exp f ^ L ≤ Λ ∧ Λ ≤ Real.exp f ^ L ∧
      (Λ + θ * Λ) * m ≤ e₂ ^ L + Λ * (θ * Λ) * e₀ ^ L := by
  have n0 := h0.mps_le he0 hx L
  --> n0 : mps X (vecMulVec x x) L ⬝ᵥ mps X (vecMulVec x x) L ≤ e₀ ^ L
  have n2 := h2.mps_le he2 (x := tens (Q M.g) x) (by rw [tens_dot, hx, h.gram, h.good.K_gg, one_mul]) L
  --> n2 : mps (grow M.w Q X) (vecMulVec (tens (Q M.g) x) (tens (Q M.g) x)) L ⬝ᵥ mps (grow M.w Q X) (vecMulVec (tens (Q M.g) x) (tens (Q M.g) x)) L ≤ e₂ ^ L
  rw [mom_pair] at hm
  --> hm : m ≤ mps (grow M.w Q X) (vecMulVec (tens (Q M.g) x) (tens (Q M.g) x)) L ⬝ᵥ mps X (vecMulVec x x) L
  obtain ⟨Λ, hT, h3, h4⟩ := h.strip L
  --> Λ : ℝ;  hT : IsTop ((tpow Q L)ᵀ * M.Dm L * tpow Q L) Λ (θ * Λ)
  --> h3 : p * Real.exp f * Real.exp f ^ L ≤ Λ;  h4 : Λ ≤ Real.exp f ^ L
  have := h.p_pos
  --> this : 0 < p
  have := h.θ_nonneg
  --> this : 0 ≤ θ
  have : 0 < Λ := lt_of_lt_of_le (by positivity) h3
  refine ⟨(pow_le_pow_left₀ m0 (hm.trans (dot_le _ _)) 2).trans ?_, Λ, h3, h4, ?_⟩
  --> ⊢ (nrm (mps (grow M.w Q X) (vecMulVec (tens (Q M.g) x) (tens (Q M.g) x)) L) * nrm (mps X (vecMulVec x x) L)) ^ 2 ≤ e₂ ^ L * e₀ ^ L
  · rw [mul_pow, nrm_sq, nrm_sq]
    --> ⊢ mps (grow M.w Q X) … L ⬝ᵥ mps (grow M.w Q X) (vecMulVec (tens (Q M.g) x) (tens (Q M.g) x)) L * mps X (vecMulVec x x) L ⬝ᵥ mps X (vecMulVec x x) L ≤ e₂ ^ L * e₀ ^ L
    exact mul_le_mul n2 n0 (dot_self_nonneg _) (by positivity)
  --> ⊢ (Λ + θ * Λ) * m ≤ e₂ ^ L + Λ * (θ * Λ) * e₀ ^ L
  have q := hT.quadratic (mps X (vecMulVec x x) L)
  --> q : (Λ + θ * Λ) * mps X (vecMulVec x x) L ⬝ᵥ ((tpow Q L)ᵀ * M.Dm L * tpow Q L) *ᵥ mps X (vecMulVec x x) L ≤ ((tpow Q L)ᵀ * M.Dm L * tpow Q L) *ᵥ mps X (vecMulVec x x) L ⬝ᵥ ((tpow Q L)ᵀ * M.Dm L * tpow Q L) *ᵥ mps X (vecMulVec x x) L + Λ * (θ * Λ) * mps X (vecMulVec x x) L ⬝ᵥ mps X (vecMulVec x x) L
  have e : ((tpow Q L)ᵀ * M.Dm L * tpow Q L) *ᵥ mps X (vecMulVec x x) L =
      mps (grow M.w Q X) (vecMulVec (tens (Q M.g) x) (tens (Q M.g) x)) L := by
    rw [vecMulVec_tens, mps_grow, ← mulVec_mulVec, ← mulVec_mulVec]
    --> ⊢ (tpow Q L)ᵀ *ᵥ M.Dm L *ᵥ tpow Q L *ᵥ mps X (vecMulVec x x) L = (tpow Q L)ᵀ *ᵥ (mps (dyad M.w Q) (vecMulVec (Q M.g) (Q M.g)) L * tpow Q L *ᵥ mps X (vecMulVec x x) L)
    refine congrArg _ (funext fun r => ?_)
    --> r : Fin L → C  ⊢ (M.Dm L *ᵥ tpow Q L *ᵥ mps X (vecMulVec x x) L) r = … r
    rw [Model.Dm, mulVec_diagonal, Pi.mul_apply, mps, trace_mul_vecMulVec, h.rowW_eq]
  rw [e, dotProduct_comm] at q
  --> q : (Λ + θ * Λ) * mps (grow M.w Q X) (vecMulVec (tens (Q M.g) x) (tens (Q M.g) x)) L ⬝ᵥ mps X (vecMulVec x x) L ≤ mps (grow M.w Q X) (vecMulVec (tens (Q M.g) x) (tens (Q M.g) x)) L ⬝ᵥ mps (grow M.w Q X) (vecMulVec (tens (Q M.g) x) (tens (Q M.g) x)) L + …
  linear_combination q + n2 + (Λ * (θ * Λ)) * n0 + (Λ + θ * Λ) * hm

end Apriori

end Alg

end

section -- Alg.Ident


/-! Owner: helper2. Exact identities between the test vectors. -/
namespace Alg
open Finset Matrix
open scoped Kronecker

variable {C V W W' : Type} [Fintype C] [Fintype V] [Fintype W] {u : C → ℝ} {Q : Matrix C C ℝ}
  {A v : C → Matrix V V ℝ} {c G : Matrix V V ℝ}

#pace
theorem pair_flat {Y : C → Matrix W W ℝ} (h : Symm Y) (G : Matrix V W ℝ) : pair A Y *ᵥ flat G = flat (act A Y G) := by
  ext p
  --> p : V × W  ⊢ (pair A Y *ᵥ flat G) p = flat (act A Y G) p
  simp only [pair, sum_mulVec, Finset.sum_apply, flat, act, Matrix.sum_apply]
  --> ⊢ ∑ c, (kroneckerMap (fun x1 x2 => x1 * x2) (A c) (Y c) *ᵥ flat G) p = ∑ c, (A c * G * Y c) p.1 p.2
  refine sum_congr rfl fun s _ => ?_
  --> s : C;  x✝ : s ∈ univ
  --> ⊢ (kroneckerMap (fun x1 x2 => x1 * x2) (A s) (Y s) *ᵥ flat G) p = (A s * G * Y s) p.1 p.2
  conv_rhs => rw [← h s]
  --> ⊢ (kroneckerMap (fun x1 x2 => x1 * x2) (A s) (Y s) *ᵥ flat G) p = (A s * G * (Y s)ᵀ) p.1 p.2
  simp only [mulVec, dotProduct, Fintype.sum_prod_type_right, mul_apply, sum_mul]
  --> ⊢ ∑ y, ∑ x, kroneckerMap (fun x1 x2 => x1 * x2) (A s) (Y s) p (x, y) * flat G (x, y) = ∑ x, ∑ i, A s p.1 i * G i x * (Y s)ᵀ x p.2
  exact sum_congr rfl fun _ _ => sum_congr rfl fun _ _ => mul_right_comm _ _ _

#pace
theorem stk_mul (X : C → Matrix V W ℝ) (Y : Matrix W W' ℝ) : stk X * Y = stk fun s => X s * Y := rfl

#pace
theorem stk_sub (X Y : C → Matrix V W ℝ) : stk (X - Y) = stk X - stk Y := rfl

#pace
theorem stk_sum (X : C → C → Matrix V W ℝ) : ∑ σ, stk (X σ) = stk fun s => ∑ σ, X σ s := by
  ext
  --> i✝ : C × V;  j✝ : W  ⊢ (∑ σ, stk (X σ)) i✝ j✝ = stk (fun s => ∑ σ, X σ s) i✝ j✝
  simp only [stk, of_apply, Matrix.sum_apply]

#pace
theorem stk_transpose_mul (X : C → Matrix V W ℝ) (Y : C → Matrix V W' ℝ) : (stk X)ᵀ * stk Y = ∑ s, (X s)ᵀ * Y s := by
  ext
  --> i✝ : W;  j✝ : W'  ⊢ ((stk X)ᵀ * stk Y) i✝ j✝ = (∑ s, (X s)ᵀ * Y s) i✝ j✝
  rw [Matrix.sum_apply]
  --> ⊢ ((stk X)ᵀ * stk Y) i✝ j✝ = ∑ c, ((X c)ᵀ * Y c) i✝ j✝
  exact Fintype.sum_prod_type _

#pace
theorem ip_stk (X Y : C → Matrix V W ℝ) : ip (stk X) (stk Y) = ∑ s, ip (X s) (Y s) := by
  simp only [ip_eq_sum]
  --> ⊢ ∑ i, ∑ j, stk X i j * stk Y i j = ∑ x, ∑ i, ∑ j, X x i j * Y x i j
  exact Fintype.sum_prod_type _

#pace
theorem hs_stk_sq (X : C → Matrix V W ℝ) : hs (stk X) ^ 2 = ∑ s, hs (X s) ^ 2 := by simp only [hs_sq, ip_stk]

#pace
theorem trf_apply (X : C → Matrix V W ℝ) (σ a b) : trf Q X σ a b = ∑ s, Q σ s * X s a b := Matrix.sum_apply ..

#pace
theorem lift_apply (N : C → Matrix V V ℝ) (p q) : lift u Q N p q = ∑ σ, u σ * (Q σ p.1 * Q σ q.1) * N σ p.2 q.2 :=
  Matrix.sum_apply ..

#pace
theorem trf_mul (X : C → Matrix V W ℝ) (Y : Matrix W W' ℝ) (σ : C) : trf Q (fun s => X s * Y) σ = trf Q X σ * Y := by
  simp only [trf, Matrix.sum_mul, Matrix.smul_mul]

#pace
theorem mul_trf (X : C → Matrix V W ℝ) (Y : Matrix W' V ℝ) (σ : C) : trf Q (fun s => Y * X s) σ = Y * trf Q X σ := by
  simp only [trf, Matrix.mul_sum, Matrix.mul_smul]

#pace
theorem trf_vv (σ : C) : trf Q (vv A c) σ = c * trf Q A σ * c := (trf_mul _ _ _).trans (by rw [mul_trf])

#pace
theorem flat_trf (X : C → Matrix V W ℝ) (σ : C) : flat (trf Q X σ) = ∑ s, Q σ s • flat (X s) :=
  funext fun _ => by rw [Finset.sum_apply]; /-> ⊢ flat (trf Q X σ) x✝ = ∑ c, (Q σ c • flat (X c)) x✝ -/ exact trf_apply ..

#pace
theorem ip_trf (X Y : C → Matrix V W ℝ) : ip (stk X) (stk (trf Qᵀ Y)) = ip (stk (trf Q X)) (stk Y) := by
  rw [ip_stk, ip_stk]
  --> ⊢ ∑ s, ip (X s) (trf Qᵀ Y s) = ∑ s, ip (trf Q X s) (Y s)
  simp only [ip, flat_trf, dotProduct_sum, sum_dotProduct, dotProduct_smul, smul_dotProduct]
  --> ⊢ ∑ s, ∑ x, Qᵀ s x • (flat (X s) ⬝ᵥ flat (Y x)) = ∑ s, ∑ x, Q s x • (flat (X x) ⬝ᵥ flat (Y s))
  exact sum_comm

#pace
theorem act_trf (Y : C → Matrix W W ℝ) (G : Matrix V W ℝ) : act (trf Qᵀ A) Y G = act A (trf Q Y) G := by
  simp only [act, trf, Matrix.sum_mul, Matrix.mul_sum, Matrix.smul_mul, Matrix.mul_smul]
  --> ⊢ ∑ x, ∑ x_1, Qᵀ x x_1 • (A x_1 * G * Y x) = ∑ s, ∑ x, Q s x • (A s * G * Y x)
  exact sum_comm

#pace
theorem dyad_mul_stk (σ : C) (N : Matrix V V ℝ) (Y : C → Matrix V W ℝ) :
    dyad u Q σ ⊗ₖ N * stk Y = stk fun s => Q σ s • u σ • (N * trf Q Y σ) := by
  ext p b
  --> p : C × V;  b : W  ⊢ (… * stk Y) p b = stk (fun s => Q σ s • u σ • (N * trf Q Y σ)) p b
  simp only [mul_apply, Fintype.sum_prod_type_right, kroneckerMap_apply, dyad, stk, of_apply, Matrix.smul_apply,
    vecMulVec_apply, trf_apply, smul_eq_mul, mul_sum]
  --> ⊢ ∑ x, ∑ x_1, u σ * (Q σ p.1 * Q σ x_1) * N p.2 x * Y x_1 x b = ∑ x, ∑ i, Q σ p.1 * (u σ * (N p.2 x * (Q σ i * Y i x b)))
  exact sum_congr rfl fun _ _ => sum_congr rfl fun _ _ => by ring

#pace
theorem lift_mul_stk (N : C → Matrix V V ℝ) (Y : C → Matrix V W ℝ) :
    lift u Q N * stk Y = stk (trf Qᵀ fun σ => u σ • (N σ * trf Q Y σ)) := by
  simp only [lift, Matrix.sum_mul, dyad_mul_stk, stk_sum]
  --> ⊢ (stk fun s => ∑ σ, Q σ s • u σ • (N σ * trf Q Y σ)) = stk (trf Qᵀ fun σ => u σ • (N σ * trf Q Y σ))
  rfl

#pace
theorem act_grow : act (grow u Q A) A (stk v) = stk (E1 u Q A v) := by
  rw [grow, act_trf]
  --> ⊢ act (fun σ => kroneckerMap (fun x1 x2 => x1 * x2) (dyad u Q σ) (trf Q A σ)) (trf Q A) (stk v) = stk (E1 u Q A v)
  simp only [act, dyad_mul_stk, stk_mul, stk_sum, Matrix.smul_mul]
  --> ⊢ (stk fun s => ∑ σ, Q σ s • u σ • (trf Q A σ * trf Q v σ * trf Q A σ)) = stk (E1 u Q A v)
  rfl

#pace
theorem pair_E0 (hA : Symm A) : pair A A *ᵥ flat G = flat (E0 A G) := pair_flat hA G

#pace
theorem pair_E1 (hA : Symm A) : pair (grow u Q A) A *ᵥ flat (stk v) = flat (stk (E1 u Q A v)) := by
  rw [pair_flat hA, act_grow]

#pace
theorem ray_E0 (hA : Symm A) : ray (pair A A) (flat G) = rho0 A G := by rw [ray, pair_E0 hA]; /-> ⊢ flat G ⬝ᵥ flat (E0 A G) / flat G ⬝ᵥ flat G = rho0 A G -/ rfl

#pace
theorem ray_E1 (hA : Symm A) : ray (pair (grow u Q A) A) (flat (stk v)) = rho1 u Q A v := by rw [ray, pair_E1 hA]; /-> ⊢ flat (stk v) ⬝ᵥ flat (stk (E1 u Q A v)) / flat (stk v) ⬝ᵥ flat (stk v) = rho1 u Q A v -/ rfl

#pace
theorem stk_vv : stk (vv A c) = PP A c * c := rfl

#pace
theorem Symm.corner (hA : Symm A) (hc : cᵀ = c) : (corner u Q A c)ᵀ = corner u Q A c :=
  symm_dyad.pair fun σ => by simp only [transpose_mul, hA.trf Q σ, hc, Matrix.mul_assoc]

#pace
/-- `E₀ C² = PᵀP`. -/
theorem E0_sq (hA : Symm A) (hc : cᵀ = c) : E0 A (c * c) = (PP A c)ᵀ * PP A c := by
  simp only [E0, PP, stk_transpose_mul, transpose_mul, hA _, hc, Matrix.mul_assoc]

#pace
/-- `E₁ v = MP`. -/
theorem E1_vv : stk (E1 u Q A (vv A c)) = corner u Q A c * PP A c := by
  simp only [E1, corner, PP, lift_mul_stk, trf_vv, mul_trf, Matrix.mul_assoc]

#pace
/-- `E₂ (PPᵀ) = M²`. -/
theorem pair_E2 (hA : Symm A) (hc : cᵀ = c) :
    pair (grow u Q A) (grow u Q A) *ᵥ flat (PP A c * (PP A c)ᵀ) = flat (corner u Q A c * corner u Q A c) := by
  have h (s : C) (n b) : (grow u Q A s * PP A c) n b = corner u Q A c n (s, b) := by
    simp only [grow, trf.eq_1 Qᵀ, Matrix.sum_mul, Matrix.smul_mul, PP, dyad_mul_stk, mul_trf, corner, lift_apply,
      Matrix.sum_apply, Matrix.mul_assoc]
    --> ⊢ ∑ c_1, (Qᵀ s c_1 • stk fun s => Q c_1 s • u c_1 • (trf Q A c_1 * (c * trf Q A c_1))) n b = ∑ x, u x * (Q x n.1 * Q x s) * (trf Q A x * (c * trf Q A x)) n.2 b
    simp only [stk, of_apply, Matrix.smul_apply, smul_eq_mul, transpose_apply]
    --> ⊢ ∑ c_1, Q c_1 s * (Q c_1 n.1 * (u c_1 * (trf Q A c_1 * (c * trf Q A c_1)) n.2 b)) = …
    exact sum_congr rfl fun _ _ => by ring
  rw [pair_flat (hA.grow u Q)]
  --> ⊢ flat (act (grow u Q A) (grow u Q A) (PP A c * (PP A c)ᵀ)) = flat (corner u Q A c * corner u Q A c)
  refine congrArg flat (Eq.trans (b := ∑ s, grow u Q A s * PP A c * (grow u Q A s * PP A c)ᵀ) ?_ ?_)
  --> ⊢ act (grow u Q A) (grow u Q A) (PP A c * (PP A c)ᵀ) = ∑ s, grow u Q A s * PP A c * (grow u Q A s * PP A c)ᵀ
  · simp only [act, transpose_mul, hA.grow u Q _, Matrix.mul_assoc]
  --> ⊢ ∑ s, grow u Q A s * PP A c * (grow u Q A s * PP A c)ᵀ = corner u Q A c * corner u Q A c
  · nth_rw 2 [← hA.corner hc]
    --> ⊢ ∑ s, grow u Q A s * PP A c * (grow u Q A s * PP A c)ᵀ = corner u Q A c * (corner u Q A c)ᵀ
    ext n m
    --> n m : C × V
    --> ⊢ (∑ s, grow u Q A s * PP A c * (grow u Q A s * PP A c)ᵀ) n m = (corner u Q A c * (corner u Q A c)ᵀ) n m
    rw [Matrix.sum_apply, mul_apply, Fintype.sum_prod_type]
    --> ⊢ ∑ c_1, (grow u Q A c_1 * PP A c * (grow u Q A c_1 * PP A c)ᵀ) n m = ∑ x, ∑ y, corner u Q A c n (x, y) * (corner u Q A c)ᵀ (x, y) m
    exact sum_congr rfl fun s _ => sum_congr rfl fun b _ => congrArg₂ (· * ·) (h s n b) (h s m b)

#pace
/-- `⟨G, E₀ G⟩ = ‖v‖²`. -/
theorem ip_sq_gram (hc : cᵀ = c) (P : Matrix W V ℝ) : ip (c * c) (Pᵀ * P) = ip (P * c) (P * c) := by
  rw [ip_mul_left P, ip_mul_right, hc, Matrix.mul_assoc]

end Alg

end

section -- Alg.Ring


/-! Owner: helper2. A variational principle without side conditions. -/
namespace Alg
open Finset Matrix

variable {C V : Type} [Fintype C] [Fintype V] [DecidableEq V] {M : Model C} {Q : Matrix C C ℝ} {X : C → Matrix V V ℝ} {f θ p ε : ℝ}

#pace
theorem growth_of_gram (a b d : Matrix V V ℝ) (h0 : 0 ≤ ε) (h1 : a * b = 1) (h : ∑ s, (b * X s)ᵀ * (b * X s) + ε • (dᵀ * d) = bᵀ * b) :
    Growth X 1 := by
  have e (b N : Matrix V V ℝ) : (bᵀ * b * N * Nᵀ).trace = hs (b * N) ^ 2 := by rw [hs_sq, ip_mul_left, ip_comm, ip_eq_trace, mul_assoc bᵀ]
  have key (L) : ∑ s, hs (b * prd X L s) ^ 2 ≤ hs b ^ 2 := by
    induction L with
    --> ⊢ ∑ s, hs (b * prd X 0 s) ^ 2 ≤ hs b ^ 2
    | zero => simp [prd]
    | succ L ih =>
      --> ih : ∑ s, hs (b * prd X L s) ^ 2 ≤ hs b ^ 2  ⊢ ∑ s, hs (b * prd X (L + 1) s) ^ 2 ≤ hs b ^ 2
      rw [sum_cons, sum_comm]
      --> ⊢ ∑ y, ∑ x, hs (b * prd X (L + 1) (Fin.cons x y)) ^ 2 ≤ hs b ^ 2
      refine ih.trans' (sum_le_sum fun s _ => ?_)
      --> s : Fin L → C;  x✝ : s ∈ univ
      --> ⊢ ∑ x, hs (b * prd X (L + 1) (Fin.cons x s)) ^ 2 ≤ hs (b * prd X L s) ^ 2
      rw [← e, ← h]
      --> ⊢ … ≤ ((∑ s, (b * X s)ᵀ * (b * X s) + ε • (dᵀ * d)) * prd X L s * (prd X L s)ᵀ).trace
      simp only [add_mul, sum_mul, Matrix.smul_mul, trace_add, trace_sum, trace_smul, e, prd, Fin.cons_zero, Fin.tail_cons, mul_assoc b]
      --> ⊢ ∑ x, hs (b * (X x * prd X L s)) ^ 2 ≤ ∑ x, hs (b * (X x * prd X L s)) ^ 2 + ε • hs (d * prd X L s) ^ 2
      exact le_add_of_nonneg_right (by positivity)
  refine ⟨zero_le_one, √(hs b ^ 2 * hs aᵀ ^ 2), fun L => ?_⟩
  --> L : ℕ  ⊢ nrm (mps X 1 (L + 1)) ≤ √(hs b ^ 2 * hs aᵀ ^ 2) * 1 ^ (L + 1)
  rw [one_pow, mul_one]
  --> ⊢ nrm (mps X 1 (L + 1)) ≤ √(hs b ^ 2 * hs aᵀ ^ 2)
  refine Real.sqrt_le_sqrt ((mul_le_mul_of_nonneg_right (key (L + 1)) (sq_nonneg _)).trans' ((sum_le_sum fun s _ => ?_).trans (sum_mul ..).ge))
  --> s : Fin (L + 1) → C;  x✝ : s ∈ univ
  --> ⊢ mps X 1 (L + 1) s * mps X 1 (L + 1) s ≤ hs (b * prd X (L + 1) s) ^ 2 * hs aᵀ ^ 2
  have := pow_le_pow_left₀ (abs_nonneg _) (abs_ip_le (b * prd X _ s) aᵀ) 2
  --> this : |ip (b * prd X (L + 1) s) aᵀ| ^ 2 ≤ (hs (b * prd X (L + 1) s) * hs aᵀ) ^ 2
  rw [ip_eq_trace, trace_mul_cycle] at this
  --> this : |(aᵀᵀ * b * prd X (L + 1) s).trace| ^ 2 ≤ (hs (b * prd X (L + 1) s) * hs aᵀ) ^ 2
  simpa [mps, h1, ← sq, mul_pow] using this

#pace
open scoped MatrixOrder in
theorem exists_root {G : Matrix V V ℝ} (h : G.PosDef) : ∃ c : Matrix V V ℝ, c.PosDef ∧ cᵀ = c ∧ G = c * c :=
  (CStarAlgebra.isStrictlyPositive_iff_exists_isStrictlyPositive_and_eq_mul_self.1 h.isStrictlyPositive).imp
    fun _ h => ⟨h.1.posDef, h.1.posDef.1, h.2⟩

variable [DecidableEq C] (h : Apriori M Q f θ p)
include h

#pace
theorem Apriori.ring_symm (hX : Symm X) (hG : Growth X 1) (b : Matrix V V ℝ) :
    ∑ σ, M.w σ * ((b * trf Q X σ) ^ 4).trace ≤ Real.exp f * (bᵀ * b * (bᵀ * b)ᵀ).trace := by
  have h0 := (hG.opLe hG hX hX).dot_le (flat (bᵀ * b)) (flat (b * bᵀ))
  --> h0 : flat (bᵀ * b) ⬝ᵥ pair X X *ᵥ flat (b * bᵀ) ≤ nrm (flat (bᵀ * b)) * (1 * 1 * nrm (flat (b * bᵀ)))
  have h1 := ((h.growth hG).opLe hG (hX.grow _ _) hX).dot_le (flat (stk (vv X bᵀ))) (flat (stk (vv X b)))
  --> h1 : flat (stk (vv X bᵀ)) ⬝ᵥ pair (grow M.w Q X) X *ᵥ flat (stk (vv X b)) ≤ nrm (flat (stk (vv X bᵀ))) * (Real.exp f * 1 * 1 * nrm (flat (stk (vv X b))))
  simp only [pair_E0 hX, pair_E1 hX, ← ip.eq_1, ← hs.eq_1, ← s4_sq', s4_sq, E1, ↓ip_trf, ip_stk] at h0 h1
  --> h0 : ip (bᵀ * b) (E0 X (b * bᵀ)) ≤ hs (bᵀ * b) * (1 * 1 * hs (bᵀ * b))
  --> h1 : ∑ s, ip (trf Q (vv X bᵀ) s) (M.w s • (trf Q X s * trf Q (vv X b) s * trf Q X s)) ≤ hs (stk (vv X bᵀ)) * (Real.exp f * 1 * 1 * hs (stk (vv X b)))
  have e1 : hs (stk (vv X bᵀ)) = hs (stk (vv X b)) := by
    rw [← sq_eq_sq₀ (hs_nonneg _) (hs_nonneg _), hs_stk_sq, hs_stk_sq]
    --> ⊢ ∑ s, hs (vv X bᵀ s) ^ 2 = ∑ s, hs (vv X b s) ^ 2
    exact sum_congr rfl fun s _ => by rw [← hs_transpose]; /-> s : C;  x✝ : s ∈ univ  ⊢ hs (vv X bᵀ s)ᵀ ^ 2 = hs (vv X b s) ^ 2 -/ simp [vv, hX s, mul_assoc]
  have e2 : ip (bᵀ * b) (E0 X (b * bᵀ)) = hs (stk (vv X b)) ^ 2 := by
    rw [hs_sq, ip_stk, ip_mul_left, ip_comm]
    --> ⊢ ip (bᵀᵀ * E0 X (b * bᵀ)) b = ∑ s, ip (vv X b s) (vv X b s)
    simp [ip_eq_trace, E0, vv, mul_sum, sum_mul, hX _, mul_assoc]
  rw [e1] at h1
  --> h1 : … ≤ hs (stk (vv X b)) * …
  rw [← ip_eq_trace, ← hs_sq]
  --> ⊢ ∑ σ, M.w σ * ((b * trf Q X σ) ^ 4).trace ≤ Real.exp f * hs (bᵀ * b) ^ 2
  refine (sum_congr rfl fun σ _ => ?_).trans_le (h1.trans (by linear_combination Real.exp f * (h0 - e2)))
  --> σ : C;  x✝ : σ ∈ univ
  --> ⊢ M.w σ * ((b * trf Q X σ) ^ 4).trace = ip (trf Q (vv X bᵀ) σ) (M.w σ • (trf Q X σ * trf Q (vv X b) σ * trf Q X σ))
  rw [ip_comm, ip_eq_trace, pow_succ', mul_assoc, trace_mul_comm]
  --> ⊢ M.w σ * (trf Q X σ * (b * trf Q X σ) ^ 3 * b).trace = (M.w σ • … * (trf Q (vv X bᵀ) σ)ᵀ).trace
  simp [trf_vv, hX.trf Q σ, pow_succ, mul_assoc]

#pace
/-- **Lower bound**, for any `P`. Equality holds at `P = cA`. -/
theorem Apriori.ring (P : C → Matrix V V ℝ) : ∑ σ, M.w σ * (trf Q P σ ^ 4).trace ≤ Real.exp f * hs (∑ s, (P s)ᵀ * P s) ^ 2 := by
  have p0 : (∑ s, (P s)ᵀ * P s).PosSemidef := posSemidef_sum _ fun s _ => posSemidef_conjTranspose_mul_self (P s)
  generalize hG : ∑ s, (P s)ᵀ * P s = G at p0
  --> G : Matrix V V ℝ;  hG : ∑ s, (P s)ᵀ * P s = G;  p0 : G.PosSemidef
  --> ⊢ ∑ σ, M.w σ * (trf Q P σ ^ 4).trace ≤ Real.exp f * hs G ^ 2
  refine ge_of_tendsto (x := nhdsWithin 0 (Set.Ioi 0)) (f := fun ε => Real.exp f * (hs G ^ 2 + ε * (G + 1).trace))
    (tendsto_nhdsWithin_of_tendsto_nhds (Continuous.tendsto' (by fun_prop) _ _ (by simp))) (eventually_nhdsWithin_of_forall fun ε (ε0 : 0 < ε) => ?_)
  --> ε : ℝ;  ε0 : 0 < ε
  --> ⊢ ∑ σ, M.w σ * (trf Q P σ ^ 4).trace ≤ Real.exp f * (hs G ^ 2 + ε * (G + 1).trace)
  obtain ⟨c, c0, c1, c2⟩ := exists_root (.posSemidef_add p0 (PosDef.one.smul ε0))
  --> c : Matrix V V ℝ;  c0 : c.PosDef;  c1 : cᵀ = c;  c2 : G + ε • 1 = c * c
  obtain ⟨d, d0, -, b2⟩ := exists_root (.posSemidef_add (posSemidef_sum univ fun s _ => posSemidef_self_mul_conjTranspose (P s * c)) (PosDef.one.smul ε0))
  --> d : Matrix V V ℝ;  d0 : d.PosDef;  b2 : ∑ i, P i * c * (P i * c)ᴴ + ε • 1 = d * d
  obtain ⟨b, b0, b1, rfl⟩ := exists_root d0
  --> b : Matrix V V ℝ;  b0 : b.PosDef;  b1 : bᵀ = b;  d0 : (b * b).PosDef
  --> b2 : ∑ i, P i * c * (P i * c)ᴴ + ε • 1 = b * b * (b * b)
  have := b0.isUnit.invertible
  --> this : Invertible b
  have := c0.isUnit.invertible
  --> this : Invertible c
  let X (s) := fromBlocks 0 (b⁻¹ * P s) (b⁻¹ * P s)ᵀ 0
  refine le_of_eq_of_le (sum_congr rfl fun σ _ => ?_) ((h.ring_symm (X := X) (fun s => fromBlocks_transpose ..) (growth_of_gram
    (fromBlocks b⁻¹ 0 0 c⁻¹) (fromBlocks b 0 0 c) (fromBlocks b⁻¹ 0 0 1) ε0.le (by simp [fromBlocks_multiply]) ?_) (fromBlocks 0 0 b 0)).trans_eq ?_)
  --> σ : C;  x✝ : σ ∈ univ
  --> ⊢ M.w σ * (trf Q P σ ^ 4).trace = M.w σ * ((fromBlocks 0 0 b 0 * trf Q X σ) ^ 4).trace
  · rw [show fromBlocks 0 0 b 0 * trf Q X σ = fromBlocks 0 0 0 (trf Q P σ) by
      ext (_ | _) (_ | _) <;> simp [← mul_trf, X, fromBlocks_multiply, trf_apply]]
    --> ⊢ M.w σ * (trf Q P σ ^ 4).trace = M.w σ * (fromBlocks 0 0 0 (trf Q P σ) ^ 4).trace
    simp [fromBlocks_diagonal_pow, trace]
  --> ⊢ ∑ s, (fromBlocks b 0 0 c * X s)ᵀ * (fromBlocks b 0 0 c * X s) + ε • ((fromBlocks b⁻¹ 0 0 1)ᵀ * fromBlocks b⁻¹ 0 0 1) = (fromBlocks b 0 0 c)ᵀ * fromBlocks b 0 0 c
  · simpa [X, fromBlocks_multiply, fromBlocks_transpose, show ∀ A B : C → Matrix V V ℝ, ∑ s, fromBlocks (A s) 0 0 (B s) = fromBlocks (∑ s, A s) 0 0 (∑ s, B s) from
      fun A B => by ext (_ | _) (_ | _) <;> simp [Matrix.sum_apply], fromBlocks_smul, fromBlocks_add, transpose_nonsing_inv, b1, c1, hG, c2,
      mul_add, add_mul, mul_sum, sum_mul, mul_assoc] using congr(b⁻¹ * $b2 * b⁻¹)
  --> ⊢ Real.exp f * ((fromBlocks 0 0 b 0)ᵀ * fromBlocks 0 0 b 0 * ((fromBlocks 0 0 b 0)ᵀ * fromBlocks 0 0 b 0)ᵀ).trace = …
  refine congrArg _ (Eq.trans ?_ ((congrArg trace b2).symm.trans ?_))
  --> ⊢ … = (b * b * (b * b)).trace
  · simp [fromBlocks_multiply, fromBlocks_transpose, b1, trace]
  --> ⊢ (∑ i, P i * c * (P i * c)ᴴ + ε • 1).trace = hs G ^ 2 + ε * (G + 1).trace
  rw [trace_add, trace_sum, sum_congr rfl (g := fun s => (c * c * ((P s)ᵀ * P s)).trace) fun s _ => by
    --> s : C;  x✝ : s ∈ univ  ⊢ (P s * c * (P s * c)ᴴ).trace = (c * c * ((P s)ᵀ * P s)).trace
    rw [mul_assoc, trace_mul_comm]; simp [mul_assoc, c1], ← trace_sum, ← mul_sum, hG, ← c2, hs_sq, ip_eq_trace, show Gᵀ = G from p0.1]
  --> ⊢ ((G + ε • 1) * G).trace + (ε • 1).trace = (G * G).trace + ε * (G + 1).trace
  simp [add_mul, mul_add, add_assoc]

end Alg

end

section -- Alg.Dom


/-! Owner: helper2. If `±A` is below a diagonal tensor, then `±E_j` is below a direct sum of `j`-site strips. -/
namespace Alg
open Finset Matrix
open scoped Kronecker

variable {C V W : Type} [Fintype C] [Fintype V] [Fintype W]

namespace AbsLe
variable {X D : Matrix V V ℝ} {Y D' : Matrix W W ℝ}

#pace
theorem form (h : AbsLe X D) (x : V → ℝ) : |x ⬝ᵥ X *ᵥ x| ≤ x ⬝ᵥ D *ᵥ x := by
  have h1 := h.1.dotProduct_mulVec_nonneg x
  --> h1 : 0 ≤ star x ⬝ᵥ (D - X) *ᵥ x
  have h2 := h.2.dotProduct_mulVec_nonneg x
  --> h2 : 0 ≤ star x ⬝ᵥ (D + X) *ᵥ x
  rw [star_trivial, sub_mulVec, dotProduct_sub, sub_nonneg] at h1
  --> h1 : x ⬝ᵥ X *ᵥ x ≤ x ⬝ᵥ D *ᵥ x
  rw [star_trivial, add_mulVec, dotProduct_add] at h2
  --> h2 : 0 ≤ x ⬝ᵥ D *ᵥ x + x ⬝ᵥ X *ᵥ x
  exact abs_le.2 ⟨neg_le_iff_add_nonneg'.2 h2, h1⟩

#pace
theorem smul (h : AbsLe X D) {c : ℝ} (hc : 0 ≤ c) : AbsLe (c • X) (c • D) :=
  ⟨smul_sub c D X ▸ h.1.smul hc, smul_add c D X ▸ h.2.smul hc⟩

#pace
theorem sum {X D : C → Matrix V V ℝ} (h : ∀ s, AbsLe (X s) (D s)) : AbsLe (∑ s, X s) (∑ s, D s) := by
  rw [AbsLe, ← sum_sub_distrib, ← sum_add_distrib]
  --> ⊢ (∑ x, (D x - X x)).PosSemidef ∧ (∑ x, (D x + X x)).PosSemidef
  exact ⟨posSemidef_sum _ fun s _ => (h s).1, posSemidef_sum _ fun s _ => (h s).2⟩

#pace
theorem kron (h : AbsLe X D) (h' : AbsLe Y D') : AbsLe (X ⊗ₖ Y) (D ⊗ₖ D') := by
  refine ⟨(congrArg PosSemidef ?_).mp (((h.1.kronecker h'.2).add (h.2.kronecker h'.1)).smul (one_half_pos (α := ℝ)).le),
    (congrArg PosSemidef ?_).mp (((h.1.kronecker h'.1).add (h.2.kronecker h'.2)).smul (one_half_pos (α := ℝ)).le)⟩ <;>
  · ext
    simp only [Matrix.smul_apply, Matrix.add_apply, Matrix.sub_apply, kroneckerMap_apply, smul_eq_mul]
    ring

end AbsLe

variable {X A : C → Matrix V V ℝ} {Y : C → Matrix W W ℝ} {R : V → C → ℝ} {R' : W → C → ℝ} {u : C → ℝ} {Q : Matrix C C ℝ}

#pace
theorem absLe_dyad {σ : C} (hu : 0 ≤ u σ) : AbsLe (dyad u Q σ) (dyad u Q σ) :=
  AbsLe.smul ⟨by rw [sub_self]; exact .zero, (posSemidef_vecMulVec_self_star (Q σ)).add (posSemidef_vecMulVec_self_star (Q σ))⟩ hu

#pace
theorem pair_trf : pair (trf Qᵀ X) Y = pair X (trf Q Y) := by
  ext
  --> i✝ j✝ : V × W  ⊢ pair (trf Qᵀ X) Y i✝ j✝ = pair X (trf Q Y) i✝ j✝
  simp only [pair, Matrix.sum_apply, kroneckerMap_apply, trf_apply, sum_mul, mul_sum]
  --> ⊢ ∑ c, ∑ i, Qᵀ c i * X i i✝.1 j✝.1 * Y c i✝.2 j✝.2 = ∑ c, ∑ i, X c i✝.1 j✝.1 * (Q c i * Y i i✝.2 j✝.2)
  exact sum_comm.trans (sum_congr rfl fun _ _ => sum_congr rfl fun _ _ => (mul_assoc ..).trans (mul_left_comm ..))

#pace
theorem trf_trf (O : Matrix C C ℝ) : trf Q (trf O X) = trf (Q * O) X := funext fun σ => by
  --> ⊢ trf Q (trf O X) σ = trf (Q * O) X σ
  simp only [trf, smul_sum, smul_smul, mul_apply, sum_smul]
  --> ⊢ ∑ s, ∑ x, (Q σ s * O s x) • X x = ∑ x, ∑ i, (Q σ i * O i x) • X x
  exact sum_comm

#pace
theorem pair_trf_trf : pair (trf Qᵀ X) (trf Qᵀ Y) = ∑ r : C × C, (Q r.1 ⬝ᵥ Q r.2) • X r.1 ⊗ₖ Y r.2 := by
  rw [pair_trf, trf_trf, Fintype.sum_prod_type]
  --> ⊢ pair X (trf (Q * Qᵀ) Y) = ∑ x, ∑ y, (Q (x, y).1 ⬝ᵥ Q (x, y).2) • kroneckerMap (fun x1 x2 => x1 * x2) (X (x, y).1) (Y (x, y).2)
  ext
  --> i✝ j✝ : V × W  ⊢ pair X (trf (Q * Qᵀ) Y) i✝ j✝ = (∑ x, …) i✝ j✝
  simp only [pair, Matrix.sum_apply, kroneckerMap_apply, trf_apply, mul_sum]
  --> ⊢ ∑ c, ∑ i, X c i✝.1 j✝.1 * ((Q * Qᵀ) c i * Y i i✝.2 j✝.2) = ∑ x, ∑ c, ((Q x ⬝ᵥ Q c) • kroneckerMap (fun x1 x2 => x1 * x2) (X x) (Y c)) i✝ j✝
  exact sum_congr rfl fun _ _ => sum_congr rfl fun _ _ => mul_left_comm ..

section
variable {ι β : Type} [Fintype ι] [Fintype β] {E : Matrix V V ℝ} {F : β → (ι → ℝ) → ℝ} {g : ℝ}

#pace
theorem sum_blocks (e : ι × β ≃ V) (z : V → ℝ) : ∑ a, z a = ∑ b, ∑ i, z (e (i, b)) :=
  (e.sum_comp z).symm.trans (Fintype.sum_prod_type_right _)

#pace
theorem form_blocks [DecidableEq β] (e : ι × β ≃ V) (d : β → C → ℝ) (ξ : C → ι → ℝ) {N : C → Matrix V V ℝ}
    (h : ∀ σ a b i j, N σ (e (i, a)) (e (j, b)) = if a = b then d a σ * (ξ σ i * ξ σ j) else 0) (z : V → ℝ) :
    z ⬝ᵥ (∑ σ, N σ) *ᵥ z = ∑ b, ∑ σ, d b σ * (ξ σ ⬝ᵥ fun i => z (e (i, b))) ^ 2 := by
  rw [sum_mulVec, dotProduct_sum, sum_comm]
  --> ⊢ ∑ i, z ⬝ᵥ N i *ᵥ z = ∑ y, ∑ x, d x y * (ξ y ⬝ᵥ fun i => z (e (i, x))) ^ 2
  refine sum_congr rfl fun σ _ => (sum_blocks e _).trans (sum_congr rfl fun a _ => ?_)
  --> σ : C;  x✝¹ : σ ∈ univ;  a : β;  x✝ : a ∈ univ
  --> ⊢ ∑ i, z (e (i, a)) * (N σ *ᵥ z) (e (i, a)) = d a σ * (ξ σ ⬝ᵥ fun i => z (e (i, a))) ^ 2
  rw [sq, dotProduct, sum_mul_sum]
  --> ⊢ ∑ i, z (e (i, a)) * (N σ *ᵥ z) (e (i, a)) = d a σ * ∑ i, ∑ j, ξ σ i * z (e (i, a)) * (ξ σ j * z (e (j, a)))
  simp only [mulVec, dotProduct, sum_blocks e, h, ite_mul, zero_mul, sum_ite_irrel, sum_const_zero, sum_ite_eq,
    mem_univ, if_true, mul_sum]
  --> ⊢ ∑ x, ∑ i, z (e (x, a)) * (d a σ * (ξ σ x * ξ σ i) * z (e (i, a))) = ∑ x, ∑ i, d a σ * (ξ σ x * z (e (x, a)) * (ξ σ i * z (e (i, a))))
  exact sum_congr rfl fun _ _ => sum_congr rfl fun _ _ => by ring

end

#pace
/-- Weighted row sums dominate. -/
theorem Symm.dom (hX : Symm X) {h : V → ℝ} (h0 : ∀ a, 0 < h a) (h1 : ∀ a s, ∑ b, |X s a b| * (h b / h a) ≤ R a s) : Dom X R := by
  refine ⟨hX, fun s x => le_trans ?_ (sum_le_sum fun a _ => mul_le_mul_of_nonneg_right (h1 a s) (sq_nonneg _))⟩
  --> s : C;  x : V → ℝ  ⊢ |x ⬝ᵥ X s *ᵥ x| ≤ ∑ i, (∑ b, |X s i b| * (h b / h i)) * x i ^ 2
  simp only [dotProduct, mulVec, mul_sum, sum_mul]
  --> ⊢ |∑ x_1, ∑ i, x x_1 * (X s x_1 i * x i)| ≤ ∑ x_1, ∑ i, |X s x_1 i| * (h i / h x_1) * x x_1 ^ 2
  refine (abs_sum_le_sum_abs _ _).trans ((sum_le_sum fun _ _ => abs_sum_le_sum_abs _ _).trans (le_of_mul_le_mul_left ?_ two_pos))
  --> ⊢ 2 * ∑ i, ∑ i_1, |x i * (X s i i_1 * x i_1)| ≤ 2 * ∑ x_1, ∑ i, |X s x_1 i| * (h i / h x_1) * x x_1 ^ 2
  conv_rhs => rw [two_mul]; rhs; rw [sum_comm]
  --> ⊢ … ≤ … + ∑ y, ∑ x_1, |X s x_1 y| * (h y / h x_1) * x x_1 ^ 2
  simp only [mul_sum, ← sum_add_distrib]
  --> ⊢ ∑ x_1, ∑ i, 2 * |x x_1 * (X s x_1 i * x i)| ≤ ∑ x_1, ∑ x_2, (|X s x_1 x_2| * (h x_2 / h x_1) * x x_1 ^ 2 + |X s x_2 x_1| * (h x_1 / h x_2) * x x_2 ^ 2)
  refine sum_le_sum fun a _ => sum_le_sum fun b _ => ?_
  --> a : V;  x✝¹ : a ∈ univ;  b : V;  x✝ : b ∈ univ
  --> ⊢ 2 * |x a * (X s a b * x b)| ≤ |X s a b| * (h b / h a) * x a ^ 2 + |X s b a| * (h a / h b) * x b ^ 2
  have := two_mul_le_add_mul_sq (a := |x a|) (b := |x b|) (div_pos (h0 b) (h0 a))
  --> this : 2 * |x a| * |x b| ≤ h b / h a * |x a| ^ 2 + (h b / h a)⁻¹ * |x b| ^ 2
  rw [sq_abs, sq_abs, inv_div] at this
  --> this : 2 * |x a| * |x b| ≤ h b / h a * x a ^ 2 + h a / h b * x b ^ 2
  rw [show X s b a = X s a b from congrFun₂ (hX s) a b, abs_mul, abs_mul]
  --> ⊢ 2 * (|x a| * (|X s a b| * |x b|)) ≤ |X s a b| * (h b / h a) * x a ^ 2 + |X s a b| * (h a / h b) * x b ^ 2
  linear_combination |X s a b| * this

#pace
theorem Dom.trf (h : Dom X R) {ρ : V → C → ℝ} (h1 : ∀ a σ, ∑ s, |Q σ s| * R a s ≤ ρ a σ) : Dom (trf Q X) ρ := by
  refine ⟨h.1.trf Q, fun σ x => le_trans ?_ (sum_le_sum fun a _ => mul_le_mul_of_nonneg_right (h1 a σ) (sq_nonneg _))⟩
  --> σ : C;  x : V → ℝ  ⊢ |x ⬝ᵥ Alg.trf Q X σ *ᵥ x| ≤ ∑ i, (∑ s, |Q σ s| * R i s) * x i ^ 2
  simp only [Alg.trf, sum_mulVec, dotProduct_sum, smul_mulVec, dotProduct_smul, sum_mul]
  --> ⊢ |∑ x_1, Q σ x_1 • (x ⬝ᵥ X x_1 *ᵥ x)| ≤ ∑ x_1, ∑ i, |Q σ i| * R x_1 i * x x_1 ^ 2
  rw [sum_comm]
  --> ⊢ |∑ x_1, Q σ x_1 • (x ⬝ᵥ X x_1 *ᵥ x)| ≤ ∑ y, ∑ x_1, |Q σ y| * R x_1 y * x x_1 ^ 2
  refine (abs_sum_le_sum_abs _ _).trans (sum_le_sum fun s _ => ?_)
  --> s : C;  x✝ : s ∈ univ  ⊢ |Q σ s • (x ⬝ᵥ X s *ᵥ x)| ≤ ∑ x_1, |Q σ s| * R x_1 s * x x_1 ^ 2
  simp only [mul_assoc, ← mul_sum, smul_eq_mul, abs_mul]
  --> ⊢ |Q σ s| * |x ⬝ᵥ X s *ᵥ x| ≤ |Q σ s| * ∑ i, R i s * x i ^ 2
  exact mul_le_mul_of_nonneg_left (h.2 s x) (abs_nonneg _)

variable [DecidableEq V] [DecidableEq W]

#pace
theorem symm_dgt (R : V → C → ℝ) : Symm (dgt R) := fun _ => diagonal_transpose _

#pace
theorem form_diagonal (d x : V → ℝ) : x ⬝ᵥ diagonal d *ᵥ x = ∑ a, d a * x a ^ 2 :=
  sum_congr rfl fun a _ => by rw [mulVec_diagonal, mul_left_comm, sq]

#pace
theorem Dom.absLe (h : Dom X R) (s : C) : AbsLe (X s) (dgt R s) := by
  refine ⟨.of_dotProduct_mulVec_nonneg (IsHermitian.sub (symm_dgt R s) (h.1 s)) fun x => ?_,
    .of_dotProduct_mulVec_nonneg (IsHermitian.add (symm_dgt R s) (h.1 s)) fun x => ?_⟩ <;>
  · simp only [star_trivial, sub_mulVec, add_mulVec, dotProduct_sub, dotProduct_add, dgt, form_diagonal]
    linarith [abs_le.1 (h.2 s x)]

#pace
theorem Dom.form_pair (h : Dom X R) (h' : Dom Y R') (z) : |z ⬝ᵥ pair X Y *ᵥ z| ≤ ∑ b, R b.1 ⬝ᵥ R' b.2 * z b ^ 2 := by
  refine ((AbsLe.sum fun s => (h.absLe s).kron (h'.absLe s)).form z).trans_eq ?_
  --> ⊢ z ⬝ᵥ (∑ s, kroneckerMap (fun x1 x2 => x1 * x2) (dgt R s) (dgt R' s)) *ᵥ z = ∑ b, R b.1 ⬝ᵥ R' b.2 * z b ^ 2
  simp only [sum_mulVec, dotProduct_sum, dgt, diagonal_kronecker_diagonal, form_diagonal]
  --> ⊢ ∑ x, ∑ a, R a.1 x * R' a.2 x * z a ^ 2 = ∑ b, R b.1 ⬝ᵥ R' b.2 * z b ^ 2
  exact sum_comm.trans (sum_congr rfl fun _ _ => (sum_mul ..).symm)

#pace
theorem form_strip1 (z) : z ⬝ᵥ (∑ σ, (dyad u Q σ ⊗ₖ dgt R σ) ⊗ₖ dgt R' σ) *ᵥ z =
    ∑ b : V × W, strip1 u Q (R b.1) (R' b.2) fun i => z ((i, b.1), b.2) := by
  refine form_blocks (Equiv.prodAssoc _ _ _).symm _ Q (fun σ a b i j => ?_) z
  --> σ : C;  a b : V × W;  i j : C
  --> ⊢ kroneckerMap (fun x1 x2 => x1 * x2) … (dgt R' σ) ((Equiv.prodAssoc C V W).symm (i, a)) ((Equiv.prodAssoc C V W).symm (j, b)) = if a = b then R a.1 σ * u σ * R' a.2 σ * (Q σ i * Q σ j) else 0
  simp only [Equiv.prodAssoc_symm_apply, kroneckerMap_apply, dyad, dgt, diagonal_apply, Matrix.smul_apply, vecMulVec_apply,
    Prod.ext_iff, ite_and, smul_eq_mul]
  --> ⊢ ((u σ * (Q σ i * Q σ j) * if a.1 = b.1 then R a.1 σ else 0) * if a.2 = b.2 then R' a.2 σ else 0) = if a.1 = b.1 then if a.2 = b.2 then … else 0 else 0
  split_ifs <;> ring

#pace
theorem form_strip2 (z) :
    z ⬝ᵥ (∑ r : C × C, (Q r.1 ⬝ᵥ Q r.2) • (dyad u Q r.1 ⊗ₖ dgt R r.1) ⊗ₖ (dyad u Q r.2 ⊗ₖ dgt R' r.2)) *ᵥ z =
    ∑ b : V × W, strip2 u Q (R b.1) (R' b.2) fun i => z ((i.1, b.1), (i.2, b.2)) := by
  refine form_blocks (Equiv.prodProdProdComm _ _ _ _) _ _ (fun σ a b i j => ?_) z
  --> σ : C × C;  a b : V × W;  i j : C × C
  --> ⊢ ((Q σ.1 ⬝ᵥ Q σ.2) • kroneckerMap (fun x1 x2 => x1 * x2) (kroneckerMap (fun x1 x2 => x1 * x2) (dyad u Q σ.1) (dgt R σ.1)) (kroneckerMap (fun x1 x2 => x1 * x2) (dyad u Q σ.2) (dgt R' σ.2))) ((Equiv.prodProdProdComm C C V W) (i, a)) ((Equiv.prodProdProdComm C C V W) (j, b)) = if a = b then R a.1 σ.1 * u σ.1 * (Q σ.1 ⬝ᵥ Q σ.2 * u σ.2 * R' a.2 σ.2) * (tens (Q σ.1) (Q σ.2) i * tens (Q σ.1) (Q σ.2) j) else 0
  simp only [Equiv.prodProdProdComm_apply, kroneckerMap_apply, dyad, dgt, diagonal_apply, Matrix.smul_apply, vecMulVec_apply,
    Prod.ext_iff, ite_and, smul_eq_mul, tens]
  --> ⊢ Q σ.1 ⬝ᵥ Q σ.2 * ((u σ.1 * (Q σ.1 i.1 * Q σ.1 j.1) * if a.1 = b.1 then R a.1 σ.1 else 0) * (u σ.2 * (Q σ.2 i.2 * Q σ.2 j.2) * if a.2 = b.2 then R' a.2 σ.2 else 0)) = if a.1 = b.1 then if a.2 = b.2 then … * (Q σ.1 i.1 * Q σ.2 i.2 * (Q σ.1 j.1 * Q σ.2 j.2)) else 0 else 0
  split_ifs <;> ring

#pace
theorem trf_dgt : trf Q (dgt R) = dgt fun a => Q *ᵥ R a := by
  ext σ a b
  --> σ : C;  a b : V  ⊢ trf Q (dgt R) σ a b = dgt (fun a => Q *ᵥ R a) σ a b
  by_cases e : a = b <;> simp [trf_apply, dgt, e, mulVec, dotProduct]

namespace Apriori
variable [DecidableEq C] {M : Model C} {f θ p : ℝ}

#pace
theorem growth_scalar (R : C → ℝ) : Growth (dgt fun _ : Unit => R) (nrm R) := by
  refine ⟨nrm_nonneg R, 1, fun L => ?_⟩
  --> L : ℕ  ⊢ nrm (mps (dgt fun x => R) 1 (L + 1)) ≤ 1 * nrm R ^ (L + 1)
  have e : pair (dgt fun _ : Unit => R) (dgt fun _ : Unit => R) = (R ⬝ᵥ R) • 1 := by
    ext; /-> i✝ j✝ : Unit × Unit  ⊢ pair (dgt fun x => R) (dgt fun x => R) i✝ j✝ = ((R ⬝ᵥ R) • 1) i✝ j✝ -/ simp [pair, dgt, Matrix.sum_apply, dotProduct, one_apply, eq_iff_true_of_subsingleton]
  --> e : pair (dgt fun x => R) (dgt fun x => R) = (R ⬝ᵥ R) • 1
  rw [one_mul]
  --> ⊢ nrm (mps (dgt fun x => R) 1 (L + 1)) ≤ nrm R ^ (L + 1)
  refine Real.sqrt_le_iff.2 ⟨pow_nonneg (nrm_nonneg R) _, ?_⟩
  --> ⊢ mps (dgt fun x => R) 1 (L + 1) ⬝ᵥ mps (dgt fun x => R) 1 (L + 1) ≤ (nrm R ^ (L + 1)) ^ 2
  rw [← trace_pair, e, smul_pow, pow_right_comm, nrm_sq]
  --> ⊢ ((R ⬝ᵥ R) ^ (L + 1) • 1 ^ (L + 1)).trace ≤ (R ⬝ᵥ R) ^ (L + 1)
  simp

variable (h : Apriori M Q f θ p)
include h

#pace
theorem strip1_le (R R' z : C → ℝ) : strip1 M.w Q (Q *ᵥ R) (Q *ᵥ R') z ≤ Real.exp f * (nrm R * nrm R') * (z ⬝ᵥ z) := by
  have := (le_abs_self _).trans <| ((h.growth (growth_scalar R)).opLe (growth_scalar R') ((symm_dgt _).grow _ _)
    (symm_dgt _)).form_le fun i => z i.1.1
  --> this : ((fun i => z i.1.1) ⬝ᵥ pair (grow M.w Q (dgt fun x => R)) (dgt fun x => R') *ᵥ fun i => z i.1.1) ≤ Real.exp f * nrm R * nrm R' * (fun i => z i.1.1) ⬝ᵥ fun i => z i.1.1
  rw [grow, pair_trf, trf_dgt, trf_dgt, pair, form_strip1] at this
  --> this : (∑ b, strip1 M.w Q (Q *ᵥ R) (Q *ᵥ R') fun i => z ((i, b.1), b.2).1.1) ≤ …
  simpa only [dotProduct, Fintype.sum_prod_type, Fintype.sum_unique, mul_assoc] using this

#pace
theorem strip2_le (R R' : C → ℝ) (z) : strip2 M.w Q (Q *ᵥ R) (Q *ᵥ R') z ≤ Real.exp f ^ 2 * (nrm R * nrm R') * (z ⬝ᵥ z) := by
  have := (le_abs_self _).trans <| ((h.growth (growth_scalar R)).opLe (h.growth (growth_scalar R')) ((symm_dgt _).grow _ _)
    ((symm_dgt _).grow _ _)).form_le fun i => z (i.1.1, i.2.1)
  --> this : ((fun i => z (i.1.1, i.2.1)) ⬝ᵥ pair (grow M.w Q (dgt fun x => R)) (grow M.w Q (dgt fun x => R')) *ᵥ fun i => z (i.1.1, i.2.1)) ≤ Real.exp f * nrm R * (Real.exp f * nrm R') * (fun i => z (i.1.1, i.2.1)) ⬝ᵥ fun i => z (i.1.1, i.2.1)
  rw [grow, grow, pair_trf_trf, trf_dgt, trf_dgt, form_strip2, mul_mul_mul_comm, ← sq] at this
  --> this : (∑ b, strip2 M.w Q (Q *ᵥ R) (Q *ᵥ R') fun i => z (((i.1, b.1), i.2, b.2).1.1, ((i.1, b.1), i.2, b.2).2.1)) ≤ Real.exp f ^ 2 * (nrm R * nrm R') * …
  simpa only [dotProduct, Fintype.sum_prod_type, Fintype.sum_unique] using this

end Apriori

end Alg

end

section -- Alg.Scale


/-! Owner: helper2. Choosing the width of the strip. -/
namespace Alg

variable {δ γ q θ c Y : ℝ}

#pace
theorem width_step {D z : ℝ} (h : ∀ n : ℕ, ∃ y, q * Real.exp δ ^ (2 * n) ≤ y ∧ y ≤ Real.exp δ ^ (2 * n) ∧
      y * ((1 + θ) * c - θ * y) ≤ Real.exp γ ^ (2 * n))
    (hq : 0 ≤ q) (hγ : 0 ≤ γ) (hδ : 0 < δ) (hD : Real.exp δ ≤ D) (hY : 1 ≤ Y) (hz : 0 < z)
    (hy : ∀ y, q * Y ≤ y → y ≤ Y * D ^ 2 → z ≤ y * ((1 + θ) * c - θ * y)) : δ * Real.log z ≤ γ * Real.log (Y * D ^ 2) := by
  obtain ⟨n, h1, h2⟩ := exists_nat_pow_near hY (one_lt_pow₀ (Real.one_lt_exp_iff.2 hδ) two_ne_zero)
  --> n : ℕ;  h1 : (Real.exp δ ^ 2) ^ n ≤ Y;  h2 : Y < (Real.exp δ ^ 2) ^ (n + 1)
  replace h1 := mul_le_mul h1 (pow_le_pow_left₀ (Real.exp_pos _).le hD 2) (sq_nonneg _) (by linarith)
  --> h1 : (Real.exp δ ^ 2) ^ n * Real.exp δ ^ 2 ≤ Y * D ^ 2
  rw [← pow_succ, ← pow_mul] at h1
  --> h1 : Real.exp δ ^ (2 * (n + 1)) ≤ Y * D ^ 2
  rw [← pow_mul] at h2
  --> h2 : Y < Real.exp δ ^ (2 * (n + 1))
  obtain ⟨y, h3, h4, h5⟩ := h (n + 1)
  --> y : ℝ;  h3 : q * Real.exp δ ^ (2 * (n + 1)) ≤ y;  h4 : y ≤ Real.exp δ ^ (2 * (n + 1))
  --> h5 : y * ((1 + θ) * c - θ * y) ≤ Real.exp γ ^ (2 * (n + 1))
  have h6 := Real.log_le_log hz ((hy y ((mul_le_mul_of_nonneg_left h2.le hq).trans h3) (h4.trans h1)).trans h5)
  --> h6 : Real.log z ≤ Real.log (Real.exp γ ^ (2 * (n + 1)))
  have h7 := Real.log_le_log (by positivity) h1
  --> h7 : Real.log (Real.exp δ ^ (2 * (n + 1))) ≤ Real.log (Y * D ^ 2)
  rw [Real.log_pow, Real.log_exp] at h6 h7
  --> h6 : Real.log z ≤ ↑(2 * (n + 1)) * γ;  h7 : ↑(2 * (n + 1)) * δ ≤ Real.log (Y * D ^ 2)
  linear_combination δ * h6 + γ * h7

#pace
theorem Exponent.le {k : ℝ} (hk : Exponent θ q c Y k) (hθ : 0 ≤ θ) (hγ : 0 ≤ γ) (hγ' : γ ≤ 1.4e-6)
    (hD : 0.849 * Real.exp δ ≤ 1) (hδ : 0 < δ) (h : ∀ n : ℕ, ∃ y, q * Real.exp δ ^ (2 * n) ≤ y ∧ y ≤ Real.exp δ ^ (2 * n) ∧
      y * ((1 + θ) * c - θ * y) ≤ Real.exp γ ^ (2 * n)) : δ ≤ k * γ := by
  obtain ⟨h1, h2, h3, h4, h5, -, h6⟩ := hk
  --> h1 : θ ≤ 0.4;  h2 : 0.85 ≤ q;  h3 : 0.98 ≤ c;  h4 : 1.1 ≤ q * Y;  h5 : Y ≤ 1.7
  --> h6 : Real.log (Y * 1.0001) ≤ k * Real.log (q * Y * ((1 + θ) * c - θ * (q * Y)))
  have q0 : 0 ≤ q := by linarith
  have q1 : q ≤ 1 := (h 0).elim fun _ e => by simpa using e.1.trans e.2.1
  have low (y : ℝ) (y1 : 1.1 ≤ y) (y2 : y ≤ 2) : 1.02 ≤ y * ((1 + θ) * c - θ * y) :=
    le_trans (by nlinarith) (mul_le_mul_of_nonneg_left (show 1.372 - 0.4 * y ≤ _ by nlinarith) (by linarith))
  have l1 := Real.one_sub_inv_le_log_of_pos (x := 1.02) (by norm_num)
  --> l1 : 1 - 1.02⁻¹ ≤ Real.log 1.02
  have l2 := (Real.log_le_log (x := 1.3 * 1.2 ^ 2) (by norm_num) (by norm_num)).trans Real.log_two_lt_d9.le
  --> l2 : Real.log (1.3 * 1.2 ^ 2) ≤ 0.6931471808
  have s1 := width_step (D := 1.2) (Y := 1.3) (z := 1.02) h q0 hγ hδ (by linarith) (by norm_num) (by norm_num)
    fun y y1 y2 => low y (by linarith) (by linarith)
  --> s1 : δ * Real.log 1.02 ≤ γ * Real.log (1.3 * 1.2 ^ 2)
  have d1 : δ ≤ 4.95e-5 := by linarith [mul_le_mul_of_nonneg_left l1 hδ.le, mul_le_mul_of_nonneg_left l2 hγ]
  have z1 := low _ h4 (by nlinarith)
  --> z1 : 1.02 ≤ q * Y * ((1 + θ) * c - θ * (q * Y))
  have Y1 : 1 ≤ Y := by nlinarith
  have s2 := width_step (D := 1.0000496) h q0 hγ hδ
    ((Real.exp_bound_div_one_sub_of_interval hδ.le (by linarith)).trans ((div_le_iff₀ (by linarith)).2 (by linarith)))
    Y1 (lt_of_lt_of_le (by norm_num) z1) fun y y1 y2 => by
      --> y : ℝ;  y1 : q * Y ≤ y;  y2 : y ≤ Y * 1.0000496 ^ 2
      --> ⊢ q * Y * ((1 + θ) * c - θ * (q * Y)) ≤ y * ((1 + θ) * c - θ * y)
      have : θ * (y + q * Y) ≤ (1 + θ) * c := by nlinarith [show y + q * Y ≤ 3.41 by linarith]
      linarith [mul_le_mul_of_nonneg_left this (sub_nonneg.2 y1)]
  --> s2 : δ * Real.log (q * Y * ((1 + θ) * c - θ * (q * Y))) ≤ γ * Real.log (Y * 1.0000496 ^ 2)
  have l3 := (Real.log_le_log (x := Y * 1.0000496 ^ 2) (by positivity) (by linarith)).trans h6
  --> l3 : Real.log (Y * 1.0000496 ^ 2) ≤ k * Real.log (q * Y * ((1 + θ) * c - θ * (q * Y)))
  exact le_of_mul_le_mul_right (by linear_combination s2 + γ * l3) (Real.log_pos (lt_of_lt_of_le (by norm_num) z1))

end Alg

end

section -- Alg.Main



/-! Owner: helper2. The upper bound on the pressure. See ./docs/ALGEBRA.md. -/
namespace Alg
open Finset Matrix

variable {C V : Type} [Fintype C] [DecidableEq C] [Fintype V] [DecidableEq V] {M : Model C} {Q : Matrix C C ℝ}
  {A : C → Matrix V V ℝ} {f θ p g₀ g₂ o Y k : ℝ}

#pace
/-- The upper bound in terms of the three top eigenvalues. -/
theorem Apriori.upper_top {e₀ e₁ e₂ : ℝ} {x : V → ℝ} (h : Apriori M Q f θ p) (t0 : IsTop (pair A A) e₀ g₀)
    (t2 : IsTop (pair (grow M.w Q A) (grow M.w Q A)) e₂ g₂) (p0 : 0 < e₀) (p1 : 0 < e₁) (p2 : 0 < e₂) (hx : x ⬝ᵥ x = 1)
    (hm : ∀ n, o * e₁ ^ (2 * n) ≤ tens (tens (Q M.g) x) x ⬝ᵥ (pair (grow M.w Q A) A ^ (2 * n)) *ᵥ tens (tens (Q M.g) x) x)
    (hk : Exponent θ (0.9999 * p) o Y k) (h1 : 0.9999 * e₀ ≤ e₁) (hγ : Real.log e₂ - Real.log e₁ + Real.log e₀ - Real.log e₁ ≤ 1.4e-6) :
    f + Real.log e₀ - Real.log e₁ ≤ k * (Real.log e₂ - Real.log e₁ + Real.log e₀ - Real.log e₁) := by
  have ⟨_, k2, k3, _, _, k1, _⟩ := hk
  --> left✝² : θ ≤ 0.4;  k2 : 0.85 ≤ 0.9999 * p;  k3 : 0.98 ≤ o;  left✝¹ : 1.1 ≤ 0.9999 * p * Y
  --> left✝ : Y ≤ 1.7;  k1 : 1 ≤ k
  --> right✝ : Real.log (Y * 1.0001) ≤ k * Real.log (0.9999 * p * Y * ((1 + θ) * o - θ * (0.9999 * p * Y)))
  have o0 : 0 < o := by linarith
  have mo (n : ℕ) := h.moments t0 p0.le t2 p2.le hx (by positivity) (hm n)
  --> mo : ∀ (n : ℕ), (o * e₁ ^ (2 * n)) ^ 2 ≤ e₂ ^ (2 * n) * e₀ ^ (2 * n) ∧ ∃ Λ, p * Real.exp f * Real.exp f ^ (2 * n) ≤ Λ ∧ Λ ≤ Real.exp f ^ (2 * n) ∧ (Λ + θ * Λ) * (o * e₁ ^ (2 * n)) ≤ e₂ ^ (2 * n) + Λ * (θ * Λ) * e₀ ^ (2 * n)
  have eγ : Real.exp (Real.log e₂ - Real.log e₁ + Real.log e₀ - Real.log e₁) = e₂ * e₀ / e₁ ^ 2 := by
    simp only [Real.exp_sub, Real.exp_add, Real.exp_log, p0, p1, p2]
    --> ⊢ e₂ / e₁ * e₀ / e₁ = e₂ * e₀ / e₁ ^ 2
    ring
  have eδ : Real.exp (f + Real.log e₀ - Real.log e₁) = Real.exp f * (e₀ / e₁) := by
    simp only [Real.exp_sub, Real.exp_add, Real.exp_log, p0, p1, mul_div_assoc]
  have γ0 := Real.one_le_exp_iff.1 <| eγ.ge.trans' <| (one_le_div (by positivity)).2 <|
    le_of_pow_le_pow_left₀ two_ne_zero (by positivity) <| le_of_pow_le (a := o ^ 2) (c := 1) (by positivity) (sq_nonneg _)
      fun n => by linear_combination (mo n).1
  --> γ0 : 0 ≤ Real.log e₂ - Real.log e₁ + Real.log e₀ - Real.log e₁
  rcases le_or_gt (f + Real.log e₀ - Real.log e₁) 0 with δ0 | δ0
  --> δ0 : f + Real.log e₀ - Real.log e₁ ≤ 0
  · exact δ0.trans (mul_nonneg (by linarith) γ0)
  --> δ0 : 0 < f + Real.log e₀ - Real.log e₁
  have h2 : Real.exp f * (e₀ / e₁) ≤ Real.exp f * (1 / 0.9999) :=
    mul_le_mul_of_nonneg_left ((div_le_iff₀ p1).2 (by linarith)) (Real.exp_pos f).le
  have h3 : 0.9999 * p ≤ p * Real.exp f := by nlinarith [Real.one_lt_exp_iff.2 δ0]
  refine hk.le h.θ_nonneg γ0 hγ (by linarith [h.p_le, mul_le_mul_of_nonneg_right k2 (Real.exp_pos f).le]) δ0 fun n => ?_
  --> n : ℕ
  --> ⊢ ∃ y, 0.9999 * p * Real.exp (f + Real.log e₀ - Real.log e₁) ^ (2 * n) ≤ y ∧ y ≤ Real.exp (f + Real.log e₀ - Real.log e₁) ^ (2 * n) ∧ y * ((1 + θ) * o - θ * y) ≤ Real.exp … ^ (2 * n)
  obtain ⟨Λ, l1, l2, l3⟩ := (mo n).2
  --> Λ : ℝ;  l1 : p * Real.exp f * Real.exp f ^ (2 * n) ≤ Λ;  l2 : Λ ≤ Real.exp f ^ (2 * n)
  --> l3 : (Λ + θ * Λ) * (o * e₁ ^ (2 * n)) ≤ e₂ ^ (2 * n) + Λ * (θ * Λ) * e₀ ^ (2 * n)
  generalize 2 * n = L at l1 l2 l3
  --> L : ℕ;  l1 : p * Real.exp f * Real.exp f ^ L ≤ Λ;  l2 : Λ ≤ Real.exp f ^ L
  --> l3 : (Λ + θ * Λ) * (o * e₁ ^ L) ≤ e₂ ^ L + Λ * (θ * Λ) * e₀ ^ L
  --> ⊢ ∃ y, 0.9999 * p * … ^ L ≤ y ∧ y ≤ … ^ L ∧ y * ((1 + θ) * o - θ * y) ≤ … ^ L
  rw [eγ, eδ, mul_pow, ← mul_assoc]
  --> ⊢ ∃ y, 0.9999 * p * Real.exp f ^ L * (e₀ / e₁) ^ L ≤ y ∧ y ≤ Real.exp f ^ L * (e₀ / e₁) ^ L ∧ y * ((1 + θ) * o - θ * y) ≤ (e₂ * e₀ / e₁ ^ 2) ^ L
  refine ⟨Λ * (e₀ / e₁) ^ L, by gcongr; exact le_trans (by gcongr ?_ * _) l1, by gcongr, ?_⟩
  --> ⊢ Λ * (e₀ / e₁) ^ L * ((1 + θ) * o - θ * (Λ * (e₀ / e₁) ^ L)) ≤ (e₂ * e₀ / e₁ ^ 2) ^ L
  refine le_of_eq_of_le ?_ ((mul_le_mul_of_nonneg_right (sub_le_iff_le_add.2 l3)
    (by positivity : 0 ≤ e₀ ^ L / (e₁ ^ L) ^ 2)).trans_eq (by ring))
  --> ⊢ … = ((Λ + θ * Λ) * (o * e₁ ^ L) - Λ * (θ * Λ) * e₀ ^ L) * (e₀ ^ L / (e₁ ^ L) ^ 2)
  rw [div_pow]
  --> ⊢ Λ * (e₀ ^ L / e₁ ^ L) * ((1 + θ) * o - θ * (Λ * (e₀ ^ L / e₁ ^ L))) = …
  field_simp

end Alg

end

section -- Alg.Modes


/-! Owner: helper2. The upper bound, one eigenvector at a time. -/
namespace Alg
open Finset Matrix

variable {ι : Type} [Fintype ι] [DecidableEq ι] {E : Matrix ι ι ℝ} {x y : ι → ℝ} {b : ι} {e g lo k K D N δ ε o : ℝ}

#pace
theorem Spike.mono (h : Spike E b g) (hg : g ≤ e) : Spike E b e := fun x => by
  --> ⊢ |x ⬝ᵥ E *ᵥ x| ≤ e * x ⬝ᵥ x + 2 * x b ^ 2
  have := dot_self_nonneg x
  --> this : 0 ≤ x ⬝ᵥ x
  exact (h x).trans (by gcongr)

#pace
theorem nrm_sub_sq (x y : ι → ℝ) : nrm (y - x) ^ 2 = y ⬝ᵥ y - 2 * (x ⬝ᵥ y) + x ⬝ᵥ x := by
  simp only [nrm_sq, sub_dotProduct, dotProduct_sub, dotProduct_comm y x]
  --> ⊢ y ⬝ᵥ y - x ⬝ᵥ y - (x ⬝ᵥ y - x ⬝ᵥ x) = y ⬝ᵥ y - 2 * x ⬝ᵥ y + x ⬝ᵥ x
  ring

#pace
theorem abs_le_nrm (x : ι → ℝ) (b) : |x b| ≤ nrm x :=
  abs_le_of_sq_le_sq ((single_le_sum (fun i _ => sq_nonneg (x i)) (mem_univ b)).trans (nrm_sq_eq_sum x).ge) (nrm_nonneg x)

#pace
theorem Spike.opLe (h : Spike E b 0.7) (hE : Eᵀ = E) : OpLe E 2.7 := opLe_of_form hE (by norm_num) fun x => by
  --> ⊢ |x ⬝ᵥ E *ᵥ x| ≤ 2.7 * x ⬝ᵥ x
  linarith only [h x, nrm_sq x, nrm_sq_eq_sum x, single_le_sum (fun i _ => sq_nonneg (x i)) (mem_univ b)]

#pace
theorem OpLe.close (h : OpLe E e) (hE : Eᵀ = E) (hd : nrm (x - y) ≤ δ) (h1 : δ ≤ 1e-4) (hx : x ⬝ᵥ x ≤ 1.4 ∨ y ⬝ᵥ y ≤ 1.4) :
    |x ⬝ᵥ E *ᵥ x - y ⬝ᵥ E *ᵥ y| ≤ 2.5 * (e * δ) := by
  have n {x : ι → ℝ} (h : x ⬝ᵥ x ≤ 1.4) : nrm x ≤ 1.2 := Real.sqrt_le_iff.2 ⟨by norm_num, h.trans (by norm_num)⟩
  refine le_of_eq_of_le (congrArg _ ?_) ((abs_dot_le (x + y) _).trans
    (mul_le_mul ((nrm_add_le ..).trans ?_) ((h.2 _).trans (mul_le_mul_of_nonneg_left hd h.1)) (nrm_nonneg _) (by norm_num)))
  --> ⊢ x ⬝ᵥ E *ᵥ x - y ⬝ᵥ E *ᵥ y = (x + y) ⬝ᵥ E *ᵥ (x - y)
  · simp only [mulVec_sub, add_dotProduct, dotProduct_sub, dotProduct_comm y (E *ᵥ x), mulVec_dot, hE]
    --> ⊢ x ⬝ᵥ E *ᵥ x - y ⬝ᵥ E *ᵥ y = x ⬝ᵥ E *ᵥ x + x ⬝ᵥ E *ᵥ y - (x ⬝ᵥ E *ᵥ y + y ⬝ᵥ E *ᵥ y)
    ring
  --> ⊢ nrm x + nrm y ≤ 2.5
  · obtain hx | hx := hx <;> linarith only [n hx, hd, h1, nrm_le_add_sub x y, nrm_le_add_sub y x, nrm_sub_comm x y]

#pace
theorem dot_close (hd : nrm (x - y) ≤ δ) (h1 : δ ≤ 1e-4) (hx : x ⬝ᵥ x ≤ 1.4 ∨ y ⬝ᵥ y ≤ 1.4) : |x ⬝ᵥ x - y ⬝ᵥ y| ≤ 2.5 * δ := by
  simpa using OpLe.close ⟨zero_le_one, by simp⟩ transpose_one hd h1 hx

#pace
theorem Spike.close (h : Spike E b 0.7) (hE : Eᵀ = E) (hd : nrm (x - y) ≤ δ) (h1 : δ ≤ 1e-4) (hx : x ⬝ᵥ x ≤ 1.4 ∨ y ⬝ᵥ y ≤ 1.4) :
    |x ⬝ᵥ x - y ⬝ᵥ y| ≤ 2.5 * δ ∧ |x ⬝ᵥ E *ᵥ x - y ⬝ᵥ E *ᵥ y| ≤ 2.5 * (2.7 * δ) :=
  ⟨dot_close hd h1 hx, (h.opLe hE).close hE hd h1 hx⟩

#pace
theorem form_of_ray (h : |ray E y - 1| ≤ δ) (h0 : 0 < y ⬝ᵥ y) (h1 : y ⬝ᵥ y ≤ 1.3) : |y ⬝ᵥ E *ᵥ y - y ⬝ᵥ y| ≤ δ * 1.3 := by
  rw [ray, div_sub_one h0.ne', abs_div, abs_of_pos h0] at h
  --> h : |y ⬝ᵥ E *ᵥ y - y ⬝ᵥ y| / y ⬝ᵥ y ≤ δ
  exact ((div_le_iff₀ h0).1 h).trans (mul_le_mul_of_nonneg_left h1 (h.trans' (by positivity)))

#pace
theorem mode_two {M B : ℝ} (a b : ℝ) (h : M < D) (h1 : 0 ≤ M * ((D - M) * B - D)) : M * (b ^ 2 - B * a ^ 2) ≤ D * (a - b) ^ 2 :=
  le_of_mul_le_mul_left (by linear_combination a ^ 2 * h1 + sq_nonneg ((D - M) * b - D * a)) (sub_pos.2 h)

namespace Tuned
variable (T : Tuned E x y)
include T

#pace
theorem pos : 0 < x ⬝ᵥ x ∧ 0 < x ⬝ᵥ E *ᵥ x ∧ 0 < E *ᵥ x ⬝ᵥ E *ᵥ x ∧ 0 < y ⬝ᵥ y ∧ 0 < y ⬝ᵥ E *ᵥ y := by
  obtain ⟨h1, h2, -, h3, h4⟩ := T
  --> h1 : 0.9995 ≤ x ⬝ᵥ x;  h2 : |x ⬝ᵥ E *ᵥ x - x ⬝ᵥ x| ≤ 11e-8;  h3 : |y ⬝ᵥ y - x ⬝ᵥ x| ≤ 1e-6
  --> h4 : |y ⬝ᵥ E *ᵥ y - x ⬝ᵥ x| ≤ 1e-6
  rw [abs_le] at h2 h3 h4
  --> h2 : -11e-8 ≤ x ⬝ᵥ E *ᵥ x - x ⬝ᵥ x ∧ x ⬝ᵥ E *ᵥ x - x ⬝ᵥ x ≤ 11e-8
  --> h3 : -1e-6 ≤ y ⬝ᵥ y - x ⬝ᵥ x ∧ y ⬝ᵥ y - x ⬝ᵥ x ≤ 1e-6
  --> h4 : -1e-6 ≤ y ⬝ᵥ E *ᵥ y - x ⬝ᵥ x ∧ y ⬝ᵥ E *ᵥ y - x ⬝ᵥ x ≤ 1e-6
  have := (sq_nonneg _).trans_eq (nrm_sub_sq x (E *ᵥ x))
  --> this : 0 ≤ E *ᵥ x ⬝ᵥ E *ᵥ x - 2 * x ⬝ᵥ E *ᵥ x + x ⬝ᵥ x
  and_intros <;> linarith

#pace
theorem top (h : Spike E b g) (hE : Eᵀ = E) (hg : g ≤ 0.7) : ∃ e, IsTop E e g :=
  Gap.exists_top ⟨Pi.single b 1, fun z hz => (le_abs_self _).trans ((h z).trans (by simp_all))⟩ hE (Real.sqrt_pos.2 T.pos.1) <|
    lt_of_le_of_lt (b := 0.1) (le_of_pow_le_pow_left₀ two_ne_zero (by norm_num)
      (by rw [res, div_pow, nrm_sq x, div_le_iff₀ T.pos.1]; linarith only [T.n, T.r])) (by linarith only [hg])

variable (h : IsTop E e g) (hg : g ≤ 0.7)
include h hg

#pace
theorem le_top : 1 - 1.2e-7 ≤ e := le_of_mul_le_mul_right (by linarith only [h.rayleigh x, abs_le.1 T.z, T.n]) T.pos.1

#pace
theorem top_le (h0 : 0 ≤ δ) (h1 : E *ᵥ x ⬝ᵥ E *ᵥ x - 1.7 * (x ⬝ᵥ E *ᵥ x) + 0.7 * (x ⬝ᵥ x) ≤ 0.29 * δ) : e ≤ 1 + δ := by
  have : 0.29 ≤ x ⬝ᵥ E *ᵥ x - 0.7 * (x ⬝ᵥ x) := by linear_combination (abs_le.1 T.z).1 + 0.3 * T.n
  have ⟨S, i, h2, _, h3⟩ := h
  --> S : Eig E;  i : ι;  h2 : S.l i = e;  left✝ : g < e;  h3 : ∀ (j : ι), j ≠ i → S.l j ≤ g
  replace h : IsTop E e 0.7 := ⟨S, i, h2, (T.le_top h hg).trans_lt' (by norm_num), fun j e => (h3 j e).trans hg⟩
  exact le_of_mul_le_mul_right (by linear_combination h.quadratic x + h1 + δ * this) (this.trans_lt' (by norm_num))

#pace
theorem near : 0 < e ∧ e ≤ 1 + 1e-5 :=
  ⟨(T.le_top h hg).trans_lt' (by norm_num), T.top_le h hg (by norm_num) (by linarith only [nrm_sub_sq x (E *ᵥ x), T.r, abs_le.1 T.z])⟩

#pace
theorem modes (α β γ : ℝ) (hK : 0 ≤ K) (hD : 0 ≤ D) (hN : 0.999 ≤ N) (hl : ∀ x, lo * (x ⬝ᵥ x) ≤ x ⬝ᵥ E *ᵥ x)
    (h1 : ∀ l a b, lo ≤ l → l ≤ g → 0 < 1 - l → 1.0011 * (1 - l) * ((α + β * l - 0.9989 * K * (1 - l)) * a ^ 2 + γ * b ^ 2) ≤ D * (a - b) ^ 2) :
    (α * (e * (x ⬝ᵥ x) - x ⬝ᵥ E *ᵥ x) + β * (e * (x ⬝ᵥ E *ᵥ x) - E *ᵥ x ⬝ᵥ E *ᵥ x) + γ * (e * (y ⬝ᵥ y) - y ⬝ᵥ E *ᵥ y)) / N ≤
      K * nrm (E *ᵥ x - x) ^ 2 + D * nrm (x - y) ^ 2 := by
  have he := (T.near h hg).2
  --> he : e ≤ 1 + 1e-5
  obtain ⟨S, i, rfl, h2, h⟩ := h
  --> S : Eig E;  i : ι;  he : S.l i ≤ 1 + 1e-5;  h2 : g < S.l i;  h : ∀ (j : ι), j ≠ i → S.l j ≤ g
  --> ⊢ (α * (S.l i * x ⬝ᵥ x - x ⬝ᵥ E *ᵥ x) + β * (S.l i * x ⬝ᵥ E *ᵥ x - E *ᵥ x ⬝ᵥ E *ᵥ x) + γ * (S.l i * y ⬝ᵥ y - y ⬝ᵥ E *ᵥ y)) / N ≤ …
  refine (div_le_iff₀' (by linarith only [hN])).2 (le_trans ?_ (mul_le_mul_of_nonneg_right hN (by positivity)))
  --> ⊢ … + γ * (S.l i * y ⬝ᵥ y - y ⬝ᵥ E *ᵥ y) ≤ 0.999 * (K * nrm (E *ᵥ x - x) ^ 2 + D * nrm (x - y) ^ 2)
  rw [nrm_sq, nrm_sq, S.dot x, S.dot x, S.dot y, S.dot y, S.dot (E *ᵥ x), S.dot (_ - _), S.dot (_ - _)]
  --> ⊢ α * (S.l i * ∑ i, S.φ i ⬝ᵥ x * S.φ i ⬝ᵥ x - ∑ i, S.φ i ⬝ᵥ x * S.φ i ⬝ᵥ E *ᵥ x) + β * (S.l i * ∑ i, S.φ i ⬝ᵥ x * S.φ i ⬝ᵥ E *ᵥ x - ∑ i, S.φ i ⬝ᵥ E *ᵥ x * S.φ i ⬝ᵥ E *ᵥ x) + γ * (S.l i * ∑ i, S.φ i ⬝ᵥ y * S.φ i ⬝ᵥ y - ∑ i, S.φ i ⬝ᵥ y * S.φ i ⬝ᵥ E *ᵥ y) ≤ 0.999 * (K * ∑ i, S.φ i ⬝ᵥ (E *ᵥ x - x) * S.φ i ⬝ᵥ (E *ᵥ x - x) + D * ∑ i, S.φ i ⬝ᵥ (x - y) * S.φ i ⬝ᵥ (x - y))
  simp only [mul_sum, ← sum_add_distrib, ← sum_sub_distrib, dotProduct_sub, S.coef]
  refine sum_le_sum fun j _ => ?_
  --> j : ι;  x✝ : j ∈ univ
  --> ⊢ α * (S.l i * (S.φ j ⬝ᵥ x * S.φ j ⬝ᵥ x) - S.φ j ⬝ᵥ x * (S.l j * S.φ j ⬝ᵥ x)) + β * (S.l i * (S.φ j ⬝ᵥ x * (S.l j * S.φ j ⬝ᵥ x)) - S.l j * S.φ j ⬝ᵥ x * (S.l j * S.φ j ⬝ᵥ x)) + γ * (S.l i * (S.φ j ⬝ᵥ y * S.φ j ⬝ᵥ y) - S.φ j ⬝ᵥ y * (S.l j * S.φ j ⬝ᵥ y)) ≤ 0.999 * (K * ((S.l j * S.φ j ⬝ᵥ x - S.φ j ⬝ᵥ x) * (S.l j * S.φ j ⬝ᵥ x - S.φ j ⬝ᵥ x)) + D * ((S.φ j ⬝ᵥ x - S.φ j ⬝ᵥ y) * (S.φ j ⬝ᵥ x - S.φ j ⬝ᵥ y)))
  generalize S.φ j ⬝ᵥ x = a, S.φ j ⬝ᵥ y = b
  --> a b : ℝ
  --> ⊢ α * (S.l i * (a * a) - a * (S.l j * a)) + β * (S.l i * (a * (S.l j * a)) - S.l j * a * (S.l j * a)) + γ * (S.l i * (b * b) - b * (S.l j * b)) ≤ 0.999 * (K * ((S.l j * a - a) * (S.l j * a - a)) + D * ((a - b) * (a - b)))
  have p1 := mul_nonneg hD (sq_nonneg (a - b))
  --> p1 : 0 ≤ D * (a - b) ^ 2
  have p2 := mul_nonneg hK (sq_nonneg ((1 - S.l j) * a))
  --> p2 : 0 ≤ K * ((1 - S.l j) * a) ^ 2
  obtain rfl | ne := eq_or_ne j i
  --> he : S.l j ≤ 1 + 1e-5;  h2 : g < S.l j;  h : ∀ (j_1 : ι), j_1 ≠ j → S.l j_1 ≤ g
  --> ⊢ α * (S.l j * (a * a) - a * (S.l j * a)) + β * (S.l j * (a * (S.l j * a)) - S.l j * a * (S.l j * a)) + γ * (S.l j * (b * b) - b * (S.l j * b)) ≤ …
  · linear_combination 0.999 * (p1 + p2)
  --> ne : j ≠ i
  replace h := h j ne
  --> h : S.l j ≤ g
  have l0 : 0 < 1 - S.l j := by linarith only [h, hg]
  have l1 := sub_pos.2 (h.trans_lt h2)
  --> l1 : 0 < S.l i - S.l j
  have l2 : S.l i - S.l j ≤ 1.0011 * 0.999 * (1 - S.l j) := by linarith only [h, hg, he]
  exact le_of_mul_le_mul_left (by
    --> ⊢ (1 - S.l j) * (… + …) ≤ (1 - S.l j) * (0.999 * …)
    linear_combination ((S.l i - S.l j) * (h1 _ a b (by simpa only [S.coef, S.self, mul_one] using hl (S.φ j)) h l0 + 0.00000121 * p2) +
      mul_le_mul_of_nonneg_left l2 (add_nonneg p1 p2)) / 1.0011) l0

#pace
theorem zero (hk : 1 ≤ k) (hM : Mode0 k g K D) (hl : ∀ x, lo * (x ⬝ᵥ x) ≤ x ⬝ᵥ E *ᵥ x) :
    k * (e * (x ⬝ᵥ E *ᵥ x) / (E *ᵥ x ⬝ᵥ E *ᵥ x) - 1) + (ray E y / e - 1) ≤ K * nrm (E *ᵥ x - x) ^ 2 + D * nrm (x - y) ^ 2 := by
  obtain ⟨hK, hD, hM⟩ := hM
  --> hK : 0 ≤ K;  hD : 1 ≤ D;  hM : (D + 1.0011 * (1 - g)) * (1.001 * k * g - 0.9989 * K * (1 - g)) ≤ D
  obtain ⟨-, -, w0, n0, -⟩ := T.pos
  --> w0 : 0 < E *ᵥ x ⬝ᵥ E *ᵥ x;  n0 : 0 < y ⬝ᵥ y
  obtain ⟨e0, e1⟩ := T.near h hg
  --> e0 : 0 < e;  e1 : e ≤ 1 + 1e-5
  have k0 := one_pos.trans_le hk
  --> k0 : 0 < k
  have D0 := one_pos.trans_le hD
  --> D0 : 0 < D
  have t1 : e * (y ⬝ᵥ y) / (E *ᵥ x ⬝ᵥ E *ᵥ x) ≤ 1.001 := (div_le_iff₀ w0).2 (by
    --> ⊢ e * y ⬝ᵥ y ≤ 1.001 * E *ᵥ x ⬝ᵥ E *ᵥ x
    linarith only [mul_le_mul_of_nonneg_right e1 n0.le, abs_le.1 T.n', abs_le.1 T.z, T.n, (sq_nonneg _).trans_eq (nrm_sub_sq x (E *ᵥ x))])
  refine (T.modes h hg 0 (k * (e * (y ⬝ᵥ y) / (E *ᵥ x ⬝ᵥ E *ᵥ x))) (-1) hK D0.le
    ((mul_le_mul_of_nonneg_right (T.le_top h hg) n0.le).trans' (by linarith only [abs_le.1 T.n', T.n])) hl fun l a b _ l1 l2 => ?_).trans_eq'
    (by rw [ray]; /-> ⊢ (0 * (e * x ⬝ᵥ x - x ⬝ᵥ E *ᵥ x) + k * (e * y ⬝ᵥ y / E *ᵥ x ⬝ᵥ E *ᵥ x) * (e * x ⬝ᵥ E *ᵥ x - E *ᵥ x ⬝ᵥ E *ᵥ x) + -1 * (e * y ⬝ᵥ y - y ⬝ᵥ E *ᵥ y)) / (e * y ⬝ᵥ y) = … + (y ⬝ᵥ E *ᵥ y / y ⬝ᵥ y / e - 1) -/ field)
  --> l a b : ℝ;  x✝ : lo ≤ l;  l1 : l ≤ g;  l2 : 0 < 1 - l
  --> ⊢ 1.0011 * (1 - l) * ((0 + k * (e * y ⬝ᵥ y / E *ᵥ x ⬝ᵥ E *ᵥ x) * l - 0.9989 * K * (1 - l)) * a ^ 2 + -1 * b ^ 2) ≤ D * (a - b) ^ 2
  have t0 := div_pos (mul_pos e0 n0) w0
  --> t0 : 0 < e * y ⬝ᵥ y / E *ᵥ x ⬝ᵥ E *ᵥ x
  generalize e * _ / _ = t at t0 t1
  --> t : ℝ;  t0 : 0 < t;  t1 : t ≤ 1.001
  --> ⊢ 1.0011 * (1 - l) * ((0 + k * t * l - 0.9989 * K * (1 - l)) * a ^ 2 + -1 * b ^ 2) ≤ D * (a - b) ^ 2
  obtain l0 | l0 := le_total l 0
  --> l0 : l ≤ 0
  · linear_combination 1.0011 * (1 - l) * (k * t * a ^ 2 * l0 + sq_nonneg b + 0.9989 * (1 - l) * a ^ 2 * hK) + D * sq_nonneg (a - b)
  --> l0 : 0 ≤ l
  have h1 := mode_two (M := -1.0011 * (1 - l)) (B := 1.001 * k * g - 0.9989 * K * (1 - g) - (g - l)) a b (by linarith only [l2, hD] : _ < D)
    (mul_nonneg_of_nonpos_of_nonpos (by linarith only [l2]) (by
      --> ⊢ (D - -1.0011 * (1 - l)) * (1.001 * k * g - 0.9989 * K * (1 - g) - (g - l)) - D ≤ 0
      generalize 1.001 * k * g - _ = B at hM
      --> B : ℝ;  hM : (D + 1.0011 * (1 - g)) * B ≤ D  ⊢ (D - -1.0011 * (1 - l)) * (B - (g - l)) - D ≤ 0
      nlinarith only [hM, l1, hg, hD, show B ≤ 1 by nlinarith only [hM, hg, hD]]))
  --> h1 : -1.0011 * (1 - l) * (b ^ 2 - (1.001 * k * g - 0.9989 * K * (1 - g) - (g - l)) * a ^ 2) ≤ D * (a - b) ^ 2
  rw [← sub_nonneg] at l1
  --> l1 : 0 ≤ g - l
  linear_combination h1 + 1.0011 * (1 - l) * a ^ 2 * (k * l * t1 + (g - l) * (hk + 0.001 * k0.le + 0.9989 * hK))

#pace
theorem one (hk : 1 ≤ k) (hM : Mode1 k lo K D) (h0 : lo ≤ 0.8) (hl : ∀ x, -lo * (x ⬝ᵥ x) ≤ x ⬝ᵥ E *ᵥ x) :
    k * (E *ᵥ x ⬝ᵥ E *ᵥ x / (e * e * (x ⬝ᵥ x)) - 1) + (e / ray E y - 1) ≤ K * nrm (E *ᵥ x - x) ^ 2 + D * nrm (x - y) ^ 2 := by
  obtain ⟨hK, hD, K1, hM⟩ := hM
  --> hK : 0 ≤ K;  hD : 2 ≤ D;  K1 : K ≤ 1
  --> hM : D ≤ (D - 1.0011 * (1 + lo)) * (0.9998 * k * (1 - lo) + 0.9989 * K * (1 + lo))
  obtain ⟨n0, -, -, n1, z0⟩ := T.pos
  --> n0 : 0 < x ⬝ᵥ x;  n1 : 0 < y ⬝ᵥ y;  z0 : 0 < y ⬝ᵥ E *ᵥ y
  obtain ⟨e0, e1⟩ := T.near h hg
  --> e0 : 0 < e;  e1 : e ≤ 1 + 1e-5
  have k0 := one_pos.trans_le hk
  --> k0 : 0 < k
  have t1 : 0.9999 ≤ y ⬝ᵥ E *ᵥ y / (e * e * (x ⬝ᵥ x)) := (le_div_iff₀ (by positivity)).2 (by
    --> ⊢ 0.9999 * (e * e * x ⬝ᵥ x) ≤ y ⬝ᵥ E *ᵥ y
    linarith only [mul_le_mul_of_nonneg_right (mul_self_le_mul_self e0.le e1) n0.le, abs_le.1 T.z', T.n])
  generalize ht : y ⬝ᵥ _ / _ = t at t1
  --> t : ℝ;  ht : y ⬝ᵥ E *ᵥ y / (e * e * x ⬝ᵥ x) = t;  t1 : 0.9999 ≤ t
  refine (T.modes (N := y ⬝ᵥ E *ᵥ y) h hg (-k * t * e) (-k * t) 1 hK (zero_le_two.trans hD) (by linarith only [abs_le.1 T.z', T.n]) hl
    fun l a b l0 _ l2 => ?_).trans_eq' (by rw [ray, ← ht]; /-> ⊢ (-k * (y ⬝ᵥ E *ᵥ y / (e * e * x ⬝ᵥ x)) * e * (e * x ⬝ᵥ x - x ⬝ᵥ E *ᵥ x) + -k * (y ⬝ᵥ E *ᵥ y / (e * e * x ⬝ᵥ x)) * (e * x ⬝ᵥ E *ᵥ x - E *ᵥ x ⬝ᵥ E *ᵥ x) + 1 * (e * y ⬝ᵥ y - y ⬝ᵥ E *ᵥ y)) / y ⬝ᵥ E *ᵥ y = … + (e / (y ⬝ᵥ E *ᵥ y / y ⬝ᵥ y) - 1) -/ field)
  --> l a b : ℝ;  l0 : -lo ≤ l;  x✝ : l ≤ g;  l2 : 0 < 1 - l
  --> ⊢ 1.0011 * (1 - l) * ((-k * t * e + -k * t * l - 0.9989 * K * (1 - l)) * a ^ 2 + 1 * b ^ 2) ≤ D * (a - b) ^ 2
  have := sub_nonneg.2 (h0.trans (by norm_num : _ ≤ (1 : ℝ)))
  --> this : 0 ≤ 1 - lo
  have : 0 ≤ 1 + lo := by linarith only [l0, l2]
  have h1 := mode_two (M := 1.0011 * (1 - l)) (B := 0.9998 * k * (1 - lo) + 0.9989 * K * (1 + lo)) a b (by linarith only [l0, h0, hD] : _ < D)
    (by linear_combination 1.0011 * (1 - l) * (hM + 1.0011 * (0.9998 * k * (1 - lo) + 0.9989 * K * (1 + lo)) * l0))
  --> h1 : 1.0011 * (1 - l) * (b ^ 2 - (0.9998 * k * (1 - lo) + 0.9989 * K * (1 + lo)) * a ^ 2) ≤ D * (a - b) ^ 2
  have h2 : 0.9998 * (1 + l) ≤ t * (e + l) := by nlinarith only [t1, l0, h0, T.le_top h hg]
  rw [neg_le_iff_add_nonneg] at l0
  --> l0 : 0 ≤ l + lo
  linear_combination h1 + 1.0011 * (1 - l) * a ^ 2 * (k * h2 + (l + lo) * (0.9989 * K1.trans hk + 0.0009 * k0.le))

#pace
theorem two (hM : Mode2 g lo K D) (hl : ∀ x, -o * (x ⬝ᵥ x) ≤ x ⬝ᵥ E *ᵥ x) (ho : o < lo) :
    e * (y ⬝ᵥ y) / (y ⬝ᵥ E *ᵥ y) - 1 ≤ K * nrm (E *ᵥ x - x) ^ 2 + D * nrm (x - y) ^ 2 := by
  obtain ⟨hK, hD, h1, h2⟩ := hM
  --> hK : 0 ≤ K;  hD : 0 < D;  h1 : D ≤ (D - 1.0011 * (1 - g)) * (0.9989 * K * (1 - g))
  --> h2 : D ≤ (D - 1.0011 * (1 + lo)) * (0.9989 * K * (1 + lo))
  have z0 := T.pos.2.2.2.2
  --> z0 : 0 < y ⬝ᵥ E *ᵥ y
  refine (T.modes (N := y ⬝ᵥ E *ᵥ y) h hg 0 0 1 hK hD.le (by linarith only [abs_le.1 T.z', T.n]) hl
    fun l a b l0 l1 l2 => ?_).trans_eq' (by field)
  --> l a b : ℝ;  l0 : -o ≤ l;  l1 : l ≤ g;  l2 : 0 < 1 - l
  --> ⊢ 1.0011 * (1 - l) * ((0 + 0 * l - 0.9989 * K * (1 - l)) * a ^ 2 + 1 * b ^ 2) ≤ D * (a - b) ^ 2
  replace l0 : 0 < lo + l := by linarith only [l0, ho]
  have l3 : 0 < 1 + lo := by linarith only [l0, l2]
  have l4 := pos_of_mul_pos_left (hD.trans_le h2) (by positivity)
  --> l4 : 0 < D - 1.0011 * (1 + lo)
  rw [← sub_nonneg] at l1
  --> l1 : 0 ≤ g - l
  linear_combination mode_two (M := 1.0011 * (1 - l)) (B := 0.9989 * K * (1 - l)) a b (by linarith only [l0, l4] : _ < D)
    (mul_nonneg (by positivity) (le_of_mul_le_mul_left (by
      --> ⊢ (lo + l + (g - l)) * 0 ≤ (lo + l + (g - l)) * ((D - 1.0011 * (1 - l)) * (0.9989 * K * (1 - l)) - D)
      linear_combination (lo + l) * h1 + (g - l) * h2 + 0.99999879 * (lo + l) * (g - l) * (lo + l + (g - l)) * hK) (add_pos_of_pos_of_nonneg l0 l1)))

#pace
/-- The top eigenvector uses up most of the spike. -/
theorem overlap (ho : 0 ≤ o) (hε : 0 ≤ ε) (hr : e * (y ⬝ᵥ y) - y ⬝ᵥ E *ᵥ y ≤ 0.29 * ε ^ 2) (hov : o * nrm y + ε ≤ y b) :
    (∀ n, o ^ 2 * e ^ (2 * n) ≤ Pi.single b 1 ⬝ᵥ (E ^ (2 * n)) *ᵥ Pi.single b 1) ∧
      ∀ g, 0 ≤ g → Spike E b g → ∀ x, -(g + 2 * (1 - o ^ 2)) * (x ⬝ᵥ x) ≤ x ⬝ᵥ E *ᵥ x := by
  have he := T.le_top h hg
  --> he : 1 - 12e-8 ≤ e
  obtain ⟨S, i, rfl, -, h⟩ := h
  --> S : Eig E;  i : ι;  hr : S.l i * y ⬝ᵥ y - y ⬝ᵥ E *ᵥ y ≤ 0.29 * ε ^ 2;  he : 1 - 12e-8 ≤ S.l i
  --> h : ∀ (j : ι), j ≠ i → S.l j ≤ g  ⊢ (∀ (n : ℕ), o ^ 2 * S.l i ^ (2 * n) ≤ …) ∧ …
  have h1 : nrm (y - (S.φ i ⬝ᵥ y) • S.φ i) ≤ ε := by
    refine Real.sqrt_le_iff.2 ⟨hε, le_of_mul_le_mul_left (hr.trans' ?_) (by norm_num)⟩
    --> ⊢ 0.29 * (y - (S.φ i ⬝ᵥ y) • S.φ i) ⬝ᵥ (y - (S.φ i ⬝ᵥ y) • S.φ i) ≤ S.l i * y ⬝ᵥ y - y ⬝ᵥ E *ᵥ y
    rw [S.dot (y - _), S.dot y, S.dot y, mul_sum, mul_sum, ← sum_sub_distrib]
    --> ⊢ ∑ i_1, 0.29 * (S.φ i_1 ⬝ᵥ (y - (S.φ i ⬝ᵥ y) • S.φ i) * S.φ i_1 ⬝ᵥ (y - (S.φ i ⬝ᵥ y) • S.φ i)) ≤ ∑ x, (S.l i * (S.φ x ⬝ᵥ y * S.φ x ⬝ᵥ y) - S.φ x ⬝ᵥ y * S.φ x ⬝ᵥ E *ᵥ y)
    refine sum_le_sum fun j _ => ?_
    --> j : ι;  x✝ : j ∈ univ
    --> ⊢ 0.29 * (S.φ j ⬝ᵥ (y - (S.φ i ⬝ᵥ y) • S.φ i) * S.φ j ⬝ᵥ (y - (S.φ i ⬝ᵥ y) • S.φ i)) ≤ S.l i * (S.φ j ⬝ᵥ y * S.φ j ⬝ᵥ y) - S.φ j ⬝ᵥ y * S.φ j ⬝ᵥ E *ᵥ y
    simp only [dotProduct_sub, dotProduct_smul, S.orth, S.coef, smul_eq_mul]
    --> ⊢ 0.29 * ((S.φ j ⬝ᵥ y - S.φ i ⬝ᵥ y * if j = i then 1 else 0) * (S.φ j ⬝ᵥ y - S.φ i ⬝ᵥ y * if j = i then 1 else 0)) ≤ S.l i * (S.φ j ⬝ᵥ y * S.φ j ⬝ᵥ y) - S.φ j ⬝ᵥ y * (S.l j * S.φ j ⬝ᵥ y)
    split_ifs with e
    --> e : j = i  ⊢ 0.29 * ((S.φ j ⬝ᵥ y - S.φ i ⬝ᵥ y * 1) * (S.φ j ⬝ᵥ y - S.φ i ⬝ᵥ y * 1)) ≤ …
    · exact le_of_eq (by rw [e]; /-> ⊢ 0.29 * ((S.φ i ⬝ᵥ y - S.φ i ⬝ᵥ y * 1) * (S.φ i ⬝ᵥ y - S.φ i ⬝ᵥ y * 1)) = S.l i * (S.φ i ⬝ᵥ y * S.φ i ⬝ᵥ y) - S.φ i ⬝ᵥ y * (S.l i * S.φ i ⬝ᵥ y) -/ ring)
    --> e : ¬j = i  ⊢ 0.29 * ((S.φ j ⬝ᵥ y - S.φ i ⬝ᵥ y * 0) * (S.φ j ⬝ᵥ y - S.φ i ⬝ᵥ y * 0)) ≤ …
    · linear_combination (S.φ j ⬝ᵥ y) ^ 2 * (by linarith only [h j e, hg, he] : 0.29 ≤ S.l i - S.l j)
  have h2 := dot_le (y - (S.φ i ⬝ᵥ y) • S.φ i) (Pi.single b 1)
  --> h2 : (y - (S.φ i ⬝ᵥ y) • S.φ i) ⬝ᵥ Pi.single b 1 ≤ nrm (y - (S.φ i ⬝ᵥ y) • S.φ i) * nrm (Pi.single b 1)
  have h3 := (le_abs_self _).trans ((abs_mul _ _).trans_le (mul_le_mul_of_nonneg_right (abs_dot_le (S.φ i) y) (abs_nonneg (S.φ i b))))
  --> h3 : S.φ i ⬝ᵥ y * S.φ i b ≤ nrm (S.φ i) * nrm y * |S.φ i b|
  have h4 := S.dot (Pi.single b 1) (Pi.single b 1)
  --> h4 : Pi.single b 1 ⬝ᵥ Pi.single b 1 = ∑ i, S.φ i ⬝ᵥ Pi.single b 1 * S.φ i ⬝ᵥ Pi.single b 1
  simp [nrm.eq_1 (Pi.single b 1), nrm.eq_1 (S.φ i), S.self, ← sq] at h2 h3 h4
  --> h2 : y b ≤ nrm (y - (S.φ i ⬝ᵥ y) • S.φ i) + S.φ i ⬝ᵥ y * S.φ i b
  --> h3 : S.φ i ⬝ᵥ y * S.φ i b ≤ nrm y * |S.φ i b|;  h4 : 1 = ∑ x, S.φ x b ^ 2
  replace h1 : o ^ 2 ≤ S.φ i b ^ 2 := sq_abs (S.φ i b) ▸ pow_le_pow_left₀ ho
    (le_of_mul_le_mul_left (a := nrm y) (by linarith only [h1, h2, h3, hov]) (Real.sqrt_pos.2 T.pos.2.2.2.1)) 2
  have ev (n j) := (even_two_mul n).pow_nonneg (S.l j)
  --> ev : ∀ (n : ℕ) (j : ι), 0 ≤ S.l j ^ (2 * n)
  refine ⟨fun n => le_trans (mul_le_mul_of_nonneg_right (by rwa [dotProduct_single_one]) (ev n i)) (S.le_mom (ev n) i _), fun g g0 hS x => ?_⟩
  --> T : Tuned E x✝ y;  hg : g✝ ≤ 0.7;  h : ∀ (j : ι), j ≠ i → S.l j ≤ g✝;  g0 : 0 ≤ g;  hS : Spike E b g
  rw [S.dot x, S.dot x, mul_sum]
  --> ⊢ ∑ i, -(g + 2 * (1 - o ^ 2)) * (S.φ i ⬝ᵥ x * S.φ i ⬝ᵥ x) ≤ ∑ i, S.φ i ⬝ᵥ x * S.φ i ⬝ᵥ E *ᵥ x
  refine sum_le_sum fun j _ => ?_
  --> T : Tuned E x✝¹ y;  j : ι;  x✝ : j ∈ univ
  --> ⊢ -(g + 2 * (1 - o ^ 2)) * (S.φ j ⬝ᵥ x * S.φ j ⬝ᵥ x) ≤ S.φ j ⬝ᵥ x * S.φ j ⬝ᵥ E *ᵥ x
  rw [S.coef, mul_left_comm _ (S.l j)]
  --> ⊢ -(g + 2 * (1 - o ^ 2)) * (S.φ j ⬝ᵥ x * S.φ j ⬝ᵥ x) ≤ S.l j * (S.φ j ⬝ᵥ x * S.φ j ⬝ᵥ x)
  have p (j) (_ : j ∈ univ) := sq_nonneg (S.φ j b)
  --> p : ∀ j ∈ univ, 0 ≤ S.φ j b ^ 2
  refine mul_le_mul_of_nonneg_right (if e : j = i then ?_ else ?_) (mul_self_nonneg _)
  --> e : j = i  ⊢ -(g + 2 * (1 - o ^ 2)) ≤ S.l j
  · linarith only [congrArg S.l e, he, g0, h1, h4, single_le_sum p (mem_univ i)]
  --> e : ¬j = i  ⊢ -(g + 2 * (1 - o ^ 2)) ≤ S.l j
  have := hS (S.φ j)
  --> this : |S.φ j ⬝ᵥ E *ᵥ S.φ j| ≤ g * S.φ j ⬝ᵥ S.φ j + 2 * S.φ j b ^ 2
  rw [S.coef, S.self, abs_le] at this
  --> this : -(g * 1 + 2 * S.φ j b ^ 2) ≤ S.l j * 1 ∧ S.l j * 1 ≤ g * 1 + 2 * S.φ j b ^ 2
  linarith only [this, h1, h4, add_le_sum p (mem_univ j) (mem_univ i) e]

end Tuned

variable {C V : Type} [Fintype C] [DecidableEq C] [Fintype V] [DecidableEq V] {M : Model C} {Q : Matrix C C ℝ} {A : C → Matrix V V ℝ}
  {vac : V} {f θ p g₂ Y K₀ K₁ K₂ D₀ D₁ D₂ : ℝ}

#pace
theorem IsTop.le {e' g'} (h : IsTop E e g) (h' : IsTop E e' g') : e ≤ e' := by
  obtain ⟨S, i, rfl, -⟩ := h
  --> S : Eig E;  i : ι  ⊢ S.l i ≤ e'
  simpa only [S.coef, S.self, mul_one] using h'.rayleigh (S.φ i)

#pace
theorem IsTop.neg_le (h : IsTop (pair A A) e g) (he : 0 < e) (x) : -e * (x ⬝ᵥ x) ≤ x ⬝ᵥ pair A A *ᵥ x :=
  (h.pair_abs_le he.le).elim fun S hS => neg_mul e _ ▸ (abs_le.1 ((S.opLe he.le hS).form_le x)).1

#pace
theorem Spikes.crude (h : Spikes M Q A vac f θ p g g₂) (p0 : 0.85 ≤ 0.9999 * p) (hg : Ranges o g g₂) :
    Spike (pair (grow M.w Q A) (grow M.w Q A)) ((M.g, vac), M.g, vac) 0.7 := by
  obtain ⟨-, -, g0, g1, g2⟩ := hg
  --> g0 : 0 ≤ g;  g1 : g ≤ 0.5;  g2 : g₂ ≤ 0.7
  exact h.two _ g2 (by grw [show Real.exp f ≤ 1.18 by nlinarith only [h.p_le, p0], g1]; /-> ⊢ 1.18 ^ 2 * 0.5 ≤ 0.7 -/ norm_num)

#pace
theorem tens_single (a : ι) (b : V) : tens (Pi.single a 1) (Pi.single b 1) = Pi.single (a, b) 1 := by
  ext
  --> x✝ : ι × V  ⊢ tens (Pi.single a 1) (Pi.single b 1) x✝ = Pi.single (a, b) 1 x✝
  simp only [tens, Pi.single_apply, Prod.ext_iff, ite_and, boole_mul]

#pace
theorem Spikes.vectors (h : Spikes M Q A vac f θ p g g₂) (p0 : 0.85 ≤ 0.9999 * p) (hg : Ranges o g g₂) (ε0 : 0 ≤ ε) (ε1 : ε ^ 2 ≤ 1e-8)
    {E₀ E₁ E₂ x₀ y₀ x₁ y₁ x₂ y₂} (e0 : pair A A = E₀) (e1 : pair (grow M.w Q A) A = E₁) (e2 : pair (grow M.w Q A) (grow M.w Q A) = E₂)
    (i : x₀ ⬝ᵥ E₀ *ᵥ x₀ = x₁ ⬝ᵥ x₁ ∧ E₀ *ᵥ x₀ ⬝ᵥ E₀ *ᵥ x₀ = x₂ ⬝ᵥ x₂ ∧ E₁ *ᵥ x₁ ⬝ᵥ E₁ *ᵥ x₁ = x₂ ⬝ᵥ E₂ *ᵥ x₂)
    (cs : x₁ ((M.g, vac), vac) ^ 2 ≤ x₂ ((M.g, vac), M.g, vac) * nrm x₀) (n : 0.9998 ≤ y₀ ⬝ᵥ y₀ ∧ y₀ ⬝ᵥ y₀ ≤ 1.2) (d0 : nrm (x₀ - y₀) ≤ ε ^ 2) (d1 : nrm (x₁ - y₁) ≤ ε ^ 2) (d2 : nrm (y₂ - x₂) ≤ ε ^ 2)
    (r0 : |ray E₀ y₀ - 1| ≤ ε ^ 2) (r1 : |ray E₁ y₁ - 1| ≤ ε ^ 2) (r2 : nrm (E₂ *ᵥ y₂ - y₂) ≤ ε ^ 2)
    {w} (d3 : nrm (w - y₁) ≤ ε ^ 2) (hw : y₂ ⬝ᵥ y₂ - 2 * (w ⬝ᵥ w) + x₀ ⬝ᵥ x₀ ≤ (1.1 * ε) ^ 2)
    (hov : o * nrm y₁ + 35 * ε ≤ y₁ ((M.g, vac), vac)) : OpLe E₂ 1.001 ∧ ∀ {Y k K₀ D₀ K₁ D₁ K₂ D₂}, Modes θ p g g₂ o Y k K₀ D₀ K₁ D₁ K₂ D₂ →
    f ≤ Real.log (ray E₁ y₁) - Real.log (ray E₀ y₀) + (K₀ * nrm (E₀ *ᵥ x₀ - x₀) ^ 2 + D₀ * nrm (x₀ - y₀) ^ 2 +
      (K₁ * nrm (E₁ *ᵥ x₁ - x₁) ^ 2 + D₁ * nrm (x₁ - y₁) ^ 2) + k * (K₂ * nrm (E₂ *ᵥ y₂ - y₂) ^ 2 + D₂ * nrm (y₂ - x₂) ^ 2)) := by
  have ⟨o0, o1, g0, g1, g3⟩ := hg
  --> o0 : 0 ≤ o;  o1 : 0.99 ≤ o ^ 2;  g0 : 0 ≤ g;  g1 : g ≤ 0.5;  g3 : g₂ ≤ 0.7
  have g2 := le_refl (0.7 : ℝ)
  --> g2 : 0.7 ≤ 0.7
  have hB := h.symm.grow M.w Q
  --> hB : Symm (grow M.w Q A)
  have s0 := e0 ▸ And.intro h.zero (h.symm.pair h.symm)
  --> s0 : Spike E₀ (vac, vac) g ∧ E₀ᵀ = E₀
  have s1 := e1 ▸ And.intro ((h.one 1.18 (by norm_num) (by nlinarith only [h.p_le, p0])).mono (e := 0.7) (by linarith only [g1])) (hB.pair h.symm)
  --> s1 : Spike E₁ ((M.g, vac), vac) 0.7 ∧ E₁ᵀ = E₁
  have s2 := e2 ▸ And.intro (h.crude p0 hg) (hB.pair hB)
  --> s2 : Spike E₂ ((M.g, vac), M.g, vac) 0.7 ∧ E₂ᵀ = E₂
  replace g1 : g ≤ 0.7 := g1.trans (by norm_num)
  have ε2 : ε ^ 2 ≤ 1e-4 := ε1.trans (by norm_num)
  have ε3 := sq_nonneg ε
  --> ε3 : 0 ≤ ε ^ 2
  have Z {n n' z z'} (h : |n - n'| ≤ 2.5 * ε ^ 2 ∧ |z - z'| ≤ 2.5 * (2.7 * ε ^ 2)) (h' : |z' - n'| ≤ ε ^ 2 * 1.3) : |z - n| ≤ 11 * ε ^ 2 := by
    linear_combination abs_sub_le z z' n + abs_sub_le z' n' n + abs_sub_comm n' n + h.1 + h.2 + h' + 0.45 * ε3
  have N {n n' c : ℝ} (h : |n - n'| ≤ c * ε ^ 2) (hc : c ≤ 11 := by norm_num) : |n - n'| ≤ 1.1e-7 := by linear_combination h + ε ^ 2 * hc + 11 * ε1
  have a := (s0.1.mono g1).close s0.2 d0 ε2 (.inr (by linear_combination n.2))
  --> a : |x₀ ⬝ᵥ x₀ - y₀ ⬝ᵥ y₀| ≤ 2.5 * ε ^ 2 ∧ |x₀ ⬝ᵥ E₀ *ᵥ x₀ - y₀ ⬝ᵥ E₀ *ᵥ y₀| ≤ 2.5 * (2.7 * ε ^ 2)
  have z0 := Z a (form_of_ray r0 (by linear_combination n.1) (by linear_combination n.2))
  --> z0 : |x₀ ⬝ᵥ E₀ *ᵥ x₀ - x₀ ⬝ᵥ x₀| ≤ 11 * ε ^ 2
  have n0 := abs_le.1 (N a.1)
  --> n0 : -11e-8 ≤ x₀ ⬝ᵥ x₀ - y₀ ⬝ᵥ y₀ ∧ x₀ ⬝ᵥ x₀ - y₀ ⬝ᵥ y₀ ≤ 11e-8
  have n1 := abs_le.1 (N z0)
  --> n1 : -11e-8 ≤ x₀ ⬝ᵥ E₀ *ᵥ x₀ - x₀ ⬝ᵥ x₀ ∧ x₀ ⬝ᵥ E₀ *ᵥ x₀ - x₀ ⬝ᵥ x₀ ≤ 11e-8
  have b := s1.1.close s1.2 d1 ε2 (.inl (by linear_combination n.2 + n0.2 + n1.2 - i.1))
  --> b : |x₁ ⬝ᵥ x₁ - y₁ ⬝ᵥ y₁| ≤ 2.5 * ε ^ 2 ∧ |x₁ ⬝ᵥ E₁ *ᵥ x₁ - y₁ ⬝ᵥ E₁ *ᵥ y₁| ≤ 2.5 * (2.7 * ε ^ 2)
  have n2 := abs_le.1 (N b.1)
  --> n2 : -11e-8 ≤ x₁ ⬝ᵥ x₁ - y₁ ⬝ᵥ y₁ ∧ x₁ ⬝ᵥ x₁ - y₁ ⬝ᵥ y₁ ≤ 11e-8
  have n3 : y₁ ⬝ᵥ y₁ ≤ 1.3 := by linear_combination n.2 + n0.2 + n1.2 - i.1 + n2.1
  replace r1 := form_of_ray r1 (by linear_combination n.1 + n0.1 + n1.1 + i.1 + n2.2) n3
  --> r1 : |y₁ ⬝ᵥ E₁ *ᵥ y₁ - y₁ ⬝ᵥ y₁| ≤ ε ^ 2 * 1.3
  have z1 := Z b r1
  --> z1 : |x₁ ⬝ᵥ E₁ *ᵥ x₁ - x₁ ⬝ᵥ x₁| ≤ 11 * ε ^ 2
  replace hw : y₂ ⬝ᵥ y₂ + x₀ ⬝ᵥ x₀ ≤ 2 * (x₀ ⬝ᵥ E₀ *ᵥ x₀) + 11.21 * ε ^ 2 := by
    linear_combination hw + 2 * (le_of_abs_le (dot_close d3 ε2 (.inr (by linear_combination n3))) + (abs_le.1 b.1).1 - i.1)
  replace n2 : y₂ ⬝ᵥ y₂ ≤ 1.4 := by linear_combination hw + n.2 + n0.2 + 2 * n1.2 + 11.21 * ε1
  have c := (s2.1.mono g2).close s2.2 d2 ε2 (.inl n2)
  --> c : |y₂ ⬝ᵥ y₂ - x₂ ⬝ᵥ x₂| ≤ 2.5 * ε ^ 2 ∧ |y₂ ⬝ᵥ E₂ *ᵥ y₂ - x₂ ⬝ᵥ E₂ *ᵥ x₂| ≤ 2.5 * (2.7 * ε ^ 2)
  have r3 := (abs_dot_le _ y₂).trans (mul_le_mul (d := 1.3) r2 (Real.sqrt_le_iff.2 ⟨by norm_num, by linear_combination n2⟩) (nrm_nonneg _) ε3)
  --> r3 : |(E₂ *ᵥ y₂ - y₂) ⬝ᵥ y₂| ≤ ε ^ 2 * 1.3
  rw [dotProduct_comm, dotProduct_sub] at r3
  --> r3 : |y₂ ⬝ᵥ E₂ *ᵥ y₂ - y₂ ⬝ᵥ y₂| ≤ ε ^ 2 * 1.3
  have z2 := Z (c.imp (abs_sub_comm ..).trans_le (abs_sub_comm ..).trans_le) r3
  --> z2 : |x₂ ⬝ᵥ E₂ *ᵥ x₂ - x₂ ⬝ᵥ x₂| ≤ 11 * ε ^ 2
  have v0 := nrm_sub_sq x₀ (E₀ *ᵥ x₀)
  --> v0 : nrm (E₀ *ᵥ x₀ - x₀) ^ 2 = E₀ *ᵥ x₀ ⬝ᵥ E₀ *ᵥ x₀ - 2 * x₀ ⬝ᵥ E₀ *ᵥ x₀ + x₀ ⬝ᵥ x₀
  have v1 := nrm_sub_sq x₁ (E₁ *ᵥ x₁)
  --> v1 : nrm (E₁ *ᵥ x₁ - x₁) ^ 2 = E₁ *ᵥ x₁ ⬝ᵥ E₁ *ᵥ x₁ - 2 * x₁ ⬝ᵥ E₁ *ᵥ x₁ + x₁ ⬝ᵥ x₁
  have R0 : nrm (E₀ *ᵥ x₀ - x₀) ^ 2 ≤ 13.71 * ε ^ 2 := by linear_combination v0 + hw + (abs_le.1 c.1).1 + i.2.1
  have R1 : nrm (E₁ *ᵥ x₁ - x₁) ^ 2 ≤ 57.71 * ε ^ 2 := by
    linear_combination v1 + R0 - v0 + i.1 - i.2.1 + i.2.2 + le_of_abs_le z2 + le_of_abs_le z0 + 2 * (abs_le.1 z1).1
  replace r2 := pow_le_pow_left₀ (nrm_nonneg _) (r2.trans ε1) 2
  --> r2 : nrm (E₂ *ᵥ y₂ - y₂) ^ 2 ≤ 1e-8 ^ 2
  have T {ι} [Fintype ι] {E : Matrix ι ι ℝ} {x y} (h : _ ≤ 2.5 * _ ∧ _ ≤ 2.5 * (2.7 * _)) (z n r) : Tuned E x y := ⟨n, z, r,
    (N ((abs_sub_comm ..).trans_le h.1)).trans (by norm_num), (abs_sub_le ..).trans ((add_le_add (N ((abs_sub_comm ..).trans_le (h.2.trans (mul_assoc ..).ge))) z).trans (by norm_num))⟩
  have T0 := T a (N z0) (by linear_combination n.1 + n0.1) (by linear_combination R0 + 13.71 * ε1)
  --> T0 : Tuned E₀ x₀ y₀
  have T1 := T b (N z1) (by linear_combination n.1 + n0.1 + n1.1 + i.1) (by linear_combination R1 + 57.71 * ε1)
  --> T1 : Tuned E₁ x₁ y₁
  have T2 := T c (N (r3.trans_eq (mul_comm ..))) (by linear_combination n.1 + n0.1 + 2 * n1.1 + (sq_nonneg _).trans_eq v0 + i.2.1 + (abs_le.1 (N c.1)).1)
    (by linear_combination r2)
  --> T2 : Tuned E₂ y₂ x₂
  obtain ⟨e₀, t0⟩ := T0.top s0.1 s0.2 g1
  --> e₀ : ℝ;  t0 : IsTop E₀ e₀ g
  obtain ⟨e₁, t1⟩ := T1.top s1.1 s1.2 le_rfl
  --> e₁ : ℝ;  t1 : IsTop E₁ e₁ 0.7
  obtain ⟨e₂, t2⟩ := T2.top s2.1 s2.2 g2
  --> e₂ : ℝ;  t2 : IsTop E₂ e₂ 0.7
  obtain ⟨p0, u0⟩ := T0.near t0 g1
  --> p0 : 0 < e₀;  u0 : e₀ ≤ 1 + 1e-5
  obtain ⟨p1, u1⟩ := T1.near t1 le_rfl
  --> p1 : 0 < e₁;  u1 : e₁ ≤ 1 + 1e-5
  obtain ⟨p2, u2⟩ := T2.near t2 g2
  --> p2 : 0 < e₂;  u2 : e₂ ≤ 1 + 1e-5
  refine ⟨by subst e2; exact (t2.pair_abs_le p2.le).elim fun S hS => (S.opLe p2.le hS).mono (u2.trans (by norm_num)), ?_⟩
  --> ⊢ ∀ {Y k K₀ D₀ K₁ D₁ K₂ D₂ : ℝ}, Modes θ p g g₂ o Y k K₀ D₀ K₁ D₁ K₂ D₂ → f ≤ Real.log (ray E₁ y₁) - Real.log (ray E₀ y₀) + (K₀ * nrm (E₀ *ᵥ x₀ - x₀) ^ 2 + D₀ * nrm (x₀ - y₀) ^ 2 + (K₁ * nrm (E₁ *ᵥ x₁ - x₁) ^ 2 + D₁ * nrm (x₁ - y₁) ^ 2) + k * (K₂ * nrm (E₂ *ᵥ y₂ - y₂) ^ 2 + D₂ * nrm (y₂ - x₂) ^ 2))
  rintro Y k K₀ D₀ K₁ D₁ K₂ D₂ ⟨hk, k9, m0, m1, m2⟩
  --> Y k K₀ D₀ K₁ D₁ K₂ D₂ : ℝ;  hk : Exponent θ (0.9999 * p) (o ^ 2) Y k;  k9 : k ≤ 9
  --> m0 : Mode0 k g K₀ D₀;  m1 : Mode1 k (1.0001 * g + 2 * (1 - o ^ 2)) K₁ D₁
  --> m2 : Mode2 g₂ (g₂ + 5e-2) K₂ D₂
  have k1 := hk.2.2.2.2.2.1
  --> k1 : 1 ≤ k
  replace u2 := T2.top_le (δ := 1e-7) t2 g2 (by norm_num) (by linear_combination r2 - nrm_sub_sq y₂ (E₂ *ᵥ y₂) + 0.3 * le_of_abs_le r3 + 0.39 * ε1)
  --> u2 : e₂ ≤ 1 + 1e-7
  have n4 := (abs_le.1 (N c.1)).1
  --> n4 : -11e-8 ≤ y₂ ⬝ᵥ y₂ - x₂ ⬝ᵥ x₂
  replace cs := cs.trans' (pow_le_pow_left₀ (mul_nonneg o0 (nrm_nonneg y₁)) (by
    --> ⊢ o * nrm y₁ ≤ x₁ ((M.g, vac), vac)
    nlinarith only [hov, ε0, ε1, show _ ≤ x₁ _ - y₁ _ from (abs_le.1 ((abs_le_nrm _ ((M.g, vac), vac)).trans d1)).1, show ε ≤ 1 by nlinarith only [ε1]]) 2)
  --> cs : (o * nrm y₁) ^ 2 ≤ x₂ ((M.g, vac), M.g, vac) * nrm x₀
  grw [mul_pow, ← o1, nrm_sq] at cs
  --> cs : 0.99 * y₁ ⬝ᵥ y₁ ≤ x₂ ((M.g, vac), M.g, vac) * nrm x₀
  replace cs := (T2.overlap (b := ((M.g, vac), M.g, vac)) (o := 0.988) (ε := 1e-3) t2 g2 (by norm_num) (by norm_num)
    (by linarith only [mul_le_mul_of_nonneg_right u2 (dot_self_nonneg x₂), n2, n4, abs_le.1 (N z2)]) (le_of_mul_le_mul_right (a := nrm x₀)
    (by linarith only [cs, sq_nonneg (nrm x₂ - nrm x₀), sq_nonneg (1 - nrm x₀), nrm_sq x₀, nrm_sq x₂, hw, ε1, n, n0, n1, n4, i.1, abs_le.1 (N b.1)])
    (Real.sqrt_pos.2 T0.pos.1))).2
  --> cs : ∀ (g : ℝ), 0 ≤ g → Spike E₂ ((M.g, vac), M.g, vac) g → ∀ (x : (C × V) × C × V → ℝ), -(g + 2 * (1 - 0.988 ^ 2)) * x ⬝ᵥ x ≤ x ⬝ᵥ E₂ *ᵥ x
  obtain ⟨ov, neg⟩ := T1.overlap t1 le_rfl o0 (by positivity) (by
    --> ⊢ e₁ * y₁ ⬝ᵥ y₁ - y₁ ⬝ᵥ E₁ *ᵥ y₁ ≤ 0.29 * (35 * ε) ^ 2
    linear_combination mul_le_mul_of_nonneg_right (T1.top_le (δ := 250 * ε ^ 2) t1 le_rfl (by positivity)
      (by linear_combination R1 - v1 + 0.3 * le_of_abs_le z1 + 11.49 * ε3)) (dot_self_nonneg y₁) + 250 * ε ^ 2 * n3 + (abs_le.1 r1).1 + 28.95 * ε3) hov
  --> ov : ∀ (n : ℕ), o ^ 2 * e₁ ^ (2 * n) ≤ Pi.single ((M.g, vac), vac) 1 ⬝ᵥ E₁ ^ (2 * n) *ᵥ Pi.single ((M.g, vac), vac) 1
  --> neg : ∀ (g : ℝ), 0 ≤ g → Spike E₁ ((M.g, vac), vac) g → ∀ (x : (C × V) × V → ℝ), -(g + 2 * (1 - o ^ 2)) * x ⬝ᵥ x ≤ x ⬝ᵥ E₁ *ᵥ x
  have L {x} := Real.log_le_sub_one_of_pos (x := x)
  --> L : ∀ {x : ℝ}, 0 < x → Real.log x ≤ x - 1
  have l {x : ℝ} (h : 1 - 1.2e-7 ≤ x) : -1.3e-7 ≤ Real.log x :=
    le_trans (by norm_num) ((Real.one_sub_inv_le_log_of_pos (by norm_num)).trans (Real.log_le_log (by norm_num) h))
  have l1 := T1.le_top t1 le_rfl
  --> l1 : 1 - 12e-8 ≤ e₁
  have hγ : Real.log e₂ - Real.log e₁ + Real.log e₀ - Real.log e₁ ≤ 1.4e-6 := by
    linear_combination L p0 + L p2 + 2 * l l1 + T0.top_le (δ := 1e-6) t0 g1 (by norm_num) (by linear_combination R0 + 13.71 * ε1 - v0 + 0.3 * n1.2) + u2
  subst e0 e1 e2
  --> r0 : |ray (pair A A) y₀ - 1| ≤ ε ^ 2;  s0 : Spike (pair A A) (vac, vac) g ∧ (pair A A)ᵀ = pair A A
  --> a : |x₀ ⬝ᵥ x₀ - y₀ ⬝ᵥ y₀| ≤ 2.5 * ε ^ 2 ∧ |x₀ ⬝ᵥ pair A A *ᵥ x₀ - y₀ ⬝ᵥ pair A A *ᵥ y₀| ≤ 2.5 * (2.7 * ε ^ 2)
  --> z0 : |x₀ ⬝ᵥ pair A A *ᵥ x₀ - x₀ ⬝ᵥ x₀| ≤ 11 * ε ^ 2
  --> n1 : -11e-8 ≤ x₀ ⬝ᵥ pair A A *ᵥ x₀ - x₀ ⬝ᵥ x₀ ∧ x₀ ⬝ᵥ pair A A *ᵥ x₀ - x₀ ⬝ᵥ x₀ ≤ 11e-8
  --> hw : y₂ ⬝ᵥ y₂ + x₀ ⬝ᵥ x₀ ≤ 2 * x₀ ⬝ᵥ pair A A *ᵥ x₀ + 11.21 * ε ^ 2
  --> v0 : nrm (pair A A *ᵥ x₀ - x₀) ^ 2 = pair A A *ᵥ x₀ ⬝ᵥ pair A A *ᵥ x₀ - 2 * x₀ ⬝ᵥ pair A A *ᵥ x₀ + x₀ ⬝ᵥ x₀
  --> R0 : nrm (pair A A *ᵥ x₀ - x₀) ^ 2 ≤ 13.71 * ε ^ 2;  T0 : Tuned (pair A A) x₀ y₀
  --> t0 : IsTop (pair A A) e₀ g
  --> s1 : Spike (pair (grow M.w Q A) A) ((M.g, vac), vac) 0.7 ∧ (pair (grow M.w Q A) A)ᵀ = pair (grow M.w Q A) A
  --> b : |x₁ ⬝ᵥ x₁ - y₁ ⬝ᵥ y₁| ≤ 2.5 * ε ^ 2 ∧ |x₁ ⬝ᵥ pair (grow M.w Q A) A *ᵥ x₁ - y₁ ⬝ᵥ pair (grow M.w Q A) A *ᵥ y₁| ≤ 2.5 * (2.7 * ε ^ 2)
  --> r1 : |y₁ ⬝ᵥ pair (grow M.w Q A) A *ᵥ y₁ - y₁ ⬝ᵥ y₁| ≤ ε ^ 2 * 1.3
  --> z1 : |x₁ ⬝ᵥ pair (grow M.w Q A) A *ᵥ x₁ - x₁ ⬝ᵥ x₁| ≤ 11 * ε ^ 2
  --> v1 : nrm (pair (grow M.w Q A) A *ᵥ x₁ - x₁) ^ 2 = pair (grow M.w Q A) A *ᵥ x₁ ⬝ᵥ pair (grow M.w Q A) A *ᵥ x₁ - 2 * x₁ ⬝ᵥ pair (grow M.w Q A) A *ᵥ x₁ + x₁ ⬝ᵥ x₁
  --> R1 : nrm (pair (grow M.w Q A) A *ᵥ x₁ - x₁) ^ 2 ≤ 57.71 * ε ^ 2
  --> T1 : Tuned (pair (grow M.w Q A) A) x₁ y₁;  t1 : IsTop (pair (grow M.w Q A) A) e₁ 0.7
  --> ov : ∀ (n : ℕ), o ^ 2 * e₁ ^ (2 * n) ≤ Pi.single ((M.g, vac), vac) 1 ⬝ᵥ pair (grow M.w Q A) A ^ (2 * n) *ᵥ Pi.single ((M.g, vac), vac) 1
  --> neg : ∀ (g : ℝ), 0 ≤ g → Spike (pair (grow M.w Q A) A) ((M.g, vac), vac) g → ∀ (x : (C × V) × V → ℝ), -(g + 2 * (1 - o ^ 2)) * x ⬝ᵥ x ≤ x ⬝ᵥ pair (grow M.w Q A) A *ᵥ x
  --> s2 : Spike (pair (grow M.w Q A) (grow M.w Q A)) ((M.g, vac), M.g, vac) 0.7 ∧ (pair (grow M.w Q A) (grow M.w Q A))ᵀ = pair (grow M.w Q A) (grow M.w Q A)
  --> c : |y₂ ⬝ᵥ y₂ - x₂ ⬝ᵥ x₂| ≤ 2.5 * ε ^ 2 ∧ |y₂ ⬝ᵥ pair (grow M.w Q A) (grow M.w Q A) *ᵥ y₂ - x₂ ⬝ᵥ pair (grow M.w Q A) (grow M.w Q A) *ᵥ x₂| ≤ 2.5 * (2.7 * ε ^ 2)
  --> r3 : |y₂ ⬝ᵥ pair (grow M.w Q A) (grow M.w Q A) *ᵥ y₂ - y₂ ⬝ᵥ y₂| ≤ ε ^ 2 * 1.3
  --> z2 : |x₂ ⬝ᵥ pair (grow M.w Q A) (grow M.w Q A) *ᵥ x₂ - x₂ ⬝ᵥ x₂| ≤ 11 * ε ^ 2
  --> r2 : nrm (pair (grow M.w Q A) (grow M.w Q A) *ᵥ y₂ - y₂) ^ 2 ≤ 1e-8 ^ 2
  --> T2 : Tuned (pair (grow M.w Q A) (grow M.w Q A)) y₂ x₂
  --> t2 : IsTop (pair (grow M.w Q A) (grow M.w Q A)) e₂ 0.7
  --> cs : ∀ (g : ℝ), 0 ≤ g → Spike (pair (grow M.w Q A) (grow M.w Q A)) ((M.g, vac), M.g, vac) g → ∀ (x : (C × V) × C × V → ℝ), -(g + 2 * (1 - 0.988 ^ 2)) * x ⬝ᵥ x ≤ x ⬝ᵥ pair (grow M.w Q A) (grow M.w Q A) *ᵥ x
  --> i : x₀ ⬝ᵥ pair A A *ᵥ x₀ = x₁ ⬝ᵥ x₁ ∧ pair A A *ᵥ x₀ ⬝ᵥ pair A A *ᵥ x₀ = x₂ ⬝ᵥ x₂ ∧ pair (grow M.w Q A) A *ᵥ x₁ ⬝ᵥ pair (grow M.w Q A) A *ᵥ x₁ = x₂ ⬝ᵥ pair (grow M.w Q A) (grow M.w Q A) *ᵥ x₂
  --> ⊢ f ≤ Real.log (ray (pair (grow M.w Q A) A) y₁) - Real.log (ray (pair A A) y₀) + (K₀ * nrm (pair A A *ᵥ x₀ - x₀) ^ 2 + D₀ * nrm (x₀ - y₀) ^ 2 + (K₁ * nrm (pair (grow M.w Q A) A *ᵥ x₁ - x₁) ^ 2 + D₁ * nrm (x₁ - y₁) ^ 2) + k * (K₂ * nrm (pair (grow M.w Q A) (grow M.w Q A) *ᵥ y₂ - y₂) ^ 2 + D₂ * nrm (y₂ - x₂) ^ 2))
  have key := h.upper_top (x := Pi.single vac 1) t0 t2 p0 p1 p2 (by simp) (by rwa [h.row, tens_single, tens_single]) hk (by linarith only [u0, l1]) hγ
  --> key : f + Real.log e₀ - Real.log e₁ ≤ k * (Real.log e₂ - Real.log e₁ + Real.log e₀ - Real.log e₁)
  have k0 := one_pos.trans_le k1
  --> k0 : 0 < k
  have f1 : f ≤ 1 - 1.0001⁻¹ := by linarith only [key, mul_le_mul_of_nonneg_left hγ k0.le, k9, L p1, u1, l (T0.le_top t0 g1)]
  replace f1 := (Real.le_log_iff_exp_le (by norm_num)).1 (f1.trans (Real.one_sub_inv_le_log_of_pos (by norm_num)))
  --> f1 : Real.exp f ≤ 1.0001
  have s3 := h.two _ le_rfl (by grw [f1]; /-> ⊢ 1.0001 ^ 2 * g ≤ g₂ -/ linarith only [h.le, g0])
  --> s3 : Spike (pair (grow M.w Q A) (grow M.w Q A)) ((M.g, vac), M.g, vac) g₂
  replace m2 := T2.two ((T2.top s3 s2.2 g3).elim fun _ t => (t.le t2).antisymm (t2.le t) ▸ t) g3 m2 (cs _ (by linarith only [h.le, g0]) s3) (by norm_num) (e := e₂)
  --> m2 : e₂ * x₂ ⬝ᵥ x₂ / x₂ ⬝ᵥ pair (grow M.w Q A) (grow M.w Q A) *ᵥ x₂ - 1 ≤ K₂ * nrm (pair (grow M.w Q A) (grow M.w Q A) *ᵥ y₂ - y₂) ^ 2 + D₂ * nrm (y₂ - x₂) ^ 2
  replace m0 := T0.zero t0 g1 k1 m0 (t0.neg_le p0)
  --> m0 : k * (e₀ * x₀ ⬝ᵥ pair A A *ᵥ x₀ / pair A A *ᵥ x₀ ⬝ᵥ pair A A *ᵥ x₀ - 1) + (ray (pair A A) y₀ / e₀ - 1) ≤ K₀ * nrm (pair A A *ᵥ x₀ - x₀) ^ 2 + D₀ * nrm (x₀ - y₀) ^ 2
  replace m1 := T1.one t1 le_rfl k1 m1 (by linarith only [g1, o1]) (neg _ (by positivity) (h.one _ (by norm_num) f1))
  --> m1 : k * (pair (grow M.w Q A) A *ᵥ x₁ ⬝ᵥ pair (grow M.w Q A) A *ᵥ x₁ / (e₁ * e₁ * x₁ ⬝ᵥ x₁) - 1) + (e₁ / ray (pair (grow M.w Q A) A) y₁ - 1) ≤ K₁ * nrm (pair (grow M.w Q A) A *ᵥ x₁ - x₁) ^ 2 + D₁ * nrm (x₁ - y₁) ^ 2
  obtain ⟨-, -, -, _, _⟩ := T2.pos
  --> left✝ : 0 < x₂ ⬝ᵥ x₂;  right✝ : 0 < x₂ ⬝ᵥ pair (grow M.w Q A) (grow M.w Q A) *ᵥ x₂
  have := T1.pos.1
  --> this : 0 < x₁ ⬝ᵥ x₁
  have : 0 < ray _ y₀ := T0.pos.2.2.2.symm.elim div_pos
  --> this : 0 < ray (pair A A) y₀
  have : 0 < ray _ y₁ := T1.pos.2.2.2.symm.elim div_pos
  --> this : 0 < ray (pair (grow M.w Q A) A) y₁
  simp only [i] at m0 m1
  --> m0 : k * (e₀ * x₁ ⬝ᵥ x₁ / x₂ ⬝ᵥ x₂ - 1) + (ray (pair A A) y₀ / e₀ - 1) ≤ …
  --> m1 : k * (x₂ ⬝ᵥ pair (grow M.w Q A) (grow M.w Q A) *ᵥ x₂ / (e₁ * e₁ * x₁ ⬝ᵥ x₁) - 1) + … ≤ …
  replace m0 := m0.trans' (add_le_add (mul_le_mul_of_nonneg_left (L (by positivity)) k0.le) (L (by positivity)))
  --> m0 : k * Real.log (e₀ * x₁ ⬝ᵥ x₁ / x₂ ⬝ᵥ x₂) + Real.log (ray (pair A A) y₀ / e₀) ≤ …
  replace m1 := m1.trans' (add_le_add (mul_le_mul_of_nonneg_left (L (by positivity)) k0.le) (L (by positivity)))
  --> m1 : k * Real.log (… / (e₁ * e₁ * x₁ ⬝ᵥ x₁)) + Real.log (e₁ / ray (pair (grow M.w Q A) A) y₁) ≤ …
  replace m2 := m2.trans' (L (by positivity))
  --> m2 : Real.log (e₂ * x₂ ⬝ᵥ x₂ / …) ≤ …
  simp (disch := positivity) only [Real.log_mul, Real.log_div] at m0 m1 m2
  --> m0 : k * (Real.log e₀ + Real.log (x₁ ⬝ᵥ x₁) - Real.log (x₂ ⬝ᵥ x₂)) + (Real.log (ray (pair A A) y₀) - Real.log e₀) ≤ …
  --> m1 : k * (Real.log (x₂ ⬝ᵥ …) - (Real.log e₁ + Real.log e₁ + Real.log (x₁ ⬝ᵥ x₁))) + (Real.log e₁ - Real.log (ray (pair (grow M.w Q A) A) y₁)) ≤ …
  --> m2 : Real.log e₂ + Real.log (x₂ ⬝ᵥ x₂) - Real.log (x₂ ⬝ᵥ …) ≤ …
  linear_combination key + m0 + m1 + k * m2

end Alg

end

section -- Alg.Gaps



/-! Owner: helper2. The gaps of `E_j`, using that the vacuum's row sums are nearly orthogonal to the others. -/
namespace Alg
open Finset Matrix

variable {C V W : Type} [Fintype C] [DecidableEq C] [Fintype V] [DecidableEq V] [DecidableEq W] {M : Model C} {Q Ψ : Matrix C C ℝ}
  {A : C → Matrix V V ℝ} {R : V → C → ℝ} {vac : V} {u O ρ ρ' : C → ℝ} {f θ p c κ n s g g₂ : ℝ}

#pace
theorem Spike.of_cap {E : Matrix V V ℝ} (h : ∀ z, |z ⬝ᵥ E *ᵥ z| ≤ ∑ i, cap g (i = vac) * z i ^ 2) : Spike E vac g := fun z =>
  (h z).trans_eq (by simp [cap, add_mul, sum_add_distrib, dotProduct, mul_sum, sq])

#pace
theorem le_cap {P : V → Prop} [DecidablePred P] (h : s ≤ g) (z : V → ℝ) : s * (z ⬝ᵥ z) ≤ ∑ i, cap g (P i) * z i ^ 2 :=
  (mul_sum ..).trans_le (sum_le_sum fun i _ => sq (z i) ▸ mul_le_mul_of_nonneg_right (le_add_of_le_of_nonneg h (by positivity)) (sq_nonneg _))

#pace
theorem nrm_mul_le (h : nrm ρ ≤ c) (h' : nrm ρ' ≤ n) (hg : c * n ≤ g) : nrm ρ * nrm ρ' ≤ g :=
  (mul_le_mul h h' (nrm_nonneg _) ((nrm_nonneg _).trans h)).trans hg

#pace
theorem Split.tilted (h : Split R vac O c κ n) (x y) : x ⬝ᵥ y ≤ nrm (O * x) * nrm (O⁻¹ * y) :=
  (dot_le ..).trans_eq' (sum_congr rfl fun t _ => by dsimp; /-> ⊢ O t * x t * ((O t)⁻¹ * y t) = x t * y t -/ field [(one_pos.trans_le (h.one t)).ne'])

#pace
theorem Split.dot {R' : W → C → ℝ} {vac'} (h : Split R vac O c κ n) (h' : Split R' vac' O c κ n) (hg : κ * κ ≤ g ∧ c * n ≤ g ∧ c * c ≤ g + 2) (a b) :
    R a ⬝ᵥ R' b ≤ cap g (a = vac ∧ b = vac') := by
  have e := h.tilted
  --> e : ∀ (x y : C → ℝ), x ⬝ᵥ y ≤ nrm (O * x) * nrm (O⁻¹ * y)
  have l (x) : nrm x ≤ nrm (O * x) := nrm_mono fun t => (le_mul_of_one_le_left (abs_nonneg _) ((h.one t).trans (le_abs_self _))).trans (abs_mul ..).ge
  by_cases ha : a = vac <;> by_cases hb : b = vac' <;> simp [cap, ha, hb]
  --> ha : a = vac;  hb : b = vac'  ⊢ R vac ⬝ᵥ R' vac' ≤ g + 2
  · exact (dot_le ..).trans (nrm_mul_le ((l _).trans h.big) ((l _).trans h'.big) hg.2.2)
  --> ha : a = vac;  hb : ¬b = vac'  ⊢ R vac ⬝ᵥ R' b ≤ g
  · exact (e ..).trans (nrm_mul_le h.big (h'.tilt b hb) hg.2.1)
  --> ha : ¬a = vac;  hb : b = vac'  ⊢ R a ⬝ᵥ R' vac' ≤ g
  · exact (dotProduct_comm ..).trans_le ((e ..).trans (nrm_mul_le h'.big (h.tilt a ha) hg.2.1))
  --> ha : ¬a = vac;  hb : ¬b = vac'  ⊢ R a ⬝ᵥ R' b ≤ g
  · exact (dot_le ..).trans (nrm_mul_le (h.small a ha) (h'.small b hb) hg.1)

#pace
theorem Under.one (h : Under u Q Ψ ρ s) (h0 : 0 ≤ ρ') {w : C → ℝ} (hw : ∀ t, s * (Ψ t ⬝ᵥ ρ') ≤ w t) (z) :
    strip1 u Q (Q *ᵥ ρ) (Q *ᵥ ρ') z ≤ ∑ t, w t * z t ^ 2 := by
  refine le_of_eq_of_le ?_ ((sum_le_sum (s := univ) fun o _ => mul_le_mul_of_nonneg_left (h o z) (h0 o)).trans ?_)
  --> ⊢ strip1 u Q (Q *ᵥ ρ) (Q *ᵥ ρ') z = ∑ i, ρ' i * strip1 u Q (Q *ᵥ ρ) (fun x => Q x i) z
  · simp only [strip1, mul_sum]
    --> ⊢ ∑ σ, (Q *ᵥ ρ) σ * u σ * (Q *ᵥ ρ') σ * (Q σ ⬝ᵥ z) ^ 2 = ∑ x, ∑ i, ρ' x * ((Q *ᵥ ρ) i * u i * Q i x * (Q i ⬝ᵥ z) ^ 2)
    refine (sum_congr rfl fun σ _ => ?_).trans sum_comm
    --> σ : C;  x✝ : σ ∈ univ
    --> ⊢ (Q *ᵥ ρ) σ * u σ * (Q *ᵥ ρ') σ * (Q σ ⬝ᵥ z) ^ 2 = ∑ y, ρ' y * ((Q *ᵥ ρ) σ * u σ * Q σ y * (Q σ ⬝ᵥ z) ^ 2)
    rw [mulVec.eq_1 Q ρ', dotProduct, mul_sum, sum_mul]
    --> ⊢ ∑ i, (Q *ᵥ ρ) σ * u σ * (Q σ i * ρ' i) * (Q σ ⬝ᵥ z) ^ 2 = …
    exact sum_congr rfl fun _ _ => by ring
  --> ⊢ ∑ i, ρ' i * (s * ∑ t, Ψ t i * z t ^ 2) ≤ ∑ t, w t * z t ^ 2
  simp only [mul_sum]
  --> ⊢ ∑ x, ∑ i, ρ' x * (s * (Ψ i x * z i ^ 2)) ≤ ∑ t, w t * z t ^ 2
  refine sum_comm.trans_le (sum_le_sum fun t _ => (mul_le_mul_of_nonneg_right (hw t) (sq_nonneg _)).trans_eq' ?_)
  --> t : C;  x✝ : t ∈ univ  ⊢ s * Ψ t ⬝ᵥ ρ' * z t ^ 2 = ∑ x, ρ' x * (s * (Ψ t x * z t ^ 2))
  rw [dotProduct, mul_sum, sum_mul]
  --> ⊢ ∑ i, s * (Ψ t i * ρ' i) * z t ^ 2 = ∑ x, ρ' x * (s * (Ψ t x * z t ^ 2))
  exact sum_congr rfl fun _ _ => by ring

#pace
theorem Under.two (h : Under u Q Ψ ρ 1) (hQ : ∀ σ, 0 ≤ Q σ) (hu : ∀ σ, 0 ≤ u σ) (h0 : 0 ≤ ρ') (z) :
    strip2 u Q (Q *ᵥ ρ) (Q *ᵥ ρ') z ≤ ∑ t, strip1 u Q (Q *ᵥ Ψ t) (Q *ᵥ ρ') fun i => z (t, i) := by
  refine (Fintype.sum_prod_type_right _).trans_le ((sum_le_sum fun τ _ => ?_).trans_eq sum_comm)
  --> τ : C;  x✝ : τ ∈ univ
  --> ⊢ ∑ x, (Q *ᵥ ρ) (x, τ).1 * u (x, τ).1 * (Q (x, τ).1 ⬝ᵥ Q (x, τ).2 * u (x, τ).2 * (Q *ᵥ ρ') (x, τ).2) * (tens (Q (x, τ).1) (Q (x, τ).2) ⬝ᵥ z) ^ 2 ≤ ∑ y, (Q *ᵥ Ψ y) τ * u τ * (Q *ᵥ ρ') τ * (Q τ ⬝ᵥ fun i => z (y, i)) ^ 2
  refine le_of_eq_of_le ?_ ((mul_le_mul_of_nonneg_left (h.one (hQ τ) (fun _ => le_rfl) fun t => Q τ ⬝ᵥ fun i => z (t, i))
    (mul_nonneg (hu τ) (dotProduct_nonneg_of_nonneg (hQ τ) h0))).trans_eq ((mul_sum ..).trans (sum_congr rfl fun t _ => ?_)))
  --> ⊢ … = u τ * Q τ ⬝ᵥ ρ' * strip1 u Q (Q *ᵥ ρ) (Q *ᵥ Q τ) fun t => Q τ ⬝ᵥ fun i => z (t, i)
  · rw [strip1, mul_sum]
    --> ⊢ … = ∑ i, u τ * Q τ ⬝ᵥ ρ' * ((Q *ᵥ ρ) i * u i * (Q *ᵥ Q τ) i * (Q i ⬝ᵥ fun t => Q τ ⬝ᵥ fun i => z (t, i)) ^ 2)
    refine sum_congr rfl fun σ _ => ?_
    --> σ : C;  x✝ : σ ∈ univ
    --> ⊢ (Q *ᵥ ρ) (σ, τ).1 * u (σ, τ).1 * (Q (σ, τ).1 ⬝ᵥ Q (σ, τ).2 * u (σ, τ).2 * (Q *ᵥ ρ') (σ, τ).2) * (tens (Q (σ, τ).1) (Q (σ, τ).2) ⬝ᵥ z) ^ 2 = u τ * Q τ ⬝ᵥ ρ' * ((Q *ᵥ ρ) σ * u σ * (Q *ᵥ Q τ) σ * (Q σ ⬝ᵥ fun t => Q τ ⬝ᵥ fun i => z (t, i)) ^ 2)
    rw [show tens (Q σ) (Q τ) ⬝ᵥ z = Q σ ⬝ᵥ fun t => Q τ ⬝ᵥ fun i => z (t, i) by simp only [dotProduct, Fintype.sum_prod_type, tens, mul_sum, mul_assoc]]
    --> ⊢ … * … = u τ * Q τ ⬝ᵥ ρ' * ((Q *ᵥ ρ) σ * u σ * (Q *ᵥ Q τ) σ * (Q σ ⬝ᵥ fun t => Q τ ⬝ᵥ fun i => z (t, i)) ^ 2)
    simp only [mulVec]
    --> ⊢ (fun j => Q σ j) ⬝ᵥ ρ * u σ * (Q σ ⬝ᵥ Q τ * u τ * (fun j => Q τ j) ⬝ᵥ ρ') * … = u τ * Q τ ⬝ᵥ ρ' * ((fun j => Q σ j) ⬝ᵥ ρ * u σ * (fun j => Q σ j) ⬝ᵥ Q τ * …)
    ring
  --> t : C;  x✝ : t ∈ univ
  --> ⊢ u τ * Q τ ⬝ᵥ ρ' * (1 * Ψ t ⬝ᵥ Q τ * (Q τ ⬝ᵥ fun i => z (t, i)) ^ 2) = (Q *ᵥ Ψ t) τ * u τ * (Q *ᵥ ρ') τ * (Q τ ⬝ᵥ fun i => z (t, i)) ^ 2
  · simp only [mulVec, dotProduct_comm _ (Q τ)]
    --> ⊢ u τ * Q τ ⬝ᵥ ρ' * (1 * Q τ ⬝ᵥ Ψ t * (Q τ ⬝ᵥ fun i => z (t, i)) ^ 2) = (fun j => Q τ j) ⬝ᵥ Ψ t * u τ * (fun j => Q τ j) ⬝ᵥ ρ' * (Q τ ⬝ᵥ fun i => z (t, i)) ^ 2
    ring

#pace
theorem strip1_comm (z) : strip1 u Q ρ ρ' z = strip1 u Q ρ' ρ z := sum_congr rfl fun _ _ => by ring

#pace
theorem strip2_comm (z) : strip2 u Q ρ ρ' z = strip2 u Q ρ' ρ (z ∘ Prod.swap) := Fintype.sum_equiv (.prodComm ..) _ _ fun (σ, τ) => by
  dsimp
  --> ⊢ ρ σ * u σ * (Q σ ⬝ᵥ Q τ * u τ * ρ' τ) * (tens (Q σ) (Q τ) ⬝ᵥ z) ^ 2 = ρ' τ * u τ * (Q τ ⬝ᵥ Q σ * u σ * ρ σ) * (tens (Q τ) (Q σ) ⬝ᵥ z ∘ Prod.swap) ^ 2
  rw [dotProduct_comm, show tens (Q σ) (Q τ) ⬝ᵥ z = tens (Q τ) (Q σ) ⬝ᵥ (z ∘ Prod.swap) from
    Fintype.sum_equiv (.prodComm ..) _ _ fun i => congrArg (· * z i) (mul_comm ..)]
  --> ⊢ ρ σ * u σ * (Q τ ⬝ᵥ Q σ * u τ * ρ' τ) * … = ρ' τ * u τ * (Q τ ⬝ᵥ Q σ * u σ * ρ σ) * (tens (Q τ) (Q σ) ⬝ᵥ z ∘ Prod.swap) ^ 2
  ring

#pace
theorem Apriori.spikes (h : Apriori M Q f θ p) (hQ : ∀ σ, 0 ≤ Q σ) (row : Q M.g = Pi.single M.g 1) (hD : Dom A R)
    (S0 : Split R vac O c κ n) (S1 : Split Ψ M.g O c κ n) (U0 : Under M.w Q Ψ (R vac) 1) (U1 : Under M.w Q Ψ (Ψ M.g) s)
    (hg : κ * κ ≤ g ∧ c * n ≤ g ∧ c * c ≤ g + 2) (s0 : 0 ≤ s) (g2 : 1.0003 * g ≤ g₂)
    (s1 : s * (nrm (O * Ψ M.g) * n) ≤ g₂) (s2 : ∀ i ≠ M.g, s * (nrm (Ψ i) * κ) ≤ g₂) : Spikes M Q A vac f θ p g g₂ := by
  have w0 (σ) := (h.good.w_pos σ).le
  --> w0 : ∀ (σ : C), 0 ≤ M.w σ
  have g0 := (mul_self_nonneg κ).trans hg.1
  --> g0 : 0 ≤ g
  have a0 := (hD.trf (Q := Q) (ρ := fun a => Q *ᵥ R a) fun a σ => sum_le_sum fun t _ => by rw [abs_of_nonneg (hQ σ t)]).absLe
  --> a0 : ∀ (s : C), AbsLe (trf Q A s) (dgt (fun a => Q *ᵥ R a) s)
  have a1 (σ) := (absLe_dyad (Q := Q) (w0 σ)).kron (a0 σ)
  --> a1 : ∀ (σ : C), AbsLe (kroneckerMap (fun x1 x2 => x1 * x2) (dyad M.w Q σ) (trf Q A σ)) (kroneckerMap (fun x1 x2 => x1 * x2) (dyad M.w Q σ) (dgt (fun a => Q *ᵥ R a) σ))
  have small {e t} {ρ ρ' : C → ℝ} (h0 : 0 ≤ t) (h : e ≤ t) (h1 : nrm ρ ≤ κ) (h2 : nrm ρ' ≤ κ) :=
    mul_le_mul h (nrm_mul_le h1 h2 hg.1) (mul_nonneg (nrm_nonneg _) (nrm_nonneg _)) h0
  --> small : ∀ {e t : ℝ} {ρ ρ' : C → ℝ}, 0 ≤ t → e ≤ t → nrm ρ ≤ κ → nrm ρ' ≤ κ → e * (nrm ρ * nrm ρ') ≤ t * g
  have mono {x t P P'} [Decidable P] [Decidable P'] (h : x ≤ cap g P) (t1 : g ≤ t) (e : P ↔ P') : 1 * x ≤ cap t P' :=
    (one_mul x).trans_le (h.trans (add_le_add t1 (if_congr e rfl rfl).le))
  refine ⟨h, hD.1, row, .of_cap fun z => (hD.form_pair hD z).trans (sum_le_sum fun b _ => ?_), fun t t1 t2 => .of_cap fun z => ?_, fun γ t1 t2 => .of_cap fun z => ?_, g2⟩
  --> z : V × V → ℝ;  b : V × V;  x✝ : b ∈ univ
  --> ⊢ R b.1 ⬝ᵥ R b.2 * z b ^ 2 ≤ cap g (b = (vac, vac)) * z b ^ 2
  · simpa only [Prod.ext_iff] using mul_le_mul_of_nonneg_right (S0.dot S0 hg b.1 b.2) (sq_nonneg (z b))
  --> t : ℝ;  t1 : 1 ≤ t;  t2 : Real.exp f ≤ t;  z : (C × V) × V → ℝ
  --> ⊢ |z ⬝ᵥ pair (grow M.w Q A) A *ᵥ z| ≤ ∑ i, cap (t * g) (i = ((M.g, vac), vac)) * z i ^ 2
  · rw [grow, pair_trf, sum_blocks (Equiv.prodAssoc ..).symm]
    --> ⊢ |z ⬝ᵥ pair (fun σ => kroneckerMap (fun x1 x2 => x1 * x2) (dyad M.w Q σ) (trf Q A σ)) (trf Q A) *ᵥ z| ≤ ∑ b, ∑ i, cap (t * g) ((Equiv.prodAssoc C V V).symm (i, b) = ((M.g, vac), vac)) * z ((Equiv.prodAssoc C V V).symm (i, b)) ^ 2
    refine (((AbsLe.sum fun σ => (a1 σ).kron (a0 σ)).form z).trans_eq (form_strip1 z)).trans (sum_le_sum fun (a, b) _ => ?_)
    --> x✝¹ : V × V;  a b : V;  x✝ : (a, b) ∈ univ
    --> ⊢ (strip1 M.w Q (Q *ᵥ R (a, b).1) (Q *ᵥ R (a, b).2) fun i => z ((i, (a, b).1), (a, b).2)) ≤ ∑ i, cap (t * g) ((Equiv.prodAssoc C V V).symm (i, a, b) = ((M.g, vac), vac)) * z ((Equiv.prodAssoc C V V).symm (i, a, b)) ^ 2
    obtain rfl | ha := eq_or_ne a vac
    --> S0 : Split R a O c κ n;  U0 : Under M.w Q Ψ (R a) 1  ⊢ … ≤ ∑ i, cap (t * g) (… = ((M.g, a), a)) * …
    · exact U0.one (S0.nonneg b) (fun i => mono (S1.dot S0 hg i b) (le_mul_of_one_le_left g0 t1) (by simp)) _
    --> ha : a ≠ vac
    obtain rfl | hb := eq_or_ne b vac
    --> S0 : Split R b O c κ n;  U0 : Under M.w Q Ψ (R b) 1;  ha : a ≠ b
    --> ⊢ … ≤ ∑ i, cap (t * g) (… = ((M.g, b), b)) * …
    · exact (strip1_comm _).trans_le (U0.one (S0.nonneg a) (fun i => mono (S1.dot S0 hg i a) (le_mul_of_one_le_left g0 t1) (by simp)) _)
    --> hb : b ≠ vac
    exact (h.strip1_le ..).trans (le_cap (small (zero_le_one.trans t1) t2 (S0.small a ha) (S0.small b hb)) _)
  --> γ : ℝ;  t1 : g₂ ≤ γ;  t2 : Real.exp f ^ 2 * g ≤ γ;  z : (C × V) × C × V → ℝ
  --> ⊢ |z ⬝ᵥ pair (grow M.w Q A) (grow M.w Q A) *ᵥ z| ≤ ∑ i, cap γ (i = ((M.g, vac), M.g, vac)) * z i ^ 2
  have key (b z) : strip2 M.w Q (Q *ᵥ R vac) (Q *ᵥ R b) z ≤ ∑ i : C × C, cap γ (((i.1, vac), i.2, b) = ((M.g, vac), M.g, vac)) * z i ^ 2 := by
    refine (U0.two hQ w0 (S0.nonneg b) z).trans ((sum_le_sum fun t _ => ?_).trans (Fintype.sum_prod_type _).ge)
    --> t : C;  x✝ : t ∈ univ
    --> ⊢ (strip1 M.w Q (Q *ᵥ Ψ t) (Q *ᵥ R b) fun i => z (t, i)) ≤ ∑ y, cap γ ((((t, y).1, vac), (t, y).2, b) = ((M.g, vac), M.g, vac)) * z (t, y) ^ 2
    obtain rfl | hb := eq_or_ne b vac
    --> S0 : Split R b O c κ n;  U0 : Under M.w Q Ψ (R b) 1
    --> ⊢ … ≤ ∑ y, cap γ ((((t, y).1, b), (t, y).2, b) = ((M.g, b), M.g, b)) * z (t, y) ^ 2
    · exact (strip1_comm _).trans_le (U0.one (S1.nonneg t) (fun i => mono (S1.dot S1 hg i t) (by linarith only [g0, g2, t1]) (by simp [and_comm])) _)
    --> hb : b ≠ vac
    obtain rfl | ht := eq_or_ne t M.g
    --> x✝ : M.g ∈ univ
    --> ⊢ (strip1 M.w Q (Q *ᵥ Ψ M.g) (Q *ᵥ R b) fun i => z (M.g, i)) ≤ ∑ y, cap γ ((((M.g, y).1, vac), (M.g, y).2, b) = ((M.g, vac), M.g, vac)) * z (M.g, y) ^ 2
    · refine U1.one (S0.nonneg b) (fun i => le_add_of_le_of_nonneg (t1.trans' ?_) (by positivity)) _
      --> i : C  ⊢ s * Ψ i ⬝ᵥ R b ≤ g₂
      obtain rfl | hi := eq_or_ne i M.g
      --> ⊢ s * Ψ M.g ⬝ᵥ R b ≤ g₂
      · grw [S0.tilted, mul_le_mul_of_nonneg_left (S0.tilt b hb) (nrm_nonneg _), s1]
      --> hi : i ≠ M.g
      · grw [dot_le, mul_le_mul_of_nonneg_left (S0.small b hb) (nrm_nonneg _), s2 i hi]
    --> ht : t ≠ M.g
    exact (h.strip1_le ..).trans (le_cap ((small (Real.exp_nonneg f) le_rfl (S1.small t ht) (S0.small b hb)).trans
      (by linarith only [mul_nonneg (sq_nonneg (Real.exp f - 1)) g0, g0, g2, t1, t2])) _)
  rw [grow, pair_trf_trf, sum_blocks (.prodProdProdComm ..)]
  --> ⊢ |z ⬝ᵥ (∑ r, (Q r.1 ⬝ᵥ Q r.2) • kroneckerMap (fun x1 x2 => x1 * x2) (kroneckerMap (fun x1 x2 => x1 * x2) (dyad M.w Q r.1) (trf Q A r.1)) (kroneckerMap (fun x1 x2 => x1 * x2) (dyad M.w Q r.2) (trf Q A r.2))) *ᵥ z| ≤ ∑ b, ∑ i, cap γ ((Equiv.prodProdProdComm C C V V) (i, b) = ((M.g, vac), M.g, vac)) * z ((Equiv.prodProdProdComm C C V V) (i, b)) ^ 2
  refine (((AbsLe.sum fun r : C × C => ((a1 r.1).kron (a1 r.2)).smul (dotProduct_nonneg_of_nonneg (hQ r.1) (hQ r.2))).form z).trans_eq
    (form_strip2 z)).trans (sum_le_sum fun (a, b) _ => ?_)
  --> x✝¹ : V × V;  a b : V;  x✝ : (a, b) ∈ univ
  --> ⊢ (strip2 M.w Q (Q *ᵥ R (a, b).1) (Q *ᵥ R (a, b).2) fun i => z ((i.1, (a, b).1), i.2, (a, b).2)) ≤ ∑ i, cap γ ((Equiv.prodProdProdComm C C V V) (i, a, b) = ((M.g, vac), M.g, vac)) * z ((Equiv.prodProdProdComm C C V V) (i, a, b)) ^ 2
  obtain rfl | ha := eq_or_ne a vac
  --> S0 : Split R a O c κ n;  U0 : Under M.w Q Ψ (R a) 1
  --> key : ∀ (b : V) (z : C × C → ℝ), strip2 M.w Q (Q *ᵥ R a) (Q *ᵥ R b) z ≤ ∑ i, cap γ (((i.1, a), i.2, b) = ((M.g, a), M.g, a)) * z i ^ 2
  --> ⊢ … ≤ ∑ i, cap γ (… = ((M.g, a), M.g, a)) * …
  · exact key ..
  --> ha : a ≠ vac
  obtain rfl | hb := eq_or_ne b vac
  --> S0 : Split R b O c κ n;  U0 : Under M.w Q Ψ (R b) 1
  --> key : ∀ (b_1 : V) (z : C × C → ℝ), strip2 M.w Q (Q *ᵥ R b) (Q *ᵥ R b_1) z ≤ ∑ i, cap γ (((i.1, b), i.2, b_1) = ((M.g, b), M.g, b)) * z i ^ 2
  --> ha : a ≠ b  ⊢ … ≤ ∑ i, cap γ (… = ((M.g, b), M.g, b)) * …
  · exact (strip2_comm _).trans_le ((key ..).trans_eq (Fintype.sum_equiv (.prodComm ..) _ _ fun _ => by simp [ha]))
  --> hb : b ≠ vac
  exact (h.strip2_le ..).trans (le_cap ((small (sq_nonneg _) le_rfl (S0.small a ha) (S0.small b hb)).trans t2) _)

end Alg

end

section -- Cert.Fam


/-! Owner: helper3. Families of matrices, multiplied pointwise. Both `E₀` and `E₁` have the form `op F B`. -/
namespace Cert
open Finset Matrix Alg

variable {C V : Type} [Fintype C] [DecidableEq C] [Fintype V] [DecidableEq V] (X Y : Fam C V) {F : Matrix C C ℝ} {B ν v w : Fam C V} {n κ : ℝ}

#pace
theorem tp_tp : tp (tp X) = X := rfl
#pace
theorem tp_sub : tp (X - Y) = tp X - tp Y := rfl
#pace
theorem tp_mul : tp (X * Y) = tp Y * tp X := funext fun _ => transpose_mul ..
#pace
theorem tp_trf : tp (trf F X) = trf F (tp X) := funext fun _ => transpose_sum ..
#pace
theorem trf_one : trf 1 X = X := funext fun _ => by simp [trf, one_apply]
#pace
theorem size_nonneg : 0 ≤ size X := hs_nonneg _
#pace
theorem size_sq : size X ^ 2 = ∑ s, hs (X s) ^ 2 := hs_stk_sq X
#pace
theorem size_tp : size (tp X) = size X := (sq_eq_sq₀ (size_nonneg _) (size_nonneg _)).1 (by simp only [size_sq, tp, hs_transpose])
#pace
theorem size_smul (c : ℝ) : size (c • X) = |c| * size X := hs_smul (stk X) c
#pace
theorem size_triangle (Z) : size (X - Z) ≤ size (X - Y) + size (Y - Z) := hs_triangle (stk X) (stk Y) (stk Z)

#pace
theorem tr_sub : tr (X - Y) = tr X - tr Y := by simp only [tr, Pi.sub_apply, trace_sub, sum_sub_distrib]
#pace
theorem tr_comm : tr (X * Y) = tr (Y * X) := sum_congr rfl fun _ _ => trace_mul_comm ..
#pace
theorem tr_mul : tr (X * Y) = ip (stk X) (stk (tp Y)) := by simp only [ip_stk]; /-> ⊢ tr (X * Y) = ∑ s, ip (X s) (tp Y s) -/ exact sum_congr rfl fun s _ => (ip_eq_trace (X s) (tp Y s)).symm
#pace
theorem tr_tp : tr (X * tp X) = size X ^ 2 := (tr_mul ..).trans (hs_sq _).symm
#pace
theorem tr_le : |tr (X * Y)| ≤ size X * size Y := by rw [tr_mul, ← size_tp Y]; /-> ⊢ |ip (stk X) (stk (tp Y))| ≤ size X * size (tp Y) -/ exact abs_ip_le ..
#pace
theorem tr_trf : tr (X * trf Fᵀ Y) = tr (trf F X * Y) := by rw [tr_mul, tr_mul, tp_trf, ip_trf]
#pace
theorem tr_op : tr (X * op F B Y) = tr (B * trf F X * (B * trf F Y)) := by rw [op, tr_trf, ← mul_assoc, tr_comm, ← mul_assoc]

#pace
theorem square_le {d d' X Y Z : Fam C V} (hd : d' * d = 1) {x y z a b c : ℝ} (h1 : |tr (X * Z) - x| ≤ a) (h2 : |tr (Y * Y) - y| ≤ b) (h3 : |tr (Y * Z) - z| ≤ c) :
    let R := size (d * (X - Y) * d'); |tr (X * X) - (2 * x + y - 2 * z)| ≤ R ^ 2 + 2 * (R * size (d * (Y - Z) * d')) + (2 * a + b + 2 * c) := by
  have e (X Y) : tr (d * X * d' * (d * Y * d')) = tr (X * Y) := by simp only [mul_assoc, tr_comm d]; /-> ⊢ tr (X * (d' * (d * (Y * (d' * d))))) = tr (X * Y) -/ rw [← mul_assoc d', hd, one_mul, mul_one]
  have h4 := abs_le.1 (e .. ▸ tr_le (d * (X - Y) * d') (d * (X - Y) * d'))
  --> h4 : -(size (d * (X - Y) * d') * size (d * (X - Y) * d')) ≤ tr ((X - Y) * (X - Y)) ∧ tr ((X - Y) * (X - Y)) ≤ size (d * (X - Y) * d') * size (d * (X - Y) * d')
  have h5 := abs_le.1 (e .. ▸ tr_le (d * (X - Y) * d') (d * (Y - Z) * d'))
  --> h5 : -(size (d * (X - Y) * d') * size (d * (Y - Z) * d')) ≤ tr ((X - Y) * (Y - Z)) ∧ tr ((X - Y) * (Y - Z)) ≤ size (d * (X - Y) * d') * size (d * (Y - Z) * d')
  simp only [mul_sub (X - Y), sub_mul, tr_sub, tr_comm Y X, abs_le] at h1 h2 h3 h4 h5 ⊢
  --> h1 : -a ≤ tr (X * Z) - x ∧ tr (X * Z) - x ≤ a;  h2 : -b ≤ tr (Y * Y) - y ∧ tr (Y * Y) - y ≤ b
  --> h3 : -c ≤ tr (Y * Z) - z ∧ tr (Y * Z) - z ≤ c
  --> h4 : … ≤ tr (X * X) - tr (X * Y) - (tr (X * Y) - tr (Y * Y)) ∧ tr (X * X) - tr (X * Y) - (tr (X * Y) - tr (Y * Y)) ≤ …
  --> h5 : … ≤ tr (X * Y) - tr (Y * Y) - (tr (X * Z) - tr (Y * Z)) ∧ tr (X * Y) - tr (Y * Y) - (tr (X * Z) - tr (Y * Z)) ≤ …
  --> ⊢ -(size (d * (X - Y) * d') ^ 2 + 2 * (size (d * (X - Y) * d') * size (d * (Y - Z) * d')) + (2 * a + b + 2 * c)) ≤ tr (X * X) - (2 * x + y - 2 * z) ∧ tr (X * X) - (2 * x + y - 2 * z) ≤ size (d * (X - Y) * d') ^ 2 + 2 * (size (d * (X - Y) * d') * size (d * (Y - Z) * d')) + (2 * a + b + 2 * c)
  exact ⟨by linear_combination 2 * (h1.1 + h3.2 + h5.1) + h2.1 + h4.1, by linear_combination 2 * (h1.2 + h3.1 + h5.2) + h2.2 + h4.2⟩

end Cert

end

section -- Cert.Block


/-! Owner: helper3. A family as one matrix, with a spin on each leg. -/
namespace Cert
open Finset Matrix Alg

variable {C V : Type} [Fintype C] [DecidableEq C] [Zero C] [Fintype V] [DecidableEq V] {X Y : Fam C V} {F G : Matrix C C ℝ} {α β γ δ : C → V → ℝ}
  {c d : Matrix V V ℝ} {p q : C × V}

#pace
theorem trf_drop : trf drop X = const (X 0) := funext fun _ => by simp [trf, drop, const]
#pace
theorem trf_keep : trf keep X = only (X 0) := funext fun _ => by simp [trf, drop, keep, only]
#pace
theorem trf_sum : trf dropᵀ X = only (∑ s, X s) := funext fun _ => by simp [trf, drop, only]
#pace
theorem only_zero : only c (0 : C) = c := if_pos rfl
#pace
theorem only_sub : (only c - only d : Fam C V) = only (c - d) := funext fun _ => by simp [only, ite_sub_ite]
#pace
theorem tp_const : tp (const c : Fam C V) = const cᵀ := rfl
#pace
theorem tp_dg : tp (dg α) = dg α := funext fun _ => diagonal_transpose _
#pace
theorem dg_one : (dg 1 : Fam C V) = 1 := rfl
#pace
theorem ip_only : ip (stk (only c : Fam C V)) (stk (only d)) = ip c d := by
  rw [ip_stk, Fintype.sum_eq_single 0 fun _ h => by simp [only, h, ip_eq_sum], only_zero, only_zero]
#pace
theorem size_only : size (only c : Fam C V) = hs c := congrArg Real.sqrt ip_only
#pace
theorem op_drop : op drop X Y = only (E0 X (Y 0)) := by rw [op, trf_sum, trf_drop]; /-> ⊢ only (∑ s, (X * const (Y 0) * X) s) = only (E0 X (Y 0)) -/ rfl
#pace
theorem smul_sandwich (b : C → ℝ) : b • X * Y * b • X = b ^ 2 • (X * Y * X) := funext fun _ => by simp [sq, smul_smul]
#pace
theorem op_smul (b : C → ℝ) : op F (b • trf F X) Y = E1 (b ^ 2) F X Y := congrArg _ (smul_sandwich b)

#pace
theorem size_zero : size (0 : Fam C V) = 0 := by simpa using size_smul (0 : Fam C V) 0
#pace
theorem only_mul : (only (c * d) : Fam C V) = only c * const d := funext fun _ => (ite_zero_mul ..).symm

#pace
theorem block_left : block α 1 X G β p q = α p.1 p.2 * β q.1 q.2 * (G p.1 q.1 * X p.1 p.2 q.2) := by simp [block, one_apply]
#pace
theorem block_right : block α F X 1 β p q = α p.1 p.2 * β q.1 q.2 * (F q.1 p.1 * X q.1 p.2 q.2) := by simp [block, one_apply]
#pace
theorem block_tp : block α F X G β p q = block β G (tp X) F α q p := by simp only [block, of_apply, tp, transpose_apply, mul_comm]
#pace
theorem block_add : block α F X G β + block α F Y G β = block α F (X + Y) G β := by ext; /-> i✝ j✝ : C × V  ⊢ (block α F X G β + block α F Y G β) i✝ j✝ = block α F (X + Y) G β i✝ j✝ -/ simp [block, mul_add, sum_add_distrib]
#pace
theorem block_lift : block 1 F X F 1 = lift 1 F X := by ext; /-> i✝ j✝ : C × V  ⊢ block 1 F X F 1 i✝ j✝ = lift 1 F X i✝ j✝ -/ simp [block, lift_apply]
#pace
theorem block_drop : block α F X drop β = block α 1 (trf Fᵀ X) drop β := by ext; rw [block_left]; /-> i✝ j✝ : C × V  ⊢ block α F X drop β i✝ j✝ = α i✝.1 i✝.2 * β j✝.1 j✝.2 * (drop i✝.1 j✝.1 * trf Fᵀ X i✝.1 i✝.2 j✝.2) -/ simp [block, drop, trf_apply]

#pace
theorem block_gauge (h : β * γ = 1) {F' G'} : block α F X G β * block γ F' Y G' δ = block α F X G 1 * block 1 F' Y G' δ :=
  Matrix.ext fun _ _ => sum_congr rfl fun r _ => by
    --> ⊢ (fun j => block α F X G β x✝² j) r * (fun j => block γ F' Y G' δ j x✝¹) r = (fun j => block α F X G 1 x✝² j) r * (fun j => block 1 F' Y G' δ j x✝¹) r
    have : β r.1 r.2 * γ r.1 r.2 = 1 := congrFun₂ h r.1 r.2
    simp only [block, of_apply, Pi.one_apply]
    --> ⊢ (α x✝².1 x✝².2 * β r.1 r.2 * ∑ σ, F σ x✝².1 * G σ r.1 * X σ x✝².2 r.2) * (γ r.1 r.2 * δ x✝¹.1 x✝¹.2 * ∑ σ, F' σ r.1 * G' σ x✝¹.1 * Y σ r.2 x✝¹.2) = (α x✝².1 x✝².2 * 1 * ∑ σ, F σ x✝².1 * G σ r.1 * X σ x✝².2 r.2) * (1 * δ x✝¹.1 x✝¹.2 * ∑ σ, F' σ r.1 * G' σ x✝¹.1 * Y σ r.2 x✝¹.2)
    grind

#pace
theorem block_mul : block α F X 1 1 * block 1 1 Y G δ = block α F (X * Y) G δ := by
  ext
  --> i✝ j✝ : C × V  ⊢ (block α F X 1 1 * block 1 1 Y G δ) i✝ j✝ = block α F (X * Y) G δ i✝ j✝
  simp only [mul_apply, block_left, block_right]
  --> ⊢ ∑ x, α i✝.1 i✝.2 * 1 x.1 x.2 * (F x.1 i✝.1 * X x.1 i✝.2 x.2) * (1 x.1 x.2 * δ j✝.1 j✝.2 * (G x.1 j✝.1 * Y x.1 x.2 j✝.2)) = block α F (X * Y) G δ i✝ j✝
  simp only [block, of_apply, Pi.mul_apply, mul_apply, mul_sum, Fintype.sum_prod_type, Pi.one_apply]
  --> ⊢ ∑ x, ∑ x_1, α i✝.1 i✝.2 * 1 * (F x i✝.1 * X x i✝.2 x_1) * (1 * δ j✝.1 j✝.2 * (G x j✝.1 * Y x x_1 j✝.2)) = ∑ x, ∑ i, α i✝.1 i✝.2 * δ j✝.1 j✝.2 * (F x i✝.1 * G x j✝.1 * (X x i✝.2 i * Y x i j✝.2))
  exact sum_congr rfl fun _ _ => sum_congr rfl fun _ _ => by ring

#pace
theorem block_drop_mul (M : Matrix (C × V) (C × V) ℝ) : (block α F X drop 1 * M) p q = ∑ b, α p.1 p.2 * trf Fᵀ X p.1 p.2 b * M (0, b) q := by
  rw [block_drop]
  --> ⊢ (block α 1 (trf Fᵀ X) drop 1 * M) p q = ∑ b, α p.1 p.2 * trf Fᵀ X p.1 p.2 b * M (0, b) q
  simp [mul_apply, block_left, drop, Fintype.sum_prod_type]

#pace
theorem block_const (h : ∀ σ, Y σ = c) : block α F X drop 1 * block 1 keep Y drop δ = block α F (X * Y) drop δ := by
  ext
  --> i✝ j✝ : C × V  ⊢ (block α F X drop 1 * block 1 keep Y drop δ) i✝ j✝ = block α F (X * Y) drop δ i✝ j✝
  rw [block_drop_mul, block_drop (X := X * Y), block_left, funext h, Pi.mul_def, trf_mul, mul_apply, mul_sum, mul_sum]
  --> ⊢ ∑ b, α i✝.1 i✝.2 * trf Fᵀ X i✝.1 i✝.2 b * block 1 keep (fun x => c) drop δ (0, b) j✝ = ∑ i, α i✝.1 i✝.2 * δ j✝.1 j✝.2 * (drop i✝.1 j✝.1 * (trf Fᵀ X i✝.1 i✝.2 i * c i j✝.2))
  exact sum_congr rfl fun _ _ => by simp [block, keep, drop, mul_assoc, mul_left_comm]

#pace
theorem block_outer : block 1 1 X drop 1 * block 1 drop Y 1 1 = stk X * (stk (tp Y))ᵀ := by
  ext
  --> i✝ j✝ : C × V  ⊢ (block 1 1 X drop 1 * block 1 drop Y 1 1) i✝ j✝ = (stk X * (stk (tp Y))ᵀ) i✝ j✝
  rw [block_drop_mul]
  --> ⊢ ∑ b, 1 i✝.1 i✝.2 * trf 1ᵀ X i✝.1 i✝.2 b * block 1 drop Y 1 1 (0, b) j✝ = (stk X * (stk (tp Y))ᵀ) i✝ j✝
  simp [trf_one, block_right, drop, mul_apply, stk, tp]

#pace
theorem hs_block (h : G = 1 ∨ G = drop ∧ β = 1) : hs (block α 1 X G β) = size (dg α * X * dg β) := by
  rw [size, ← sq_eq_sq₀ (hs_nonneg _) (hs_nonneg _), hs_sq_eq_sum, hs_sq_eq_sum]
  --> ⊢ ∑ i, ∑ j, block α 1 X G β i j ^ 2 = ∑ i, ∑ j, stk (dg α * X * dg β) i j ^ 2
  refine sum_congr rfl fun _ _ => (Fintype.sum_prod_type_right _).trans (sum_congr rfl fun _ _ => ?_)
  --> x✝³ : C × V;  x✝² : x✝³ ∈ univ;  x✝¹ : V;  x✝ : x✝¹ ∈ univ
  --> ⊢ ∑ x, block α 1 X G β x✝³ (x, x✝¹) ^ 2 = stk (dg α * X * dg β) x✝³ x✝¹ ^ 2
  obtain rfl | ⟨rfl, rfl⟩ := h <;> simp [block_left, stk, dg, one_apply, drop, mul_right_comm]

#pace
theorem trace_block (h : δ * α = 1) (hG : ∀ σ, G σ ⬝ᵥ G σ = 1) : (block α 1 X G 1 * block 1 G Y 1 δ).trace = tr (X * Y) := by
  rw [trace_mul_comm, block_gauge h, block_mul, tr_comm]
  --> ⊢ (block 1 G (Y * X) G 1).trace = tr (Y * X)
  simp only [trace, Matrix.diag, block, of_apply, Pi.one_apply, one_mul, Fintype.sum_prod_type_right, tr]
  --> ⊢ ∑ x, ∑ x_1, ∑ x_2, G x_2 x_1 * G x_2 x_1 * (Y * X) x_2 x x = ∑ s, ∑ i, (Y * X) s i i
  rw [sum_comm_cycle]
  --> ⊢ ∑ z, ∑ x, ∑ y, G z y * G z y * (Y * X) z x x = ∑ s, ∑ i, (Y * X) s i i
  simp only [← sum_mul, ← dotProduct.eq_1, hG, one_mul]

end Cert

end

section -- Prog.Lemmas


/-! Owner: helper1. What the kernels of Prog/Lib.prog compute. -/
namespace Prog
open Finset

#pace
theorem index_div {i w k : ℕ} (h : k < w) : (i * w + k) / w = i := Nat.div_eq_of_lt_le (by omega) (by rw [Nat.succ_mul]; omega)

#pace
theorem sum4_eq (f : ℕ → ℕ) : sum4 f = ∑ t ∈ range 4, f t := by simp only [sum4, sum_range_succ, sum_range_zero, zero_add]

#pace
theorem sum6_eq (f : ℕ → ℕ) : sum6 f = ∑ t ∈ range 6, f t := by rw [sum6, sum4_eq, ← sum_range_succ, ← sum_range_succ]

#pace
theorem dot_eq_groups (u add f X Y i j n) :
    dot u add f X Y i j n = ∑ k ∈ range n, add fun t => f (X (i + k * u + t)) (Y (j + k * u + t)) := by
  simp only [dot]
  --> ⊢ (if i + j + n + n * u < 2 ^ 32 then ∑ x ∈ range n, add fun t => f (X (i % 2 ^ 32 + x % 2 ^ 32 * u % 2 ^ 32 + t)) (Y (j % 2 ^ 32 + x % 2 ^ 32 * u % 2 ^ 32 + t)) else ∑ x ∈ range n, add fun t => f (X (i + x * u + t)) (Y (j + x * u + t))) = ∑ x ∈ range n, add fun t => f (X (i + x * u + t)) (Y (j + x * u + t))
  refine ite_eq_right_iff.2 fun h => sum_congr rfl fun k hk => ?_
  --> h : i + j + n + n * u < 2 ^ 32;  k : ℕ;  hk : k ∈ range n
  --> ⊢ (add fun t => f (X (i % 2 ^ 32 + k % 2 ^ 32 * u % 2 ^ 32 + t)) (Y (j % 2 ^ 32 + k % 2 ^ 32 * u % 2 ^ 32 + t))) = add fun t => f (X (i + k * u + t)) (Y (j + k * u + t))
  have h1 := mem_range.1 hk
  --> h1 : k < n
  have h2 := Nat.mul_le_mul_right u h1.le
  --> h2 : k * u ≤ n * u
  simp (disch := omega) only [Nat.mod_eq_of_lt]

#pace
theorem sum_groups {M : Type} [AddCommMonoid M] (f : ℕ → M) (n u : ℕ) :
    ∑ k ∈ range (n * u), f k = ∑ k ∈ range n, ∑ t ∈ range u, f (k * u + t) := by
  induction n with
  | zero => simp
  | succ n ih => rw [Nat.succ_mul, sum_range_add, ih, sum_range_succ]

#pace
theorem dot_eq {u add} (h : ∀ f, add f = ∑ t ∈ range u, f t) (f X Y i j n) :
    dot u add f X Y i j n = ∑ k ∈ range (n * u), f (X (i + k)) (Y (j + k)) := by
  simp only [dot_eq_groups, h, sum_groups, add_assoc]

#pace
theorem wino_pack (a b c d : ℕ) : wino (pack a b) (pack c d) = (a % 2 ^ 31 + c % 2 ^ 31) * (b + d) := by
  simp only [wino, pack]
  --> ⊢ (a % 2 ^ 31 + b * 2 ^ 32 + (c % 2 ^ 31 + d * 2 ^ 32)) % 2 ^ 32 * ((a % 2 ^ 31 + b * 2 ^ 32 + (c % 2 ^ 31 + d * 2 ^ 32)) / 2 ^ 32) = (a % 2 ^ 31 + c % 2 ^ 31) * (b + d)
  exact congrArg₂ _ (by omega) (by omega)

#pace
theorem wino_pack_zero (a b : ℕ) : wino (pack a b) 0 = a % 2 ^ 31 * b := wino_pack a b 0 0

#pace
theorem absDiff_eq (a b : ℕ) : (absDiff a b : ℝ) = |(a : ℝ) - b| := by
  have : (absDiff a b : ℤ) = |(a : ℤ) - b| := by rw [absDiff, abs_eq_max_neg]; /-> ⊢ ↑(b + 2 * (a - b) - a) = max (↑a - ↑b) (-(↑a - ↑b)) -/ omega
  exact_mod_cast congrArg (Int.cast (R := ℝ)) this

#pace
theorem fix_prefixSum (f : ℕ → ℕ) (k : ℕ) : fix (fun t k => prefixSum f t k) k = ∑ j ∈ range k, f j := by
  refine fix_eq_of _ (fun k => ∑ j ∈ range k, f j) (fun t k h => ?_) k
  --> t : ℕ → ℕ;  h : ∀ j < k, t j = ∑ j ∈ range j, f j  ⊢ prefixSum f t k = ∑ j ∈ range k, f j
  cases k <;> simp [prefixSum, h, sum_range_succ]

end Prog

end

section -- Mpo.Store




/-! Owner: helper3. The meaning of a stored tensor, and of the checks in Mpo/Tensor.prog. -/
namespace Mpo
open Finset Prog
variable {H n m : ℕ} {X : Tensor}

#pace
theorem ite_one {p : Prop} [Decidable p] : (if p then 1 else 0) = 1 ↔ p := by simp

#pace
theorem allNodes_iff {size f} : allNodes n size f = 1 ↔ ∀ k < n, ∀ x < size k, f k x = 1 := by
  simp only [allNodes, ite_one]
  --> ⊢ (∀ i < n * 61, ∀ x < min (size (i / 61) / 61 + 1) (size (i / 61) - i % 61 * (size (i / 61) / 61 + 1)), f (i / 61) (i % 61 * (size (i / 61) / 61 + 1) + x) = 1) ↔ ∀ k < n, ∀ x < size k, f k x = 1
  refine ⟨fun h k hk x hx => ?_, fun h i hi x hx => h _ (by omega) _ (by omega)⟩
  --> h : ∀ i < n * 61, ∀ x < min (size (i / 61) / 61 + 1) (size (i / 61) - i % 61 * (size (i / 61) / 61 + 1)), f (i / 61) (i % 61 * (size (i / 61) / 61 + 1) + x) = 1
  --> k : ℕ;  hk : k < n;  x : ℕ;  hx : x < size k
  have h1 : x / (size k / 61 + 1) < 61 := Nat.div_lt_of_lt_mul (by omega)
  have h2 := Nat.div_add_mod' x (size k / 61 + 1)
  --> h2 : x / (size k / 61 + 1) * (size k / 61 + 1) + x % (size k / 61 + 1) = x
  replace h := h (k * 61 + x / (size k / 61 + 1)) (by omega)
  --> h : ∀ x_1 < min (size ((k * 61 + x / (size k / 61 + 1)) / 61) / 61 + 1) (size ((k * 61 + x / (size k / 61 + 1)) / 61) - (k * 61 + x / (size k / 61 + 1)) % 61 * (size ((k * 61 + x / (size k / 61 + 1)) / 61) / 61 + 1)), f ((k * 61 + x / (size k / 61 + 1)) / 61) ((k * 61 + x / (size k / 61 + 1)) % 61 * (size ((k * 61 + x / (size k / 61 + 1)) / 61) / 61 + 1) + x_1) = 1
  rw [index_div h1, Nat.mul_add_mod_of_lt h1] at h
  --> h : ∀ x_1 < min (size k / 61 + 1) (size k - x / (size k / 61 + 1) * (size k / 61 + 1)), f k (x / (size k / 61 + 1) * (size k / 61 + 1) + x_1) = 1
  exact h2 ▸ h _ (lt_min (Nat.mod_lt _ (by omega)) (by omega))

#pace
theorem allWords_iff {f} : allWords H X f = 1 ↔ ∀ k ≤ 2 * H, ∀ x < X.size (k + 1), ∀ i < X.length k x, f k x (X.word k x) i = 1 := by
  simp only [allWords, allNodes_iff, ite_one, Nat.lt_succ_iff]

#pace
theorem hasWord_elim {k x w} (h : hasWord X k x w = 1) : ∃ i < X.length k x, X.word k x i = w := ⟨_, ite_one.1 h⟩

#pace
theorem two16_pos (x) : 0 < two16 x := Real.exp_pos _
#pace
theorem two16_add (x y) : two16 (x + y) = two16 x * two16 y := by simp only [two16, mul_add, add_div, Real.exp_add]
#pace
theorem two16_sub (x y) : two16 (x - y) = two16 x / two16 y := by simp only [two16, mul_sub, sub_div, Real.exp_sub]
#pace
theorem two16_le {x y} (h : x ≤ y) : two16 x ≤ two16 y := by unfold two16; /-> ⊢ Real.exp (Real.log 2 * x / 16) ≤ Real.exp (Real.log 2 * y / 16) -/ gcongr
#pace
theorem two16_nat (n : ℕ) : two16 (16 * n) = 2 ^ n := by
  rw [two16, show Real.log 2 * (16 * n) / 16 = n * Real.log 2 by ring, Real.exp_nat_mul, Real.exp_log two_pos]
#pace
theorem two16_eq (x) : two16 x = 2 ^ (x / 16) := by rw [Real.rpow_def_of_pos two_pos, two16, mul_div_assoc]
#pace
theorem two16_zero : two16 0 = 1 := by simp [two16]

#pace
theorem sign_congr {a b : ℕ} (h : a % 2 = b % 2) : (-1 : ℝ) ^ a = (-1) ^ b := by
  rw [neg_one_pow_eq_pow_mod_two, h, ← neg_one_pow_eq_pow_mod_two]

#pace
theorem code_iff {t a b s : ℕ} (hb : b < 256) (hs : s < 2) : t = 512 * a + 2 * b + s ↔ t / 512 = a ∧ t / 2 % 256 = b ∧ t % 2 = s := by
  rw [← Nat.div_div_eq_div_mul t 2 256]
  --> ⊢ t = 512 * a + 2 * b + s ↔ t / 2 / 256 = a ∧ t / 2 % 256 = b ∧ t % 2 = s
  constructor
  --> ⊢ t = 512 * a + 2 * b + s → t / 2 / 256 = a ∧ t / 2 % 256 = b ∧ t % 2 = s
  · rintro rfl
    --> ⊢ (512 * a + 2 * b + s) / 2 / 256 = a ∧ (512 * a + 2 * b + s) / 2 % 256 = b ∧ (512 * a + 2 * b + s) % 2 = s
    rw [show (512 * a + 2 * b + s) / 2 = 256 * a + b by omega]
    --> ⊢ (256 * a + b) / 256 = a ∧ (256 * a + b) % 256 = b ∧ (512 * a + 2 * b + s) % 2 = s
    omega
  --> ⊢ t / 2 / 256 = a ∧ t / 2 % 256 = b ∧ t % 2 = s → t = 512 * a + 2 * b + s
  · omega

#pace
theorem chain_of_pred {R : ℕ → ℕ → Prop} (h : ∀ i, i + 1 < n → R i (i + 1)) (ht : ∀ a b c, R a b → R b c → R a c) (i j)
    (hi : i < j) (hj : j < n) : R i j := by
  induction j, hi using Nat.le_induction with
  --> hj : i.succ < n  ⊢ R i i.succ
  | base => exact h _ hj
  --> hmn✝ : i.succ ≤ j;  ih : j < n → R i j;  hj : j + 1 < n  ⊢ R i (j + 1)
  | succ j _ ih => exact ht _ _ _ (ih (by omega)) (h _ hj)

#pace
/-- `orig` lists the support of `f`. -/
theorem sum_enum {orig : ℕ → ℕ} (pos : ℕ → ℕ) (f : ℕ → ℝ) (h1 : ∀ x < m, orig x < n ∧ pos (orig x) = x)
    (h2 : ∀ z < n, f z ≠ 0 → pos z < m ∧ orig (pos z) = z) : ∑ x ∈ range m, f (orig x) = ∑ z ∈ range n, f z := by
  refine sum_of_injOn orig (fun x hx y hy e => ?_) (fun x hx => ?_) (fun z hz e => by_contra fun h => e ⟨pos z, ?_⟩) fun _ _ => rfl <;> grind

#pace
theorem listVal_mul (c m f y) : listVal (fun t => id (c * t)) m f y = c * listVal id m f y := by simp only [listVal, mul_sum, mul_ite, mul_zero, id]

#pace
theorem listVal_match {f g : ℕ → ℕ} {y z : ℕ} {φ} (e : ℕ) (hf : ∀ i j, i < j → j < m → f i < f j) (hg : ∀ i j, i < j → j < n → g i < g j)
    (h1 : ∀ i < m, f i / 2 ^ 34 = y → ∃ j < n, g j = z * 2 ^ 34 + f i % 2 ^ 34 / 2 * 2 + (f i + e) % 2)
    (h2 : ∀ j < n, g j / 2 ^ 34 = z → ∃ i < m, f i = y * 2 ^ 34 + g j % 2 ^ 34 / 2 * 2 + (g j + e) % 2) :
    listVal φ m f y = listVal (fun t => φ ((-1) ^ e * t)) n g z := by
  have key {m y φ} {f : ℕ → ℕ} (hf : ∀ i j, i < j → j < m → f i < f j) : listVal φ m f y = ∑ w ∈ (range m).image f with w / 2 ^ 34 = y, φ (wordVal w) := by
    rw [sum_filter, sum_image (StrictMonoOn.injOn fun i _ j hj h => hf i j h (mem_range.1 hj)), listVal]
  rw [key hf, key hg]
  --> ⊢ ∑ w ∈ image f (range m) with w / 2 ^ 34 = y, φ (wordVal w) = ∑ w ∈ image g (range n) with w / 2 ^ 34 = z, φ ((-1) ^ e * wordVal w)
  refine sum_nbij' (fun w => z * 2 ^ 34 + w % 2 ^ 34 / 2 * 2 + (w + e) % 2) (fun w => y * 2 ^ 34 + w % 2 ^ 34 / 2 * 2 + (w + e) % 2)
    ?_ ?_ ?_ ?_ ?_ <;> simp only [mem_filter, mem_image, mem_range] <;> rintro _ ⟨⟨i, hi, rfl⟩, h⟩
  --> i : ℕ;  hi : i < m;  h : f i / 2 ^ 34 = y
  --> ⊢ (∃ a < n, g a = z * 2 ^ 34 + f i % 2 ^ 34 / 2 * 2 + (f i + e) % 2) ∧ (z * 2 ^ 34 + f i % 2 ^ 34 / 2 * 2 + (f i + e) % 2) / 2 ^ 34 = z
  · exact ⟨h1 i hi h, by omega⟩
  --> i : ℕ;  hi : i < n;  h : g i / 2 ^ 34 = z
  --> ⊢ (∃ a < m, f a = y * 2 ^ 34 + g i % 2 ^ 34 / 2 * 2 + (g i + e) % 2) ∧ (y * 2 ^ 34 + g i % 2 ^ 34 / 2 * 2 + (g i + e) % 2) / 2 ^ 34 = y
  · exact ⟨h2 i hi h, by omega⟩
  --> i : ℕ;  hi : i < m;  h : f i / 2 ^ 34 = y
  --> ⊢ y * 2 ^ 34 + (z * 2 ^ 34 + f i % 2 ^ 34 / 2 * 2 + (f i + e) % 2) % 2 ^ 34 / 2 * 2 + (z * 2 ^ 34 + f i % 2 ^ 34 / 2 * 2 + (f i + e) % 2 + e) % 2 = f i
  · omega
  --> i : ℕ;  hi : i < n;  h : g i / 2 ^ 34 = z
  --> ⊢ z * 2 ^ 34 + (y * 2 ^ 34 + g i % 2 ^ 34 / 2 * 2 + (g i + e) % 2) % 2 ^ 34 / 2 * 2 + (y * 2 ^ 34 + g i % 2 ^ 34 / 2 * 2 + (g i + e) % 2 + e) % 2 = g i
  · omega
  --> i : ℕ;  hi : i < m;  h : f i / 2 ^ 34 = y
  --> ⊢ φ (wordVal (f i)) = φ ((-1) ^ e * wordVal (z * 2 ^ 34 + f i % 2 ^ 34 / 2 * 2 + (f i + e) % 2))
  simp only [wordVal, wordMant, ← mul_assoc, ← pow_add]
  --> ⊢ φ ((-1) ^ f i * (↑(2 ^ 23 + f i / 2 % 2 ^ 23) / 2 ^ 23) * two16 (16 * ↑(f i / 2 ^ 24 % 2 ^ 10) - 8192)) = φ ((-1) ^ (e + …) * (↑(2 ^ 23 + (z * 2 ^ 34 + f i % 2 ^ 34 / 2 * 2 + (f i + e) % 2) / 2 % 2 ^ 23) / 2 ^ 23) * two16 (16 * ↑((z * 2 ^ 34 + f i % 2 ^ 34 / 2 * 2 + (f i + e) % 2) / 2 ^ 24 % 2 ^ 10) - 8192))
  exact congrArg φ <| congrArg₂ _ (congrArg₂ _ (sign_congr (by omega)) (by congr 3; omega)) (by congr 4; /-> ⊢ f i / 2 ^ 24 % 2 ^ 10 = (z * 2 ^ 34 + f i % 2 ^ 34 / 2 * 2 + (f i + e) % 2) / 2 ^ 24 % 2 ^ 10 -/ omega)

#pace
theorem Valid.of_ok (h : tensorOk H n X = 1) : Valid H n X := by
  simp only [tensorOk, allNodes_iff, allWords_iff, ite_one, Nat.lt_succ_iff] at h
  obtain ⟨h1, h2, h3, hs, hn, hw⟩ := h
  --> h1 : n ≤ 128;  h2 : X.size 0 = 1;  h3 : X.tag 0 0 = 0
  --> hs : ∀ k ≤ 2 * H + 1, X.size (2 * H + 1 - k) = X.size k
  --> hn : ∀ k ≤ 2 * H + 1, ∀ x < X.size k, X.tag k x / 512 < n ∧ X.tag k x / 2 % 256 < n ∧ X.tag k (x - 1) ≤ X.tag k x ∧ X.tag (2 * H + 1 - k) x = X.tag k x
  --> hw : ∀ k ≤ 2 * H, ∀ x < X.size (k + 1), ∀ i < X.length k x, X.word k x i / 2 ^ 34 < X.size k ∧ (i = 0 ∨ X.word k x (i - 1) < X.word k x i) ∧ hasWord X (2 * H - k) (X.word k x i / 2 ^ 34) (x * 2 ^ 34 + X.word k x i % 2 ^ 34) = 1
  have size (k l) (e : k + l = 2 * H + 1) : X.size k = X.size l := (hs k (by omega)).symm.trans (by congr; /-> k l : ℕ;  e : k + l = 2 * H + 1  ⊢ 2 * H + 1 - k = l -/ omega)
  have sorted (k hk x hx) := chain_of_pred (R := fun i j => X.word k x i < X.word k x j)
    (fun i hi => (hw k hk x hx _ hi).2.1.resolve_left nofun) fun _ _ _ => lt_trans
  --> sorted : ∀ k ≤ 2 * H, ∀ x < X.size (k + 1), ∀ (i j : ℕ), i < j → j < X.length k x → X.word k x i < X.word k x j
  refine ⟨h1, h2, h3, size, fun k l e x hx => (hn k (by omega) x hx).2.2.2.symm.trans (by congr; /-> k l : ℕ;  e : k + l = 2 * H + 1;  x : ℕ;  hx : x < X.size k  ⊢ 2 * H + 1 - k = l -/ omega),
    fun k hk x hx => (hn k hk x hx).imp_right And.left, fun k hk x hx i hi => (hw k hk x hx i hi).1, sorted,
    fun k hk x hx i j hi hj => ?_, fun k l e x hx y hy φ => ?_⟩
  --> k : ℕ;  hk : k ≤ 2 * H;  x : ℕ;  hx : x < X.size (k + 1);  i j : ℕ;  hi : i < j
  --> hj : j < X.length k x  ⊢ X.tag k (X.word k x i / 2 ^ 34) ≤ X.tag k (X.word k x j / 2 ^ 34)
  · rcases (Nat.div_le_div_right (c := 2 ^ 34) (sorted k hk x hx i j hi hj).le).eq_or_lt with e | e
    --> e : X.word k x i / 2 ^ 34 = X.word k x j / 2 ^ 34
    · rw [e]
    --> e : X.word k x i / 2 ^ 34 < X.word k x j / 2 ^ 34
    · exact chain_of_pred (R := fun i j => X.tag k i ≤ X.tag k j) (fun i hi => (hn k (by omega) _ hi).2.2.1) (fun _ _ _ => le_trans) _ _ e
        (hw k hk x hx j hj).1
  --> k l : ℕ;  e : k + l = 2 * H;  x : ℕ;  hx : x < X.size (k + 1);  y : ℕ;  hy : y < X.size k;  φ : ℝ → ℝ
  --> ⊢ listVal φ (X.length k x) (X.word k x) y = listVal φ (X.length l y) (X.word l y) x
  have key (k l x y) (e : k + l = 2 * H) (hx : x < X.size (k + 1)) (i) (hi : i < X.length k x) (h : X.word k x i / 2 ^ 34 = y) :
      ∃ j < X.length l y, X.word l y j = x * 2 ^ 34 + X.word k x i % 2 ^ 34 / 2 * 2 + (X.word k x i + 0) % 2 := by
    have := hasWord_elim (hw k (by omega) x hx i hi).2.2
    --> this : ∃ i_1 < X.length (2 * H - k) (X.word k x i / 2 ^ 34), X.word (2 * H - k) (X.word k x i / 2 ^ 34) i_1 = x * 2 ^ 34 + X.word k x i % 2 ^ 34
    rw [h, show 2 * H - k = l by omega] at this
    --> this : ∃ i_1 < X.length l y, X.word l y i_1 = x * 2 ^ 34 + X.word k x i % 2 ^ 34
    exact this.imp fun _ => And.imp_right (by omega)
  rw [size k (l + 1) (by omega)] at hy
  --> hy : y < X.size (l + 1)
  simpa only [pow_zero, one_mul] using listVal_match (φ := φ) 0 (sorted k (by omega) x hx) (sorted l (by omega) y hy) (key k l x y e hx) (key l k y x (by omega) hy)

#pace
theorem Valid.size1 (h : Valid H n X) : X.size (2 * H + 1) = 1 := (h.size _ 0 rfl).trans h.size0
#pace
theorem Valid.tag1 (h : Valid H n X) : X.tag (2 * H + 1) 0 = 0 := (h.tag _ 0 rfl 0 (by simp [h.size1])).trans h.tag0

#pace
theorem Valid.symm (hX : Valid H n X) (h : twinOk H X = 1) (s) : (fam (2 * H) n X s).transpose = fam (2 * H) n X s := by
  simp only [twinOk, allNodes_iff, allWords_iff, ite_one, Nat.lt_succ_iff] at h
  obtain ⟨h0, h1, hn, hw⟩ := h
  --> h0 : X.twin 0 0 = 0;  h1 : X.twin (2 * H + 1) 0 = 0
  --> hn : ∀ k ≤ 2 * H + 1, ∀ x < X.size k, X.twin k x / 2 < X.size k ∧ X.twin k (X.twin k x / 2) = 2 * x + X.twin k x % 2 ∧ X.tag k (X.twin k x / 2) = X.tag k x / 2 % 256 * 512 + X.tag k x / 512 * 2 + X.tag k x % 2
  --> hw : ∀ k ≤ 2 * H, ∀ x < X.size (k + 1), ∀ i < X.length k x, hasWord X k (X.twin (k + 1) x / 2) (X.twin k (X.word k x i / 2 ^ 34) / 2 * 2 ^ 34 + X.word k x i % 2 ^ 34 / 2 * 2 + (X.word k x i + X.twin (k + 1) x + X.twin k (X.word k x i / 2 ^ 34)) % 2) = 1
  have hl (k) (hk : k ≤ 2 * H) (x) (hx : x < X.size (k + 1)) (y) (hy : y < X.size k) :
      Mpo.link X k x y = (-1) ^ (X.twin (k + 1) x + X.twin k y) * Mpo.link X k (X.twin (k + 1) x / 2) (X.twin k y / 2) := by
    obtain ⟨a1, a2, -⟩ := hn (k + 1) (by omega) x hx
    --> a1 : X.twin (k + 1) x / 2 < X.size (k + 1)
    --> a2 : X.twin (k + 1) (X.twin (k + 1) x / 2) = 2 * x + X.twin (k + 1) x % 2
    obtain ⟨-, b2, -⟩ := hn k (by omega) y hy
    --> b2 : X.twin k (X.twin k y / 2) = 2 * y + X.twin k y % 2
    refine (listVal_match _ (hX.sorted k hk x hx) (hX.sorted k hk _ a1) (fun i hi e => ?_) fun i hi e => ?_).trans (listVal_mul ..)
    --> i : ℕ;  hi : i < X.length k x;  e : X.word k x i / 2 ^ 34 = y
    --> ⊢ ∃ j < X.length k (X.twin (k + 1) x / 2), X.word k (X.twin (k + 1) x / 2) j = X.twin k y / 2 * 2 ^ 34 + X.word k x i % 2 ^ 34 / 2 * 2 + (X.word k x i + (X.twin (k + 1) x + X.twin k y)) % 2
    · simpa only [e, add_assoc] using hasWord_elim (hw k hk x hx i hi)
    --> i : ℕ;  hi : i < X.length k (X.twin (k + 1) x / 2)
    --> e : X.word k (X.twin (k + 1) x / 2) i / 2 ^ 34 = X.twin k y / 2
    --> ⊢ ∃ i_1 < X.length k x, X.word k x i_1 = y * 2 ^ 34 + X.word k (X.twin (k + 1) x / 2) i % 2 ^ 34 / 2 * 2 + (X.word k (X.twin (k + 1) x / 2) i + (X.twin (k + 1) x + X.twin k y)) % 2
    · have := hasWord_elim (hw k hk _ a1 i hi)
      --> this : ∃ i_1 < X.length k (X.twin (k + 1) (X.twin (k + 1) x / 2) / 2), X.word k (X.twin (k + 1) (X.twin (k + 1) x / 2) / 2) i_1 = X.twin k (X.word k (X.twin (k + 1) x / 2) i / 2 ^ 34) / 2 * 2 ^ 34 + X.word k (X.twin (k + 1) x / 2) i % 2 ^ 34 / 2 * 2 + (X.word k (X.twin (k + 1) x / 2) i + X.twin (k + 1) (X.twin (k + 1) x / 2) + X.twin k (X.word k (X.twin (k + 1) x / 2) i / 2 ^ 34)) % 2
      simp only [e, a2, b2, show ∀ a b : ℕ, (2 * a + b % 2) / 2 = a by omega] at this
      --> this : ∃ i_1 < X.length k x, X.word k x i_1 = y * 2 ^ 34 + … + (X.word k (X.twin (k + 1) x / 2) i + (2 * x + X.twin (k + 1) x % 2) + (2 * y + X.twin k y % 2)) % 2
      exact this.imp fun _ => And.imp_right (by omega)
  have key (m k) (e : k + m = 2 * H) (y) (hy : y < X.size k) (a b : Conf n m) (s : Conf 2 m) :
      amp X m k y (fun i => 512 * b i + 2 * a i + s i) = (-1) ^ X.twin k y * amp X m k (X.twin k y / 2) fun i => 512 * a i + 2 * b i + s i := by
    induction m generalizing k y with
    | zero =>
      --> e : k + 0 = 2 * H;  a b : Conf n 0;  s : Conf 2 0
      --> ⊢ (amp X 0 k y …) = (-1) ^ X.twin k y * amp X 0 k (X.twin k y / 2) …
      obtain rfl : k = 2 * H := e
      --> ⊢ (amp X 0 (2 * H) y …) = (-1) ^ X.twin (2 * H) y * amp X 0 (2 * H) (X.twin (2 * H) y / 2) …
      simpa [h1, amp] using hl _ le_rfl 0 (by simp [hX.size1]) y hy
    | succ m ih =>
      --> ih : ∀ (k : ℕ), k + m = 2 * H → ∀ y < X.size k, ∀ (a b : Conf n m) (s : Conf 2 m), (amp X m k y fun i => 512 * ↑(b i) + 2 * ↑(a i) + ↑(s i)) = (-1) ^ X.twin k y * amp X m k (X.twin k y / 2) fun i => 512 * ↑(a i) + 2 * ↑(b i) + ↑(s i)
      --> e : k + (m + 1) = 2 * H;  a b : Conf n (m + 1);  s : Conf 2 (m + 1)
      --> ⊢ (amp X (m + 1) k y …) = (-1) ^ X.twin k y * amp X (m + 1) k (X.twin k y / 2) …
      have hn := hn (k + 1) (by omega)
      --> hn : ∀ x < X.size (k + 1), X.twin (k + 1) x / 2 < X.size (k + 1) ∧ X.twin (k + 1) (X.twin (k + 1) x / 2) = 2 * x + X.twin (k + 1) x % 2 ∧ X.tag (k + 1) (X.twin (k + 1) x / 2) = X.tag (k + 1) x / 2 % 256 * 512 + X.tag (k + 1) x / 512 * 2 + X.tag (k + 1) x % 2
      have inv (x) (hx) : X.twin (k + 1) x / 2 < X.size (k + 1) ∧ X.twin (k + 1) (X.twin (k + 1) x / 2) / 2 = x := (hn x hx).imp_right (by omega)
      rw [eq_comm, amp, ← sum_enum (X.twin (k + 1) · / 2) _ inv fun z hz _ => inv z hz, mul_sum]
      --> ⊢ (∑ i ∈ range (X.size (k + 1)), (-1) ^ X.twin k y * if X.tag (k + 1) (X.twin (k + 1) i / 2) = 512 * ↑(a 0) + 2 * ↑(b 0) + ↑(s 0) then Mpo.link X k (X.twin (k + 1) i / 2) (X.twin k y / 2) * amp X m (k + 1) (X.twin (k + 1) i / 2) (Fin.tail …) else 0) = amp X (m + 1) k y fun i => 512 * ↑(b i) + 2 * ↑(a i) + ↑(s i)
      refine sum_congr rfl fun x hx => ?_
      --> x : ℕ;  hx : x ∈ range (X.size (k + 1))
      --> ⊢ ((-1) ^ X.twin k y * if X.tag (k + 1) (X.twin (k + 1) x / 2) = 512 * ↑(a 0) + 2 * ↑(b 0) + ↑(s 0) then Mpo.link X k (X.twin (k + 1) x / 2) (X.twin k y / 2) * amp X m (k + 1) (X.twin (k + 1) x / 2) … else 0) = if X.tag (k + 1) x = (fun i => 512 * ↑(b i) + 2 * ↑(a i) + ↑(s i)) 0 then Mpo.link X k x y * amp X m (k + 1) x (Fin.tail …) else 0
      rw [mem_range] at hx
      --> hx : x < X.size (k + 1)
      rw [mul_ite, mul_zero]
      --> ⊢ (if … then (-1) ^ X.twin k y * (… * …) else 0) = …
      refine if_congr ?_ ?_ rfl
      --> ⊢ X.tag (k + 1) (X.twin (k + 1) x / 2) = 512 * ↑(a 0) + 2 * ↑(b 0) + ↑(s 0) ↔ X.tag (k + 1) x = (fun i => 512 * ↑(b i) + 2 * ↑(a i) + ↑(s i)) 0
      · have := hX.lt _ (by omega) x hx; have := hX.small
        --> this✝ : X.tag (k + 1) x / 512 < n ∧ X.tag (k + 1) x / 2 % 256 < n;  this : n ≤ 128
        have := (code_iff (a := X.tag (k + 1) x / 2 % 256) (b := X.tag (k + 1) x / 512) (by omega) (Nat.mod_lt (X.tag (k + 1) x) two_pos)).1
          ((hn x hx).2.2.trans (by ring))
        --> this : X.tag (k + 1) (X.twin (k + 1) x / 2) / 512 = X.tag (k + 1) x / 2 % 256 ∧ X.tag (k + 1) (X.twin (k + 1) x / 2) / 2 % 256 = X.tag (k + 1) x / 512 ∧ X.tag (k + 1) (X.twin (k + 1) x / 2) % 2 = X.tag (k + 1) x % 2
        rw [code_iff (by omega) (s 0).2, code_iff (by omega) (s 0).2, this.1, this.2.1, this.2.2, and_left_comm]
      --> ⊢ (-1) ^ X.twin k y * (Mpo.link X k (X.twin (k + 1) x / 2) (X.twin k y / 2) * amp X m (k + 1) (X.twin (k + 1) x / 2) (Fin.tail fun i => 512 * ↑(a i) + 2 * ↑(b i) + ↑(s i))) = Mpo.link X k x y * amp X m (k + 1) x (Fin.tail fun i => 512 * ↑(b i) + 2 * ↑(a i) + ↑(s i))
      · simp only [Fin.tail_def]
        --> ⊢ (-1) ^ X.twin k y * (… * amp X m (k + 1) (X.twin (k + 1) x / 2) fun k => 512 * ↑(a k.succ) + 2 * ↑(b k.succ) + ↑(s k.succ)) = Mpo.link X k x y * amp X m (k + 1) x fun k => 512 * ↑(b k.succ) + 2 * ↑(a k.succ) + ↑(s k.succ)
        rw [ih (k + 1) (by omega) x hx, hl k (by omega) x hx y hy, pow_add]
        --> ⊢ … = (-1) ^ X.twin (k + 1) x * (-1) ^ X.twin k y * Mpo.link X k (X.twin (k + 1) x / 2) (X.twin k y / 2) * ((-1) ^ X.twin (k + 1) x * amp X m (k + 1) (X.twin (k + 1) x / 2) fun i => 512 * ↑(a i.succ) + 2 * ↑(b i.succ) + ↑(s i.succ))
        rcases neg_one_pow_eq_or ℝ (X.twin (k + 1) x) with e | e <;> rw [e] <;> ring
  ext a b
  --> a b : Conf n (2 * H)  ⊢ (fam (2 * H) n X s).transpose a b = fam (2 * H) n X s a b
  simpa [h0, fam] using key _ 0 (zero_add _) 0 (by simp [hX.size0]) a b s

#pace
theorem Valid.unit (hX : Valid H n X) (h : unitOk H m X = 1) (s a b) :
    fam (2 * H) n X s a b = if ∀ i, s i = 0 ∧ a i = b i ∧ (a i).1 < m then 1 else 0 := by
  simp only [unitOk, allNodes_iff, allWords_iff, ite_one, Nat.lt_succ_iff] at h
  --> h : (∀ k < 2 * H, X.size (k + 1) = m) ∧ (∀ k ≤ 2 * H, ∀ x < X.size (k + 1), X.tag (k + 1) x = 514 * x ∧ X.length k x = X.size k) ∧ ∀ k ≤ 2 * H, ∀ x < X.size (k + 1), ∀ i < X.length k x, X.word k x i = i * 2 ^ 34 + 2 ^ 33
  obtain ⟨hs, hn, hw⟩ := h
  --> hs : ∀ k < 2 * H, X.size (k + 1) = m
  --> hn : ∀ k ≤ 2 * H, ∀ x < X.size (k + 1), X.tag (k + 1) x = 514 * x ∧ X.length k x = X.size k
  --> hw : ∀ k ≤ 2 * H, ∀ x < X.size (k + 1), ∀ i < X.length k x, X.word k x i = i * 2 ^ 34 + 2 ^ 33
  have hl (k) (hk : k ≤ 2 * H) (x) (hx : x < X.size (k + 1)) (y) (hy : y < X.size k) : Mpo.link X k x y = 1 := by
    rw [← (hn k hk x hx).2] at hy
    --> hy : y < X.length k x
    rw [Mpo.link, listVal, sum_eq_single_of_mem y (mem_range.2 hy) fun i hi _ => if_neg (by rw [hw k hk x hx i (mem_range.1 hi)]; /-> i : ℕ;  hi : i ∈ range (X.length k x);  x✝ : i ≠ y  ⊢ ¬(i * 2 ^ 34 + 2 ^ 33) / 2 ^ 34 = y -/ omega)]
    --> ⊢ (if X.word k x y / 2 ^ 34 = y then id (wordVal (X.word k x y)) else 0) = 1
    have := hw k hk x hx y hy
    --> this : X.word k x y = y * 2 ^ 34 + 2 ^ 33
    generalize X.word k x y = w at this
    --> w : ℕ;  this : w = y * 2 ^ 34 + 2 ^ 33  ⊢ (if w / 2 ^ 34 = y then id (wordVal w) else 0) = 1
    rw [if_pos (by omega), wordVal, wordMant, sign_congr (b := 0) (by omega), show w / 2 % 2 ^ 23 = 0 by omega, show w / 2 ^ 24 % 2 ^ 10 = 512 by omega]
    --> ⊢ id ((-1) ^ 0 * (↑(2 ^ 23 + 0) / 2 ^ 23) * two16 (16 * ↑512 - 8192)) = 1
    norm_num [two16_zero]
  have key (l k) (e : k + l = 2 * H) (y) (hy : y < X.size k) (a b : Conf n l) (s : Conf 2 l) :
      amp X l k y (fun i => 512 * a i + 2 * b i + s i) = ∏ i, if s i = 0 ∧ a i = b i ∧ (a i).1 < m then 1 else 0 := by
    induction l generalizing k y with
    --> e : k + 0 = 2 * H;  a b : Conf n 0;  s : Conf 2 0  ⊢ (amp X 0 k y …) = …
    | zero => exact hl k e.le 0 (by simp [show k = _ from e, hX.size1]) y hy
    | succ l ih =>
      --> ih : ∀ (k : ℕ), k + l = 2 * H → ∀ y < X.size k, ∀ (a b : Conf n l) (s : Conf 2 l), (amp X l k y fun i => 512 * ↑(a i) + 2 * ↑(b i) + ↑(s i)) = ∏ i, if s i = 0 ∧ a i = b i ∧ ↑(a i) < m then 1 else 0
      --> e : k + (l + 1) = 2 * H;  a b : Conf n (l + 1);  s : Conf 2 (l + 1)  ⊢ (amp X (l + 1) k y …) = …
      have := hX.small
      --> this : n ≤ 128
      rw [amp, Fin.prod_univ_succ, sum_congr rfl (g := fun x => (if x = (a 0).1 ∧ s 0 = 0 ∧ a 0 = b 0 then 1 else 0) *
        ∏ i : Fin l, if s i.succ = 0 ∧ a i.succ = b i.succ ∧ (a i.succ).1 < m then 1 else 0), ← sum_mul, hs k (by omega)]
      --> ⊢ ((∑ i ∈ range m, if i = ↑(a 0) ∧ s 0 = 0 ∧ a 0 = b 0 then 1 else 0) * ∏ i, if s i.succ = 0 ∧ a i.succ = b i.succ ∧ ↑(a i.succ) < m then 1 else 0) = (if s 0 = 0 ∧ a 0 = b 0 ∧ ↑(a 0) < m then 1 else 0) * ∏ i, if s i.succ = 0 ∧ a i.succ = b i.succ ∧ ↑(a i.succ) < m then 1 else 0
      · congr 1
        --> ⊢ … = if s 0 = 0 ∧ a 0 = b 0 ∧ ↑(a 0) < m then 1 else 0
        simp only [ite_and, sum_ite_eq', mem_range]
        --> ⊢ (if ↑(a 0) < m then if s 0 = 0 then if a 0 = b 0 then 1 else 0 else 0 else 0) = if s 0 = 0 then if a 0 = b 0 then if ↑(a 0) < m then 1 else 0 else 0 else 0
        split_ifs <;> rfl
      --> ⊢ ∀ x ∈ range (X.size (k + 1)), (if X.tag (k + 1) x = 512 * ↑(a 0) + 2 * ↑(b 0) + ↑(s 0) then Mpo.link X k x y * amp X l (k + 1) x (Fin.tail …) else 0) = (if x = ↑(a 0) ∧ s 0 = 0 ∧ a 0 = b 0 then 1 else 0) * ∏ i, if s i.succ = 0 ∧ a i.succ = b i.succ ∧ ↑(a i.succ) < m then 1 else 0
      intro x hx
      --> x : ℕ;  hx : x ∈ range (X.size (k + 1))
      rw [mem_range] at hx
      --> hx : x < X.size (k + 1)
      rw [Fin.tail_def, ih _ (by omega) x hx, hl k (by omega) x hx y hy, (hn k (by omega) x hx).1, ite_mul, zero_mul]
      --> ⊢ (if 514 * x = 512 * ↑(a 0) + 2 * ↑(b 0) + ↑(s 0) then 1 * … else 0) = if x = ↑(a 0) ∧ s 0 = 0 ∧ a 0 = b 0 then 1 * ∏ i, if s i.succ = 0 ∧ a i.succ = b i.succ ∧ ↑(a i.succ) < m then 1 else 0 else 0
      exact if_congr (by omega) rfl rfl
  rw [fam, Matrix.of_apply, key _ 0 (zero_add _) 0 (by simp [hX.size0]), Fintype.prod_boole]
  --> ⊢ (if … then 1 else 0) = if ∀ (i : Fin (2 * H)), s i = 0 ∧ a i = b i ∧ ↑(a i) < m then 1 else 0
  congr

end Mpo

end

section -- Mpo.Virtual


/-! Owner: helper3. A view as an MPO with four copies of every node, and its entries. -/
namespace Mpo
open Finset Prog
variable {H n D k l m : ℕ} {V : View}

#pace
theorem virtBy_id : virtBy id H V = virt H V := by simp only [virtBy, listVal_mul, virt, link]

#pace
theorem legFactor_mirror (e : k + l = 2 * H) (leg p q) : legFactor H V leg k p q = legFactor H V leg l q p := by
  simp only [legFactor, mirrored]
  rw [add_comm q, show min l (2 * H - l) = min k (2 * H - k) by omega,
    show (if l < H then q else if H < l then p else max q p) = if k < H then p else if H < k then q else max p q by split_ifs <;> omega]

namespace Valid
variable (hX : Valid H n V.X)
include hX

#pace
theorem legTag_lt (hk : k ≤ 2 * H + 1) {x} (hx : x < V.X.size k) (leg q) : legTag V leg (V.X.tag k x) q < 2 * n := by
  have := hX.lt k hk x hx
  --> this : V.X.tag k x / 512 < n ∧ V.X.tag k x / 2 % 256 < n
  unfold legTag
  --> ⊢ (2 * if V.flip = leg then V.X.tag k x / 512 else V.X.tag k x / 2 % 256) + q / (2 - leg) % 2 < 2 * n
  split <;> omega

#pace
theorem mirror (φ) : (virtBy φ H V).Mirror (2 * H) := by
  have tag (k l) (e : k + l = 2 * H + 1) (z) (hz : z < 4 * V.X.size k) := hX.tag k l e (z / 4) (by omega)
  --> tag : ∀ (k l : ℕ), k + l = 2 * H + 1 → ∀ z < 4 * V.X.size k, V.X.tag k (z / 4) = V.X.tag l (z / 4)
  have root (k l) (e : k + l = 2 * H + 1) (z) (hz : z < 4 * V.X.size k) : nodeRoot H V k z = nodeRoot H V l z := if_congr (by omega) (by rw [tag k l e z hz]) rfl
  refine ⟨fun k l e => congrArg (4 * ·) (hX.size k l e), fun k l e z hz => by simp only [virtBy, nodeTag, tag k l e z hz, and_self], fun k l e x hx y hy => ?_⟩
  --> k l : ℕ;  e : k + l = 2 * H;  x : ℕ;  hx : x < (virtBy φ H V).size (k + 1);  y : ℕ
  --> hy : y < (virtBy φ H V).size k  ⊢ (virtBy φ H V).T k x y = (virtBy φ H V).T l y x
  dsimp only [virtBy] at hx hy ⊢
  --> hx : x < 4 * V.X.size (k + 1);  hy : y < 4 * V.X.size k
  --> ⊢ listVal (fun t => φ (scale H V k x y * t)) (V.X.length k (x / 4)) (V.X.word k (x / 4)) (y / 4) = listVal (fun t => φ (scale H V l y x * t)) (V.X.length l (y / 4)) (V.X.word l (y / 4)) (x / 4)
  simp only [scale, nodeTag, legFactor_mirror e, tag _ l (by omega) x hx, tag k (l + 1) (by omega) y hy, root _ l (by omega) x hx,
    root k (l + 1) (by omega) y hy, hX.link k l e (x / 4) (by omega) (y / 4) (by omega), mul_comm (nodeRoot H V l x)]

#pace
theorem back_eq (hf : V.flip < 2) (e : k + m = 2 * H) (y) (p q : Conf (2 * n) m) : (virt H V).back (2 * n) m k y p q =
    V.root 0 0 * nodeRoot H V k y * mark (legFactor H V 0) m k (nodeTag V 0 k y) p * mark (legFactor H V 1) m k (nodeTag V 1 k y) q *
      ∑ s : Conf 2 m, (∏ i, V.root (s i) (p i % 2 * 2 + q i % 2) ^ 2) *
        amp V.X m k (y / 4) fun i => 512 * ((if V.flip = 0 then p else q) i / 2) + 2 * ((if V.flip = 0 then q else p) i / 2) + s i := by
  induction m generalizing k y with
  | zero =>
    --> e : k + 0 = 2 * H;  p q : Conf (2 * n) 0
    --> ⊢ (virt H V).back (2 * n) 0 k y p q = V.root 0 0 * nodeRoot H V k y * mark (legFactor H V 0) 0 k (nodeTag V 0 k y) p * mark (legFactor H V 1) 0 k (nodeTag V 1 k y) q * ∑ s, … * amp V.X 0 k (y / 4) …
    obtain rfl : k = 2 * H := e
    --> ⊢ (virt H V).back (2 * n) 0 (2 * H) y p q = V.root 0 0 * nodeRoot H V (2 * H) y * mark (legFactor H V 0) 0 (2 * H) (nodeTag V 0 (2 * H) y) p * mark (legFactor H V 1) 0 (2 * H) (nodeTag V 1 (2 * H) y) q * ∑ s, … * amp V.X 0 (2 * H) (y / 4) …
    have h1 (leg) : nodeTag V leg (2 * H + 1) 0 = 0 := by simp [nodeTag, legTag, hX.tag1]
    have h2 : nodeRoot H V (2 * H + 1) 0 = V.root 0 0 := by simp [nodeRoot, viewRoot, hX.tag1]
    simp [back, virt, scale, mark, amp, h1, h2, mul_assoc]
  | succ m ih =>
    --> e : k + (m + 1) = 2 * H;  p q : Conf (2 * n) (m + 1)
    --> ⊢ (virt H V).back (2 * n) (m + 1) k y p q = V.root 0 0 * nodeRoot H V k y * mark (legFactor H V 0) (m + 1) k (nodeTag V 0 k y) p * mark (legFactor H V 1) (m + 1) k (nodeTag V 1 k y) q * ∑ s, … * amp V.X (m + 1) k (y / 4) …
    have tags (x r) (hr : r < 4) : (virt H V).row (k + 1) (x * 4 + r) = p 0 ∧ (virt H V).col (k + 1) (x * 4 + r) = q 0 ↔ r = p 0 % 2 * 2 + q 0 % 2 ∧
        V.X.tag (k + 1) x / 512 = (if V.flip = 0 then p else q) 0 / 2 ∧ V.X.tag (k + 1) x / 2 % 256 = (if V.flip = 0 then q else p) 0 / 2 := by
      simp only [virt, nodeTag, legTag, index_div hr, Nat.mul_add_mod_of_lt hr]
      --> ⊢ (2 * if V.flip = 0 then V.X.tag (k + 1) x / 512 else V.X.tag (k + 1) x / 2 % 256) + r / (2 - 0) % 2 = ↑(p 0) ∧ (2 * if V.flip = 1 then V.X.tag (k + 1) x / 512 else V.X.tag (k + 1) x / 2 % 256) + r / (2 - 1) % 2 = ↑(q 0) ↔ …
      generalize V.X.tag (k + 1) x / 512 = a, V.X.tag (k + 1) x / 2 % 256 = b
      --> a b : ℕ
      --> ⊢ (2 * if V.flip = 0 then a else b) + r / (2 - 0) % 2 = ↑(p 0) ∧ (2 * if V.flip = 1 then a else b) + r / (2 - 1) % 2 = ↑(q 0) ↔ r = ↑(p 0) % 2 * 2 + ↑(q 0) % 2 ∧ a = … ∧ b = …
      interval_cases V.flip <;> simp <;> omega
    rw [back, Matrix.of_apply, ← (Fin.consEquiv _).sum_comp, Fintype.sum_prod_type, show (virt H V).size (k + 1) = _ from mul_comm _ _, sum_groups]
    simp only [amp, mul_sum (range _)]
    rw [sum_comm_cycle, mul_sum]
    refine sum_congr rfl fun x _ => ?_
    --> x : ℕ;  x✝ : x ∈ range (V.X.size (k + 1))  ⊢ (long)
    have hr : (p 0 % 2 * 2 + q 0 % 2 : ℕ) < 4 := by omega
    have code {t a} (b : Fin (2 * n)) (s : Fin 2) := @code_iff t a (b / 2) s (by have := hX.small; omega) s.2
    --> code : ∀ {t a : ℕ} (b : Fin (2 * n)) (s : Fin 2), t = 512 * a + 2 * (↑b / 2) + ↑s ↔ t / 512 = a ∧ t / 2 % 256 = ↑b / 2 ∧ t % 2 = ↑s
    --> ⊢ (long)
    simp only [code, Fin.consEquiv_apply, Fin.cons_zero]
    rw [sum_eq_single_of_mem _ (mem_range.2 hr) fun r hr h => if_neg fun e => h ((tags x r (mem_range.1 hr)).1 e).1,
      Fintype.sum_eq_single ⟨V.X.tag (k + 1) x % 2, by omega⟩ fun s h => sum_eq_zero fun _ _ => by rw [if_neg (c := _ ∧ _) (by grind), mul_zero]]
    replace tags := (tags x _ hr).trans (and_iff_right rfl)
    --> tags : (virt H V).row (k + 1) (x * 4 + (↑(p 0) % 2 * 2 + ↑(q 0) % 2)) = ↑(p 0) ∧ (virt H V).col (k + 1) (x * 4 + (↑(p 0) % 2 * 2 + ↑(q 0) % 2)) = ↑(q 0) ↔ …
    --> ⊢ (long)
    simp only [and_true, ← tags, ih (k := k + 1) (by omega)]
    split
    --> h✝ : (virt H V).row (k + 1) (x * 4 + (↑(p 0) % 2 * 2 + ↑(q 0) % 2)) = ↑(p 0) ∧ (virt H V).col (k + 1) (x * 4 + (↑(p 0) % 2 * 2 + ↑(q 0) % 2)) = ↑(q 0)
    --> ⊢ (long)
    · rename_i h
      --> h : (virt H V).row (k + 1) (x * 4 + (↑(p 0) % 2 * 2 + ↑(q 0) % 2)) = ↑(p 0) ∧ (virt H V).col (k + 1) (x * 4 + (↑(p 0) % 2 * 2 + ↑(q 0) % 2)) = ↑(q 0)
      --> ⊢ (long)
      dsimp only [virt] at h ⊢
      --> h : nodeTag V 0 (k + 1) … = ↑(p 0) ∧ nodeTag V 1 (k + 1) … = ↑(q 0)  ⊢ (long)
      simp only [scale, h.1, h.2, mark, index_div hr, mul_sum, Fin.prod_univ_succ, Fin.cons_zero, Fin.cons_succ, Fin.tail_def, ite_apply]
      rw [nodeRoot, viewRoot, if_pos (by omega), index_div hr, Nat.mul_add_mod_of_lt hr]
      exact sum_congr rfl fun s _ => by ring
    --> h✝ : ¬((virt H V).row (k + 1) (x * 4 + (↑(p 0) % 2 * 2 + ↑(q 0) % 2)) = ↑(p 0) ∧ (virt H V).col (k + 1) (x * 4 + (↑(p 0) % 2 * 2 + ↑(q 0) % 2)) = ↑(q 0))
    --> ⊢ 0 = … * ∑ x_1, (∏ x_2, V.root (↑(Fin.cons ⟨V.X.tag (k + 1) x % 2, ⋯⟩ x_1 x_2)) (↑(p x_2) % 2 * 2 + ↑(q x_2) % 2) ^ 2) * 0
    · simp

end Valid
end Mpo

end

section -- Mpo.Factor


/-! Owner: helper3. The arithmetic of one entry of a view. -/
namespace Mpo
open Finset Prog
variable {H n k z i q m u : ℕ} {V : View} {F : Factors} {Q : Quick} {f : ℝ} {φ : ℝ → ℝ}

#pace
theorem le_divUp (a k : ℕ) {x : ℝ} (h : x ≤ a) : x / 2 ^ k ≤ divUp a (2 ^ k) := by
  refine (div_le_iff₀ (by positivity)).2 (h.trans (mod_cast ?_))
  --> ⊢ a ≤ divUp a (2 ^ k) * 2 ^ k
  have := Nat.lt_div_mul_add (a := a + (2 ^ k - 1)) (Nat.two_pow_pos k)
  --> this : a + (2 ^ k - 1) < (a + (2 ^ k - 1)) / 2 ^ k * 2 ^ k + 2 ^ k
  unfold divUp
  --> ⊢ a ≤ (a + (2 ^ k - 1)) / 2 ^ k * 2 ^ k
  omega

#pace
theorem two16_split (n : ℕ) : two16 n = two16 (n % 16 : ℕ) * 2 ^ (n / 16) := by
  rw [← two16_nat, ← two16_add]
  --> ⊢ two16 ↑n = two16 (↑(n % 16) + 16 * ↑(n / 16))
  exact congrArg _ (mod_cast (Nat.mod_add_div n 16).symm)

#pace
theorem le_pow (h : F.Ok) (a b : ℕ) : two16 (a - b) ≤ F.Pow (a - b) := by
  refine (two16_le (y := (a - b : ℕ)) (sub_le_iff_le_add.2 (mod_cast by omega))).trans ?_
  --> ⊢ two16 ↑(a - b) ≤ ↑(F.Pow (a - b))
  generalize a - b = n
  --> n : ℕ  ⊢ two16 ↑n ≤ ↑(F.Pow n)
  have := h.roots (n % 16) (by omega)
  --> this : F.root (n % 16) * ↑(2 ^ 24) ≤ ↑(F.Root (n % 16))
  rw [h.root_eq] at this
  --> this : two16 ↑(n % 16) * ↑(2 ^ 24) ≤ ↑(F.Root (n % 16))
  rw [h.Pow_eq]
  --> ⊢ two16 ↑n ≤ ↑(divUp (F.Root (n % 16) * 2 ^ (n / 16)) (2 ^ 24))
  refine le_of_eq_of_le ?_ (le_divUp _ _ ((mul_le_mul_of_nonneg_right this (Nat.cast_nonneg _)).trans (Nat.cast_mul ..).ge))
  --> ⊢ two16 ↑n = two16 ↑(n % 16) * ↑(2 ^ 24) * ↑(2 ^ (n / 16)) / 2 ^ 24
  push_cast [two16_split n]
  --> ⊢ two16 ↑(n % 16) * 2 ^ (n / 16) = two16 ↑(n % 16) * 16777216 * 2 ^ (n / 16) / 2 ^ 24
  ring

#pace
theorem digit_sum (h : F.Ok) (m p) : ∃ t, F.digit m p 0 = min t (2 ^ 25 - 1) ∧ ∃ r ≤ 2 ^ 24,
    2 * m * ∑ l ∈ range 6, F.Limb p l * (2 ^ 24) ^ (5 - l) = t * 2 ^ 144 + ∑ l ∈ range 5, F.digit m p (l + 1) * (2 ^ 24) ^ (5 - l) + r := by
  rw [h.digit_eq]
  refine ⟨_, rfl, 2 * m * F.Limb p 5 % 2 ^ 24, by omega, ?_⟩
  rw [mul_sum]
  simp only [sum_range_succ, sum_range_zero, ← mul_assoc, Nat.reduceSub, Nat.reduceEqDiff, one_ne_zero, ↓reduceIte]
  zify
  simp only [Int.emod_def]
  ring

#pace
theorem digit_approx (h : F.Ok) (hf : F.fits f u = 1) (hm : m ≤ 2 ^ 24) {a b : ℕ} (e : n = (a - 16 * (b + 634)) * min 1 (u % 2 ^ 30))
    (top : n < 6208 ∨ n < 6400 ∧ F.digit m (u / 2 ^ 31 * 6400 + n) 0 < 2 ^ 25 - 1) :
    |m * ((-1) ^ (u / 2 ^ 30) * f * two16 (a - (16 * (b + 884) : ℕ))) / 2 ^ 163 - ∑ l ∈ range 6, (F.digit m (u / 2 ^ 31 * 6400 + n) l : ℝ) / 2 ^ (24 * (l + 1))| ≤ 1 / 2 ^ 137 := by
  obtain ⟨h1, h2, h3, h4, -⟩ := ite_one.1 ((h.fits_eq ..).symm.trans hf)
  --> h1 : u / 2 ^ 31 < F.count;  h2 : |f| * ↑(2 ^ 24) ≤ ↑(u % 2 ^ 30)
  --> h3 : |F.base (u / 2 ^ 31) - (-1) ^ (u / 2 ^ 30) * f| ≤ 1e-46;  h4 : |f| ≤ 3
  rw [show |f| = |(-1) ^ (u / 2 ^ 30) * f| by simp] at h2 h4
  --> h2 : |(-1) ^ (u / 2 ^ 30) * f| * ↑(2 ^ 24) ≤ ↑(u % 2 ^ 30);  h4 : |(-1) ^ (u / 2 ^ 30) * f| ≤ 3
  rw [show (a - (16 * (b + 884) : ℕ) : ℝ) = a - (16 * (b + 634) : ℕ) - 4000 by push_cast; /-> ⊢ ↑a - 16 * (↑b + 884) = ↑a - 16 * (↑b + 634) - 4000 -/ ring]
  --> ⊢ |↑m * ((-1) ^ (u / 2 ^ 30) * f * two16 (↑a - ↑(16 * (b + 634)) - 4000)) / 2 ^ 163 - …| ≤ 1 / 2 ^ 137
  generalize (-1) ^ (u / 2 ^ 30) * f = f, 16 * (b + 634) = b at *
  --> hf : F.fits f✝ u = 1;  e : n = (a - b) * min 1 (u % 2 ^ 30);  h2 : |f| * ↑(2 ^ 24) ≤ ↑(u % 2 ^ 30)
  --> h3 : |F.base (u / 2 ^ 31) - f| ≤ 1e-46;  h4 : |f| ≤ 3
  --> ⊢ |↑m * (f * two16 (↑a - ↑b - 4000)) / 2 ^ 163 - …| ≤ 1 / 2 ^ 137
  have le {x y z : ℝ} (h : |x| ≤ y) (k : ℕ) (hz : z ≤ (16 * k + 3984 : ℕ)) : |x * two16 (z - 4000)| ≤ y * (2 ^ k / 2 ^ 1) := by
    rw [abs_mul, abs_of_pos (two16_pos _), ← two16_nat, ← two16_nat, ← two16_sub]
    --> ⊢ |x| * two16 (z - 4000) ≤ y * two16 (16 * ↑k - 16 * ↑1)
    exact mul_le_mul h (two16_le (by push_cast at hz ⊢; linarith only [hz])) (two16_pos _).le ((abs_nonneg _).trans h)
  have c1 : |f * two16 (n - 4000) - f * two16 (a - b - 4000)| ≤ 3 * (2 ^ 0 / 2 ^ 1) + 3 * (2 ^ 0 / 2 ^ 1) := by
    rcases Nat.eq_zero_or_pos (u % 2 ^ 30) with h0 | h0
    --> h0 : u % 2 ^ 30 = 0
    · rw [h0] at h2
      --> h2 : |f| * ↑(2 ^ 24) ≤ ↑0
      simp [abs_nonpos_iff.1 (show |f| ≤ 0 by push_cast at h2; /-> h2 : |f| * 16777216 ≤ 0 -/ linarith only [h2])]
    --> h0 : u % 2 ^ 30 > 0
    rw [min_eq_left h0, mul_one] at e
    --> e : n = a - b
    rcases le_total b a with l | l
    --> l : b ≤ a
    · simp [e, l]
    --> l : a ≤ b
    exact (abs_sub ..).trans (add_le_add (le h4 0 (by simp [e, l])) (le h4 0 (sub_le_iff_le_add.2 (mod_cast le_add_left l))))
  have hn : n < 6400 := by omega
  have c2 := (le h3 151 (Nat.cast_le.2 hn.le)).trans (c := 0.2) (by norm_num)
  --> c2 : |(F.base (u / 2 ^ 31) - f) * two16 (↑n - 4000)| ≤ 0.2
  have c3 := h.limbs _ h1 n hn
  --> c3 : |∑ l ∈ range 6, ↑(F.Limb (u / 2 ^ 31 * 6400 + n) l) * ↑(2 ^ 24) ^ (5 - l) - F.base (u / 2 ^ 31) * F.power n| ≤ 2
  rw [show F.power n = 16 * two16 (n - 4000) by
    rw [h.power_eq, h.root_eq, two16_sub, two16_split n, show (4000 : ℝ) = 16 * (250 : ℕ) by norm_num, two16_nat]; ring] at c3
  --> c3 : |… - F.base (u / 2 ^ 31) * (16 * two16 (↑n - 4000))| ≤ 2
  generalize u / 2 ^ 31 * 6400 + n = p, F.base _ = x at top c2 c3 ⊢
  --> p : ℕ;  x : ℝ;  top : n < 6208 ∨ n < 6400 ∧ F.digit m p 0 < 2 ^ 25 - 1
  --> c2 : |(x - f) * two16 (↑n - 4000)| ≤ 0.2
  --> c3 : |∑ l ∈ range 6, ↑(F.Limb p l) * ↑(2 ^ 24) ^ (5 - l) - x * (16 * two16 (↑n - 4000))| ≤ 2
  --> ⊢ |… - ∑ l ∈ range 6, ↑(F.digit m p l) / 2 ^ (24 * (l + 1))| ≤ 1 / 2 ^ 137
  obtain ⟨t, d1, r, d2, d3⟩ := digit_sum h m p
  --> t : ℕ;  d1 : F.digit m p 0 = min t (2 ^ 25 - 1);  r : ℕ;  d2 : r ≤ 2 ^ 24
  --> d3 : 2 * m * ∑ l ∈ range 6, F.Limb p l * (2 ^ 24) ^ (5 - l) = t * 2 ^ 144 + ∑ l ∈ range 5, F.digit m p (l + 1) * (2 ^ 24) ^ (5 - l) + r
  rify at d2 d3 hm c3
  --> d2 : ↑r ≤ 2 ^ 24
  --> d3 : 2 * ↑m * ∑ x ∈ range 6, ↑(F.Limb p x) * (2 ^ 24) ^ (5 - x) = ↑t * 2 ^ 144 + ∑ x ∈ range 5, ↑(F.digit m p (x + 1)) * (2 ^ 24) ^ (5 - x) + ↑r
  --> hm : ↑m ≤ 2 ^ 24
  --> c3 : |∑ x ∈ range 6, ↑(F.Limb p x) * (2 ^ 24) ^ (5 - x) - x * (16 * two16 (↑n - 4000))| ≤ 2
  norm_num only at d3 c3
  --> d3 : 2 * ↑m * ∑ x ∈ range 6, ↑(F.Limb p x) * 16777216 ^ (5 - x) = ↑t * 22300745198530623141535718272648361505980416 + ∑ x ∈ range 5, ↑(F.digit m p (x + 1)) * 16777216 ^ (5 - x) + ↑r
  --> c3 : |∑ x ∈ range 6, ↑(F.Limb p x) * 16777216 ^ (5 - x) - x * (16 * two16 (↑n - 4000))| ≤ 2
  generalize (∑ l ∈ range 6, _ * _ : ℝ) = s at c3 d3
  --> s : ℝ;  c3 : |s - x * (16 * two16 (↑n - 4000))| ≤ 2;  d3 : 2 * ↑m * s = …
  rw [abs_le] at c1 c2 c3
  --> c1 : -(3 * (2 ^ 0 / 2 ^ 1) + 3 * (2 ^ 0 / 2 ^ 1)) ≤ … ∧ f * two16 (↑n - 4000) - f * two16 (↑a - ↑b - 4000) ≤ …
  --> c2 : -0.2 ≤ (x - f) * two16 (↑n - 4000) ∧ (x - f) * two16 (↑n - 4000) ≤ 0.2
  --> c3 : -2 ≤ s - x * (16 * two16 (↑n - 4000)) ∧ s - x * (16 * two16 (↑n - 4000)) ≤ 2
  have r0 := r.cast_nonneg (α := ℝ)
  --> r0 : 0 ≤ ↑r
  have m0 := m.cast_nonneg (α := ℝ)
  --> m0 : 0 ≤ ↑m
  rw [min_eq_left (top.elim (fun top => ?_) (by omega))] at d1
  --> d1 : F.digit m p 0 = t
  · have c4 : |s - 16 * f * two16 (a - b - 4000)| ≤ 60 := abs_le.2 ⟨by linarith only [c1.1, c2.1, c3.1], by linarith only [c1.2, c2.2, c3.2]⟩
    replace c4 := (abs_mul ..).trans_le (mul_le_mul ((Nat.abs_cast m).trans_le hm) c4 (abs_nonneg _) (by norm_num))
    --> c4 : |↑m * (s - 16 * f * two16 (↑a - ↑b - 4000))| ≤ 2 ^ 24 * 60
    simp only [sum_range_succ, sum_range_zero, d1, abs_le, Nat.reduceAdd, Nat.reduceSub] at c4 d3 ⊢
    --> c4 : -(2 ^ 24 * 60) ≤ … ∧ ↑m * (s - 16 * f * two16 (↑a - ↑b - 4000)) ≤ 2 ^ 24 * 60
    --> d3 : 2 * ↑m * s = … + (0 + ↑(F.digit m p 1) * 16777216 ^ 5 + ↑(F.digit m p 2) * 16777216 ^ 4 + ↑(F.digit m p 3) * 16777216 ^ 3 + ↑(F.digit m p 4) * 16777216 ^ 2 + ↑(F.digit m p 5) * 16777216 ^ 1) + ↑r
    --> ⊢ (long)
    exact ⟨by linarith only [c4.2, d3, r0], by linarith only [c4.1, d3, d2]⟩
  --> top : n < 6208  ⊢ t ≤ 2 ^ 25 - 1
  have c4 := le_of_abs_le (le h4 139 (Nat.cast_le.2 top.le))
  --> c4 : f * two16 (↑n - 4000) ≤ 3 * (2 ^ 139 / 2 ^ 1)
  have c5 := mul_le_mul_of_nonneg_left (show s ≤ 49 * 2 ^ 138 by linarith only [c4, c2.2, c3.2]) m0
  --> c5 : ↑m * s ≤ ↑m * (49 * 2 ^ 138)
  have c6 := d3.ge.trans' (add_le_add (le_add_of_nonneg_right (by positivity)) r0)
  --> c6 : ↑t * 22300745198530623141535718272648361505980416 + 0 ≤ 2 * ↑m * s
  exact Nat.cast_le (α := ℝ) |>.1 (by push_cast; /-> ⊢ ↑t ≤ 33554431 -/ linarith only [c5, c6, hm])

#pace
theorem mant_approx (h : F.Ok) (hf : F.fits f u = 1) (hm : m ≤ 2 ^ 24) (hn : n < 6400) :
    |m * ((-1) ^ (u / 2 ^ 30) * f) * 2 ^ 33 - F.mant m (u / 2 ^ 31 * 6400 + n)| ≤ 4 := by
  obtain ⟨h1, -, h2, -⟩ := ite_one.1 ((h.fits_eq ..).symm.trans hf)
  --> h1 : u / 2 ^ 31 < F.count;  h2 : |F.base (u / 2 ^ 31) - (-1) ^ (u / 2 ^ 30) * f| ≤ 1e-46
  replace h1 := h.tops _ h1
  --> h1 : |↑(F.Top (u / 2 ^ 31)) - F.base (u / 2 ^ 31) * ↑(2 ^ 57)| ≤ 2
  simp only [h.mant_eq, index_div hn]
  --> ⊢ |… - ↑(m * (F.Top (u / 2 ^ 31) / 2 ^ 24) + m * (F.Top (u / 2 ^ 31) % 2 ^ 24) / 2 ^ 24)| ≤ 4
  generalize F.Top _ = t, (-1) ^ (u / 2 ^ 30) * f = f at *
  --> hf : F.fits f✝ u = 1;  t : ℕ;  h2 : |F.base (u / 2 ^ 31) - f| ≤ 1e-46
  --> h1 : |↑t - F.base (u / 2 ^ 31) * ↑(2 ^ 57)| ≤ 2
  --> ⊢ |↑m * f * 2 ^ 33 - ↑(m * (t / 2 ^ 24) + m * (t % 2 ^ 24) / 2 ^ 24)| ≤ 4
  rw [abs_le] at h1 h2
  --> h2 : -1e-46 ≤ F.base (u / 2 ^ 31) - f ∧ F.base (u / 2 ^ 31) - f ≤ 1e-46
  --> h1 : -2 ≤ ↑t - F.base (u / 2 ^ 31) * ↑(2 ^ 57) ∧ ↑t - F.base (u / 2 ^ 31) * ↑(2 ^ 57) ≤ 2
  have h3 : |t - f * 2 ^ 57| ≤ 3 := abs_le.2 ⟨by norm_num at h2; linarith only [h1.1, h2.1], by norm_num at h2; /-> h2 : f ≤ F.base (u / 2147483648) + 1 / 10000000000000000000000000000000000000000000000 ∧ F.base (u / 2147483648) ≤ 1 / 10000000000000000000000000000000000000000000000 + f  ⊢ ↑t - f * 2 ^ 57 ≤ 3 -/ linarith only [h1.2, h2.2]⟩
  replace h3 := abs_le.1 ((abs_mul ..).trans_le (mul_le_mul (b := 2 ^ 24) ((Nat.abs_cast m).trans_le (mod_cast hm)) h3 (abs_nonneg _) (by norm_num)))
  --> h3 : -(2 ^ 24 * 3) ≤ ↑m * (↑t - f * 2 ^ 57) ∧ ↑m * (↑t - f * 2 ^ 57) ≤ 2 ^ 24 * 3
  have h4 := congr(m * $(t.div_add_mod' (2 ^ 24)))
  --> h4 : m * (t / 2 ^ 24 * 2 ^ 24 + t % 2 ^ 24) = m * t
  rw [mul_add, ← mul_assoc] at h4
  --> h4 : m * (t / 2 ^ 24) * 2 ^ 24 + m * (t % 2 ^ 24) = m * t
  generalize h5 : m * (t / 2 ^ 24) + _ = x
  --> x : ℕ;  h5 : m * (t / 2 ^ 24) + m * (t % 2 ^ 24) / 2 ^ 24 = x  ⊢ |↑m * f * 2 ^ 33 - ↑x| ≤ 4
  obtain ⟨h6, h7⟩ : x * 2 ^ 24 ≤ m * t ∧ m * t ≤ (x + 1) * 2 ^ 24 := by omega
  rify at h6 h7
  --> h6 : ↑x * 2 ^ 24 ≤ ↑m * ↑t;  h7 : ↑m * ↑t ≤ (↑x + 1) * 2 ^ 24
  exact abs_le.2 ⟨by linarith only [h3.2, h6], by linarith only [h3.1, h7]⟩

#pace
theorem virtBy_dead (hφ : φ = id ∨ φ = abs) (e : nodeRoot H V (k + 1) z * nodeRoot H V k u = 0) : (virtBy φ H V).T k z u = 0 := by
  simp only [virtBy, scale, e]
  --> ⊢ listVal (fun t => φ (0 * (legFactor H V 0 k (nodeTag V 0 (k + 1) z) (nodeTag V 0 k u) * legFactor H V 1 k (nodeTag V 1 (k + 1) z) (nodeTag V 1 k u)) * t)) (V.X.length k (z / 4)) (V.X.word k (z / 4)) (u / 4) = 0
  obtain rfl | rfl := hφ <;> simp [listVal]

#pace
theorem sum_link (s : Finset ℕ) (G : ℕ → ℝ) (h : ∀ i < V.X.length k (z / 4), ∀ q < 4, V.X.word k (z / 4) i / 2 ^ 34 * 4 + q ∈ s) :
    ∑ y ∈ s, (virtBy φ H V).T k z y * G y =
      ∑ i ∈ range (V.X.length k (z / 4)), ∑ q ∈ range 4, φ (term H V k z (V.X.word k (z / 4) i) q) * G (V.X.word k (z / 4) i / 2 ^ 34 * 4 + q) := by
  simp only [virtBy, listVal, sum_mul]
  --> ⊢ ∑ x ∈ s, ∑ i ∈ range (V.X.length k (z / 4)), (if V.X.word k (z / 4) i / 2 ^ 34 = x / 4 then φ (scale H V k z x * wordVal (V.X.word k (z / 4) i)) else 0) * G x = …
  refine sum_comm.trans (sum_congr rfl fun i hi => ?_)
  --> i : ℕ;  hi : i ∈ range (V.X.length k (z / 4))  ⊢ ∑ x ∈ s, … = …
  replace h := h i (mem_range.1 hi)
  --> h : ∀ q < 4, V.X.word k (z / 4) i / 2 ^ 34 * 4 + q ∈ s
  generalize V.X.word k (z / 4) i = w at *
  --> w : ℕ;  h : ∀ q < 4, w / 2 ^ 34 * 4 + q ∈ s
  --> ⊢ ∑ x ∈ s, (if w / 2 ^ 34 = x / 4 then φ (scale H V k z x * wordVal w) else 0) * G x = ∑ q ∈ range 4, φ (term H V k z w q) * G (w / 2 ^ 34 * 4 + q)
  refine (sum_of_injOn (w / 2 ^ 34 * 4 + ·) (add_right_injective _).injOn (fun q hq => h q (mem_range.1 hq)) (fun y _ hy => ?_) fun q hq => ?_).symm
  --> y : ℕ;  x✝ : y ∈ s;  hy : y ∉ (fun x => w / 2 ^ 34 * 4 + x) '' ↑(range 4)
  --> ⊢ (if w / 2 ^ 34 = y / 4 then φ (scale H V k z y * wordVal w) else 0) * G y = 0
  · rw [if_neg fun e => hy ⟨y % 4, mem_range.2 (by omega), by dsimp only; omega⟩, zero_mul]
  --> q : ℕ;  hq : q ∈ range 4
  --> ⊢ … = (if w / 2 ^ 34 = (w / 2 ^ 34 * 4 + q) / 4 then φ (scale H V k z (w / 2 ^ 34 * 4 + q) * wordVal w) else 0) * G (w / 2 ^ 34 * 4 + q)
  · rw [index_div (mem_range.1 hq), if_pos rfl, term]

#pace
theorem Lanes.sum_link {J copy lane} (h : Lanes V J copy lane) (hφ : φ = id ∨ φ = abs) (hX : Valid H n V.X) (hk : k ≤ 2 * H) (hz : z < 4 * V.X.size (k + 1)) (G : ℕ → ℝ) :
    ∑ y ∈ range (4 * V.X.size k), (virtBy φ H V).T k z y * G y = ∑ j ∈ range J, ∑ i ∈ range (V.X.length k (z / 4)),
      (fun w => φ (term H V k z w (copy (V.X.tag k (w / 2 ^ 34) % 2) j)) * G (w / 2 ^ 34 * 4 + copy (V.X.tag k (w / 2 ^ 34) % 2) j)) (V.X.word k (z / 4) i) := by
  rw [sum_comm, Mpo.sum_link _ _ fun i hi q hq => mem_range.2 (by have := hX.src k hk _ (by omega) i hi; /-> i : ℕ;  hi : i < V.X.length k (z / 4);  q : ℕ;  hq : q < 4;  this : V.X.word k (z / 4) i / 2 ^ 34 < V.X.size k  ⊢ V.X.word k (z / 4) i / 2 ^ 34 * 4 + q < 4 * V.X.size k -/ omega)]
  --> ⊢ ∑ i ∈ range (V.X.length k (z / 4)), ∑ q ∈ range 4, φ (term H V k z (V.X.word k (z / 4) i) q) * G (V.X.word k (z / 4) i / 2 ^ 34 * 4 + q) = ∑ y ∈ range (V.X.length k (z / 4)), ∑ x ∈ range J, (fun w => φ (term H V k z w (copy (V.X.tag k (w / 2 ^ 34) % 2) x)) * G (w / 2 ^ 34 * 4 + copy (V.X.tag k (w / 2 ^ 34) % 2) x)) (V.X.word k (z / 4) y)
  refine sum_congr rfl fun i _ => ?_
  --> i : ℕ;  x✝ : i ∈ range (V.X.length k (z / 4))  ⊢ … = ∑ x ∈ range J, … (V.X.word k (z / 4) i)
  generalize V.X.word k (z / 4) i = w
  --> w : ℕ  ⊢ ∑ q ∈ range 4, φ (term H V k z w q) * G (w / 2 ^ 34 * 4 + q) = ∑ x ∈ range J, … w
  obtain ⟨h1, h2⟩ := h (V.X.tag k (w / 2 ^ 34) % 2) (by omega)
  --> h1 : ∀ j < J, copy (V.X.tag k (w / 2 ^ 34) % 2) j < 4 ∧ lane (copy (V.X.tag k (w / 2 ^ 34) % 2) j) = j
  --> h2 : ∀ q < 4, V.root (V.X.tag k (w / 2 ^ 34) % 2) q ≠ 0 → lane q < J ∧ copy (V.X.tag k (w / 2 ^ 34) % 2) (lane q) = q
  refine (sum_enum lane _ h1 fun q hq e => h2 q hq fun h => e ?_).symm
  --> q : ℕ;  hq : q < 4;  e : φ (term H V k z w q) * G (w / 2 ^ 34 * 4 + q) ≠ 0
  --> h : V.root (V.X.tag k (w / 2 ^ 34) % 2) q = 0  ⊢ φ (term H V k z w q) * G (w / 2 ^ 34 * 4 + q) = 0
  obtain rfl | rfl := hφ <;> simp only [term, scale, nodeRoot, viewRoot, index_div hq, Nat.mul_add_mod_of_lt hq, h, ite_self, mul_zero, zero_mul, id, abs_zero]

#pace
theorem normBound_nonneg (m) : 0 ≤ normBound m := by unfold normBound; /-> ⊢ 0 ≤ ↑(m % 2 ^ 24) * 2 ^ (m / 2 ^ 34) / 2 ^ 224 -/ positivity

namespace Fast
variable (h : Fast F H n V Q)
include h

#pace
theorem flip : V.flip < 2 := (ite_one.1 h.quick).1

#pace
theorem lanes : Lanes V Q.lanes Q.copy Q.lane := fun s hs => by
  --> ⊢ (∀ j < Q.lanes, Q.copy s j < 4 ∧ Q.lane (Q.copy s j) = j) ∧ ∀ q < 4, V.root s q ≠ 0 → Q.lane q < Q.lanes ∧ Q.copy s (Q.lane q) = q
  obtain ⟨-, -, -, h1, h2⟩ := ite_one.1 h.quick
  --> h1 : ∀ j < Q.lanes, Q.copy 0 j ≤ Q.copy 1 j ∧ Q.copy 1 j < 4 ∧ Q.lane (Q.copy 0 j) = j ∧ Q.lane (Q.copy 1 j) = j
  --> h2 : ∀ i < 8, V.root (i / 4) (i % 4) = 0 ∨ Q.lane (i % 4) < Q.lanes ∧ Q.copy (i / 4) (Q.lane (i % 4)) = i % 4
  refine ⟨fun j hj => by have := h1 j hj; interval_cases s <;> omega, fun q hq => Or.resolve_left ?_⟩
  --> q : ℕ;  hq : q < 4  ⊢ V.root s q = 0 ∨ Q.lane q < Q.lanes ∧ Q.copy s (Q.lane q) = q
  simpa only [index_div hq, Nat.mul_add_mod_of_lt hq] using h2 (s * 4 + q) (by omega)

variable (hk : k ≤ 2 * H) (hz : z < 4 * V.X.size (k + 1))
include hk hz

#pace
theorem term_eq {w : ℕ} (hw : w / 2 ^ 34 < V.X.size k) (hq : q < 4) (a b : ℕ) : ∃ f, F.fits f ((viewFan V Q k z).factor (V.X.tag k (w / 2 ^ 34) % 2) q) = 1 ∧
    ∀ c d, c + d = 1024 → term H V k z w q * 2 ^ a = (-1) ^ w * (wordMant w / 2 ^ 23 * f *
      two16 (fanExp (viewFan V Q k z) w (V.X.tag k (w / 2 ^ 34)) q a - (16 * (b + c) : ℕ))) * 2 ^ b / 2 ^ d := by
  obtain ⟨-, h1, h2, -⟩ := ite_one.1 h.quick
  --> h1 : ∀ k < 2 * H + 1, ∀ leg < 2, ∀ p < 2 * n, (fun leg k p => have w := Q.weight leg k p; if ∀ q < 2 * n, w q = mirrored H (fun l a b => V.weight leg l a b) k p q then 1 else 0) leg k p = 1
  --> h2 : ∀ k < 2 * H + 1, ∀ i < 8, ∀ j < 8, F.fits (viewFactor H V k (i / 4) (i % 4) (j / 4) (j % 4)) (Q.factor k (i / 4) (i % 4) (j / 4) (j % 4)) = 1
  have h4 := Nat.mod_lt z four_pos
  --> h4 : z % 4 < 4
  replace h2 := h2 k (by omega) (V.X.tag (k + 1) (z / 4) % 2 * 4 + z % 4) (by omega) (V.X.tag k (w / 2 ^ 34) % 2 * 4 + q) (by omega)
  --> h2 : F.fits (viewFactor H V k ((V.X.tag (k + 1) (z / 4) % 2 * 4 + z % 4) / 4) ((V.X.tag (k + 1) (z / 4) % 2 * 4 + z % 4) % 4) ((V.X.tag k (w / 2 ^ 34) % 2 * 4 + q) / 4) ((V.X.tag k (w / 2 ^ 34) % 2 * 4 + q) % 4)) (Q.factor k ((V.X.tag (k + 1) (z / 4) % 2 * 4 + z % 4) / 4) ((V.X.tag (k + 1) (z / 4) % 2 * 4 + z % 4) % 4) ((V.X.tag k (w / 2 ^ 34) % 2 * 4 + q) / 4) ((V.X.tag k (w / 2 ^ 34) % 2 * 4 + q) % 4)) = 1
  simp only [index_div, Nat.mul_add_mod_of_lt, hq, h4] at h2
  --> h2 : F.fits (viewFactor H V k (V.X.tag (k + 1) (z / 4) % 2) (z % 4) (V.X.tag k (w / 2 ^ 34) % 2) q) (Q.factor k (V.X.tag (k + 1) (z / 4) % 2) (z % 4) (V.X.tag k (w / 2 ^ 34) % 2) q) = 1
  refine ⟨_, h2, fun c d e => ?_⟩
  --> c d : ℕ;  e : c + d = 1024
  --> ⊢ term H V k z w q * 2 ^ a = (-1) ^ w * (↑(wordMant w) / 2 ^ 23 * viewFactor H V k (V.X.tag (k + 1) (z / 4) % 2) (z % 4) (V.X.tag k (w / 2 ^ 34) % 2) q * …) * 2 ^ b / 2 ^ d
  replace h1 (leg hl) := ite_one.1 (h1 k (by omega) leg hl _ (h.valid.legTag_lt (k := k + 1) (x := z / 4) (by omega) (by omega) leg (z % 4))) _
    (h.valid.legTag_lt (by omega) hw leg q)
  --> h1 : ∀ leg < 2, Q.weight leg k (legTag V leg (V.X.tag (k + 1) (z / 4)) (z % 4)) (legTag V leg (V.X.tag k (w / 2 ^ 34)) q) = mirrored H (fun l a b => V.weight leg l a b) k (legTag V leg (V.X.tag (k + 1) (z / 4)) (z % 4)) (legTag V leg (V.X.tag k (w / 2 ^ 34)) q)
  have par (leg t u q r) : (legTag V leg t q + legTag V leg u r) % 2 = (q / (2 - leg) + r / (2 - leg)) % 2 := (by omega : ∀ a b x y, (2 * a + x % 2 + (2 * b + y % 2)) % 2 = (x + y) % 2) _ _ _ _
  have ex (x y z : ℕ) : two16 ((16 * (x + a) + (y + z) : ℕ) - (16 * (b + c) : ℕ)) =
      two16 (16 * x - 8192) * two16 (y - 4096) * two16 (z - 4096) * 2 ^ a * 2 ^ d / 2 ^ b := by
    simp only [← two16_nat, ← two16_add, ← two16_sub]
    --> ⊢ … = two16 (16 * ↑x - 8192 + (↑y - 4096) + (↑z - 4096) + 16 * ↑a + 16 * ↑d - 16 * ↑b)
    exact congrArg _ (by rify at e ⊢; /-> e : ↑c + ↑d = 1024  ⊢ 16 * (↑x + ↑a) + (↑y + ↑z) - 16 * (↑b + ↑c) = … - 16 * ↑b -/ linarith only [e])
  simp only [term, scale, nodeRoot, nodeTag, legFactor, par, index_div hq, Nat.mul_add_mod_of_lt hq, wordVal, fanExp, viewFan, ex, h1 0 two_pos,
    h1 1 one_lt_two, viewFactor, prod_range_succ, prod_range_zero]
  have (r x y s t u m v A B D : ℝ) (h : B ≠ 0) (h' : D ≠ 0) : r * (x * s * (y * t)) * (u * m * v) * A = u * (m * (r * (1 * x * y)) * (v * s * t * A * D / B)) * B / D := by
    clear * - h h'
    field_simp
  apply this <;> exact pow_ne_zero _ two_ne_zero

#pace
theorem term_le {copy : ℕ → ℕ} (mu ref) (hi : i < V.X.length k (z / 4)) (e : copy (V.X.tag k (V.X.word k (z / 4) i / 2 ^ 34) % 2) = q) (hq : q < 4) :
    |term H V k z (V.X.word k (z / 4) i) q| * normBound (mu (V.X.word k (z / 4) i / 2 ^ 34 * 4 + q)) ≤
      fanTerm F (viewFan V Q k z) mu ref copy i * (2 ^ ref / 2 ^ 236) := by
  have hw := h.valid.src k hk _ (by omega) i hi
  --> hw : V.X.word k (z / 4) i / 2 ^ 34 < V.X.size k
  simp only [fanTerm, show (viewFan V Q k z).word = V.X.word k (z / 4) from rfl, show (viewFan V Q k z).tag = V.X.tag k from rfl, e]
  generalize V.X.word k (z / 4) i = w at *
  --> w : ℕ;  e : copy (V.X.tag k (w / 2 ^ 34) % 2) = q;  hw : w / 2 ^ 34 < V.X.size k
  --> ⊢ |term H V k z w q| * normBound (mu (w / 2 ^ 34 * 4 + q)) ≤ ↑(divUp (divUp (divUp (wordMant w * (mu (w / 2 ^ 34 * 4 + q) % 2 ^ 24)) (2 ^ 23) * ((viewFan V Q k z).factor (V.X.tag k (w / 2 ^ 34) % 2) q % 2 ^ 30)) (2 ^ 24) * F.Pow (fanExp (viewFan V Q k z) w (V.X.tag k (w / 2 ^ 34)) q (mu (w / 2 ^ 34 * 4 + q) / 2 ^ 34) - 16 * (ref + 992))) (2 ^ 20)) * (2 ^ ref / 2 ^ 236)
  generalize mu _ = m
  --> m : ℕ
  --> ⊢ |term H V k z w q| * normBound m ≤ ↑(divUp (divUp (divUp (wordMant w * (m % 2 ^ 24)) (2 ^ 23) * …) (2 ^ 24) * F.Pow (fanExp (viewFan V Q k z) w (V.X.tag k (w / 2 ^ 34)) q (m / 2 ^ 34) - 16 * (ref + 992))) (2 ^ 20)) * (2 ^ ref / 2 ^ 236)
  obtain ⟨f, h1, h2⟩ := h.term_eq hk hz hw hq (m / 2 ^ 34) ref
  --> f : ℝ;  h1 : F.fits f ((viewFan V Q k z).factor (V.X.tag k (w / 2 ^ 34) % 2) q) = 1
  --> h2 : ∀ (c d : ℕ), c + d = 1024 → term H V k z w q * 2 ^ (m / 2 ^ 34) = (-1) ^ w * (↑(wordMant w) / 2 ^ 23 * f * two16 (↑(fanExp (viewFan V Q k z) w (V.X.tag k (w / 2 ^ 34)) q (m / 2 ^ 34)) - ↑(16 * (ref + c)))) * 2 ^ ref / 2 ^ d
  replace h1 := (ite_one.1 ((h.ok.fits_eq ..).symm.trans h1)).2.1
  --> h1 : |f| * ↑(2 ^ 24) ≤ ↑((viewFan V Q k z).factor (V.X.tag k (w / 2 ^ 34) % 2) q % 2 ^ 30)
  have mul {x y : ℝ} {a b : ℕ} (h : x ≤ a) (h' : y ≤ b) (h0 : 0 ≤ y) (k) := le_divUp (a * b) k
    ((mul_le_mul h h' h0 a.cast_nonneg).trans (Nat.cast_mul ..).ge)
  --> mul : ∀ {x y : ℝ} {a b : ℕ}, x ≤ ↑a → y ≤ ↑b → 0 ≤ y → ∀ (k : ℕ), x * y / 2 ^ k ≤ ↑(divUp (a * b) (2 ^ k))
  refine le_of_eq_of_le ?_ (mul_le_mul_of_nonneg_right
    (mul (mul (mul le_rfl le_rfl (Nat.cast_nonneg _) _) h1 (by positivity) _) (le_pow h.ok ..) (two16_pos _).le _) (by positivity))
  --> ⊢ |term H V k z w q| * normBound m = ↑(wordMant w) * ↑(m % 2 ^ 24) / 2 ^ 23 * (|f| * ↑(2 ^ 24)) / 2 ^ 24 * two16 (↑(fanExp (viewFan V Q k z) w (V.X.tag k (w / 2 ^ 34)) q (m / 2 ^ 34)) - ↑(16 * (ref + 992))) / 2 ^ 20 * (2 ^ ref / 2 ^ 236)
  replace h2 := congrArg abs (h2 992 32 rfl)
  --> h2 : |term H V k z w q * 2 ^ (m / 2 ^ 34)| = |(-1) ^ w * (↑(wordMant w) / 2 ^ 23 * f * two16 (… - ↑(16 * (ref + 992)))) * 2 ^ ref / 2 ^ 32|
  simp only [abs_mul, abs_div, abs_pow, abs_neg, abs_one, one_pow, abs_two, Nat.abs_cast, abs_of_pos (two16_pos _)] at h2
  --> h2 : |term H V k z w q| * 2 ^ (m / 2 ^ 34) = 1 * (↑(wordMant w) / 2 ^ 23 * |f| * …) * 2 ^ ref / 2 ^ 32
  rw [normBound]
  --> ⊢ |term H V k z w q| * (↑(m % 2 ^ 24) * 2 ^ (m / 2 ^ 34) / 2 ^ 224) = …
  generalize two16 _ = t, m % 2 ^ 24 = a at h2 ⊢
  --> t : ℝ;  a : ℕ
  --> h2 : |term H V k z w q| * 2 ^ (m / 2 ^ 34) = 1 * (↑(wordMant w) / 2 ^ 23 * |f| * t) * 2 ^ ref / 2 ^ 32
  --> ⊢ |term H V k z w q| * (↑a * 2 ^ (m / 2 ^ 34) / 2 ^ 224) = ↑(wordMant w) * ↑a / 2 ^ 23 * (|f| * ↑(2 ^ 24)) / 2 ^ 24 * t / 2 ^ 20 * (2 ^ ref / 2 ^ 236)
  linear_combination a / 2 ^ 224 * h2

#pace
theorem push_le {J copy lane} (hφ : φ = id ∨ φ = abs) (hl : Lanes V J copy lane) (mu ref) (P : ℕ → ℕ → Prop) [DecidableRel P] :
    ∑ y ∈ range (4 * V.X.size k), (if P (V.X.tag k (y / 4)) (y % 4) then |(virtBy φ H V).T k z y| * normBound (mu y) else 0) ≤
      (∑ j ∈ range J, ∑ i ∈ range (V.X.length k (z / 4)), (fun t => if P t (copy (t % 2) j) then fanTerm F (viewFan V Q k z) mu ref (copy · j) i else 0)
        (V.X.tag k (V.X.word k (z / 4) i / 2 ^ 34)) : ℕ) * (2 ^ ref / 2 ^ 236) := by
  have := hl.sum_link hφ h.valid hk hz fun y => if P (V.X.tag k (y / 4)) (y % 4) then SignType.sign ((virtBy φ H V).T k z y) * normBound (mu y) else 0
  simp only [mul_ite, mul_zero, ← mul_assoc, self_mul_sign] at this
  simp only [this, Nat.cast_sum, sum_mul]
  refine sum_le_sum fun j hj => sum_le_sum fun i hi => ?_
  --> j : ℕ;  hj : j ∈ range J;  i : ℕ;  hi : i ∈ range (V.X.length k (z / 4))  ⊢ (long)
  have hq (t) := ((hl (t % 2) (by omega)).1 j (mem_range.1 hj)).1
  --> hq : ∀ (t : ℕ), copy (t % 2) j < 4  ⊢ (long)
  simp only [index_div (hq _), Nat.mul_add_mod_of_lt (hq _)]
  split
  --> h✝ : P (V.X.tag k (V.X.word k (z / 4) i / 2 ^ 34)) (copy (V.X.tag k (V.X.word k (z / 4) i / 2 ^ 34) % 2) j)
  --> ⊢ (long)
  · refine le_trans (mul_le_mul_of_nonneg_right ?_ (normBound_nonneg _)) (h.term_le hk hz mu ref (mem_range.1 hi) rfl (hq _))
    --> ⊢ φ (term H V k z (V.X.word k (z / 4) i) (copy (V.X.tag k (V.X.word k (z / 4) i / 2 ^ 34) % 2) j)) * ↑(SignType.sign ((virtBy φ H V).T k z (V.X.word k (z / 4) i / 2 ^ 34 * 4 + copy (V.X.tag k (V.X.word k (z / 4) i / 2 ^ 34) % 2) j))) ≤ |term H V k z (V.X.word k (z / 4) i) (copy (V.X.tag k (V.X.word k (z / 4) i / 2 ^ 34) % 2) j)|
    generalize SignType.sign (_ : ℝ) = s
    --> s : SignType
    --> ⊢ φ (term H V k z (V.X.word k (z / 4) i) (copy (V.X.tag k (V.X.word k (z / 4) i / 2 ^ 34) % 2) j)) * ↑s ≤ |term H V k z (V.X.word k (z / 4) i) (copy (V.X.tag k (V.X.word k (z / 4) i / 2 ^ 34) % 2) j)|
    obtain rfl | rfl := hφ <;> cases s <;> simp [neg_le_abs, le_abs_self]
  --> h✝ : ¬P (V.X.tag k (V.X.word k (z / 4) i / 2 ^ 34)) (copy (V.X.tag k (V.X.word k (z / 4) i / 2 ^ 34) % 2) j)
  --> ⊢ 0 ≤ ↑0 * (2 ^ ref / 2 ^ 236)
  · positivity

end Fast
end Mpo

end

section -- Mpo.Norm


/-! Owner: helper3. The absolute-value recursions. -/
namespace Mpo
open Finset Prog
variable {H n d D W : ℕ} {V : View} {F : Factors} {Q : Quick} {key : ℕ → ℕ} {mu : ℕ → ℕ → ℕ} {ι κ : Type} {φ : ℝ → ℝ}

#pace
theorem runSums_key (f i) : runSums n f key i % 2 ^ 17 = key i % 2 ^ 17 := by
  rw [fix_step (f := runSums n f key) fun _ => rfl]
  --> ⊢ (have k := key i % 2 ^ 17; (f i + runBefore ((fun j => if j < i then runSums n f key j else 0) (i - 1)) k) * 2 ^ 17 + k) % 2 ^ 17 = key i % 2 ^ 17
  exact (Nat.mul_add_mod' ..).trans (Nat.mod_mod ..)

#pace
theorem runSums_eq (h : ∀ i j, i < j → j < n → key i ≤ key j) (lt : ∀ i < n, key i < 2 ^ 17) (f) {i} (hi : i < n) :
    runSums n f key i / 2 ^ 17 = ∑ j ∈ range (i + 1), if key j = key i then f j else 0 := by
  induction i with (rw [fix_step (f := runSums n f key) fun _ => rfl]; refine (index_div (Nat.mod_lt _ (by norm_num))).trans ?_)
  --> hi : 0 < n
  --> ⊢ f 0 + runBefore ((fun j => if j < 0 then runSums n f key j else 0) (0 - 1)) (key 0 % 2 ^ 17) = ∑ j ∈ range (0 + 1), if key j = key 0 then f j else 0
  | zero => simp [runBefore]
  | succ i ih =>
    --> ih : i < n → runSums n f key i / 2 ^ 17 = ∑ j ∈ range (i + 1), if key j = key i then f j else 0
    --> hi : i + 1 < n
    --> ⊢ f (i + 1) + runBefore ((fun j => if j < i + 1 then runSums n f key j else 0) (i + 1 - 1)) (key (i + 1) % 2 ^ 17) = ∑ j ∈ range (i + 1 + 1), if key j = key (i + 1) then f j else 0
    simp only [runBefore, runSums_key, Nat.mod_eq_of_lt (lt _ hi), Nat.mod_eq_of_lt (lt i (by omega)), Nat.add_sub_cancel, Nat.lt_succ_self, if_true, ih (by omega),
      sum_range_succ_comm _ (i + 1), Nat.add_right_inj, mul_boole]
    --> ⊢ (if key i = key (i + 1) then ∑ j ∈ range (i + 1), if key j = key i then f j else 0 else 0) = ∑ j ∈ range (i + 1), …
    split
    --> h✝ : key i = key (i + 1)  ⊢ (∑ j ∈ range (i + 1), if key j = key i then f j else 0) = …
    · simp only [*]
    --> h✝ : ¬key i = key (i + 1)  ⊢ 0 = ∑ j ∈ range (i + 1), if key j = key (i + 1) then f j else 0
    · exact (sum_eq_zero fun j hj => if_neg (by have := h j i; have := h i (i + 1); grind)).symm

#pace
theorem le_runSquare (x) : (x / 2 ^ 17) ^ 2 ≤ runSquare x * 2 ^ 32 :=
  (Nat.pow_le_pow_left (show _ ≤ (x / 2 ^ 33 + 1) * 2 ^ 16 by omega) 2).trans_eq (by rw [runSquare]; /-> ⊢ ((x / 2 ^ 33 + 1) * 2 ^ 16) ^ 2 = (x / 2 ^ 33 + 1) * (x / 2 ^ 33 + 1) * 2 ^ 32 -/ ring)

#pace
theorem exists_run (h : ∀ i j, i < j → j < n → key i ≤ key j) (lt : ∀ i < n, key i < 2 ^ 17) {a} (ha : a < n) : ∃ i < n, key i = key a ∧ (i + 1 = n ∨ key (i + 1) ≠ key i) ∧
    ∀ f : ℕ → ℕ, (∑ j ∈ range n, if key j = key a then f j else 0) ^ 2 ≤ runSquare (runSums n f key i) * 2 ^ 32 := by
  obtain ⟨i, h1, h2⟩ := exists_max_image {i ∈ range n | key i = key a} id ⟨a, by simpa⟩
  --> i : ℕ;  h1 : i ∈ {i ∈ range n | key i = key a}
  --> h2 : ∀ x' ∈ {i ∈ range n | key i = key a}, id x' ≤ id i
  simp only [mem_filter, mem_range, id] at h1 h2
  --> h1 : i < n ∧ key i = key a;  h2 : ∀ (x' : ℕ), x' < n ∧ key x' = key a → x' ≤ i
  refine ⟨i, h1.1, h1.2, by have := h2 (i + 1); omega, fun f => ?_⟩
  --> f : ℕ → ℕ
  refine le_trans ?_ (le_runSquare _)
  --> ⊢ (∑ j ∈ range n, if key j = key a then f j else 0) ^ 2 ≤ (runSums n f key i / 2 ^ 17) ^ 2
  rw [runSums_eq h lt f h1.1, h1.2, sum_subset (range_mono h1.1) fun j hj e => if_neg (by have := h2 j; /-> j : ℕ;  hj : j ∈ range n;  e : j ∉ range i.succ;  this : j < n ∧ key j = key a → j ≤ i  ⊢ ¬key j = key a -/ grind)]

#pace
theorem le_maxOver (f : ℕ → ℕ) {i} (hi : i < n) : f i ≤ maxOver n f := by
  obtain ⟨k, rfl⟩ := Nat.exists_eq_add_of_lt hi
  --> k : ℕ;  hi : i < i + k + 1  ⊢ f i ≤ maxOver (i + k + 1) f
  clear hi
  simp only [maxOver, Nat.add_one_ne_zero, if_false, Nat.add_sub_cancel]
  --> ⊢ f i ≤ fix (fun Max i => max (Max (i - 1)) (f i)) (i + k)
  induction k with rw [fix_eq]
  --> ⊢ f i ≤ max ((fun j => if j < i + 0 then fix … j else 0) (i + 0 - 1)) (f (i + 0))
  | zero => exact le_max_right ..
  --> ih : f i ≤ fix (fun Max i => max (Max (i - 1)) (f i)) (i + k)
  --> ⊢ f i ≤ max ((fun j => if j < i + (k + 1) then fix … j else 0) (i + (k + 1) - 1)) (f (i + (k + 1)))
  | succ k ih => exact le_max_of_le_left (ih.trans (if_pos (by omega)).ge)

#pace
theorem Fast.node (h : Fast F H n V Q) (hφ : φ = id ∨ φ = abs) {total J copy lane k y} (hn : normsOk H V Q mu total = 1) (hl : Lanes V J copy lane)
    (hk : k ≤ 2 * H) (hy : y < (virtBy φ H V).size k) : let X := virtBy φ H V
    ∃ (E : Fan) (t m : ℕ → ℕ) (ref : ℕ), (∀ i, E.tag (E.word i / 2 ^ 34) = t i) ∧ (∀ i j, i < j → j < E.count → t i ≤ t j) ∧ (∀ i < E.count, t i / 512 < 128) ∧
      ∃ u ≥ 0, (total Q E m ref * 2 ^ 32 : ℕ) * u ^ 2 ≤ normBound (mu (2 * H + 1 - k) y) ^ 2 ∧ ∀ P [DecidableRel P],
        ∑ x ∈ range (X.size (k + 1)), (if P (X.row (k + 1) x) (X.col (k + 1) x) then |X.T k x y| * normBound (mu (2 * H + 1 - (k + 1)) x) else 0) ≤
        (∑ j ∈ range J, ∑ i ∈ range E.count, if P (legTag V 0 (t i) (copy (t i % 2) j)) (legTag V 1 (t i) (copy (t i % 2) j))
          then fanTerm F E m ref (copy · j) i else 0 : ℕ) * u := by
  dsimp only
  --> ⊢ ∃ E t m ref, … ∧ … ∧ (∀ i < E.count, t i / 512 < 128) ∧ ∃ u ≥ 0, … ∧ ∀ (P : ℕ → ℕ → Prop) [inst : DecidableRel P], (∑ x ∈ range ((virtBy φ H V).size (k + 1)), if P ((virtBy φ H V).row (k + 1) x) ((virtBy φ H V).col (k + 1) x) then |(virtBy φ H V).T k x y| * … else 0) ≤ …
  obtain ⟨l, e⟩ := Nat.le.dest hk
  --> l : ℕ;  e : k + l = 2 * H
  have m := h.valid.mirror φ
  --> m : (virtBy φ H V).Mirror (2 * H)
  have hy' := hy.trans_eq (m.size k (l + 1) (by omega))
  --> hy' : y < (virtBy φ H V).size (l + 1)
  simp only [normsOk, ite_one, allNodes_iff] at hn
  --> hn : 1 ≤ normBound (mu 0 0) ∧ ∀ k < 2 * H + 1, ∀ x < 4 * V.X.size (k + 1), nodeRoot H V (k + 1) x = 0 ∨ ↑(total Q (viewFan V Q k x) (mu k) (mu (k + 1) x / 2 ^ 24 % 2 ^ 10)) * normBound (mu (k + 1) x / 2 ^ 24 % 2 ^ 10 * 2 ^ 34 + 16) ^ 2 ≤ normBound (mu (k + 1) x) ^ 2
  simp only [show 2 * H + 1 - k = l + 1 by omega, show 2 * H + 1 - (k + 1) = l by omega]
  --> ⊢ ∃ E t m ref, … ∧ … ∧ (∀ i < E.count, t i / 512 < 128) ∧ ∃ u ≥ 0, ↑(total Q E m ref * 2 ^ 32) * u ^ 2 ≤ normBound (mu (l + 1) y) ^ 2 ∧ ∀ (P : ℕ → ℕ → Prop) [inst : DecidableRel P], (∑ x ∈ range ((virtBy φ H V).size (k + 1)), if … then |(virtBy φ H V).T k x y| * normBound (mu l x) else 0) ≤ …
  have hz := Nat.div_lt_of_lt_mul hy'
  --> hz : y / 4 < V.X.size (l + 1)
  refine ⟨viewFan V Q l y, _, mu l, mu (l + 1) y / 2 ^ 24 % 2 ^ 10, fun _ => rfl, h.valid.mono l (by omega) _ hz,
    fun i hi => (h.valid.lt l (by omega) _ (h.valid.src l (by omega) _ hz i hi)).1.trans_le h.valid.small, ?_⟩
  rcases hn.2 l (by omega) y hy' with h0 | h0
  --> h0 : nodeRoot H V (l + 1) y = 0  ⊢ (long)
  · exact ⟨0, by simp [fun x hx => (m.T k l e x hx y hy).trans (virtBy_dead hφ (by rw [h0, zero_mul])), sum_range, sq_nonneg]⟩
  --> h0 : ↑(total Q (viewFan V Q l y) (mu l) (mu (l + 1) y / 2 ^ 24 % 2 ^ 10)) * normBound (mu (l + 1) y / 2 ^ 24 % 2 ^ 10 * 2 ^ 34 + 16) ^ 2 ≤ normBound (mu (l + 1) y) ^ 2
  --> ⊢ (long)
  generalize mu (l + 1) y / 2 ^ 24 % 2 ^ 10 = ref at h0
  --> ref : ℕ
  --> h0 : ↑(total Q (viewFan V Q l y) (mu l) ref) * normBound (ref * 2 ^ 34 + 16) ^ 2 ≤ normBound (mu (l + 1) y) ^ 2
  --> ⊢ (long)
  refine ⟨_, ?_, h0.trans_eq' ?_, fun P _ => (sum_congr (by rw [m.size (k + 1) l (by omega)]; rfl) fun x hx => by
    --> P : ℕ → ℕ → Prop;  x✝ : DecidableRel P;  x : ℕ;  hx : x ∈ range (4 * V.X.size l)
    --> ⊢ (if … then … else 0) = if P (legTag V 0 (V.X.tag l (x / 4)) (x % 4)) (legTag V 1 (V.X.tag l (x / 4)) (x % 4)) then |(virtBy φ H V).T l y x| * normBound (mu l x) else 0
    rw [mem_range, ← show _ = 4 * V.X.size l from m.size (k + 1) l (by omega)] at hx
    --> hx : x < (virtBy φ H V).size (k + 1)
    simp only [m.tag _ l (by omega) x hx, m.T k l e x hx y hy]
    --> ⊢ (if P ((virtBy φ H V).row l x) ((virtBy φ H V).col l x) then … else 0) = if P (legTag V 0 (V.X.tag l (x / 4)) (x % 4)) (legTag V 1 (V.X.tag l (x / 4)) (x % 4)) then |(virtBy φ H V).T l y x| * normBound (mu l x) else 0
    rfl).trans_le (h.push_le (by omega) hy' hφ hl (mu l) ref fun t q => P (legTag V 0 t q) (legTag V 1 t q))⟩
  --> ⊢ 2 ^ ref / 2 ^ 236 ≥ 0
  · positivity
  --> ⊢ ↑(total Q (viewFan V Q l y) (mu l) ref) * normBound (ref * 2 ^ 34 + 16) ^ 2 = ↑(total Q (viewFan V Q l y) (mu l) ref * 2 ^ 32) * (2 ^ ref / 2 ^ 236) ^ 2
  rw [normBound, index_div (by norm_num), show (ref * 2 ^ 34 + 16) % 2 ^ 24 = 16 by omega]
  --> ⊢ … * (↑16 * 2 ^ ref / 2 ^ 224) ^ 2 = …
  push_cast
  --> ⊢ … * (16 * 2 ^ ref / 2 ^ 224) ^ 2 = ↑(total Q (viewFan V Q l y) (mu l) ref) * 4294967296 * (2 ^ ref / 2 ^ 236) ^ 2
  ring

#pace
theorem Fast.step (h : Fast F H n V Q) (hφ : φ = id ∨ φ = abs) {total J copy lane} (hn : normsOk H V Q mu total = 1) (hl : Lanes V J copy lane) {S : Finset ι}
    {P : ι → ℕ → ℕ → Prop} [∀ p, DecidableRel (P p)]
    (hP : ∀ (E : Fan) (t : ℕ → ℕ) mu ref, (∀ i, E.tag (E.word i / 2 ^ 34) = t i) → (∀ i j, i < j → j < E.count → t i ≤ t j) → (∀ i < E.count, t i / 512 < 128) →
      ∑ p ∈ S, (∑ j ∈ range J, ∑ i ∈ range E.count, if P p (legTag V 0 (t i) (copy (t i % 2) j)) (legTag V 1 (t i) (copy (t i % 2) j))
        then fanTerm F E mu ref (copy · j) i else 0) ^ 2 ≤ total Q E mu ref * 2 ^ 32) :
    (virtBy φ H V).Step (2 * H) (fun k z => normBound (mu (2 * H + 1 - k) z)) S P := by
  intro k hk y hy
  --> k : ℕ;  hk : k ≤ 2 * H;  y : ℕ;  hy : y < (virtBy φ H V).size k
  --> ⊢ ∑ p ∈ S, (∑ x ∈ range ((virtBy φ H V).size (k + 1)), if P p ((virtBy φ H V).row (k + 1) x) ((virtBy φ H V).col (k + 1) x) then |(virtBy φ H V).T k x y| * … (k + 1) x else 0) ^ 2 ≤ (fun k z => normBound (mu (2 * H + 1 - k) z)) k y ^ 2
  obtain ⟨E, t, m, ref, ht, mono, small, u, -, h1, h2⟩ := h.node hφ hn hl hk hy
  --> E : Fan;  t m : ℕ → ℕ;  ref : ℕ;  ht : ∀ (i : ℕ), E.tag (E.word i / 2 ^ 34) = t i
  --> mono : ∀ (i j : ℕ), i < j → j < E.count → t i ≤ t j;  small : ∀ i < E.count, t i / 512 < 128;  u : ℝ
  --> h1 : ↑(total Q E m ref * 2 ^ 32) * u ^ 2 ≤ normBound (mu (2 * H + 1 - k) y) ^ 2
  --> h2 : ∀ (P : ℕ → ℕ → Prop) [inst : DecidableRel P], (∑ x ∈ range ((virtBy φ H V).size (k + 1)), if P ((virtBy φ H V).row (k + 1) x) ((virtBy φ H V).col (k + 1) x) then |(virtBy φ H V).T k x y| * normBound (mu (2 * H + 1 - (k + 1)) x) else 0) ≤ ↑(∑ j ∈ range J, ∑ i ∈ range E.count, if P (legTag V 0 (t i) (copy (t i % 2) j)) (legTag V 1 (t i) (copy (t i % 2) j)) then fanTerm F E m ref (fun x => copy x j) i else 0) * u
  refine (sum_le_sum fun p _ => pow_le_pow_left₀ (by unfold normBound; positivity) (h2 (P p)) 2).trans (h1.trans' ?_)
  --> ⊢ ∑ i ∈ S, (↑(∑ j ∈ range J, ∑ i_1 ∈ range E.count, if P i (legTag V 0 (t i_1) (copy (t i_1 % 2) j)) (legTag V 1 (t i_1) (copy (t i_1 % 2) j)) then fanTerm F E m ref (fun x => copy x j) i_1 else 0) * u) ^ 2 ≤ ↑(total Q E m ref * 2 ^ 32) * u ^ 2
  simp only [mul_pow, ← sum_mul, ← Nat.cast_pow, ← Nat.cast_sum]
  --> ⊢ ↑(∑ x ∈ S, (∑ j ∈ range J, ∑ i ∈ range E.count, if P x (legTag V 0 (t i) (copy (t i % 2) j)) (legTag V 1 (t i) (copy (t i % 2) j)) then fanTerm F E m ref (fun x => copy x j) i else 0) ^ 2) * u ^ 2 ≤ ↑(total Q E m ref * 2 ^ 32) * u ^ 2
  exact mul_le_mul_of_nonneg_right (Nat.cast_le.2 (hP E t m ref ht mono small)) (sq_nonneg _)

#pace
theorem Fast.tame (h : Fast F H n V Q) (hφ : φ = id ∨ φ = abs) (hn : normsOk H V Q mu (tameTotal F) = 1) (S : Finset (ℕ × ℕ)) :
    (virtBy φ H V).Step (2 * H) (fun k z => normBound (mu (2 * H + 1 - k) z)) S fun p r c => r = p.1 ∧ c = p.2 := by
  refine h.step hφ hn h.lanes fun E t mu ref ht mono small => ?_
  --> hn : normsOk H V Q mu✝ (tameTotal F) = 1;  E : Fan;  t mu : ℕ → ℕ;  ref : ℕ
  --> ht : ∀ (i : ℕ), E.tag (E.word i / 2 ^ 34) = t i;  mono : ∀ (i j : ℕ), i < j → j < E.count → t i ≤ t j
  --> small : ∀ i < E.count, t i / 512 < 128
  --> ⊢ ∑ p ∈ S, (∑ j ∈ range Q.lanes, ∑ i ∈ range E.count, if legTag V 0 (t i) (Q.copy (t i % 2) j) = p.1 ∧ legTag V 1 (t i) (Q.copy (t i % 2) j) = p.2 then fanTerm F E mu ref (fun x => Q.copy x j) i else 0) ^ 2 ≤ tameTotal F Q E mu ref * 2 ^ 32
  simp only [tameTotal, runSquares, runSums_key, ht, sum_mul]
  --> ⊢ … ≤ ∑ x ∈ range Q.lanes, ∑ i ∈ range E.count, (runSquare (runSums E.count (fun i => fanTerm F E mu ref (fun s => Q.copy s x) i) (fun i => t i / 2 * 4 + Q.copy (t i % 2) x) i) * if (if i + 1 = E.count then 2 ^ 17 else (t (i + 1) / 2 * 4 + Q.copy (t (i + 1) % 2) x) % 2 ^ 17) = (t i / 2 * 4 + Q.copy (t i % 2) x) % 2 ^ 17 then 0 else 1) * 2 ^ 32
  have hc (i) := (h.lanes (t i % 2) (by omega)).1
  --> hc : ∀ (i j : ℕ), j < Q.lanes → Q.copy (t i % 2) j < 4 ∧ Q.lane (Q.copy (t i % 2) j) = j
  let tag (j i) := (legTag V 0 (t i) (Q.copy (t i % 2) j), legTag V 1 (t i) (Q.copy (t i % 2) j))
  refine le_trans ?_ (sum_le_sum fun j _ => sum_le_sum fun i _ => (sum_ite_eq S (tag j i) fun _ => _).trans_le (ite_le_sup ..) |>.trans (Nat.max_zero _).le)
  --> ⊢ … ≤ ∑ i ∈ range Q.lanes, ∑ i_1 ∈ range E.count, ∑ x ∈ S, if tag i i_1 = x then (runSquare (runSums E.count (fun i_2 => fanTerm F E mu ref (fun s => Q.copy s i) i_2) (fun i_2 => t i_2 / 2 * 4 + Q.copy (t i_2 % 2) i) i_1) * if (if i_1 + 1 = E.count then 2 ^ 17 else (t (i_1 + 1) / 2 * 4 + Q.copy (t (i_1 + 1) % 2) i) % 2 ^ 17) = (t i_1 / 2 * 4 + Q.copy (t i_1 % 2) i) % 2 ^ 17 then 0 else 1) * 2 ^ 32 else 0
  rw [sum_comm_cycle]
  --> ⊢ … ≤ ∑ z ∈ S, ∑ x ∈ range Q.lanes, ∑ y ∈ range E.count, if tag x y = z then (runSquare (runSums E.count (fun i => fanTerm F E mu ref (fun s => Q.copy s x) i) (fun i => t i / 2 * 4 + Q.copy (t i % 2) x) y) * if (if y + 1 = E.count then 2 ^ 17 else (t (y + 1) / 2 * 4 + Q.copy (t (y + 1) % 2) x) % 2 ^ 17) = (t y / 2 * 4 + Q.copy (t y % 2) x) % 2 ^ 17 then 0 else 1) * 2 ^ 32 else 0
  refine sum_le_sum fun p _ => not_lt.1 fun lt => lt.not_ge ?_
  --> p : ℕ × ℕ;  x✝ : p ∈ S  ⊢ … ≤ ∑ x ∈ range Q.lanes, ∑ y ∈ range E.count, if tag x y = p then … else 0
  obtain ⟨j, hj, h0⟩ := exists_ne_zero_of_sum_ne_zero (ne_zero_pow two_ne_zero (Nat.ne_zero_of_lt lt))
  --> j : ℕ;  hj : j ∈ range Q.lanes
  --> h0 : (∑ i ∈ range E.count, if legTag V 0 (t i) (Q.copy (t i % 2) j) = p.1 ∧ legTag V 1 (t i) (Q.copy (t i % 2) j) = p.2 then fanTerm F E mu ref (fun x => Q.copy x j) i else 0) ≠ 0
  obtain ⟨a, ha, h0⟩ := exists_ne_zero_of_sum_ne_zero h0
  --> a : ℕ;  ha : a ∈ range E.count
  --> h0 : (if legTag V 0 (t a) (Q.copy (t a % 2) j) = p.1 ∧ legTag V 1 (t a) (Q.copy (t a % 2) j) = p.2 then fanTerm F E mu ref (fun x => Q.copy x j) a else 0) ≠ 0
  obtain rfl : tag j a = p := Prod.ext_iff.2 (ite_ne_right_iff.1 h0).1
  --> ⊢ (∑ j_1 ∈ range Q.lanes, ∑ i ∈ range E.count, if legTag V 0 (t i) (Q.copy (t i % 2) j_1) = (tag j a).1 ∧ legTag V 1 (t i) (Q.copy (t i % 2) j_1) = (tag j a).2 then fanTerm F E mu ref (fun x => Q.copy x j_1) i else 0) ^ 2 ≤ ∑ x ∈ range Q.lanes, ∑ y ∈ range E.count, if tag x y = tag j a then … else 0
  have same (l) (hl : l ∈ range Q.lanes) (i) : (tag l i).1 = (tag j a).1 ∧ (tag l i).2 = (tag j a).2 ↔
      l = j ∧ t i / 2 * 4 + Q.copy (t i % 2) l = t a / 2 * 4 + Q.copy (t a % 2) j := by
    obtain ⟨h1, h2⟩ := hc i l (mem_range.1 hl)
    --> h1 : Q.copy (t i % 2) l < 4;  h2 : Q.lane (Q.copy (t i % 2) l) = l
    obtain ⟨h3, h4⟩ := hc a j (mem_range.1 hj)
    --> h3 : Q.copy (t a % 2) j < 4;  h4 : Q.lane (Q.copy (t a % 2) j) = j
    have h5 (e) := h2.symm.trans ((congrArg Q.lane e).trans h4)
    --> h5 : Q.copy (t i % 2) l = Q.copy (t a % 2) j → l = j
    have h6 := h.flip
    --> h6 : V.flip < 2
    simp only [tag, legTag, ← Nat.div_div_eq_div_mul _ 2 256]
    --> ⊢ (2 * if V.flip = 0 then t i / 2 / 256 else t i / 2 % 256) + Q.copy (t i % 2) l / (2 - 0) % 2 = (2 * if V.flip = 0 then t a / 2 / 256 else t a / 2 % 256) + Q.copy (t a % 2) j / (2 - 0) % 2 ∧ (2 * if V.flip = 1 then t i / 2 / 256 else t i / 2 % 256) + Q.copy (t i % 2) l / (2 - 1) % 2 = (2 * if V.flip = 1 then t a / 2 / 256 else t a / 2 % 256) + Q.copy (t a % 2) j / (2 - 1) % 2 ↔ …
    clear * - h1 h3 h5 h6
    --> mu : ℕ → ℕ → ℕ
    generalize Q.copy (t i % 2) l = x, Q.copy (t a % 2) j = y, t i / 2 = u, t a / 2 = v at *
    --> x y u v : ℕ;  h1 : x < 4;  h3 : y < 4;  h5 : x = y → l = j
    --> ⊢ (2 * if V.flip = 0 then u / 256 else u % 256) + x / (2 - 0) % 2 = (2 * if V.flip = 0 then v / 256 else v % 256) + y / (2 - 0) % 2 ∧ (2 * if V.flip = 1 then u / 256 else u % 256) + x / (2 - 1) % 2 = (2 * if V.flip = 1 then v / 256 else v % 256) + y / (2 - 1) % 2 ↔ l = j ∧ u * 4 + x = v * 4 + y
    have : u = v ↔ u / 256 = v / 256 ∧ u % 256 = v % 256 := by omega
    generalize u / 256 = u1, v / 256 = v1, u % 256 = u2, v % 256 = v2 at *
    --> u1 v1 u2 v2 : ℕ;  this : u = v ↔ u1 = v1 ∧ u2 = v2
    --> ⊢ (2 * if V.flip = 0 then u1 else u2) + x / (2 - 0) % 2 = (2 * if V.flip = 0 then v1 else v2) + y / (2 - 0) % 2 ∧ (2 * if V.flip = 1 then u1 else u2) + x / (2 - 1) % 2 = (2 * if V.flip = 1 then v1 else v2) + y / (2 - 1) % 2 ↔ l = j ∧ u * 4 + x = v * 4 + y
    interval_cases V.flip <;> simp <;> omega
  replace small (i) (hi : i < E.count) : t i / 2 * 4 + Q.copy (t i % 2) j < 2 ^ 17 := by
    have h1 := small i hi
    --> h1 : t i / 512 < 128
    have h2 := (hc i j (mem_range.1 hj)).1
    --> h2 : Q.copy (t i % 2) j < 4
    clear * - h1 h2
    --> mu : ℕ → ℕ → ℕ
    omega
  obtain ⟨i, hi, h1, h2, h3⟩ := exists_run (key := fun i => t i / 2 * 4 + Q.copy (t i % 2) j) (fun x y h1 h2 => by
    --> x y : ℕ;  h1 : x < y;  h2 : y < E.count
    --> ⊢ t x / 2 * 4 + Q.copy (t x % 2) j ≤ t y / 2 * 4 + Q.copy (t y % 2) j
    have h3 := mono x y h1 h2
    --> h3 : t x ≤ t y
    have h4 := (ite_one.1 h.quick).2.2.2.1 j (mem_range.1 hj)
    --> h4 : Q.copy 0 j ≤ Q.copy 1 j ∧ Q.copy 1 j < 4 ∧ Q.lane (Q.copy 0 j) = j ∧ Q.lane (Q.copy 1 j) = j
    clear * - h3 h4
    --> mu : ℕ → ℕ → ℕ
    rcases (t x).mod_two_eq_zero_or_one with e | e <;> rcases (t y).mod_two_eq_zero_or_one with e' | e' <;> simp only [e, e'] <;> omega) small (mem_range.1 ha)
  --> i : ℕ;  hi : i < E.count;  h1 : t i / 2 * 4 + Q.copy (t i % 2) j = t a / 2 * 4 + Q.copy (t a % 2) j
  --> h2 : i + 1 = E.count ∨ t (i + 1) / 2 * 4 + Q.copy (t (i + 1) % 2) j ≠ t i / 2 * 4 + Q.copy (t i % 2) j
  --> h3 : ∀ (f : ℕ → ℕ), (∑ j_1 ∈ range E.count, if t j_1 / 2 * 4 + Q.copy (t j_1 % 2) j = t a / 2 * 4 + Q.copy (t a % 2) j then f j_1 else 0) ^ 2 ≤ runSquare (runSums E.count f (fun i => t i / 2 * 4 + Q.copy (t i % 2) j) i) * 2 ^ 32
  refine le_trans ?_ (single_le_sum_of_canonicallyOrdered hj)
  --> ⊢ … ≤ ∑ y ∈ range E.count, if tag j y = tag j a then (runSquare (runSums E.count (fun i => fanTerm F E mu ref (fun s => Q.copy s j) i) (fun i => t i / 2 * 4 + Q.copy (t i % 2) j) y) * if (if y + 1 = E.count then 2 ^ 17 else (t (y + 1) / 2 * 4 + Q.copy (t (y + 1) % 2) j) % 2 ^ 17) = (t y / 2 * 4 + Q.copy (t y % 2) j) % 2 ^ 17 then 0 else 1) * 2 ^ 32 else 0
  refine le_trans ?_ (single_le_sum_of_canonicallyOrdered (mem_range.2 hi))
  --> ⊢ … ≤ if tag j i = tag j a then (runSquare (runSums E.count … … i) * if (if i + 1 = E.count then 2 ^ 17 else (t (i + 1) / 2 * 4 + Q.copy (t (i + 1) % 2) j) % 2 ^ 17) = (t i / 2 * 4 + Q.copy (t i % 2) j) % 2 ^ 17 then 0 else 1) * 2 ^ 32 else 0
  rw [if_pos (Prod.ext_iff.2 ((same j hj i).2 ⟨rfl, h1⟩)), if_neg (t := 0) (by have h4 := small i; have h5 := small (i + 1); clear * - hi h2 h4 h5; split <;> omega), mul_one,
    sum_eq_single_of_mem j hj fun l hl e => sum_eq_zero fun i _ => if_neg fun h => e ((same l hl i).1 h).1]
  --> ⊢ (∑ x ∈ range E.count, if (tag j x).1 = (tag j a).1 ∧ (tag j x).2 = (tag j a).2 then fanTerm F E mu ref (fun x => Q.copy x j) x else 0) ^ 2 ≤ … * 2 ^ 32
  simpa only [same j hj, true_and] using h3 _

#pace
theorem Fast.rows (h : Fast F H n V Q) (hn : normsOk H V Q mu (rowsTotal F V.flip d) = 1) (hd : d = 1 ∨ d = 2) (g : ℕ) :
    (virtBy id H V).Step (2 * H) (fun k z => normBound (mu (2 * H + 1 - k) z)) (range d) fun p r _ => r = d * g + p := by
  refine h.step (.inl rfl) hn h.lanes fun E t mu ref ht mono small => ?_
  --> hn : normsOk H V Q mu✝ (rowsTotal F V.flip d) = 1;  E : Fan;  t mu : ℕ → ℕ;  ref : ℕ
  --> ht : ∀ (i : ℕ), E.tag (E.word i / 2 ^ 34) = t i;  mono : ∀ (i j : ℕ), i < j → j < E.count → t i ≤ t j
  --> small : ∀ i < E.count, t i / 512 < 128
  --> ⊢ ∑ p ∈ range d, (∑ j ∈ range Q.lanes, ∑ i ∈ range E.count, if legTag V 0 (t i) (Q.copy (t i % 2) j) = d * g + p then fanTerm F E mu ref (fun x => Q.copy x j) i else 0) ^ 2 ≤ rowsTotal F V.flip d Q E mu ref * 2 ^ 32
  let w (i) := if V.flip = 0 then t i / 512 else t i / 2 % 256
  let R (a r) := ∑ i ∈ range E.count, if w i = a then ∑ j ∈ range Q.lanes, (if Q.copy (t i % 2) j / 2 % 2 = r then fanTerm F E mu ref (Q.copy · j) i else 0) else 0
  have key (a) : (if d = 1 then max (R a 0 ^ 2) (R a 1 ^ 2) else R a 0 ^ 2 + R a 1 ^ 2) ≤ rowsTotal F V.flip d Q E mu ref * 2 ^ 32 := by
    by_cases ha : ∃ i < E.count, w i = a
    --> ha : ∃ i < E.count, w i = a
    · obtain ⟨i, hi, rfl⟩ := ha
      --> i : ℕ;  hi : i < E.count
      --> ⊢ (if d = 1 then max (R (w i) 0 ^ 2) (R (w i) 1 ^ 2) else R (w i) 0 ^ 2 + R (w i) 1 ^ 2) ≤ …
      obtain ⟨l, hl, -, -, h3⟩ := exists_run (key := fun i => if V.flip = 0 then w i else 0)
        (fun x y h1 h2 => by have := mono x y h1 h2; unfold w; split <;> omega) (fun x hx => by have := small x hx; unfold w; split <;> omega) hi
      --> l : ℕ;  hl : l < E.count
      --> h3 : ∀ (f : ℕ → ℕ), (∑ j ∈ range E.count, if (if V.flip = 0 then w j else 0) = if V.flip = 0 then w i else 0 then f j else 0) ^ 2 ≤ runSquare (runSums E.count f (fun i => if V.flip = 0 then w i else 0) l) * 2 ^ 32
      replace h3 (f : ℕ → ℕ) : (∑ j ∈ range E.count, if w j = w i then f j else 0) ^ 2 ≤ _ :=
        le_of_eq_of_le (by have := h.flip; clear_value R w; interval_cases V.flip <;> simp) (h3 fun j => if V.flip * w j = V.flip * w i then f j else 0)
      --> h3 : ∀ (f : ℕ → ℕ), (∑ j ∈ range E.count, if w j = w i then f j else 0) ^ 2 ≤ runSquare (runSums E.count (fun j => if V.flip * w j = V.flip * w i then f j else 0) … l) * 2 ^ 32
      simp only [rowsTotal, ht]
      refine le_trans ?_ (Nat.mul_le_mul_right _ ((le_maxOver _ (Nat.lt_succ_of_le (Nat.mul_le_mul_left _ (le_maxOver w hi)))).trans' (le_maxOver _ hl)))
      obtain rfl | rfl := hd
      --> hn : normsOk H V Q mu✝ (rowsTotal F V.flip 1) = 1  ⊢ (long)
      · exact (max_le_max (h3 _) (h3 _)).trans (Nat.mul_max_mul_right ..).le
      --> hn : normsOk H V Q mu✝ (rowsTotal F V.flip 2) = 1  ⊢ (long)
      · exact (add_le_add (h3 _) (h3 _)).trans (add_mul ..).ge
    --> ha : ¬∃ i < E.count, w i = a
    · simp [show ∀ r, R a r = 0 from fun r => sum_eq_zero fun i hi => if_neg fun e => ha ⟨i, mem_range.1 hi, e⟩]
  trans ∑ p ∈ range d, R ((d * g + p) / 2) ((d * g + p) % 2) ^ 2
  --> ⊢ … ≤ ∑ p ∈ range d, R ((d * g + p) / 2) ((d * g + p) % 2) ^ 2
  · refine sum_le_sum fun p _ => (congrArg (· ^ 2) (sum_comm.trans (sum_congr rfl fun i _ => ?_))).le
    --> p : ℕ;  x✝¹ : p ∈ range d;  i : ℕ;  x✝ : i ∈ range E.count
    --> ⊢ (∑ x ∈ range Q.lanes, if legTag V 0 (t i) (Q.copy (t i % 2) x) = d * g + p then fanTerm F E mu ref (fun x_1 => Q.copy x_1 x) i else 0) = if w i = (d * g + p) / 2 then ∑ j ∈ range Q.lanes, if Q.copy (t i % 2) j / 2 % 2 = (d * g + p) % 2 then … else 0 else 0
    generalize d * g + p = p
    --> x✝¹ : p✝ ∈ range d
    --> ⊢ (∑ x ∈ range Q.lanes, if … = p then … else 0) = if w i = p / 2 then ∑ j ∈ range Q.lanes, if Q.copy (t i % 2) j / 2 % 2 = p % 2 then … else 0 else 0
    have (a q : ℕ) : 2 * a + q % 2 = p ↔ a = p / 2 ∧ q % 2 = p % 2 := by omega
    simp only [show ∀ q, legTag V 0 (t i) q = 2 * w i + q / 2 % 2 from fun _ => rfl, this]
    --> ⊢ (∑ x ∈ range Q.lanes, if w i = p / 2 ∧ Q.copy (t i % 2) x / 2 % 2 = p % 2 then … else 0) = …
    by_cases e : w i = p / 2 <;> simp [e]
  --> ⊢ ∑ p ∈ range d, R ((d * g + p) / 2) ((d * g + p) % 2) ^ 2 ≤ rowsTotal F V.flip d Q E mu ref * 2 ^ 32
  rcases hd with rfl | rfl
  --> hn : normsOk H V Q mu✝ (rowsTotal F V.flip 1) = 1
  --> key : ∀ (a : ℕ), (if 1 = 1 then max (R a 0 ^ 2) (R a 1 ^ 2) else R a 0 ^ 2 + R a 1 ^ 2) ≤ rowsTotal F V.flip 1 Q E mu ref * 2 ^ 32
  --> ⊢ ∑ p ∈ range 1, R ((1 * g + p) / 2) ((1 * g + p) % 2) ^ 2 ≤ rowsTotal F V.flip 1 Q E mu ref * 2 ^ 32
  · refine le_trans ?_ (key (g / 2))
    --> ⊢ … ≤ if 1 = 1 then max (R (g / 2) 0 ^ 2) (R (g / 2) 1 ^ 2) else R (g / 2) 0 ^ 2 + R (g / 2) 1 ^ 2
    rcases g.mod_two_eq_zero_or_one with e | e <;> simp [e]
  --> hn : normsOk H V Q mu✝ (rowsTotal F V.flip 2) = 1
  --> key : ∀ (a : ℕ), (if 2 = 1 then max (R a 0 ^ 2) (R a 1 ^ 2) else R a 0 ^ 2 + R a 1 ^ 2) ≤ rowsTotal F V.flip 2 Q E mu ref * 2 ^ 32
  --> ⊢ ∑ p ∈ range 2, R ((2 * g + p) / 2) ((2 * g + p) % 2) ^ 2 ≤ rowsTotal F V.flip 2 Q E mu ref * 2 ^ 32
  · simpa [sum_range_succ, Nat.mul_add_div] using key g

#pace
theorem minkowski [Fintype κ] (s : Finset ι) (f : ι → κ → ℝ) (μ : ι → ℝ) (h : ∀ x ∈ s, 0 ≤ μ x ∧ ∑ p, f x p ^ 2 ≤ μ x ^ 2) :
    ∑ p, (∑ x ∈ s, f x p) ^ 2 ≤ (∑ x ∈ s, μ x) ^ 2 := by
  simp only [← Alg.nrm_sq_eq_sum, ← sum_fn] at h ⊢
  --> h : ∀ x ∈ s, 0 ≤ μ x ∧ Alg.nrm (f x) ^ 2 ≤ μ x ^ 2  ⊢ Alg.nrm (∑ c ∈ s, f c) ^ 2 ≤ (∑ x ∈ s, μ x) ^ 2
  exact pow_le_pow_left₀ (Alg.nrm_nonneg _) ((le_sum_of_subadditive Alg.nrm (by simp [Alg.nrm]) Alg.nrm_add_le _ _).trans
    (sum_le_sum fun x hx => le_of_pow_le_pow_left₀ two_ne_zero (h x hx).1 (h x hx).2)) 2

#pace
theorem rows_le {X : Mpo} {μ} (h : ∀ g, X.Step W μ (range d) fun p r _ => r = d * g + p) (h0 : ∀ k x, 0 ≤ μ k x) (h1 : 1 ≤ μ (W + 1) 0)
    (hs : 0 < X.size (W + 1)) (hd : 0 < d) {m k y} (e : k + m = W) (hy : y < X.size k) (p : Fin m → Fin d → Fin D)
    (hp : ∀ i, ∃ g, ∀ r, p i r = d * g + r) : ∑ r : Conf d m, (∑ q, |X.back D m k y (fun i => p i (r i)) q|) ^ 2 ≤ μ k y ^ 2 := by
  induction m generalizing k y with
  | zero =>
    --> e : k + 0 = W;  p : Fin 0 → Fin d → Fin D
    --> hp : ∀ (i : Fin 0), ∃ g, ∀ (r : Fin d), ↑(p i r) = d * g + ↑r
    --> ⊢ ∑ r, (∑ q, |X.back D 0 k y (fun i => p i (r i)) q|) ^ 2 ≤ μ k y ^ 2
    obtain rfl : k = W := e
    refine (h (X.row (k + 1) 0 / d) k le_rfl y hy).trans' (le_trans ?_ (single_le_sum (fun _ _ => sq_nonneg _) (mem_range.2 (Nat.mod_lt (X.row (k + 1) 0) hd))))
    --> ⊢ … ≤ (∑ x ∈ range (X.size (k + 1)), if (fun p r x => r = d * (X.row (k + 1) 0 / d) + p) (X.row (k + 1) 0 % d) (X.row (k + 1) x) (X.col (k + 1) x) then |X.T k x y| * μ (k + 1) x else 0) ^ 2
    simp only [Fintype.sum_unique]
    --> ⊢ |X.back D 0 k y (fun i => p i (default i)) default| ^ 2 ≤ (∑ x ∈ range (X.size (k + 1)), if X.row (k + 1) x = d * (X.row (k + 1) 0 / d) + X.row (k + 1) 0 % d then |X.T k x y| * μ (k + 1) x else 0) ^ 2
    refine pow_le_pow_left₀ (abs_nonneg _) (le_trans ?_ (single_le_sum (fun x _ => by have := h0 (k + 1) x; positivity) (mem_range.2 hs))) 2
    --> ⊢ … ≤ if X.row (k + 1) 0 = … then |X.T k 0 y| * μ (k + 1) 0 else 0
    rw [if_pos (Nat.div_add_mod ..).symm]
    --> ⊢ |X.back D 0 k y (fun i => p i (default i)) default| ≤ |X.T k 0 y| * μ (k + 1) 0
    exact le_mul_of_one_le_right (abs_nonneg _) h1
  | succ m ih =>
    --> ih : ∀ {k y : ℕ}, k + m = W → y < X.size k → ∀ (p : Fin m → Fin d → Fin D), (∀ (i : Fin m), ∃ g, ∀ (r : Fin d), ↑(p i r) = d * g + ↑r) → ∑ r, (∑ q, |X.back D m k y (fun i => p i (r i)) q|) ^ 2 ≤ μ k y ^ 2
    --> e : k + (m + 1) = W;  p : Fin (m + 1) → Fin d → Fin D
    --> hp : ∀ (i : Fin (m + 1)), ∃ g, ∀ (r : Fin d), ↑(p i r) = d * g + ↑r
    --> ⊢ ∑ r, (∑ q, |X.back D (m + 1) k y (fun i => p i (r i)) q|) ^ 2 ≤ μ k y ^ 2
    obtain ⟨g, hg⟩ := hp 0
    --> g : ℕ;  hg : ∀ (r : Fin d), ↑(p 0 r) = d * g + ↑r
    refine (h g k (by omega) y hy).trans' ?_
    --> ⊢ … ≤ ∑ p ∈ range d, (∑ x ∈ range (X.size (k + 1)), if (fun p r x => r = d * g + p) p (X.row (k + 1) x) (X.col (k + 1) x) then |X.T k x y| * μ (k + 1) x else 0) ^ 2
    rw [sum_range, ← (Fin.consEquiv _).sum_comp, Fintype.sum_prod_type]
    --> ⊢ ∑ x, ∑ y_1, (∑ q, |X.back D (m + 1) k y (fun i => p i ((Fin.consEquiv fun i => Fin d) (x, y_1) i)) q|) ^ 2 ≤ ∑ i, (∑ x ∈ range (X.size (k + 1)), if (fun p r x => r = d * g + p) (↑i) (X.row (k + 1) x) (X.col (k + 1) x) then |X.T k x y| * μ (k + 1) x else 0) ^ 2
    refine sum_le_sum fun a _ => le_trans (sum_le_sum fun r _ => pow_le_pow_left₀ (by positivity) ?_ 2) (minkowski _ (fun x r =>
      if X.row (k + 1) x = d * g + a then |X.T k x y| * ∑ q, |X.back D m (k + 1) x (fun i => p i.succ (r i)) q| else 0) _ fun x hx => ?_)
    --> a : Fin d;  x✝¹ : a ∈ univ;  r : Fin m → Fin d;  x✝ : r ∈ univ
    --> ⊢ ∑ q, |X.back D (m + 1) k y (fun i => p i ((Fin.consEquiv fun i => Fin d) (a, r) i)) q| ≤ ∑ x ∈ range (X.size (k + 1)), if X.row (k + 1) x = d * g + ↑a then |X.T k x y| * ∑ q, |X.back D m (k + 1) x (fun i => p i.succ (r i)) q| else 0
    · simp only [back, Matrix.of_apply]
      --> ⊢ ∑ x, |∑ x_1 ∈ range (X.size (k + 1)), if X.row (k + 1) x_1 = ↑(p 0 ((Fin.consEquiv fun i => Fin d) (a, r) 0)) ∧ X.col (k + 1) x_1 = ↑(x 0) then X.T k x_1 y * X.back D m (k + 1) x_1 (Fin.tail fun i => …) (Fin.tail x) else 0| ≤ …
      refine (sum_le_sum fun q _ => abs_sum_le_sum_abs ..).trans (sum_comm.trans_le (sum_le_sum fun x _ => ?_))
      --> x : ℕ;  x✝ : x ∈ range (X.size (k + 1))
      --> ⊢ ∑ x_1, |if X.row (k + 1) x = … ∧ X.col (k + 1) x = ↑(x_1 0) then X.T k x y * X.back D m (k + 1) x … (Fin.tail x_1) else 0| ≤ …
      rw [← (Fin.consEquiv _).sum_comp, Fintype.sum_prod_type]
      --> ⊢ ∑ x_1, ∑ y_1, |if … ∧ X.col (k + 1) x = ↑((Fin.consEquiv fun i => Fin D) (x_1, y_1) 0) then X.T k x y * X.back D m (k + 1) x … (Fin.tail ((Fin.consEquiv fun i => Fin D) (x_1, y_1))) else 0| ≤ …
      simp only [Fin.consEquiv_apply, Fin.cons_zero, Fin.tail_def, Fin.cons_succ, hg, ite_and, apply_ite abs, abs_zero, abs_mul, sum_ite_irrel,
        sum_const_zero, ← mul_sum]
      --> ⊢ (if X.row (k + 1) x = d * g + ↑a then ∑ x_1, if X.col (k + 1) x = ↑x_1 then |X.T k x y| * ∑ i, |X.back D m (k + 1) x (fun k => p k.succ (r k)) fun k => i k| else 0 else 0) ≤ …
      split
      --> h✝ : X.row (k + 1) x = d * g + ↑a  ⊢ (∑ x_1, …) ≤ …
      · rw [← sum_range fun i => if X.col (k + 1) x = i then _ else (0 : ℝ), sum_ite_eq]
        --> ⊢ (if X.col (k + 1) x ∈ range D then … else 0) ≤ …
        exact (ite_le_sup ..).trans (max_le le_rfl (by positivity))
      --> h✝ : ¬X.row (k + 1) x = d * g + ↑a  ⊢ 0 ≤ 0
      · rfl
    --> a : Fin d;  x✝ : a ∈ univ;  x : ℕ;  hx : x ∈ range (X.size (k + 1))
    --> ⊢ (0 ≤ if (fun p r x => r = d * g + p) (↑a) (X.row (k + 1) x) (X.col (k + 1) x) then |X.T k x y| * μ (k + 1) x else 0) ∧ ∑ p_1, (if X.row (k + 1) x = d * g + ↑a then |X.T k x y| * ∑ q, |X.back D m (k + 1) x (fun i => p i.succ (p_1 i)) q| else 0) ^ 2 ≤ (if (fun p r x => r = d * g + p) (↑a) (X.row (k + 1) x) (X.col (k + 1) x) then |X.T k x y| * μ (k + 1) x else 0) ^ 2
    · split
      --> h✝ : X.row (k + 1) x = d * g + ↑a
      --> ⊢ 0 ≤ |X.T k x y| * μ (k + 1) x ∧ ∑ x_1, (|X.T k x y| * ∑ q, |X.back D m (k + 1) x (fun i => p i.succ (x_1 i)) q|) ^ 2 ≤ (|X.T k x y| * μ (k + 1) x) ^ 2
      · simp only [mul_pow, ← mul_sum]
        --> ⊢ 0 ≤ |X.T k x y| * μ (k + 1) x ∧ |X.T k x y| ^ 2 * ∑ i, (∑ q, |X.back D m (k + 1) x (fun i_1 => p i_1.succ (i i_1)) q|) ^ 2 ≤ |X.T k x y| ^ 2 * μ (k + 1) x ^ 2
        exact ⟨mul_nonneg (abs_nonneg _) (h0 ..), mul_le_mul_of_nonneg_left (ih (by omega) (mem_range.1 hx) (p ·.succ) (hp ·.succ)) (sq_nonneg _)⟩
      --> h✝ : ¬(fun p r x => r = d * g + p) (↑a) (X.row (k + 1) x) (X.col (k + 1) x)
      --> ⊢ 0 ≤ 0 ∧ ∑ x, 0 ^ 2 ≤ 0 ^ 2
      · simp

end Mpo

end

section -- Mpo.Rep


/-! Owner: helper3. A chain that passes `chainOk` represents its view. -/
namespace Mpo
open Finset Prog
variable {H n c : ℕ} {V : View} {F : Factors} {Q : Quick} {mu : ℕ → ℕ → ℕ} {P : Layout} {C : Chains}

#pace
theorem float_eq {a b u v w : ℕ} {m f : ℝ} (h : (a - 16 * (b + 634)) * min 1 u ≠ 0) : (-1) ^ w * (m / 2 ^ 23 * f * two16 (a - (16 * (b + 884) : ℕ))) / 2 ^ 140 =
    (-1) ^ (w + v) * (m * ((-1) ^ v * f) * 2 ^ 33) * 2 ^ ((((a - 16 * (b + 634)) * min 1 u : ℕ) - 7136) / 16 : ℝ) := by
  rw [mul_ne_zero_iff] at h
  --> h : a - 16 * (b + 634) ≠ 0 ∧ min 1 u ≠ 0
  rw [min_eq_left (by omega), mul_one, ← two16_eq, Nat.cast_sub (by omega),
    show (a - (16 * (b + 634) : ℕ) - 7136 : ℝ) = a - (16 * (b + 884) : ℕ) - 16 * (196 : ℕ) by push_cast; ring, two16_sub (_ - _), two16_nat, pow_add]
  --> ⊢ … = (-1) ^ w * (-1) ^ v * (m * ((-1) ^ v * f) * 2 ^ 33) * (two16 (↑a - ↑(16 * (b + 884))) / 2 ^ 196)
  rcases neg_one_pow_eq_or ℝ v with e | e <;> rw [e] <;> ring

#pace
theorem Fast.rep (h : Fast F H n V Q) (hmu : normsOk H V Q mu (tameTotal F) = 1) (hC : chainOk H V Q mu P C c = 1) (hW : C.W = 2 * H)
    (norm : ∀ v, C.norm v < 2 ^ 24) (neg : ∀ e, C.neg e < 2) (digit : ∀ e, C.digit e = F.digit (P.mant e) (P.fac e)) (live : ∀ e, C.live e = P.fac e)
    (float : ∀ e, C.mant e = F.mant (P.mant e) (P.fac e) ∧ C.power e = P.fac e % 6400) :
    ∃ X val, C.Scaled C.unit (2 * n) c X val ∧ X.Mirror (2 * H) ∧ X.den (2 * n) (2 * H) = (virt H V).den (2 * n) (2 * H) := by
  simp only [chainOk, ite_one, allNodes_iff, Nat.lt_succ_iff (n := 2 * H + 1), ← Chains.node.eq_1] at hC
  obtain ⟨s0, o0, hs, hC⟩ := hC
  --> s0 : P.size 0 = 1;  o0 : P.orig 0 0 = 0
  --> hs : ∀ k ≤ 2 * H + 1, P.size (2 * H + 1 - k) = P.size k ∧ C.first (c * (C.W + 2) + (k + 1)) = C.node c k (P.size k)
  have kept (k hk z hz) := (hC k hk z (lt_max_of_lt_left hz)).1
  --> kept : ∀ k ≤ 2 * H + 1, ∀ z < 4 * V.X.size k, P.pos k z < P.size k ∧ (P.orig k (P.pos k z) = z ∨ nodeRoot H V k z = 0)
  replace hC (k hk x) (hx : x < P.size k) := (hC k hk x (lt_max_of_lt_right hx)).2.resolve_left hx.not_ge
  have hn (k hk x hx) := (hC k hk x hx).1
  have hl (k hk x hx) := (hC (k + 1) (Nat.succ_le_succ hk) x hx).2.resolve_left nofun
  simp only [Nat.add_sub_cancel] at hl
  clear hC
  have m := h.valid.mirror
  --> m : ∀ (φ : ℝ → ℝ), (virtBy φ H V).Mirror (2 * H)
  have size (k l) (e : k + l = 2 * H + 1) : P.size k = P.size l := (hs k (Nat.le.intro e)).1.symm.trans (by rw [← e, Nat.add_sub_cancel_left])
  have orig (k l) (e : k + l = 2 * H + 1) (x) (hx : x < P.size k) : P.orig l x = P.orig k x :=
    Eq.trans (by rw [← e, Nat.add_sub_cancel_left]) (hn k (Nat.le.intro e) x hx).2.2.1
  have s1 := (size _ 0 rfl).trans s0
  --> s1 : P.size (2 * H + 1) = 1
  have o1 := (orig 0 _ (zero_add _) 0 s0.ge).trans o0
  --> o1 : P.orig (2 * H + 1) 0 = 0
  have sum {φ} (hφ : φ = id ∨ φ = abs) (k) (hk : k ≤ 2 * H) (y) (f : ℕ → ℝ) (hf : ∀ z, (virtBy φ H V).T k z y = 0 → f z = 0) :=
    have hk := Nat.succ_le_succ hk
    sum_enum (P.pos (k + 1)) f (fun x hx => (hn _ hk x hx).imp_right And.left) fun z hz e =>
      (kept _ hk z hz).imp_right (·.resolve_right fun h => e (hf z (virtBy_dead hφ (mul_eq_zero_of_left h _))))
  --> sum : ∀ {φ : ℝ → ℝ}, φ = id ∨ φ = abs → ∀ k ≤ 2 * H, ∀ (y : ℕ) (f : ℕ → ℝ), (∀ (z : ℕ), (virtBy φ H V).T k z y = 0 → f z = 0) → ∑ x ∈ range (P.size k.succ), f (P.orig k.succ x) = ∑ z ∈ range (4 * V.X.size k.succ), f z
  have bound (k) (hk : k ≤ 2 * H + 1) (x) (hx : x < P.size k) : C.bound (C.node c k x) = normBound (mu (2 * H + 1 - k) (P.orig k x)) := by
    simp only [Chains.bound, normBound, hn k hk x hx]
    --> ⊢ ↑(mu (2 * H + 1 - k) (P.orig k x) % 2 ^ 24) / 2 ^ 24 * 2 ^ (mu (2 * H + 1 - k) (P.orig k x) / 2 ^ 34) / 2 ^ 200 = ↑(mu (2 * H + 1 - k) (P.orig k x) % 2 ^ 24) * 2 ^ (mu (2 * H + 1 - k) (P.orig k x) / 2 ^ 34) / 2 ^ 224
    ring
  obtain ⟨val, hval⟩ : ∃ val : ℕ → ℝ, ∀ k ≤ 2 * H, ∀ x < P.size (k + 1), ∀ z, P.orig (k + 1) x = z → ∀ j < Q.lanes, ∀ i < V.X.length k (z / 4),
      ∀ e, C.ptr (C.node c (k + 1) x) + (j * V.X.length k (z / 4) + i) = e → val e * 2 ^ C.unit (C.src e) =
        term H V k z (V.X.word k (z / 4) i) (Q.copy (V.X.tag k (V.X.word k (z / 4) i / 2 ^ 34) % 2) j) * 2 ^ C.unit (C.node c (k + 1) x) := by
    refine ⟨fun e => let v := P.dst e; let k := P.layer v - 1; let z := P.orig (k + 1) (v - C.first (c * (C.W + 2) + (k + 1)))
      let w := V.X.word k (z / 4) ((e - C.ptr v) % V.X.length k (z / 4))
      term H V k z w (Q.copy (V.X.tag k (w / 2 ^ 34) % 2) ((e - C.ptr v) / V.X.length k (z / 4))) * 2 ^ C.unit v / 2 ^ C.unit (C.src e), ?_⟩
    rintro k hk x hx _ rfl j hj i hi _ rfl
    --> k : ℕ;  hk : k ≤ 2 * H;  x : ℕ;  hx : x < P.size (k + 1);  j : ℕ;  hj : j < Q.lanes;  i : ℕ
    --> hi : i < V.X.length k (P.orig (k + 1) x / 4)  ⊢ (long)
    have := ((hl k hk x hx).2 j hj i hi).1
    --> this : P.dst (C.ptr (C.node c (k + 1) x) + (j * (viewFan V Q k (P.orig (k + 1) x)).count + i)) = C.node c (k + 1) x
    --> ⊢ (long)
    dsimp only [viewFan] at this
    --> this : P.dst (C.ptr (C.node c (k + 1) x) + (j * V.X.length k (P.orig (k + 1) x / 4) + i)) = C.node c (k + 1) x
    --> ⊢ (long)
    simp only [this, hn _ (Nat.succ_le_succ hk) x hx, Nat.add_sub_cancel, Nat.succ_eq_add_one]
    simp only [Chains.node, Nat.add_sub_cancel_left, index_div hi, Nat.mul_add_mod_of_lt hi]
    exact div_mul_cancel₀ _ (by positivity)
  have ent (k) (hk : k ≤ 2 * H) (x) (hx : x < P.size (k + 1)) (e) (he : e ∈ Ico (C.ptr (C.node c (k + 1) x)) (C.ptr (C.node c (k + 1) x + 1))) :
      ((∃ y < P.size k, C.src e = C.node c k y) ∧ |val e - C.approx e| ≤ 1 / 2 ^ 137) ∧ (C.live e = 0 → val e = 0) ∧
        (C.power e ≠ 0 → ∃ m : ℝ, |m - C.mant e| ≤ 4 ∧ val e = (-1) ^ C.neg e * m * 2 ^ ((C.power e - 7136) / 16 : ℝ)) := by
    obtain ⟨h1, h2⟩ := hl k hk x hx
    --> h1 : C.ptr (C.node c (k + 1) x + 1) = C.ptr (C.node c (k + 1) x) + Q.lanes * (viewFan V Q k (P.orig (k + 1) x)).count
    rw [h1, mem_Ico] at he
    --> he : C.ptr (C.node c (k + 1) x) ≤ e ∧ e < C.ptr (C.node c (k + 1) x) + Q.lanes * (viewFan V Q k (P.orig (k + 1) x)).count
    obtain ⟨e, rfl⟩ := Nat.le.dest he.1
    --> he : C.ptr (C.node c (k + 1) x) ≤ C.ptr (C.node c (k + 1) x) + e ∧ C.ptr (C.node c (k + 1) x) + e < …
    --> ⊢ (long)
    replace he := Nat.lt_of_add_lt_add_left he.2
    --> he : e < Q.lanes * (viewFan V Q k (P.orig (k + 1) x)).count  ⊢ (long)
    obtain ⟨j, hj, i, hi, rfl⟩ : ∃ j < Q.lanes, ∃ i < _, j * _ + i = e :=
      ⟨_, Nat.div_lt_of_lt_mul (he.trans_eq (mul_comm ..)), _, Nat.mod_lt _ (Nat.pos_of_lt_mul_left he), Nat.div_add_mod' ..⟩
    --> j : ℕ;  hj : j < Q.lanes;  i : ℕ;  hi : i < (viewFan V Q k (P.orig (k + 1) x)).count
    --> he : j * (viewFan V Q k (P.orig (k + 1) x)).count + i < Q.lanes * (viewFan V Q k (P.orig (k + 1) x)).count
    --> ⊢ (long)
    replace h2 := (h2 j hj i hi).2
    replace hval := hval k hk x hx _ rfl j hj i hi _ rfl
    --> hval : val (C.ptr (C.node c (k + 1) x) + (j * V.X.length k (P.orig (k + 1) x / 4) + i)) * 2 ^ C.unit (C.src (C.ptr (C.node c (k + 1) x) + (j * V.X.length k (P.orig (k + 1) x / 4) + i))) = term H V k (P.orig (k + 1) x) (V.X.word k (P.orig (k + 1) x / 4) i) (Q.copy (V.X.tag k (V.X.word k (P.orig (k + 1) x / 4) i / 2 ^ 34) % 2) j) * 2 ^ C.unit (C.node c (k + 1) x)
    --> ⊢ (long)
    have hz := (hn _ (Nat.succ_le_succ hk) x hx).1
    --> hz : P.orig k.succ x < 4 * V.X.size k.succ  ⊢ (long)
    have hw := h.valid.src k hk (P.orig (k + 1) x / 4) (Nat.div_lt_of_lt_mul hz) i hi
    --> hw : V.X.word k (P.orig (k + 1) x / 4) i / 2 ^ 34 < V.X.size k  ⊢ (long)
    simp only [viewEntry, show ∀ z, (viewFan V Q k z).word = V.X.word k (z / 4) ∧ (viewFan V Q k z).tag = V.X.tag k ∧
      (viewFan V Q k z).count = V.X.length k (z / 4) from fun _ => ⟨rfl, rfl, rfl⟩] at h2 ⊢
    generalize C.ptr _ + (_ + i) = e, V.X.word k _ i = w at h2 hval hw ⊢
    --> w : ℕ
    --> hval : val e * 2 ^ C.unit (C.src e) = term H V k (P.orig (k + 1) x) w (Q.copy (V.X.tag k (w / 2 ^ 34) % 2) j) * 2 ^ C.unit (C.node c (k + 1) x)
    --> hw : w / 2 ^ 34 < V.X.size k
    have hq := ((h.lanes _ (Nat.mod_lt (V.X.tag k (w / 2 ^ 34)) two_pos)).1 j hj).1
    --> hq : Q.copy (V.X.tag k (w / 2 ^ 34) % 2) j < 4
    obtain ⟨a1, a2, a3, a4, a5⟩ := h2
    --> a1 : C.src e = C.node c k (P.pos k (w / 2 ^ 34 * 4 + Q.copy (V.X.tag k (w / 2 ^ 34) % 2) j))
    --> a2 : C.neg e = (w + (viewFan V Q k (P.orig (k + 1) x)).factor (V.X.tag k (w / 2 ^ 34) % 2) (Q.copy (V.X.tag k (w / 2 ^ 34) % 2) j) / 2 ^ 30) % 2
    --> a3 : P.mant e = wordMant w
    refine and_assoc.2 ⟨⟨_, (kept k hk.step _ (by clear * - hw hq; omega)).1, a1⟩, ?_⟩
    --> ⊢ |val e - C.approx e| ≤ 1 / 2 ^ 137 ∧ …
    obtain ⟨f, b1, b2⟩ := h.term_eq hk hz hw hq (C.unit (C.node c (k + 1) x)) (C.unit (C.src e))
    --> f : ℝ
    --> b1 : F.fits f ((viewFan V Q k (P.orig k.succ x)).factor (V.X.tag k (w / 2 ^ 34) % 2) (Q.copy (V.X.tag k (w / 2 ^ 34) % 2) j)) = 1
    --> b2 : ∀ (c_1 d : ℕ), c_1 + d = 1024 → term H V k (P.orig k.succ x) w (Q.copy (V.X.tag k (w / 2 ^ 34) % 2) j) * 2 ^ C.unit (C.node c (k + 1) x) = (-1) ^ w * (↑(wordMant w) / 2 ^ 23 * f * two16 (↑(fanExp (viewFan V Q k (P.orig k.succ x)) w (V.X.tag k (w / 2 ^ 34)) (Q.copy (V.X.tag k (w / 2 ^ 34) % 2) j) (C.unit (C.node c (k + 1) x))) - ↑(16 * (C.unit (C.src e) + c_1)))) * 2 ^ C.unit (C.src e) / 2 ^ d
    rw [← a1] at a4 a5
    rw [b2 884 140 rfl, mul_div_right_comm, mul_left_inj' (by positivity)] at hval
    --> hval : val e = (-1) ^ w * (↑(wordMant w) / 2 ^ 23 * f * two16 (↑(fanExp (viewFan V Q k (P.orig k.succ x)) w (V.X.tag k (w / 2 ^ 34)) … (C.unit (C.node c (k + 1) x))) - ↑(16 * (C.unit (C.src e) + 884)))) / 2 ^ 140
    have hm : wordMant w ≤ 2 ^ 24 := by clear * -; unfold wordMant; /-> ⊢ 2 ^ 23 + w / 2 % 2 ^ 23 ≤ 2 ^ 24 -/ omega
    refine .symm ⟨⟨fun e => ?_, ?_⟩, ?_⟩
    --> a1 : C.src e✝ = C.node c k (P.pos k (w / 2 ^ 34 * 4 + Q.copy (V.X.tag k (w / 2 ^ 34) % 2) j))
    --> a2 : C.neg e✝ = …;  a3 : P.mant e✝ = wordMant w
    --> hval : val e✝ = (-1) ^ w * (↑(wordMant w) / 2 ^ 23 * f * two16 (… - ↑(16 * (C.unit (C.src e✝) + 884)))) / 2 ^ 140
    --> b2 : ∀ (c_1 d : ℕ), c_1 + d = 1024 → … = (-1) ^ w * (↑(wordMant w) / 2 ^ 23 * f * two16 (… - ↑(16 * (C.unit (C.src e✝) + c_1)))) * 2 ^ C.unit (C.src e✝) / 2 ^ d
    --> e : C.live e✝ = 0  ⊢ val e✝ = 0
    · rw [live, a4, Nat.add_eq_zero_iff, mul_eq_zero_iff_right (by decide)] at e
      simp only [hval, (ite_one.1 ((h.ok.fits_eq ..).symm.trans b1)).2.2.2.2.neg_resolve_left e.1, mul_zero, zero_mul, zero_div]
    --> ⊢ C.power e ≠ 0 → ∃ m, |m - ↑(C.mant e)| ≤ 4 ∧ val e = (-1) ^ C.neg e * m * 2 ^ ((↑(C.power e) - 7136) / 16)
    · replace a5 : _ < 6400 := a5.elim (·.trans (by decide)) And.left
      --> a5 : (fanExp (viewFan V Q k (P.orig (k + 1) x)) w (V.X.tag k (w / 2 ^ 34)) (Q.copy (V.X.tag k (w / 2 ^ 34) % 2) j) (C.unit (C.node c (k + 1) x)) - 16 * (C.unit (C.src e) + 634)) * min 1 ((viewFan V Q k (P.orig (k + 1) x)).factor (V.X.tag k (w / 2 ^ 34) % 2) (Q.copy (V.X.tag k (w / 2 ^ 34) % 2) j) % 2 ^ 30) < 6400
      simp only [float, a3, a4, a2, ← neg_one_pow_eq_pow_mod_two, hval, Nat.mul_add_mod_of_lt a5]
      exact fun e => ⟨_, mant_approx h.ok b1 hm a5, float_eq e⟩
    --> ⊢ |val e - C.approx e| ≤ 1 / 2 ^ 137
    simp only [Chains.approx, digit, a3, a4, a2, ← neg_one_pow_eq_pow_mod_two, hval] at a5 ⊢
    refine le_of_eq_of_le (abs_eq_abs.2 ?_) (digit_approx h.ok b1 hm rfl a5)
    generalize (∑ _ ∈ range 6, _ : ℝ) = s, two16 _ = t, _ / 2 ^ 30 = u
    --> s t : ℝ;  u : ℕ
    --> ⊢ (-1) ^ w * (↑(wordMant w) / 2 ^ 23 * f * t) / 2 ^ 140 - (-1) ^ (w + u) * s = ↑(wordMant w) * ((-1) ^ u * f * t) / 2 ^ 163 - s ∨ (-1) ^ w * (↑(wordMant w) / 2 ^ 23 * f * t) / 2 ^ 140 - (-1) ^ (w + u) * s = -(↑(wordMant w) * ((-1) ^ u * f * t) / 2 ^ 163 - s)
    rcases neg_one_pow_eq_or ℝ w with e | e <;> rcases neg_one_pow_eq_or ℝ u with e' | e' <;> rw [pow_add _ w, e, e'] <;> [left; right; right; left] <;> ring
  have key (φ) (hφ : φ = id ∨ φ = abs) : let X := (virtBy φ H V).pick P; X.Tame (2 * n) (2 * H) (fun k x => C.bound (C.node c k x)) ∧ X.Mirror (2 * H) ∧
      ∀ k ≤ 2 * H, ∀ x < P.size (k + 1), ∀ y < P.size k, X.T k x y * 2 ^ C.unit (C.node c (k + 1) x) = 2 ^ C.unit (C.node c k y) *
        ∑ e ∈ Ico (C.ptr (C.node c (k + 1) x)) (C.ptr (C.node c (k + 1) x + 1)), if C.src e = C.node c k y then φ (val e) else 0 := by
    refine ⟨?_, ⟨size, fun k l e x hx => ?_, fun k l e x hx y hy => ?_⟩, fun k hk x hx y hy => ?_⟩
    --> ⊢ ((virtBy φ H V).pick P).Tame (2 * n) (2 * H) fun k x => C.bound (C.node c k x)
    · refine ⟨s0, s1, by simp [pick, virtBy, o0, nodeTag, legTag, h.valid.tag0], by simp [pick, virtBy, o1, nodeTag, legTag, h.valid.tag1],
        fun k hk x hx => ?_, fun _ _ => by unfold Chains.bound; positivity, ?_, fun k hk y hy => ?_⟩
      --> k : ℕ;  hk : k ≤ 2 * H + 1;  x : ℕ;  hx : x < ((virtBy φ H V).pick P).size k
      --> ⊢ ((virtBy φ H V).pick P).row k x < 2 * n ∧ ((virtBy φ H V).pick P).col k x < 2 * n
      · have := h.valid.legTag_lt hk (Nat.div_lt_of_lt_mul (hn k hk x hx).1)
        --> this : ∀ (leg q : ℕ), legTag V leg (V.X.tag k (P.orig k x / 4)) q < 2 * n
        exact ⟨this .., this ..⟩
      --> ⊢ 1 ≤ C.bound (C.node c (2 * H + 1) 0)
      · rw [bound _ le_rfl 0 s1.ge, o1, Nat.sub_self]
        --> ⊢ 1 ≤ normBound (mu 0 0)
        exact (ite_one.1 hmu).1
      --> k : ℕ;  hk : k ≤ 2 * H;  y : ℕ;  hy : y < ((virtBy φ H V).pick P).size k
      --> ⊢ ∑ a ∈ range (2 * n), ∑ b ∈ range (2 * n), (∑ x ∈ range (((virtBy φ H V).pick P).size (k + 1)), if ((virtBy φ H V).pick P).row (k + 1) x = a ∧ ((virtBy φ H V).pick P).col (k + 1) x = b then |((virtBy φ H V).pick P).T k x y| * C.bound (C.node c (k + 1) x) else 0) ^ 2 ≤ C.bound (C.node c k y) ^ 2
      rw [bound k hk.step y hy, ← sum_product']
      --> ⊢ ∑ x ∈ range (2 * n) ×ˢ range (2 * n), (∑ x_1 ∈ …, if ((virtBy φ H V).pick P).row (k + 1) x_1 = x.1 ∧ ((virtBy φ H V).pick P).col (k + 1) x_1 = x.2 then |((virtBy φ H V).pick P).T k x_1 y| * C.bound (C.node c (k + 1) x_1) else 0) ^ 2 ≤ normBound (mu (2 * H + 1 - k) (P.orig k y)) ^ 2
      refine (h.tame hφ hmu _ k hk _ (hn k hk.step y hy).1).trans' (sum_le_sum fun p _ => (congrArg (· ^ 2) ?_).le)
      --> p : ℕ × ℕ;  x✝ : p ∈ range (2 * n) ×ˢ range (2 * n)  ⊢ (long)
      refine (sum_congr rfl fun x hx => ?_).trans (sum hφ k hk (P.orig k y) _ fun z e => by simp only [e, abs_zero, zero_mul, ite_self])
      --> x : ℕ;  hx : x ∈ range (((virtBy φ H V).pick P).size (k + 1))  ⊢ (long)
      rw [bound _ (Nat.succ_le_succ hk) x (mem_range.1 hx)]
      rfl
    --> k l : ℕ;  e : k + l = 2 * H + 1;  x : ℕ;  hx : x < ((virtBy φ H V).pick P).size k
    --> ⊢ ((virtBy φ H V).pick P).row k x = ((virtBy φ H V).pick P).row l x ∧ ((virtBy φ H V).pick P).col k x = ((virtBy φ H V).pick P).col l x
    · simpa only [pick, orig k l e x hx] using (m φ).tag k l e _ (hn k (Nat.le.intro e) x hx).1
    --> k l : ℕ;  e : k + l = 2 * H;  x : ℕ;  hx : x < ((virtBy φ H V).pick P).size (k + 1);  y : ℕ
    --> hy : y < ((virtBy φ H V).pick P).size k
    --> ⊢ ((virtBy φ H V).pick P).T k x y = ((virtBy φ H V).pick P).T l y x
    · have hk := Nat.le.intro e
      --> hk : k ≤ 2 * H
      simpa only [pick, orig (k + 1) l (by rw [← e, add_right_comm]) x hx, orig k (l + 1) (congrArg (· + 1) e) y hy] using
        (m φ).T k l e _ (hn _ (Nat.succ_le_succ hk) x hx).1 _ (hn k hk.step y hy).1
    --> k : ℕ;  hk : k ≤ 2 * H;  x : ℕ;  hx : x < P.size (k + 1);  y : ℕ;  hy : y < P.size k
    --> ⊢ ((virtBy φ H V).pick P).T k x y * 2 ^ C.unit (C.node c (k + 1) x) = …
    · obtain ⟨h1, h2⟩ := hl k hk x hx
      --> h1 : C.ptr (C.node c (k + 1) x + 1) = C.ptr (C.node c (k + 1) x) + Q.lanes * (viewFan V Q k (P.orig (k + 1) x)).count
      obtain ⟨y1, y2, -⟩ := hn k hk.step y hy
      --> y1 : P.orig k y < 4 * V.X.size k;  y2 : P.pos k (P.orig k y) = y
      have := h.lanes.sum_link hφ h.valid hk (hn _ (Nat.succ_le_succ hk) x hx).1 fun z => if P.pos k z = y then 2 ^ C.unit (C.node c (k + 1) x) else 0
      rw [sum_eq_single_of_mem _ (mem_range.2 y1) fun z hz e => (kept k hk.step z (mem_range.1 hz)).2.elim
        (fun h => by rw [if_neg fun h' => e (by rw [← h', h]), mul_zero]) fun h => by rw [virtBy_dead hφ (mul_eq_zero_of_right _ h), zero_mul], if_pos y2] at this
      --> this : (virtBy φ H V).T k (P.orig k.succ x) (P.orig k y) * 2 ^ C.unit (C.node c (k + 1) x) = ∑ j ∈ range Q.lanes, ∑ i ∈ range (V.X.length k (P.orig k.succ x / 4)), (fun w => φ (term H V k (P.orig k.succ x) w (Q.copy (V.X.tag k (w / 2 ^ 34) % 2) j)) * if P.pos k (w / 2 ^ 34 * 4 + Q.copy (V.X.tag k (w / 2 ^ 34) % 2) j) = y then 2 ^ C.unit (C.node c (k + 1) x) else 0) (V.X.word k (P.orig k.succ x / 4) i)
      rw [h1, sum_Ico_eq_sum_range, Nat.add_sub_cancel_left, sum_groups]
      --> ⊢ … = 2 ^ C.unit (C.node c k y) * ∑ k_1 ∈ range Q.lanes, ∑ t ∈ range (viewFan V Q k (P.orig (k + 1) x)).count, if C.src (C.ptr (C.node c (k + 1) x) + (k_1 * (viewFan V Q k (P.orig (k + 1) x)).count + t)) = C.node c k y then φ (val (C.ptr (C.node c (k + 1) x) + (k_1 * (viewFan V Q k (P.orig (k + 1) x)).count + t))) else 0
      simp only [mul_sum, mul_ite, mul_zero] at this ⊢
      --> this : … = ∑ x_1 ∈ range Q.lanes, ∑ x_2 ∈ …, if P.pos k (V.X.word k (P.orig k.succ x / 4) x_2 / 2 ^ 34 * 4 + Q.copy (V.X.tag k (V.X.word k (P.orig k.succ x / 4) x_2 / 2 ^ 34) % 2) x_1) = y then φ (term H V k (P.orig k.succ x) (V.X.word k (P.orig k.succ x / 4) x_2) (Q.copy (V.X.tag k (V.X.word k (P.orig k.succ x / 4) x_2 / 2 ^ 34) % 2) x_1)) * 2 ^ C.unit (C.node c (k + 1) x) else 0
      --> ⊢ … = ∑ x_1 ∈ range Q.lanes, ∑ x_2 ∈ …, if C.src (C.ptr (C.node c (k + 1) x) + (x_1 * … + x_2)) = C.node c k y then 2 ^ C.unit (C.node c k y) * φ (val (C.ptr (C.node c (k + 1) x) + (x_1 * … + x_2))) else 0
      refine this.trans (sum_congr rfl fun j hj => sum_congr rfl fun i hi => ?_)
      --> j : ℕ;  hj : j ∈ range Q.lanes;  i : ℕ;  hi : i ∈ range (viewFan V Q k (P.orig (k + 1) x)).count
      --> ⊢ (long)
      rw [mem_range] at hi hj
      --> hj : j < Q.lanes;  hi : i < (viewFan V Q k (P.orig (k + 1) x)).count  ⊢ (long)
      refine ite_congr (by rw [(h2 j hj i hi).2.1]; exact propext Nat.add_right_inj.symm) (fun e => ?_) fun _ => rfl
      --> e : C.src (C.ptr (C.node c (k + 1) x) + (j * (viewFan V Q k (P.orig (k + 1) x)).count + i)) = C.node c k y
      --> ⊢ φ (term H V k (P.orig k.succ x) (V.X.word k (P.orig k.succ x / 4) i) (Q.copy (V.X.tag k (V.X.word k (P.orig k.succ x / 4) i / 2 ^ 34) % 2) j)) * 2 ^ C.unit (C.node c (k + 1) x) = 2 ^ C.unit (C.node c k y) * φ (val (C.ptr (C.node c (k + 1) x) + (j * … + i)))
      rw [← e, mul_comm (2 ^ _)]
      --> ⊢ … = … * 2 ^ C.unit (C.src (C.ptr (C.node c (k + 1) x) + (j * (viewFan V Q k (P.orig (k + 1) x)).count + i)))
      have e (t) (a : ℕ) : φ t * 2 ^ a = φ (t * 2 ^ a) := by obtain rfl | rfl := hφ <;> simp
      exact (e ..).trans ((e ..).trans (congrArg φ (hval k hk x hx _ rfl j hj i hi _ rfl))).symm
  obtain ⟨k1, k2, k3⟩ := key id (.inl rfl)
  --> k1 : ((virtBy id H V).pick P).Tame (2 * n) (2 * H) fun k x => C.bound (C.node c k x)
  --> k2 : ((virtBy id H V).pick P).Mirror (2 * H)
  --> k3 : ∀ k ≤ 2 * H, ∀ x < P.size (k + 1), ∀ y < P.size k, ((virtBy id H V).pick P).T k x y * 2 ^ C.unit (C.node c (k + 1) x) = 2 ^ C.unit (C.node c k y) * ∑ e ∈ Ico (C.ptr (C.node c (k + 1) x)) (C.ptr (C.node c (k + 1) x + 1)), if C.src e = C.node c k y then id (val e) else 0
  refine ⟨_, val, ⟨hW ▸ k1, hW ▸ fun k hk => (hs k hk).2, hW ▸ fun k hk x hx => (hn k hk x hx).2.2.2.2.2.imp_right And.left, norm, neg,
    fun e => ?_, fun e l => ?_, hW ▸ fun k hk x hx => (hn k hk x hx).2.2.2.2.1, hW ▸ fun k hk x hx e he => (ent k hk x hx e he).1, hW ▸ k3,
    hW ▸ fun k hk x hx e he => (ent k hk x hx e he).2.1, hW ▸ fun k hk x hx e he => (ent k hk x hx e he).2.2, hW ▸ ⟨_, key abs (.inr rfl)⟩⟩, k2, ?_⟩
  --> e : ℕ  ⊢ C.digit e 0 < 2 ^ 25
  · rw [digit, h.ok.digit_eq]
    --> ⊢ (let limb := F.Limb (P.fac e); let a := 2 * P.mant e; let t5 := a * limb 4 + a * limb 5 / 2 ^ 24; let t4 := a * limb 3 + t5 / 2 ^ 24; let t3 := a * limb 2 + t4 / 2 ^ 24; let t2 := a * limb 1 + t3 / 2 ^ 24; let t1 := a * limb 0 + t2 / 2 ^ 24; fun l => if l = 0 then min (t1 / 2 ^ 24) (2 ^ 25 - 1) else (if l = 1 then t1 else if l = 2 then t2 else if l = 3 then t3 else if l = 4 then t4 else t5) % 2 ^ 24) 0 < 2 ^ 25
    exact (Nat.min_le_right ..).trans_lt (by norm_num)
  --> e l : ℕ  ⊢ C.digit e (l + 1) < 2 ^ 24
  · rw [digit, h.ok.digit_eq]
    --> ⊢ (let limb := F.Limb (P.fac e); let a := 2 * P.mant e; let t5 := a * limb 4 + a * limb 5 / 2 ^ 24; let t4 := a * limb 3 + t5 / 2 ^ 24; let t3 := a * limb 2 + t4 / 2 ^ 24; let t2 := a * limb 1 + t3 / 2 ^ 24; let t1 := a * limb 0 + t2 / 2 ^ 24; fun l => if l = 0 then min (t1 / 2 ^ 24) (2 ^ 25 - 1) else (if l = 1 then t1 else if l = 2 then t2 else if l = 3 then t3 else if l = 4 then t4 else t5) % 2 ^ 24) (l + 1) < 2 ^ 24
    exact Nat.mod_lt _ (by norm_num)
  --> ⊢ ((virtBy id H V).pick P).den (2 * n) (2 * H) = (virt H V).den (2 * n) (2 * H)
  suffices ∀ m k y, k + m = 2 * H → ((virtBy id H V).pick P).back (2 * n) m k y = (virtBy id H V).back (2 * n) m k (P.orig k y) by
    --> this : ∀ (m k y : ℕ), k + m = 2 * H → ((virtBy id H V).pick P).back (2 * n) m k y = (virtBy id H V).back (2 * n) m k (P.orig k y)
    rw [den, this _ _ _ (zero_add _), o0, den, virtBy_id]
  intro m
  --> m : ℕ  ⊢ ∀ (k y : ℕ), …
  induction m with intro k y e
  --> m : ∀ (φ : ℝ → ℝ), (virtBy φ H V).Mirror (2 * H);  k y : ℕ;  e : k + 0 = 2 * H
  --> ⊢ ((virtBy id H V).pick P).back (2 * n) 0 k y = (virtBy id H V).back (2 * n) 0 k (P.orig k y)
  | zero => simp only [back, pick, show k = _ from e, o1]
  | succ m ih =>
    --> ih : ∀ (k y : ℕ), k + m = 2 * H → ((virtBy id H V).pick P).back (2 * n) m k y = (virtBy id H V).back (2 * n) m k (P.orig k y)
    --> k y : ℕ;  e : k + (m + 1) = 2 * H
    --> ⊢ ((virtBy id H V).pick P).back (2 * n) (m + 1) k y = (virtBy id H V).back (2 * n) (m + 1) k (P.orig k y)
    ext a b
    --> a b : Conf (2 * n) (m + 1)
    --> ⊢ ((virtBy id H V).pick P).back (2 * n) (m + 1) k y a b = (virtBy id H V).back (2 * n) (m + 1) k (P.orig k y) a b
    simp only [back, ih (k + 1) _ ((add_right_comm ..).trans e), Matrix.of_apply]
    exact Eq.trans (by rfl) (sum (.inl rfl) k (Nat.le.intro e) (P.orig k y) _ fun z e => by simp only [e, zero_mul, ite_self])

end Mpo

end

section -- Mpo.Tame


/-! Owner: lead. Operators as block matrices over their first row, and the norm bound that `Tame` gives. -/
namespace Mpo
open Finset Alg
variable {D W n k y : ℕ} (f g : ℕ → ℕ → Matrix (Conf D n) (Conf D n) ℝ)

#pace
theorem sum_head_tail (f : ℕ → Conf D n → ℝ) : ∑ a : Conf D (n + 1), f (a 0) (Fin.tail a) = ∑ t ∈ range D, ∑ a, f t a := by
  rw [sum_range, ← (Fin.consEquiv _).sum_comp, Fintype.sum_prod_type]
  --> ⊢ ∑ x, ∑ y, f (↑((Fin.consEquiv fun i => Fin D) (x, y) 0)) (Fin.tail ((Fin.consEquiv fun i => Fin D) (x, y))) = ∑ i, ∑ a, f (↑i) a
  rfl

#pace
theorem glue_mul : glue f * glue g = glue fun a c => ∑ b ∈ range D, f a b * g b c := by
  ext a c
  --> a c : Conf D (n + 1)  ⊢ (glue f * glue g) a c = glue (fun a c => ∑ b ∈ range D, f a b * g b c) a c
  simp only [glue, Matrix.mul_apply, Matrix.of_apply, Matrix.sum_apply]
  --> ⊢ ∑ j, f (↑(a 0)) (↑(j 0)) (Fin.tail a) (Fin.tail j) * g (↑(j 0)) (↑(c 0)) (Fin.tail j) (Fin.tail c) = ∑ c_1 ∈ range D, ∑ j, f (↑(a 0)) c_1 (Fin.tail a) j * g c_1 (↑(c 0)) j (Fin.tail c)
  exact sum_head_tail fun t b => f (a 0) t (Fin.tail a) b * g t (c 0) b (Fin.tail c)

#pace
theorem trace_glue : (glue f).trace = ∑ a ∈ range D, (f a a).trace := sum_head_tail fun t a => f t t a a

#pace
theorem hs_glue : hs (glue f) ^ 2 = ∑ a ∈ range D, ∑ b ∈ range D, hs (f a b) ^ 2 := by
  simp only [hs_sq, ip_eq_trace, show (glue f).transpose = glue fun a b => (f b a).transpose from rfl, glue_mul, trace_glue, Matrix.trace_sum]

#pace
theorem back_glue (X : Mpo) : X.back D (n + 1) k y = glue fun a b => ∑ x ∈ range (X.size (k + 1)),
    (if X.row (k + 1) x = a ∧ X.col (k + 1) x = b then X.T k x y else 0) • X.back D n (k + 1) x := by
  ext a b
  --> a b : Conf D (n + 1)  ⊢ X.back D (n + 1) k y a b = glue (fun a b => …) a b
  simp only [back, glue, Matrix.of_apply, Matrix.sum_apply, Matrix.smul_apply, smul_eq_mul, ite_mul, zero_mul]

#pace
theorem Tame.hs_le {X : Mpo} {μ} (h : X.Tame D W μ) (e : k + n = W) (hy : y < X.size k) : hs (X.back D n k y) ≤ μ k y := by
  induction n generalizing k y with refine le_of_pow_le_pow_left₀ two_ne_zero (h.nonneg ..) ((h.step k (by omega) y hy).trans' ?_)
  | zero =>
    --> e : k + 0 = W
    --> ⊢ hs (X.back D 0 k y) ^ 2 ≤ ∑ a ∈ range D, ∑ b ∈ range D, (∑ x ∈ range (X.size (k + 1)), if X.row (k + 1) x = a ∧ X.col (k + 1) x = b then |X.T k x y| * μ (k + 1) x else 0) ^ 2
    obtain rfl : k = W := e
    have hD := (h.tag_lt k (by omega) y hy).1.pos
    --> hD : 0 < D
    simp [hs_sq_eq_sum, back, h.size_last, h.tag_last, ite_and, hD, mul_pow]
    --> ⊢ X.T k 0 y ^ 2 ≤ X.T k 0 y ^ 2 * μ (k + 1) 0 ^ 2
    exact le_mul_of_one_le_right (sq_nonneg _) (one_le_pow₀ h.last)
  | succ n ih =>
    --> ih : ∀ {k y : ℕ}, k + n = W → y < X.size k → hs (X.back D n k y) ≤ μ k y;  e : k + (n + 1) = W
    --> ⊢ hs (X.back D (n + 1) k y) ^ 2 ≤ ∑ a ∈ range D, ∑ b ∈ range D, (∑ x ∈ range (X.size (k + 1)), if X.row (k + 1) x = a ∧ X.col (k + 1) x = b then |X.T k x y| * μ (k + 1) x else 0) ^ 2
    rw [back_glue, hs_glue]
    --> ⊢ ∑ a ∈ range D, ∑ b ∈ range D, hs (∑ x ∈ range (X.size (k + 1)), (if … then X.T k x y else 0) • X.back D n (k + 1) x) ^ 2 ≤ ∑ a ∈ range D, ∑ b ∈ range D, (∑ x ∈ range (X.size (k + 1)), if X.row (k + 1) x = a ∧ X.col (k + 1) x = b then |X.T k x y| * μ (k + 1) x else 0) ^ 2
    gcongr with a _ b _
    --> a : ℕ;  a✝¹ : a ∈ range D;  b : ℕ;  a✝ : b ∈ range D
    --> ⊢ 0 ≤ hs (∑ x ∈ range (X.size (k + 1)), (if X.row (k + 1) x = a ∧ X.col (k + 1) x = b then X.T k x y else 0) • X.back D n (k + 1) x)
    · exact hs_nonneg _
    --> a : ℕ;  a✝¹ : a ∈ range D;  b : ℕ;  a✝ : b ∈ range D  ⊢ … ≤ ∑ x ∈ range (X.size (k + 1)), …
    refine (le_sum_of_subadditive hs (by simpa using (hs_smul 0 0).le) hs_add_le _ _).trans (sum_le_sum fun x hx => ?_)
    --> x : ℕ;  hx : x ∈ range (X.size (k + 1))  ⊢ hs (… • X.back D n (k + 1) x) ≤ …
    rw [hs_smul]
    --> ⊢ |if … then X.T k x y else 0| * hs (X.back D n (k + 1) x) ≤ …
    split
    --> h✝ : X.row (k + 1) x = a ∧ X.col (k + 1) x = b
    --> ⊢ |X.T k x y| * hs (X.back D n (k + 1) x) ≤ |X.T k x y| * μ (k + 1) x
    exacts [mul_le_mul_of_nonneg_left (ih (by omega) (mem_range.1 hx)) (abs_nonneg _), by simp]

#pace
theorem abs_trace_le {ι : Type} [Fintype ι] {A B C : Matrix ι ι ℝ} {a b c : ℝ} (ha : hs A ≤ a) (hb : hs B ≤ b) (hc : hs C ≤ c) :
    |(A * B * C).trace| ≤ a * b * c := by
  have h := (hs_mul_le A B).trans (mul_le_mul ha hb (hs_nonneg _) ((hs_nonneg _).trans ha))
  --> h : hs (A * B) ≤ a * b
  rw [← C.transpose_transpose, ← ip_eq_trace]
  --> ⊢ |ip (A * B) C.transpose| ≤ a * b * c
  exact (abs_ip_le ..).trans (mul_le_mul h (by rwa [hs_transpose]) (hs_nonneg _) ((hs_nonneg _).trans h))

end Mpo

end

section -- Mpo.Op



/-! Owner: helper2. The recursion for operator norms. -/
namespace Mpo
open Finset Matrix Prog Alg
variable {H n D K : ℕ} {ι κ : Type} [Fintype ι] {c : ℝ}

#pace
theorem opTest_le {term tag : ℕ → ℕ} (x) (lt : ∀ i < 2 * n, tag i < K) :
    OpLe (of fun a b : Fin D => (∑ e ∈ range n, if tag (2 * e) = a.1 ∧ tag (2 * e + 1) = b.1 then term e else 0 : ℕ)) √(opTest n K term tag x * 256 : ℕ) := by
  obtain ⟨S, e, key⟩ : ∃ S : ℕ → ℕ, opTest n K term tag x = ∏ l ∈ range 2, S l ∧ ∀ l < 2, ∀ a,
      ∑ b : Fin D, (∑ e ∈ range n, if tag (2 * e + l) = a ∧ tag (2 * e + 1 - l) = b then term e else 0) * (x (1 - l) b + 1) ≤ 16 * (x l a + 1) * S l := by
    refine ⟨_, rfl, fun l _ a => le_trans (b := opApply n term tag l a (x (1 - l) · + 1)) ?_ (if h : a < K then ?_ else ?_)⟩
    --> l : ℕ;  x✝ : l < 2;  a : ℕ  ⊢ … ≤ opApply n term tag l a fun x_1 => x (1 - l) x_1 + 1
    · simp only [sum_mul, ite_and, ite_mul, zero_mul]
      --> ⊢ (∑ x_1, ∑ x_2 ∈ range n, if tag (2 * x_2 + l) = a then if tag (2 * x_2 + 1 - l) = ↑x_1 then term x_2 * (x (1 - l) ↑x_1 + 1) else 0 else 0) ≤ …
      refine sum_comm.trans_le (sum_le_sum fun e _ => ?_)
      --> e : ℕ;  x✝ : e ∈ range n
      --> ⊢ (∑ x_1, if tag (2 * e + l) = a then if tag (2 * e + 1 - l) = ↑x_1 then term e * (x (1 - l) ↑x_1 + 1) else 0 else 0) ≤ if tag (2 * e + l) = a then (fun e => term e * (fun x_1 => x (1 - l) x_1 + 1) (tag (2 * e + 1 - l))) e else 0
      rw [sum_ite_irrel, ← sum_range fun b => if tag (2 * e + 1 - l) = b then term e * (x (1 - l) b + 1) else 0, sum_ite_eq]
      --> ⊢ (if tag (2 * e + l) = a then if tag (2 * e + 1 - l) ∈ range D then term e * (x (1 - l) (tag (2 * e + 1 - l)) + 1) else 0 else ∑ x, 0) ≤ …
      split_ifs <;> simp
    --> l : ℕ;  x✝ : l < 2;  a : ℕ;  h : a < K
    --> ⊢ (opApply n term tag l a fun x_1 => x (1 - l) x_1 + 1) ≤ 16 * (x l a + 1) * maxOver K fun a => (opApply n term tag l a fun b => x (1 - l) b + 1) / (16 * (x l a + 1)) + 1
    · exact le_trans (by exact (Nat.lt_mul_div_succ _ (by omega)).le) (Nat.mul_le_mul_left _ (le_maxOver _ h))
    --> l : ℕ;  x✝ : l < 2;  a : ℕ;  h : ¬a < K
    --> ⊢ (opApply n term tag l a fun x_1 => x (1 - l) x_1 + 1) ≤ 16 * (x l a + 1) * maxOver K fun a => (opApply n term tag l a fun b => x (1 - l) b + 1) / (16 * (x l a + 1)) + 1
    · exact (sum_eq_zero fun e he => if_neg (by have := lt (2 * e + l); grind)).trans_le (Nat.zero_le _)
  refine .of_schur (p := fun a => (16 * (x 0 a + 1) * S 0 : ℕ)) (q := fun b => (x 1 b + 1 : ℕ)) (Real.sqrt_nonneg _) (fun _ => by positivity) (fun a => ?_) fun b => ?_ <;>
    simp only [of_apply, Nat.abs_cast, Real.sq_sqrt (Nat.cast_nonneg _), ← Nat.cast_mul, ← Nat.cast_sum, Nat.cast_le]
  --> a : Fin D
  --> ⊢ ∑ x_1, (∑ e ∈ range n, if tag (2 * e) = ↑a ∧ tag (2 * e + 1) = ↑x_1 then term e else 0) * (x 1 ↑x_1 + 1) ≤ 16 * (x 0 ↑a + 1) * S 0
  · exact key 0 two_pos a
  --> b : Fin D
  --> ⊢ ∑ x_1, (∑ e ∈ range n, if tag (2 * e) = ↑x_1 ∧ tag (2 * e + 1) = ↑b then term e else 0) * (16 * (x 0 ↑x_1 + 1) * S 0) ≤ opTest n K term tag x * 256 * (x 1 ↑b + 1)
  refine le_of_eq_of_le ?_ ((Nat.mul_le_mul_left (16 * S 0) (key 1 one_lt_two b)).trans_eq (by rw [e, prod_range_succ, prod_range_one]; /-> ⊢ 16 * S 0 * (16 * (x 1 ↑b + 1) * S 1) = S 0 * S 1 * 256 * (x 1 ↑b + 1) -/ ring))
  --> ⊢ … = 16 * S 0 * ∑ b_1, (∑ e ∈ range n, if tag (2 * e + 1) = ↑b ∧ tag (2 * e + 1 - 1) = ↑b_1 then term e else 0) * (x (1 - 1) ↑b_1 + 1)
  simp only [mul_sum, Nat.add_sub_cancel, and_comm]
  --> ⊢ … = ∑ i, 16 * S 0 * ((∑ x ∈ range n, if tag (2 * x) = ↑i ∧ tag (2 * x + 1) = ↑b then term x else 0) * (x (1 - 1) ↑i + 1))
  exact sum_congr rfl fun _ _ => by ring

#pace
theorem opLe_sum {s : Finset κ} {M : κ → Matrix ι ι ℝ} {t μ : κ → ℝ} (h : ∀ x ∈ s, OpLe (M x) (μ x)) : OpLe (∑ x ∈ s, t x • M x) (∑ x ∈ s, |t x| * μ x) := by
  refine ⟨sum_nonneg fun x hx => mul_nonneg (abs_nonneg _) (h x hx).1, fun z => ?_⟩
  --> z : ι → ℝ  ⊢ nrm ((∑ x ∈ s, t x • M x) *ᵥ z) ≤ (∑ x ∈ s, |t x| * μ x) * nrm z
  rw [sum_mulVec, sum_mul]
  --> ⊢ nrm (∑ i ∈ s, (t i • M i) *ᵥ z) ≤ ∑ i ∈ s, |t i| * μ i * nrm z
  refine (le_sum_of_subadditive nrm (by simp [nrm]) nrm_add_le _ _).trans (sum_le_sum fun x hx => ?_)
  --> x : κ;  hx : x ∈ s  ⊢ nrm ((t x • M x) *ᵥ z) ≤ |t x| * μ x * nrm z
  grw [smul_mulVec, nrm_smul, (h x hx).2, mul_assoc]

#pace
theorem opLe_glue {f : ℕ → ℕ → Matrix (Conf D n) (Conf D n) ℝ} {B u} (hB : OpLe B c) (hu : 0 ≤ u) (h : ∀ a b : Fin D, OpLe (f a b) (B a b * u)) : OpLe (glue f) (c * u) := by
  have e (x : Conf D (n + 1) → ℝ) : ∑ p, x p = ∑ a, ∑ p, x (Fin.cons a p) := ((Fin.consEquiv _).sum_comp _).symm.trans (Fintype.sum_prod_type _)
  have e2 (x : Conf D (n + 1) → ℝ) : nrm x = nrm fun a => nrm fun p => x (Fin.cons a p) :=
    (sq_eq_sq₀ (nrm_nonneg _) (nrm_nonneg _)).1 (by simp only [nrm_sq_eq_sum, e])
  refine .of_dot (mul_nonneg hB.1 hu) fun y x => ?_
  --> y x : Conf D (n + 1) → ℝ  ⊢ y ⬝ᵥ glue f *ᵥ x ≤ nrm y * (c * u * nrm x)
  grw [e2 y, e2 x, mul_right_comm, ← mul_assoc, ← hB.dot_le]
  --> ⊢ y ⬝ᵥ glue f *ᵥ x ≤ ((fun a => nrm fun p => y (Fin.cons a p)) ⬝ᵥ B *ᵥ fun a => nrm fun p => x (Fin.cons a p)) * u
  trans ∑ a : Fin D, ∑ b : Fin D, (fun p => y (Fin.cons a p)) ⬝ᵥ f a b *ᵥ fun p => x (Fin.cons b p)
  --> ⊢ y ⬝ᵥ glue f *ᵥ x ≤ ∑ a, ∑ b, (fun p => y (Fin.cons a p)) ⬝ᵥ f ↑a ↑b *ᵥ fun p => x (Fin.cons b p)
  · simp only [dotProduct, mulVec, e, mul_sum]
    --> ⊢ ∑ a, ∑ p, ∑ x_1, ∑ i, y (Fin.cons a p) * (glue f (Fin.cons a p) (Fin.cons x_1 i) * x (Fin.cons x_1 i)) ≤ ∑ x_1, ∑ b, ∑ x_2, ∑ i, y (Fin.cons x_1 x_2) * (f (↑x_1) (↑b) x_2 i * x (Fin.cons b i))
    exact sum_le_sum fun _ _ => sum_comm.le
  --> ⊢ (∑ a, ∑ b, (fun p => y (Fin.cons a p)) ⬝ᵥ f ↑a ↑b *ᵥ fun p => x (Fin.cons b p)) ≤ …
  refine (sum_le_sum fun a _ => sum_le_sum fun b _ => (h a b).dot_le ..).trans_eq ?_
  --> ⊢ ∑ i, ∑ i_1, (nrm fun p => y (Fin.cons i p)) * (B i i_1 * u * nrm fun p => x (Fin.cons i_1 p)) = …
  simp only [dotProduct, mulVec, mul_sum, sum_mul, mul_assoc, mul_comm u]

#pace
theorem Fast.op {F V Q mu m k y} (h : Fast F H n V Q) (hn : normsOk H V Q mu (opTotal F V) = 1) (hD : 0 < D) (e : k + m = 2 * H) (hy : y < (virtBy id H V).size k) :
    OpLe ((virtBy id H V).back D m k y) (normBound (mu (2 * H + 1 - k) y)) := by
  obtain ⟨E, t, ν, ref, ht, -, -, u, u0, h1, h2⟩ := h.node (.inl rfl) hn h.lanes (by omega) hy
  --> E : Fan;  t ν : ℕ → ℕ;  ref : ℕ;  ht : ∀ (i : ℕ), E.tag (E.word i / 2 ^ 34) = t i;  u : ℝ;  u0 : u ≥ 0
  --> h1 : ↑(opTotal F V Q E ν ref * 2 ^ 32) * u ^ 2 ≤ normBound (mu (2 * H + 1 - k) y) ^ 2
  obtain ⟨B, hB, h3⟩ : ∃ B, OpLe B √(opTotal F V Q E ν ref * 256 : ℕ) ∧ ∀ a b : Fin D, ∑ x ∈ range ((virtBy id H V).size (k + 1)),
      |if nodeTag V 0 (k + 1) x = a ∧ nodeTag V 1 (k + 1) x = b then (virtBy id H V).T k x y else 0| * normBound (mu (2 * H + 1 - (k + 1)) x) ≤ B a b * (4096 * u) := by
    refine ⟨_, opTest_le _ fun i hi => Nat.lt_succ_of_le ((le_maxOver _ hi).trans' (by rfl)), fun a b => ?_⟩
    --> a b : Fin D  ⊢ (long)
    simp only [apply_ite abs, abs_zero, ite_mul, zero_mul, ← mul_assoc, of_apply]
    refine (h2 fun r c => r = a ∧ c = b).trans (mul_le_mul_of_nonneg_right ((Nat.cast_le.2 ?_).trans_eq (Nat.cast_mul _ 4096)) u0)
    simp only [sum_groups, sum_mul]
    refine sum_le_sum fun j _ => sum_le_sum fun i hi => ?_
    --> j : ℕ;  x✝ : j ∈ range Q.lanes;  i : ℕ;  hi : i ∈ range E.count  ⊢ (long)
    rw [mem_range] at hi
    --> hi : i < E.count  ⊢ (long)
    simp only [ht, show ∀ e : ℕ, 2 * e / 2 = e ∧ (2 * e + 1) / 2 = e ∧ 2 * e % 2 = 0 ∧ (2 * e + 1) % 2 = 1 by omega, index_div hi, Nat.mul_add_mod_of_lt hi]
    --> ⊢ (if legTag V 0 (t i) (Q.copy (t i % 2) j) = ↑a ∧ legTag V 1 (t i) (Q.copy (t i % 2) j) = ↑b then fanTerm F E ν ref (fun x => Q.copy x j) i else 0) ≤ (if legTag V 0 (t i) (Q.copy (t i % 2) j) = ↑a ∧ legTag V 1 (t i) (Q.copy (t i % 2) j) = ↑b then fanTerm F E ν ref (fun x => Q.copy x j) i / 4096 + 1 else 0) * 4096
    split <;> omega
  have u1 : 0 ≤ 4096 * u := by positivity
  refine .mono ?_ (le_of_pow_le_pow_left₀ (a := √(opTotal F V Q E ν ref * 256 : ℕ) * (4096 * u)) two_ne_zero (normBound_nonneg _)
    (h1.trans_eq' (by rw [mul_pow, Real.sq_sqrt (Nat.cast_nonneg _)]; push_cast; /-> ⊢ ↑(opTotal F V Q E ν ref) * 4294967296 * u ^ 2 = ↑(opTotal F V Q E ν ref) * 256 * (4096 * u) ^ 2 -/ ring)))
  --> ⊢ OpLe ((virtBy id H V).back D m k y) (√↑(opTotal F V Q E ν ref * 256) * (4096 * u))
  obtain _ | m := m
  --> e : k + 0 = 2 * H
  --> ⊢ OpLe ((virtBy id H V).back D 0 k y) (√↑(opTotal F V Q E ν ref * 256) * (4096 * u))
  · obtain rfl : k = 2 * H := e
    --> ⊢ OpLe ((virtBy id H V).back D 0 (2 * H) y) (√↑(opTotal F V Q E ν ref * 256) * (4096 * u))
    have h4 := hB.dot_le (Pi.single ⟨0, hD⟩ 1) (Pi.single ⟨0, hD⟩ 1)
    --> h4 : Pi.single ⟨0, hD⟩ 1 ⬝ᵥ B *ᵥ Pi.single ⟨0, hD⟩ 1 ≤ nrm (Pi.single ⟨0, hD⟩ 1) * (√↑(opTotal F V Q E ν ref * 256) * nrm (Pi.single ⟨0, hD⟩ 1))
    generalize √_ = c at h4
    --> c : ℝ
    --> h4 : Pi.single ⟨0, hD⟩ 1 ⬝ᵥ B *ᵥ Pi.single ⟨0, hD⟩ 1 ≤ nrm (Pi.single ⟨0, hD⟩ 1) * (c * nrm (Pi.single ⟨0, hD⟩ 1))
    --> ⊢ OpLe ((virtBy id H V).back D 0 (2 * H) y) (c * (4096 * u))
    simp [nrm] at h4
    --> h4 : B ⟨0, hD⟩ ⟨0, hD⟩ ≤ c
    refine (opLe_hs _).mono (le_trans ?_ ((h3 ..).trans (mul_le_mul_of_nonneg_right h4 u1)))
    --> ⊢ hs … ≤ ∑ x ∈ range ((virtBy id H V).size (2 * H + 1)), |if nodeTag V 0 (2 * H + 1) x = ↑⟨0, hD⟩ ∧ nodeTag V 1 (2 * H + 1) x = ↑⟨0, hD⟩ then (virtBy id H V).T (2 * H) x y else 0| * normBound (mu (2 * H + 1 - (2 * H + 1)) x)
    refine le_trans ?_ (single_le_sum (a := 0) (fun _ _ => mul_nonneg (abs_nonneg _) (normBound_nonneg _)) (by simp [virtBy, h.valid.size1]))
    --> ⊢ … ≤ |if nodeTag V 0 (2 * H + 1) 0 = ↑⟨0, hD⟩ ∧ nodeTag V 1 (2 * H + 1) 0 = ↑⟨0, hD⟩ then (virtBy id H V).T (2 * H) 0 y else 0| * normBound (mu (2 * H + 1 - (2 * H + 1)) 0)
    simpa [hs, nrm, dotProduct, flat, back, nodeTag, legTag, h.valid.tag1, Real.sqrt_mul_self_eq_abs] using le_mul_of_one_le_right (abs_nonneg _) (ite_one.1 hn).1
  --> e : k + (m + 1) = 2 * H
  --> ⊢ OpLe ((virtBy id H V).back D (m + 1) k y) (√↑(opTotal F V Q E ν ref * 256) * (4096 * u))
  rw [back_glue]
  --> ⊢ OpLe (glue fun a b => ∑ x ∈ range ((virtBy id H V).size (k + 1)), (if (virtBy id H V).row (k + 1) x = a ∧ (virtBy id H V).col (k + 1) x = b then (virtBy id H V).T k x y else 0) • (virtBy id H V).back D m (k + 1) x) …
  exact opLe_glue hB u1 fun a b => (opLe_sum fun x hx => h.op hn hD (by omega) (mem_range.1 hx)).mono (h3 a b)

#pace
theorem opLe_equiv [Fintype κ] {M : Matrix ι ι ℝ} (h : OpLe M c) (e : κ ≃ ι) : OpLe (M.submatrix e e) c := ⟨h.1, fun x => by
  --> ⊢ nrm (M.submatrix ⇑e ⇑e *ᵥ x) ≤ c * nrm x
  simpa only [submatrix_mulVec_equiv, nrm, comp_equiv_dotProduct_comp_equiv] using h.2 (x ∘ e.symm)⟩

end Mpo

end

section -- Mpo.Main




/-! Owner: helper3. What `Prep` and `Schur` prove. `Valid.back_eq` gives the entries of `virt`. -/
namespace Prog
open Mpo
variable {H n c d D count : ℕ} {F : Factors}

#pace
theorem Prep.Ok.sound {p : Prep} {view G chain key f} (h : p.Ok F H count view G chain key f) (hc : c < count) (hQ : Fast F H n (view c) (G.quick (chain c))) :
    ∃ X val, p.out.Scaled p.out.unit (2 * n) c X val ∧ X.Mirror (2 * H) ∧ X.den (2 * n) (2 * H) = (virt H (view c)).den (2 * n) (2 * H) := by
  refine hQ.rep (h.norms c hc) (h.chains c hc) ?_ ?_ ?_ ?_ ?_ ?_ <;> rw [h.out_eq] <;> intro
  exacts [Nat.mod_lt _ (by norm_num), Nat.mod_lt _ two_pos, by rw [h.a.layout_eq]; rfl, by rw [h.a.layout_eq], by rw [h.a.layout_eq]; exact ⟨rfl, rfl⟩]

#pace
theorem Schur.Ok.sound {S : Schur} {V G i} (h : S.Ok F H V G i d) (hQ : Fast F H n V (G.quick i)) (hd : d = 1 ∨ d = 2)
    (p : Fin (2 * H) → Fin d → Fin D) (hp : ∀ i, ∃ g, ∀ r, p i r = d * g + r) :
    Alg.nrm (fun r : Conf d (2 * H) => ∑ q, |(virt H V).den D (2 * H) (fun i => p i (r i)) q|) ≤ S.bound := by
  have h2 := h.norms
  --> h2 : (normsOk H V (G.quick i) (fun k => S.s.mu 0 k) fun Q E mu ref => schurTotal F V d Q E mu ref) = 1
  simp only [schurTotal, if_neg (show d ≠ 3 by omega)] at h2
  --> h2 : (normsOk H V (G.quick i) (fun k => S.s.mu 0 k) fun Q E mu ref => rowsTotal F V.flip d Q E mu ref) = 1
  have hX := hQ.valid
  --> hX : Valid H n V.X
  rw [h.bound_eq, ← sq_le_sq₀ (Alg.nrm_nonneg _) (normBound_nonneg _), Alg.nrm_sq_eq_sum, ← virtBy_id]
  --> ⊢ ∑ i, (∑ q, |(virtBy id H V).den D (2 * H) (fun i_1 => p i_1 (i i_1)) q|) ^ 2 ≤ normBound (S.s.mu 0 (2 * H + 1) 0) ^ 2
  exact rows_le (hQ.rows h2 hd) (fun _ _ => normBound_nonneg _) (by simpa using (ite_one.1 h2).1) (by simp [virtBy, hX.size1])
    (by omega) (zero_add _) (by simp [virtBy, hX.size0]) p hp

#pace
theorem Schur.Ok.op {S : Schur} {V G i} (h : S.Ok F H V G i 3) (hQ : Fast F H n V (G.quick i)) (hD : 0 < D) : Alg.OpLe ((virt H V).den D (2 * H)) S.bound := by
  rw [h.bound_eq, ← virtBy_id]
  --> ⊢ Alg.OpLe ((virtBy id H V).den D (2 * H)) (normBound (S.s.mu 0 (2 * H + 1) 0))
  exact hQ.op (by simpa only [schurTotal, if_true] using h.norms) hD (zero_add _) (by simp [virtBy, hQ.valid.size0])

end Prog

end

section -- Ising.Defs


/-! Shared definitions (frozen: ask lead before changing). See ./docs/THEORY.md.
A configuration is the finite set `S` of sites that differ from the ground state.
`pm = true`: ground state is + for z ≥ 0 and - for z < 0. `pm = false`: all +. -/
namespace Ising
open Finset

#pace
theorem mem_cut {Q : Finset Pt} {e : Edge} : e ∈ cut Q ↔ (e.1 ∈ Q ↔ e.1 + step e.2 ∉ Q) := by
  have h : e ∈ (Q ×ˢ univ).image (fun e : Edge => (e.1 - step e.2, e.2)) ↔ e.1 + step e.2 ∈ Q := by
    rw [mem_image]
    --> ⊢ (∃ a ∈ Q ×ˢ univ, (a.1 - step a.2, a.2) = e) ↔ e.1 + step e.2 ∈ Q
    constructor
    --> ⊢ (∃ a ∈ Q ×ˢ univ, (a.1 - step a.2, a.2) = e) → e.1 + step e.2 ∈ Q
    · rintro ⟨a, ha, rfl⟩
      --> a : Edge;  ha : a ∈ Q ×ˢ univ  ⊢ (a.1 - step a.2, a.2).1 + step (a.1 - step a.2, a.2).2 ∈ Q
      simpa using (mem_product.1 ha).1
    --> ⊢ e.1 + step e.2 ∈ Q → ∃ a ∈ Q ×ˢ univ, (a.1 - step a.2, a.2) = e
    · exact fun h => ⟨(e.1 + step e.2, e.2), mem_product.2 ⟨h, mem_univ _⟩, by simp⟩
  rw [cut, mem_symmDiff, h, mem_product]
  --> ⊢ (e.1 ∈ Q ∧ e.2 ∈ univ) ∧ e.1 + step e.2 ∉ Q ∨ e.1 + step e.2 ∈ Q ∧ ¬(e.1 ∈ Q ∧ e.2 ∈ univ) ↔ (e.1 ∈ Q ↔ e.1 + step e.2 ∉ Q)
  simp only [mem_univ, and_true]
  --> ⊢ e.1 ∈ Q ∧ e.1 + step e.2 ∉ Q ∨ e.1 + step e.2 ∈ Q ∧ e.1 ∉ Q ↔ (e.1 ∈ Q ↔ e.1 + step e.2 ∉ Q)
  tauto

#pace
@[simp] theorem mem_layer {S : Finset St} {z : ℤ} {p : Pt} : p ∈ layer S z ↔ (p, z) ∈ S := by
  rw [layer, mem_image]
  --> ⊢ (∃ a ∈ {v ∈ S | v.2 = z}, a.1 = p) ↔ (p, z) ∈ S
  refine ⟨?_, fun h => ⟨(p, z), mem_filter.2 ⟨h, rfl⟩, rfl⟩⟩
  --> ⊢ (∃ a ∈ {v ∈ S | v.2 = z}, a.1 = p) → (p, z) ∈ S
  rintro ⟨v, h, rfl⟩
  --> v : Pt × ℤ;  h : v ∈ {v ∈ S | v.2 = z}  ⊢ (v.1, z) ∈ S
  obtain ⟨h1, rfl⟩ := mem_filter.1 h
  --> h1 : v ∈ S;  h : v ∈ {v_1 ∈ S | v_1.2 = v.2}  ⊢ (v.1, v.2) ∈ S
  exact h1

#pace
@[simp] theorem mem_shift {p : Pt} {S : Finset St} {v : St} : v ∈ shift p S ↔ (v.1 + p, v.2) ∈ S := by
  rw [shift, mem_image]
  --> ⊢ (∃ a ∈ S, (a.1 - p, a.2) = v) ↔ (v.1 + p, v.2) ∈ S
  exact ⟨fun ⟨a, h, e⟩ => by subst e; simpa using h, fun h => ⟨_, h, by simp⟩⟩

end Ising

end

section -- Ising.Basic


/-! Owner: helper1. Elementary facts about `wt`, `Z`, `Ex`, `Pr` and `dens`. -/
namespace Ising
open Finset

section
variable {pm : Bool} {Λ Λ' S T : Finset St} {f g : Finset St → ℝ} {E F G : Finset St → Prop} {lo hi : ℕ}

#pace
/-! ### Weights -/
theorem xx_pos : 0 < xx := Real.exp_pos _
#pace
theorem xx_lt_one : xx < 1 := by rw [xx, Real.exp_lt_one_iff]; /-> ⊢ -(6 / 5) < 0 -/ norm_num
#pace
theorem xx_le_one : xx ≤ 1 := xx_lt_one.le

#pace
theorem xx_approx : |xx - 0.3011942| ≤ 0.0000001 := by
  have h := Real.exp_bound (x := -(3 / 5)) (by rw [abs_neg, abs_of_pos] <;> norm_num) (n := 10) (by norm_num)
  --> h : |Real.exp (-(3 / 5)) - ∑ m ∈ range 10, (-(3 / 5)) ^ m / ↑m.factorial| ≤ |(-(3 / 5))| ^ 10 * (↑(Nat.succ 10) / (↑(Nat.factorial 10) * ↑10))
  have e : xx = Real.exp (-(3 / 5)) * Real.exp (-(3 / 5)) := by rw [← Real.exp_add, xx]; /-> ⊢ Real.exp (-(6 / 5)) = Real.exp (-(3 / 5) + -(3 / 5)) -/ norm_num
  rw [abs_neg, abs_of_pos (by norm_num : (0 : ℝ) < 3 / 5), abs_le] at h
  --> h : -((3 / 5) ^ 10 * …) ≤ Real.exp (-(3 / 5)) - ∑ m ∈ range 10, (-(3 / 5)) ^ m / ↑m.factorial ∧ Real.exp (-(3 / 5)) - ∑ m ∈ range 10, (-(3 / 5)) ^ m / ↑m.factorial ≤ (3 / 5) ^ 10 * (↑(Nat.succ 10) / (↑(Nat.factorial 10) * ↑10))
  norm_num [sum_range_succ, Nat.factorial] at h
  --> h : 2401050901 / 4375000000 ≤ Real.exp (-(3 / 5)) + 8019 / 4375000000000 ∧ Real.exp (-(3 / 5)) ≤ 343007272717 / 625000000000
  rw [e, abs_le]
  --> ⊢ -1e-7 ≤ Real.exp (-(3 / 5)) * Real.exp (-(3 / 5)) - 0.3011942 ∧ Real.exp (-(3 / 5)) * Real.exp (-(3 / 5)) - 0.3011942 ≤ 1e-7
  constructor <;> nlinarith [h.1, h.2]

#pace
theorem xx_le : xx ≤ 0.3011943 := by linarith [(abs_le.1 xx_approx).2]
#pace
theorem le_xx : 0.3011941 ≤ xx := by linarith [(abs_le.1 xx_approx).1]

#pace
/-- A form that `omega` can use. -/
theorem mem_dirs {d : St} : d ∈ dirs ↔
    (d.1.1 = 1 ∧ d.1.2 = 0 ∧ d.2 = 0) ∨ (d.1.1 = -1 ∧ d.1.2 = 0 ∧ d.2 = 0) ∨ (d.1.1 = 0 ∧ d.1.2 = 1 ∧ d.2 = 0) ∨
    (d.1.1 = 0 ∧ d.1.2 = -1 ∧ d.2 = 0) ∨ (d.1.1 = 0 ∧ d.1.2 = 0 ∧ d.2 = 1) ∨ (d.1.1 = 0 ∧ d.1.2 = 0 ∧ d.2 = -1) := by
  simp only [dirs, mem_insert, mem_singleton, Prod.ext_iff, and_assoc]

#pace
theorem neg_mem_dirs {d : St} : -d ∈ dirs ↔ d ∈ dirs := by
  have h : ∀ d ∈ dirs, -d ∈ dirs := by decide
  exact ⟨fun hd => neg_neg d ▸ h _ hd, h d⟩

#pace
theorem sub_mem_dirs_comm {v w : St} : w - v ∈ dirs ↔ v - w ∈ dirs := by rw [← neg_mem_dirs, neg_sub]

#pace
theorem zero_notMem_dirs : (0 : St) ∉ dirs := by decide

#pace
theorem prod_dirs (φ : St → ℝ) : ∏ d ∈ dirs, φ d =
    φ ((1, 0), 0) * φ ((-1, 0), 0) * φ ((0, 1), 0) * φ ((0, -1), 0) * φ ((0, 0), 1) * φ ((0, 0), -1) := by
  rw [dirs, prod_insert (by decide), prod_insert (by decide), prod_insert (by decide), prod_insert (by decide),
    prod_insert (by decide), prod_singleton]
  --> ⊢ φ ((1, 0), 0) * (φ ((-1, 0), 0) * (φ ((0, 1), 0) * (φ ((0, -1), 0) * (φ ((0, 0), 1) * φ ((0, 0), -1))))) = …
  ring

#pace
theorem mem_rect {n L : ℕ} {p : Pt} : p ∈ rect n L ↔ (0 ≤ p.1 ∧ p.1 < n) ∧ 0 ≤ p.2 ∧ p.2 < L := by
  simp only [rect, mem_product, mem_Ico]

#pace
theorem card_rect (n L : ℕ) : (rect n L).card = n * L := by simp [rect]

#pace
theorem mem_slab {A : Finset Pt} {v : St} : v ∈ slab A lo hi ↔ v.1 ∈ A ∧ -(lo : ℤ) ≤ v.2 ∧ v.2 < hi := by
  simp only [slab, mem_product, mem_Ico]

#pace
theorem slab_mono {A A' : Finset Pt} {lo' hi' : ℕ} (h : A ⊆ A') (h1 : lo ≤ lo') (h2 : hi ≤ hi') :
    slab A lo hi ⊆ slab A' lo' hi' := fun v hv => by
  --> ⊢ v ∈ slab A' lo' hi'
  rw [mem_slab] at *
  --> hv : v.1 ∈ A ∧ -↑lo ≤ v.2 ∧ v.2 < ↑hi  ⊢ v.1 ∈ A' ∧ -↑lo' ≤ v.2 ∧ v.2 < ↑hi'
  exact ⟨h hv.1, by omega, by omega⟩

#pace
theorem bond_pos (pm : Bool) (v w : St) : 0 < bond pm v w := by
  unfold bond; split_ifs; /-> h✝ : pm = true ∧ v.2 + w.2 = -1  ⊢ 0 < xx⁻¹ -/ exacts [inv_pos.2 xx_pos, xx_pos]

#pace
theorem bond_comm (pm : Bool) (v w : St) : bond pm v w = bond pm w v := by rw [bond, bond, add_comm]

#pace
theorem bond_false (v w : St) : bond false v w = xx := by simp [bond]

#pace
theorem bond_of_ne {v w : St} (h : v.2 + w.2 ≠ -1) : bond pm v w = xx := if_neg fun e => h e.2

#pace
theorem wt_pos (pm : Bool) (S : Finset St) : 0 < wt pm S :=
  prod_pos fun _ _ => prod_pos fun _ _ => by split_ifs; /-> h✝ : x✝³ + x✝¹ ∈ S  ⊢ 0 < 1 -/ exacts [one_pos, bond_pos _ _ _]

#pace
theorem wt_empty : wt pm ∅ = 1 := prod_empty

#pace
theorem Z_empty : Z pm ∅ = 1 := by simp [Z, wt_empty]

#pace
theorem Z_mono (pm : Bool) (h : Λ ⊆ Λ') : Z pm Λ ≤ Z pm Λ' :=
  sum_le_sum_of_subset_of_nonneg (powerset_mono.2 h) fun _ _ _ => (wt_pos _ _).le

#pace
theorem one_le_Z (pm : Bool) (Λ : Finset St) : 1 ≤ Z pm Λ := Z_empty.ge.trans (Z_mono pm (empty_subset Λ))

#pace
theorem Z_pos (pm : Bool) (Λ : Finset St) : 0 < Z pm Λ := one_pos.trans_le (one_le_Z pm Λ)

#pace
/-- Away from the seam the two models agree. -/
theorem wt_true_eq_false (h : ∀ v ∈ S, v.2 ≠ 0 ∧ v.2 ≠ -1) : wt true S = wt false S :=
  prod_congr rfl fun v hv => prod_congr rfl fun d hd => by
    --> ⊢ (if v + d ∈ S then 1 else bond true v (v + d)) = if v + d ∈ S then 1 else bond false v (v + d)
    rw [bond_false, bond_of_ne]
    --> ⊢ v.2 + (v + d).2 ≠ -1
    have := h v hv
    --> this : v.2 ≠ 0 ∧ v.2 ≠ -1
    rw [mem_dirs] at hd
    --> hd : d.1.1 = 1 ∧ d.1.2 = 0 ∧ d.2 = 0 ∨ d.1.1 = -1 ∧ d.1.2 = 0 ∧ d.2 = 0 ∨ d.1.1 = 0 ∧ d.1.2 = 1 ∧ d.2 = 0 ∨ d.1.1 = 0 ∧ d.1.2 = -1 ∧ d.2 = 0 ∨ d.1.1 = 0 ∧ d.1.2 = 0 ∧ d.2 = 1 ∨ d.1.1 = 0 ∧ d.1.2 = 0 ∧ d.2 = -1
    rw [Prod.snd_add]
    --> ⊢ v.2 + (v.2 + d.2) ≠ -1
    omega

#pace
theorem Apart.symm (h : Apart S T) : Apart T S := fun v hv w hw =>
  ⟨(h w hw v hv).1.symm, sub_mem_dirs_comm.not.1 (h w hw v hv).2⟩

#pace
theorem Apart.mono (h : Apart Λ Λ') (h1 : S ⊆ Λ) (h2 : T ⊆ Λ') : Apart S T := fun v hv w hw => h v (h1 hv) w (h2 hw)

#pace
theorem Apart.disjoint (h : Apart S T) : Disjoint S T := disjoint_left.2 fun v h1 h2 => (h v h1 v h2).1 rfl

#pace
theorem sum_powerset_union {α : Type*} [DecidableEq α] {X Y : Finset α} (h : Disjoint X Y) (φ : Finset α → ℝ) :
    ∑ S ∈ (X ∪ Y).powerset, φ S = ∑ S ∈ X.powerset, ∑ T ∈ Y.powerset, φ (S ∪ T) := by
  induction X using Finset.induction_on generalizing φ with
  | empty => simp
  | insert a X ha ih =>
    rw [disjoint_insert_left] at h
    rw [insert_union, sum_powerset_insert (by simp [ha, h.1]), sum_powerset_insert ha, ih h.2, ih h.2]
    simp only [insert_union]

#pace
theorem wt_union (h : Apart S T) : wt pm (S ∪ T) = wt pm S * wt pm T := by
  have key {S T : Finset St} (h : Apart S T) :
      (∏ v ∈ S, ∏ d ∈ dirs, if v + d ∈ S ∪ T then 1 else bond pm v (v + d)) = wt pm S :=
    prod_congr rfl fun v hv => prod_congr rfl fun d hd => by
      --> h✝ : Apart S✝ T✝;  v : St;  hv : v ∈ S;  d : St;  hd : d ∈ dirs
      --> ⊢ (if v + d ∈ S ∪ T then 1 else bond pm v (v + d)) = if v + d ∈ S then 1 else bond pm v (v + d)
      have : v + d ∉ T := fun e => (h v hv _ e).2 (by simpa using hd)
      simp only [mem_union, this, or_false]
  rw [wt, prod_union h.disjoint, key h, union_comm, key h.symm]

#pace
theorem Z_union (h : Apart Λ Λ') : Z pm (Λ ∪ Λ') = Z pm Λ * Z pm Λ' := by
  rw [Z, sum_powerset_union h.disjoint, Z, Z, sum_mul_sum]
  --> ⊢ ∑ S ∈ Λ.powerset, ∑ T ∈ Λ'.powerset, wt pm (S ∪ T) = ∑ i ∈ Λ.powerset, ∑ j ∈ Λ'.powerset, wt pm i * wt pm j
  exact sum_congr rfl fun S hS => sum_congr rfl fun T hT => wt_union (h.mono (mem_powerset.1 hS) (mem_powerset.1 hT))

#pace
theorem wt_mul_le_union (h : ∀ v ∈ S, ∀ w ∈ T, v.1 ≠ w.1) : wt pm S * wt pm T ≤ wt pm (S ∪ T) := by
  have h0 (S : Finset St) (v d : St) : 0 ≤ if v + d ∈ S then 1 else bond pm v (v + d) := by
    split_ifs; /-> h✝ : v + d ∈ S  ⊢ 0 ≤ 1 -/ exacts [zero_le_one, (bond_pos _ _ _).le]
  have key {S T : Finset St} (h : ∀ v ∈ S, ∀ w ∈ T, v.1 ≠ w.1) :
      wt pm S ≤ ∏ v ∈ S, ∏ d ∈ dirs, if v + d ∈ S ∪ T then 1 else bond pm v (v + d) := by
    refine prod_le_prod (fun _ _ => prod_nonneg fun _ _ => h0 _ _ _) fun v hv =>
      prod_le_prod (fun _ _ => h0 _ _ _) fun d hd => ?_
    --> v : St;  hv : v ∈ S;  d : St;  hd : d ∈ dirs
    --> ⊢ (if v + d ∈ S then 1 else bond pm v (v + d)) ≤ if v + d ∈ S ∪ T then 1 else bond pm v (v + d)
    by_cases h1 : v + d ∈ S
    --> h1 : v + d ∈ S
    · simp [h1]
    --> h1 : v + d ∉ S
    by_cases h2 : v + d ∈ T
    --> h2 : v + d ∈ T
    · rw [if_neg h1, if_pos (mem_union_right _ h2), bond_of_ne]
      --> ⊢ xx ≤ 1
      · exact xx_le_one
      --> ⊢ v.2 + (v + d).2 ≠ -1
      have := h v hv _ h2
      --> this : v.1 ≠ (v + d).1
      rw [mem_dirs] at hd
      --> hd : d.1.1 = 1 ∧ d.1.2 = 0 ∧ d.2 = 0 ∨ d.1.1 = -1 ∧ d.1.2 = 0 ∧ d.2 = 0 ∨ d.1.1 = 0 ∧ d.1.2 = 1 ∧ d.2 = 0 ∨ d.1.1 = 0 ∧ d.1.2 = -1 ∧ d.2 = 0 ∨ d.1.1 = 0 ∧ d.1.2 = 0 ∧ d.2 = 1 ∨ d.1.1 = 0 ∧ d.1.2 = 0 ∧ d.2 = -1
      simp only [Prod.fst_add, Prod.snd_add, ne_eq, Prod.ext_iff] at this ⊢
      --> this : ¬(v.1.1 = v.1.1 + d.1.1 ∧ v.1.2 = v.1.2 + d.1.2)  ⊢ ¬v.2 + (v.2 + d.2) = -1
      omega
    --> h2 : v + d ∉ T
    · simp [h1, h2]
  rw [wt.eq_1 pm (S ∪ T), prod_union (disjoint_left.2 fun v h1 h2 => h v h1 v h2 rfl)]
  --> ⊢ wt pm S * wt pm T ≤ (∏ x ∈ S, ∏ d ∈ dirs, if x + d ∈ S ∪ T then 1 else bond pm x (x + d)) * ∏ x ∈ T, ∏ d ∈ dirs, if x + d ∈ S ∪ T then 1 else bond pm x (x + d)
  refine mul_le_mul (key h) ?_ (wt_pos _ _).le ((wt_pos _ _).le.trans (key h))
  --> ⊢ wt pm T ≤ ∏ x ∈ T, ∏ d ∈ dirs, if x + d ∈ S ∪ T then 1 else bond pm x (x + d)
  rw [union_comm]
  --> ⊢ wt pm T ≤ ∏ x ∈ T, ∏ d ∈ dirs, if x + d ∈ T ∪ S then 1 else bond pm x (x + d)
  exact key fun v hv w hw => (h w hw v hv).symm

#pace
theorem Z_mul_le_union (h : ∀ v ∈ Λ, ∀ w ∈ Λ', v.1 ≠ w.1) : Z pm Λ * Z pm Λ' ≤ Z pm (Λ ∪ Λ') := by
  rw [Z, Z, Z, sum_powerset_union (disjoint_left.2 fun v h1 h2 => h v h1 v h2 rfl), sum_mul_sum]
  --> ⊢ ∑ i ∈ Λ.powerset, ∑ j ∈ Λ'.powerset, wt pm i * wt pm j ≤ ∑ S ∈ Λ.powerset, ∑ T ∈ Λ'.powerset, wt pm (S ∪ T)
  exact sum_le_sum fun S hS => sum_le_sum fun T hT =>
    wt_mul_le_union fun v hv w hw => h v (mem_powerset.1 hS hv) w (mem_powerset.1 hT hw)

#pace
/-! ### Indicators -/
theorem ind_eq_ite (p : Prop) [Decidable p] : ind p = if p then 1 else 0 := by unfold ind; congr
#pace
theorem ind_pos {p : Prop} (h : p) : ind p = 1 := by simp [ind, h]
#pace
theorem ind_neg {p : Prop} (h : ¬p) : ind p = 0 := by simp [ind, h]
#pace
theorem ind_nonneg (p : Prop) : 0 ≤ ind p := by by_cases h : p <;> simp [ind, h]
#pace
theorem ind_le_one (p : Prop) : ind p ≤ 1 := by by_cases h : p <;> simp [ind, h]
#pace
theorem ind_not (p : Prop) : ind (¬p) = 1 - ind p := by by_cases h : p <;> simp [ind, h]
#pace
theorem ind_and (p q : Prop) : ind (p ∧ q) = ind p * ind q := by
  by_cases h : p <;> by_cases h' : q <;> simp [ind, h, h']

#pace
theorem ind_mono {p q : Prop} (h : p → q) : ind p ≤ ind q := by
  by_cases hp : p
  · rw [ind_pos hp, ind_pos (h hp)]
  · rw [ind_neg hp]; exact ind_nonneg q

#pace
theorem ind_or_le (p q : Prop) : ind (p ∨ q) ≤ ind p + ind q := by
  by_cases h : p <;> by_cases h' : q <;> simp [ind, h, h']

#pace
theorem ind_forall {ι : Type*} (s : Finset ι) (p : ι → Prop) : ind (∀ i ∈ s, p i) = ∏ i ∈ s, ind (p i) := by
  classical simp only [ind_eq_ite, prod_boole]

#pace
theorem ind_exists_le {ι : Type*} (s : Finset ι) (p : ι → Prop) : ind (∃ i ∈ s, p i) ≤ ∑ i ∈ s, ind (p i) := by
  by_cases h : ∃ i ∈ s, p i
  · obtain ⟨i, hi, hp⟩ := h
    exact (ind_mono fun _ => hp).trans (single_le_sum (fun j _ => ind_nonneg (p j)) hi)
  · rw [ind_neg h]; exact sum_nonneg fun _ _ => ind_nonneg _

#pace
/-! ### Expectations -/
theorem Ex_mul_Z (pm : Bool) (Λ : Finset St) (f : Finset St → ℝ) :
    Ex pm Λ f * Z pm Λ = ∑ S ∈ Λ.powerset, wt pm S * f S := div_mul_cancel₀ _ (Z_pos pm Λ).ne'

#pace
theorem Ex_mono (h : ∀ S ⊆ Λ, f S ≤ g S) : Ex pm Λ f ≤ Ex pm Λ g :=
  div_le_div_of_nonneg_right
    (sum_le_sum fun S hS => mul_le_mul_of_nonneg_left (h S (mem_powerset.1 hS)) (wt_pos _ _).le) (Z_pos _ _).le

#pace
theorem Ex_congr (h : ∀ S ⊆ Λ, f S = g S) : Ex pm Λ f = Ex pm Λ g :=
  (Ex_mono fun S hS => (h S hS).le).antisymm (Ex_mono fun S hS => (h S hS).ge)

#pace
theorem Ex_const (c : ℝ) : Ex pm Λ (fun _ => c) = c := by
  rw [Ex, ← sum_mul, ← Z, mul_div_cancel_left₀ _ (Z_pos _ _).ne']

#pace
theorem Ex_nonneg (h : ∀ S ⊆ Λ, 0 ≤ f S) : 0 ≤ Ex pm Λ f := (Ex_const 0).ge.trans (Ex_mono h)

#pace
theorem Ex_add (f g : Finset St → ℝ) : Ex pm Λ (fun S => f S + g S) = Ex pm Λ f + Ex pm Λ g := by
  simp only [Ex, mul_add, sum_add_distrib, add_div]

#pace
theorem Ex_sub (f g : Finset St → ℝ) : Ex pm Λ (fun S => f S - g S) = Ex pm Λ f - Ex pm Λ g := by
  simp only [Ex, mul_sub, sum_sub_distrib, sub_div]

#pace
theorem Ex_neg (f : Finset St → ℝ) : Ex pm Λ (fun S => -f S) = -Ex pm Λ f := by
  simp only [Ex, mul_neg, sum_neg_distrib, neg_div]

#pace
theorem Ex_const_mul (c : ℝ) (f : Finset St → ℝ) : Ex pm Λ (fun S => c * f S) = c * Ex pm Λ f := by
  simp only [Ex, mul_left_comm _ c, ← mul_sum, mul_div_assoc]

#pace
theorem Ex_mul_const (f : Finset St → ℝ) (c : ℝ) : Ex pm Λ (fun S => f S * c) = Ex pm Λ f * c := by
  simp only [mul_comm _ c, Ex_const_mul]

#pace
theorem Ex_sum {ι : Type*} (s : Finset ι) (φ : ι → Finset St → ℝ) :
    Ex pm Λ (fun S => ∑ i ∈ s, φ i S) = ∑ i ∈ s, Ex pm Λ (φ i) := by
  simp only [Ex, mul_sum, ← sum_div]
  --> ⊢ (∑ x ∈ Λ.powerset, ∑ i ∈ s, wt pm x * φ i x) / Z pm Λ = (∑ i ∈ s, ∑ S ∈ Λ.powerset, wt pm S * φ i S) / Z pm Λ
  rw [sum_comm]

#pace
/-! ### Probabilities -/
theorem Pr_nonneg (pm : Bool) (Λ : Finset St) (E : Finset St → Prop) : 0 ≤ Pr pm Λ E :=
  Ex_nonneg fun _ _ => ind_nonneg _

#pace
theorem Pr_le_one (pm : Bool) (Λ : Finset St) (E : Finset St → Prop) : Pr pm Λ E ≤ 1 :=
  (Ex_mono fun _ _ => ind_le_one _).trans (Ex_const 1).le

#pace
theorem Pr_mono (h : ∀ S ⊆ Λ, E S → F S) : Pr pm Λ E ≤ Pr pm Λ F := Ex_mono fun S hS => ind_mono (h S hS)

#pace
theorem Pr_congr (h : ∀ S ⊆ Λ, E S ↔ F S) : Pr pm Λ E = Pr pm Λ F := Ex_congr fun S hS => by rw [h S hS]

#pace
theorem Pr_eq_zero (h : ∀ S ⊆ Λ, ¬E S) : Pr pm Λ E = 0 := (Ex_congr fun S hS => ind_neg (h S hS)).trans (Ex_const 0)

#pace
theorem Pr_eq_one (h : ∀ S ⊆ Λ, E S) : Pr pm Λ E = 1 := (Ex_congr fun S hS => ind_pos (h S hS)).trans (Ex_const 1)

#pace
theorem Pr_not (E : Finset St → Prop) : Pr pm Λ (fun S => ¬E S) = 1 - Pr pm Λ E := by
  simp only [Pr, ind_not, Ex_sub, Ex_const]

#pace
theorem Pr_le_add (h : ∀ S ⊆ Λ, E S → F S ∨ G S) : Pr pm Λ E ≤ Pr pm Λ F + Pr pm Λ G :=
  (Ex_mono fun S hS => (ind_mono (h S hS)).trans (ind_or_le _ _)).trans (Ex_add _ _).le

#pace
/-- Union bound. -/
theorem Pr_le_sum {ι : Type*} (s : Finset ι) (F : ι → Finset St → Prop) (h : ∀ S ⊆ Λ, E S → ∃ i ∈ s, F i S) :
    Pr pm Λ E ≤ ∑ i ∈ s, Pr pm Λ (F i) :=
  (Ex_mono fun S hS => (ind_mono (h S hS)).trans (ind_exists_le _ _)).trans (Ex_sum _ _).le

#pace
theorem Pr_eq_filter (E : Finset St → Prop) [DecidablePred E] :
    Pr pm Λ E = (∑ S ∈ Λ.powerset.filter E, wt pm S) / Z pm Λ := by
  simp only [Pr, Ex, ind_eq_ite, mul_boole, sum_filter]

#pace
/-- Pinning. -/
theorem Pr_disjoint (pm : Bool) (Λ X : Finset St) : Pr pm Λ (fun S => Disjoint S X) = Z pm (Λ \ X) / Z pm Λ := by
  rw [Pr_eq_filter, Z.eq_1 pm (Λ \ X)]
  --> ⊢ (∑ S ∈ Λ.powerset with Disjoint S X, wt pm S) / Z pm Λ = (∑ S ∈ (Λ \ X).powerset, wt pm S) / Z pm Λ
  congr 2
  --> ⊢ {S ∈ Λ.powerset | Disjoint S X} = (Λ \ X).powerset
  ext S
  --> S : Finset St  ⊢ S ∈ {S ∈ Λ.powerset | Disjoint S X} ↔ S ∈ (Λ \ X).powerset
  simp only [mem_filter, mem_powerset, subset_sdiff]

#pace
theorem Pr_noflip (pm : Bool) (Λ X : Finset St) : Pr pm Λ (fun S => ∀ v ∈ X, v ∉ S) = Z pm (Λ \ X) / Z pm Λ := by
  rw [← Pr_disjoint]
  --> ⊢ (Pr pm Λ fun S => ∀ v ∈ X, v ∉ S) = Pr pm Λ fun S => Disjoint S X
  exact Pr_congr fun S _ => disjoint_right.symm

#pace
theorem IsSym.wt_image {e : St ≃ St} (h : IsSym e) (pm : Bool) (S : Finset St) : wt pm (S.image e) = wt pm S := by
  rw [wt, prod_image e.injective.injOn]
  --> ⊢ (∏ x ∈ S, ∏ d ∈ dirs, if e x + d ∈ image (⇑e) S then 1 else bond pm (e x) (e x + d)) = wt pm S
  refine prod_congr rfl fun v _ => (prod_equiv (((Equiv.addLeft v).trans e).trans (Equiv.subRight (e v))) ?_ ?_).symm
  --> v : St;  x✝ : v ∈ S
  --> ⊢ ∀ (i : St), i ∈ dirs ↔ ((Equiv.trans (Equiv.addLeft v) e).trans (Equiv.subRight (e v))) i ∈ dirs
  · intro d
    --> d : St  ⊢ d ∈ dirs ↔ ((Equiv.trans (Equiv.addLeft v) e).trans (Equiv.subRight (e v))) d ∈ dirs
    exact ((h.adj v (v + d)).trans (by rw [add_sub_cancel_left])).symm
  --> v : St;  x✝ : v ∈ S
  --> ⊢ ∀ i ∈ dirs, (if v + i ∈ S then 1 else bond pm v (v + i)) = if e v + ((Equiv.trans (Equiv.addLeft v) e).trans (Equiv.subRight (e v))) i ∈ image (⇑e) S then 1 else bond pm (e v) (e v + ((Equiv.trans (Equiv.addLeft v) e).trans (Equiv.subRight (e v))) i)
  · intro d _
    --> d : St;  a✝ : d ∈ dirs
    --> ⊢ (if v + d ∈ S then 1 else bond pm v (v + d)) = if e v + … d ∈ image (⇑e) S then 1 else bond pm (e v) (e v + … d)
    simp only [Equiv.trans_apply, Equiv.coe_addLeft, Equiv.subRight_apply, add_sub_cancel,
      e.injective.mem_finset_image, bond, h.seam]

#pace
theorem sum_powerset_image (e : St ≃ St) (Λ : Finset St) (f : Finset St → ℝ) :
    ∑ S ∈ (Λ.image e).powerset, f S = ∑ S ∈ Λ.powerset, f (S.image e) := by
  rw [powerset_image, sum_image (image_injective e.injective).injOn]

#pace
theorem IsSym.Z_image {e : St ≃ St} (h : IsSym e) (pm : Bool) (Λ : Finset St) : Z pm (Λ.image e) = Z pm Λ := by
  simp only [Z, sum_powerset_image, h.wt_image]

#pace
theorem IsSym.Ex_image {e : St ≃ St} (h : IsSym e) (pm : Bool) (Λ : Finset St) (f : Finset St → ℝ) :
    Ex pm (Λ.image e) f = Ex pm Λ fun S => f (S.image e) := by
  simp only [Ex, sum_powerset_image, h.wt_image, h.Z_image]

#pace
theorem isSym_shift (p : Pt) : IsSym (shiftEquiv p) :=
  ⟨fun v w => by rw [show shiftEquiv p w - shiftEquiv p v = w - v from Prod.ext (sub_sub_sub_cancel_right _ _ _) rfl],
    fun _ _ => Iff.rfl⟩

#pace
theorem shift_zero (S : Finset St) : shift 0 S = S := by ext; /-> a✝ : St  ⊢ a✝ ∈ shift 0 S ↔ a✝ ∈ S -/ simp

#pace
theorem shift_shift (p q : Pt) (S : Finset St) : shift p (shift q S) = shift (p + q) S := by ext; /-> a✝ : St  ⊢ a✝ ∈ shift p (shift q S) ↔ a✝ ∈ shift (p + q) S -/ simp [add_assoc]

#pace
theorem shift_mono (p : Pt) (h : S ⊆ T) : shift p S ⊆ shift p T := image_subset_image h

#pace
theorem shift_slab (p : Pt) (A : Finset Pt) (lo hi : ℕ) : shift p (slab A lo hi) = slab (A.image (· - p)) lo hi := by
  ext v
  --> v : St  ⊢ v ∈ shift p (slab A lo hi) ↔ v ∈ slab (image (fun x => x - p) A) lo hi
  simp only [mem_shift, mem_slab, mem_image, sub_eq_iff_eq_add, exists_eq_right]

#pace
theorem wt_shift (pm : Bool) (p : Pt) (S : Finset St) : wt pm (shift p S) = wt pm S := (isSym_shift p).wt_image pm S

#pace
theorem Z_shift (pm : Bool) (p : Pt) (Λ : Finset St) : Z pm (shift p Λ) = Z pm Λ := (isSym_shift p).Z_image pm Λ

#pace
theorem Ex_shift (pm : Bool) (p : Pt) (Λ : Finset St) (f : Finset St → ℝ) :
    Ex pm (shift p Λ) f = Ex pm Λ fun S => f (shift p S) := (isSym_shift p).Ex_image pm Λ f

#pace
theorem Pr_shift (pm : Bool) (p : Pt) (Λ : Finset St) (E : Finset St → Prop) :
    Pr pm (shift p Λ) E = Pr pm Λ fun S => E (shift p S) := Ex_shift pm p Λ _

#pace
theorem isSym_mirror : IsSym mirrorEquiv := by
  refine ⟨fun v w => ?_, fun v w => by simp only [mirrorEquiv, Equiv.coe_fn_mk]; /-> v w : St  ⊢ -1 - v.2 + (-1 - w.2) = -1 ↔ v.2 + w.2 = -1 -/ omega⟩
  --> v w : St  ⊢ mirrorEquiv w - mirrorEquiv v ∈ dirs ↔ w - v ∈ dirs
  have h : ∀ d ∈ dirs, ((d.1, -d.2) : St) ∈ dirs := by decide
  rw [show mirrorEquiv w - mirrorEquiv v = ((w - v).1, -(w - v).2) from Prod.ext rfl (by simp [mirrorEquiv])]
  --> ⊢ ((w - v).1, -(w - v).2) ∈ dirs ↔ w - v ∈ dirs
  exact ⟨fun e => by simpa only [neg_neg] using h _ e, h _⟩

#pace
theorem mem_mirror {v : St} : v ∈ mirror S ↔ (v.1, -1 - v.2) ∈ S := by
  rw [mirror, ← mirrorEquiv.injective.mem_finset_image (s := S)]
  --> ⊢ v ∈ image (⇑mirrorEquiv) S ↔ mirrorEquiv (v.1, -1 - v.2) ∈ image (⇑mirrorEquiv) S
  simp only [mirrorEquiv, Equiv.coe_fn_mk, sub_sub_cancel]

#pace
theorem mirror_mirror (S : Finset St) : mirror (mirror S) = S := by ext; /-> a✝ : St  ⊢ a✝ ∈ mirror (mirror S) ↔ a✝ ∈ S -/ simp [mem_mirror]

#pace
theorem mirror_shift (p : Pt) (S : Finset St) : mirror (shift p S) = shift p (mirror S) := by ext; /-> a✝ : St  ⊢ a✝ ∈ mirror (shift p S) ↔ a✝ ∈ shift p (mirror S) -/ simp [mem_mirror]

#pace
theorem mirror_slab (A : Finset Pt) (lo hi : ℕ) : mirror (slab A lo hi) = slab A hi lo := by
  ext v
  --> v : St  ⊢ v ∈ mirror (slab A lo hi) ↔ v ∈ slab A hi lo
  simp only [mem_mirror, mem_slab]
  --> ⊢ v.1 ∈ A ∧ -↑lo ≤ -1 - v.2 ∧ -1 - v.2 < ↑hi ↔ v.1 ∈ A ∧ -↑hi ≤ v.2 ∧ v.2 < ↑lo
  exact and_congr_right fun _ => by omega

#pace
theorem wt_mirror (pm : Bool) (S : Finset St) : wt pm (mirror S) = wt pm S := isSym_mirror.wt_image pm S

#pace
theorem Z_mirror (pm : Bool) (Λ : Finset St) : Z pm (mirror Λ) = Z pm Λ := isSym_mirror.Z_image pm Λ

#pace
theorem Ex_mirror (pm : Bool) (Λ : Finset St) (f : Finset St → ℝ) :
    Ex pm (mirror Λ) f = Ex pm Λ fun S => f (mirror S) := isSym_mirror.Ex_image pm Λ f

#pace
theorem Pr_mirror (pm : Bool) (Λ : Finset St) (E : Finset St → Prop) :
    Pr pm (mirror Λ) E = Pr pm Λ fun S => E (mirror S) := Ex_mirror pm Λ _

#pace
theorem Z_slab_comm (pm : Bool) (A : Finset Pt) (lo hi : ℕ) : Z pm (slab A lo hi) = Z pm (slab A hi lo) := by
  rw [← mirror_slab, Z_mirror]

#pace
theorem fe_comm (pm : Bool) (lo hi : ℕ) : fe pm lo hi = fe pm hi lo := by simp only [fe, Z_slab_comm pm _ lo hi]

#pace
/-! ### Densities -/
theorem avg_nonneg (pm : Bool) (lo hi : ℕ) (E : Finset St → Prop) (N : ℕ) : 0 ≤ avg pm lo hi E N :=
  div_nonneg (sum_nonneg fun _ _ => Pr_nonneg _ _ _) (sq_nonneg _)

#pace
theorem avg_le_of_Pr_le {c : ℝ} {N : ℕ} (hN : 0 < N)
    (h : ∀ p ∈ rect N N, Pr pm (slab (rect N N) lo hi) (fun S => E (shift p S)) ≤ c) : avg pm lo hi E N ≤ c := by
  rw [avg, div_le_iff₀' (by positivity)]
  --> ⊢ (∑ p ∈ rect N N, Pr pm (slab (rect N N) lo hi) fun S => E (shift p S)) ≤ ↑N ^ 2 * c
  exact (sum_le_card_nsmul _ _ _ h).trans (by simp [card_rect, sq])

#pace
theorem avg_le_one (pm : Bool) (lo hi : ℕ) (E : Finset St → Prop) (N : ℕ) : avg pm lo hi E N ≤ 1 := by
  rcases N.eq_zero_or_pos with rfl | hN
  --> ⊢ avg pm lo hi E 0 ≤ 1
  · simp [avg]
  --> hN : N > 0
  · exact avg_le_of_Pr_le hN fun _ _ => Pr_le_one _ _ _

#pace
theorem dens_le_iff {c : ℝ} : dens pm lo hi E ≤ c ↔ ∀ ε > 0, ∀ᶠ N in Filter.atTop, avg pm lo hi E N ≤ c + ε := by
  rw [dens, Filter.limsup_le_iff' (Filter.isCoboundedUnder_le_of_le _ (avg_nonneg pm lo hi E))
    (Filter.isBoundedUnder_of ⟨1, avg_le_one pm lo hi E⟩)]
  --> ⊢ (∀ y > c, ∀ᶠ (a : ℕ) in Filter.atTop, avg pm lo hi E a ≤ y) ↔ …
  exact ⟨fun h ε hε => h _ (by linarith), fun h y hy => by simpa only [add_sub_cancel] using h (y - c) (by linarith)⟩

#pace
theorem eventually_avg_le (pm : Bool) (lo hi : ℕ) (E : Finset St → Prop) {ε : ℝ} (h : 0 < ε) :
    ∀ᶠ N in Filter.atTop, avg pm lo hi E N ≤ dens pm lo hi E + ε := dens_le_iff.1 le_rfl ε h

#pace
theorem dens_le_of_tendsto {u : ℕ → ℝ} {c : ℝ} (hu : Filter.Tendsto u Filter.atTop (nhds c))
    (h : ∀ᶠ N in Filter.atTop, avg pm lo hi E N ≤ u N) : dens pm lo hi E ≤ c :=
  dens_le_iff.2 fun ε hε => by
    --> ⊢ ∀ᶠ (N : ℕ) in Filter.atTop, avg pm lo hi E N ≤ c + ε
    filter_upwards [h, hu.eventually_le_const (lt_add_of_pos_right c hε)] with N h1 h2 using h1.trans h2

#pace
theorem le_dens_of_tendsto {u : ℕ → ℝ} {c : ℝ} (hu : Filter.Tendsto u Filter.atTop (nhds c))
    (h : ∀ᶠ N in Filter.atTop, u N ≤ avg pm lo hi E N) : c ≤ dens pm lo hi E :=
  le_of_forall_pos_le_add fun ε hε => le_of_tendsto hu <| by
    --> ⊢ ∀ᶠ (c : ℕ) in Filter.atTop, u c ≤ dens pm lo hi E + ε
    filter_upwards [h, eventually_avg_le pm lo hi E hε] with N h1 h2 using h1.trans h2

#pace
theorem dens_le_of_eventually {c : ℝ} (h : ∀ᶠ N in Filter.atTop, avg pm lo hi E N ≤ c) : dens pm lo hi E ≤ c :=
  dens_le_of_tendsto tendsto_const_nhds h

#pace
theorem dens_le_of_Pr_le {c : ℝ} (h : ∀ N, ∀ p ∈ rect N N, Pr pm (slab (rect N N) lo hi) (fun S => E (shift p S)) ≤ c) :
    dens pm lo hi E ≤ c :=
  dens_le_of_eventually ((Filter.eventually_gt_atTop 0).mono fun N hN => avg_le_of_Pr_le hN (h N))

#pace
theorem dens_nonneg (pm : Bool) (lo hi : ℕ) (E : Finset St → Prop) : 0 ≤ dens pm lo hi E :=
  le_dens_of_tendsto tendsto_const_nhds (.of_forall (avg_nonneg pm lo hi E))

#pace
theorem dens_le_one (pm : Bool) (lo hi : ℕ) (E : Finset St → Prop) : dens pm lo hi E ≤ 1 :=
  dens_le_of_eventually (.of_forall (avg_le_one pm lo hi E))

#pace
theorem inSlab_shift {A : Finset Pt} (h : S ⊆ slab A lo hi) (p : Pt) : InSlab lo hi (shift p S) :=
  fun _ hv => (mem_slab.1 (h (mem_shift.1 hv))).2

#pace
/-- Union bound. -/
theorem dens_le_sum {ι : Type*} (s : Finset ι) (F : ι → Finset St → Prop)
    (h : ∀ S, InSlab lo hi S → E S → ∃ i ∈ s, F i S) : dens pm lo hi E ≤ ∑ i ∈ s, dens pm lo hi (F i) := by
  refine dens_le_iff.2 fun ε hε => ?_
  --> ε : ℝ;  hε : ε > 0  ⊢ ∀ᶠ (N : ℕ) in Filter.atTop, avg pm lo hi E N ≤ ∑ i ∈ s, dens pm lo hi (F i) + ε
  have hδ : 0 < ε / (s.card + 1) := by positivity
  filter_upwards [(Filter.eventually_all_finset s).2 fun i _ => eventually_avg_le pm lo hi (F i) hδ] with N hN
  --> N : ℕ;  hN : ∀ i ∈ s, avg pm lo hi (F i) N ≤ dens pm lo hi (F i) + ε / (↑(#s) + 1)
  calc avg pm lo hi E N ≤ ∑ i ∈ s, avg pm lo hi (F i) N := by
        simp only [avg, ← sum_div]
        --> ⊢ (∑ p ∈ rect N N, Pr pm (slab (rect N N) lo hi) fun S => E (shift p S)) / ↑N ^ 2 ≤ (∑ i ∈ s, ∑ p ∈ rect N N, Pr pm (slab (rect N N) lo hi) fun S => F i (shift p S)) / ↑N ^ 2
        rw [sum_comm]
        --> ⊢ … ≤ (∑ y ∈ rect N N, ∑ x ∈ s, Pr pm (slab (rect N N) lo hi) fun S => F x (shift y S)) / ↑N ^ 2
        gcongr with p
        --> p : Pt;  a✝ : p ∈ rect N N
        --> ⊢ (Pr pm (slab (rect N N) lo hi) fun S => E (shift p S)) ≤ ∑ x ∈ s, Pr pm (slab (rect N N) lo hi) fun S => F x (shift p S)
        exact Pr_le_sum s _ fun S hS => h _ (inSlab_shift hS p)
    _ ≤ _ := sum_le_sum hN
    _ ≤ _ := by
      rw [sum_add_distrib, sum_const, nsmul_eq_mul, add_le_add_iff_left, ← mul_div_assoc, div_le_iff₀ (by positivity)]
      --> ⊢ ↑(#s) * ε ≤ ε * (↑(#s) + 1)
      linarith

#pace
theorem dens_mono (h : ∀ S, InSlab lo hi S → E S → F S) : dens pm lo hi E ≤ dens pm lo hi F := by
  simpa using dens_le_sum (pm := pm) {()} (fun _ => F) fun S h1 h2 => ⟨(), by simp, h S h1 h2⟩

#pace
theorem dens_congr (h : ∀ S, InSlab lo hi S → (E S ↔ F S)) : dens pm lo hi E = dens pm lo hi F :=
  (dens_mono fun S hS => (h S hS).1).antisymm (dens_mono fun S hS => (h S hS).2)

#pace
theorem dens_eq_zero (h : ∀ S, InSlab lo hi S → ¬E S) : dens pm lo hi E = 0 :=
  (dens_le_sum (∅ : Finset Unit) (fun _ => E) fun S h1 h2 => (h S h1 h2).elim).antisymm (dens_nonneg _ _ _ _)

#pace
theorem dens_le_add (h : ∀ S, InSlab lo hi S → E S → F S ∨ G S) :
    dens pm lo hi E ≤ dens pm lo hi F + dens pm lo hi G := by
  simpa using dens_le_sum (pm := pm) univ (fun b : Bool => bif b then F else G) fun S h1 h2 =>
    (h S h1 h2).elim (fun e => ⟨true, mem_univ _, e⟩) fun e => ⟨false, mem_univ _, e⟩

#pace
theorem dens_mirror (pm : Bool) (lo hi : ℕ) (E : Finset St → Prop) :
    dens pm lo hi E = dens pm hi lo fun S => E (mirror S) := by
  unfold dens avg
  --> ⊢ Filter.limsup (fun N => (∑ p ∈ rect N N, Pr pm (slab (rect N N) lo hi) fun S => E (shift p S)) / ↑N ^ 2) Filter.atTop = Filter.limsup (fun N => (∑ p ∈ rect N N, Pr pm (slab (rect N N) hi lo) fun S => (fun S => E (mirror S)) (shift p S)) / ↑N ^ 2) Filter.atTop
  simp only [← mirror_slab _ hi lo, Pr_mirror, mirror_shift]

#pace
/-- A lower bound at all columns at distance at least `R` from the boundary. -/
theorem le_dens_of_window {c : ℝ} (R : ℕ)
    (h : ∀ (N : ℕ) (p : Pt), R ≤ p.1 → p.1 + R < N → R ≤ p.2 → p.2 + R < N →
      c ≤ Pr pm (slab (rect N N) lo hi) fun S => E (shift p S)) : c ≤ dens pm lo hi E := by
  refine le_dens_of_tendsto (u := fun N => (1 - 2 * R / N) ^ 2 * c) ?_ ?_
  --> ⊢ Filter.Tendsto (fun N => (1 - 2 * ↑R / ↑N) ^ 2 * c) Filter.atTop (nhds c)
  · simpa using (((tendsto_const_div_atTop_nhds_zero_nat (2 * R : ℝ)).const_sub 1).pow 2).mul_const c
  --> ⊢ ∀ᶠ (N : ℕ) in Filter.atTop, (1 - 2 * ↑R / ↑N) ^ 2 * c ≤ avg pm lo hi E N
  filter_upwards [Filter.eventually_gt_atTop (2 * R)] with N hN
  --> N : ℕ;  hN : 2 * R < N
  have hN0 : (0 : ℝ) < N := by exact_mod_cast (Nat.zero_le _).trans_lt hN
  have hc : (((N : ℤ) - R - R).toNat : ℝ) = N - 2 * R := by
    rw [eq_sub_iff_add_eq]; /-> ⊢ ↑(↑N - ↑R - ↑R).toNat + 2 * ↑R = ↑N -/ exact_mod_cast (by omega : ((N : ℤ) - R - R).toNat + 2 * R = N)
  rw [avg, le_div_iff₀ (by positivity)]
  --> ⊢ (1 - 2 * ↑R / ↑N) ^ 2 * c * ↑N ^ 2 ≤ ∑ p ∈ rect N N, Pr pm (slab (rect N N) lo hi) fun S => E (shift p S)
  calc _ = ∑ p ∈ Ico (R : ℤ) (N - R) ×ˢ Ico (R : ℤ) (N - R), c := by
        rw [sum_const, card_product, Int.card_Ico, nsmul_eq_mul, Nat.cast_mul, hc]
        --> ⊢ (1 - 2 * ↑R / ↑N) ^ 2 * c * ↑N ^ 2 = (↑N - 2 * ↑R) * (↑N - 2 * ↑R) * c
        field_simp
    _ ≤ _ := sum_le_sum fun p hp => by
        --> p : ℤ × ℤ;  hp : p ∈ Ico (↑R) (↑N - ↑R) ×ˢ Ico (↑R) (↑N - ↑R)
        --> ⊢ c ≤ Pr pm (slab (rect N N) lo hi) fun S => E (shift p S)
        simp only [mem_product, mem_Ico] at hp
        --> hp : (↑R ≤ p.1 ∧ p.1 < ↑N - ↑R) ∧ ↑R ≤ p.2 ∧ p.2 < ↑N - ↑R
        exact h N p (by omega) (by omega) (by omega) (by omega)
    _ ≤ _ := sum_le_sum_of_subset_of_nonneg
        (fun p hp => by simp only [mem_product, mem_Ico] at hp; rw [mem_rect]; omega) fun _ _ _ => Pr_nonneg _ _ _

#pace
/-- A lower bound in all volumes that contain a fixed window. -/
theorem le_dens_of_superset {c : ℝ} (W : Finset Pt) (h : ∀ A, W ⊆ A → c ≤ Pr pm (slab A lo hi) E) :
    c ≤ dens pm lo hi E := by
  refine le_dens_of_window (W.sup fun q => q.1.natAbs + q.2.natAbs) fun N p h1 h2 h3 h4 => ?_
  --> N : ℕ;  p : Pt;  h1 : ↑(W.sup fun q => q.1.natAbs + q.2.natAbs) ≤ p.1
  --> h2 : p.1 + ↑(W.sup fun q => q.1.natAbs + q.2.natAbs) < ↑N
  --> h3 : ↑(W.sup fun q => q.1.natAbs + q.2.natAbs) ≤ p.2
  --> h4 : p.2 + ↑(W.sup fun q => q.1.natAbs + q.2.natAbs) < ↑N
  --> ⊢ c ≤ Pr pm (slab (rect N N) lo hi) fun S => E (shift p S)
  rw [← Pr_shift, shift_slab]
  --> ⊢ c ≤ Pr pm (slab (image (fun x => x - p) (rect N N)) lo hi) E
  refine h _ fun q hq => mem_image.2 ⟨q + p, ?_, add_sub_cancel_right _ _⟩
  --> q : Pt;  hq : q ∈ W  ⊢ q + p ∈ rect N N
  have := le_sup (f := fun q : Pt => q.1.natAbs + q.2.natAbs) hq
  --> this : q.1.natAbs + q.2.natAbs ≤ W.sup fun q => q.1.natAbs + q.2.natAbs
  rw [mem_rect, Prod.fst_add, Prod.snd_add]
  --> ⊢ (0 ≤ q.1 + p.1 ∧ q.1 + p.1 < ↑N) ∧ 0 ≤ q.2 + p.2 ∧ q.2 + p.2 < ↑N
  omega

end

end Ising

end

section -- Ising.Cone


/-! Owner: helper1. Abstract Ginibre cones, and the inequalities for a system of pairs of spins. -/
namespace Ising.Cor
open Finset

section
variable {α α' β X Y ι : Type*} {Ω : Finset α} {Ω' : Finset α'}

#pace
theorem IsProd.pair {c : α → β → X} {c' : α' → β → Y} {D D'} (h : IsProd Ω c D) (h' : IsProd Ω' c' D') :
    IsProd (Ω ×ˢ Ω') (fun ω b => (c ω.1 b, c' ω.2 b)) fun b x => D b x.1 ∧ D' b x.2 where
  mem ω hω b := ⟨h.mem _ (mem_product.1 hω).1 b, h'.mem _ (mem_product.1 hω).2 b⟩
  inj ω ω' e := Prod.ext (h.inj _ _ fun b => congrArg Prod.fst (e b)) (h'.inj _ _ fun b => congrArg Prod.snd (e b))
  surj σ hσ := by
    --> ⊢ ∃ ω ∈ Ω ×ˢ Ω', (fun b => (c ω.1 b, c' ω.2 b)) = σ
    obtain ⟨ω, h1, h2⟩ := h.surj _ fun b => (hσ b).1
    --> ω : α;  h1 : ω ∈ Ω;  h2 : c ω = fun b => (σ b).1
    obtain ⟨ω', h3, h4⟩ := h'.surj _ fun b => (hσ b).2
    --> ω' : α';  h3 : ω' ∈ Ω';  h4 : c' ω' = fun b => (σ b).2
    exact ⟨(ω, ω'), mem_product.2 ⟨h1, h3⟩, by simp only [h2, h4]⟩

#pace
theorem IsProd.fold {c : α → β → X} {D} (h : IsProd Ω c D) {r : β → β} (hr : ∀ b, r (r b) = b) (up : β → Prop)
    (h1 : ∀ b, ¬up b → up (r b)) (h2 : ∀ b, up b → up (r b) → r b = b) :
    IsProd Ω (fun ω (b : Subtype up) => (c ω b, c ω (r b))) fun b x => D b x.1 ∧ D (r b) x.2 ∧ (r b = b → x.1 = x.2) where
  mem ω hω b := ⟨h.mem ω hω _, h.mem ω hω _, fun e => by rw [e]⟩
  inj ω ω' e := h.inj _ _ fun b => by
    --> ⊢ c ω b = c ω' b
    by_cases hb : up b
    --> hb : up b
    · exact congrArg Prod.fst (e ⟨b, hb⟩)
    --> hb : ¬up b
    · simpa only [hr] using congrArg Prod.snd (e ⟨r b, h1 b hb⟩)
  surj σ hσ := by
    --> ⊢ ∃ ω ∈ Ω, (fun b => (c ω ↑b, c ω (r ↑b))) = σ
    classical
    obtain ⟨ω, hω, e⟩ := h.surj (fun b => if hb : up b then (σ ⟨b, hb⟩).1 else (σ ⟨r b, h1 b hb⟩).2) fun b => by
      --> b : β  ⊢ D b (if hb : up b then (σ ⟨b, hb⟩).1 else (σ ⟨r b, ⋯⟩).2)
      split_ifs with hb
      --> hb : up b  ⊢ D b (σ ⟨b, hb⟩).1
      · exact (hσ ⟨b, hb⟩).1
      --> hb : ¬up b  ⊢ D b (σ ⟨r b, ⋯⟩).2
      · simpa only [hr] using (hσ ⟨r b, h1 b hb⟩).2.1
    --> ω : α;  hω : ω ∈ Ω;  e : c ω = fun b => if hb : up b then (σ ⟨b, hb⟩).1 else (σ ⟨r b, ⋯⟩).2
    refine ⟨ω, hω, funext fun b => ?_⟩
    --> b : Subtype up  ⊢ (c ω ↑b, c ω (r ↑b)) = σ b
    rw [e]
    --> ⊢ ((fun b => if hb : up b then (σ ⟨b, hb⟩).1 else (σ ⟨r b, ⋯⟩).2) ↑b, (fun b => if hb : up b then (σ ⟨b, hb⟩).1 else (σ ⟨r b, ⋯⟩).2) (r ↑b)) = σ b
    refine Prod.ext (dif_pos b.2) ?_
    --> ⊢ ….2 = (σ b).2
    dsimp only
    --> ⊢ (if hb : up (r ↑b) then (σ ⟨r ↑b, hb⟩).1 else (σ ⟨r (r ↑b), ⋯⟩).2) = (σ b).2
    split_ifs with hb
    --> hb : up (r ↑b)  ⊢ (σ ⟨r ↑b, hb⟩).1 = (σ b).2
    · simpa only [h2 b b.2 hb] using (hσ b).2.2 (h2 b b.2 hb)
    --> hb : ¬up (r ↑b)  ⊢ (σ ⟨r (r ↑b), ⋯⟩).2 = (σ b).2
    · simp only [hr]

#pace
theorem IsProd.sum_eq_zero {c : α → β → X} {D} (h : IsProd Ω c D) (K : β → Prop) [DecidablePred K] (τ : X → X)
    (hτ : ∀ x, τ (τ x) = x) (hD : ∀ b, K b → ∀ x, D b x → D b (τ x)) (F : (β → X) → ℝ)
    (hF : ∀ σ, F (fun b => if K b then τ (σ b) else σ b) = -F σ) : ∑ ω ∈ Ω, F (c ω) = 0 := by
  have := fun ω (hω : ω ∈ Ω) => h.surj (fun b => if K b then τ (c ω b) else c ω b) fun b => by
    --> ω : α;  hω : ω ∈ Ω;  b : β  ⊢ D b (if K b then τ (c ω b) else c ω b)
    split_ifs with hb
    --> hb : K b  ⊢ D b (τ (c ω b))
    exacts [hD b hb _ (h.mem ω hω b), h.mem ω hω b]
  --> this : ∀ ω ∈ Ω, ∃ ω_1 ∈ Ω, c ω_1 = fun b => if K b then τ (c ω b) else c ω b
  choose g hg e using this
  --> g : (ω : α) → ω ∈ Ω → α;  hg : ∀ (ω : α) (hω : ω ∈ Ω), g ω hω ∈ Ω
  --> e : ∀ (ω : α) (hω : ω ∈ Ω), c (g ω hω) = fun b => if K b then τ (c ω b) else c ω b
  have key (ω hω) : F (c ω) + F (c (g ω hω)) = 0 := by rw [e, hF, add_neg_cancel]
  refine sum_involution g key (fun ω hω h0 h1 => h0 ?_) hg fun ω hω => h.inj _ _ fun b => ?_
  --> ω : α;  hω : ω ∈ Ω;  h0 : F (c ω) ≠ 0;  h1 : g ω hω = ω
  · have := key ω hω
    --> this : F (c ω) + F (c (g ω hω)) = 0
    rw [h1] at this
    --> this : F (c ω) + F (c ω) = 0
    linarith
  --> ω : α;  hω : ω ∈ Ω;  b : β  ⊢ c (g (g ω hω) ⋯) b = c ω b
  · by_cases hb : K b <;> simp only [e, hb, hτ, if_true, if_false]

#pace
theorem exists_cone (γ : ι → α → ℝ) (h : ∀ l : List ι, 0 ≤ ∑ ω ∈ Ω, (l.map (γ · ω)).prod) :
    ∃ C, IsCone Ω C ∧ ∀ i, C (γ i) := by
  let P (h : α → ℝ) : Prop := ∀ l : List ι, 0 ≤ ∑ ω ∈ Ω, h ω * (l.map (γ · ω)).prod
  refine ⟨fun f => ∀ h, P h → P fun ω => f ω * h ω, ⟨?_, ?_, ?_, ?_, ?_⟩, ?_⟩
  --> ⊢ ∀ {a : ℝ}, 0 ≤ a → ∀ (h : α → ℝ), P h → P fun ω => (fun x => a) ω * h ω
  · intro a ha k hk l
    --> a : ℝ;  ha : 0 ≤ a;  k : α → ℝ;  hk : P k;  l : List ι
    --> ⊢ 0 ≤ ∑ ω ∈ Ω, (fun ω => (fun x => a) ω * k ω) ω * (List.map (fun x => γ x ω) l).prod
    simpa only [mul_assoc, mul_sum] using mul_nonneg ha (hk l)
  --> ⊢ ∀ {f g : α → ℝ}, (∀ (h : α → ℝ), P h → P fun ω => f ω * h ω) → (∀ (h : α → ℝ), P h → P fun ω => g ω * h ω) → ∀ (h : α → ℝ), P h → P fun ω => (fun ω => f ω + g ω) ω * h ω
  · intro f g hf hg k hk l
    --> f g : α → ℝ;  hf : ∀ (h : α → ℝ), P h → P fun ω => f ω * h ω
    --> hg : ∀ (h : α → ℝ), P h → P fun ω => g ω * h ω;  k : α → ℝ;  hk : P k;  l : List ι
    --> ⊢ 0 ≤ ∑ ω ∈ Ω, (fun ω => (fun ω => f ω + g ω) ω * k ω) ω * (List.map (fun x => γ x ω) l).prod
    simpa only [add_mul, sum_add_distrib] using add_nonneg (hf k hk l) (hg k hk l)
  --> ⊢ ∀ {f g : α → ℝ}, (∀ (h : α → ℝ), P h → P fun ω => f ω * h ω) → (∀ (h : α → ℝ), P h → P fun ω => g ω * h ω) → ∀ (h : α → ℝ), P h → P fun ω => (fun ω => f ω * g ω) ω * h ω
  · intro f g hf hg k hk
    --> f g : α → ℝ;  hf : ∀ (h : α → ℝ), P h → P fun ω => f ω * h ω
    --> hg : ∀ (h : α → ℝ), P h → P fun ω => g ω * h ω;  k : α → ℝ;  hk : P k
    --> ⊢ P fun ω => (fun ω => f ω * g ω) ω * k ω
    simpa only [mul_assoc] using hf _ (hg k hk)
  --> ⊢ ∀ {f : ℕ → α → ℝ} {g : α → ℝ}, (∀ (n : ℕ) (h : α → ℝ), P h → P fun ω => f n ω * h ω) → (∀ ω ∈ Ω, Filter.Tendsto (fun x => f x ω) Filter.atTop (nhds (g ω))) → ∀ (h : α → ℝ), P h → P fun ω => g ω * h ω
  · intro f g hf hg k hk l
    --> f : ℕ → α → ℝ;  g : α → ℝ;  hf : ∀ (n : ℕ) (h : α → ℝ), P h → P fun ω => f n ω * h ω
    --> hg : ∀ ω ∈ Ω, Filter.Tendsto (fun x => f x ω) Filter.atTop (nhds (g ω));  k : α → ℝ;  hk : P k
    --> l : List ι  ⊢ 0 ≤ ∑ ω ∈ Ω, (fun ω => g ω * k ω) ω * (List.map (fun x => γ x ω) l).prod
    exact ge_of_tendsto' (tendsto_finsetSum Ω fun ω hω => ((hg ω hω).mul_const _).mul_const _) fun n => hf n k hk l
  --> ⊢ ∀ {f : α → ℝ}, (∀ (h : α → ℝ), P h → P fun ω => f ω * h ω) → 0 ≤ ∑ ω ∈ Ω, f ω
  · intro f hf
    --> f : α → ℝ;  hf : ∀ (h : α → ℝ), P h → P fun ω => f ω * h ω
    simpa using hf (fun _ => 1) (fun l => by simpa using h l) []
  --> ⊢ ∀ (i : ι), (fun f => ∀ (h : α → ℝ), P h → P fun ω => f ω * h ω) (γ i)
  · intro i k hk l
    --> i : ι;  k : α → ℝ;  hk : P k;  l : List ι
    --> ⊢ 0 ≤ ∑ ω ∈ Ω, (fun ω => γ i ω * k ω) ω * (List.map (fun x => γ x ω) l).prod
    simpa only [List.map_cons, List.prod_cons, mul_assoc, mul_left_comm (k _)] using hk (i :: l)

#pace
theorem IsProd.cone {c : α → β → X} {D} (h : IsProd Ω c D) {m : ℕ} (φ : Fin m → X → ℝ)
    (hφ : ∀ b (n : Fin m → ℕ), Loc (D b) fun x => ∏ k, φ k x ^ n k) :
    ∃ C, IsCone Ω C ∧ ∀ i : β × Fin m, C fun ω => φ i.2 (c ω i.1) := by
  classical
  refine exists_cone _ fun l => ?_
  --> l : List (β × Fin m)  ⊢ 0 ≤ ∑ ω ∈ Ω, (List.map (fun x => φ x.2 (c ω x.1)) l).prod
  obtain ⟨s, f, hf, e⟩ : ∃ (s : Finset β) (f : β → X → ℝ), (∀ b, Loc (D b) (f b)) ∧
      ∀ ω, (l.map fun i => φ i.2 (c ω i.1)).prod = ∏ b ∈ s, f b (c ω b) := by
    refine ⟨l.toFinset.image Prod.fst, _, fun b => hφ b fun k => Multiset.count (b, k) l, fun ω => ?_⟩
    --> ω : α  ⊢ … = ∏ b ∈ image Prod.fst l.toFinset, ∏ k, φ k (c ω b) ^ Multiset.count (b, k) ↑l
    rw [← prod_product']
    --> ⊢ … = ∏ x ∈ image Prod.fst l.toFinset ×ˢ univ, φ x.2 (c ω x.1) ^ Multiset.count (x.1, x.2) ↑l
    refine (prod_multiset_map_count (l : Multiset (β × Fin m)) fun i => φ i.2 (c ω i.1)).trans
      (prod_subset (fun i hi => mem_product.2 ⟨mem_image_of_mem _ hi, mem_univ _⟩) fun i _ hi => ?_)
    --> i : β × Fin m;  x✝ : i ∈ image Prod.fst l.toFinset ×ˢ univ;  hi : i ∉ (↑l).toFinset
    --> ⊢ φ i.2 (c ω i.1) ^ Multiset.count i ↑l = 1
    rw [Multiset.count_eq_zero_of_notMem (Multiset.mem_toFinset.not.1 hi), pow_zero]
  simp only [e]
  --> ⊢ 0 ≤ ∑ x ∈ Ω, ∏ b ∈ s, f b (c x b)
  by_cases h0 : ∀ b ∈ s, ∀ x, D b x → 0 ≤ f b x
  --> h0 : ∀ b ∈ s, ∀ (x : X), D b x → 0 ≤ f b x
  · exact sum_nonneg fun ω hω => prod_nonneg fun b hb => h0 b hb _ (h.mem ω hω b)
  --> h0 : ¬∀ b ∈ s, ∀ (x : X), D b x → 0 ≤ f b x
  obtain ⟨b, hb, h1⟩ := not_forall₂.1 h0
  --> b : β;  hb : b ∈ s;  h1 : ¬∀ (x : X), D b x → 0 ≤ f b x
  obtain ⟨τ, h2, h3⟩ := (hf b).resolve_left h1
  --> τ : X → X;  h2 : ∀ (x : X), τ (τ x) = x;  h3 : ∀ (x : X), D b x → D b (τ x) ∧ f b (τ x) = -f b x
  have hD (x) : D b (τ x) ↔ D b x := ⟨fun e => h2 x ▸ (h3 _ e).1, fun e => (h3 _ e).1⟩
  refine ((h.sum_eq_zero (· = b) τ h2 (by rintro _ rfl x; /-> hb : b✝ ∈ s;  h1 : ¬∀ (x : X), D b✝ x → 0 ≤ f b✝ x;  h3 : ∀ (x : X), D b✝ x → D b✝ (τ x) ∧ f b✝ (τ x) = -f b✝ x;  hD : ∀ (x : X), D b✝ (τ x) ↔ D b✝ x;  x : X  ⊢ D b✝ x → D b✝ (τ x) -/ exact (hD x).2)
    (fun σ => (if D b (σ b) then f b (σ b) else 0) * ∏ a ∈ s.erase b, f a (σ a)) fun σ => ?_).symm.trans
    (sum_congr rfl fun ω hω => ?_)).le
  --> σ : β → X
  --> ⊢ (if D b ((fun b_1 => if b_1 = b then τ (σ b_1) else σ b_1) b) then f b ((fun b_1 => if b_1 = b then τ (σ b_1) else σ b_1) b) else 0) * ∏ a ∈ s.erase b, f a ((fun b_1 => if b_1 = b then τ (σ b_1) else σ b_1) a) = -((if D b (σ b) then f b (σ b) else 0) * ∏ a ∈ s.erase b, f a (σ a))
  · rw [← neg_mul]
    --> ⊢ … = (-if D b (σ b) then f b (σ b) else 0) * ∏ a ∈ s.erase b, f a (σ a)
    refine congrArg₂ _ ?_ (prod_congr rfl fun a ha => by simp only [if_neg (ne_of_mem_erase ha)])
    --> ⊢ … = -if D b (σ b) then f b (σ b) else 0
    by_cases hx : D b (σ b) <;> simp [hD, hx, h3]
  --> ω : α;  hω : ω ∈ Ω
  --> ⊢ (if D b (c ω b) then f b (c ω b) else 0) * ∏ a ∈ s.erase b, f a (c ω a) = ∏ b ∈ s, f b (c ω b)
  · rw [if_pos (h.mem ω hω b), mul_prod_erase s (fun a => f a (c ω a)) hb]

variable {C : (α → ℝ) → Prop} {f g f' g' : α → ℝ}

#pace
theorem IsCone.congr (h : IsCone Ω C) (hf : C f) (e : ∀ ω ∈ Ω, f ω = g ω) : C g :=
  h.lim (fun _ => hf) fun ω hω => e ω hω ▸ tendsto_const_nhds

#pace
theorem IsCone.smul (h : IsCone Ω C) (a : ℝ) (hf : C f) (ha : 0 ≤ a := by norm_num) : C fun ω => a * f ω :=
  h.mul (h.const ha) hf

#pace
theorem IsCone.sum (h : IsCone Ω C) {s : Finset ι} {f : ι → α → ℝ} (hf : ∀ i ∈ s, C (f i)) :
    C fun ω => ∑ i ∈ s, f i ω := sum_fn s f ▸ sum_induction f C (fun _ _ => h.add) (h.const le_rfl) hf

#pace
theorem IsCone.prod (h : IsCone Ω C) {s : Finset ι} {f : ι → α → ℝ} (hf : ∀ i ∈ s, C (f i)) :
    C fun ω => ∏ i ∈ s, f i ω := prod_fn s f ▸ prod_induction f C (fun _ _ => h.mul) (h.const zero_le_one) hf

#pace
theorem IsCone.series (h : IsCone Ω C) (hf : C f) (k : ℕ → ℕ) {F : ℝ → ℝ}
    (hF : ∀ x : ℝ, HasSum (fun n => x ^ k n / (k n).factorial) (F x)) : C fun ω => F (f ω) := by
  refine h.lim (fun _ => h.sum fun n _ => ?_) fun ω _ => (hF (f ω)).tendsto_sum_nat
  --> x✝¹ n : ℕ;  x✝ : n ∈ range x✝¹  ⊢ C fun ω => f ω ^ k n / ↑(k n).factorial
  exact h.congr (h.smul ((k n).factorial)⁻¹ (h.prod (s := range (k n)) fun _ _ => hf)) fun ω _ => by
    --> x✝¹ : n ∈ range x✝²;  ω : α;  x✝ : ω ∈ Ω
    --> ⊢ (↑(k n).factorial)⁻¹ * ∏ i ∈ range (k n), f ω = f ω ^ k n / ↑(k n).factorial
    rw [prod_const, card_range, inv_mul_eq_div]

#pace
theorem IsCone.exp (h : IsCone Ω C) (hf : C f) : C fun ω => Real.exp (f ω) :=
  h.series hf id fun x => Real.exp_eq_exp_ℝ ▸ NormedSpace.expSeries_div_hasSum_exp x

#pace
theorem IsCone.sinh (h : IsCone Ω C) (hf : C f) : C fun ω => Real.sinh (f ω) := h.series hf _ Real.hasSum_sinh

#pace
theorem PairOK.symm (h : PairOK C f g) : PairOK C g f := ⟨by simpa only [add_comm] using h.1, h.2.2, h.2.1⟩

#pace
theorem PairOK.exp (h : IsCone Ω C) (a : PairOK C f g) (b : PairOK C f' g') {J : ℝ} (hJ : 0 ≤ J) :
    C fun ω => Real.exp (J * (f ω * f' ω + g ω * g' ω)) :=
  h.congr (h.smul (Real.exp (-2 * J)) (h.exp (h.smul (J / 4) (h.add (h.smul 2 (h.mul a.1 b.1))
    (h.add (h.mul a.2.1 b.2.1) (h.mul a.2.2 b.2.2))) (by positivity)) ) (Real.exp_nonneg _)) fun ω _ => by
    --> ⊢ Real.exp (-2 * J) * Real.exp (J / 4 * (2 * ((f ω + g ω) * (f' ω + g' ω)) + ((2 + (f ω - g ω)) * (2 + (f' ω - g' ω)) + (2 + (g ω - f ω)) * (2 + (g' ω - f' ω))))) = Real.exp (J * (f ω * f' ω + g ω * g' ω))
    rw [← Real.exp_add]; congr 1; /-> ⊢ -2 * J + J / 4 * … = J * (f ω * f' ω + g ω * g' ω) -/ ring

#pace
theorem IsProd.gks {c : α → β → ℝ × ℝ} {D} (h : IsProd Ω c D) (h1 : ∀ b x, D b x → |x.1| = 1 ∧ |x.2| = 1)
    (h2 : ∀ b, (∀ x, D b x → x.1 = 1 ∨ x.2 = 1) ∨ ∀ x, D b x → D b (-x.2, -x.1)) :
    ∃ C, IsCone Ω C ∧ ∀ b, PairOK C (fun ω => (c ω b).1) fun ω => (c ω b).2 := by
  have hb (b x) (hx : D b x) := And.intro (abs_le.1 (h1 b x hx).1.le) (abs_le.1 (h1 b x hx).2.le)
  --> hb : ∀ (b : β) (x : ℝ × ℝ), D b x → (-1 ≤ x.1 ∧ x.1 ≤ 1) ∧ -1 ≤ x.2 ∧ x.2 ≤ 1
  obtain ⟨C, hC, hg⟩ := h.cone ![fun x => x.1 + x.2, fun x => |2 + (x.1 - x.2)|, fun x => |2 + (x.2 - x.1)|] fun b n => by
    --> b : β;  n : Fin (Nat.succ 0).succ.succ → ℕ
    --> ⊢ Loc (D b) fun x => ∏ k, ![fun x => x.1 + x.2, fun x => |2 + (x.1 - x.2)|, fun x => |2 + (x.2 - x.1)|] k x ^ n k
    simp only [Fin.prod_univ_three, Matrix.cons_val]
    --> ⊢ Loc (D b) fun x => (x.1 + x.2) ^ n 0 * |2 + (x.1 - x.2)| ^ n 1 * |2 + (x.2 - x.1)| ^ n 2
    rcases Nat.even_or_odd (n 0) with hn | hn
    --> hn : Even (n 0)
    · exact .inl fun x _ => by have := hn.pow_nonneg (x.1 + x.2); /-> x : ℝ × ℝ;  x✝ : D b x;  this : 0 ≤ (x.1 + x.2) ^ n 0  ⊢ 0 ≤ (fun x => (x.1 + x.2) ^ n 0 * |2 + (x.1 - x.2)| ^ n 1 * |2 + (x.2 - x.1)| ^ n 2) x -/ positivity
    --> hn : Odd (n 0)
    rcases h2 b with h2 | h2
    --> h2 : ∀ (x : ℝ × ℝ), D b x → x.1 = 1 ∨ x.2 = 1
    · refine .inl fun x hx => ?_
      --> x : ℝ × ℝ;  hx : D b x
      --> ⊢ 0 ≤ (fun x => (x.1 + x.2) ^ n 0 * |2 + (x.1 - x.2)| ^ n 1 * |2 + (x.2 - x.1)| ^ n 2) x
      have : 0 ≤ x.1 + x.2 := by have := hb b x hx; /-> this : (-1 ≤ x.1 ∧ x.1 ≤ 1) ∧ -1 ≤ x.2 ∧ x.2 ≤ 1 -/ rcases h2 x hx with e | e <;> linarith [this.1.1, this.2.1]
      positivity
    --> h2 : ∀ (x : ℝ × ℝ), D b x → D b (-x.2, -x.1)
    · exact .inr ⟨fun x => (-x.2, -x.1), by simp, fun x hx => ⟨h2 x hx, by
        --> x : ℝ × ℝ;  hx : D b x
        --> ⊢ (fun x => …) ((fun x => (-x.2, -x.1)) x) = -(fun x => (x.1 + x.2) ^ n 0 * |2 + (x.1 - x.2)| ^ n 1 * |2 + (x.2 - x.1)| ^ n 2) x
        simp only [neg_sub_neg, ← neg_add_rev, hn.neg_pow, neg_mul]⟩⟩
  --> C : (α → ℝ) → Prop;  hC : IsCone Ω C
  --> hg : ∀ (i : β × Fin (Nat.succ 0).succ.succ), C fun ω => ![fun x => x.1 + x.2, fun x => |2 + (x.1 - x.2)|, fun x => |2 + (x.2 - x.1)|] i.2 (c ω i.1)
  refine ⟨C, hC, fun b => ⟨hg (b, 0), hC.congr (hg (b, 1)) fun ω hω => abs_of_nonneg ?_,
    hC.congr (hg (b, 2)) fun ω hω => abs_of_nonneg ?_⟩⟩ <;>
  · obtain ⟨⟨_, _⟩, _, _⟩ := hb b _ (h.mem ω hω b)
    linarith

#pace
theorem dom.neg {p : Prop} {g x : ℝ} (h : dom p g x) (hp : p) : dom p g (-x) :=
  h.elim (fun e => .inr ⟨hp, e ▸ rfl⟩) fun e => .inl (e.2 ▸ neg_neg g)

#pace
theorem dom.abs {p : Prop} {g x : ℝ} (h : dom p g x) : |x| = |g| := abs_eq_abs.2 (h.imp_right And.right)

#pace
theorem dom.eq {p : Prop} {g x : ℝ} (h : dom p g x) (hp : ¬p) : x = g := h.resolve_right fun e => hp e.1

#pace
theorem ss_swap (x : ℝ × ℝ) : ss x.swap = ss x := congrArg (· / 2) (add_comm _ _)
#pace
theorem tt_swap (x : ℝ × ℝ) : tt x.swap = -tt x := by simp only [tt, Prod.swap]; /-> ⊢ (x.2 - x.1) / 2 = -((x.1 - x.2) / 2) -/ ring
#pace
theorem ss_neg (x : ℝ × ℝ) : ss (-x) = -ss x := by simp only [ss, Prod.fst_neg, Prod.snd_neg]; /-> ⊢ (-x.1 + -x.2) / 2 = -((x.1 + x.2) / 2) -/ ring
#pace
theorem tt_neg (x : ℝ × ℝ) : tt (-x) = -tt x := by simp only [tt, Prod.fst_neg, Prod.snd_neg]; /-> ⊢ (-x.1 - -x.2) / 2 = -((x.1 - x.2) / 2) -/ ring

#pace
theorem rot.cases {p : Prop} {x : ℝ × ℝ} (h : rot p x) : ss x ^ 2 = 1 - tt x ^ 2 ∧
    (tt x = 0 ∨ tt x = 1 ∨ tt x = -1) ∧ (tt x = -1 → x.1 = -1) ∧ (tt x = 1 → x.2 = -1) := by
  rcases h with ⟨a | ⟨-, a⟩, b | ⟨-, b⟩⟩ <;> norm_num [ss, tt, a, b]

#pace
theorem rot.pinned {p : Prop} {x : ℝ × ℝ} (h : rot p x) (hp : ¬p) : ss x = 1 ∧ tt x = 0 := by
  norm_num [ss, tt, h.1.eq hp, h.2.eq hp]

#pace
theorem loc_rot {p q : Prop} (h : p → q) (a b c d : ℕ) : Loc (fun x : (ℝ × ℝ) × ℝ × ℝ => rot p x.1 ∧ rot q x.2)
    fun x => (ss x.1 + ss x.2) ^ a * (ss x.1 - ss x.2) ^ b * (tt x.2 + tt x.1) ^ c * (tt x.2 - tt x.1) ^ d := by
  have odd {m n : ℕ} (h : ¬(m + n) % 2 = 0) (x y : ℝ) : (-x) ^ m * (-y) ^ n = -(x ^ m * y ^ n) := by
    rw [neg_pow x, neg_pow y, mul_mul_mul_comm, ← pow_add, (Nat.odd_iff.2 (by omega)).neg_one_pow, neg_one_mul]
  by_cases h1 : q ∧ ¬(c + d) % 2 = 0
  --> h1 : q ∧ ¬(c + d) % 2 = 0
  · refine .inr ⟨fun x => (x.1.swap, x.2.swap), fun _ => rfl, fun x hx => ⟨⟨hx.1.symm, hx.2.symm⟩, ?_⟩⟩
    --> x : (ℝ × ℝ) × ℝ × ℝ;  hx : (fun x => rot p x.1 ∧ rot q x.2) x
    --> ⊢ (fun x => …) ((fun x => (x.1.swap, x.2.swap)) x) = -(fun x => (ss x.1 + ss x.2) ^ a * (ss x.1 - ss x.2) ^ b * (tt x.2 + tt x.1) ^ c * (tt x.2 - tt x.1) ^ d) x
    simp only [ss_swap, tt_swap, ← neg_add, ← neg_sub', mul_assoc, odd h1.2, mul_neg]
  --> h1 : ¬(q ∧ ¬(c + d) % 2 = 0)
  by_cases hp : p
  swap
  --> hp : ¬p
  · refine .inl fun x hx => ?_
    --> x : (ℝ × ℝ) × ℝ × ℝ;  hx : (fun x => rot p x.1 ∧ rot q x.2) x
    --> ⊢ 0 ≤ (fun x => (ss x.1 + ss x.2) ^ a * (ss x.1 - ss x.2) ^ b * (tt x.2 + tt x.1) ^ c * (tt x.2 - tt x.1) ^ d) x
    have := abs_le.1 (sq_le_one_iff_abs_le_one _ |>.1 (hx.2.cases.1.trans_le (sub_le_self _ (sq_nonneg _))))
    --> this : -1 ≤ ss x.2 ∧ ss x.2 ≤ 1
    simp only [hx.1.pinned hp, add_zero, sub_zero, mul_assoc, ← pow_add]
    --> ⊢ 0 ≤ (1 + ss x.2) ^ a * ((1 - ss x.2) ^ b * tt x.2 ^ (c + d))
    refine mul_nonneg (pow_nonneg (by linarith) _) (mul_nonneg (pow_nonneg (by linarith) _) ?_)
    --> ⊢ 0 ≤ tt x.2 ^ (c + d)
    by_cases hq : q
    --> hq : q
    · exact (Nat.even_iff.2 (not_and_not_right.1 h1 hq)).pow_nonneg _
    --> hq : ¬q
    · exact pow_nonneg (hx.2.pinned hq).2.ge _
  --> hp : p
  have h1 := not_and_not_right.1 h1 (h hp)
  --> h1 : (c + d) % 2 = 0
  by_cases h2 : ¬(a + b) % 2 = 0
  --> h2 : ¬(a + b) % 2 = 0
  · refine .inr ⟨fun x => (-x.1.swap, -x.2.swap), by simp, fun x hx =>
      ⟨⟨⟨hx.1.2.neg hp, hx.1.1.neg hp⟩, hx.2.2.neg (h hp), hx.2.1.neg (h hp)⟩, ?_⟩⟩
    --> x : (ℝ × ℝ) × ℝ × ℝ;  hx : (fun x => rot p x.1 ∧ rot q x.2) x
    --> ⊢ (fun x => …) ((fun x => (-x.1.swap, -x.2.swap)) x) = -(fun x => (ss x.1 + ss x.2) ^ a * (ss x.1 - ss x.2) ^ b * (tt x.2 + tt x.1) ^ c * (tt x.2 - tt x.1) ^ d) x
    simp only [ss_neg, tt_neg, ss_swap, tt_swap, neg_neg, ← neg_add, ← neg_sub', odd h2, neg_mul]
  --> h2 : ¬¬(a + b) % 2 = 0
  by_cases h3 : ¬(b + d) % 2 = 0
  --> h3 : ¬(b + d) % 2 = 0
  · refine .inr ⟨fun x => (x.2, x.1), fun _ => rfl, fun x hx => ⟨by simpa only [hp, h hp] using hx.symm, ?_⟩⟩
    --> x : (ℝ × ℝ) × ℝ × ℝ;  hx : (fun x => rot p x.1 ∧ rot q x.2) x
    --> ⊢ (fun x => …) ((fun x => (x.2, x.1)) x) = -(fun x => (ss x.1 + ss x.2) ^ a * (ss x.1 - ss x.2) ^ b * (tt x.2 + tt x.1) ^ c * (tt x.2 - tt x.1) ^ d) x
    have := odd h3 (ss x.1 - ss x.2) (tt x.2 - tt x.1)
    --> this : (-(ss x.1 - ss x.2)) ^ b * (-(tt x.2 - tt x.1)) ^ d = -((ss x.1 - ss x.2) ^ b * (tt x.2 - tt x.1) ^ d)
    rw [neg_sub, neg_sub] at this
    --> this : (ss x.2 - ss x.1) ^ b * (tt x.1 - tt x.2) ^ d = -((ss x.1 - ss x.2) ^ b * (tt x.2 - tt x.1) ^ d)
    linear_combination (ss x.1 + ss x.2) ^ a * (tt x.2 + tt x.1) ^ c * this
  --> h3 : ¬¬(b + d) % 2 = 0
  refine .inl fun x hx => ?_
  --> x : (ℝ × ℝ) × ℝ × ℝ;  hx : (fun x => rot p x.1 ∧ rot q x.2) x
  --> ⊢ 0 ≤ (fun x => (ss x.1 + ss x.2) ^ a * (ss x.1 - ss x.2) ^ b * (tt x.2 + tt x.1) ^ c * (tt x.2 - tt x.1) ^ d) x
  have e (y : ℝ) (n : ℕ) (h : n % 2 = a % 2) : y ^ n = (y ^ (n / 2)) ^ 2 * y ^ (a % 2) := by
    rw [← pow_mul', ← pow_add, ← h, Nat.div_add_mod]
  have : 0 ≤ (ss x.1 + ss x.2) * (ss x.1 - ss x.2) * (tt x.2 + tt x.1) * (tt x.2 - tt x.1) := by
    rw [mul_assoc, ← sq_sub_sq, ← sq_sub_sq, hx.1.cases.1, hx.2.cases.1, sub_sub_sub_cancel_left]
    --> ⊢ 0 ≤ (tt x.2 ^ 2 - tt x.1 ^ 2) * (tt x.2 ^ 2 - tt x.1 ^ 2)
    exact mul_self_nonneg _
  dsimp only
  --> ⊢ 0 ≤ (ss x.1 + ss x.2) ^ a * (ss x.1 - ss x.2) ^ b * (tt x.2 + tt x.1) ^ c * (tt x.2 - tt x.1) ^ d
  generalize ss x.1 + ss x.2 = A, ss x.1 - ss x.2 = B, tt x.2 + tt x.1 = C, tt x.2 - tt x.1 = D at *
  --> A B C D : ℝ;  this : 0 ≤ A * B * C * D  ⊢ 0 ≤ A ^ a * B ^ b * C ^ c * D ^ d
  rw [e A a rfl, e B b (by omega), e C c (by omega), e D d (by omega)]
  --> ⊢ 0 ≤ (A ^ (a / 2)) ^ 2 * A ^ (a % 2) * ((B ^ (b / 2)) ^ 2 * B ^ (a % 2)) * ((C ^ (c / 2)) ^ 2 * C ^ (a % 2)) * ((D ^ (d / 2)) ^ 2 * D ^ (a % 2))
  exact (mul_nonneg (sq_nonneg (A ^ (a / 2) * B ^ (b / 2) * C ^ (c / 2) * D ^ (d / 2)))
    (pow_nonneg this (a % 2))).trans_eq (by ring)

#pace
theorem Above.const (h : IsCone Ω C) {a : ℝ} (ha : 0 ≤ a) : Above C (fun _ => a) fun _ => a :=
  ⟨h.const (add_nonneg ha ha), h.const (sub_self a).ge⟩

#pace
theorem Above.add (h : IsCone Ω C) (a : Above C f g) (b : Above C f' g') :
    Above C (fun ω => f ω + f' ω) fun ω => g ω + g' ω :=
  ⟨h.congr (h.add a.1 b.1) fun _ _ => by ring, h.congr (h.add a.2 b.2) fun _ _ => by ring⟩

#pace
theorem Above.mul (h : IsCone Ω C) (a : Above C f g) (b : Above C f' g') :
    Above C (fun ω => f ω * f' ω) fun ω => g ω * g' ω :=
  ⟨h.congr (h.smul (1 / 2) (h.add (h.mul a.1 b.1) (h.mul a.2 b.2))) fun _ _ => by ring,
    h.congr (h.smul (1 / 2) (h.add (h.mul a.1 b.2) (h.mul a.2 b.1))) fun _ _ => by ring⟩

#pace
/-- Ellis-Monroe. -/
theorem IsRotor.mono {Ω' : Finset α} {c : α → β → ℝ × ℝ} {R w} {F F' : β → Prop} (hw : IsRotor Ω' c R w) (hΩ : Ω ⊆ Ω')
    (h : IsProd Ω c fun b => rot (F b)) (h' : IsProd Ω' c fun b => rot (F' b)) (hF : ∀ b, F b → F' b) :
    (∀ u v, (∑ ω ∈ Ω, w ω * (tt (c ω u) * tt (c ω v))) * ∑ ω ∈ Ω', w ω ≤
      (∑ ω ∈ Ω, w ω) * ∑ ω ∈ Ω', w ω * (tt (c ω u) * tt (c ω v))) ∧
    ∀ s : Finset β, (∑ ω ∈ Ω, w ω) * ∑ ω ∈ Ω', w ω * ∏ b ∈ s, both (c ω b) ≤
      (∑ ω ∈ Ω, w ω * ∏ b ∈ s, both (c ω b)) * ∑ ω ∈ Ω', w ω := by
  obtain ⟨C, hC, hg⟩ := (h.pair h').cone
    ![fun x => ss x.1 + ss x.2, fun x => ss x.1 - ss x.2, fun x => tt x.2 + tt x.1, fun x => tt x.2 - tt x.1] fun b n => by
    --> b : β;  n : Fin (Nat.succ 0).succ.succ.succ → ℕ
    --> ⊢ Loc (fun x => rot (F b) x.1 ∧ rot (F' b) x.2) fun x => ∏ k, ![fun x => ss x.1 + ss x.2, fun x => ss x.1 - ss x.2, fun x => tt x.2 + tt x.1, fun x => tt x.2 - tt x.1] k x ^ n k
    simp only [Fin.prod_univ_four, Matrix.cons_val]
    --> ⊢ Loc … fun x => (ss x.1 + ss x.2) ^ n 0 * (ss x.1 - ss x.2) ^ n 1 * (tt x.2 + tt x.1) ^ n 2 * (tt x.2 - tt x.1) ^ n 3
    exact loc_rot (hF b) _ _ _ _
  --> C : (α × α → ℝ) → Prop;  hC : IsCone (Ω ×ˢ Ω') C
  --> hg : ∀ (i : β × Fin (Nat.succ 0).succ.succ.succ), C fun ω => ![fun x => ss x.1 + ss x.2, fun x => ss x.1 - ss x.2, fun x => tt x.2 + tt x.1, fun x => tt x.2 - tt x.1] i.2 (c ω.1 i.1, c ω.2 i.1)
  have hs (b) : Above C (fun ω => ss (c ω.1 b)) fun ω => ss (c ω.2 b) := ⟨hg (b, 0), hg (b, 1)⟩
  have ht (b) : Above C (fun ω => tt (c ω.2 b)) fun ω => tt (c ω.1 b) := ⟨hg (b, 2), hg (b, 3)⟩
  obtain ⟨E, π, P, Q, K, hE, hw⟩ := hw
  --> E : Finset (St × St);  π : St → β;  P Q : St × St → ℝ;  K : ℝ
  --> hE : ∀ e ∈ E, 0 ≤ P e ∧ 0 ≤ Q e ∧ R (π e.1) (π e.2) ∧ R (π e.2) (π e.1)
  --> hw : ∀ ω ∈ Ω', w ω = Real.exp (K + ∑ e ∈ E, (P e * (ss (c ω (π e.1)) * ss (c ω (π e.2))) + Q e * (tt (c ω (π e.1)) * tt (c ω (π e.2)))))
  have hW : C fun ω => w ω.1 * w ω.2 := by
    refine hC.congr (hC.smul (Real.exp (K + K)) (hC.exp (hC.sum fun e he => hC.add
      (hC.smul _ ((hs (π e.1)).mul hC (hs (π e.2))).1 (hE e he).1)
      (hC.smul _ ((ht (π e.1)).mul hC (ht (π e.2))).1 (hE e he).2.1))) (Real.exp_nonneg _)) fun ω hω => ?_
    --> ω : α × α;  hω : ω ∈ Ω ×ˢ Ω'
    --> ⊢ Real.exp (K + K) * Real.exp (∑ i ∈ E, (P i * ((fun ω => ss (c ω.1 (π i.1)) * ss (c ω.1 (π i.2))) ω + (fun ω => ss (c ω.2 (π i.1)) * ss (c ω.2 (π i.2))) ω) + Q i * ((fun ω => tt (c ω.2 (π i.1)) * tt (c ω.2 (π i.2))) ω + (fun ω => tt (c ω.1 (π i.1)) * tt (c ω.1 (π i.2))) ω))) = w ω.1 * w ω.2
    rw [hw _ (hΩ (mem_product.1 hω).1), hw _ (mem_product.1 hω).2, ← Real.exp_add, ← Real.exp_add,
      add_add_add_comm, ← sum_add_distrib]
    --> ⊢ Real.exp (K + K + ∑ i ∈ E, …) = Real.exp (K + K + ∑ x ∈ E, (P x * (ss (c ω.1 (π x.1)) * ss (c ω.1 (π x.2))) + Q x * (tt (c ω.1 (π x.1)) * tt (c ω.1 (π x.2))) + (P x * (ss (c ω.2 (π x.1)) * ss (c ω.2 (π x.2))) + Q x * (tt (c ω.2 (π x.1)) * tt (c ω.2 (π x.2))))))
    exact congrArg _ (congrArg _ (sum_congr rfl fun _ _ => by ring))
  simp only [sum_mul_sum, ← sum_product', ← sub_nonneg (b := ∑ _ ∈ _, _), ← sum_sub_distrib]
  --> ⊢ (∀ (u v : β), 0 ≤ ∑ x ∈ Ω ×ˢ Ω', (w x.1 * (w x.2 * (tt (c x.2 u) * tt (c x.2 v))) - w x.1 * (tt (c x.1 u) * tt (c x.1 v)) * w x.2)) ∧ ∀ (s : Finset β), 0 ≤ ∑ x ∈ Ω ×ˢ Ω', ((w x.1 * ∏ b ∈ s, both (c x.1 b)) * w x.2 - w x.1 * (w x.2 * ∏ b ∈ s, both (c x.2 b)))
  refine ⟨fun u v => hC.nonneg (hC.congr (hC.mul hW ((ht u).mul hC (ht v)).2) fun _ _ => by ring), fun s => ?_⟩
  --> s : Finset β
  have : Above C (fun ω => ∏ b ∈ s, both (c ω.1 b)) fun ω => ∏ b ∈ s, both (c ω.2 b) := by
    induction s using Finset.cons_induction with
    --> ⊢ Above C (fun ω => ∏ b ∈ ∅, both (c ω.1 b)) fun ω => ∏ b ∈ ∅, both (c ω.2 b)
    | empty => exact .const hC zero_le_one
    | cons b s hb ih =>
      --> b : β;  hb : b ∉ s;  ih : Above C (fun ω => ∏ b ∈ s, both (c ω.1 b)) fun ω => ∏ b ∈ s, both (c ω.2 b)
      --> ⊢ Above C (fun ω => ∏ b ∈ cons b s hb, both (c ω.1 b)) fun ω => ∏ b ∈ cons b s hb, both (c ω.2 b)
      simp only [prod_cons]
      --> ⊢ Above C (fun ω => both (c ω.1 b) * ∏ b ∈ s, both (c ω.1 b)) fun ω => both (c ω.2 b) * ∏ b ∈ s, both (c ω.2 b)
      exact ((Above.const hC (by norm_num)).mul hC (((hs b).mul hC (hs b)).add hC (hs b))).mul hC ih
  exact hC.nonneg (hC.congr (hC.mul hW this.2) fun _ _ => by ring)

#pace
/-- Edwards-Sokal. -/
theorem IsRotor.le_link {c : α → β → ℝ × ℝ} {R w} {F : β → Prop} (hw : IsRotor Ω c R w)
    (h : IsProd Ω c fun b => rot (F b)) (u v : β) : ∑ ω ∈ Ω, w ω * (tt (c ω u) * tt (c ω v)) ≤
      ∑ ω ∈ Ω, w ω * (ind (Link R (c ω) (-1) u v) + ind (Link R (c ω) 1 u v)) := by
  classical
  obtain ⟨E, π, P, Q, K, hE, hw⟩ := hw
  --> E : Finset (St × St);  π : St → β;  P Q : St × St → ℝ;  K : ℝ
  --> hE : ∀ e ∈ E, 0 ≤ P e ∧ 0 ≤ Q e ∧ R (π e.1) (π e.2) ∧ R (π e.2) (π e.1)
  --> hw : ∀ ω ∈ Ω, w ω = Real.exp (K + ∑ e ∈ E, (P e * (ss (c ω (π e.1)) * ss (c ω (π e.2))) + Q e * (tt (c ω (π e.1)) * tt (c ω (π e.2)))))
  let T (σ : β → ℝ × ℝ) (e : St × St) := tt (σ (π e.1)) * tt (σ (π e.2))
  let W (O : Finset (St × St)) (σ : β → ℝ × ℝ) := Real.exp (K + ∑ e ∈ E, P e * (ss (σ (π e.1)) * ss (σ (π e.2)))) *
    ((∏ e ∈ O, (Real.exp (Q e * T σ e) - Real.exp (Q e * -|T σ e|))) * ∏ e ∈ E \ O, Real.exp (Q e * -|T σ e|))
  have e (f : α → ℝ) : ∑ ω ∈ Ω, w ω * f ω = ∑ O ∈ E.powerset, ∑ ω ∈ Ω, W O (c ω) * f ω := by
    rw [sum_comm]
    --> ⊢ ∑ ω ∈ Ω, w ω * f ω = ∑ y ∈ Ω, ∑ x ∈ E.powerset, W x (c y) * f y
    refine sum_congr rfl fun ω hω => ?_
    --> ω : α;  hω : ω ∈ Ω  ⊢ w ω * f ω = ∑ x ∈ E.powerset, W x (c ω) * f ω
    simp only [W, T, ← sum_mul, ← mul_sum, ← prod_add]
    --> ⊢ w ω * f ω = (Real.exp (K + ∑ e ∈ E, P e * (ss (c ω (π e.1)) * ss (c ω (π e.2)))) * ∏ i ∈ E, (Real.exp (Q i * (tt (c ω (π i.1)) * tt (c ω (π i.2)))) - Real.exp (Q i * -|tt (c ω (π i.1)) * tt (c ω (π i.2))|) + Real.exp (Q i * -|tt (c ω (π i.1)) * tt (c ω (π i.2))|))) * f ω
    simp only [hw ω hω, sub_add_cancel, ← Real.exp_sum, ← Real.exp_add, sum_add_distrib, add_assoc]
  rw [e, e]
  --> ⊢ ∑ O ∈ E.powerset, ∑ ω ∈ Ω, W O (c ω) * (tt (c ω u) * tt (c ω v)) ≤ ∑ O ∈ E.powerset, ∑ ω ∈ Ω, W O (c ω) * …
  refine sum_le_sum fun O hO => ?_
  --> O : Finset (St × St);  hO : O ∈ E.powerset
  --> ⊢ ∑ ω ∈ Ω, W O (c ω) * (tt (c ω u) * tt (c ω v)) ≤ ∑ ω ∈ Ω, W O (c ω) * (ind (Link R (c ω) (-1) u v) + ind (Link R (c ω) 1 u v))
  have hE (e) (he : e ∈ O) := hE e (mem_powerset.1 hO he)
  --> hE : ∀ e ∈ O, 0 ≤ P e ∧ 0 ≤ Q e ∧ R (π e.1) (π e.2) ∧ R (π e.2) (π e.1)
  have hW (σ) : 0 ≤ W O σ := mul_nonneg (Real.exp_nonneg _) (mul_nonneg (prod_nonneg fun e he => sub_nonneg.2
    (Real.exp_le_exp.2 (mul_le_mul_of_nonneg_left (neg_abs_le _) (hE e he).2.1))) (prod_nonneg fun _ _ => Real.exp_nonneg _))
  have h0 (p q) : 0 ≤ ind p + ind q := add_nonneg (ind_nonneg p) (ind_nonneg q)
  let L := Relation.ReflTransGen (fun a b => ∃ e ∈ O, (π e.1 = a ∧ π e.2 = b) ∨ (π e.2 = a ∧ π e.1 = b)) u
  by_cases hv : L v
  --> hv : L v
  · refine sum_le_sum fun ω hω => ?_
    --> ω : α;  hω : ω ∈ Ω
    --> ⊢ W O (c ω) * (tt (c ω u) * tt (c ω v)) ≤ W O (c ω) * (ind (Link R (c ω) (-1) u v) + ind (Link R (c ω) 1 u v))
    by_cases h1 : ∃ e ∈ O, T (c ω) e ≤ 0
    --> h1 : ∃ e ∈ O, T (c ω) e ≤ 0
    · obtain ⟨e, he, h1⟩ := h1
      --> e : St × St;  he : e ∈ O;  h1 : T (c ω) e ≤ 0
      simp only [W]
      --> ⊢ Real.exp (K + ∑ e ∈ E, P e * (ss (c ω (π e.1)) * ss (c ω (π e.2)))) * ((∏ e ∈ O, (Real.exp (Q e * T (c ω) e) - Real.exp (Q e * -|T (c ω) e|))) * ∏ e ∈ E \ O, Real.exp (Q e * -|T (c ω) e|)) * (tt (c ω u) * tt (c ω v)) ≤ Real.exp (K + ∑ e ∈ E, P e * (ss (c ω (π e.1)) * ss (c ω (π e.2)))) * ((∏ e ∈ O, (Real.exp (Q e * T (c ω) e) - Real.exp (Q e * -|T (c ω) e|))) * ∏ e ∈ E \ O, Real.exp (Q e * -|T (c ω) e|)) * …
      rw [prod_eq_zero he (by rw [abs_of_nonpos h1, neg_neg, sub_self]), zero_mul, mul_zero, zero_mul, zero_mul]
    --> h1 : ¬∃ e ∈ O, T (c ω) e ≤ 0
    have ht (b) := (h.mem ω hω b).cases.2.1
    --> ht : ∀ (b : β), tt (c ω b) = 0 ∨ tt (c ω b) = 1 ∨ tt (c ω b) = -1
    have h2 (e) (he : e ∈ O) : tt (c ω (π e.1)) = tt (c ω (π e.2)) := by
      by_contra h2
      --> h2 : ¬tt (c ω (π e.1)) = tt (c ω (π e.2))  ⊢ False
      refine h1 ⟨e, he, ?_⟩
      --> ⊢ T (c ω) e ≤ 0
      revert h2
      --> ⊢ ¬tt (c ω (π e.1)) = tt (c ω (π e.2)) → T (c ω) e ≤ 0
      rcases ht (π e.1) with a | a | a <;> rcases ht (π e.2) with b | b | b <;> simp [T, a, b]
    obtain ⟨h3, h4⟩ : tt (c ω v) = tt (c ω u) ∧ Link R (c ω) (tt (c ω u)) u v := by
      induction hv with
      --> ⊢ tt (c ω u) = tt (c ω u) ∧ Link R (c ω) (tt (c ω u)) u u
      | refl => exact ⟨rfl, rfl, .refl⟩
      | tail _ h3 ih =>
        --> a✝ : Relation.ReflTransGen (fun a b => ∃ e ∈ O, π e.1 = a ∧ π e.2 = b ∨ π e.2 = a ∧ π e.1 = b) u b✝
        --> h3 : ∃ e ∈ O, π e.1 = b✝ ∧ π e.2 = c✝ ∨ π e.2 = b✝ ∧ π e.1 = c✝
        --> ih : tt (c ω b✝) = tt (c ω u) ∧ Link R (c ω) (tt (c ω u)) u b✝
        --> ⊢ tt (c ω c✝) = tt (c ω u) ∧ Link R (c ω) (tt (c ω u)) u c✝
        obtain ⟨e, he, ⟨rfl, rfl⟩ | ⟨rfl, rfl⟩⟩ := h3
        --> e : St × St;  he : e ∈ O
        --> a✝ : Relation.ReflTransGen (fun a b => ∃ e ∈ O, π e.1 = a ∧ π e.2 = b ∨ π e.2 = a ∧ π e.1 = b) u (π e.1)
        --> ih : tt (c ω (π e.1)) = tt (c ω u) ∧ Link R (c ω) (tt (c ω u)) u (π e.1)
        --> ⊢ tt (c ω (π e.2)) = tt (c ω u) ∧ Link R (c ω) (tt (c ω u)) u (π e.2)
        · exact ⟨h2 e he ▸ ih.1, rfl, ih.2.2.tail ⟨(hE e he).2.2.1, h2 e he ▸ ih.1⟩⟩
        --> e : St × St;  he : e ∈ O
        --> a✝ : Relation.ReflTransGen (fun a b => ∃ e ∈ O, π e.1 = a ∧ π e.2 = b ∨ π e.2 = a ∧ π e.1 = b) u (π e.2)
        --> ih : tt (c ω (π e.2)) = tt (c ω u) ∧ Link R (c ω) (tt (c ω u)) u (π e.2)
        --> ⊢ tt (c ω (π e.1)) = tt (c ω u) ∧ Link R (c ω) (tt (c ω u)) u (π e.1)
        · exact ⟨h2 e he ▸ ih.1, rfl, ih.2.2.tail ⟨(hE e he).2.2.2, h2 e he ▸ ih.1⟩⟩
    refine mul_le_mul_of_nonneg_left ?_ (hW _)
    --> ⊢ tt (c ω u) * tt (c ω v) ≤ ind (Link R (c ω) (-1) u v) + ind (Link R (c ω) 1 u v)
    rw [h3]
    --> ⊢ tt (c ω u) * tt (c ω u) ≤ ind (Link R (c ω) (-1) u v) + ind (Link R (c ω) 1 u v)
    rcases ht u with a | a | a <;> rw [a] at h4 ⊢ <;> simp [h0, ind_pos h4, ind_nonneg]
  --> hv : ¬L v
  refine (h.sum_eq_zero L Prod.swap Prod.swap_swap (fun _ _ _ => And.symm)
    (fun σ => W O σ * (tt (σ u) * tt (σ v))) fun σ => ?_).trans_le (sum_nonneg fun _ _ => mul_nonneg (hW _) (h0 _ _))
  --> σ : β → ℝ × ℝ
  --> ⊢ (W O fun b => if L b then (σ b).swap else σ b) * (tt ((fun b => if L b then (σ b).swap else σ b) u) * tt ((fun b => if L b then (σ b).swap else σ b) v)) = -(W O σ * (tt (σ u) * tt (σ v)))
  beta_reduce
  --> ⊢ … * (tt (if L u then (σ u).swap else σ u) * tt (if L v then (σ v).swap else σ v)) = -(W O σ * (tt (σ u) * tt (σ v)))
  rw [if_pos (show L u from .refl), if_neg hv, tt_swap, neg_mul, mul_neg]
  --> ⊢ -((W O fun b => if L b then (σ b).swap else σ b) * (tt (σ u) * tt (σ v))) = -(W O σ * (tt (σ u) * tt (σ v)))
  simp only [W]
  refine congrArg (fun x => -(x * _)) (congrArg₂ _ ?_ (congrArg₂ _ (prod_congr rfl fun e he => ?_) ?_))
  --> ⊢ Real.exp (K + ∑ x ∈ E, P x * (ss (if L (π x.1) then (σ (π x.1)).swap else σ (π x.1)) * ss (if L (π x.2) then (σ (π x.2)).swap else σ (π x.2)))) = Real.exp (K + ∑ e ∈ E, P e * (ss (σ (π e.1)) * ss (σ (π e.2))))
  · simp only [apply_ite ss, ss_swap, ite_self]
  --> e : St × St;  he : e ∈ O
  --> ⊢ Real.exp (Q e * T (fun b => if L b then (σ b).swap else σ b) e) - Real.exp (Q e * -|T (fun b => if L b then (σ b).swap else σ b) e|) = Real.exp (Q e * T σ e) - Real.exp (Q e * -|T σ e|)
  · have : L (π e.1) ↔ L (π e.2) := ⟨(·.tail ⟨e, he, .inl ⟨rfl, rfl⟩⟩), (·.tail ⟨e, he, .inr ⟨rfl, rfl⟩⟩)⟩
    by_cases h1 : L (π e.2) <;> simp only [T, this, h1, if_true, if_false, tt_swap, neg_mul_neg]
  --> ⊢ ∏ e ∈ E \ O, Real.exp (Q e * -|T (fun b => if L b then (σ b).swap else σ b) e|) = ∏ e ∈ E \ O, Real.exp (Q e * -|T σ e|)
  · simp only [T, abs_mul, apply_ite tt, apply_ite abs, tt_swap, abs_neg, ite_self]

end

end Ising.Cor

end

section -- Ising.Spin


/-! Owner: helper1. The weight in terms of spins, and the Ginibre, FKG and van Beijeren inequalities. -/
namespace Ising.Cor
open Finset

section
variable {pm : Bool} {Λ S T : Finset St} {g : St → ℝ} {v w : St}

#pace
theorem abs_gs (pm : Bool) (v : St) : |gs pm v| = 1 := by unfold gs; /-> ⊢ |if pm = true ∧ v.2 < 0 then -1 else 1| = 1 -/ split_ifs <;> simp

#pace
theorem gs_false (v : St) : gs false v = 1 := by simp [gs]

#pace
theorem sp_eq (g : St → ℝ) (S : Finset St) (v : St) : sp g S v = g v * eta S v := by simp [eta, sp]

#pace
theorem eta_eq (S : Finset St) (v : St) : eta S v = 1 - 2 * ind (v ∈ S) := by
  by_cases h : v ∈ S <;> norm_num [eta, sp, ind, h]

#pace
theorem sp_gs (pm : Bool) (S : Finset St) (v : St) : sp (gs pm) S v = 1 - 2 * ind (Minus pm S v) := by
  by_cases h : v ∈ S <;> by_cases h' : pm = true ∧ v.2 < 0 <;> simp only [sp, gs, Minus, h, h'] <;> norm_num [ind]

#pace
theorem isProd_sp (hg : ∀ v, |g v| = 1) (Λ : Finset St) : IsProd Λ.powerset (sp g) fun v => dom (v ∈ Λ) (g v) := by
  have h0 (v) : g v ≠ 0 := abs_pos.1 (hg v ▸ one_pos)
  refine ⟨fun S hS v => ?_, fun S T h => ext fun v => ?_, fun σ h => ?_⟩
  --> S : Finset St;  hS : S ∈ Λ.powerset;  v : St  ⊢ dom (v ∈ Λ) (g v) (sp g S v)
  · by_cases h : v ∈ S
    --> h : v ∈ S
    exacts [.inr ⟨mem_powerset.1 hS h, if_pos h⟩, .inl (if_neg h)]
  --> S T : Finset St;  h : ∀ (b : St), sp g S b = sp g T b;  v : St  ⊢ v ∈ S ↔ v ∈ T
  · have := h v
    --> this : sp g S v = sp g T v
    by_cases a : v ∈ S <;> by_cases b : v ∈ T <;> simp [sp, a, b, h0, neg_eq_self, self_eq_neg] at this ⊢
  --> σ : St → ℝ;  h : ∀ (b : St), dom (b ∈ Λ) (g b) (σ b)  ⊢ ∃ ω ∈ Λ.powerset, sp g ω = σ
  · refine ⟨Λ.filter fun v => σ v ≠ g v, mem_powerset.2 (filter_subset _ _), funext fun v => ?_⟩
    --> v : St  ⊢ sp g ({v ∈ Λ | σ v ≠ g v}) v = σ v
    rcases h v with a | a <;> simp [sp, a, h0, neg_eq_self]

#pace
theorem mem_darts {e : St × St} : e ∈ darts Λ ↔ e.2 - e.1 ∈ dirs ∧ (e.1 ∈ Λ ∨ e.2 ∈ Λ) := by
  simp only [darts, mem_biUnion, mem_product, mem_insert, mem_singleton]
  --> ⊢ (∃ a, (a.1 ∈ Λ ∧ a.2 ∈ dirs) ∧ (e = (a.1, a.1 + a.2) ∨ e = (a.1 - a.2, a.1))) ↔ …
  constructor
  --> ⊢ (∃ a, (a.1 ∈ Λ ∧ a.2 ∈ dirs) ∧ (e = (a.1, a.1 + a.2) ∨ e = (a.1 - a.2, a.1))) → e.2 - e.1 ∈ dirs ∧ (e.1 ∈ Λ ∨ e.2 ∈ Λ)
  · rintro ⟨p, h, rfl | rfl⟩ <;> simp [h]
  --> ⊢ … → ∃ a, (a.1 ∈ Λ ∧ a.2 ∈ dirs) ∧ (e = (a.1, a.1 + a.2) ∨ e = (a.1 - a.2, a.1))
  · rintro ⟨h, a | a⟩
    --> h : e.2 - e.1 ∈ dirs;  a : e.1 ∈ Λ
    exacts [⟨(e.1, e.2 - e.1), ⟨a, h⟩, by simp⟩, ⟨(e.2, e.2 - e.1), ⟨a, h⟩, by simp⟩]

#pace
theorem sum_symm {α : Type*} {s : Finset α} (r : α → α) (hr : ∀ a, r (r a) = a) (hs : ∀ a ∈ s, r a ∈ s) {f g : α → ℝ}
    (h : ∀ a ∈ s, f a + f (r a) = 2 * g a) : ∑ a ∈ s, f a = ∑ a ∈ s, g a := by
  have h1 : ∑ a ∈ s, f (r a) = ∑ a ∈ s, f a := sum_nbij' r r hs hs (fun a _ => hr a) (fun a _ => hr a) fun _ _ => rfl
  have h2 := sum_congr rfl h
  --> h2 : ∑ x ∈ s, (f x + f (r x)) = ∑ x ∈ s, 2 * g x
  rw [sum_add_distrib, ← mul_sum] at h2
  --> h2 : ∑ x ∈ s, f x + ∑ x ∈ s, f (r x) = 2 * ∑ i ∈ s, g i
  linarith

#pace
theorem of_sub_mem_dirs (h : w - v ∈ dirs) : w.2 - v.2 = 0 ∨ w.1 = v.1 ∧ (w.2 - v.2 = 1 ∨ w.2 - v.2 = -1) := by
  rw [← sub_eq_zero (a := w.1)]
  --> ⊢ w.2 - v.2 = 0 ∨ w.1 - v.1 = 0 ∧ (w.2 - v.2 = 1 ∨ w.2 - v.2 = -1)
  exact (by decide : ∀ d ∈ dirs, d.2 = 0 ∨ d.1 = 0 ∧ (d.2 = 1 ∨ d.2 = -1)) _ h

#pace
theorem bond_eq_exp (h : w - v ∈ dirs) : bond pm v w = Real.exp (-(6 / 5) * (gs pm v * gs pm w)) := by
  have := (of_sub_mem_dirs h).imp_right And.right
  --> this : w.2 - v.2 = 0 ∨ w.2 - v.2 = 1 ∨ w.2 - v.2 = -1
  have e : v.2 + w.2 = -1 ↔ ¬(v.2 < 0 ↔ w.2 < 0) := by omega
  cases pm <;> by_cases a : v.2 < 0 <;> by_cases b : w.2 < 0 <;> simp only [bond, gs, e, a, b] <;> simp [xx, Real.exp_neg]

#pace
theorem wt_eq_exp (pm : Bool) (Λ : Finset St) : ∃ K, ∀ S ⊆ Λ,
    wt pm S = Real.exp (K + ∑ e ∈ darts Λ, 3 / 10 * (sp (gs pm) S e.1 * sp (gs pm) S e.2)) := by
  refine ⟨∑ e ∈ darts Λ, -(3 / 10) * (gs pm e.1 * gs pm e.2), fun S hS => ?_⟩
  --> S : Finset St;  hS : S ⊆ Λ
  --> ⊢ wt pm S = Real.exp (∑ e ∈ darts Λ, -(3 / 10) * (gs pm e.1 * gs pm e.2) + …)
  let a (e : St × St) : ℝ := if e.1 ∈ S ∧ e.2 ∉ S then -(6 / 5) * (gs pm e.1 * gs pm e.2) else 0
  have h : wt pm S = Real.exp (∑ p ∈ S ×ˢ dirs, a (p.1, p.1 + p.2)) := by
    rw [Real.exp_sum, prod_product]
    --> ⊢ wt pm S = ∏ x ∈ S, ∏ y ∈ dirs, Real.exp (a ((x, y).1, (x, y).1 + (x, y).2))
    refine prod_congr rfl fun v hv => prod_congr rfl fun d hd => ?_
    --> v : St;  hv : v ∈ S;  d : St;  hd : d ∈ dirs
    --> ⊢ (if v + d ∈ S then 1 else bond pm v (v + d)) = Real.exp (a ((v, d).1, (v, d).1 + (v, d).2))
    rw [bond_eq_exp (by rwa [add_sub_cancel_left])]
    --> ⊢ (if v + d ∈ S then 1 else Real.exp (-(6 / 5) * (gs pm v * gs pm (v + d)))) = …
    split_ifs with h <;> simp [a, h, hv]
  rw [h, ← sum_add_distrib, Real.exp_eq_exp]
  --> ⊢ ∑ p ∈ S ×ˢ dirs, a (p.1, p.1 + p.2) = ∑ x ∈ darts Λ, (-(3 / 10) * (gs pm x.1 * gs pm x.2) + 3 / 10 * (sp (gs pm) S x.1 * sp (gs pm) S x.2))
  refine (sum_of_injOn (g := a) (fun p : St × St => (p.1, p.1 + p.2)) (fun p _ q _ e => ?_) (fun p hp => ?_)
    (fun e he h => if_neg fun b => h ?_) fun _ _ => rfl).trans (sum_symm Prod.swap Prod.swap_swap ?_ fun e _ => ?_)
  --> p : St × St;  x✝¹ : p ∈ ↑(S ×ˢ dirs);  q : St × St;  x✝ : q ∈ ↑(S ×ˢ dirs)
  --> e : (fun p => (p.1, p.1 + p.2)) p = (fun p => (p.1, p.1 + p.2)) q  ⊢ p = q
  · obtain ⟨e1, e2⟩ := Prod.mk.inj e
    --> e1 : p.1 = q.1;  e2 : p.1 + p.2 = q.1 + q.2
    exact Prod.ext e1 (add_left_cancel (e1 ▸ e2))
  --> p : St × St;  hp : p ∈ ↑(S ×ˢ dirs)  ⊢ (fun p => (p.1, p.1 + p.2)) p ∈ ↑(darts Λ)
  · exact mem_darts.2 ⟨by simpa using (mem_product.1 hp).2, .inl (hS (mem_product.1 hp).1)⟩
  --> e : St × St;  he : e ∈ darts Λ;  h : e ∉ (fun p => (p.1, p.1 + p.2)) '' ↑(S ×ˢ dirs)
  --> b : e.1 ∈ S ∧ e.2 ∉ S  ⊢ e ∈ (fun p => (p.1, p.1 + p.2)) '' ↑(S ×ˢ dirs)
  · exact ⟨(e.1, e.2 - e.1), mem_product.2 ⟨b.1, (mem_darts.1 he).1⟩, by simp⟩
  --> ⊢ ∀ a ∈ darts Λ, a.swap ∈ darts Λ
  · exact fun e he => mem_darts.2 ((mem_darts.1 he).imp sub_mem_dirs_comm.1 Or.symm)
  --> e : St × St;  x✝ : e ∈ darts Λ
  --> ⊢ a e + a e.swap = 2 * (-(3 / 10) * (gs pm e.1 * gs pm e.2) + 3 / 10 * (sp (gs pm) S e.1 * sp (gs pm) S e.2))
  · by_cases h1 : e.1 ∈ S <;> by_cases h2 : e.2 ∈ S <;> simp [a, sp, h1, h2] <;> ring

#pace
theorem sum_darts {r : St → St} (hr : ∀ v, r (r v) = v) (hd : ∀ v w, w - v ∈ dirs → r w - r v ∈ dirs)
    (hΛ : ∀ v ∈ Λ, r v ∈ Λ) (σ : St → ℝ) :
    ∑ e ∈ darts Λ, 3 / 10 * (σ e.1 * σ e.2) = ∑ e ∈ darts Λ, 3 / 20 * (σ e.1 * σ e.2 + σ (r e.1) * σ (r e.2)) :=
  sum_symm (fun e => (r e.1, r e.2)) (fun e => by simp only [hr])
    (fun e he => mem_darts.2 ((mem_darts.1 he).imp (hd _ _) (Or.imp (hΛ _) (hΛ _)))) fun _ _ => by ring

#pace
/-! ### Ginibre -/
theorem sum_wt_eta (pm : Bool) (hv : v ∉ Λ) :
    ∑ S ∈ (insert v Λ).powerset, wt pm S * eta S v = 2 * Z pm Λ - Z pm (insert v Λ) := by
  rw [Z, Z, sum_powerset_insert hv, sum_powerset_insert hv,
    sum_congr rfl fun S hS => by rw [eta, sp, if_neg (notMem_of_mem_powerset_of_notMem hS hv), mul_one]]
  --> ⊢ Λ.powerset.sum (wt pm) + ∑ t ∈ Λ.powerset, wt pm (insert v t) * eta (insert v t) v = 2 * ∑ S ∈ Λ.powerset, wt pm S - (∑ t ∈ Λ.powerset, wt pm t + ∑ t ∈ Λ.powerset, wt pm (insert v t))
  simp [eta, sp]
  --> ⊢ Λ.powerset.sum (wt pm) + -∑ x ∈ Λ.powerset, wt pm (insert v x) = 2 * ∑ S ∈ Λ.powerset, wt pm S - (∑ S ∈ Λ.powerset, wt pm S + ∑ x ∈ Λ.powerset, wt pm (insert v x))
  ring

#pace
theorem ratio_insert (hv : v ∉ Λ) : Z true Λ / Z false Λ ≤ Z true (insert v Λ) / Z false (insert v Λ) := by
  have hg (u) : |-gs true v * gs true u| = 1 := by simp [abs_gs]
  obtain ⟨C, hC, h⟩ := ((isProd_sp (abs_gs false) (insert v Λ)).pair (isProd_sp hg (insert v Λ))).gks
    (fun b x hx => ⟨hx.1.abs.trans (abs_gs _ _), hx.2.abs.trans (hg b)⟩) fun b => by
    --> b : St
    --> ⊢ (∀ (x : ℝ × ℝ), dom (b ∈ insert v Λ) (gs false b) x.1 ∧ dom (b ∈ insert v Λ) (-gs true v * gs true b) x.2 → x.1 = 1 ∨ x.2 = 1) ∨ ∀ (x : ℝ × ℝ), dom (b ∈ insert v Λ) (gs false b) x.1 ∧ dom (b ∈ insert v Λ) (-gs true v * gs true b) x.2 → dom (b ∈ insert v Λ) (gs false b) (-x.2, -x.1).1 ∧ dom (b ∈ insert v Λ) (-gs true v * gs true b) (-x.2, -x.1).2
    by_cases hb : b ∈ insert v Λ
    --> hb : b ∈ insert v Λ
    exacts [.inr fun x hx => by
      --> x : ℝ × ℝ
      --> hx : dom (b ∈ insert v Λ) (gs false b) x.1 ∧ dom (b ∈ insert v Λ) (-gs true v * gs true b) x.2
      have h1 := abs_eq_abs.1 (hx.1.abs.trans ((abs_gs _ _).trans (hg b).symm))
      --> h1 : x.1 = -gs true v * gs true b ∨ x.1 = -(-gs true v * gs true b)
      have h2 := abs_eq_abs.1 (hx.2.abs.trans ((hg b).trans (abs_gs false b).symm))
      --> h2 : x.2 = gs false b ∨ x.2 = -gs false b
      exact ⟨dom.neg (h2.imp_right (⟨hb, ·⟩)) hb, dom.neg (h1.imp_right (⟨hb, ·⟩)) hb⟩,
      .inl fun x hx => .inl ((hx.1.eq hb).trans (gs_false b))]
  --> C : (Finset St × Finset St → ℝ) → Prop
  --> hC : IsCone ((insert v Λ).powerset ×ˢ (insert v Λ).powerset) C
  --> h : ∀ (b : St), PairOK C (fun ω => (sp (gs false) ω.1 b, sp (fun v_1 => -gs true v * gs true v_1) ω.2 b).1) fun ω => (sp (gs false) ω.1 b, sp (fun v_1 => -gs true v * gs true v_1) ω.2 b).2
  obtain ⟨K, hK⟩ := wt_eq_exp false (insert v Λ)
  --> K : ℝ
  --> hK : ∀ S ⊆ insert v Λ, wt false S = Real.exp (K + ∑ e ∈ darts (insert v Λ), 3 / 10 * (sp (gs false) S e.1 * sp (gs false) S e.2))
  obtain ⟨K', hK'⟩ := wt_eq_exp true (insert v Λ)
  --> K' : ℝ
  --> hK' : ∀ S ⊆ insert v Λ, wt true S = Real.exp (K' + ∑ e ∈ darts (insert v Λ), 3 / 10 * (sp (gs true) S e.1 * sp (gs true) S e.2))
  have h1 : gs true v * gs true v = 1 := by rw [← abs_mul_abs_self, abs_gs, one_mul]
  have := hC.nonneg (hC.congr (hC.mul (hC.smul (Real.exp (K + K')) (hC.prod (s := darts (insert v Λ)) fun e _ =>
    (h e.1).exp hC (h e.2) (J := 3 / 10) (by norm_num)) (Real.exp_nonneg _)) (h v).1)
    (g := fun ω => wt false ω.1 * wt true ω.2 * (eta ω.1 v - eta ω.2 v)) fun ω hω => by
      --> ω : Finset St × Finset St;  hω : ω ∈ (insert v Λ).powerset ×ˢ (insert v Λ).powerset  ⊢ (long)
      simp only [mem_product, mem_powerset] at hω
      --> hω : ω.1 ⊆ insert v Λ ∧ ω.2 ⊆ insert v Λ  ⊢ (long)
      rw [hK _ hω.1, hK' _ hω.2, ← Real.exp_sum, ← Real.exp_add, ← Real.exp_add, add_add_add_comm K, ← sum_add_distrib]
      simp only [sp_eq, gs_false]
      refine congrArg₂ _ (congrArg _ (congrArg _ (sum_congr rfl fun e _ => ?_))) ?_
      --> e : St × St;  x✝ : e ∈ darts (insert v Λ)
      --> ⊢ 3 / 10 * (1 * eta ω.1 e.1 * (1 * eta ω.1 e.2) + -gs true v * gs true e.1 * eta ω.2 e.1 * (-gs true v * gs true e.2 * eta ω.2 e.2)) = 3 / 10 * (1 * eta ω.1 e.1 * (1 * eta ω.1 e.2)) + 3 / 10 * (gs true e.1 * eta ω.2 e.1 * (gs true e.2 * eta ω.2 e.2))
      · linear_combination 3 / 10 * gs true e.1 * gs true e.2 * eta ω.2 e.1 * eta ω.2 e.2 * h1
      --> ⊢ 1 * eta ω.1 v + -gs true v * gs true v * eta ω.2 v = eta ω.1 v - eta ω.2 v
      · linear_combination -eta ω.2 v * h1)
  --> this : 0 ≤ ∑ ω ∈ (insert v Λ).powerset ×ˢ (insert v Λ).powerset, wt false ω.1 * wt true ω.2 * (eta ω.1 v - eta ω.2 v)
  have e (a b c d : ℝ) : a * b * (c - d) = a * c * b - a * (b * d) := by ring
  simp only [sum_product, e, sum_sub_distrib, ← sum_mul_sum, sum_wt_eta _ hv, ← Z.eq_1] at this
  --> this : 0 ≤ (2 * Z false Λ - Z false (insert v Λ)) * Z true (insert v Λ) - Z false (insert v Λ) * (2 * Z true Λ - Z true (insert v Λ))
  rw [div_le_div_iff₀ (Z_pos _ _) (Z_pos _ _)]
  --> ⊢ Z true Λ * Z false (insert v Λ) ≤ Z true (insert v Λ) * Z false Λ
  linarith

#pace
theorem ratio_monotone : Monotone fun Λ => Z true Λ / Z false Λ :=
  monotone_iff_forall_le_insert.2 fun _ _ => ratio_insert

#pace
/-! ### FKG -/
theorem fkg_spin (pm : Bool) (Λ : Finset St) (f g : Finset St → ℝ)
    (hf : ∀ S T, (∀ v, Minus pm S v → Minus pm T v) → f S ≤ f T)
    (hg : ∀ S T, (∀ v, Minus pm S v → Minus pm T v) → g S ≤ g T) :
    Ex pm Λ f * Ex pm Λ g ≤ Ex pm Λ fun S => f S * g S := by
  obtain ⟨φ, hφ⟩ : ∃ φ : Finset St → Finset St, ∀ T v, v ∈ φ T ↔ v ∈ Λ ∧ Minus pm T v := by
    classical exact ⟨fun T => Λ.filter (Minus pm T), fun _ _ => mem_filter⟩
  have sub (T) : φ T ⊆ Λ := fun v hv => ((hφ T v).1 hv).1
  have hm (T v) : Minus pm (φ T) v ↔ if v ∈ Λ then v ∈ T else Minus pm ∅ v := by
    simp only [Minus, hφ]
    --> ⊢ (v ∈ Λ ∧ (v ∈ T ↔ ¬(pm = true ∧ v.2 < 0)) ↔ ¬(pm = true ∧ v.2 < 0)) ↔ if v ∈ Λ then v ∈ T else v ∈ ∅ ↔ ¬(pm = true ∧ v.2 < 0)
    generalize (pm = true ∧ v.2 < 0) = p
    --> p : Prop  ⊢ (v ∈ Λ ∧ (v ∈ T ↔ ¬p) ↔ ¬p) ↔ if v ∈ Λ then v ∈ T else v ∈ ∅ ↔ ¬p
    by_cases a : p <;> by_cases b : v ∈ Λ <;> simp [a, b]
  have mono {S T} (h : S ⊆ T) (v) : Minus pm (φ S) v → Minus pm (φ T) v := by
    rw [hm, hm]; split_ifs; /-> h✝ : v ∈ Λ  ⊢ v ∈ S → v ∈ T -/ exacts [(h ·), id]
  have inv (T) (hT : T ∈ Λ.powerset) : φ (φ T) = T := ext fun v => by
    --> T : Finset St;  hT : T ∈ Λ.powerset;  v : St  ⊢ v ∈ φ (φ T) ↔ v ∈ T
    rw [hφ, hm]
    --> ⊢ (v ∈ Λ ∧ if v ∈ Λ then v ∈ T else Minus pm ∅ v) ↔ v ∈ T
    by_cases b : v ∈ Λ
    --> b : v ∈ Λ
    · simp [b]
    --> b : v ∉ Λ
    · simp [b, notMem_of_mem_powerset_of_notMem hT b]
  have e (F : Finset St → ℝ) : ∑ T ∈ Λ.powerset, wt pm (φ T) * F (φ T) = Ex pm Λ F * Z pm Λ := by
    rw [Ex_mul_Z]
    --> ⊢ ∑ T ∈ Λ.powerset, wt pm (φ T) * F (φ T) = ∑ S ∈ Λ.powerset, wt pm S * F S
    exact sum_nbij' φ φ (fun T _ => mem_powerset.2 (sub T)) (fun T _ => mem_powerset.2 (sub T)) inv inv fun _ _ => rfl
  have lat (S T) : wt pm (φ S) * wt pm (φ T) ≤ wt pm (φ (S ∩ T)) * wt pm (φ (S ∪ T)) := by
    obtain ⟨K, hK⟩ := wt_eq_exp pm Λ
    --> K : ℝ
    --> hK : ∀ S ⊆ Λ, wt pm S = Real.exp (K + ∑ e ∈ darts Λ, 3 / 10 * (sp (gs pm) S e.1 * sp (gs pm) S e.2))
    simp only [hK _ (sub _), ← Real.exp_add, add_add_add_comm K _ K, ← sum_add_distrib, ← mul_add]
    --> ⊢ Real.exp (K + K + ∑ x ∈ darts Λ, 3 / 10 * (sp (gs pm) (φ S) x.1 * sp (gs pm) (φ S) x.2 + sp (gs pm) (φ T) x.1 * sp (gs pm) (φ T) x.2)) ≤ Real.exp (K + K + ∑ x ∈ darts Λ, 3 / 10 * (sp (gs pm) (φ (S ∩ T)) x.1 * sp (gs pm) (φ (S ∩ T)) x.2 + sp (gs pm) (φ (S ∪ T)) x.1 * sp (gs pm) (φ (S ∪ T)) x.2))
    gcongr Real.exp (_ + ∑ e ∈ _, _ * ?_) with e
    --> e : St × St;  a✝ : e ∈ darts Λ
    --> ⊢ sp (gs pm) (φ S) e.1 * sp (gs pm) (φ S) e.2 + sp (gs pm) (φ T) e.1 * sp (gs pm) (φ T) e.2 ≤ sp (gs pm) (φ (S ∩ T)) e.1 * sp (gs pm) (φ (S ∩ T)) e.2 + sp (gs pm) (φ (S ∪ T)) e.1 * sp (gs pm) (φ (S ∪ T)) e.2
    have h (v) : sp (gs pm) (φ (S ∩ T)) v = max (sp (gs pm) (φ S) v) (sp (gs pm) (φ T) v) ∧
        sp (gs pm) (φ (S ∪ T)) v = min (sp (gs pm) (φ S) v) (sp (gs pm) (φ T) v) := by
      simp only [sp_gs, hm]
      --> ⊢ 1 - 2 * ind (if v ∈ Λ then v ∈ S ∩ T else Minus pm ∅ v) = max (1 - 2 * ind (if v ∈ Λ then v ∈ S else Minus pm ∅ v)) (1 - 2 * ind (if v ∈ Λ then v ∈ T else Minus pm ∅ v)) ∧ 1 - 2 * ind (if v ∈ Λ then v ∈ S ∪ T else Minus pm ∅ v) = min (1 - 2 * ind (if v ∈ Λ then v ∈ S else Minus pm ∅ v)) (1 - 2 * ind (if v ∈ Λ then v ∈ T else Minus pm ∅ v))
      split_ifs
      --> h✝ : v ∈ Λ
      --> ⊢ 1 - 2 * ind (v ∈ S ∩ T) = max (1 - 2 * ind (v ∈ S)) (1 - 2 * ind (v ∈ T)) ∧ 1 - 2 * ind (v ∈ S ∪ T) = min (1 - 2 * ind (v ∈ S)) (1 - 2 * ind (v ∈ T))
      · by_cases a : v ∈ S <;> by_cases b : v ∈ T <;> simp [ind, a, b]
      --> h✝ : v ∉ Λ
      --> ⊢ 1 - 2 * ind (Minus pm ∅ v) = max (1 - 2 * ind (Minus pm ∅ v)) (1 - 2 * ind (Minus pm ∅ v)) ∧ 1 - 2 * ind (Minus pm ∅ v) = min (1 - 2 * ind (Minus pm ∅ v)) (1 - 2 * ind (Minus pm ∅ v))
      · simp
    simp only [h]
    --> ⊢ … ≤ max (sp (gs pm) (φ S) e.1) (sp (gs pm) (φ T) e.1) * max (sp (gs pm) (φ S) e.2) (sp (gs pm) (φ T) e.2) + min (sp (gs pm) (φ S) e.1) (sp (gs pm) (φ T) e.1) * min (sp (gs pm) (φ S) e.2) (sp (gs pm) (φ T) e.2)
    rcases le_total (sp (gs pm) (φ S) e.1) (sp (gs pm) (φ T) e.1) with a | a <;>
      rcases le_total (sp (gs pm) (φ S) e.2) (sp (gs pm) (φ T) e.2) with b | b <;>
      simp only [max_eq_left, max_eq_right, min_eq_left, min_eq_right, a, b] <;>
      linarith [mul_nonneg (sub_nonneg.2 a) (sub_nonneg.2 b)]
  have f0 (T) : 0 ≤ f (φ T) - f (φ ∅) := sub_nonneg.2 (hf _ _ (mono (empty_subset T)))
  have g0 (T) : 0 ≤ g (φ T) - g (φ ∅) := sub_nonneg.2 (hg _ _ (mono (empty_subset T)))
  have w0 (T) := (wt_pos pm (φ T)).le
  --> w0 : ∀ (T : Finset St), 0 ≤ wt pm (φ T)
  generalize f (φ ∅) = a, g (φ ∅) = b at f0 g0
  --> a b : ℝ;  f0 : ∀ (T : Finset St), 0 ≤ f (φ T) - a;  g0 : ∀ (T : Finset St), 0 ≤ g (φ T) - b
  have := Λ.four_functions_theorem (f₁ := fun T => wt pm (φ T) * (f (φ T) - a))
    (f₂ := fun T => wt pm (φ T) * (g (φ T) - b)) (f₃ := fun T => wt pm (φ T) * 1)
    (f₄ := fun T => wt pm (φ T) * ((f (φ T) - a) * (g (φ T) - b)))
    (fun T => mul_nonneg (w0 T) (f0 T)) (fun T => mul_nonneg (w0 T) (g0 T)) (fun T => mul_nonneg (w0 T) zero_le_one)
    (fun T => mul_nonneg (w0 T) (mul_nonneg (f0 T) (g0 T))) (fun S _ T _ => by
      --> S : Finset St;  x✝¹ : S ⊆ Λ;  T : Finset St;  x✝ : T ⊆ Λ
      --> ⊢ wt pm (φ S) * (f (φ S) - a) * (wt pm (φ T) * (g (φ T) - b)) ≤ wt pm (φ (S ∩ T)) * 1 * (wt pm (φ (S ∪ T)) * ((f (φ (S ∪ T)) - a) * (g (φ (S ∪ T)) - b)))
      rw [mul_mul_mul_comm, mul_one, ← mul_assoc (wt pm (φ (S ∩ T)))]
      --> ⊢ wt pm (φ S) * wt pm (φ T) * ((f (φ S) - a) * (g (φ T) - b)) ≤ wt pm (φ (S ∩ T)) * wt pm (φ (S ∪ T)) * …
      exact mul_le_mul (lat S T) (mul_le_mul (sub_le_sub_right (hf _ _ (mono subset_union_left)) _)
        (sub_le_sub_right (hg _ _ (mono subset_union_right)) _) (g0 _) (f0 _))
        (mul_nonneg (f0 _) (g0 _)) (mul_nonneg (w0 _) (w0 _))) Subset.rfl Subset.rfl
  --> this : (∑ s ∈ Λ.powerset, wt pm (φ s) * (f (φ s) - a)) * ∑ s ∈ Λ.powerset, wt pm (φ s) * (g (φ s) - b) ≤ (∑ s ∈ Λ.powerset ⊼ Λ.powerset, wt pm (φ s) * 1) * ∑ s ∈ Λ.powerset ⊻ Λ.powerset, wt pm (φ s) * ((f (φ s) - a) * (g (φ s) - b))
  rw [powerset_infs_powerset_self, powerset_sups_powerset_self, e (f · - a), e (g · - b), e fun _ => 1,
    e fun S => (f S - a) * (g S - b), mul_mul_mul_comm, mul_mul_mul_comm _ (Z pm Λ),
    mul_le_mul_iff_left₀ (mul_pos (Z_pos _ _) (Z_pos _ _))] at this
  --> this : ((Ex pm Λ fun x => f x - a) * Ex pm Λ fun x => g x - b) ≤ (Ex pm Λ fun x => 1) * Ex pm Λ fun S => (f S - a) * (g S - b)
  simp only [sub_mul, mul_sub, Ex_sub, Ex_const, Ex_const_mul, Ex_mul_const] at this
  --> this : Ex pm Λ f * Ex pm Λ g - a * Ex pm Λ g - (Ex pm Λ f * b - a * b) ≤ (1 * Ex pm Λ fun S => f S * g S) - 1 * (a * Ex pm Λ g) - (1 * (Ex pm Λ f * b) - 1 * (a * b))
  linarith

#pace
theorem refl_refl (z : ℤ) (v : St) : refl z (refl z v) = v := by simp [refl]

#pace
theorem refl_fixed {z : ℤ} (h : v.2 = z) : refl z v = v := Prod.ext rfl (by simp only [refl]; /-> ⊢ 2 * z - v.2 = v.2 -/ omega)

variable (pm) (A : Finset Pt) (lo hi : ℕ) (z : ℤ) (h : pm = true → 0 ≤ z ∧ hi ≤ lo + 1)
include h

#pace
theorem refl_cone : ∃ C, IsCone (slab A lo hi).powerset C ∧ ∀ v, PairOK C (sp (gs pm) · v) (sp (gs pm) · (refl z v)) := by
  have key (v) : (∀ x, |x| = 1 → dom (v ∈ slab A lo hi) (gs pm v) x) ∨ (v ∉ slab A lo hi ∧ gs pm v = 1) ∨
      refl z v ∉ slab A lo hi ∧ gs pm (refl z v) = 1 := by
    by_cases a : v ∈ slab A lo hi
    --> a : v ∈ slab A lo hi
    · exact .inl fun x hx => (abs_eq_abs.1 (hx.trans (abs_gs pm v).symm)).imp_right (⟨a, ·⟩)
    --> a : v ∉ slab A lo hi
    by_cases b : pm = true ∧ v.2 < 0
    --> b : pm = true ∧ v.2 < 0
    · have := And.intro b.2 (h b.1)
      --> this : v.2 < 0 ∧ 0 ≤ z ∧ hi ≤ lo + 1
      simp only [mem_slab, refl] at a ⊢
      --> a : ¬(v.1 ∈ A ∧ -↑lo ≤ v.2 ∧ v.2 < ↑hi)
      --> ⊢ (∀ (x : ℝ), |x| = 1 → dom (v.1 ∈ A ∧ -↑lo ≤ v.2 ∧ v.2 < ↑hi) (gs pm v) x) ∨ ¬(v.1 ∈ A ∧ -↑lo ≤ v.2 ∧ v.2 < ↑hi) ∧ gs pm v = 1 ∨ ¬(v.1 ∈ A ∧ -↑lo ≤ 2 * z - v.2 ∧ 2 * z - v.2 < ↑hi) ∧ gs pm (v.1, 2 * z - v.2) = 1
      exact .inr (.inr ⟨fun e => a ⟨e.1, by omega⟩, if_neg fun e => by have := e.2; dsimp only at this; /-> e : pm = true ∧ (v.1, 2 * z - v.2).2 < 0;  this : 2 * z - v.2 < 0  ⊢ False -/ omega⟩)
    --> b : ¬(pm = true ∧ v.2 < 0)
    · exact .inr (.inl ⟨a, if_neg b⟩)
  have h1 (v : St) (hv : ¬z ≤ v.2) : z ≤ (refl z v).2 := by simp only [refl]; /-> ⊢ z ≤ 2 * z - v.2 -/ omega
  have ab {p v x} (hx : dom p (gs pm v) x) : |x| = 1 := hx.abs.trans (abs_gs _ _)
  obtain ⟨C, hC, hP⟩ := ((isProd_sp (abs_gs pm) (slab A lo hi)).fold (refl_refl z) (z ≤ ·.2) h1
    fun v a b => refl_fixed (by simp only [refl] at b; omega)).gks (fun b x hx => ⟨ab hx.1, ab hx.2.1⟩) fun b => by
    --> b : { x // z ≤ x.2 }  ⊢ (long)
    have k := key (refl z b)
    --> k : (∀ (x : ℝ), |x| = 1 → dom (refl z ↑b ∈ slab A lo hi) (gs pm (refl z ↑b)) x) ∨ refl z ↑b ∉ slab A lo hi ∧ gs pm (refl z ↑b) = 1 ∨ refl z (refl z ↑b) ∉ slab A lo hi ∧ gs pm (refl z (refl z ↑b)) = 1
    --> ⊢ (long)
    rw [refl_refl] at k
    --> k : … ∨ … ∨ ↑b ∉ slab A lo hi ∧ gs pm ↑b = 1  ⊢ (long)
    rcases and_or_right.2 ⟨key b, k.imp_right Or.symm⟩ with a | a | a
    --> a : (∀ (x : ℝ), |x| = 1 → dom (↑b ∈ slab A lo hi) (gs pm ↑b) x) ∧ ∀ (x : ℝ), |x| = 1 → dom (refl z ↑b ∈ slab A lo hi) (gs pm (refl z ↑b)) x
    --> ⊢ (long)
    · exact .inr fun x hx => ⟨a.1 _ ((abs_neg _).trans (ab hx.2.1)), a.2 _ ((abs_neg _).trans (ab hx.1)),
        fun e => by simp only [hx.2.2 e]⟩
    --> a : ↑b ∉ slab A lo hi ∧ gs pm ↑b = 1  ⊢ (long)
    · exact .inl fun x hx => .inl ((hx.1.eq a.1).trans a.2)
    --> a : refl z ↑b ∉ slab A lo hi ∧ gs pm (refl z ↑b) = 1  ⊢ (long)
    · exact .inl fun x hx => .inr ((hx.2.1.eq a.1).trans a.2)
  --> C : (Finset St → ℝ) → Prop;  hC : IsCone (slab A lo hi).powerset C
  --> hP : ∀ (b : { x // z ≤ x.2 }), PairOK C (fun ω => (sp (gs pm) ω ↑b, sp (gs pm) ω (refl z ↑b)).1) fun ω => (sp (gs pm) ω ↑b, sp (gs pm) ω (refl z ↑b)).2
  refine ⟨C, hC, fun v => ?_⟩
  --> v : St
  by_cases hv : z ≤ v.2
  --> hv : z ≤ v.2
  · exact hP ⟨v, hv⟩
  --> hv : ¬z ≤ v.2
  · simpa only [refl_refl] using (hP ⟨_, h1 v hv⟩).symm

#pace
theorem Ex_sp_nonneg (hv : v.2 = z) : 0 ≤ Ex pm (slab A lo hi) (sp (gs pm) · v) ∧
    ∀ B : Finset (St × St), (∀ e ∈ B, e.2 - e.1 ∈ dirs ∧ e.1.2 = z ∧ e.2.2 = z) → 0 ≤ Ex pm (slab A lo hi) fun S =>
      1 - Real.exp (-2 * ∑ e ∈ B, 3 / 10 * (sp (gs pm) S e.1 * sp (gs pm) S e.2)) := by
  obtain ⟨C, hC, hP⟩ := refl_cone pm A lo hi z h
  --> C : (Finset St → ℝ) → Prop;  hC : IsCone (slab A lo hi).powerset C
  --> hP : ∀ (v : St), PairOK C (fun x => sp (gs pm) x v) fun x => sp (gs pm) x (refl z v)
  have hs {v : St} (hv : v.2 = z) : C (sp (gs pm) · v) :=
    hC.congr (hC.smul (1 / 2) (hP v).1) fun S _ => by rw [refl_fixed hv]; /-> hv✝ : v✝.2 = z;  S : Finset St;  x✝ : S ∈ (slab A lo hi).powerset  ⊢ 1 / 2 * ((fun x => sp (gs pm) x v) S + (fun x => sp (gs pm) x v) S) = sp (gs pm) S v -/ ring
  have key (B : Finset (St × St)) (hB : ∀ e ∈ B, e.2 - e.1 ∈ dirs ∧ e.1.2 = z ∧ e.2.2 = z) :
      C fun S => wt pm S * Real.exp (-∑ e ∈ B, 3 / 10 * (sp (gs pm) S e.1 * sp (gs pm) S e.2)) := by
    obtain ⟨U, h1, h2⟩ : ∃ U, slab A lo hi ∪ B.image Prod.fst ⊆ U ∧ ∀ v ∈ U, refl z v ∈ U := by
      generalize slab A lo hi ∪ B.image Prod.fst = U
      --> U : Finset St  ⊢ ∃ U_1, U ⊆ U_1 ∧ ∀ v ∈ U_1, refl z v ∈ U_1
      refine ⟨U ∪ U.image (refl z), subset_union_left, forall_mem_union.2 ⟨fun v hv => ?_, forall_mem_image.2 fun v hv => ?_⟩⟩
      --> hv✝ : v✝.2 = z;  hv : v ∈ U  ⊢ refl z v ∈ U ∪ image (refl z) U
      exacts [mem_union_right _ (mem_image_of_mem _ hv), mem_union_left _ ((refl_refl z v).symm ▸ hv)]
    rw [union_subset_iff] at h1
    --> h1 : slab A lo hi ⊆ U ∧ image Prod.fst B ⊆ U
    obtain ⟨K, hK⟩ := wt_eq_exp pm U
    --> K : ℝ
    --> hK : ∀ S ⊆ U, wt pm S = Real.exp (K + ∑ e ∈ darts U, 3 / 10 * (sp (gs pm) S e.1 * sp (gs pm) S e.2))
    refine hC.congr (hC.smul (Real.exp K) (hC.prod (s := darts U \ B) fun e _ =>
      (hP e.1).exp hC (hP e.2) (J := 3 / 20) (by norm_num)) (Real.exp_nonneg _)) fun S hS => ?_
    --> S : Finset St;  hS : S ∈ (slab A lo hi).powerset
    --> ⊢ Real.exp K * ∏ i ∈ darts U \ B, Real.exp (3 / 20 * (sp (gs pm) S i.1 * sp (gs pm) S i.2 + sp (gs pm) S (refl z i.1) * sp (gs pm) S (refl z i.2))) = …
    rw [hK S ((mem_powerset.1 hS).trans h1.1), sum_darts (refl_refl z) (fun v w e => ?_) h2, ← Real.exp_sum,
      ← Real.exp_add, ← Real.exp_add, add_assoc, ← sub_eq_add_neg,
      sum_sdiff_eq_sub fun e he => mem_darts.2 ⟨(hB e he).1, .inl (h1.2 (mem_image_of_mem _ he))⟩]
    --> ⊢ Real.exp (K + (∑ x ∈ darts U, 3 / 20 * (sp (gs pm) S x.1 * sp (gs pm) S x.2 + sp (gs pm) S (refl z x.1) * sp (gs pm) S (refl z x.2)) - ∑ x ∈ B, 3 / 20 * (sp (gs pm) S x.1 * sp (gs pm) S x.2 + sp (gs pm) S (refl z x.1) * sp (gs pm) S (refl z x.2)))) = Real.exp (K + (∑ e ∈ darts U, 3 / 20 * (sp (gs pm) S e.1 * sp (gs pm) S e.2 + sp (gs pm) S (refl z e.1) * sp (gs pm) S (refl z e.2)) - …))
    · refine congrArg _ (congrArg _ (congrArg _ (sum_congr rfl fun e he => ?_)))
      --> e : St × St;  he : e ∈ B
      --> ⊢ 3 / 20 * (sp (gs pm) S e.1 * sp (gs pm) S e.2 + sp (gs pm) S (refl z e.1) * sp (gs pm) S (refl z e.2)) = 3 / 10 * (sp (gs pm) S e.1 * sp (gs pm) S e.2)
      rw [refl_fixed (hB e he).2.1, refl_fixed (hB e he).2.2]
      --> ⊢ 3 / 20 * (sp (gs pm) S e.1 * sp (gs pm) S e.2 + sp (gs pm) S e.1 * sp (gs pm) S e.2) = …
      ring
    --> hv : v✝.2 = z;  w : St;  e : w - v ∈ dirs  ⊢ refl z w - refl z v ∈ dirs
    · simpa [refl, mirrorEquiv] using (isSym_mirror.adj v w).2 e
  refine ⟨div_nonneg ?_ (Z_pos _ _).le, fun B hB => div_nonneg ?_ (Z_pos _ _).le⟩
  --> ⊢ 0 ≤ ∑ S ∈ (slab A lo hi).powerset, wt pm S * (fun x => sp (gs pm) x v) S
  · simpa using hC.nonneg (hC.mul (key ∅ (by simp)) (hs hv))
  --> B : Finset (St × St);  hB : ∀ e ∈ B, e.2 - e.1 ∈ dirs ∧ e.1.2 = z ∧ e.2.2 = z
  --> ⊢ 0 ≤ ∑ S ∈ (slab A lo hi).powerset, wt pm S * (fun S => …) S
  refine hC.nonneg (hC.congr (hC.mul (key B hB) (hC.smul 2 (hC.sinh (hC.sum fun e he =>
    hC.smul (3 / 10) (hC.mul (hs (hB e he).2.1) (hs (hB e he).2.2)))))) fun S _ => ?_)
  --> S : Finset St;  x✝ : S ∈ (slab A lo hi).powerset
  --> ⊢ wt pm S * Real.exp (-…) * (2 * Real.sinh (∑ i ∈ B, 3 / 10 * (sp (gs pm) S i.1 * sp (gs pm) S i.2))) = wt pm S * (fun S => 1 - Real.exp (-2 * ∑ e ∈ B, 3 / 10 * (sp (gs pm) S e.1 * sp (gs pm) S e.2))) S
  rw [mul_assoc, Real.sinh_eq, mul_div_cancel₀ _ two_ne_zero, mul_sub, ← Real.exp_add, ← Real.exp_add, neg_add_cancel,
    Real.exp_zero, ← two_mul, ← neg_mul_comm]

#pace
theorem Pr_darts_le (B : Finset (St × St)) (hB : ∀ e ∈ B, e.2 - e.1 ∈ dirs ∧ e.1.2 = z ∧ e.2.2 = z) :
    Pr pm (slab A lo hi) (fun S => ∀ e ∈ B, e.1 ∈ S ↔ e.2 ∉ S) ≤ Real.exp (-(3 / 5) * B.card) := by
  have := (Ex_sp_nonneg (v := (0, z)) pm A lo hi z h rfl).2 B hB
  --> this : 0 ≤ Ex pm (slab A lo hi) fun S => 1 - Real.exp (-2 * ∑ e ∈ B, 3 / 10 * (sp (gs pm) S e.1 * sp (gs pm) S e.2))
  rw [Ex_sub, Ex_const, sub_nonneg] at this
  --> this : (Ex pm (slab A lo hi) fun S => Real.exp (-2 * ∑ e ∈ B, 3 / 10 * (sp (gs pm) S e.1 * sp (gs pm) S e.2))) ≤ 1
  refine le_trans ?_ (mul_le_of_le_one_right (Real.exp_nonneg _) this)
  --> ⊢ … ≤ Real.exp (-(3 / 5) * ↑(#B)) * Ex pm (slab A lo hi) fun S => Real.exp (-2 * ∑ e ∈ B, 3 / 10 * (sp (gs pm) S e.1 * sp (gs pm) S e.2))
  rw [← Ex_const_mul]
  --> ⊢ … ≤ Ex pm (slab A lo hi) fun S => Real.exp (-(3 / 5) * ↑(#B)) * …
  refine Ex_mono fun S _ => ?_
  --> S : Finset St;  x✝ : S ⊆ slab A lo hi  ⊢ ind ((fun S => ∀ e ∈ B, e.1 ∈ S ↔ e.2 ∉ S) S) ≤ …
  rw [ind_eq_ite, ← Real.exp_add]
  --> ⊢ (if … S then 1 else 0) ≤ Real.exp (-(3 / 5) * ↑(#B) + -2 * …)
  split_ifs with hS
  swap
  --> hS : ¬(fun S => ∀ e ∈ B, e.1 ∈ S ↔ e.2 ∉ S) S
  --> ⊢ 0 ≤ Real.exp (-(3 / 5) * ↑(#B) + -2 * ∑ e ∈ B, 3 / 10 * (sp (gs pm) S e.1 * sp (gs pm) S e.2))
  · exact Real.exp_nonneg _
  --> hS : (fun S => ∀ e ∈ B, e.1 ∈ S ↔ e.2 ∉ S) S
  --> ⊢ 1 ≤ Real.exp (-(3 / 5) * ↑(#B) + -2 * ∑ e ∈ B, 3 / 10 * (sp (gs pm) S e.1 * sp (gs pm) S e.2))
  rw [sum_eq_card_nsmul (b := -(3 / 10)) fun e he => ?_, Real.one_le_exp_iff, nsmul_eq_mul]
  --> ⊢ 0 ≤ -(3 / 5) * ↑(#B) + -2 * (↑(#B) * -(3 / 10))
  · linarith
  --> e : St × St;  he : e ∈ B  ⊢ 3 / 10 * (sp (gs pm) S e.1 * sp (gs pm) S e.2) = -(3 / 10)
  simp only [sp, gs, (hB e he).2, hS e he, ite_not]
  --> ⊢ 3 / 10 * ((if e.2 ∈ S then if pm = true ∧ z < 0 then -1 else 1 else -if pm = true ∧ z < 0 then -1 else 1) * if e.2 ∈ S then -if pm = true ∧ z < 0 then -1 else 1 else if pm = true ∧ z < 0 then -1 else 1) = -(3 / 10)
  split_ifs <;> norm_num

end

end Ising.Cor

end

section -- Ising.Fold


/-! Owner: helper1. The slab folded along the seam, or two copies of it, as a system of rotors. -/
namespace Ising.Cor
open Finset

section
variable {A A' : Finset Pt} (H : ℕ)

#pace
theorem Near.symm {v w : St} (h : Near v w) : Near w v := h.imp Eq.symm sub_mem_dirs_comm.1

#pace
theorem Link.conn {β : Type} {pm : Bool} {S : Finset St} (i : β → St) {σ : β → ℝ × ℝ} {a : ℝ} {u v : β}
    (h : ∀ b, tt (σ b) = a → Up pm S (i b)) (l : Link (fun b b' => Near (i b) (i b')) σ a u v) : Conn pm S (i u) (i v) := by
  obtain ⟨l0, l⟩ := l
  --> l0 : tt (σ u) = a
  --> l : Relation.ReflTransGen (fun b b' => (fun b b' => Near (i b) (i b')) b b' ∧ tt (σ b') = a) u v
  refine ⟨h u l0, ?_⟩
  --> ⊢ Relation.ReflTransGen (fun a b => b - a ∈ dirs ∧ Up pm S b) (i u) (i v)
  induction l with
  --> ⊢ Relation.ReflTransGen (fun a b => b - a ∈ dirs ∧ Up pm S b) (i u) (i u)
  | refl => exact .refl
  --> a✝ : Relation.ReflTransGen (fun b b' => (fun b b' => Near (i b) (i b')) b b' ∧ tt (σ b') = a) u b✝
  --> e : (fun b b' => Near (i b) (i b')) b✝ c✝ ∧ tt (σ c✝) = a
  --> ih : Relation.ReflTransGen (fun a b => b - a ∈ dirs ∧ Up pm S b) (i u) (i b✝)
  --> ⊢ Relation.ReflTransGen (fun a b => b - a ∈ dirs ∧ Up pm S b) (i u) (i c✝)
  | tail _ e ih => exact e.1.elim (· ▸ ih) fun d => ih.tail ⟨d, h _ e.2⟩

#pace
theorem mem_of_tt (S T : Finset St) (v w : St) :
    (tt (eta S v, eta T w) = -1 → v ∈ S) ∧ (tt (eta S v, eta T w) = 1 → w ∈ T) := by
  by_cases a : v ∈ S <;> by_cases b : w ∈ T <;> norm_num [tt, eta, sp, a, b]

#pace
theorem both_eta (S T : Finset St) (v w : St) : both (eta S v, eta T w) = ind (v ∉ S) * ind (w ∉ T) := by
  by_cases a : v ∈ S <;> by_cases b : w ∈ T <;> norm_num [both, ss, eta, sp, ind, a, b]

#pace
theorem isProd_eta (Λ : Finset St) : IsProd Λ.powerset eta fun v => dom (v ∈ Λ) 1 := isProd_sp (fun _ => abs_one) Λ

#pace
theorem Pr_imperfect (pm : Bool) (A : Finset Pt) (p : Pt) : Pr pm (slab A H H) (fun S => ∃ z, (p, z) ∈ S) =
    1 - Pr pm (slab A H H) fun S => ∀ v ∈ slab {p} H H, v ∉ S := by
  rw [← Pr_not]
  --> ⊢ (Pr pm (slab A H H) fun S => ∃ z, (p, z) ∈ S) = Pr pm (slab A H H) fun S => ¬∀ v ∈ slab {p} H H, v ∉ S
  refine Pr_congr fun S hS => ⟨fun ⟨z, e⟩ h => h _ (mem_slab.2 ⟨mem_singleton_self p, (mem_slab.1 (hS e)).2⟩) e,
    fun h => ?_⟩
  --> S : Finset St;  hS : S ⊆ slab A H H;  h : ¬∀ v ∈ slab {p} H H, v ∉ S  ⊢ ∃ z, (p, z) ∈ S
  obtain ⟨v, h1, h2⟩ := not_forall₂.1 h
  --> v : St;  h1 : v ∈ slab {p} H H;  h2 : ¬v ∉ S
  exact ⟨v.2, mem_singleton.1 (mem_slab.1 h1).1 ▸ not_not.1 h2⟩

#pace
/-! ### Two copies -/
theorem isProd_two (Λ : Finset St) :
    IsProd (Λ.powerset ×ˢ Λ.powerset) (fun ω v => (eta ω.1 v, eta ω.2 v)) fun v => rot (v ∈ Λ) :=
  (isProd_eta Λ).pair (isProd_eta Λ)

#pace
theorem isRotor_two (Λ : Finset St) :
    IsRotor (Λ.powerset ×ˢ Λ.powerset) (fun ω v => (eta ω.1 v, eta ω.2 v)) Near fun ω => wt false ω.1 * wt false ω.2 := by
  obtain ⟨K, hK⟩ := wt_eq_exp false Λ
  --> K : ℝ
  --> hK : ∀ S ⊆ Λ, wt false S = Real.exp (K + ∑ e ∈ darts Λ, 3 / 10 * (sp (gs false) S e.1 * sp (gs false) S e.2))
  refine ⟨darts Λ, id, fun _ => 3 / 5, fun _ => 3 / 5, K + K, fun e he => ?_, fun ω hω => ?_⟩
  --> e : St × St;  he : e ∈ darts Λ
  --> ⊢ 0 ≤ (fun x => 3 / 5) e ∧ 0 ≤ (fun x => 3 / 5) e ∧ Near (id e.1) (id e.2) ∧ Near (id e.2) (id e.1)
  · have : Near e.1 e.2 := .inr (mem_darts.1 he).1
    exact ⟨by norm_num, by norm_num, this, this.symm⟩
  --> ω : Finset St × Finset St;  hω : ω ∈ Λ.powerset ×ˢ Λ.powerset
  --> ⊢ (fun ω => wt false ω.1 * wt false ω.2) ω = Real.exp (K + K + ∑ e ∈ darts Λ, ((fun x => 3 / 5) e * (ss ((fun ω v => (eta ω.1 v, eta ω.2 v)) ω (id e.1)) * ss ((fun ω v => (eta ω.1 v, eta ω.2 v)) ω (id e.2))) + (fun x => 3 / 5) e * (tt ((fun ω v => (eta ω.1 v, eta ω.2 v)) ω (id e.1)) * tt ((fun ω v => (eta ω.1 v, eta ω.2 v)) ω (id e.2)))))
  simp only [mem_product, mem_powerset] at hω
  --> hω : ω.1 ⊆ Λ ∧ ω.2 ⊆ Λ
  simp only [hK _ hω.1, hK _ hω.2, ← Real.exp_add, add_add_add_comm K _ K, ← sum_add_distrib, sp_eq, gs_false, ss, tt, id]
  --> ⊢ Real.exp (K + K + ∑ x ∈ darts Λ, (3 / 10 * (1 * eta ω.1 x.1 * (1 * eta ω.1 x.2)) + 3 / 10 * (1 * eta ω.2 x.1 * (1 * eta ω.2 x.2)))) = Real.exp (K + K + ∑ e ∈ darts Λ, (3 / 5 * ((eta ω.1 e.1 + eta ω.2 e.1) / 2 * ((eta ω.1 e.2 + eta ω.2 e.2) / 2)) + 3 / 5 * ((eta ω.1 e.1 - eta ω.2 e.1) / 2 * ((eta ω.1 e.2 - eta ω.2 e.2) / 2))))
  exact congrArg _ (congrArg _ (sum_congr rfl fun e _ => by ring))

#pace
theorem sum_two (Λ : Finset St) (F : Finset St × Finset St → ℝ) :
    ∑ ω ∈ Λ.powerset ×ˢ Λ.powerset, wt false ω.1 * wt false ω.2 * F ω =
      Ex false Λ (fun S => Ex false Λ fun T => F (S, T)) * Z false Λ ^ 2 := by
  simp only [sum_product, mul_assoc, ← mul_sum]
  --> ⊢ ∑ x ∈ Λ.powerset, wt false x * ∑ i ∈ Λ.powerset, wt false i * F (x, i) = …
  simp only [← Ex_mul_Z, Ex_mul_const]
  --> ⊢ (Ex false Λ fun S => Ex false Λ fun S_1 => F (S, S_1)) * Z false Λ * Z false Λ = (Ex false Λ fun S => Ex false Λ fun S_1 => F (S, S_1)) * Z false Λ ^ 2
  ring

#pace
theorem sum_two_one (Λ : Finset St) : ∑ ω ∈ Λ.powerset ×ˢ Λ.powerset, wt false ω.1 * wt false ω.2 = Z false Λ ^ 2 := by
  rw [sum_product, sq, Z, sum_mul_sum]

#pace
theorem Ex_tt_two (Λ : Finset St) (f g : Finset St → ℝ) :
    Ex false Λ (fun S => Ex false Λ fun T => tt (f S, f T) * tt (g S, g T)) = Cov false Λ f g / 2 := by
  have e (a b c d : ℝ) : tt (a, b) * tt (c, d) = 1 / 4 * (a * c - a * d - c * b + b * d) := by simp only [tt]; /-> ⊢ (a - b) / 2 * ((c - d) / 2) = 1 / 4 * (a * c - a * d - c * b + b * d) -/ ring
  simp only [e, Ex_const_mul, Ex_mul_const, Ex_add, Ex_sub, Ex_const, Cov]
  --> ⊢ 1 / 4 * ((Ex false Λ fun S => f S * g S) - Ex false Λ f * Ex false Λ g - Ex false Λ g * Ex false Λ f + Ex false Λ fun S => f S * g S) = ((Ex false Λ fun S => f S * g S) - Ex false Λ f * Ex false Λ g) / 2
  ring

#pace
theorem cross_le {a b x y : ℝ} (hx : 0 < x) (hy : 0 < y) :
    (a * x * y ≤ x * (b * y) ↔ a ≤ b) ∧ (x * (a * y) ≤ b * x * y ↔ a ≤ b) := by
  simp only [mul_assoc, mul_left_comm x, mul_le_mul_iff_left₀ (mul_pos hx hy), and_self]

#pace
theorem mono_two {Λ Λ' : Finset St} (h : Λ ⊆ Λ') :
    (∀ v w, Cov false Λ (eta · v) (eta · w) ≤ Cov false Λ' (eta · v) (eta · w)) ∧
    ∀ X : Finset St, Pr false Λ' (fun S => ∀ v ∈ X, v ∉ S) ≤ Pr false Λ fun S => ∀ v ∈ X, v ∉ S := by
  have := (isRotor_two Λ').mono (product_subset_product (powerset_mono.2 h) (powerset_mono.2 h))
    (isProd_two Λ) (isProd_two Λ') h
  simp only [sum_two, sum_two_one, cross_le (pow_pos (Z_pos _ _) 2) (pow_pos (Z_pos _ _) 2), Ex_tt_two, both_eta,
    prod_mul_distrib, ← ind_forall, Ex_const_mul, Ex_mul_const] at this
  --> this : (∀ (u v : St), (Cov false Λ (fun S => eta S u) fun S => eta S v) / 2 ≤ (Cov false Λ' (fun S => eta S u) fun S => eta S v) / 2) ∧ ∀ (s : Finset St), ((Ex false Λ' fun S => ind (∀ i ∈ s, i ∉ S)) * Ex false Λ' fun S => ind (∀ i ∈ s, i ∉ S)) ≤ (Ex false Λ fun S => ind (∀ i ∈ s, i ∉ S)) * Ex false Λ fun S => ind (∀ i ∈ s, i ∉ S)
  exact ⟨fun v w => by linarith [this.1 v w], fun X => (mul_self_le_mul_self_iff (Pr_nonneg _ _ _) (Pr_nonneg _ _ _)).2 (this.2 X)⟩

#pace
theorem cov_two_le (Λ : Finset St) (v w : St) : Cov false Λ (eta · v) (eta · w) ≤ 4 * Pr false Λ (Conn false · v w) := by
  have := (isRotor_two Λ).le_link (isProd_two Λ) v w
  --> this : ∑ ω ∈ Λ.powerset ×ˢ Λ.powerset, wt false ω.1 * wt false ω.2 * (tt (eta ω.1 v, eta ω.2 v) * tt (eta ω.1 w, eta ω.2 w)) ≤ ∑ ω ∈ Λ.powerset ×ˢ Λ.powerset, wt false ω.1 * wt false ω.2 * (ind (Link Near (fun v => (eta ω.1 v, eta ω.2 v)) (-1) v w) + ind (Link Near (fun v => (eta ω.1 v, eta ω.2 v)) 1 v w))
  simp only [sum_two, Ex_tt_two, mul_le_mul_iff_left₀ (pow_pos (Z_pos _ _) 2)] at this
  --> this : (Cov false Λ (fun S => eta S v) fun S => eta S w) / 2 ≤ Ex false Λ fun S => Ex false Λ fun T => ind (Link Near (fun v => (eta S v, eta T v)) (-1) v w) + ind (Link Near (fun v => (eta S v, eta T v)) 1 v w)
  have := this.trans (Ex_mono fun S _ => Ex_mono fun T _ => add_le_add
    (ind_mono (Link.conn (pm := false) id fun b e => ⟨(mem_of_tt S T b b).1 e, nofun⟩))
    (ind_mono (Link.conn (pm := false) id fun b e => ⟨(mem_of_tt S T b b).2 e, nofun⟩)))
  --> this : … ≤ Ex false Λ fun S => Ex false Λ fun T => ind (Conn false S (id v) (id w)) + ind (Conn false T (id v) (id w))
  simp only [Ex_add, Ex_const, id] at this
  --> this : … ≤ (Ex false Λ fun S => ind (Conn false S v w)) + Ex false Λ fun S => ind (Conn false S v w)
  rw [Pr]
  --> ⊢ (Cov false Λ (fun x => eta x v) fun x => eta x w) ≤ 4 * Ex false Λ fun S => ind (Conn false S v w)
  linarith

#pace
theorem bar_bar (v : St) : bar (bar v) = v := mirrorEquiv.left_inv v

#pace
theorem bar_neg (v : St) : (bar v).2 < 0 ↔ ¬v.2 < 0 := by simp only [bar]; /-> ⊢ -1 - v.2 < 0 ↔ ¬v.2 < 0 -/ omega

#pace
theorem bar_mem (v : St) : bar v ∈ slab A H H ↔ v ∈ slab A H H := by rw [bar, ← mem_mirror, mirror_slab]

#pace
-- late
def toHalf (v : St) : Half := ⟨if v.2 < 0 then bar v else v, by split_ifs with h <;> simp only [bar_neg, h, not_not, not_false_eq_true]⟩

#pace
theorem isProd_fold (A : Finset Pt) :
    IsProd (slab A H H).powerset (fun S (v : Half) => (eta S v, eta S (bar v))) fun v => rot (v.1 ∈ slab A H H) := by
  have h (v : St) : bar v ≠ v := fun e => iff_not_self (e ▸ bar_neg v)
  have := (isProd_eta (slab A H H)).fold bar_bar (¬·.2 < 0) (fun b => (bar_neg b).not.2)
    fun b h1 h2 => (h2 ((bar_neg b).2 h1)).elim
  --> this : IsProd (slab A H H).powerset (fun ω b => (eta ω ↑b, eta ω (bar ↑b))) fun b x => dom (↑b ∈ slab A H H) 1 x.1 ∧ dom (bar ↑b ∈ slab A H H) 1 x.2 ∧ (bar ↑b = ↑b → x.1 = x.2)
  simp only [h, bar_mem, false_imp_iff, and_true] at this
  --> this : IsProd (slab A H H).powerset … fun b x => dom (↑b ∈ slab A H H) 1 x.1 ∧ dom (↑b ∈ slab A H H) 1 x.2
  exact this

#pace
theorem isRotor_fold (A : Finset Pt) :
    IsRotor (slab A H H).powerset (fun S (v : Half) => (eta S v, eta S (bar v))) (fun a b => Near a b) (wt true) := by
  obtain ⟨K, hK⟩ := wt_eq_exp true (slab A H H)
  --> K : ℝ
  --> hK : ∀ S ⊆ slab A H H, wt true S = Real.exp (K + ∑ e ∈ darts (slab A H H), 3 / 10 * (sp (gs true) S e.1 * sp (gs true) S e.2))
  let k (e : St × St) : ℝ := if e.1.2 < 0 ↔ e.2.2 < 0 then 0 else 3 / 10
  have seam {v w : St} (h : w - v ∈ dirs) : (w.2 < 0 ↔ v.2 < 0) ∨ w = bar v := by
    refine or_iff_not_imp_left.2 fun a => ?_
    --> a : ¬(w.2 < 0 ↔ v.2 < 0)  ⊢ w = bar v
    obtain b | ⟨b, c⟩ := of_sub_mem_dirs h
    --> b : w.2 - v.2 = 0
    exacts [by omega, Prod.ext b (by simp only [bar]; /-> b : w.1 = v.1;  c : w.2 - v.2 = 1 ∨ w.2 - v.2 = -1  ⊢ w.2 = -1 - v.2 -/ omega)]
  refine ⟨darts (slab A H H), toHalf, (3 / 10 - k ·), (3 / 10 + k ·), K + ∑ e ∈ darts (slab A H H), -k e, ?_, fun S hS => ?_⟩
  --> ⊢ ∀ e ∈ darts (slab A H H), 0 ≤ (fun x => 3 / 10 - k x) e ∧ 0 ≤ (fun x => 3 / 10 + k x) e ∧ (fun a b => Near ↑a ↑b) (toHalf e.1) (toHalf e.2) ∧ (fun a b => Near ↑a ↑b) (toHalf e.2) (toHalf e.1)
  · rintro ⟨v, w⟩ he
    --> v w : St;  he : (v, w) ∈ darts (slab A H H)
    --> ⊢ 0 ≤ (fun x => 3 / 10 - k x) (v, w) ∧ 0 ≤ (fun x => 3 / 10 + k x) (v, w) ∧ (fun a b => Near ↑a ↑b) (toHalf (v, w).1) (toHalf (v, w).2) ∧ (fun a b => Near ↑a ↑b) (toHalf (v, w).2) (toHalf (v, w).1)
    have hd : w - v ∈ dirs := (mem_darts.1 he).1
    have hd' : bar w - bar v ∈ dirs := (isSym_mirror.adj v w).2 hd
    have : Near (toHalf v) (toHalf w) := by
      rcases seam hd with a | a <;> by_cases b : v.2 < 0 <;> simp only [toHalf, a, bar_neg, b] <;> simp [Near, hd, hd', bar_bar]
    refine ⟨?_, ?_, this, this.symm⟩ <;> simp only [k] <;> split_ifs <;> norm_num
  --> S : Finset St;  hS : S ∈ (slab A H H).powerset
  --> ⊢ wt true S = Real.exp (K + ∑ e ∈ darts (slab A H H), -k e + ∑ e ∈ darts (slab A H H), ((fun x => 3 / 10 - k x) e * (ss (… S (toHalf e.1)) * ss ((fun S v => (eta S ↑v, eta S (bar ↑v))) S (toHalf e.2))) + (fun x => 3 / 10 + k x) e * (tt ((fun S v => (eta S ↑v, eta S (bar ↑v))) S (toHalf e.1)) * tt ((fun S v => (eta S ↑v, eta S (bar ↑v))) S (toHalf e.2)))))
  rw [hK S (mem_powerset.1 hS), sum_darts bar_bar (fun v w => (isSym_mirror.adj v w).2) fun v => (bar_mem H v).2,
    add_assoc, ← sum_add_distrib]
  --> ⊢ Real.exp (K + ∑ e ∈ darts (slab A H H), 3 / 20 * (sp (gs true) S e.1 * sp (gs true) S e.2 + sp (gs true) S (bar e.1) * sp (gs true) S (bar e.2))) = Real.exp (K + ∑ x ∈ darts (slab A H H), (-k x + ((fun x => 3 / 10 - k x) x * (ss (… S (toHalf x.1)) * ss (… S (toHalf x.2))) + (fun x => 3 / 10 + k x) x * (tt (… S (toHalf x.1)) * tt (… S (toHalf x.2))))))
  refine congrArg _ (congrArg _ (sum_congr rfl ?_))
  --> ⊢ ∀ x ∈ darts (slab A H H), 3 / 20 * (sp (gs true) S x.1 * sp (gs true) S x.2 + sp (gs true) S (bar x.1) * sp (gs true) S (bar x.2)) = -k x + …
  rintro ⟨v, w⟩ he
  --> v w : St;  he : (v, w) ∈ darts (slab A H H)
  --> ⊢ 3 / 20 * (sp (gs true) S (v, w).1 * sp (gs true) S (v, w).2 + sp (gs true) S (bar (v, w).1) * sp (gs true) S (bar (v, w).2)) = -k (v, w) + ((fun x => 3 / 10 - k x) (v, w) * (ss (… S (toHalf (v, w).1)) * ss (… S (toHalf (v, w).2))) + (fun x => 3 / 10 + k x) (v, w) * (tt (… S (toHalf (v, w).1)) * tt (… S (toHalf (v, w).2))))
  have hd : w - v ∈ dirs := (mem_darts.1 he).1
  have sq (v) : eta S v * eta S v = 1 := by unfold eta sp; /-> ⊢ ((if v ∈ S then -(fun x => 1) v else (fun x => 1) v) * if v ∈ S then -(fun x => 1) v else (fun x => 1) v) = 1 -/ split_ifs <;> norm_num
  rcases seam hd with a | a <;> by_cases b : v.2 < 0 <;>
    simp only [toHalf, k, sp_eq, gs, ss, tt, a, bar_neg, b, bar_bar, true_and, not_true, not_false_eq_true, if_true,
      if_false, iff_true, iff_false] <;> linarith [sq v, sq (bar v)]

#pace
theorem mono_fold (h : A ⊆ A') :
    (∀ v w : Half, Ex true (slab A H H) (fun S => tt (eta S v, eta S (bar v)) * tt (eta S w, eta S (bar w))) ≤
      Ex true (slab A' H H) fun S => tt (eta S v, eta S (bar v)) * tt (eta S w, eta S (bar w))) ∧
    ∀ X : Finset Half, Pr true (slab A' H H) (fun S => ∀ v ∈ X, v.1 ∉ S ∧ bar v ∉ S) ≤
      Pr true (slab A H H) fun S => ∀ v ∈ X, v.1 ∉ S ∧ bar v ∉ S := by
  have h := slab_mono h (le_refl H) (le_refl H)
  --> h : slab A H H ⊆ slab A' H H
  have := (isRotor_fold H A').mono (powerset_mono.2 h) (isProd_fold H A) (isProd_fold H A') fun _ e => h e
  simp only [← Ex_mul_Z, ← Z.eq_1, cross_le (Z_pos _ _) (Z_pos _ _), both_eta, ← ind_and, ← ind_forall] at this
  --> this : (∀ (u v : Half), (Ex true (slab A H H) fun S => tt (eta S ↑u, eta S (bar ↑u)) * tt (eta S ↑v, eta S (bar ↑v))) ≤ Ex true (slab A' H H) fun S => tt (eta S ↑u, eta S (bar ↑u)) * tt (eta S ↑v, eta S (bar ↑v))) ∧ ∀ (s : Finset Half), (Ex true (slab A' H H) fun S => ind (∀ i ∈ s, ↑i ∉ S ∧ bar ↑i ∉ S)) ≤ Ex true (slab A H H) fun S => ind (∀ i ∈ s, ↑i ∉ S ∧ bar ↑i ∉ S)
  exact this

#pace
theorem tt_fold_le (A : Finset Pt) (v w : Half) :
    Ex true (slab A H H) (fun S => tt (eta S v, eta S (bar v)) * tt (eta S w, eta S (bar w))) ≤
      2 * Pr true (slab A H H) (Conn true · v w) := by
  have := (isRotor_fold H A).le_link (isProd_fold H A) v w
  --> this : ∑ ω ∈ (slab A H H).powerset, wt true ω * (tt (eta ω ↑v, eta ω (bar ↑v)) * tt (eta ω ↑w, eta ω (bar ↑w))) ≤ ∑ ω ∈ (slab A H H).powerset, wt true ω * (ind (Link (fun a b => Near ↑a ↑b) (fun v => (eta ω ↑v, eta ω (bar ↑v))) (-1) v w) + ind (Link (fun a b => Near ↑a ↑b) (fun v => (eta ω ↑v, eta ω (bar ↑v))) 1 v w))
  simp only [← Ex_mul_Z, mul_le_mul_iff_left₀ (Z_pos _ _)] at this
  --> this : (Ex true (slab A H H) fun S => tt (eta S ↑v, eta S (bar ↑v)) * tt (eta S ↑w, eta S (bar ↑w))) ≤ Ex true (slab A H H) fun S => ind (Link (fun a b => Near ↑a ↑b) (fun v => (eta S ↑v, eta S (bar ↑v))) (-1) v w) + ind (Link (fun a b => Near ↑a ↑b) (fun v => (eta S ↑v, eta S (bar ↑v))) 1 v w)
  refine (this.trans (Ex_mono fun S _ => add_le_add
    (ind_mono (Link.conn (pm := true) Subtype.val fun b e => ⟨(mem_of_tt S S b (bar b)).1 e, fun _ => not_lt.1 b.2⟩))
    (ind_mono (Link.conn (pm := true) Subtype.val fun b e =>
      ⟨mem_mirror.2 ((mem_of_tt S S b (bar b)).2 e), fun _ => not_lt.1 b.2⟩)))).trans_eq ?_
  --> ⊢ (Ex true (slab A H H) fun S => ind (Conn true S ↑v ↑w) + ind (Conn true (mirror S) ↑v ↑w)) = …
  rw [Ex_add, ← Ex_mirror true _ fun S => ind (Conn true S v w), mirror_slab, two_mul, Pr]

#pace
theorem cov_nonneg (pm : Bool) (Λ : Finset St) (v w : St) :
    0 ≤ Cov pm Λ (fun S => ind (Minus pm S v)) fun S => ind (Minus pm S w) :=
  sub_nonneg.2 (fkg_spin pm Λ _ _ (fun _ _ h => ind_mono (h v)) fun _ _ h => ind_mono (h w))

#pace
theorem cov_le_tt (A : Finset Pt) (v w : St) :
    Cov true (slab A H H) (fun S => ind (Minus true S v)) (fun S => ind (Minus true S w)) ≤ Ex true (slab A H H) fun S =>
      tt (eta S (toHalf v), eta S (bar (toHalf v))) * tt (eta S (toHalf w), eta S (bar (toHalf w))) := by
  have e (S v) : tt (eta S (toHalf v), eta S (bar (toHalf v))) = 1 - ind (Minus true S v) - ind (Minus true S (bar v)) := by
    have a := sp_gs true S v
    --> a : sp (gs true) S v = 1 - 2 * ind (Minus true S v)
    have b := sp_gs true S (bar v)
    --> b : sp (gs true) S (bar v) = 1 - 2 * ind (Minus true S (bar v))
    by_cases h : v.2 < 0 <;> simp only [tt, toHalf, sp_eq, gs, bar_neg, bar_bar, h, true_and, not_true,
      not_false_eq_true, if_true, if_false] at a b ⊢ <;> linarith
  have m := Ex_mirror true (slab A H H) fun S => ind (Minus true S (bar v))
  --> m : (Ex true (mirror (slab A H H)) fun S => ind (Minus true S (bar v))) = Ex true (slab A H H) fun S => ind (Minus true (mirror S) (bar v))
  have m' (S) : Minus true (mirror S) (bar v) ↔ ¬Minus true S v := by
    rw [Minus, Minus, mem_mirror, ← bar, bar_bar, bar_neg]
    --> ⊢ (v ∈ S ↔ ¬(true = true ∧ ¬v.2 < 0)) ↔ ¬(v ∈ S ↔ ¬(true = true ∧ v.2 < 0))
    tauto
  simp only [mirror_slab, m', ind_not, Ex_sub, Ex_const] at m
  --> m : (Ex true (slab A H H) fun S => ind (Minus true S (bar v))) = 1 - Ex true (slab A H H) fun S => ind (Minus true S v)
  have a := cov_nonneg true (slab A H H) v (bar w)
  --> a : 0 ≤ Cov true (slab A H H) (fun S => ind (Minus true S v)) fun S => ind (Minus true S (bar w))
  have b := cov_nonneg true (slab A H H) (bar v) w
  --> b : 0 ≤ Cov true (slab A H H) (fun S => ind (Minus true S (bar v))) fun S => ind (Minus true S w)
  have c := cov_nonneg true (slab A H H) (bar v) (bar w)
  --> c : 0 ≤ Cov true (slab A H H) (fun S => ind (Minus true S (bar v))) fun S => ind (Minus true S (bar w))
  simp only [Cov, e, sub_mul, mul_sub, one_mul, mul_one, Ex_sub, Ex_const, m] at a b c ⊢
  --> a : 0 ≤ (Ex true (slab A H H) fun S => ind (Minus true S v) * ind (Minus true S (bar w))) - (Ex true (slab A H H) fun S => ind (Minus true S v)) * Ex true (slab A H H) fun S => ind (Minus true S (bar w))
  --> b : 0 ≤ (Ex true (slab A H H) fun S => ind (Minus true S (bar v)) * ind (Minus true S w)) - ((Ex true (slab A H H) fun S => ind (Minus true S w)) - (Ex true (slab A H H) fun S => ind (Minus true S v)) * Ex true (slab A H H) fun S => ind (Minus true S w))
  --> c : 0 ≤ (Ex true (slab A H H) fun S => ind (Minus true S (bar v)) * ind (Minus true S (bar w))) - ((Ex true (slab A H H) fun S => ind (Minus true S (bar w))) - (Ex true (slab A H H) fun S => ind (Minus true S v)) * Ex true (slab A H H) fun S => ind (Minus true S (bar w)))
  --> ⊢ (long)
  linarith

#pace
/-! ### Conclusions -/
theorem noflip_anti (pm : Bool) (h : A ⊆ A') (X : Finset Pt) :
    Pr pm (slab A' H H) (fun S => ∀ v ∈ slab X H H, v ∉ S) ≤ Pr pm (slab A H H) fun S => ∀ v ∈ slab X H H, v ∉ S := by
  cases pm
  --> ⊢ (Pr false (slab A' H H) fun S => ∀ v ∈ slab X H H, v ∉ S) ≤ Pr false (slab A H H) fun S => ∀ v ∈ slab X H H, v ∉ S
  · exact (mono_two (slab_mono h le_rfl le_rfl)).2 _
  --> ⊢ (Pr true (slab A' H H) fun S => ∀ v ∈ slab X H H, v ∉ S) ≤ Pr true (slab A H H) fun S => ∀ v ∈ slab X H H, v ∉ S
  have e (S : Finset St) : (∀ v ∈ slab X H H, v ∉ S) ↔
      ∀ v ∈ (slab X H H).subtype fun v : St => ¬v.2 < 0, v.1 ∉ S ∧ bar v ∉ S := by
    simp only [mem_subtype]
    --> ⊢ (∀ v ∈ slab X H H, v ∉ S) ↔ ∀ (v : { v // ¬v.2 < 0 }), ↑v ∈ slab X H H → ↑v ∉ S ∧ bar ↑v ∉ S
    refine ⟨fun h v hv => ⟨h _ hv, h _ ((bar_mem H _).2 hv)⟩, fun h v hv => ?_⟩
    --> h : ∀ (v : { v // ¬v.2 < 0 }), ↑v ∈ slab X H H → ↑v ∉ S ∧ bar ↑v ∉ S;  v : St;  hv : v ∈ slab X H H
    --> ⊢ v ∉ S
    by_cases a : ¬v.2 < 0
    --> a : ¬v.2 < 0
    exacts [(h ⟨v, a⟩ hv).1, bar_bar v ▸ (h ⟨bar v, (bar_neg v).not.2 a⟩ ((bar_mem H _).2 hv)).2]
  simp only [e]
  --> ⊢ (Pr true (slab A' H H) fun S => ∀ v ∈ Finset.subtype (fun v => ¬v.2 < 0) (slab X H H), ↑v ∉ S ∧ bar ↑v ∉ S) ≤ Pr true (slab A H H) fun S => ∀ v ∈ Finset.subtype (fun v => ¬v.2 < 0) (slab X H H), ↑v ∉ S ∧ bar ↑v ∉ S
  exact (mono_fold H h).2 _

#pace
theorem cov_le_dens (pm : Bool) (A : Finset Pt) (v w : St) : ∃ v' w' : St, v'.1 = v.1 ∧ w'.1 = w.1 ∧
    Cov pm (slab A H H) (fun S => ind (Minus pm S v)) (fun S => ind (Minus pm S w)) / 2 ≤ dens pm H H (Conn pm · v' w') := by
  cases pm
  --> ⊢ ∃ v' w', v'.1 = v.1 ∧ w'.1 = w.1 ∧ (Cov false (slab A H H) (fun S => ind (Minus false S v)) fun S => ind (Minus false S w)) / 2 ≤ dens false H H fun x => Conn false x v' w'
  · refine ⟨v, w, rfl, rfl, le_dens_of_superset A fun A' h => ?_⟩
    --> A' : Finset Pt;  h : A ⊆ A'  ⊢ … ≤ Pr false (slab A' H H) fun x => Conn false x v w
    have := ((mono_two (slab_mono h (le_refl H) (le_refl H))).1 v w).trans (cov_two_le _ v w)
    --> this : (Cov false (slab A H H) (fun x => eta x v) fun x => eta x w) ≤ 4 * Pr false (slab A' H H) fun x => Conn false x v w
    have e (S v) : eta S v = 1 - ind (Minus false S v) - ind (Minus false S v) := by
      rw [sub_sub, ← two_mul, ← sp_gs, sp_eq, gs_false, one_mul]
    simp only [Cov, e, sub_mul, mul_sub, one_mul, mul_one, Ex_sub, Ex_const] at this ⊢
    --> ⊢ ((Ex false (slab A H H) fun S => ind (Minus false S v) * ind (Minus false S w)) - (Ex false (slab A H H) fun S => ind (Minus false S v)) * Ex false (slab A H H) fun S => ind (Minus false S w)) / 2 ≤ …
    linarith [Pr_nonneg false (slab A' H H) (Conn false · v w)]
  --> ⊢ ∃ v' w', v'.1 = v.1 ∧ w'.1 = w.1 ∧ (Cov true (slab A H H) (fun S => ind (Minus true S v)) fun S => ind (Minus true S w)) / 2 ≤ dens true H H fun x => Conn true x v' w'
  have e (v) : (toHalf v).1.1 = v.1 := by simp only [toHalf]; /-> ⊢ (if v.2 < 0 then bar v else v).1 = v.1 -/ split_ifs <;> rfl
  refine ⟨_, _, e v, e w, le_dens_of_superset A fun A' h => ?_⟩
  --> A' : Finset Pt;  h : A ⊆ A'  ⊢ … ≤ Pr true (slab A' H H) fun x => Conn true x ↑(toHalf v) ↑(toHalf w)
  linarith [((cov_le_tt H A v w).trans ((mono_fold H h).1 _ _)).trans (tt_fold_le H A' _ _)]

end

end Ising.Cor

end

section -- Ising.Corr


/-! Owner: helper1. Correlation inequalities. -/
namespace Ising
open Finset

#pace
theorem ratio_mono {Λ Λ' : Finset St} (h : Λ ⊆ Λ') : Z true Λ * Z false Λ' ≤ Z true Λ' * Z false Λ :=
  (div_le_div_iff₀ (Z_pos _ _) (Z_pos _ _)).1 (Cor.ratio_monotone h)

#pace
theorem fkg_minus (pm : Bool) (Λ : Finset St) (f g : Finset St → ℝ)
    (hf : ∀ S T, (∀ v, Minus pm S v → Minus pm T v) → f S ≤ f T)
    (hg : ∀ S T, (∀ v, Minus pm S v → Minus pm T v) → g S ≤ g T) :
    Ex pm Λ f * Ex pm Λ g ≤ Ex pm Λ fun S => f S * g S := Cor.fkg_spin pm Λ f g hf hg

#pace
theorem vanBeijeren (pm : Bool) (A : Finset Pt) (lo hi : ℕ) (z : ℤ) (h : pm = true → 0 ≤ z ∧ hi ≤ lo + 1)
    (B : Finset Edge) : Pr pm (slab A lo hi) (fun S => B ⊆ cut (layer S z)) ≤ xx ^ B.card := by
  let f (p : Edge × Bool) : St × St := (if p.2 then id else Prod.swap) ((p.1.1, z), (p.1.1 + step p.1.2, z))
  have hf : Function.Injective f := by
    rintro ⟨⟨⟨a, b⟩, _ | _⟩, _ | _⟩ ⟨⟨⟨c, d⟩, _ | _⟩, _ | _⟩ <;> simp [f, step] <;> omega
  refine (Pr_mono fun S _ hS => forall_mem_image.2 ?_).trans
    ((Cor.Pr_darts_le pm A lo hi z h ((B ×ˢ univ).image f) (forall_mem_image.2 ?_)).trans_eq ?_)
  --> S : Finset St;  x✝ : S ⊆ slab A lo hi;  hS : B ⊆ cut (layer S z)
  --> ⊢ ∀ ⦃x : Edge × Bool⦄, x ∈ B ×ˢ univ → ((f x).1 ∈ S ↔ (f x).2 ∉ S)
  · rintro ⟨e, b⟩ he
    --> e : Edge;  b : Bool;  he : (e, b) ∈ B ×ˢ univ  ⊢ (f (e, b)).1 ∈ S ↔ (f (e, b)).2 ∉ S
    have := mem_cut.1 (hS (mem_product.1 he).1)
    --> this : (e, b).1.1 ∈ layer S z ↔ (e, b).1.1 + step (e, b).1.2 ∉ layer S z
    rw [mem_layer, mem_layer] at this
    --> this : ((e, b).1.1, z) ∈ S ↔ ((e, b).1.1 + step (e, b).1.2, z) ∉ S
    cases b
    --> he : (e, false) ∈ B ×ˢ univ
    --> this : ((e, false).1.1, z) ∈ S ↔ ((e, false).1.1 + step (e, false).1.2, z) ∉ S
    --> ⊢ (f (e, false)).1 ∈ S ↔ (f (e, false)).2 ∉ S
    exacts [iff_not_comm.1 this, this]
  --> ⊢ ∀ ⦃x : Edge × Bool⦄, x ∈ B ×ˢ univ → (f x).2 - (f x).1 ∈ dirs ∧ (f x).1.2 = z ∧ (f x).2.2 = z
  · rintro ⟨⟨p, _ | _⟩, _ | _⟩ - <;> simp [f, step, dirs]
  --> ⊢ Real.exp (-(3 / 5) * ↑(#(image f (B ×ˢ univ)))) = xx ^ #B
  · rw [card_image_of_injective _ hf, card_product, card_univ, Fintype.card_bool, xx, ← Real.exp_nat_mul, Real.exp_eq_exp]
    --> ⊢ -(3 / 5) * ↑(#B * 2) = ↑(#B) * -(6 / 5)
    push_cast
    --> ⊢ -(3 / 5) * (↑(#B) * 2) = ↑(#B) * -(6 / 5)
    ring

#pace
theorem flip_le_half (A : Finset Pt) (lo hi : ℕ) (v : St) (hv : 0 ≤ v.2) (h : hi ≤ lo + 1) :
    Pr true (slab A lo hi) (fun S => v ∈ S) ≤ 1 / 2 := by
  have := (Cor.Ex_sp_nonneg true A lo hi v.2 (fun _ => ⟨hv, h⟩) rfl).1
  --> this : 0 ≤ Ex true (slab A lo hi) fun x => Cor.sp (Cor.gs true) x v
  simp only [Cor.sp_eq, Cor.gs, hv.not_gt, and_false, if_false, Cor.eta_eq, Ex_const_mul, Ex_sub, Ex_const] at this
  --> this : 0 ≤ 1 * (1 - 2 * Ex true (slab A lo hi) fun S => ind (v ∈ S))
  rw [Pr]
  --> ⊢ (Ex true (slab A lo hi) fun S => ind (v ∈ S)) ≤ 1 / 2
  linarith

#pace
theorem imperfect_mono (pm : Bool) (H : ℕ) {A A' : Finset Pt} (h : A ⊆ A') (p : Pt) :
    Pr pm (slab A H H) (fun S => ∃ z, (p, z) ∈ S) ≤ Pr pm (slab A' H H) (fun S => ∃ z, (p, z) ∈ S) := by
  rw [Cor.Pr_imperfect, Cor.Pr_imperfect]
  --> ⊢ (1 - Pr pm (slab A H H) fun S => ∀ v ∈ slab {p} H H, v ∉ S) ≤ 1 - Pr pm (slab A' H H) fun S => ∀ v ∈ slab {p} H H, v ∉ S
  exact sub_le_sub_left (Cor.noflip_anti H pm h _) _

#pace
theorem imperfect_le_dens (pm : Bool) (H : ℕ) (A : Finset Pt) (p : Pt) :
    Pr pm (slab A H H) (fun S => ∃ z, (p, z) ∈ S) ≤ dens pm H H fun S => ∃ z, ((0, z) : St) ∈ S := by
  refine le_dens_of_superset (A.image (· - p)) fun A' h => le_of_eq_of_le ?_ (imperfect_mono pm H h 0)
  --> A' : Finset Pt;  h : image (fun x => x - p) A ⊆ A'
  --> ⊢ … = Pr pm (slab (image (fun x => x - p) A) H H) fun S => ∃ z, (0, z) ∈ S
  simp only [← shift_slab, Pr_shift, mem_shift, zero_add]

#pace
/-- The cost of pinning a column. -/
theorem Z_erase_ge (pm : Bool) (H : ℕ) (A : Finset Pt) (p : Pt) :
    (1 - dens pm H H fun S => ∃ z, ((0, z) : St) ∈ S) * Z pm (slab A H H) ≤ Z pm (slab (A.erase p) H H) := by
  have e : slab (A.erase p) H H = slab A H H \ slab {p} H H := by
    ext v
    --> v : St  ⊢ v ∈ slab (A.erase p) H H ↔ v ∈ slab A H H \ slab {p} H H
    simp only [slab, mem_sdiff, mem_product, mem_erase, mem_singleton]
    --> ⊢ (v.1 ≠ p ∧ v.1 ∈ A) ∧ v.2 ∈ Ico (-↑H) ↑H ↔ (v.1 ∈ A ∧ v.2 ∈ Ico (-↑H) ↑H) ∧ ¬(v.1 = p ∧ v.2 ∈ Ico (-↑H) ↑H)
    tauto
  rw [← le_div_iff₀ (Z_pos _ _), e, ← Pr_noflip, sub_le_comm, ← Cor.Pr_imperfect]
  --> ⊢ (Pr pm (slab A H H) fun S => ∃ z, (p, z) ∈ S) ≤ dens pm H H fun S => ∃ z, (0, z) ∈ S
  exact imperfect_le_dens pm H A p

#pace
theorem Cor.lipschitz (pm : Bool) {X S T : Finset St} {f : Finset St → ℝ} {a : ℝ} (ha : |f S - f T| ≤ a)
    (hf : (∀ v ∈ X, v ∈ S ↔ v ∈ T) → f S = f T) (h : ∀ v, Minus pm S v → Minus pm T v) :
    |f S - f T| ≤ a * ∑ v ∈ X, ind (Minus pm T v) - a * ∑ v ∈ X, ind (Minus pm S v) := by
  have h0 (v) (_ : v ∈ X) := sub_nonneg.2 (ind_mono (h v))
  --> h0 : ∀ v ∈ X, 0 ≤ ind (Minus pm T v) - ind (Minus pm S v)
  have a0 := (abs_nonneg _).trans ha
  --> a0 : 0 ≤ a
  rw [← mul_sub, ← sum_sub_distrib]
  --> ⊢ |f S - f T| ≤ a * ∑ x ∈ X, (ind (Minus pm T x) - ind (Minus pm S x))
  by_cases e : ∀ v ∈ X, v ∈ S ↔ v ∈ T
  --> e : ∀ v ∈ X, v ∈ S ↔ v ∈ T
  · rw [hf e, sub_self, abs_zero]
    --> ⊢ 0 ≤ a * ∑ x ∈ X, (ind (Minus pm T x) - ind (Minus pm S x))
    exact mul_nonneg a0 (sum_nonneg h0)
  --> e : ¬∀ v ∈ X, v ∈ S ↔ v ∈ T
  obtain ⟨v, hv, e⟩ := not_forall₂.1 e
  --> v : St;  hv : v ∈ X;  e : ¬(v ∈ S ↔ v ∈ T)
  have : Minus pm T v ∧ ¬Minus pm S v := by
    have := h v
    --> this : Minus pm S v → Minus pm T v
    revert this e
    --> e : ¬∀ v ∈ X, v ∈ S ↔ v ∈ T
    --> ⊢ ¬(v ∈ S ↔ v ∈ T) → (Minus pm S v → Minus pm T v) → Minus pm T v ∧ ¬Minus pm S v
    unfold Minus
    --> ⊢ ¬(v ∈ S ↔ v ∈ T) → ((v ∈ S ↔ ¬(pm = true ∧ v.2 < 0)) → (v ∈ T ↔ ¬(pm = true ∧ v.2 < 0))) → (v ∈ T ↔ ¬(pm = true ∧ v.2 < 0)) ∧ ¬(v ∈ S ↔ ¬(pm = true ∧ v.2 < 0))
    generalize (pm = true ∧ v.2 < 0) = p
    --> p : Prop  ⊢ ¬(v ∈ S ↔ v ∈ T) → ((v ∈ S ↔ ¬p) → (v ∈ T ↔ ¬p)) → (v ∈ T ↔ ¬p) ∧ ¬(v ∈ S ↔ ¬p)
    by_cases a : v ∈ S <;> by_cases b : v ∈ T <;> by_cases c : p <;> simp [a, b, c]
  refine ha.trans (le_mul_of_one_le_right a0 (le_of_eq_of_le ?_ (single_le_sum h0 hv)))
  --> ⊢ 1 = ind (Minus pm T v) - ind (Minus pm S v)
  rw [ind_pos this.1, ind_neg this.2, sub_zero]

#pace
/-- Covariances of local functions are controlled by those of single spins. -/
theorem abs_cov_le (pm : Bool) (Λ X Y : Finset St) (f g : Finset St → ℝ) {a b : ℝ}
    (ha : ∀ S T, |f S - f T| ≤ a) (hb : ∀ S T, |g S - g T| ≤ b)
    (hf : ∀ S T, (∀ v ∈ X, v ∈ S ↔ v ∈ T) → f S = f T) (hg : ∀ S T, (∀ v ∈ Y, v ∈ S ↔ v ∈ T) → g S = g T) :
    |Cor.Cov pm Λ f g| ≤ a * b * ∑ v ∈ X, ∑ w ∈ Y, Cor.Cov pm Λ (fun S => ind (Minus pm S v)) fun S => ind (Minus pm S w) := by
  have mono {x y u v s : ℝ} (hs : |s| = 1) (h : |x - y| ≤ v - u) : u + s * x ≤ v + s * y := by
    have := le_abs_self (s * (x - y))
    --> this : s * (x - y) ≤ |s * (x - y)|
    rw [abs_mul, hs] at this
    --> this : s * (x - y) ≤ 1 * |x - y|
    linarith
  simp only [Cor.Cov, sum_sub_distrib, ← sum_mul_sum, ← Ex_sum]
  --> ⊢ |(Ex pm Λ fun S => f S * g S) - Ex pm Λ f * Ex pm Λ g| ≤ a * b * ((Ex pm Λ fun S => (∑ i ∈ X, ind (Minus pm S i)) * ∑ i ∈ Y, ind (Minus pm S i)) - (Ex pm Λ fun S => ∑ i ∈ X, ind (Minus pm S i)) * Ex pm Λ fun S => ∑ i ∈ Y, ind (Minus pm S i))
  have hf (S T) := Cor.lipschitz pm (ha S T) (hf S T)
  --> hf : ∀ (S T : Finset St), (∀ (v : St), Minus pm S v → Minus pm T v) → |f S - f T| ≤ a * ∑ v ∈ X, ind (Minus pm T v) - a * ∑ v ∈ X, ind (Minus pm S v)
  have hg (S T) := Cor.lipschitz pm (hb S T) (hg S T)
  --> hg : ∀ (S T : Finset St), (∀ (v : St), Minus pm S v → Minus pm T v) → |g S - g T| ≤ b * ∑ v ∈ Y, ind (Minus pm T v) - b * ∑ v ∈ Y, ind (Minus pm S v)
  obtain ⟨M, hM⟩ : ∃ M : Finset St → Finset St → ℝ, ∀ X S, ∑ v ∈ X, ind (Minus pm S v) = M X S := ⟨_, fun _ _ => rfl⟩
  simp only [hM] at hf hg ⊢
  --> hf : ∀ (S T : Finset St), (∀ (v : St), Minus pm S v → Minus pm T v) → |f S - f T| ≤ a * M X T - a * M X S
  --> hg : ∀ (S T : Finset St), (∀ (v : St), Minus pm S v → Minus pm T v) → |g S - g T| ≤ b * M Y T - b * M Y S
  --> ⊢ … ≤ a * b * ((Ex pm Λ fun S => M X S * M Y S) - (Ex pm Λ fun S => M X S) * Ex pm Λ fun S => M Y S)
  have key (s t : ℝ) (hs : |s| = 1) (ht : |t| = 1) := fkg_minus pm Λ (fun S => a * M X S + s * f S)
    (fun S => b * M Y S + t * g S) (fun S T h => mono hs (hf S T h)) fun S T h => mono ht (hg S T h)
  --> key : ∀ (s t : ℝ), |s| = 1 → |t| = 1 → ((Ex pm Λ fun S => a * M X S + s * f S) * Ex pm Λ fun S => b * M Y S + t * g S) ≤ Ex pm Λ fun S => (a * M X S + s * f S) * (b * M Y S + t * g S)
  simp only [add_mul, mul_add, mul_mul_mul_comm _ (M X _), mul_mul_mul_comm _ (f _), Ex_add, Ex_const_mul] at key
  --> key : ∀ (s t : ℝ), |s| = 1 → |t| = 1 → a * Ex pm Λ (M X) * (b * Ex pm Λ (M Y)) + s * Ex pm Λ f * (b * Ex pm Λ (M Y)) + (a * Ex pm Λ (M X) * (t * Ex pm Λ g) + s * Ex pm Λ f * (t * Ex pm Λ g)) ≤ ((a * b * Ex pm Λ fun S => M X S * M Y S) + s * b * Ex pm Λ fun S => f S * M Y S) + ((a * t * Ex pm Λ fun S => M X S * g S) + s * t * Ex pm Λ fun S => f S * g S)
  have n : |(-1 : ℝ)| = 1 := by simp
  exact abs_le.2 ⟨by linarith [key 1 1 abs_one abs_one, key _ _ n n], by linarith [key 1 _ abs_one n, key _ 1 n abs_one]⟩

end Ising

end

section -- Ising.Rows



/-! Owner: helper1. The transfer matrices of `Alg.slabModel` compute the slab's partition function. -/
namespace Ising.Rows
open Finset Alg

section
variable (pm : Bool) (H L : ℕ) {n : ℕ} {S T : Finset St}

#pace
theorem site_inj {x y i x' y' i' : ℕ} : site H x y i = site H x' y' i' ↔ x = x' ∧ y = y' ∧ i = i' := by
  simp [site, and_assoc]

#pace
theorem bit_eq {v w : St} : bit S v = bit T w ↔ (v ∈ S ↔ w ∈ T) := by
  by_cases a : v ∈ S <;> by_cases b : w ∈ T <;> simp [bit, a, b]

#pace
theorem card_sites (x : ℕ) : (sites H L x).card = L * (2 * H) := by
  rw [sites, card_image_of_injective _ fun p q => by simp [site_inj, Prod.ext_iff (x := p), Fin.ext_iff]]
  --> ⊢ #univ = L * (2 * H)
  simp

#pace
theorem mem_sites {x : ℕ} {v : St} : v ∈ sites H L x ↔ v.1.1 = x - 1 ∧ 0 ≤ v.1.2 ∧ v.1.2 < L ∧ -H ≤ v.2 ∧ v.2 < H := by
  simp only [sites, mem_image, mem_univ, true_and, site, Prod.ext_iff]
  --> ⊢ (∃ a, (↑x - 1 = v.1.1 ∧ ↑(↑a.1 + 1) - 1 = v.1.2) ∧ ↑(↑a.2 + 1) - 1 - ↑H = v.2) ↔ …
  exact ⟨fun ⟨p, h⟩ => by omega, fun h => ⟨(⟨v.1.2.toNat, by omega⟩, ⟨(v.2 + H).toNat, by omega⟩), by dsimp only; /-> h : v.1.1 = ↑x - 1 ∧ 0 ≤ v.1.2 ∧ v.1.2 < ↑L ∧ -↑H ≤ v.2 ∧ v.2 < ↑H  ⊢ (↑x - 1 = v.1.1 ∧ ↑(v.1.2.toNat + 1) - 1 = v.1.2) ∧ ↑((v.2 + ↑H).toNat + 1) - 1 - ↑H = v.2 -/ omega⟩⟩

#pace
theorem row_eq {x : ℕ} : row H L S x = row H L T x ↔ ∀ v ∈ sites H L x, v ∈ S ↔ v ∈ T := by
  rw [sites, forall_mem_image]
  --> ⊢ row H L S x = row H L T x ↔ ∀ ⦃x_1 : Fin L × Fin (2 * H)⦄, x_1 ∈ univ → (site H x (↑x_1.1 + 1) (↑x_1.2 + 1) ∈ S ↔ site H x (↑x_1.1 + 1) (↑x_1.2 + 1) ∈ T)
  simp only [funext_iff, row, col, bit_eq, mem_univ, true_imp_iff, Prod.forall]

#pace
theorem sum_row (x : ℕ) (F : (Fin L → Col H) → ℝ) : ∑ T ∈ (sites H L x).powerset, F (row H L T x) = ∑ r, F r := by
  refine sum_bij (fun T _ => row H L T x) (fun _ _ => mem_univ _) (fun S hS T hT e => ext fun v => ?_) (fun r _ => ?_)
    fun _ _ => rfl
  --> S : Finset St;  hS : S ∈ (sites H L x).powerset;  T : Finset St;  hT : T ∈ (sites H L x).powerset
  --> e : row H L S x = row H L T x;  v : St  ⊢ v ∈ S ↔ v ∈ T
  · rw [row_eq] at e
    --> e : ∀ v ∈ sites H L x, v ∈ S ↔ v ∈ T
    exact ⟨fun h => (e v (mem_powerset.1 hS h)).1 h, fun h => (e v (mem_powerset.1 hT h)).2 h⟩
  --> r : Fin L → Col H;  x✝ : r ∈ univ  ⊢ ∃ a, ∃ (_ : a ∈ (sites H L x).powerset), row H L a x = r
  refine ⟨_, mem_powerset.2 (image_subset_image (filter_subset (fun p => r p.1 p.2 = 1) _)), funext₂ fun y i => ?_⟩
  --> y : Fin L;  i : Fin (2 * H)
  --> ⊢ row H L (image (fun p => site H x (↑p.1 + 1) (↑p.2 + 1)) {p | r p.1 p.2 = 1}) x y i = r y i
  simp [row, col, bit, site_inj, Fin.val_inj]
  --> ⊢ (if r y i = 1 then 1 else 0) = r y i
  split_ifs <;> omega

#pace
theorem Zm_eq_sum (M : Model (Col H)) (n : ℕ) (a b : Fin L → Col H) : M.Zm L n a b = ∑ S ∈ (slab (rect n L) H H).powerset,
    (∏ x ∈ range n, M.Vm L (if x = 0 then a else row H L S x) (row H L S (x + 1)) * M.rowW L M.g (row H L S (x + 1))) *
      M.Vm L (if n = 0 then a else row H L S n) b := by
  induction n generalizing b with
  --> ⊢ M.Zm L 0 a b = ∑ S ∈ (slab (rect 0 L) H H).powerset, (∏ x ∈ range 0, …) * M.Vm L (if 0 = 0 then a else row H L S 0) b
  | zero => simp [Model.Zm, slab, rect]
  | succ n ih =>
    --> ih : ∀ (b : Fin L → Col H), M.Zm L n a b = ∑ S ∈ (slab (rect n L) H H).powerset, (∏ x ∈ range n, M.Vm L (if x = 0 then a else row H L S x) (row H L S (x + 1)) * M.rowW L M.g (row H L S (x + 1))) * M.Vm L (if n = 0 then a else row H L S n) b
    --> ⊢ M.Zm L (n + 1) a b = ∑ S ∈ (slab (rect (n + 1) L) H H).powerset, (∏ x ∈ range (n + 1), …) * M.Vm L (if n + 1 = 0 then a else row H L S (n + 1)) b
    have e : slab (rect (n + 1) L) H H = sites H L (n + 1) ∪ slab (rect n L) H H := by
      ext v
      --> v : St  ⊢ v ∈ slab (rect (n + 1) L) H H ↔ v ∈ sites H L (n + 1) ∪ slab (rect n L) H H
      simp only [mem_union, mem_sites, mem_slab, mem_rect]
      --> ⊢ ((0 ≤ v.1.1 ∧ v.1.1 < ↑(n + 1)) ∧ 0 ≤ v.1.2 ∧ v.1.2 < ↑L) ∧ -↑H ≤ v.2 ∧ v.2 < ↑H ↔ v.1.1 = ↑(n + 1) - 1 ∧ 0 ≤ v.1.2 ∧ v.1.2 < ↑L ∧ -↑H ≤ v.2 ∧ v.2 < ↑H ∨ ((0 ≤ v.1.1 ∧ v.1.1 < ↑n) ∧ 0 ≤ v.1.2 ∧ v.1.2 < ↑L) ∧ -↑H ≤ v.2 ∧ v.2 < ↑H
      omega
    have d {v} (h : v ∈ sites H L (n + 1)) : v ∉ slab (rect n L) H H := by
      simp only [mem_sites, mem_slab, mem_rect] at h ⊢
      --> h : v.1.1 = ↑(n + 1) - 1 ∧ 0 ≤ v.1.2 ∧ v.1.2 < ↑L ∧ -↑H ≤ v.2 ∧ v.2 < ↑H
      --> ⊢ ¬(((0 ≤ v.1.1 ∧ v.1.1 < ↑n) ∧ 0 ≤ v.1.2 ∧ v.1.2 < ↑L) ∧ -↑H ≤ v.2 ∧ v.2 < ↑H)
      omega
    rw [Model.Zm, pow_succ, ← mul_assoc, ← Model.Zm, Matrix.mul_apply, ← sum_row H L (n + 1), e,
      sum_powerset_union (disjoint_left.2 fun _ => d)]
    --> ⊢ ∑ T ∈ (sites H L (n + 1)).powerset, M.Zm L n a (row H L T (n + 1)) * (M.Dm L * M.Vm L) (row H L T (n + 1)) b = ∑ S ∈ (sites H L (n + 1)).powerset, ∑ T ∈ (slab (rect n L) H H).powerset, (∏ x ∈ range (n + 1), M.Vm L (if x = 0 then a else row H L (S ∪ T) x) (row H L (S ∪ T) (x + 1)) * M.rowW L M.g (row H L (S ∪ T) (x + 1))) * M.Vm L (if n + 1 = 0 then a else row H L (S ∪ T) (n + 1)) b
    refine sum_congr rfl fun T hT => ?_
    --> T : Finset St;  hT : T ∈ (sites H L (n + 1)).powerset
    --> ⊢ … = ∑ T_1 ∈ (slab (rect n L) H H).powerset, (∏ x ∈ range (n + 1), M.Vm L (if x = 0 then a else row H L (T ∪ T_1) x) (row H L (T ∪ T_1) (x + 1)) * M.rowW L M.g (row H L (T ∪ T_1) (x + 1))) * M.Vm L (if n + 1 = 0 then a else row H L (T ∪ T_1) (n + 1)) b
    rw [ih, sum_mul, Model.Dm, Matrix.diagonal_mul]
    --> ⊢ ∑ i ∈ (slab (rect n L) H H).powerset, (∏ x ∈ range n, M.Vm L (if x = 0 then a else row H L i x) (row H L i (x + 1)) * M.rowW L M.g (row H L i (x + 1))) * M.Vm L (if n = 0 then a else row H L i n) (row H L T (n + 1)) * (M.rowW L M.g (row H L T (n + 1)) * M.Vm L (row H L T (n + 1)) b) = …
    refine sum_congr rfl fun S hS => ?_
    --> S : Finset St;  hS : S ∈ (slab (rect n L) H H).powerset
    --> ⊢ (∏ x ∈ range n, M.Vm L (if x = 0 then a else row H L S x) (row H L S (x + 1)) * M.rowW L M.g (row H L S (x + 1))) * M.Vm L (if n = 0 then a else row H L S n) (row H L T (n + 1)) * … = (∏ x ∈ range (n + 1), M.Vm L (if x = 0 then a else row H L (T ∪ S) x) (row H L (T ∪ S) (x + 1)) * M.rowW L M.g (row H L (T ∪ S) (x + 1))) * M.Vm L (if n + 1 = 0 then a else row H L (T ∪ S) (n + 1)) b
    rw [mem_powerset] at hS hT
    --> hT : T ⊆ sites H L (n + 1);  hS : S ⊆ slab (rect n L) H H
    have h1 : row H L (T ∪ S) (n + 1) = row H L T (n + 1) :=
      (row_eq H L).2 fun v hv => mem_union.trans (or_iff_left fun h => d hv (hS h))
    have h2 {x} (h : x ≤ n) : row H L (T ∪ S) x = row H L S x :=
      (row_eq H L).2 fun v hv => mem_union.trans (or_iff_right fun h => by
        --> x : ℕ;  h✝ : x ≤ n;  v : St;  hv : v ∈ sites H L x;  h : v ∈ T  ⊢ False
        have := ((mem_sites H L).1 hv).1.symm.trans ((mem_sites H L).1 (hT h)).1
        --> this : ↑x - 1 = ↑(n + 1) - 1
        omega)
    rw [prod_range_succ, if_neg n.succ_ne_zero, h1, h2 le_rfl]
    --> ⊢ … = (∏ x ∈ range n, …) * (M.Vm L (if n = 0 then a else row H L S n) (row H L T (n + 1)) * M.rowW L M.g (row H L T (n + 1))) * M.Vm L (row H L T (n + 1)) b
    simp only [mul_assoc]
    --> ⊢ … * (… * …) = … * (… * (M.rowW L M.g (row H L T (n + 1)) * M.Vm L (row H L T (n + 1)) b))
    exact congrArg (· * _) (prod_congr rfl fun x hx => by rw [h2 (mem_range.1 hx).le, h2 (mem_range.1 hx)])

#pace
theorem rowW_eq {C : Type} (M : Model C) (ρ : ℕ → C) (h : ρ (L + 1) = M.g) : M.rowW L (ρ 0) (fun y => ρ (y + 1)) =
    (∏ y ∈ range (L + 1), M.K (ρ y) (ρ (y + 1))) * ∏ y ∈ range L, M.w (ρ (y + 1)) := by
  induction L generalizing ρ with
  --> h : ρ (0 + 1) = M.g
  --> ⊢ (M.rowW 0 (ρ 0) fun y => ρ (↑y + 1)) = (∏ y ∈ range (0 + 1), M.K (ρ y) (ρ (y + 1))) * ∏ y ∈ range 0, M.w (ρ (y + 1))
  | zero => simp [Model.rowW, ← h]
  | succ L ih =>
    --> ih : ∀ (ρ : ℕ → C), ρ (L + 1) = M.g → (M.rowW L (ρ 0) fun y => ρ (↑y + 1)) = (∏ y ∈ range (L + 1), M.K (ρ y) (ρ (y + 1))) * ∏ y ∈ range L, M.w (ρ (y + 1))
    --> h : ρ (L + 1 + 1) = M.g
    --> ⊢ (M.rowW (L + 1) (ρ 0) fun y => ρ (↑y + 1)) = (∏ y ∈ range (L + 1 + 1), M.K (ρ y) (ρ (y + 1))) * ∏ y ∈ range (L + 1), M.w (ρ (y + 1))
    rw [prod_range_succ', prod_range_succ' fun y => M.w _]
    --> ⊢ … = (∏ k ∈ range (L + 1), M.K (ρ (k + 1)) (ρ (k + 1 + 1))) * M.K (ρ 0) (ρ (0 + 1)) * ((∏ k ∈ range L, M.w (ρ (k + 1 + 1))) * M.w (ρ (0 + 1)))
    exact (congrArg (M.K (ρ 0) (ρ 1) * M.w (ρ 1) * ·) (ih (fun y => ρ (y + 1)) h)).trans (by ring)

variable {H L} (hS : S ⊆ slab (rect n L) H H)
include hS

#pace
theorem bit_zero {x y i : ℕ} (h : ¬(0 < x ∧ x ≤ n ∧ 0 < y ∧ y ≤ L ∧ 0 < i ∧ i ≤ 2 * H)) : bit S (site H x y i) = 0 :=
  if_neg fun e => h (by have := hS e; simp only [mem_slab, mem_rect, site] at this; /-> this : ((0 ≤ ↑x - 1 ∧ ↑x - 1 < ↑n) ∧ 0 ≤ ↑y - 1 ∧ ↑y - 1 < ↑L) ∧ -↑H ≤ ↑i - 1 - ↑H ∧ ↑i - 1 - ↑H < ↑H  ⊢ 0 < x ∧ x ≤ n ∧ 0 < y ∧ y ≤ L ∧ 0 < i ∧ i ≤ 2 * H -/ omega)

#pace
theorem prod_dir (a b c : ℕ) (ha : a ≤ 1 ∧ b ≤ 1 ∧ c ≤ 1) (d d' : St) (hd : d = ((1 - (a : ℤ), 1 - (b : ℤ)), 1 - (c : ℤ)))
    (hd' : d' = -d) :
    (∏ v ∈ S, if v + d ∈ S then 1 else bond pm v (v + d)) * (∏ v ∈ S, if v + d' ∈ S then 1 else bond pm v (v + d')) =
    ∏ x ∈ range (n + 1 - a), ∏ y ∈ range (L + 1 - b), ∏ i ∈ range (2 * H + 1 - c),
      if bit S (site H (x + a) (y + b) (i + c)) = bit S (site H (x + 1) (y + 1) (i + 1)) then 1
      else if pm = true ∧ i = H ∧ c = 0 then xx⁻¹ else xx := by
  simp only [← prod_product']
  --> ⊢ … = ∏ x ∈ range (n + 1 - a) ×ˢ range (L + 1 - b) ×ˢ range (2 * H + 1 - c), if bit S (site H (x.1 + a) (x.2.1 + b) (x.2.2 + c)) = bit S (site H (x.1 + 1) (x.2.1 + 1) (x.2.2 + 1)) then 1 else if pm = true ∧ x.2.2 = H ∧ c = 0 then xx⁻¹ else xx
  set I := range (n + 1 - a) ×ˢ range (L + 1 - b) ×ˢ range (2 * H + 1 - c)
  --> ⊢ … = ∏ x ∈ I, …
  let φ (p : ℕ × ℕ × ℕ) := site H (p.1 + a) (p.2.1 + b) (p.2.2 + c)
  have h (v) (hv : v ∈ S ∨ v + d ∈ S) : v ∈ I.image φ := by
    have := hv.imp (@hS _) (@hS _)
    --> this : v ∈ slab (rect n L) H H ∨ v + d ∈ slab (rect n L) H H
    refine mem_image.2 ⟨((v.1.1 + 1 - a).toNat, (v.1.2 + 1 - b).toNat, (v.2 + H + 1 - c).toNat), ?_⟩
    --> ⊢ ((v.1.1 + 1 - ↑a).toNat, (v.1.2 + 1 - ↑b).toNat, (v.2 + ↑H + 1 - ↑c).toNat) ∈ I ∧ φ ((v.1.1 + 1 - ↑a).toNat, (v.1.2 + 1 - ↑b).toNat, (v.2 + ↑H + 1 - ↑c).toNat) = v
    simp only [mem_slab, mem_rect, hd, Prod.fst_add, Prod.snd_add] at this
    --> this : ((0 ≤ v.1.1 ∧ v.1.1 < ↑n) ∧ 0 ≤ v.1.2 ∧ v.1.2 < ↑L) ∧ -↑H ≤ v.2 ∧ v.2 < ↑H ∨ ((0 ≤ v.1.1 + (1 - ↑a) ∧ v.1.1 + (1 - ↑a) < ↑n) ∧ 0 ≤ v.1.2 + (1 - ↑b) ∧ v.1.2 + (1 - ↑b) < ↑L) ∧ -↑H ≤ v.2 + (1 - ↑c) ∧ v.2 + (1 - ↑c) < ↑H
    have k {t : ℤ} {a n : ℕ} (h : 0 ≤ t + 1 - a ∧ t < n) :
      (t + 1 - a).toNat ∈ range (n + 1 - a) ∧ (((t + 1 - a).toNat + a : ℕ) : ℤ) - 1 = t := by rw [mem_range]; /-> ⊢ (t + 1 - ↑a).toNat < n + 1 - a ∧ ↑((t + 1 - ↑a).toNat + a) - 1 = t -/ omega
    simp only [I, φ, mem_product, site, @k v.1.1 a n (by omega), @k v.1.2 b L (by omega),
      @k (v.2 + H) c (2 * H) (by omega), add_sub_cancel_right, and_self]
  trans (∏ v ∈ I.image φ, if v ∈ S ∧ v + d ∉ S then bond pm v (v + d) else 1) *
    ∏ v ∈ I.image φ, if v + d ∈ S ∧ v ∉ S then bond pm v (v + d) else 1
  --> ⊢ … = (∏ v ∈ image φ I, if v ∈ S ∧ v + d ∉ S then bond pm v (v + d) else 1) * ∏ v ∈ image φ I, if v + d ∈ S ∧ v ∉ S then bond pm v (v + d) else 1
  · refine congrArg₂ _ (prod_of_injOn id (Set.injOn_id _) (fun v hv => h v (.inl hv))
      (fun v _ e => if_neg fun f => e ⟨v, f.1, rfl⟩) fun v hv => by simp only [id, hv, true_and, ite_not])
      (prod_of_injOn (· - d) sub_left_injective.injOn (fun v hv => h _ (.inr (by rwa [sub_add_cancel])))
      (fun v _ e => if_neg fun f => e ⟨v + d, f.1, add_sub_cancel_right _ _⟩) fun v hv => ?_)
    --> v : St;  hv : v ∈ S
    --> ⊢ (if v + d' ∈ S then 1 else bond pm v (v + d')) = if v - d + d ∈ S ∧ v - d ∉ S then bond pm (v - d) (v - d + d) else 1
    simp only [sub_add_cancel, hv, true_and, ite_not, hd', ← sub_eq_add_neg, bond_comm pm v]
  --> ⊢ ((∏ v ∈ image φ I, if v ∈ S ∧ v + d ∉ S then bond pm v (v + d) else 1) * ∏ v ∈ image φ I, if v + d ∈ S ∧ v ∉ S then bond pm v (v + d) else 1) = …
  rw [← prod_mul_distrib, prod_image fun p _ q _ => by simp [φ, site_inj, Prod.ext_iff (x := p), Prod.ext_iff (x := p.2)]]
  --> ⊢ (∏ x ∈ I, (if φ x ∈ S ∧ φ x + d ∉ S then bond pm (φ x) (φ x + d) else 1) * if φ x + d ∈ S ∧ φ x ∉ S then bond pm (φ x) (φ x + d) else 1) = …
  refine prod_congr rfl fun p _ => ?_
  --> p : ℕ × ℕ × ℕ;  x✝ : p ∈ I
  --> ⊢ ((if φ p ∈ S ∧ φ p + d ∉ S then bond pm (φ p) (φ p + d) else 1) * if φ p + d ∈ S ∧ φ p ∉ S then bond pm (φ p) (φ p + d) else 1) = if bit S (site H (p.1 + a) (p.2.1 + b) (p.2.2 + c)) = bit S (site H (p.1 + 1) (p.2.1 + 1) (p.2.2 + 1)) then 1 else if pm = true ∧ p.2.2 = H ∧ c = 0 then xx⁻¹ else xx
  have e : site H (p.1 + 1) (p.2.1 + 1) (p.2.2 + 1) = φ p + d := by simp [φ, site, hd]; /-> ⊢ ↑p.2.2 - ↑H = ↑p.2.2 + ↑c - 1 - ↑H + (1 - ↑c) -/ omega
  have e' : p.2.2 = H ∧ c = 0 ↔ (φ p).2 + (φ p + d).2 = -1 := by rw [← e]; simp only [φ, site]; /-> ⊢ p.2.2 = H ∧ c = 0 ↔ ↑(p.2.2 + c) - 1 - ↑H + (↑(p.2.2 + 1) - 1 - ↑H) = -1 -/ omega
  simp only [e, e', bit_eq, ← bond.eq_1, show site H (p.1 + a) (p.2.1 + b) (p.2.2 + c) = φ p from rfl]
  --> ⊢ … = if φ p ∈ S ↔ φ p + d ∈ S then 1 else bond pm (φ p) (φ p + d)
  by_cases h1 : φ p ∈ S <;> by_cases h2 : φ p + d ∈ S <;> simp [h1, h2]

#pace
theorem wt_eq_rows : wt pm S = (∏ x ∈ range (n + 1), (slabModel pm H).Vm L (row H L S x) (row H L S (x + 1))) *
    ∏ x ∈ range n, (slabModel pm H).rowW L (slabModel pm H).g (row H L S (x + 1)) := by
  have h1 (x y i) : colExt (col H S x y) i = bit S (site H x y i) := by
    unfold colExt
    --> ⊢ (if h : 0 < i ∧ i - 1 < 2 * H then col H S x y ⟨i - 1, ⋯⟩ else 0) = bit S (site H x y i)
    split_ifs with h
    --> h : 0 < i ∧ i - 1 < 2 * H  ⊢ col H S x y ⟨i - 1, ⋯⟩ = bit S (site H x y i)
    exacts [congrArg (fun i => bit S (site H x y i)) (Nat.sub_add_cancel h.1), (bit_zero hS (by omega)).symm]
  have h2 (x) := rowW_eq L (slabModel pm H) (col H S x) (funext fun i => bit_zero hS (by omega))
  --> h2 : ∀ (x : ℕ), ((slabModel pm H).rowW L (col H S x 0) fun y => col H S x (↑y + 1)) = (∏ y ∈ range (L + 1), (slabModel pm H).K (col H S x y) (col H S x (y + 1))) * ∏ y ∈ range L, (slabModel pm H).w (col H S x (y + 1))
  have h3 (x) : col H S x 0 = (slabModel pm H).g := funext fun i => bit_zero hS (by omega)
  simp only [h3] at h2
  --> h2 : ∀ (x : ℕ), ((slabModel pm H).rowW L (slabModel pm H).g fun y => col H S x (↑y + 1)) = …
  have e (a b c d e f : ℝ) : a * b * c * d * e * f = (a * b) * ((c * d) * (e * f)) := by ring
  unfold row
  --> ⊢ wt pm S = (∏ x ∈ range (n + 1), (slabModel pm H).Vm L (fun y => col H S x (↑y + 1)) fun y => col H S (x + 1) (↑y + 1)) * ∏ x ∈ range n, (slabModel pm H).rowW L (slabModel pm H).g fun y => col H S (x + 1) (↑y + 1)
  simp only [wt, prod_dirs, h2, prod_mul_distrib]
  rw [e, prod_dir pm hS 0 1 1 (by decide) ((1, 0), 0) ((-1, 0), 0) rfl rfl,
    prod_dir pm hS 1 0 1 (by decide) ((0, 1), 0) ((0, -1), 0) rfl rfl,
    prod_dir pm hS 1 1 0 (by decide) ((0, 0), 1) ((0, 0), -1) rfl rfl]
  simp only [Model.Vm, Matrix.of_apply, slabModel, h1, Nat.add_sub_cancel, Nat.sub_zero, add_zero, one_ne_zero,
    and_false, and_true, if_false, xx, prod_range (n := L), prod_range (n := 2 * H)]
  rfl

#pace
theorem row_zero {x : ℕ} (h : x = 0 ∨ x = n + 1) : row H L S x = fun _ => (slabModel pm H).g :=
  funext₂ fun _ _ => bit_zero hS (by omega)

end

section
variable (pm : Bool) (H L : ℕ)

#pace
theorem w_pos (a : Col H) : 0 < (slabModel pm H).w a := by
  simp only [slabModel]
  --> ⊢ 0 < ∏ i ∈ range (2 * H + 1), if colExt a i = colExt a (i + 1) then 1 else if pm = true ∧ i = H then (Real.exp (-(6 / 5)))⁻¹ else Real.exp (-(6 / 5))
  exact prod_pos fun _ _ => by split_ifs <;> positivity

#pace
theorem K_pos (a b : Col H) : 0 < (slabModel pm H).K a b := by
  simp only [slabModel]
  --> ⊢ 0 < ∏ i, if a i = b i then 1 else Real.exp (-(6 / 5))
  exact prod_pos fun _ _ => by split_ifs <;> positivity

#pace
theorem Vm_pos (a b : Fin L → Col H) : 0 < (slabModel pm H).Vm L a b :=
  prod_pos (s := univ) (f := fun y => (slabModel pm H).K (a y) (b y)) fun _ _ => K_pos pm H _ _

#pace
theorem Zg_eq (n : ℕ) : (slabModel pm H).Zg L n = Z pm (slab (rect n L) H H) := by
  rw [Model.Zg, Zm_eq_sum]
  --> ⊢ (∑ S ∈ (slab (rect n L) H H).powerset, (∏ x ∈ range n, (slabModel pm H).Vm L (if x = 0 then fun x => (slabModel pm H).g else row H L S x) (row H L S (x + 1)) * (slabModel pm H).rowW L (slabModel pm H).g (row H L S (x + 1))) * (slabModel pm H).Vm L (if n = 0 then fun x => (slabModel pm H).g else row H L S n) fun x => (slabModel pm H).g) = Z pm (slab (rect n L) H H)
  refine sum_congr rfl fun S hS => ?_
  --> S : Finset St;  hS : S ∈ (slab (rect n L) H H).powerset  ⊢ (… * …) = wt pm S
  rw [mem_powerset] at hS
  --> hS : S ⊆ slab (rect n L) H H
  have e (x) : (if x = 0 then fun _ => (slabModel pm H).g else row H L S x) = row H L S x :=
    ite_eq_right_iff.2 fun h => (row_zero pm hS (.inl h)).symm
  --> e : ∀ (x : ℕ), (if x = 0 then fun x => (slabModel pm H).g else row H L S x) = row H L S x
  simp only [wt_eq_rows pm hS, prod_range_succ, row_zero pm hS (.inr rfl), e, prod_mul_distrib]
  --> ⊢ (((∏ x ∈ range n, (slabModel pm H).Vm L (row H L S x) (row H L S (x + 1))) * ∏ x ∈ range n, …) * (slabModel pm H).Vm L (row H L S n) fun x => (slabModel pm H).g) = ((∏ x ∈ range n, (slabModel pm H).Vm L (row H L S x) (row H L S (x + 1))) * (slabModel pm H).Vm L (row H L S n) fun x => (slabModel pm H).g) * ∏ x ∈ range n, (slabModel pm H).rowW L (slabModel pm H).g (row H L S (x + 1))
  ring

#pace
theorem Zm_eq_Ex (n : ℕ) (a b : Fin L → Col H) : (slabModel pm H).Zm L (n + 1) a b =
    Ex pm (slab (rect (n + 1) L) H H) (fun S =>
      (slabModel pm H).Vm L a (row H L S 1) / (slabModel pm H).Vm L (fun _ => (slabModel pm H).g) (row H L S 1) *
      ((slabModel pm H).Vm L (row H L S (n + 1)) b / (slabModel pm H).Vm L (row H L S (n + 1)) fun _ => (slabModel pm H).g)) *
    Z pm (slab (rect (n + 1) L) H H) := by
  rw [Ex_mul_Z, Zm_eq_sum]
  --> ⊢ ∑ S ∈ (slab (rect (n + 1) L) H H).powerset, (∏ x ∈ range (n + 1), (slabModel pm H).Vm L (if x = 0 then a else row H L S x) (row H L S (x + 1)) * (slabModel pm H).rowW L (slabModel pm H).g (row H L S (x + 1))) * (slabModel pm H).Vm L (if n + 1 = 0 then a else row H L S (n + 1)) b = ∑ S ∈ (slab (rect (n + 1) L) H H).powerset, wt pm S * (… * …)
  refine sum_congr rfl fun S hS => ?_
  --> S : Finset St;  hS : S ∈ (slab (rect (n + 1) L) H H).powerset  ⊢ (long)
  rw [mem_powerset] at hS
  --> hS : S ⊆ slab (rect (n + 1) L) H H  ⊢ (long)
  rw [wt_eq_rows pm hS, prod_range_succ _ (n + 1), row_zero pm hS (.inr rfl), div_mul_div_comm, ← mul_div_assoc,
    eq_div_iff (mul_pos (Vm_pos _ _ _ _ _) (Vm_pos _ _ _ _ _)).ne']
  --> ⊢ … * (… * …) = (((∏ x ∈ range (n + 1), (slabModel pm H).Vm L (row H L S x) (row H L S (x + 1))) * (slabModel pm H).Vm L (row H L S (n + 1)) fun x => (slabModel pm H).g) * ∏ x ∈ range (n + 1), (slabModel pm H).rowW L (slabModel pm H).g (row H L S (x + 1))) * ((slabModel pm H).Vm L a (row H L S 1) * (slabModel pm H).Vm L (row H L S (n + 1)) b)
  simp only [prod_range_succ', row_zero pm hS (.inl rfl), Nat.succ_ne_zero, if_true, if_false, prod_mul_distrib, zero_add]
  ring

end

end Ising.Rows

end

section -- Ising.Pressure


/-! Owner: helper2. Existence of the pressure. -/
namespace Ising
open Finset

namespace Press

variable (pm : Bool) (lo hi : ℕ)

#pace
theorem logZ_nonneg (n L : ℕ) : 0 ≤ logZ pm lo hi n L := Real.log_nonneg (one_le_Z _ _)

#pace
theorem logZ_comm (n L : ℕ) : logZ pm lo hi n L = logZ pm lo hi L n := by
  have h : IsSym ⟨fun v => ((v.1.2, v.1.1), v.2), fun v => ((v.1.2, v.1.1), v.2), fun _ => rfl, fun _ => rfl⟩ := by
    have h : ∀ d ∈ dirs, ((d.1.2, d.1.1), d.2) ∈ dirs := by decide
    exact ⟨fun v w => ⟨h _, h _⟩, fun _ _ => Iff.rfl⟩
  --> h : IsSym { toFun := fun v => ((v.1.2, v.1.1), v.2), invFun := fun v => ((v.1.2, v.1.1), v.2), left_inv := ⋯, right_inv := ⋯ }
  rw [logZ, logZ, ← h.Z_image]
  --> ⊢ Real.log (Z pm (image (⇑{ toFun := fun v => ((v.1.2, v.1.1), v.2), invFun := fun v => ((v.1.2, v.1.1), v.2), left_inv := ⋯, right_inv := ⋯ }) (slab (rect n L) lo hi))) = Real.log (Z pm (slab (rect L n) lo hi))
  congr 2
  --> ⊢ image … (slab (rect n L) lo hi) = slab (rect L n) lo hi
  ext v
  --> v : St  ⊢ v ∈ … ↔ v ∈ slab (rect L n) lo hi
  simp only [mem_image, mem_slab, mem_rect]
  --> ⊢ (∃ a, (((0 ≤ a.1.1 ∧ a.1.1 < ↑n) ∧ 0 ≤ a.1.2 ∧ a.1.2 < ↑L) ∧ -↑lo ≤ a.2 ∧ a.2 < ↑hi) ∧ … a = v) ↔ ((0 ≤ v.1.1 ∧ v.1.1 < ↑L) ∧ 0 ≤ v.1.2 ∧ v.1.2 < ↑n) ∧ -↑lo ≤ v.2 ∧ v.2 < ↑hi
  exact ⟨fun ⟨a, h, e⟩ => e ▸ ⟨h.1.symm, h.2⟩, fun h => ⟨((v.1.2, v.1.1), v.2), ⟨h.1.symm, h.2⟩, rfl⟩⟩

#pace
theorem logZ_super (n m L : ℕ) : logZ pm lo hi n L + logZ pm lo hi m L ≤ logZ pm lo hi (n + m) L := by
  rw [logZ, logZ, ← Real.log_mul (Z_pos _ _).ne' (Z_pos _ _).ne', ← Z_shift pm (-n, 0) (slab (rect m L) lo hi)]
  --> ⊢ Real.log (Z pm (slab (rect n L) lo hi) * Z pm (shift (-↑n, 0) (slab (rect m L) lo hi))) ≤ logZ pm lo hi (n + m) L
  refine Real.log_le_log (mul_pos (Z_pos _ _) (Z_pos _ _)) ((Z_mul_le_union ?_).trans (Z_mono _ fun v => ?_))
  --> ⊢ ∀ v ∈ slab (rect n L) lo hi, ∀ w ∈ shift (-↑n, 0) (slab (rect m L) lo hi), v.1 ≠ w.1
  · simp only [mem_shift, mem_slab, mem_rect, Prod.fst_add, ne_eq, Prod.ext_iff]
    --> ⊢ ∀ (v : St), ((0 ≤ v.1.1 ∧ v.1.1 < ↑n) ∧ 0 ≤ v.1.2 ∧ v.1.2 < ↑L) ∧ -↑lo ≤ v.2 ∧ v.2 < ↑hi → ∀ (w : St), ((0 ≤ w.1.1 + -↑n ∧ w.1.1 + -↑n < ↑m) ∧ 0 ≤ (w.1 + (-↑n, 0)).2 ∧ (w.1 + (-↑n, 0)).2 < ↑L) ∧ -↑lo ≤ w.2 ∧ w.2 < ↑hi → ¬(v.1.1 = w.1.1 ∧ v.1.2 = w.1.2)
    intros
    --> v✝ : St;  a✝¹ : ((0 ≤ v✝.1.1 ∧ v✝.1.1 < ↑n) ∧ 0 ≤ v✝.1.2 ∧ v✝.1.2 < ↑L) ∧ -↑lo ≤ v✝.2 ∧ v✝.2 < ↑hi
    --> w✝ : St
    --> a✝ : ((0 ≤ w✝.1.1 + -↑n ∧ w✝.1.1 + -↑n < ↑m) ∧ 0 ≤ (w✝.1 + (-↑n, 0)).2 ∧ (w✝.1 + (-↑n, 0)).2 < ↑L) ∧ -↑lo ≤ w✝.2 ∧ w✝.2 < ↑hi
    --> ⊢ ¬(v✝.1.1 = w✝.1.1 ∧ v✝.1.2 = w✝.1.2)
    omega
  --> v : St
  --> ⊢ v ∈ slab (rect n L) lo hi ∪ shift (-↑n, 0) (slab (rect m L) lo hi) → v ∈ slab (rect (n + m) L) lo hi
  · simp only [mem_union, mem_shift, mem_slab, mem_rect, Prod.fst_add, Prod.snd_add]
    --> ⊢ ((0 ≤ v.1.1 ∧ v.1.1 < ↑n) ∧ 0 ≤ v.1.2 ∧ v.1.2 < ↑L) ∧ -↑lo ≤ v.2 ∧ v.2 < ↑hi ∨ ((0 ≤ v.1.1 + -↑n ∧ v.1.1 + -↑n < ↑m) ∧ 0 ≤ v.1.2 + 0 ∧ v.1.2 + 0 < ↑L) ∧ -↑lo ≤ v.2 ∧ v.2 < ↑hi → ((0 ≤ v.1.1 ∧ v.1.1 < ↑(n + m)) ∧ 0 ≤ v.1.2 ∧ v.1.2 < ↑L) ∧ -↑lo ≤ v.2 ∧ v.2 < ↑hi
    omega

#pace
theorem logZ_mul_le (n L k N : ℕ) (h : k * n ≤ N) : k * logZ pm lo hi n L ≤ logZ pm lo hi N L := by
  obtain ⟨r, rfl⟩ := Nat.exists_eq_add_of_le h
  --> r : ℕ;  h : k * n ≤ k * n + r  ⊢ ↑k * logZ pm lo hi n L ≤ logZ pm lo hi (k * n + r) L
  induction k with
  --> h : 0 * n ≤ 0 * n + r  ⊢ ↑0 * logZ pm lo hi n L ≤ logZ pm lo hi (0 * n + r) L
  | zero => simp [logZ_nonneg]
  | succ k ih =>
    --> ih : k * n ≤ k * n + r → ↑k * logZ pm lo hi n L ≤ logZ pm lo hi (k * n + r) L
    --> h : (k + 1) * n ≤ (k + 1) * n + r  ⊢ ↑(k + 1) * logZ pm lo hi n L ≤ logZ pm lo hi ((k + 1) * n + r) L
    rw [show (k + 1) * n + r = n + (k * n + r) by ring, Nat.cast_succ]
    --> ⊢ (↑k + 1) * logZ pm lo hi n L ≤ logZ pm lo hi (n + (k * n + r)) L
    linarith [ih (Nat.le_add_right _ _), logZ_super pm lo hi n (k * n + r) L]

#pace
theorem logZ_tile {n L a b N : ℕ} (ha : a * n ≤ N) (hb : b * L ≤ N) :
    b * (a * logZ pm lo hi n L) ≤ logZ pm lo hi N N :=
  (mul_le_mul_of_nonneg_left ((logZ_mul_le pm lo hi n L a N ha).trans (logZ_comm ..).le) b.cast_nonneg).trans
    (logZ_mul_le pm lo hi L N b N hb)

#pace
theorem Z_le_pow (Λ : Finset St) : Z pm Λ ≤ (xx⁻¹ ^ dirs.card + 1) ^ Λ.card := by
  rw [← sum_pow_mul_eq_add_pow]
  --> ⊢ Z pm Λ ≤ ∑ t ∈ Λ.powerset, (xx⁻¹ ^ #dirs) ^ #t * 1 ^ (#Λ - #t)
  refine sum_le_sum fun S _ => ?_
  --> S : Finset St;  x✝ : S ∈ Λ.powerset  ⊢ wt pm S ≤ (xx⁻¹ ^ #dirs) ^ #S * 1 ^ (#Λ - #S)
  have h1 : 1 ≤ xx⁻¹ := (one_le_inv₀ xx_pos).2 xx_le_one
  have h0 (v d : St) : 0 ≤ if v + d ∈ S then 1 else bond pm v (v + d) := by
    split_ifs; exacts [zero_le_one, (bond_pos _ _ _).le]
  rw [one_pow, mul_one, ← prod_const, ← prod_const xx⁻¹]
  --> ⊢ wt pm S ≤ ∏ _x ∈ S, ∏ _x ∈ dirs, xx⁻¹
  refine prod_le_prod (fun _ _ => prod_nonneg fun _ _ => h0 _ _) fun v _ => prod_le_prod (fun _ _ => h0 _ _) fun d _ => ?_
  --> v : St;  x✝¹ : v ∈ S;  d : St;  x✝ : d ∈ dirs  ⊢ (if v + d ∈ S then 1 else bond pm v (v + d)) ≤ xx⁻¹
  unfold bond
  --> ⊢ (if v + d ∈ S then 1 else if pm = true ∧ v.2 + (v + d).2 = -1 then xx⁻¹ else xx) ≤ xx⁻¹
  split_ifs
  --> h✝ : v + d ∈ S  ⊢ 1 ≤ xx⁻¹
  exacts [h1, le_rfl, xx_le_one.trans h1]

#pace
theorem logZ_div_le (n : ℕ) : logZ pm lo hi n n / (n : ℝ) ^ 2 ≤ fe pm lo hi := by
  refine le_ciSup (f := fun n : ℕ => logZ pm lo hi n n / (n : ℝ) ^ 2)
    ⟨(Ico (-(lo : ℤ)) hi).card * Real.log (xx⁻¹ ^ dirs.card + 1), ?_⟩ n
  --> ⊢ ↑(#(Ico (-↑lo) ↑hi)) * Real.log (xx⁻¹ ^ #dirs + 1) ∈ upperBounds (Set.range fun n => logZ pm lo hi n n / ↑n ^ 2)
  rintro _ ⟨n, rfl⟩
  --> ⊢ (fun n => logZ pm lo hi n n / ↑n ^ 2) n ≤ ↑(#(Ico (-↑lo) ↑hi)) * Real.log (xx⁻¹ ^ #dirs + 1)
  have h := Real.log_nonneg (le_add_of_nonneg_left (pow_pos (inv_pos.2 xx_pos) dirs.card).le)
  --> h : 0 ≤ Real.log (xx⁻¹ ^ #dirs + 1)
  refine div_le_of_le_mul₀ (sq_nonneg _) (by positivity) ((Real.log_le_log (Z_pos _ _) (Z_le_pow _ _)).trans_eq ?_)
  --> ⊢ Real.log ((xx⁻¹ ^ #dirs + 1) ^ #(slab (rect n n) lo hi)) = … * ↑n ^ 2
  rw [Real.log_pow, slab, card_product, card_rect]
  --> ⊢ ↑(n * n * #(Ico (-↑lo) ↑hi)) * Real.log (xx⁻¹ ^ #dirs + 1) = …
  push_cast
  --> ⊢ ↑n * ↑n * ↑(#(Ico (-↑lo) ↑hi)) * Real.log (xx⁻¹ ^ #dirs + 1) = …
  ring

#pace
theorem tendsto_add_sq (a c : ℝ) : Filter.Tendsto (fun N : ℕ => (N + a) ^ 2 * c / (N : ℝ) ^ 2) .atTop (nhds c) := by
  have h := (((tendsto_const_div_atTop_nhds_zero_nat a).const_add 1).pow 2).mul_const c
  --> h : Filter.Tendsto (fun x => (1 + a / ↑x) ^ 2 * c) Filter.atTop (nhds ((1 + 0) ^ 2 * c))
  rw [add_zero, one_pow, one_mul] at h
  --> h : Filter.Tendsto (fun x => (1 + a / ↑x) ^ 2 * c) Filter.atTop (nhds c)
  refine h.congr' ((Filter.eventually_gt_atTop 0).mono fun N hN => ?_)
  --> N : ℕ;  hN : 0 < N  ⊢ (1 + a / ↑N) ^ 2 * c = (fun N => (↑N + a) ^ 2 * c / ↑N ^ 2) N
  have : (0 : ℝ) < N := Nat.cast_pos.2 hN
  dsimp only
  --> ⊢ (1 + a / ↑N) ^ 2 * c = (↑N + a) ^ 2 * c / ↑N ^ 2
  field_simp

#pace
theorem grid_le {g : ℕ → ℕ → ℝ} {f : ℝ} (hs : ∀ n L, g n L = g L n) (h : ∀ n m L, g (n + 1 + m) L ≤ g n L + g m L)
    (ht : Filter.Tendsto (fun N : ℕ => g N N / (N : ℝ) ^ 2) .atTop (nhds f)) (n L : ℕ) :
    f * (L + 1) * (n + 1) ≤ g n L := by
  have h1 (n L k : ℕ) : g (k * (n + 1) + n) L ≤ (k + 1) * g n L := by
    induction k with
    --> ⊢ g (0 * (n + 1) + n) L ≤ (↑0 + 1) * g n L
    | zero => simp
    | succ k ih =>
      --> ih : g (k * (n + 1) + n) L ≤ (↑k + 1) * g n L  ⊢ g ((k + 1) * (n + 1) + n) L ≤ (↑(k + 1) + 1) * g n L
      rw [show (k + 1) * (n + 1) + n = n + 1 + (k * (n + 1) + n) by ring, Nat.cast_succ]
      --> ⊢ g (n + 1 + (k * (n + 1) + n)) L ≤ (↑k + 1 + 1) * g n L
      linarith [h n (k * (n + 1) + n) L]
  rw [mul_assoc, ← le_div_iff₀ (by positivity)]
  --> ⊢ f ≤ g n L / ((↑L + 1) * (↑n + 1))
  have hk : Filter.Tendsto (fun k : ℕ => (k * (L + 1) + L) * (n + 1) + n) .atTop .atTop :=
    StrictMono.tendsto_atTop fun a b hab => by gcongr
  refine le_of_tendsto_of_tendsto' (ht.comp hk) ((tendsto_add_sq 1 _).comp hk) fun k => ?_
  --> k : ℕ
  --> ⊢ ((fun N => g N N / ↑N ^ 2) ∘ fun k => (k * (L + 1) + L) * (n + 1) + n) k ≤ ((fun N => (↑N + 1) ^ 2 * (g n L / ((↑L + 1) * (↑n + 1))) / ↑N ^ 2) ∘ fun k => (k * (L + 1) + L) * (n + 1) + n) k
  refine div_le_div_of_nonneg_right ((h1 _ _ _).trans ?_) (sq_nonneg _)
  --> ⊢ (↑(k * (L + 1) + L) + 1) * g n ((fun k => (k * (L + 1) + L) * (n + 1) + n) k) ≤ (↑((fun k => (k * (L + 1) + L) * (n + 1) + n) k) + 1) ^ 2 * (g n L / ((↑L + 1) * (↑n + 1)))
  dsimp only
  --> ⊢ (↑(k * (L + 1) + L) + 1) * g n ((k * (L + 1) + L) * (n + 1) + n) ≤ (↑((k * (L + 1) + L) * (n + 1) + n) + 1) ^ 2 * (g n L / ((↑L + 1) * (↑n + 1)))
  rw [hs, show (k * (L + 1) + L) * (n + 1) + n = (k * (n + 1) + n) * (L + 1) + L by ring]
  --> ⊢ (↑(k * (L + 1) + L) + 1) * g ((k * (n + 1) + n) * (L + 1) + L) n ≤ (↑((k * (n + 1) + n) * (L + 1) + L) + 1) ^ 2 * (g n L / ((↑L + 1) * (↑n + 1)))
  refine (mul_le_mul_of_nonneg_left (h1 _ _ _) (by positivity)).trans_eq ?_
  --> ⊢ (↑(k * (L + 1) + L) + 1) * ((↑(k * (n + 1) + n) + 1) * g L n) = …
  rw [hs]
  --> ⊢ (↑(k * (L + 1) + L) + 1) * ((↑(k * (n + 1) + n) + 1) * g n L) = …
  push_cast
  --> ⊢ (↑k * (↑L + 1) + ↑L + 1) * ((↑k * (↑n + 1) + ↑n + 1) * g n L) = ((↑k * (↑n + 1) + ↑n) * (↑L + 1) + ↑L + 1) ^ 2 * (g n L / ((↑L + 1) * (↑n + 1)))
  field_simp
  --> ⊢ (↑L + 1) * (↑k * (↑L + 1) + ↑L + 1) * (↑n + 1) * (↑k * (↑n + 1) + ↑n + 1) * g n L = g n L * ((↑L + 1) * (↑k * (↑n + 1) + ↑n) + ↑L + 1) ^ 2
  ring

#pace
/-- Pinning a row splits the rectangle. -/
theorem logZ_gap (n m L : ℕ) : Real.log (Z pm (slab (rect (n + 1 + m) L \ {(n : ℤ)} ×ˢ Ico 0 (L : ℤ)) lo hi)) =
    logZ pm lo hi n L + logZ pm lo hi m L := by
  rw [logZ, logZ, ← Real.log_mul (Z_pos _ _).ne' (Z_pos _ _).ne', ← Z_shift pm (-n - 1, 0) (slab (rect m L) lo hi),
    ← Z_union]
  --> ⊢ … = Real.log (Z pm (slab (rect n L) lo hi ∪ shift (-↑n - 1, 0) (slab (rect m L) lo hi)))
  · congr 2
    --> ⊢ slab … lo hi = slab (rect n L) lo hi ∪ …
    ext v
    --> v : St
    --> ⊢ v ∈ slab (rect (n + 1 + m) L \ {↑n} ×ˢ Ico 0 ↑L) lo hi ↔ v ∈ slab (rect n L) lo hi ∪ shift (-↑n - 1, 0) (slab (rect m L) lo hi)
    simp only [mem_union, mem_shift, mem_slab, mem_rect, Prod.fst_add, Prod.snd_add, mem_sdiff, mem_product,
      mem_singleton, mem_Ico]
    --> ⊢ (((0 ≤ v.1.1 ∧ v.1.1 < ↑(n + 1 + m)) ∧ 0 ≤ v.1.2 ∧ v.1.2 < ↑L) ∧ ¬(v.1.1 = ↑n ∧ 0 ≤ v.1.2 ∧ v.1.2 < ↑L)) ∧ -↑lo ≤ v.2 ∧ v.2 < ↑hi ↔ ((0 ≤ v.1.1 ∧ v.1.1 < ↑n) ∧ 0 ≤ v.1.2 ∧ v.1.2 < ↑L) ∧ -↑lo ≤ v.2 ∧ v.2 < ↑hi ∨ ((0 ≤ v.1.1 + (-↑n - 1) ∧ v.1.1 + (-↑n - 1) < ↑m) ∧ 0 ≤ v.1.2 + 0 ∧ v.1.2 + 0 < ↑L) ∧ -↑lo ≤ v.2 ∧ v.2 < ↑hi
    omega
  --> ⊢ Apart (slab (rect n L) lo hi) (shift (-↑n - 1, 0) (slab (rect m L) lo hi))
  · intro v hv w hw
    --> v : St;  hv : v ∈ slab (rect n L) lo hi;  w : St;  hw : w ∈ shift (-↑n - 1, 0) (slab (rect m L) lo hi)
    --> ⊢ v ≠ w ∧ w - v ∉ dirs
    simp only [mem_shift, mem_slab, mem_rect, Prod.fst_add, ne_eq, Prod.ext_iff, mem_dirs, Prod.fst_sub] at *
    --> hv : ((0 ≤ v.1.1 ∧ v.1.1 < ↑n) ∧ 0 ≤ v.1.2 ∧ v.1.2 < ↑L) ∧ -↑lo ≤ v.2 ∧ v.2 < ↑hi
    --> hw : ((0 ≤ w.1.1 + (-↑n - 1) ∧ w.1.1 + (-↑n - 1) < ↑m) ∧ 0 ≤ (w.1 + (-↑n - 1, 0)).2 ∧ (w.1 + (-↑n - 1, 0)).2 < ↑L) ∧ -↑lo ≤ w.2 ∧ w.2 < ↑hi
    --> ⊢ ¬((v.1.1 = w.1.1 ∧ v.1.2 = w.1.2) ∧ v.2 = w.2) ∧ ¬(w.1.1 - v.1.1 = 1 ∧ (w.1 - v.1).2 = 0 ∧ (w - v).2 = 0 ∨ w.1.1 - v.1.1 = -1 ∧ (w.1 - v.1).2 = 0 ∧ (w - v).2 = 0 ∨ w.1.1 - v.1.1 = 0 ∧ (w.1 - v.1).2 = 1 ∧ (w - v).2 = 0 ∨ w.1.1 - v.1.1 = 0 ∧ (w.1 - v.1).2 = -1 ∧ (w - v).2 = 0 ∨ w.1.1 - v.1.1 = 0 ∧ (w.1 - v.1).2 = 0 ∧ (w - v).2 = 1 ∨ w.1.1 - v.1.1 = 0 ∧ (w.1 - v.1).2 = 0 ∧ (w - v).2 = -1)
    omega

end Press

open Press

#pace
theorem Z_le_exp_fe (pm : Bool) (lo hi n L : ℕ) : Z pm (slab (rect n L) lo hi) ≤ Real.exp (fe pm lo hi * n * L) := by
  rw [mul_assoc, ← Nat.cast_mul]
  --> ⊢ Z pm (slab (rect n L) lo hi) ≤ Real.exp (fe pm lo hi * ↑(n * L))
  rcases (n * L).eq_zero_or_pos with h | h
  --> h : n * L = 0
  · simp [card_eq_zero.1 ((card_rect n L).trans h), h, slab, Z_empty]
  --> h : n * L > 0
  have h1 := logZ_tile pm lo hi (mul_comm L n).le le_rfl
  --> h1 : ↑n * (↑L * logZ pm lo hi n L) ≤ logZ pm lo hi (n * L) (n * L)
  have h2 := (div_le_iff₀ (by positivity)).1 (logZ_div_le pm lo hi (n * L))
  --> h2 : logZ pm lo hi (n * L) (n * L) ≤ fe pm lo hi * ↑(n * L) ^ 2
  rw [← Real.log_le_iff_le_exp (Z_pos _ _), ← logZ]
  --> ⊢ logZ pm lo hi n L ≤ fe pm lo hi * ↑(n * L)
  refine le_of_mul_le_mul_left ?_ (Nat.cast_pos.2 h)
  --> ⊢ ↑(n * L) * logZ pm lo hi n L ≤ ↑(n * L) * (fe pm lo hi * ↑(n * L))
  push_cast at *
  --> h2 : logZ pm lo hi (n * L) (n * L) ≤ fe pm lo hi * (↑n * ↑L) ^ 2
  --> ⊢ ↑n * ↑L * logZ pm lo hi n L ≤ ↑n * ↑L * (fe pm lo hi * (↑n * ↑L))
  linarith

#pace
theorem tendsto_fe (pm : Bool) (lo hi : ℕ) :
    Filter.Tendsto (fun n : ℕ => Real.log (Z pm (slab (rect n n) lo hi)) / (n : ℝ) ^ 2) Filter.atTop
      (nhds (fe pm lo hi)) := by
  refine tendsto_order.2 ⟨fun a ha => ?_, fun a ha => .of_forall fun n => (logZ_div_le ..).trans_lt ha⟩
  --> a : ℝ;  ha : a < fe pm lo hi
  --> ⊢ ∀ᶠ (b : ℕ) in Filter.atTop, a < Real.log (Z pm (slab (rect b b) lo hi)) / ↑b ^ 2
  obtain ⟨n, hn⟩ := exists_lt_of_lt_ciSup ha
  --> n : ℕ;  hn : a < Real.log (Z pm (slab (rect n n) lo hi)) / ↑n ^ 2
  filter_upwards [(tendsto_add_sq (-n) _).eventually_const_lt hn, Filter.eventually_ge_atTop n] with N h1 h2
  --> N : ℕ;  h1 : a < (↑N + -↑n) ^ 2 * (Real.log (Z pm (slab (rect n n) lo hi)) / ↑n ^ 2) / ↑N ^ 2
  --> h2 : n ≤ N  ⊢ a < Real.log (Z pm (slab (rect N N) lo hi)) / ↑N ^ 2
  refine h1.trans_le (div_le_div_of_nonneg_right ?_ (sq_nonneg _))
  --> ⊢ (↑N + -↑n) ^ 2 * (Real.log (Z pm (slab (rect n n) lo hi)) / ↑n ^ 2) ≤ Real.log (Z pm (slab (rect N N) lo hi))
  refine le_trans ?_ (logZ_tile pm lo hi (N.div_mul_le_self n) (N.div_mul_le_self n))
  --> ⊢ … ≤ ↑(N / n) * (↑(N / n) * logZ pm lo hi n n)
  rcases n.eq_zero_or_pos with rfl | n0
  --> hn : a < Real.log (Z pm (slab (rect 0 0) lo hi)) / ↑0 ^ 2
  --> h1 : a < (↑N + -↑0) ^ 2 * (Real.log (Z pm (slab (rect 0 0) lo hi)) / ↑0 ^ 2) / ↑N ^ 2;  h2 : 0 ≤ N
  --> ⊢ (↑N + -↑0) ^ 2 * (Real.log (Z pm (slab (rect 0 0) lo hi)) / ↑0 ^ 2) ≤ ↑(N / 0) * (↑(N / 0) * logZ pm lo hi 0 0)
  · simp
  --> n0 : n > 0
  have h3 : (N : ℝ) < (N / n : ℕ) * n + n := by exact_mod_cast Nat.lt_div_mul_add n0
  have h4 : (n : ℝ) ≤ N := Nat.cast_le.2 h2
  have h5 := logZ_nonneg pm lo hi n n
  --> h5 : 0 ≤ logZ pm lo hi n n
  rw [← logZ]
  --> ⊢ (↑N + -↑n) ^ 2 * (logZ pm lo hi n n / ↑n ^ 2) ≤ ↑(N / n) * (↑(N / n) * logZ pm lo hi n n)
  calc _ ≤ ((N / n : ℕ) * n : ℝ) ^ 2 * (logZ pm lo hi n n / (n : ℝ) ^ 2) := by gcongr <;> linarith
    _ = _ := by field_simp

#pace
/-- Pin a grid of columns in a huge square. -/
theorem exp_fe_le_Z (pm : Bool) (lo hi : ℕ) {p : ℝ} (hp : 0 < p)
    (h : ∀ (A : Finset Pt) (q : Pt), p * Z pm (slab A lo hi) ≤ Z pm (slab (A.erase q) lo hi)) (n L : ℕ) :
    Real.exp (fe pm lo hi * (L + 1) * (n + 1)) * p ^ (L + n + 1) ≤ Z pm (slab (rect n L) lo hi) := by
  have pin (A X : Finset Pt) : X.card * Real.log p + Real.log (Z pm (slab A lo hi)) ≤
      Real.log (Z pm (slab (A \ X) lo hi)) := by
    induction X using Finset.induction_on with
    --> ⊢ ↑(#∅) * Real.log p + Real.log (Z pm (slab A lo hi)) ≤ Real.log (Z pm (slab (A \ ∅) lo hi))
    | empty => simp
    | insert q X hq ih =>
      --> q : Pt;  hq : q ∉ X
      --> ih : ↑(#X) * Real.log p + Real.log (Z pm (slab A lo hi)) ≤ Real.log (Z pm (slab (A \ X) lo hi))
      --> ⊢ ↑(#(insert q X)) * Real.log p + Real.log (Z pm (slab A lo hi)) ≤ Real.log (Z pm (slab (A \ insert q X) lo hi))
      have := Real.log_le_log (mul_pos hp (Z_pos _ _)) (h (A \ X) q)
      --> this : Real.log (p * Z pm (slab (A \ X) lo hi)) ≤ Real.log (Z pm (slab ((A \ X).erase q) lo hi))
      rw [Real.log_mul hp.ne' (Z_pos _ _).ne'] at this
      --> this : Real.log p + Real.log (Z pm (slab (A \ X) lo hi)) ≤ Real.log (Z pm (slab ((A \ X).erase q) lo hi))
      rw [sdiff_insert, card_insert_of_notMem hq, Nat.cast_succ]
      --> ⊢ (↑(#X) + 1) * Real.log p + Real.log (Z pm (slab A lo hi)) ≤ Real.log (Z pm (slab ((A \ X).erase q) lo hi))
      linarith
  rw [← Real.exp_log (pow_pos hp _), ← Real.exp_add, ← Real.le_log_iff_exp_le (Z_pos _ _), ← le_sub_iff_add_le,
    Real.log_pow]
  --> ⊢ fe pm lo hi * (↑L + 1) * (↑n + 1) ≤ Real.log (Z pm (slab (rect n L) lo hi)) - ↑(L + n + 1) * Real.log p
  refine grid_le (g := fun n L => logZ pm lo hi n L - (L + n + 1 : ℕ) * Real.log p)
    (fun n L => by rw [logZ_comm, add_comm L]) (fun n m L => ?_) ?_ n L
  --> m : ℕ
  --> ⊢ logZ pm lo hi (n + 1 + m) L - ↑(L + (n + 1 + m) + 1) * Real.log p ≤ logZ pm lo hi n L - ↑(L + n + 1) * Real.log p + (logZ pm lo hi m L - ↑(L + m + 1) * Real.log p)
  · have := pin (rect (n + 1 + m) L) ({(n : ℤ)} ×ˢ Ico 0 (L : ℤ))
    --> this : ↑(#({↑n} ×ˢ Ico 0 ↑L)) * Real.log p + Real.log (Z pm (slab (rect (n + 1 + m) L) lo hi)) ≤ Real.log (Z pm (slab (rect (n + 1 + m) L \ {↑n} ×ˢ Ico 0 ↑L) lo hi))
    rw [logZ_gap, ← logZ, show ({(n : ℤ)} ×ˢ Ico 0 (L : ℤ)).card = L by simp] at this
    --> this : ↑L * Real.log p + logZ pm lo hi (n + 1 + m) L ≤ logZ pm lo hi n L + logZ pm lo hi m L
    push_cast
    --> ⊢ logZ pm lo hi (n + 1 + m) L - (↑L + (↑n + 1 + ↑m) + 1) * Real.log p ≤ logZ pm lo hi n L - (↑L + ↑n + 1) * Real.log p + (logZ pm lo hi m L - (↑L + ↑m + 1) * Real.log p)
    linarith
  --> ⊢ Filter.Tendsto (fun N => (logZ pm lo hi N N - ↑(N + N + 1) * Real.log p) / ↑N ^ 2) Filter.atTop (nhds (fe pm lo hi))
  · convert ((tendsto_fe pm lo hi).sub (tendsto_add_sq 1 (Real.log p))).add (tendsto_add_sq 0 (Real.log p)) using 2
    --> ⊢ (logZ pm lo hi x✝ x✝ - ↑(x✝ + x✝ + 1) * Real.log p) / ↑x✝ ^ 2 = Real.log (Z pm (slab (rect x✝ x✝) lo hi)) / ↑x✝ ^ 2 - (↑x✝ + 1) ^ 2 * Real.log p / ↑x✝ ^ 2 + (↑x✝ + 0) ^ 2 * Real.log p / ↑x✝ ^ 2
    · rw [logZ]
      --> ⊢ (… - ↑(x✝ + x✝ + 1) * Real.log p) / ↑x✝ ^ 2 = Real.log (Z pm (slab (rect x✝ x✝) lo hi)) / ↑x✝ ^ 2 - … + …
      push_cast
      --> ⊢ (… - (↑x✝ + ↑x✝ + 1) * Real.log p) / ↑x✝ ^ 2 = …
      ring
    --> ⊢ fe pm lo hi = fe pm lo hi - Real.log p + Real.log p
    · ring

end Ising

end

section -- Ising.Consts


/-! Owner: helper3. Other modules must use only the lemmas below, never the values. -/
namespace Ising

#pace
theorem theta_pos : 0 < theta := by norm_num [theta]
#pace
theorem theta_lt_one : theta < 1 := by norm_num [theta]
#pace
theorem rho_pos : 0 < rho := by norm_num [rho]
#pace
theorem rho_le : rho ≤ 0.1 := by norm_num [rho]
#pace
theorem imperfect_nonneg (H : ℕ) : 0 ≤ imperfect H := by unfold imperfect; /-> ⊢ 0 ≤ 2849e-5 + 171e-5 * ↑H -/ positivity

end Ising

end

section -- Ising.Atom


/-! Owner: helper3. Planar sets with a minimal cut, and their boundary walks.
The cell `v` is the unit square with lower left corner `v`. -/
namespace Ising.Poly
open Finset Relation

variable {Q R : Finset Pt}

#pace
theorem mem_around {e : Dart} : e ∈ around Q ↔ e.1 + lft e.2 ∈ Q := by
  rw [around, mem_image]
  --> ⊢ (∃ a ∈ Q ×ˢ univ, (a.1 - lft a.2, a.2) = e) ↔ e.1 + lft e.2 ∈ Q
  exact ⟨by rintro ⟨a, h, rfl⟩; simpa using h, fun h => ⟨(e.1 + lft e.2, e.2), by simpa using h, by simp⟩⟩

#pace
theorem mem_bd {e : Dart} : e ∈ bd Q ↔ e.1 + lft e.2 ∈ Q ∧ e.1 + rgt e.2 ∉ Q := by rw [bd, mem_filter, mem_around]

#pace
theorem stokes (Q : Finset Pt) (ψ : Dart → ℝ) (h : ∀ p d, ψ (p, d) + ψ (p + vec d, d + 2) = 0) :
    ∑ e ∈ bd Q, ψ e = ∑ v ∈ Q, ∑ d, ψ (v - lft d, d) := by
  have k : ∀ d, vec d + lft (d + 2) = rgt d ∧ vec d + rgt (d + 2) = lft d ∧ vec d + vec (d + 2) = 0 := by decide
  have h0 : ∑ e ∈ around Q with e.1 + rgt e.2 ∈ Q, ψ e = 0 := by
    refine sum_involution (fun e _ => (e.1 + vec e.2, e.2 + 2)) (fun e _ => h _ _) ?_ ?_ ?_
    --> ⊢ ∀ a ∈ {e ∈ around Q | e.1 + rgt e.2 ∈ Q}, ψ a ≠ 0 → (a.1 + vec a.2, a.2 + 2) ≠ a
    · intro e _ _ h
      --> e : Dart;  ha✝ : e ∈ {e ∈ around Q | e.1 + rgt e.2 ∈ Q};  a✝ : ψ e ≠ 0
      --> h : (e.1 + vec e.2, e.2 + 2) = e  ⊢ False
      simpa using congrArg Prod.snd h
    --> ⊢ ∀ a ∈ {e ∈ around Q | e.1 + rgt e.2 ∈ Q}, (a.1 + vec a.2, a.2 + 2) ∈ {e ∈ around Q | e.1 + rgt e.2 ∈ Q}
    · simp only [mem_filter, mem_around, add_assoc, k]
      --> ⊢ ∀ (a : Dart), a.1 + lft a.2 ∈ Q ∧ a.1 + rgt a.2 ∈ Q → a.1 + rgt a.2 ∈ Q ∧ a.1 + lft a.2 ∈ Q
      exact fun _ h => h.symm
    --> ⊢ ∀ a ∈ {e ∈ around Q | e.1 + rgt e.2 ∈ Q}, ((a.1 + vec a.2, a.2 + 2).1 + vec (a.1 + vec a.2, a.2 + 2).2, (a.1 + vec a.2, a.2 + 2).2 + 2) = a
    · simp [add_assoc, k]
  rw [← zero_add (∑ e ∈ bd Q, _), ← h0, bd, sum_filter_add_sum_filter_not, around, sum_image, sum_product]
  --> ⊢ Set.InjOn (fun e => (e.1 - lft e.2, e.2)) ↑(Q ×ˢ univ)
  rintro ⟨a, d⟩ - ⟨b, d'⟩ - h
  --> a : Pt;  d : Fin 4;  b : Pt;  d' : Fin 4
  --> h : (fun e => (e.1 - lft e.2, e.2)) (a, d) = (fun e => (e.1 - lft e.2, e.2)) (b, d')
  --> ⊢ (a, d) = (b, d')
  obtain rfl : d = d' := congrArg Prod.snd h
  --> ⊢ (a, d) = (b, d)
  simpa using h

#pace
theorem edg_injOn (Q : Finset Pt) : Set.InjOn edg (bd Q) := by
  rintro ⟨⟨a, b⟩, d⟩ h ⟨⟨a', b'⟩, d'⟩ h'
  --> d : Fin 4;  a b : ℤ;  h : ((a, b), d) ∈ ↑(bd Q);  d' : Fin 4;  a' b' : ℤ
  --> h' : ((a', b'), d') ∈ ↑(bd Q)  ⊢ edg ((a, b), d) = edg ((a', b'), d') → ((a, b), d) = ((a', b'), d')
  rw [mem_coe, mem_bd] at h h'
  --> h : ((a, b), d).1 + lft ((a, b), d).2 ∈ Q ∧ ((a, b), d).1 + rgt ((a, b), d).2 ∉ Q
  --> h' : ((a', b'), d').1 + lft ((a', b'), d').2 ∈ Q ∧ ((a', b'), d').1 + rgt ((a', b'), d').2 ∉ Q
  fin_cases d <;> fin_cases d' <;> simp [edg, lft, rgt] at h h' ⊢ <;> grind

#pace
theorem image_bd (Q : Finset Pt) : (bd Q).image edg = cut Q := by
  ext f
  --> f : Edge  ⊢ f ∈ image edg (bd Q) ↔ f ∈ cut Q
  simp only [mem_image, mem_cut, mem_bd]
  --> ⊢ (∃ a, (a.1 + lft a.2 ∈ Q ∧ a.1 + rgt a.2 ∉ Q) ∧ edg a = f) ↔ (f.1 ∈ Q ↔ f.1 + step f.2 ∉ Q)
  constructor
  --> ⊢ (∃ a, (a.1 + lft a.2 ∈ Q ∧ a.1 + rgt a.2 ∉ Q) ∧ edg a = f) → (f.1 ∈ Q ↔ f.1 + step f.2 ∉ Q)
  · rintro ⟨⟨⟨a, b⟩, d⟩, h, rfl⟩
    --> d : Fin 4;  a b : ℤ
    --> h : ((a, b), d).1 + lft ((a, b), d).2 ∈ Q ∧ ((a, b), d).1 + rgt ((a, b), d).2 ∉ Q
    --> ⊢ (edg ((a, b), d)).1 ∈ Q ↔ (edg ((a, b), d)).1 + step (edg ((a, b), d)).2 ∉ Q
    fin_cases d <;> simp [edg, lft, rgt, step] at h ⊢ <;> tauto
  --> ⊢ (f.1 ∈ Q ↔ f.1 + step f.2 ∉ Q) → ∃ a, (a.1 + lft a.2 ∈ Q ∧ a.1 + rgt a.2 ∉ Q) ∧ edg a = f
  · obtain ⟨⟨a, b⟩, c⟩ := f
    --> c : Bool;  a b : ℤ
    --> ⊢ (((a, b), c).1 ∈ Q ↔ ((a, b), c).1 + step ((a, b), c).2 ∉ Q) → ∃ a_2, (a_2.1 + lft a_2.2 ∈ Q ∧ a_2.1 + rgt a_2.2 ∉ Q) ∧ edg a_2 = ((a, b), c)
    intro h
    --> h : ((a, b), c).1 ∈ Q ↔ ((a, b), c).1 + step ((a, b), c).2 ∉ Q
    --> ⊢ ∃ a_1, (a_1.1 + lft a_1.2 ∈ Q ∧ a_1.1 + rgt a_1.2 ∉ Q) ∧ edg a_1 = ((a, b), c)
    by_cases h1 : (a, b) ∈ Q <;> cases c
    --> h1 : (a, b) ∈ Q;  h : ((a, b), false).1 ∈ Q ↔ ((a, b), false).1 + step ((a, b), false).2 ∉ Q
    --> ⊢ ∃ a_1, (a_1.1 + lft a_1.2 ∈ Q ∧ a_1.1 + rgt a_1.2 ∉ Q) ∧ edg a_1 = ((a, b), false)
    · use ((a + 1, b + 1), 2); /-> ⊢ (((a + 1, b + 1), 2).1 + lft ((a + 1, b + 1), 2).2 ∈ Q ∧ ((a + 1, b + 1), 2).1 + rgt ((a + 1, b + 1), 2).2 ∉ Q) ∧ edg ((a + 1, b + 1), 2) = ((a, b), false) -/ simpa [edg, lft, rgt, step, h1] using h
    --> h1 : (a, b) ∈ Q;  h : ((a, b), true).1 ∈ Q ↔ ((a, b), true).1 + step ((a, b), true).2 ∉ Q
    --> ⊢ ∃ a_1, (a_1.1 + lft a_1.2 ∈ Q ∧ a_1.1 + rgt a_1.2 ∉ Q) ∧ edg a_1 = ((a, b), true)
    · use ((a + 1, b), 1); /-> ⊢ (((a + 1, b), 1).1 + lft ((a + 1, b), 1).2 ∈ Q ∧ ((a + 1, b), 1).1 + rgt ((a + 1, b), 1).2 ∉ Q) ∧ edg ((a + 1, b), 1) = ((a, b), true) -/ simpa [edg, lft, rgt, step, h1] using h
    --> h1 : (a, b) ∉ Q;  h : ((a, b), false).1 ∈ Q ↔ ((a, b), false).1 + step ((a, b), false).2 ∉ Q
    --> ⊢ ∃ a_1, (a_1.1 + lft a_1.2 ∈ Q ∧ a_1.1 + rgt a_1.2 ∉ Q) ∧ edg a_1 = ((a, b), false)
    · use ((a, b + 1), 0); /-> ⊢ (((a, b + 1), 0).1 + lft ((a, b + 1), 0).2 ∈ Q ∧ ((a, b + 1), 0).1 + rgt ((a, b + 1), 0).2 ∉ Q) ∧ edg ((a, b + 1), 0) = ((a, b), false) -/ simpa [edg, lft, rgt, step, h1] using h
    --> h1 : (a, b) ∉ Q;  h : ((a, b), true).1 ∈ Q ↔ ((a, b), true).1 + step ((a, b), true).2 ∉ Q
    --> ⊢ ∃ a_1, (a_1.1 + lft a_1.2 ∈ Q ∧ a_1.1 + rgt a_1.2 ∉ Q) ∧ edg a_1 = ((a, b), true)
    · use ((a + 1, b + 1), 3); /-> ⊢ (((a + 1, b + 1), 3).1 + lft ((a + 1, b + 1), 3).2 ∈ Q ∧ ((a + 1, b + 1), 3).1 + rgt ((a + 1, b + 1), 3).2 ∉ Q) ∧ edg ((a + 1, b + 1), 3) = ((a, b), true) -/ simpa [edg, lft, rgt, step, h1] using h

#pace
theorem cut_symmDiff (Q R : Finset Pt) : cut (symmDiff Q R) = symmDiff (cut Q) (cut R) := by
  ext f
  --> f : Edge  ⊢ f ∈ cut (symmDiff Q R) ↔ f ∈ symmDiff (cut Q) (cut R)
  simp only [mem_symmDiff, mem_cut]
  --> ⊢ (f.1 ∈ Q ∧ f.1 ∉ R ∨ f.1 ∈ R ∧ f.1 ∉ Q ↔ ¬(f.1 + step f.2 ∈ Q ∧ f.1 + step f.2 ∉ R ∨ f.1 + step f.2 ∈ R ∧ f.1 + step f.2 ∉ Q)) ↔ (f.1 ∈ Q ↔ f.1 + step f.2 ∉ Q) ∧ ¬(f.1 ∈ R ↔ f.1 + step f.2 ∉ R) ∨ (f.1 ∈ R ↔ f.1 + step f.2 ∉ R) ∧ ¬(f.1 ∈ Q ↔ f.1 + step f.2 ∉ Q)
  grind

#pace
theorem exists_atom {K : Finset Pt} {v : Pt} (h : v ∈ K) : ∃ Q, Atom Q ∧ v ∈ Q ∧ cut Q ⊆ cut K := by
  obtain ⟨Q, ⟨h1, h2⟩, m⟩ := exists_minimalFor_of_wellFoundedLT (fun Q => v ∈ Q ∧ cut Q ⊆ cut K) cut ⟨K, h, le_rfl⟩
  --> Q : Finset Pt
  --> m : ∀ ⦃j : Finset Pt⦄, (fun Q => v ∈ Q ∧ cut Q ⊆ cut K) j → cut j ⊆ cut Q → cut Q ⊆ cut j;  h1 : v ∈ Q
  --> h2 : cut Q ⊆ cut K
  refine ⟨Q, fun R s ⟨f, hf⟩ => ?_, h1, h2⟩
  --> R : Finset Pt;  s : cut R ⊆ cut Q;  x✝ : (cut R).Nonempty;  f : Edge;  hf : f ∈ cut R
  --> ⊢ cut R = cut Q
  by_cases hv : v ∈ R
  --> hv : v ∈ R
  · exact s.antisymm (m ⟨hv, s.trans h2⟩ s)
  --> hv : v ∉ R
  have e : cut (symmDiff Q R) = cut Q \ cut R := by rw [cut_symmDiff, symmDiff_of_ge s]
  have s' : cut (symmDiff Q R) ⊆ cut Q := e ▸ sdiff_subset
  have := m ⟨by simp [mem_symmDiff, h1, hv], s'.trans h2⟩ s' (s hf)
  --> this : f ∈ cut (symmDiff Q R)
  simp [e, hf] at this

#pace
theorem dart_cut (e : Dart) : ∃ R, ∀ f, bit (f ∈ cut R) = bit (edg e = f) + (ell f (e.1 + vec e.2) - ell f e.1) := by
  have k (a b c d : Prop) [Decidable a] [Decidable b] [Decidable c] [Decidable d] :
      (a ↔ (b ↔ (c ↔ d))) → bit a = bit b + (bit c - bit d) := by
    unfold bit
    --> ⊢ (a ↔ (b ↔ (c ↔ d))) → (if a then 1 else 0) = (if b then 1 else 0) + ((if c then 1 else 0) - if d then 1 else 0)
    split_ifs <;> first | exact fun _ => rfl | simp [*]
  obtain ⟨⟨a, b⟩, d⟩ := e
  --> d : Fin 4;  a b : ℤ
  --> ⊢ ∃ R, ∀ (f : Edge), bit (f ∈ cut R) = bit (edg ((a, b), d) = f) + (ell f (((a, b), d).1 + vec ((a, b), d).2) - ell f ((a, b), d).1)
  refine ⟨(Ico 0 a ∪ Ico a 0) ×ˢ ![∅, {b}, ∅, {b - 1}] d, fun ⟨⟨i, j⟩, c⟩ => k _ _ _ _ ?_⟩
  --> x✝ : Edge;  i j : ℤ;  c : Bool  ⊢ (long)
  simp only [mem_cut, mem_product]
  --> ⊢ (i ∈ Ico 0 a ∪ Ico a 0 ∧ j ∈ ![∅, {b}, ∅, {b - 1}] d ↔ ¬(((i, j) + step c).1 ∈ Ico 0 a ∪ Ico a 0 ∧ ((i, j) + step c).2 ∈ ![∅, {b}, ∅, {b - 1}] d)) ↔ (edg ((a, b), d) = ((i, j), c) ↔ ((if c = true then i = -1 ∧ (j < ((a, b) + vec d).2 ↔ 0 ≤ j) else j = ((a, b) + vec d).2 - 1 ∧ (i < ((a, b) + vec d).1 ↔ 0 ≤ i)) ↔ if c = true then i = -1 ∧ (j < b ↔ 0 ≤ j) else j = b - 1 ∧ (i < a ↔ 0 ≤ i)))
  fin_cases d <;> cases c <;> simp [edg, vec, step] <;> grind

#pace
theorem darts_cut (E : Finset Dart) :
    ∃ R, ∀ f, bit (f ∈ cut R) = ∑ e ∈ E, (bit (edg e = f) + (ell f (e.1 + vec e.2) - ell f e.1)) := by
  induction E using Finset.induction_on with
  --> ⊢ ∃ R, ∀ (f : Edge), bit (f ∈ cut R) = ∑ e ∈ ∅, (bit (edg e = f) + (ell f (e.1 + vec e.2) - ell f e.1))
  | empty => exact ⟨∅, by simp [bit, mem_cut]⟩
  | insert e E h ih =>
    --> e : Dart;  h : e ∉ E
    --> ih : ∃ R, ∀ (f : Edge), bit (f ∈ cut R) = ∑ e ∈ E, (bit (edg e = f) + (ell f (e.1 + vec e.2) - ell f e.1))
    --> ⊢ ∃ R, ∀ (f : Edge), bit (f ∈ cut R) = ∑ e ∈ insert e E, (bit (edg e = f) + (ell f (e.1 + vec e.2) - ell f e.1))
    obtain ⟨R, hR⟩ := ih
    --> R : Finset Pt
    --> hR : ∀ (f : Edge), bit (f ∈ cut R) = ∑ e ∈ E, (bit (edg e = f) + (ell f (e.1 + vec e.2) - ell f e.1))
    obtain ⟨Q, hQ⟩ := dart_cut e
    --> Q : Finset Pt
    --> hQ : ∀ (f : Edge), bit (f ∈ cut Q) = bit (edg e = f) + (ell f (e.1 + vec e.2) - ell f e.1)
    refine ⟨symmDiff Q R, fun f => ?_⟩
    --> f : Edge
    --> ⊢ bit (f ∈ cut (symmDiff Q R)) = ∑ e ∈ insert e E, (bit (edg e = f) + (ell f (e.1 + vec e.2) - ell f e.1))
    rw [sum_insert h, ← hR, ← hQ, cut_symmDiff]
    --> ⊢ bit (f ∈ symmDiff (cut Q) (cut R)) = bit (f ∈ cut Q) + bit (f ∈ cut R)
    by_cases a : f ∈ cut Q <;> by_cases b : f ∈ cut R <;> simp [bit, mem_symmDiff, a, b]
    --> a : f ∈ cut Q;  b : f ∈ cut R  ⊢ 0 = 1 + 1
    rfl

#pace
theorem Atom.eq_bd (hQ : Atom Q) {E : Finset Dart} (s : E ⊆ bd Q) (ne : E.Nonempty)
    (h : ∀ φ : Pt → ZMod 2, ∑ e ∈ E, (φ (e.1 + vec e.2) - φ e.1) = 0) : E = bd Q := by
  obtain ⟨R, hR⟩ := darts_cut E
  --> R : Finset Pt
  --> hR : ∀ (f : Edge), bit (f ∈ cut R) = ∑ e ∈ E, (bit (edg e = f) + (ell f (e.1 + vec e.2) - ell f e.1))
  have e : cut R = E.image edg := by
    ext f
    --> f : Edge  ⊢ f ∈ cut R ↔ f ∈ image edg E
    have := hR f
    --> this : bit (f ∈ cut R) = ∑ e ∈ E, (bit (edg e = f) + (ell f (e.1 + vec e.2) - ell f e.1))
    rw [sum_add_distrib, h, ← sum_image (f := fun g => bit (g = f)) ((edg_injOn Q).mono s)] at this
    --> this : bit (f ∈ cut R) = ∑ x ∈ image edg E, bit (x = f) + 0
    simp only [bit, sum_ite_eq'] at this
    --> this : (if f ∈ cut R then 1 else 0) = (if f ∈ image edg E then 1 else 0) + 0
    split_ifs at this <;> first | exact absurd this (by decide) | simp only [*]
  have := hQ R
  --> this : cut R ⊆ cut Q → (cut R).Nonempty → cut R = cut Q
  rw [e, ← image_bd] at this
  --> this : image edg E ⊆ image edg (bd Q) → (image edg E).Nonempty → image edg E = image edg (bd Q)
  exact (image_eq_image_iff_of_injOn (edg_injOn Q) s le_rfl).1 (this (image_subset_image s) (ne.image _))

#pace
theorem last_exit {α : Type} {r : α → α → Prop} {P : α → Prop} {a b : α} (h : ReflTransGen r a b) (ha : P a)
    (hb : ¬P b) : ∃ u u', P u ∧ r u u' ∧ ¬P u' ∧ ReflTransGen (fun x y => r x y ∧ ¬P y) u' b := by
  induction h with
  --> hb : ¬P a  ⊢ ∃ u u', P u ∧ r u u' ∧ ¬P u' ∧ ReflTransGen (fun x y => r x y ∧ ¬P y) u' a
  | refl => exact absurd ha hb
  | @tail c b _ h ih =>
    --> c : α;  a✝ : ReflTransGen r a c;  h : r c b
    --> ih : ¬P c → ∃ u u', P u ∧ r u u' ∧ ¬P u' ∧ ReflTransGen (fun x y => r x y ∧ ¬P y) u' c
    by_cases hc : P c
    --> hc : P c
    · exact ⟨c, b, hc, h, hb, .refl⟩
    --> hc : ¬P c
    obtain ⟨u, u', h1, h2, h3, h4⟩ := ih hc
    --> u u' : α;  h1 : P u;  h2 : r u u';  h3 : ¬P u';  h4 : ReflTransGen (fun x y => r x y ∧ ¬P y) u' c
    exact ⟨u, u', h1, h2, h3, h4.tail ⟨h, hb⟩⟩

#pace
theorem Saw.grad (φ : Pt → ZMod 2) : ∀ {w V p}, Saw V p w →
    along (fun e => φ (e.1 + vec e.2) - φ e.1) p w = φ (0, 1) - φ p
  | [], _, _, h => by simp [along, h.2]
  | d :: w, _, _, h => by simp [along, Saw.grad φ h.2.2]

#pace
theorem exists_saw (D : Finset Dart) (V : Pt → Prop) [DecidablePred V] (p : Pt) (hp : V p)
    (h : ReflTransGen (fun a b => (∃ d, (a, d) ∈ D ∧ b = a + vec d) ∧ V b) p (0, 1)) :
    ∃ (w : List (Fin 4)) (E : Finset Dart), Saw V p w ∧ (∀ e ∈ E, e ∈ D ∧ V e.1 ∧ e.1 ≠ (0, 1)) ∧
      ∀ (G : Type) [AddCommGroup G] (ψ : Dart → G), ∑ e ∈ E, ψ e = along ψ p w := by
  induction hn : D.filter (V ·.1) using Finset.strongInduction generalizing V p with | _ n ih
  --> n : Finset Dart
  --> ih : ∀ t ⊂ n, ∀ (V : Pt → Prop) [inst : DecidablePred V] (p : Pt), V p → ReflTransGen (fun a b => (∃ d, (a, d) ∈ D ∧ b = a + vec d) ∧ V b) p (0, 1) → {x ∈ D | V x.1} = t → ∃ w E, Saw V p w ∧ (∀ e ∈ E, e ∈ D ∧ V e.1 ∧ e.1 ≠ (0, 1)) ∧ ∀ (G : Type) [inst : AddCommGroup G] (ψ : Dart → G), ∑ e ∈ E, ψ e = along ψ p w
  --> hn : {x ∈ D | V x.1} = n
  by_cases e : (0, 1) = p
  --> e : (0, 1) = p
  · exact ⟨[], ∅, ⟨hp, e.symm⟩, by simp, by simp [along]⟩
  --> e : ¬(0, 1) = p
  obtain ⟨p, _, rfl, ⟨⟨d, hd, rfl⟩, h1⟩, h2, h3⟩ := last_exit (P := (· = p)) h rfl e
  --> d : Fin 4;  hd : (p, d) ∈ D;  h1 : V (p + vec d);  h2 : ¬p + vec d = p
  --> h3 : ReflTransGen (fun x y => ((∃ d, (x, d) ∈ D ∧ y = x + vec d) ∧ V y) ∧ ¬y = p) (p + vec d) (0, 1)
  subst hn
  --> ih : ∀ t ⊂ {x ∈ D | V x.1}, …
  obtain ⟨w, E, hw, hE, hs⟩ := ih (D.filter fun e => V e.1 ∧ e.1 ≠ p)
    ⟨monotone_filter_right _ fun _ _ h => h.1, fun s => (mem_filter.1 (s (mem_filter.2 ⟨hd, hp⟩))).2.2 rfl⟩
    (fun q => V q ∧ q ≠ p) (p + vec d) ⟨h1, h2⟩ (by simpa only [and_assoc] using h3) rfl
  --> w : List (Fin 4);  E : Finset Dart;  hw : Saw (fun q => V q ∧ q ≠ p) (p + vec d) w
  --> hE : ∀ e ∈ E, e ∈ D ∧ (V e.1 ∧ e.1 ≠ p) ∧ e.1 ≠ (0, 1)
  --> hs : ∀ (G : Type) [inst : AddCommGroup G] (ψ : Dart → G), ∑ e ∈ E, ψ e = along ψ (p + vec d) w
  refine ⟨d :: w, insert (p, d) E, ⟨hp, Ne.symm e, hw⟩, ?_, fun G _ ψ => ?_⟩
  --> ⊢ ∀ e ∈ insert (p, d) E, e ∈ D ∧ V e.1 ∧ e.1 ≠ (0, 1)
  · rw [forall_mem_insert]
    --> ⊢ ((p, d) ∈ D ∧ V (p, d).1 ∧ (p, d).1 ≠ (0, 1)) ∧ ∀ x ∈ E, x ∈ D ∧ V x.1 ∧ x.1 ≠ (0, 1)
    exact ⟨⟨hd, hp, Ne.symm e⟩, fun e he => ⟨(hE e he).1, (hE e he).2.1.1, (hE e he).2.2⟩⟩
  --> G : Type;  x✝ : AddCommGroup G;  ψ : Dart → G  ⊢ ∑ e ∈ insert (p, d) E, ψ e = along ψ p (d :: w)
  · rw [sum_insert fun he => (hE _ he).2.1.2 rfl, hs, along]

#pace
theorem Rooted.reach (hQ : Rooted Q) (h1 : ((0, 0), 0) ∈ bd Q) :
    ReflTransGen (fun a b => (∃ d, (a, d) ∈ bd Q ∧ b = a + vec d) ∧ Half b) (1, 0) (0, 1) := by
  set X := ReflTransGen (fun a b => (∃ d, (a, d) ∈ bd Q ∧ b = a + vec d) ∧ Half b) (1, 0)
  --> ⊢ X (0, 1)
  by_contra hn
  --> hn : ¬X (0, 1)  ⊢ False
  have h := stokes Q (fun e => ind (X (e.1 + vec e.2)) - ind (X e.1)) fun ⟨a, b⟩ d => by fin_cases d <;> simp [vec]
  --> h : ∑ e ∈ bd Q, (ind (X (e.1 + vec e.2)) - ind (X e.1)) = ∑ v ∈ Q, ∑ d, (ind (X ((v - lft d, d).1 + vec (v - lft d, d).2)) - ind (X (v - lft d, d).1))
  refine (sum_pos' (fun e he => sub_nonneg.2 (ind_mono fun hx => ?_)) ⟨_, h1, ?_⟩).ne'
    (h.trans (sum_eq_zero fun ⟨a, b⟩ _ => by simp [Fin.sum_univ_four, vec, lft]; /-> x✝¹ : Pt;  a b : ℤ;  x✝ : (a, b) ∈ Q  ⊢ ind (X (a + 1, b)) + ind (X (a + 1, b + 1)) + ind (X (a, b + 1)) + ind (X (a, b)) - (ind (X (a, b)) + ind (X (a + 1, b)) + ind (X (a + 1, b + 1)) + ind (X (a, b + 1))) = 0 -/ ring))
  --> e : (ℤ × ℤ) × Fin 4;  he : e ∈ bd Q;  hx : X e.1  ⊢ X (e.1 + vec e.2)
  · refine hx.tail ⟨⟨e.2, he, rfl⟩, ?_⟩
    --> ⊢ Half (e.1 + vec e.2)
    have h2 := hQ.half _ (mem_bd.1 he).1
    --> h2 : 0 < (e.1 + lft e.2).1 ∨ (e.1 + lft e.2).1 = 0 ∧ 0 ≤ (e.1 + lft e.2).2
    have h3 : e.1 ≠ (0, 1) := fun h => hn (h ▸ hx)
    obtain ⟨⟨a, b⟩, d⟩ := e
    --> d : Fin 4;  a b : ℤ;  he : ((a, b), d) ∈ bd Q;  hx : X ((a, b), d).1
    --> h2 : 0 < (((a, b), d).1 + lft ((a, b), d).2).1 ∨ (((a, b), d).1 + lft ((a, b), d).2).1 = 0 ∧ 0 ≤ (((a, b), d).1 + lft ((a, b), d).2).2
    --> h3 : ((a, b), d).1 ≠ (0, 1)  ⊢ Half (((a, b), d).1 + vec ((a, b), d).2)
    fin_cases d <;> simp [vec, lft, Half] at h2 h3 ⊢ <;> omega
  --> ⊢ 0 < ind (X (((0, 0), 0).1 + vec ((0, 0), 0).2)) - ind (X ((0, 0), 0).1)
  · rw [ind_pos (show X ((0, 0) + vec 0) from .refl), ind_neg]
    --> ⊢ 0 < 1 - 0
    · norm_num
    --> ⊢ ¬X ((0, 0), 0).1
    · intro h
      --> h : X ((0, 0), 0).1  ⊢ False
      simpa [Half] using h.cases_tail

#pace
theorem Rooted.walk (hQ : Rooted Q) : ∃ w, Saw Half (1, 0) w ∧
    ∀ ψ : Dart → ℝ, ∑ e ∈ bd Q, ψ e = ψ ((0, 1), 3) + (ψ ((0, 0), 0) + along ψ (1, 0) w) := by
  classical
  have h0 : ((0, 1), 3) ∈ bd Q := mem_bd.2 ⟨hQ.zero, fun h => absurd (hQ.half _ h) (by decide)⟩
  have h1 : ((0, 0), 0) ∈ bd Q := mem_bd.2 ⟨hQ.zero, fun h => absurd (hQ.half _ h) (by decide)⟩
  obtain ⟨w, E, hw, hE, hs⟩ := exists_saw _ Half _ (.inl one_pos) (hQ.reach h1)
  --> w : List (Fin 4);  E : Finset Dart;  hw : Saw Half (1, 0) w
  --> hE : ∀ e ∈ E, e ∈ bd Q ∧ Half e.1 ∧ e.1 ≠ (0, 1)
  --> hs : ∀ (G : Type) [inst : AddCommGroup G] (ψ : Dart → G), ∑ e ∈ E, ψ e = along ψ (1, 0) w
  have k (G : Type) [AddCommGroup G] (ψ : Dart → G) : ∑ e ∈ insert ((0, 1), 3) (insert ((0, 0), 0) E), ψ e =
      ψ ((0, 1), 3) + (ψ ((0, 0), 0) + along ψ (1, 0) w) := by
    rw [sum_insert, sum_insert fun h => by simpa [Half] using (hE _ h).2.1, hs]
    --> ⊢ ((0, 1), 3) ∉ insert ((0, 0), 0) E
    exact fun h => (hE _ ((mem_insert.1 h).resolve_left (by decide))).2.2 rfl
  refine ⟨w, hw, fun ψ => ?_⟩
  --> ψ : Dart → ℝ
  rw [← k, hQ.atom.eq_bd (insert_subset h0 (insert_subset h1 fun e h => (hE e h).1)) (insert_nonempty _ _)]
  --> ⊢ ∀ (φ : Pt → ZMod 2), ∑ e ∈ insert ((0, 1), 3) (insert ((0, 0), 0) E), (φ (e.1 + vec e.2) - φ e.1) = 0
  intro φ
  --> φ : Pt → ZMod 2
  rw [k, hw.grad]
  --> ⊢ φ (((0, 1), 3).1 + vec ((0, 1), 3).2) - φ ((0, 1), 3).1 + (φ (((0, 0), 0).1 + vec ((0, 0), 0).2) - φ ((0, 0), 0).1 + (φ (0, 1) - φ (1, 0))) = 0
  simp [vec]

#pace
theorem cut_image (Q : Finset Pt) (r : Pt) : cut (Q.image (· + r)) = (cut Q).image fun e => (e.1 + r, e.2) := by
  ext e
  --> e : Edge  ⊢ e ∈ cut (image (fun x => x + r) Q) ↔ e ∈ image (fun e => (e.1 + r, e.2)) (cut Q)
  have k (p : Pt) : p + r ∈ Q.image (· + r) ↔ p ∈ Q := (add_left_injective r).mem_finset_image
  obtain ⟨e, rfl⟩ : ∃ f : Edge, (f.1 + r, f.2) = e := ⟨(e.1 - r, e.2), by simp⟩
  --> ⊢ (e.1 + r, e.2) ∈ cut (image (fun x => x + r) Q) ↔ (e.1 + r, e.2) ∈ image (fun e => (e.1 + r, e.2)) (cut Q)
  refine Iff.trans ?_ ((add_left_injective r).prodMap Function.injective_id).mem_finset_image.symm
  --> ⊢ (e.1 + r, e.2) ∈ cut (image (fun x => x + r) Q) ↔ e ∈ cut Q
  simp only [mem_cut, add_right_comm _ r, k]

#pace
theorem card_cut_image (Q : Finset Pt) (r : Pt) : (cut (Q.image (· + r))).card = (cut Q).card := by
  rw [cut_image]
  --> ⊢ #(image (fun e => (e.1 + r, e.2)) (cut Q)) = #(cut Q)
  exact card_image_of_injective _ ((add_left_injective r).prodMap Function.injective_id)

#pace
theorem Atom.rooted (hQ : Atom Q) (ne : Q.Nonempty) : ∃ P r, Rooted P ∧ P.image (· + r) = Q := by
  obtain ⟨r, hr, m⟩ := Q.exists_min_image toLex ne
  --> r : Pt;  hr : r ∈ Q;  m : ∀ x' ∈ Q, toLex r ≤ toLex x'
  obtain ⟨P, rfl⟩ : ∃ P : Finset Pt, P.image (· + r) = Q := ⟨Q.image (· - r), by rw [image_image]; /-> ⊢ image ((fun x => x + r) ∘ fun x => x - r) Q = Q -/ simp [Function.comp_def]⟩
  --> ⊢ ∃ P_1 r_1, Rooted P_1 ∧ image (fun x => x + r_1) P_1 = image (fun x => x + r) P
  refine ⟨P, r, ⟨fun R s ne => eq_of_subset_of_card_le s ?_, ?_, fun v hv => ?_⟩, rfl⟩
  --> R : Finset Pt;  s : cut R ⊆ cut P;  ne : (cut R).Nonempty  ⊢ #(cut P) ≤ #(cut R)
  · rw [← card_cut_image R r, hQ (R.image _), card_cut_image] <;> simp only [cut_image]
    --> ⊢ image (fun e => (e.1 + r, e.2)) (cut R) ⊆ image (fun e => (e.1 + r, e.2)) (cut P)
    exacts [image_subset_image s, ne.image _]
  --> ⊢ (0, 0) ∈ P
  · show 0 ∈ P
    simpa using hr
  --> v : Pt;  hv : v ∈ P  ⊢ 0 < v.1 ∨ v.1 = 0 ∧ 0 ≤ v.2
  · have := m _ (mem_image_of_mem _ hv)
    --> this : toLex r ≤ toLex (v + r)
    rw [Prod.Lex.toLex_le_toLex, Prod.fst_add, Prod.snd_add] at this
    --> this : r.1 < v.1 + r.1 ∨ r.1 = v.1 + r.1 ∧ r.2 ≤ v.2 + r.2
    omega

#pace
/-- Green's formula. -/
theorem green (Q : Finset Pt) (g : Pt → ℝ) :
    ∑ e ∈ bd Q, ![0, g e.1, 0, -g (e.1.1, e.1.2 - 1)] e.2 = ∑ v ∈ Q, (g (v.1 + 1, v.2) - g v) := by
  rw [stokes]
  --> ⊢ ∑ v ∈ Q, ∑ d, ![0, g (v - lft d, d).1, 0, -g ((v - lft d, d).1.1, (v - lft d, d).1.2 - 1)] (v - lft d, d).2 = ∑ v ∈ Q, (g (v.1 + 1, v.2) - g v)
  · exact sum_congr rfl fun ⟨a, b⟩ _ => by simp [Fin.sum_univ_four, lft, sub_eq_add_neg]
  --> ⊢ ∀ (p : Pt) (d : Fin 4), ![0, g (p, d).1, 0, -g ((p, d).1.1, (p, d).1.2 - 1)] (p, d).2 + ![0, g (p + vec d, d + 2).1, 0, -g ((p + vec d, d + 2).1.1, (p + vec d, d + 2).1.2 - 1)] (p + vec d, d + 2).2 = 0
  · rintro ⟨a, b⟩ d
    --> a b : ℤ;  d : Fin 4
    --> ⊢ ![0, g ((a, b), d).1, 0, -g (((a, b), d).1.1, ((a, b), d).1.2 - 1)] ((a, b), d).2 + ![0, g ((a, b) + vec d, d + 2).1, 0, -g (((a, b) + vec d, d + 2).1.1, ((a, b) + vec d, d + 2).1.2 - 1)] ((a, b) + vec d, d + 2).2 = 0
    fin_cases d <;> simp [vec, sub_eq_add_neg]

#pace
theorem eq_of_sum_bd (h : ∀ ψ : Dart → ℝ, ∑ e ∈ bd Q, ψ e = ∑ e ∈ bd R, ψ e) : Q = R := by
  ext u
  --> u : Pt  ⊢ u ∈ Q ↔ u ∈ R
  let g (v : Pt) : ℝ := if u.1 < v.1 ∧ u.2 = v.2 then 1 else 0
  have k (v : Pt) : g (v.1 + 1, v.2) - g v = if u = v then 1 else 0 := by
    simp only [g, Prod.ext_iff]
    --> ⊢ ((if u.1 < v.1 + 1 ∧ u.2 = v.2 then 1 else 0) - if u.1 < v.1 ∧ u.2 = v.2 then 1 else 0) = if u.1 = v.1 ∧ u.2 = v.2 then 1 else 0
    split_ifs <;> first | omega | simp
  have := green Q g
  --> this : ∑ e ∈ bd Q, ![0, g e.1, 0, -g (e.1.1, e.1.2 - 1)] e.2 = ∑ v ∈ Q, (g (v.1 + 1, v.2) - g v)
  rw [h, green] at this
  --> this : ∑ v ∈ R, (g (v.1 + 1, v.2) - g v) = ∑ v ∈ Q, (g (v.1 + 1, v.2) - g v)
  simp only [k, sum_ite_eq] at this
  --> this : (if u ∈ R then 1 else 0) = if u ∈ Q then 1 else 0
  split_ifs at this <;> first | (simp at this; done) | simp only [*]

end Ising.Poly

end

section -- Ising.CountCheck


/-! Owner: helper3. The kernel checks the Bellman inequalities. -/
namespace Ising.Poly

#pace
theorem allLt_iff {n : ℕ} {f : ℕ → Bool} : allLt n f = true ↔ ∀ i < n, f i = true := by
  induction n with
  --> ⊢ allLt 0 f = true ↔ ∀ i < 0, f i = true
  | zero => simp [allLt]
  | succ n ih =>
    --> ih : allLt n f = true ↔ ∀ i < n, f i = true  ⊢ allLt (n + 1) f = true ↔ ∀ i < n + 1, f i = true
    rw [Nat.forall_lt_succ_right, ← ih]
    --> ⊢ allLt (n + 1) f = true ↔ allLt n f = true ∧ f n = true
    cases h : f n <;> simp [allLt, h]

#pace
theorem chkA : chk tabA 96 (2 ^ 31 + 2 ^ 56) locA = true := by decide +kernel

#pace
theorem chkT : chk tabT 128 (2 ^ 22) locT = true := by decide +kernel

end Ising.Poly

end

section -- Ising.Count



/-! Owner: helper3. Numerical bounds on sums over atoms. -/
namespace Ising.Poly
open Finset

#pace
theorem forb_ok : ∀ m < nM, ∀ d : Fin 4, vec d ∈ forb.getD m [] ∨
    nxt m d < nM ∧ ∀ q ∈ forb.getD (nxt m d) [], vec d + q ∈ 0 :: forb.getD m [] := by decide +kernel

#pace
theorem sum_by_head (W : Finset (List (Fin 4))) (h : [] ∉ W) (f : List (Fin 4) → ℝ) :
    ∑ w ∈ W, f w = ∑ d, ∑ w ∈ W.preimage (d :: ·) List.cons_injective.injOn, f (d :: w) := by
  rw [sum_sigma']
  --> ⊢ ∑ w ∈ W, f w = ∑ x ∈ univ.sigma fun d => W.preimage (fun x => d :: x) ⋯, f (x.fst :: x.snd)
  refine (sum_bij (fun a _ => a.1 :: a.2) (by simp) (by simp +contextual [Sigma.ext_iff]) ?_ (by simp)).symm
  --> ⊢ ∀ b ∈ W, ∃ a, ∃ (_ : a ∈ univ.sigma fun d => W.preimage (fun x => d :: x) ⋯), a.fst :: a.snd = b
  rintro (_ | ⟨d, w⟩) hw
  --> hw : [] ∈ W
  --> ⊢ ∃ a, ∃ (_ : a ∈ univ.sigma fun d => W.preimage (fun x => d :: x) ⋯), a.fst :: a.snd = []
  exacts [absurd hw h, ⟨⟨d, w⟩, by simpa using hw, rfl⟩]

#pace
theorem cell_congr (tab : List (List ℕ)) {i j i' j' : ℕ} (h : min i nR = min i' nR)
    (h' : min (j - 1) (2 * nY) = min (j' - 1) (2 * nY)) : cell tab i j = cell tab i' j' := by
  rw [cell, cell, h, h']

section
variable {tab : List (List ℕ)} {wd fin : ℕ} {loc : ℕ → ℕ → ℕ → ℕ → ℕ → ℕ → Bool} (hc : chk tab wd fin loc = true)
include hc

#pace
theorem chk_fin {m : ℕ} (hm : m < nM) : look tab wd m (0, 1) = fin := by
  simp only [chk, Bool.and_eq_true, allLt_iff, beq_iff_eq] at hc
  --> hc : (∀ i < nM, fld wd (cell tab 1 (nY + 2)) i = fin) ∧ ∀ i < nR + 1, ∀ i_1 < 2 * nY + 3, (decide (i = 0 ∧ i_1 ≤ nY + 2) || allLt nM fun m => loc i (fld wd (cell tab (i + 1) i_1) m) (fld wd (cell tab (i + 2) i_1) (nxt m 0)) (fld wd (cell tab (i + 1) (i_1 + 1)) (nxt m 1)) (fld wd (cell tab i i_1) (nxt m 2)) (fld wd (cell tab (i + 1) (i_1 - 1)) (nxt m 3))) = true
  rw [← hc.1 m hm, look, cell_congr] <;> omega

#pace
theorem chk_loc {m x : ℕ} {y : ℤ} (hm : m < nM) (h : x = 0 → 1 < y) :
    loc (min x nR) (look tab wd m (x, y)) (look tab wd (nxt m 0) (x + 1, y)) (look tab wd (nxt m 1) (x, y + 1))
      (look tab wd (nxt m 2) (x + -1, y)) (look tab wd (nxt m 3) (x, y + -1)) = true := by
  simp only [chk, Bool.and_eq_true, allLt_iff, Bool.or_eq_true, decide_eq_true_eq] at hc
  --> hc : (∀ i < nM, (fld wd (cell tab 1 (nY + 2)) i == fin) = true) ∧ ∀ i < nR + 1, ∀ i_1 < 2 * nY + 3, i = 0 ∧ i_1 ≤ nY + 2 ∨ ∀ i_2 < nM, loc i (fld wd (cell tab (i + 1) i_1) i_2) (fld wd (cell tab (i + 2) i_1) (nxt i_2 0)) (fld wd (cell tab (i + 1) (i_1 + 1)) (nxt i_2 1)) (fld wd (cell tab i i_1) (nxt i_2 2)) (fld wd (cell tab (i + 1) (i_1 - 1)) (nxt i_2 3)) = true
  have hR : 0 < nR ∧ 0 < nY := by decide
  rw [← (hc.2 (min x nR) (by omega) (min (y + nY + 1).toNat (2 * nY + 2)) (by omega)).resolve_left (by omega) m hm]
  unfold look
  refine congr (congr (congr (congr (congrArg _ ?_) ?_) ?_) ?_) ?_ <;>
    exact congrFun (congrArg _ (cell_congr _ (by omega) (by omega))) _

#pace
theorem bell {s c0 c1 c2 : ℝ} (hs : 0 < s) (h0 : xx * s ≤ c0) (h1 : xx ≤ c1) (h2 : xx * s⁻¹ ≤ c2)
    (a a' b b' : ℤ → ℝ) (Dom : ℝ → ℝ → Prop) (F : ℝ → ℝ → ℝ) (val : ℕ → ℤ → ℝ → ℝ → ℝ)
    (hD : ∀ x A B, Dom A B → Dom (A + a x) (B + b x) ∧ Dom (A + a' x) (B + b' x))
    (pos : ∀ E x A B, Dom A B → 0 ≤ val E x A B) (hF : ∀ A B, F A B = val fin 0 A B)
    (hl : ∀ x E E0 E1 E2 E3 A B, Dom A B → loc (min x nR) E E0 E1 E2 E3 = true →
      c0 * val E0 (x + 1) A B + c1 * val E1 x (A + a x) (B + b x) + c2 * val E2 (x + -1) A B +
        c1 * val E3 x (A + a' x) (B + b' x) ≤ val E x A B)
    {A B : ℝ} (hAB : Dom A B) (W : Finset (List (Fin 4))) (hW : ∀ w ∈ W, Saw Half (1, 0) w) :
    ∑ w ∈ W, xx ^ w.length * F (A + along (vf a a') (1, 0) w) (B + along (vf b b') (1, 0) w) ≤
      s * val (look tab wd 0 (1, 0)) 1 A B := by
  suffices key : ∀ (n : ℕ) (W : Finset (List (Fin 4))) (V : Pt → Prop) (m : ℕ) (p : Pt) (A B : ℝ), Dom A B →
      (∀ w ∈ W, w.length < n ∧ Saw V p w) → (∀ q, V q → Half q) →
      (V p → m < nM ∧ ∀ q ∈ forb.getD m [], ¬V (p + q)) →
      ∑ w ∈ W, xx ^ w.length * F (A + along (vf a a') p w) (B + along (vf b b') p w) ≤
        s ^ p.1 * val (look tab wd m p) p.1 A B by
    --> key : ∀ (n : ℕ) (W : Finset (List (Fin 4))) (V : Pt → Prop) (m : ℕ) (p : Pt) (A B : ℝ), Dom A B → (∀ w ∈ W, w.length < n ∧ Saw V p w) → (∀ (q : Pt), V q → Half q) → (V p → m < nM ∧ ∀ q ∈ forb.getD m [], ¬V (p + q)) → ∑ w ∈ W, xx ^ w.length * F (A + along (vf a a') p w) (B + along (vf b b') p w) ≤ s ^ p.1 * val (look tab wd m p) p.1 A B
    simpa only [zpow_one] using key _ W Half 0 (1, 0) A B hAB
      (fun w h => ⟨Nat.lt_succ_of_le (le_sup h), hW w h⟩) (fun _ h => h) (by unfold Half; /-> ⊢ 0 < (1, 0).1 ∨ (1, 0).1 = 0 ∧ 0 < (1, 0).2 → 0 < nM ∧ ∀ q ∈ forb.getD 0 [], ¬(0 < ((1, 0) + q).1 ∨ ((1, 0) + q).1 = 0 ∧ 0 < ((1, 0) + q).2) -/ decide)
  clear hW hAB A B W
  intro n
  --> n : ℕ  ⊢ ∀ (W : Finset (List (Fin 4))) (V : Pt → Prop) (m : ℕ) (p : Pt) (A B : ℝ), …
  induction n using Nat.strong_induction_on with | _ n ih
  --> ih : ∀ m < n, ∀ (W : Finset (List (Fin 4))) (V : Pt → Prop) (m_1 : ℕ) (p : Pt) (A B : ℝ), Dom A B → (∀ w ∈ W, w.length < m ∧ Saw V p w) → (∀ (q : Pt), V q → Half q) → (V p → m_1 < nM ∧ ∀ q ∈ forb.getD m_1 [], ¬V (p + q)) → ∑ w ∈ W, xx ^ w.length * F (A + along (vf a a') p w) (B + along (vf b b') p w) ≤ s ^ p.1 * val (look tab wd m_1 p) p.1 A B
  intro W V m p A B hAB hW hV hm'
  --> V : Pt → Prop;  m : ℕ;  p : Pt;  hW : ∀ w ∈ W, w.length < n ∧ Saw V p w
  --> hV : ∀ (q : Pt), V q → Half q;  hm' : V p → m < nM ∧ ∀ q ∈ forb.getD m [], ¬V (p + q)
  have nn := mul_nonneg (zpow_pos hs p.1).le (pos (look tab wd m p) p.1 A B hAB)
  --> nn : 0 ≤ s ^ p.1 * val (look tab wd m p) p.1 A B
  obtain rfl | ⟨w0, hw0⟩ := W.eq_empty_or_nonempty
  --> hW : ∀ w ∈ ∅, w.length < n ∧ Saw V p w  ⊢ ∑ w ∈ ∅, … ≤ …
  · exact nn
  --> w0 : List (Fin 4);  hw0 : w0 ∈ W
  obtain ⟨hn, hp⟩ := hW w0 hw0
  --> hn : w0.length < n;  hp : Saw V p w0
  replace hp : V p := by cases w0 <;> exact hp.1
  obtain ⟨hm, hf⟩ := hm' hp
  --> hm : m < nM;  hf : ∀ q ∈ forb.getD m [], ¬V (p + q)
  by_cases e : p = (0, 1)
  --> e : p = (0, 1)
  · have k : ∀ w ∈ W, w = [] := fun
      | [], _ => rfl
      | _ :: _, h => absurd e (hW _ h).2.2.1
    rw [eq_singleton_iff_nonempty_unique_mem.2 ⟨⟨w0, hw0⟩, k⟩]
    --> ⊢ ∑ w ∈ {[]}, … ≤ …
    simp [e, along, hF, chk_fin hc hm]
  --> e : ¬p = (0, 1)
  have k (d : Fin 4) := ih (n - 1) (by omega) (W.preimage (d :: ·) List.cons_injective.injOn)
    (fun q => V q ∧ q ≠ p) (nxt m d) (p + vec d) (A + vf a a' (p, d)) (B + vf b b' (p, d))
  have hd (d : Fin 4) : Dom (A + vf a a' (p, d)) (B + vf b b' (p, d)) := by
    fin_cases d <;> simp [vf, hAB, hD _ _ _ hAB]
  rw [sum_by_head W fun h => e (hW _ h).2.2]
  --> ⊢ ∑ d, ∑ w ∈ W.preimage (fun x => d :: x) ⋯, xx ^ (d :: w).length * F (A + along (vf a a') p (d :: w)) (B + along (vf b b') p (d :: w)) ≤ …
  trans s ^ p.1 * ∑ d, ![c0, c1, c2, c1] d *
    val (look tab wd (nxt m d) (p + vec d)) (p + vec d).1 (A + vf a a' (p, d)) (B + vf b b' (p, d))
  --> ⊢ … ≤ s ^ p.1 * ∑ d, ![c0, c1, c2, c1] d * val (look tab wd (nxt m ↑d) (p + vec d)) (p + vec d).1 (A + vf a a' (p, d)) (B + vf b b' (p, d))
  · rw [mul_sum]
    --> ⊢ … ≤ ∑ i, s ^ p.1 * (![c0, c1, c2, c1] i * val (look tab wd (nxt m ↑i) (p + vec i)) (p + vec i).1 (A + vf a a' (p, i)) (B + vf b b' (p, i)))
    refine sum_le_sum fun d _ => ?_
    --> d : Fin 4;  x✝ : d ∈ univ
    --> ⊢ … ≤ s ^ p.1 * (![c0, c1, c2, c1] d * val (look tab wd (nxt m ↑d) (p + vec d)) (p + vec d).1 (A + vf a a' (p, d)) (B + vf b b' (p, d)))
    simp only [List.length_cons, pow_succ', mul_assoc, ← mul_sum, along, ← add_assoc]
    --> ⊢ xx * ∑ i ∈ W.preimage (fun x => d :: x) ⋯, xx ^ i.length * F (A + vf a a' (p, d) + along (vf a a') (p + vec d) i) (B + vf b b' (p, d) + along (vf b b') (p + vec d) i) ≤ …
    refine (mul_le_mul_of_nonneg_left (k d (hd d) (fun w h => ?_) (fun q h => hV q h.1) fun h => ?_) xx_pos.le).trans ?_
    --> w : List (Fin 4);  h : w ∈ W.preimage (fun x => d :: x) ⋯
    --> ⊢ w.length < n - 1 ∧ Saw (fun q => V q ∧ q ≠ p) (p + vec d) w
    · have := hW _ (mem_preimage.1 h)
      --> this : (d :: w).length < n ∧ Saw V p (d :: w)
      exact ⟨Nat.lt_sub_of_add_lt this.1, this.2.2.2⟩
    --> h : V (p + vec d) ∧ p + vec d ≠ p
    --> ⊢ nxt m ↑d < nM ∧ ∀ q ∈ forb.getD (nxt m ↑d) [], ¬(V (p + vec d + q) ∧ p + vec d + q ≠ p)
    · obtain ⟨k1, k2⟩ := (forb_ok m hm d).resolve_left fun k => hf _ k h.1
      --> k1 : nxt m ↑d < nM;  k2 : ∀ q ∈ forb.getD (nxt m ↑d) [], vec d + q ∈ 0 :: forb.getD m []
      refine ⟨k1, fun q hq => ?_⟩
      --> q : ℤ × ℤ;  hq : q ∈ forb.getD (nxt m ↑d) []
      rw [add_assoc]
      --> ⊢ ¬(V (p + (vec d + q)) ∧ p + (vec d + q) ≠ p)
      exact fun h => (List.mem_cons.1 (k2 q hq)).elim (fun e => h.2 (by rw [e, add_zero])) fun e => hf _ e h.1
    --> ⊢ xx * (s ^ (p + vec d).1 * …) ≤ s ^ p.1 * (![c0, c1, c2, c1] d * val (look tab wd (nxt m ↑d) (p + vec d)) (p + vec d).1 (A + vf a a' (p, d)) (B + vf b b' (p, d)))
    · rw [← mul_assoc, ← mul_assoc]
      --> ⊢ xx * s ^ (p + vec d).1 * … ≤ s ^ p.1 * ![c0, c1, c2, c1] d * …
      refine mul_le_mul_of_nonneg_right ?_ (pos _ _ _ _ (hd d))
      --> ⊢ xx * s ^ (p + vec d).1 ≤ s ^ p.1 * ![c0, c1, c2, c1] d
      rw [Prod.fst_add, zpow_add₀ hs.ne', mul_left_comm]
      --> ⊢ s ^ p.1 * (xx * s ^ (vec d).1) ≤ s ^ p.1 * ![c0, c1, c2, c1] d
      refine mul_le_mul_of_nonneg_left ?_ (zpow_pos hs _).le
      --> ⊢ xx * s ^ (vec d).1 ≤ ![c0, c1, c2, c1] d
      fin_cases d <;> simpa [vec]
  --> ⊢ s ^ p.1 * ∑ d, ![c0, c1, c2, c1] d * val (look tab wd (nxt m ↑d) (p + vec d)) (p + vec d).1 (A + vf a a' (p, d)) (B + vf b b' (p, d)) ≤ …
  refine mul_le_mul_of_nonneg_left ?_ (zpow_pos hs _).le
  --> ⊢ … ≤ val (look tab wd m p) p.1 A B
  have hH := hV p hp
  --> hH : Half p
  clear hm' k hd hW hf hp nn
  obtain ⟨x, y⟩ := p
  --> x y : ℤ;  e : ¬(x, y) = (0, 1);  hH : Half (x, y)
  --> ⊢ ∑ d, ![c0, c1, c2, c1] d * val (look tab wd (nxt m ↑d) ((x, y) + vec d)) ((x, y) + vec d).1 (A + vf a a' ((x, y), d)) (B + vf b b' ((x, y), d)) ≤ val (look tab wd m (x, y)) (x, y).1 A B
  simp only [Half, Prod.mk.injEq] at hH e
  --> hH : 0 < x ∨ x = 0 ∧ 0 < y;  e : ¬(x = 0 ∧ y = 1)
  lift x to ℕ using by omega
  --> x : ℕ;  hH : 0 < ↑x ∨ ↑x = 0 ∧ 0 < y;  e : ¬(↑x = 0 ∧ y = 1)
  --> ⊢ ∑ d, ![c0, c1, c2, c1] d * val (look tab wd (nxt m ↑d) ((↑x, y) + vec d)) ((↑x, y) + vec d).1 (A + vf a a' ((↑x, y), d)) (B + vf b b' ((↑x, y), d)) ≤ val (look tab wd m (↑x, y)) (↑x, y).1 A B
  simpa [Fin.sum_univ_four, vec, vf] using hl x _ _ _ _ _ A B hAB (chk_loc hc (y := y) hm (by omega))

end

#pace
/-! ### The area squared -/
theorem rec_and {a b : Bool} : band a b = true ↔ a = true ∧ b = true := by cases a <;> simp [band]

#pace
theorem bimp_true (b : Bool) : bimp true b = b := rfl

#pace
theorem quadPos_le {a a' b b' c c' : ℕ} (h : quadPos a a' b b' c c' = true) (A : ℝ) :
    a' * A ^ 2 + 2 * b' * A + c' ≤ a * A ^ 2 + 2 * b * A + c := by
  replace h : (b - b' + (b' - b)) ^ 2 < (a - a') * (c - c') := Nat.le_of_ble_eq_true h
  obtain ⟨α, rfl⟩ := Nat.exists_eq_add_of_lt (Nat.lt_of_sub_pos (Nat.pos_of_lt_mul_right h))
  --> α : ℕ;  h : (b - b' + (b' - b)) ^ 2 < (a' + α + 1 - a') * (c - c')
  --> ⊢ ↑a' * A ^ 2 + 2 * ↑b' * A + ↑c' ≤ ↑(a' + α + 1) * A ^ 2 + 2 * ↑b * A + ↑c
  obtain ⟨γ, rfl⟩ := Nat.exists_eq_add_of_lt (Nat.lt_of_sub_pos (Nat.pos_of_lt_mul_left h))
  --> γ : ℕ;  h : (b - b' + (b' - b)) ^ 2 < (a' + α + 1 - a') * (c' + γ + 1 - c')
  --> ⊢ ↑a' * A ^ 2 + 2 * ↑b' * A + ↑c' ≤ ↑(a' + α + 1) * A ^ 2 + 2 * ↑b * A + ↑(c' + γ + 1)
  have e : ((b - b' + (b' - b) : ℕ) : ℝ) ^ 2 = (b - b') ^ 2 := by
    rcases le_total b b' with k | k <;> simp [k, sub_sq_comm]
  simp only [add_assoc, Nat.add_sub_cancel_left] at h
  --> h : (b - b' + (b' - b)) ^ 2 < (α + 1) * (γ + 1)
  have k : ((b : ℝ) - b') ^ 2 < (α + 1) * (γ + 1) := by rw [← e]; /-> ⊢ ↑(b - b' + (b' - b)) ^ 2 < (↑α + 1) * (↑γ + 1) -/ exact_mod_cast h
  refine le_of_mul_le_mul_left ?_ (α.cast_add_one_pos)
  --> ⊢ (↑α + 1) * (↑a' * A ^ 2 + 2 * ↑b' * A + ↑c') ≤ (↑α + 1) * (↑(a' + α + 1) * A ^ 2 + 2 * ↑b * A + ↑(c' + γ + 1))
  push_cast
  --> ⊢ … ≤ (↑α + 1) * ((↑a' + ↑α + 1) * A ^ 2 + 2 * ↑b * A + (↑c' + ↑γ + 1))
  linarith [sq_nonneg ((α + 1) * A + (b - b'))]

#pace
theorem qv_nonneg (E : ℕ) (A ν : ℝ) : 0 ≤ qv E A ν := by unfold qv; /-> ⊢ 0 ≤ ↑(mass E) * (2 ^ 20 * A + (↑(mean E) - 2 ^ 24) * ν) ^ 2 + ↑(spread E) * (2 ^ 20 * ν) ^ 2 -/ positivity

#pace
theorem locQ_le {u e E E0 E1 E2 E3 : ℕ} (h : locQ u e E E0 E1 E2 E3 = true) (A : ℝ) :
    QLe E E0 E1 E2 E3 A (u + e) e := by
  have := quadPos_le h (2 ^ 20 * A - 2 ^ 24 * (u + 2 * e) - 2 ^ 20 * (u + e))
  simp only [Nat.add_eq, Nat.mul_eq, Nat.pow_eq, Nat.cast_add, Nat.cast_mul, Nat.cast_pow, Nat.cast_ofNat] at this
  unfold QLe qv
  linear_combination this / 1000000

#pace
theorem locA_le {x E E0 E1 E2 E3 : ℕ} (h : locA (min x nR) E E0 E1 E2 E3 = true) (A : ℝ) :
    QLe E E0 E1 E2 E3 A (x + 1) 1 := by
  obtain ⟨h1, h2⟩ := rec_and.1 h
  --> h1 : locQ (min x nR) 1 E E0 E1 E2 E3 = true
  --> h2 : bimp ((min x nR).beq nR) (locQ 1 0 E E0 E1 E2 E3) = true
  rcases le_total x nR with k | k
  --> k : x ≤ nR
  · simpa [k] using locQ_le h1 A
  --> k : nR ≤ x
  rw [min_eq_right k] at h1 h2
  --> h1 : locQ nR 1 E E0 E1 E2 E3 = true;  h2 : bimp (nR.beq nR) (locQ 1 0 E E0 E1 E2 E3) = true
  rw [Nat.beq_refl, bimp_true] at h2
  --> h2 : locQ 1 0 E E0 E1 E2 E3 = true
  obtain ⟨z, rfl⟩ : ∃ z, (x + 1) * z = A := ⟨A / (x + 1), by field_simp⟩
  --> ⊢ QLe E E0 E1 E2 E3 ((↑x + 1) * z) (↑x + 1) 1
  obtain ⟨n, rfl⟩ := Nat.exists_eq_add_of_le k
  --> n : ℕ;  h : locA (min (nR + n) nR) E E0 E1 E2 E3 = true;  k : nR ≤ nR + n
  --> ⊢ QLe E E0 E1 E2 E3 ((↑(nR + n) + 1) * z) (↑(nR + n) + 1) 1
  have a := locQ_le h1 ((nR + 1) * z)
  --> a : QLe E E0 E1 E2 E3 ((↑nR + 1) * z) (↑nR + ↑1) ↑1
  have b := locQ_le h2 z
  --> b : QLe E E0 E1 E2 E3 z (↑1 + ↑0) ↑0
  have c := qv_nonneg E0 0 1
  --> c : 0 ≤ qv E0 0 1
  have d := qv_nonneg E2 0 1
  --> d : 0 ≤ qv E2 0 1
  refine le_of_mul_le_mul_left ?_ (nR.cast_add_one_pos)
  --> ⊢ (↑nR + 1) * (0.228908 * qv E0 ((↑(nR + n) + 1) * z) (↑(nR + n) + 1 + 1) + 0.301195 * qv E1 ((↑(nR + n) + 1) * z + (↑(nR + n) + 1)) (↑(nR + n) + 1) + 0.396309 * qv E2 ((↑(nR + n) + 1) * z) (↑(nR + n) + 1 - 1) + 0.301195 * qv E3 ((↑(nR + n) + 1) * z - (↑(nR + n) + 1)) (↑(nR + n) + 1)) ≤ (↑nR + 1) * qv E ((↑(nR + n) + 1) * z) (↑(nR + n) + 1)
  push_cast [QLe, qv] at a b c d ⊢
  --> c : 0 ≤ ↑(mass E0) * (2 ^ 20 * 0 + (↑(mean E0) - 2 ^ 24) * 1) ^ 2 + ↑(spread E0) * (2 ^ 20 * 1) ^ 2
  --> d : 0 ≤ ↑(mass E2) * (2 ^ 20 * 0 + (↑(mean E2) - 2 ^ 24) * 1) ^ 2 + ↑(spread E2) * (2 ^ 20 * 1) ^ 2
  --> ⊢ (long)
  linear_combination (nR + n + 1 : ℝ) * a + ((nR + n + 1) * n * (nR + 1) : ℝ) * b + (n : ℝ) * (0.228908 * c + 0.396309 * d)

#pace
theorem look_root : look tabA 96 0 (1, 0) = rootA ∧ look tabT 128 0 (1, 0) = rootT := by decide +kernel

#pace
theorem walks_sq (A : ℝ) (W : Finset (List (Fin 4))) (hW : ∀ w ∈ W, Saw Half (1, 0) w) :
    ∑ w ∈ W, xx ^ w.length * (A + area w) ^ 2 ≤ 0.76 * qv rootA (A + -1) 2 / 2 ^ 71 := by
  have := xx_le
  --> this : xx ≤ 0.3011943
  have h := bell chkA (s := 0.76) (c0 := 0.228908) (c1 := 0.301195) (c2 := 0.396309) (by norm_num) (by linarith)
    (by linarith) (by norm_num; linarith) (· + 1) (fun x => -(x + 1)) 0 0 (fun _ _ => True) (fun A _ => A ^ 2 * 2 ^ 71)
    (fun E x A _ => qv E A (x + 1)) (by simp) (fun _ _ _ _ _ => qv_nonneg _ _ _) ?_ ?_ (A := A + -1) (B := 0) trivial W hW
  --> h : ∑ w ∈ W, xx ^ w.length * ((A + -1 + along (vf (fun x => ↑x + 1) fun x => -(↑x + 1)) (1, 0) w) ^ 2 * 2 ^ 71) ≤ 0.76 * qv (look tabA 96 0 (1, 0)) (A + -1) (↑1 + 1)
  · rw [le_div_iff₀ (by positivity), sum_mul]
    --> ⊢ ∑ i ∈ W, xx ^ i.length * (A + area i) ^ 2 * 2 ^ 71 ≤ 0.76 * qv rootA (A + -1) 2
    simpa only [look_root.1, area, add_assoc, mul_assoc, Int.cast_one, one_add_one_eq_two] using h
  --> ⊢ ∀ (A B : ℝ), A ^ 2 * 2 ^ 71 = qv (2 ^ 31 + 2 ^ 56) A (↑0 + 1)
  · intro A _
    rw [qv, show mass _ = 2 ^ 31 by decide, show mean _ = 2 ^ 24 by decide, show spread _ = 0 by decide]
    --> ⊢ A ^ 2 * 2 ^ 71 = ↑(2 ^ 31) * (2 ^ 20 * A + (↑(2 ^ 24) - 2 ^ 24) * (↑0 + 1)) ^ 2 + ↑0 * (2 ^ 20 * (↑0 + 1)) ^ 2
    push_cast
    --> ⊢ A ^ 2 * 2 ^ 71 = 2147483648 * (2 ^ 20 * A + (16777216 - 2 ^ 24) * (0 + 1)) ^ 2 + 0 * (2 ^ 20 * (0 + 1)) ^ 2
    ring
  --> ⊢ ∀ (x E E0 E1 E2 E3 : ℕ) (A B : ℝ), True → locA (min x nR) E E0 E1 E2 E3 = true → 0.228908 * qv E0 A (↑(↑x + 1) + 1) + 0.301195 * qv E1 (A + (↑↑x + 1)) (↑↑x + 1) + 0.396309 * qv E2 A (↑(↑x + -1) + 1) + 0.301195 * qv E3 (A + -(↑↑x + 1)) (↑↑x + 1) ≤ qv E A (↑↑x + 1)
  · intro x E E0 E1 E2 E3 A _ _ h
    --> x E E0 E1 E2 E3 : ℕ;  a✝ : True;  h : locA (min x nR) E E0 E1 E2 E3 = true
    refine le_of_eq_of_le ?_ (locA_le h A)
    --> ⊢ … = 0.228908 * qv E0 A (↑x + 1 + 1) + 0.301195 * qv E1 (A + (↑x + 1)) (↑x + 1) + 0.396309 * qv E2 A (↑x + 1 - 1) + 0.301195 * qv E3 (A - (↑x + 1)) (↑x + 1)
    push_cast
    --> ⊢ … + 0.396309 * qv E2 A (↑x + -1 + 1) + 0.301195 * qv E3 (A + -(↑x + 1)) (↑x + 1) = 0.228908 * qv E0 A (↑x + 1 + 1) + 0.301195 * qv E1 (A + (↑x + 1)) (↑x + 1) + 0.396309 * qv E2 A (↑x + 1 - 1) + …
    ring_nf

#pace
theorem walks_lin (W : Finset (List (Fin 4))) (hW : ∀ w ∈ W, Saw Half (1, 0) w) :
    ∑ w ∈ W, xx ^ w.length * max (area w) 0 ≤
      (0.76 * qv rootA (5 + -1) 2 / 2 ^ 71 - (16 * xx ^ 2 + 18 * xx ^ 4 + 24 * xx ^ 6)) / 20 := by
  let L : List (List (Fin 4)) := [[1, 2], [0, 1, 2, 2], [1, 1, 2, 3], [0, 0, 1, 2, 2, 2], [1, 1, 1, 2, 3, 3],
    [0, 1, 2, 1, 2, 3], [0, 1, 1, 2, 3, 2], [1, 0, 1, 2, 2, 3], [3, 0, 1, 1, 2, 2]]
  have := xx_pos
  --> this : 0 < xx
  have a := walks_sq 5 (W ∪ L.toFinset) (forall_mem_union.2 ⟨hW, by simp [L, Saw, vec, Half]⟩)
  --> a : ∑ w ∈ W ∪ L.toFinset, xx ^ w.length * (5 + area w) ^ 2 ≤ 0.76 * qv rootA (5 + -1) 2 / 2 ^ 71
  have b := sum_le_sum_of_subset_of_nonneg (f := fun w => xx ^ w.length * max (area w) 0)
    (subset_union_left (s₁ := W) (s₂ := L.toFinset)) fun _ _ _ => by positivity
  --> b : ∑ i ∈ W, xx ^ i.length * max (area i) 0 ≤ ∑ i ∈ W ∪ L.toFinset, xx ^ i.length * max (area i) 0
  have c := sum_le_sum_of_subset_of_nonneg (f := fun w => xx ^ w.length * ((5 + area w) ^ 2 - max (area w) 0 * 20))
    (subset_union_right (s₁ := W) (s₂ := L.toFinset)) fun w _ _ => mul_nonneg (by positivity) <| by
      --> w : List (Fin 4);  x✝¹ : w ∈ W ∪ L.toFinset;  x✝ : w ∉ L.toFinset
      --> ⊢ 0 ≤ (5 + area w) ^ 2 - max (area w) 0 * 20
      rcases max_choice (area w) 0 with h | h <;> linarith [sq_nonneg (5 + area w), sq_nonneg (5 - area w)]
  --> c : ∑ i ∈ L.toFinset, xx ^ i.length * ((5 + area i) ^ 2 - max (area i) 0 * 20) ≤ ∑ i ∈ W ∪ L.toFinset, xx ^ i.length * ((5 + area i) ^ 2 - max (area i) 0 * 20)
  rw [List.sum_toFinset _ (by decide)] at c
  --> c : (List.map (fun i => …) L).sum ≤ …
  conv_rhs at c => simp only [mul_sub, sum_sub_distrib, ← mul_assoc, ← sum_mul]
  --> c : … ≤ ∑ x ∈ W ∪ L.toFinset, xx ^ x.length * (5 + area x) ^ 2 - (∑ i ∈ W ∪ L.toFinset, xx ^ i.length * max (area i) 0) * 20
  conv_lhs at c => simp [L, area, along, vf, vec]; norm_num
  --> c : xx ^ 2 * 16 + (xx ^ 4 * 9 + (xx ^ 4 * 9 + (xx ^ 6 * 4 + (xx ^ 6 * 4 + (xx ^ 6 * 4 + (xx ^ 6 * 4 + (xx ^ 6 * 4 + xx ^ 6 * 4))))))) ≤ …
  linarith

#pace
theorem locL_le {c0 c2 x i E E0 E1 E2 E3 r0 r1 : ℕ}
    (h : locL c0 c2 (9 ^ min x nR) (25 ^ min x nR) i E E0 E1 E2 E3 r0 r1 = true) {B : ℝ} (hB : 0 ≤ B) :
    let f (E : ℕ) : ℝ := fld 32 E i * B + fld 32 E (i + 1)
    c0 * f E0 + c2 * f E2 + 301195 * (f E1 + f E3 + r0 * B + r1 + (9 / 25) ^ x * fld 32 E3 i) ≤ 1000000 * f E := by
  simp only [locL, rec_and, Nat.ble_eq, Nat.add_eq, Nat.mul_eq] at h
  --> h : c0 * fld 32 E0 i + c2 * fld 32 E2 i + 301195 * (fld 32 E1 i + fld 32 E3 i + r0) ≤ 1000000 * fld 32 E i ∧ 25 ^ min x nR * (c0 * fld 32 E0 (i + 1) + c2 * fld 32 E2 (i + 1) + 301195 * (fld 32 E1 (i + 1) + fld 32 E3 (i + 1) + r1)) + 301195 * 9 ^ min x nR * fld 32 E3 i ≤ 1000000 * 25 ^ min x nR * fld 32 E (i + 1)
  rify at h
  --> h : ↑c0 * ↑(fld 32 E0 i) + ↑c2 * ↑(fld 32 E2 i) + 301195 * (↑(fld 32 E1 i) + ↑(fld 32 E3 i) + ↑r0) ≤ 1000000 * ↑(fld 32 E i) ∧ 25 ^ min x nR * (↑c0 * ↑(fld 32 E0 (i + 1)) + ↑c2 * ↑(fld 32 E2 (i + 1)) + 301195 * (↑(fld 32 E1 (i + 1)) + ↑(fld 32 E3 (i + 1)) + ↑r1)) + 301195 * 9 ^ min x nR * ↑(fld 32 E3 i) ≤ 1000000 * 25 ^ min x nR * ↑(fld 32 E (i + 1))
  have k : (9 / 25 : ℝ) ^ x ≤ (9 / 25) ^ min x nR := pow_le_pow_of_le_one (by norm_num) (by norm_num) (min_le_left _ _)
  have p : (0 : ℝ) < 25 ^ min x nR := by positivity
  rw [div_pow _ _ (min _ _), le_div_iff₀ p] at k
  --> k : (9 / 25) ^ x * 25 ^ min x nR ≤ 9 ^ min x nR
  refine le_of_mul_le_mul_left ?_ p
  --> ⊢ 25 ^ min x nR * (↑c0 * (fun E => …) E0 + ↑c2 * (fun E => ↑(fld 32 E i) * B + ↑(fld 32 E (i + 1))) E2 + 301195 * ((fun E => ↑(fld 32 E i) * B + ↑(fld 32 E (i + 1))) E1 + (fun E => ↑(fld 32 E i) * B + ↑(fld 32 E (i + 1))) E3 + ↑r0 * B + ↑r1 + (9 / 25) ^ x * ↑(fld 32 E3 i))) ≤ 25 ^ min x nR * (1000000 * (fun E => ↑(fld 32 E i) * B + ↑(fld 32 E (i + 1))) E)
  linear_combination 25 ^ min x nR * B * h.1 + h.2 + (301195 * fld 32 E3 i : ℝ) * k

#pace
theorem walks_tilt (W : Finset (List (Fin 4))) (hW : ∀ w ∈ W, Saw Half (1, 0) w) :
    ∑ w ∈ W, xx ^ w.length *
      ((0 + along (vf ((25 / 9) ^ ·) 0) (1, 0) w) * (1 + along (vf 0 ((9 / 25) ^ ·)) (1, 0) w) * 2 ^ 22) ≤
      0.59 * tv rootT 1 0 1 := by
  have := xx_le
  --> this : xx ≤ 0.3011943
  rw [← look_root.2]
  --> ⊢ … ≤ 0.59 * tv (look tabT 128 0 (1, 0)) 1 0 1
  refine bell chkT (c0 := 0.177705) (c1 := 0.301195) (c2 := 0.510499) (by norm_num) (by linarith)
    (by linarith) (by norm_num; linarith) _ _ _ _ (fun A B => 0 ≤ A ∧ 0 ≤ B) (fun A B => A * B * 2 ^ 22) tv
    (fun x A B ⟨_, _⟩ => by simp only [Pi.zero_apply]; /-> x : ℤ;  A B : ℝ;  x✝ : 0 ≤ A ∧ 0 ≤ B;  left✝ : 0 ≤ A;  right✝ : 0 ≤ B  ⊢ (0 ≤ A + (25 / 9) ^ x ∧ 0 ≤ B + 0) ∧ 0 ≤ A + 0 ∧ 0 ≤ B + (9 / 25) ^ x -/ refine ⟨⟨?_, ?_⟩, ?_, ?_⟩ <;> positivity)
    (fun _ _ _ _ ⟨_, _⟩ => by unfold tv; positivity) ?_ ?_ (by simp) W hW
  --> ⊢ ∀ (A B : ℝ), A * B * 2 ^ 22 = tv (2 ^ 22) 0 A B
  · intro A B
    --> A B : ℝ
    have : ∀ i < 4, fld 32 (2 ^ 22) i = if i = 0 then 2 ^ 22 else 0 := by decide
    simp (disch := decide) only [tv, this]
    --> ⊢ A * B * 2 ^ 22 = A * (↑(if True then 2 ^ 22 else 0) * B + ↑(if 1 = 0 then 2 ^ 22 else 0)) + (25 / 9) ^ 0 * (↑(if 2 = 0 then 2 ^ 22 else 0) * B + ↑(if 3 = 0 then 2 ^ 22 else 0))
    norm_num [mul_assoc, mul_comm]
  --> ⊢ ∀ (x E E0 E1 E2 E3 : ℕ) (A B : ℝ), 0 ≤ A ∧ 0 ≤ B → locT (min x nR) E E0 E1 E2 E3 = true → 0.177705 * tv E0 (↑x + 1) A B + 0.301195 * tv E1 (↑x) (A + (25 / 9) ^ ↑x) (B + 0 ↑x) + 0.510499 * tv E2 (↑x + -1) A B + 0.301195 * tv E3 (↑x) (A + 0 ↑x) (B + (9 / 25) ^ ↑x) ≤ tv E (↑x) A B
  · rintro x E E0 E1 E2 E3 A B ⟨hA, hB⟩ h
    --> x E E0 E1 E2 E3 : ℕ;  A B : ℝ;  hA : 0 ≤ A;  hB : 0 ≤ B;  h : locT (min x nR) E E0 E1 E2 E3 = true
    have a := locL_le (rec_and.1 h).1 hB
    --> a : have f := fun E => ↑(fld 32 E 0) * B + ↑(fld 32 E (0 + 1)); ↑177705 * f E0 + ↑510499 * f E2 + 301195 * (f E1 + f E3 + ↑0 * B + ↑0 + (9 / 25) ^ x * ↑(fld 32 E3 0)) ≤ 1000000 * f E
    have b := locL_le (rec_and.1 h).2 hB
    --> b : have f := fun E => ↑(fld 32 E 2) * B + ↑(fld 32 E (2 + 1)); ↑493625 * f E0 + ↑183780 * f E2 + 301195 * (f E1 + f E3 + ↑(fld 32 E1 0) * B + ↑(fld 32 E1 (0 +ₙ 1)) + (9 / 25) ^ x * ↑(fld 32 E3 2)) ≤ 1000000 * f E
    have c : (0 : ℝ) ≤ fld 32 E2 2 * B + fld 32 E2 3 := by positivity
    simp only [tv, zpow_add₀ (show (25 / 9 : ℝ) ≠ 0 by norm_num), zpow_natCast, Pi.zero_apply, zpow_neg, zpow_one]
    push_cast at a b
    --> b : 493625 * (↑(fld 32 E0 2) * B + ↑(fld 32 E0 3)) + 183780 * (↑(fld 32 E2 2) * B + ↑(fld 32 E2 3)) + 301195 * (↑(fld 32 E1 2) * B + ↑(fld 32 E1 3) + (↑(fld 32 E3 2) * B + ↑(fld 32 E3 3)) + ↑(fld 32 E1 0) * B + ↑(fld 32 E1 (0 +ₙ 1)) + (9 / 25) ^ x * ↑(fld 32 E3 2)) ≤ 1000000 * (↑(fld 32 E 2) * B + ↑(fld 32 E 3))
    --> a : 177705 * (↑(fld 32 E0 0) * B + ↑(fld 32 E0 1)) + 510499 * (↑(fld 32 E2 0) * B + ↑(fld 32 E2 1)) + 301195 * (↑(fld 32 E1 0) * B + ↑(fld 32 E1 1) + (↑(fld 32 E3 0) * B + ↑(fld 32 E3 1)) + 0 * B + 0 + (9 / 25) ^ x * ↑(fld 32 E3 0)) ≤ 1000000 * (↑(fld 32 E 0) * B + ↑(fld 32 E 1))
    --> ⊢ (long)
    linear_combination (A * a + (25 / 9 : ℝ) ^ x * (b + 0.36 * c)) / 1000000

#pace
theorem rooted_sum {f : Finset Pt → ℝ} {g : List (Fin 4) → ℝ} {c c' : ℝ} (k : ℝ) (hk : 0 < k)
    (hg : ∀ W : Finset (List (Fin 4)), (∀ w ∈ W, Saw Half (1, 0) w) → ∑ w ∈ W, xx ^ w.length * g w ≤ c)
    (h : ∀ (Q : Finset Pt) w, (∀ φ up dn : ℤ → ℝ, (∀ x, φ x ≤ up x ∧ -φ x ≤ dn x) →
      ∑ v ∈ Q, (φ (v.1 + 1) - φ v.1) ≤ dn 0 + along (vf up dn) (1, 0) w) → f Q * k ≤ g w)
    (hc : 0.3011943 ^ 2 * c ≤ c' * k) : SumLe Rooted f c' := by
  intro T hT
  --> T : Finset (Finset Pt);  hT : ∀ Q ∈ T, Rooted Q  ⊢ ∑ Q ∈ T, xx ^ #(cut Q) * f Q ≤ c'
  choose! w hw hs using fun Q h => (hT Q h).walk
  --> w : Finset Pt → List (Fin 4);  hw : ∀ Q ∈ T, Saw Half (1, 0) (w Q)
  --> hs : ∀ Q ∈ T, ∀ (ψ : Dart → ℝ), ∑ e ∈ bd Q, ψ e = ψ ((0, 1), 3) + (ψ ((0, 0), 0) + along ψ (1, 0) (w Q))
  have h1 := hg (T.image w) (forall_mem_image.2 hw)
  --> h1 : ∑ w ∈ image w T, xx ^ w.length * g w ≤ c
  rw [sum_image fun Q hQ R hR e => eq_of_sum_bd fun ψ => by rw [hs Q hQ, hs R hR, e]] at h1
  --> h1 : ∑ x ∈ T, xx ^ (w x).length * g (w x) ≤ c
  have := xx_pos
  --> this : 0 < xx
  refine le_of_mul_le_mul_right (le_trans ?_ ((mul_le_mul_of_nonneg (pow_le_pow_left₀ this.le xx_le 2) h1
    (by positivity) (hg ∅ (by simp))).trans hc)) hk
  --> ⊢ (∑ Q ∈ T, xx ^ #(cut Q) * f Q) * k ≤ xx ^ 2 * ∑ x ∈ T, xx ^ (w x).length * g (w x)
  rw [sum_mul, mul_sum]
  --> ⊢ ∑ i ∈ T, xx ^ #(cut i) * f i * k ≤ ∑ i ∈ T, xx ^ 2 * (xx ^ (w i).length * g (w i))
  refine sum_le_sum fun Q hQ => ?_
  --> Q : Finset Pt;  hQ : Q ∈ T  ⊢ xx ^ #(cut Q) * f Q * k ≤ xx ^ 2 * (xx ^ (w Q).length * g (w Q))
  have len (w : List (Fin 4)) : ∀ p, along (fun _ => (1 : ℝ)) p w = w.length := by
    induction w <;> simp [along, add_comm, *]
  --> len : ∀ (w : List (Fin 4)) (p : Pt), along (fun x => 1) p w = ↑w.length
  have e := hs Q hQ fun _ => 1
  --> e : ∑ e ∈ bd Q, 1 = 1 + (1 + along (fun x => 1) (1, 0) (w Q))
  rw [len, sum_const, nsmul_one, ← card_image_of_injOn (edg_injOn Q), image_bd, ← add_assoc] at e
  --> e : ↑(#(cut Q)) = 1 + 1 + ↑(w Q).length
  norm_cast at e
  --> e : #(cut Q) = 1 + 1 + (w Q).length
  rw [← mul_assoc, ← pow_add, e, mul_assoc]
  --> ⊢ xx ^ (1 + 1 + (w Q).length) * (f Q * k) ≤ xx ^ (2 + (w Q).length) * g (w Q)
  refine mul_le_mul_of_nonneg_left (h _ _ fun φ up dn hφ => ?_) (by positivity)
  --> φ up dn : ℤ → ℝ;  hφ : ∀ (x : ℤ), φ x ≤ up x ∧ -φ x ≤ dn x
  --> ⊢ ∑ v ∈ Q, (φ (v.1 + 1) - φ v.1) ≤ dn 0 + along (vf up dn) (1, 0) (w Q)
  refine (green Q (φ ·.1)).ge.trans ((sum_le_sum ?_).trans ((hs Q hQ (vf up dn)).trans (by simp [vf])).le)
  --> ⊢ ∀ i ∈ bd Q, ![0, φ i.1.1, 0, -φ (i.1.1, i.1.2 - 1).1] i.2 ≤ vf up dn i
  rintro ⟨p, d⟩ -
  --> p : Pt;  d : Fin 4
  --> ⊢ ![0, φ (p, d).1.1, 0, -φ ((p, d).1.1, (p, d).1.2 - 1).1] (p, d).2 ≤ vf up dn (p, d)
  fin_cases d <;> simp [vf, hφ]

#pace
theorem unroot {f : Finset Pt → ℝ} {c : ℝ} (p : Pt) (hf : ∀ Q, 0 ≤ f Q)
    (h : SumLe Rooted (fun P => ∑ v ∈ P, f (P.image (· + (p - v)))) c) : SumLe (AtomAt p) f c := by
  intro T hT
  --> T : Finset (Finset Pt);  hT : ∀ Q ∈ T, AtomAt p Q  ⊢ ∑ Q ∈ T, xx ^ #(cut Q) * f Q ≤ c
  choose! P r hP e using fun Q h => (hT Q h).1.rooted ⟨p, (hT Q h).2⟩
  --> P : Finset Pt → Finset Pt;  r : Finset Pt → Pt;  hP : ∀ Q ∈ T, Rooted (P Q)
  --> e : ∀ Q ∈ T, image (fun x => x + r Q) (P Q) = Q
  refine le_trans ?_ (h (T.image P) (forall_mem_image.2 hP))
  --> ⊢ ∑ Q ∈ T, xx ^ #(cut Q) * f Q ≤ ∑ Q ∈ image P T, xx ^ #(cut Q) * (fun P => ∑ v ∈ P, f (image (fun x => x + (p - v)) P)) Q
  simp only [mul_sum]
  --> ⊢ ∑ Q ∈ T, xx ^ #(cut Q) * f Q ≤ ∑ x ∈ image P T, ∑ i ∈ x, xx ^ #(cut x) * f (image (fun x => x + (p - i)) x)
  rw [sum_sigma']
  --> ⊢ ∑ Q ∈ T, xx ^ #(cut Q) * f Q ≤ ∑ x ∈ (image P T).sigma fun x => x, xx ^ #(cut x.fst) * f (image (fun x_1 => x_1 + (p - x.snd)) x.fst)
  have nn (n : ℕ) (Q) := mul_nonneg (pow_pos xx_pos n).le (hf Q)
  --> nn : ∀ (n : ℕ) (Q : Finset Pt), 0 ≤ xx ^ n * f Q
  refine le_of_eq_of_le ?_ (sum_le_sum_of_subset_of_nonneg (s := T.image fun Q => ⟨P Q, p - r Q⟩)
    (image_subset_iff.2 fun Q hQ => ?_) fun _ _ _ => nn _ _)
  --> ⊢ ∑ Q ∈ T, xx ^ #(cut Q) * f Q = ∑ i ∈ image (fun Q => ⟨P Q, p - r Q⟩) T, xx ^ #(cut i.fst) * f (image (fun x => x + (p - i.snd)) i.fst)
  refine Eq.trans (sum_congr rfl fun Q hQ => ?_) (sum_image fun Q hQ R hR k => ?_).symm
  rotate_left
  --> Q : Finset Pt;  hQ : Q ∈ ↑T;  R : Finset Pt;  hR : R ∈ ↑T;  k : ⟨P Q, p - r Q⟩ = ⟨P R, p - r R⟩
  --> ⊢ Q = R
  · simp only [Sigma.mk.injEq, heq_eq_eq, sub_right_inj] at k
    --> k : P Q = P R ∧ r Q = r R
    rw [← e Q hQ, k.1, k.2, e R hR]
  --> Q : Finset Pt;  hQ : Q ∈ T  ⊢ ⟨P Q, p - r Q⟩ ∈ (image P T).sigma fun x => x
  · obtain ⟨v, hv, rfl⟩ := mem_image.1 ((e Q hQ).ge (hT Q hQ).2)
    --> v : Pt;  hv : v ∈ P Q
    --> h : SumLe Rooted (fun P => ∑ v_1 ∈ P, f (image (fun x => x + (v + r Q - v_1)) P)) c
    --> hT : ∀ Q_1 ∈ T, AtomAt (v + r Q) Q_1  ⊢ ⟨P Q, v + r Q - r Q⟩ ∈ (image P T).sigma fun x => x
    exact mem_sigma.2 ⟨mem_image_of_mem _ hQ, by simpa using hv⟩
  --> Q : Finset Pt;  hQ : Q ∈ T
  --> ⊢ xx ^ #(cut Q) * f Q = xx ^ #(cut ⟨P Q, p - r Q⟩.fst) * f (image (fun x => x + (p - ⟨P Q, p - r Q⟩.snd)) ⟨P Q, p - r Q⟩.fst)
  · simp only [sub_sub_cancel, ← card_cut_image (P Q) (r Q), e Q hQ]

#pace
theorem raw_ops (a b : ℕ) : Nat.mod a b = a % b ∧ Nat.div a b = a / b := ⟨rfl, rfl⟩

#pace
theorem count_one (p : Pt) : SumLe (AtomAt p) (fun _ => 1) 0.0151 := by
  refine unroot p (by simp) (rooted_sum 1 one_pos walks_lin (fun Q w h => le_max_of_le_left ?_) ?_)
  --> Q : Finset Pt;  w : List (Fin 4)
  --> h : ∀ (φ up dn : ℤ → ℝ), (∀ (x : ℤ), φ x ≤ up x ∧ -φ x ≤ dn x) → ∑ v ∈ Q, (φ (v.1 + 1) - φ v.1) ≤ dn 0 + along (vf up dn) (1, 0) w
  --> ⊢ (∑ v ∈ Q, 1) * 1 ≤ area w
  · simpa [area] using h (· + 1) _ _ fun _ => ⟨le_rfl, le_rfl⟩
  --> ⊢ 0.3011943 ^ 2 * ((0.76 * qv rootA (5 + -1) 2 / 2 ^ 71 - (16 * xx ^ 2 + 18 * xx ^ 4 + 24 * xx ^ 6)) / 20) ≤ 151e-4 * 1
  · grw [← le_xx]
    --> ⊢ 0.3011943 ^ 2 * ((0.76 * qv rootA (5 + -1) 2 / 2 ^ 71 - (16 * 0.3011941 ^ 2 + 18 * 0.3011941 ^ 4 + 24 * 0.3011941 ^ 6)) / 20) ≤ 151e-4 * 1
    norm_num [qv, rootA, mass, mean, spread, raw_ops]

#pace
theorem count_card (p : Pt) : SumLe (AtomAt p) (fun Q => Q.card) 0.03377 := by
  refine unroot p (by simp) (rooted_sum 1 one_pos (walks_sq 0) (fun Q w h => ?_) ?_)
  --> Q : Finset Pt;  w : List (Fin 4)
  --> h : ∀ (φ up dn : ℤ → ℝ), (∀ (x : ℤ), φ x ≤ up x ∧ -φ x ≤ dn x) → ∑ v ∈ Q, (φ (v.1 + 1) - φ v.1) ≤ dn 0 + along (vf up dn) (1, 0) w
  --> ⊢ (∑ v ∈ Q, ↑(#(image (fun x => x + (p - v)) Q))) * 1 ≤ (0 + area w) ^ 2
  · have : Q.card ≤ area w := by simpa [area] using h (· + 1) _ _ fun _ => ⟨le_rfl, le_rfl⟩
    simp only [card_image_of_injective _ (add_left_injective _), sum_const, nsmul_eq_mul, mul_one, zero_add, ← sq]
    --> ⊢ ↑(#Q) ^ 2 ≤ area w ^ 2
    gcongr
  --> ⊢ 0.3011943 ^ 2 * (0.76 * qv rootA (0 + -1) 2 / 2 ^ 71) ≤ 3377e-5 * 1
  · norm_num [qv, rootA, mass, mean, spread, raw_ops]

#pace
theorem count_tilt (p : Pt) : SumLe (AtomAt p) (fun Q => ∑ u ∈ Q, (9 / 25) ^ (p.1 - u.1)) (1 / 2) := by
  refine unroot p (fun _ => by positivity) (rooted_sum (16 / 9 * (16 / 25) * 2 ^ 22) (by norm_num) walks_tilt (fun Q w h => ?_) ?_)
  --> Q : Finset Pt;  w : List (Fin 4)
  --> h : ∀ (φ up dn : ℤ → ℝ), (∀ (x : ℤ), φ x ≤ up x ∧ -φ x ≤ dn x) → ∑ v ∈ Q, (φ (v.1 + 1) - φ v.1) ≤ dn 0 + along (vf up dn) (1, 0) w
  --> ⊢ (∑ v ∈ Q, ∑ u ∈ image (fun x => x + (p - v)) Q, (9 / 25) ^ (p.1 - u.1)) * (16 / 9 * (16 / 25) * 2 ^ 22) ≤ (0 + along (vf (fun x => (25 / 9) ^ x) 0) (1, 0) w) * (1 + along (vf 0 fun x => (9 / 25) ^ x) (1, 0) w) * 2 ^ 22
  · have a := h ((25 / 9) ^ ·) _ 0 fun _ => ⟨le_rfl, neg_nonpos.2 (by positivity)⟩
    --> a : ∑ v ∈ Q, ((25 / 9) ^ (v.1 + 1) - (25 / 9) ^ v.1) ≤ 0 0 + along (vf (fun x => (25 / 9) ^ x) 0) (1, 0) w
    have b := h (-(9 / 25) ^ ·) 0 ((9 / 25) ^ ·) fun _ => ⟨neg_nonpos.2 (by positivity), (neg_neg _).le⟩
    --> b : ∑ v ∈ Q, (-(9 / 25) ^ (v.1 + 1) - -(9 / 25) ^ v.1) ≤ (9 / 25) ^ 0 + along (vf 0 fun x => (9 / 25) ^ x) (1, 0) w
    rw [sum_congr (g := fun v : Pt => (25 / 9 : ℝ) ^ v.1 * (16 / 9)) rfl fun _ _ => by rw [zpow_add_one₀ (by norm_num)]; ring] at a
    --> a : ∑ v ∈ Q, (25 / 9) ^ v.1 * (16 / 9) ≤ 0 0 + along (vf (fun x => (25 / 9) ^ x) 0) (1, 0) w
    rw [sum_congr (g := fun v : Pt => (9 / 25 : ℝ) ^ v.1 * (16 / 25)) rfl fun _ _ => by rw [zpow_add_one₀ (by norm_num)]; ring] at b
    --> b : ∑ v ∈ Q, (9 / 25) ^ v.1 * (16 / 25) ≤ (9 / 25) ^ 0 + along (vf 0 fun x => (9 / 25) ^ x) (1, 0) w
    rw [← mul_assoc]
    --> ⊢ … * (16 / 9 * (16 / 25)) * 2 ^ 22 ≤ …
    refine mul_le_mul_of_nonneg_right (le_of_eq_of_le ?_ (mul_le_mul a b (by positivity) (le_trans (by positivity) a))) (by positivity)
    --> ⊢ … = (∑ v ∈ Q, (25 / 9) ^ v.1 * (16 / 9)) * ∑ v ∈ Q, (9 / 25) ^ v.1 * (16 / 25)
    simp only [mul_sum, sum_mul, sum_image (add_left_injective _).injOn]
    --> ⊢ ∑ x ∈ Q, ∑ i ∈ Q, (9 / 25) ^ (p.1 - (i + (p - x)).1) * (16 / 9 * (16 / 25)) = ∑ x ∈ Q, ∑ i ∈ Q, (25 / 9) ^ i.1 * (16 / 9) * ((9 / 25) ^ x.1 * (16 / 25))
    refine sum_congr rfl fun v _ => sum_congr rfl fun u _ => ?_
    --> v : Pt;  x✝¹ : v ∈ Q;  u : Pt;  x✝ : u ∈ Q
    --> ⊢ (9 / 25) ^ (p.1 - (u + (p - v)).1) * (16 / 9 * (16 / 25)) = (25 / 9) ^ u.1 * (16 / 9) * ((9 / 25) ^ v.1 * (16 / 25))
    rw [show p.1 - (u + (p - v)).1 = v.1 - u.1 by simp; ring, zpow_sub₀ (by norm_num), ← inv_div 9 25, inv_zpow]
    --> ⊢ (9 / 25) ^ v.1 / (9 / 25) ^ u.1 * (16 / 9 * (16 / 25)) = ((9 / 25) ^ u.1)⁻¹ * (16 / 9) * ((9 / 25) ^ v.1 * (16 / 25))
    ring
  --> ⊢ 0.3011943 ^ 2 * (0.59 * tv rootT 1 0 1) ≤ 1 / 2 * (16 / 9 * (16 / 25) * 2 ^ 22)
  · norm_num [tv, rootT, fld, raw_ops, Nat.shiftRight_eq_div_pow]

end Ising.Poly

end

section -- Ising.Twist


/-! Owner: helper2. Twisting the positive definite bonds of a planar model cannot raise its growth rate. -/
namespace Ising.Twist
open Finset

#pace
theorem logconvex_le {q : ℕ → ℝ} {μ C : ℝ} (hμ : 0 < μ) (h0 : 0 ≤ q 0)
    (h : ∀ m, q (m + 1) ^ 2 ≤ q m * q (m + 2)) (hC : ∀ m, q m ≤ C * μ ^ m) : q 1 ≤ μ * q 0 := by
  by_contra! hlt
  --> hlt : μ * q 0 < q 1  ⊢ False
  have h1 : 0 < q 1 := lt_of_le_of_lt (by positivity) hlt
  have hq : 0 < q 0 := h0.lt_of_ne fun e => by
    --> e : 0 = q 0
    have := h 0
    --> this : q (0 + 1) ^ 2 ≤ q 0 * q (0 + 2)
    rw [← e] at this
    --> this : q (0 + 1) ^ 2 ≤ 0 * q (0 + 2)
    nlinarith
  obtain ⟨r, hr, e⟩ : ∃ r, μ < r ∧ r * q 0 = q 1 := ⟨q 1 / q 0, (lt_div_iff₀ hq).2 hlt, by field_simp⟩
  have r0 : 0 < r := hμ.trans hr
  have key : ∀ m, r ^ m * q 0 ≤ q m ∧ r * q m ≤ q (m + 1) := by
    intro m
    --> m : ℕ
    induction m with
    --> ⊢ r ^ 0 * q 0 ≤ q 0 ∧ r * q 0 ≤ q (0 + 1)
    | zero => simp [e]
    | succ m ih =>
      --> ih : r ^ m * q 0 ≤ q m ∧ r * q m ≤ q (m + 1)
      --> ⊢ r ^ (m + 1) * q 0 ≤ q (m + 1) ∧ r * q (m + 1) ≤ q (m + 1 + 1)
      have p0 : 0 < q m := lt_of_lt_of_le (by positivity) ih.1
      have p1 : 0 < q (m + 1) := lt_of_lt_of_le (by positivity) ih.2
      refine ⟨by rw [pow_succ]; nlinarith [ih.1, ih.2], le_of_mul_le_mul_left ?_ p0⟩
      --> ⊢ q m * (r * q (m + 1)) ≤ q m * q (m + 1 + 1)
      nlinarith [h m, ih.2]
  obtain ⟨m, hm⟩ := pow_unbounded_of_one_lt (C / q 0) ((one_lt_div hμ).2 hr)
  --> m : ℕ;  hm : C / q 0 < (r / μ) ^ m
  rw [div_pow, div_lt_div_iff₀ hq (by positivity)] at hm
  --> hm : C * μ ^ m < r ^ m * q 0
  linarith [(key m).1, hC m]

variable {X : Type} [AddCommGroup X]

#pace
theorem bonds_pos {v : X → ℝ} (hv : ∀ a, 0 < v a) : ∀ n b l a, 0 < bonds v n b l a
  | 0, _, _, _ => hv _
  | n + 1, _, _, _ => mul_pos (hv _) (bonds_pos hv n _ _ _)

#pace
theorem bonds_pi {ι : Type} [Fintype ι] (v : X → ℝ) : ∀ n b l a,
    bonds (piKer ι v) n b l a = ∏ j, bonds v n (fun i => b i j) (l j) (fun i => a i j)
  | 0, _, _, _ => rfl
  | n + 1, _, _, _ => by
    --> ⊢ bonds (piKer ι v) (n + 1) x✝² x✝¹ x✝ = ∏ j, bonds v (n + 1) (fun i => x✝² i j) (x✝¹ j) fun i => x✝ i j
    simp only [bonds, prod_mul_distrib, bonds_pi v n]
    --> ⊢ (piKer ι v (x✝¹ + x✝² 0 - x✝ 0) * ∏ j, bonds v n (fun i => x✝² (i + 1) j) (x✝ 0 j) fun i => Fin.tail x✝ i j) = (∏ x, v (x✝¹ x + x✝² 0 x - x✝ 0 x)) * ∏ x, bonds v n (fun i => x✝² (i + 1) x) (x✝ 0 x) (Fin.tail fun i => x✝ i x)
    rfl

#pace
theorem bonds_eq (v : X → ℝ) : ∀ (n : ℕ) (b s : ℕ → X), s (n + 1) = 0 →
    bonds v n b (s 0) (fun i => s (i + 1)) = ∏ i ∈ range (n + 1), v (s i + b i - s (i + 1))
  | 0, b, s, h => by simp [bonds, h]
  | n + 1, b, s, h => by
    --> ⊢ (bonds v (n + 1) b (s 0) fun i => s (↑i + 1)) = ∏ i ∈ range (n + 1 + 1), v (s i + b i - s (i + 1))
    rw [prod_range_succ', ← bonds_eq v n (fun i => b (i + 1)) (fun i => s (i + 1)) h, mul_comm]
    --> ⊢ … = v (s 0 + b 0 - s (0 + 1)) * bonds v n (fun i => b (i + 1)) (s (0 + 1)) fun i => s (↑i + 1 + 1)
    rfl

variable [Fintype X]

variable {v : X → ℝ}

#pace
theorem Ker.pi (hv : Ker v) (ι : Type) [Fintype ι] [DecidableEq ι] : Ker (piKer ι v) := by
  obtain ⟨r, hr⟩ := hv.gram
  --> r : X → X → ℝ;  hr : ∀ (a b : X), v (a - b) = ∑ s, r a s * r b s
  refine ⟨fun a => prod_pos fun _ _ => hv.pos _, by simp [piKer, hv.zero],
    fun a s => ∏ j, r (a j) (s j), fun a b => ?_⟩
  --> a b : ι → X
  --> ⊢ piKer ι v (a - b) = ∑ s, (fun a s => ∏ j, r (a j) (s j)) a s * (fun a s => ∏ j, r (a j) (s j)) b s
  simp only [piKer, Pi.sub_apply, hr, Fintype.prod_sum, prod_mul_distrib]

#pace
theorem Ker.form_eq (hv : Ker v) : ∃ R : (X → ℝ) → X → ℝ, ∀ f g, form v f g = ∑ s, R f s * R g s := by
  obtain ⟨r, hr⟩ := hv.gram
  --> r : X → X → ℝ;  hr : ∀ (a b : X), v (a - b) = ∑ s, r a s * r b s
  refine ⟨fun f s => ∑ a, f a * r a s, fun f g => ?_⟩
  --> f g : X → ℝ
  --> ⊢ form v f g = ∑ s, (fun f s => ∑ a, f a * r a s) f s * (fun f s => ∑ a, f a * r a s) g s
  simp only [sum_mul_sum]
  --> ⊢ form v f g = ∑ x, ∑ i, ∑ j, f i * r i x * (g j * r j x)
  rw [sum_comm]
  --> ⊢ form v f g = ∑ y, ∑ x, ∑ j, f y * r y x * (g j * r j x)
  refine sum_congr rfl fun a _ => ?_
  --> a : X;  x✝ : a ∈ univ  ⊢ f a * conv v g a = ∑ x, ∑ j, f a * r a x * (g j * r j x)
  rw [sum_comm, conv, mul_sum]
  --> ⊢ ∑ i, f a * (v (a - i) * g i) = ∑ y, ∑ x, f a * r a x * (g y * r y x)
  refine sum_congr rfl fun b _ => ?_
  --> b : X;  x✝ : b ∈ univ  ⊢ f a * (v (a - b) * g b) = ∑ x, f a * r a x * (g b * r b x)
  rw [hr, sum_mul, mul_sum]
  --> ⊢ ∑ i, f a * (r a i * r b i * g b) = ∑ x, f a * r a x * (g b * r b x)
  exact sum_congr rfl fun s _ => by ring

#pace
theorem Ker.comm (hv : Ker v) (f g : X → ℝ) : form v f g = form v g f := by
  obtain ⟨R, h⟩ := hv.form_eq
  --> R : (X → ℝ) → X → ℝ;  h : ∀ (f g : X → ℝ), form v f g = ∑ s, R f s * R g s
  simp only [h, mul_comm]

#pace
theorem Ker.nonneg (hv : Ker v) (f : X → ℝ) : 0 ≤ form v f f := by
  obtain ⟨R, h⟩ := hv.form_eq
  --> R : (X → ℝ) → X → ℝ;  h : ∀ (f g : X → ℝ), form v f g = ∑ s, R f s * R g s
  exact h f f ▸ sum_nonneg fun _ _ => mul_self_nonneg _

#pace
theorem Ker.cs (hv : Ker v) (f g : X → ℝ) : form v f g ^ 2 ≤ form v f f * form v g g := by
  obtain ⟨R, h⟩ := hv.form_eq
  --> R : (X → ℝ) → X → ℝ;  h : ∀ (f g : X → ℝ), form v f g = ∑ s, R f s * R g s
  simp only [h, ← sq]
  --> ⊢ (∑ s, R f s * R g s) ^ 2 ≤ (∑ x, R f x ^ 2) * ∑ x, R g x ^ 2
  exact sum_mul_sq_le_sq_mul_sq _ _ _

#pace
theorem Ker.adj (hv : Ker v) (D f g : X → ℝ) : form v (tr v D f) g = form v f (tr v D g) := by
  rw [hv.comm f]
  --> ⊢ form v (tr v D f) g = form v (tr v D g) f
  exact sum_congr rfl fun _ _ => mul_right_comm _ _ _

#pace
theorem form_shift (f : X → ℝ) (c : X) : form v (fun a => f (a - c)) (fun a => f (a - c)) = form v f f := by
  refine Fintype.sum_equiv (Equiv.subRight c) _ _ fun a => congrArg (f (a - c) * ·) ?_
  --> a : X  ⊢ conv v (fun a => f (a - c)) a = conv v f ((Equiv.subRight c) a)
  exact Fintype.sum_equiv (Equiv.subRight c) _ _ fun b => by simp

#pace
theorem sum_conv_shift (f g : X → ℝ) (c : X) : ∑ l, f l * conv v g (l + c) = form v (fun a => f (a - c)) g :=
  Fintype.sum_equiv (Equiv.addRight c) _ _ fun b => by simp

#pace
theorem chain_zero (D : ℕ → X → ℝ) (b : ℕ → X) (l : X) : chain v 0 D b l = v (l + b 0) := by
  simp [chain, bonds]

#pace
theorem chain_succ (n : ℕ) (D : ℕ → X → ℝ) (b : ℕ → X) (l : X) : chain v (n + 1) D b l =
    conv v (fun a => D 0 a * chain v n (fun i => D (i + 1)) (fun i => b (i + 1)) a) (l + b 0) := by
  rw [chain, ← (Fin.consEquiv fun _ => X).sum_comp, Fintype.sum_prod_type]
  --> ⊢ ∑ x, ∑ y, (∏ i, D (↑i) ((Fin.consEquiv fun x => X) (x, y) i)) * bonds v (n + 1) b l ((Fin.consEquiv fun x => X) (x, y)) = …
  simp only [conv, chain, mul_sum]
  --> ⊢ … = ∑ x, ∑ i, v (l + b 0 - x) * (D 0 x * ((∏ x, D (↑x + 1) (i x)) * bonds v n (fun i => b (i + 1)) x i))
  refine sum_congr rfl fun a _ => sum_congr rfl fun s _ => ?_
  --> a : X;  x✝¹ : a ∈ univ;  s : Fin n → X;  x✝ : s ∈ univ
  --> ⊢ (∏ i, D (↑i) ((Fin.consEquiv fun x => X) (a, s) i)) * bonds v (n + 1) b l ((Fin.consEquiv fun x => X) (a, s)) = v (l + b 0 - a) * (D 0 a * ((∏ x, D (↑x + 1) (s x)) * bonds v n (fun i => b (i + 1)) a s))
  simp only [Fin.consEquiv, Equiv.coe_fn_mk, bonds, Fin.prod_univ_succ, Fin.cons_zero, Fin.cons_succ,
    Fin.tail_cons, Fin.val_zero, Fin.val_succ]
  --> ⊢ (D 0 a * ∏ x, D (↑x + 1) (s x)) * (v (l + b 0 - a) * bonds v n (fun i => b (i + 1)) a s) = …
  ring

#pace
omit [AddCommGroup X] in
theorem exists_le_mul {g : X → ℝ} (hg : ∀ a, 0 < g a) (f : X → ℝ) : ∃ c, 0 ≤ c ∧ ∀ a, f a ≤ c * g a := by
  obtain ⟨c, hc⟩ := Finite.exists_le fun a => f a / g a
  --> c : ℝ;  hc : ∀ (i : X), f i / g i ≤ c
  exact ⟨|c|, abs_nonneg c, fun a => (div_le_iff₀ (hg a)).1 ((hc a).trans (le_abs_self c))⟩

#pace
theorem Ker.iterate_le (hv : Ker v) {D : X → ℝ} (hD : ∀ a, 0 ≤ D a) (f : X → ℝ) :
    ∃ c, 0 ≤ c ∧ ∀ m l, |conv v ((tr v D)^[m] f) l| ≤ c * chain v m (fun _ => D) (fun _ => 0) 0 := by
  obtain ⟨c, c0, hc⟩ := exists_le_mul hv.pos fun l => |conv v f l|
  --> c : ℝ;  c0 : 0 ≤ c;  hc : ∀ (a : X), |conv v f a| ≤ c * v a
  obtain ⟨d, d0, hd⟩ := exists_le_mul (fun p : X × X => hv.pos p.2) fun p => v p.1
  --> d : ℝ;  d0 : 0 ≤ d;  hd : ∀ (a : X × X), v a.1 ≤ d * v a.2
  have h1 : ∀ m l, |conv v ((tr v D)^[m] f) l| ≤ c * chain v m (fun _ => D) (fun _ => 0) l := by
    intro m
    --> m : ℕ  ⊢ ∀ (l : X), |conv v ((tr v D)^[m] f) l| ≤ c * chain v m (fun x => D) (fun x => 0) l
    induction m with
    --> ⊢ ∀ (l : X), |conv v ((tr v D)^[0] f) l| ≤ c * chain v 0 (fun x => D) (fun x => 0) l
    | zero => simpa [chain_zero] using hc
    | succ m ih =>
      --> ih : ∀ (l : X), |conv v ((tr v D)^[m] f) l| ≤ c * chain v m (fun x => D) (fun x => 0) l
      --> ⊢ ∀ (l : X), |conv v ((tr v D)^[m + 1] f) l| ≤ c * chain v (m + 1) (fun x => D) (fun x => 0) l
      intro l
      --> l : X
      rw [chain_succ, Function.iterate_succ_apply', conv, conv, mul_sum, add_zero]
      --> ⊢ |∑ b, v (l - b) * tr v D ((tr v D)^[m] f) b| ≤ ∑ i, c * (v (l - i) * (D i * chain v m (fun i => D) (fun i => 0) i))
      refine (abs_sum_le_sum_abs _ _).trans (sum_le_sum fun a _ => ?_)
      --> a : X;  x✝ : a ∈ univ
      --> ⊢ |v (l - a) * tr v D ((tr v D)^[m] f) a| ≤ c * (v (l - a) * (D a * chain v m (fun i => D) (fun i => 0) a))
      rw [tr, abs_mul, abs_mul, abs_of_pos (hv.pos _), abs_of_nonneg (hD a), mul_left_comm c, mul_left_comm c]
      --> ⊢ v (l - a) * (D a * |conv v ((tr v D)^[m] f) a|) ≤ v (l - a) * (D a * (c * …))
      exact mul_le_mul_of_nonneg_left (mul_le_mul_of_nonneg_left (ih a) (hD a)) (hv.pos _).le
  --> h1 : ∀ (m : ℕ) (l : X), |conv v ((tr v D)^[m] f) l| ≤ c * chain v m (fun x => D) (fun x => 0) l
  refine ⟨c * d, mul_nonneg c0 d0, fun m l => (h1 m l).trans ?_⟩
  --> m : ℕ;  l : X
  --> ⊢ c * chain v m (fun x => D) (fun x => 0) l ≤ c * d * chain v m (fun x => D) (fun x => 0) 0
  rw [mul_assoc]
  --> ⊢ c * chain v m (fun x => D) (fun x => 0) l ≤ c * (d * chain v m (fun x => D) (fun x => 0) 0)
  refine mul_le_mul_of_nonneg_left ?_ c0
  --> ⊢ chain v m (fun x => D) (fun x => 0) l ≤ d * chain v m (fun x => D) (fun x => 0) 0
  rw [chain, chain, mul_sum]
  --> ⊢ ∑ a, (∏ i, D (a i)) * bonds v m (fun x => 0) l a ≤ ∑ i, d * ((∏ i_1, D (i i_1)) * bonds v m (fun x => 0) 0 i)
  refine sum_le_sum fun a _ => ?_
  --> a : Fin m → X;  x✝ : a ∈ univ
  --> ⊢ (∏ i, D (a i)) * bonds v m (fun x => 0) l a ≤ d * ((∏ i, D (a i)) * bonds v m (fun x => 0) 0 a)
  rw [mul_left_comm]
  --> ⊢ (∏ i, D (a i)) * bonds v m (fun x => 0) l a ≤ (∏ i, D (a i)) * (d * bonds v m (fun x => 0) 0 a)
  refine mul_le_mul_of_nonneg_left ?_ (prod_nonneg fun _ _ => hD _)
  --> ⊢ bonds v m (fun x => 0) l a ≤ d * bonds v m (fun x => 0) 0 a
  cases m with
  --> a : Fin 0 → X  ⊢ bonds v 0 (fun x => 0) l a ≤ d * bonds v 0 (fun x => 0) 0 a
  | zero => exact hd (_, _)
  | succ m =>
    --> a : Fin (m + 1) → X  ⊢ bonds v (m + 1) (fun x => 0) l a ≤ d * bonds v (m + 1) (fun x => 0) 0 a
    rw [bonds, bonds, ← mul_assoc]
    --> ⊢ v (l + 0 - a 0) * bonds v m (fun i => 0) (a 0) (Fin.tail a) ≤ d * v (0 + 0 - a 0) * bonds v m (fun i => 0) (a 0) (Fin.tail a)
    exact mul_le_mul_of_nonneg_right (hd (_, _)) (bonds_pos hv.pos _ _ _ _).le

#pace
/-- The multiple reflection bound. -/
theorem Ker.norm_le (hv : Ker v) {D : X → ℝ} (hD : ∀ a, 0 ≤ D a) {μ : ℝ} (hμ : 0 < μ)
    (h : ∀ m, chain v m (fun _ => D) (fun _ => 0) 0 ≤ μ ^ m) (f : X → ℝ) :
    form v (tr v D f) (tr v D f) ≤ μ ^ 2 * form v f f := by
  obtain ⟨c, c0, hc⟩ := hv.iterate_le hD f
  --> c : ℝ;  c0 : 0 ≤ c
  --> hc : ∀ (m : ℕ) (l : X), |conv v ((tr v D)^[m] f) l| ≤ c * chain v m (fun x => D) (fun x => 0) 0
  have adj : ∀ m g, form v ((tr v D)^[m] f) g = form v f ((tr v D)^[m] g) := by
    intro m
    --> m : ℕ  ⊢ ∀ (g : X → ℝ), form v ((tr v D)^[m] f) g = form v f ((tr v D)^[m] g)
    induction m with
    --> ⊢ ∀ (g : X → ℝ), form v ((tr v D)^[0] f) g = form v f ((tr v D)^[0] g)
    | zero => exact fun _ => rfl
    --> ih : ∀ (g : X → ℝ), form v ((tr v D)^[m] f) g = form v f ((tr v D)^[m] g)
    --> ⊢ ∀ (g : X → ℝ), form v ((tr v D)^[m + 1] f) g = form v f ((tr v D)^[m + 1] g)
    | succ m ih => exact fun g => by rw [Function.iterate_succ_apply', hv.adj, ih]; /-> g : X → ℝ  ⊢ form v f ((tr v D)^[m] (tr v D g)) = form v f ((tr v D)^[m + 1] g) -/ rfl
  refine logconvex_le (q := fun m => form v ((tr v D)^[m] f) ((tr v D)^[m] f)) (C := (∑ a, |f a|) * c)
    (pow_pos hμ 2) (hv.nonneg _) (fun m => ?_) fun m => ?_
  --> m : ℕ
  --> ⊢ form v ((tr v D)^[m + 1] f) ((tr v D)^[m + 1] f) ^ 2 ≤ form v ((tr v D)^[m] f) ((tr v D)^[m] f) * form v ((tr v D)^[m + 2] f) ((tr v D)^[m + 2] f)
  · simp only [Function.iterate_succ_apply']
    --> ⊢ form v (tr v D ((tr v D)^[m] f)) (tr v D ((tr v D)^[m] f)) ^ 2 ≤ … * form v (tr v D (tr v D ((tr v D)^[m] f))) (tr v D (tr v D ((tr v D)^[m] f)))
    rw [hv.adj]
    --> ⊢ form v ((tr v D)^[m] f) (tr v D (tr v D ((tr v D)^[m] f))) ^ 2 ≤ …
    exact hv.cs _ _
  --> m : ℕ  ⊢ form v ((tr v D)^[m] f) ((tr v D)^[m] f) ≤ (∑ a, |f a|) * c * (μ ^ 2) ^ m
  · simp only [adj, ← Function.iterate_add_apply]
    --> ⊢ form v f ((tr v D)^[m + m] f) ≤ (∑ a, |f a|) * c * (μ ^ 2) ^ m
    rw [← pow_mul, two_mul, mul_assoc, sum_mul]
    --> ⊢ form v f ((tr v D)^[m + m] f) ≤ ∑ i, |f i| * (c * μ ^ (m + m))
    refine sum_le_sum fun a _ => (le_abs_self _).trans ?_
    --> a : X;  x✝ : a ∈ univ  ⊢ |f a * conv v ((tr v D)^[m + m] f) a| ≤ |f a| * (c * μ ^ (m + m))
    rw [abs_mul]
    --> ⊢ |f a| * |conv v ((tr v D)^[m + m] f) a| ≤ |f a| * (c * μ ^ (m + m))
    exact mul_le_mul_of_nonneg_left ((hc _ _).trans (mul_le_mul_of_nonneg_left (h _) c0)) (abs_nonneg _)

#pace
theorem Ker.chain_le (hv : Ker v) {μ : ℝ} (hμ : 0 < μ) (n : ℕ) (D : ℕ → X → ℝ) (b : ℕ → X)
    (hD : ∀ i a, 0 ≤ D i a) (h : ∀ i m, chain v m (fun _ => D i) (fun _ => 0) 0 ≤ μ ^ m) :
    chain v n D b 0 ≤ μ ^ n := by
  classical
  have e1 : conv v (fun a => if a = 0 then 1 else 0) = v := funext fun a => by simp [conv]
  have e2 : form v (fun a => if a = 0 then 1 else 0) (fun a => if a = 0 then 1 else 0) = 1 := by
    simp [form, e1, hv.zero]
  suffices key : ∀ f : X → ℝ, (∑ l, f l * chain v n D b l) ^ 2 ≤ (μ ^ n) ^ 2 * form v f f by
    --> key : ∀ (f : X → ℝ), (∑ l, f l * chain v n D b l) ^ 2 ≤ (μ ^ n) ^ 2 * form v f f
    refine le_of_pow_le_pow_left₀ two_ne_zero (by positivity) ?_
    --> ⊢ chain v n D b 0 ^ 2 ≤ (μ ^ n) ^ 2
    simpa [e2] using key fun a => if a = 0 then 1 else 0
  induction n generalizing D b with
  | zero =>
    --> ⊢ ∀ (f : X → ℝ), (∑ l, f l * chain v 0 D b l) ^ 2 ≤ (μ ^ 0) ^ 2 * form v f f
    intro f
    --> f : X → ℝ
    have := hv.cs (fun a => f (a - b 0)) fun a => if a = 0 then 1 else 0
    --> this : (form v (fun a => f (a - b 0)) fun a => if a = 0 then 1 else 0) ^ 2 ≤ (form v (fun a => f (a - b 0)) fun a => f (a - b 0)) * form v (fun a => if a = 0 then 1 else 0) fun a => if a = 0 then 1 else 0
    rw [form_shift, e2, ← sum_conv_shift, e1] at this
    --> this : (∑ l, f l * v (l + b 0)) ^ 2 ≤ form v f f * 1
    simpa [chain_zero] using this
  | succ n ih =>
    --> ih : ∀ (D : ℕ → X → ℝ) (b : ℕ → X), (∀ (i : ℕ) (a : X), 0 ≤ D i a) → (∀ (i m : ℕ), chain v m (fun x => D i) (fun x => 0) 0 ≤ μ ^ m) → ∀ (f : X → ℝ), (∑ l, f l * chain v n D b l) ^ 2 ≤ (μ ^ n) ^ 2 * form v f f
    --> ⊢ ∀ (f : X → ℝ), (∑ l, f l * chain v (n + 1) D b l) ^ 2 ≤ (μ ^ (n + 1)) ^ 2 * form v f f
    intro f
    --> f : X → ℝ
    have h1 := ih (fun i => D (i + 1)) (fun i => b (i + 1)) (fun _ => hD _) (fun _ => h _)
      (tr v (D 0) fun a => f (a - b 0))
    --> h1 : (∑ l, tr v (D 0) (fun a => f (a - b 0)) l * chain v n (fun i => D (i + 1)) (fun i => b (i + 1)) l) ^ 2 ≤ (μ ^ n) ^ 2 * form v (tr v (D 0) fun a => f (a - b 0)) (tr v (D 0) fun a => f (a - b 0))
    have h2 := hv.norm_le (hD 0) hμ (h 0) fun a => f (a - b 0)
    --> h2 : form v (tr v (D 0) fun a => f (a - b 0)) (tr v (D 0) fun a => f (a - b 0)) ≤ μ ^ 2 * form v (fun a => f (a - b 0)) fun a => f (a - b 0)
    rw [form_shift] at h2
    --> h2 : form v (tr v (D 0) fun a => f (a - b 0)) (tr v (D 0) fun a => f (a - b 0)) ≤ μ ^ 2 * form v f f
    simp only [chain_succ, sum_conv_shift]
    --> ⊢ (form v (fun a => f (a - b 0)) fun a => D 0 a * chain v n (fun i => D (i + 1)) (fun i => b (i + 1)) a) ^ 2 ≤ (μ ^ (n + 1)) ^ 2 * form v f f
    rw [hv.comm, pow_succ μ, mul_pow, mul_assoc]
    --> ⊢ (form v (fun a => …) fun a => f (a - b 0)) ^ 2 ≤ (μ ^ n) ^ 2 * (μ ^ 2 * form v f f)
    refine le_of_eq_of_le ?_ (h1.trans (mul_le_mul_of_nonneg_left h2 (sq_nonneg _)))
    --> ⊢ … = (∑ l, tr v (D 0) (fun a => f (a - b 0)) l * chain v n (fun i => D (i + 1)) (fun i => b (i + 1)) l) ^ 2
    exact congrArg (· ^ 2) (sum_congr rfl fun _ _ => mul_right_comm _ _ _)

#pace
theorem Z2_comm (w : X → ℝ) (n L : ℕ) (b c : ℕ → ℕ → X) : Z2 v w n L b c = Z2 v w L n c b :=
  Fintype.sum_equiv (Equiv.piComm _) _ _ fun σ => by rw [mul_right_comm, prod_comm]; /-> ⊢ (((∏ y, ∏ x, w (σ x y)) * ∏ i, bonds v L (c ↑i) 0 (σ i)) * ∏ j, bonds v n (b ↑j) 0 fun i => σ i j) = ((∏ i, ∏ j, w ((Equiv.piComm fun a b => X) σ i j)) * ∏ j, bonds v L (c ↑j) 0 fun i => (Equiv.piComm fun a b => X) σ i j) * ∏ i, bonds v n (b ↑i) 0 ((Equiv.piComm fun a b => X) σ i) -/ rfl

#pace
theorem Z2_eq_chain (w : X → ℝ) (n L : ℕ) (b c : ℕ → ℕ → X) : Z2 v w n L b c =
    chain (piKer (Fin L) v) n (fun i a => (∏ j, w (a j)) * bonds v L (c i) 0 a) (fun i j => b j i) 0 :=
  sum_congr rfl fun σ _ => by rw [mul_right_comm, prod_mul_distrib, bonds_pi]; /-> ⊢ (((∏ i, ∏ j, w (σ i j)) * ∏ i, bonds v L (c ↑i) 0 (σ i)) * ∏ j, bonds v n (b ↑j) 0 fun i => σ i j) = ((∏ x, ∏ j, w (σ x j)) * ∏ x, bonds v L (c ↑x) 0 (σ x)) * ∏ j, bonds v n (fun i => b (↑j) i) (0 j) fun i => σ i j -/ rfl

#pace
theorem Ker.Z2_le (hv : Ker v) {w : X → ℝ} (hw : ∀ a, 0 ≤ w a) {μ : ℝ} (hμ : 0 < μ)
    (h : ∀ n L, Z2 v w n L 0 0 ≤ μ ^ (n * L)) (n L : ℕ) (b c : ℕ → ℕ → X) : Z2 v w n L b c ≤ μ ^ (n * L) := by
  have key : ∀ n L b c, (∀ i m, Z2 v w L m (fun _ => c i) 0 ≤ μ ^ (L * m)) → Z2 v w n L b c ≤ μ ^ (n * L) := by
    intro n L b c h
    --> h : ∀ (i m : ℕ), Z2 v w L m (fun x => c i) 0 ≤ μ ^ (L * m)
    rw [Z2_eq_chain, pow_mul']
    --> ⊢ chain (piKer (Fin L) v) n (fun i a => (∏ j, w (a j)) * bonds v L (c i) 0 a) (fun i j => b (↑j) i) 0 ≤ (μ ^ L) ^ n
    refine (hv.pi _).chain_le (pow_pos hμ L) _ _ _
      (fun i a => mul_nonneg (prod_nonneg fun _ _ => hw _) (bonds_pos hv.pos _ _ _ _).le) fun i m => ?_
    --> i m : ℕ
    --> ⊢ chain (piKer (Fin L) v) m (fun x a => (∏ j, w (a j)) * bonds v L (c i) 0 a) (fun x => 0) 0 ≤ (μ ^ L) ^ m
    have := h i m
    --> this : Z2 v w L m (fun x => c i) 0 ≤ μ ^ (L * m)
    rw [Z2_comm, Z2_eq_chain, pow_mul] at this
    --> this : chain (piKer (Fin L) v) m (fun i_1 a => (∏ j, w (a j)) * bonds v L (c i) 0 a) (fun i j => 0 (↑j) i) 0 ≤ (μ ^ L) ^ m
    exact this
  --> key : ∀ (n L : ℕ) (b c : ℕ → ℕ → X), (∀ (i m : ℕ), Z2 v w L m (fun x => c i) 0 ≤ μ ^ (L * m)) → Z2 v w n L b c ≤ μ ^ (n * L)
  exact key _ _ _ _ fun _ _ => key _ _ _ _ fun _ _ => h _ _

end Ising.Twist

end

section -- Ising.Bonds


/-! Owner: helper2. The weight as a product over the unsatisfied bonds in each direction. -/
namespace Ising.Bonds
open Finset

#pace
theorem add_ax0 (v : St) : v + ax 0 = ((v.1.1 + 1, v.1.2), v.2) := by ext <;> simp [ax]
#pace
theorem add_ax1 (v : St) : v + ax 1 = ((v.1.1, v.1.2 + 1), v.2) := by ext <;> simp [ax]
#pace
theorem add_ax2 (v : St) : v + ax 2 = (v.1, v.2 + 1) := by ext <;> simp [ax]

variable {pm : Bool} {S T R Λ : Finset St} {v d : St}

#pace
theorem mem_image_sub : v ∈ S.image (· - d) ↔ v + d ∈ S := by
  simp only [mem_image, sub_eq_iff_eq_add, exists_eq_right]

#pace
theorem mem_dcut : v ∈ dcut d S ↔ (v ∈ S ↔ v + d ∉ S) := by
  rw [dcut, mem_symmDiff, mem_image_sub]
  --> ⊢ v ∈ S ∧ v + d ∉ S ∨ v + d ∈ S ∧ v ∉ S ↔ (v ∈ S ↔ v + d ∉ S)
  exact xor_iff_iff_not

#pace
theorem dcut_symmDiff (d : St) (S T : Finset St) : dcut d (symmDiff S T) = symmDiff (dcut d S) (dcut d T) := by
  rw [dcut, image_symmDiff _ _ sub_left_injective, symmDiff_symmDiff_symmDiff_comm]
  --> ⊢ symmDiff (symmDiff S (image (fun a => a - d) S)) (symmDiff T (image (fun a => a - d) T)) = symmDiff (dcut d S) (dcut d T)
  rfl

#pace
theorem dcut_shift (d : St) (p : Pt) (S : Finset St) : dcut d (shift p S) = shift p (dcut d S) := by
  ext v
  --> v : St  ⊢ v ∈ dcut d (shift p S) ↔ v ∈ shift p (dcut d S)
  simp only [mem_dcut, mem_shift, Prod.fst_add, add_right_comm _ _ p]
  --> ⊢ ((v.1 + p, v.2) ∈ S ↔ (v.1 + p + d.1, (v + d).2) ∉ S) ↔ ((v.1 + p, v.2) ∈ S ↔ (v.1 + p, v.2) + d ∉ S)
  rfl

#pace
theorem touch_dcut (d : St) (h : S ⊆ Λ) : Touch d Λ (dcut d S) := fun v hv =>
  or_iff_not_imp_right.2 fun e => h ((mem_dcut.1 hv).2 fun e' => e (h e'))

#pace
theorem Touch.symmDiff (h : Touch d Λ S) (h' : Touch d Λ T) : Touch d Λ (symmDiff S T) := fun v hv =>
  (mem_symmDiff.1 hv).elim (fun e => h v e.1) fun e => h' v e.1

#pace
theorem tw_pos (pm : Bool) (F : Fin 3 → Finset St) : 0 < tw pm F :=
  prod_pos fun _ _ => prod_pos fun _ _ => bond_pos _ _ _

#pace
theorem bond_ax0 (v : St) : bond pm v (v + ax 0) = xx := bond_of_ne (by rw [add_ax0]; dsimp only; /-> ⊢ v.2 + v.2 ≠ -1 -/ omega)
#pace
theorem bond_ax1 (v : St) : bond pm v (v + ax 1) = xx := bond_of_ne (by rw [add_ax1]; dsimp only; omega)

#pace
theorem bond_ax2 (v : St) : bond pm v (v + ax 2) = if pm = true ∧ v.2 = -1 then xx⁻¹ else xx :=
  if_congr (and_congr_right fun _ => by rw [add_ax2]; dsimp only; omega) rfl rfl

#pace
theorem prod_dcut (d : St) : ∏ v ∈ dcut d S, bond pm v (v + d) =
    (∏ v ∈ S, if v + d ∈ S then 1 else bond pm v (v + d)) * ∏ v ∈ S, if v + -d ∈ S then 1 else bond pm v (v + -d) := by
  rw [dcut, Finset.symmDiff_def, prod_union disjoint_sdiff_sdiff, sdiff_eq_filter, sdiff_eq_filter, prod_filter,
    prod_filter, prod_image sub_left_injective.injOn]
  --> ⊢ ((∏ a ∈ S, if a ∉ image (fun x => x - d) S then bond pm a (a + d) else 1) * ∏ x ∈ S, if x - d ∉ S then bond pm (x - d) (x - d + d) else 1) = …
  simp only [mem_image_sub, ite_not, sub_add_cancel, ← sub_eq_add_neg, bond_comm pm (_ - d)]

#pace
theorem wt_eq_tw (pm : Bool) (S : Finset St) : wt pm S = tw pm fun i => dcut (ax i) S := by
  rw [tw, Fin.prod_univ_three]
  --> ⊢ wt pm S = ((∏ v ∈ dcut (ax 0) S, bond pm v (v + ax 0)) * ∏ v ∈ dcut (ax 1) S, bond pm v (v + ax 1)) * ∏ v ∈ dcut (ax 2) S, bond pm v (v + ax 2)
  simp only [wt, prod_dirs, prod_mul_distrib, prod_dcut, ← mul_assoc]
  rfl

#pace
theorem subset_slab_of_dcut {A : Finset Pt} {lo hi : ℕ} (h : Touch (ax 2) (slab A lo hi) (dcut (ax 2) R)) :
    R ⊆ slab A lo hi := by
  intro v hv
  --> v : St;  hv : v ∈ R  ⊢ v ∈ slab A lo hi
  have ne : (R.filter (·.1 = v.1)).Nonempty := ⟨v, mem_filter.2 ⟨hv, rfl⟩⟩
  obtain ⟨a, ha, ha'⟩ := exists_max_image _ Prod.snd ne
  --> a : Pt × ℤ;  ha : a ∈ {x ∈ R | x.1 = v.1};  ha' : ∀ x' ∈ {x ∈ R | x.1 = v.1}, x'.2 ≤ a.2
  obtain ⟨b, hb, hb'⟩ := exists_min_image _ Prod.snd ne
  --> b : Pt × ℤ;  hb : b ∈ {x ∈ R | x.1 = v.1};  hb' : ∀ x' ∈ {x ∈ R | x.1 = v.1}, b.2 ≤ x'.2
  simp only [mem_filter, Touch, mem_dcut, add_ax2, mem_slab] at *
  --> h : ∀ (v : St), (v ∈ R ↔ (v.1, v.2 + 1) ∉ R) → v.1 ∈ A ∧ -↑lo ≤ v.2 ∧ v.2 < ↑hi ∨ v.1 ∈ A ∧ -↑lo ≤ v.2 + 1 ∧ v.2 + 1 < ↑hi
  --> ha : a ∈ R ∧ a.1 = v.1;  ha' : ∀ (x' : Pt × ℤ), x' ∈ R ∧ x'.1 = v.1 → x'.2 ≤ a.2
  --> hb : b ∈ R ∧ b.1 = v.1;  hb' : ∀ (x' : Pt × ℤ), x' ∈ R ∧ x'.1 = v.1 → b.2 ≤ x'.2
  --> ⊢ v.1 ∈ A ∧ -↑lo ≤ v.2 ∧ v.2 < ↑hi
  have h1 := h a (iff_of_true ha.1 fun e => absurd (ha' _ ⟨e, ha.2⟩) (by simp))
  --> h1 : a.1 ∈ A ∧ -↑lo ≤ a.2 ∧ a.2 < ↑hi ∨ a.1 ∈ A ∧ -↑lo ≤ a.2 + 1 ∧ a.2 + 1 < ↑hi
  have h2 := h (b.1, b.2 - 1) (iff_of_false (fun e => absurd (hb' _ ⟨e, hb.2⟩) (by simp)) (by simp [hb.1]))
  --> h2 : (b.1, b.2 - 1).1 ∈ A ∧ -↑lo ≤ (b.1, b.2 - 1).2 ∧ (b.1, b.2 - 1).2 < ↑hi ∨ (b.1, b.2 - 1).1 ∈ A ∧ -↑lo ≤ (b.1, b.2 - 1).2 + 1 ∧ (b.1, b.2 - 1).2 + 1 < ↑hi
  have h3 := ha' v ⟨hv, rfl⟩
  --> h3 : v.2 ≤ a.2
  have h4 := hb' v ⟨hv, rfl⟩
  --> h4 : b.2 ≤ v.2
  simp only [← and_or_left, ha.2] at h1 h2
  --> h1 : v.1 ∈ A ∧ (-↑lo ≤ a.2 ∧ a.2 < ↑hi ∨ -↑lo ≤ a.2 + 1 ∧ a.2 + 1 < ↑hi)
  --> h2 : b.1 ∈ A ∧ (-↑lo ≤ b.2 - 1 ∧ b.2 - 1 < ↑hi ∨ -↑lo ≤ b.2 - 1 + 1 ∧ b.2 - 1 + 1 < ↑hi)
  exact ⟨h1.1, by omega⟩

#pace
/-- A product over a set of sites, in coordinates. -/
theorem prod_coords (a b : ℤ) (n L : ℕ) (J : Finset ℤ) (f : St → ℝ)
    (h : ∀ v ∈ T, ((0 ≤ v.1.1 + a ∧ v.1.1 + a < n) ∧ 0 ≤ v.1.2 + b ∧ v.1.2 + b < L) ∧ v.2 ∈ J) :
    ∏ v ∈ T, f v = ∏ i ∈ range n, ∏ j ∈ range L, ∏ z ∈ J,
      if (((i : ℤ) - a, (j : ℤ) - b), z) ∈ T then f ((i - a, j - b), z) else 1 := by
  rw [← prod_product', ← prod_product']
  --> ⊢ ∏ v ∈ T, f v = ∏ x ∈ (range n ×ˢ range L) ×ˢ J, if ((↑x.1.1 - a, ↑x.1.2 - b), x.2) ∈ T then f ((↑x.1.1 - a, ↑x.1.2 - b), x.2) else 1
  have e : ∀ v ∈ T, ((((v.1.1 + a).toNat : ℤ) - a, ((v.1.2 + b).toNat : ℤ) - b), v.2) = v := fun v hv => by
    --> v : St;  hv : v ∈ T  ⊢ ((↑(v.1.1 + a).toNat - a, ↑(v.1.2 + b).toNat - b), v.2) = v
    simp only [Int.toNat_of_nonneg (h v hv).1.1.1, Int.toNat_of_nonneg (h v hv).1.2.1, add_sub_cancel_right]
  refine prod_of_injOn (fun v => (((v.1.1 + a).toNat, (v.1.2 + b).toNat), v.2)) (fun v hv w hw e' => ?_)
    (fun v hv => ?_) (fun i _ hi => if_neg fun hT => hi ⟨_, hT, by simp⟩) fun v hv => by simp only [e v hv, if_pos hv]
  --> v : St;  hv : v ∈ ↑T;  w : St;  hw : w ∈ ↑T
  --> e' : (fun v => (((v.1.1 + a).toNat, (v.1.2 + b).toNat), v.2)) v = (fun v => (((v.1.1 + a).toNat, (v.1.2 + b).toNat), v.2)) w
  --> ⊢ v = w
  · simp only [Prod.mk.injEq] at e'
    --> e' : ((v.1.1 + a).toNat = (w.1.1 + a).toNat ∧ (v.1.2 + b).toNat = (w.1.2 + b).toNat) ∧ v.2 = w.2
    rw [← e v hv, ← e w hw, e'.1.1, e'.1.2, e'.2]
  --> v : St;  hv : v ∈ ↑T
  --> ⊢ (fun v => (((v.1.1 + a).toNat, (v.1.2 + b).toNat), v.2)) v ∈ ↑((range n ×ˢ range L) ×ˢ J)
  · simp only [mem_coe, mem_product, mem_range]
    --> ⊢ ((v.1.1 + a).toNat < n ∧ (v.1.2 + b).toNat < L) ∧ v.2 ∈ J
    exact ⟨by have := (h v hv).1; omega, (h v hv).2⟩

end Ising.Bonds

end

section -- Ising.StarFin




/-! Owner: helper2. The Peierls bound in a finite volume, up to a boundary factor. -/
namespace Ising.Bonds
open Finset Twist

#pace
theorem ker_k2 : Ker k2 := by
  refine ⟨fun a => by unfold k2; split_ifs; exacts [one_pos, xx_pos], if_pos rfl,
    fun a s => if s = 0 then k2 a else if a = 0 then 0 else √(1 - xx * xx), fun a b => ?_⟩
  --> a b : ZMod 2
  --> ⊢ k2 (a - b) = ∑ s, (fun a s => if s = 0 then k2 a else if a = 0 then 0 else √(1 - xx * xx)) a s * (fun a s => if s = 0 then k2 a else if a = 0 then 0 else √(1 - xx * xx)) b s
  have h : ∀ a : ZMod 2, a = 0 ∨ a = 1 := by decide
  have e := Real.mul_self_sqrt (sub_nonneg.2 (mul_le_one₀ xx_le_one xx_pos.le xx_le_one))
  --> e : √(1 - xx * xx) * √(1 - xx * xx) = 1 - xx * xx
  rw [show (univ : Finset (ZMod 2)) = {0, 1} by decide, sum_pair (by decide)]
  --> ⊢ k2 (a - b) = … a 0 * … b 0 + (fun a s => if s = 0 then k2 a else if a = 0 then 0 else √(1 - xx * xx)) a 1 * (fun a s => if s = 0 then k2 a else if a = 0 then 0 else √(1 - xx * xx)) b 1
  rcases h a with rfl | rfl <;> rcases h b with rfl | rfl <;> simp [k2, e]

variable {pm : Bool} {S F : Finset St} {lo hi n L : ℕ}

#pace
theorem ker_colOf (I : Finset ℤ) (d : St) {p q : Pt} (h : ∀ z, (p, z) + d = (q, z)) :
    piKer I k2 (colOf I S p + colOf I F p - colOf I S q) = ∏ z ∈ I, if (p, z) ∈ symmDiff (dcut d S) F then xx else 1 := by
  rw [← prod_coe_sort I]
  --> ⊢ … = ∏ i, if (p, ↑i) ∈ symmDiff (dcut d S) F then xx else 1
  refine prod_congr rfl fun z _ => ?_
  --> z : ↥I;  x✝ : z ∈ univ
  --> ⊢ k2 ((colOf I S p + colOf I F p - colOf I S q) z) = if (p, ↑z) ∈ symmDiff (dcut d S) F then xx else 1
  simp only [mem_symmDiff, mem_dcut, h, Pi.sub_apply, Pi.add_apply, colOf]
  --> ⊢ k2 (((if (p, ↑z) ∈ S then 1 else 0) + if (p, ↑z) ∈ F then 1 else 0) - if (q, ↑z) ∈ S then 1 else 0) = if ((p, ↑z) ∈ S ↔ (q, ↑z) ∉ S) ∧ (p, ↑z) ∉ F ∨ (p, ↑z) ∈ F ∧ ¬((p, ↑z) ∈ S ↔ (q, ↑z) ∉ S) then xx else 1
  rw [k2, ← ite_not]
  --> ⊢ (if ¬… = 0 then xx else 1) = …
  refine if_congr ?_ rfl rfl
  --> ⊢ ¬(((if (p, ↑z) ∈ S then 1 else 0) + if (p, ↑z) ∈ F then 1 else 0) - if (q, ↑z) ∈ S then 1 else 0) = 0 ↔ ((p, ↑z) ∈ S ↔ (q, ↑z) ∉ S) ∧ (p, ↑z) ∉ F ∨ (p, ↑z) ∈ F ∧ ¬((p, ↑z) ∈ S ↔ (q, ↑z) ∉ S)
  split_ifs with h1 h2 h3 h3 h2 h3 h3 <;> simp +decide only [h1, h2, h3]

#pace
theorem bonds_colOf (I : Finset ℤ) (d : St) (γ : ℤ → Pt) (h : ∀ i z, (γ (i - 1), z) + d = (γ i, z))
    (h0 : ∀ i z, (γ i, z) ∈ S → 0 ≤ i ∧ i < n) :
    bonds (piKer I k2) n (fun i => colOf I F (γ (i - 1))) 0 (fun i => colOf I S (γ i)) =
      ∏ i ∈ range (n + 1), ∏ z ∈ I, if (γ (i - 1), z) ∈ symmDiff (dcut d S) F then xx else 1 := by
  have e (i : ℤ) (hi : ¬(0 ≤ i ∧ i < n)) : colOf I S (γ i) = 0 := funext fun z => if_neg fun e => hi (h0 _ _ e)
  have := bonds_eq (piKer I k2) n (fun i => colOf I F (γ (i - 1))) (fun i => colOf I S (γ (i - 1))) (e _ (by omega))
  --> this : (bonds (piKer (↥I) k2) n (fun i => colOf I F (γ (↑i - 1))) (colOf I S (γ (↑0 - 1))) fun i => colOf I S (γ (↑(↑i + 1) - 1))) = ∏ i ∈ range (n + 1), piKer (↥I) k2 (colOf I S (γ (↑i - 1)) + colOf I F (γ (↑i - 1)) - colOf I S (γ (↑(i + 1) - 1)))
  rw [e _ (by omega)] at this
  --> this : (bonds (piKer (↥I) k2) n (fun i => colOf I F (γ (↑i - 1))) 0 …) = …
  simp only [Nat.cast_succ, add_sub_cancel_right] at this
  --> this : (bonds (piKer (↥I) k2) n (fun i => colOf I F (γ (↑i - 1))) 0 fun i => colOf I S (γ ↑↑i)) = ∏ x ∈ range (n + 1), piKer (↥I) k2 (colOf I S (γ (↑x - 1)) + colOf I F (γ (↑x - 1)) - colOf I S (γ ↑x))
  exact this.trans (prod_congr rfl fun i _ => ker_colOf I d (h i))

#pace
theorem sum_colOf (f : (Fin n → Fin L → Ico (-(lo : ℤ)) hi → ZMod 2) → ℝ) :
    ∑ S ∈ (slab (rect n L) lo hi).powerset, f (fun i j => colOf _ S (i, j)) = ∑ σ, f σ := by
  let φ (u : Fin n × Fin L × Ico (-(lo : ℤ)) hi) : St := ((u.1, u.2.1), u.2.2)
  have inj : φ.Injective := fun a b e => by
    --> a b : Fin n × Fin L × ↥(Ico (-↑lo) ↑hi);  e : φ a = φ b  ⊢ a = b
    simpa only [φ, Prod.ext_iff, Nat.cast_inj, Fin.val_inj, Subtype.val_inj, and_assoc] using e
  have im : slab (rect n L) lo hi = univ.image φ := by
    ext ⟨⟨a, b⟩, z⟩
    --> z a b : ℤ  ⊢ ((a, b), z) ∈ slab (rect n L) lo hi ↔ ((a, b), z) ∈ image φ univ
    simp only [mem_slab, mem_rect, mem_image, mem_univ, true_and]
    --> ⊢ ((0 ≤ a ∧ a < ↑n) ∧ 0 ≤ b ∧ b < ↑L) ∧ -↑lo ≤ z ∧ z < ↑hi ↔ ∃ a_1, φ a_1 = ((a, b), z)
    constructor
    --> ⊢ ((0 ≤ a ∧ a < ↑n) ∧ 0 ≤ b ∧ b < ↑L) ∧ -↑lo ≤ z ∧ z < ↑hi → ∃ a_2, φ a_2 = ((a, b), z)
    · rintro ⟨⟨ha, hb⟩, hz⟩
      --> hz : -↑lo ≤ z ∧ z < ↑hi;  ha : 0 ≤ a ∧ a < ↑n;  hb : 0 ≤ b ∧ b < ↑L  ⊢ ∃ a_1, φ a_1 = ((a, b), z)
      lift a to ℕ using ha.1
      --> a : ℕ;  ha : 0 ≤ ↑a ∧ ↑a < ↑n  ⊢ ∃ a_1, φ a_1 = ((↑a, b), z)
      lift b to ℕ using hb.1
      --> b : ℕ;  hb : 0 ≤ ↑b ∧ ↑b < ↑L  ⊢ ∃ a_1, φ a_1 = ((↑a, ↑b), z)
      exact ⟨(⟨a, Nat.cast_lt.1 ha.2⟩, ⟨b, Nat.cast_lt.1 hb.2⟩, ⟨z, mem_Ico.2 hz⟩), rfl⟩
    --> ⊢ (∃ a_1, φ a_1 = ((a, b), z)) → ((0 ≤ a ∧ a < ↑n) ∧ 0 ≤ b ∧ b < ↑L) ∧ -↑lo ≤ z ∧ z < ↑hi
    · rintro ⟨u, ⟨⟩⟩
      --> u : Fin n × Fin L × ↥(Ico (-↑lo) ↑hi)
      --> ⊢ ((0 ≤ ↑↑u.1 ∧ ↑↑u.1 < ↑n) ∧ 0 ≤ ↑↑u.2.1 ∧ ↑↑u.2.1 < ↑L) ∧ -↑lo ≤ ↑u.2.2 ∧ ↑u.2.2 < ↑hi
      exact ⟨by omega, mem_Ico.1 u.2.2.2⟩
  have h2 : ∀ a : ZMod 2, (if a = 1 then 1 else 0) = a := by decide
  rw [im, powerset_image, sum_image (image_injective inj).injOn, powerset_univ]
  --> ⊢ (∑ x, f fun i j => colOf (Ico (-↑lo) ↑hi) (image φ x) (↑↑i, ↑↑j)) = ∑ σ, f σ
  refine Fintype.sum_equiv ⟨fun T i j z => if (i, j, z) ∈ T then 1 else 0, fun σ => univ.filter fun u => σ u.1 u.2.1 u.2.2 = 1,
    fun T => by simp, fun σ => by simp only [mem_filter_univ, h2]⟩ _ _ fun T => congrArg f ?_
  --> T : Finset (Fin n × Fin L × ↥(Ico (-↑lo) ↑hi))
  --> ⊢ (fun i j => colOf (Ico (-↑lo) ↑hi) (image φ T) (↑↑i, ↑↑j)) = { toFun := fun T i j z => if (i, j, z) ∈ T then 1 else 0, invFun := fun σ => {u | σ u.1 u.2.1 u.2.2 = 1}, left_inv := ⋯, right_inv := ⋯ } T
  funext i j z
  --> i : Fin n;  j : Fin L;  z : ↥(Ico (-↑lo) ↑hi)
  --> ⊢ colOf (Ico (-↑lo) ↑hi) (image φ T) (↑↑i, ↑↑j) z = … T i j z
  exact if_congr (inj.mem_finset_image (a := (i, j, z))) rfl rfl

#pace
theorem sum_tw_eq (F : Fin 3 → Finset St) (hF : ∀ i, Touch (ax i) (slab (rect n L) lo hi) (F i)) (h2 : F 2 = ⊥) :
    ∑ S ∈ (slab (rect n L) lo hi).powerset, tw pm (fun i => symmDiff (dcut (ax i) S) (F i)) =
      Z2 (piKer _ k2) (colW pm lo hi) n L (fun j i => colOf _ (F 0) (i - 1, j)) fun i j => colOf _ (F 1) (i, j - 1) := by
  rw [Z2, ← sum_colOf]
  refine sum_congr rfl fun S hS => ?_
  --> S : Finset St;  hS : S ∈ (slab (rect n L) lo hi).powerset
  --> ⊢ (tw pm …) = ((∏ i, ∏ j, colW pm lo hi ((fun i j => colOf (Ico (-↑lo) ↑hi) S (↑↑i, ↑↑j)) i j)) * ∏ j, bonds (piKer (↥(Ico (-↑lo) ↑hi)) k2) n (fun i => colOf (Ico (-↑lo) ↑hi) (F 0) (↑i - 1, ↑↑j)) 0 fun i => (fun i j => colOf (Ico (-↑lo) ↑hi) S (↑↑i, ↑↑j)) i j) * ∏ i, bonds (piKer (↥(Ico (-↑lo) ↑hi)) k2) L (fun j => colOf (Ico (-↑lo) ↑hi) (F 1) (↑↑i, ↑j - 1)) 0 ((fun i j => colOf (Ico (-↑lo) ↑hi) S (↑↑i, ↑↑j)) i)
  rw [mem_powerset] at hS
  --> hS : S ⊆ slab (rect n L) lo hi
  have hS' {v : St} (hv : v ∈ S) := mem_rect.1 (mem_slab.1 (hS hv)).1
  --> hS' : ∀ {v : St}, v ∈ S → (0 ≤ v.1.1 ∧ v.1.1 < ↑n) ∧ 0 ≤ v.1.2 ∧ v.1.2 < ↑L
  have hT (i : Fin 3) := (touch_dcut (ax i) hS).symmDiff (hF i)
  --> hT : ∀ (i : Fin 3), Touch (ax i) (slab (rect n L) lo hi) (symmDiff (dcut (ax i) S) (F i))
  simp only [Touch, mem_slab, mem_rect] at hT
  --> hT : ∀ (i : Fin 3), ∀ v ∈ symmDiff (dcut (ax i) S) (F i), ((0 ≤ v.1.1 ∧ v.1.1 < ↑n) ∧ 0 ≤ v.1.2 ∧ v.1.2 < ↑L) ∧ -↑lo ≤ v.2 ∧ v.2 < ↑hi ∨ ((0 ≤ (v + ax i).1.1 ∧ (v + ax i).1.1 < ↑n) ∧ 0 ≤ (v + ax i).1.2 ∧ (v + ax i).1.2 < ↑L) ∧ -↑lo ≤ (v + ax i).2 ∧ (v + ax i).2 < ↑hi
  rw [tw, Fin.prod_univ_three, ← mul_rotate]
  --> ⊢ ((∏ v ∈ symmDiff (dcut (ax 2) S) (F 2), bond pm v (v + ax 2)) * ∏ v ∈ symmDiff (dcut (ax 0) S) (F 0), bond pm v (v + ax 0)) * ∏ v ∈ symmDiff (dcut (ax 1) S) (F 1), bond pm v (v + ax 1) = …
  refine congrArg₂ (· * ·) (congrArg₂ (· * ·) ?_ ?_) ?_
  --> ⊢ ∏ v ∈ symmDiff (dcut (ax 2) S) (F 2), bond pm v (v + ax 2) = ∏ i, …
  · have on (p : Pt) (z : ℤ) : On (colOf (Ico (-(lo : ℤ)) hi) S p) z ↔ (p, z) ∈ S :=
      ⟨fun ⟨_, h⟩ => by simpa [colOf] using h, fun h => ⟨(mem_product.1 (hS h)).2, if_pos h⟩⟩
    rw [prod_coords 0 0 n L (Ico (-(lo : ℤ) - 1) hi)]
    --> ⊢ (∏ i ∈ range n, ∏ j ∈ range L, ∏ z ∈ Ico (-↑lo - 1) ↑hi, if ((↑i - 0, ↑j - 0), z) ∈ symmDiff (dcut (ax 2) S) (F 2) then bond pm ((↑i - 0, ↑j - 0), z) (((↑i - 0, ↑j - 0), z) + ax 2) else 1) = …
    · simp only [prod_range, colW, on, h2, symmDiff_bot, mem_dcut, add_ax2, sub_zero, bond]
    --> ⊢ ∀ v ∈ symmDiff (dcut (ax 2) S) (F 2), ((0 ≤ v.1.1 + 0 ∧ v.1.1 + 0 < ↑n) ∧ 0 ≤ v.1.2 + 0 ∧ v.1.2 + 0 < ↑L) ∧ v.2 ∈ Ico (-↑lo - 1) ↑hi
    · intro v hv
      --> v : St;  hv : v ∈ symmDiff (dcut (ax 2) S) (F 2)
      have := hT _ v hv
      --> this : ((0 ≤ v.1.1 ∧ v.1.1 < ↑n) ∧ 0 ≤ v.1.2 ∧ v.1.2 < ↑L) ∧ -↑lo ≤ v.2 ∧ v.2 < ↑hi ∨ ((0 ≤ (v + ax 2).1.1 ∧ (v + ax 2).1.1 < ↑n) ∧ 0 ≤ (v + ax 2).1.2 ∧ (v + ax 2).1.2 < ↑L) ∧ -↑lo ≤ (v + ax 2).2 ∧ (v + ax 2).2 < ↑hi
      simp only [add_ax2, mem_Ico] at this ⊢
      --> this : … ∨ ((0 ≤ v.1.1 ∧ v.1.1 < ↑n) ∧ 0 ≤ v.1.2 ∧ v.1.2 < ↑L) ∧ -↑lo ≤ v.2 + 1 ∧ v.2 + 1 < ↑hi
      --> ⊢ ((0 ≤ v.1.1 + 0 ∧ v.1.1 + 0 < ↑n) ∧ 0 ≤ v.1.2 + 0 ∧ v.1.2 + 0 < ↑L) ∧ -↑lo - 1 ≤ v.2 ∧ v.2 < ↑hi
      omega
  --> ⊢ ∏ v ∈ symmDiff (dcut (ax 0) S) (F 0), bond pm v (v + ax 0) = ∏ j, bonds (piKer (↥(Ico (-↑lo) ↑hi)) k2) n (fun i => colOf (Ico (-↑lo) ↑hi) (F 0) (↑i - 1, ↑↑j)) 0 fun i => (fun i j => colOf (Ico (-↑lo) ↑hi) S (↑↑i, ↑↑j)) i j
  · rw [prod_coords 1 0 (n + 1) L (Ico (-(lo : ℤ)) hi), prod_comm, prod_range]
    --> ⊢ (∏ i, ∏ x ∈ range (n + 1), ∏ z ∈ Ico (-↑lo) ↑hi, if ((↑x - 1, ↑↑i - 0), z) ∈ symmDiff (dcut (ax 0) S) (F 0) then bond pm ((↑x - 1, ↑↑i - 0), z) (((↑x - 1, ↑↑i - 0), z) + ax 0) else 1) = …
    · simp only [bond_ax0, sub_zero]
      --> ⊢ (∏ x, ∏ x_1 ∈ range (n + 1), ∏ x_2 ∈ Ico (-↑lo) ↑hi, if ((↑x_1 - 1, ↑↑x), x_2) ∈ symmDiff (dcut (ax 0) S) (F 0) then xx else 1) = ∏ x, bonds (piKer (↥(Ico (-↑lo) ↑hi)) k2) n (fun i => colOf (Ico (-↑lo) ↑hi) (F 0) (↑i - 1, ↑↑x)) 0 fun i => colOf (Ico (-↑lo) ↑hi) S (↑↑i, ↑↑x)
      exact prod_congr rfl fun j _ => (bonds_colOf _ (ax 0) (·, j) (by simp [add_ax0]) fun _ _ e => (hS' e).1).symm
    --> ⊢ ∀ v ∈ symmDiff (dcut (ax 0) S) (F 0), ((0 ≤ v.1.1 + 1 ∧ v.1.1 + 1 < ↑(n + 1)) ∧ 0 ≤ v.1.2 + 0 ∧ v.1.2 + 0 < ↑L) ∧ v.2 ∈ Ico (-↑lo) ↑hi
    · intro v hv
      --> v : St;  hv : v ∈ symmDiff (dcut (ax 0) S) (F 0)
      have := hT _ v hv
      --> this : ((0 ≤ v.1.1 ∧ v.1.1 < ↑n) ∧ 0 ≤ v.1.2 ∧ v.1.2 < ↑L) ∧ -↑lo ≤ v.2 ∧ v.2 < ↑hi ∨ ((0 ≤ (v + ax 0).1.1 ∧ (v + ax 0).1.1 < ↑n) ∧ 0 ≤ (v + ax 0).1.2 ∧ (v + ax 0).1.2 < ↑L) ∧ -↑lo ≤ (v + ax 0).2 ∧ (v + ax 0).2 < ↑hi
      simp only [add_ax0, mem_Ico] at this ⊢
      --> this : … ∨ ((0 ≤ v.1.1 + 1 ∧ v.1.1 + 1 < ↑n) ∧ 0 ≤ v.1.2 ∧ v.1.2 < ↑L) ∧ -↑lo ≤ v.2 ∧ v.2 < ↑hi
      --> ⊢ ((0 ≤ v.1.1 + 1 ∧ v.1.1 + 1 < ↑(n + 1)) ∧ 0 ≤ v.1.2 + 0 ∧ v.1.2 + 0 < ↑L) ∧ -↑lo ≤ v.2 ∧ v.2 < ↑hi
      omega
  --> ⊢ ∏ v ∈ symmDiff (dcut (ax 1) S) (F 1), bond pm v (v + ax 1) = ∏ i, bonds (piKer (↥(Ico (-↑lo) ↑hi)) k2) L (fun j => colOf (Ico (-↑lo) ↑hi) (F 1) (↑↑i, ↑j - 1)) 0 ((fun i j => colOf (Ico (-↑lo) ↑hi) S (↑↑i, ↑↑j)) i)
  · rw [prod_coords 0 1 n (L + 1) (Ico (-(lo : ℤ)) hi), prod_range]
    --> ⊢ (∏ i, ∏ j ∈ range (L + 1), ∏ z ∈ Ico (-↑lo) ↑hi, if ((↑↑i - 0, ↑j - 1), z) ∈ symmDiff (dcut (ax 1) S) (F 1) then bond pm ((↑↑i - 0, ↑j - 1), z) (((↑↑i - 0, ↑j - 1), z) + ax 1) else 1) = …
    · simp only [bond_ax1, sub_zero]
      --> ⊢ (∏ x, ∏ x_1 ∈ range (L + 1), ∏ x_2 ∈ Ico (-↑lo) ↑hi, if ((↑↑x, ↑x_1 - 1), x_2) ∈ symmDiff (dcut (ax 1) S) (F 1) then xx else 1) = ∏ x, bonds (piKer (↥(Ico (-↑lo) ↑hi)) k2) L (fun j => colOf (Ico (-↑lo) ↑hi) (F 1) (↑↑x, ↑j - 1)) 0 fun j => colOf (Ico (-↑lo) ↑hi) S (↑↑x, ↑↑j)
      exact prod_congr rfl fun i _ => (bonds_colOf _ (ax 1) (i, ·) (by simp [add_ax1]) fun _ _ e => (hS' e).2).symm
    --> ⊢ ∀ v ∈ symmDiff (dcut (ax 1) S) (F 1), ((0 ≤ v.1.1 + 0 ∧ v.1.1 + 0 < ↑n) ∧ 0 ≤ v.1.2 + 1 ∧ v.1.2 + 1 < ↑(L + 1)) ∧ v.2 ∈ Ico (-↑lo) ↑hi
    · intro v hv
      --> v : St;  hv : v ∈ symmDiff (dcut (ax 1) S) (F 1)
      have := hT _ v hv
      --> this : ((0 ≤ v.1.1 ∧ v.1.1 < ↑n) ∧ 0 ≤ v.1.2 ∧ v.1.2 < ↑L) ∧ -↑lo ≤ v.2 ∧ v.2 < ↑hi ∨ ((0 ≤ (v + ax 1).1.1 ∧ (v + ax 1).1.1 < ↑n) ∧ 0 ≤ (v + ax 1).1.2 ∧ (v + ax 1).1.2 < ↑L) ∧ -↑lo ≤ (v + ax 1).2 ∧ (v + ax 1).2 < ↑hi
      simp only [add_ax1, mem_Ico] at this ⊢
      --> this : … ∨ ((0 ≤ v.1.1 ∧ v.1.1 < ↑n) ∧ 0 ≤ v.1.2 + 1 ∧ v.1.2 + 1 < ↑L) ∧ -↑lo ≤ v.2 ∧ v.2 < ↑hi
      --> ⊢ ((0 ≤ v.1.1 + 0 ∧ v.1.1 + 0 < ↑n) ∧ 0 ≤ v.1.2 + 1 ∧ v.1.2 + 1 < ↑(L + 1)) ∧ -↑lo ≤ v.2 ∧ v.2 < ↑hi
      omega

#pace
/-- Negating any set of bonds, with an even number of vertical ones in each column, does not raise the pressure. -/
theorem sum_tw_le (F : Fin 3 → Finset St) (hF : ∀ i, Touch (ax i) (slab (rect n L) lo hi) (F i))
    (h2 : ∃ R, dcut (ax 2) R = F 2) :
    ∑ S ∈ (slab (rect n L) lo hi).powerset, tw pm (fun i => symmDiff (dcut (ax i) S) (F i)) ≤
      Real.exp (fe pm lo hi * n * L) := by
  obtain ⟨R, h2⟩ := h2
  --> R : Finset St;  h2 : dcut (ax 2) R = F 2
  have hR := subset_slab_of_dcut (h2 ▸ hF 2)
  --> hR : R ⊆ slab (rect n L) lo hi
  have hs (S) (h : S ∈ (slab (rect n L) lo hi).powerset) : symmDiff S R ∈ (slab (rect n L) lo hi).powerset :=
    mem_powerset.2 (symmDiff_subset_union.trans (union_subset (mem_powerset.1 h) hR))
  have e (n L : ℕ) : Real.exp (fe pm lo hi * n * L) = Real.exp (fe pm lo hi) ^ (n * L) := by
    rw [← Real.exp_nat_mul, Nat.cast_mul, mul_rotate]
  refine le_of_eq_of_le (sum_nbij' (symmDiff · R) (symmDiff · R) hs hs (fun _ _ => symmDiff_symmDiff_cancel_right _ _)
    (fun _ _ => symmDiff_symmDiff_cancel_right _ _) fun S _ => ?_) ((sum_tw_eq (pm := pm) _
      (fun i => (touch_dcut (ax i) hR).symmDiff (hF i)) (symmDiff_eq_bot.2 h2)).trans_le ?_)
  --> S : Finset St;  x✝ : S ∈ (slab (rect n L) lo hi).powerset
  --> ⊢ (tw pm …) = tw pm fun i => symmDiff (dcut (ax i) (symmDiff S R)) (symmDiff (dcut (ax i) R) (F i))
  · simp only [dcut_symmDiff, symmDiff_assoc, symmDiff_symmDiff_cancel_left]
  --> ⊢ (Z2 (piKer (↥(Ico (-↑lo) ↑hi)) k2) (colW pm lo hi) n L (fun j i => colOf (Ico (-↑lo) ↑hi) (symmDiff (dcut (ax 0) R) (F 0)) (↑i - 1, ↑j)) fun i j => colOf (Ico (-↑lo) ↑hi) (symmDiff (dcut (ax 1) R) (F 1)) (↑i, ↑j - 1)) ≤ Real.exp (fe pm lo hi * ↑n * ↑L)
  rw [e]
  --> ⊢ … ≤ Real.exp (fe pm lo hi) ^ (n * L)
  refine (ker_k2.pi _).Z2_le (fun σ => prod_nonneg fun z _ => ?_) (Real.exp_pos _) (fun n L => ?_) _ _ _ _
  --> σ : ↥(Ico (-↑lo) ↑hi) → ZMod 2;  z : ℤ;  x✝ : z ∈ Ico (-↑lo - 1) ↑hi
  --> ⊢ 0 ≤ if On σ z ↔ ¬On σ (z + 1) then bond pm (0, z) (0, z + 1) else 1
  · split_ifs; /-> h✝ : On σ z ↔ ¬On σ (z + 1)  ⊢ 0 ≤ bond pm (0, z) (0, z + 1) -/ exacts [(bond_pos _ _ _).le, zero_le_one]
  --> hF : ∀ (i : Fin 3), Touch (ax i) (slab (rect n✝ L✝) lo hi) (F i);  hR : R ⊆ slab (rect n✝ L✝) lo hi
  --> hs : ∀ S ∈ (slab (rect n✝ L✝) lo hi).powerset, symmDiff S R ∈ (slab (rect n✝ L✝) lo hi).powerset
  --> ⊢ Z2 (piKer (↥(Ico (-↑lo) ↑hi)) k2) (fun σ => ∏ i ∈ Ico (-↑lo - 1) ↑hi, if On σ i ↔ ¬On σ (i + 1) then bond pm (0, i) (0, i + 1) else 1) n L 0 0 ≤ Real.exp (fe pm lo hi) ^ (n * L)
  refine le_of_eq_of_le (sum_tw_eq (fun _ => ⊥) (fun _ _ h => nomatch h) rfl).symm ?_
  --> ⊢ (∑ S ∈ (slab (rect n L) lo hi).powerset, tw pm fun i => symmDiff (dcut (ax i) S) ⊥) ≤ Real.exp (fe pm lo hi) ^ (n * L)
  simp only [symmDiff_bot, ← wt_eq_tw, ← e]
  --> ⊢ ∑ x ∈ (slab (rect n L) lo hi).powerset, wt pm x ≤ Real.exp (fe pm lo hi * ↑n * ↑L)
  exact Z_le_exp_fe ..

#pace
theorem Pr_star (F : Fin 3 → Finset St) (h2 : ∃ R, dcut (ax 2) R = F 2) :
    Pr pm (slab (rect n L) lo hi) (fun S => ∀ i, F i ⊆ dcut (ax i) S) ≤
      tw pm F * Real.exp (fe pm lo hi * n * L - Press.logZ pm lo hi n L) := by
  by_cases hF : ∀ i, Touch (ax i) (slab (rect n L) lo hi) (F i)
  swap
  --> hF : ¬∀ (i : Fin 3), Touch (ax i) (slab (rect n L) lo hi) (F i)
  · rw [Pr_eq_zero fun S hS h => hF fun i v hv => touch_dcut _ hS v (h i hv)]
    --> ⊢ 0 ≤ tw pm F * Real.exp (fe pm lo hi * ↑n * ↑L - Press.logZ pm lo hi n L)
    exact (mul_pos (tw_pos _ _) (Real.exp_pos _)).le
  --> hF : ∀ (i : Fin 3), Touch (ax i) (slab (rect n L) lo hi) (F i)
  rw [Real.exp_sub, Press.logZ, Real.exp_log (Z_pos _ _), ← mul_div_assoc]
  --> ⊢ … ≤ tw pm F * Real.exp (fe pm lo hi * ↑n * ↑L) / Z pm (slab (rect n L) lo hi)
  refine div_le_div_of_nonneg_right (le_trans ?_ (mul_le_mul_of_nonneg_left (sum_tw_le F hF h2) (tw_pos _ _).le))
    (Z_pos _ _).le
  --> ⊢ ∑ S ∈ (slab (rect n L) lo hi).powerset, wt pm S * (fun S => ind ((fun S => ∀ (i : Fin 3), F i ⊆ dcut (ax i) S) S)) S ≤ tw pm F * ∑ S ∈ (slab (rect n L) lo hi).powerset, tw pm fun i => symmDiff (dcut (ax i) S) (F i)
  rw [mul_sum]
  --> ⊢ … ≤ ∑ i ∈ (slab (rect n L) lo hi).powerset, tw pm F * tw pm fun i_1 => symmDiff (dcut (ax i_1) i) (F i_1)
  refine sum_le_sum fun S _ => ?_
  --> S : Finset St;  x✝ : S ∈ (slab (rect n L) lo hi).powerset
  --> ⊢ … ≤ tw pm F * tw pm fun i => symmDiff (dcut (ax i) S) (F i)
  dsimp only
  --> ⊢ wt pm S * ind (∀ (i : Fin 3), F i ⊆ dcut (ax i) S) ≤ tw pm F * tw pm fun i => symmDiff (dcut (ax i) S) (F i)
  by_cases h : ∀ i, F i ⊆ dcut (ax i) S
  --> h : ∀ (i : Fin 3), F i ⊆ dcut (ax i) S
  · rw [ind_pos h, mul_one, wt_eq_tw, mul_comm, tw, tw, tw, ← prod_mul_distrib]
    --> ⊢ ∏ i, ∏ v ∈ dcut (ax i) S, bond pm v (v + ax i) ≤ ∏ x, (∏ v ∈ symmDiff (dcut (ax x) S) (F x), bond pm v (v + ax x)) * ∏ v ∈ F x, bond pm v (v + ax x)
    exact (prod_congr rfl fun i _ => by rw [symmDiff_of_ge (h i), prod_sdiff (h i)]).le
  --> h : ¬∀ (i : Fin 3), F i ⊆ dcut (ax i) S
  · rw [ind_neg h, mul_zero]
    --> ⊢ 0 ≤ tw pm F * tw pm fun i => symmDiff (dcut (ax i) S) (F i)
    exact (mul_pos (tw_pos _ _) (tw_pos _ _)).le

end Ising.Bonds

end

section -- Ising.Star


/-! Owner: helper2. The Peierls bound from reflection positivity. -/
namespace Ising
open Finset

namespace Bonds

variable {pm : Bool} {Λ : Finset St} {lo hi : ℕ}

#pace
theorem exp_Ex_le (f : Finset St → ℝ) : Real.exp (Ex pm Λ f) ≤ Ex pm Λ fun S => Real.exp (f S) := by
  refine le_of_eq_of_le ?_ (Ex_mono (f := fun S => (f S - Ex pm Λ f + 1) * Real.exp (Ex pm Λ f)) fun S _ => ?_)
  --> ⊢ Real.exp (Ex pm Λ f) = Ex pm Λ fun S => (f S - Ex pm Λ f + 1) * Real.exp (Ex pm Λ f)
  · rw [Ex_mul_const, Ex_add, Ex_sub, Ex_const, Ex_const, sub_self, zero_add, one_mul]
  --> S : Finset St;  x✝ : S ⊆ Λ  ⊢ (f S - Ex pm Λ f + 1) * Real.exp (Ex pm Λ f) ≤ Real.exp (f S)
  · rw [← le_div_iff₀ (Real.exp_pos _), ← Real.exp_sub]
    --> ⊢ f S - Ex pm Λ f + 1 ≤ Real.exp (f S - Ex pm Λ f)
    exact Real.add_one_le_exp _

#pace
theorem sum_Pr_le {E : Pt → Finset St → Prop} {P : Finset Pt} {q K s : ℝ} (hq : 0 ≤ q) (hs : 0 ≤ s)
    (h : ∀ Q ⊆ P, Pr pm Λ (fun S => ∀ p ∈ Q, E p S) ≤ q ^ Q.card * Real.exp K) :
    ∑ p ∈ P, (s * Pr pm Λ (E p) - (Real.exp s - 1) * q) ≤ K := by
  have ht : 0 ≤ Real.exp s - 1 := sub_nonneg.2 (Real.one_le_exp hs)
  have e (a : Prop) : Real.exp (s * ind a) = 1 + (Real.exp s - 1) * ind a := by by_cases h : a <;> simp [ind, h]
  rw [sum_sub_distrib, sub_le_iff_le_add', ← Real.exp_le_exp]
  --> ⊢ Real.exp (∑ x ∈ P, s * Pr pm Λ (E x)) ≤ Real.exp (∑ x ∈ P, (Real.exp s - 1) * q + K)
  simp only [Pr, ← Ex_const_mul, ← Ex_sum]
  --> ⊢ Real.exp (Ex pm Λ fun S => ∑ i ∈ P, s * ind (E i S)) ≤ Real.exp (∑ x ∈ P, (Real.exp s - 1) * q + K)
  refine (exp_Ex_le _).trans ?_
  --> ⊢ (Ex pm Λ fun S => Real.exp (∑ i ∈ P, s * ind (E i S))) ≤ Real.exp (∑ x ∈ P, (Real.exp s - 1) * q + K)
  simp only [Real.exp_add, Real.exp_sum, e]
  --> ⊢ (Ex pm Λ fun S => ∏ x ∈ P, (1 + (Real.exp s - 1) * ind (E x S))) ≤ (∏ x ∈ P, Real.exp ((Real.exp s - 1) * q)) * Real.exp K
  refine le_trans ?_ (mul_le_mul_of_nonneg_right
    (prod_le_prod (fun _ _ => by positivity) fun _ _ => (add_comm _ _).trans_le (Real.add_one_le_exp _)) (Real.exp_pos _).le)
  --> ⊢ … ≤ (∏ i ∈ P, (1 + (Real.exp s - 1) * q)) * Real.exp K
  simp only [prod_one_add, Ex_sum, sum_mul]
  --> ⊢ (∑ i ∈ P.powerset, Ex pm Λ fun S => ∏ i ∈ i, (Real.exp s - 1) * ind (E i S)) ≤ ∑ i ∈ P.powerset, (∏ i ∈ i, (Real.exp s - 1) * q) * Real.exp K
  refine sum_le_sum fun Q hQ => ?_
  --> Q : Finset Pt;  hQ : Q ∈ P.powerset
  --> ⊢ (Ex pm Λ fun S => ∏ i ∈ Q, (Real.exp s - 1) * ind (E i S)) ≤ (∏ i ∈ Q, (Real.exp s - 1) * q) * Real.exp K
  simp only [prod_mul_distrib (f := fun _ => Real.exp s - 1), Ex_const_mul, ← ind_forall, prod_const, mul_assoc]
  --> ⊢ ((Real.exp s - 1) ^ #Q * Ex pm Λ fun S => ind (∀ i ∈ Q, E i S)) ≤ (Real.exp s - 1) ^ #Q * (q ^ #Q * Real.exp K)
  exact mul_le_mul_of_nonneg_left (h Q (mem_powerset.1 hQ)) (pow_nonneg ht _)

#pace
theorem exists_colouring (W : Finset Pt) :
    ∃ (M : ℕ) (c : Pt → ZMod (M + 1) × ZMod (M + 1)), ∀ P k, (∀ p ∈ P, c p = k) → Sparse W P := by
  obtain ⟨M, hM⟩ : ∃ M, ∀ a ∈ W, a.1.natAbs + a.2.natAbs ≤ M :=
    ⟨_, fun a => le_sup (f := fun q : Pt => q.1.natAbs + q.2.natAbs)⟩
  have key {a p p' : ℤ} (h1 : (a - p).natAbs ≤ M) (h2 : (a - p').natAbs ≤ M) (e : (p : ZMod (2 * M + 1)) = p') : p = p' :=
    (sub_eq_zero.1 (Int.eq_zero_of_dvd_of_natAbs_lt_natAbs ((ZMod.intCast_eq_intCast_iff_dvd_sub _ _ _).1 e)
      (by omega))).symm
  refine ⟨2 * M, fun p => (p.1, p.2), fun P k h p hp p' hp' a h1 h2 => ?_⟩
  --> P : Finset Pt;  k : ZMod (2 * M + 1) × ZMod (2 * M + 1);  h : ∀ p ∈ P, (fun p => (↑p.1, ↑p.2)) p = k
  --> p : Pt;  hp : p ∈ P;  p' : Pt;  hp' : p' ∈ P;  a : Pt;  h1 : a - p ∈ W;  h2 : a - p' ∈ W  ⊢ p = p'
  have e := Prod.mk.inj ((h p hp).trans (h p' hp').symm)
  --> e : ↑p.1 = ↑p'.1 ∧ ↑p.2 = ↑p'.2
  exact Prod.ext (key (le_of_add_le_left (hM _ h1)) (le_of_add_le_left (hM _ h2)) e.1)
    (key (le_of_add_le_right (hM _ h1)) (le_of_add_le_right (hM _ h2)) e.2)

#pace
/-- A bound for many disjoint translates at once removes the boundary factor. -/
theorem dens_le_of_sparse {E : Finset St → Prop} {q : ℝ} (hq : 0 ≤ q) (W : Finset Pt)
    (h : ∀ (N : ℕ) P, Sparse W P → Pr pm (slab (rect N N) lo hi) (fun S => ∀ p ∈ P, E (shift p S)) ≤
      q ^ P.card * Real.exp (fe pm lo hi * N * N - Press.logZ pm lo hi N N)) : dens pm lo hi E ≤ q := by
  obtain ⟨M, c, hc⟩ := exists_colouring W
  --> M : ℕ;  c : Pt → ZMod (M + 1) × ZMod (M + 1)
  --> hc : ∀ (P : Finset Pt) (k : ZMod (M + 1) × ZMod (M + 1)), (∀ p ∈ P, c p = k) → Sparse W P
  suffices ∀ s > 0, dens pm lo hi E ≤ Real.exp s * q from
    ge_of_tendsto (((Real.continuous_exp.mul continuous_const).tendsto' 0 q (by simp)).mono_left nhdsWithin_le_nhds)
      (eventually_nhdsWithin_of_forall (s := Set.Ioi 0) this)
  intro s hs
  --> s : ℝ;  hs : s > 0
  refine (dens_le_of_tendsto ((((tendsto_fe pm lo hi).const_sub (fe pm lo hi)).const_mul
    (Fintype.card (ZMod (M + 1) × ZMod (M + 1)) / s)).const_add ((Real.exp s - 1) / s * q))
    ((Filter.eventually_gt_atTop 0).mono fun N hN => ?_)).trans ?_
  --> N : ℕ;  hN : 0 < N
  --> ⊢ avg pm lo hi E N ≤ (Real.exp s - 1) / s * q + ↑(Fintype.card (ZMod (M + 1) × ZMod (M + 1))) / s * (fe pm lo hi - Real.log (Z pm (slab (rect N N) lo hi)) / ↑N ^ 2)
  · have h1 := sum_le_card_nsmul univ _ _ fun k _ => sum_Pr_le (P := (rect N N).filter (c · = k)) hq hs.le
      fun Q hQ => h N Q (hc Q k fun p hp => (mem_filter.1 (hQ hp)).2)
    --> h1 : ∑ k, ∑ p ∈ rect N N with c p = k, ((s * Pr pm (slab (rect N N) lo hi) fun S => E (shift p S)) - (Real.exp s - 1) * q) ≤ #univ • (fe pm lo hi * ↑N * ↑N - Press.logZ pm lo hi N N)
    rw [sum_fiberwise, sum_sub_distrib, sum_const, ← mul_sum, card_rect, card_univ, nsmul_eq_mul, nsmul_eq_mul,
      sub_le_iff_le_add', ← le_div_iff₀' hs, Press.logZ, Nat.cast_mul] at h1
    --> h1 : (∑ i ∈ rect N N, Pr pm (slab (rect N N) lo hi) fun S => E (shift i S)) ≤ (↑N * ↑N * ((Real.exp s - 1) * q) + ↑(Fintype.card (ZMod (M + 1) × ZMod (M + 1))) * (fe pm lo hi * ↑N * ↑N - Real.log (Z pm (slab (rect N N) lo hi)))) / s
    refine (div_le_div_of_nonneg_right h1 (sq_nonneg _)).trans_eq ?_
    --> ⊢ (↑N * ↑N * ((Real.exp s - 1) * q) + … * (fe pm lo hi * ↑N * ↑N - …)) / s / ↑N ^ 2 = (Real.exp s - 1) / s * q + ↑(Fintype.card (ZMod (M + 1) × ZMod (M + 1))) / s * (fe pm lo hi - Real.log (Z pm (slab (rect N N) lo hi)) / ↑N ^ 2)
    field_simp
  --> ⊢ (Real.exp s - 1) / s * q + ↑(Fintype.card (ZMod (M + 1) × ZMod (M + 1))) / s * (fe pm lo hi - fe pm lo hi) ≤ Real.exp s * q
  · rw [sub_self, mul_zero, add_zero]
    --> ⊢ (Real.exp s - 1) / s * q ≤ Real.exp s * q
    refine mul_le_mul_of_nonneg_right ((div_le_iff₀ hs).2 ?_) hq
    --> ⊢ Real.exp s - 1 ≤ Real.exp s * s
    have := Real.add_one_le_exp (-s)
    --> this : -s + 1 ≤ Real.exp (-s)
    rw [Real.exp_neg, ← one_div, le_div_iff₀ (Real.exp_pos _)] at this
    --> this : (-s + 1) * Real.exp s ≤ 1
    linarith

#pace
/-- The general Peierls bound: `F i` are the bonds in direction `i`, and each column has an even number of vertical ones. -/
theorem dens_le_tw (F : Fin 3 → Finset St) (R : Finset St) (h2 : dcut (ax 2) R = F 2) :
    dens pm lo hi (fun S => ∀ i, F i ⊆ dcut (ax i) S) ≤ tw pm F := by
  refine dens_le_of_sparse (tw_pos _ _).le (univ.biUnion fun i => (F i).image Prod.fst) fun N P hP => ?_
  --> N : ℕ;  P : Finset Pt;  hP : Sparse (univ.biUnion fun i => image Prod.fst (F i)) P
  --> ⊢ (Pr pm (slab (rect N N) lo hi) fun S => ∀ p ∈ P, ∀ (i : Fin 3), F i ⊆ dcut (ax i) (shift p S)) ≤ tw pm F ^ #P * Real.exp (fe pm lo hi * ↑N * ↑N - Press.logZ pm lo hi N N)
  have dj (i : Fin 3) : (P : Set Pt).PairwiseDisjoint fun p => shift (-p) (F i) := fun p hp p' hp' ne =>
    disjoint_left.2 fun v h1 h2 => ne (hP p hp p' hp' v.1
      (mem_biUnion.2 ⟨i, mem_univ _, mem_image_of_mem Prod.fst (mem_shift.1 h1)⟩)
      (mem_biUnion.2 ⟨i, mem_univ _, mem_image_of_mem Prod.fst (mem_shift.1 h2)⟩))
  clear hP
  refine (Pr_mono fun S _ h i => ?_).trans ((Pr_star (fun i => P.biUnion fun p => shift (-p) (F i)) ?_).trans_eq ?_)
  --> S : Finset St;  x✝ : S ⊆ slab (rect N N) lo hi
  --> h : ∀ p ∈ P, ∀ (i : Fin 3), F i ⊆ dcut (ax i) (shift p S);  i : Fin 3
  --> ⊢ (P.biUnion fun p => shift (-p) (F i)) ⊆ dcut (ax i) S
  · refine biUnion_subset.2 fun p hp => (shift_mono _ (h p hp i)).trans ?_
    --> p : Pt;  hp : p ∈ P  ⊢ shift (-p) (dcut (ax i) (shift p S)) ⊆ dcut (ax i) S
    rw [dcut_shift, shift_shift, neg_add_cancel, shift_zero]
  --> ⊢ ∃ R, dcut (ax 2) R = P.biUnion fun p => shift (-p) (F 2)
  · induction P using Finset.induction_on with
    --> dj : ∀ (i : Fin 3), (↑∅).PairwiseDisjoint fun p => shift (-p) (F i)
    --> ⊢ ∃ R, dcut (ax 2) R = ∅.biUnion fun p => shift (-p) (F 2)
    | empty => exact ⟨∅, rfl⟩
    | insert p P hp ih =>
      --> p : Pt;  hp : p ∉ P
      --> ih : (∀ (i : Fin 3), (↑P).PairwiseDisjoint fun p => shift (-p) (F i)) → ∃ R, dcut (ax 2) R = P.biUnion fun p => shift (-p) (F 2)
      --> dj : ∀ (i : Fin 3), (↑(insert p P)).PairwiseDisjoint fun p => shift (-p) (F i)
      --> ⊢ ∃ R, dcut (ax 2) R = (insert p P).biUnion fun p => shift (-p) (F 2)
      obtain ⟨R', e⟩ := ih fun i => (dj i).subset (coe_subset.2 (subset_insert _ _))
      --> R' : Finset St;  e : dcut (ax 2) R' = P.biUnion fun p => shift (-p) (F 2)
      use symmDiff (shift (-p) R) R'
      --> ⊢ dcut (ax 2) (symmDiff (shift (-p) R) R') = (insert p P).biUnion fun p => shift (-p) (F 2)
      rw [dcut_symmDiff, dcut_shift, h2, e, biUnion_insert]
      --> ⊢ symmDiff (shift (-p) (F 2)) (P.biUnion fun p => shift (-p) (F 2)) = shift (-p) (F 2) ∪ P.biUnion fun p => shift (-p) (F 2)
      exact symmDiff_eq_union ((disjoint_biUnion_right _ _ _).2 fun p' hp' =>
        dj 2 (mem_insert_self _ _) (mem_insert_of_mem hp') (ne_of_mem_of_not_mem hp' hp).symm)
  --> ⊢ (tw pm fun i => P.biUnion fun p => shift (-p) (F i)) * … = tw pm F ^ #P * Real.exp (fe pm lo hi * ↑N * ↑N - Press.logZ pm lo hi N N)
  · rw [tw, tw, ← prod_pow]
    --> ⊢ (∏ i, ∏ v ∈ P.biUnion fun p => shift (-p) (F i), bond pm v (v + ax i)) * … = (∏ x, (∏ v ∈ F x, bond pm v (v + ax x)) ^ #P) * …
    refine congrArg (· * _) (prod_congr rfl fun i _ => (prod_biUnion (dj i)).trans (prod_eq_pow_card fun p _ => ?_))
    --> i : Fin 3;  x✝¹ : i ∈ univ;  p : Pt;  x✝ : p ∈ P
    --> ⊢ ∏ i_1 ∈ shift (-p) (F i), bond pm i_1 (i_1 + ax i) = ∏ v ∈ F i, bond pm v (v + ax i)
    exact prod_image (shiftEquiv (-p)).injective.injOn

end Bonds

open Bonds

#pace
theorem mem_vertCut {S : Finset St} {v : St} : v ∈ vertCut S ↔ (v ∈ S ↔ (v.1, v.2 + 1) ∉ S) := by
  rw [vertCut, mem_dcut, add_ax2]

#pace
theorem dens_star_gen (pm : Bool) (lo hi : ℕ) (B : Finset (Edge × ℤ)) (R : Finset St)
    (hR : pm = true → ∀ v ∈ R, 1 ≤ v.2) :
    dens pm lo hi (fun S => (∀ b ∈ B, b.1 ∈ cut (layer S b.2)) ∧ vertCut R ⊆ vertCut S) ≤
      xx ^ (B.card + (vertCut R).card) := by
  let G (c : Bool) : Finset St := (B.filter (·.1.2 = c)).image fun b => (b.1.1, b.2)
  refine (dens_mono fun S _ h i => ?_).trans ((dens_le_tw ![G true, G false, vertCut R] R rfl).trans_eq ?_)
  --> S : Finset St;  x✝ : InSlab lo hi S;  h : (∀ b ∈ B, b.1 ∈ cut (layer S b.2)) ∧ vertCut R ⊆ vertCut S
  --> i : Fin 3  ⊢ ![G true, G false, vertCut R] i ⊆ dcut (ax i) S
  · have hG (c : Bool) : G c ⊆ dcut (step c, 0) S := image_subset_iff.2 fun b hb => by
      --> c : Bool;  b : Edge × ℤ;  hb : b ∈ {x ∈ B | x.1.2 = c}  ⊢ (b.1.1, b.2) ∈ dcut (step c, 0) S
      obtain ⟨h1, rfl⟩ := mem_filter.1 hb
      --> h1 : b ∈ B;  hb : b ∈ {x ∈ B | x.1.2 = b.1.2}  ⊢ (b.1.1, b.2) ∈ dcut (step b.1.2, 0) S
      simpa only [mem_dcut, mem_cut, mem_layer, Prod.mk_add_mk, add_zero] using h.1 b h1
    exact match i with | 0 => hG true | 1 => hG false | 2 => h.2
  --> ⊢ tw pm ![G true, G false, vertCut R] = xx ^ (#B + #(vertCut R))
  · have hG (c : Bool) : (B.filter (·.1.2 = c)).card = (G c).card := (card_image_of_injOn fun a ha b hb e =>
      Prod.ext (Prod.ext (Prod.mk.inj e).1 ((mem_filter.1 ha).2.trans (mem_filter.1 hb).2.symm)) (Prod.mk.inj e).2).symm
    rw [tw, Fin.prod_univ_three, card_eq_sum_card_fiberwise (s := B) (f := (·.1.2)) (t := univ) fun _ _ => mem_univ _,
      Fintype.sum_bool, hG, hG, pow_add, pow_add]
    --> ⊢ ((∏ v ∈ ![G true, G false, vertCut R] 0, bond pm v (v + ax 0)) * ∏ v ∈ ![G true, G false, vertCut R] 1, bond pm v (v + ax 1)) * ∏ v ∈ ![G true, G false, vertCut R] 2, bond pm v (v + ax 2) = xx ^ #(G true) * xx ^ #(G false) * xx ^ #(vertCut R)
    refine congrArg₂ (· * ·) (congrArg₂ (· * ·) (prod_eq_pow_card fun _ _ => bond_ax0 _)
      (prod_eq_pow_card fun _ _ => bond_ax1 _)) (prod_eq_pow_card fun v hv => (bond_ax2 v).trans (if_neg fun h => ?_))
    --> v : St;  hv : v ∈ ![G true, G false, vertCut R] 2;  h : pm = true ∧ v.2 = -1  ⊢ False
    have := (touch_dcut (ax 2) subset_rfl v hv).imp (hR h.1 _) (hR h.1 _)
    --> this : 1 ≤ v.2 ∨ 1 ≤ (v + ax 2).2
    simp only [add_ax2] at this
    --> this : 1 ≤ v.2 ∨ 1 ≤ v.2 + 1
    omega

#pace
theorem dens_star (pm : Bool) (lo hi : ℕ) (B : Finset (Edge × ℤ)) :
    dens pm lo hi (fun S => ∀ b ∈ B, b.1 ∈ cut (layer S b.2)) ≤ xx ^ B.card :=
  (dens_mono fun _ _ h => ⟨h, empty_subset _⟩).trans (dens_star_gen pm lo hi B ∅ fun _ _ h => nomatch h)

#pace
theorem dens_star_vert (pm : Bool) (lo hi : ℕ) (B : Finset (Edge × ℤ)) {z₁ z₂ : ℤ} (h : z₁ < z₂)
    (h0 : pm = true → 0 ≤ z₁) :
    dens pm lo hi (fun S => (∀ b ∈ B, b.1 ∈ cut (layer S b.2)) ∧
      (((0, z₁) : St) ∈ S ↔ ((0, z₁ + 1) : St) ∉ S) ∧ (((0, z₂) : St) ∈ S ↔ ((0, z₂ + 1) : St) ∉ S))
      ≤ xx ^ (B.card + 2) := by
  have h1 := dens_star_gen pm lo hi B ({0} ×ˢ Ioc z₁ z₂) fun e v hv => (h0 e).trans_lt (mem_Ioc.1 (mem_product.1 hv).2).1
  --> h1 : (dens pm lo hi fun S => (∀ b ∈ B, b.1 ∈ cut (layer S b.2)) ∧ vertCut ({0} ×ˢ Ioc z₁ z₂) ⊆ vertCut S) ≤ xx ^ (#B + #(vertCut ({0} ×ˢ Ioc z₁ z₂)))
  have e : vertCut ({0} ×ˢ Ioc z₁ z₂) = {(0, z₁), (0, z₂)} := by
    ext ⟨p, z⟩
    --> p : Pt;  z : ℤ  ⊢ (p, z) ∈ vertCut ({0} ×ˢ Ioc z₁ z₂) ↔ (p, z) ∈ {(0, z₁), (0, z₂)}
    simp only [mem_vertCut, mem_product, mem_singleton, mem_insert, mem_Ioc, Prod.mk.injEq]
    --> ⊢ (p = 0 ∧ z₁ < z ∧ z ≤ z₂ ↔ ¬(p = 0 ∧ z₁ < z + 1 ∧ z + 1 ≤ z₂)) ↔ p = 0 ∧ z = z₁ ∨ p = 0 ∧ z = z₂
    by_cases hp : p = 0
    --> hp : p = 0
    · simp only [hp, true_and]
      --> ⊢ (z₁ < z ∧ z ≤ z₂ ↔ ¬(z₁ < z + 1 ∧ z + 1 ≤ z₂)) ↔ z = z₁ ∨ z = z₂
      omega
    --> hp : ¬p = 0
    · simp [hp]
  rw [e, card_pair (by simp [h.ne])] at h1
  --> h1 : (dens pm lo hi fun S => (∀ b ∈ B, b.1 ∈ cut (layer S b.2)) ∧ {(0, z₁), (0, z₂)} ⊆ vertCut S) ≤ xx ^ (#B + 2)
  simpa only [insert_subset_iff, singleton_subset_iff, mem_vertCut] using h1

end Ising

end

section -- Ising.Chain




/-! Owner: helper3. Chains of contours. -/
namespace Ising.Poly
open Finset Relation

variable {pm : Bool} {lo hi : ℕ}

#pace
theorem Pr_exists_le {ι : Type} [Nonempty ι] {Λ : Finset St} {E : Finset St → Prop} {c : ℝ} (A : ι → Prop)
    (F : ι → Finset St → Prop) (h : ∀ S, E S → ∃ i, A i ∧ F i S)
    (hc : ∀ T : Finset ι, (∀ i ∈ T, A i) → ∑ i ∈ T, Pr pm Λ (F i) ≤ c) : Pr pm Λ E ≤ c := by
  classical
  choose! i h1 h2 using h
  --> i : Finset St → ι;  h1 : ∀ (S : Finset St), E S → A (i S);  h2 : ∀ (S : Finset St), E S → F (i S) S
  exact (Pr_le_sum ((Λ.powerset.filter E).image i) F fun S s e => ⟨i S, mem_image_of_mem _ (by simp [s, e]), h2 S e⟩).trans
    (hc _ (forall_mem_image.2 fun S e => h1 S (mem_filter.1 e).2))

#pace
/-- The union bound over all atoms at a site. -/
theorem dens_le_atoms {E : Finset St → Prop} {p : Pt} {z : ℤ} {f : Finset Pt → ℝ} {c k : ℝ}
    (hz : pm = true → 0 ≤ z ∧ hi ≤ lo + 1) (hs : SumLe (AtomAt p) f c) (hk : 0 ≤ k) {F : Finset Pt → Finset St → Prop}
    (h : ∀ S, E S → ∃ Q, AtomAt p Q ∧ cut Q ⊆ cut (layer S z) ∧ F Q S)
    (hF : ∀ Q, AtomAt p Q → dens pm lo hi (F Q) ≤ k * (xx ^ (cut Q).card * f Q)) : dens pm lo hi E ≤ k * c := by
  classical
  refine le_of_forall_pos_le_add fun ε hε => ?_
  --> ε : ℝ;  hε : 0 < ε  ⊢ dens pm lo hi E ≤ k * c + ε
  have := xx_pos
  --> this : 0 < xx
  have sm : Summable fun Q => if AtomAt p Q then xx ^ (cut Q).card * 1 else 0 :=
    summable_of_sum_le (fun Q => by dsimp; positivity) fun T =>
      (sum_filter _ _).ge.trans (count_one p _ fun _ h => (mem_filter.1 h).2)
  obtain ⟨T, hT⟩ := sm.vanishing (Iic_mem_nhds hε)
  --> T : Finset (Finset Pt)
  --> hT : ∀ (t : Finset (Finset Pt)), Disjoint t T → (∑ k ∈ t, if AtomAt p k then xx ^ #(cut k) * 1 else 0) ∈ Set.Iic ε
  refine (dens_le_add (F := fun S => ∃ Q ∈ T.filter (AtomAt p), F Q S)
    (G := fun S => ∃ Q, (Q ∉ T ∧ AtomAt p Q) ∧ cut Q ⊆ cut (layer S z)) fun S _ e => ?_).trans (add_le_add ?_ ?_)
  --> S : Finset St;  x✝ : InSlab lo hi S;  e : E S
  --> ⊢ (∃ Q ∈ filter (AtomAt p) T, F Q S) ∨ ∃ Q, (Q ∉ T ∧ AtomAt p Q) ∧ cut Q ⊆ cut (layer S z)
  · obtain ⟨Q, h1, h2, h3⟩ := h S e
    --> Q : Finset Pt;  h1 : AtomAt p Q;  h2 : cut Q ⊆ cut (layer S z);  h3 : F Q S
    exact (em (Q ∈ T)).imp (fun m => ⟨Q, mem_filter.2 ⟨m, h1⟩, h3⟩) fun m => ⟨Q, ⟨m, h1⟩, h2⟩
  --> ⊢ (dens pm lo hi fun S => ∃ Q ∈ filter (AtomAt p) T, F Q S) ≤ k * c
  · refine (dens_le_sum _ F fun _ _ h => h).trans ((sum_le_sum fun Q h => hF Q (mem_filter.1 h).2).trans ?_)
    --> ⊢ ∑ i ∈ T with (AtomAt p) i, k * (xx ^ #(cut i) * f i) ≤ k * c
    rw [← mul_sum]
    --> ⊢ k * ∑ i ∈ T with (AtomAt p) i, xx ^ #(cut i) * f i ≤ k * c
    exact mul_le_mul_of_nonneg_left (hs _ fun _ h => (mem_filter.1 h).2) hk
  --> ⊢ (dens pm lo hi fun S => ∃ Q, (Q ∉ T ∧ AtomAt p Q) ∧ cut Q ⊆ cut (layer S z)) ≤ ε
  refine dens_le_of_Pr_le fun N q _ => Pr_exists_le (fun Q => Q ∉ T ∧ AtomAt p Q)
    (fun Q S => cut (Q.image (· + q)) ⊆ cut (layer S z)) (fun S ⟨Q, h1, h2⟩ => ⟨Q, h1, ?_⟩) fun U hU => ?_
  --> N : ℕ;  q : Pt;  x✝¹ : q ∈ rect N N;  S : Finset St
  --> x✝ : ∃ Q, (Q ∉ T ∧ AtomAt p Q) ∧ cut Q ⊆ cut (layer (shift q S) z);  Q : Finset Pt
  --> h1 : Q ∉ T ∧ AtomAt p Q;  h2 : cut Q ⊆ cut (layer (shift q S) z)
  --> ⊢ cut (image (fun x => x + q) Q) ⊆ cut (layer S z)
  · rw [cut_image, image_subset_iff]
    --> ⊢ ∀ x ∈ cut Q, (x.1 + q, x.2) ∈ cut (layer S z)
    intro e he
    --> e : Edge;  he : e ∈ cut Q  ⊢ (e.1 + q, e.2) ∈ cut (layer S z)
    simpa only [mem_cut, mem_layer, mem_shift, add_right_comm _ q] using h2 he
  --> N : ℕ;  q : Pt;  x✝ : q ∈ rect N N;  U : Finset (Finset Pt);  hU : ∀ i ∈ U, i ∉ T ∧ AtomAt p i
  --> ⊢ (∑ i ∈ U, Pr pm (slab (rect N N) lo hi) fun S => cut (image (fun x => x + q) i) ⊆ cut (layer S z)) ≤ ε
  refine le_trans (sum_le_sum fun Q hQ => ?_) (hT U (disjoint_left.2 fun Q h => (hU Q h).1))
  --> Q : Finset Pt;  hQ : Q ∈ U
  --> ⊢ (Pr pm (slab (rect N N) lo hi) fun S => cut (image (fun x => x + q) Q) ⊆ cut (layer S z)) ≤ if AtomAt p Q then xx ^ #(cut Q) * 1 else 0
  rw [if_pos (hU Q hQ).2, mul_one, ← card_cut_image Q q]
  --> ⊢ … ≤ xx ^ #(cut (image (fun x => x + q) Q))
  exact vanBeijeren pm _ lo hi z hz _

variable {B : Finset (Edge × ℤ)} {S : Finset St} {Q : Finset Pt} {z : ℤ}

#pace
theorem Unsat.union (h : Unsat B S) (s : cut Q ⊆ cut (layer S z)) : Unsat (B ∪ cut Q ×ˢ {z}) S :=
  forall_mem_union.2 ⟨h, fun b hb => mem_singleton.1 (mem_product.1 hb).2 ▸ s (mem_product.1 hb).1⟩

#pace
theorem pow_card_union (h : Disjoint B (cut Q ×ˢ {z})) : xx ^ (B ∪ cut Q ×ˢ {z}).card = xx ^ B.card * xx ^ (cut Q).card := by
  rw [card_union_of_disjoint h, card_product, card_singleton, mul_one, pow_add]

#pace
/-- The component `K` of `p` in `L`, and an atom around it. -/
theorem peel {L : Finset Pt} {p : Pt} (h : p ∈ L) :
    ∃ K Q, p ∈ K ∧ K ⊆ L ∧ K ⊆ Q ∧ Atom Q ∧ cut Q ⊆ cut K ∧ cut K ⊆ cut L := by
  obtain ⟨K, ⟨h1, h2, h3⟩, m⟩ := exists_minimal_of_wellFoundedLT (fun K => p ∈ K ∧ K ⊆ L ∧ cut K ⊆ cut L)
    ⟨L, h, le_rfl, le_rfl⟩
  --> K : Finset Pt;  m : ∀ ⦃y : Finset Pt⦄, (fun K => p ∈ K ∧ K ⊆ L ∧ cut K ⊆ cut L) y → y ⊆ K → K ⊆ y
  --> h1 : p ∈ K;  h2 : K ⊆ L;  h3 : cut K ⊆ cut L
  obtain ⟨Q, q1, q2, q3⟩ := exists_atom h1
  --> Q : Finset Pt;  q1 : Atom Q;  q2 : p ∈ Q;  q3 : cut Q ⊆ cut K
  refine ⟨K, Q, h1, h2, (m ⟨mem_inter.2 ⟨h1, q2⟩, inter_subset_left.trans h2, fun e he => h3 ?_⟩
    inter_subset_left).trans inter_subset_right, q1, q3, h3⟩
  --> e : Edge;  he : e ∈ cut (K ∩ Q)  ⊢ e ∈ cut K
  have := @q3 e
  --> this : e ∈ cut Q → e ∈ cut K
  simp only [mem_cut, mem_inter] at this he ⊢
  --> this : (e.1 ∈ Q ↔ e.1 + step e.2 ∉ Q) → (e.1 ∈ K ↔ e.1 + step e.2 ∉ K)
  --> he : e.1 ∈ K ∧ e.1 ∈ Q ↔ ¬(e.1 + step e.2 ∈ K ∧ e.1 + step e.2 ∈ Q)  ⊢ e.1 ∈ K ↔ e.1 + step e.2 ∉ K
  clear * - this he
  grind

#pace
theorem Reach.next {G : St → Prop} {p : Pt} (h : Reach pm G B (p, z) S) :
    ∃ Q, AtomAt p Q ∧ cut Q ⊆ cut (layer S z) ∧ Disjoint B (cut Q ×ˢ {z}) ∧ ∃ u ∈ Q, Unsat (B ∪ cut Q ×ˢ {z}) S ∧
      (¬G (u, z) → Reach pm G (B ∪ cut Q ×ˢ {z}) (u, z + 1) S ∨ Reach pm G (B ∪ cut Q ×ˢ {z}) (u, z - 1) S) := by
  obtain ⟨hB, S', w, hS, ⟨hp, hc⟩, hG⟩ := h
  --> hB : Unsat B S;  S' : Finset St;  w : St
  --> hS : ∀ (z : ℤ), ∀ e ∈ cut (layer S' z), e ∈ cut (layer S z) ∧ (e, z) ∉ B;  hG : G w
  --> hp : Up pm S' (p, z);  hc : ReflTransGen (fun a b => b - a ∈ dirs ∧ Up pm S' b) (p, z) w
  obtain ⟨K, Q, pK, KL, KQ, hQ, c1, c2⟩ := peel (mem_layer.2 hp.1)
  --> K Q : Finset Pt;  pK : p ∈ K;  KL : K ⊆ layer S' z;  KQ : K ⊆ Q;  hQ : Atom Q;  c1 : cut Q ⊆ cut K
  --> c2 : cut K ⊆ cut (layer S' z)
  have c3 : cut Q ⊆ cut (layer S z) := fun e he => (hS z e (c2 (c1 he))).1
  refine ⟨Q, ⟨hQ, KQ pK⟩, c3, disjoint_right.2 fun ⟨e, y⟩ h => ?_, ?_⟩
  --> x✝ : Edge × ℤ;  e : Edge;  y : ℤ;  h : (e, y) ∈ cut Q ×ˢ {z}  ⊢ (e, y) ∉ B
  · simp only [mem_product, mem_singleton] at h
    --> h : e ∈ cut Q ∧ y = z
    exact h.2 ▸ (hS z e (c2 (c1 h.1))).2
  --> ⊢ ∃ u ∈ Q, Unsat (B ∪ cut Q ×ˢ {z}) S ∧ (¬G (u, z) → Reach pm G (B ∪ cut Q ×ˢ {z}) (u, z + 1) S ∨ Reach pm G (B ∪ cut Q ×ˢ {z}) (u, z - 1) S)
  by_cases hw : w.1 ∈ K ∧ w.2 = z
  --> hw : w.1 ∈ K ∧ w.2 = z
  · exact ⟨w.1, KQ hw.1, hB.union c3, fun h => absurd (hw.2 ▸ hG) h⟩
  --> hw : ¬(w.1 ∈ K ∧ w.2 = z)
  obtain ⟨⟨u, z⟩, ⟨u', z'⟩, ⟨hu, rfl⟩, ⟨hd, hu'⟩, hn, hr⟩ := last_exit (P := fun w => w.1 ∈ K ∧ w.2 = z) hc ⟨pK, rfl⟩ hw
  --> u u' : Pt;  z' : ℤ;  hu : (u, z).1 ∈ K;  hp : Up pm S' (p, (u, z).2)
  --> hc : ReflTransGen (fun a b => b - a ∈ dirs ∧ Up pm S' b) (p, (u, z).2) w;  KL : K ⊆ layer S' (u, z).2
  --> c2 : cut K ⊆ cut (layer S' (u, z).2);  c3 : cut Q ⊆ cut (layer S (u, z).2)
  --> hw : ¬(w.1 ∈ K ∧ w.2 = (u, z).2);  hd : (u', z') - (u, z) ∈ dirs;  hu' : Up pm S' (u', z')
  --> hn : ¬((u', z').1 ∈ K ∧ (u', z').2 = (u, z).2)
  --> hr : ReflTransGen (fun x y => (y - x ∈ dirs ∧ Up pm S' y) ∧ ¬(y.1 ∈ K ∧ y.2 = (u, z).2)) (u', z') w
  --> ⊢ ∃ u_1 ∈ Q, Unsat (B ∪ cut Q ×ˢ {(u, z).2}) S ∧ (¬G (u_1, (u, z).2) → Reach pm G (B ∪ cut Q ×ˢ {(u, z).2}) (u_1, (u, z).2 + 1) S ∨ Reach pm G (B ∪ cut Q ×ˢ {(u, z).2}) (u_1, (u, z).2 - 1) S)
  dsimp only at *
  --> hu : u ∈ K;  hp : Up pm S' (p, z);  hc : ReflTransGen (fun a b => b - a ∈ dirs ∧ Up pm S' b) (p, z) w
  --> KL : K ⊆ layer S' z;  c2 : cut K ⊆ cut (layer S' z);  c3 : cut Q ⊆ cut (layer S z)
  --> hw : ¬(w.1 ∈ K ∧ w.2 = z);  hn : ¬(u' ∈ K ∧ z' = z)
  --> hr : ReflTransGen (fun x y => (y - x ∈ dirs ∧ Up pm S' y) ∧ ¬(y.1 ∈ K ∧ y.2 = z)) (u', z') w
  --> ⊢ ∃ u ∈ Q, Unsat (B ∪ cut Q ×ˢ {z}) S ∧ (¬G (u, z) → Reach pm G (B ∪ cut Q ×ˢ {z}) (u, z + 1) S ∨ Reach pm G (B ∪ cut Q ×ˢ {z}) (u, z - 1) S)
  refine ⟨u, KQ hu, hB.union c3, fun _ => ?_⟩
  --> x✝ : ¬G (u, z)
  --> ⊢ Reach pm G (B ∪ cut Q ×ˢ {z}) (u, z + 1) S ∨ Reach pm G (B ∪ cut Q ×ˢ {z}) (u, z - 1) S
  have cl (a : Pt) (b : Bool) := @c2 (a, b)
  --> cl : ∀ (a : Pt) (b : Bool), (a, b) ∈ cut K → (a, b) ∈ cut (layer S' z)
  have KL' (a : Pt) (h : a ∈ K) := mem_layer.1 (KL h)
  --> KL' : ∀ a ∈ K, (a, z) ∈ S'
  simp only [mem_cut, mem_layer] at cl
  --> cl : ∀ (a : Pt) (b : Bool), (a ∈ K ↔ a + step b ∉ K) → ((a, z) ∈ S' ↔ (a + step b, z) ∉ S')
  have key : Reach pm G (B ∪ cut Q ×ˢ {z}) (u', z') S := by
    refine ⟨hB.union c3, S'.filter fun w => ¬(w.1 ∈ K ∧ w.2 = z), w, fun y e he => ?_,
      ⟨⟨mem_filter.2 ⟨hu'.1, hn⟩, hu'.2⟩, ReflTransGen.mono (fun a b h => ⟨h.1.1, mem_filter.2 ⟨h.1.2.1, h.2⟩, h.1.2.2⟩) _ _ hr⟩, hG⟩
    --> y : ℤ;  e : Edge;  he : e ∈ cut (layer ({w ∈ S' | ¬(w.1 ∈ K ∧ w.2 = z)}) y)
    --> ⊢ e ∈ cut (layer S y) ∧ (e, y) ∉ B ∪ cut Q ×ˢ {z}
    suffices k : e ∈ cut (layer S' y) ∧ (e ∈ cut K → y ≠ z) by
      --> k : e ∈ cut (layer S' y) ∧ (e ∈ cut K → y ≠ z)
      simp only [mem_union, mem_product, mem_singleton, hS y e k.1, false_or, true_and, not_and]
      --> ⊢ e ∈ cut Q → ¬y = z
      exact fun h => k.2 (c1 h)
    simp only [mem_cut, mem_layer, mem_filter] at he ⊢
    --> he : (e.1, y) ∈ S' ∧ ¬(e.1 ∈ K ∧ y = z) ↔ ¬((e.1 + step e.2, y) ∈ S' ∧ ¬(e.1 + step e.2 ∈ K ∧ y = z))
    --> ⊢ ((e.1, y) ∈ S' ↔ (e.1 + step e.2, y) ∉ S') ∧ ((e.1 ∈ K ↔ e.1 + step e.2 ∉ K) → y ≠ z)
    have := cl e.1 e.2
    --> this : (e.1 ∈ K ↔ e.1 + step e.2 ∉ K) → ((e.1, z) ∈ S' ↔ (e.1 + step e.2, z) ∉ S')
    clear * - this he KL'
    grind
  have : u' = u ∧ (z' = z + 1 ∨ z' = z - 1) ∨ z' = z ∧ ∃ b, u' = u + step b ∨ u = u' + step b := by
    simp only [mem_dirs, Prod.fst_sub, Prod.snd_sub] at hd
    --> hd : u'.1 - u.1 = 1 ∧ u'.2 - u.2 = 0 ∧ z' - z = 0 ∨ u'.1 - u.1 = -1 ∧ u'.2 - u.2 = 0 ∧ z' - z = 0 ∨ u'.1 - u.1 = 0 ∧ u'.2 - u.2 = 1 ∧ z' - z = 0 ∨ u'.1 - u.1 = 0 ∧ u'.2 - u.2 = -1 ∧ z' - z = 0 ∨ u'.1 - u.1 = 0 ∧ u'.2 - u.2 = 0 ∧ z' - z = 1 ∨ u'.1 - u.1 = 0 ∧ u'.2 - u.2 = 0 ∧ z' - z = -1
    simp only [Bool.exists_bool, step, Prod.ext_iff, Prod.fst_add, Prod.snd_add, if_true, Bool.false_eq_true, if_false]
    --> ⊢ (u'.1 = u.1 ∧ u'.2 = u.2) ∧ (z' = z + 1 ∨ z' = z - 1) ∨ z' = z ∧ ((u'.1 = u.1 + 0 ∧ u'.2 = u.2 + 1 ∨ u.1 = u'.1 + 0 ∧ u.2 = u'.2 + 1) ∨ u'.1 = u.1 + 1 ∧ u'.2 = u.2 + 0 ∨ u.1 = u'.1 + 1 ∧ u.2 = u'.2 + 0)
    clear * - hd
    omega
  obtain ⟨rfl, rfl | rfl⟩ | ⟨rfl, b, e⟩ := this
  --> hu : u' ∈ K;  x✝ : ¬G (u', z);  hu' : Up pm S' (u', z + 1);  hn : ¬(u' ∈ K ∧ z + 1 = z)
  --> hr : ReflTransGen (fun x y => (y - x ∈ dirs ∧ Up pm S' y) ∧ ¬(y.1 ∈ K ∧ y.2 = z)) (u', z + 1) w
  --> key : Reach pm G (B ∪ cut Q ×ˢ {z}) (u', z + 1) S;  hd : (u', z + 1) - (u', z) ∈ dirs
  --> ⊢ Reach pm G (B ∪ cut Q ×ˢ {z}) (u', z + 1) S ∨ Reach pm G (B ∪ cut Q ×ˢ {z}) (u', z - 1) S
  · exact .inl key
  --> hu : u' ∈ K;  x✝ : ¬G (u', z);  hu' : Up pm S' (u', z - 1);  hn : ¬(u' ∈ K ∧ z - 1 = z)
  --> hr : ReflTransGen (fun x y => (y - x ∈ dirs ∧ Up pm S' y) ∧ ¬(y.1 ∈ K ∧ y.2 = z)) (u', z - 1) w
  --> key : Reach pm G (B ∪ cut Q ×ˢ {z}) (u', z - 1) S;  hd : (u', z - 1) - (u', z) ∈ dirs
  --> ⊢ Reach pm G (B ∪ cut Q ×ˢ {z}) (u', z + 1) S ∨ Reach pm G (B ∪ cut Q ×ˢ {z}) (u', z - 1) S
  · exact .inr key
  --> hp : Up pm S' (p, z');  hc : ReflTransGen (fun a b => b - a ∈ dirs ∧ Up pm S' b) (p, z') w
  --> KL : K ⊆ layer S' z';  c2 : cut K ⊆ cut (layer S' z');  c3 : cut Q ⊆ cut (layer S z')
  --> hw : ¬(w.1 ∈ K ∧ w.2 = z');  hd : (u', z') - (u, z') ∈ dirs;  hn : ¬(u' ∈ K ∧ z' = z')
  --> hr : ReflTransGen (fun x y => (y - x ∈ dirs ∧ Up pm S' y) ∧ ¬(y.1 ∈ K ∧ y.2 = z')) (u', z') w
  --> x✝ : ¬G (u, z');  KL' : ∀ a ∈ K, (a, z') ∈ S'
  --> cl : ∀ (a : Pt) (b : Bool), (a ∈ K ↔ a + step b ∉ K) → ((a, z') ∈ S' ↔ (a + step b, z') ∉ S')
  --> key : Reach pm G (B ∪ cut Q ×ˢ {z'}) (u', z') S;  b : Bool;  e : u' = u + step b ∨ u = u' + step b
  --> ⊢ Reach pm G (B ∪ cut Q ×ˢ {z'}) (u, z' + 1) S ∨ Reach pm G (B ∪ cut Q ×ˢ {z'}) (u, z' - 1) S
  have h1 := cl u b
  --> h1 : (u ∈ K ↔ u + step b ∉ K) → ((u, z') ∈ S' ↔ (u + step b, z') ∉ S')
  have h2 := cl u' b
  --> h2 : (u' ∈ K ↔ u' + step b ∉ K) → ((u', z') ∈ S' ↔ (u' + step b, z') ∉ S')
  have h3 := hu'.1
  --> h3 : (u', z') ∈ S'
  have h4 := KL' u hu
  --> h4 : (u, z') ∈ S'
  exfalso
  --> ⊢ False
  clear * - h1 h2 h3 h4 e hu hn
  grind

variable {G : St → Prop} {f g h : St → ℝ}

#pace
theorem Bound.next (hh : pm = true → hi ≤ lo + 1) (hs : Super G g h f) (hf : Bound pm lo hi G f) : Bound pm lo hi G g := by
  rintro B ⟨p, z⟩
  --> B : Finset (Edge × ℤ);  p : Pt;  z : ℤ  ⊢ dens pm lo hi (Reach pm G B (p, z)) ≤ xx ^ #B * g (p, z)
  have := xx_pos
  --> this : 0 < xx
  have f0 (v : St) : 0 ≤ f v := by simpa using (dens_nonneg ..).trans (hf ∅ v)
  have h0 (v : St) : 0 ≤ h v := (em (G v)).elim (fun e => zero_le_one.trans (hs.goal v e))
    fun e => (add_nonneg (f0 _) (f0 _)).trans (hs.move _ _ e)
  by_cases hz : pm = true → 0 ≤ z
  swap
  --> hz : ¬(pm = true → 0 ≤ z)
  · rw [dens_eq_zero fun S _ ⟨_, _, _, _, h, _⟩ => hz h.1.2]
    --> ⊢ 0 ≤ xx ^ #B * g (p, z)
    exact mul_nonneg (by positivity) (hs.sum p z ∅ (by simp))
  --> hz : pm = true → 0 ≤ z
  refine dens_le_atoms (fun e => ⟨hz e, hh e⟩) (hs.sum p z) (by positivity) (fun S e => e.next) fun Q _ => ?_
  --> Q : Finset Pt;  x✝ : AtomAt p Q
  --> ⊢ (dens pm lo hi fun S => Disjoint B (cut Q ×ˢ {z}) ∧ ∃ u ∈ Q, Unsat (B ∪ cut Q ×ˢ {z}) S ∧ (¬G (u, z) → Reach pm G (B ∪ cut Q ×ˢ {z}) (u, z + 1) S ∨ Reach pm G (B ∪ cut Q ×ˢ {z}) (u, z - 1) S)) ≤ xx ^ #B * (xx ^ #(cut Q) * ∑ u ∈ Q, h (u, z))
  by_cases hd : Disjoint B (cut Q ×ˢ {z})
  swap
  --> hd : ¬Disjoint B (cut Q ×ˢ {z})
  · rw [dens_eq_zero fun S _ h => hd h.1]
    --> ⊢ 0 ≤ xx ^ #B * (xx ^ #(cut Q) * ∑ u ∈ Q, h (u, z))
    have := sum_nonneg (s := Q) fun u _ => h0 (u, z)
    --> this : 0 ≤ ∑ i ∈ Q, h (i, z)
    positivity
  --> hd : Disjoint B (cut Q ×ˢ {z})
  rw [← mul_assoc, ← pow_card_union hd, mul_sum]
  --> ⊢ … ≤ ∑ i ∈ Q, xx ^ #(B ∪ cut Q ×ˢ {z}) * h (i, z)
  refine (dens_le_sum Q _ fun S _ e => e.2).trans (sum_le_sum fun u _ => ?_)
  --> u : Pt;  x✝ : u ∈ Q  ⊢ (dens pm lo hi fun S => …) ≤ xx ^ #(B ∪ cut Q ×ˢ {z}) * h (u, z)
  by_cases e : G (u, z)
  --> e : G (u, z)
  · exact (dens_mono fun _ _ h => h.1).trans ((dens_star ..).trans (le_mul_of_one_le_right (by positivity) (hs.goal _ e)))
  --> e : ¬G (u, z)
  refine (dens_le_add fun _ _ h => h.2 e).trans ((add_le_add (hf _ _) (hf _ _)).trans ?_)
  --> ⊢ xx ^ #(B ∪ cut Q ×ˢ {z}) * f (u, z + 1) + xx ^ #(B ∪ cut Q ×ˢ {z}) * f (u, z - 1) ≤ xx ^ #(B ∪ cut Q ×ˢ {z}) * h (u, z)
  rw [← mul_add]
  --> ⊢ xx ^ #(B ∪ cut Q ×ˢ {z}) * (f (u, z + 1) + f (u, z - 1)) ≤ xx ^ #(B ∪ cut Q ×ˢ {z}) * h (u, z)
  exact mul_le_mul_of_nonneg_left (hs.move _ _ e) (by positivity)

#pace
theorem SumLe.smul {A : Finset Pt → Prop} {f g : Finset Pt → ℝ} {c d : ℝ} (h : SumLe A f c) (k : ℝ) (hk : 0 ≤ k)
    (e : ∀ Q, g Q = f Q * k) (hd : c * k ≤ d) : SumLe A g d := fun T hT => by
  --> ⊢ ∑ Q ∈ T, xx ^ #(cut Q) * g Q ≤ d
  simp only [e, ← mul_assoc, ← sum_mul]
  --> ⊢ (∑ i ∈ T, xx ^ #(cut i) * f i) * k ≤ d
  exact (mul_le_mul_of_nonneg_right (h T hT) hk).trans hd

#pace
theorem Super.dens_le (hs : Super G f h f) (hh : pm = true → hi ≤ lo + 1) (v : St) :
    dens pm lo hi (fun S => ∃ w, Conn pm S v w ∧ G w) ≤ f v := by
  have key (n : ℕ) : Bound pm lo hi G fun v => f v + 0.1 ^ n := by
    induction n with
    | zero =>
      --> ⊢ Bound pm lo hi G fun v => f v + 0.1 ^ 0
      exact fun B v => (dens_mono fun _ _ h => h.1).trans ((dens_star ..).trans
        (le_mul_of_one_le_right (pow_pos xx_pos _).le (by simpa using hs.sum v.1 v.2 ∅ (by simp))))
    | succ n ih =>
      --> ih : Bound pm lo hi G fun v => f v + 0.1 ^ n  ⊢ Bound pm lo hi G fun v => f v + 0.1 ^ (n + 1)
      have p0 : (0 : ℝ) ≤ 2 * 0.1 ^ n := by positivity
      refine ih.next (h := fun v => h v + 2 * 0.1 ^ n) hh ⟨fun p z T hT => ?_, fun w e => by linarith [hs.goal w e],
        fun u z e => by linarith [hs.move u z e]⟩
      --> p : Pt;  z : ℤ;  T : Finset (Finset Pt);  hT : ∀ Q ∈ T, AtomAt p Q
      --> ⊢ ∑ Q ∈ T, xx ^ #(cut Q) * (fun Q => ∑ u ∈ Q, (h (u, z) + 2 * 0.1 ^ n)) Q ≤ f (p, z) + 0.1 ^ (n + 1)
      simp only [sum_add_distrib, mul_add]
      --> ⊢ ∑ x ∈ T, xx ^ #(cut x) * ∑ x ∈ x, h (x, z) + ∑ x ∈ T, xx ^ #(cut x) * ∑ x ∈ x, 2 * 0.1 ^ n ≤ f (p, z) + 0.1 ^ (n + 1)
      exact add_le_add (hs.sum p z T hT) ((count_card p).smul _ p0 (by simp) (by rw [pow_succ]; linarith) T hT)
  refine (dens_mono (F := Reach pm G ∅ v) fun S _ ⟨w, h⟩ => ⟨by simp [Unsat], S, w, by simp, h⟩).trans
    (le_of_forall_pos_le_add fun ε hε => ?_)
  --> ε : ℝ;  hε : 0 < ε  ⊢ dens pm lo hi (Reach pm G ∅ v) ≤ f v + ε
  obtain ⟨n, hn⟩ := exists_pow_lt_of_lt_one hε (show (0.1 : ℝ) < 1 by norm_num)
  --> n : ℕ;  hn : 0.1 ^ n < ε
  exact (key n ∅ v).trans (by simpa using hn.le)

#pace
/-- Each further flipped site of the column costs a factor 0.0151. -/
theorem dens_column (hh : pm = true → hi ≤ lo + 1) {E : Finset St → Prop} {c : ℝ} (hc : 0 ≤ c)
    (hE : ∀ B, dens pm lo hi (fun S => Unsat B S ∧ E S) ≤ xx ^ B.card * c) (T : Finset ℤ) (B : Finset (Edge × ℤ))
    (hT : ∀ z ∈ T, pm = true → 0 ≤ z) (hB : ∀ b ∈ B, ∀ z ∈ T, b.2 ≠ z) :
    dens pm lo hi (fun S => (Unsat B S ∧ E S) ∧ ∀ z ∈ T, ((0, z) : St) ∈ S) ≤ xx ^ B.card * c * 0.0151 ^ T.card := by
  have := xx_pos
  --> this : 0 < xx
  induction T using Finset.induction_on generalizing B with
  --> hT : ∀ z ∈ ∅, pm = true → 0 ≤ z;  hB : ∀ b ∈ B, ∀ z ∈ ∅, b.2 ≠ z
  --> ⊢ (dens pm lo hi fun S => (Unsat B S ∧ E S) ∧ ∀ z ∈ ∅, (0, z) ∈ S) ≤ xx ^ #B * c * 151e-4 ^ #∅
  | empty => simpa using hE B
  | insert z T hz ih =>
    --> z : ℤ;  hz : z ∉ T
    --> ih : ∀ (B : Finset (Edge × ℤ)), (∀ z ∈ T, pm = true → 0 ≤ z) → (∀ b ∈ B, ∀ z ∈ T, b.2 ≠ z) → (dens pm lo hi fun S => (Unsat B S ∧ E S) ∧ ∀ z ∈ T, (0, z) ∈ S) ≤ xx ^ #B * c * 151e-4 ^ #T
    --> hT : ∀ z_1 ∈ insert z T, pm = true → 0 ≤ z_1;  hB : ∀ b ∈ B, ∀ z_1 ∈ insert z T, b.2 ≠ z_1
    --> ⊢ (dens pm lo hi fun S => (Unsat B S ∧ E S) ∧ ∀ z_1 ∈ insert z T, (0, z_1) ∈ S) ≤ xx ^ #B * c * 151e-4 ^ #(insert z T)
    simp only [forall_mem_insert] at hB hT ⊢
    --> hB : ∀ b ∈ B, b.2 ≠ z ∧ ∀ x ∈ T, b.2 ≠ x;  hT : (pm = true → 0 ≤ z) ∧ ∀ x ∈ T, pm = true → 0 ≤ x
    --> ⊢ (dens pm lo hi fun S => (Unsat B S ∧ E S) ∧ (0, z) ∈ S ∧ ∀ x ∈ T, (0, x) ∈ S) ≤ …
    rw [card_insert_of_notMem hz, pow_succ, ← mul_assoc]
    --> ⊢ … ≤ xx ^ #B * c * 151e-4 ^ #T * 151e-4
    refine dens_le_atoms (z := z) (fun e => ⟨hT.1 e, hh e⟩) (count_one 0) (by positivity)
      (F := fun Q S => (Unsat (B ∪ cut Q ×ˢ {z}) S ∧ E S) ∧ ∀ z ∈ T, ((0, z) : St) ∈ S) (fun S e => ?_)
      fun Q _ => (ih (B ∪ cut Q ×ˢ ({z} : Finset ℤ)) hT.2 (forall_mem_union.2 ⟨fun b h => (hB b h).2, fun b h y hy => ?_⟩)).trans_eq ?_
    --> S : Finset St;  e : (Unsat B S ∧ E S) ∧ (0, z) ∈ S ∧ ∀ x ∈ T, (0, x) ∈ S
    --> ⊢ ∃ Q, AtomAt 0 Q ∧ cut Q ⊆ cut (layer S z) ∧ (Unsat (B ∪ cut Q ×ˢ {z}) S ∧ E S) ∧ ∀ z ∈ T, (0, z) ∈ S
    · obtain ⟨Q, h1, h2, h3⟩ := exists_atom (mem_layer.2 e.2.1)
      --> Q : Finset Pt;  h1 : Atom Q;  h2 : 0 ∈ Q;  h3 : cut Q ⊆ cut (layer S z)
      exact ⟨Q, ⟨h1, h2⟩, h3, ⟨e.1.1.union h3, e.1.2⟩, e.2.2⟩
    --> Q : Finset Pt;  x✝ : AtomAt 0 Q;  b : Edge × ℤ;  h : b ∈ cut Q ×ˢ {z};  y : ℤ;  hy : y ∈ T  ⊢ b.2 ≠ y
    · rw [mem_singleton.1 (mem_product.1 h).2]
      --> ⊢ z ≠ y
      exact fun e => hz (e ▸ hy)
    --> Q : Finset Pt;  x✝ : AtomAt 0 Q
    --> ⊢ xx ^ #(B ∪ cut Q ×ˢ {z}) * c * 151e-4 ^ #T = xx ^ #B * c * 151e-4 ^ #T * (xx ^ #(cut Q) * 1)
    · rw [pow_card_union (disjoint_left.2 fun b h k => (hB b h).1 (mem_singleton.1 (mem_product.1 k).2))]
      --> ⊢ xx ^ #B * xx ^ #(cut Q) * c * 151e-4 ^ #T = xx ^ #B * c * 151e-4 ^ #T * (xx ^ #(cut Q) * 1)
      ring

#pace
theorem count_unit (p : Pt) {a b e : ℝ} (h0 : 0 ≤ a) (ab : a ≤ b) (e0 : 0 ≤ e) (eb : e ≤ b) :
    SumLe (AtomAt p) (fun Q => (if Q = {p} then a else b) + ∑ _ ∈ Q.erase p, e) (0.0081 * a + 0.007 * b + 0.01867 * e) := fun T hT => by
  --> ⊢ ∑ Q ∈ T, xx ^ #(cut Q) * (fun Q => (if Q = {p} then a else b) + ∑ x ∈ Q.erase p, e) Q ≤ 81e-4 * a + 7e-3 * b + 1867e-5 * e
  obtain ⟨Q, q, i, s⟩ := exists_atom (mem_singleton_self p)
  --> Q : Finset Pt;  q : Atom Q;  i : p ∈ Q;  s : cut Q ⊆ cut {p}
  obtain rfl : Q = {p} := by
    refine eq_singleton_iff_unique_mem.2 ⟨i, fun u h => by_contra fun n => ?_⟩
    --> u : Pt;  h : u ∈ Q;  n : ¬u = p  ⊢ False
    obtain ⟨⟨x, y⟩, h, m⟩ := (Q.erase p).exists_max_image (fun u => (u.1 - p.1).natAbs) ⟨u, mem_erase.2 ⟨n, h⟩⟩
    --> x y : ℤ;  h : (x, y) ∈ Q.erase p;  m : ∀ x' ∈ Q.erase p, (x'.1 - p.1).natAbs ≤ ((x, y).1 - p.1).natAbs
    have k := And.intro (And.intro (@s ((x, y), true)) (@s ((x - 1, y), true))) (And.intro (m (x + 1, y)) (m (x - 1, y)))
    --> k : ((((x, y), true) ∈ cut Q → ((x, y), true) ∈ cut {p}) ∧ (((x - 1, y), true) ∈ cut Q → ((x - 1, y), true) ∈ cut {p})) ∧ ((x + 1, y) ∈ Q.erase p → ((x + 1, y).1 - p.1).natAbs ≤ ((x, y).1 - p.1).natAbs) ∧ ((x - 1, y) ∈ Q.erase p → ((x - 1, y).1 - p.1).natAbs ≤ ((x, y).1 - p.1).natAbs)
    simp only [mem_cut, mem_erase, mem_singleton, step, if_true, Prod.mk_add_mk, add_zero, sub_add_cancel, ne_eq, Prod.ext_iff] at k h
    --> k : ((((x, y) ∈ Q ↔ (x + 1, y) ∉ Q) → (x = p.1 ∧ y = p.2 ↔ ¬(x + 1 = p.1 ∧ y = p.2))) ∧ (((x - 1, y) ∈ Q ↔ (x, y) ∉ Q) → (x - 1 = p.1 ∧ y = p.2 ↔ ¬(x = p.1 ∧ y = p.2)))) ∧ (¬(x + 1 = p.1 ∧ y = p.2) ∧ (x + 1, y) ∈ Q → (x + 1 - p.1).natAbs ≤ (x - p.1).natAbs) ∧ (¬(x - 1 = p.1 ∧ y = p.2) ∧ (x - 1, y) ∈ Q → (x - 1 - p.1).natAbs ≤ (x - p.1).natAbs)
    --> h : ¬(x = p.1 ∧ y = p.2) ∧ (x, y) ∈ Q
    clear * - k h
    grind
  have x0 := xx_pos
  --> x0 : 0 < xx
  have x3 : 0.3 ≤ xx := by linarith [le_xx]
  have c4 : (cut {p}).card ≤ 4 := (card_le_card symmDiff_le_sup).trans ((card_union_le ..).trans (by grw [card_image_le]; /-> ⊢ #({p} ×ˢ univ) + #({p} ×ˢ univ) ≤ 4 -/ simp))
  have x4 := (pow_le_pow_left₀ (by norm_num) x3 4).trans (pow_le_pow_of_le_one x0.le (by linarith [xx_le]) c4)
  --> x4 : 0.3 ^ 4 ≤ xx ^ #(cut {p})
  have all : ∀ Q ∈ insert {p} T, AtomAt p Q := forall_mem_insert .. |>.2 ⟨⟨q, i⟩, hT⟩
  refine (sum_le_sum_of_subset_of_nonneg (subset_insert {p} T) fun Q h n => ?_).trans ?_
  --> h : Q ∈ insert {p} T;  n : Q ∉ T
  --> ⊢ 0 ≤ xx ^ #(cut Q) * (fun Q => (if Q = {p} then a else b) + ∑ x ∈ Q.erase p, e) Q
  · simp [(mem_insert.1 h).resolve_right n, x0, h0]
  --> ⊢ ∑ i ∈ insert {p} T, xx ^ #(cut i) * … i ≤ 81e-4 * a + 7e-3 * b + 1867e-5 * e
  rw [sum_congr rfl (g := fun Q => (b - e) * (xx ^ (cut Q).card * 1) + e * (xx ^ (cut Q).card * Q.card) -
    if Q = {p} then (b - a) * xx ^ (cut Q).card else 0) fun Q h => by
      --> h : Q ∈ insert {p} T
      --> ⊢ xx ^ #(cut Q) * … Q = (b - e) * (xx ^ #(cut Q) * 1) + e * (xx ^ #(cut Q) * ↑(#Q)) - if Q = {p} then (b - a) * xx ^ #(cut Q) else 0
      simp only [sum_erase_eq_sub (all Q h).2, sum_const, nsmul_eq_mul]; /-> ⊢ xx ^ #(cut Q) * ((if Q = {p} then a else b) + (↑(#Q) * e - e)) = … -/ split <;> ring,
    sum_sub_distrib, sum_add_distrib, ← mul_sum, ← mul_sum, sum_ite_eq', if_pos (mem_insert_self ..)]
  --> ⊢ (b - e) * ∑ i ∈ insert {p} T, xx ^ #(cut i) * 1 + e * ∑ i ∈ insert {p} T, xx ^ #(cut i) * ↑(#i) - (b - a) * xx ^ #(cut {p}) ≤ 81e-4 * a + 7e-3 * b + 1867e-5 * e
  linarith [mul_le_mul_of_nonneg_left (count_one p _ all) (sub_nonneg.2 eb), mul_le_mul_of_nonneg_left (count_card p _ all) e0,
    mul_le_mul_of_nonneg_left x4 (sub_nonneg.2 ab)]

#pace
/-- `u` is inside a contour that avoids `B`. -/
theorem dens_fresh (hz : pm = true → 0 ≤ z ∧ hi ≤ lo + 1) {E : Finset St → Prop} {n}
    (hE : ∀ B, dens pm lo hi (fun S => Unsat B S ∧ E S) ≤ xx ^ (B.card + n)) (B) (u : Pt) :
    dens pm lo hi (fun S => Unsat B S ∧ E S ∧ ∃ L, u ∈ L ∧ ∀ e ∈ cut L, e ∈ cut (layer S z) ∧ (e, z) ∉ B) ≤ xx ^ (B.card + n) * 0.0151 := by
  have := xx_pos
  --> this : 0 < xx
  refine dens_le_atoms hz (count_one u) (by positivity) (F := fun Q S => Disjoint B (cut Q ×ˢ {z}) ∧ Unsat (B ∪ cut Q ×ˢ {z}) S ∧ E S)
    (fun S ⟨b, e, L, i, h⟩ => ?_) fun Q _ => ?_
  --> S : Finset St;  x✝ : Unsat B S ∧ E S ∧ ∃ L, u ∈ L ∧ ∀ e ∈ cut L, e ∈ cut (layer S z) ∧ (e, z) ∉ B
  --> b : Unsat B S;  e : E S;  L : Finset Pt;  i : u ∈ L
  --> h : ∀ e ∈ cut L, e ∈ cut (layer S z) ∧ (e, z) ∉ B
  --> ⊢ ∃ Q, AtomAt u Q ∧ cut Q ⊆ cut (layer S z) ∧ Disjoint B (cut Q ×ˢ {z}) ∧ Unsat (B ∪ cut Q ×ˢ {z}) S ∧ E S
  · obtain ⟨Q, q, i, s⟩ := exists_atom i
    --> Q : Finset Pt;  q : Atom Q;  i : u ∈ Q;  s : cut Q ⊆ cut L
    have c : cut Q ⊆ cut (layer S z) := fun e he => (h e (s he)).1
    refine ⟨Q, ⟨q, i⟩, c, disjoint_right.2 fun ⟨e, y⟩ m => ?_, b.union c, e⟩
    --> x✝ : Edge × ℤ;  e : Edge;  y : ℤ;  m : (e, y) ∈ cut Q ×ˢ {z}  ⊢ (e, y) ∉ B
    simp only [mem_product, mem_singleton] at m
    --> m : e ∈ cut Q ∧ y = z
    exact m.2 ▸ (h e (s m.1)).2
  --> Q : Finset Pt;  x✝ : AtomAt u Q
  --> ⊢ (dens pm lo hi fun S => Disjoint B (cut Q ×ˢ {z}) ∧ Unsat (B ∪ cut Q ×ˢ {z}) S ∧ E S) ≤ xx ^ (#B + n) * (xx ^ #(cut Q) * 1)
  by_cases d : Disjoint B (cut Q ×ˢ {z})
  --> d : Disjoint B (cut Q ×ˢ {z})
  · exact (dens_mono fun _ _ h => h.2).trans ((hE _).trans_eq (by rw [pow_add, pow_card_union d]; /-> ⊢ xx ^ #B * xx ^ #(cut Q) * xx ^ n = xx ^ (#B + n) * (xx ^ #(cut Q) * 1) -/ ring))
  --> d : ¬Disjoint B (cut Q ×ˢ {z})
  exact (dens_eq_zero fun _ _ h => d h.1).trans_le (by positivity)

#pace
theorem dens_alone (hz : pm = true → 0 ≤ z) (B) (P : Finset Pt) :
    dens pm lo hi (fun S => Unsat B S ∧ ∀ u ∈ P, Alone u z S) ≤ xx ^ (B.card + P.card * 2) := by
  have e : vertCut (P ×ˢ {z + 1}) = P ×ˢ {z, z + 1} := by
    ext
    --> a✝ : St  ⊢ a✝ ∈ vertCut (P ×ˢ {z + 1}) ↔ a✝ ∈ P ×ˢ {z, z + 1}
    simp only [mem_vertCut, mem_product, mem_insert, mem_singleton]
    --> ⊢ (a✝.1 ∈ P ∧ a✝.2 = z + 1 ↔ ¬(a✝.1 ∈ P ∧ a✝.2 + 1 = z + 1)) ↔ a✝.1 ∈ P ∧ (a✝.2 = z ∨ a✝.2 = z + 1)
    grind
  refine le_trans (dens_mono fun S _ h => ⟨h.1, fun ⟨u, y⟩ m => ?_⟩) ((dens_star_gen pm lo hi B (P ×ˢ {z + 1})
    fun p v h => (le_add_of_nonneg_left (hz p)).trans (mem_singleton.1 (mem_product.1 h).2).ge).trans_eq (by rw [e, card_product, card_pair (by omega)]))
  --> S : Finset St;  x✝¹ : InSlab lo hi S;  h : Unsat B S ∧ ∀ u ∈ P, Alone u z S;  x✝ : St;  u : Pt;  y : ℤ
  --> m : (u, y) ∈ vertCut (P ×ˢ {z + 1})  ⊢ (u, y) ∈ vertCut S
  simp only [e, mem_product, mem_insert, mem_singleton] at m
  --> m : u ∈ P ∧ (y = z ∨ y = z + 1)
  obtain ⟨a, b, c⟩ := h.2 u m.1
  --> a : (u, z) ∉ S;  b : (u, z + 1) ∈ S;  c : (u, z + 1 + 1) ∉ S
  obtain rfl | rfl := m.2 <;> simp [mem_vertCut, a, b, c]

#pace
/-- Any other site `u` of the atom has two more unsatisfied bonds, or another atom. -/
theorem dens_single (hh : pm = true → hi ≤ lo + 1) (hz : pm = true → 0 ≤ z) : dens pm lo hi (Alone 0 z) ≤ 0.0008331 := by
  have := xx_pos
  --> this : 0 < xx
  have up {y} (h : z ≤ y) (e : pm = true) := And.intro ((hz e).trans h) (hh e)
  --> up : ∀ {y : ℤ}, z ≤ y → pm = true → 0 ≤ y ∧ hi ≤ lo + 1
  have unsat {Q S} (h : cut Q ⊆ cut (layer S (z + 1))) : Unsat (cut Q ×ˢ {z + 1}) S := by
    simpa only [empty_union] using Unsat.union (B := ∅) (by simp [Unsat]) h
  refine (dens_le_add (G := fun S => Alone 0 z S ∧ ¬cut {0} ⊆ cut (layer S (z + 1))) fun S _ h => ?_).trans
    ((add_le_add (dens_alone hz (cut {0} ×ˢ {z + 1}) {0}) (dens_le_atoms (up (lt_add_one z).le)
    (count_unit 0 (b := 0.1361) le_rfl (by norm_num) le_rfl (by norm_num)) (sq_nonneg xx)
    (F := fun Q S => Q ≠ {0} ∧ cut Q ⊆ cut (layer S (z + 1)) ∧ Alone 0 z S) (fun S h => ?_) fun Q q => ?_)).trans ?_)
  --> S : Finset St;  x✝ : InSlab lo hi S;  h : Alone 0 z S
  --> ⊢ (Unsat (cut {0} ×ˢ {z + 1}) S ∧ ∀ u ∈ {0}, Alone u z S) ∨ Alone 0 z S ∧ ¬cut {0} ⊆ cut (layer S (z + 1))
  · exact (em _).imp (fun c => ⟨unsat c, by simpa using h⟩) (⟨h, ·⟩)
  --> S : Finset St;  h : Alone 0 z S ∧ ¬cut {0} ⊆ cut (layer S (z + 1))
  --> ⊢ ∃ Q, AtomAt 0 Q ∧ cut Q ⊆ cut (layer S (z + 1)) ∧ Q ≠ {0} ∧ cut Q ⊆ cut (layer S (z + 1)) ∧ Alone 0 z S
  · obtain ⟨Q, q, i, s⟩ := exists_atom (mem_layer.2 h.1.2.1)
    --> Q : Finset Pt;  q : Atom Q;  i : 0 ∈ Q;  s : cut Q ⊆ cut (layer S (z + 1))
    exact ⟨Q, ⟨q, i⟩, s, fun e => h.2 (e ▸ s), s, h.1⟩
  on_goal 2 =>
    --> ⊢ xx ^ (#(cut {0} ×ˢ {z + 1}) + #{0} * 2) + xx ^ 2 * (81e-4 * 0 + 7e-3 * 0.1361 + 1867e-5 * 0) ≤ 8331e-7
    grw [card_product, show (cut {0}).card = 4 by decide, xx_le]
    --> ⊢ 0.3011943 ^ (4 * #{z + 1} + #{0} * 2) + 0.3011943 ^ 2 * (81e-4 * 0 + 7e-3 * 0.1361 + 1867e-5 * 0) ≤ 8331e-7
    norm_num
  --> Q : Finset Pt;  q : AtomAt 0 Q
  --> ⊢ (dens pm lo hi fun S => Q ≠ {0} ∧ cut Q ⊆ cut (layer S (z + 1)) ∧ Alone 0 z S) ≤ xx ^ 2 * (xx ^ #(cut Q) * ((if Q = {0} then 0 else 0.1361) + ∑ x ∈ Q.erase 0, 0))
  obtain e | e := eq_singleton_or_nontrivial q.2
  --> e : Q = {0}
  · exact (dens_eq_zero fun _ _ h => h.1 e).trans_le (by positivity)
  --> e : Q.Nontrivial
  obtain ⟨u, i, ne⟩ := e.exists_ne 0
  --> u : Pt;  i : u ∈ Q;  ne : u ≠ 0
  refine (dens_le_add fun S _ ⟨_, s, a⟩ => ?_).trans ((add_le_add (dens_alone hz (cut Q ×ˢ {z + 1}) {u, 0})
    ((dens_le_sum (Ico z (z + 3)) _ fun _ _ h => h).trans (sum_le_sum fun y h => dens_fresh (up (mem_Ico.1 h).1) (dens_alone hz · {0}) (cut Q ×ˢ {z + 1}) u))).trans ?_)
  --> S : Finset St;  x✝¹ : InSlab lo hi S;  x✝ : Q ≠ {0} ∧ cut Q ⊆ cut (layer S (z + 1)) ∧ Alone 0 z S
  --> left✝ : Q ≠ {0};  s : cut Q ⊆ cut (layer S (z + 1));  a : Alone 0 z S
  --> ⊢ (Unsat (cut Q ×ˢ {z + 1}) S ∧ ∀ u_1 ∈ {u, 0}, Alone u_1 z S) ∨ ∃ i ∈ Ico z (z + 3), Unsat (cut Q ×ˢ {z + 1}) S ∧ (∀ u ∈ {0}, Alone u z S) ∧ ∃ L, u ∈ L ∧ ∀ e ∈ cut L, e ∈ cut (layer S i) ∧ (e, i) ∉ cut Q ×ˢ {z + 1}
  · by_cases h : ∃ y ∈ Ico z (z + 3), (u, y) ∈ S ↔ y ≠ z + 1
    --> h : ∃ y ∈ Ico z (z + 3), (u, y) ∈ S ↔ y ≠ z + 1
    · refine .inr (h.imp fun y ⟨m, h⟩ => ⟨m, unsat s, by simpa using a, symmDiff (layer S y) (Q.filter fun _ => y = z + 1), ?_, fun e => ?_⟩)
      --> y : ℤ;  x✝ : y ∈ Ico z (z + 3) ∧ ((u, y) ∈ S ↔ y ≠ z + 1);  m : y ∈ Ico z (z + 3)
      --> h : (u, y) ∈ S ↔ y ≠ z + 1  ⊢ u ∈ symmDiff (layer S y) ({x ∈ Q | y = z + 1})
      · simp only [mem_symmDiff, mem_filter]
        --> ⊢ u ∈ layer S y ∧ ¬(u ∈ Q ∧ y = z + 1) ∨ (u ∈ Q ∧ y = z + 1) ∧ u ∉ layer S y
        simp [h, i, em']
      --> y : ℤ;  x✝ : y ∈ Ico z (z + 3) ∧ ((u, y) ∈ S ↔ y ≠ z + 1);  m : y ∈ Ico z (z + 3)
      --> h : (u, y) ∈ S ↔ y ≠ z + 1;  e : Edge
      --> ⊢ e ∈ cut (symmDiff (layer S y) ({x ∈ Q | y = z + 1})) → e ∈ cut (layer S y) ∧ (e, y) ∉ cut Q ×ˢ {z + 1}
      replace s := @s e
      --> s : e ∈ cut Q → e ∈ cut (layer S (z + 1))
      simp only [mem_cut, mem_symmDiff, mem_filter, mem_product, mem_singleton] at s ⊢
      --> s : (e.1 ∈ Q ↔ e.1 + step e.2 ∉ Q) → (e.1 ∈ layer S (z + 1) ↔ e.1 + step e.2 ∉ layer S (z + 1))
      --> ⊢ (e.1 ∈ layer S y ∧ ¬(e.1 ∈ Q ∧ y = z + 1) ∨ (e.1 ∈ Q ∧ y = z + 1) ∧ e.1 ∉ layer S y ↔ ¬(e.1 + step e.2 ∈ layer S y ∧ ¬(e.1 + step e.2 ∈ Q ∧ y = z + 1) ∨ (e.1 + step e.2 ∈ Q ∧ y = z + 1) ∧ e.1 + step e.2 ∉ layer S y)) → (e.1 ∈ layer S y ↔ e.1 + step e.2 ∉ layer S y) ∧ ¬((e.1 ∈ Q ↔ e.1 + step e.2 ∉ Q) ∧ y = z + 1)
      clear * - s
      grind
    --> h : ¬∃ y ∈ Ico z (z + 3), (u, y) ∈ S ↔ y ≠ z + 1
    replace h (y) (m : z ≤ y ∧ y < z + 3) : (u, y) ∈ S ↔ y = z + 1 := (not_iff.1 fun e => h ⟨y, mem_Ico.2 m, e.symm⟩).symm.trans not_not
    refine .inl ⟨unsat s, (forall_mem_insert ..).2 ⟨?_, by simpa using a⟩⟩
    --> ⊢ Alone u z S
    rw [Alone, h, h, h] <;> omega
  --> ⊢ xx ^ (#(cut Q ×ˢ {z + 1}) + #{u, 0} * 2) + ∑ i ∈ Ico z (z + 3), xx ^ (#(cut Q ×ˢ {z + 1}) + #{0} * 2) * 151e-4 ≤ …
  rw [sum_const, Int.card_Ico, add_sub_cancel_left, card_product, card_singleton, card_pair ne, if_neg e.ne_singleton, sum_const_zero, pow_add]
  --> ⊢ xx ^ (#(cut Q) * 1) * xx ^ (2 * 2) + Int.toNat 3 • (xx ^ (#(cut Q) * 1 + #{0} * 2) * 151e-4) ≤ xx ^ 2 * (xx ^ #(cut Q) * (0.1361 + 0))
  grw [← show xx ^ 2 + 3 * 0.0151 ≤ 0.1361 by grw [xx_le]; /-> ⊢ 0.3011943 ^ 2 + 3 * 151e-4 ≤ 0.1361 -/ norm_num]
  --> ⊢ … ≤ xx ^ 2 * (xx ^ #(cut Q) * (xx ^ 2 + 3 * 151e-4 + 0))
  exact le_of_eq (by simp; /-> ⊢ xx ^ #(cut Q) * xx ^ 4 + 3 * (xx ^ (#(cut Q) + 2) * 151e-4) = xx ^ 2 * (xx ^ #(cut Q) * (xx ^ 2 + 3 * 151e-4)) -/ ring)

#pace
/-- A flipped segment that starts above an unflipped site. -/
theorem dens_float (hh : pm = true → hi ≤ lo + 1) (z : ℤ) (hz : pm = true → 0 ≤ z) :
    dens pm lo hi (fun S => ((0, z) : St) ∉ S ∧ ((0, z + 1) : St) ∈ S) ≤ 0.000855 := by
  have k (j : ℕ) := dens_column hh (sq_nonneg xx) (fun B => (dens_star_vert pm lo hi B (z₁ := z) (z₂ := z + 1 + j)
    (by omega) hz).trans_eq (pow_add ..)) (Ioc z (z + (j + 1 : ℕ))) ∅ (fun _ h e => (hz e).trans (mem_Ioc.1 h).1.le) (by simp)
  --> k : ∀ (j : ℕ), (dens pm lo hi fun S => (Unsat ∅ S ∧ ((0, z) ∈ S ↔ (0, z + 1) ∉ S) ∧ ((0, z + 1 + ↑j) ∈ S ↔ (0, z + 1 + ↑j + 1) ∉ S)) ∧ ∀ z_1 ∈ Ioc z (z + ↑(j + 1)), (0, z_1) ∈ S) ≤ xx ^ #∅ * xx ^ 2 * 151e-4 ^ #(Ioc z (z + ↑(j + 1)))
  refine le_trans (dens_le_add fun S hS e => ?_) ((add_le_add (dens_single hh hz)
    ((dens_le_sum (range (hi - z).toNat) _ fun _ _ h => h).trans (sum_le_sum fun j _ => k (j + 1)))).trans ?_)
  --> S : Finset St;  hS : InSlab lo hi S;  e : (0, z) ∉ S ∧ (0, z + 1) ∈ S
  --> ⊢ Alone 0 z S ∨ ∃ i ∈ range (↑hi - z).toNat, (Unsat ∅ S ∧ ((0, z) ∈ S ↔ (0, z + 1) ∉ S) ∧ ((0, z + 1 + ↑(i + 1)) ∈ S ↔ (0, z + 1 + ↑(i + 1) + 1) ∉ S)) ∧ ∀ z_1 ∈ Ioc z (z + ↑(i + 1 + 1)), (0, z_1) ∈ S
  · have ex : ∃ j : ℕ, ((0, z + 1 + j) : St) ∉ S := ⟨(hi - z).toNat, fun h => by have := (hS _ h).2; dsimp at this; /-> h : (0, z + 1 + ↑(↑hi - z).toNat) ∈ S;  this : z + 1 + ↑(↑hi - z).toNat < ↑hi  ⊢ False -/ omega⟩
    obtain ⟨_ | j, h1, h2⟩ : ∃ j : ℕ, ((0, z + 1 + j) : St) ∉ S ∧ ∀ i < j, ((0, z + 1 + i) : St) ∈ S :=
      ⟨_, Nat.find_spec ex, fun i h => not_not.1 (Nat.find_min ex h)⟩
    · exact absurd e.2 (by simpa using h1)
    have h3 := h2 j j.lt_succ_self
    --> h3 : (0, z + 1 + ↑j) ∈ S
    have := (hS _ h3).2
    --> this : (0, z + 1 + ↑j).2 < ↑hi
    obtain _ | j := j
    --> h1 : (0, z + 1 + ↑(0 + 1)) ∉ S;  h2 : ∀ i < 0 + 1, (0, z + 1 + ↑i) ∈ S;  h3 : (0, z + 1 + ↑0) ∈ S
    --> this : (0, z + 1 + ↑0).2 < ↑hi
    · exact .inl ⟨e.1, e.2, h1⟩
    --> h1 : (0, z + 1 + ↑(j + 1 + 1)) ∉ S;  h2 : ∀ i < j + 1 + 1, (0, z + 1 + ↑i) ∈ S
    --> h3 : (0, z + 1 + ↑(j + 1)) ∈ S;  this : (0, z + 1 + ↑(j + 1)).2 < ↑hi
    refine .inr ⟨j, mem_range.2 (by dsimp at this; omega), ⟨by simp [Unsat], by simp [e], iff_of_true h3 (by rwa [add_assoc])⟩, fun y hy => ?_⟩
    --> y : ℤ;  hy : y ∈ Ioc z (z + ↑(j + 1 + 1))  ⊢ (0, y) ∈ S
    rw [mem_Ioc] at hy
    --> hy : z < y ∧ y ≤ z + ↑(j + 1 + 1)
    obtain ⟨i, rfl⟩ := Int.le.dest hy.1
    --> i : ℕ;  hy : z < z + 1 + ↑i ∧ z + 1 + ↑i ≤ z + ↑(j + 1 + 1)  ⊢ (0, z + 1 + ↑i) ∈ S
    exact h2 i (by omega)
  --> ⊢ 8331e-7 + ∑ i ∈ range (↑hi - z).toNat, xx ^ #∅ * xx ^ 2 * 151e-4 ^ #(Ioc z (z + ↑(i + 1 + 1))) ≤ 855e-6
  have := geom_sum_Ico_le_of_lt_one (x := (0.0151 : ℝ)) (m := 0) (n := (hi - z).toNat) (by norm_num) (by norm_num)
  --> this : ∑ i ∈ Ico 0 (↑hi - z).toNat, 151e-4 ^ i ≤ 151e-4 ^ 0 / (1 - 151e-4)
  simp only [Int.card_Ioc, add_sub_cancel_left, Int.toNat_natCast, pow_succ (0.0151 : ℝ), ← mul_sum, ← sum_mul, range_eq_Ico,
    card_empty, pow_zero, one_mul]
  --> ⊢ 8331e-7 + xx ^ 2 * ((∑ i ∈ Ico 0 (↑hi - z).toNat, 151e-4 ^ i) * 151e-4 * 151e-4) ≤ 855e-6
  have x0 := xx_pos.le
  --> x0 : 0 ≤ xx
  grw [this, xx_le]
  --> ⊢ 8331e-7 + 0.3011943 ^ 2 * (151e-4 ^ 0 / (1 - 151e-4) * 151e-4 * 151e-4) ≤ 855e-6
  norm_num

#pace
theorem dens_upper (hh : pm = true → hi ≤ lo + 1) :
    dens pm lo hi (fun S => ∃ z : ℕ, ((0, z) : St) ∈ S) ≤ 0.0151 + (hi - 1 : ℕ) * 0.000855 := by
  have a := dens_column (E := fun _ => True) hh zero_le_one (fun B => by simpa only [and_true, mul_one, Unsat] using dens_star pm lo hi B)
    {0} ∅ (by simp) (by simp)
  --> a : (dens pm lo hi fun S => (Unsat ∅ S ∧ True) ∧ ∀ z ∈ {0}, (0, z) ∈ S) ≤ xx ^ #∅ * 1 * 151e-4 ^ #{0}
  have b := (dens_le_sum (range (hi - 1)) _ fun _ _ h => h).trans (sum_le_sum fun (z : ℕ) _ => dens_float hh z fun _ => z.cast_nonneg)
  --> b : (dens pm lo hi fun x => ∃ i ∈ range (hi - 1), (0, ↑i) ∉ x ∧ (0, ↑i + 1) ∈ x) ≤ ∑ i ∈ range (hi - 1), 855e-6
  refine le_trans (dens_le_add fun S hS ⟨z, h⟩ => ?_) ((add_le_add a b).trans (by simp))
  --> S : Finset St;  hS : InSlab lo hi S;  x✝ : ∃ z, (0, ↑z) ∈ S;  z : ℕ;  h : (0, ↑z) ∈ S
  --> ⊢ ((Unsat ∅ S ∧ True) ∧ ∀ z ∈ {0}, (0, z) ∈ S) ∨ ∃ i ∈ range (hi - 1), (0, ↑i) ∉ S ∧ (0, ↑i + 1) ∈ S
  induction z with
  --> h : (0, ↑0) ∈ S
  | zero => exact .inl (by simpa [Unsat] using h)
  | succ z ih =>
    --> ih : (0, ↑z) ∈ S → ((Unsat ∅ S ∧ True) ∧ ∀ z ∈ {0}, (0, z) ∈ S) ∨ ∃ i ∈ range (hi - 1), (0, ↑i) ∉ S ∧ (0, ↑i + 1) ∈ S
    --> h : (0, ↑(z + 1)) ∈ S
    have := (hS _ h).2
    --> this : (0, ↑(z + 1)).2 < ↑hi
    exact (em _).elim ih fun e => .inr ⟨z, mem_range.2 (by dsimp at this; omega), e, h⟩

end Ising.Poly

end

section -- Ising.Runs


/-! Vertical decay. Take a path to layer 0 with the fewest vertical runs. Every run but the last has two more unsatisfied bonds,
or an unused atom. Its top is within `j` layers of its entry, where `j` counts the atoms since the last unit square. -/
namespace Ising.Runs
open Finset Ising.Poly

variable {S : Finset St} {p : Pt} {lo hi n y z : ℕ}

#pace
theorem Near.mem (h : Near S n p z) : In S p z := by
  cases h with
  --> a✝¹ : m✝ < n;  a✝ : Near S m✝ p w✝;  h : Run S p z w✝
  | run _ _ h => exact h _ (by omega) (by omega)
  | _ => assumption

#pace
theorem Run.refl (h : In S p z) : Run S p z z := fun y _ _ => by rwa [show y = z by omega]

#pace
theorem Run.two (a : In S p y) (b : In S p z) (h : y ≤ z + 1 ∧ z ≤ y + 1) : Run S p y z := fun w _ _ => by
  --> ⊢ In S p w
  obtain rfl | rfl : w = y ∨ w = z := by omega
  exacts [a, b]

#pace
theorem exists_exit (h : In S p z) : ∃ Q, AtomAt p Q ∧ cut Q ⊆ cut (layer S z) ∧ Exit S Q p z ∧
    ∀ e ∈ cut Q, ∀ m, Touch S m e z ↔ Near S m p z := by
  classical
  obtain ⟨K, Q, pK, KL, KQ, hQ, c1, c2⟩ :=
    peel (L := (layer S z).filter fun q => (Near S · q z) = (Near S · p z)) (p := p) (by simpa using h)
  --> K Q : Finset Pt;  pK : p ∈ K
  --> KL : K ⊆ {q ∈ layer S ↑z | (fun x => Near S x q z) = fun x => Near S x p z};  KQ : K ⊆ Q;  hQ : Atom Q
  --> c1 : cut Q ⊆ cut K
  --> c2 : cut K ⊆ cut ({q ∈ layer S ↑z | (fun x => Near S x q z) = fun x => Near S x p z})
  have c (q : Pt) (b : Bool) (h : (q, b) ∈ cut K) : In S q z ↔ ¬In S (q + step b) z := by
    have e (i : In S q z) (j : In S (q + step b) z) : (Near S · q z) = (Near S · (q + step b) z) :=
      funext fun _ => propext ⟨(·.side b (.inl rfl) j), (·.side b (.inr rfl) i)⟩
    have := c2 h
    --> this : (q, b) ∈ cut ({q ∈ layer S ↑z | (fun x => Near S x q z) = fun x => Near S x p z})
    have a := @KL q
    --> a : q ∈ K → q ∈ {q ∈ layer S ↑z | (fun x => Near S x q z) = fun x => Near S x p z}
    have a' := @KL (q + step b)
    --> a' : q + step b ∈ K → q + step b ∈ {q ∈ layer S ↑z | (fun x => Near S x q z) = fun x => Near S x p z}
    simp only [mem_cut, mem_filter, mem_layer, In] at this e ⊢
    --> e : (q, ↑z) ∈ S → (q + step b, ↑z) ∈ S → (fun x => Near S x q z) = fun x => Near S x (q + step b) z
    --> this : ((q, ↑z) ∈ S ∧ …) ↔ ¬((q + step b, ↑z) ∈ S ∧ (fun x => Near S x (q + step b) z) = fun x => Near S x p z)
    --> ⊢ (q, ↑z) ∈ S ↔ (q + step b, ↑z) ∉ S
    clear * - this e
    grind
  have k {q} (h : q ∈ K) (m) : Near S m q z ↔ Near S m p z := (congrFun (mem_filter.1 (KL h)).2 m).to_iff
  have i {q} (h : q ∈ K) : In S q z := mem_layer.1 (mem_filter.1 (KL h)).1
  refine ⟨Q, ⟨hQ, KQ pK⟩, fun e he => by simpa only [mem_cut, mem_layer] using c _ _ (c1 he), fun n hn hz => ?_, fun e he m => ?_⟩
  --> n : ℕ;  hn : Near S n p z;  hz : z ≠ 0
  --> ⊢ ∃ u ∈ Q, (∀ (m : ℕ), Near S m u z → Near S m p z) ∧ ∃ m < n, ∃ w, Run S u z w ∧ Near S m u w
  · suffices ∀ q y, Near S n q y → y = z → q ∈ K → _ from this p z hn rfl pK
    --> ⊢ ∀ (q : Pt) (y : ℕ), Near S n q y → y = z → q ∈ K → …
    clear hn
    intro q y h
    --> q : Pt;  y : ℕ;  h : Near S n q y
    induction h with
    --> h : In S p z;  a✝ : In S p✝ 0
    --> ⊢ 0 = z → p✝ ∈ K → ∃ u ∈ Q, (∀ (m : ℕ), Near S m u z → Near S m p z) ∧ ∃ m < n✝, ∃ w, Run S u z w ∧ Near S m u w
    | zero => omega
    --> h : In S p z;  a : Near S m✝ p✝ w✝;  b : m✝ < n✝;  r : Run S p✝ y✝ w✝
    --> a_ih✝ : w✝ = z → p✝ ∈ K → ∃ u ∈ Q, (∀ (m : ℕ), Near S m u z → Near S m p z) ∧ ∃ m < m✝, ∃ w, Run S u z w ∧ Near S m u w
    --> ⊢ y✝ = z → p✝ ∈ K → ∃ u ∈ Q, … ∧ ∃ m < n✝, ∃ w, Run S u z w ∧ Near S m u w
    | run a b r => exact fun e h => ⟨_, KQ h, fun m => (k h m).1, _, b, _, e ▸ r, a⟩
    | @side _ u v _ b a e _ ih =>
      --> h : In S p z;  u v : Pt;  b : Bool;  a : Near S n✝ u z✝;  e : v = u + step b ∨ u = v + step b
      --> a✝ : In S v z✝
      --> ih : z✝ = z → u ∈ K → ∃ u ∈ Q, (∀ (m : ℕ), Near S m u z → Near S m p z) ∧ ∃ m < n✝, ∃ w, Run S u z w ∧ Near S m u w
      --> ⊢ z✝ = z → v ∈ K → ∃ u ∈ Q, (∀ (m : ℕ), Near S m u z → Near S m p z) ∧ ∃ m < n✝, ∃ w, Run S u z w ∧ Near S m u w
      rintro rfl h
      --> h✝ : In S p z✝;  KL : K ⊆ {q ∈ layer S ↑z✝ | (fun x => Near S x q z✝) = fun x => Near S x p z✝}
      --> c2 : cut K ⊆ cut ({q ∈ layer S ↑z✝ | (fun x => Near S x q z✝) = fun x => Near S x p z✝})
      --> c : ∀ (q : Pt) (b : Bool), (q, b) ∈ cut K → (In S q z✝ ↔ ¬In S (q + step b) z✝)
      --> k : ∀ {q : Pt}, q ∈ K → ∀ (m : ℕ), Near S m q z✝ ↔ Near S m p z✝;  i : ∀ {q : Pt}, q ∈ K → In S q z✝
      --> hz : z✝ ≠ 0
      --> ih : z✝ = z✝ → u ∈ K → ∃ u ∈ Q, (∀ (m : ℕ), Near S m u z✝ → Near S m p z✝) ∧ ∃ m < n✝, ∃ w, Run S u z✝ w ∧ Near S m u w
      --> h : v ∈ K
      --> ⊢ ∃ u ∈ Q, (∀ (m : ℕ), Near S m u z✝ → Near S m p z✝) ∧ ∃ m < n✝, ∃ w, Run S u z✝ w ∧ Near S m u w
      refine ih rfl (by_contra fun n => ?_)
      --> n : u ∉ K  ⊢ False
      obtain rfl | rfl := e
      --> a✝ : In S (u + step b) z✝;  h : u + step b ∈ K
      exacts [(c u b (by simp [mem_cut, h, n])).1 a.mem (i h), (c v b (by simp [mem_cut, h, n])).1 (i h) a.mem]
  --> e : Edge;  he : e ∈ cut Q;  m : ℕ
  have x := (c _ _ (c1 he)).1
  --> x : In S e.1 z → ¬In S (e.1 + step e.2) z
  by_cases a : e.1 ∈ K
  --> a : e.1 ∈ K
  · exact (or_iff_left fun h => x (i a) h.mem).trans (k a m)
  --> a : e.1 ∉ K
  · have a := not_not.1 (mt (mem_cut.1 (c1 he)).2 a)
    --> a : e.1 + step e.2 ∈ K
    exact (or_iff_right fun h => x h.mem (i a)).trans (k a m)

variable {F G G' : State} {c d M : ℝ}

#pace
theorem Le.one : Le lo hi F 1 := fun B R => by
  --> ⊢ (dens true lo hi fun S => ∃ T N, Paid B R S T N ∧ F S T N) ≤ xx ^ (#B + #(vertCut R)) * 1
  rw [mul_one]
  --> ⊢ (dens true lo hi fun S => ∃ T N, Paid B R S T N ∧ F S T N) ≤ xx ^ (#B + #(vertCut R))
  by_cases h : ∀ v ∈ R, 1 ≤ v.2
  --> h : ∀ v ∈ R, 1 ≤ v.2
  · exact (dens_mono fun _ _ ⟨_, _, h, _⟩ => ⟨h.unsat, h.ends⟩).trans (dens_star_gen _ _ _ B R fun _ => h)
  --> h : ¬∀ v ∈ R, 1 ≤ v.2
  · exact (dens_eq_zero fun _ _ ⟨_, _, k, _⟩ => h fun v h => (k.sub v h).2).trans_le (pow_pos xx_pos _).le

#pace
theorem Le.trans (h : Le lo hi F c) (e : c ≤ d) : Le lo hi F d :=
  fun B R => (h B R).trans (mul_le_mul_of_nonneg_left e (pow_pos xx_pos _).le)

#pace
theorem Le.sum {ι : Type} (s : Finset ι) {G : ι → State} {c : ι → ℝ} (g : ∀ i, Le lo hi (G i) (c i))
    (h : ∀ S T N, (∀ p z, In S p z → z < hi) → F S T N → ∃ i ∈ s, G i S T N) : Le lo hi F (∑ i ∈ s, c i) := fun B R => by
  --> ⊢ (dens true lo hi fun S => ∃ T N, Paid B R S T N ∧ F S T N) ≤ xx ^ (#B + #(vertCut R)) * ∑ i ∈ s, c i
  rw [mul_sum]
  --> ⊢ (dens true lo hi fun S => ∃ T N, Paid B R S T N ∧ F S T N) ≤ ∑ i ∈ s, xx ^ (#B + #(vertCut R)) * c i
  refine (dens_le_sum s _ fun S b ⟨T, N, k, f⟩ => ?_).trans (sum_le_sum fun i _ => g i B R)
  --> S : Finset St;  b : InSlab lo hi S;  x✝ : ∃ T N, Paid B R S T N ∧ F S T N;  T : ℕ → ℕ → Prop;  N : ℕ
  --> k : Paid B R S T N;  f : F S T N  ⊢ ∃ i ∈ s, ∃ T N, Paid B R S T N ∧ G i S T N
  exact (h S T N (fun _ _ h => Int.ofNat_lt.1 (b _ h).2) f).imp fun _ h => ⟨h.1, T, N, k, h.2⟩

#pace
theorem Le.mono (g : Le lo hi G c) (h : ∀ S T N, F S T N → G S T N) : Le lo hi F c :=
  fun B R => (dens_mono fun S _ ⟨T, N, k, f⟩ => ⟨T, N, k, h S T N f⟩).trans (g B R)

#pace
theorem Le.split (P : State) (a : Le lo hi (fun S T N => F S T N ∧ P S T N) c)
    (b : Le lo hi (fun S T N => F S T N ∧ ¬P S T N) d) : Le lo hi F (c + d) := fun B R =>
  (dens_le_add fun S _ ⟨T, N, k, f⟩ => (em (P S T N)).imp (⟨T, N, k, f, ·⟩) (⟨T, N, k, f, ·⟩)).trans
    ((add_le_add (a B R) (b B R)).trans_eq (mul_add ..).symm)

#pace
theorem Le.atom (hh : hi ≤ lo + 1) (z : ℕ) {f : Finset Pt → ℝ} (hs : SumLe (AtomAt p) f c)
    (h : ∀ S T N, F S T N → ∃ m, Near S m p z ∧ ¬T m z)
    (g : ∀ Q, p ∈ Q → Le lo hi (fun S U N => ∃ T, F S T N ∧ Exit S Q p z ∧ ∀ m y, U m y → T m y ∨ y = z ∧ Near S m p z) (f Q)) :
    Le lo hi F c := fun B R => by
  --> ⊢ (dens true lo hi fun S => ∃ T N, Paid B R S T N ∧ F S T N) ≤ xx ^ (#B + #(vertCut R)) * c
  have := xx_pos
  --> this : 0 < xx
  refine dens_le_atoms (z := z) (fun _ => ⟨by omega, hh⟩) hs (by positivity)
    (F := fun Q S => Disjoint B (cut Q ×ˢ {(z : ℤ)}) ∧ ∃ U N, Paid (B ∪ cut Q ×ˢ {(z : ℤ)}) R S U N ∧
      ∃ T, F S T N ∧ Exit S Q p z ∧ ∀ m y, U m y → T m y ∨ y = z ∧ Near S m p z) (fun S ⟨T, N, k, f⟩ => ?_) fun Q q => ?_
  --> hs : SumLe (AtomAt p) f✝ c;  g : ∀ (Q : Finset Pt), p ∈ Q → Le lo hi … (f✝ Q);  S : Finset St
  --> x✝ : ∃ T N, Paid B R S T N ∧ F S T N;  T : ℕ → ℕ → Prop;  N : ℕ;  k : Paid B R S T N;  f : F S T N
  --> ⊢ ∃ Q, AtomAt p Q ∧ cut Q ⊆ cut (layer S ↑z) ∧ Disjoint B (cut Q ×ˢ {↑z}) ∧ ∃ U N, Paid (B ∪ cut Q ×ˢ {↑z}) R S U N ∧ ∃ T, F S T N ∧ Exit S Q p z ∧ ∀ (m y : ℕ), U m y → T m y ∨ y = z ∧ Near S m p z
  · obtain ⟨m, a, b⟩ := h S T N f
    --> m : ℕ;  a : Near S m p z;  b : ¬T m z
    obtain ⟨Q, q, s, x, t⟩ := exists_exit a.mem
    --> Q : Finset Pt;  q : AtomAt p Q;  s : cut Q ⊆ cut (layer S ↑z);  x : Exit S Q p z
    --> t : ∀ e ∈ cut Q, ∀ (m : ℕ), Touch S m e z ↔ Near S m p z
    refine ⟨Q, q, s, disjoint_right.2 fun ⟨e, y⟩ i j => ?_, fun m y => T m y ∨ y = z ∧ Near S m p z, N,
      ⟨k.unsat.union s, fun e y m i j => ?_, k.ends, k.sub, k.far⟩, T, f, x, fun _ _ => id⟩ <;>
      simp only [mem_union, mem_product, mem_singleton, Nat.cast_inj] at i
    --> x✝ : Edge × ℤ;  e : Edge;  y : ℤ;  j : (e, y) ∈ B;  i : e ∈ cut Q ∧ y = ↑z  ⊢ False
    · exact b (k.touch e z m (i.2 ▸ j) ((t e i.1 m).2 a))
    --> a : Near S m✝ p z;  b : ¬T m✝ z;  e : Edge;  y : ℕ;  j : Touch S m e y
    --> i : (e, ↑y) ∈ B ∨ e ∈ cut Q ∧ y = z
    · exact i.elim (fun i => .inl (k.touch e y m i j)) fun i => .inr ⟨i.2, (t e i.1 m).1 (i.2 ▸ j)⟩
  --> Q : Finset Pt;  q : AtomAt p Q
  --> ⊢ (dens true lo hi fun S => Disjoint B (cut Q ×ˢ {↑z}) ∧ ∃ U N, Paid (B ∪ cut Q ×ˢ {↑z}) R S U N ∧ ∃ T, F S T N ∧ Exit S Q p z ∧ ∀ (m y : ℕ), U m y → T m y ∨ y = z ∧ Near S m p z) ≤ xx ^ (#B + #(vertCut R)) * (xx ^ #(cut Q) * f Q)
  by_cases d : Disjoint B (cut Q ×ˢ {(z : ℤ)})
  --> d : Disjoint B (cut Q ×ˢ {↑z})
  · refine (dens_mono fun _ _ h => h.2).trans ((g Q q.2 _ R).trans_eq ?_)
    --> ⊢ xx ^ (#(B ∪ cut Q ×ˢ {↑z}) + #(vertCut R)) * f Q = xx ^ (#B + #(vertCut R)) * (xx ^ #(cut Q) * f Q)
    rw [pow_add, pow_card_union d]
    --> ⊢ xx ^ #B * xx ^ #(cut Q) * xx ^ #(vertCut R) * f Q = xx ^ (#B + #(vertCut R)) * (xx ^ #(cut Q) * f Q)
    ring
  --> d : ¬Disjoint B (cut Q ×ˢ {↑z})
  have : 0 ≤ f Q := (mul_nonneg_iff_of_pos_left (by positivity)).1 ((dens_nonneg ..).trans (g Q q.2 B R))
  exact (dens_eq_zero fun _ _ h => d h.1).trans_le (by positivity)

#pace
theorem Run.trans {w x : ℕ} (a : Run S p y x) (b : Run S p z w) (h : min y x ≤ z + 1 ∧ z ≤ max y x + 1) : Run S p y w := fun v _ _ =>
  if e : min z w ≤ v ∧ v ≤ max z w then b v e.1 e.2 else a v (by omega) (by omega)

#pace
theorem Le.pair (p : Pt) (y t : ℕ) (g : Le lo hi G c) (h : ∀ S T N, F S T N →
    ∃ n < N, Near S n p (y + 1) ∧ Least S n p (y + 1) ∧ ¬In S p y ∧ Top S p (y + 1) t ∧ G S T n) : Le lo hi F (xx ^ 2 * c) := fun B R => by
  --> ⊢ (dens true lo hi fun S => ∃ T N, Paid B R S T N ∧ F S T N) ≤ xx ^ (#B + #(vertCut R)) * (xx ^ 2 * c)
  have := xx_pos
  --> this : 0 < xx
  set I := R ∪ {p} ×ˢ Ioc (y : ℤ) t
  have mem (q z) : (q, z) ∈ I ↔ (q, z) ∈ R ∨ q = p ∧ y < z ∧ z ≤ t := by simp only [I, mem_union, mem_product, mem_singleton, mem_Ioc]
  suffices key : ∀ S, (∃ T N, Paid B R S T N ∧ F S T N) → (vertCut I).card = (vertCut R).card + 2 ∧ ∃ T N, Paid B I S T N ∧ G S T N by
    --> key : ∀ (S : Finset St), (∃ T N, Paid B R S T N ∧ F S T N) → #(vertCut I) = #(vertCut R) + 2 ∧ ∃ T N, Paid B I S T N ∧ G S T N
    by_cases e : (vertCut I).card = (vertCut R).card + 2
    --> e : #(vertCut I) = #(vertCut R) + 2
    · exact (dens_mono fun S _ h => (key S h).2).trans ((g B I).trans_eq (by rw [e]; /-> ⊢ xx ^ (#B + (#(vertCut R) + 2)) * c = xx ^ (#B + #(vertCut R)) * (xx ^ 2 * c) -/ ring))
    --> e : ¬#(vertCut I) = #(vertCut R) + 2
    have : 0 ≤ c := (mul_nonneg_iff_of_pos_left (by positivity)).1 ((dens_nonneg ..).trans (g B R))
    exact (dens_eq_zero fun S _ h => e (key S h).1).trans_le (by positivity)
  rintro S ⟨T, N, k, f⟩
  --> S : Finset St;  T : ℕ → ℕ → Prop;  N : ℕ;  k : Paid B R S T N;  f : F S T N
  obtain ⟨n, hn, a, l, b, ⟨yt, r, top⟩, g⟩ := h S T N f
  --> n : ℕ;  hn : n < N;  a : Near S n p (y + 1);  l : Least S n p (y + 1);  b : ¬In S p y;  g : G S T n
  --> yt : y + 1 ≤ t;  r : Run S p (y + 1) t;  top : ¬In S p (t + 1)
  have i (z : ℤ) (h1 : y < z) (h2 : z ≤ t) : (p, z) ∈ S ∧ (p, z) ∉ R := by
    lift z to ℕ using by omega
    --> z : ℕ;  h1 : ↑y < ↑z;  h2 : ↑z ≤ ↑t  ⊢ (p, ↑z) ∈ S ∧ (p, ↑z) ∉ R
    exact ⟨r z (by omega) (by omega), fun h => hn.not_ge (k.far p z _ n h (fun w _ _ => r w (by omega) (by omega)) a)⟩
  have s (v) (h : v ∈ R) := (k.sub v h).1
  --> s : ∀ v ∈ R, v ∈ S
  have i1 := i (y + 1) (by omega) (by omega)
  --> i1 : (p, ↑y + 1) ∈ S ∧ (p, ↑y + 1) ∉ R
  have i2 := i t (by omega) le_rfl
  --> i2 : (p, ↑t) ∈ S ∧ (p, ↑t) ∉ R
  simp only [In, Nat.cast_succ] at top b
  --> b : (p, ↑y) ∉ S;  top : (p, ↑t + 1) ∉ S
  have e : vertCut I = insert (p, (y : ℤ)) (insert (p, (t : ℤ)) (vertCut R)) := by
    ext ⟨q, z⟩
    --> q : Pt;  z : ℤ  ⊢ (q, z) ∈ vertCut I ↔ (q, z) ∈ insert (p, ↑y) (insert (p, ↑t) (vertCut R))
    simp only [mem_insert, mem_vertCut, mem, Prod.mk.injEq]
    --> ⊢ ((q, z) ∈ R ∨ q = p ∧ ↑y < z ∧ z ≤ ↑t ↔ ¬((q, z + 1) ∈ R ∨ q = p ∧ ↑y < z + 1 ∧ z + 1 ≤ ↑t)) ↔ q = p ∧ z = ↑y ∨ q = p ∧ z = ↑t ∨ ((q, z) ∈ R ↔ (q, z + 1) ∉ R)
    clear * - i s top b yt
    grind
  refine ⟨?_, T, n, ⟨k.unsat, k.touch, ?_, fun ⟨q, z⟩ h => ?_, fun q z w m h x d => ?_⟩, g⟩
  --> ⊢ #(vertCut I) = #(vertCut R) + 2
  · rw [e, card_insert_of_notMem, card_insert_of_notMem] <;> simp [mem_vertCut, i1, i2, mt (s _) top, mt (s _) b]
    --> ⊢ ¬y = t
    omega
  --> ⊢ vertCut I ⊆ vertCut S
  · simp [e, insert_subset_iff, k.ends, mem_vertCut, i1, i2, top, b]
  --> x✝ : St;  q : Pt;  z : ℤ;  h : (q, z) ∈ I  ⊢ (q, z) ∈ S ∧ 1 ≤ (q, z).2
  · obtain h | ⟨rfl, h1, h2⟩ := (mem ..).1 h
    --> h : (q, z) ∈ R
    exacts [k.sub _ h, ⟨(i z h1 h2).1, by dsimp; omega⟩]
  --> q : Pt;  z w m : ℕ;  h : In I q z;  x : Run S q z w;  d : Near S m q w  ⊢ n ≤ m
  · obtain h | ⟨rfl, h1, h2⟩ := (mem ..).1 h
    --> h : (q, ↑z) ∈ R
    exacts [hn.le.trans (k.far _ _ _ _ h x d), l w m (r.trans x (by omega)) d]

#pace
theorem Enters.least {j T} (h : Enters n p y j S T) : Least S n p y := fun _ m r a => Nat.le_of_lt_succ (h.far _ (a.run m.lt_succ_self r))

#pace
theorem descends {w j top} {T : ℕ → ℕ → Prop} (l : Least S n p (y + 1)) (h : w ≤ y) (r : Run S p (y + 1) w) (a : Near S n p w)
    (t : ∀ t ∈ top, Top S p (y + 1) t) (k : ∀ m z, T m z → n ≤ m ∧ (m ≤ n + 1 → y < z) ∧ (m ≤ n → z ≠ y + j + 1)) :
    Descends n p y j top S T :=
  have s : Run S p y w := fun z _ _ => r z (by omega) (by omega)
  ⟨fun v m x => l v m (r.trans x (by omega)), ⟨w, h, s, a⟩, k,
    fun z h => have ⟨_, b, c⟩ := t z h; ⟨by omega, s.trans b (by omega), c⟩⟩

#pace
theorem count_const (p : Pt) (h : 0 ≤ c) : SumLe (AtomAt p) (fun _ => c) (0.0151 * c) := (count_one p).smul c h (by simp) le_rfl

#pace
theorem close (hh : hi ≤ lo + 1) (p : Pt) {u j} (top : Option ℕ) (h0 : 0 ≤ c) (h : Le lo hi (Entry u (y + 1) j) c) :
    Le lo hi (fun S T N => ∃ n, n + 1 < N ∧ Enters n u (y + 1) j S T ∧ Least S (n + 1) p (y + 1) ∧ Near S (n + 1) p (y + 1) ∧
      ¬Near S (n + 1) p y ∧ ¬T (n + 2) y ∧ ∀ t ∈ top, Top S p (y + 1) t) (gain top * c) := by
  obtain _ | t := top
  --> ⊢ Le lo hi (fun S T N => ∃ n, n + 1 < N ∧ Enters n u (y + 1) j S T ∧ Least S (n + 1) p (y + 1) ∧ Near S (n + 1) p (y + 1) ∧ ¬Near S (n + 1) p y ∧ ¬T (n + 2) y ∧ ∀ t ∈ none, Top S p (y + 1) t) (gain none * c)
  · exact (h.mono fun S T N ⟨n, _, e, _⟩ => ⟨n, by omega, e⟩).trans (one_mul _).ge
  --> t : ℕ
  --> ⊢ Le lo hi (fun S T N => ∃ n, n + 1 < N ∧ Enters n u (y + 1) j S T ∧ Least S (n + 1) p (y + 1) ∧ Near S (n + 1) p (y + 1) ∧ ¬Near S (n + 1) p y ∧ ¬T (n + 2) y ∧ ∀ t_1 ∈ some t, Top S p (y + 1) t_1) (gain (some t) * c)
  refine (Le.split (fun S _ _ => In S p y) (.atom hh y (count_const p h0) ?_ fun Q _ => h.mono ?_) (h.pair p y t ?_)).trans ?_
  --> ⊢ ∀ (S : Finset St) (T : ℕ → ℕ → Prop) (N : ℕ), (∃ n, …) ∧ In S p y → ∃ m, Near S m p y ∧ ¬T m y
  · exact fun S T N ⟨⟨n, _, _, _, a, _, k, _⟩, i⟩ => ⟨_, a.run (by omega) (.two i a.mem (by omega)), k⟩
  --> Q : Finset Pt;  x✝ : p ∈ Q
  --> ⊢ ∀ (S : Finset St) (T : ℕ → ℕ → Prop) (N : ℕ), (∃ T_1, ((∃ n, n + 1 < N ∧ Enters n u (y + 1) j S T_1 ∧ Least S (n + 1) p (y + 1) ∧ Near S (n + 1) p (y + 1) ∧ ¬Near S (n + 1) p y ∧ ¬T_1 (n + 2) y ∧ ∀ t_1 ∈ some t, Top S p (y + 1) t_1) ∧ In S p y) ∧ Exit S Q p y ∧ ∀ (m y_1 : ℕ), T m y_1 → T_1 m y_1 ∨ y_1 = y ∧ Near S m p y) → Entry u (y + 1) j S T N
  · refine fun S U N ⟨T, ⟨⟨n, _, e, l, a, b, _⟩, i⟩, _, k⟩ => ⟨n, by omega, e.far, e.next, fun m z h => (k m z h).elim (e.paid m z) fun h => ?_⟩
    --> S : Finset St;  U : ℕ → ℕ → Prop;  N : ℕ
    --> x✝ : ∃ T, ((∃ n, n + 1 < N ∧ Enters n u (y + 1) j S T ∧ Least S (n + 1) p (y + 1) ∧ Near S (n + 1) p (y + 1) ∧ ¬Near S (n + 1) p y ∧ ¬T (n + 2) y ∧ ∀ t_1 ∈ some t, Top S p (y + 1) t_1) ∧ In S p y) ∧ Exit S Q p y ∧ ∀ (m y_1 : ℕ), U m y_1 → T m y_1 ∨ y_1 = y ∧ Near S m p y
    --> T : ℕ → ℕ → Prop;  n : ℕ;  left✝¹ : n + 1 < N;  e : Enters n u (y + 1) j S T
    --> l : Least S (n + 1) p (y + 1);  a : Near S (n + 1) p (y + 1);  b : ¬Near S (n + 1) p y
    --> right✝ : ¬T (n + 2) y ∧ ∀ t_1 ∈ some t, Top S p (y + 1) t_1;  i : In S p y;  left✝ : Exit S Q p y
    --> k : ∀ (m y_1 : ℕ), U m y_1 → T m y_1 ∨ y_1 = y ∧ Near S m p y;  m z : ℕ;  h✝ : U m z
    --> h : z = y ∧ Near S m p y  ⊢ n < m ∧ (m ≤ n + 1 → y + 1 ≤ z ∧ z ≠ y + 1 + j + 1)
    have := (l y m (.two a.mem i (by omega)) h.2).lt_of_ne fun e => b (e ▸ h.2)
    --> this : n + 1 < m
    omega
  --> ⊢ ∀ (S : Finset St) (T : ℕ → ℕ → Prop) (N : ℕ), (∃ n, …) ∧ ¬In S p y → ∃ n < N, Near S n p (y + 1) ∧ Least S n p (y + 1) ∧ ¬In S p y ∧ Top S p (y + 1) t ∧ Entry u (y + 1) j S T n
  · exact fun S T N ⟨⟨n, h, e, l, a, _, _, k⟩, i⟩ => ⟨_, h, a, l, i, k t rfl, n, by omega, e⟩
  --> ⊢ 151e-4 * c + xx ^ 2 * c ≤ gain (some t) * c
  have := xx_pos
  --> this : 0 < xx
  grw [xx_le, gain]
  --> ⊢ 151e-4 * c + 0.3011943 ^ 2 * c ≤ 0.106 * c
  linarith

#pace
theorem Entries.down (hh : hi ≤ lo + 1) (hM : 8 ≤ M) (h : Entries lo hi (1.001 * M)) (p : Pt) (top : Option ℕ) (y j : ℕ) :
    Le lo hi (Down p y j top) (gain top * M * 0.0186 ^ (y + 1) * (1 + 0.172 * j)) := by
  have g : 0.106 ≤ gain top := by cases top <;> norm_num [gain]
  have new (y j S T N) : Down p y j top S T N → ∃ m, Near S m p y ∧ ¬T m y := fun ⟨n, _, _, ⟨_, _, r, a⟩, k, _⟩ =>
    ⟨n + 1, a.run (by omega) r, fun h => by have := k _ _ h; /-> S : Finset St;  T : ℕ → ℕ → Prop;  N : ℕ;  x✝ : Down p y j top S T N;  n : ℕ;  left✝¹ : n < N;  least✝ : Least S n p y;  left✝ : w✝ ≤ y;  r : Run S p y w✝;  a : Near S n p w✝;  k : ∀ (m z : ℕ), T m z → n ≤ m ∧ (m ≤ n + 1 → y < z) ∧ (m ≤ n → z ≠ y + j + 1);  top✝ : ∀ t ∈ top, Top S p y t;  h : T (n + 1) y;  this : n ≤ n + 1 ∧ (n + 1 ≤ n + 1 → y < y) ∧ (n + 1 ≤ n → y ≠ y + j + 1)  ⊢ False -/ omega⟩
  induction y generalizing j with
  --> ⊢ Le lo hi (Down p 0 j top) (gain top * M * 186e-4 ^ (0 + 1) * (1 + 0.172 * ↑j))
  | zero => exact (Le.atom hh 0 (count_one p) (new _ _) fun _ _ => .one).trans (by grw [← g, ← hM]; /-> ⊢ 151e-4 ≤ 0.106 * 8 * 186e-4 ^ (0 + 1) * (1 + 0.172 * ↑j) -/ linarith [j.cast_nonneg (α := ℝ)])
  | succ y ih =>
  --> ih : ∀ (j : ℕ), Le lo hi (Down p y j top) (gain top * M * 186e-4 ^ (y + 1) * (1 + 0.172 * ↑j))
  --> ⊢ Le lo hi (Down p (y + 1) j top) (gain top * M * 186e-4 ^ (y + 1 + 1) * (1 + 0.172 * ↑j))
  have k0 : 0 ≤ gain top * M * 0.0186 ^ (y + 1) := by positivity
  have k1 := mul_nonneg k0 j.cast_nonneg
  --> k1 : 0 ≤ gain top * M * 186e-4 ^ (y + 1) * ↑j
  refine (Le.atom hh _ (count_unit p ?_ ?_ ?_ ?_) (new _ _) fun Q q => .split (Down p y (if Q = {p} then 0 else j + 1) top)
    (((ih _).mono fun _ _ _ h => h.2).trans (apply_ite (fun j : ℕ => gain top * M * 0.0186 ^ (y + 1) * (1 + 0.172 * j)) ..).le)
    (.sum _ (fun u => close hh p top (by positivity) (h u (y + 1) j)) ?main)).trans ?_
  case main =>
    --> Q : Finset Pt;  q : p ∈ Q  ⊢ (long)
    rintro S U N - ⟨⟨T, ⟨n, hn, l, ⟨w, hw, r, a⟩, k, t⟩, x, u⟩, no⟩
    --> S : Finset St;  U : ℕ → ℕ → Prop;  N : ℕ;  no : ¬Down p y (if Q = {p} then 0 else j + 1) top S U N
    --> T : ℕ → ℕ → Prop;  n : ℕ;  hn : n < N;  l : Least S n p (y + 1)
    --> k : ∀ (m z : ℕ), T m z → n ≤ m ∧ (m ≤ n + 1 → y + 1 < z) ∧ (m ≤ n → z ≠ y + 1 + j + 1)
    --> t : ∀ t ∈ top, Top S p (y + 1) t;  w : ℕ;  hw : w ≤ y + 1;  r : Run S p (y + 1) w;  a : Near S n p w
    --> x : Exit S Q p (y + 1);  u : ∀ (m y_1 : ℕ), U m y_1 → T m y_1 ∨ y_1 = y + 1 ∧ Near S m p (y + 1)
    --> ⊢ ∃ i ∈ Q.erase p, ∃ n, n + 1 < N ∧ Enters n i (y + 1) j S U ∧ Least S (n + 1) p (y + 1) ∧ Near S (n + 1) p (y + 1) ∧ ¬Near S (n + 1) p y ∧ ¬U (n + 2) y ∧ ∀ t ∈ top, Top S p (y + 1) t
    have l' (m) (h : Near S m p (y + 1)) := l _ m (.refl h.mem) h
    --> l' : ∀ (m : ℕ), Near S m p (y + 1) → n ≤ m
    have stop (w) (hw : w ≤ y) (r : Run S p (y + 1) w) (a : Near S n p w) : False := by
      refine no ⟨n, hn, descends l hw r a t fun m z h => ?_⟩
      --> m z : ℕ;  h : U m z
      --> ⊢ n ≤ m ∧ (m ≤ n + 1 → y < z) ∧ (m ≤ n → z ≠ (y + if Q = {p} then 0 else j + 1) + 1)
      replace h := u m z h
      --> h : T m z ∨ z = y + 1 ∧ Near S m p (y + 1)
      obtain h | ⟨rfl, h⟩ := h
      --> h : T m z
      · have := k m z h
        --> this : n ≤ m ∧ (m ≤ n + 1 → y + 1 < z) ∧ (m ≤ n → z ≠ y + 1 + j + 1)
        split <;> omega
      --> h : Near S m p (y + 1)
      --> ⊢ n ≤ m ∧ (m ≤ n + 1 → y < y + 1) ∧ (m ≤ n → y + 1 ≠ (y + if Q = {p} then 0 else j + 1) + 1)
      refine ⟨l' m h, by omega, fun _ => ?_⟩
      --> x✝ : m ≤ n  ⊢ y + 1 ≠ (y + if Q = {p} then 0 else j + 1) + 1
      obtain ⟨v, i, -, m', _, w', r', a'⟩ := x m h (by omega)
      --> v : Pt;  i : v ∈ Q;  m' : ℕ;  left✝ : m' < m;  w' : ℕ;  r' : Run S v (y + 1) w';  a' : Near S m' v w'
      rw [if_neg fun e => by rw [e, mem_singleton] at i; subst i; have := l w' m' r' a'; omega]
      --> ⊢ y + 1 ≠ y + (j + 1) + 1
      omega
    obtain rfl : w = y + 1 := by_contra fun _ => stop w (by omega) r a
    obtain ⟨v, i, s, m, hm, w, r', b⟩ := x n a (by omega)
    --> v : Pt;  i : v ∈ Q;  s : ∀ (m : ℕ), Near S m v (y + 1) → Near S m p (y + 1);  m : ℕ;  hm : m < n
    --> r' : Run S v (y + 1) w;  b : Near S m v w
    obtain rfl : n = m + 1 := (l' _ (s _ (b.run m.lt_succ_self r'))).antisymm hm
    refine ⟨v, mem_erase.2 ⟨by rintro rfl; exact hm.not_ge (l w m r' b), i⟩, m, hn, ⟨fun _ h => l' _ (s _ h), ⟨w, r', b⟩, fun m z h => ?_⟩,
      l, a, fun h => stop y le_rfl (.two a.mem h.mem (by omega)) h, fun h => ?_, t⟩ <;>
    · have := (u _ _ h).imp (k _ _) (And.imp_right (l' _))
      omega
  --> ⊢ 0 ≤ gain top * M * 186e-4 ^ (y + 1) * (1 + 0.172 * ↑0)
  all_goals push_cast [pow_succ _ (y + 1)]; linarith

#pace
theorem Entries.next (hh : hi ≤ lo + 1) (hM : 8 ≤ M) (h : Entries lo hi (1.001 * M)) : Entries lo hi M := fun p y j => by
  --> ⊢ Le lo hi (Entry p y j) (M * 186e-4 ^ y * (0.1212 + 0.106 * ↑j))
  have k0 : 0 ≤ M * 0.0186 ^ y := by positivity
  have k1 := mul_nonneg k0 j.cast_nonneg
  --> k1 : 0 ≤ M * 186e-4 ^ y * ↑j
  refine (Le.split (c := M * 0.0186 ^ y * (0.1211 + 0.106 * j))
    (fun S T N => ∃ n < N, Enters n p y j S T ∧ ∃ w < y, Run S p y w ∧ Near S n p w) ?_ (.sum (range hi)
    (G := fun i S T N => ∃ n < N, Enters n p y j S T ∧ Run S p y (y + i + 1) ∧ Near S n p (y + i + 1))
    (c := fun i => M * 0.0186 ^ y * 0.00008 * 0.0186 ^ i) (fun i => ?_) ?_)).trans ?_
  --> ⊢ Le lo hi (fun S T N => Entry p y j S T N ∧ ∃ n < N, Enters n p y j S T ∧ ∃ w < y, Run S p y w ∧ Near S n p w) (M * 186e-4 ^ y * (0.1211 + 0.106 * ↑j))
  · obtain _ | y := y
    --> k0 : 0 ≤ M * 186e-4 ^ 0;  k1 : 0 ≤ M * 186e-4 ^ 0 * ↑j
    --> ⊢ Le lo hi (fun S T N => Entry p 0 j S T N ∧ ∃ n < N, Enters n p 0 j S T ∧ ∃ w < 0, Run S p 0 w ∧ Near S n p w) (M * 186e-4 ^ 0 * (0.1211 + 0.106 * ↑j))
    · exact Le.one.trans le_rfl |> fun o => (Le.sum (∅ : Finset ℕ) (G := fun _ => Entry p 0 0) (fun _ => o) (by simp)).trans (by rw [sum_empty]; /-> o : Le lo hi (Entry p 0 0) 1  ⊢ 0 ≤ M * 186e-4 ^ 0 * (0.1211 + 0.106 * ↑j) -/ linarith)
    --> k0 : 0 ≤ M * 186e-4 ^ (y + 1);  k1 : 0 ≤ M * 186e-4 ^ (y + 1) * ↑j
    --> ⊢ Le lo hi (fun S T N => Entry p (y + 1) j S T N ∧ ∃ n < N, Enters n p (y + 1) j S T ∧ ∃ w < y + 1, Run S p (y + 1) w ∧ Near S n p w) (M * 186e-4 ^ (y + 1) * (0.1211 + 0.106 * ↑j))
    refine (Le.split (fun S _ _ => Run S p (y + 1 + j + 1) (y + 1))
      (.atom hh (y + 1 + j + 1) (count_const p (by unfold gain; positivity)) ?_ fun _ _ => (h.down hh hM p none y 0).mono ?_)
      (.sum (range (j + 1)) (fun i => h.down hh hM p (some (y + 1 + i)) y 0) ?_)).trans ?_
    --> ⊢ ∀ (S : Finset St) (T : ℕ → ℕ → Prop) (N : ℕ), (Entry p (y + 1) j S T N ∧ …) ∧ Run S p (y + 1 + j + 1) (y + 1) → ∃ m, Near S m p (y + 1 + j + 1) ∧ ¬T m (y + 1 + j + 1)
    · exact fun S T N ⟨⟨_, n, _, e, w, _, r, a⟩, s⟩ =>
        ⟨n + 1, a.run (by omega) (s.trans r (by omega)), fun h => by have := e.paid _ _ h; omega⟩
    --> x✝¹ : Finset Pt;  x✝ : p ∈ x✝¹
    --> ⊢ ∀ (S : Finset St) (T : ℕ → ℕ → Prop) (N : ℕ), (∃ T_1, ((Entry p (y + 1) j S T_1 N ∧ ∃ n < N, Enters n p (y + 1) j S T_1 ∧ …) ∧ Run S p (y + 1 + j + 1) (y + 1)) ∧ Exit S x✝¹ p (y + 1 + j + 1) ∧ ∀ (m y_1 : ℕ), T m y_1 → T_1 m y_1 ∨ y_1 = y + 1 + j + 1 ∧ Near S m p (y + 1 + j + 1)) → Down p y 0 none S T N
    · refine fun S U N ⟨T, ⟨⟨_, n, hn, e, w, _, r, a⟩, s⟩, _, u⟩ => ⟨n, hn, descends e.least (by omega) r a nofun fun m z h => ?_⟩
      --> x✝¹ : p ∈ x✝²;  S : Finset St;  U : ℕ → ℕ → Prop;  N : ℕ
      --> x✝ : ∃ T, ((Entry p (y + 1) j S T N ∧ ∃ n < N, Enters n p (y + 1) j S T ∧ ∃ w < y + 1, Run S p (y + 1) w ∧ Near S n p w) ∧ Run S p (y + 1 + j + 1) (y + 1)) ∧ Exit S x✝² p (y + 1 + j + 1) ∧ ∀ (m y_1 : ℕ), U m y_1 → T m y_1 ∨ y_1 = y + 1 + j + 1 ∧ Near S m p (y + 1 + j + 1)
      --> T : ℕ → ℕ → Prop;  left✝² : Entry p (y + 1) j S T N;  n : ℕ;  hn : n < N
      --> e : Enters n p (y + 1) j S T;  w : ℕ;  left✝¹ : w < y + 1;  r : Run S p (y + 1) w;  a : Near S n p w
      --> s : Run S p (y + 1 + j + 1) (y + 1);  left✝ : Exit S x✝² p (y + 1 + j + 1)
      --> u : ∀ (m y_1 : ℕ), U m y_1 → T m y_1 ∨ y_1 = y + 1 + j + 1 ∧ Near S m p (y + 1 + j + 1);  m z : ℕ
      --> h : U m z  ⊢ n ≤ m ∧ (m ≤ n + 1 → y < z) ∧ (m ≤ n → z ≠ y + 0 + 1)
      have := (u _ _ h).imp (e.paid _ _) (And.imp_right (e.least _ _ fun z _ _ => s z (by omega) (by omega)))
      --> this : n < m ∧ (m ≤ n + 1 → y + 1 ≤ z ∧ z ≠ y + 1 + j + 1) ∨ z = y + 1 + j + 1 ∧ n ≤ m
      omega
    --> ⊢ ∀ (S : Finset St) (T : ℕ → ℕ → Prop) (N : ℕ), (∀ (p : Pt) (z : ℕ), In S p z → z < hi) → (Entry p (y + 1) j S T N ∧ …) ∧ ¬Run S p (y + 1 + j + 1) (y + 1) → ∃ i ∈ range (j + 1), Down p y 0 (some (y + 1 + i)) S T N
    · rintro S T N - ⟨⟨-, n, hn, e, w, _, r, a⟩, s⟩
      --> S : Finset St;  T : ℕ → ℕ → Prop;  N : ℕ;  s : ¬Run S p (y + 1 + j + 1) (y + 1);  n : ℕ;  hn : n < N
      --> e : Enters n p (y + 1) j S T;  w : ℕ;  left✝ : w < y + 1;  r : Run S p (y + 1) w;  a : Near S n p w
      obtain ⟨i, hi, b, c⟩ : ∃ i < j + 1, Run S p (y + 1) (y + 1 + i) ∧ ¬In S p (y + 1 + i + 1) := by
        by_contra! k
        --> k : ∀ i < j + 1, Run S p (y + 1) (y + 1 + i) → In S p (y + 1 + i + 1)  ⊢ False
        suffices ∀ i ≤ j + 1, Run S p (y + 1) (y + 1 + i) from s fun z _ _ => this _ le_rfl z (by omega) (by omega)
        --> ⊢ ∀ i ≤ j + 1, Run S p (y + 1) (y + 1 + i)
        intro i hi
        --> hh : hi✝ ≤ lo + 1;  h : Entries lo hi✝ (1.001 * M);  i : ℕ;  hi : i ≤ j + 1
        induction i with
        --> hi : 0 ≤ j + 1  ⊢ Run S p (y + 1) (y + 1 + 0)
        | zero => exact .refl (r _ (by omega) (by omega))
        --> ih : i ≤ j + 1 → Run S p (y + 1) (y + 1 + i);  hi : i + 1 ≤ j + 1
        --> ⊢ Run S p (y + 1) (y + 1 + (i + 1))
        | succ i ih => exact (ih (by omega)).trans (.refl (k i hi (ih (by omega)))) (by omega)
      refine ⟨i, mem_range.2 hi, n, hn, descends e.least (by omega) r a (by rintro _ ⟨⟩; exact ⟨by omega, b, c⟩) fun m z h => ?_⟩
      --> m z : ℕ;  h : T m z  ⊢ n ≤ m ∧ (m ≤ n + 1 → y < z) ∧ (m ≤ n → z ≠ y + 0 + 1)
      have := e.paid m z h
      --> this : n < m ∧ (m ≤ n + 1 → y + 1 ≤ z ∧ z ≠ y + 1 + j + 1)
      omega
    --> ⊢ 151e-4 * (gain none * M * 186e-4 ^ (y + 1) * (1 + 0.172 * ↑0)) + ∑ i ∈ range (j + 1), gain (some (y + 1 + i)) * M * 186e-4 ^ (y + 1) * (1 + 0.172 * ↑0) ≤ M * 186e-4 ^ (y + 1) * (0.1211 + 0.106 * ↑j)
    · simp only [gain, sum_const, card_range, nsmul_eq_mul]
      --> ⊢ 151e-4 * (1 * M * 186e-4 ^ (y + 1) * (1 + 0.172 * ↑0)) + ↑(j + 1) * (0.106 * M * 186e-4 ^ (y + 1) * (1 + 0.172 * ↑0)) ≤ …
      push_cast
      --> ⊢ 151e-4 * (1 * M * 186e-4 ^ (y + 1) * (1 + 0.172 * 0)) + (↑j + 1) * (0.106 * M * 186e-4 ^ (y + 1) * (1 + 0.172 * 0)) ≤ …
      linarith
  --> i : ℕ
  --> ⊢ Le lo hi (fun S T N => ∃ n < N, Enters n p y j S T ∧ Run S p y (y + i + 1) ∧ Near S n p (y + i + 1)) (M * 186e-4 ^ y * 8e-5 * 186e-4 ^ i)
  · refine .atom hh (y + i + 1) ((count_card p).smul _ ?_ (fun _ => (sum_const _).trans (nsmul_eq_mul ..)) ?_)
      (fun S T N ⟨n, _, e, _, a⟩ => ⟨n, a, fun h => (e.paid _ _ h).1.false⟩) fun Q _ => .sum Q (h · (y + i + 1) 0) ?_
    --> ⊢ 0 ≤ 1.001 * M * 186e-4 ^ (y + i + 1) * (0.1212 + 0.106 * ↑0)
    · positivity
    --> ⊢ 3377e-5 * (1.001 * M * 186e-4 ^ (y + i + 1) * (0.1212 + 0.106 * ↑0)) ≤ M * 186e-4 ^ y * 8e-5 * 186e-4 ^ i
    · push_cast [pow_add]
      --> ⊢ 3377e-5 * (1.001 * M * (186e-4 ^ y * 186e-4 ^ i * 186e-4 ^ 1) * (0.1212 + 0.106 * 0)) ≤ M * 186e-4 ^ y * 8e-5 * 186e-4 ^ i
      linarith [mul_nonneg k0 (by positivity : (0 : ℝ) ≤ 0.0186 ^ i)]
    --> Q : Finset Pt;  x✝ : p ∈ Q
    --> ⊢ ∀ (S : Finset St) (T : ℕ → ℕ → Prop) (N : ℕ), (∀ (p : Pt) (z : ℕ), In S p z → z < hi) → (∃ T_1, (∃ n < N, Enters n p y j S T_1 ∧ …) ∧ Exit S Q p (y + i + 1) ∧ ∀ (m y_1 : ℕ), T m y_1 → T_1 m y_1 ∨ y_1 = y + i + 1 ∧ Near S m p (y + i + 1)) → ∃ i_1 ∈ Q, Entry i_1 (y + i + 1) 0 S T N
    rintro S U N - ⟨T, ⟨n, _, e, r, a⟩, x, u⟩
    --> S : Finset St;  U : ℕ → ℕ → Prop;  N : ℕ;  T : ℕ → ℕ → Prop;  n : ℕ;  left✝ : n < N
    --> e : Enters n p y j S T;  r : Run S p y (y + i + 1);  a : Near S n p (y + i + 1)
    --> x : Exit S Q p (y + i + 1)
    --> u : ∀ (m y_1 : ℕ), U m y_1 → T m y_1 ∨ y_1 = y + i + 1 ∧ Near S m p (y + i + 1)
    --> ⊢ ∃ i_1 ∈ Q, Entry i_1 (y + i + 1) 0 S U N
    obtain ⟨v, i, s, m, hm, w, r', b⟩ := x n a (by omega)
    --> r : Run S p y (y + i✝ + 1);  a : Near S n p (y + i✝ + 1);  x : Exit S Q p (y + i✝ + 1)
    --> u : ∀ (m y_1 : ℕ), U m y_1 → T m y_1 ∨ y_1 = y + i✝ + 1 ∧ Near S m p (y + i✝ + 1);  v : Pt;  i : v ∈ Q
    --> s : ∀ (m : ℕ), Near S m v (y + i✝ + 1) → Near S m p (y + i✝ + 1);  m : ℕ;  hm : m < n;  w : ℕ
    --> r' : Run S v (y + i✝ + 1) w;  b : Near S m v w  ⊢ ∃ i ∈ Q, Entry i (y + i✝ + 1) 0 S U N
    obtain rfl : n = m + 1 := (e.least _ _ r (s _ (b.run m.lt_succ_self r'))).antisymm hm
    refine ⟨v, i, m, by omega, fun _ h => e.least _ _ r (s _ h), ⟨w, r', b⟩, fun m z h => ?_⟩
    --> b : Near S m✝ v w;  left✝ : m✝ + 1 < N;  e : Enters (m✝ + 1) p y j S T
    --> a : Near S (m✝ + 1) p (y + i✝ + 1);  hm : m✝ < m✝ + 1;  z : ℕ;  h : U m z
    --> ⊢ m✝ < m ∧ (m ≤ m✝ + 1 → y + i✝ + 1 ≤ z ∧ z ≠ y + i✝ + 1 + 0 + 1)
    have := (u _ _ h).imp (e.paid _ _) (And.imp_right (e.least _ _ r))
    --> this : m✝ + 1 < m ∧ (m ≤ m✝ + 1 + 1 → y ≤ z ∧ z ≠ y + j + 1) ∨ z = y + i✝ + 1 ∧ m✝ + 1 ≤ m
    omega
  --> ⊢ ∀ (S : Finset St) (T : ℕ → ℕ → Prop) (N : ℕ), (∀ (p : Pt) (z : ℕ), In S p z → z < hi) → (Entry p y j S T N ∧ ¬∃ n < N, Enters n p y j S T ∧ ∃ w < y, Run S p y w ∧ Near S n p w) → ∃ i ∈ range hi, ∃ n < N, Enters n p y j S T ∧ Run S p y (y + i + 1) ∧ Near S n p (y + i + 1)
  · rintro S T N b ⟨⟨n, hn, e⟩, no⟩
    --> S : Finset St;  T : ℕ → ℕ → Prop;  N : ℕ;  b : ∀ (p : Pt) (z : ℕ), In S p z → z < hi
    --> no : ¬∃ n < N, Enters n p y j S T ∧ ∃ w < y, Run S p y w ∧ Near S n p w;  n : ℕ;  hn : n < N
    --> e : Enters n p y j S T
    obtain ⟨w, r, a⟩ := e.next
    --> w : ℕ;  r : Run S p y w;  a : Near S n p w
    obtain ⟨i, rfl⟩ := Nat.exists_eq_add_of_lt (lt_of_le_of_ne (not_lt.1 fun h => no ⟨n, hn, e, w, h, r, a⟩) fun h => (e.far n (h ▸ a)).false)
    --> i : ℕ;  r : Run S p y (y + i + 1);  a : Near S n p (y + i + 1)
    exact ⟨i, mem_range.2 (by have := b _ _ a.mem; omega), n, hn, e, r, a⟩
  --> ⊢ M * 186e-4 ^ y * (0.1211 + 0.106 * ↑j) + ∑ i ∈ range hi, M * 186e-4 ^ y * 8e-5 * 186e-4 ^ i ≤ M * 186e-4 ^ y * (0.1212 + 0.106 * ↑j)
  grw [← mul_sum, range_eq_Ico, geom_sum_Ico_le_of_lt_one (by norm_num) (by norm_num)]
  --> ⊢ … + M * 186e-4 ^ y * 8e-5 * (186e-4 ^ 0 / (1 - 186e-4)) ≤ …
  linarith

#pace
theorem entries (hh : hi ≤ lo + 1) (hM : 8 ≤ M) : Entries lo hi M := by
  obtain ⟨n, h⟩ := pow_unbounded_of_one_lt (9 / (M * 0.0186 ^ hi)) (show (1 : ℝ) < 1.001 by norm_num)
  --> n : ℕ;  h : 9 / (M * 186e-4 ^ hi) < 1.001 ^ n
  rw [div_lt_iff₀ (by positivity)] at h
  --> h : 9 < 1.001 ^ n * (M * 186e-4 ^ hi)
  induction n generalizing M with
  --> ih : ∀ {M : ℝ}, 8 ≤ M → 9 < 1.001 ^ n * (M * 186e-4 ^ hi) → Entries lo hi M
  --> h : 9 < 1.001 ^ (n + 1) * (M * 186e-4 ^ hi)
  | succ n ih => exact (ih (by linarith) (h.trans_eq (by ring))).next hh hM
  | zero =>
  --> h : 9 < 1.001 ^ 0 * (M * 186e-4 ^ hi)
  intro p y j
  --> p : Pt;  y j : ℕ  ⊢ Le lo hi (Entry p y j) (M * 186e-4 ^ y * (0.1212 + 0.106 * ↑j))
  obtain e | e := le_total y hi
  --> e : y ≤ hi
  · refine Le.one.trans ?_
    --> ⊢ 1 ≤ M * 186e-4 ^ y * (0.1212 + 0.106 * ↑j)
    grw [← pow_le_pow_of_le_one (by norm_num) (by norm_num) e, ← j.cast_nonneg]
    --> ⊢ 1 ≤ M * 186e-4 ^ hi * (0.1212 + 0.106 * 0)
    linarith
  --> e : hi ≤ y
  refine (Le.sum (∅ : Finset ℕ) (G := fun _ => Entry p 0 0) (fun _ => .one) ?_).trans (by rw [sum_empty]; /-> ⊢ 0 ≤ M * 186e-4 ^ y * (0.1212 + 0.106 * ↑j) -/ positivity)
  --> ⊢ ∀ (S : Finset St) (T : ℕ → ℕ → Prop) (N : ℕ), (∀ (p : Pt) (z : ℕ), In S p z → z < hi) → Entry p y j S T N → ∃ i ∈ ∅, Entry p 0 0 S T N
  exact fun S T N b ⟨_, _, _, ⟨_, r, _⟩, _⟩ => absurd (b p y (r _ (by omega) (by omega))) e.not_gt

#pace
theorem near_of_conn {v w : St} (h : Conn true S v w) (e : w.2 = 0) : ∃ n, Near S n v.1 v.2.toNat := by
  have i {v} (h : Up true S v) : In S v.1 v.2.toNat := by simpa [In, h.2 rfl] using h.1
  obtain ⟨u, h⟩ := h
  --> u : Up true S v;  h : Relation.ReflTransGen (fun a b => b - a ∈ dirs ∧ Up true S b) v w
  induction h using Relation.ReflTransGen.head_induction_on with
  --> u : Up true S w  ⊢ ∃ n, Near S n w.1 w.2.toNat
  | refl => exact ⟨0, by have := i u; rw [e] at this ⊢; /-> this : In S w.1 (Int.toNat 0)  ⊢ Near S 0 w.1 (Int.toNat 0) -/ exact .zero this⟩
  | @head a b s _ ih =>
    --> a b : St;  s : b - a ∈ dirs ∧ Up true S b
    --> h✝ : Relation.ReflTransGen (fun a b => b - a ∈ dirs ∧ Up true S b) b w
    --> ih : Up true S b → ∃ n, Near S n b.1 b.2.toNat;  u : Up true S a  ⊢ ∃ n, Near S n a.1 a.2.toNat
    obtain ⟨n, h⟩ := ih s.2
    --> n : ℕ;  h : Near S n b.1 b.2.toNat
    obtain ⟨e, d⟩ | ⟨e, c, d⟩ : b.1 = a.1 ∧ (a.2 = b.2 + 1 ∨ a.2 = b.2 - 1) ∨ b.2 = a.2 ∧ ∃ c, a.1 = b.1 + step c ∨ b.1 = a.1 + step c := by
      have := s.1
      --> this : b - a ∈ dirs
      simp only [mem_dirs, Prod.fst_sub, Prod.snd_sub] at this
      --> this : b.1.1 - a.1.1 = 1 ∧ b.1.2 - a.1.2 = 0 ∧ b.2 - a.2 = 0 ∨ b.1.1 - a.1.1 = -1 ∧ b.1.2 - a.1.2 = 0 ∧ b.2 - a.2 = 0 ∨ b.1.1 - a.1.1 = 0 ∧ b.1.2 - a.1.2 = 1 ∧ b.2 - a.2 = 0 ∨ b.1.1 - a.1.1 = 0 ∧ b.1.2 - a.1.2 = -1 ∧ b.2 - a.2 = 0 ∨ b.1.1 - a.1.1 = 0 ∧ b.1.2 - a.1.2 = 0 ∧ b.2 - a.2 = 1 ∨ b.1.1 - a.1.1 = 0 ∧ b.1.2 - a.1.2 = 0 ∧ b.2 - a.2 = -1
      simp only [Bool.exists_bool, step, Prod.ext_iff, Prod.fst_add, Prod.snd_add, if_true, Bool.false_eq_true, if_false]
      --> ⊢ (b.1.1 = a.1.1 ∧ b.1.2 = a.1.2) ∧ (a.2 = b.2 + 1 ∨ a.2 = b.2 - 1) ∨ b.2 = a.2 ∧ ((a.1.1 = b.1.1 + 0 ∧ a.1.2 = b.1.2 + 1 ∨ b.1.1 = a.1.1 + 0 ∧ b.1.2 = a.1.2 + 1) ∨ a.1.1 = b.1.1 + 1 ∧ a.1.2 = b.1.2 + 0 ∨ b.1.1 = a.1.1 + 1 ∧ b.1.2 = a.1.2 + 0)
      omega
    exacts [⟨n + 1, (e ▸ h).run (by omega) (.two (i u) (e ▸ h.mem) (by omega))⟩, ⟨n, (e ▸ h).side c d (i u)⟩]

#pace
theorem dens_top {k : ℕ} (h : k ≤ lo) :
    dens true lo (k + 1) (fun S => ∃ w, Conn true S (0, k) w ∧ w.2 = 0) ≤ 0.85 * 0.0186 ^ (k + 1) := by
  classical
  have hh := Nat.succ_le_succ h
  --> hh : k.succ ≤ lo.succ
  refine le_trans (dens_mono ?_) (((entries hh (by norm_num)).down hh le_rfl 0 (some k) k 0 ∅ ∅).trans ?_)
  --> ⊢ ∀ (S : Finset St), InSlab lo (k + 1) S → (∃ w, Conn true S (0, ↑k) w ∧ w.2 = 0) → ∃ T N, Paid ∅ ∅ S T N ∧ Down 0 k 0 (some k) S T N
  · rintro S b ⟨w, c, e⟩
    --> S : Finset St;  b : InSlab lo (k + 1) S;  w : St;  c : Conn true S (0, ↑k) w;  e : w.2 = 0
    have top (z) (h : In S 0 z) : z ≤ k := Nat.le_of_lt_succ (Int.ofNat_lt.1 (b _ h).2)
    have ex : ∃ n w, Run S 0 k w ∧ Near S n 0 w := (near_of_conn c e).imp fun _ h => ⟨k, .refl h.mem, h⟩
    obtain ⟨v, r, a⟩ := Nat.find_spec ex
    --> v : ℕ;  r : Run S 0 k v;  a : Near S (Nat.find ex) 0 v
    exact ⟨fun _ _ => False, _, ⟨by simp [Unsat], by simp, fun _ => by simp [mem_vertCut], by simp, by simp⟩, _, Nat.lt_succ_self _,
      fun w m r a => Nat.find_min' ex ⟨w, r, a⟩, ⟨v, top v a.mem, r, a⟩, nofun,
      by rintro _ ⟨⟩; /-> ⊢ Top S 0 k k -/ exact ⟨le_rfl, .refl c.1.1, fun h => by have := top _ h; /-> h : In S 0 (k + 1);  this : k + 1 ≤ k  ⊢ False -/ omega⟩⟩
  --> ⊢ xx ^ (#∅ + #(vertCut ∅)) * (gain (some k) * 8 * 186e-4 ^ (k + 1) * (1 + 0.172 * ↑0)) ≤ 0.85 * 186e-4 ^ (k + 1)
  rw [gain]
  --> ⊢ xx ^ (#∅ + #(vertCut ∅)) * (0.106 * 8 * 186e-4 ^ (k + 1) * (1 + 0.172 * ↑0)) ≤ 0.85 * 186e-4 ^ (k + 1)
  grw [pow_le_one₀ xx_pos.le (by linarith [xx_le])]
  --> ⊢ 1 * (0.106 * 8 * 186e-4 ^ (k + 1) * (1 + 0.172 * ↑0)) ≤ 0.85 * 186e-4 ^ (k + 1)
  push_cast
  --> ⊢ 1 * (0.106 * 8 * 186e-4 ^ (k + 1) * (1 + 0.172 * 0)) ≤ 0.85 * 186e-4 ^ (k + 1)
  linarith [show (0 : ℝ) ≤ 0.0186 ^ (k + 1) by positivity]

end Ising.Runs

end

section -- Ising.Decay



/-! Owner: helper3. Exponential decay of the flipped clusters. -/
namespace Ising
open Finset Ising.Poly

#pace
theorem dens_horiz (pm : Bool) (lo hi : ℕ) (h : pm = true → hi ≤ lo + 1) :
    ∃ c : ℝ, ∀ (v : St) (n : ℕ),
      dens pm lo hi (fun S => ∃ w, Conn pm S v w ∧ v.1.1 + n ≤ w.1.1) ≤ c * theta ^ n := by
  have k (N : ℤ) : Super (N ≤ ·.1.1) (fun v => 1 / 2 * (9 / 25) ^ (N - v.1.1)) (fun v => (9 / 25) ^ (N - v.1.1))
      fun v => 1 / 2 * (9 / 25) ^ (N - v.1.1) := by
    refine ⟨fun p z => (count_tilt p).smul _ (by positivity) (fun Q => ?_) le_rfl,
      fun w e => one_le_zpow_of_nonpos₀ (by norm_num) (by norm_num) (by omega), fun _ _ _ => by linarith⟩
    --> p : Pt;  z : ℤ;  Q : Finset Pt
    --> ⊢ ∑ u ∈ Q, (9 / 25) ^ (N - (u, z).1.1) = (∑ u ∈ Q, (9 / 25) ^ (p.1 - u.1)) * (9 / 25) ^ (N - (p, z).1.1)
    simp only [sum_mul, ← zpow_add₀ (show (9 / 25 : ℝ) ≠ 0 by norm_num), sub_add_sub_cancel']
  exact ⟨1 / 2, fun v n => ((k _).dens_le h v).trans (by norm_num [theta])⟩

#pace
theorem dens_imperfect (pm : Bool) (H : ℕ) : dens pm H H (fun S => ∃ z, ((0, z) : St) ∈ S) ≤ imperfect H := by
  obtain _ | H := H
  --> ⊢ (dens pm 0 0 fun S => ∃ z, (0, z) ∈ S) ≤ imperfect 0
  · exact (dens_eq_zero fun S hS ⟨z, h⟩ => by have := hS _ h; omega).trans_le (imperfect_nonneg _)
  --> ⊢ (dens pm (H + 1) (H + 1) fun S => ∃ z, (0, z) ∈ S) ≤ imperfect (H + 1)
  have a := dens_upper (pm := pm) fun _ => (H + 1).le_succ
  --> a : (dens pm (H + 1) (H + 1) fun S => ∃ z, (0, ↑z) ∈ S) ≤ 151e-4 + ↑(H + 1 - 1) * 855e-6
  refine le_trans (dens_le_add fun S _ ⟨z, h⟩ => ?_) ((add_le_add a ((dens_mirror ..).ge.trans a)).trans ?_)
  --> S : Finset St;  x✝¹ : InSlab (H + 1) (H + 1) S;  x✝ : ∃ z, (0, z) ∈ S;  z : ℤ;  h : (0, z) ∈ S
  --> ⊢ (∃ z, (0, ↑z) ∈ S) ∨ ∃ z, (0, ↑z) ∈ mirror S
  · obtain z | z := z
    --> z : ℕ;  h : (0, Int.ofNat z) ∈ S
    exacts [.inl ⟨z, h⟩, .inr ⟨z, mem_mirror.2 (by convert h using 2; dsimp; /-> h : (0, Int.negSucc z) ∈ S  ⊢ -1 - ↑z = Int.negSucc z -/ omega)⟩]
  --> ⊢ 151e-4 + ↑(H + 1 - 1) * 855e-6 + (151e-4 + ↑(H + 1 - 1) * 855e-6) ≤ imperfect (H + 1)
  · simp only [imperfect, Nat.add_sub_cancel, Nat.cast_succ]
    --> ⊢ 151e-4 + ↑H * 855e-6 + (151e-4 + ↑H * 855e-6) ≤ 2849e-5 + 171e-5 * (↑H + 1)
    linarith

end Ising

end

section -- Ising.Good





/-! Owner: helper1. The slab satisfies the hypotheses of the algebraic part. -/
namespace Ising
open Finset

#pace
theorem cov_decay (pm : Bool) (H : ℕ) : ∃ c : ℝ, ∀ (A : Finset Pt) (v w : St) (n : ℕ), v.1.1 + n ≤ w.1.1 →
    Cor.Cov pm (slab A H H) (fun S => ind (Minus pm S v)) (fun S => ind (Minus pm S w)) ≤ c * theta ^ n := by
  obtain ⟨c, hc⟩ := dens_horiz pm H H fun _ => H.le_succ
  --> c : ℝ
  --> hc : ∀ (v : St) (n : ℕ), (dens pm H H fun S => ∃ w, Conn pm S v w ∧ v.1.1 + ↑n ≤ w.1.1) ≤ c * theta ^ n
  refine ⟨2 * c, fun A v w n h => ?_⟩
  --> A : Finset Pt;  v w : St;  n : ℕ;  h : v.1.1 + ↑n ≤ w.1.1
  --> ⊢ (Cor.Cov pm (slab A H H) (fun S => ind (Minus pm S v)) fun S => ind (Minus pm S w)) ≤ 2 * c * theta ^ n
  obtain ⟨v', w', h1, h2, h3⟩ := Cor.cov_le_dens H pm A v w
  --> v' w' : St;  h1 : v'.1 = v.1;  h2 : w'.1 = w.1
  --> h3 : (Cor.Cov pm (slab A H H) (fun S => ind (Minus pm S v)) fun S => ind (Minus pm S w)) / 2 ≤ dens pm H H fun x => Conn pm x v' w'
  linarith [h3.trans ((dens_mono fun S _ e => ⟨w', e, by rwa [h1, h2]⟩).trans (hc v' n))]

#pace
/-- Any uniform decay rate of the spin covariance gives a gap. -/
theorem slab_good_of (pm : Bool) (H : ℕ) {θ p : ℝ} (hθ : 0 < θ) (hp : 0 < p)
    (h1 : dens pm H H (fun S => ∃ z, ((0, z) : St) ∈ S) ≤ 1 - p)
    (h2 : ∃ c : ℝ, ∀ (A : Finset Pt) (v w : St) (n : ℕ), v.1.1 + n ≤ w.1.1 →
      Cor.Cov pm (slab A H H) (fun S => ind (Minus pm S v)) (fun S => ind (Minus pm S w)) ≤ c * θ ^ n) :
    (Alg.slabModel pm H).Good (fe pm H H) θ p := by
  refine ⟨Rows.w_pos pm H, Rows.K_pos pm H, by simp [Alg.slabModel], fun L n => ?_, fun L n => ?_, fun L => ?_⟩
  --> L n : ℕ  ⊢ (Alg.slabModel pm H).Zg L n ≤ Real.exp (fe pm H H * ↑L * ↑n)
  · rw [Rows.Zg_eq, mul_right_comm]
    --> ⊢ Z pm (slab (rect n L) H H) ≤ Real.exp (fe pm H H * ↑n * ↑L)
    exact Z_le_exp_fe pm H H n L
  --> L n : ℕ  ⊢ Real.exp (fe pm H H * (↑L + 1) * (↑n + 1)) * p ^ (L + n + 1) ≤ (Alg.slabModel pm H).Zg L n
  · rw [Rows.Zg_eq]
    --> ⊢ Real.exp (fe pm H H * (↑L + 1) * (↑n + 1)) * p ^ (L + n + 1) ≤ Z pm (slab (rect n L) H H)
    exact exp_fe_le_Z pm H H hp
      (fun A q => (mul_le_mul_of_nonneg_right (le_sub_comm.1 h1) (Z_pos _ _).le).trans (Z_erase_ge pm H A q)) n L
  --> L : ℕ
  --> ⊢ ∃ c, ∀ (n : ℕ) (a b : Fin L → Alg.Col H), |(Alg.slabModel pm H).Zm L n a b * (Alg.slabModel pm H).Zg L n - ((Alg.slabModel pm H).Zm L n a fun x => (Alg.slabModel pm H).g) * (Alg.slabModel pm H).Zm L n (fun x => (Alg.slabModel pm H).g) b| ≤ c * θ ^ n * (Alg.slabModel pm H).Zg L n ^ 2
  obtain ⟨c, hc⟩ := h2
  --> c : ℝ
  --> hc : ∀ (A : Finset Pt) (v w : St) (n : ℕ), v.1.1 + ↑n ≤ w.1.1 → (Cor.Cov pm (slab A H H) (fun S => ind (Minus pm S v)) fun S => ind (Minus pm S w)) ≤ c * θ ^ n
  have hZ := Rows.Zm_eq_Ex pm H L
  have hg := Rows.Zg_eq pm H L
  --> hg : ∀ (n : ℕ), (Alg.slabModel pm H).Zg L n = Z pm (slab (rect n L) H H)
  have hV (a b) := div_self (Rows.Vm_pos pm H L a b).ne'
  --> hV : ∀ (a b : Fin L → Alg.Col H), (Alg.slabModel pm H).Vm L a b / (Alg.slabModel pm H).Vm L a b = 1
  generalize Alg.slabModel pm H = M at *
  --> M : Alg.Model (Alg.Col H)
  --> hZ : ∀ (n : ℕ) (a b : Fin L → Alg.Col H), M.Zm L (n + 1) a b = (Ex pm (slab (rect (n + 1) L) H H) fun S => M.Vm L a (Rows.row H L S 1) / M.Vm L (fun x => M.g) (Rows.row H L S 1) * (M.Vm L (Rows.row H L S (n + 1)) b / M.Vm L (Rows.row H L S (n + 1)) fun x => M.g)) * Z pm (slab (rect (n + 1) L) H H)
  --> hg : ∀ (n : ℕ), M.Zg L n = Z pm (slab (rect n L) H H)
  --> hV : ∀ (a b : Fin L → Alg.Col H), M.Vm L a b / M.Vm L a b = 1
  --> ⊢ ∃ c, ∀ (n : ℕ) (a b : Fin L → Alg.Col H), |M.Zm L n a b * M.Zg L n - (M.Zm L n a fun x => M.g) * M.Zm L n (fun x => M.g) b| ≤ c * θ ^ n * M.Zg L n ^ 2
  generalize (fun _ : Fin L => M.g) = g at *
  --> g : Fin L → Alg.Col H
  --> hZ : ∀ (n : ℕ) (a b : Fin L → Alg.Col H), M.Zm L (n + 1) a b = (Ex pm (slab (rect (n + 1) L) H H) fun S => M.Vm L a (Rows.row H L S 1) / M.Vm L g (Rows.row H L S 1) * (M.Vm L (Rows.row H L S (n + 1)) b / M.Vm L (Rows.row H L S (n + 1)) g)) * Z pm (slab (rect (n + 1) L) H H)
  --> ⊢ ∃ c, ∀ (n : ℕ) (a b : Fin L → Alg.Col H), |M.Zm L n a b * M.Zg L n - M.Zm L n a g * M.Zm L n g b| ≤ c * θ ^ n * M.Zg L n ^ 2
  have bd (F : (Fin L → Alg.Col H) → (Fin L → Alg.Col H) → (Fin L → Alg.Col H) → ℝ) : ∃ k, ∀ a r s, F a r s ≤ k :=
    (Finite.exists_le fun p : _ × _ × _ => F p.1 p.2.1 p.2.2).imp fun k h a r s => h (a, r, s)
  obtain ⟨k0, h0⟩ := bd fun a b g => |M.Zm L 0 a b * M.Zg L 0 - M.Zm L 0 a g * M.Zm L 0 g b| / M.Zg L 0 ^ 2
  --> k0 : ℝ
  --> h0 : ∀ (a r s : Fin L → Alg.Col H), |M.Zm L 0 a r * M.Zg L 0 - M.Zm L 0 a s * M.Zm L 0 s r| / M.Zg L 0 ^ 2 ≤ k0
  obtain ⟨k1, h1⟩ := bd fun a r s => |M.Vm L a r / M.Vm L g r - M.Vm L a s / M.Vm L g s|
  --> k1 : ℝ;  h1 : ∀ (a r s : Fin L → Alg.Col H), |M.Vm L a r / M.Vm L g r - M.Vm L a s / M.Vm L g s| ≤ k1
  obtain ⟨k2, h2⟩ := bd fun b r s => |M.Vm L r b / M.Vm L r g - M.Vm L s b / M.Vm L s g|
  --> k2 : ℝ;  h2 : ∀ (a r s : Fin L → Alg.Col H), |M.Vm L r a / M.Vm L r g - M.Vm L s a / M.Vm L s g| ≤ k2
  refine ⟨max k0 (k1 * k2 * (L * (2 * H) : ℕ) ^ 2 * c / θ), fun n a b => ?_⟩
  --> n : ℕ;  a b : Fin L → Alg.Col H
  --> ⊢ … ≤ max k0 (k1 * k2 * ↑(L * (2 * H)) ^ 2 * c / θ) * θ ^ n * M.Zg L n ^ 2
  rw [← div_le_iff₀ (pow_pos (hg n ▸ Z_pos _ _) 2)]
  --> ⊢ … / M.Zg L n ^ 2 ≤ …
  rcases n with _ | n
  --> ⊢ |M.Zm L 0 a b * M.Zg L 0 - M.Zm L 0 a g * M.Zm L 0 g b| / M.Zg L 0 ^ 2 ≤ … * θ ^ 0
  · rw [pow_zero, mul_one]
    --> ⊢ |M.Zm L 0 a b * M.Zg L 0 - M.Zm L 0 a g * M.Zm L 0 g b| / M.Zg L 0 ^ 2 ≤ max k0 (k1 * k2 * ↑(L * (2 * H)) ^ 2 * c / θ)
    exact le_max_of_le_left (h0 a b g)
  --> ⊢ |M.Zm L (n + 1) a b * M.Zg L (n + 1) - M.Zm L (n + 1) a g * M.Zm L (n + 1) g b| / M.Zg L (n + 1) ^ 2 ≤ … * θ ^ (n + 1)
  refine le_trans ?_ (mul_le_mul_of_nonneg_right (le_max_right _ _) (pow_pos hθ _).le)
  --> ⊢ … ≤ k1 * k2 * ↑(L * (2 * H)) ^ 2 * c / θ * θ ^ (n + 1)
  have := (abs_cov_le pm (slab (rect (n + 1) L) H H) (Rows.sites H L 1) (Rows.sites H L (n + 1)) _ _
    (fun S T => h1 a (Rows.row H L S 1) (Rows.row H L T 1)) (fun S T => h2 b (Rows.row H L S (n + 1)) (Rows.row H L T (n + 1)))
    (fun S T e => by rw [(Rows.row_eq H L).2 e]) fun S T e => by rw [(Rows.row_eq H L).2 e]).trans
    (mul_le_mul_of_nonneg_left (sum_le_sum fun v hv => sum_le_sum fun w hw => hc _ v w n (by
      --> v : St;  hv : v ∈ Rows.sites H L 1;  w : St;  hw : w ∈ Rows.sites H L (n + 1)  ⊢ v.1.1 + ↑n ≤ w.1.1
      rw [((Rows.mem_sites H L).1 hv).1, ((Rows.mem_sites H L).1 hw).1]; /-> ⊢ ↑1 - 1 + ↑n ≤ ↑(n + 1) - 1 -/ omega))
      (mul_nonneg ((abs_nonneg _).trans (h1 a a a)) ((abs_nonneg _).trans (h2 a a a))))
  --> this : |Cor.Cov pm (slab (rect (n + 1) L) H H) (fun S => M.Vm L a (Rows.row H L S 1) / M.Vm L g (Rows.row H L S 1)) fun S => M.Vm L (Rows.row H L S (n + 1)) b / M.Vm L (Rows.row H L S (n + 1)) g| ≤ k1 * k2 * ∑ i ∈ Rows.sites H L 1, ∑ i ∈ Rows.sites H L (n + 1), c * θ ^ n
  have z := Z_pos pm (slab (rect (n + 1) L) H H)
  --> z : 0 < Z pm (slab (rect (n + 1) L) H H)
  refine le_of_eq_of_le ?_ (this.trans_eq ?_)
  --> ⊢ … = |Cor.Cov pm (slab (rect (n + 1) L) H H) (fun S => M.Vm L a (Rows.row H L S 1) / M.Vm L g (Rows.row H L S 1)) fun S => M.Vm L (Rows.row H L S (n + 1)) b / M.Vm L (Rows.row H L S (n + 1)) g|
  · simp only [hZ, hg, hV, mul_one, one_mul, Cor.Cov]
    rw [← abs_sq, ← abs_div]
    exact congrArg _ ((div_eq_iff (pow_pos z 2).ne').2 (by ring))
  --> ⊢ k1 * k2 * ∑ i ∈ Rows.sites H L 1, ∑ i ∈ Rows.sites H L (n + 1), c * θ ^ n = …
  · simp only [sum_const, Rows.card_sites, nsmul_eq_mul, pow_succ]
    --> ⊢ k1 * k2 * (↑(L * (2 * H)) * (↑(L * (2 * H)) * (c * θ ^ n))) = k1 * k2 * (↑(L * (2 * H)) ^ 0 * ↑(L * (2 * H)) * ↑(L * (2 * H))) * c / θ * (θ ^ n * θ)
    field_simp

#pace
theorem slab_good (pm : Bool) (H : ℕ) (h : imperfect H < 1) :
    (Alg.slabModel pm H).Good (fe pm H H) theta (1 - imperfect H) :=
  slab_good_of pm H theta_pos (sub_pos.2 h) ((dens_imperfect pm H).trans_eq (sub_sub_cancel _ _).symm) (cov_decay pm H)

end Ising

end

section -- Alg.Slab



/-! Owner: helper2. The factor `Q` of the slab: triangular in each row, times any rotation `o i`. -/
namespace Alg
open Finset Matrix

section
variable {ι κ : Type} [Fintype ι]

#pace
theorem kprod_one [DecidableEq κ] : kprod (fun _ : ι => (1 : Matrix κ κ ℝ)) = 1 := by
  ext
  --> i✝ j✝ : ι → κ  ⊢ kprod (fun x => 1) i✝ j✝ = 1 i✝ j✝
  simp only [kprod, of_apply, one_apply, Fintype.prod_boole, funext_iff]

#pace
theorem kprod_mul_transpose [DecidableEq ι] [Fintype κ] (q o : ι → Matrix κ κ ℝ) :
    kprod q * (kprod o)ᵀ = kprod fun i => q i * (o i)ᵀ := by
  ext
  --> i✝ j✝ : ι → κ  ⊢ (kprod q * (kprod o)ᵀ) i✝ j✝ = kprod (fun i => q i * (o i)ᵀ) i✝ j✝
  simp only [kprod, mul_apply, transpose_apply, of_apply, Fintype.prod_sum, prod_mul_distrib]

end

variable {H : ℕ} {pm : Bool} {f θ p : ℝ} {o : Fin (2 * H) → Matrix (Fin 2) (Fin 2) ℝ}

#pace
theorem slab_tri (ho : ∀ i, o i * (o i)ᵀ = 1) : Tri (slabModel pm H).g (slabQ o) (kprod o) := by
  have e : slabQ o * (kprod o)ᵀ = kprod fun _ => tri := by simp only [slabQ, kprod_mul_transpose, mul_assoc, ho, mul_one]
  --> e : slabQ o * (kprod o)ᵀ = kprod fun x => tri
  refine ⟨mul_eq_one_comm.1 (by simp only [kprod_mul_transpose, ho, kprod_one]), fun σ t => ?_, funext fun t => ?_⟩
  --> σ t : Col H  ⊢ 0 ≤ (slabQ o * (kprod o)ᵀ) σ t
  · have : ∀ a b, 0 ≤ tri a b := by simp [tri, Real.exp_nonneg]
    rw [e, kprod, of_apply]
    --> ⊢ 0 ≤ ∏ i, tri (σ i) (t i)
    exact prod_nonneg fun _ _ => this ..
  --> t : Col H  ⊢ (slabQ o * (kprod o)ᵀ) (slabModel pm H).g t = Pi.single (slabModel pm H).g 1 t
  · have : ∀ b, tri 0 b = (1 : Matrix (Fin 2) (Fin 2) ℝ) 0 b := by simp [tri]
    rw [e, ← one_eq_pi_single, ← kprod_one]
    --> ⊢ kprod (fun x => tri) (slabModel pm H).g t = kprod (fun x => 1) (slabModel pm H).g t
    simp only [kprod, of_apply, slabModel, this]

#pace
theorem Model.Good.apriori (h : (slabModel pm H).Good f θ p) (ho : ∀ i, o i * (o i)ᵀ = 1) (h0 : 0 ≤ θ) (h1 : θ < 1) (hp : 0 < p) :
    Apriori (slabModel pm H) (slabQ o) f θ p := by
  refine ⟨h, fun a b => (congrFun₂ (kprod_mul_transpose _ _) a b).trans ?_, h0, h1, hp⟩
  --> a b : Col H  ⊢ kprod (fun i => tri * o i * (tri * o i)ᵀ) a b = (slabModel pm H).K a b
  have e := Real.sq_sqrt (sub_nonneg.2 (pow_le_one₀ (n := 2) (Real.exp_nonneg (-(6 / 5))) (Real.exp_le_one_iff.2 (by norm_num))))
  --> e : √(1 - Real.exp (-(6 / 5)) ^ 2) ^ 2 = 1 - Real.exp (-(6 / 5)) ^ 2
  simp only [kprod, of_apply, slabModel]
  --> ⊢ ∏ x, (tri * o x * (tri * o x)ᵀ) (a x) (b x) = ∏ i, if a i = b i then 1 else Real.exp (-(6 / 5))
  refine prod_congr rfl fun i _ => ?_
  --> i : Fin (2 * H);  x✝ : i ∈ univ
  --> ⊢ (tri * o i * (tri * o i)ᵀ) (a i) (b i) = if a i = b i then 1 else Real.exp (-(6 / 5))
  rw [transpose_mul, mul_assoc, ← mul_assoc (o i), ho, one_mul]
  --> ⊢ (tri * triᵀ) (a i) (b i) = if a i = b i then 1 else Real.exp (-(6 / 5))
  generalize a i = a, b i = b
  --> a b : Fin 2  ⊢ (tri * triᵀ) a b = if a = b then 1 else Real.exp (-(6 / 5))
  revert a b
  --> a b : Col H  ⊢ ∀ (a b : Fin 2), (tri * triᵀ) a b = if a = b then 1 else Real.exp (-(6 / 5))
  simp [mul_apply, tri, ← sq, e]

#pace
theorem slab_apriori (pm : Bool) (hH : H ≤ 100) (ho : ∀ i, o i * (o i)ᵀ = 1) :
    Apriori (slabModel pm H) (slabQ o) (Ising.fe pm H H) 0.36 (1 - (0.02849 + 0.00171 * H)) :=
  have h : (0.02849 + 0.00171 * H : ℝ) < 1 := by linarith [show (H : ℝ) ≤ 100 from mod_cast hH]
  (Ising.slab_good pm H h).apriori ho Ising.theta_pos.le Ising.theta_lt_one (sub_pos.2 h)

end Alg

end

section -- Cert.Legs





/-! Owner: helper3. A view is a `block`. -/
namespace Cert
open Finset Matrix Alg Mpo Prog
variable {H n D W : ℕ}

#pace
theorem spins_eq {i} {P : Fin 2 → Fin 2 → Prop} [DecidableRel P] (h : ∀ a b : Fin 2, spinMat i a b = if P a b then 1 else 0) (σ s) :
    spins H i σ s = if ∀ k, P (σ k) (s k) then 1 else 0 := by
  simp only [spins, kprod, of_apply, h, Fintype.prod_boole]
  --> ⊢ (if ∀ (i : Fin (2 * H)), P (σ i) (s i) then 1 else 0) = if ∀ (k : Fin (2 * H)), P (σ k) (s k) then 1 else 0
  congr

#pace
theorem spins_zero : spins H 0 = keep := by
  ext; /-> i✝ j✝ : Col H  ⊢ spins H 0 i✝ j✝ = keep i✝ j✝ -/ simp [spins_eq (i := 0) (P := fun a b => a = 0 ∧ b = 0) (by simp [spinMat]), keep, drop, funext_iff, forall_and, ite_and]
#pace
theorem spins_one : spins H 1 = 1 := by ext; /-> i✝ j✝ : Col H  ⊢ spins H 1 i✝ j✝ = 1 i✝ j✝ -/ simp [spins_eq (i := 1) (P := Eq) (by simp [spinMat]), one_apply, funext_iff]
#pace
theorem spins_two : spins H 2 = drop := by ext; /-> i✝ j✝ : Col H  ⊢ spins H 2 i✝ j✝ = drop i✝ j✝ -/ simp [spins_eq (i := 2) (P := fun _ b => b = 0) (by simp [spinMat]), drop, funext_iff]
#pace
theorem spins_three : spins H 3 = slabQ fun _ => 1 := congrArg kprod (funext fun _ => Matrix.ext (by simp [spinMat, tri]))

#pace
theorem spin_sqrt (i : ℕ) : √(1 - (Real.exp (-(6 / 5)) ^ i) ^ 2) ^ 2 = 1 - (Real.exp (-(6 / 5)) ^ i) ^ 2 :=
  Real.sq_sqrt (sub_nonneg.2 ((pow_mul ..).ge.trans (pow_le_one₀ (Real.exp_nonneg _) (Real.exp_le_one_iff.2 (by norm_num)))))

#pace
theorem spins_gram (i σ τ) : spins H i σ ⬝ᵥ spins H i τ = ∏ k, ∑ b : Fin 2, spinMat i (σ k) b * spinMat i (τ k) b := congrFun₂ (kprod_mul_transpose _ _) σ τ

#pace
theorem spins_dot {i} (h : i ≠ 0) (σ) : spins H i σ ⬝ᵥ spins H i σ = 1 := by
  refine (spins_gram ..).trans (prod_eq_one fun k _ => ?_)
  --> k : Fin (2 * H);  x✝ : k ∈ univ  ⊢ ∑ b, spinMat i ↑(σ k) ↑b * spinMat i ↑(σ k) ↑b = 1
  simp only [spinMat, h, if_false]
  --> ⊢ (∑ x, (if ↑(σ k) = 0 ∨ i = 2 then ↑(1 - ↑x) else if i = 1 then ↑↑x else if ↑x = 0 then Real.exp (-(6 / 5)) ^ (i - 2) else √(1 - (Real.exp (-(6 / 5)) ^ (i - 2)) ^ 2)) * if ↑(σ k) = 0 ∨ i = 2 then ↑(1 - ↑x) else if i = 1 then ↑↑x else if ↑x = 0 then Real.exp (-(6 / 5)) ^ (i - 2) else √(1 - (Real.exp (-(6 / 5)) ^ (i - 2)) ^ 2)) = 1
  split_ifs <;> simp [← sq, spin_sqrt]

#pace
theorem spins_four (σ τ) : spins H 4 σ ⬝ᵥ spins H 4 τ = (spins H 3 σ ⬝ᵥ spins H 3 τ) ^ 2 := by
  simp only [spins_gram, ← prod_pow]
  --> ⊢ ∏ k, ∑ b, spinMat 4 ↑(σ k) ↑b * spinMat 4 ↑(τ k) ↑b = ∏ x, (∑ b, spinMat 3 ↑(σ x) ↑b * spinMat 3 ↑(τ x) ↑b) ^ 2
  refine prod_congr rfl fun k _ => ?_
  --> k : Fin (2 * H);  x✝ : k ∈ univ
  --> ⊢ ∑ b, spinMat 4 ↑(σ k) ↑b * spinMat 4 ↑(τ k) ↑b = (∑ b, spinMat 3 ↑(σ k) ↑b * spinMat 3 ↑(τ k) ↑b) ^ 2
  generalize σ k = a, τ k = b
  --> a b : Fin 2
  --> ⊢ ∑ b_1, spinMat 4 ↑a ↑b_1 * spinMat 4 ↑b ↑b_1 = (∑ b_1, spinMat 3 ↑a ↑b_1 * spinMat 3 ↑b ↑b_1) ^ 2
  have e := spin_sqrt 1
  --> e : √(1 - (Real.exp (-(6 / 5)) ^ 1) ^ 2) ^ 2 = 1 - (Real.exp (-(6 / 5)) ^ 1) ^ 2
  rw [pow_one] at e
  --> e : √(1 - Real.exp (-(6 / 5)) ^ 2) ^ 2 = 1 - Real.exp (-(6 / 5)) ^ 2
  revert a b
  --> ⊢ ∀ (a b : Fin 2), …
  simp [spinMat, ← sq, spin_sqrt, e]

#pace
theorem spinMat_nonneg (i a b) : 0 ≤ spinMat i a b := by simp only [spinMat]; /-> ⊢ 0 ≤ if a = 0 ∨ i = 2 then ↑(1 - b) else if i = 0 then 0 else if i = 1 then ↑b else if b = 0 then Real.exp (-(6 / 5)) ^ (i - 2) else √(1 - (Real.exp (-(6 / 5)) ^ (i - 2)) ^ 2) -/ positivity

#pace
theorem spinSite_eq (i r c) : ∀ s a b : Fin 2, spinSite i r c s a b = ∑ σ, innerMat i r c σ s * spinMat r σ a * spinMat c σ b := by
  by_cases h : r = 3 ∧ c = 3 ∧ i = 1 <;> simp only [spinSite, innerMat, h]
  --> h : r = 3 ∧ c = 3 ∧ i = 1
  --> ⊢ ∀ (s a b : Fin 2), (if True ∧ True ∧ True then if ↑a + ↑b = 0 then ↑(1 - ↑s) else ↑↑s * spinMat 3 1 ↑a * spinMat 3 1 ↑b / spinMat 4 1 1 else ∑ x ∈ range 2, spinMat 1 x ↑s * spinMat 3 x ↑a * spinMat 3 x ↑b) = ∑ x, (if True ∧ True ∧ True then !![1, -spinMat 4 1 0 / spinMat 4 1 1; 0, 1 / spinMat 4 1 1] else of fun a b => spinMat 1 ↑a ↑b) x s * spinMat 3 ↑x ↑a * spinMat 3 ↑x ↑b
  · simp [spinMat]
    and_intros <;> ring
  --> h : ¬(r = 3 ∧ c = 3 ∧ i = 1)
  --> ⊢ ∀ (s a b : Fin 2), (if False then if ↑a + ↑b = 0 then ↑(1 - ↑s) else ↑↑s * spinMat 3 1 ↑a * spinMat 3 1 ↑b / spinMat 4 1 1 else ∑ a_1 ∈ range 2, spinMat i a_1 ↑s * spinMat r a_1 ↑a * spinMat c a_1 ↑b) = ∑ x, (if False then !![1, -spinMat 4 1 0 / spinMat 4 1 1; 0, 1 / spinMat 4 1 1] else of fun a b => spinMat i ↑a ↑b) x s * spinMat r ↑x ↑a * spinMat c ↑x ↑b
  · simp [sum_range]

#pace
theorem spins_undo : (spins H 4)ᵀ * kprod (fun _ => innerMat 1 3 3) = 1 := by
  refine (kprod_mul_transpose (fun _ => of fun a b : Fin 2 => spinMat 4 b a) fun _ => (innerMat 1 3 3)ᵀ).trans ((congrArg _ (funext fun _ => Matrix.ext ?_)).trans kprod_one)
  --> x✝ : Fin (2 * H)
  --> ⊢ ∀ (i j : Fin 2), ((of fun a b => spinMat 4 ↑b ↑a) * (innerMat 1 3 3)ᵀᵀ) i j = 1 i j
  have : spinMat 4 1 1 ≠ 0 := by simp [spinMat, Real.sqrt_ne_zero']
  simp [mul_apply, innerMat, spinMat.eq_1 _ 0, this, div_eq_mul_inv]

#pace
theorem pad_lt {a : Conf D W} (h0 : 0 < n) (h : ∀ i, a i < n) (k) : pad 0 a k < n := by grind [pad.eq_def]
#pace
theorem pad_zero (k) : pad 0 (0 : Conf 2 W) k = 0 := Nat.lt_one_iff.1 (pad_lt one_pos (by simp) k)

#pace
theorem mark_eq (f k p) (a : Conf D W) : mark f W k p a = ∏ l ∈ range (W + 1), f (k + l) (pad p a (l + 1)) (pad p a l) := by
  induction W generalizing k p with
  --> a : Conf D 0  ⊢ mark f 0 k p a = ∏ l ∈ range (0 + 1), f (k + l) (pad p a (l + 1)) (pad p a l)
  | zero => simp [mark, pad]
  | succ W ih =>
    --> ih : ∀ (k p : ℕ) (a : Conf D W), mark f W k p a = ∏ l ∈ range (W + 1), f (k + l) (pad p a (l + 1)) (pad p a l)
    --> a : Conf D (W + 1)
    --> ⊢ mark f (W + 1) k p a = ∏ l ∈ range (W + 1 + 1), f (k + l) (pad p a (l + 1)) (pad p a l)
    have e (l) : pad (a 0) (Fin.tail a) l = pad p a (l + 1) := by cases l <;> simp [pad, Fin.tail]
    rw [prod_range_succ', mark, ih, mul_comm]
    --> ⊢ (∏ l ∈ range (W + 1), f (k + 1 + l) (pad (↑(a 0)) (Fin.tail a) (l + 1)) (pad (↑(a 0)) (Fin.tail a) l)) * f k (↑(a 0)) p = (∏ k_1 ∈ range (W + 1), f (k + (k_1 + 1)) (pad p a (k_1 + 1 + 1)) (pad p a (k_1 + 1))) * f (k + 0) (pad p a (0 + 1)) (pad p a 0)
    simp only [e, add_right_comm k]
    --> ⊢ (∏ x ∈ range (W + 1), f (k + x + 1) (pad p a (x + 1 + 1)) (pad p a (x + 1))) * f k (↑(a 0)) p = …
    rfl

#pace
theorem join_val (p : Conf 2 W × Conf n W) (i) : (join p i).1 = 2 * p.2 i + p.1 i := rfl
#pace
theorem pad_join (p : Conf 2 W × Conf n W) (k) : pad 0 (join p) k = 2 * pad 0 p.2 k + pad 0 p.1 k := by
  cases k <;> simp only [pad]
  --> ⊢ (if h : n✝ < W then ↑(join p ⟨n✝, h⟩) else 0) = (2 * if h : n✝ < W then ↑(p.2 ⟨n✝, h⟩) else 0) + if h : n✝ < W then ↑(p.1 ⟨n✝, h⟩) else 0
  split <;> rfl

#pace
theorem den_join {V : View} {i r c} (hX : Valid H n V.X) (hf : V.flip < 2) (h : r < 2 ∨ c < 2 ∨ i < 2)
    (hr : ∀ s q, V.root s q = √(spinSite i r c s (q / 2) (q % 2))) (p q) :
    (virt H V).den (2 * n) (2 * H) (join p) (join q) = legBond (V.bond 0) p.1 * legBond (V.bond 1) q.1 * block (fun s a => two16 (legLog (V.weight 0) s a))
      (spins H r) (trf (kprod fun _ => innerMat i r c) (turn V.flip (fam (2 * H) n V.X))) (spins H c) (fun s a => two16 (legLog (V.weight 1) s a)) p q := by
  have h0 : V.root 0 0 = 1 := by
    have {r} (h : r < 2) : spinMat r 1 0 = 0 := by interval_cases r <;> simp [spinMat]
    obtain h | h | h := h <;> simp [hr, spinSite, sum_range_succ, this h, spinMat.eq_1 _ 0]
  have h1 (leg) (p : _ × Conf n _) : mark (legFactor H V leg) (2 * H) 0 (nodeTag V leg 0 0) (join p) =
      legBond (V.bond leg) p.1 * two16 (legLog (V.weight leg) p.1 p.2) := by
    rw [show nodeTag V leg 0 0 = 0 by simp [nodeTag, legTag, hX.tag0]]
    --> ⊢ mark (legFactor H V leg) (2 * H) 0 0 (join p) = …
    simp only [mark_eq, legBond, legLog, legFactor, two16, mul_sum, sum_div, Real.exp_sum, zero_add, ← prod_mul_distrib, pad_join]
    exact prod_congr rfl fun _ _ => by congr 2; /-> x✝ : x✝¹ ∈ range (2 * H + 1)  ⊢ (2 * pad 0 p.2 (x✝¹ + 1) + pad 0 p.1 (x✝¹ + 1) + (2 * pad 0 p.2 x✝¹ + pad 0 p.1 x✝¹)) % 2 = (pad 0 p.1 (x✝¹ + 1) + pad 0 p.1 x✝¹) % 2 -/ omega
  have h2 (p : Col H × Conf n _) (i) : (join p i : ℕ) / 2 = p.2 i ∧ (join p i : ℕ) % 2 = p.1 i := by rw [join_val]; /-> ⊢ (2 * ↑(p.2 i) + ↑(p.1 i)) / 2 = ↑(p.2 i) ∧ (2 * ↑(p.2 i) + ↑(p.1 i)) % 2 = ↑(p.1 i) -/ omega
  have h3 (s a b : Fin 2) : V.root s (a * 2 + b) ^ 2 = ∑ σ, innerMat i r c σ s * spinMat r σ a * spinMat c σ b := by
    rw [hr, Real.sq_sqrt (by simp only [spinSite, spinMat]; positivity), index_div b.2, Nat.mul_add_mod_of_lt b.2, spinSite_eq]
  rw [den, hX.back_eq hf (zero_add _), h1, h1, show nodeRoot H V 0 0 = 1 by simp [nodeRoot, viewRoot, hX.tag0, h0]]
  --> ⊢ (V.root 0 0 * 1 * (legBond (V.bond 0) p.1 * two16 (legLog (V.weight 0) p.1 p.2)) * (legBond (V.bond 1) q.1 * two16 (legLog (V.weight 1) q.1 q.2)) * ∑ s, (∏ i, V.root (↑(s i)) (↑(join p i) % 2 * 2 + ↑(join q i) % 2) ^ 2) * amp V.X (2 * H) 0 (0 / 4) fun i => 512 * (↑((if V.flip = 0 then join p else join q) i) / 2) + 2 * (↑((if V.flip = 0 then join q else join p) i) / 2) + ↑(s i)) = …
  simp only [h0, h2, h3, Fintype.prod_sum, block, of_apply, trf_apply, mul_sum, sum_mul, prod_mul_distrib, spins, kprod, turn]
  refine sum_comm.trans (sum_congr rfl fun _ _ => sum_congr rfl fun _ _ => ?_)
  --> x✝³ : Fin (2 * H) → Fin 2;  x✝² : x✝³ ∈ univ;  x✝¹ : Conf 2 (2 * H);  x✝ : x✝¹ ∈ univ  ⊢ (long)
  split <;> simp only [tp, transpose_apply, fam, of_apply, h2] <;> ring

#pace
/-- A relation between weights holds on every bond of a path. -/
theorem mirrored_cases (H k p q) : ∃ a b, (a = p ∧ b = q ∨ a = q ∧ b = p) ∧ ∀ w, mirrored H w k p q = w (min k (2 * H - k)) a b ∧
    mirrored H w k (2 * (p / 2)) (2 * (q / 2)) = w (min k (2 * H - k)) (2 * (a / 2)) (2 * (b / 2)) :=
  by refine ⟨_, _, ?_, fun w => ⟨rfl, congrArg₂ (w _) ?_ ?_⟩⟩ <;> split_ifs <;> omega

#pace
theorem two_walls {a : Conf n W} {i} (h : (a i).1 ≠ 0) : 2 ≤ ∑ k ∈ range (W + 1), (min 1 (pad 0 a (k + 1)) + min 1 (pad 0 a k)) % 2 := by
  replace h : pad 0 a (i + 1) ≠ 0 := by simpa [pad]
  have e (N) : max (min 1 (pad 0 a N)) (2 * min 1 (N - i) - min 1 (pad 0 a N)) ≤ ∑ k ∈ range N, (min 1 (pad 0 a (k + 1)) + min 1 (pad 0 a k)) % 2 := by
    induction N with
    --> ⊢ max (min 1 (pad 0 a 0)) (2 * min 1 (0 - ↑i) - min 1 (pad 0 a 0)) ≤ ∑ k ∈ range 0, …
    | zero => simp [pad]
    --> ih : max (min 1 (pad 0 a N)) (2 * min 1 (N - ↑i) - min 1 (pad 0 a N)) ≤ ∑ k ∈ range N, (min 1 (pad 0 a (k + 1)) + min 1 (pad 0 a k)) % 2
    --> ⊢ max (min 1 (pad 0 a (N + 1))) (2 * min 1 (N + 1 - ↑i) - min 1 (pad 0 a (N + 1))) ≤ ∑ k ∈ range (N + 1), …
    | succ N ih => rw [sum_range_succ]; /-> ⊢ … ≤ ∑ x ∈ range N, (min 1 (pad 0 a (x + 1)) + min 1 (pad 0 a x)) % 2 + (min 1 (pad 0 a (N + 1)) + min 1 (pad 0 a N)) % 2 -/ rcases eq_or_ne N i with rfl | _ <;> omega
  refine (e _).trans' ?_
  --> ⊢ 2 ≤ max (min 1 (pad 0 a (W + 1))) (2 * min 1 (W + 1 - ↑i) - min 1 (pad 0 a (W + 1)))
  rw [pad, dif_neg (lt_irrefl W)]
  --> ⊢ 2 ≤ max (min 1 0) (2 * min 1 (W + 1 - ↑i) - min 1 0)
  omega

end Cert

end

section -- Luck.Gauss


/-! Owner: helper4. One entry of the noise is as good as a Gaussian. -/
namespace Luck
open Finset Real Prog
open scoped BigOperators

#pace
theorem poisson_le {a : ℝ} (ha : 0 < a) (h : 16 ≤ π / a) (b : ℝ) (S : Finset ℤ) :
    ∑ n ∈ S, exp (-π * a * n ^ 2 + 2 * π * b * n) ≤ 1 / √a * (exp (π / a * b ^ 2) * 1.00000026) := by
  have hs : Summable fun n : ℤ => exp (-π * a * n ^ 2 + 2 * π * b * n) :=
    ((summable_jacobiTheta₂_term_iff ⟨0, -b⟩ ⟨0, a⟩).2 ha).norm.congr fun n => by rw [norm_jacobiTheta₂_term]; /-> n : ℤ  ⊢ rexp (-π * ↑n ^ 2 * { re := 0, im := a }.im - 2 * π * ↑n * { re := 0, im := -b }.im) = … -/ ring_nf
  refine (hs.sum_le_tsum S fun _ _ => exp_nonneg _).trans ((le_norm_self _).trans ?_)
  --> ⊢ ‖∑' (i : ℤ), rexp (-π * a * ↑i ^ 2 + 2 * π * b * ↑i)‖ ≤ 1 / √a * (rexp (π / a * b ^ 2) * 1.00000026)
  rw [← Complex.norm_real]
  --> ⊢ ‖↑(∑' (i : ℤ), rexp (-π * a * ↑i ^ 2 + 2 * π * b * ↑i))‖ ≤ 1 / √a * (rexp (π / a * b ^ 2) * 1.00000026)
  push_cast
  --> ⊢ ‖∑' (a_1 : ℤ), Complex.exp (-↑π * ↑a * ↑a_1 ^ 2 + 2 * ↑π * ↑b * ↑a_1)‖ ≤ …
  rw [Complex.tsum_exp_neg_quadratic ha, norm_mul]
  --> ⊢ ‖1 / ↑a ^ (1 / 2)‖ * ‖∑' (n : ℤ), Complex.exp (-↑π / ↑a * (↑n + Complex.I * ↑b) ^ 2)‖ ≤ …
  refine mul_le_mul (by simp [Complex.norm_cpow_eq_rpow_re_of_pos ha, sqrt_eq_rpow]) ?_ (norm_nonneg _) (by positivity)
  --> ⊢ ‖∑' (n : ℤ), Complex.exp (-↑π / ↑a * (↑n + Complex.I * ↑b) ^ 2)‖ ≤ rexp (π / a * b ^ 2) * 1.00000026
  have g := hasSum_geometric_of_lt_one (r := 1.26e-7) (by norm_num) (by norm_num)
  --> g : HasSum (fun n => 126e-9 ^ n) (1 - 126e-9)⁻¹
  have g2 := HasSum.of_nat_of_neg (f := fun n : ℤ => (1.26e-7 : ℝ) ^ n.natAbs) g (by simpa only [Int.natAbs_neg, Int.natAbs_natCast] using g)
  --> g2 : HasSum (fun n => 126e-9 ^ n.natAbs) ((1 - 126e-9)⁻¹ + (1 - 126e-9)⁻¹ - 126e-9 ^ Int.natAbs 0)
  refine (tsum_of_norm_bounded (g2.mul_left (exp (π / a * b ^ 2))) fun n => ?_).trans (by gcongr; /-> ⊢ (1 - 126e-9)⁻¹ + (1 - 126e-9)⁻¹ - 126e-9 ^ Int.natAbs 0 ≤ 1.00000026 -/ norm_num)
  --> n : ℤ
  --> ⊢ ‖Complex.exp (-↑π / ↑a * (↑n + Complex.I * ↑b) ^ 2)‖ ≤ rexp (π / a * b ^ 2) * 126e-9 ^ n.natAbs
  have e : exp (-1) ^ 16 ≤ 1.26e-7 := (pow_le_pow_left₀ (exp_nonneg _) exp_neg_one_lt_d9.le _).trans (by norm_num)
  grw [← e]
  --> ⊢ ‖Complex.exp (-↑π / ↑a * (↑n + Complex.I * ↑b) ^ 2)‖ ≤ rexp (π / a * b ^ 2) * (rexp (-1) ^ 16) ^ n.natAbs
  rw [Complex.norm_exp, ← exp_nat_mul, ← exp_nat_mul, ← exp_add, exp_le_exp, ← Complex.ofReal_neg, ← Complex.ofReal_div,
    Complex.re_ofReal_mul, show (((n : ℂ) + Complex.I * b) ^ 2).re = n ^ 2 - b ^ 2 by simp [sq], neg_div]
  --> ⊢ -(π / a) * (↑n ^ 2 - b ^ 2) ≤ π / a * b ^ 2 + ↑n.natAbs * (↑16 * -1)
  have : (n.natAbs : ℝ) ≤ n ^ 2 := by simpa using (Int.cast_le (R := ℝ)).2 (Int.natAbs_le_self_sq n)
  push_cast
  --> ⊢ -(π / a) * (↑n ^ 2 - b ^ 2) ≤ π / a * b ^ 2 + ↑n.natAbs * (16 * -1)
  nlinarith [sq_nonneg (n : ℝ)]

#pace
theorem theta_le {s : ℝ} (h0 : 0 ≤ s) (h : s ≤ 0.61) (t : ℝ) (n : ℕ) :
    2709195.4 / 2 ^ 31 * ∑ x ∈ range n, exp (-(1 + 200000 * s) / 200000 * (x - 2048) ^ 2 + t * (x - 2048)) ≤
      exp (1.2e-6 - log (1 + 200000 * s) / 2) * exp (50000 * t ^ 2 / (1 + 200000 * s)) := by
  have hu : 0 < 1 + 200000 * s := by positivity
  have h1 := poisson_le (a := (1 + 200000 * s) / (200000 * π)) (by positivity)
    (by rw [div_div_eq_mul_div, le_div_iff₀ hu]; nlinarith [pi_gt_d2]) (t / 2 / π) ((range n).image fun x : ℕ => x - 2048)
  --> h1 : ∑ n ∈ image (fun x => ↑x - 2048) (range n), rexp (-π * ((1 + 200000 * s) / (200000 * π)) * ↑n ^ 2 + 2 * π * (t / 2 / π) * ↑n) ≤ 1 / √((1 + 200000 * s) / (200000 * π)) * (rexp (π / ((1 + 200000 * s) / (200000 * π)) * (t / 2 / π) ^ 2) * 1.00000026)
  rw [sum_image fun _ _ _ _ e => by simpa using e] at h1
  --> h1 : ∑ x ∈ range n, rexp (… * ↑(↑x - 2048) ^ 2 + 2 * π * (t / 2 / π) * ↑(↑x - 2048)) ≤ …
  generalize 1 + 200000 * s = u at *
  --> u : ℝ;  hu : 0 < u
  --> h1 : ∑ x ∈ range n, rexp (-π * (u / (200000 * π)) * ↑(↑x - 2048) ^ 2 + 2 * π * (t / 2 / π) * ↑(↑x - 2048)) ≤ 1 / √(u / (200000 * π)) * (rexp (π / (u / (200000 * π)) * (t / 2 / π) ^ 2) * 1.00000026)
  --> ⊢ 2709195.4 / 2 ^ 31 * ∑ x ∈ range n, rexp (-u / 200000 * (↑x - 2048) ^ 2 + t * (↑x - 2048)) ≤ rexp (12e-7 - log u / 2) * rexp (50000 * t ^ 2 / u)
  have h2 : √(200000 * π) ≤ 2 ^ 31 / 2709195.4 / 1.00000026 * exp 1.2e-6 := by
    grw [← add_one_le_exp]
    --> ⊢ √(200000 * π) ≤ 2 ^ 31 / 2709195.4 / 1.00000026 * (12e-7 + 1)
    exact sqrt_le_iff.2 ⟨by norm_num, by linarith [pi_lt_d20]⟩
  grw [sqrt_div hu.le, one_div_div, h2] at h1
  --> h1 : … ≤ 2 ^ 31 / 2709195.4 / 1.00000026 * rexp 12e-7 / √u * …
  rw [exp_sub, ← log_sqrt hu.le, exp_log (sqrt_pos.2 hu)]
  --> ⊢ … ≤ rexp 12e-7 / √u * rexp (50000 * t ^ 2 / u)
  refine le_of_eq_of_le ?_ ((mul_le_mul_of_nonneg_left h1 (show (0 : ℝ) ≤ 2709195.4 / 2 ^ 31 by norm_num)).trans_eq ?_)
  --> ⊢ … = 2709195.4 / 2 ^ 31 * ∑ x ∈ range n, rexp (-π * (u / (200000 * π)) * ↑(↑x - 2048) ^ 2 + 2 * π * (t / 2 / π) * ↑(↑x - 2048))
  · push_cast
    --> ⊢ … = 2709195.4 / 2 ^ 31 * ∑ x ∈ range n, rexp (-π * (u / (200000 * π)) * (↑x - 2048) ^ 2 + 2 * π * (t / 2 / π) * (↑x - 2048))
    field_simp
  --> ⊢ 2709195.4 / 2 ^ 31 * (2 ^ 31 / 2709195.4 / 1.00000026 * rexp 12e-7 / √u * (rexp (π / (u / (200000 * π)) * (t / 2 / π) ^ 2) * 1.00000026)) = …
  · field_simp
    --> ⊢ rexp (200000 * t ^ 2 / (2 ^ 2 * u)) = rexp (t ^ 2 * 50000 / u)
    ring_nf

#pace
theorem sum_digits (f : ℕ → ℝ) (n u : ℕ) : ∑ k ∈ range (n * u), f k = ∑ t ∈ range u, ∑ k ∈ range n, f (k * u + t) := by
  induction n with
  --> ⊢ ∑ k ∈ range (0 * u), f k = ∑ t ∈ range u, ∑ k ∈ range 0, f (k * u + t)
  | zero => simp
  --> ih : ∑ k ∈ range (n * u), f k = ∑ t ∈ range u, ∑ k ∈ range n, f (k * u + t)
  --> ⊢ ∑ k ∈ range ((n + 1) * u), f k = ∑ t ∈ range u, ∑ k ∈ range (n + 1), f (k * u + t)
  | succ n ih => rw [Nat.succ_mul, sum_range_add, ih]; /-> ⊢ ∑ t ∈ range u, ∑ k ∈ range n, f (k * u + t) + ∑ x ∈ range u, f (n * u + x) = … -/ simp only [sum_range_succ, sum_add_distrib]

#pace
theorem sum_below (a b : ℝ) (t n : ℕ) : ∑ k ∈ range n, (if k < t then a else b) = (min n t : ℕ) * a + (n - t : ℕ) * b := by
  rw [sum_ite, show {k ∈ range n | k < t} = range (min n t) by grind, show {k ∈ range n | ¬k < t} = Ico t n by grind]
  --> ⊢ ∑ x ∈ range (min n t), a + ∑ x ∈ Ico t n, b = ↑(min n t) * a + ↑(n - t) * b
  simp only [sum_const, card_range, Nat.card_Ico, nsmul_eq_mul]

#pace
theorem expect_gauss (A : ℕ → ℕ) (f : ℕ → ℝ) {B : ℕ} (hB : B = 2 ^ 19 * 4096) :
    𝔼 u : Fin B, f (gauss A u) = ∑ x ∈ range 4097, gaussFreq A x / 2 ^ 31 * f x := by
  simp only [Fintype.expect_eq_sum_div_card, div_mul_eq_mul_div, ← sum_div, gaussFreq, Nat.cast_sum, sum_mul, Fintype.card_fin]
  --> ⊢ (∑ u, f (gauss A ↑u)) / ↑B = (∑ i ∈ range 4097, ∑ i_1 ∈ range 4096, ↑((if i_1 = i then min (2 ^ 19) (A i_1 / 4096) else 0) + if A i_1 % 4096 = i then 2 ^ 19 - A i_1 / 4096 else 0) * f i) / 2 ^ 31
  rw [← sum_range fun u => f (gauss A u), hB, sum_digits, sum_comm (s := range 4097)]
  --> ⊢ (∑ t ∈ range 4096, ∑ k ∈ range (2 ^ 19), f (gauss A (k * 4096 + t))) / ↑(2 ^ 19 * 4096) = (∑ y ∈ range 4096, ∑ x ∈ range 4097, ↑((if y = x then min (2 ^ 19) (A y / 4096) else 0) + if A y % 4096 = x then 2 ^ 19 - A y / 4096 else 0) * f x) / 2 ^ 31
  refine congrArg₂ _ (sum_congr rfl fun b hb => ?_) (by norm_num)
  --> b : ℕ;  hb : b ∈ range 4096
  --> ⊢ ∑ k ∈ range (2 ^ 19), f (gauss A (k * 4096 + b)) = ∑ x ∈ range 4097, ↑((if b = x then min (2 ^ 19) (A b / 4096) else 0) + if A b % 4096 = x then 2 ^ 19 - A b / 4096 else 0) * f x
  rw [mem_range] at hb
  --> hb : b < 4096
  simp only [Nat.cast_add, Nat.cast_ite, Nat.cast_zero, add_mul, ite_mul, zero_mul, sum_add_distrib, sum_ite_eq, mem_range]
  --> ⊢ … = (if b < 4097 then ↑(min (2 ^ 19) (A b / 4096)) * f b else 0) + if A b % 4096 < 4097 then ↑(2 ^ 19 - A b / 4096) * f (A b % 4096) else 0
  rw [if_pos (by omega), if_pos (by omega), ← sum_below]
  --> ⊢ … = ∑ k ∈ range (2 ^ 19), if k < A b / 4096 then f b else f (A b % 4096)
  refine sum_congr rfl fun k hk => ?_
  --> k : ℕ;  hk : k ∈ range (2 ^ 19)
  --> ⊢ f (gauss A (k * 4096 + b)) = if k < A b / 4096 then f b else f (A b % 4096)
  rw [mem_range] at hk
  --> hk : k < 2 ^ 19
  simp only [gauss, Nat.mul_add_mod_of_lt hb, show (k * 4096 + b) % 2 ^ 31 / 4096 = k by omega, apply_ite f]

#pace
theorem taylor_le {T : GaussTable} (h : T.Ok) {s t y : ℝ} (hy : t ^ 2 / 2 - s = y) (h1 : |y| ≤ 6.25e-9) :
    ∑ x ∈ range 4097, T.freq x / 2 ^ 31 * exp (-s * (x - 2048) ^ 2 + t * (x - 2048)) ≤ 100000 * y + 190 * |y| + 1 := by
  have e := sum_range_reflect (fun x => T.freq x / 2 ^ 31 * exp (-s * (x - 2048) ^ 2 + t * (x - 2048))) 4097
  --> e : ∑ j ∈ range 4097, ↑(T.freq (4097 - 1 - j)) / 2 ^ 31 * rexp (-s * (↑(4097 - 1 - j) - 2048) ^ 2 + t * (↑(4097 - 1 - j) - 2048)) = ∑ j ∈ range 4097, ↑(T.freq j) / 2 ^ 31 * rexp (-s * (↑j - 2048) ^ 2 + t * (↑j - 2048))
  have m0 : T.moment 0 = 1 := by
    rw [← Fintype.expect_const (ι := Fin (2 ^ 19 * 4096)) (1 : ℝ), expect_gauss T.Alias (fun _ => 1) rfl, h.moment_eq, sum_div]
    --> ⊢ ∑ i ∈ range 4097, ↑(T.freq i) * (↑i - 2048) ^ 0 / ↑(2 ^ 31) = ∑ x ∈ range 4097, ↑(gaussFreq T.Alias x) / 2 ^ 31 * 1
    simp only [h.freq_eq, pow_zero, mul_one, Nat.cast_pow, Nat.cast_ofNat]
  trans T.moment 0 + y * T.moment 2 + y ^ 2 * T.moment 4
  --> ⊢ … ≤ T.moment 0 + y * T.moment 2 + y ^ 2 * T.moment 4
  · rw [← mul_le_mul_iff_right₀ two_pos, two_mul]
    --> ⊢ … + ∑ x ∈ range 4097, ↑(T.freq x) / 2 ^ 31 * rexp (-s * (↑x - 2048) ^ 2 + t * (↑x - 2048)) ≤ 2 * (T.moment 0 + y * T.moment 2 + y ^ 2 * T.moment 4)
    nth_rw 1 [← e]
    --> ⊢ ∑ j ∈ range 4097, ↑(T.freq (4097 - 1 - j)) / 2 ^ 31 * rexp (-s * (↑(4097 - 1 - j) - 2048) ^ 2 + t * (↑(4097 - 1 - j) - 2048)) + … ≤ …
    simp only [h.moment_eq, sum_div, mul_sum, ← sum_add_distrib]
    --> ⊢ ∑ x ∈ range 4097, (↑(T.freq (4097 - 1 - x)) / 2 ^ 31 * rexp (-s * (↑(4097 - 1 - x) - 2048) ^ 2 + t * (↑(4097 - 1 - x) - 2048)) + …) ≤ ∑ i ∈ range 4097, 2 * (↑(T.freq i) * (↑i - 2048) ^ 0 / ↑(2 ^ 31) + y * (↑(T.freq i) * (↑i - 2048) ^ 2 / ↑(2 ^ 31)) + y ^ 2 * (↑(T.freq i) * (↑i - 2048) ^ 4 / ↑(2 ^ 31)))
    refine sum_le_sum fun x hx => ?_
    --> x : ℕ;  hx : x ∈ range 4097
    --> ⊢ … + … ≤ 2 * (↑(T.freq x) * (↑x - 2048) ^ 0 / ↑(2 ^ 31) + y * (↑(T.freq x) * (↑x - 2048) ^ 2 / ↑(2 ^ 31)) + y ^ 2 * (↑(T.freq x) * (↑x - 2048) ^ 4 / ↑(2 ^ 31)))
    rw [mem_range] at hx
    --> hx : x < 4097
    have hx' : (x : ℝ) ≤ 4096 := by exact_mod_cast Nat.le_of_lt_succ hx
    have h2 : (x - 2048 : ℝ) ^ 2 ≤ 1e7 := by nlinarith [x.cast_nonneg (α := ℝ)]
    rw [← (h.below x hx).1, Nat.cast_sub (by omega), show ((4097 - 1 : ℕ) - x - 2048 : ℝ) = -(x - 2048) by push_cast; /-> ⊢ 4096 - ↑x - 2048 = -(↑x - 2048) -/ ring]
    --> ⊢ ↑(T.freq x) / 2 ^ 31 * rexp (-s * (-(↑x - 2048)) ^ 2 + t * -(↑x - 2048)) + … ≤ …
    generalize (x - 2048 : ℝ) = z at *
    --> z : ℝ;  h2 : z ^ 2 ≤ 1e7
    --> ⊢ ↑(T.freq x) / 2 ^ 31 * rexp (-s * (-z) ^ 2 + t * -z) + ↑(T.freq x) / 2 ^ 31 * rexp (-s * z ^ 2 + t * z) ≤ 2 * (↑(T.freq x) * z ^ 0 / ↑(2 ^ 31) + y * (↑(T.freq x) * z ^ 2 / ↑(2 ^ 31)) + y ^ 2 * (↑(T.freq x) * z ^ 4 / ↑(2 ^ 31)))
    have h3 := (abs_le.1 (abs_exp_sub_one_sub_id_le (x := y * z ^ 2) (by grw [abs_mul, abs_sq, h1, h2]; norm_num))).2
    --> h3 : rexp (y * z ^ 2) - 1 - y * z ^ 2 ≤ (y * z ^ 2) ^ 2
    have h4 := mul_le_mul_of_nonneg_left (cosh_le_exp_half_sq (t * z)) (exp_nonneg (-s * z ^ 2))
    --> h4 : rexp (-s * z ^ 2) * cosh (t * z) ≤ rexp (-s * z ^ 2) * rexp ((t * z) ^ 2 / 2)
    rw [← exp_add, show -s * z ^ 2 + (t * z) ^ 2 / 2 = y * z ^ 2 by rw [← hy]; ring, cosh_eq] at h4
    --> h4 : rexp (-s * z ^ 2) * ((rexp (t * z) + rexp (-(t * z))) / 2) ≤ rexp (y * z ^ 2)
    simp only [neg_sq, mul_neg, exp_add, Nat.cast_pow, Nat.cast_ofNat]
    --> ⊢ ↑(T.freq x) / 2 ^ 31 * (rexp (-s * z ^ 2) * rexp (-(t * z))) + ↑(T.freq x) / 2 ^ 31 * (rexp (-s * z ^ 2) * rexp (t * z)) ≤ 2 * (↑(T.freq x) * z ^ 0 / 2 ^ 31 + y * (↑(T.freq x) * z ^ 2 / 2 ^ 31) + y ^ 2 * (↑(T.freq x) * z ^ 4 / 2 ^ 31))
    linear_combination T.freq x / 2 ^ 30 * (h3 + h4)
  --> ⊢ T.moment 0 + y * T.moment 2 + y ^ 2 * T.moment 4 ≤ 100000 * y + 190 * |y| + 1
  have h2 := (le_abs_self _).trans ((abs_mul y _).trans_le (mul_le_mul_of_nonneg_left h.moments.1 (abs_nonneg y)))
  --> h2 : y * (T.moment 2 - 100000) ≤ |y| * 2
  grw [m0, h.moments.2, ← sq_abs]
  --> ⊢ 1 + y * T.moment 2 + |y| ^ 2 * 30000000000 ≤ 100000 * y + 190 * |y| + 1
  nlinarith [abs_nonneg y]

#pace
theorem nearGauss {T : GaussTable} (h : T.Ok) {B : ℕ} (hB : B = 2 ^ 31) : NearGauss fun u : Fin B => gauss T.Alias u - 2048 := by
  intro s t h0 hs
  --> s t : ℝ;  h0 : 0 ≤ s;  hs : s ≤ 0.61
  --> ⊢ 𝔼 u, rexp (-s * (fun u => ↑(gauss T.Alias ↑u) - 2048) u ^ 2 + t * (fun u => ↑(gauss T.Alias ↑u) - 2048) u) ≤ rexp (50100 * t ^ 2 / (1 + 200400 * s) - 0.498 * log (1 + 200400 * s))
  rw [expect_gauss T.Alias (fun x => exp (-s * (x - 2048) ^ 2 + t * (x - 2048))) hB, ← funext h.freq_eq]
  --> ⊢ ∑ x ∈ range 4097, ↑(T.freq x) / 2 ^ 31 * rexp (-s * (↑x - 2048) ^ 2 + t * (↑x - 2048)) ≤ …
  have hu : 0 < 1 + 200000 * s := by positivity
  have hv : 0 < 1 + 200400 * s := by positivity
  have ht := sq_nonneg t
  --> ht : 0 ≤ t ^ 2
  by_cases small : s ≤ 6.25e-9 ∧ t ^ 2 ≤ 12.5e-9
  --> small : s ≤ 625e-11 ∧ t ^ 2 ≤ 125e-10
  · grw [taylor_le h rfl (abs_le.2 ⟨by linarith, by linarith⟩), ← add_one_le_exp, log_le_sub_one_of_pos hv]
    --> ⊢ 100000 * (t ^ 2 / 2 - s) + 190 * |t ^ 2 / 2 - s| + 1 ≤ 50100 * t ^ 2 / (1 + 200400 * s) - 0.498 * (1 + 200400 * s - 1) + 1
    have h1 : |t ^ 2 / 2 - s| ≤ t ^ 2 / 2 + s - 1.4e8 * t ^ 2 * s := abs_le.2 ⟨by nlinarith, by nlinarith⟩
    have h2 : 50100 * t ^ 2 * (1 - 200400 * s) ≤ 50100 * t ^ 2 / (1 + 200400 * s) := (le_div_iff₀ hv).2 (by linarith [sq_nonneg (s * t)])
    linarith [mul_nonneg ht h0]
  --> small : ¬(s ≤ 625e-11 ∧ t ^ 2 ≤ 125e-10)
  refine le_trans ?_ ((theta_le h0 hs t 4097).trans ?_)
  --> ⊢ … ≤ 2709195.4 / 2 ^ 31 * ∑ x ∈ range 4097, rexp (-(1 + 200000 * s) / 200000 * (↑x - 2048) ^ 2 + t * (↑x - 2048))
  · rw [mul_sum]
    --> ⊢ … ≤ ∑ i ∈ range 4097, 2709195.4 / 2 ^ 31 * rexp (-(1 + 200000 * s) / 200000 * (↑i - 2048) ^ 2 + t * (↑i - 2048))
    refine sum_le_sum fun x hx => ?_
    --> x : ℕ;  hx : x ∈ range 4097
    --> ⊢ … ≤ 2709195.4 / 2 ^ 31 * rexp (-(1 + 200000 * s) / 200000 * (↑x - 2048) ^ 2 + t * (↑x - 2048))
    grw [(h.below x (mem_range.1 hx)).2, mul_div_right_comm, mul_assoc, ← exp_add]
    --> ⊢ 2709195.4 / 2 ^ 31 * rexp (-(↑x - 2048) ^ 2 / 200000 + …) ≤ …
    exact le_of_eq (by ring_nf)
  --> ⊢ rexp (12e-7 - log (1 + 200000 * s) / 2) * rexp (50000 * t ^ 2 / (1 + 200000 * s)) ≤ …
  have h1 := log_le_log (by positivity) (one_add_mul_self_le_rpow_one_add (s := 200000 * s) (p := 1.002) (by linarith) (by norm_num))
  --> h1 : log (1 + 1.002 * (200000 * s)) ≤ log ((1 + 200000 * s) ^ 1.002)
  rw [log_rpow hu, show 1.002 * (200000 * s) = 200400 * s by ring] at h1
  --> h1 : log (1 + 200400 * s) ≤ 1.002 * log (1 + 200000 * s)
  have h2 : 0 ≤ log (1 + 200000 * s) := log_nonneg (by linarith)
  rw [← exp_add, exp_le_exp]
  --> ⊢ 12e-7 - log (1 + 200000 * s) / 2 + 50000 * t ^ 2 / (1 + 200000 * s) ≤ 50100 * t ^ 2 / (1 + 200400 * s) - 0.498 * log (1 + 200400 * s)
  rcases le_or_gt s 6.25e-9 with h3 | h3
  --> h3 : s ≤ 625e-11
  · have : 50000 / (1 + 200000 * s) + 99 ≤ 50100 / (1 + 200400 * s) := by field_simp; /-> ⊢ (50000 + (1 + 200000 * s) * 99) * (1 + s * 200400) ≤ (1 + 200000 * s) * 50100 -/ nlinarith
    linear_combination t ^ 2 * this + 0.498 * h1 + 0.001004 * h2 + 99 * (not_le.1 (not_and.1 small h3)).le
  --> h3 : 625e-11 < s
  · have : 50000 / (1 + 200000 * s) ≤ 50100 / (1 + 200400 * s) := by field_simp; /-> ⊢ 50000 * (1 + s * 200400) ≤ (1 + 200000 * s) * 50100 -/ linarith
    have h4 := (one_sub_inv_le_log_of_pos (x := 1.00125) (by norm_num)).trans (log_le_log (y := 1 + 200000 * s) (by norm_num) (by linarith))
    --> h4 : 1 - 1.00125⁻¹ ≤ log (1 + 200000 * s)
    linear_combination t ^ 2 * this + 0.498 * h1 + 0.001004 * h4

end Luck

end

section -- Luck.Heat



/-! Owner: helper4. The Laplace transform of `‖a + Ω b‖²`. -/
namespace Luck
open Finset Real Alg Function
open scoped BigOperators

section
variable {α β γ ι κ : Type} [Fintype α] [Fintype β] [Fintype γ] [Fintype ι] [Fintype κ]

#pace
theorem Unif.trans {f : α → β} {g : β → γ} (hf : Unif f) (hg : Unif g) : Unif fun a => g (f a) := fun h => (hf (h ∘ g)).trans (hg h)

#pace
theorem Unif.equiv (e : α ≃ β) : Unif e := fun _ => Fintype.expect_equiv e _ _ fun _ => rfl

#pace
theorem Unif.fst [Nonempty β] : Unif (Prod.fst : α × β → α) := fun g => by
  --> ⊢ 𝔼 a, g a.1 = 𝔼 b, g b
  simp only [← univ_product_univ, expect_product, Fintype.expect_const]

variable [DecidableEq ι]

#pace
theorem expect_prod (f : ι → α → ℝ) : 𝔼 z : ι → α, ∏ i, f i (z i) = ∏ i, 𝔼 a, f i a := by
  simp [Fintype.expect_eq_sum_div_card, Fintype.prod_sum]

#pace
theorem NearGauss.step {ξ : α → ℝ} (h : NearGauss ξ) (y b : κ → ℝ) {s : ℝ} (h0 : 0 ≤ s) (hs : s * nrm b ^ 2 ≤ 0.61) :
    𝔼 u, exp (-s * nrm (y + ξ u • b) ^ 2) ≤ lap (nrm y ^ 2) (200400 * nrm b ^ 2) 0.498 s := by
  have e (u : α) : -s * nrm (y + ξ u • b) ^ 2 = -s * nrm y ^ 2 + (-(s * nrm b ^ 2) * ξ u ^ 2 + -2 * s * (y ⬝ᵥ b) * ξ u) := by
    simp only [nrm_sq, add_dotProduct, dotProduct_add, smul_dotProduct, dotProduct_smul, dotProduct_comm b y, smul_eq_mul]
    --> ⊢ -s * (y ⬝ᵥ y + ξ u * y ⬝ᵥ b + ξ u * (y ⬝ᵥ b + ξ u * b ⬝ᵥ b)) = -s * y ⬝ᵥ y + (-(s * b ⬝ᵥ b) * ξ u ^ 2 + -2 * s * y ⬝ᵥ b * ξ u)
    ring
  simp only [e, exp_add (-s * _), ← mul_expect]
  --> ⊢ rexp (-s * nrm y ^ 2) * 𝔼 i, rexp (-(s * nrm b ^ 2) * ξ i ^ 2 + -2 * s * y ⬝ᵥ b * ξ i) ≤ …
  grw [h _ _ (by positivity) hs, mul_pow, ← sq_abs (y ⬝ᵥ b), abs_dot_le, ← exp_add, lap, exp_le_exp]
  --> ⊢ -s * nrm y ^ 2 + (50100 * ((-2 * s) ^ 2 * (nrm y * nrm b) ^ 2) / (1 + 200400 * (s * nrm b ^ 2)) - 0.498 * log (1 + 200400 * (s * nrm b ^ 2))) ≤ -s * nrm y ^ 2 / (1 + 200400 * nrm b ^ 2 * s) - 0.498 * log (1 + 200400 * nrm b ^ 2 * s)
  field_simp
  --> ⊢ -(s * nrm y ^ 2 * (1 + s * nrm b ^ 2 * 200400)) + (s ^ 2 * nrm y ^ 2 * 50100 * 2 ^ 2 * nrm b ^ 2 - (1 + s * nrm b ^ 2 * 200400) * 0.498 * log (1 + s * nrm b ^ 2 * 200400)) ≤ -(s * nrm y ^ 2) - (1 + s * nrm b ^ 2 * 200400) * 0.498 * log (1 + s * nrm b ^ 2 * 200400)
  linarith

#pace
theorem lap_add {u v s : ℝ} (hu : 0 ≤ u) (hv : 0 ≤ v) (hs : 0 ≤ s) (A M : ℝ) :
    lap A (u + v) M s = lap A v M (s / (1 + u * s)) * lap 0 u M s := by
  rw [lap, lap, lap, ← exp_add, show 1 + (u + v) * s = (1 + v * (s / (1 + u * s))) * (1 + u * s) by field_simp; /-> ⊢ 1 + (u + v) * s = 1 + u * s + v * s -/ ring,
    log_mul (by positivity) (by positivity), ← div_div]
  --> ⊢ rexp (-s * A / (1 + v * (s / (1 + u * s))) / (1 + u * s) - M * (log (1 + v * (s / (1 + u * s))) + log (1 + u * s))) = rexp (-(s / (1 + u * s)) * A / (1 + v * (s / (1 + u * s))) - M * log (1 + v * (s / (1 + u * s))) + (-s * 0 / (1 + u * s) - M * log (1 + u * s)))
  ring_nf

variable [Nonempty α]

#pace
theorem Unif.restrict [DecidableEq κ] {f : κ → ι} (hf : Injective f) : Unif fun (z : ι → α) k => z (f k) := by
  classical
  exact ((Unif.equiv (Equiv.piEquivPiSubtypeProd (· ∈ Set.range f) fun _ => α)).trans .fst).trans
    (.equiv ((Equiv.ofInjective f hf).symm.arrowCongr (.refl α)))

#pace
theorem resample (f : (ι → α) → ℝ) (k : ι) : 𝔼 z, f z = 𝔼 z, 𝔼 u, f (update z k u) := by
  have h : Involutive fun p : (ι → α) × α => (update p.1 k p.2, p.1 k) := fun p => by simp
  exact ((Unif.equiv h.toPerm).trans .fst f).symm.trans (expect_product univ univ _)

#pace
theorem NearGauss.row {ξ : α → ℝ} (h : NearGauss ξ) (y : κ → ℝ) (b : ι → κ → ℝ) (S : Finset ι) {s : ℝ} (h0 : 0 ≤ s)
    (hs : ∀ c, s * nrm (b c) ^ 2 ≤ 0.61) :
    𝔼 z : ι → α, exp (-s * nrm (y + ∑ c ∈ S, ξ (z c) • b c) ^ 2) ≤ lap (nrm y ^ 2) (200400 * ∑ c ∈ S, nrm (b c) ^ 2) 0.498 s := by
  induction S using Finset.induction_on generalizing s with
  --> ⊢ 𝔼 z, rexp (-s * nrm (y + ∑ c ∈ ∅, ξ (z c) • b c) ^ 2) ≤ lap (nrm y ^ 2) (200400 * ∑ c ∈ ∅, nrm (b c) ^ 2) 0.498 s
  | empty => simp [lap]
  | insert k S hk ih =>
    --> k : ι;  hk : k ∉ S
    --> ih : ∀ {s : ℝ}, 0 ≤ s → (∀ (c : ι), s * nrm (b c) ^ 2 ≤ 0.61) → 𝔼 z, rexp (-s * nrm (y + ∑ c ∈ S, ξ (z c) • b c) ^ 2) ≤ lap (nrm y ^ 2) (200400 * ∑ c ∈ S, nrm (b c) ^ 2) 0.498 s
    --> ⊢ 𝔼 z, rexp (-s * nrm (y + ∑ c ∈ insert k S, ξ (z c) • b c) ^ 2) ≤ lap (nrm y ^ 2) (200400 * ∑ c ∈ insert k S, nrm (b c) ^ 2) 0.498 s
    have e (z : ι → α) (u : α) : ∑ c ∈ S, ξ (update z k u c) • b c = ∑ c ∈ S, ξ (z c) • b c :=
      sum_congr rfl fun c hc => by rw [update_of_ne (ne_of_mem_of_not_mem hc hk)]
    have h1 : s / (1 + 200400 * nrm (b k) ^ 2 * s) ≤ s := div_le_self h0 (le_add_of_nonneg_right (by positivity))
    grw [resample _ k, sum_insert hk, mul_add, lap_add (by positivity) (by positivity) h0, lap.eq_1 0,
      ← ih (by positivity) fun c => by grw [h1, hs], expect_mul]
    --> ⊢ 𝔼 z, 𝔼 u, rexp (-s * nrm (y + ∑ c ∈ insert k S, ξ (update z k u c) • b c) ^ 2) ≤ 𝔼 i, rexp (-(s / (1 + 200400 * nrm (b k) ^ 2 * s)) * nrm (y + ∑ c ∈ S, ξ (i c) • b c) ^ 2) * rexp (-s * 0 / (1 + 200400 * nrm (b k) ^ 2 * s) - 0.498 * log (1 + 200400 * nrm (b k) ^ 2 * s))
    refine expect_le_expect fun z _ => ?_
    --> z : ι → α;  x✝ : z ∈ univ  ⊢ … ≤ rexp (… * nrm (y + ∑ c ∈ S, ξ (z c) • b c) ^ 2) * …
    simp only [sum_insert hk, e, update_self, add_comm (_ • b k), ← add_assoc]
    --> ⊢ 𝔼 i, rexp (-s * nrm (y + ∑ c ∈ S, ξ (z c) • b c + ξ i • b k) ^ 2) ≤ …
    grw [h.step _ _ h0 (hs k), lap, ← exp_add, exp_le_exp]
    --> ⊢ -s * … / (1 + 200400 * nrm (b k) ^ 2 * s) - … ≤ -(s / (1 + 200400 * nrm (b k) ^ 2 * s)) * nrm (y + ∑ c ∈ S, ξ (z c) • b c) ^ 2 + (-s * 0 / (1 + 200400 * nrm (b k) ^ 2 * s) - 0.498 * log (1 + 200400 * nrm (b k) ^ 2 * s))
    exact le_of_eq (by ring)

#pace
theorem NearGauss.rows {ξ : α → ℝ} (h : NearGauss ξ) {m : ℕ} (a : Fin m → κ → ℝ) (b : ι → κ → ℝ) {s : ℝ} (h0 : 0 ≤ s) (hs : s * ∑ c, nrm (b c) ^ 2 ≤ 0.61) :
    𝔼 z : Fin m → ι → α, exp (-s * ∑ i, nrm (a i + ∑ c, ξ (z i c) • b c) ^ 2) ≤
      lap (∑ i, nrm (a i) ^ 2) (200400 * ∑ c, nrm (b c) ^ 2) (0.498 * m) s := by
  have key := prod_le_prod (s := univ) (fun _ _ => expect_nonneg fun _ _ => exp_nonneg _) fun i _ => h.row (a i) b univ h0 fun c =>
    (mul_le_mul_of_nonneg_left (single_le_sum (fun c _ => sq_nonneg (nrm (b c))) (mem_univ c)) h0).trans hs
  --> key : ∏ i, 𝔼 i_1, rexp (-s * nrm (a i + ∑ c, ξ (i_1 c) • b c) ^ 2) ≤ ∏ i, lap (nrm (a i) ^ 2) (200400 * ∑ c, nrm (b c) ^ 2) 0.498 s
  simpa only [← expect_prod, lap, ← exp_sum, sum_sub_distrib, ← sum_div, ← mul_sum, sum_const, card_fin, nsmul_eq_mul, ← mul_assoc] using key

end
end Luck

end

section -- Luck.Table


/-! Owner: helper4. The checks at grid points hold in between. -/
namespace Luck
open Finset Real Prog
open scoped BigOperators

#pace
theorem exists_piece {f : ℕ → ℝ} {t : ℝ} {n : ℕ} (h0 : f 0 ≤ t) (h1 : t ≤ f (n + 1)) : ∃ l < n + 1, t ∈ Set.Icc (f l) (f (l + 1)) := by
  induction n with
  --> h1 : t ≤ f (0 + 1)  ⊢ ∃ l < 0 + 1, t ∈ Set.Icc (f l) (f (l + 1))
  | zero => exact ⟨0, one_pos, h0, h1⟩
  | succ n ih =>
    --> ih : t ≤ f (n + 1) → ∃ l < n + 1, t ∈ Set.Icc (f l) (f (l + 1));  h1 : t ≤ f (n + 1 + 1)
    --> ⊢ ∃ l < n + 1 + 1, t ∈ Set.Icc (f l) (f (l + 1))
    rcases le_total (f (n + 1)) t with h | h
    --> h : f (n + 1) ≤ t
    · exact ⟨_, Nat.lt_succ_self _, h, h1⟩
    --> h : t ≤ f (n + 1)
    · exact (ih h).imp fun _ => And.imp_left Nat.lt_succ_of_lt

#pace
theorem mix_le {x y c t u : ℝ} (hx : x ≤ c) (hy : y ≤ c) : 0 ≤ t → 0 ≤ u → t + u = 1 → t • x + u • y ≤ c := @convex_Iic ℝ ℝ _ _ _ _ _ _ _ c x hx y hy t u

#pace
theorem Falls.exp {g : ℝ → ℝ} {s : ℝ} (hs : 0 ≤ s) (h1 : Monotone g) (h2 : ConcaveOn ℝ (Set.Ici 0) g) : Falls fun y => exp (-s * g y) := by
  refine ⟨exp_monotone.comp_antitone (h1.const_mul_of_nonpos (neg_nonpos.2 hs)), fun d p => ⟨h2.1, fun x hx y hy a b ha hb e => ?_⟩⟩
  --> d p x : ℝ;  hx : x ∈ Set.Ici 0;  y : ℝ;  hy : y ∈ Set.Ici 0;  a b : ℝ;  ha : 0 ≤ a;  hb : 0 ≤ b
  --> e : a + b = 1
  --> ⊢ (fun y => (fun y => rexp (-s * g y)) y / rexp (d * (p - y))) (a • x + b • y) ≤ a • (fun y => (fun y => rexp (-s * g y)) y / rexp (d * (p - y))) x + b • (fun y => (fun y => rexp (-s * g y)) y / rexp (d * (p - y))) y
  simp only [← exp_sub]
  --> ⊢ rexp (-s * g (a • x + b • y) - d * (p - (a • x + b • y))) ≤ a • rexp (-s * g x - d * (p - x)) + b • rexp (-s * g y - d * (p - y))
  grw [← convexOn_exp.2 trivial trivial ha hb e, exp_le_exp]
  --> ⊢ -s * g (a • x + b • y) - d * (p - (a • x + b • y)) ≤ a • (-s * g x - d * (p - x)) + b • (-s * g y - d * (p - y))
  have := h2.2 hx hy ha hb e
  --> this : a • g x + b • g y ≤ g (a • x + b • y)
  simp only [smul_eq_mul] at *
  --> this : a * g x + b * g y ≤ g (a * x + b * y)
  --> ⊢ -s * g (a * x + b * y) - d * (p - (a * x + b * y)) ≤ a * (-s * g x - d * (p - x)) + b * (-s * g y - d * (p - y))
  linear_combination s * this + d * p * e

#pace
theorem Falls.sum {ι : Type} {S : Finset ι} {w : ι → ℝ} {f : ι → ℝ → ℝ} (hw : ∀ i, 0 ≤ w i) (h : ∀ i, Falls (f i)) :
    Falls fun y => ∑ i ∈ S, w i * f i y := by
  refine ⟨fun x y e => sum_le_sum fun i _ => (h i).1.const_mul (hw i) e, fun d p => ?_⟩
  --> d p : ℝ  ⊢ ConvexOn ℝ (Set.Ici 0) fun y => (fun y => ∑ i ∈ S, w i * f i y) y / rexp (d * (p - y))
  simp only [sum_div, mul_div_assoc]
  --> ⊢ ConvexOn ℝ (Set.Ici 0) fun y => ∑ x ∈ S, w x * (f x y / rexp (d * (p - y)))
  rw [← sum_fn]
  --> ⊢ ConvexOn ℝ (Set.Ici 0) (∑ c ∈ S, fun y => w c * (f c y / rexp (d * (p - y))))
  exact sum_induction _ _ (fun _ _ => .add) (convexOn_const 0 (convex_Ici 0)) fun i _ => ((h i).2 d p).smul (hw i)

variable {Z : Type} [Fintype Z] {Y : Z → ℝ} {R : LuckRows} {L : Prog.Luck} {W s k : ℕ} {y β : ℝ}

#pace
theorem grid_nonneg (h : R.Ok) (i : ℕ) : 0 ≤ R.grid i := by rw [h.grid_eq]; /-> ⊢ 0 ≤ if i = 0 then 0 else rexp (R.logGrid i) -/ positivity

#pace
theorem times_le (h : R.Ok) (i j : ℕ) : R.grid (R.times i j) ≤ R.grid i * R.grid j := by
  simp only [h.times_eq]
  --> ⊢ R.grid (if R.grid (min (i + j - R.one) (R.one + 180)) ≤ R.grid i * R.grid j then min (i + j - R.one) (R.one + 180) else 0) ≤ R.grid i * R.grid j
  split
  --> h✝ : R.grid (min (i + j - R.one) (R.one + 180)) ≤ R.grid i * R.grid j
  --> ⊢ R.grid (min (i + j - R.one) (R.one + 180)) ≤ R.grid i * R.grid j
  exacts [‹_›, (h.grid_eq 0).trans_le (mul_nonneg (grid_nonneg h i) (grid_nonneg h j))]

#pace
theorem kernel_le (h : R.Ok) {r b i : ℕ} {t u : ℝ} (hg : 0 < R.gain r) (ht : 0 ≤ t) (hu : 0 ≤ u) (e : t + u = 1)
    (hY : Chi Y (R.m r) (200400 * (R.gain r / (2 ^ 24 : ℕ)) ^ 2) (t * luckSplit b + u * luckSplit (b + 1)))
    (h1 : R.Kernel r b i ≠ 0) (h2 : R.Kernel r (b + 1) i ≠ 0) :
    𝔼 z, exp (-R.grid i * Y z) ≤ t * exp (R.level (R.Kernel r b i)) + u * exp (R.level (R.Kernel r (b + 1) i)) := by
  have hv : (0 : ℝ) < 200400 * (R.gain r / (2 ^ 24 : ℕ)) ^ 2 := by positivity
  have hs := grid_nonneg h i
  --> hs : 0 ≤ R.grid i
  have hb (b) : 0 ≤ luckSplit b := by unfold luckSplit; /-> ⊢ 0 ≤ ↑(b * (b + 16)) / 512 -/ positivity
  simp only [h.Kernel_eq, ite_ne_right_iff, Nat.add_sub_cancel] at h1 h2 ⊢
  rw [if_pos h1.1, if_pos h2.1]
  refine (hY _ hs h1.1.1).trans ((exp_le_exp.2 ?_).trans (convexOn_exp.2 trivial trivial ht hu e))
  generalize (200400 * (R.gain r / (2 ^ 24 : ℕ)) ^ 2 : ℝ) = v, R.grid i = s at *
  --> v s : ℝ;  hY : Chi Y (R.m r) v (t * luckSplit b + u * luckSplit (b + 1));  hv : 0 < v;  hs : 0 ≤ s
  --> ⊢ (long)
  obtain ⟨h1, h2, ha, hb⟩ := And.intro h1.1.2 (And.intro h2.1.2 (And.intro (hb b) (hb (b + 1))))
  --> ha : 0 ≤ luckSplit b;  hb : 0 ≤ luckSplit (b + 1)  ⊢ (long)
  generalize R.level _ = x at h1 ⊢
  --> x : ℝ
  --> h1 : 500 * (1 + (1 + v * s) * max (luckTangent (1 + v * s * luckSplit b) (R.slope (v * s) b)) (luckTangent (1 + v * s * luckSplit b) (R.slope (v * s) (b - 1)))) - ↑(249 * R.m r) * v * log (1 + v * s * luckSplit b) ≤ 500 * v * x
  --> ⊢ (long)
  generalize R.level _ = y at h2 ⊢
  --> y : ℝ
  --> h2 : 500 * (1 + (1 + v * s) * max (luckTangent (1 + v * s * luckSplit (b + 1)) (R.slope (v * s) (b + 1))) (luckTangent (1 + v * s * luckSplit (b + 1)) (R.slope (v * s) b))) - ↑(249 * R.m r) * v * log (1 + v * s * luckSplit (b + 1)) ≤ 500 * v * y
  --> ⊢ -s * (1 - (t * luckSplit b + u * luckSplit (b + 1))) / (1 + v * (t * luckSplit b + u * luckSplit (b + 1)) * s) - 0.498 * ↑(R.m r) * log (1 + v * (t * luckSplit b + u * luckSplit (b + 1)) * s) ≤ t • x + u • y
  grw [← le_max_left] at h1
  --> h1 : 500 * (1 + (1 + v * s) * luckTangent (1 + v * s * luckSplit b) (R.slope (v * s) b)) - … ≤ 500 * v * x
  grw [← le_max_right] at h2
  --> h2 : 500 * (1 + (1 + v * s) * luckTangent (1 + v * s * luckSplit (b + 1)) (R.slope (v * s) b)) - … ≤ 500 * v * y
  generalize R.slope _ _ = w, luckSplit (b + 1) = c, luckSplit b = a at h1 h2 ha hb ⊢
  --> w c a : ℝ
  --> h1 : 500 * (1 + (1 + v * s) * luckTangent (1 + v * s * a) w) - ↑(249 * R.m r) * v * log (1 + v * s * a) ≤ 500 * v * x
  --> h2 : 500 * (1 + (1 + v * s) * luckTangent (1 + v * s * c) w) - ↑(249 * R.m r) * v * log (1 + v * s * c) ≤ 500 * v * y
  --> ha : 0 ≤ a;  hb : 0 ≤ c
  --> ⊢ -s * (1 - (t * a + u * c)) / (1 + v * (t * a + u * c) * s) - 0.498 * ↑(R.m r) * log (1 + v * (t * a + u * c) * s) ≤ t • x + u • y
  have h3 := strictConcaveOn_log_Ioi.concaveOn.2 (show 0 < 1 + v * s * a by positivity) (show 0 < 1 + v * s * c by positivity) ht hu e
  --> h3 : t • log (1 + v * s * a) + u • log (1 + v * s * c) ≤ log (t • (1 + v * s * a) + u • (1 + v * s * c))
  obtain ⟨q, hq, eq⟩ : ∃ q > 0, 1 + v * (t * a + u * c) * s = q := ⟨_, by positivity, rfl⟩
  have h4 : v * (-s * (1 - (t * a + u * c)) / q) ≤ 1 + (1 + v * s) * luckTangent q w := by
    rw [← mul_div_assoc, div_le_iff₀ hq, luckTangent]
    --> ⊢ v * (-s * (1 - (t * a + u * c))) ≤ (1 + (1 + v * s) * (w * (q * w - 2))) * q
    linear_combination eq + (1 + v * s) * sq_nonneg (q * w - 1)
  rw [show t • (1 + v * s * a) + u • (1 + v * s * c) = q by linear_combination e + eq] at h3
  --> h3 : t • log (1 + v * s * a) + u • log (1 + v * s * c) ≤ log q
  simp only [luckTangent, smul_eq_mul, ← eq, eq_sub_of_add_eq e, Nat.cast_mul, Nat.cast_ofNat] at ht h1 h2 h3 h4 ⊢
  --> ht : 0 ≤ 1 - u
  --> h1 : 500 * (1 + (1 + v * s) * (w * ((1 + v * s * a) * w - 2))) - 249 * ↑(R.m r) * v * log (1 + v * s * a) ≤ 500 * v * x
  --> h2 : 500 * (1 + (1 + v * s) * (w * ((1 + v * s * c) * w - 2))) - 249 * ↑(R.m r) * v * log (1 + v * s * c) ≤ 500 * v * y
  --> h3 : (1 - u) * log (1 + v * s * a) + u * log (1 + v * s * c) ≤ log (1 + v * ((1 - u) * a + u * c) * s)
  --> h4 : v * (-s * (1 - ((1 - u) * a + u * c)) / (1 + v * ((1 - u) * a + u * c) * s)) ≤ 1 + (1 + v * s) * (w * ((1 + v * ((1 - u) * a + u * c) * s) * w - 2))
  --> ⊢ -s * (1 - ((1 - u) * a + u * c)) / (1 + v * ((1 - u) * a + u * c) * s) - 0.498 * ↑(R.m r) * log (1 + v * ((1 - u) * a + u * c) * s) ≤ (1 - u) * x + u * y
  exact le_of_mul_le_mul_left (by linear_combination h4 + 0.498 * R.m r * v * h3 + ((1 - u) * h1 + u * h2) / 500) hv

#pace
theorem sum_level (h : R.Ok) {S : Finset ℕ} {w a : ℕ → ℕ} {n : ℕ} (hS : ∑ j ∈ S, R.Exp (if a j = 0 then 0 else min 500000 (w j + a j - n)) ≤ 2 ^ 50) :
    (∀ j ∈ S, a j ≠ 0 ∧ n ≤ w j + a j) ∧ ∑ j ∈ S, exp (R.level (w j)) * exp (R.level (a j)) ≤ exp (R.level n) := by
  rw [← Nat.cast_le (α := ℝ), Nat.cast_sum] at hS
  --> hS : ∑ x ∈ S, ↑(R.Exp (if a x = 0 then 0 else min 500000 (w x + a x - n))) ≤ ↑(2 ^ 50)
  replace hS := (sum_le_sum fun j _ => h.exp.2 _ (by split <;> omega)).trans hS
  --> hS : ∑ i ∈ S, ↑(2 ^ 50) * rexp (R.level (if a i = 0 then 0 else min 500000 (w i + a i - n))) ≤ ↑(2 ^ 50)
  rw [← mul_sum, mul_le_iff_le_one_right (by positivity)] at hS
  --> hS : ∑ i ∈ S, rexp (R.level (if a i = 0 then 0 else min 500000 (w i + a i - n))) ≤ 1
  simp only [h.level_eq] at hS ⊢
  --> hS : ∑ x ∈ S, rexp (1 - R.unit * ↑(if a x = 0 then 0 else min 500000 (w x + a x - n))) ≤ 1
  --> ⊢ (∀ j ∈ S, a j ≠ 0 ∧ n ≤ w j + a j) ∧ ∑ x ∈ S, rexp (1 - R.unit * ↑(w x)) * rexp (1 - R.unit * ↑(a x)) ≤ rexp (1 - R.unit * ↑n)
  have ok (j) (hj : j ∈ S) : a j ≠ 0 ∧ n ≤ w j + a j := by
    have := (single_le_sum (fun _ _ => exp_nonneg _) hj).trans hS
    --> this : rexp (1 - R.unit * ↑(if a j = 0 then 0 else min 500000 (w j + a j - n))) ≤ 1
    by_contra
    --> this : ¬(a j ≠ 0 ∧ n ≤ w j + a j)  ⊢ False
    rw [ite_eq_left_iff.2 (by omega)] at *
    --> this✝ : rexp (1 - R.unit * ↑0) ≤ 1
    norm_num at *
  refine ⟨ok, (div_le_one (exp_pos _)).1 ((sum_div ..).trans_le ((sum_le_sum fun j hj => ?_).trans hS))⟩
  --> j : ℕ;  hj : j ∈ S
  --> ⊢ rexp (1 - R.unit * ↑(w j)) * rexp (1 - R.unit * ↑(a j)) / rexp (1 - R.unit * ↑n) ≤ rexp (1 - R.unit * ↑(if a j = 0 then 0 else min 500000 (w j + a j - n)))
  have := h.exp.1
  --> this : 0 ≤ R.unit
  grw [if_neg (ok j hj).1, min_le_right, ← exp_add, ← exp_sub, exp_le_exp, Nat.cast_sub (ok j hj).2, Nat.cast_add]
  --> ⊢ 1 - R.unit * ↑(w j) + (1 - R.unit * ↑(a j)) - (1 - R.unit * ↑n) ≤ 1 - R.unit * (↑(w j) + ↑(a j) - ↑n)
  linarith

#pace
theorem weight_nonneg (h : L.Ok W) (j : ℕ) : 0 ≤ L.weight s k j := (exp_nonneg _).trans (h.weight_eq ..).ge

#pace
theorem risk_falls (h : L.Ok W) (hy : 0 ≤ y) : Falls fun x => risk L s k (y * x) :=
  .sum (weight_nonneg h) fun _ => .exp (grid_nonneg h.R _) (monotone_id.const_mul hy) ((concaveOn_id (convex_Ici 0)).smul hy)

#pace
theorem cell_le (h : L.Ok W) {i : ℕ} (ok : L.cell s k i = 1) (y : ℝ) : ∃ v d p, 0 < v ∧ (i < L.cells s ∨ d = 0) ∧
    (∀ a < 2, L.enough s k (L.Point s (i + a)) (log v + d * (p - L.R.grid (L.Point s (i + a)))) = 1) ∧ v * exp (d * (p - y)) ≤ risk L s k y := by
  obtain ⟨hv, hd, ok⟩ := one_ne_zero.ite_eq_left_iff.1 ((h.cell_eq ..).symm.trans ok)
  --> hv : 0 < ∑ j ∈ range (L.terms s k), L.weight s k j * L.R.decay ((L.Point s i + L.Point s (i + 1)) / 2) (L.Rate s k j)
  --> hd : i < L.cells s ∨ (∑ j ∈ range (L.terms s k), L.weight s k j * L.R.decay ((L.Point s i + L.Point s (i + 1)) / 2) (L.Rate s k j) * L.R.grid (L.Rate s k j)) / ∑ j ∈ range (L.terms s k), L.weight s k j * L.R.decay ((L.Point s i + L.Point s (i + 1)) / 2) (L.Rate s k j) = 0
  refine ⟨_, _, _, hv, hd, ok, ?_⟩
  generalize (_ / 2 : ℕ) = p at hv ⊢
  --> p : ℕ;  hv : 0 < ∑ j ∈ range (L.terms s k), L.weight s k j * L.R.decay p (L.Rate s k j)
  --> ⊢ (∑ j ∈ range (L.terms s k), L.weight s k j * L.R.decay p (L.Rate s k j)) * rexp (((∑ j ∈ range (L.terms s k), L.weight s k j * L.R.decay p (L.Rate s k j) * L.R.grid (L.Rate s k j)) / ∑ j ∈ range (L.terms s k), L.weight s k j * L.R.decay p (L.Rate s k j)) * (L.R.mid p - y)) ≤ risk L s k y
  have key := convexOn_exp.map_centerMass_le (p := fun j => L.R.grid (L.Rate s k j) * (L.R.mid p - y))
    (fun j _ => mul_nonneg (weight_nonneg h j) (by rw [h.R.decay_eq]; positivity)) hv fun _ _ => trivial
  --> key : rexp ((range (L.terms s k)).centerMass (fun j => L.weight s k j * L.R.decay p (L.Rate s k j)) fun j => L.R.grid (L.Rate s k j) * (L.R.mid p - y)) ≤ (range (L.terms s k)).centerMass (fun j => L.weight s k j * L.R.decay p (L.Rate s k j)) (rexp ∘ fun j => L.R.grid (L.Rate s k j) * (L.R.mid p - y))
  simp only [centerMass, smul_eq_mul, ← mul_assoc, ← sum_mul, le_inv_mul_iff₀ hv, Function.comp] at key
  --> key : (∑ j ∈ range (L.terms s k), …) * rexp (((∑ x ∈ range (L.terms s k), L.weight s k x * L.R.decay p (L.Rate s k x))⁻¹ * ∑ i ∈ range (L.terms s k), L.weight s k i * L.R.decay p (L.Rate s k i) * L.R.grid (L.Rate s k i)) * (L.R.mid p - y)) ≤ ∑ x ∈ range (L.terms s k), L.weight s k x * L.R.decay p (L.Rate s k x) * rexp (L.R.grid (L.Rate s k x) * (L.R.mid p - y))
  grw [div_eq_inv_mul, key]
  --> ⊢ ∑ x ∈ range (L.terms s k), L.weight s k x * L.R.decay p (L.Rate s k x) * rexp (L.R.grid (L.Rate s k x) * (L.R.mid p - y)) ≤ risk L s k y
  refine sum_le_sum fun j _ => (mul_assoc ..).trans_le (mul_le_mul_of_nonneg_left ?_ (weight_nonneg h j))
  --> j : ℕ;  x✝ : j ∈ range (L.terms s k)
  --> ⊢ L.R.decay p (L.Rate s k j) * rexp (L.R.grid (L.Rate s k j) * (L.R.mid p - y)) ≤ rexp (-L.R.grid (L.Rate s k j) * y)
  grw [h.R.decay_eq, ite_le_sup, max_eq_left (exp_nonneg _), ← exp_add, exp_le_exp]
  --> ⊢ -L.R.grid (L.Rate s k j) * L.R.mid p + L.R.grid (L.Rate s k j) * (L.R.mid p - y) ≤ -L.R.grid (L.Rate s k j) * y
  linarith

#pace
theorem le_risk (h : L.Ok W) (hs : s < L.count) (hk : k < W + 1) {f : ℝ → ℝ} (hf : Falls f) (hy : 0 ≤ y)
    (ok : ∀ i x, L.enough s k i x = 1 → f (L.R.grid i) ≤ exp x) : f y ≤ risk L s k y := by
  choose! v d p hv hd ends key using fun i hi => cell_le h (h.steps k hk s hs i hi) y
  --> v d p : ℕ → ℝ;  hv : ∀ i < L.cells s + 1, 0 < v i;  hd : ∀ i < L.cells s + 1, i < L.cells s ∨ d i = 0
  --> ends : ∀ i < L.cells s + 1, ∀ a < 2, L.enough s k (L.Point s (i + a)) (log (v i) + d i * (p i - L.R.grid (L.Point s (i + a)))) = 1
  --> key : ∀ i < L.cells s + 1, v i * rexp (d i * (p i - y)) ≤ risk L s k y
  replace ok (i hi a ha) := (ok _ _ (ends i hi a ha)).trans_eq (by rw [exp_add, exp_log (hv i hi)])
  --> ok : ∀ i < L.cells s + 1, ∀ a < 2, f (L.R.grid (L.Point s (i + a))) ≤ v i * rexp (d i * (p i - L.R.grid (L.Point s (i + a))))
  rcases le_total (L.R.grid (L.Point s (L.cells s + 1))) y with e | e
  --> e : L.R.grid (L.Point s (L.cells s + 1)) ≤ y
  · have hi := lt_add_one (L.cells s)
    --> hi : L.cells s < L.cells s + 1
    grw [hf.1 e, ok _ hi 1 one_lt_two, ← key _ hi, (hd _ hi).resolve_left (lt_irrefl _), zero_mul, zero_mul]
  --> e : y ≤ L.R.grid (L.Point s (L.cells s + 1))
  obtain ⟨i, hi, e⟩ := exists_piece (f := fun i => L.R.grid (L.Point s i)) (by rwa [h.R.grid_eq, if_pos (h.line s hs).1]) e
  --> i : ℕ;  hi : i < L.cells s + 1
  --> e : y ∈ Set.Icc (L.R.grid (L.Point s i)) (L.R.grid (L.Point s (i + 1)))
  grw [← key i hi, ← div_le_iff₀ (exp_pos _), (hf.2 ..).le_max_of_mem_Icc (grid_nonneg h.R _) (grid_nonneg h.R _) e]
  --> ⊢ max (f (L.R.grid (L.Point s i)) / rexp (d i * (p i - L.R.grid (L.Point s i)))) (f (L.R.grid (L.Point s (i + 1))) / rexp (d i * (p i - L.R.grid (L.Point s (i + 1))))) ≤ v i
  exact max_le ((div_le_iff₀ (exp_pos _)).2 (ok i hi 0 two_pos)) ((div_le_iff₀ (exp_pos _)).2 (ok i hi 1 one_lt_two))

#pace
theorem risk_stop (h : L.Ok W) (hs : s < L.count) (k : ℕ) (hk : k < W + 1) : Antitone (risk L s k) ∧ ∀ x ≥ 0, exp (-2 * x) ≤ risk L s k (x ^ 2) := by
  refine ⟨by simpa using (risk_falls h zero_le_one).1, fun x hx => ?_⟩
  --> x : ℝ;  hx : x ≥ 0
  grw [← le_risk h hs hk (.exp zero_le_two sqrt_monotone strictConcaveOn_sqrt.concaveOn) (sq_nonneg x) fun i x e =>
    exp_le_exp.2 (one_ne_zero.ite_eq_left_iff.1 ((h.enough_eq ..).symm.trans e)).1, sqrt_sq hx]

#pace
theorem risk_step (h : L.Ok W) (hs : s < L.count) (hk : k < W) (h0 : ∀ z, 0 ≤ Y z) (hβ : β ∈ Set.Icc 0 1)
    (hY : Chi Y (L.m s (k + 1)) (200400 * (L.gain s k / (2 ^ 24 : ℕ)) ^ 2) β) (hy : 0 ≤ y) : 𝔼 z, risk L s (k + 1) (Y z * y) ≤ risk L s k y := by
  refine le_risk h hs (by omega) (f := fun y => 𝔼 z, risk L s (k + 1) (Y z * y)) ?_ hy fun i x ok => ?_
  --> ⊢ Falls fun y => 𝔼 z, risk L s (k + 1) (Y z * y)
  · simp only [Fintype.expect_eq_sum_div_card, div_eq_inv_mul, mul_sum]
    --> ⊢ Falls fun y => ∑ i, (↑(Fintype.card Z))⁻¹ * risk L s (k + 1) (Y i * y)
    exact .sum (fun _ => by positivity) fun z => risk_falls h (h0 z)
  --> i : ℕ;  x : ℝ;  ok : L.enough s k i x = 1  ⊢ 𝔼 z, risk L s (k + 1) (Y z * L.R.grid i) ≤ rexp x
  obtain ⟨-, hx, ok⟩ := one_ne_zero.ite_eq_left_iff.1 ((h.enough_eq ..).symm.trans ok)
  --> hx : L.R.level (L.R.depth (x - 1 / ↑(2 ^ 40)) + 1) ≤ x
  --> ok : k = W ∨ ∀ b < 17, ∑ j ∈ range (L.terms s (k + 1)), (fun j a => L.R.Exp (if a = 0 then 0 else min 500000 (L.Depth s (k + 1) j + a - (L.R.depth (x - 1 / ↑(2 ^ 40)) + 1)))) j (L.R.Kernel (L.Kind s (k + 1)) b (L.R.times i (L.Rate s (k + 1) j))) ≤ 2 ^ 50
  obtain ⟨b, hb, mem⟩ := exists_piece (f := luckSplit) (n := 15) (t := β) (by simp [luckSplit, hβ.1]) (by simp [luckSplit, hβ.2])
  --> b : ℕ;  hb : b < 15 + 1;  mem : β ∈ Set.Icc (luckSplit b) (luckSplit (b + 1))
  obtain ⟨t, u, ht, hu, e, rfl⟩ := Icc_subset_segment mem
  --> t u : ℝ;  ht : 0 ≤ t;  hu : 0 ≤ u;  e : t + u = 1
  --> hβ : t • luckSplit b + u • luckSplit (b + 1) ∈ Set.Icc 0 1
  --> hY : Chi Y (L.m s (k + 1)) (200400 * (↑(L.gain s k) / ↑(2 ^ 24)) ^ 2) (t • luckSplit b + u • luckSplit (b + 1))
  --> mem : t • luckSplit b + u • luckSplit (b + 1) ∈ Set.Icc (luckSplit b) (luckSplit (b + 1))
  obtain ⟨hm, -, -, hg⟩ := h.sizes s hs k hk
  --> hm : L.m s (k + 1) = L.R.m (L.Kind s (k + 1));  hg : 0 < L.gain s k
  simp only [hm, h.gain_eq] at hY hg
  --> hY : Chi Y (L.R.m (L.Kind s (k + 1))) (200400 * (↑(L.R.gain (L.Kind s (k + 1))) / ↑(2 ^ 24)) ^ 2) …
  --> hg : 0 < L.R.gain (L.Kind s (k + 1))
  obtain ⟨a1, a2⟩ := sum_level h.R (ok.resolve_left hk.ne b (by omega))
  --> a1 : ∀ j ∈ range (L.terms s (k + 1)), L.R.Kernel (L.Kind s (k + 1)) b (L.R.times i (L.Rate s (k + 1) j)) ≠ 0 ∧ L.R.depth (x - 1 / ↑(2 ^ 40)) + 1 ≤ L.Depth s (k + 1) j + L.R.Kernel (L.Kind s (k + 1)) b (L.R.times i (L.Rate s (k + 1) j))
  --> a2 : ∑ j ∈ range (L.terms s (k + 1)), rexp (L.R.level (L.Depth s (k + 1) j)) * rexp (L.R.level (L.R.Kernel (L.Kind s (k + 1)) b (L.R.times i (L.Rate s (k + 1) j)))) ≤ rexp (L.R.level (L.R.depth (x - 1 / ↑(2 ^ 40)) + 1))
  obtain ⟨b1, b2⟩ := sum_level h.R (ok.resolve_left hk.ne (b + 1) (by omega))
  --> b1 : ∀ j ∈ range (L.terms s (k + 1)), L.R.Kernel (L.Kind s (k + 1)) (b + 1) (L.R.times i (L.Rate s (k + 1) j)) ≠ 0 ∧ L.R.depth (x - 1 / ↑(2 ^ 40)) + 1 ≤ L.Depth s (k + 1) j + L.R.Kernel (L.Kind s (k + 1)) (b + 1) (L.R.times i (L.Rate s (k + 1) j))
  --> b2 : ∑ j ∈ range (L.terms s (k + 1)), rexp (L.R.level (L.Depth s (k + 1) j)) * rexp (L.R.level (L.R.Kernel (L.Kind s (k + 1)) (b + 1) (L.R.times i (L.Rate s (k + 1) j)))) ≤ rexp (L.R.level (L.R.depth (x - 1 / ↑(2 ^ 40)) + 1))
  refine le_trans ?_ (le_trans (mix_le a2 b2 ht hu e) (exp_le_exp.2 hx))
  --> ⊢ … ≤ t • ∑ j ∈ range (L.terms s (k + 1)), rexp (L.R.level (L.Depth s (k + 1) j)) * rexp (L.R.level (L.R.Kernel (L.Kind s (k + 1)) b (L.R.times i (L.Rate s (k + 1) j)))) + u • ∑ j ∈ range (L.terms s (k + 1)), rexp (L.R.level (L.Depth s (k + 1) j)) * rexp (L.R.level (L.R.Kernel (L.Kind s (k + 1)) (b + 1) (L.R.times i (L.Rate s (k + 1) j))))
  simp only [risk, expect_sum_comm, smul_sum, ← sum_add_distrib, ← mul_smul_comm, ← mul_add, ← mul_expect, h.weight_eq]
  --> ⊢ ∑ x ∈ range (L.terms s (k + 1)), rexp (L.R.level (L.Depth s (k + 1) x)) * 𝔼 i_1, rexp (-L.R.grid (L.Rate s (k + 1) x) * (Y i_1 * L.R.grid i)) ≤ ∑ x ∈ range (L.terms s (k + 1)), rexp (L.R.level (L.Depth s (k + 1) x)) * (t • rexp (L.R.level (L.R.Kernel (L.Kind s (k + 1)) b (L.R.times i (L.Rate s (k + 1) x)))) + u • rexp (L.R.level (L.R.Kernel (L.Kind s (k + 1)) (b + 1) (L.R.times i (L.Rate s (k + 1) x)))))
  gcongr with j hj
  --> j : ℕ;  hj : j ∈ range (L.terms s (k + 1))
  --> ⊢ 𝔼 i_1, rexp (-L.R.grid (L.Rate s (k + 1) j) * (Y i_1 * L.R.grid i)) ≤ t • rexp (L.R.level (L.R.Kernel (L.Kind s (k + 1)) b (L.R.times i (L.Rate s (k + 1) j)))) + u • rexp (L.R.level (L.R.Kernel (L.Kind s (k + 1)) (b + 1) (L.R.times i (L.Rate s (k + 1) j))))
  refine (expect_le_expect fun z _ => exp_le_exp.2 ?_).trans (kernel_le h.R hg ht hu e hY (a1 j hj).1 (b1 j hj).1)
  --> z : Z;  x✝ : z ∈ univ
  --> ⊢ -L.R.grid (L.Rate s (k + 1) j) * (Y z * L.R.grid i) ≤ -L.R.grid (L.R.times i (L.Rate s (k + 1) j)) * Y z
  linarith [mul_le_mul_of_nonneg_right (times_le h.R i (L.Rate s (k + 1) j)) (h0 z)]

end Luck

end

section -- Sketch.Defs



#pace
/-! Owner: helper4. What the sketch engine promises to the probabilistic part: `Measures`. See docs/LUCK.md. -/
theorem Prog.gauss_lt (A : ℕ → ℕ) (u : ℕ) : Prog.gauss A u < 4096 := by
  simp only [Prog.gauss]
  --> ⊢ (if u % 2 ^ 31 / 4096 < A (u % 4096) / 4096 then u % 4096 else A (u % 4096) % 4096) < 4096
  split <;> omega

namespace Sketch
open Finset Prog
variable {D n : ℕ}

section
variable {N : Type} (m : ℕ → ℕ) (ω : ℕ → N → Layer)

#pace
theorem Bounds.of_path (Φ : (ℕ → N) → (n : ℕ) → ℕ → State D n) {W : ℕ}
    (hΦ : ∀ g g' n k, k + n = W → (∀ l < k, g l = g' l) → Φ g n k = Φ g' n k) (n k : ℕ) (hk : k + n = W) (g₀ : ℕ → N) :
    Bounds m ω n k (Φ g₀ n k) fun g => (fun g => total m ω (Φ g) g n k) fun l => if l < k then g₀ l else g l := by
  induction n generalizing k g₀ with
  --> hk : k + 0 = W
  --> ⊢ Bounds m ω 0 k (Φ g₀ 0 k) fun g => (fun g => total m ω (Φ g) g 0 k) fun l => if l < k then g₀ l else g l
  | zero => exact fun g => (congrArg _ (hΦ _ _ _ _ hk fun l hl => (if_pos hl).symm)).le
  | succ n ih =>
    --> ih : ∀ (k : ℕ), k + n = W → ∀ (g₀ : ℕ → N), Bounds m ω n k (Φ g₀ n k) fun g => (fun g => total m ω (Φ g) g n k) fun l => if l < k then g₀ l else g l
    --> hk : k + (n + 1) = W
    --> ⊢ Bounds m ω (n + 1) k (Φ g₀ (n + 1) k) fun g => (fun g => total m ω (Φ g) g (n + 1) k) …
    refine fun z => ⟨Φ (Function.update g₀ k z) n (k + 1), ?_⟩
    --> z : N
    --> ⊢ Bounds m ω n (k + 1) (Φ (Function.update g₀ k z) n (k + 1)) fun g => (fun g => …) (Function.update g k z) - size (m (k + 1)) (Φ (Function.update g₀ k z) n (k + 1) - push (ω k z) (m k) (Φ g₀ (n + 1) k))
    convert ih (k + 1) (by omega) (Function.update g₀ k z) using 2 with g
    --> g : ℕ → N
    --> ⊢ … = (fun g => total m ω (Φ g) g n (k + 1)) fun l => if l < k + 1 then Function.update g₀ k z l else g l
    have e : (fun l => if l < k then g₀ l else Function.update g k z l) = fun l => if l < k + 1 then Function.update g₀ k z l else g l := by
      funext l
      --> l : ℕ
      --> ⊢ (if l < k then g₀ l else Function.update g k z l) = if l < k + 1 then Function.update g₀ k z l else g l
      grind
    simp only [total]
    rw [hΦ _ g₀ (n + 1) k hk fun l hl => if_pos hl, e, hΦ _ (Function.update g₀ k z) n (k + 1) (by omega) fun l hl => if_pos hl]
    simp

end

#pace
theorem Measures.of_path {S : Schedule} {W : ℕ} {r : ℝ} {F : Chance.Draw → ℝ} (hD : D ≤ 4096)
    (Φ : (ℕ → ℕ → ℕ) → (n : ℕ) → ℕ → State D n) (hΦ : ∀ g g' n k, k + n = W → (∀ l < k, g l = g' l) → Φ g n k = Φ g' n k)
    (hr : r ≤ size (S.m 0) (Φ 0 W 0)) (hF : ∀ d, F d < 1 → total S.m (omega S) (Φ (rawNoise d)) (rawNoise d) W 0 ≤ F d) :
    Measures S W r F :=
  fun _ _ => ⟨D, hD, _, _, hr, .of_path _ _ Φ hΦ W 0 (zero_add W) 0, by simpa using hF⟩

end Sketch

end

section -- Luck.Layer



/-! Owner: helper4. `risk` bounds the Laplace transform of one sketch. -/
namespace Luck
open Finset Real Alg Function Prog Sketch
open scoped BigOperators

variable {D n : ℕ}

#pace
theorem size_sq (m : ℕ) (Φ : State D n) : size m Φ ^ 2 = ∑ j : Fin m, nrm (flat (Φ j)) ^ 2 :=
  (sq_sqrt (by positivity)).trans (sum_range _)

#pace
theorem size_le (m : ℕ) (Φ Ψ : State D n) : size m Φ ≤ size m Ψ + size m (Ψ - Φ) := by
  have e (Φ : State D n) : size m Φ = nrm fun c : Fin m × _ => flat (Φ c.1) c.2 :=
    (sq_eq_sq₀ (sqrt_nonneg _) (nrm_nonneg _)).1 ((size_sq m Φ).trans (by simp only [nrm_sq_eq_sum, Fintype.sum_prod_type]))
  --> e : ∀ (Φ : State D n), size m Φ = nrm fun c => flat (Φ ↑c.1) c.2
  rw [e, e, e]
  --> ⊢ (nrm fun c => flat (Φ ↑c.1) c.2) ≤ (nrm fun c => flat (Ψ ↑c.1) c.2) + nrm fun c => flat ((Ψ - Φ) ↑c.1) c.2
  exact (nrm_le_add_sub _ _).trans_eq (congrArg _ (nrm_sub_comm _ _))

#pace
theorem sum_slice (m : ℕ) (Φ : State D (n + 1)) : ∑ c, nrm (slice (m := m) Φ c) ^ 2 = size m Φ ^ 2 := by
  simp only [size_sq, nrm_sq_eq_sum, ← Fintype.sum_prod_type']
  --> ⊢ ∑ x, slice Φ x.1 x.2 ^ 2 = ∑ x, flat (Φ ↑x.1) x.2 ^ 2
  refine Fintype.sum_equiv (ι := (Fin D × Fin D × Fin m) × Conf D n × Conf D n) (κ := Fin m × Conf D (n + 1) × Conf D (n + 1))
    ⟨fun c => (c.1.2.2, Fin.cons c.1.1 c.2.1, Fin.cons c.1.2.1 c.2.2),
    fun c => ((c.2.1 0, c.2.2 0, c.1), Fin.tail c.2.1, Fin.tail c.2.2), fun _ => by simp, fun _ => by simp⟩ _ _ fun _ => rfl

#pace
theorem sum_route {ι κ : Type} [Fintype κ] {m : ℕ} (S : Finset ι) (o : ι → ℕ) (ho : Set.InjOn o S) (hm : ∀ c ∈ S, o c < m)
    (v : ι → κ → ℝ) : ∑ i : Fin m, nrm (∑ c ∈ S with o c = i, v c) ^ 2 = ∑ c ∈ S, nrm (v c) ^ 2 := by
  rw [← sum_fiberwise_of_maps_to fun c hc => mem_range.2 (hm c hc), sum_range]
  --> ⊢ ∑ i, nrm (∑ c ∈ S with o c = ↑i, v c) ^ 2 = ∑ i, ∑ i ∈ S with o i = ↑i, nrm (v i) ^ 2
  refine sum_congr rfl fun i _ => ?_
  --> i : Fin m;  x✝ : i ∈ univ
  --> ⊢ nrm (∑ c ∈ S with o c = ↑i, v c) ^ 2 = ∑ i ∈ S with o i = ↑i, nrm (v i) ^ 2
  rcases {c ∈ S | o c = i}.eq_empty_or_nonempty with e | ⟨c, hc⟩
  --> e : {c ∈ S | o c = ↑i} = ∅
  · simp [e, nrm]
  --> c : ι;  hc : c ∈ {c ∈ S | o c = ↑i}
  · simp only [(eq_singleton_iff_unique_mem.2 ⟨hc, fun d hd => ho (by grind) (by grind) (by grind)⟩), sum_singleton]

#pace
theorem NearGauss.acts {α Z : Type} [Fintype α] [Nonempty α] [Fintype Z] {ξ : α → ℝ} (h : NearGauss ξ) {m m' g : ℕ}
    {ω : Z → Layer} {f : Z → Fin m' → Fin D × Fin D × Fin m → α} (hf : Unif f)
    (hω : ∀ z (i : Fin m') (p q : Fin D) (j : Fin m), ω z p q i j =
      if p.1 = 0 ∧ q.1 = 0 ∧ j < m' then if i.1 = j then 1 else 0 else g / 2 ^ 24 * ξ (f z i (p, q, j))) :
    Acts D m m' g ω := by
  intro n Φ hΦ
  --> n : ℕ;  Φ : State D (n + 1);  hΦ : 0 < size m Φ
  --> ⊢ ∃ β ∈ Set.Icc 0 1, Chi (fun z => size m' (push (ω z) m Φ) ^ 2 / size m Φ ^ 2) m' (200400 * (↑g / ↑(2 ^ 24)) ^ 2) β
  rw [Nat.cast_pow, Nat.cast_ofNat]
  --> ⊢ ∃ β ∈ Set.Icc 0 1, Chi … m' (200400 * (↑g / 2 ^ 24) ^ 2) β
  generalize (g / 2 ^ 24 : ℝ) = g at hω ⊢
  --> g : ℝ
  --> hω : ∀ (z : Z) (i : Fin m') (p q : Fin D) (j : Fin m), ω z ↑p ↑q ↑i ↑j = if ↑p = 0 ∧ ↑q = 0 ∧ ↑j < m' then if ↑i = ↑j then 1 else 0 else g * ξ (f z i (p, q, j))
  --> ⊢ ∃ β ∈ Set.Icc 0 1, Chi (fun z => size m' (push (ω z) m Φ) ^ 2 / size m Φ ^ 2) m' (200400 * g ^ 2) β
  obtain ⟨S, hS⟩ : ∃ S : Finset (Fin D × Fin D × Fin m), ∀ c, c ∈ S ↔ c.1.1 = 0 ∧ c.2.1.1 = 0 ∧ c.2.2 < m' := ⟨_, mem_filter_univ⟩
  let a (i : Fin m') := ∑ c ∈ S with c.2.2.1 = i.1, slice Φ c
  let b (c) := g • if c ∈ S then 0 else slice Φ c
  have e (z : Z) : size m' (push (ω z) m Φ) ^ 2 = ∑ i, nrm (a i + ∑ c, ξ (f z i c) • b c) ^ 2 := by
    refine (size_sq ..).trans (sum_congr rfl fun i _ => congrArg (nrm · ^ 2) (funext fun x => ?_))
    --> i : Fin m';  x✝ : i ∈ univ;  x : Conf D n × Conf D n
    --> ⊢ flat (push (ω z) m Φ ↑i) x = (a i + ∑ c, ξ (f z i c) • b c) x
    simp only [a, sum_filter, ← Fintype.sum_ite_mem S, ← sum_add_distrib, Finset.sum_apply, Fintype.sum_prod_type, flat, push,
      Matrix.of_apply, sum_range, hω, hS, b, eq_comm (a := i.1)]
    --> ⊢ ∑ x_1, ∑ x_2, ∑ x_3, (if ↑x_1 = 0 ∧ ↑x_2 = 0 ∧ ↑x_3 < m' then if ↑x_3 = ↑i then 1 else 0 else g * ξ (f z i (x_1, x_2, x_3))) * Φ (↑x_3) (Fin.cons x_1 x.1) (Fin.cons x_2 x.2) = ∑ x_1, ∑ x_2, ∑ c, ((if ↑x_1 = 0 ∧ ↑x_2 = 0 ∧ ↑c < m' then if ↑c = ↑i then slice Φ (x_1, x_2, c) else 0 else 0) + ξ (f z i (x_1, x_2, c)) • g • if ↑x_1 = 0 ∧ ↑x_2 = 0 ∧ ↑c < m' then 0 else slice Φ (x_1, x_2, c)) x
    refine sum_congr rfl fun _ _ => sum_congr rfl fun _ _ => sum_congr rfl fun _ _ => ?_
    --> x✝⁵ : Fin D;  x✝⁴ : x✝⁵ ∈ univ;  x✝³ : Fin D;  x✝² : x✝³ ∈ univ;  x✝¹ : Fin m;  x✝ : x✝¹ ∈ univ
    --> ⊢ (if ↑x✝⁵ = 0 ∧ ↑x✝³ = 0 ∧ ↑x✝¹ < m' then if ↑x✝¹ = ↑i then 1 else 0 else g * ξ (f z i (x✝⁵, x✝³, x✝¹))) * Φ (↑x✝¹) (Fin.cons x✝⁵ x.1) (Fin.cons x✝³ x.2) = ((if ↑x✝⁵ = 0 ∧ ↑x✝³ = 0 ∧ ↑x✝¹ < m' then if ↑x✝¹ = ↑i then slice Φ (x✝⁵, x✝³, x✝¹) else 0 else 0) + ξ (f z i (x✝⁵, x✝³, x✝¹)) • g • if ↑x✝⁵ = 0 ∧ ↑x✝³ = 0 ∧ ↑x✝¹ < m' then 0 else slice Φ (x✝⁵, x✝³, x✝¹)) x
    split_ifs <;> simp [slice, mul_assoc, mul_left_comm]
  have ha : ∑ i, nrm (a i) ^ 2 = _ := sum_route S (·.2.2) (fun c hc d hd e => by grind) (fun c hc => ((hS c).1 hc).2.2) _
  --> ha : ∑ i, nrm (a i) ^ 2 = ∑ c ∈ S, nrm (slice Φ c) ^ 2
  have hb : ∑ c, nrm (b c) ^ 2 = g ^ 2 * ∑ c ∈ Sᶜ, nrm (slice Φ c) ^ 2 := by
    simp only [b, nrm_smul, mul_pow, sq_abs, ← mul_sum, ← Fintype.sum_ite_mem Sᶜ, mem_compl, ite_not]
    --> ⊢ g ^ 2 * ∑ i, nrm (if i ∈ S then 0 else slice Φ i) ^ 2 = g ^ 2 * ∑ x, if x ∈ S then 0 else nrm (slice Φ x) ^ 2
    exact congrArg _ (sum_congr rfl fun _ _ => by split <;> simp [nrm])
  have hab := (sum_add_sum_compl S _).trans (sum_slice m Φ)
  --> hab : ∑ i ∈ S, nrm (slice Φ i) ^ 2 + ∑ i ∈ Sᶜ, nrm (slice Φ i) ^ 2 = size m Φ ^ 2
  generalize size m Φ = y at hΦ hab ⊢
  --> y : ℝ;  hΦ : 0 < y;  hab : ∑ i ∈ S, nrm (slice Φ i) ^ 2 + ∑ i ∈ Sᶜ, nrm (slice Φ i) ^ 2 = y ^ 2
  --> ⊢ ∃ β ∈ Set.Icc 0 1, Chi (fun z => size m' (push (ω z) m Φ) ^ 2 / y ^ 2) m' (200400 * g ^ 2) β
  refine ⟨(∑ c ∈ Sᶜ, nrm (slice Φ c) ^ 2) / y ^ 2,
    ⟨by positivity, div_le_one_of_le₀ (hab ▸ le_add_of_nonneg_left (by positivity)) (sq_nonneg y)⟩, fun s h0 hs => ?_⟩
  --> s : ℝ;  h0 : s ≥ 0;  hs : 200400 * g ^ 2 * s ≤ 122244
  --> ⊢ 𝔼 z, rexp (-s * … z) ≤ lap (1 - (∑ c ∈ Sᶜ, nrm (slice Φ c) ^ 2) / y ^ 2) (200400 * g ^ 2 * ((∑ c ∈ Sᶜ, nrm (slice Φ c) ^ 2) / y ^ 2)) (0.498 * ↑m') s
  convert h.rows a b (s := s / y ^ 2) (by positivity) ?_ using 1
  --> ⊢ … = 𝔼 z, rexp (-(s / y ^ 2) * ∑ i, nrm (a i + ∑ c, ξ (z i c) • b c) ^ 2)
  · simp only [e, ← hf _, ← neg_div, div_mul_eq_mul_div, mul_div_assoc]
  --> ⊢ … = lap (∑ i, nrm (a i) ^ 2) (200400 * ∑ c, nrm (b c) ^ 2) (0.498 * ↑m') (s / y ^ 2)
  · rw [ha, hb, eq_sub_of_add_eq hab, lap, lap]
    --> ⊢ rexp (-s * … / (1 + 200400 * g ^ 2 * … * s) - 0.498 * ↑m' * log (1 + 200400 * g ^ 2 * ((∑ c ∈ Sᶜ, nrm (slice Φ c) ^ 2) / y ^ 2) * s)) = rexp (-(s / y ^ 2) * (y ^ 2 - ∑ i ∈ Sᶜ, nrm (slice Φ i) ^ 2) / (1 + 200400 * (g ^ 2 * ∑ c ∈ Sᶜ, nrm (slice Φ c) ^ 2) * (s / y ^ 2)) - 0.498 * ↑m' * log (1 + 200400 * (g ^ 2 * ∑ c ∈ Sᶜ, nrm (slice Φ c) ^ 2) * (s / y ^ 2)))
    field_simp
  --> ⊢ s / y ^ 2 * ∑ c, nrm (b c) ^ 2 ≤ 0.61
  · grw [hb, le_of_add_le_of_nonneg_right hab.le (by positivity)]
    --> ⊢ s / y ^ 2 * (g ^ 2 * y ^ 2) ≤ 0.61
    field_simp
    --> ⊢ s * g ^ 2 ≤ 0.61
    linarith

section
variable {Z N : Type} [Fintype Z] {K : ℕ} (raw : Z → N)

#pace
theorem _root_.Sketch.Bounds.nonneg {m ω k} {Φ : State D n} {F : (ℕ → N) → ℝ} (h : Bounds m ω n k Φ F) (g : ℕ → N) : 0 ≤ F g := by
  induction n generalizing k F with
  --> Φ : State D 0;  h : Bounds m ω 0 k Φ F
  | zero => exact (sqrt_nonneg _).trans (h g)
  --> ih : ∀ {k : ℕ} {Φ : State D n} {F : (ℕ → N) → ℝ}, Bounds m ω n k Φ F → 0 ≤ F g;  Φ : State D (n + 1)
  --> h : Bounds m ω (n + 1) k Φ F
  | succ n ih => exact (h (g k)).elim fun _ h => update_eq_self k g ▸ (sqrt_nonneg _).trans (sub_nonneg.1 (ih h))

#pace
theorem mean_le [Nonempty Z] {L : Prog.Luck} {ω : ℕ → N → Layer} {W s k : ℕ} (ok : L.Ok W) (hs : s < L.count) (hW : W ≤ K)
    (hω : ∀ k < W, Acts D (L.m s k) (L.m s (k + 1)) (L.gain s k) fun z => ω k (raw z)) (hk : k + n = W) {Φ : State D n} {F : (ℕ → N) → ℝ}
    (h : Bounds (L.m s) ω n k Φ F) {c : ℝ} (hc : 0 ≤ c) :
    𝔼 g : Fin (K + 1) → Z, exp (-2 * (c * F (spread raw g))) ≤ risk L s k ((c * size (L.m s k) Φ) ^ 2) := by
  have stop {k c y} {F : (ℕ → N) → ℝ} (hk : k < W + 1) (hc : 0 ≤ c) (hy : 0 ≤ y) (h : ∀ g, y ≤ F g) :
      𝔼 g : Fin (K + 1) → Z, exp (-2 * (c * F (spread raw g))) ≤ risk L s k ((c * y) ^ 2) :=
    expect_le univ_nonempty fun g _ => by grw [← (risk_stop ok hs k hk).2 _ (mul_nonneg hc hy), neg_mul, neg_mul, ← h]
  induction n generalizing k F c with
  --> hk : k + 0 = W;  Φ : State D 0;  h : Bounds (L.m s) ω 0 k Φ F
  | zero => exact stop (by omega) hc (sqrt_nonneg _) h
  | succ n ih =>
    --> ih : ∀ {k : ℕ}, k + n = W → ∀ {Φ : State D n} {F : (ℕ → N) → ℝ}, Bounds (L.m s) ω n k Φ F → ∀ {c : ℝ}, 0 ≤ c → 𝔼 g, rexp (-2 * (c * F (spread raw g))) ≤ risk L s k ((c * size (L.m s k) Φ) ^ 2)
    --> hk : k + (n + 1) = W;  Φ : State D (n + 1);  h : Bounds (L.m s) ω (n + 1) k Φ F
    rcases (show 0 ≤ size (L.m s k) Φ from sqrt_nonneg _).eq_or_lt with h0 | h0
    --> h0 : 0 = size (L.m s k) Φ
    · exact stop (by omega) hc h0.le (h0 ▸ h.nonneg)
    --> h0 : 0 < size (L.m s k) Φ
    obtain ⟨β, hβ, hY⟩ := hω k (by omega) n Φ h0
    --> β : ℝ;  hβ : β ∈ Set.Icc 0 1
    --> hY : Chi (fun z => size (L.m s (k + 1)) (push ((fun z => ω k (raw z)) z) (L.m s k) Φ) ^ 2 / size (L.m s k) Φ ^ 2) (L.m s (k + 1)) (200400 * (↑(L.gain s k) / ↑(2 ^ 24)) ^ 2) β
    have up (g : Fin (K + 1) → Z) (z : Z) : spread raw (update g (Fin.clamp k K) z) = update (spread raw g) k (raw z) := funext fun i => by
      --> g : Fin (K + 1) → Z;  z : Z;  i : ℕ
      --> ⊢ spread raw (update g (Fin.clamp k K) z) i = update (spread raw g) k (raw z) i
      simp only [spread, update_apply, Fin.ext_iff, Fin.coe_clamp, show min i K = min k K ↔ i = k by omega, apply_ite raw]
    grw [← risk_step ok hs (by omega) (fun _ => by positivity) hβ hY (sq_nonneg _), resample _ (Fin.clamp k K), expect_comm]
    --> ⊢ 𝔼 j, 𝔼 i, rexp (-2 * (c * F (spread raw (update i (Fin.clamp k K) j)))) ≤ 𝔼 z, risk L s (k + 1) (size (L.m s (k + 1)) (push ((fun z => ω k (raw z)) z) (L.m s k) Φ) ^ 2 / size (L.m s k) Φ ^ 2 * (c * size (L.m s k) Φ) ^ 2)
    refine expect_le_expect fun z _ => ?_
    --> z : Z;  x✝ : z ∈ univ  ⊢ 𝔼 i, rexp (-2 * (c * F (spread raw (update i (Fin.clamp k K) z)))) ≤ …
    obtain ⟨Ψ, hΨ⟩ := h (raw z)
    --> Ψ : State D n
    --> hΨ : Bounds (L.m s) ω n (k + 1) Ψ fun g => F (update g k (raw z)) - size (L.m s (k + 1)) (Ψ - push (ω k (raw z)) (L.m s k) Φ)
    simp only [up, ← div_pow, ← mul_pow, mul_left_comm (_ / _) c, div_mul_cancel₀ _ h0.ne']
    --> ⊢ 𝔼 i, rexp (-2 * (c * F (update (spread raw i) k (raw z)))) ≤ risk L s (k + 1) ((c * size (L.m s (k + 1)) (push (ω k (raw z)) (L.m s k) Φ)) ^ 2)
    generalize push _ _ Φ = X at hΨ ⊢
    --> X : State D n
    --> hΨ : Bounds (L.m s) ω n (k + 1) Ψ fun g => F (update g k (raw z)) - size (L.m s (k + 1)) (Ψ - X)
    --> ⊢ … ≤ risk L s (k + 1) ((c * size (L.m s (k + 1)) X) ^ 2)
    obtain ⟨h1, he, hy⟩ : _ ∧ 0 ≤ size (L.m s (k + 1)) (Ψ - X) ∧ 0 ≤ size (L.m s (k + 1)) X := ⟨size_le (L.m s (k + 1)) X Ψ, sqrt_nonneg _, sqrt_nonneg _⟩
    --> h1 : size (L.m s (k + 1)) X ≤ size (L.m s (k + 1)) Ψ + size (L.m s (k + 1)) (Ψ - X)
    --> he : 0 ≤ size (L.m s (k + 1)) (Ψ - X);  hy : 0 ≤ size (L.m s (k + 1)) X
    generalize size _ X = y, size _ (Ψ - X) = e at hΨ h1 he hy ⊢
    --> y e : ℝ;  hΨ : Bounds (L.m s) ω n (k + 1) Ψ fun g => F (update g k (raw z)) - e
    --> h1 : y ≤ size (L.m s (k + 1)) Ψ + e;  he : 0 ≤ e;  hy : 0 ≤ y
    --> ⊢ 𝔼 i, rexp (-2 * (c * F (update (spread raw i) k (raw z)))) ≤ risk L s (k + 1) ((c * y) ^ 2)
    rcases le_or_gt y e with h2 | h2
    --> h2 : y ≤ e
    · exact stop (by omega) hc hy fun g => h2.trans (sub_nonneg.1 (hΨ.nonneg g))
    --> h2 : e < y
    obtain ⟨y, hy, rfl⟩ := exists_pos_add_of_lt' h2
    --> hy✝ : 0 < y;  h1 : e + y ≤ size (L.m s (k + 1)) Ψ + e;  hy : 0 ≤ e + y;  h2 : e < e + y
    --> ⊢ 𝔼 i, rexp (-2 * (c * F (update (spread raw i) k (raw z)))) ≤ risk L s (k + 1) ((c * (e + y)) ^ 2)
    obtain ⟨anti, h3⟩ := risk_stop ok hs (k + 1) (by omega)
    --> anti : Antitone (risk L s (k + 1));  h3 : ∀ x ≥ 0, rexp (-2 * x) ≤ risk L s (k + 1) (x ^ 2)
    have ha : 0 ≤ e / (e + y) ∧ 0 ≤ y / (e + y) ∧ e / (e + y) + y / (e + y) = 1 := ⟨by positivity, by positivity, by field_simp⟩
    refine le_trans ?_ (mix_le (h3 _ (by positivity)) ((ih (c := c * (e + y) / y) (by omega) hΨ (by positivity)).trans (anti ?_)) ha.1 ha.2.1 ha.2.2)
    --> ⊢ … ≤ (e / (e + y)) • rexp (-2 * (c * (e + y))) + (y / (e + y)) • 𝔼 g, rexp (-2 * (c * (e + y) / y * (F (update (spread raw g) k (raw z)) - e)))
    · rw [smul_expect, ← Fintype.expect_const (ι := Fin (K + 1) → Z) (_ • exp _), ← expect_add_distrib]
      --> ⊢ … ≤ 𝔼 i, (… + (y / (e + y)) • rexp (-2 * (c * (e + y) / y * (F (update (spread raw i) k (raw z)) - e))))
      refine expect_le_expect fun g _ => (congrArg exp ?_).trans_le (convexOn_exp.2 trivial trivial ha.1 ha.2.1 ha.2.2)
      --> g : Fin (K + 1) → Z;  x✝ : g ∈ univ
      --> ⊢ -2 * (c * F (update (spread raw g) k (raw z))) = (e / (e + y)) • (-2 * (c * (e + y))) + (y / (e + y)) • (-2 * (c * (e + y) / y * (F (update (spread raw g) k (raw z)) - e)))
      simp only [smul_eq_mul]
      --> ⊢ … = e / (e + y) * (-2 * (c * (e + y))) + y / (e + y) * …
      field
    --> ⊢ (c * (e + y)) ^ 2 ≤ (c * (e + y) / y * size (L.m s (k + 1)) Ψ) ^ 2
    · grw [← show y ≤ size (L.m s (k + 1)) Ψ by linarith, div_mul_cancel₀ _ (by positivity)]

end

#pace
theorem omega_acts {N B : ℕ} [NeZero N] [NeZero B] (hN : N = 2 ^ 48) (hB : B = 2 ^ 31) {S : Schedule} {k : ℕ}
    (h : NearGauss fun u : Fin B => gauss S.Alias u - 2048) (hD : D ≤ 4096) (h1 : S.m k ≤ 4096) (h2 : S.m (k + 1) ≤ 4096) :
    Acts D (S.m k) (S.m (k + 1)) (S.gain k) fun z : Fin N → Fin (B ^ 2) => omega S k (words z) := by
  let f (c : Fin (S.m (k + 1)) × Fin D × Fin D × Fin (S.m k)) : Fin N × Fin 2 :=
    (⟨noiseIndex c.2.1 c.2.2.1 c.1 (c.2.2.2 / 2), by unfold noiseIndex; omega⟩, ⟨c.2.2.2 % 2, by omega⟩)
  have hf : Injective f := fun c d e => by
    --> c d : Fin (S.m (k + 1)) × Fin D × Fin D × Fin (S.m k);  e : f c = f d  ⊢ c = d
    simp only [f, Prod.ext_iff, Fin.ext_iff, noiseIndex] at e ⊢
    --> e : ((↑c.2.1 * 4096 + ↑c.2.2.1) * 4096 + ↑c.1) * 4096 + ↑c.2.2.2 / 2 = ((↑d.2.1 * 4096 + ↑d.2.2.1) * 4096 + ↑d.1) * 4096 + ↑d.2.2.2 / 2 ∧ ↑c.2.2.2 % 2 = ↑d.2.2.2 % 2
    --> ⊢ ↑c.1 = ↑d.1 ∧ ↑c.2.1 = ↑d.2.1 ∧ ↑c.2.2.1 = ↑d.2.2.1 ∧ ↑c.2.2.2 = ↑d.2.2.2
    omega
  refine h.acts (((Unif.equiv ((Equiv.piCongrRight fun _ => finFunctionFinEquiv.symm).trans (Equiv.curry ..).symm)).trans
    (.restrict hf)).trans (.equiv (Equiv.curry ..))) fun z i p q j => ?_
  --> z : Fin N → Fin (B ^ 2);  i : Fin (S.m (k + 1));  p q : Fin D;  j : Fin (S.m k)
  --> ⊢ omega S k (words z) ↑p ↑q ↑i ↑j = if ↑p = 0 ∧ ↑q = 0 ∧ ↑j < S.m (k + 1) then if ↑i = ↑j then 1 else 0 else ↑(S.gain k) / 2 ^ 24 * (↑(gauss S.Alias ↑((Equiv.curry (Fin (S.m (k + 1))) (Fin D × Fin D × Fin (S.m k)) (Fin B)) (fun k => ((Equiv.piCongrRight fun x => finFunctionFinEquiv.symm).trans (Equiv.curry (Fin N) (Fin 2) (Fin B)).symm) z (f k)) i (p, q, j))) - 2048)
  have e (u : ℕ) : gauss S.Alias u = gauss S.Alias (u % B) := by simp only [gauss, hB, Nat.mod_mod, show u % 2 ^ 31 % 4096 = u % 4096 by omega]
  rw [omega, e, ← hB, words, Fin.ofNat_eq_cast, Fin.natCast_eq_mk (f (i, p, q, j)).1.2]
  --> ⊢ (if ↑p = 0 ∧ ↑q = 0 ∧ ↑j < S.m (k + 1) then if ↑i = ↑j then 1 else 0 else ↑(S.gain k) / 2 ^ 24 * (↑(gauss S.Alias (↑(z ⟨↑(f (i, p, q, j)).1, ⋯⟩) / B ^ (↑j % 2) % B)) - 2048)) = …
  rfl

end Luck

end

section -- Luck.Jobs


/-! Owner: helper4. From averages over finite types to the checker's draw. -/
namespace Luck
open Finset Real Function Prog Sketch Chance MeasureTheory ProbabilityTheory
open scoped BigOperators

#pace
theorem indep_real {ι T : Type} [MeasurableSpace T] {X : ι → Draw → T} (h : iIndepFun X law) (S : Finset ι) {E : ι → Set T}
    (hE : ∀ i ∈ S, MeasurableSet (E i)) : law.real {d | ∀ i ∈ S, X i d ∈ E i} = ∏ i ∈ S, law.real (X i ⁻¹' E i) := by
  simp only [Measure.real, ← ENNReal.toReal_prod, ← h.measure_inter_preimage_eq_mul S hE, Set.ofPred_forall]
  --> ⊢ (law (⋂ i ∈ S, {x | X i x ∈ E i})).toReal = (law (⋂ i ∈ S, X i ⁻¹' E i)).toReal
  rfl

section
variable {ι α T : Type} [Fintype ι] [DecidableEq ι] [Fintype α] [MeasurableSpace α] [MeasurableSingletonClass α] [MeasurableSpace T]

#pace
theorem Fair.pi {X : ι → Draw → T} {f : T → α} (hX : iIndepFun X law) (hf : Measurable f) (h : ∀ i, Fair (f ∘ X i)) : Fair fun d i => f (X i d) :=
  ⟨measurable_pi_lambda _ fun i => (h i).1, fun t => .trans (congrArg _ (by simp [Set.ext_iff, funext_iff]))
    ((indep_real hX univ fun i _ => hf (.singleton (t i))).trans ((prod_congr rfl fun i _ => (h i).2 _).trans (by simp)))⟩

#pace
theorem Fair.parts {f : Draw → α} (h : Fair f) (n : ℕ) : Fair fun d (i : Fin n) => f (part d i) :=
  .pi (indep_part.precomp Fin.val_injective) h.1 fun i => ⟨h.1.comp (measurable_part i), fun a =>
    ((law_part i).measureReal_preimage (h.1 (.singleton a)).nullMeasurableSet).trans (h.2 a)⟩

#pace
theorem Fair.prob {f : Draw → α} (h : Fair f) (P : α → Prop) [DecidablePred P] : law.real (f ⁻¹' {t | P t}) = 𝔼 t, if P t then 1 else 0 := by
  rw [← coe_filter_univ, ← sum_measureReal_preimage_singleton _ fun t _ => h.1 (.singleton t)]
  --> ⊢ ∑ b with P b, law.real (f ⁻¹' {b}) = 𝔼 t, if P t then 1 else 0
  simp [h.2, Fintype.expect_eq_sum_div_card, div_eq_mul_inv]

#pace
theorem fair_digits (M : ℕ) [NeZero M] {f : ι → ℕ} (hf : Injective f) : Fair fun d i => Fin.ofNat M ⌊M * uniform d (f i)⌋₊ := by
  have h : Measurable fun x : ℝ => Fin.ofNat M ⌊M * x⌋₊ := … (left out)
  refine .pi (X := fun i d => uniform d (f i)) (f := fun x => Fin.ofNat M ⌊M * x⌋₊) (indep_uniform.precomp hf) h fun i => ⟨h.comp (measurable_uniform _), fun a => ?_⟩
  --> i : ι;  a : Fin M
  --> ⊢ law.real (((fun x => Fin.ofNat M ⌊↑M * x⌋₊) ∘ fun d => uniform d (f i)) ⁻¹' {a}) = 1 / ↑(Fintype.card (Fin M))
  rw [Fintype.card_fin]
  --> ⊢ law.real (((fun x => Fin.ofNat M ⌊↑M * x⌋₊) ∘ fun d => uniform d (f i)) ⁻¹' {a}) = 1 / ↑M
  exact (congrArg law.real (Set.ext fun _ => Fin.ext_iff)).trans (law_randint (f i) a.2)

end

#pace
theorem ville {α : Type} [Fintype α] [Nonempty α] {g : α → ℝ} {q x : ℝ} (hq : 𝔼 a, exp (-g a) = q) (h1 : q ≤ 1) {n J : ℕ} {P : (Fin n → α) → Prop}
    [DecidablePred P] (h : ∀ u, P u → ∃ N ≥ J, ∃ h : N ≤ n, ∑ i, g (u (Fin.castLE h i)) ≤ x) : 𝔼 u, (if P u then 1 else 0) ≤ exp x * q ^ J := by
  have h0 : 0 ≤ q := hq ▸ expect_nonneg fun _ _ => exp_nonneg _
  induction' n with n ih generalizing J x <;> obtain e | e := em' (J = 0 ∧ 0 ≤ x)
  case zero.inr | succ.inr => exact expect_le univ_nonempty fun _ _ => by split <;> simp [e, exp_nonneg]
  --> P : (Fin 0 → α) → Prop
  --> h : ∀ (u : Fin 0 → α), P u → ∃ N ≥ J, ∃ (h : N ≤ 0), ∑ i, g (u (Fin.castLE h i)) ≤ x
  --> e : ¬(J = 0 ∧ 0 ≤ x)
  · refine (expect_eq_zero fun u _ => if_neg fun hu => e ?_).trans_le (by positivity)
    --> u : Fin 0 → α;  x✝ : u ∈ univ;  hu : P u  ⊢ J = 0 ∧ 0 ≤ x
    obtain ⟨_, hJ, ⟨⟩, h⟩ := h u hu
    --> hJ : 0 ≥ J;  h : ∑ i, g (u (Fin.castLE ⋯ i)) ≤ x
    exact ⟨by omega, h⟩
  --> ih : ∀ {x : ℝ} {J : ℕ} {P : (Fin n → α) → Prop} [inst : DecidablePred P], (∀ (u : Fin n → α), P u → ∃ N ≥ J, ∃ (h : N ≤ n), ∑ i, g (u (Fin.castLE h i)) ≤ x) → (𝔼 u, if P u then 1 else 0) ≤ rexp x * q ^ J
  --> P : (Fin (n + 1) → α) → Prop
  --> h : ∀ (u : Fin (n + 1) → α), P u → ∃ N ≥ J, ∃ (h : N ≤ n + 1), ∑ i, g (u (Fin.castLE h i)) ≤ x
  --> e : ¬(J = 0 ∧ 0 ≤ x)
  rw [← Unif.equiv (Fin.consEquiv fun _ => α), ← univ_product_univ, expect_product]
  --> ⊢ (𝔼 i, 𝔼 j, if P ((Fin.consEquiv fun x => α) (i, j)) then 1 else 0) ≤ rexp x * q ^ J
  refine (expect_le_expect fun a _ => ih (x := x + -g a) (J := J - 1) fun u hu => ?_).trans ?_
  --> a : α;  x✝ : a ∈ univ;  u : Fin n → α;  hu : P ((Fin.consEquiv fun x => α) (a, u))
  --> ⊢ ∃ N ≥ J - 1, ∃ (h : N ≤ n), ∑ i, g (u (Fin.castLE h i)) ≤ x + -g a
  · obtain ⟨_ | N, hJ, hN, h⟩ := h _ hu
    --> hJ : 0 ≥ J;  hN : 0 ≤ n + 1;  h : ∑ i, g ((Fin.consEquiv fun x => α) (a, u) (Fin.castLE hN i)) ≤ x
    · exact (e ⟨by omega, h⟩).elim
    --> N : ℕ;  hJ : N + 1 ≥ J;  hN : N + 1 ≤ n + 1
    --> h : ∑ i, g ((Fin.consEquiv fun x => α) (a, u) (Fin.castLE hN i)) ≤ x
    · exact ⟨N, by omega, by omega, le_sub_iff_add_le'.2 ((Fin.sum_univ_succ _).ge.trans h)⟩
  --> ⊢ 𝔼 i, rexp (x + -g i) * q ^ (J - 1) ≤ rexp x * q ^ J
  simp only [exp_add, ← expect_mul, ← mul_expect, hq]
  --> ⊢ rexp x * q * q ^ (J - 1) ≤ rexp x * q ^ J
  grw [mul_assoc, ← pow_succ', pow_le_pow_of_le_one h0 h1 (m := J) (by omega)]

variable {L : Prog.Luck} {W s J : ℕ}

#pace
theorem exists_scale (h : L.Ok W) (hs : s < L.count) {t b r : ℝ} (h0 : 0 ≤ t) (h1 : t ≤ 1) (hb : 0 < b) (hr : b * (L.lo s + t * L.extra s) ≤ r) :
    ∃ c ≥ 0, risk L s 0 ((c * r) ^ 2) < exp (-20.73 * t / L.copies s - 2 * (c * b)) := by
  obtain ⟨-, hJ, hlo, hex, ok⟩ := h.line s hs
  --> hJ : 0 < L.copies s;  hlo : 0 < L.lo s;  hex : 0 ≤ L.extra s;  ok : ∀ l < 512, L.piece s l = 1
  obtain ⟨l, hl, t1, t2⟩ := exists_piece (f := fun l => (l / 512) ^ 2) (n := 511) (t := t) (by simpa) (by simpa)
  --> l : ℕ;  hl : l < 511 + 1;  t1 : (↑l / 512) ^ 2 ≤ t;  t2 : t ≤ (↑(l + 1) / 512) ^ 2
  replace ok := one_ne_zero.ite_eq_left_iff.1 ((h.piece_eq ..).symm.trans (ok l hl))
  --> ok : ∑ j ∈ range (L.terms s 0), L.weight s 0 j * rexp (-L.R.grid (L.Rate s 0 j) * L.R.grid (L.Best s l)) < rexp (-20.73 * (↑(l + 1) / 512) ^ 2 / ↑(L.copies s) - 2 * √(L.R.grid (L.Best s l)) / (L.lo s + (↑l / 512) ^ 2 * L.extra s))
  refine ⟨√(L.R.grid (L.Best s l)) / (b * (L.lo s + t * L.extra s)), by positivity, ((risk_stop h hs 0 W.succ_pos).1 ?_).trans_lt (ok.trans_le ?_)⟩
  --> ⊢ L.R.grid (L.Best s l) ≤ (√(L.R.grid (L.Best s l)) / (b * (L.lo s + t * L.extra s)) * r) ^ 2
  · grw [← hr, div_mul_cancel₀ _ (by positivity), sq_sqrt (grid_nonneg h.R _)]
  --> ⊢ rexp (-20.73 * (↑(l + 1) / 512) ^ 2 / ↑(L.copies s) - 2 * √(L.R.grid (L.Best s l)) / (L.lo s + (↑l / 512) ^ 2 * L.extra s)) ≤ rexp (-20.73 * t / ↑(L.copies s) - 2 * (√(L.R.grid (L.Best s l)) / (b * (L.lo s + t * L.extra s)) * b))
  · grw [t1, neg_mul, ← t2]
    --> ⊢ rexp (-(20.73 * t) / ↑(L.copies s) - 2 * √(L.R.grid (L.Best s l)) / (L.lo s + t * L.extra s)) ≤ …
    field_simp
    --> ⊢ 1 ≤ 1
    rfl

#pace
theorem copies_le {C : Copies} {F b d} (h : C.Ok F J b) (hJ : 0 < J) (hd : C.test d ≤ b) : ∃ N ≥ J, N ≤ 8 * J ∧ ∑ i : Fin N, (F (part d i) - b) ≤ 0 := by
  let P (n x) := ∃ k ≤ n, (k = n ∨ 0 < k ∧ x ≤ b) ∧ ∑ i ∈ range (k * J), (F (part d i) - b) = J * (x - b)
  have step {n x} : P n x → P (n + 1) (C.round n d x) := fun ⟨k, hk, hx, e⟩ => by
    --> n : ℕ;  x : ℝ;  x✝ : P n x;  k : ℕ;  hk : k ≤ n;  hx : k = n ∨ 0 < k ∧ x ≤ b
    --> e : ∑ i ∈ range (k * J), (F (part d i) - b) = ↑J * (x - b)  ⊢ P (n + 1) (C.round n d x)
    rw [h.round_eq]
    --> ⊢ P (n + 1) (if 0 < n ∧ x ≤ b then x else x - b + (∑ i ∈ range (J + 7), if i < J then F (part d (n * J + i)) else 0) / ↑J)
    split_ifs with hn
    --> hn : 0 < n ∧ x ≤ b  ⊢ P (n + 1) x
    · exact ⟨k, by omega, .inr ⟨by omega, hn.2⟩, e⟩
    --> hn : ¬(0 < n ∧ x ≤ b)
    --> ⊢ P (n + 1) (x - b + (∑ i ∈ range (J + 7), if i < J then F (part d (n * J + i)) else 0) / ↑J)
    obtain rfl := hx.resolve_right fun h => hn ⟨by omega, h.2⟩
    --> x✝ : P k x;  hk : k ≤ k;  hx : k = k ∨ 0 < k ∧ x ≤ b;  hn : ¬(0 < k ∧ x ≤ b)
    --> ⊢ P (k + 1) (x - b + (∑ i ∈ range (J + 7), if i < J then F (part d (k * J + i)) else 0) / ↑J)
    refine ⟨_, le_rfl, .inl rfl, ?_⟩
    --> ⊢ ∑ i ∈ range ((k + 1) * J), (F (part d i) - b) = ↑J * (x - b + … - b)
    rw [Nat.succ_mul, sum_range_add, e, sum_range_add, sum_ite_of_true fun _ => mem_range.1]
    --> ⊢ ↑J * (x - b) + ∑ x ∈ range J, (F (part d (k * J + x)) - b) = ↑J * (x - b + (∑ x ∈ range J, F (part d (k * J + x)) + ∑ x ∈ range 7, if J + x < J then F (part d (k * J + (J + x))) else 0) / ↑J - b)
    simp
    --> ⊢ ↑J * (x - b) + (… - ↑J * b) = ↑J * (x - b + (∑ x ∈ range J, F (part d (k * J + x))) / ↑J - b)
    field
  obtain ⟨k, hk, hx, e⟩ : P 8 (C.test d) := (h.test_eq d).symm ▸ step (step (step (step (step (step (step (step (by simp [P]))))))))
  exact ⟨k * J, Nat.le_mul_of_pos_left _ (by omega), by gcongr, by grw [(sum_range _).symm.trans e, hd, sub_self, mul_zero]⟩

#pace
theorem job_le (h : L.Ok W) (hs : s < L.count) {r b t : ℝ} {F} {C : Copies} (hb : 0 < b ∧ b * (8 * L.copies s : ℕ) < 1) (hC : C.Ok F (L.copies s) b)
    (hF : Measures (L.schedule s) W r F) (h0 : 0 ≤ t) (h1 : t ≤ 1) (hq : exp (-20.73 * t) < law.real {d | C.test d ≤ b}) : r ≤ b * (L.lo s + t * L.extra s) := by
  obtain ⟨d, hd⟩ := nonempty_of_measureReal_ne_zero ((exp_pos _).trans hq).ne'
  --> d : Draw;  hd : d ∈ {d | C.test d ≤ b}
  have hJ := (h.line s hs).2.1
  --> hJ : 0 < L.copies s
  obtain ⟨b0, b1⟩ := hb
  --> b0 : 0 < b;  b1 : b * ↑(8 * L.copies s) < 1
  replace b1 {n} (hn : n ≤ 8 * L.copies s) : b * n < 1 := by grw [hn]; /-> ⊢ b * ↑(8 * L.copies s) < 1 -/ exact b1
  have pass (d) (hd : C.test d ≤ b) : ∃ N ≥ L.copies s, N ≤ 8 * L.copies s ∧ ∑ i : Fin N, (F (part d i) - b) ≤ 0 ∧ ∀ i : Fin N, F (part d i) < 1 := by
    refine (copies_le hC hJ hd).imp fun N ⟨h1, h2, h3⟩ => ⟨h1, h2, h3, fun i => lt_of_le_of_lt ?_ (b1 h2)⟩
    --> N : ℕ;  x✝ : N ≥ L.copies s ∧ N ≤ 8 * L.copies s ∧ ∑ i, (F (part d ↑i) - b) ≤ 0;  h1 : N ≥ L.copies s
    --> h2 : N ≤ 8 * L.copies s;  h3 : ∑ i, (F (part d ↑i) - b) ≤ 0;  i : Fin N  ⊢ F (part d ↑i) ≤ b * ↑N
    refine (single_le_sum (f := fun i : Fin N => F (part d i)) (fun i _ => not_lt.1 fun hi => ?_) (mem_univ i)).trans (by simpa [mul_comm] using h3)
    --> x✝ : i ∈ univ;  hi : F (part d ↑i) < 0  ⊢ False
    obtain ⟨_, -, _, _, -, hG, hF⟩ := hF _ (hi.trans one_pos)
    --> w✝¹ : State w✝² W;  w✝ : (ℕ → ℕ → ℕ) → ℝ
    --> hG : Bounds (L.schedule s).m (omega (L.schedule s)) W 0 w✝¹ w✝
    --> hF : ∀ (d : Draw), F d < 1 → w✝ (rawNoise d) ≤ F d
    exact hi.not_ge ((hG.nonneg _).trans (hF _ (hi.trans one_pos)))
  obtain ⟨D, hD, Φ, G, hr, hG, hF⟩ := hF (part d 0) ((pass d hd).elim fun _ h => h.2.2.2 ⟨0, hJ.trans_le h.1⟩)
  --> D : ℕ;  hD : D ≤ 4096;  Φ : State D W;  G : (ℕ → ℕ → ℕ) → ℝ;  hr : r ≤ size ((L.schedule s).m 0) Φ
  --> hG : Bounds (L.schedule s).m (omega (L.schedule s)) W 0 Φ G
  --> hF : ∀ (d : Draw), F d < 1 → G (rawNoise d) ≤ F d
  obtain ⟨N, hN, _⟩ : ∃ N, N = 2 ^ 48 ∧ NeZero N := ⟨_, rfl, inferInstance⟩
  obtain ⟨B, hB, _⟩ : ∃ B, B = 2 ^ 31 ∧ NeZero B := ⟨_, rfl, inferInstance⟩
  obtain ⟨K, hK⟩ := exists_eq (a' := 255)
  --> K : ℕ;  hK : K = 255
  obtain ⟨f, hf, raw⟩ : ∃ f : Draw → Fin (K + 1) × Fin N → Fin (B ^ 2), Fair f ∧ ∀ d, rawNoise d = spread words (curry (f d)) := by
    refine ⟨_, fair_digits _ (Fin.val_injective.comp finProdFinEquiv.injective), fun d => funext₂ fun k w => ?_⟩
    --> hd : d✝ ∈ {d | C.test d ≤ b};  k w : ℕ
    --> ⊢ rawNoise d k w = spread words (curry fun i => Fin.ofNat (B ^ 2) ⌊↑(B ^ 2) * uniform d ((Fin.val ∘ ⇑finProdFinEquiv) i)⌋₊) k w
    rw [rawNoise, show 2 ^ 62 = B ^ 2 by norm_num [hB], ← hN, ← hK, add_comm, mul_comm]
    --> ⊢ randint d (w % N + N * min k K) (B ^ 2) = …
    rfl
  replace hf := hf.parts (8 * L.copies s)
  --> hf : Fair fun d i => f (part d ↑i)
  replace hq := hq.trans_le (measureReal_mono (s₂ := (fun d (i : Fin (8 * L.copies s)) => f (part d i)) ⁻¹' {u | ∃ n ≥ L.copies s, ∃ h : n ≤ _, ∑ i, (G (spread words (curry (u (Fin.castLE h i)))) - b) ≤ 0})
    fun d hd => (pass d hd).imp fun n ⟨h1, h2, h3, h4⟩ => ⟨h1, h2, (sum_le_sum fun i _ => sub_le_sub_right (raw _ ▸ hF _ (h4 i) :) b).trans h3⟩)
  --> hq : rexp (-20.73 * t) < law.real ((fun d i => f (part d ↑i)) ⁻¹' {u | ∃ n ≥ L.copies s, ∃ (h : n ≤ 8 * L.copies s), ∑ i, (G (spread words (curry (u (Fin.castLE h i)))) - b) ≤ 0})
  refine hr.trans (le_of_not_ge fun bad => hq.not_gt ?_)
  --> bad : b * (L.lo s + t * L.extra s) ≤ size ((L.schedule s).m 0) Φ
  --> ⊢ law.real ((fun d i => f (part d ↑i)) ⁻¹' {u | ∃ n ≥ L.copies s, ∃ (h : n ≤ 8 * L.copies s), ∑ i, (G (spread words (curry (u (Fin.castLE h i)))) - b) ≤ 0}) < rexp (-20.73 * t)
  obtain ⟨c, hc, key⟩ := exists_scale h hs h0 h1 b0 bad
  --> c : ℝ;  hc : c ≥ 0
  --> key : risk L s 0 ((c * size ((L.schedule s).m 0) Φ) ^ 2) < rexp (-20.73 * t / ↑(L.copies s) - 2 * (c * b))
  rw [h.schedule_eq] at hG key
  --> hG : Bounds { m := fun k => L.m s k, gain := fun k => L.gain s k, Alias := L.law.Alias }.m (omega { m := fun k => L.m s k, gain := fun k => L.gain s k, Alias := L.law.Alias }) W 0 Φ G
  --> key : risk L s 0 ((c * size ({ m := fun k => L.m s k, gain := fun k => L.gain s k, Alias := L.law.Alias }.m 0) Φ) ^ 2) < …
  replace key := (mean_le words h hs (hK ▸ h.rows) (fun k hk => omega_acts (S := ⟨L.m s, L.gain s, L.law.Alias⟩) hN hB (nearGauss h.law hB)
    hD (h.sizes s hs k hk).2.1 (h.sizes s hs k hk).2.2.1) (zero_add W) hG hc).trans_lt key
  --> key : 𝔼 g, rexp (-2 * (c * G (spread words g))) < rexp (-20.73 * t / ↑(L.copies s) - 2 * (c * b))
  rw [exp_sub, lt_div_iff₀ (exp_pos _), expect_mul, ← Unif.equiv (Equiv.curry ..)] at key
  --> key : 𝔼 a, rexp (-2 * (c * G (spread words ((Equiv.curry (Fin (K + 1)) (Fin N) (Fin (B ^ 2))) a)))) * rexp (2 * (c * b)) < rexp (-20.73 * t / ↑(L.copies s))
  simp only [← exp_add, show ∀ x, -2 * (c * x) + 2 * (c * b) = -(2 * c * (x - b)) from fun _ => by ring] at key
  --> key : 𝔼 i, rexp (-(2 * c * (G (spread words (… i)) - b))) < rexp (-20.73 * t / ↑(L.copies s))
  classical
  rw [hf.prob]
  --> ⊢ (𝔼 t, if ∃ n ≥ L.copies s, ∃ (h : n ≤ 8 * L.copies s), ∑ i, (G (spread words (curry (t (Fin.castLE h i)))) - b) ≤ 0 then 1 else 0) < rexp (-20.73 * t)
  refine (ville (x := 0) rfl (key.le.trans (exp_le_one_iff.2 (div_nonpos_of_nonpos_of_nonneg (by linarith) (by positivity))))
    fun u ⟨n, h1, h2, h3⟩ => ⟨n, h1, h2, (mul_sum ..).ge.trans (mul_nonpos_of_nonneg_of_nonpos (by positivity) h3)⟩).trans_lt ?_
  --> ⊢ rexp 0 * (𝔼 a, rexp (-(2 * c * (G (spread words ((Equiv.curry (Fin (K + 1)) (Fin N) (Fin (B ^ 2))) a)) - b)))) ^ L.copies s < rexp (-20.73 * t)
  rw [exp_zero, one_mul]
  --> ⊢ … < rexp (-20.73 * t)
  exact (pow_lt_pow_left₀ key (expect_nonneg fun _ _ => exp_nonneg _) hJ.ne').trans_eq (by rw [← exp_nat_mul, mul_div_cancel₀ _ (by positivity), neg_mul])

#pace
/-- The parts of the draw share the luck. -/
theorem shares (hJ : 0 < J) {S : Set Draw} (hp : 1 / 10 ^ 9 < law.real S) : ∃ t : ℕ → ℝ, (∀ j, 0 ≤ t j) ∧ ∑ j ∈ range J, t j = 1 ∧
    ∀ j < J, ∀ P, (∀ d ∈ S, part d j ∈ P) → 1 / 10 ^ 9 < law.real P ∧ t j ≤ 1 ∧ exp (-20.73 * t j) < law.real P := by
  simp only [← mem_range (n := J)]
  --> ⊢ ∃ t, (∀ (j : ℕ), 0 ≤ t j) ∧ ∑ j ∈ range J, t j = 1 ∧ ∀ j ∈ range J, …
  choose E sub hE key using fun j => exists_measurable_superset law ((part · j) '' S)
  --> E : ℕ → Set Draw;  sub : ∀ (j : ℕ), (fun x => part x j) '' S ⊆ E j
  --> hE : ∀ (j : ℕ), MeasurableSet (E j);  key : ∀ (j : ℕ), law (E j) = law ((fun x => part x j) '' S)
  replace hp := (hp.trans_le (measureReal_mono (by exact fun d hd j _ => sub j ⟨d, hd, rfl⟩))).trans_eq (indep_real indep_part (range J) fun j _ => hE j)
  --> hp : 1 / 10 ^ 9 < ∏ i ∈ range J, law.real ((fun d => part d i) ⁻¹' E i)
  rw [prod_congr rfl fun j _ => (law_part j).measureReal_preimage (hE j).nullMeasurableSet] at hp
  --> hp : 1 / 10 ^ 9 < ∏ j ∈ range J, law.real (E j)
  have each (j) (hj : j ∈ range J) : 1 / 10 ^ 9 < law.real (E j) := hp.trans_le ((prod_le_prod_of_subset_of_le_one
    (singleton_subset_iff.2 hj) (fun _ _ => measureReal_nonneg) fun _ _ _ => measureReal_le_one).trans_eq (prod_singleton ..))
  obtain ⟨c, hc, e⟩ : ∃ c > 0, c = 20.73 + ∑ j ∈ range J, log (law.real (E j)) := by
    refine ⟨_, ?_, rfl⟩
    --> ⊢ 20.73 + ∑ j ∈ range J, log (law.real (E j)) > 0
    have h1 : log (10 ^ 59) ≤ log (2 ^ 196) := log_le_log (by norm_num) (by norm_num)
    have h2 := log_le_log (by norm_num) hp.le
    --> h2 : log (1 / 10 ^ 9) ≤ log (∏ j ∈ range J, law.real (E j))
    simp only [log_prod fun j hj => ((each j hj).trans' (by norm_num)).ne', one_div, log_inv, log_pow, Nat.cast_ofNat] at h1 h2
    --> h1 : 59 * log 10 ≤ 196 * log 2;  h2 : -(9 * log 10) ≤ ∑ i ∈ range J, log (law.real (E i))
    linarith [log_two_lt_d9]
  have h0 (j : ℕ) : 0 ≤ (c / J - log (law.real (E j))) / 20.73 :=
    div_nonneg (sub_nonneg.2 ((log_nonpos measureReal_nonneg measureReal_le_one).trans (by positivity))) (by norm_num)
  have h1 : ∑ j ∈ range J, (c / J - log (law.real (E j))) / 20.73 = 1 := by
    rw [← sum_div, sum_sub_distrib, sum_const, card_range, nsmul_eq_mul, mul_div_cancel₀ _ (by positivity), e]
    --> ⊢ (20.73 + ∑ j ∈ range J, log (law.real (E j)) - ∑ x ∈ range J, log (law.real (E x))) / 20.73 = 1
    norm_num
  refine ⟨_, h0, h1, fun j hj P h => ?_⟩
  --> j : ℕ;  hj : j ∈ range J;  P : Set Draw;  h : ∀ d ∈ S, part d j ∈ P
  --> ⊢ 1 / 10 ^ 9 < law.real P ∧ (c / ↑J - log (law.real (E j))) / 20.73 ≤ 1 ∧ rexp (-20.73 * ((c / ↑J - log (law.real (E j))) / 20.73)) < law.real P
  grw [← measureReal_mono (Set.image_subset_iff.2 h), Measure.real, ← key, ← Measure.real, ← lt_log_iff_exp_lt ((each j hj).trans' (by norm_num))]
  --> ⊢ 1 / 10 ^ 9 < law.real (E j) ∧ … ∧ -20.73 * … < log (law.real (E j))
  exact ⟨each j hj, (single_le_sum (fun j _ => h0 j) hj).trans h1.le, by linear_combination div_pos hc (Nat.cast_pos.2 hJ)⟩

end Luck

end

section -- Luck.Main


/-! Owner: helper4. Only one job can be unlucky. -/
namespace Sketch
open Finset Prog

namespace Mix
variable {J j : ℕ} (μ : Mix J) {x y c : ℝ} {v w : ℕ → ℝ}

#pace
theorem avg_pos (h : ∀ i < J, 0 < w i) : 0 < μ.avg w := (convex_Ioi (0 : ℝ)).sum_mem (fun i _ => μ.nonneg i) μ.total fun i hi => h i (mem_range.1 hi)

#pace
theorem avg_mono (h : ∀ i < J, v i ≤ w i) : μ.avg v ≤ μ.avg w := sum_le_sum fun i hi => mul_le_mul_of_nonneg_left (h i (mem_range.1 hi)) (μ.nonneg i)

#pace
theorem avg_rules : (∀ c, μ.avg (fun _ => c) = c) ∧ (∀ (c : ℝ) (v : ℕ → ℝ), μ.avg (fun i => c * v i) = c * μ.avg v ∧ μ.avg (fun i => v i * c) = μ.avg v * c) ∧
    ∀ v w : ℕ → ℝ, μ.avg (fun i => v i + w i) = μ.avg v + μ.avg w ∧ μ.avg (fun i => v i - w i) = μ.avg v - μ.avg w := by
  refine ⟨fun c => by rw [avg, ← sum_mul, μ.total, one_mul], fun c v => ?_, ?_⟩
  --> c : ℝ;  v : ℕ → ℝ  ⊢ (μ.avg fun i => c * v i) = c * μ.avg v ∧ (μ.avg fun i => v i * c) = μ.avg v * c
  · simp only [avg, mul_sum, sum_mul, mul_left_comm c, mul_assoc, and_self]
  --> ⊢ ∀ (v w : ℕ → ℝ), (μ.avg fun i => v i + w i) = μ.avg v + μ.avg w ∧ (μ.avg fun i => v i - w i) = μ.avg v - μ.avg w
  · simp only [avg, mul_add, mul_sub, sum_add_distrib, sum_sub_distrib, and_self, implies_true]

#pace
theorem avg_ite (hj : j < J) : μ.avg (fun i => if j = i then c else 0) = μ.t j * c := by simp [avg, hj]

namespace Le
variable {μ}

#pace
theorem const (hc : 0 ≤ c) : μ.Le c fun _ => c := ⟨hc, by rw [← sum_mul, μ.total, one_mul]⟩

#pace
theorem of_le (h : μ.Le x v) (h0 : 0 ≤ y) (hy : y ≤ x) : μ.Le y v := ⟨h0, hy.trans h.2⟩

#pace
theorem mono (h : μ.Le x v) (hv : ∀ i < J, v i ≤ w i) : μ.Le x w :=
  ⟨h.1, h.2.trans (sum_le_sum fun i hi => mul_le_mul_of_nonneg_left (hv i (mem_range.1 hi)) (μ.nonneg i))⟩

#pace
theorem add (h : μ.Le x v) (h' : μ.Le y w) : μ.Le (x + y) fun i => v i + w i :=
  ⟨add_nonneg h.1 h'.1, by simpa only [mul_add, sum_add_distrib] using add_le_add h.2 h'.2⟩

#pace
theorem mul (h : μ.Le x v) (hc : 0 ≤ c) : μ.Le (c * x) fun i => c * v i :=
  ⟨mul_nonneg hc h.1, by simpa only [mul_sum, mul_left_comm c] using mul_le_mul_of_nonneg_left h.2 hc⟩

#pace
theorem pow (h : μ.Le x v) : μ.Le (x ^ 2) fun i => v i ^ 2 :=
  ⟨sq_nonneg x, (pow_le_pow_left₀ h.1 h.2 2).trans (Real.pow_arith_mean_le_arith_mean_pow_of_even _ _ _ (fun i _ => μ.nonneg i) μ.total even_two)⟩

#pace
theorem hypot (h : μ.Le x v) (h' : μ.Le y w) : μ.Le √(x ^ 2 + y ^ 2) fun i => √(v i ^ 2 + w i ^ 2) := by
  refine ⟨Real.sqrt_nonneg _, (Real.sqrt_le_sqrt (add_le_add (pow_le_pow_left₀ h.1 h.2 2) (pow_le_pow_left₀ h'.1 h'.2 2))).trans ?_⟩
  --> ⊢ √((∑ i ∈ range J, μ.t i * v i) ^ 2 + (∑ i ∈ range J, μ.t i * w i) ^ 2) ≤ ∑ i ∈ range J, μ.t i * (fun i => √(v i ^ 2 + w i ^ 2)) i
  have := norm_sum_le (range J) fun i => μ.t i • (⟨v i, w i⟩ : ℂ)
  --> this : ‖∑ i ∈ range J, μ.t i • { re := v i, im := w i }‖ ≤ ∑ i ∈ range J, ‖μ.t i • { re := v i, im := w i }‖
  simp only [norm_smul_of_nonneg (μ.nonneg _)] at this
  --> this : ‖∑ i ∈ range J, μ.t i • { re := v i, im := w i }‖ ≤ ∑ x ∈ range J, μ.t x * ‖{ re := v x, im := w x }‖
  simpa [Complex.norm_eq_sqrt_sq_add_sq] using this

#pace
theorem le (h : μ.Le x v) (hv : ∀ i < J, v i ≤ c) : x ≤ c := by simpa only [← sum_mul, μ.total, one_mul] using (h.mono hv).2

#pace
theorem div (h : μ.Le x v) (hw : ∀ i < J, 0 < w i) : μ.Le (x ^ 2 / μ.avg w) fun i => v i ^ 2 / w i := by
  refine ⟨div_nonneg (sq_nonneg x) (μ.avg_pos hw).le, (div_le_iff₀ (μ.avg_pos hw)).2 ((pow_le_pow_left₀ h.1 h.2 2).trans ?_)⟩
  --> ⊢ (∑ i ∈ range J, μ.t i * v i) ^ 2 ≤ (∑ i ∈ range J, μ.t i * (fun i => v i ^ 2 / w i) i) * μ.avg w
  apply sum_sq_le_sum_mul_sum_of_sq_le_mul <;> intro i hi <;> have := μ.nonneg i <;> have := hw i (mem_range.1 hi)
  --> i : ℕ;  hi : i ∈ range J;  this✝ : 0 ≤ μ.t i;  this : 0 < w i
  --> ⊢ 0 ≤ μ.t i * (fun i => v i ^ 2 / w i) i
  exacts [by positivity, by positivity, le_of_eq (by field)]

end Le
end Mix
end Sketch

end

section -- Cert.Jobs



/-! Owner: helper3. What the jobs say about the operands. -/
namespace Prog.Views
open Finset Matrix Alg Mpo Cert
noncomputable section
variable (V : Views) (i j x : ℕ)

#pace
theorem wt_pos (s a) : 0 < V.wt i s a := two16_pos _

#pace
theorem seen_eq {F G} (h : F ≠ 3 ∨ G ≠ 3) : V.seen F x G = V.opd x := by rw [seen, innerMat, if_neg (by omega)]; /-> ⊢ V.vertex (x % 4) • trf (kprod fun x_1 => of fun a b => spinMat (x / 4 % 4) ↑a ↑b) (turn (x / 16 % 2) (V.ten (x / 32))) = V.opd x -/ rfl

#pace
theorem opd_operand {t f i b} (hf : f < 2) (hi : i < 4) (hb : b < 4) : V.opd (operand t f i b) = V.vertex b • trf (spins V.H i) (turn f (V.ten t)) := by
  rw [opd, operand]
  --> ⊢ V.vertex ((32 * t + 16 * f + 4 * i + b) % 4) • trf (spins V.H ((32 * t + 16 * f + 4 * i + b) / 4 % 4)) (turn ((32 * t + 16 * f + 4 * i + b) / 16 % 2) (V.ten ((32 * t + 16 * f + 4 * i + b) / 32))) = …
  congr <;> omega

end

namespace Ok
variable {V : Views} {a b c i j t m X Y Z F G : ℕ} (h : V.Ok V.H V.n V.tensor V.weight)
include h

#pace
theorem tensor_valid (ht : t < V.tensors) : Valid V.H V.n (V.tensor t) := .of_ok (Nat.div_add_mod t 7 ▸ h.valid _ (by omega) _ (by omega))
#pace
theorem view_valid (i t) : Valid V.H V.n (V.view i t).X := by
  have := (h.fields (i % _) (Nat.mod_lt _ (by have := h.some; omega))).1
  --> this : V.field (i % (8 * V.slots)) 0 / 32 < V.tensors
  rw [h.field_eq, Nat.mod_mod, ← h.field_eq] at this
  --> this : V.field i 0 / 32 < V.tensors
  exact h.view_eq i t ▸ h.tensor_valid this
#pace
theorem view_fast (e : V.fast i t = 1) : Fast V.F V.H V.n (V.view i t) (V.G.quick i) := ⟨h.F, h.view_valid .., (h.fast_eq ..).symm.trans e⟩

#pace
theorem tp_ten (e : V.symmetric t = 1) : tp (V.ten t) = V.ten t := by
  rw [h.symmetric_eq] at e
  --> e : (if t < V.tensors then twinOk V.H (V.tensor t) else 0) = 1
  split at e
  --> h✝ : t < V.tensors;  e : twinOk V.H (V.tensor t) = 1
  exacts [funext ((h.tensor_valid ‹_›).symm e), nomatch e]

#pace
theorem ten_zero : V.ten 0 0 = 1 := by ext; /-> i✝ j✝ : V.Label  ⊢ V.ten 0 0 i✝ j✝ = 1 i✝ j✝ -/ simp [ten, (h.tensor_valid (by have := h.sizes; omega)).unit (h.units 0 two_pos), one_apply, funext_iff]

#pace
theorem ten_one (s a b) : V.ten 1 s a b = if a = b ∧ b = h.vac ∧ s = 0 then 1 else 0 :=
  ((h.tensor_valid h.sizes.2.2.2.2).unit (h.units 1 one_lt_two) ..).trans (if_congr (by simp only [funext_iff, vac, ← forall_and]; exact forall_congr' fun _ => by simp only [Fin.ext_iff]; dsimp; omega) rfl rfl)

#pace
theorem seam_iff (k) : min k (2 * V.H - k) = V.H ↔ k = V.H := by have := h.sizes.1; /-> this : 0 < V.H -/ omega

#pace
theorem vertex_const (hm : m < 4) (e : m % 3 = 0) : V.vertex m = fun _ => (-1) ^ m := by
  obtain rfl | rfl : m = 0 ∨ m = 3 := by omega
  --> ⊢ V.vertex 0 = fun x => (-1) ^ 0
  all_goals ext; simp only [vertex, legBond, h.Bond_eq, h.seam_iff]; norm_num [two_mul]

#pace
theorem vertex_zero : V.vertex 0 = 1 := (h.vertex_const four_pos rfl).trans (by rw [pow_zero]; /-> ⊢ (fun x => 1) = 1 -/ rfl)

#pace
theorem vertex_sq (hm : m = 1 ∨ m = 2) : V.vertex m ^ 2 = ((slabModel (m = 2) V.H).scale (Real.exp (V.logLam m))).w := by
  funext σ
  --> σ : Col V.H
  --> ⊢ (V.vertex m ^ 2) σ = ((slabModel (decide (m = 2)) V.H).scale (Real.exp (V.logLam m))).w σ
  have e (k) : pad 0 σ k = colExt σ k := by cases k <;> simp [pad, colExt, apply_dite Fin.val]
  have e2 : V.logLam m = ∑ k ∈ range (2 * V.H + 1), if min k (2 * V.H - k) = 0 then V.logLam m / 2 else 0 := by
    rw [sum_eq_add_of_mem 0 (2 * V.H) (by simp) (by simp) (by have := h.sizes.1; omega) fun k hk _ => if_neg (by rw [mem_range] at hk; /-> k : ℕ;  hk : k < 2 * V.H + 1;  x✝ : k ≠ 0 ∧ k ≠ 2 * V.H  ⊢ ¬min k (2 * V.H - k) = 0 -/ omega)]
    --> ⊢ V.logLam m = (if min 0 (2 * V.H - 0) = 0 then V.logLam m / 2 else 0) + if min (2 * V.H) (2 * V.H - 2 * V.H) = 0 then V.logLam m / 2 else 0
    simp
  rw [e2]
  --> ⊢ (V.vertex m ^ 2) σ = (… (Real.exp (∑ k ∈ range (2 * V.H + 1), if min k (2 * V.H - k) = 0 then V.logLam m / 2 else 0))).w σ
  simp only [Pi.pow_apply, vertex, legBond, Model.scale, slabModel, Real.exp_sum, ← prod_div_distrib, ← prod_pow, h.Bond_eq, e,
    if_neg (show m ≠ 0 by omega), if_neg (show m ≠ 3 by omega), show ∀ a b : Fin 2, (b + a : ℕ) % 2 = if a = b then 0 else 1 by decide, decide_eq_true_eq, h.seam_iff]
  --> ⊢ ∏ x ∈ range (2 * V.H + 1), Real.exp ((↑(if colExt σ x = colExt σ (x + 1) then 0 else 1) * if m = 2 ∧ x = V.H then 0.6 else -0.6) - if min x (2 * V.H - x) = 0 then V.logLam m / 4 else 0) ^ 2 = ∏ x ∈ range (2 * V.H + 1), (if colExt σ x = colExt σ (x + 1) then 1 else if m = 2 ∧ x = V.H then (Real.exp (-(6 / 5)))⁻¹ else Real.exp (-(6 / 5))) / Real.exp (if min x (2 * V.H - x) = 0 then V.logLam m / 2 else 0)
  refine prod_congr rfl fun k _ => ?_
  --> k : ℕ;  x✝ : k ∈ range (2 * V.H + 1)
  --> ⊢ Real.exp ((↑(if colExt σ k = colExt σ (k + 1) then 0 else 1) * if m = 2 ∧ k = V.H then 0.6 else -0.6) - if min k (2 * V.H - k) = 0 then V.logLam m / 4 else 0) ^ 2 = (if colExt σ k = colExt σ (k + 1) then 1 else if m = 2 ∧ k = V.H then (Real.exp (-(6 / 5)))⁻¹ else Real.exp (-(6 / 5))) / Real.exp (if min k (2 * V.H - k) = 0 then V.logLam m / 2 else 0)
  rw [← Real.exp_neg, ← Real.exp_zero, ← apply_ite, ← apply_ite, ← Real.exp_sub, ← Real.exp_nat_mul, Real.exp_eq_exp]
  --> ⊢ ↑2 * … = (if colExt σ k = colExt σ (k + 1) then 0 else if m = 2 ∧ k = V.H then - -(6 / 5) else -(6 / 5)) - if min k (2 * V.H - k) = 0 then V.logLam m / 2 else 0
  split_ifs <;> ring

#pace
theorem opd_unit (hm : m < 4) (e : m % 3 = 0) : V.opd (operand 0 0 2 m) = (-1 : ℝ) ^ m • 1 := by
  rw [opd_operand V two_pos (by omega) hm, h.vertex_const hm e, spins_two, trf_drop, turn, if_pos rfl, h.ten_zero]
  --> ⊢ (fun x => (-1) ^ m) • const 1 = (-1) ^ m • 1
  rfl

#pace
theorem den_view (ht : t < 2) : ((virt V.H (V.view i t)).den (2 * V.n) (2 * V.H)).submatrix join join = if t = 0 then V.mat i else (V.mat i)ᵀ := by
  have ok := (h.fields (i % _) (Nat.mod_lt _ (by have := h.some; omega))).2
  --> ok : V.field (i % (8 * V.slots)) 1 = 1 ∨ V.field (i % (8 * V.slots)) 2 = 1 ∨ (V.field (i % (8 * V.slots)) 1 = 0 ∨ V.field (i % (8 * V.slots)) 0 % 16 < 8) ∧ V.field (i % (8 * V.slots)) 0 % 4 % 3 = 0
  simp only [show V.field (i % (8 * V.slots)) = V.field i by ext; simp only [h.field_eq, Nat.mod_mod]] at ok
  --> ok : V.field i 1 = 1 ∨ V.field i 2 = 1 ∨ (V.field i 1 = 0 ∨ V.field i 0 % 16 < 8) ∧ V.field i 0 % 4 % 3 = 0
  have e1 (l) : V.bond i l = V.Bond _ := funext₂ (h.bond_eq i l)
  --> e1 : ∀ (l : ℕ), V.bond i l = V.Bond (V.field i 0 % 4 * ((if V.field i 1 = 1 then l + 1 else l) % 2))
  have e2 (l) : V.legWeight i l = fun k => V.weight _ _ := funext₃ (h.legWeight_eq i l)
  --> e2 : ∀ (l : ℕ), V.legWeight i l = fun k => V.weight (V.field i (3 + l % 2)) (min (V.H - k) V.R)
  have key (α β) (X : V.Family) (p q) : block α (spins V.H (V.field i 1)) (V.vertex (V.field i 0 % 4) • X) (spins V.H (V.field i 2)) β p q =
      legBond (V.bond i 0) p.1 * legBond (V.bond i 1) q.1 * block α (spins V.H (V.field i 1)) X (spins V.H (V.field i 2)) β p q := by
    simp only [e1, ← vertex.eq_1]
    --> ⊢ … = V.vertex (V.field i 0 % 4 * ((if V.field i 1 = 1 then 0 + 1 else 0) % 2)) p.1 * V.vertex (V.field i 0 % 4 * ((if V.field i 1 = 1 then 1 + 1 else 1) % 2)) q.1 * …
    by_cases e : V.field i 1 = 1
    --> e : V.field i 1 = 1
    · simp [e, spins_one, block_left, h.vertex_zero, mul_left_comm]
    --> e : ¬V.field i 1 = 1
    obtain e' | ⟨-, e'⟩ := ok.resolve_left e
    --> e' : V.field i 2 = 1
    · simp [e, e', spins_one, block_right, h.vertex_zero, mul_left_comm]
    --> e' : V.field i 0 % 4 % 3 = 0
    · simp [e, h.vertex_zero, h.vertex_const (by omega) e', block, mul_sum, mul_left_comm]
  ext p q
  --> p q : Conf 2 (2 * V.H) × Conf V.n (2 * V.H)
  --> ⊢ … (⇑join) (⇑join) p q = (if t = 0 then V.mat i else (V.mat i)ᵀ) p q
  have := h.view_valid i t
  --> this : Valid V.H V.n (V.view i t).X
  rw [h.view_eq] at this ⊢
  --> this : Valid V.H V.n (let x := V.field i 0; let X := V.tensor (x / 32); let flip := (x / 16 + t) % 2; { X := X, flip := flip, root := fun s q => V.root i t s q, bond := fun leg k differ => V.bond i (leg + t) k differ, weight := fun leg k p q => V.legWeight i (leg + t) k p q }).X
  --> ⊢ ((virt V.H (let x := V.field i 0; let X := V.tensor (x / 32); let flip := (x / 16 + t) % 2; { X := X, flip := flip, root := fun s q => V.root i t s q, bond := fun leg k differ => V.bond i (leg + t) k differ, weight := fun leg k p q => V.legWeight i (leg + t) k p q })).den (2 * V.n) (2 * V.H)).submatrix (⇑join) (⇑join) p q = …
  rw [submatrix_apply, den_join this (Nat.mod_lt _ two_pos) ?_ fun s q => (h.root_eq ..).trans (h.Root_eq ..)] <;> interval_cases t
  --> ht : 0 < 2
  --> this : Valid V.H V.n (let x := V.field i 0; let X := V.tensor (x / 32); let flip := (x / 16 + 0) % 2; { X := X, flip := flip, root := fun s q => V.root i 0 s q, bond := fun leg k differ => V.bond i (leg + 0) k differ, weight := fun leg k p q => V.legWeight i (leg + 0) k p q }).X
  --> ⊢ (long)
  · rw [if_pos rfl, mat, seen, key]
    simp only [e2]
    rfl
  --> ht : 1 < 2
  --> this : Valid V.H V.n (let x := V.field i 0; let X := V.tensor (x / 32); let flip := (x / 16 + 1) % 2; { X := X, flip := flip, root := fun s q => V.root i 1 s q, bond := fun leg k differ => V.bond i (leg + 1) k differ, weight := fun leg k p q => V.legWeight i (leg + 1) k p q }).X
  --> ⊢ (long)
  · rw [if_neg one_ne_zero, transpose_apply, mat, seen, key, block_tp, tp_trf, mul_comm (legBond ..), show ∀ i r c, innerMat i r c = innerMat i c r from fun _ _ _ => if_congr and_left_comm rfl rfl]
    simp only [e1, e2, turn, Nat.succ_mod_two_eq_zero_iff, ← Nat.mod_two_ne_zero, ite_not]
    split_ifs <;> rfl
  --> ht : 0 < 2
  --> this : Valid V.H V.n (let x := V.field i 0; let X := V.tensor (x / 32); let flip := (x / 16 + 0) % 2; { X := X, flip := flip, root := fun s q => V.root i 0 s q, bond := fun leg k differ => V.bond i (leg + 0) k differ, weight := fun leg k p q => V.legWeight i (leg + 0) k p q }).X
  --> ⊢ V.field i (1 + 0) < 2 ∨ V.field i (2 - 0) < 2 ∨ V.field i 0 / 4 % 4 < 2
  all_goals dsimp; rw [← Nat.mod_mul_right_div_self _ 4 4, Nat.div_lt_iff_lt_mul four_pos]; omega

#pace
theorem den_chain (k c) : (V.den j k c).submatrix join join = if V.Mode j k % 2 = 0 then V.mat (V.chain j k c) else (V.mat (V.chain j k c))ᵀ :=
  h.den_view (Nat.mod_lt _ two_pos)

#pace
theorem norm_eq : hs (V.den j 0 0 * V.den j 0 1 + V.den j 0 2 * V.den j 0 3) = V.norm j := by
  have e (M : Matrix (Conf (2 * V.n) (2 * V.H)) (Conf (2 * V.n) (2 * V.H)) ℝ) : hs M = hs (M.submatrix join join) :=
    congrArg Real.sqrt ((join.prodCongr join).sum_comp _).symm
  rw [e, submatrix_add]
  --> ⊢ hs (((V.den j 0 0 * V.den j 0 1).submatrix + (V.den j 0 2 * V.den j 0 3).submatrix) ⇑join ⇑join) = V.norm j
  simp only [Pi.add_apply, ← submatrix_mul_equiv _ _ _ join, h.den_chain, h.chain_eq, zero_ne_one, if_false]
  split
  --> h✝ : V.Mode j 0 % 2 = 0
  --> ⊢ hs (V.mat (8 * j + 0) * V.mat (8 * j + 1) + V.mat (8 * j + 2) * V.mat (8 * j + 3)) = V.norm j
  · rfl
  --> h✝ : ¬V.Mode j 0 % 2 = 0
  --> ⊢ hs ((V.mat (8 * j + (3 - 0)))ᵀ * (V.mat (8 * j + (3 - 1)))ᵀ + (V.mat (8 * j + (3 - 2)))ᵀ * (V.mat (8 * j + (3 - 3)))ᵀ) = V.norm j
  · simp only [← transpose_mul, ← transpose_add, hs_transpose]
    --> ⊢ hs (V.mat (8 * j + (3 - 1)) * V.mat (8 * j + (3 - 0)) + V.mat (8 * j + (3 - 3)) * V.mat (8 * j + (3 - 2))) = V.norm j
    exact congrArg hs (add_comm ..)

#pace
theorem trace_eq : (V.den j 1 0 * V.den j 1 1 * V.den j 1 2).trace = V.trace j := by
  have e (M : Matrix _ (Conf (2 * V.n) (2 * V.H)) ℝ) : M.trace = (M.submatrix join join).trace := (join.sum_comp _).symm
  rw [e]
  --> ⊢ ((V.den j 1 0 * V.den j 1 1 * V.den j 1 2).submatrix ⇑join ⇑join).trace = V.trace j
  simp only [← submatrix_mul_equiv _ _ _ join, h.den_chain, h.chain_eq, if_true, add_assoc, ← Nat.mod_add_mod (V.Mode j 1), trace]
  have e {ι : Type} [Fintype ι] (A B C : Matrix ι ι ℝ) : (Aᵀ * Bᵀ * Cᵀ).trace = (C * B * A).trace := by
    simp only [← transpose_mul, trace_transpose, mul_assoc]
  have := Nat.mod_lt (V.Mode j 1) three_pos
  --> this : V.Mode j 1 % 3 < 3  ⊢ (long)
  have := Nat.mod_lt (V.Mode j 1) two_pos
  --> this : V.Mode j 1 % 2 < 2  ⊢ (long)
  generalize V.mat = M
  --> M : ℕ → Matrix (Col V.H × V.Label) (Col V.H × V.Label) ℝ  ⊢ (long)
  interval_cases V.Mode j 1 % 2 <;> simp only [one_ne_zero, if_true, if_false, e] <;> interval_cases V.Mode j 1 % 3 <;>
    simp only [Nat.reduceMul, Nat.reduceAdd, Nat.reduceMod] <;> repeat rw [trace_mul_cycle]

#pace
theorem rows {S : Schur} (hS : S.Ok V.F V.H (V.view (8 * j + 7) 0) V.G (8 * j + 7) (V.Mode j 2)) (e : V.fast (8 * j + 7) 0 = 1) : V.Rows j S.bound := by
  have key := hS.sound (D := 2 * V.n) (h.view_fast e)
  --> key : V.Mode j 2 = 1 ∨ V.Mode j 2 = 2 → ∀ (p : Fin (2 * V.H) → Fin (V.Mode j 2) → Fin (2 * V.n)), (∀ (i : Fin (2 * V.H)), ∃ g, ∀ (r : Fin (V.Mode j 2)), ↑(p i r) = V.Mode j 2 * g + ↑r) → (nrm fun r => ∑ q, |(virt V.H (V.view (8 * j + 7) 0)).den (2 * V.n) (2 * V.H) (fun i => p i (r i)) q|) ≤ S.bound
  rw [Rows, ← (h.den_view two_pos).trans (if_pos rfl)]
  refine ⟨?_, fun e3 => opLe_equiv ((e3 ▸ hS).op (h.view_fast e) (by have := h.sizes; omega)) _⟩
  --> ⊢ (V.Mode j 2 = 1 → ∀ (p : Col V.H × V.Label), ∑ q, |((virt V.H (V.view (8 * j + 7) 0)).den (2 * V.n) (2 * V.H)).submatrix (⇑join) (⇑join) p q| ≤ S.bound) ∧ (V.Mode j 2 = 2 → ∀ (a : V.Label), (nrm fun s => ∑ q, |((virt V.H (V.view (8 * j + 7) 0)).den (2 * V.n) (2 * V.H)).submatrix ⇑join ⇑join (s, a) q|) ≤ S.bound)
  simp only [← join.sum_comp] at key
  --> key : V.Mode j 2 = 1 ∨ V.Mode j 2 = 2 → ∀ (p : …), … → (nrm fun r => ∑ i, |… (2 * V.n) (2 * V.H) (fun i => p i (r i)) (join i)|) ≤ S.bound
  generalize Mpo.den _ _ _ = M at key ⊢
  --> M : Matrix (Conf (2 * V.n) (2 * V.H)) (Conf (2 * V.n) (2 * V.H)) ℝ
  --> key : V.Mode j 2 = 1 ∨ V.Mode j 2 = 2 → ∀ (p : …), … → (nrm fun r => ∑ i, |M (fun i => p i (r i)) (join i)|) ≤ S.bound
  --> ⊢ (V.Mode j 2 = 1 → ∀ (p : Col V.H × V.Label), ∑ q, |M.submatrix (⇑join) (⇑join) p q| ≤ S.bound) ∧ (V.Mode j 2 = 2 → ∀ (a : V.Label), (nrm fun s => ∑ q, |M.submatrix ⇑join ⇑join (s, a) q|) ≤ S.bound)
  refine ⟨fun e p => ?_, fun e a => ?_⟩ <;> rw [e] at key
  --> key : 1 = 1 ∨ 1 = 2 → ∀ (p : Fin (2 * V.H) → Fin 1 → Fin (2 * V.n)), (∀ (i : Fin (2 * V.H)), ∃ g, ∀ (r : Fin 1), ↑(p i r) = 1 * g + ↑r) → …
  --> e : V.Mode j 2 = 1;  p : Col V.H × V.Label  ⊢ ∑ q, |M.submatrix (⇑join) (⇑join) p q| ≤ S.bound
  · exact (key (.inl rfl) (fun i _ => join p i) (by simp)).trans' (Real.le_sqrt_of_sq_le (by rw [dotProduct, Fintype.sum_unique (ι := Conf 1 _), sq]; /-> ⊢ (∑ q, |M.submatrix (⇑join) (⇑join) p q|) * … ≤ (∑ i, |M (fun i => join p i) (join i)|) * ∑ i, |M (fun i => join p i) (join i)| -/ rfl))
  --> key : 2 = 1 ∨ 2 = 2 → ∀ (p : Fin (2 * V.H) → Fin 2 → Fin (2 * V.n)), (∀ (i : Fin (2 * V.H)), ∃ g, ∀ (r : Fin 2), ↑(p i r) = 2 * g + ↑r) → …
  --> e : V.Mode j 2 = 2;  a : V.Label  ⊢ (nrm fun s => ∑ q, |M.submatrix ⇑join ⇑join (s, a) q|) ≤ S.bound
  · exact key (.inr rfl) (fun i r => join (fun _ => r, a) i) fun i => ⟨a i, fun _ => rfl⟩

#pace
theorem tag_lt (p : Conf (2 * V.n) (2 * V.H)) (k) : pad 0 p k < 2 * V.n := pad_lt (by have := h.sizes; omega) (fun i => (p i).2) k

#pace
theorem wt_cancel (e : V.cancel a b c = 1) (s x) : V.wt a s x * V.wt b s x * (V.wt c s x * V.wt c s x) = 1 := by
  simp only [h.cancel_eq, ite_one, ← Nat.cast_inj (R := ℝ) (n := 16384), Nat.cast_add, Nat.cast_mul, Nat.cast_ofNat] at e
  --> e : ∀ p < 2 * V.n, ∀ k < V.R + 1, ∀ q < 2 * V.n, ↑(V.weight a k p q) + ↑(V.weight b k p q) + 2 * ↑(V.weight c k p q) = 16384
  simp only [wt, ← two16_add, legLog, ← sum_add_distrib]
  refine (congrArg _ (sum_eq_zero fun k _ => ?_)).trans two16_zero
  --> k : ℕ;  x✝ : k ∈ range (2 * V.H + 1)  ⊢ (long)
  have h1 := h.tag_lt (join (s, x)) k
  --> h1 : pad 0 (join (s, x)) k < 2 * V.n  ⊢ (long)
  have h2 := h.tag_lt (join (s, x)) (k + 1)
  --> h2 : pad 0 (join (s, x)) (k + 1) < 2 * V.n  ⊢ (long)
  obtain ⟨p, q, h3, h4⟩ := mirrored_cases V.H k (pad 0 (join (s, x)) (k + 1)) (pad 0 (join (s, x)) k)
  --> p q : ℕ
  --> h3 : p = pad 0 (join (s, x)) (k + 1) ∧ q = pad 0 (join (s, x)) k ∨ p = pad 0 (join (s, x)) k ∧ q = pad 0 (join (s, x)) (k + 1)
  --> h4 : ∀ (w : ℕ → ℕ → ℕ → ℕ), mirrored V.H w k (pad 0 (join (s, x)) (k + 1)) (pad 0 (join (s, x)) k) = w (min k (2 * V.H - k)) p q ∧ mirrored V.H w k (2 * (pad 0 (join (s, x)) (k + 1) / 2)) (2 * (pad 0 (join (s, x)) k / 2)) = w (min k (2 * V.H - k)) (2 * (p / 2)) (2 * (q / 2))
  --> ⊢ (long)
  simp only [h4]
  --> ⊢ ↑(V.weight a (min (V.H - min k (2 * V.H - k)) V.R) p q) - 4096 + (↑(V.weight b (min (V.H - min k (2 * V.H - k)) V.R) p q) - 4096) + (↑(V.weight c (min (V.H - min k (2 * V.H - k)) V.R) p q) - 4096 + (↑(V.weight c (min (V.H - min k (2 * V.H - k)) V.R) p q) - 4096)) = 0
  linear_combination e p (by omega) (min (V.H - min k (2 * V.H - k)) V.R) (by omega) q (by omega)

#pace
theorem wt_zero : V.wt 0 = 1 := funext₂ fun s x =>
  (pow_eq_one_iff_of_nonneg (V.wt_pos ..).le four_ne_zero).1 (by linear_combination h.wt_cancel h.one s x)

#pace
theorem wt_inv (e : V.cancel a b 0 = 1) : V.wt a * V.wt b = 1 := funext₂ fun s x => by simpa [h.wt_zero] using h.wt_cancel e s x
#pace
theorem wt_joined (e : V.joined i j = 1) : V.wt (V.field i 4) * V.wt (V.field j 3) = 1 := h.wt_inv (h.joined_eq i j ▸ e)

#pace
theorem wt_covers (e : V.covers m a b c = 1) (hm : 0 < m) (s) {x : V.Label} (hx : ∀ i, x i < m)
    (ht : t ≤ ∑ k ∈ range (2 * V.H + 1), (min 1 (pad 0 x (k + 1)) + min 1 (pad 0 x k)) % 2) : two16 (c * t) ≤ V.wt a s x * V.wt b 0 x := by
  rw [h.covers_eq, ite_one] at e
  --> e : ∀ p < 2 * m, ∀ k < V.R + 1, ∀ q < 2 * m, 8192 + c * ((min 1 (p / 2) + min 1 (q / 2)) % 2) ≤ V.weight a k p q + V.weight b k (2 * (p / 2)) (2 * (q / 2))
  refine (two16_le ((mul_le_mul_of_nonneg_left (Nat.cast_le.2 ht) c.cast_nonneg).trans ?_)).trans_eq (two16_add ..)
  --> ⊢ ↑c * ↑(∑ k ∈ range (2 * V.H + 1), (min 1 (pad 0 x (k + 1)) + min 1 (pad 0 x k)) % 2) ≤ legLog (fun k => V.weight a (min (V.H - k) V.R)) s x + legLog (fun k => V.weight b (min (V.H - k) V.R)) 0 x
  have e1 (k) : pad 0 x k = pad 0 (join (s, x)) k / 2 := by have := pad_lt two_pos (fun i => (s i).2) k; simp only [pad_join]; /-> this : pad 0 s k < 2  ⊢ pad 0 x k = (2 * pad 0 x k + pad 0 s k) / 2 -/ omega
  simp only [legLog, ← sum_add_distrib, Nat.cast_sum, mul_sum, pad_join (0, x), pad_zero, add_zero, e1]
  --> ⊢ ∑ i ∈ range (2 * V.H + 1), ↑c * ↑((min 1 (pad 0 (join (s, x)) (i + 1) / 2) + min 1 (pad 0 (join (s, x)) i / 2)) % 2) ≤ ∑ x_1 ∈ range (2 * V.H + 1), (↑(mirrored V.H … x_1 (pad 0 (join (s, x)) (x_1 + 1)) (pad 0 (join (s, x)) x_1)) - 4096 + (↑(mirrored V.H … x_1 (2 * (pad 0 (join (s, x)) (x_1 + 1) / 2)) (2 * (pad 0 (join (s, x)) x_1 / 2))) - 4096))
  refine sum_le_sum fun k _ => ?_
  --> k : ℕ;  x✝ : k ∈ range (2 * V.H + 1)
  --> ⊢ ↑c * ↑((min 1 (pad 0 (join (s, x)) (k + 1) / 2) + min 1 (pad 0 (join (s, x)) k / 2)) % 2) ≤ ↑(mirrored V.H … k (pad 0 (join (s, x)) (k + 1)) (pad 0 (join (s, x)) k)) - 4096 + (↑(mirrored V.H … k (2 * (pad 0 (join (s, x)) (k + 1) / 2)) (2 * (pad 0 (join (s, x)) k / 2))) - 4096)
  have h1 := e1 _ ▸ pad_lt hm hx k
  --> h1 : pad 0 (join (s, x)) k / 2 < m
  have h2 := e1 _ ▸ pad_lt hm hx (k + 1)
  --> h2 : pad 0 (join (s, x)) (k + 1) / 2 < m
  generalize pad 0 (join (s, x)) (k + 1) = y, pad 0 (join (s, x)) k = z at h1 h2
  --> y z : ℕ;  h1 : z / 2 < m;  h2 : y / 2 < m
  --> ⊢ ↑c * ↑((min 1 (y / 2) + min 1 (z / 2)) % 2) ≤ ↑(mirrored V.H … k y z) - 4096 + (↑(mirrored V.H … k (2 * (y / 2)) (2 * (z / 2))) - 4096)
  obtain ⟨p, q, h3, h4⟩ := mirrored_cases V.H k y z
  --> p q : ℕ;  h3 : p = y ∧ q = z ∨ p = z ∧ q = y
  --> h4 : ∀ (w : ℕ → ℕ → ℕ → ℕ), mirrored V.H w k y z = w (min k (2 * V.H - k)) p q ∧ mirrored V.H w k (2 * (y / 2)) (2 * (z / 2)) = w (min k (2 * V.H - k)) (2 * (p / 2)) (2 * (q / 2))
  replace e := Nat.mono_cast (α := ℝ) (e p (by omega) (min (V.H - min k (2 * V.H - k)) V.R) (by omega) q (by omega))
  --> e : ↑(8192 + …) ≤ ↑(V.weight a (min (V.H - min k (2 * V.H - k)) V.R) p q + V.weight b (min (V.H - min k (2 * V.H - k)) V.R) (2 * (p / 2)) (2 * (q / 2)))
  push_cast at e
  --> e : 8192 + ↑c * ↑… ≤ ↑(V.weight a … p q) + ↑(V.weight b … (2 * (p / 2)) (2 * (q / 2)))
  simp only [h4, show min 1 (y / 2) + min 1 (z / 2) = min 1 (p / 2) + min 1 (q / 2) by obtain ⟨rfl, rfl⟩ | ⟨rfl, rfl⟩ := h3 <;> ring]
  --> ⊢ ↑c * ↑((min 1 (p / 2) + min 1 (q / 2)) % 2) ≤ ↑(V.weight a (min (V.H - min k (2 * V.H - k)) V.R) p q) - 4096 + (↑(V.weight b (min (V.H - min k (2 * V.H - k)) V.R) (2 * (p / 2)) (2 * (q / 2))) - 4096)
  linarith only [e]

#pace
theorem pair (e : V.isPair i a F X Y G b = 1) : V.mat i * V.mat (i + 1) = block (V.wt a) (spins V.H F) (V.opd X * V.opd Y) (spins V.H G) (V.wt b) := by
  rw [h.isPair_eq, ite_one] at e
  --> e : V.field i 3 = a ∧ V.field i 1 = F ∧ V.field i 0 = X ∧ V.field (i + 1) 0 = Y ∧ V.field (i + 1) 2 = G ∧ V.field (i + 1) 4 = b ∧ V.joined i (i + 1) = 1 ∧ (V.field i 2 = 1 ∧ V.field (i + 1) 1 = 1 ∨ V.field i 2 = 2 ∧ V.field (i + 1) 1 = 0 ∧ G = 2 ∧ Y / 4 % 4 = 2 ∧ Y % 4 % 3 = 0)
  obtain ⟨rfl, rfl, rfl, rfl, rfl, rfl, e0, e | ⟨e1, e2, e3, e4, e5⟩⟩ := e <;> rw [mat, mat, block_gauge (h.wt_joined e0), V.seen_eq _ (by omega), V.seen_eq _ (by omega)]
  --> e0 : V.joined i (i + 1) = 1;  e : V.field i 2 = 1 ∧ V.field (i + 1) 1 = 1
  --> ⊢ block (V.wt (V.field i 3)) (spins V.H (V.field i 1)) (V.opd (V.field i 0)) (spins V.H (V.field i 2)) 1 * block 1 (spins V.H (V.field (i + 1) 1)) (V.opd (V.field (i + 1) 0)) (spins V.H (V.field (i + 1) 2)) (V.wt (V.field (i + 1) 4)) = block (V.wt (V.field i 3)) (spins V.H (V.field i 1)) (V.opd (V.field i 0) * V.opd (V.field (i + 1) 0)) (spins V.H (V.field (i + 1) 2)) (V.wt (V.field (i + 1) 4))
  · rw [e.1, e.2, spins_one, block_mul]
  --> e0 : V.joined i (i + 1) = 1;  e1 : V.field i 2 = 2;  e2 : V.field (i + 1) 1 = 0
  --> e3 : V.field (i + 1) 2 = 2;  e4 : V.field (i + 1) 0 / 4 % 4 = 2;  e5 : V.field (i + 1) 0 % 4 % 3 = 0
  --> ⊢ block (V.wt (V.field i 3)) (spins V.H (V.field i 1)) (V.opd (V.field i 0)) (spins V.H (V.field i 2)) 1 * block 1 (spins V.H (V.field (i + 1) 1)) (V.opd (V.field (i + 1) 0)) (spins V.H (V.field (i + 1) 2)) (V.wt (V.field (i + 1) 4)) = block (V.wt (V.field i 3)) (spins V.H (V.field i 1)) (V.opd (V.field i 0) * V.opd (V.field (i + 1) 0)) (spins V.H (V.field (i + 1) 2)) (V.wt (V.field (i + 1) 4))
  · rw [e1, e2, e3, spins_two, spins_zero, block_const (c := V.opd (V.field (i + 1) 0) 0)]
    --> ⊢ ∀ (σ : Col V.H), V.opd (V.field (i + 1) 0) σ = V.opd (V.field (i + 1) 0) 0
    rw [opd, e4, h.vertex_const (by omega) e5, spins_two, trf_drop]
    --> ⊢ ∀ (σ : Col V.H), ((fun x => (-1) ^ (V.field (i + 1) 0 % 4)) • const (turn (V.field (i + 1) 0 / 16 % 2) (V.ten (V.field (i + 1) 0 / 32)) 0)) σ = ((fun x => (-1) ^ (V.field (i + 1) 0 % 4)) • const (turn (V.field (i + 1) 0 / 16 % 2) (V.ten (V.field (i + 1) 0 / 32)) 0)) 0
    exact fun _ => rfl

end Ok
end Prog.Views

namespace Prog.Env
open Finset Matrix Alg Mpo Cert Views

namespace Ok
variable {E : Env} {μ : Sketch.Mix (3 * E.V.J)} {a b d j X Y Z P F G : ℕ} (h : E.Ok μ)
include h

#pace
theorem sketch (e : E.V.isSketch j a F X Y Z b = 1) :
    μ.Le (size (dg (E.V.wt a) * (trf (spins _ F)ᵀ (E.V.opd X * E.V.opd Y) - E.V.opd Z) * dg (E.V.wt b))) (E.b j) := by
  rw [h.V.isSketch_eq, ite_one] at e
  --> e : j < E.V.J ∧ E.V.isPair (8 * j) a F X Y (E.V.field (8 * j + 1) 2) b = 1 ∧ (E.V.field (8 * j + 1) 2 = 1 ∧ F = 1 ∨ E.V.field (8 * j + 1) 2 = 2 ∧ b = 0) ∧ (E.V.isPair (8 * j + 2) a 1 Z (operand 0 0 2 3) (E.V.field (8 * j + 1) 2) b = 1 ∨ E.V.isPair (8 * j + 2) a 1 (operand 0 0 2 3) Z (E.V.field (8 * j + 1) 2) b = 1)
  obtain ⟨hj, e1, e2, e3⟩ := e
  --> hj : j < E.V.J;  e1 : E.V.isPair (8 * j) a F X Y (E.V.field (8 * j + 1) 2) b = 1
  --> e2 : E.V.field (8 * j + 1) 2 = 1 ∧ F = 1 ∨ E.V.field (8 * j + 1) 2 = 2 ∧ b = 0
  --> e3 : E.V.isPair (8 * j + 2) a 1 Z (operand 0 0 2 3) (E.V.field (8 * j + 1) 2) b = 1 ∨ E.V.isPair (8 * j + 2) a 1 (operand 0 0 2 3) Z (E.V.field (8 * j + 1) 2) b = 1
  refine (h.norms j hj).of_le (size_nonneg _) (le_of_eq ?_)
  --> ⊢ Cert.size … = E.V.norm j
  generalize E.V.field _ _ = G at e1 e2 e3
  --> G : ℕ;  e1 : E.V.isPair (8 * j) a F X Y G b = 1;  e2 : G = 1 ∧ F = 1 ∨ G = 2 ∧ b = 0
  --> e3 : E.V.isPair (8 * j + 2) a 1 Z (operand 0 0 2 3) G b = 1 ∨ E.V.isPair (8 * j + 2) a 1 (operand 0 0 2 3) Z G b = 1
  rw [← hs_block (G := spins _ G) (by obtain ⟨rfl, rfl⟩ | ⟨rfl, rfl⟩ := e2 <;> simp [spins_one, spins_two, h.V.wt_zero]), sub_eq_add_neg,
    ← block_add, Views.norm, h.V.pair e1]
  --> ⊢ hs (block (E.V.wt a) 1 (trf (spins E.V.H F)ᵀ (E.V.opd X * E.V.opd Y)) (spins E.V.H G) (E.V.wt b) + block (E.V.wt a) 1 (-E.V.opd Z) (spins E.V.H G) (E.V.wt b)) = hs (block (E.V.wt a) (spins E.V.H F) (E.V.opd X * E.V.opd Y) (spins E.V.H G) (E.V.wt b) + E.V.mat (8 * j + 2) * E.V.mat (8 * j + 3))
  congr 2
  --> ⊢ block (E.V.wt a) 1 (trf (spins E.V.H F)ᵀ (E.V.opd X * E.V.opd Y)) (spins E.V.H G) (E.V.wt b) = block (E.V.wt a) (spins E.V.H F) (E.V.opd X * E.V.opd Y) (spins E.V.H G) (E.V.wt b)
  · obtain ⟨rfl, rfl⟩ | ⟨rfl, rfl⟩ := e2
    --> e3 : E.V.isPair (8 * j + 2) a 1 Z (operand 0 0 2 3) 1 b = 1 ∨ E.V.isPair (8 * j + 2) a 1 (operand 0 0 2 3) Z 1 b = 1
    --> e1 : E.V.isPair (8 * j) a 1 X Y 1 b = 1
    --> ⊢ block (E.V.wt a) 1 (trf (spins E.V.H 1)ᵀ (E.V.opd X * E.V.opd Y)) (spins E.V.H 1) (E.V.wt b) = block (E.V.wt a) (spins E.V.H 1) (E.V.opd X * E.V.opd Y) (spins E.V.H 1) (E.V.wt b)
    · rw [spins_one, transpose_one, trf_one]
    --> e1 : E.V.isPair (8 * j) a F X Y 2 0 = 1
    --> e3 : E.V.isPair (8 * j + 2) a 1 Z (operand 0 0 2 3) 2 0 = 1 ∨ E.V.isPair (8 * j + 2) a 1 (operand 0 0 2 3) Z 2 0 = 1
    --> ⊢ block (E.V.wt a) 1 … (spins E.V.H 2) (E.V.wt 0) = block (E.V.wt a) (spins E.V.H F) (E.V.opd X * E.V.opd Y) (spins E.V.H 2) (E.V.wt 0)
    · rw [spins_two, ← block_drop]
  --> ⊢ block (E.V.wt a) 1 (-E.V.opd Z) (spins E.V.H G) (E.V.wt b) = E.V.mat (8 * j + 2) * E.V.mat (8 * j + 3)
  · obtain e | e := e3 <;> norm_num [h.V.pair e, h.V.opd_unit, spins_one]

#pace
theorem trace (e : E.V.isTrace j X Y Z = 1) : μ.Le |tr (E.V.opd X * E.V.opd Y * E.V.opd Z) - E.mid j| (E.rad j) := by
  rw [h.V.isTrace_eq, ite_one] at e
  --> e : j < E.V.J ∧ E.V.Mode j 1 ≠ 0 ∧ E.V.isPair (8 * j + 4) (E.V.field (8 * j + 4) 3) 1 X Y (E.V.field (8 * j + 4 + 2) 1) (E.V.field (8 * j + 4 + 1) 4) = 1 ∧ E.V.field (8 * j + 4 + 2) 1 ≠ 0 ∧ E.V.field (8 * j + 4 + 2) 0 = Z ∧ E.V.field (8 * j + 4 + 2) 2 = 1 ∧ E.V.joined (8 * j + 4 + 1) (8 * j + 4 + 2) = 1 ∧ E.V.joined (8 * j + 4 + 2) (8 * j + 4) = 1
  obtain ⟨hj, e0, e1, e2, rfl, e3, e4, e5⟩ := e
  --> hj : j < E.V.J;  e0 : E.V.Mode j 1 ≠ 0
  --> e1 : E.V.isPair (8 * j + 4) (E.V.field (8 * j + 4) 3) 1 X Y (E.V.field (8 * j + 4 + 2) 1) (E.V.field (8 * j + 4 + 1) 4) = 1
  --> e2 : E.V.field (8 * j + 4 + 2) 1 ≠ 0;  e3 : E.V.field (8 * j + 4 + 2) 2 = 1
  --> e4 : E.V.joined (8 * j + 4 + 1) (8 * j + 4 + 2) = 1;  e5 : E.V.joined (8 * j + 4 + 2) (8 * j + 4) = 1
  --> ⊢ μ.Le |tr (E.V.opd X * E.V.opd Y * E.V.opd (E.V.field (8 * j + 4 + 2) 0)) - E.mid j| (E.rad j)
  have := h.traces j hj e0
  --> this : μ.Le |E.V.trace j - E.mid j| (E.rad j)
  rwa [Views.trace, h.V.pair e1, mat, block_gauge (h.V.wt_joined e4), e3, E.V.seen_eq _ (by omega), spins_one, trace_block (h.V.wt_joined e5) (spins_dot e2)] at this

#pace
theorem rows (e : E.V.isRows j d a 1 X G b = 1) : let M := block (E.V.wt a) (spins _ 1) (E.V.opd X) (spins _ G) (E.V.wt b)
    (d = 1 → ∀ p, ∑ q, |M p q| ≤ E.rows j) ∧ (d = 2 → ∀ a, nrm (fun s => ∑ q, |M (s, a) q|) ≤ E.rows j) := by
  rw [h.V.isRows_eq, ite_one] at e
  --> e : j < E.V.slots ∧ E.V.Mode j 2 = d ∧ E.V.field (8 * j + 7) 3 = a ∧ E.V.field (8 * j + 7) 1 = 1 ∧ E.V.field (8 * j + 7) 0 = X ∧ E.V.field (8 * j + 7) 2 = G ∧ E.V.field (8 * j + 7) 4 = b
  obtain ⟨hj, rfl, rfl, e, rfl, rfl, rfl⟩ := e
  --> hj : j < E.V.slots;  e : E.V.field (8 * j + 7) 1 = 1
  --> ⊢ let M := block (E.V.wt (E.V.field (8 * j + 7) 3)) (spins E.V.H 1) (E.V.opd (E.V.field (8 * j + 7) 0)) (spins E.V.H (E.V.field (8 * j + 7) 2)) (E.V.wt (E.V.field (8 * j + 7) 4)); (E.V.Mode j 2 = 1 → …) ∧ (E.V.Mode j 2 = 2 → …)
  have := (h.sums j hj).1
  --> this : (E.V.Mode j 2 = 1 → ∀ (p : Col E.V.H × E.V.Label), ∑ q, |E.V.mat (8 * j + 7) p q| ≤ E.rows j) ∧ (E.V.Mode j 2 = 2 → ∀ (a : E.V.Label), (nrm fun s => ∑ q, |E.V.mat (8 * j + 7) (s, a) q|) ≤ E.rows j)
  rwa [mat, E.V.seen_eq _ (by omega), e] at this

#pace
theorem op (e : E.V.isRows j 3 0 F X G b = 1) : OpLe (block 1 (spins _ F) (E.V.seen F X G) (spins _ G) (E.V.wt b)) (E.rows j) := by
  rw [h.V.isRows_eq, ite_one] at e
  --> e : j < E.V.slots ∧ E.V.Mode j 2 = 3 ∧ E.V.field (8 * j + 7) 3 = 0 ∧ E.V.field (8 * j + 7) 1 = F ∧ E.V.field (8 * j + 7) 0 = X ∧ E.V.field (8 * j + 7) 2 = G ∧ E.V.field (8 * j + 7) 4 = b
  simpa only [mat, e, h.V.wt_zero] using (h.sums j e.1).2 e.2.1

end Ok
end Prog.Env

end

section -- Cert.Rows




/-! Owner: helper2. What the stage `Gaps` proves. -/
namespace Prog
open Finset Matrix Alg Mpo Cert

namespace Views
variable (V : Views) {m t F : ℕ}

#pace
theorem trf_vec (hF : F = 2 ∨ F = 3) : F < 4 ∧ F - 2 < 4 ∧ ∀ t, trf (spins _ F) (V.vec (F - 2) t) = V.vec F t := by
  obtain rfl | rfl := hF <;> simp [vec, spins_zero, spins_one, spins_two, trf_one, trf_drop, trf_keep, only_zero]

variable {V} (h : V.Ok V.H V.n V.tensor V.weight)
include h

#pace
theorem Ok.rules : (∀ t f i, f < 2 → i < 4 → V.opd (operand t f i 0) = turn f (V.vec i t)) ∧ V.opd unit = 1 ∧ dg (V.wt 0) = 1 ∧ spins V.H 1 = 1 ∧
    (∀ t, V.vec 1 t = V.ten t ∧ ∀ f, plain t f = operand t f 1 0) ∧ ∀ X : V.Family, trf 1 X = X ∧ turn 0 X = X ∧ turn 1 X = tp X := by
  refine ⟨fun t f i hf hi => ?_, by simp [unit, h.opd_unit], h.wt_zero ▸ rfl, spins_one, by simp [vec, plain, spins_one, trf_one], fun X => ⟨trf_one X, rfl, rfl⟩⟩
  --> t f i : ℕ;  hf : f < 2;  hi : i < 4  ⊢ V.opd (operand t f i 0) = turn f (V.vec i t)
  rw [V.opd_operand hf hi four_pos, h.vertex_zero, one_smul, turn, turn, vec, tp_trf, apply_ite (trf _)]

#pace
theorem Ok.apriori (m) : Apriori (slabModel (m = 2) V.H) (spins _ 3) (Ising.fe (m = 2) V.H V.H) 0.36 (1 - (0.02849 + 0.00171 * V.H)) :=
  spins_three ▸ slab_apriori _ h.sizes.2.1 (by simp)

#pace
theorem Ok.spun (hm : m = 1 ∨ m = 2) : op (spins _ 3) (V.opd (operand t 0 3 m)) = E1 (V.model m).w (spins _ 3) (V.ten t) := by
  rw [V.opd_operand two_pos (by omega) (by omega), turn, if_pos rfl, ← h.vertex_sq hm]
  --> ⊢ op (spins V.H 3) (V.vertex m • trf (spins V.H 3) (V.ten t)) = E1 (V.vertex m ^ 2) (spins V.H 3) (V.ten t)
  exact funext fun _ => op_smul _

end Views

variable {E : Env} {μ : Sketch.Mix (3 * E.V.J)} {H m a b c d j t up down n bonus : ℕ}

#pace
theorem spinPow_pos {W} (r : Fin W → ℝ) (t) : 0 < spinPow (fun i => two16 (r i)) t := prod_pos fun _ _ => pow_pos (two16_pos _) _

#pace
theorem wt_tilts {V : Views} (hV : V.Ok V.H V.n V.tensor V.weight) (e : V.tilts m a b c up down d n j bonus = 1) (hm : 0 < m) (s) {x : V.Label} (hx : ∀ i, x i < m)
    (ht : t ≤ ∑ k ∈ range (2 * V.H + 1), (min 1 (pad 0 x (k + 1)) + min 1 (pad 0 x k)) % 2)
    (hj : IsGreatest ((fun k => mirrored V.H (fun k => V.weight d (min (V.H - k) V.R)) k (2 * pad 0 x (k + 1)) (2 * pad 0 x k) % n) '' range (2 * V.H + 1)) j) :
    two16 (c * t + bonus) * spinPow (fun _ => two16 (2 * (up - down))) s ≤ V.wt a s x * V.wt b s x := by
  rw [hV.tilts_eq, ite_one] at e
  --> e : ∀ p < 2 * m, ∀ k < V.R + 1, ∀ q < 2 * m, j < (fun k p q => V.weight d k (2 * (p / 2)) (2 * (q / 2)) % n) k p q ∨ (if (fun k p q => V.weight d k (2 * (p / 2)) (2 * (q / 2)) % n) k p q = j then bonus else 0) + 8192 + c * ((min 1 (p / 2) + min 1 (q / 2)) % 2) + up * (p % 2 + q % 2) ≤ V.weight a k p q + V.weight b k p q + down * (p % 2 + q % 2)
  rw [show spinPow _ s = two16 ((up - down) * ∑ k ∈ range (2 * V.H + 1), (pad 0 s (k + 1) + pad 0 s k : ℝ)) by
    rw [sum_add_distrib, sum_range_succ, sum_range_succ', sum_range]
    --> ⊢ … = two16 ((↑up - ↑down) * (∑ i, ↑(pad 0 s (↑i + 1)) + ↑(pad 0 s (2 * V.H + 1)) + (∑ i, ↑(pad 0 s (↑i + 1)) + ↑(pad 0 s 0))))
    simp [spinPow, prod_pow_eq_pow_sum, pad]
    --> ⊢ two16 (2 * (↑up - ↑down)) ^ ∑ i, ↑(s i) = two16 ((↑up - ↑down) * (∑ x, ↑↑(s x) + ∑ x, ↑↑(s x)))
    simp [two16, ← Real.exp_nat_mul]
    --> ⊢ (∑ x, ↑↑(s x)) * (Real.log 2 * (2 * (↑up - ↑down)) / 16) = Real.log 2 * … / 16
    ring, Views.wt, Views.wt, ← two16_add, ← two16_add]
  --> ⊢ two16 (↑c * ↑t + ↑bonus + (↑up - ↑down) * ∑ k ∈ range (2 * V.H + 1), (↑(pad 0 s (k + 1)) + ↑(pad 0 s k))) ≤ two16 (legLog (fun k => V.weight a (min (V.H - k) V.R)) s x + legLog (fun k => V.weight b (min (V.H - k) V.R)) s x)
  refine two16_le ?_
  --> ⊢ ↑c * ↑t + ↑bonus + … ≤ … + …
  obtain ⟨⟨i, hi, rfl⟩, top⟩ := hj
  --> i : ℕ;  hi : i ∈ ↑(range (2 * V.H + 1))
  --> e : ∀ p < 2 * m, ∀ k < V.R + 1, ∀ q < 2 * m, (fun k => mirrored V.H (fun k => V.weight d (min (V.H - k) V.R)) k (2 * pad 0 x (k + 1)) (2 * pad 0 x k) % n) i < … ∨ (if … = (fun k => mirrored V.H (fun k => V.weight d (min (V.H - k) V.R)) k (2 * pad 0 x (k + 1)) (2 * pad 0 x k) % n) i then bonus else 0) + 8192 + … + up * (p % 2 + q % 2) ≤ …
  --> top : (fun k => mirrored V.H (fun k => V.weight d (min (V.H - k) V.R)) k (2 * pad 0 x (k + 1)) (2 * pad 0 x k) % n) i ∈ upperBounds ((fun k => mirrored V.H (fun k => V.weight d (min (V.H - k) V.R)) k (2 * pad 0 x (k + 1)) (2 * pad 0 x k) % n) '' ↑(range (2 * V.H + 1)))
  grw [ht, ← sum_ite_eq_of_mem _ _ (fun _ => bonus) hi]
  --> ⊢ ↑c * ↑(∑ k ∈ range (2 * V.H + 1), (min 1 (pad 0 x (k + 1)) + min 1 (pad 0 x k)) % 2) + ↑(∑ x ∈ range (2 * V.H + 1), if i = x then bonus else 0) + … ≤ …
  simp only [legLog, ← sum_add_distrib, Nat.cast_sum, mul_sum]
  --> ⊢ ∑ x_1 ∈ range (2 * V.H + 1), (↑c * ↑((min 1 (pad 0 x (x_1 + 1)) + min 1 (pad 0 x x_1)) % 2) + ↑(if i = x_1 then bonus else 0) + (↑up - ↑down) * (↑(pad 0 s (x_1 + 1)) + ↑(pad 0 s x_1))) ≤ ∑ x_1 ∈ range (2 * V.H + 1), (↑(mirrored V.H … x_1 (pad 0 (join (s, x)) (x_1 + 1)) (pad 0 (join (s, x)) x_1)) - 4096 + (↑(mirrored V.H … x_1 (pad 0 (join (s, x)) (x_1 + 1)) (pad 0 (join (s, x)) x_1)) - 4096))
  refine sum_le_sum fun k hk => ?_
  --> k : ℕ;  hk : k ∈ range (2 * V.H + 1)
  --> ⊢ ↑c * ↑((min 1 (pad 0 x (k + 1)) + min 1 (pad 0 x k)) % 2) + ↑(if i = k then bonus else 0) + (↑up - ↑down) * (↑(pad 0 s (k + 1)) + ↑(pad 0 s k)) ≤ ↑(mirrored V.H … k (pad 0 (join (s, x)) (k + 1)) (pad 0 (join (s, x)) k)) - 4096 + (↑(mirrored V.H … k (pad 0 (join (s, x)) (k + 1)) (pad 0 (join (s, x)) k)) - 4096)
  replace top := top ⟨k, hk, rfl⟩
  --> top : (fun k => mirrored V.H (fun k => V.weight d (min (V.H - k) V.R)) k (2 * pad 0 x (k + 1)) (2 * pad 0 x k) % n) k ≤ (fun k => mirrored V.H (fun k => V.weight d (min (V.H - k) V.R)) k (2 * pad 0 x (k + 1)) (2 * pad 0 x k) % n) i
  have h (k) : pad 0 x k = pad 0 (join (s, x)) k / 2 ∧ pad 0 s k = pad 0 (join (s, x)) k % 2 ∧ pad 0 (join (s, x)) k < 2 * m := by
    have := pad_lt two_pos (fun i => (s i).2) k; have := pad_lt hm hx k; simp only [pad_join]; /-> this✝ : pad 0 s k < 2;  this : pad 0 x k < m  ⊢ pad 0 x k = (2 * pad 0 x k + pad 0 s k) / 2 ∧ pad 0 s k = (2 * pad 0 x k + pad 0 s k) % 2 ∧ 2 * pad 0 x k + pad 0 s k < 2 * m -/ omega
  obtain ⟨p, q, h3, h4⟩ := mirrored_cases V.H k (pad 0 (join (s, x)) (k + 1)) (pad 0 (join (s, x)) k)
  --> p q : ℕ
  --> h3 : p = pad 0 (join (s, x)) (k + 1) ∧ q = pad 0 (join (s, x)) k ∨ p = pad 0 (join (s, x)) k ∧ q = pad 0 (join (s, x)) (k + 1)
  --> h4 : ∀ (w : ℕ → ℕ → ℕ → ℕ), mirrored V.H w k (pad 0 (join (s, x)) (k + 1)) (pad 0 (join (s, x)) k) = w (min k (2 * V.H - k)) p q ∧ mirrored V.H w k (2 * (pad 0 (join (s, x)) (k + 1) / 2)) (2 * (pad 0 (join (s, x)) k / 2)) = w (min k (2 * V.H - k)) (2 * (p / 2)) (2 * (q / 2))
  replace e (hp hq) := Nat.mono_cast (α := ℝ) (((e p hp (min (V.H - min k (2 * V.H - k)) V.R) (by omega) q hq).resolve_left (by simpa only [h, h4] using top.not_gt)).trans'
    (add_le_add_left (add_le_add_left (add_le_add_left (show (if i = k then bonus else 0) ≤ _ by split <;> simp only [*, if_true, le_rfl, zero_le]) _) _) _))
  --> e : p < 2 * m → q < 2 * m → ↑((if i = k then bonus else 0) + 8192 + … + up * (p % 2 + q % 2)) ≤ ↑(V.weight a (min (V.H - min k (2 * V.H - k)) V.R) p q + V.weight b (min (V.H - min k (2 * V.H - k)) V.R) p q + down * (p % 2 + q % 2))
  push_cast at e
  --> e : p < 2 * m → q < 2 * m → (if i = k then ↑bonus else 0) + 8192 + ↑c * ↑… + ↑up * (↑(p % 2) + ↑(q % 2)) ≤ ↑(V.weight a … p q) + ↑(V.weight b … p q) + ↑down * (↑(p % 2) + ↑(q % 2))
  rw [Nat.cast_ite, Nat.cast_zero]
  --> ⊢ (… + if i = k then ↑bonus else 0) + … ≤ …
  simp only [h4, h]
  --> ⊢ (↑c * ↑((min 1 (pad 0 (join (s, x)) (k + 1) / 2) + min 1 (pad 0 (join (s, x)) k / 2)) % 2) + if i = k then ↑bonus else 0) + (↑up - ↑down) * (↑(pad 0 (join (s, x)) (k + 1) % 2) + ↑(pad 0 (join (s, x)) k % 2)) ≤ ↑(V.weight a (min (V.H - min k (2 * V.H - k)) V.R) p q) - 4096 + (↑(V.weight b (min (V.H - min k (2 * V.H - k)) V.R) p q) - 4096)
  obtain ⟨rfl, rfl⟩ | ⟨rfl, rfl⟩ := h3 <;> [skip; rw [add_comm (min 1 _)]] <;> linear_combination e (h _).2.2 (h _).2.2

#pace
theorem Views.rowSum_nonneg (V : Views) (A h a) : 0 ≤ V.rowSum A h a := fun _ =>
  sum_nonneg fun _ _ => mul_nonneg (abs_nonneg _) (div_pos (V.wt_pos ..) (V.wt_pos ..)).le

#pace
theorem Tilted.Ok.sound {S : Tilted} (h : S.Ok E a b d t up down) (hE : E.Ok μ) (x) (hx : (if x = hE.V.vac then 0 else 1) = t) :
    let y := spinPow (fun _ => two16 (2 * (up - down))) * E.V.rowSum a b x; (d = 1 → ∀ s, y s ≤ S.bound) ∧ (d = 2 → nrm y ≤ S.bound) := by
  intro y
  --> y : Conf 2 (2 * E.V.H) → ℝ
  --> ⊢ (d = 1 → ∀ (s : Conf 2 (2 * E.V.H)), y s ≤ S.bound) ∧ (d = 2 → nrm y ≤ S.bound)
  have pos := E.V.wt_pos
  --> pos : ∀ (i : ℕ) (s : Col E.V.H) (a : E.V.Label), 0 < E.V.wt i s a
  obtain ⟨j, hj, top⟩ : ∃ j < S.count, IsGreatest ((fun k => mirrored E.V.H (fun k => E.V.weight S.c (min (E.V.H - k) E.V.R)) k (2 * pad 0 x (k + 1)) (2 * pad 0 x k) % S.count) '' range (2 * E.V.H + 1)) j :=
    .imp (fun j e => ⟨e.1.elim fun _ e => e.2 ▸ Nat.mod_lt _ h.jobs.1, e⟩) (p := IsGreatest (_ '' _)) ⟨_, coe_image (β := ℕ) ▸ isGreatest_max' (α := ℕ) _ (nonempty_range_add_one.image _)⟩
  obtain ⟨h1, h2, h3⟩ := h.jobs.2 j hj
  --> h1 : E.V.isRows (S.job j) d (S.p j) 1 (plain a 0) 1 b = 1
  --> h2 : E.V.tilts (E.V.n ^ t) (S.p j) b (S.ends j) up down S.c S.count j (S.bonus j) = 1
  --> h3 : S.at j ≤ S.bound
  have key (s) : |(two16 (S.ends j * (2 * t : ℕ) + S.bonus j) • y) s| ≤ ∑ q, |block (E.V.wt (S.p j)) (spins _ 1) (E.V.opd (plain a 0)) (spins _ 1) (E.V.wt b) (s, x) q| := by
    have R0 := E.V.rowSum_nonneg a b x s
    --> R0 : 0 s ≤ E.V.rowSum a b x s
    rw [Fintype.sum_prod_type_right]
    --> ⊢ … ≤ ∑ y, ∑ x_1, |block (E.V.wt (S.p j)) (spins E.V.H 1) (E.V.opd (plain a 0)) (spins E.V.H 1) (E.V.wt b) (s, x) (x_1, y)|
    refine (abs_of_nonneg (mul_nonneg (two16_pos _).le (mul_nonneg (spinPow_pos ..).le R0))).trans_le ((mul_assoc ..).ge.trans
      ((mul_le_mul_of_nonneg_right (wt_tilts hE.V h2 (pow_pos hE.V.sizes.2.2.1 _) s (x := x) ?_ ?_ top) R0).trans
      ((mul_sum ..).trans_le (sum_le_sum fun z _ => (single_le_sum (fun _ _ => abs_nonneg _) (mem_univ s)).trans_eq' ?_))))
    --> ⊢ ∀ (i : Fin (2 * E.V.H)), ↑(x i) < E.V.n ^ t
    · subst hx; /-> h : S.Ok E a b d (if x = ⋯.vac then 0 else 1) up down;  h2 : E.V.tilts (E.V.n ^ if x = ⋯.vac then 0 else 1) (S.p j) b (S.ends j) up down S.c S.count j (S.bonus j) = 1  ⊢ ∀ (i : Fin (2 * E.V.H)), ↑(x i) < E.V.n ^ if x = ⋯.vac then 0 else 1 -/ split_ifs with e <;> simp [e, Views.Ok.vac]
    --> ⊢ 2 * t ≤ ∑ k ∈ range (2 * E.V.H + 1), (min 1 (pad 0 x (k + 1)) + min 1 (pad 0 x k)) % 2
    · subst hx; split_ifs with e
      --> h : S.Ok E a b d (if x = ⋯.vac then 0 else 1) up down
      --> h2 : E.V.tilts (E.V.n ^ if x = ⋯.vac then 0 else 1) (S.p j) b (S.ends j) up down S.c S.count j (S.bonus j) = 1
      --> e : x = ⋯.vac
      --> ⊢ 2 * 0 ≤ ∑ k ∈ range (2 * E.V.H + 1), (min 1 (pad 0 x (k + 1)) + min 1 (pad 0 x k)) % 2
      exacts [Nat.zero_le _, (Function.ne_iff.1 e).elim fun _ e => two_walls (Fin.val_ne_of_ne e)]
    --> z : E.V.Label;  x✝ : z ∈ univ
    --> ⊢ |block (E.V.wt (S.p j)) (spins E.V.H 1) (E.V.opd (plain a 0)) (spins E.V.H 1) (E.V.wt b) (s, x) (s, z)| = E.V.wt (S.p j) s x * E.V.wt b s x * (|E.V.ten a s x z| * (E.V.wt b s z / E.V.wt b s x))
    simp [hE.V.rules, block_left, abs_of_pos (pos ..)]
    --> ⊢ E.V.wt (S.p j) s x * E.V.wt b s z * |E.V.ten a s x z| = …
    field [(pos b s x).ne']
  --> key : ∀ (s : Conf 2 (2 * E.V.H)), |(two16 (↑(S.ends j) * ↑(2 * t) + ↑(S.bonus j)) • y) s| ≤ ∑ q, |block (E.V.wt (S.p j)) (spins E.V.H 1) (E.V.opd (plain a 0)) (spins E.V.H 1) (E.V.wt b) (s, x) q|
  grw [← h3]
  --> ⊢ (d = 1 → ∀ (s : Conf 2 (2 * E.V.H)), y s ≤ S.at j) ∧ (d = 2 → nrm y ≤ S.at j)
  simp only [h.at_eq, le_div_iff₀' (two16_pos _)]
  --> ⊢ (d = 1 → ∀ (s : Conf 2 (2 * E.V.H)), two16 (↑(S.ends j) * ↑(2 * t) + ↑(S.bonus j)) * y s ≤ E.rows (S.job j)) ∧ (d = 2 → two16 (↑(S.ends j) * ↑(2 * t) + ↑(S.bonus j)) * nrm y ≤ E.rows (S.job j))
  refine (hE.rows h1).imp (fun h e s => (le_of_abs_le (key s)).trans (h e _)) fun h e => ?_
  --> h : d = 2 → ∀ (a_2 : E.V.Label), (nrm fun s => ∑ q, |block (E.V.wt (S.p j)) (spins E.V.H 1) (E.V.opd (plain a 0)) (spins E.V.H 1) (E.V.wt b) (s, a_2) q|) ≤ E.rows (S.job j)
  --> e : d = 2  ⊢ two16 (↑(S.ends j) * ↑(2 * t) + ↑(S.bonus j)) * nrm y ≤ E.rows (S.job j)
  rw [← abs_of_pos (two16_pos _), ← nrm_smul]
  --> ⊢ nrm (two16 (↑(S.ends j) * ↑(2 * t) + ↑(S.bonus j)) • y) ≤ E.rows (S.job j)
  exact (nrm_mono fun s => (key s).trans (le_abs_self _)).trans (h e x)

#pace
theorem Ladder.Ok.sound {L : Ladder} {ψ} (h : L.Ok H m ψ) (h0 : ∀ j k a b s t, 0 ≤ ψ j k a b s t) (j) (hj : j < 4) (s : Col H) :
    nrm (fun t : Col H => ∑ σ, (slabModel (m = 2) H).w σ * ∏ i : Fin _, ψ j (2 * H - i) (pad 0 σ i) (σ i) (s i) (t i)) ≤ L.at j (if s = 0 then 0 else 1) := by
  suffices ∀ n k (a : Fin 2) (s : Conf 2 n), k + n = 2 * H → nrm (fun t : Conf 2 n => ∑ σ : Conf 2 n, mark (fun k p q => L.bond (2 * H - k) q p) n k a σ *
      ∏ i : Fin n, ψ j (n - i) (pad a σ i) (σ i) (s i) (t i)) ≤ L.Mu (16 * n + 4 * j + 2 * (if s = 0 then 0 else 1) + a) by
    --> this : ∀ (n k : ℕ) (a : Fin 2) (s : Conf 2 n), k + n = 2 * H → (nrm fun t => ∑ σ, mark (fun k p q => L.bond (2 * H - k) q p) n k (↑a) σ * ∏ i, ψ j (n - ↑i) (pad (↑a) σ ↑i) ↑(σ i) ↑(s i) ↑(t i)) ≤ L.Mu ((16 * n + 4 * j + 2 * if s = 0 then 0 else 1) + ↑a)
    refine ((this _ 0 0 s (zero_add _)).trans_eq' (congrArg _ (funext fun t => sum_congr rfl fun σ _ => ?_))).trans (h.at_eq ..).ge
    --> t σ : Conf 2 (2 * H);  x✝ : σ ∈ univ
    --> ⊢ mark (fun k p q => L.bond (2 * H - k) q p) (2 * H) 0 (↑0) σ * ∏ i, ψ j (2 * H - ↑i) (pad (↑0) σ ↑i) ↑(σ i) ↑(s i) ↑(t i) = …
    have e (k) : pad 0 σ k = colExt σ k := by cases k <;> simp [pad, colExt, apply_dite Fin.val]
    refine congrArg (· * _) ((mark_eq ..).trans (prod_congr rfl fun k hk => ?_))
    --> k : ℕ;  hk : k ∈ range (2 * H + 1)
    --> ⊢ L.bond (2 * H - (0 + k)) (pad (↑0) σ k) (pad (↑0) σ (k + 1)) = if colExt σ k = colExt σ (k + 1) then 1 else if decide (m = 2) = true ∧ k = H then (Real.exp (-(6 / 5)))⁻¹ else Real.exp (-(6 / 5))
    simp [h.bond_eq, e, Fin.val_inj, show 2 * H - k = H ↔ k = H by rw [mem_range] at hk; /-> hk : k < 2 * H + 1 -/ omega]
  intro n k a s e
  --> n k : ℕ;  a : Fin 2;  s : Conf 2 n;  e : k + n = 2 * H
  have key (n f) (a : Fin 2) (hf : f < 2) : let i := 16 * n + 4 * j + 2 * f + a; i / 16 = n ∧ i / 4 % 4 = j ∧ i / 2 % 2 = f ∧ i % 2 = a := by omega
  induction n generalizing k a with
  | zero =>
    --> s : Conf 2 0;  e : k + 0 = 2 * H
    --> ⊢ (nrm fun t => ∑ σ, mark … 0 k (↑a) σ * ∏ i, ψ j (0 - ↑i) (pad (↑a) σ ↑i) ↑(σ i) ↑(s i) ↑(t i)) ≤ L.Mu ((16 * 0 + 4 * j + 2 * if s = 0 then 0 else 1) + ↑a)
    rw [if_pos (Subsingleton.elim ..), fix_step h.Mu_eq]
    simp only [key _ _ _ two_pos]
    simpa [nrm, dotProduct, mark, ← e] using (Real.sqrt_mul_self (by rw [h.bond_eq]; positivity)).le
  | succ n ih =>
  --> ih : ∀ (k : ℕ) (a : Fin 2) (s : Conf 2 n), k + n = 2 * H → (nrm fun t => ∑ σ, mark (fun k p q => L.bond (2 * H - k) q p) n k (↑a) σ * ∏ i, ψ j (n - ↑i) (pad (↑a) σ ↑i) ↑(σ i) ↑(s i) ↑(t i)) ≤ L.Mu ((16 * n + 4 * j + 2 * if s = 0 then 0 else 1) + ↑a)
  --> s : Conf 2 (n + 1);  e : k + (n + 1) = 2 * H
  --> ⊢ (nrm fun t => ∑ σ, mark … (n + 1) k (↑a) σ * ∏ i, ψ j (n + 1 - ↑i) (pad (↑a) σ ↑i) ↑(σ i) ↑(s i) ↑(t i)) ≤ L.Mu ((16 * (n + 1) + 4 * j + 2 * if s = 0 then 0 else 1) + ↑a)
  trans √(∑ t : Fin 2, (∑ b : Fin 2, L.bond (n + 1) a b * ψ j (n + 1) a b (s 0) t * L.Mu (16 * n + 4 * j + 2 * (if Fin.tail s = 0 then 0 else 1) + b)) ^ 2)
  --> ⊢ … ≤ √(∑ t, (∑ b, L.bond (n + 1) ↑a ↑b * ψ j (n + 1) ↑a ↑b ↑(s 0) ↑t * L.Mu ((16 * n + 4 * j + 2 * if Fin.tail s = 0 then 0 else 1) + ↑b)) ^ 2)
  · refine Real.sqrt_le_sqrt ((Alg.sum_cons _).trans_le (sum_le_sum fun t _ => (nrm_sq _).ge.trans (pow_le_pow_left₀ (nrm_nonneg _) ?_ 2)))
    --> t : Fin 2;  x✝ : t ∈ univ  ⊢ (nrm fun s_1 => (fun t => …) (Fin.cons t s_1)) ≤ ∑ b, …
    have p (b : Fin 2) : 0 ≤ L.bond (n + 1) a b * ψ j (n + 1) a b (s 0) t := mul_nonneg (by rw [h.bond_eq]; positivity) (h0 ..)
    refine le_of_eq_of_le (congrArg nrm (funext fun t => ?_)) ((le_sum_of_subadditive nrm (by simp [nrm]) nrm_add_le _ _).trans (sum_le_sum fun b _ =>
      (nrm_smul ..).trans_le (mul_le_mul (abs_of_nonneg (p b)).le (ih (k + 1) b _ (by omega)) (nrm_nonneg _) (p b))))
    --> x✝ : t✝ ∈ univ;  p : ∀ (b : Fin 2), 0 ≤ L.bond (n + 1) ↑a ↑b * ψ j (n + 1) ↑a ↑b ↑(s 0) ↑t✝
    --> t : Fin n → Fin 2
    --> ⊢ … (Fin.cons t✝ t) = (∑ i, (L.bond (n + 1) ↑a ↑i * ψ j (n + 1) ↑a ↑i ↑(s 0) ↑t✝) • fun t => ∑ σ, mark (fun k p q => L.bond (2 * H - k) q p) n (k + 1) (↑i) σ * ∏ i_1, ψ j (n - ↑i_1) (pad (↑i) σ ↑i_1) ↑(σ i_1) ↑(Fin.tail s i_1) ↑(t i_1)) t
    simp only [Alg.sum_cons, Finset.sum_apply, Pi.smul_apply, smul_sum]
    --> ⊢ ∑ a_1, ∑ s_1, mark … (n + 1) k (↑a) (Fin.cons a_1 s_1) * ∏ i, ψ j (n + 1 - ↑i) (pad (↑a) (Fin.cons a_1 s_1) ↑i) ↑(Fin.cons a_1 s_1 i) ↑(s i) ↑(Fin.cons t✝ t i) = ∑ x, ∑ x_1, (L.bond (n + 1) ↑a ↑x * ψ j (n + 1) ↑a ↑x ↑(s 0) ↑t✝) • (mark … n (k + 1) (↑x) x_1 * ∏ i, ψ j (n - ↑i) (pad (↑x) x_1 ↑i) ↑(x_1 i) ↑(Fin.tail s i) ↑(t i))
    refine sum_congr rfl fun _ _ => sum_congr rfl fun _ _ => ?_
    --> x✝² : x✝³ ∈ univ;  x✝ : x✝¹ ∈ univ
    --> ⊢ mark … (n + 1) k (↑a) (Fin.cons x✝³ x✝¹) * ∏ i, ψ j (n + 1 - ↑i) (pad (↑a) (Fin.cons x✝³ x✝¹) ↑i) ↑(Fin.cons x✝³ x✝¹ i) ↑(s i) ↑(Fin.cons t✝ t i) = (L.bond (n + 1) ↑a ↑x✝³ * ψ j (n + 1) ↑a ↑x✝³ ↑(s 0) ↑t✝) • (mark … n (k + 1) (↑x✝³) x✝¹ * ∏ i, ψ j (n - ↑i) (pad (↑x✝³) x✝¹ ↑i) ↑(x✝¹ i) ↑(Fin.tail s i) ↑(t i))
    rw [mark, Fin.prod_univ_succ, mul_mul_mul_comm, Fin.tail_cons]
    --> ⊢ L.bond (2 * H - k) ↑a ↑(Fin.cons x✝³ x✝¹ 0) * ψ j (n + 1 - ↑0) (pad (↑a) (Fin.cons x✝³ x✝¹) ↑0) ↑(Fin.cons x✝³ x✝¹ 0) ↑(s 0) ↑(Fin.cons t✝ t 0) * (mark … n (k + 1) (↑(Fin.cons x✝³ x✝¹ 0)) x✝¹ * ∏ i, ψ j (n + 1 - ↑i.succ) (pad (↑a) (Fin.cons x✝³ x✝¹) ↑i.succ) ↑(Fin.cons x✝³ x✝¹ i.succ) ↑(s i.succ) ↑(Fin.cons t✝ t i.succ)) = …
    have e (b) (σ : Conf 2 n) : pad a (Fin.cons b σ) 0 = a ∧ ∀ i, pad a (Fin.cons b σ) (i + 1) = pad b σ i := ⟨rfl, fun i => by cases i <;> simp [pad, Fin.cons]⟩
    simp [e, show 2 * H - k = n + 1 by omega, Fin.tail]
  --> ⊢ √(∑ t, (∑ b, L.bond (n + 1) ↑a ↑b * ψ j (n + 1) ↑a ↑b ↑(s 0) ↑t * L.Mu ((16 * n + 4 * j + 2 * if Fin.tail s = 0 then 0 else 1) + ↑b)) ^ 2) ≤ …
  rw [fix_step h.Mu_eq (16 * (n + 1) + _ + _ + _)]
  simp only [key _ (if s = 0 then 0 else 1) _ (by split <;> decide), sum_range]
  simp (disch := omega) only [if_pos, show s = 0 ↔ s 0 = 0 ∧ Fin.tail s = 0 by simp [funext_iff, Fin.forall_fin_succ, Fin.tail]]
  obtain e | e : s 0 = 0 ∨ s 0 = 1 := by omega
  all_goals by_cases e' : Fin.tail s = 0 <;> simp [e, e']

#pace
theorem Gaps.Ok.sound {T : Gaps} (h : T.Ok E m) (hE : E.Ok μ) : Spikes (E.V.model m) (spins _ 3) (E.V.ten T.A) hE.V.vac
    (Ising.fe (m = 2) E.V.H E.V.H - E.V.logLam m) 0.36 T.q T.g T.g2 := by
  have l0 := Real.exp_pos (E.V.logLam m)
  --> l0 : 0 < Real.exp (E.V.logLam m)
  have ap := (hE.V.apriori m).scale l0
  --> ap : Apriori ((slabModel (decide (m = 2)) E.V.H).scale (Real.exp (E.V.logLam m))) (spins E.V.H 3) (Ising.fe (decide (m = 2)) E.V.H E.V.H - Real.log (Real.exp (E.V.logLam m))) 0.36 ((1 - (2849e-5 + 171e-5 * ↑E.V.H)) * Real.exp (E.V.logLam m))
  rw [Real.log_exp, ← h.q_eq] at ap
  --> ap : Apriori … (spins E.V.H 3) (… - E.V.logLam m) 0.36 T.q
  have big := (h.big.sound hE _ (if_pos rfl)).2 rfl
  --> big : nrm ((spinPow fun x => two16 (2 * (↑T.up - ↑0))) * E.V.rowSum T.A T.h ⋯.vac) ≤ T.big.bound
  have each := (h.each.sound hE _ (if_pos rfl)).1 rfl
  --> each : ∀ (s : Conf 2 (2 * E.V.H)), ((spinPow fun x => two16 (2 * (↑T.down - ↑0))) * E.V.rowSum T.A T.h ⋯.vac) s ≤ T.each.bound
  have small (x e) := And.intro ((h.small.sound hE x (if_neg e)).2 rfl) ((h.tilt.sound hE x (if_neg e)).2 rfl)
  --> small : ∀ (x : E.V.Label), ¬x = ⋯.vac → nrm ((spinPow fun x => two16 (2 * (↑0 - ↑0))) * E.V.rowSum T.A T.h x) ≤ T.small.bound ∧ nrm ((spinPow fun x => two16 (2 * (↑0 - ↑T.up))) * E.V.rowSum T.A T.h x) ≤ T.tilt.bound
  have O1 : 1 ≤ T.O := h.O_eq ▸ two16_zero.ge.trans (two16_le (by positivity))
  have inv : (spinPow fun _ => T.O : Col E.V.H → ℝ)⁻¹ = spinPow fun _ => T.O⁻¹ := by ext; /-> x✝ : Conf 2 (2 * E.V.H)  ⊢ (spinPow fun x => T.O)⁻¹ x✝ = spinPow (fun x => T.O⁻¹) x✝ -/ simp [spinPow]
  --> inv : (spinPow fun x => T.O)⁻¹ = spinPow fun x => T.O⁻¹
  have one : (spinPow fun _ => 1 : Col E.V.H → ℝ) = 1 := by ext; /-> x✝ : Conf 2 (2 * E.V.H)  ⊢ spinPow (fun x => 1) x✝ = 1 x✝ -/ simp [spinPow]
  --> one : (spinPow fun x => 1) = 1
  simp only [Nat.cast_zero, mul_sub, mul_zero, two16_sub, two16_zero, ← h.O_eq, div_one, one_div, ← inv, one, one_mul] at big small
  --> big : nrm ((spinPow fun x => T.O) * E.V.rowSum T.A T.h ⋯.vac) ≤ T.big.bound
  --> small : ∀ (x : E.V.Label), ¬x = ⋯.vac → nrm (E.V.rowSum T.A T.h x) ≤ T.small.bound ∧ nrm ((spinPow fun x => T.O)⁻¹ * E.V.rowSum T.A T.h x) ≤ T.tilt.bound
  rw [Nat.cast_zero, sub_zero, ← one_div_one_div (two16 _), ← h.r_eq] at each
  --> each : ∀ (s : Conf 2 (2 * E.V.H)), ((spinPow fun x => 1 / T.r) * E.V.rowSum T.A T.h ⋯.vac) s ≤ T.each.bound
  let r : Col E.V.H → ℝ := spinPow fun _ => T.r
  let η (σ o : Col E.V.H) : Col E.V.H → ℝ := spinPow fun i => two16 (T.eta (2 * E.V.H - i) (pad 0 σ i) (o i))
  let Q := spins E.V.H 3
  have r0 (t) : 0 < r t := by simp only [r, h.r_eq, spinPow, two16]; /-> ⊢ 0 < ∏ i, (1 / Real.exp (Real.log 2 * (2 * ↑T.down) / 16)) ^ ↑(t i) -/ positivity
  have η0 (σ o t) : 0 < η σ o t := spinPow_pos ..
  have Q0 (σ t) : 0 ≤ Q σ t := by simp only [Q, spins, kprod, of_apply, spinMat]; /-> ⊢ 0 ≤ ∏ i, if ↑(σ i) = 0 ∨ 3 = 2 then ↑(1 - ↑(t i)) else if 3 = 0 then 0 else if 3 = 1 then ↑↑(t i) else if ↑(t i) = 0 then Real.exp (-(6 / 5)) ^ (3 - 2) else √(1 - (Real.exp (-(6 / 5)) ^ (3 - 2)) ^ 2) -/ positivity
  have b0 := (each 0).trans' (c := 0) (by simpa [spinPow] using E.V.rowSum_nonneg _ _ _ 0)
  --> b0 : 0 ≤ T.each.bound
  have z0 : 0 ≤ T.z := h.z_eq ▸ div_nonneg b0 l0.le
  have φ0 (k a b s t) : 0 ≤ T.phi k a b s t := by simp only [h.phi_eq, h.dual_eq, h.r_eq, spinMat, two16]; positivity
  have L := h.L.sound fun j k a b s t => by have := φ0 k a b s t; have := φ0 k a b 0 s; rw [h.site_eq, h.r_eq, two16]; /-> j k a b s t : ℕ;  this✝ : 0 ≤ T.phi k a b s t;  this : 0 ≤ T.phi k a b 0 s  ⊢ 0 ≤ if j = 3 then ↑(1 - t) * (T.phi k a b 0 s / (1 / Real.exp (Real.log 2 * (2 * ↑T.down) / 16)) ^ s) else (T.O / T.O ^ j) ^ t * T.phi k a b s t -/ positivity
  --> L : ∀ j < 4, ∀ (s : Col E.V.H), (nrm fun t => ∑ σ, (slabModel (decide (m = 2)) E.V.H).w σ * ∏ i, T.site j (2 * E.V.H - ↑i) (pad 0 σ ↑i) ↑(σ i) ↑(s i) ↑(t i)) ≤ T.L.at j (if s = 0 then 0 else 1)
  let Ψ := of fun s o => ∑ σ, T.each.bound * (Q σ ⬝ᵥ r) * (E.V.model m).w σ * Q σ o * (Q σ ⬝ᵥ η σ o * (Q σ s / η σ o s))
  have hΨ (s t) : Ψ s t = T.z * ∑ σ, (slabModel (m = 2) _).w σ * ∏ i : Fin _, T.phi (2 * E.V.H - i) (pad 0 σ i) (σ i) (s i) (t i) := by
    have e (σ r) : ∏ i, T.dual (σ i : Fin 2) (r i) = Q σ ⬝ᵥ spinPow r := by simp only [h.dual_eq, sum_range, Fintype.prod_sum, prod_mul_distrib]; /-> ⊢ ∑ x, (∏ x_1, spinMat 3 ↑(σ x_1) ↑(x x_1)) * ∏ x_1, r x_1 ^ ↑(x x_1) = Q σ ⬝ᵥ spinPow r -/ rfl
    refine (sum_congr rfl fun σ _ => ?_).trans (mul_sum ..).symm
    --> σ : Col E.V.H;  x✝ : σ ∈ univ
    --> ⊢ T.each.bound * Q σ ⬝ᵥ r * (E.V.model m).w σ * Q σ t * (Q σ ⬝ᵥ η σ t * (Q σ s / η σ t s)) = T.z * (… * …)
    simp only [h.phi_eq, h.z_eq, prod_mul_distrib, prod_div_distrib, e, η, r, Q, spinPow, spins, kprod, of_apply, Views.model, Model.scale]
    ring
  --> hΨ : ∀ (s t : Col E.V.H), Ψ s t = T.z * ∑ σ, (slabModel (decide (m = 2)) E.V.H).w σ * ∏ i, T.phi (2 * E.V.H - ↑i) (pad 0 σ ↑i) ↑(σ i) ↑(s i) ↑(t i)
  have Ψ0 (s t) : 0 ≤ Ψ s t := hΨ s t ▸ mul_nonneg z0 (sum_nonneg fun σ _ => mul_nonneg ((hE.V.apriori m).good.w_pos σ).le (prod_nonneg fun _ _ => φ0 ..))
  have norms (j) (hj : j < 3) (s) {x f} (e : spinPow (fun _ => T.O / T.O ^ j) * Ψ s = x) (hf : (if s = 0 then 0 else 1) = f) : nrm x ≤ T.z * T.L.at j f := by
    refine (le_of_eq_of_le (congrArg nrm (funext fun t => ?_)) ((nrm_smul ..).trans_le (mul_le_mul (abs_of_nonneg z0).le (hf ▸ L j (by omega) s) (nrm_nonneg _) z0)))
    --> t : Conf 2 (2 * E.V.H)
    --> ⊢ x t = (T.z • fun t => ∑ σ, (slabModel (decide (m = 2)) E.V.H).w σ * ∏ i, T.site j (2 * E.V.H - ↑i) (pad 0 σ ↑i) ↑(σ i) ↑(s i) ↑(t i)) t
    simp only [← e, Pi.mul_apply, Pi.smul_apply, smul_eq_mul, hΨ, h.site_eq, if_neg hj.ne, prod_mul_distrib, spinPow, mul_sum]
    --> ⊢ ∑ i, (∏ x, (T.O / T.O ^ j) ^ ↑(t x)) * (T.z * (… i * ∏ i_1, T.phi (2 * E.V.H - ↑i_1) (pad 0 i ↑i_1) ↑(i i_1) ↑(s i_1) ↑(t i_1))) = ∑ i, T.z * ((slabModel (decide (m = 2)) E.V.H).w i * ((∏ x, (T.O / T.O ^ j) ^ ↑(t x)) * ∏ x, T.phi (2 * E.V.H - ↑x) (pad 0 i ↑x) ↑(i x) ↑(s x) ↑(t x)))
    exact sum_congr rfl fun _ _ => by ring
  have under {ρ s} (s0 : 0 ≤ s) (h : ∀ t, ρ t / r t ≤ s * T.each.bound) : Under (E.V.model m).w Q Ψ ρ s := fun o z => by
    --> ρ : Col E.V.H → ℝ;  s : ℝ;  s0 : 0 ≤ s;  h : ∀ (t : Col E.V.H), ρ t / r t ≤ s * T.each.bound
    --> o : Col E.V.H;  z : Col E.V.H → ℝ
    --> ⊢ strip1 (E.V.model m).w Q (Q *ᵥ ρ) (fun x => Q x o) z ≤ s * ∑ t, Ψ t o * z t ^ 2
    simp only [Ψ, of_apply, sum_mul, mul_sum]
    --> ⊢ … ≤ ∑ x, ∑ i, s * (T.each.bound * Q i ⬝ᵥ r * (E.V.model m).w i * Q i o * (Q i ⬝ᵥ η i o * (Q i x / η i o x)) * z x ^ 2)
    refine (sum_le_sum fun σ _ => ?_).trans_eq sum_comm
    --> σ : Col E.V.H;  x✝ : σ ∈ univ
    --> ⊢ (Q *ᵥ ρ) σ * (E.V.model m).w σ * (fun x => Q x o) σ * (Q σ ⬝ᵥ z) ^ 2 ≤ ∑ y, s * (T.each.bound * Q σ ⬝ᵥ r * (E.V.model m).w σ * Q σ o * (Q σ ⬝ᵥ η σ o * (Q σ y / η σ o y)) * z y ^ 2)
    have w0 := (ap.good.w_pos σ).le
    --> w0 : 0 ≤ ((slabModel (decide (m = 2)) E.V.H).scale (Real.exp (E.V.logLam m))).w σ
    have h1 := dotProduct_le_dotProduct_of_nonneg_left (v := (s * T.each.bound) • r) (fun t => (div_le_iff₀ (r0 t)).1 (h t)) (Q0 σ)
    --> h1 : Q σ ⬝ᵥ ρ ≤ Q σ ⬝ᵥ (s * T.each.bound) • r
    have h2 : (Q σ ⬝ᵥ z) ^ 2 ≤ Q σ ⬝ᵥ η σ o * ∑ t, Q σ t / η σ o t * z t ^ 2 := by
      apply sum_sq_le_sum_mul_sum_of_sq_le_mul <;> intro t _ <;> have := η0 σ o t <;> have := Q0 σ t
      --> t : Col E.V.H;  a✝ : t ∈ univ;  this✝ : 0 < η σ o t;  this : 0 ≤ Q σ t  ⊢ 0 ≤ Q σ t * η σ o t
      exacts [by positivity, by positivity, le_of_eq (by field)]
    refine (mul_le_mul (mul_le_mul_of_nonneg_right (mul_le_mul_of_nonneg_right h1 w0) (Q0 σ o)) h2 (sq_nonneg _)
      (mul_nonneg (mul_nonneg (dotProduct_nonneg_of_nonneg (Q0 σ) fun t => mul_nonneg (mul_nonneg s0 b0) (r0 t).le) w0) (Q0 σ o))).trans_eq ?_
    --> ⊢ Q σ ⬝ᵥ (s * T.each.bound) • r * ((slabModel (decide (m = 2)) E.V.H).scale (Real.exp (E.V.logLam m))).w σ * Q σ o * (Q σ ⬝ᵥ η σ o * ∑ t, Q σ t / η σ o t * z t ^ 2) = …
    simp only [dotProduct_smul, smul_eq_mul, mul_sum]
    --> ⊢ ∑ i, s * T.each.bound * Q σ ⬝ᵥ r * … * Q σ o * (Q σ ⬝ᵥ η σ o * (Q σ i / η σ o i * z i ^ 2)) = …
    exact sum_congr rfl fun _ _ => by ring
  obtain ⟨g2, s1, s2⟩ := (max_le_iff.1 h.g2_eq.ge).imp_right max_le_iff.1
  --> g2 : 1.0003 * T.g ≤ T.g2;  s1 : T.s * (T.z * T.L.at 0 0 * T.n) ≤ T.g2
  --> s2 : T.s * (T.z * T.L.at 1 1 * T.kappa) ≤ T.g2
  have s0 := h.ok.2.2
  --> s0 : 0 ≤ T.s
  have O0 := (one_pos.trans_le O1).ne'
  --> O0 : T.O ≠ 0
  have n0 := norms 0 three_pos 0 (by rw [pow_zero, div_one]) (if_pos rfl) (x := spinPow (fun _ => T.O) * Ψ 0)
  --> n0 : nrm ((spinPow fun x => T.O) * Ψ 0) ≤ T.z * T.L.at 0 0
  have n1 (s e) := norms 1 (by omega) s (by simp only [pow_one, div_self O0, one, one_mul]) (if_neg e) (x := Ψ s)
  --> n1 : ∀ (s : Col E.V.H), ¬s = 0 → nrm (Ψ s) ≤ T.z * T.L.at 1 1
  have z1 {y} (j hj) : 0 ≤ max y (T.z * T.L.at j 1) := le_max_of_le_right (mul_nonneg z0 ((nrm_nonneg _).trans ((L j hj 1).trans_eq
    (congrArg _ (if_neg fun e => by cases congrFun e ⟨0, Nat.mul_pos two_pos hE.V.sizes.1⟩)))))
  refine ap.spikes (R := E.V.rowSum T.A T.h) Q0 (by simpa [spins_three, kprod_one, Model.scale] using (slab_tri (pm := m = 2) (H := E.V.H) (o := fun _ => 1) (by simp)).row)
    ⟨congrFun (hE.V.tp_ten h.ok.1), fun s => (Symm.dom (congrFun (hE.V.tp_ten h.ok.1)) (E.V.wt_pos T.h s) fun _ _ => le_rfl).2 s⟩
    ⟨?O, E.V.rowSum_nonneg _ _, h.c_eq ▸ le_max_of_le_left big, fun x e => h.kappa_eq ▸ le_max_of_le_left (small x e).1, fun x e => h.n_eq ▸ le_max_of_le_left (small x e).2⟩
    ⟨?O, Ψ0, h.c_eq ▸ le_max_of_le_right n0, fun s e => h.kappa_eq ▸ le_max_of_le_right (n1 s e),
      fun s e => h.n_eq ▸ le_max_of_le_right (norms 2 (by omega) s (by rw [inv, sq, div_mul_cancel_left₀ O0]) (if_neg e))⟩
    (under zero_le_one fun t => ?_) (under s0 fun t => ?_) (and_assoc.1 ⟨max_le_iff.1 h.g_eq.ge, h.ok.2.1⟩) s0 g2
    (s1.trans' (mul_le_mul_of_nonneg_left (mul_le_mul_of_nonneg_right n0 (h.n_eq ▸ z1 _ (by decide))) s0))
    (fun s e => s2.trans' (mul_le_mul_of_nonneg_left (mul_le_mul_of_nonneg_right (n1 s e) (h.kappa_eq ▸ z1 _ (by decide))) s0))
    (c := T.c) (κ := T.kappa) (n := T.n) (Ψ := Ψ)
  --> ⊢ ∀ (t : Col E.V.H), 1 ≤ spinPow (fun x => T.O) t
  case O => exact fun t => one_le_prod fun _ _ => one_le_pow₀ O1
  --> t : Col E.V.H  ⊢ E.V.rowSum T.A T.h ⋯.vac t / r t ≤ 1 * T.each.bound
  · simpa [r, spinPow, div_eq_inv_mul] using each t
  --> t : Col E.V.H
  --> ⊢ Ψ ((slabModel (decide (m = 2)) E.V.H).scale (Real.exp (E.V.logLam m))).g t / r t ≤ T.s * T.each.bound
  have := (dot_le (Pi.single 0 1) _).trans (nrm_mul_le (c := 1) (by simp [nrm]) ((L 3 (by omega) t).trans
    (c := max (T.L.at 3 0) (T.L.at 3 1)) (by split <;> simp)) ((one_mul _).trans_le ((div_le_iff₀ l0).1 h.s_eq.ge)))
  --> this : (Pi.single 0 1 ⬝ᵥ fun t_1 => ∑ σ, (slabModel (decide (m = 2)) E.V.H).w σ * ∏ i, T.site 3 (2 * E.V.H - ↑i) (pad 0 σ ↑i) ↑(σ i) ↑(t i) ↑(t_1 i)) ≤ T.s * Real.exp (E.V.logLam m)
  simp [h.site_eq, ← mul_div_assoc, ← sum_div] at this
  --> this : (∑ x, … x * ∏ x_1, T.phi (2 * E.V.H - ↑x_1) (pad 0 x ↑x_1) (↑(x x_1)) 0 ↑(t x_1)) / ∏ x, T.r ^ ↑(t x) ≤ T.s * Real.exp (E.V.logLam m)
  rw [hΨ, mul_div_assoc]
  --> ⊢ T.z * ((∑ σ, (slabModel (decide (m = 2)) E.V.H).w σ * ∏ i, T.phi (2 * E.V.H - ↑i) (pad 0 σ ↑i) ↑(σ i) ↑(… i) ↑(t i)) / r t) ≤ T.s * T.each.bound
  exact (mul_le_mul_of_nonneg_left this z0).trans_eq (by rw [h.z_eq]; /-> ⊢ T.each.bound / Real.exp (E.V.logLam m) * (T.s * Real.exp (E.V.logLam m)) = T.s * T.each.bound -/ field)

end Prog

end

section -- Cert.Norms



/-! Owner: helper2. From the norms that the jobs measure to those in `Spikes.vectors`. -/
namespace Cert
open Finset Matrix Alg Prog

variable {C V : Type} [Fintype C] [DecidableEq C] [Zero C] [Fintype V] [DecidableEq V] {A X Y P v : Fam C V} {F G : Matrix C C ℝ}
  {a b α β α' β' : C → V → ℝ} {n x y : ℝ}

#pace
theorem block_wt (p q) : block α F X G β p q = α p.1 p.2 * β q.1 q.2 * block 1 F X G 1 p q := by simp [block]
#pace
theorem block_sub : block α F (X - Y) G β = block α F X G β - block α F Y G β := by rw [eq_sub_iff_add_eq, block_add, sub_add_cancel]
#pace
theorem block_transpose : (block α F X G β)ᵀ = block β G (tp X) F α := Matrix.ext fun _ _ => block_tp

#pace
theorem Wtd.of_op (h : OpLe (block 1 F X G β) n) (e : b * β = 1) : Wtd 1 (block 1 F X G 1) b n := by
  refine ⟨h.1, fun z => ?_⟩
  --> z : C × V → ℝ  ⊢ ∑ p, ((block 1 F X G 1 *ᵥ z) p / 1 p.1 p.2) ^ 2 ≤ n ^ 2 * ∑ q, (z q * b q.1 q.2) ^ 2
  rw [← nrm_sq_eq_sum, ← nrm_sq_eq_sum, ← mul_pow]
  --> ⊢ (nrm fun p => (block 1 F X G 1 *ᵥ z) p / 1 p.1 p.2) ^ 2 ≤ (n * nrm fun q => z q * b q.1 q.2) ^ 2
  refine pow_le_pow_left₀ (nrm_nonneg _) ((h.2 _).trans_eq' (congrArg _ (funext fun p => (sum_congr rfl fun q _ => ?_).trans (div_one _).symm))) 2
  --> p q : C × V;  x✝ : q ∈ univ
  --> ⊢ (fun j => block 1 F X G β p j) q * (z q * b q.1 q.2) = (fun j => block 1 F X G 1 p j) q * z q
  have : b q.1 q.2 * β q.1 q.2 = 1 := congrFun₂ e ..
  simp only [block_wt (β := β), Pi.one_apply]
  --> ⊢ 1 * β q.1 q.2 * block 1 F X G 1 p q * (z q * b q.1 q.2) = block 1 F X G 1 p q * z q
  grind

#pace
theorem Wtd.vv {c} (h : Wtd 1 (block 1 1 (const c) 1 1) b n) (hc : cᵀ = c) (A P) (hv : tp v = v) :
    size (vv A c - v) ≤ n * size (dg b * (A * const c - tp P)) + size (P * const c - v) := by
  refine (size_triangle _ (const c * tp P) _).trans (add_le_add (le_of_pow_le_pow_left₀ two_ne_zero (mul_nonneg h.1 (hs_nonneg _)) ?_)
    (by rw [← size_tp (P * _ - _), tp_sub, tp_mul, tp_const, hc, hv]))
  --> ⊢ size (Alg.vv A c - const c * tp P) ^ 2 ≤ (n * size (dg b * (A * const c - tp P))) ^ 2
  rw [show Alg.vv A c = const c * A * const c from rfl, mul_assoc, ← mul_sub, mul_pow, size, size, hs_sq_eq_sum, hs_sq_eq_sum, sum_comm, sum_comm (γ := C × V), mul_sum]
  --> ⊢ ∑ y, ∑ x, stk (const c * (A * const c - tp P)) x y ^ 2 ≤ ∑ i, n ^ 2 * ∑ x, stk (dg b * (A * const c - tp P)) x i ^ 2
  generalize _ - tp P = Z
  --> Z : Fam C V  ⊢ ∑ y, ∑ x, stk (const c * Z) x y ^ 2 ≤ ∑ i, n ^ 2 * ∑ x, stk (dg b * Z) x i ^ 2
  exact sum_le_sum fun j _ => (h.2 (stk Z · j)).trans_eq (by simp [stk, dg, mul_comm]) |>.trans_eq' (by
    --> j : V;  x✝ : j ∈ univ
    --> ⊢ ∑ p, ((block 1 1 (const c) 1 1 *ᵥ fun x => stk Z x j) p / 1 p.1 p.2) ^ 2 = ∑ x, stk (const c * Z) x j ^ 2
    simp [mulVec, dotProduct, block_left, Fintype.sum_prod_type, one_apply, stk, mul_apply])

#pace
theorem s4_le (X : Matrix V V ℝ) : s4 X ^ 2 ≤ hs X ^ 2 := by grw [s4_sq, hs_mul_le, hs_transpose, sq]

#pace
theorem hs_grams (X Y : Matrix V V ℝ) : hs (X * Xᵀ - Y * Yᵀ) ≤ √((s4 X ^ 2) ^ 2 + (hs Y ^ 2) ^ 2) := by
  grw [← s4_le Y, s4_sq', s4_sq', hs_sq, hs_sq]
  --> ⊢ hs (X * Xᵀ - Y * Yᵀ) ≤ √(ip (X * Xᵀ) (X * Xᵀ) + ip (Y * Yᵀ) (Y * Yᵀ))
  exact Real.le_sqrt_of_sq_le ((nrm_sub_sq (flat _) (flat _)).trans_le (add_le_add (sub_le_self _ (mul_nonneg zero_le_two ((sq_nonneg _).trans_eq (hs_gram_sq Y X)))) le_rfl))

#pace
theorem Wtd.gram (h : Wtd 1 (block 1 F P G 1) b n) (X Y) : hs (block 1 F Y G 1 * block 1 G (tp Y) F 1 - block 1 F X G 1 * block 1 G (tp X) F 1) ≤
    2 * n * hs (block 1 F (X - Y) G b) + √((s4 (block 1 F (X - P) G 1) ^ 2) ^ 2 + (hs (block 1 F (Y - P) G 1) ^ 2) ^ 2) := by
  have key : hs (block 1 F (X - Y) G 1 * (block 1 F P G 1)ᵀ) ≤ n * hs (block 1 F (X - Y) G b) := by
    refine le_of_pow_le_pow_left₀ two_ne_zero (mul_nonneg h.1 (hs_nonneg _)) ?_
    --> ⊢ hs (block 1 F (X - Y) G 1 * (block 1 F P G 1)ᵀ) ^ 2 ≤ (n * hs (block 1 F (X - Y) G b)) ^ 2
    rw [mul_pow, hs_sq_eq_sum, hs_sq_eq_sum, mul_sum]
    --> ⊢ ∑ i, ∑ j, … i j ^ 2 ≤ ∑ i, n ^ 2 * ∑ j, block 1 F (X - Y) G b i j ^ 2
    exact sum_le_sum fun p _ => by simpa [block_wt (β := b), mul_apply, mulVec, dotProduct, mul_comm] using h.2 (block 1 F (X - Y) G 1 p)
  simp only [← block_transpose, block_sub (β := 1)] at key ⊢
  --> key : hs ((block 1 F X G 1 - block 1 F Y G 1) * (block 1 F P G 1)ᵀ) ≤ n * hs (block 1 F (X - Y) G b)
  --> ⊢ hs (block 1 F Y G 1 * (block 1 F Y G 1)ᵀ - block 1 F X G 1 * (block 1 F X G 1)ᵀ) ≤ 2 * n * hs (block 1 F (X - Y) G b) + √((s4 (block 1 F X G 1 - block 1 F P G 1) ^ 2) ^ 2 + (hs (block 1 F Y G 1 - block 1 F P G 1) ^ 2) ^ 2)
  generalize block 1 F X G 1 = U, block 1 F Y G 1 = W, block 1 F P G 1 = Z at key
  --> U W Z : Matrix (C × V) (C × V) ℝ;  key : hs ((U - W) * Zᵀ) ≤ n * hs (block 1 F (X - Y) G b)
  --> ⊢ hs (W * Wᵀ - U * Uᵀ) ≤ 2 * n * hs (block 1 F (X - Y) G b) + √((s4 (U - Z) ^ 2) ^ 2 + (hs (W - Z) ^ 2) ^ 2)
  rw [hs_sub_comm, show U * Uᵀ - W * Wᵀ = (U - W) * Zᵀ + ((U - W) * Zᵀ)ᵀ + ((U - Z) * (U - Z)ᵀ - (W - Z) * (W - Z)ᵀ) by simp [mul_sub, sub_mul]; /-> ⊢ U * Uᵀ - W * Wᵀ = U * Zᵀ - W * Zᵀ + (Z * Uᵀ - Z * Wᵀ) + (U * Uᵀ - Z * Uᵀ - (U * Zᵀ - Z * Zᵀ) - (W * Wᵀ - Z * Wᵀ - (W * Zᵀ - Z * Zᵀ))) -/ abel]
  --> ⊢ hs ((U - W) * Zᵀ + ((U - W) * Zᵀ)ᵀ + ((U - Z) * (U - Z)ᵀ - (W - Z) * (W - Z)ᵀ)) ≤ …
  grw [hs_add_le, hs_add_le, hs_transpose, key, hs_grams, mul_assoc, two_mul]

#pace
theorem gram_close {G} (n : ip G G ≤ 1.2) (h : (hs (∑ s, (X s)ᵀ * X s - G) + 3 * size (P - X)) ^ 2 ≤ x) (h1 : x ≤ 1e-8) : hs (∑ s, (P s)ᵀ * P s - G) ^ 2 ≤ x := by
  rw [← stk_transpose_mul] at h ⊢
  --> h : (hs ((stk X)ᵀ * stk X - G) + 3 * size (P - X)) ^ 2 ≤ x  ⊢ hs ((stk P)ᵀ * stk P - G) ^ 2 ≤ x
  rw [size] at h
  --> h : (hs ((stk X)ᵀ * stk X - G) + 3 * hs (stk (P - X))) ^ 2 ≤ x
  rw [eq_add_of_sub_eq (stk_sub P X).symm]
  --> ⊢ hs ((stk (P - X) + stk X)ᵀ * (stk (P - X) + stk X) - G) ^ 2 ≤ x
  generalize stk (P - X) = D, stk X = Z at h
  --> D Z : Matrix (C × V) V ℝ;  h : (hs (Zᵀ * Z - G) + 3 * hs D) ^ 2 ≤ x
  --> ⊢ hs ((D + Z)ᵀ * (D + Z) - G) ^ 2 ≤ x
  have h2 := le_of_pow_le_pow_left₀ (b := 0.1) two_ne_zero (by norm_num) (h.trans (by linear_combination h1))
  --> h2 : hs (Zᵀ * Z - G) + 3 * hs D ≤ 0.1
  have h3 : hs G ≤ 1.1 := Real.sqrt_le_iff.2 ⟨by norm_num, n.trans (by norm_num)⟩
  have D0 := hs_nonneg D
  --> D0 : 0 ≤ hs D
  have h4 : OpLe Z 1.1 := (opLe_s4 Z).mono (Real.sqrt_le_iff.2 ⟨by norm_num, by linear_combination hs_le_add_sub (Zᵀ * Z) G + h2 + h3 + 3 * D0⟩)
  refine (pow_le_pow_left₀ (hs_nonneg _) ?_ 2).trans h
  --> ⊢ hs ((D + Z)ᵀ * (D + Z) - G) ≤ hs (Zᵀ * Z - G) + 3 * hs D
  simp only [transpose_add, Matrix.mul_add, Matrix.add_mul, add_sub_assoc]
  --> ⊢ hs (Dᵀ * D + Zᵀ * D + (Dᵀ * Z + (Zᵀ * Z - G))) ≤ hs (Zᵀ * Z - G) + 3 * hs D
  grw [hs_add_le, hs_add_le, hs_add_le, h4.mul_hs, h4.transpose.hs_mul, hs_mul_le, hs_transpose]
  --> ⊢ hs D * hs D + 1.1 * hs D + (1.1 * hs D + hs (Zᵀ * Z - G)) ≤ hs (Zᵀ * Z - G) + 3 * hs D
  linear_combination hs D / 3 * (h2 + hs_nonneg (Zᵀ * Z - G)) + 2.3 / 3 * D0

#pace
theorem spins_square {H} (t) (z : Col H → ℝ) :
    ∑ s, (∑ σ, spins H 3 σ s * spins H 3 σ t * z σ) ^ 2 = ∑ s : Col H, (∏ i, share (s i) (t i)) * (∑ σ, spins H 4 σ s * z σ) ^ 2 := by
  refine ((form_gram (of fun s σ => spins H 3 σ s * spins H 3 σ t) 1 z).trans (sum_congr rfl fun _ _ => one_mul _)).symm.trans
    ((congrArg (z ⬝ᵥ · *ᵥ z) ?_).trans (form_gram (spins H 4)ᵀ _ z))
  --> ⊢ ((of fun s σ => spins H 3 σ s * spins H 3 σ t)ᵀ * diagonal 1 * of fun s σ => spins H 3 σ s * spins H 3 σ t) = ((spins H 4)ᵀᵀ * diagonal fun s => ∏ i, share (s i) (t i)) * (spins H 4)ᵀ
  · ext σ τ
    --> σ τ : Col H  ⊢ … σ τ = (… * (spins H 4)ᵀ) σ τ
    rw [mul_apply, mul_apply]
    --> ⊢ ∑ j, (… * diagonal 1) σ j * of (fun s σ => spins H 3 σ s * spins H 3 σ t) j τ = ∑ j, … σ j * (spins H 4)ᵀ j τ
    simp only [mul_diagonal, transpose_apply, spins, kprod, of_apply, Pi.one_apply, mul_one, ← prod_mul_distrib]
    --> ⊢ ∑ x, ∏ x_1, spinMat 3 ↑(σ x_1) ↑(x x_1) * spinMat 3 ↑(σ x_1) ↑(t x_1) * (spinMat 3 ↑(τ x_1) ↑(x x_1) * spinMat 3 ↑(τ x_1) ↑(t x_1)) = ∑ j, ∏ x, spinMat 4 ↑(σ x) ↑(j x) * share (j x) (t x) * spinMat 4 ↑(τ x) ↑(j x)
    have e (f g : Fin (2 * H) → Fin 2 → ℝ) (h : ∀ i, ∑ s, f i s = ∑ s, g i s) : ∑ s : Col H, ∏ i, f i (s i) = ∑ s : Col H, ∏ i, g i (s i) := by
      simp only [← Fintype.prod_sum, h]
    refine e (fun i s => spinMat 3 (σ i) s * _ * (spinMat 3 (τ i) s * _)) (fun i s => spinMat 4 (σ i) s * share s (t i) * spinMat 4 (τ i) s) fun i => ?_
    --> i : Fin (2 * H)
    --> ⊢ ∑ s, spinMat 3 ↑(σ i) ↑s * spinMat 3 ↑(σ i) ↑(t i) * (spinMat 3 ↑(τ i) ↑s * spinMat 3 ↑(τ i) ↑(t i)) = ∑ s, spinMat 4 ↑(σ i) ↑s * share s (t i) * spinMat 4 ↑(τ i) ↑s
    generalize σ i = a, τ i = b, t i = c
    --> a b c : Fin 2
    --> ⊢ ∑ s, spinMat 3 ↑a ↑s * spinMat 3 ↑a ↑c * (spinMat 3 ↑b ↑s * spinMat 3 ↑b ↑c) = ∑ s, spinMat 4 ↑a ↑s * share s c * spinMat 4 ↑b ↑s
    have e1 := spin_sqrt 1
    --> e1 : √(1 - (Real.exp (-(6 / 5)) ^ 1) ^ 2) ^ 2 = 1 - (Real.exp (-(6 / 5)) ^ 1) ^ 2
    have e2 := spin_sqrt 2
    --> e2 : √(1 - (Real.exp (-(6 / 5)) ^ 2) ^ 2) ^ 2 = 1 - (Real.exp (-(6 / 5)) ^ 2) ^ 2
    have : 1 + Real.exp (-(6 / 5)) ^ 2 ≠ 0 := by positivity
    clear e
    revert a b c
    --> ⊢ ∀ (a b c : Fin 2), …
    simp [share, spinMat] at e1 ⊢
    --> e1 : √(1 - Real.exp (-(6 / 5)) ^ 2) ^ 2 = 1 - Real.exp (-(6 / 5)) ^ 2  ⊢ (long)
    grind only

#pace
theorem share_sum {H} (s : Col H) : ∑ t : Col H, ∏ i, share (s i) (t i) = 1 := (Fintype.prod_sum _).symm.trans (prod_eq_one fun _ _ => by simp [share]; /-> ⊢ (if s x✝¹ = 0 then 2 - 1 else Real.exp (-(6 / 5)) ^ 2 / (1 + Real.exp (-(6 / 5)) ^ 2) + (1 + Real.exp (-(6 / 5)) ^ 2)⁻¹) = 1 -/ split <;> field)

#pace
theorem share_le {H} (s t) : ∏ i, share (s i) (t i) ≤ spins H 4 s t := by
  refine prod_le_prod (fun i _ => ?_) fun i _ => ?_
  --> i : Fin (2 * H);  x✝ : i ∈ univ  ⊢ 0 ≤ share (s i) (t i)
  all_goals generalize s i = a, t i = b; revert a b; simp [share, spinMat]
  --> ⊢ 0 ≤ Real.exp (-(6 / 5)) ^ 2 / (1 + Real.exp (-(6 / 5)) ^ 2) ∧ 0 ≤ 1 + Real.exp (-(6 / 5)) ^ 2
  · constructor <;> positivity
  --> ⊢ Real.exp (-(6 / 5)) ^ 2 / (1 + Real.exp (-(6 / 5)) ^ 2) ≤ Real.exp (-(6 / 5)) ^ 2 ∧ (1 + Real.exp (-(6 / 5)) ^ 2)⁻¹ ≤ √(1 - (Real.exp (-(6 / 5)) ^ 2) ^ 2)
  have := Real.exp_neg_one_lt_d9.le.trans' (Real.exp_le_exp.2 (by norm_num : -(6 / 5 : ℝ) ≤ _)) |> (pow_le_pow_left₀ (Real.exp_nonneg _) · 2)
  --> this : Real.exp (-(6 / 5)) ^ 2 ≤ 0.3678794412 ^ 2
  have x0 := sq_nonneg (Real.exp (-(6 / 5)))
  --> x0 : 0 ≤ Real.exp (-(6 / 5)) ^ 2
  generalize Real.exp _ ^ 2 = x at this x0
  --> x : ℝ;  this : x ≤ 0.3678794412 ^ 2;  x0 : 0 ≤ x  ⊢ x / (1 + x) ≤ x ∧ (1 + x)⁻¹ ≤ √(1 - x ^ 2)
  refine ⟨div_le_self x0 (le_add_of_nonneg_right x0), Real.le_sqrt_of_sq_le ?_⟩
  --> ⊢ (1 + x)⁻¹ ^ 2 ≤ 1 - x ^ 2
  field_simp
  --> ⊢ 1 ≤ (1 + x) ^ 2 * (1 - x ^ 2)
  linear_combination x * (by grw [this, this]; norm_num : x ^ 2 * (2 + x) ≤ 2)

#pace
theorem lift_le {H} {a m : Col H → V → ℝ} (hx : 0 ≤ x) (h : ∀ s i, ∑ t, (∏ k, share (s k) (t k)) * m t i ^ 2 ≤ (x * a s i) ^ 2) (X) :
    hs (block 1 (spins H 3) X (spins H 3) m) ≤ x * size (dg a * trf (spins H 4)ᵀ (tp X)) := by
  refine le_of_pow_le_pow_left₀ two_ne_zero (mul_nonneg hx (hs_nonneg _)) ?_
  --> ⊢ hs (block 1 (spins H 3) X (spins H 3) m) ^ 2 ≤ (x * size (dg a * trf (spins H 4)ᵀ (tp X))) ^ 2
  rw [mul_pow, size, hs_sq_eq_sum, hs_sq_eq_sum, Fintype.sum_prod_type_right, sum_comm (γ := _ × V), mul_sum]
  --> ⊢ ∑ y, ∑ x, ∑ j, block 1 (spins H 3) X (spins H 3) m (x, y) j ^ 2 ≤ ∑ i, x ^ 2 * ∑ x, stk (dg a * trf (spins H 4)ᵀ (tp X)) x i ^ 2
  refine sum_le_sum fun i _ => ?_
  --> i : V;  x✝ : i ∈ univ  ⊢ ∑ x, ∑ j, block 1 (spins H 3) X (spins H 3) m (x, i) j ^ 2 ≤ …
  rw [sum_comm, mul_sum, Fintype.sum_prod_type_right, Fintype.sum_prod_type_right]
  --> ⊢ ∑ y, ∑ x, ∑ x_1, block 1 (spins H 3) X (spins H 3) m (x_1, i) (x, y) ^ 2 ≤ ∑ y, ∑ x_1, x ^ 2 * stk (dg a * trf (spins H 4)ᵀ (tp X)) (x_1, y) i ^ 2
  refine sum_le_sum fun j _ => ?_
  --> j : V;  x✝ : j ∈ univ
  --> ⊢ ∑ x, ∑ x_1, block 1 (spins H 3) X (spins H 3) m (x_1, i) (x, j) ^ 2 ≤ ∑ x_1, x ^ 2 * stk (dg a * trf (spins H 4)ᵀ (tp X)) (x_1, j) i ^ 2
  simp only [block, of_apply, Pi.one_apply, one_mul, mul_pow, ← mul_sum, spins_square]
  --> ⊢ ∑ x, m x j ^ 2 * ∑ s, (∏ i, share (s i) (x i)) * (∑ σ, spins H 4 σ s * X σ i j) ^ 2 ≤ x ^ 2 * ∑ i_1, stk (dg a * trf (spins H 4)ᵀ (tp X)) (i_1, j) i ^ 2
  simp only [mul_sum]
  --> ⊢ ∑ x, ∑ i_1, m x j ^ 2 * ((∏ i, share (i_1 i) (x i)) * (∑ σ, spins H 4 σ i_1 * X σ i j) ^ 2) ≤ ∑ i_1, x ^ 2 * …
  refine sum_comm.trans_le (sum_le_sum fun s _ => ?_)
  --> s : Col H;  x✝ : s ∈ univ
  --> ⊢ ∑ x, m x j ^ 2 * ((∏ i, share (s i) (x i)) * (∑ σ, spins H 4 σ s * X σ i j) ^ 2) ≤ x ^ 2 * stk (dg a * trf (spins H 4)ᵀ (tp X)) (s, j) i ^ 2
  simp [stk, dg, trf_apply, tp, ← mul_assoc, ← sum_mul, mul_pow]
  --> ⊢ (∑ i, m i j ^ 2 * ∏ i_1, share (s i_1) (i i_1)) * (∑ σ, spins H 4 σ s * X σ i j) ^ 2 ≤ x ^ 2 * a s j ^ 2 * (∑ σ, spins H 4 σ s * X σ i j) ^ 2
  exact mul_le_mul_of_nonneg_right (by simpa only [mul_pow, mul_comm] using h s j) (sq_nonneg _)

#pace
theorem lift_plain {H} (X : Fam _ V) : hs (block 1 (spins H 3) X (spins H 3) 1) ≤ size (trf (spins H 4)ᵀ (tp X)) := by
  simpa [dg_one] using lift_le (a := 1) (m := 1) zero_le_one (by simp [share_sum]) X

#pace
theorem trf_sub : trf F (X - Y) = trf F X - trf F Y := funext fun _ => by simp [trf, smul_sub]

#pace
theorem pair_gram (hA : Symm A) (u : C → ℝ) (P : Fam C V) : let Z := u • trf F A * u • trf F P
    pair (grow (u ^ 2) F A) (grow (u ^ 2) F A) *ᵥ flat (stk P * (stk P)ᵀ) = flat (block 1 F Z F 1 * block 1 F (tp Z) F 1) := by
  intro Z
  --> Z : C → Matrix V V ℝ
  --> ⊢ pair (grow (u ^ 2) F A) (grow (u ^ 2) F A) *ᵥ flat (stk P * (stk P)ᵀ) = flat (block 1 F Z F 1 * block 1 F (tp Z) F 1)
  have h (s n b) : (grow (u ^ 2) F A s * stk P) n b = block 1 F Z F 1 n (s, b) := by
    simp only [grow, trf.eq_1 Fᵀ, Matrix.sum_mul, Matrix.smul_mul, dyad_mul_stk, block_lift, lift_apply, Matrix.sum_apply]
    --> ⊢ ∑ c, (Fᵀ s c • stk fun s => F c s • (u ^ 2) c • (trf F A c * trf F P c)) n b = ∑ x, 1 x * (F x n.1 * F x s) * Z x n.2 b
    exact sum_congr rfl fun _ _ => by simp [stk, Z]; /-> x✝ : x✝¹ ∈ univ  ⊢ F x✝¹ s * (F x✝¹ n.1 * (u x✝¹ ^ 2 * (trf F A x✝¹ * trf F P x✝¹) n.2 b)) = F x✝¹ n.1 * F x✝¹ s * (u x✝¹ * (u x✝¹ * (trf F A x✝¹ * trf F P x✝¹) n.2 b)) -/ ring
  rw [pair_flat (hA.grow _ F), ← block_transpose]
  --> ⊢ flat (act (grow (u ^ 2) F A) (grow (u ^ 2) F A) (stk P * (stk P)ᵀ)) = flat (block 1 F Z F 1 * (block 1 F Z F 1)ᵀ)
  refine congrArg flat (Eq.trans (b := ∑ s, grow (u ^ 2) F A s * stk P * (grow (u ^ 2) F A s * stk P)ᵀ) ?_ (Matrix.ext fun n m => ?_))
  --> ⊢ act (grow (u ^ 2) F A) (grow (u ^ 2) F A) (stk P * (stk P)ᵀ) = ∑ s, grow (u ^ 2) F A s * stk P * (grow (u ^ 2) F A s * stk P)ᵀ
  · simp only [act, transpose_mul, hA.grow _ F _, Matrix.mul_assoc]
  --> n m : C × V  ⊢ (∑ s, grow (u ^ 2) F A s * stk P * (grow (u ^ 2) F A s * stk P)ᵀ) n m = … n m
  rw [Matrix.sum_apply, mul_apply, Fintype.sum_prod_type]
  --> ⊢ ∑ c, (grow (u ^ 2) F A c * stk P * (grow (u ^ 2) F A c * stk P)ᵀ) n m = ∑ x, ∑ y, block 1 F Z F 1 n (x, y) * (block 1 F Z F 1)ᵀ (x, y) m
  exact sum_congr rfl fun s _ => sum_congr rfl fun b _ => congrArg₂ (· * ·) (h s n b) (h s m b)

#pace
theorem s4_corner {u : C → ℝ} (h : OpLe (pair (grow (u ^ 2) F A) (grow (u ^ 2) F A)) (x * 1.001)) (hx : 1 ≤ x) (hA : Symm A) (P X Y) :
    s4 (block 1 F (u • trf F A * u • trf F P - Y) F 1) ^ 2 ≤ x ^ 2 * (1.001 * size (P - X) + hs (block 1 F (u • trf F A * u • trf F X - Y) F 1)) ^ 2 := by
  have h1 := (h.mono (d := (x * 1.001) ^ 2) (le_self_pow₀ (by linarith) two_ne_zero)).2 (flat (stk (P - X) * (stk (P - X))ᵀ))
  --> h1 : nrm (pair (grow (u ^ 2) F A) (grow (u ^ 2) F A) *ᵥ flat (stk (P - X) * (stk (P - X))ᵀ)) ≤ (x * 1.001) ^ 2 * nrm (flat (stk (P - X) * (stk (P - X))ᵀ))
  rw [pair_gram hA] at h1
  --> h1 : nrm (flat (block 1 F (u • trf F A * u • trf F (P - X)) F 1 * block 1 F (tp (u • trf F A * u • trf F (P - X))) F 1)) ≤ …
  grw [← hs, ← hs, ← block_transpose, ← s4_sq', hs_mul_le, hs_transpose, ← size, trf_sub, smul_sub, mul_sub, ← sub_sub_sub_cancel_right _ _ Y, block_sub] at h1
  --> h1 : s4 (block 1 F (u • trf F A * u • trf F P - Y) F 1 - block 1 F (u • trf F A * u • trf F X - Y) F 1) ^ 2 ≤ (x * 1.001) ^ 2 * (size (P - X) * size (P - X))
  generalize block 1 F (_ * u • trf F P - Y) F 1 = U, block 1 F (_ * u • trf F X - Y) F 1 = W at h1
  --> U W : Matrix (C × V) (C × V) ℝ;  h1 : s4 (U - W) ^ 2 ≤ (x * 1.001) ^ 2 * (size (P - X) * size (P - X))
  --> ⊢ s4 U ^ 2 ≤ x ^ 2 * (1.001 * size (P - X) + hs W) ^ 2
  replace h1 := le_of_pow_le_pow_left₀ (b := x * 1.001 * size (P - X)) two_ne_zero (mul_nonneg (by positivity) (hs_nonneg _)) (h1.trans_eq (by ring))
  --> h1 : s4 (U - W) ≤ x * 1.001 * size (P - X)
  have := s4_nonneg (U - W)
  --> this : 0 ≤ s4 (U - W)
  have := hs_nonneg W
  --> this : 0 ≤ hs W
  grw [← mul_pow, mul_add, ← mul_assoc, ← add_le_add h1 (le_mul_of_one_le_left this hx)]
  --> ⊢ s4 U ^ 2 ≤ (s4 (U - W) + hs W) ^ 2
  rw [s4_sq', show U * Uᵀ = (U - W) * (U - W)ᵀ + (U - W) * Wᵀ + ((U - W) * Wᵀ)ᵀ + W * Wᵀ by simp [mul_sub, sub_mul]]
  --> ⊢ hs ((U - W) * (U - W)ᵀ + (U - W) * Wᵀ + ((U - W) * Wᵀ)ᵀ + W * Wᵀ) ≤ (s4 (U - W) + hs W) ^ 2
  grw [hs_add_le, hs_add_le, hs_add_le, ← s4_sq', hs_transpose, (opLe_s4 (U - W)).hs_mul, hs_mul_le, hs_transpose]
  --> ⊢ s4 (U - W) ^ 2 + s4 (U - W) * hs W + s4 (U - W) * hs W + hs W * hs W ≤ (s4 (U - W) + hs W) ^ 2
  exact le_of_eq (by ring)

#pace
theorem scaled_le {t a m u : ℝ} (ht : 1 ≤ t) (a0 : 0 ≤ a) (m0 : 0 ≤ m) (h : u ^ 2 ≤ t * x) : a + √((u ^ 2) ^ 2 + y ^ 2) + m ≤ t * (a + √(x ^ 2 + y ^ 2) + m) := by
  grw [mul_add, mul_add, ← le_mul_of_one_le_left a0 ht, ← le_mul_of_one_le_left m0 ht, (Real.sqrt_le_left (y := t * √(x ^ 2 + y ^ 2)) (by positivity)).2]
  --> ⊢ (u ^ 2) ^ 2 + y ^ 2 ≤ (t * √(x ^ 2 + y ^ 2)) ^ 2
  grw [mul_pow, Real.sq_sqrt (by positivity), h, mul_pow, mul_add, ← le_mul_of_one_le_left (sq_nonneg y) (one_le_pow₀ ht)]

#pace
theorem entry_sq_le (P : Matrix (C × V) V ℝ) {c : Matrix V V ℝ} (hc : cᵀ = c) (p b) : (P * c) p b ^ 2 ≤ (P * Pᵀ) p p * hs (c * c) := by
  nth_rw 2 [← hc]
  --> ⊢ (P * c) p b ^ 2 ≤ (P * Pᵀ) p p * hs (cᵀ * c)
  refine (sum_mul_sq_le_sq_mul_sq ..).trans ?_
  --> ⊢ (∑ i, P p i ^ 2) * ∑ i, c i b ^ 2 ≤ (P * Pᵀ) p p * hs (cᵀ * c)
  simp only [sq]
  --> ⊢ (∑ x, P p x * P p x) * ∑ x, c x b * c x b ≤ (P * Pᵀ) p p * hs (cᵀ * c)
  exact mul_le_mul_of_nonneg_left (le_of_abs_le (abs_le_nrm (flat (cᵀ * c)) (b, b))) (dot_self_nonneg (P p))

#pace
/-- **Upper bound**. `Z` is `E₂ (P Pᵀ)`. -/
theorem _root_.Alg.Spikes.upper {M : Model C} {vac f θ p g g₂ o ε Z} {c G : Matrix V V ℝ} (h : Spikes M F A vac f θ p g g₂)
    (p0 : 0.85 ≤ 0.9999 * p) (hg : Ranges o g g₂) (hc : cᵀ = c) (hZ : pair (grow M.w F A) (grow M.w F A) *ᵥ flat (stk P * (stk P)ᵀ) = flat Z)
    (ε0 : 0 ≤ ε) (ε1 : ε ^ 2 ≤ 1e-8) (n : 0.9998 ≤ ip G G ∧ ip G G ≤ 1.2) (hov : o * size v + 35 * ε ≤ v M.g vac vac)
    (d0 : hs (c * c - G) ≤ ε ^ 2) (d1 : size (vv A c - v) ≤ ε ^ 2) (d2 : hs (stk P * (stk P)ᵀ - PP A c * (PP A c)ᵀ) ≤ ε ^ 2)
    (d3 : size (P * const c - v) ≤ ε ^ 2) (d4 : hs (∑ s, (P s)ᵀ * P s - G) ^ 2 ≤ ε ^ 2)
    (r0 : |rho0 A G - 1| ≤ ε ^ 2) (r1 : |rho1 M.w F A v - 1| ≤ ε ^ 2) (r2 : hs (Z - stk P * (stk P)ᵀ) ≤ ε ^ 2) :
    OpLe (pair (grow M.w F A) (grow M.w F A)) 1.001 ∧ ∀ {Y k K₀ D₀ K₁ D₁ K₂ D₂}, Modes θ p g g₂ o Y k K₀ D₀ K₁ D₁ K₂ D₂ →
    f ≤ Real.log (rho1 M.w F A v) - Real.log (rho0 A G) + (K₀ * hs (E0 A (c * c) - c * c) ^ 2 + D₀ * hs (c * c - G) ^ 2 +
      (K₁ * size (E1 M.w F A (vv A c) - vv A c) ^ 2 + D₁ * size (vv A c - v) ^ 2) +
      k * (K₂ * hs (Z - stk P * (stk P)ᵀ) ^ 2 + D₂ * hs (stk P * (stk P)ᵀ - PP A c * (PP A c)ᵀ) ^ 2)) := by
  have hA := h.symm
  --> hA : Symm A
  have e (P : Matrix (C × V) V ℝ) := (hs_gram_sq P P).symm.trans (hs_sq _)
  --> e : ∀ (P : Matrix (C × V) V ℝ), ip (P * Pᵀ) (P * Pᵀ) = ip (Pᵀ * P) (Pᵀ * P)
  have key := h.vectors p0 hg ε0 ε1 rfl rfl rfl (x₀ := flat (c * c)) (y₀ := flat G) (x₁ := flat (stk (vv A c))) (y₁ := flat (stk v))
    (x₂ := flat (PP A c * (PP A c)ᵀ)) (y₂ := flat (stk P * (stk P)ᵀ)) (w := flat (stk P * c))
  simp only [hZ, pair_E0 hA, pair_E1 hA, pair_E2 hA hc, ray_E0 hA, ray_E1 hA, ← ip.eq_1] at key
  refine key ?_ (entry_sq_le (PP A c) hc ..) n d0 d1 d2 r0 r1 r2 d3 ?_ hov
  --> ⊢ ip (c * c) (E0 A (c * c)) = ip (stk (vv A c)) (stk (vv A c)) ∧ ip (E0 A (c * c)) (E0 A (c * c)) = ip (PP A c * (PP A c)ᵀ) (PP A c * (PP A c)ᵀ) ∧ ip (stk (E1 M.w F A (vv A c))) (stk (E1 M.w F A (vv A c))) = ip (PP A c * (PP A c)ᵀ) (corner M.w F A c * corner M.w F A c)
  · have := hs_gram_sq (corner M.w F A c) (PP A c)
    --> this : hs ((corner M.w F A c)ᵀ * PP A c) ^ 2 = ip (corner M.w F A c * (corner M.w F A c)ᵀ) (PP A c * (PP A c)ᵀ)
    rw [hA.corner hc, ip_comm, hs_sq] at this
    --> this : ip (corner M.w F A c * PP A c) (corner M.w F A c * PP A c) = ip (PP A c * (PP A c)ᵀ) (corner M.w F A c * corner M.w F A c)
    simpa only [E0_sq hA hc, E1_vv, ip_sq_gram hc, stk_vv, e, true_and]
  --> ⊢ ip (stk P * (stk P)ᵀ) (stk P * (stk P)ᵀ) - 2 * ip (stk P * c) (stk P * c) + ip (c * c) (c * c) ≤ (1.1 * ε) ^ 2
  rw [e, ← ip_sq_gram hc, stk_transpose_mul]
  --> ⊢ ip (∑ s, (P s)ᵀ * P s) (∑ s, (P s)ᵀ * P s) - 2 * ip (c * c) (∑ s, (P s)ᵀ * P s) + ip (c * c) (c * c) ≤ (1.1 * ε) ^ 2
  exact (nrm_sub_sq ..).ge.trans (pow_le_pow_left₀ (nrm_nonneg _) ((hs_triangle _ G (c * c)).trans (by
    --> ⊢ hs (∑ s, (P s)ᵀ * P s - G) + hs (G - c * c) ≤ 1.1 * ε
    linarith only [hs_sub_comm G (c * c), d0, le_of_pow_le_pow_left₀ two_ne_zero ε0 d4, mul_le_mul_of_nonneg_left (show ε ≤ 0.1 by nlinarith only [ε1]) ε0])) 2)

end Cert

end

section -- Ising.Cube


/-! Owner: helper2. The problem's partition functions in our notation. -/
namespace Ising.Cube
open Finset Bonds Problem

#pace
theorem toSite_inj : toSite.Injective :=
  Function.LeftInverse.injective (g := fun x => ((x 0, x 1), x 2)) fun _ => rfl

#pace
theorem toSite_add (v : St) (i : Fin 3) : toSite v + Pi.single i 1 = toSite (v + ax i) := by
  have h : ∀ i : Fin 3, Pi.single i 1 = toSite (ax i) := by decide
  rw [h]
  --> ⊢ toSite v + toSite (ax i) = toSite (v + ax i)
  exact funext fun | 0 => rfl | 1 => rfl | 2 => rfl

#pace
theorem mem_cube {n : ℕ} {v : St} :
    v ∈ cube n ↔ (-n ≤ v.1.1 ∧ v.1.1 ≤ n) ∧ (-n ≤ v.1.2 ∧ v.1.2 ≤ n) ∧ -n ≤ v.2 ∧ v.2 ≤ n := by
  simp only [cube, mem_shift, mem_slab, mem_rect, Prod.fst_add, Prod.snd_add]
  --> ⊢ ((0 ≤ v.1.1 + ↑n ∧ v.1.1 + ↑n < ↑(2 * n + 1)) ∧ 0 ≤ v.1.2 + ↑n ∧ v.1.2 + ↑n < ↑(2 * n + 1)) ∧ -↑n ≤ v.2 ∧ v.2 < ↑(n + 1) ↔ …
  omega

#pace
theorem box_eq (n : ℕ) : Problem.box n = (cube n).image toSite := by
  ext x
  --> x : Site  ⊢ x ∈ Problem.box n ↔ x ∈ image toSite (cube n)
  simp only [Problem.box, Fintype.mem_piFinset, mem_image, mem_Icc, mem_cube]
  --> ⊢ (∀ (a : Fin 3), -↑n ≤ x a ∧ x a ≤ ↑n) ↔ ∃ a, ((-↑n ≤ a.1.1 ∧ a.1.1 ≤ ↑n) ∧ (-↑n ≤ a.1.2 ∧ a.1.2 ≤ ↑n) ∧ -↑n ≤ a.2 ∧ a.2 ≤ ↑n) ∧ toSite a = x
  constructor
  --> ⊢ (∀ (a : Fin 3), -↑n ≤ x a ∧ x a ≤ ↑n) → ∃ a, ((-↑n ≤ a.1.1 ∧ a.1.1 ≤ ↑n) ∧ (-↑n ≤ a.1.2 ∧ a.1.2 ≤ ↑n) ∧ -↑n ≤ a.2 ∧ a.2 ≤ ↑n) ∧ toSite a = x
  · exact fun h => ⟨((x 0, x 1), x 2), ⟨h 0, h 1, h 2⟩, funext fun | 0 => rfl | 1 => rfl | 2 => rfl⟩
  --> ⊢ (∃ a, …) → ∀ (a : Fin 3), -↑n ≤ x a ∧ x a ≤ ↑n
  · rintro ⟨v, h, rfl⟩
    --> v : St;  h : (-↑n ≤ v.1.1 ∧ v.1.1 ≤ ↑n) ∧ (-↑n ≤ v.1.2 ∧ v.1.2 ≤ ↑n) ∧ -↑n ≤ v.2 ∧ v.2 ≤ ↑n
    --> ⊢ ∀ (a : Fin 3), -↑n ≤ toSite v a ∧ toSite v a ≤ ↑n
    exact fun | 0 => h.1 | 1 => h.2.1 | 2 => h.2.2

#pace
theorem agreement_eq (n : ℕ) (σ : Site → ℝ) : agreement n σ = agr n fun v => σ (toSite v) := by
  rw [agreement, sum_comm]
  --> ⊢ (∑ y, ∑ x ∈ Problem.box (n + 1), if x ∈ Problem.box n ∨ x + Pi.single y 1 ∈ Problem.box n then σ x * σ (x + Pi.single y 1) else 0) = agr n fun v => σ (toSite v)
  simp only [agr, box_eq, sum_image toSite_inj.injOn, toSite_add, toSite_inj.mem_finset_image, sum_filter]

#pace
theorem gs_mul (pm : Bool) (v : St) (i : Fin 3) :
    gs pm v * gs pm (v + ax i) = if pm = true ∧ v.2 + (v + ax i).2 = -1 then -1 else 1 := by
  have h : ∀ i, 0 ≤ (ax i).2 ∧ (ax i).2 ≤ 1 := by decide
  have := h i
  --> this : 0 ≤ (ax i).2 ∧ (ax i).2 ≤ 1
  cases pm
  --> ⊢ gs false v * gs false (v + ax i) = if false = true ∧ v.2 + (v + ax i).2 = -1 then -1 else 1
  · simp [gs]
  --> ⊢ gs true v * gs true (v + ax i) = if true = true ∧ v.2 + (v + ax i).2 = -1 then -1 else 1
  · simp only [gs, true_and, Prod.snd_add]
    --> ⊢ ((if v.2 < 0 then -1 else 1) * if v.2 + (ax i).2 < 0 then -1 else 1) = if v.2 + (v.2 + (ax i).2) = -1 then -1 else 1
    split_ifs <;> first | omega | norm_num

#pace
theorem exp_agr (pm : Bool) {n : ℕ} {S : Finset St} (hS : S ⊆ cube n) :
    Real.exp (3 / 5 * agr n fun v => (if v ∈ S then -1 else 1) * gs pm v) = Real.exp (3 / 5 * agr n (gs pm)) * wt pm S := by
  simp only [agr, mul_sum, Real.exp_sum, wt_eq_tw, tw, ← prod_mul_distrib]
  --> ⊢ ∏ x, ∏ x_1 ∈ cube (n + 1) with x_1 ∈ cube n ∨ x_1 + ax x ∈ cube n, Real.exp (3 / 5 * ((if x_1 ∈ S then -1 else 1) * gs pm x_1 * ((if x_1 + ax x ∈ S then -1 else 1) * gs pm (x_1 + ax x)))) = ∏ x, (∏ x_1 ∈ cube (n + 1) with x_1 ∈ cube n ∨ x_1 + ax x ∈ cube n, Real.exp (3 / 5 * (gs pm x_1 * gs pm (x_1 + ax x)))) * ∏ v ∈ dcut (ax x) S, bond pm v (v + ax x)
  refine prod_congr rfl fun i _ => ?_
  --> i : Fin 3;  x✝ : i ∈ univ
  --> ⊢ ∏ x ∈ cube (n + 1) with x ∈ cube n ∨ x + ax i ∈ cube n, Real.exp (3 / 5 * ((if x ∈ S then -1 else 1) * gs pm x * ((if x + ax i ∈ S then -1 else 1) * gs pm (x + ax i)))) = (∏ x ∈ cube (n + 1) with x ∈ cube n ∨ x + ax i ∈ cube n, Real.exp (3 / 5 * (gs pm x * gs pm (x + ax i)))) * ∏ v ∈ dcut (ax i) S, bond pm v (v + ax i)
  have hs : dcut (ax i) S ⊆ (cube (n + 1)).filter fun v => v ∈ cube n ∨ v + ax i ∈ cube n := fun v hv => by
    --> v : St;  hv : v ∈ dcut (ax i) S  ⊢ v ∈ {v ∈ cube (n + 1) | v ∈ cube n ∨ v + ax i ∈ cube n}
    have h1 := touch_dcut _ hS v hv
    --> h1 : v ∈ cube n ∨ v + ax i ∈ cube n
    have h : ∀ i, (0 ≤ (ax i).2 ∧ 0 ≤ (ax i).1.1 ∧ 0 ≤ (ax i).1.2) ∧ (ax i).2 + (ax i).1.1 + (ax i).1.2 = 1 := by decide
    have := h i
    --> this : (0 ≤ (ax i).2 ∧ 0 ≤ (ax i).1.1 ∧ 0 ≤ (ax i).1.2) ∧ (ax i).2 + (ax i).1.1 + (ax i).1.2 = 1
    refine mem_filter.2 ⟨?_, h1⟩
    --> ⊢ v ∈ cube (n + 1)
    simp only [mem_cube, Prod.fst_add, Prod.snd_add] at h1 ⊢
    --> h1 : (-↑n ≤ v.1.1 ∧ v.1.1 ≤ ↑n) ∧ (-↑n ≤ v.1.2 ∧ v.1.2 ≤ ↑n) ∧ -↑n ≤ v.2 ∧ v.2 ≤ ↑n ∨ (-↑n ≤ v.1.1 + (ax i).1.1 ∧ v.1.1 + (ax i).1.1 ≤ ↑n) ∧ (-↑n ≤ v.1.2 + (ax i).1.2 ∧ v.1.2 + (ax i).1.2 ≤ ↑n) ∧ -↑n ≤ v.2 + (ax i).2 ∧ v.2 + (ax i).2 ≤ ↑n
    --> ⊢ (-↑(n + 1) ≤ v.1.1 ∧ v.1.1 ≤ ↑(n + 1)) ∧ (-↑(n + 1) ≤ v.1.2 ∧ v.1.2 ≤ ↑(n + 1)) ∧ -↑(n + 1) ≤ v.2 ∧ v.2 ≤ ↑(n + 1)
    omega
  rw [← inter_eq_right.2 hs, ← prod_ite_mem, ← prod_mul_distrib]
  --> ⊢ … = ∏ x ∈ cube (n + 1) with x ∈ cube n ∨ x + ax i ∈ cube n, … * if x ∈ dcut (ax i) S then bond pm x (x + ax i) else 1
  refine prod_congr rfl fun v _ => ?_
  --> v : St;  x✝ : v ∈ {v ∈ cube (n + 1) | v ∈ cube n ∨ v + ax i ∈ cube n}
  --> ⊢ Real.exp (3 / 5 * ((if v ∈ S then -1 else 1) * gs pm v * ((if v + ax i ∈ S then -1 else 1) * gs pm (v + ax i)))) = Real.exp (3 / 5 * (gs pm v * gs pm (v + ax i))) * if v ∈ dcut (ax i) S then bond pm v (v + ax i) else 1
  have e : bond pm v (v + ax i) = Real.exp (-(6 / 5) * (gs pm v * gs pm (v + ax i))) := by
    rw [gs_mul, bond, xx, ← Real.exp_neg]
    --> ⊢ (if pm = true ∧ v.2 + (v + ax i).2 = -1 then Real.exp (- -(6 / 5)) else Real.exp (-(6 / 5))) = Real.exp (-(6 / 5) * if pm = true ∧ v.2 + (v + ax i).2 = -1 then -1 else 1)
    split_ifs <;> norm_num
  by_cases h1 : v ∈ S <;> by_cases h2 : v + ax i ∈ S <;>
    simp +decide only [mem_dcut, h1, h2, e, if_true, if_false, ← Real.exp_add, mul_one, Real.exp_eq_exp] <;> ring

#pace
theorem partition_eq (pm : Bool) {o : Site → ℝ} (ho : ∀ v, o (toSite v) = gs pm v) (n : ℕ) :
    partition o n = Real.exp (3 / 5 * agr n (gs pm) + Real.log (Z pm (cube n))) := by
  let R := (cube n).filter fun v => pm = true ∧ v.2 < 0
  have hs (S) (h : S ∈ (cube n).powerset) : symmDiff S R ∈ (cube n).powerset :=
    mem_powerset.2 (symmDiff_subset_union.trans (union_subset (mem_powerset.1 h) (filter_subset _ _)))
  rw [Real.exp_add, Real.exp_log (Z_pos _ _), Z, mul_sum, partition, box_eq, powerset_image,
    sum_image (image_injective toSite_inj).injOn]
  --> ⊢ ∑ x ∈ (cube n).powerset, Real.exp (3 / 5 * agreement n (spin o n (image toSite x))) = ∑ i ∈ (cube n).powerset, Real.exp (3 / 5 * agr n (gs pm)) * wt pm i
  refine (sum_nbij' (symmDiff · R) (symmDiff · R) hs hs (fun _ _ => symmDiff_symmDiff_cancel_right _ _)
    (fun _ _ => symmDiff_symmDiff_cancel_right _ _) fun S hS => ?_).symm
  --> S : Finset St;  hS : S ∈ (cube n).powerset
  --> ⊢ Real.exp (3 / 5 * agr n (gs pm)) * wt pm S = Real.exp (3 / 5 * agreement n (spin o n (image toSite (symmDiff S R))))
  rw [mem_powerset] at hS
  --> hS : S ⊆ cube n
  rw [← exp_agr pm hS, agreement_eq]
  --> ⊢ Real.exp (3 / 5 * agr n fun v => (if v ∈ S then -1 else 1) * gs pm v) = Real.exp (3 / 5 * agr n fun v => spin o n (image toSite (symmDiff S R)) (toSite v))
  refine congrArg (fun f => Real.exp (3 / 5 * agr n f)) (funext fun v => ?_)
  --> v : St  ⊢ (if v ∈ S then -1 else 1) * gs pm v = spin o n (image toSite (symmDiff S R)) (toSite v)
  simp only [spin, box_eq, toSite_inj.mem_finset_image, ho, mem_symmDiff, R, mem_filter, gs]
  --> ⊢ ((if v ∈ S then -1 else 1) * if pm = true ∧ v.2 < 0 then -1 else 1) = if v ∈ cube n then if v ∈ S ∧ ¬(v ∈ cube n ∧ pm = true ∧ v.2 < 0) ∨ (v ∈ cube n ∧ pm = true ∧ v.2 < 0) ∧ v ∉ S then -1 else 1 else if pm = true ∧ v.2 < 0 then -1 else 1
  by_cases h : v ∈ cube n
  --> h : v ∈ cube n
  · by_cases h1 : v ∈ S <;> by_cases h2 : pm = true ∧ v.2 < 0 <;> simp only [h, h1, h2] <;> simp
  --> h : v ∉ cube n
  · simp only [h, mt (@hS v) h, if_false, one_mul]

#pace
theorem agr_sub (n : ℕ) : agr n (gs false) - agr n (gs true) = 2 * (2 * n + 1) ^ 2 := by
  simp only [agr, ← sum_sub_distrib, gs_mul, true_and, Bool.false_eq_true, false_and, if_false, sub_ite, sub_self]
  --> ⊢ (∑ x, ∑ x_1 ∈ cube (n + 1) with x_1 ∈ cube n ∨ x_1 + ax x ∈ cube n, if x_1.2 + (x_1 + ax x).2 = -1 then 1 - -1 else 0) = 2 * (2 * ↑n + 1) ^ 2
  rw [Fintype.sum_eq_single 2, ← sum_filter, sum_congr (s₂ := Icc (-n : ℤ) n ×ˢ Icc (-n : ℤ) n |>.product {-1}) _ fun _ _ => rfl]
  --> ⊢ ∑ a ∈ (Icc (-↑n) ↑n ×ˢ Icc (-↑n) ↑n).product {-1}, (1 - -1) = 2 * (2 * ↑n + 1) ^ 2
  · simp only [sum_const, product_eq_sprod, card_product, card_singleton, Int.card_Icc, nsmul_eq_mul]
    --> ⊢ ↑((↑n + 1 - -↑n).toNat * (↑n + 1 - -↑n).toNat * 1) * (1 - -1) = 2 * (2 * ↑n + 1) ^ 2
    rw [show ((n : ℤ) + 1 - -n).toNat = 2 * n + 1 by omega]
    --> ⊢ ↑((2 * n + 1) * (2 * n + 1) * 1) * (1 - -1) = 2 * (2 * ↑n + 1) ^ 2
    push_cast
    --> ⊢ (2 * ↑n + 1) * (2 * ↑n + 1) * 1 * (1 - -1) = 2 * (2 * ↑n + 1) ^ 2
    ring
  --> ⊢ {a ∈ {v ∈ cube (n + 1) | v ∈ cube n ∨ v + ax 2 ∈ cube n} | a.2 + (a + ax 2).2 = -1} = (Icc (-↑n) ↑n ×ˢ Icc (-↑n) ↑n).product {-1}
  · ext v
    --> v : St
    --> ⊢ v ∈ {a ∈ {v ∈ cube (n + 1) | v ∈ cube n ∨ v + ax 2 ∈ cube n} | a.2 + (a + ax 2).2 = -1} ↔ v ∈ (Icc (-↑n) ↑n ×ˢ Icc (-↑n) ↑n).product {-1}
    simp only [mem_filter, mem_cube, add_ax2, product_eq_sprod, mem_product, mem_Icc, mem_singleton]
    --> ⊢ (((-↑(n + 1) ≤ v.1.1 ∧ v.1.1 ≤ ↑(n + 1)) ∧ (-↑(n + 1) ≤ v.1.2 ∧ v.1.2 ≤ ↑(n + 1)) ∧ -↑(n + 1) ≤ v.2 ∧ v.2 ≤ ↑(n + 1)) ∧ ((-↑n ≤ v.1.1 ∧ v.1.1 ≤ ↑n) ∧ (-↑n ≤ v.1.2 ∧ v.1.2 ≤ ↑n) ∧ -↑n ≤ v.2 ∧ v.2 ≤ ↑n ∨ (-↑n ≤ v.1.1 ∧ v.1.1 ≤ ↑n) ∧ (-↑n ≤ v.1.2 ∧ v.1.2 ≤ ↑n) ∧ -↑n ≤ v.2 + 1 ∧ v.2 + 1 ≤ ↑n)) ∧ v.2 + (v.2 + 1) = -1 ↔ ((-↑n ≤ v.1.1 ∧ v.1.1 ≤ ↑n) ∧ -↑n ≤ v.1.2 ∧ v.1.2 ≤ ↑n) ∧ v.2 = -1
    omega
  --> ⊢ ∀ (x : Fin 3), x ≠ 2 → (∑ x_1 ∈ cube (n + 1) with x_1 ∈ cube n ∨ x_1 + ax x ∈ cube n, …) = 0
  · have h : ∀ i ≠ 2, (ax i).2 = 0 := by decide
    exact fun i hi => sum_eq_zero fun v _ => if_neg (by rw [Prod.snd_add, h i hi]; /-> i : Fin 3;  hi : i ≠ 2;  v : St;  x✝ : v ∈ {v ∈ cube (n + 1) | v ∈ cube n ∨ v + ax i ∈ cube n}  ⊢ ¬v.2 + (v.2 + 0) = -1 -/ omega)

#pace
theorem interfaceCost_eq (n : ℕ) : interfaceCost n =
    6 / 5 * (2 * n + 1) ^ 2 - (Real.log (Z true (cube n)) - Real.log (Z false (cube n))) := by
  rw [interfaceCost, partition_eq false (o := fun _ => 1) fun _ => by simp [gs], partition_eq true fun v => ?_,
    ← Real.exp_sub, Real.log_exp]
  --> ⊢ 3 / 5 * agr n (gs false) + Real.log (Z false (cube n)) - (3 / 5 * agr n (gs true) + Real.log (Z true (cube n))) = …
  · linarith [agr_sub n]
  --> v : St  ⊢ (if 0 ≤ toSite v 2 then 1 else -1) = gs true v
  · simp only [gs, true_and, ← not_le, ite_not]
    --> ⊢ (if 0 ≤ toSite v 2 then 1 else -1) = if 0 ≤ v.2 then 1 else -1
    rfl

end Ising.Cube

end

section -- Ising.TopLayer



/-! Owner: helper2. The effect of adding a layer on top of the slab. -/
namespace Ising.TopLayer
open Finset

variable {Λ Λ' S X : Finset St} {v w : St} {k : ℕ}

#pace
theorem exp_FF (Λ : Finset St) : Real.exp (FF Λ) = Z true Λ / Z false Λ := by
  rw [FF, Real.exp_sub, Real.exp_log (Z_pos _ _), Real.exp_log (Z_pos _ _)]

#pace
theorem FF_mono (h : Λ ⊆ Λ') : FF Λ ≤ FF Λ' := by
  rw [← Real.exp_le_exp, exp_FF, exp_FF, div_le_div_iff₀ (Z_pos _ _) (Z_pos _ _)]
  --> ⊢ Z true Λ * Z false Λ' ≤ Z true Λ' * Z false Λ
  exact ratio_mono h

#pace
theorem tendsto_phi (lo hi : ℕ) :
    Filter.Tendsto (fun N : ℕ => FF (slab (rect N N) lo hi) / (N : ℝ) ^ 2) .atTop (nhds (phi lo hi)) :=
  ((tendsto_fe true lo hi).sub (tendsto_fe false lo hi)).congr fun _ => (sub_div _ _ _).symm

#pace
theorem phi_mono {lo hi lo' hi' : ℕ} (h1 : lo ≤ lo') (h2 : hi ≤ hi') : phi lo hi ≤ phi lo' hi' :=
  le_of_tendsto_of_tendsto' (tendsto_phi _ _) (tendsto_phi _ _) fun _ =>
    div_le_div_of_nonneg_right (FF_mono (slab_mono subset_rfl h1 h2)) (sq_nonneg _)

#pace
theorem FF_le_phi (lo hi n L : ℕ) : FF (slab (rect n L) lo hi) ≤ phi lo hi * (L + 1) * (n + 1) := by
  rw [← neg_le_neg_iff, ← neg_mul, ← neg_mul]
  --> ⊢ -phi lo hi * (↑L + 1) * (↑n + 1) ≤ -FF (slab (rect n L) lo hi)
  refine Press.grid_le (g := fun n L => -FF (slab (rect n L) lo hi)) (fun n L => ?_) (fun n m L => ?_)
    ((tendsto_phi lo hi).neg.congr fun _ => (neg_div _ _).symm) n L
  --> ⊢ -FF (slab (rect n L) lo hi) = -FF (slab (rect L n) lo hi)
  · exact congrArg₂ (fun a b => -(a - b)) (Press.logZ_comm ..) (Press.logZ_comm ..)
  --> m : ℕ
  --> ⊢ -FF (slab (rect (n + 1 + m) L) lo hi) ≤ -FF (slab (rect n L) lo hi) + -FF (slab (rect m L) lo hi)
  · have := FF_mono (slab_mono (sdiff_subset (s := rect (n + 1 + m) L) (t := {(n : ℤ)} ×ˢ Ico 0 (L : ℤ)))
      (le_refl lo) (le_refl hi))
    --> this : FF (slab (rect (n + 1 + m) L \ {↑n} ×ˢ Ico 0 ↑L) lo hi) ≤ FF (slab (rect (n + 1 + m) L) lo hi)
    simp only [FF, Press.logZ_gap, Press.logZ] at this ⊢
    --> this : Real.log (Z true (slab (rect n L) lo hi)) + Real.log (Z true (slab (rect m L) lo hi)) - (Real.log (Z false (slab (rect n L) lo hi)) + Real.log (Z false (slab (rect m L) lo hi))) ≤ Real.log (Z true (slab (rect (n + 1 + m) L) lo hi)) - Real.log (Z false (slab (rect (n + 1 + m) L) lo hi))
    --> ⊢ -(Real.log (Z true (slab (rect (n + 1 + m) L) lo hi)) - Real.log (Z false (slab (rect (n + 1 + m) L) lo hi))) ≤ -(Real.log (Z true (slab (rect n L) lo hi)) - Real.log (Z false (slab (rect n L) lo hi))) + -(Real.log (Z true (slab (rect m L) lo hi)) - Real.log (Z false (slab (rect m L) lo hi)))
    linarith

#pace
theorem mem_reach : w ∈ reach k S ↔ w ∈ S ∧ ∃ p, Conn true S (p, k) w := by simp only [reach, mem_filter]

#pace
theorem reach_subset : reach k S ⊆ S := fun _ h => (mem_reach.1 h).1

#pace
theorem reach_base (h : v ∈ S) (e : v.2 = k) : v ∈ reach k S :=
  mem_reach.2 ⟨h, v.1, e ▸ ⟨⟨h, fun _ => k.cast_nonneg.trans e.ge⟩, .refl⟩⟩

#pace
theorem reach_step (h : v ∈ reach k S) (hw : w ∈ S) (hd : w - v ∈ dirs) (h0 : 0 ≤ w.2) : w ∈ reach k S :=
  mem_reach.2 ⟨hw, (mem_reach.1 h).2.imp fun _ c => ⟨c.1, c.2.tail ⟨hd, hw, fun _ => h0⟩⟩⟩

#pace
theorem reach_induct {P : St → Prop} (h0 : ∀ v ∈ S, v.2 = k → P v)
    (h : ∀ v, P v → ∀ w ∈ S, w - v ∈ dirs → 0 ≤ w.2 → P w) (w : St) (hw : w ∈ reach k S) : P w := by
  obtain ⟨p, h1, h2⟩ := (mem_reach.1 hw).2
  --> p : Pt;  h1 : Up true S (p, ↑k)
  --> h2 : Relation.ReflTransGen (fun a b => b - a ∈ dirs ∧ Up true S b) (p, ↑k) w
  clear hw
  induction h2 with
  --> ⊢ P (p, ↑k)
  | refl => exact h0 _ h1.1 rfl
  --> a✝ : Relation.ReflTransGen (fun a b => b - a ∈ dirs ∧ Up true S b) (p, ↑k) b✝
  --> e : c✝ - b✝ ∈ dirs ∧ Up true S c✝;  ih : P b✝  ⊢ P c✝
  | tail _ e ih => exact h _ ih _ e.2.1 e.1 (e.2.2 rfl)

#pace
theorem sum_reach (hΛ : ∀ v, v ∈ Λ ↔ v ∈ Λ' ∧ v.2 ≠ k) (hS : S ⊆ Λ') (h1 : ∀ v ∈ reach k S, 1 ≤ v.2) :
    ∃ X ⊆ Λ, ∀ pm, ∑ T ∈ Λ'.powerset with reach k T = reach k S, wt pm T = wt pm (reach k S) * Z pm X := by
  refine ⟨Λ.filter fun w => ∀ v ∈ reach k S, v ≠ w ∧ w - v ∉ dirs, filter_subset _ _, fun pm => ?_⟩
  --> pm : Bool  ⊢ … = wt pm (reach k S) * Z pm ({w ∈ Λ | ∀ v ∈ reach k S, v ≠ w ∧ w - v ∉ dirs})
  have ap {T} (hT : T ∈ (Λ.filter fun w => ∀ v ∈ reach k S, v ≠ w ∧ w - v ∉ dirs).powerset) : Apart (reach k S) T :=
    fun v hv w hw => (mem_filter.1 (mem_powerset.1 hT hw)).2 v hv
  rw [Z, mul_sum]
  --> ⊢ … = ∑ i ∈ {w ∈ Λ | …}.powerset, wt pm (reach k S) * wt pm i
  refine (sum_nbij' (reach k S ∪ ·) (· \ reach k S) (fun T hT => ?_) (fun T hT => ?_)
    (fun T hT => union_sdiff_cancel_left (ap hT).disjoint)
    (fun T hT => by rw [← (mem_filter.1 hT).2]; /-> T : Finset St;  hT : T ∈ {T ∈ Λ'.powerset | reach k T = reach k S}  ⊢ reach k T ∪ T \ reach k T = T -/ exact union_sdiff_of_subset reach_subset)
    fun T hT => (wt_union (ap hT)).symm).symm
  --> T : Finset St;  hT : T ∈ {w ∈ Λ | ∀ v ∈ reach k S, v ≠ w ∧ w - v ∉ dirs}.powerset
  --> ⊢ reach k S ∪ T ∈ {T ∈ Λ'.powerset | reach k T = reach k S}
  · have h2 (v) (hv : v ∈ T) := (hΛ v).1 (mem_filter.1 (mem_powerset.1 hT hv)).1
    --> h2 : ∀ v ∈ T, v ∈ Λ' ∧ v.2 ≠ ↑k
    refine mem_filter.2 ⟨mem_powerset.2 (union_subset (reach_subset.trans hS) fun v hv => (h2 v hv).1), subset_antisymm ?_ ?_⟩
    --> ⊢ reach k (reach k S ∪ T) ⊆ reach k S
    · exact reach_induct (fun v hv e => (mem_union.1 hv).resolve_right fun h => (h2 v h).2 e)
        fun v hv w hw hd _ => (mem_union.1 hw).resolve_right fun h => (ap hT v hv w h).2 hd
    --> ⊢ reach k S ⊆ reach k (reach k S ∪ T)
    · refine fun w hw => (reach_induct (P := fun v => v ∈ reach k S ∧ v ∈ reach k (reach k S ∪ T))
        (fun v hv e => ?_) (fun v hv w hw hd h0 => ?_) w hw).2
      --> w : St;  hw : w ∈ reach k S;  v : St;  hv : v ∈ S;  e : v.2 = ↑k
      --> ⊢ v ∈ reach k S ∧ v ∈ reach k (reach k S ∪ T)
      · exact ⟨reach_base hv e, reach_base (mem_union_left _ (reach_base hv e)) e⟩
      --> w✝ : St;  hw✝ : w✝ ∈ reach k S;  v : St;  hv : v ∈ reach k S ∧ v ∈ reach k (reach k S ∪ T);  w : St
      --> hw : w ∈ S;  hd : w - v ∈ dirs;  h0 : 0 ≤ w.2  ⊢ w ∈ reach k S ∧ w ∈ reach k (reach k S ∪ T)
      · exact ⟨reach_step hv.1 hw hd h0, reach_step hv.2 (mem_union_left _ (reach_step hv.1 hw hd h0)) hd h0⟩
  --> T : Finset St;  hT : T ∈ {T ∈ Λ'.powerset | reach k T = reach k S}
  --> ⊢ T \ reach k S ∈ {w ∈ Λ | ∀ v ∈ reach k S, v ≠ w ∧ w - v ∉ dirs}.powerset
  · rw [mem_filter, mem_powerset] at hT
    --> hT : T ⊆ Λ' ∧ reach k T = reach k S
    rw [← hT.2] at h1 ⊢
    --> h1 : ∀ v ∈ reach k T, 1 ≤ v.2
    --> ⊢ T \ reach k T ∈ {w ∈ Λ | ∀ v ∈ reach k T, v ≠ w ∧ w - v ∉ dirs}.powerset
    refine mem_powerset.2 fun w hw => ?_
    --> w : St;  hw : w ∈ T \ reach k T  ⊢ w ∈ {w ∈ Λ | ∀ v ∈ reach k T, v ≠ w ∧ w - v ∉ dirs}
    rw [mem_sdiff] at hw
    --> hw : w ∈ T ∧ w ∉ reach k T
    refine mem_filter.2 ⟨(hΛ w).2 ⟨hT.1 hw.1, fun e => hw.2 (reach_base hw.1 e)⟩,
      fun v hv => ⟨ne_of_mem_of_not_mem hv hw.2, fun hd => hw.2 (reach_step hv hw.1 hd ?_)⟩⟩
    --> v : St;  hv : v ∈ reach k T;  hd : w - v ∈ dirs  ⊢ 0 ≤ w.2
    have := h1 v hv
    --> this : 1 ≤ v.2
    rw [mem_dirs, Prod.snd_sub w] at hd
    --> hd : (w - v).1.1 = 1 ∧ (w - v).1.2 = 0 ∧ w.2 - v.2 = 0 ∨ (w - v).1.1 = -1 ∧ (w - v).1.2 = 0 ∧ w.2 - v.2 = 0 ∨ (w - v).1.1 = 0 ∧ (w - v).1.2 = 1 ∧ w.2 - v.2 = 0 ∨ (w - v).1.1 = 0 ∧ (w - v).1.2 = -1 ∧ w.2 - v.2 = 0 ∨ (w - v).1.1 = 0 ∧ (w - v).1.2 = 0 ∧ w.2 - v.2 = 1 ∨ (w - v).1.1 = 0 ∧ (w - v).1.2 = 0 ∧ w.2 - v.2 = -1
    omega

#pace
theorem Pr_short_le (hΛ : ∀ v, v ∈ Λ ↔ v ∈ Λ' ∧ v.2 ≠ k) :
    Pr true Λ' (fun S => ∀ v ∈ reach k S, 1 ≤ v.2) ≤ Real.exp (FF Λ - FF Λ') := by
  rw [Real.exp_sub, exp_FF Λ', div_div_eq_mul_div]
  --> ⊢ (Pr true Λ' fun S => ∀ v ∈ reach k S, 1 ≤ v.2) ≤ Real.exp (FF Λ) * Z false Λ' / Z true Λ'
  refine div_le_div_of_nonneg_right ?_ (Z_pos _ _).le
  --> ⊢ ∑ S ∈ Λ'.powerset, wt true S * (fun S => ind ((fun S => ∀ v ∈ reach k S, 1 ≤ v.2) S)) S ≤ Real.exp (FF Λ) * Z false Λ'
  have e := @sum_fiberwise_of_maps_to _ _ ℝ _ Λ'.powerset _ _ _ fun _ => mem_image_of_mem (reach k)
  --> e : ∀ (f : Finset St → ℝ), ∑ j ∈ image (reach k) Λ'.powerset, ∑ i ∈ Λ'.powerset with reach k i = j, f i = ∑ i ∈ Λ'.powerset, f i
  rw [Z, ← e, ← e, mul_sum]
  --> ⊢ ∑ j ∈ image (reach k) Λ'.powerset, ∑ i ∈ Λ'.powerset with reach k i = j, wt true i * … i ≤ ∑ i ∈ image (reach k) Λ'.powerset, Real.exp (FF Λ) * ∑ i ∈ Λ'.powerset with reach k i = i, wt false i
  refine sum_le_sum (forall_mem_image.2 fun S hS => ?_)
  --> S : Finset St;  hS : S ∈ Λ'.powerset
  --> ⊢ ∑ i ∈ Λ'.powerset with reach k i = reach k S, … ≤ Real.exp (FF Λ) * ∑ i ∈ Λ'.powerset with reach k i = reach k S, wt false i
  rw [sum_congr rfl fun T hT => congrArg (fun C : Finset St => wt true T * ind (∀ v ∈ C, 1 ≤ v.2)) (mem_filter.1 hT).2,
    ← sum_mul]
  --> ⊢ (∑ i ∈ Λ'.powerset with reach k i = reach k S, wt true i) * ind (∀ v ∈ reach k S, 1 ≤ v.2) ≤ …
  by_cases h1 : ∀ v ∈ reach k S, 1 ≤ v.2
  --> h1 : ∀ v ∈ reach k S, 1 ≤ v.2
  · obtain ⟨X, hX, h⟩ := sum_reach hΛ (mem_powerset.1 hS) h1
    --> X : Finset St;  hX : X ⊆ Λ
    --> h : ∀ (pm : Bool), ∑ T ∈ Λ'.powerset with reach k T = reach k S, wt pm T = wt pm (reach k S) * Z pm X
    rw [ind_pos h1, mul_one, h, h, wt_true_eq_false fun v hv => by have := h1 v hv; omega, mul_left_comm]
    --> ⊢ wt false (reach k S) * Z true X ≤ wt false (reach k S) * (Real.exp (FF Λ) * Z false X)
    refine mul_le_mul_of_nonneg_left ?_ (wt_pos _ _).le
    --> ⊢ Z true X ≤ Real.exp (FF Λ) * Z false X
    rw [← div_le_iff₀ (Z_pos _ _), ← exp_FF, Real.exp_le_exp]
    --> ⊢ FF X ≤ FF Λ
    exact FF_mono hX
  --> h1 : ¬∀ v ∈ reach k S, 1 ≤ v.2
  · rw [ind_neg h1, mul_zero]
    --> ⊢ 0 ≤ Real.exp (FF Λ) * ∑ i ∈ Λ'.powerset with reach k i = reach k S, wt false i
    exact mul_nonneg (Real.exp_pos _).le (sum_nonneg fun _ _ => (wt_pos _ _).le)

#pace
theorem le_Pr_none {E : Pt → Finset St → Prop} (hE : ∀ p S T, (∀ v, Minus true S v → Minus true T v) → E p S → E p T)
    (h : ∀ p, Pr true Λ (E p) ≤ 1 / 2) (A : Finset Pt) :
    Real.exp (-2 * ∑ p ∈ A, Pr true Λ (E p)) ≤ Pr true Λ fun S => ∀ p ∈ A, ¬E p S := by
  induction A using Finset.induction_on with
  --> ⊢ Real.exp (-2 * ∑ p ∈ ∅, Pr true Λ (E p)) ≤ Pr true Λ fun S => ∀ p ∈ ∅, ¬E p S
  | empty => simp [Pr_eq_one]
  | insert p A hp ih =>
    --> p : Pt;  hp : p ∉ A
    --> ih : Real.exp (-2 * ∑ p ∈ A, Pr true Λ (E p)) ≤ Pr true Λ fun S => ∀ p ∈ A, ¬E p S
    --> ⊢ Real.exp (-2 * ∑ p ∈ insert p A, Pr true Λ (E p)) ≤ Pr true Λ fun S => ∀ p_1 ∈ insert p A, ¬E p_1 S
    have h1 := fkg_minus true Λ (fun S => -ind (¬E p S)) (fun S => -ind (∀ p ∈ A, ¬E p S))
      (fun S T h => neg_le_neg (ind_mono (mt (hE p S T h))))
      fun S T h => neg_le_neg (ind_mono (forall₂_imp fun p _ => mt (hE p S T h)))
    --> h1 : ((Ex true Λ fun S => -ind ¬E p S) * Ex true Λ fun S => -ind (∀ p ∈ A, ¬E p S)) ≤ Ex true Λ fun S => (-ind ¬E p S) * -ind (∀ p ∈ A, ¬E p S)
    simp only [Ex_neg, neg_mul_neg, ← ind_and] at h1
    --> h1 : ((Ex true Λ fun S => ind ¬E p S) * Ex true Λ fun S => ind (∀ p ∈ A, ¬E p S)) ≤ Ex true Λ fun S => ind (¬E p S ∧ ∀ p ∈ A, ¬E p S)
    simp only [forall_mem_insert, sum_insert hp, mul_add, Real.exp_add]
    --> ⊢ Real.exp (-2 * Pr true Λ (E p)) * Real.exp (-2 * ∑ p ∈ A, Pr true Λ (E p)) ≤ Pr true Λ fun S => ¬E p S ∧ ∀ x ∈ A, ¬E x S
    refine le_trans (mul_le_mul ?_ ih (Real.exp_pos _).le (Pr_nonneg _ _ _)) h1
    --> ⊢ Real.exp (-2 * Pr true Λ (E p)) ≤ Pr true Λ fun S => ¬E p S
    have h0 := Pr_nonneg true Λ (E p)
    --> h0 : 0 ≤ Pr true Λ (E p)
    rw [Pr_not, neg_mul, Real.exp_neg, inv_le_iff_one_le_mul₀ (Real.exp_pos _)]
    --> ⊢ 1 ≤ (1 - Pr true Λ (E p)) * Real.exp (2 * Pr true Λ (E p))
    nlinarith [Real.add_one_le_exp (2 * Pr true Λ (E p)), h p]

#pace
theorem conn_map {T : Finset St} (f : St → St) (hf : ∀ a b, b - a ∈ dirs → f b - f a ∈ dirs)
    (h : ∀ a, Up true S a → Up true T (f a)) (c : Conn true S v w) : Conn true T (f v) (f w) := by
  obtain ⟨h1, h2⟩ := c
  --> h1 : Up true S v;  h2 : Relation.ReflTransGen (fun a b => b - a ∈ dirs ∧ Up true S b) v w
  refine ⟨h _ h1, ?_⟩
  --> ⊢ Relation.ReflTransGen (fun a b => b - a ∈ dirs ∧ Up true T b) (f v) (f w)
  induction h2 with
  --> ⊢ Relation.ReflTransGen (fun a b => b - a ∈ dirs ∧ Up true T b) (f v) (f v)
  | refl => rfl
  --> a✝ : Relation.ReflTransGen (fun a b => b - a ∈ dirs ∧ Up true S b) v b✝
  --> e : c✝ - b✝ ∈ dirs ∧ Up true S c✝
  --> ih : Relation.ReflTransGen (fun a b => b - a ∈ dirs ∧ Up true T b) (f v) (f b✝)
  --> ⊢ Relation.ReflTransGen (fun a b => b - a ∈ dirs ∧ Up true T b) (f v) (f c✝)
  | tail _ e ih => exact ih.tail ⟨hf _ _ e.1, h _ e.2⟩

#pace
theorem FF_succ_le (A : Finset Pt) {lo hi : ℕ} (h : hi ≤ lo) : FF (slab A lo (hi + 1)) - FF (slab A lo hi) ≤
    2 * ∑ p ∈ A, Pr true (slab A lo (hi + 1)) fun S => ∃ w, Conn true (shift p S) (0, hi) w ∧ w.2 = 0 := by
  rw [← neg_le_neg_iff, neg_sub, ← neg_mul, ← Real.exp_le_exp]
  --> ⊢ Real.exp (-2 * …) ≤ Real.exp (FF (slab A lo hi) - FF (slab A lo (hi + 1)))
  refine (le_Pr_none (fun p S T h => ?_) (fun p => ?_) A).trans
    (le_trans (Pr_mono fun S hS h v hv => ?_) (Pr_short_le (k := hi) fun v => ?_))
  --> p : Pt;  S T : Finset St;  h : ∀ (v : St), Minus true S v → Minus true T v
  --> ⊢ (∃ w, Conn true (shift p S) (0, ↑hi) w ∧ w.2 = 0) → ∃ w, Conn true (shift p T) (0, ↑hi) w ∧ w.2 = 0
  · refine Exists.imp fun w => And.imp_left (conn_map id (fun _ _ => id) fun a ha => ⟨?_, ha.2⟩)
    --> w a : St;  ha : Up true (shift p S) a  ⊢ id a ∈ shift p T
    simpa [Minus, ha.2 rfl, mem_shift.1 ha.1] using h (a.1 + p, a.2)
  --> p : Pt
  --> ⊢ (Pr true (slab A lo (hi + 1)) fun S => ∃ w, Conn true (shift p S) (0, ↑hi) w ∧ w.2 = 0) ≤ 1 / 2
  · exact (Pr_mono fun S _ ⟨_, c, _⟩ => mem_shift.1 c.1.1).trans (flip_le_half _ _ _ _ hi.cast_nonneg (by omega))
  --> S : Finset St;  hS : S ⊆ slab A lo (hi + 1)
  --> h : ∀ p ∈ A, ¬∃ w, Conn true (shift p S) (0, ↑hi) w ∧ w.2 = 0;  v : St;  hv : v ∈ reach hi S
  --> ⊢ 1 ≤ v.2
  · obtain ⟨p, c⟩ := (mem_reach.1 hv).2
    --> p : Pt;  c : Conn true S (p, ↑hi) v
    refine lt_of_le_of_ne' (reach_induct (P := (0 ≤ ·.2)) (fun _ _ e => by omega) (fun _ _ _ _ _ => id) v hv)
      fun e => h p (mem_slab.1 (hS c.1.1)).1 ⟨shiftEquiv p v, ?_, e⟩
    --> e : v.2 = 0  ⊢ Conn true (shift p S) (0, ↑hi) ((shiftEquiv p) v)
    rw [← sub_self p]
    --> ⊢ Conn true (shift p S) (p - p, ↑hi) ((shiftEquiv p) v)
    exact conn_map (shiftEquiv p) (fun a b => ((isSym_shift p).adj a b).2) (fun a => And.imp_left (mem_image_of_mem _)) c
  --> v : St  ⊢ v ∈ slab A lo hi ↔ v ∈ slab A lo (hi + 1) ∧ v.2 ≠ ↑hi
  · rw [mem_slab, mem_slab, and_assoc]
    --> ⊢ v.1 ∈ A ∧ -↑lo ≤ v.2 ∧ v.2 < ↑hi ↔ v.1 ∈ A ∧ (-↑lo ≤ v.2 ∧ v.2 < ↑(hi + 1)) ∧ v.2 ≠ ↑hi
    exact and_congr_right fun _ => by omega

#pace
/-- A new layer matters only through the flipped paths that join it to the seam. -/
theorem phi_succ_le {lo hi : ℕ} (h : hi ≤ lo) :
    phi lo (hi + 1) - phi lo hi ≤ 2 * dens true lo (hi + 1) fun S => ∃ w, Conn true S (0, hi) w ∧ w.2 = 0 := by
  rw [← div_le_iff₀' two_pos]
  --> ⊢ (phi lo (hi + 1) - phi lo hi) / 2 ≤ dens true lo (hi + 1) fun S => ∃ w, Conn true S (0, ↑hi) w ∧ w.2 = 0
  refine le_dens_of_tendsto (((tendsto_phi _ _).sub (tendsto_phi _ _)).div_const 2) (.of_forall fun N => ?_)
  --> N : ℕ
  --> ⊢ (FF (slab (rect N N) lo (hi + 1)) / ↑N ^ 2 - FF (slab (rect N N) lo hi) / ↑N ^ 2) / 2 ≤ avg true lo (hi + 1) (fun S => …) N
  rw [← sub_div, div_right_comm]
  --> ⊢ (FF (slab (rect N N) lo (hi + 1)) - FF (slab (rect N N) lo hi)) / 2 / ↑N ^ 2 ≤ …
  exact div_le_div_of_nonneg_right ((div_le_iff₀' two_pos).2 (FF_succ_le _ h)) (sq_nonneg _)

end Ising.TopLayer

end

section -- Ising.Value




/-! Owner: helper2. The interface tension in terms of two slab pressures. -/
namespace Ising
open TopLayer Filter

#pace
theorem value_between (H : ℕ) {c : ℝ} (hc : ∀ k, H ≤ k → phi k k ≤ c) : 6 / 5 - c ≤ value ∧ value ≤ 6 / 5 - phi H H := by
  have hN : Tendsto (fun n : ℕ => 2 * n + 1) atTop atTop := tendsto_atTop_mono (fun n => show n ≤ _ by omega) tendsto_id
  have ha := (tendsto_phi H H).comp hN |>.const_sub (6 / 5)
  --> ha : Tendsto (fun x => 6 / 5 - ((fun N => FF (slab (rect N N) H H) / ↑N ^ 2) ∘ fun n => 2 * n + 1) x) atTop (nhds (6 / 5 - phi H H))
  have hb := (Press.tendsto_add_sq 1 c).comp hN |>.const_sub (6 / 5)
  --> hb : Tendsto (fun x => 6 / 5 - ((fun N => (↑N + 1) ^ 2 * c / ↑N ^ 2) ∘ fun n => 2 * n + 1) x) atTop (nhds (6 / 5 - c))
  have key {a b u : ℕ → ℝ} {α β : ℝ} (ha : Tendsto a atTop (nhds α)) (hb : Tendsto b atTop (nhds β))
      (h : ∀ n, H ≤ n → b n ≤ u n ∧ u n ≤ a n) : β ≤ limsup u atTop ∧ limsup u atTop ≤ α := by
    obtain ⟨h1, h2⟩ := eventually_and.1 (eventually_atTop.2 ⟨H, h⟩)
    --> h1 : ∀ᶠ (x : ℕ) in atTop, b x ≤ u x;  h2 : ∀ᶠ (x : ℕ) in atTop, u x ≤ a x
    rw [← ha.limsup_eq, ← hb.limsup_eq]
    --> ⊢ limsup b atTop ≤ limsup u atTop ∧ limsup u atTop ≤ limsup a atTop
    exact ⟨limsup_le_limsup h1 hb.isCoboundedUnder_le (ha.isBoundedUnder_le.mono_le h2),
      limsup_le_limsup h2 (hb.isBoundedUnder_ge.mono_ge h1).isCoboundedUnder_le ha.isBoundedUnder_le⟩
  refine key ha hb fun n hn => ?_
  --> n : ℕ;  hn : H ≤ n
  --> ⊢ 6 / 5 - ((fun N => (↑N + 1) ^ 2 * c / ↑N ^ 2) ∘ fun n => 2 * n + 1) n ≤ Problem.interfaceCost n / (2 * ↑n + 1) ^ 2 ∧ Problem.interfaceCost n / (2 * ↑n + 1) ^ 2 ≤ 6 / 5 - ((fun N => FF (slab (rect N N) H H) / ↑N ^ 2) ∘ fun n => 2 * n + 1) n
  rw [Cube.interfaceCost_eq, Cube.cube, Z_shift, Z_shift, ← FF, sub_div, mul_div_cancel_right₀ _ (by positivity),
    sub_le_sub_iff_left, sub_le_sub_iff_left, show 2 * (n : ℝ) + 1 = (2 * n + 1 : ℕ) by norm_cast]
  --> ⊢ FF (slab (rect (2 * n + 1) (2 * n + 1)) n (n + 1)) / ↑(2 * n + 1) ^ 2 ≤ … ∧ … ≤ FF (slab (rect (2 * n + 1) (2 * n + 1)) n (n + 1)) / ↑(2 * n + 1) ^ 2
  refine ⟨div_le_div_of_nonneg_right ((FF_le_phi ..).trans ?_) (sq_nonneg _),
    div_le_div_of_nonneg_right (FF_mono (slab_mono subset_rfl hn (by omega))) (sq_nonneg _)⟩
  --> ⊢ phi n (n + 1) * (↑(2 * n + 1) + 1) * (↑(2 * n + 1) + 1) ≤ (↑((fun n => 2 * n + 1) n) + 1) ^ 2 * c
  rw [mul_rotate, ← sq]
  --> ⊢ (↑(2 * n + 1) + 1) ^ 2 * phi n (n + 1) ≤ (↑((fun n => 2 * n + 1) n) + 1) ^ 2 * c
  exact mul_le_mul_of_nonneg_left ((phi_mono n.le_succ le_rfl).trans (hc _ (by omega))) (sq_nonneg _)

#pace
/-- Any summable bound on the increments bounds the truncation error. -/
theorem value_between_of_step (H : ℕ) (ε : ℕ → ℝ) (h0 : ∀ k, 0 ≤ ε k)
    (h : ∀ lo k, H ≤ k → k ≤ lo → 2 * (phi lo (k + 1) - phi lo k) ≤ ε k - ε (k + 1)) :
    6 / 5 - phi H H - ε H ≤ value ∧ value ≤ 6 / 5 - phi H H := by
  rw [sub_sub]
  --> ⊢ 6 / 5 - (phi H H + ε H) ≤ value ∧ value ≤ 6 / 5 - phi H H
  refine value_between H fun k hk => (le_add_of_nonneg_right (h0 k)).trans ?_
  --> k : ℕ;  hk : H ≤ k  ⊢ phi k k + ε k ≤ phi H H + ε H
  induction k, hk using Nat.le_induction with
  --> ⊢ phi H H + ε H ≤ phi H H + ε H
  | base => rfl
  | succ k hk ih =>
    --> ih : phi k k + ε k ≤ phi H H + ε H  ⊢ phi (k + 1) (k + 1) + ε (k + 1) ≤ phi H H + ε H
    have e : phi k (k + 1) = phi (k + 1) k := congrArg₂ (· - ·) (fe_comm ..) (fe_comm ..)
    linarith [h k k hk le_rfl, h (k + 1) k hk k.le_succ]

#pace
theorem value_between_rho (H : ℕ) : 6 / 5 - phi H H - 5 * rho ^ (H + 1) ≤ value ∧ value ≤ 6 / 5 - phi H H := by
  have h0 := rho_pos
  --> h0 : 0 < rho
  refine value_between_of_step H (fun k => 5 * rho ^ (k + 1)) (fun _ => by positivity) fun lo k _ h => ?_
  --> lo k : ℕ;  x✝ : H ≤ k;  h : k ≤ lo
  --> ⊢ 2 * (phi lo (k + 1) - phi lo k) ≤ 5 * rho ^ (k + 1) - 5 * rho ^ (k + 1 + 1)
  rw [pow_succ rho (k + 1)]
  --> ⊢ 2 * (phi lo (k + 1) - phi lo k) ≤ 5 * rho ^ (k + 1) - 5 * (rho ^ (k + 1) * rho)
  have top : _ ≤ 0.85 * rho ^ (k + 1) := Runs.dens_top (lo := lo) (by omega)
  --> top : (dens true lo (k + 1) fun S => ∃ w, Conn true S (0, ↑k) w ∧ w.2 = 0) ≤ 0.85 * rho ^ (k + 1)
  nlinarith [phi_succ_le h, rho_le, pow_pos h0 (k + 1)]

#pace
theorem value_le (H : ℕ) : value ≤ 6 / 5 - (fe true H H - fe false H H) := (value_between_rho H).2

#pace
theorem le_value (H : ℕ) (h : 1 ≤ H) : 6 / 5 - (fe true H H - fe false H H) - 5 * rho ^ (H + 1) ≤ value :=
  (value_between_rho H).1

end Ising

end

section -- Cert.Sound





/-! Owner: helper2. What the other stages of Cert/Bounds.prog prove. -/
namespace Prog
open Finset Matrix Alg Mpo Cert Sketch.Mix
attribute [local irreducible] spins Views.ten Views.opd Views.wt
variable {E : Env} {μ : Sketch.Mix (3 * E.V.J)} {F G B X N P m a t i j : ℕ} {x y a₀ b₀ : ℝ} {da db : ℕ → ℝ}

#pace
theorem Views.trf_undo (V : Views) : trf (spins _ 4)ᵀ (tp (V.undo t)) = tp (V.ten t) := by rw [← tp_trf, undo, trf_trf, spins_undo, trf_one]

#pace
theorem Env.Ok.seen (h : E.Ok μ) : E.V.seen 3 (operand t 0 1 0) 3 = E.V.undo t ∧ E.V.seen 3 (operand t 1 1 0) 3 = tp (E.V.undo t) := by
  have (f) (hf : f < 2) : let x := operand t f 1 0; x % 4 = 0 ∧ x / 4 % 4 = 1 ∧ x / 16 % 2 = f ∧ x / 32 = t := by dsimp only [operand]; /-> ⊢ (32 * t + 16 * f + 4 * 1 + 0) % 4 = 0 ∧ (32 * t + 16 * f + 4 * 1 + 0) / 4 % 4 = 1 ∧ (32 * t + 16 * f + 4 * 1 + 0) / 16 % 2 = f ∧ (32 * t + 16 * f + 4 * 1 + 0) / 32 = t -/ omega
  simp [Views.seen, Views.undo, this, h.V.vertex_zero, turn, tp_trf]

#pace
theorem Env.Ok.gram (h : E.Ok μ) (e : E.V.isGram j N P = 1) : μ.Le (hs (block 1 (spins _ 3) (E.V.undo N) (spins _ 3) 1 *
    block 1 (spins _ 3) (tp (E.V.undo N)) (spins _ 3) 1 - stk (E.V.ten P) * (stk (E.V.ten P))ᵀ)) (E.b j) := by
  simp only [h.V.isGram_eq, ite_one] at e
  obtain ⟨hj, e1, e2, e⟩ := e
  --> hj : j < E.V.J;  e1 : E.V.joined (8 * j) (8 * j + 1) = 1;  e2 : E.V.joined (8 * j + 2) (8 * j + 3) = 1
  have := h.norms j hj
  --> this : μ.Le (E.V.norm j) (E.b j)
  have neg : stk (E.V.opd (operand P 0 1 3)) = -stk (E.V.ten P) := by
    rw [E.V.opd_operand two_pos (by omega) (by omega), h.V.vertex_const (by omega) rfl, spins_one, trf_one]
    --> ⊢ stk ((fun x => (-1) ^ 3) • turn 0 (E.V.ten P)) = -stk (E.V.ten P)
    exact Matrix.ext fun _ _ => by norm_num [stk, turn]
  simp only [Views.norm, Views.mat, block_gauge (h.V.wt_joined e1), block_gauge (h.V.wt_joined e2)] at this
  simpa only [e, h.seen, E.V.seen_eq (F := 1) _ (.inl (by omega)), E.V.seen_eq (G := 1) _ (.inr (by omega)), h.V.wt_zero, h.V.rules, Nat.reduceLT, spins_two, block_outer, neg, tp_tp, Matrix.neg_mul, ← sub_eq_add_neg] using this

#pace
theorem OpNorm.Ok.sound {S : OpNorm} (h : S.Ok E F X G) (hE : E.Ok μ) : Wtd 1 (block 1 (spins _ F) (E.V.seen F X G) (spins _ G) 1) (E.V.wt S.b) S.bound :=
  h.bound_eq ▸ .of_op (hE.op h.jobs.1) (hE.V.wt_inv h.jobs.2)

#pace
theorem Lifted.Ok.sound {S : Lifted} (h : S.Ok E B) (hE : E.Ok μ) (e : E.V.cancel m B 0 = 1) (X) :
    hs (block 1 (spins _ 3) X (spins _ 3) (E.V.wt m)) ≤ S.bound * Cert.size (dg (E.V.wt S.a) * trf (spins _ 4)ᵀ (tp X)) := by
  refine h.bound_eq ▸ lift_le (Real.sqrt_nonneg _) (fun s i => ?_) X
  --> s : Col E.V.H;  i : E.V.Label
  --> ⊢ ∑ t, (∏ k, share (s k) (t k)) * E.V.wt m t i ^ 2 ≤ (√(E.rows S.job) * E.V.wt S.a s i) ^ 2
  have h1 := (hE.rows h.jobs.1).1 rfl (s, i)
  --> h1 : ∑ q, |block (E.V.wt S.p) (spins E.V.H 1) (E.V.opd unit) (spins E.V.H 4) (E.V.wt S.q) (s, i) q| ≤ E.rows S.job
  grw [mul_pow, Real.sq_sqrt (h1.trans' (by positivity)), ← h1, ← abs_sum_le_sum_abs, ← le_abs_self]
  --> ⊢ … ≤ (∑ i_1, block (E.V.wt S.p) (spins E.V.H 1) (E.V.opd unit) (spins E.V.H 4) (E.V.wt S.q) (s, i) i_1) * E.V.wt S.a s i ^ 2
  simp [hE.V.rules, block_left, Fintype.sum_prod_type, one_apply, sum_mul]
  --> ⊢ … ≤ ∑ i_1, E.V.wt S.p s i * E.V.wt S.q i_1 i * spins E.V.H 4 s i_1 * E.V.wt S.a s i ^ 2
  refine sum_le_sum fun t _ => (mul_le_mul_of_nonneg_right (share_le s t) (sq_nonneg _)).trans_eq ?_
  --> t : Col E.V.H;  x✝ : t ∈ univ
  --> ⊢ spins E.V.H 4 s t * E.V.wt m t i ^ 2 = E.V.wt S.p s i * E.V.wt S.q t i * spins E.V.H 4 s t * E.V.wt S.a s i ^ 2
  have e : E.V.wt m t i * E.V.wt B t i = 1 := congrFun₂ (hE.V.wt_inv e) t i
  linear_combination (norm := (simp only [hE.V.wt_zero, Pi.one_apply]; ring)) spins _ 4 s t * (E.V.wt S.q t i * (congr($e ^ 2) - hE.V.wt_cancel h.jobs.2.1 s i) - E.V.wt m t i ^ 2 * hE.V.wt_cancel h.jobs.2.2 t i)

#pace
theorem Env.Ok.corner (h : E.Ok μ) (hm : m < 4) (hB : tp (E.V.ten B) = E.V.ten B) (e : E.V.isSketch j a 4 (operand P 1 3 m) (operand B 0 3 m) (plain N 1) 0 = 1) :
    μ.Le (Cert.size (dg (E.V.wt a) * trf (spins _ 4)ᵀ (tp (E.V.vertex m • trf (spins _ 3) (E.V.ten B) * E.V.vertex m • trf (spins _ 3) (E.V.ten P) - E.V.undo N)))) (E.b j) := by
  have (X : E.V.Family) : tp (E.V.vertex m • X) = E.V.vertex m • tp X := rfl
  have e := h.sketch e
  --> e : μ.Le (Cert.size (dg (E.V.wt a) * (trf (spins E.V.H 4)ᵀ (E.V.opd (operand P 1 3 m) * E.V.opd (operand B 0 3 m)) - E.V.opd (plain N 1)) * dg (E.V.wt 0))) (E.b j)
  rw [E.V.opd_operand one_lt_two (by omega) hm, E.V.opd_operand two_pos (by omega) hm] at e
  --> e : μ.Le (Cert.size (dg (E.V.wt a) * (trf (spins E.V.H 4)ᵀ (E.V.vertex m • trf (spins E.V.H 3) (turn 1 (E.V.ten P)) * E.V.vertex m • trf (spins E.V.H 3) (turn 0 (E.V.ten B))) - E.V.opd (plain N 1)) * dg (E.V.wt 0))) (E.b j)
  simpa only [h.V.rules, Nat.reduceLT, mul_one, tp_sub, trf_sub, E.V.trf_undo, tp_mul, this, tp_trf, hB] using e

#pace
theorem Product.Ok.sound {S : Product} (h : S.Ok E i j) (hx : μ.Le x (E.b i)) (hy : μ.Le y (E.b j)) : μ.Le (x * y) S.bound := by
  have key {x v} (c) (h : μ.Le x v) : μ.Le (max (x - c) 0) fun i => max (v i - c) 0 := by
    refine ⟨le_max_right .., max_le ((sum_le_sum fun i _ => mul_le_mul_of_nonneg_left (le_max_left ..) (μ.nonneg i)).trans' ?_)
      (sum_nonneg fun i _ => mul_nonneg (μ.nonneg i) (le_max_right ..))⟩
    --> ⊢ x - c ≤ ∑ i ∈ range (3 * E.V.J), μ.t i * (v i - c)
    simpa only [mul_sub, sum_sub_distrib, ← sum_mul, μ.total, one_mul] using sub_le_sub_right h.2 c
  obtain ⟨x0, y0, t0⟩ := h.signs
  --> x0 : 0 ≤ S.x;  y0 : 0 ≤ S.y;  t0 : 0 < S.t
  have a := key S.x hx
  --> a : μ.Le (max (x - S.x) 0) fun i_1 => max (E.b i i_1 - S.x) 0
  have b := key S.y hy
  --> b : μ.Le (max (y - S.y) 0) fun i => max (E.b j i - S.y) 0
  have c := mul_le_mul_of_nonneg (sub_le_iff_le_add.1 (le_max_left (x - S.x) 0)) (sub_le_iff_le_add.1 (le_max_left ..)) hx.1 (add_nonneg b.1 y0)
  --> c : x * y ≤ (max (x - S.x) 0 + S.x) * (max (y - S.y) 0 + S.y)
  rw [funext h.bound_eq]
  --> ⊢ μ.Le (x * y) fun x => let X := max (E.b i x - S.x) 0; let Y := max (E.b j x - S.y) 0; S.x * S.y + S.x * Y + S.y * X + 0.25 * (S.t * X + 1 / S.t * Y) ^ 2
  refine ((((Le.const (mul_nonneg x0 y0)).add (b.mul x0)).add (a.mul y0)).add
    (((a.mul t0.le).add (b.mul (one_div_pos.2 t0).le)).pow.mul (by norm_num))).of_le (mul_nonneg hx.1 hy.1) ?_
  --> ⊢ x * y ≤ S.x * S.y + S.x * max (y - S.y) 0 + S.y * max (x - S.x) 0 + 0.25 * (S.t * max (x - S.x) 0 + 1 / S.t * max (y - S.y) 0) ^ 2
  generalize max (x - S.x) 0 = X, max (y - S.y) 0 = Y at c
  --> X Y : ℝ;  c : x * y ≤ (X + S.x) * (Y + S.y)
  --> ⊢ x * y ≤ S.x * S.y + S.x * Y + S.y * X + 0.25 * (S.t * X + 1 / S.t * Y) ^ 2
  linear_combination c + sq_nonneg (S.t * X - 1 / S.t * Y) / 4 - X * Y * mul_inv_cancel₀ t0.ne'

#pace
theorem itself (_ : μ.Le x da) : x ≤ x := le_rfl

#pace
theorem Square.Ok.sound {S : Square} (h : S.Ok E B X) (hE : E.Ok μ) : μ.Le |tr ((E.V.opd B * E.V.opd X) ^ 2) - S.value| S.slack := by
  obtain ⟨e1, e2, e3⟩ := h.jobs.imp hE.sketch (And.imp (Or.imp_right hE.sketch) hE.V.wt_inv)
  --> e1 : μ.Le (Cert.size (dg (E.V.wt S.d) * (trf (spins E.V.H 1)ᵀ (E.V.opd B * E.V.opd X) - E.V.opd S.Y) * dg (E.V.wt S.D))) (E.b S.BX)
  --> e2 : S.Y = S.Z ∨ μ.Le (Cert.size (dg (E.V.wt S.d) * (trf (spins E.V.H 1)ᵀ (E.V.opd S.Y * E.V.opd unit) - E.V.opd S.Z) * dg (E.V.wt S.D))) (E.b S.dY)
  --> e3 : E.V.wt S.D * E.V.wt S.d = 1
  have ht := h.traces.imp hE.trace (And.imp hE.trace hE.trace)
  --> ht : μ.Le |tr (E.V.opd B * E.V.opd X * E.V.opd S.Z) - E.mid S.BXZ| (E.rad S.BXZ) ∧ μ.Le |tr (E.V.opd S.Y * E.V.opd unit * E.V.opd S.Y) - E.mid S.YY| (E.rad S.YY) ∧ μ.Le |tr (E.V.opd S.Y * E.V.opd unit * E.V.opd S.Z) - E.mid S.YZ| (E.rad S.YZ)
  simp only [hE.V.rules, mul_one, transpose_one] at e1 e2 ht
  --> e1 : μ.Le (Cert.size (dg (E.V.wt S.d) * (E.V.opd B * E.V.opd X - E.V.opd S.Y) * dg (E.V.wt S.D))) (E.b S.BX)
  --> e2 : S.Y = S.Z ∨ μ.Le (Cert.size (dg (E.V.wt S.d) * (E.V.opd S.Y - E.V.opd S.Z) * dg (E.V.wt S.D))) (E.b S.dY)
  --> ht : … ∧ μ.Le |tr (E.V.opd S.Y * E.V.opd S.Y) - E.mid S.YY| (E.rad S.YY) ∧ μ.Le |tr (E.V.opd S.Y * E.V.opd S.Z) - E.mid S.YZ| (E.rad S.YZ)
  obtain ⟨h1, h2, h3⟩ := ht
  --> h1 : μ.Le |tr (E.V.opd B * E.V.opd X * E.V.opd S.Z) - E.mid S.BXZ| (E.rad S.BXZ)
  --> h2 : μ.Le |tr (E.V.opd S.Y * E.V.opd S.Y) - E.mid S.YY| (E.rad S.YY)
  --> h3 : μ.Le |tr (E.V.opd S.Y * E.V.opd S.Z) - E.mid S.YZ| (E.rad S.YZ)
  have hv := square_le (d := dg (E.V.wt S.d)) (d' := dg (E.V.wt S.D)) (funext fun s => (diagonal_mul_diagonal ..).trans (congrArg (dg · s) e3)) (itself h1) (itself h2) (itself h3)
  rw [← sq, ← h.value_eq] at hv
  --> hv : have R := Cert.size (dg (E.V.wt S.d) * (E.V.opd B * E.V.opd X - E.V.opd S.Y) * dg (E.V.wt S.D)); |tr ((E.V.opd B * E.V.opd X) ^ 2) - S.value| ≤ R ^ 2 + 2 * (R * Cert.size (dg (E.V.wt S.d) * (E.V.opd S.Y - E.V.opd S.Z) * dg (E.V.wt S.D))) + (2 * |tr (E.V.opd B * E.V.opd X * E.V.opd S.Z) - E.mid S.BXZ| + |tr (E.V.opd S.Y * E.V.opd S.Y) - E.mid S.YY| + 2 * |tr (E.V.opd S.Y * E.V.opd S.Z) - E.mid S.YZ|)
  refine funext h.slack_eq ▸ ((e1.pow.add (.mul ?_ zero_le_two)).add (((h1.mul zero_le_two).add h2).add (h3.mul zero_le_two))).of_le (abs_nonneg _) hv
  --> ⊢ μ.Le (Cert.size (dg (E.V.wt S.d) * (E.V.opd B * E.V.opd X - E.V.opd S.Y) * dg (E.V.wt S.D)) * Cert.size (dg (E.V.wt S.d) * (E.V.opd S.Y - E.V.opd S.Z) * dg (E.V.wt S.D))) fun x => if S.Y = S.Z then 0 else S.product.bound x
  split_ifs with e
  --> e : S.Y = S.Z  ⊢ μ.Le … fun x => 0
  · simpa only [e, sub_self, mul_zero, zero_mul, Cert.size_zero] using Le.const le_rfl
  --> e : ¬S.Y = S.Z  ⊢ μ.Le … fun x => S.product.bound x
  · exact h.product.sound e1 (e2.resolve_left e)

#pace
theorem Ratio.Ok.sound {S : Ratio} (h : S.Ok E a₀ da b₀ db) (hx : μ.Le |x - a₀| da) (hy : μ.Le |y - b₀| db) :
    0 < y ∧ 0.5 ≤ x / y ∧ μ.Le |x / y - 1 - S.value| S.error := by
  obtain ⟨h1, h2, h3⟩ := h.small
  --> h1 : 0.9999 ≤ b₀;  h2 : |S.value| ≤ 1e-4;  h3 : ∀ i < 3 * E.V.J, S.error i ≤ 1e-4
  have e := (hx.add hy).mul (c := 1.002) (by norm_num)
  --> e : μ.Le (1.002 * (|x - a₀| + |y - b₀|)) fun i => 1.002 * (da i + db i)
  rw [← funext h.error_eq] at e
  --> e : μ.Le (1.002 * (|x - a₀| + |y - b₀|)) S.error
  replace h3 := e.le h3
  --> h3 : 1.002 * (|x - a₀| + |y - b₀|) ≤ 1e-4
  rw [abs_le, h.value_eq] at h2
  --> h2 : -1e-4 ≤ a₀ / b₀ - 1 ∧ a₀ / b₀ - 1 ≤ 1e-4
  have y1 : 0.9998 ≤ y := by linarith only [h1, h3, hx.1, neg_le_abs (y - b₀)]
  have y0 : 0 < y := y1.trans_lt' (by norm_num)
  have : |x / y - 1 - S.value| ≤ 1.002 * (|x - a₀| + |y - b₀|) := by
    rw [show x / y - 1 - S.value = (x - a₀ - a₀ / b₀ * (y - b₀)) / y by rw [h.value_eq]; field, abs_div, abs_of_pos y0]
    --> ⊢ |x - a₀ - a₀ / b₀ * (y - b₀)| / y ≤ 1.002 * (|x - a₀| + |y - b₀|)
    grw [abs_sub, abs_mul, show |a₀ / b₀| ≤ 1.001 from abs_le.2 (by constructor <;> linarith only [h2])]
    --> ⊢ (|x - a₀| + 1.001 * |y - b₀|) / y ≤ 1.002 * (|x - a₀| + |y - b₀|)
    exact (div_le_iff₀ y0).2 (by nlinarith only [y1, hx.1, hy.1])
  exact ⟨y0, by linarith only [abs_le.1 this, h3, h2, h.value_eq], e.of_le (abs_nonneg _) this⟩

#pace
theorem Rayleigh.Ok.sound {S : Rayleigh} (h : S.Ok E F B) (hE : E.Ok μ) (hF : F = 2 ∨ F = 3) : let v := E.V.vec (F - 2) S.v
    μ.Le |ip (stk v) (stk (op (spins _ F) (E.V.opd B) v)) - S.S.value| S.S.slack ∧ μ.Le |ip (stk v) (stk v) - E.mid S.vv| (E.rad S.vv) := by
  have e (i X) : ip (stk (E.V.vec i S.v)) (stk X) = tr (E.V.vec i S.v * X) := by rw [tr_comm, tr_mul, Views.vec, tp_trf, hE.V.tp_ten h.jobs.1, ip_comm]
  simpa only [e, tr_op, hE.V.rules, E.V.trf_vec hF, Nat.two_pos, mul_one, sq] using And.intro (h.S.sound hE) (hE.trace h.jobs.2)

#pace
theorem AtLeast.Ok.sound {S : AtLeast} (h : S.Ok E m) (hE : E.Ok μ) (hm : m = 1 ∨ m = 2) :
    ∃ e, μ.Le e S.error ∧ S.centre - e ≤ Ising.fe (m = 2) E.V.H E.V.H := by
  have ring := ((hE.V.apriori m).scale (Real.exp_pos (E.V.logLam m))).ring (E.V.ten S.P)
  --> ring : ∑ σ, ((slabModel (decide (m = 2)) E.V.H).scale (Real.exp (E.V.logLam m))).w σ * (trf (spins E.V.H 3) (E.V.ten S.P) σ ^ 4).trace ≤ Real.exp (Ising.fe (decide (m = 2)) E.V.H E.V.H - Real.log (Real.exp (E.V.logLam m))) * hs (∑ s, (E.V.ten S.P s)ᵀ * E.V.ten S.P s) ^ 2
  have hS := h.S.sound hE
  --> hS : μ.Le |tr ((E.V.opd (operand S.P 0 3 m) * E.V.opd (operand S.P 0 3 0)) ^ 2) - S.S.value| S.S.slack
  obtain ⟨h1, h2, h3⟩ := h.jobs.imp hE.sketch (And.imp hE.trace hE.trace)
  --> h1 : μ.Le (Cert.size (dg (E.V.wt 0) * (trf (spins E.V.H 2)ᵀ (E.V.opd (plain S.P 1) * E.V.opd (plain S.P 0)) - E.V.opd (operand S.G 0 0 0)) * dg (E.V.wt 0))) (E.b S.PP)
  --> h2 : μ.Le |tr (E.V.opd (plain S.P 0) * E.V.opd (operand S.G 0 2 0) * E.V.opd (plain S.P 1)) - E.mid S.PGP| (E.rad S.PGP)
  --> h3 : μ.Le |tr (E.V.opd (operand S.G 0 0 0) * E.V.opd unit * E.V.opd (operand S.G 1 0 0)) - E.mid S.GG| (E.rad S.GG)
  simp only [hE.V.rules, Nat.reduceLT, mul_one, one_mul, Views.vec, spins_two, spins_zero, trf_keep, trf_drop, trf_sum, only_sub, tr_tp, size_only] at h1 h2 h3
  --> h1 : μ.Le (hs (∑ s, (tp (E.V.ten S.P) * E.V.ten S.P) s - E.V.ten S.G 0)) (E.b S.PP)
  --> h2 : μ.Le |tr (E.V.ten S.P * const (E.V.ten S.G 0) * tp (E.V.ten S.P)) - E.mid S.PGP| (E.rad S.PGP)
  --> h3 : μ.Le |hs (E.V.ten S.G 0) ^ 2 - E.mid S.GG| (E.rad S.GG)
  rw [tr_comm, ← mul_assoc] at h2
  --> h2 : μ.Le |tr (tp (E.V.ten S.P) * E.V.ten S.P * const (E.V.ten S.G 0)) - E.mid S.PGP| (E.rad S.PGP)
  simp only [tr, Pi.mul_apply, tp, Cert.const, ← trace_sum, ← sum_mul] at h1 h2
  --> h1 : μ.Le (hs (∑ s, (E.V.ten S.P s)ᵀ * E.V.ten S.P s - E.V.ten S.G 0)) (E.b S.PP)
  --> h2 : μ.Le |((∑ i, (E.V.ten S.P i)ᵀ * E.V.ten S.P i) * E.V.ten S.G 0).trace - E.mid S.PGP| (E.rad S.PGP)
  generalize hG : ∑ s, (E.V.ten S.P s)ᵀ * E.V.ten S.P s = G at ring h1 h2
  --> G : Matrix E.V.Label E.V.Label ℝ;  hG : ∑ s, (E.V.ten S.P s)ᵀ * E.V.ten S.P s = G
  --> ring : … ≤ … * hs G ^ 2;  h1 : μ.Le (hs (G - E.V.ten S.G 0)) (E.b S.PP)
  --> h2 : μ.Le |(G * E.V.ten S.G 0).trace - E.mid S.PGP| (E.rad S.PGP)
  rw [trace_mul_comm, show G = Gᵀ by simp [← hG, transpose_sum], ← ip_eq_trace] at h2
  --> h2 : μ.Le |ip (E.V.ten S.G 0) G - E.mid S.PGP| (E.rad S.PGP)
  obtain ⟨y0, x0, e⟩ := h.rho.sound (x := hs G ^ 2) ((h1.pow.add ((h2.mul zero_le_two).add h3)).of_le (abs_nonneg _) (by
    --> ⊢ |hs G ^ 2 - (2 * E.mid S.PGP - E.mid S.GG)| ≤ hs (G - E.V.ten S.G 0) ^ 2 + (2 * |ip (E.V.ten S.G 0) G - E.mid S.PGP| + |hs (E.V.ten S.G 0) ^ 2 - E.mid S.GG|)
    grw [← abs_sq (hs (_ - _)), ← abs_two, ← abs_mul, ← abs_sub, ← abs_add_le, abs_two]
    --> ⊢ … ≤ |hs (G - E.V.ten S.G 0) ^ 2 + (2 * (ip (E.V.ten S.G 0) G - E.mid S.PGP) - (hs (E.V.ten S.G 0) ^ 2 - E.mid S.GG))|
    simp only [hs, ip, flat_sub, nrm_sub_sq]
    --> ⊢ |nrm (flat G) ^ 2 - (2 * E.mid S.PGP - E.mid S.GG)| ≤ |flat G ⬝ᵥ flat G - 2 * flat (E.V.ten S.G 0) ⬝ᵥ flat G + flat (E.V.ten S.G 0) ⬝ᵥ flat (E.V.ten S.G 0) + (2 * (flat (E.V.ten S.G 0) ⬝ᵥ flat G - E.mid S.PGP) - (nrm (flat (E.V.ten S.G 0)) ^ 2 - E.mid S.GG))|
    exact (congrArg abs (by simp only [nrm_sq]; ring)).le)) hS
  --> y0 : 0 < tr ((E.V.opd (operand S.P 0 3 m) * E.V.opd (operand S.P 0 3 0)) ^ 2)
  --> x0 : 0.5 ≤ hs G ^ 2 / tr ((E.V.opd (operand S.P 0 3 m) * E.V.opd (operand S.P 0 3 0)) ^ 2)
  --> e : μ.Le |hs G ^ 2 / tr ((E.V.opd (operand S.P 0 3 m) * E.V.opd (operand S.P 0 3 0)) ^ 2) - 1 - S.rho.value| S.rho.error
  refine ⟨_, funext h.error_eq ▸ e, ?_⟩
  --> ⊢ S.centre - |hs G ^ 2 / tr ((E.V.opd (operand S.P 0 3 m) * E.V.opd (operand S.P 0 3 0)) ^ 2) - 1 - S.rho.value| ≤ …
  replace ring := ring.trans_eq' (c := tr ((E.V.opd (operand S.P 0 3 m) * E.V.opd (operand S.P 0 3 0)) ^ 2)) (by
    --> ⊢ ∑ σ, ((slabModel (decide (m = 2)) E.V.H).scale (Real.exp (E.V.logLam m))).w σ * (trf (spins E.V.H 3) (E.V.ten S.P) σ ^ 4).trace = …
    simp (disch := omega) [tr, ← hE.V.vertex_sq hm, E.V.opd_operand, hE.V.vertex_zero, turn, pow_succ, mul_assoc])
  --> ring : tr ((E.V.opd (operand S.P 0 3 m) * E.V.opd (operand S.P 0 3 0)) ^ 2) ≤ …
  generalize tr (_ : E.V.Family) = y at ring y0 x0 ⊢
  --> y : ℝ
  --> ring : y ≤ Real.exp (Ising.fe (decide (m = 2)) E.V.H E.V.H - Real.log (Real.exp (E.V.logLam m))) * hs G ^ 2
  --> y0 : 0 < y;  x0 : 0.5 ≤ hs G ^ 2 / y
  --> ⊢ S.centre - |hs G ^ 2 / y - 1 - S.rho.value| ≤ Ising.fe (decide (m = 2)) E.V.H E.V.H
  rw [Real.log_exp] at ring
  --> ring : y ≤ Real.exp (Ising.fe (decide (m = 2)) E.V.H E.V.H - E.V.logLam m) * hs G ^ 2
  have := (Real.add_one_le_exp _).trans_eq' (sub_add_cancel (hs G ^ 2 / y) 1)
  --> this : hs G ^ 2 / y ≤ Real.exp (hs G ^ 2 / y - 1)
  grw [← one_le_div y0, mul_div_assoc, this, ← Real.exp_add, Real.one_le_exp_iff] at ring
  --> ring : 0 ≤ Ising.fe (decide (m = 2)) E.V.H E.V.H - E.V.logLam m + (hs G ^ 2 / y - 1)
  linear_combination ring + h.centre_eq + le_abs_self (hs G ^ 2 / y - 1 - S.rho.value)

#pace
theorem Squares.Ok.sound {S : Squares} {θ p g g₂ o Y k d0 d1} (h : S.Ok (3 * E.V.J) k g (1.0001 * g + 2 * (1 - o ^ 2)) g₂ d0 d1 da db)
    (hk : Exponent θ (0.9999 * p) (o ^ 2) Y k) (hY : 1 ≤ Y) (h0 : μ.Le x d0) (h1 : μ.Le y d1) (h2 : μ.Le a₀ da) (h3 : μ.Le b₀ db) :
    ∃ k D₀ D₁ K₂ D₂, Modes θ p g g₂ o Y k 0 D₀ 0 D₁ K₂ D₂ ∧ μ.Le (D₀ * x ^ 2 + D₁ * y ^ 2 + k * (K₂ * a₀ ^ 2 + D₂ * b₀ ^ 2)) S.error := by
  have := h.modes
  --> this : ∀ i < 3 * E.V.J, (0 < S.a0 i ∧ 0 < S.a1 i ∧ 0 < S.a2 i ∧ 0 < S.b2 i) ∧ (1 ≤ 9 * S.u i ∧ k * S.u i ≤ 1 ∧ S.a0 i ≤ 1 ∧ 2 * S.a1 i ≤ 1) ∧ (1 + 1.0011 * (1 - g) * S.a0 i) * S.lo ≤ S.u i ∧ S.u i ≤ (1 - 1.0011 * (1 + (1.0001 * g + 2 * (1 - o ^ 2))) * S.a1 i) * S.hi ∧ S.b2 i ≤ S.room S.near (S.u i) (S.a2 i) ∧ S.b2 i ≤ S.room S.far (S.u i) (S.a2 i)
  simp only [forall_and, h.lo_eq, h.hi_eq, h.near_eq, h.far_eq, h.room_eq] at this
  obtain ⟨⟨a0, a1, a2, b2⟩, ⟨c1, c2, c3, c4⟩, c5, c6, c7, c8⟩ := this
  --> a0 : ∀ x < 3 * E.V.J, 0 < S.a0 x;  a1 : ∀ x < 3 * E.V.J, 0 < S.a1 x;  a2 : ∀ x < 3 * E.V.J, 0 < S.a2 x
  --> b2 : ∀ x < 3 * E.V.J, 0 < S.b2 x;  c1 : ∀ x < 3 * E.V.J, 1 ≤ 9 * S.u x
  --> c2 : ∀ x < 3 * E.V.J, k * S.u x ≤ 1;  c3 : ∀ x < 3 * E.V.J, S.a0 x ≤ 1
  --> c4 : ∀ x < 3 * E.V.J, 2 * S.a1 x ≤ 1
  --> c5 : ∀ x < 3 * E.V.J, (1 + 1.0011 * (1 - g) * S.a0 x) * (1.001 * g) ≤ S.u x
  --> c6 : ∀ x < 3 * E.V.J, S.u x ≤ (1 - 1.0011 * (1 + (1.0001 * g + 2 * (1 - o ^ 2))) * S.a1 x) * (0.9998 * (1 - (1.0001 * g + 2 * (1 - o ^ 2))))
  --> c7 : ∀ x < 3 * E.V.J, S.b2 x ≤ (S.u x - 1.0011 * (1 - g₂) * S.a2 x) * (0.9989 * (1 - g₂))
  --> c8 : ∀ x < 3 * E.V.J, S.b2 x ≤ (S.u x - 1.0011 * (1 + (g₂ + 5e-2)) * S.a2 x) * (0.9989 * (1 + (g₂ + 5e-2)))
  have le := (((h0.div a0).add (h1.div a1)).add (h2.div b2)).add (h3.div a2)
  --> le : μ.Le (x ^ 2 / μ.avg S.a0 + y ^ 2 / μ.avg S.a1 + a₀ ^ 2 / μ.avg S.b2 + b₀ ^ 2 / μ.avg S.a2) fun i => d0 i ^ 2 / S.a0 i + d1 i ^ 2 / S.a1 i + da i ^ 2 / S.b2 i + db i ^ 2 / S.a2 i
  apply μ.avg_pos at a0; apply μ.avg_pos at a1; apply μ.avg_pos at a2; apply μ.avg_pos at b2
  --> a0 : 0 < μ.avg S.a0;  a1 : 0 < μ.avg S.a1;  a2 : 0 < μ.avg S.a2;  b2 : 0 < μ.avg S.b2
  apply μ.avg_mono at c1; apply μ.avg_mono at c2; apply μ.avg_mono at c3; apply μ.avg_mono at c4
  --> c1 : (μ.avg fun i => 1) ≤ μ.avg fun i => 9 * S.u i
  --> c2 : (μ.avg fun i => k * S.u i) ≤ μ.avg fun i => 1;  c3 : μ.avg S.a0 ≤ μ.avg fun i => 1
  --> c4 : (μ.avg fun i => 2 * S.a1 i) ≤ μ.avg fun i => 1
  apply μ.avg_mono at c5; apply μ.avg_mono at c6; apply μ.avg_mono at c7; apply μ.avg_mono at c8
  --> c5 : (μ.avg fun i => (1 + 1.0011 * (1 - g) * S.a0 i) * (1.001 * g)) ≤ μ.avg S.u
  --> c6 : μ.avg S.u ≤ μ.avg fun i => (1 - … * S.a1 i) * …
  --> c7 : μ.avg S.b2 ≤ μ.avg fun i => (S.u i - 1.0011 * (1 - g₂) * S.a2 i) * (0.9989 * (1 - g₂))
  --> c8 : μ.avg S.b2 ≤ μ.avg fun i => (S.u i - 1.0011 * (1 + (g₂ + 5e-2)) * S.a2 i) * (0.9989 * (1 + (g₂ + 5e-2)))
  simp only [μ.avg_rules] at c1 c2 c3 c4 c5 c6 c7 c8
  --> c1 : 1 ≤ 9 * μ.avg S.u;  c2 : k * μ.avg S.u ≤ 1;  c3 : μ.avg S.a0 ≤ 1;  c4 : 2 * μ.avg S.a1 ≤ 1
  --> c5 : (1 + 1.0011 * (1 - g) * μ.avg S.a0) * (1.001 * g) ≤ μ.avg S.u
  --> c6 : μ.avg S.u ≤ (1 - … * μ.avg S.a1) * …
  --> c7 : μ.avg S.b2 ≤ (μ.avg S.u - 1.0011 * (1 - g₂) * μ.avg S.a2) * (0.9989 * (1 - g₂))
  --> c8 : μ.avg S.b2 ≤ (μ.avg S.u - 1.0011 * (1 + (g₂ + 5e-2)) * μ.avg S.a2) * (0.9989 * (1 + (g₂ + 5e-2)))
  rw [← funext h.error_eq] at le
  --> le : μ.Le (x ^ 2 / μ.avg S.a0 + y ^ 2 / μ.avg S.a1 + a₀ ^ 2 / μ.avg S.b2 + b₀ ^ 2 / μ.avg S.a2) S.error
  generalize μ.avg S.u = u, μ.avg S.a0 = a, μ.avg S.a1 = b, μ.avg S.a2 = c, μ.avg S.b2 = d at *
  --> u a b c d : ℝ;  le : μ.Le (x ^ 2 / a + y ^ 2 / b + a₀ ^ 2 / d + b₀ ^ 2 / c) S.error;  a0 : 0 < a
  --> a1 : 0 < b;  a2 : 0 < c;  b2 : 0 < d;  c1 : 1 ≤ 9 * u;  c2 : k * u ≤ 1;  c3 : a ≤ 1;  c4 : 2 * b ≤ 1
  --> c5 : (1 + 1.0011 * (1 - g) * a) * (1.001 * g) ≤ u
  --> c6 : u ≤ (1 - 1.0011 * (1 + (1.0001 * g + 2 * (1 - o ^ 2))) * b) * (0.9998 * (1 - (1.0001 * g + 2 * (1 - o ^ 2))))
  --> c7 : d ≤ (u - 1.0011 * (1 - g₂) * c) * (0.9989 * (1 - g₂))
  --> c8 : d ≤ (u - 1.0011 * (1 + (g₂ + 5e-2)) * c) * (0.9989 * (1 + (g₂ + 5e-2)))
  have u0 : 0 < u := by linear_combination c1 / 9
  obtain ⟨e1, e2, e3, e4, e5, e6, e7⟩ := hk
  --> e1 : θ ≤ 0.4;  e2 : 0.85 ≤ 0.9999 * p;  e3 : 0.98 ≤ o ^ 2;  e4 : 1.1 ≤ 0.9999 * p * Y;  e5 : Y ≤ 1.7
  --> e6 : 1 ≤ k
  --> e7 : Real.log (Y * 1.0001) ≤ k * Real.log (0.9999 * p * Y * ((1 + θ) * o ^ 2 - θ * (0.9999 * p * Y)))
  rw [← le_div_iff₀ u0] at c2
  --> c2 : k ≤ 1 / u
  refine ⟨1 / u, 1 / a, 1 / b, u / d, u / c, ⟨⟨e1, e2, e3, e4, e5, e6.trans c2, e7.trans (mul_le_mul_of_nonneg_right c2 (nonneg_of_mul_nonneg_right
    ((Real.log_nonneg (by linear_combination 1.0001 * hY)).trans e7) (by positivity)))⟩, (div_le_iff₀ u0).2 c1,
    ⟨le_rfl, one_le_one_div a0 c3, ?_⟩, ⟨le_rfl, (le_div_iff₀ a1).2 c4, zero_le_one, ?_⟩, by positivity, by positivity, ?_, ?_⟩, le.of_le (by positivity) (le_of_eq (by field))⟩
  --> ⊢ (1 / a + 1.0011 * (1 - g)) * (1.001 * (1 / u) * g - 0.9989 * 0 * (1 - g)) ≤ 1 / a
  · linear_combination (norm := exact le_of_eq (by field)) c5 / (a * u)
  --> ⊢ 1 / b ≤ (1 / b - 1.0011 * (1 + (1.0001 * g + 2 * (1 - o ^ 2)))) * (0.9998 * (1 / u) * (1 - (1.0001 * g + 2 * (1 - o ^ 2))) + 0.9989 * 0 * (1 + (1.0001 * g + 2 * (1 - o ^ 2))))
  · linear_combination (norm := exact le_of_eq (by field)) c6 / (b * u)
  --> ⊢ u / c ≤ (u / c - 1.0011 * (1 - g₂)) * (0.9989 * (u / d) * (1 - g₂))
  · linear_combination (norm := exact le_of_eq (by field)) u / (c * d) * c7
  --> ⊢ u / c ≤ (u / c - 1.0011 * (1 + (g₂ + 5e-2))) * (0.9989 * (u / d) * (1 + (g₂ + 5e-2)))
  · linear_combination (norm := exact le_of_eq (by field)) u / (c * d) * c8

#pace
theorem AtMost.Ok.sound {S : AtMost} (h : S.Ok E m) (hE : E.Ok μ) (hm : m = 1 ∨ m = 2) :
    ∃ e, μ.Le e S.error ∧ Ising.fe (m = 2) E.V.H E.V.H ≤ S.centre + e := by
  obtain ⟨hc, cc, Ac, Ac0, Pc, PP, MM, vac, w2, dP⟩ := h.jobs
  --> hc : E.V.symmetric S.c = 1
  --> cc : E.V.isSketch S.cc 0 1 (operand S.c 0 0 0) S.C (operand S.zero.v 0 0 0) 0 = 1
  --> Ac : E.V.isSketch S.Ac S.nc.b 1 (plain S.T.A 0) S.C (plain S.P 1) 0 = 1
  --> Ac0 : E.V.isSketch S.Ac0 0 1 (plain S.T.A 0) S.C (plain S.P1 1) 0 = 1
  --> Pc : E.V.isSketch S.Pc 0 1 (plain S.P 0) S.C (plain S.one.v 0) 0 = 1
  --> PP : E.V.isSketch S.PP 0 2 (plain S.P1 1) (plain S.P1 0) (operand S.zero.v 0 0 0) 0 = 1
  --> MM : E.V.isGram S.MM S.N S.P = 1;  vac : E.V.isTrace S.vacuum (plain S.one.v 0) unit (plain 1 0) = 1
  --> w2 : E.V.covers E.V.n S.nc.b S.nP.B 0 = 1
  --> dP : E.V.isSketch S.dP 0 1 (plain S.P 0) unit (plain S.P1 0) 0 = 1
  apply hE.sketch at dP
  --> dP : μ.Le (Cert.size (dg (E.V.wt 0) * (trf (spins E.V.H 1)ᵀ (E.V.opd (plain S.P 0) * E.V.opd unit) - E.V.opd (plain S.P1 0)) * dg (E.V.wt 0))) (E.b S.dP)
  replace hc : (E.V.ten S.c 0)ᵀ = _ := congrFun (hE.V.tp_ten hc) 0
  --> hc : (E.V.ten S.c 0)ᵀ = E.V.ten S.c 0
  have T := h.T.sound hE
  --> T : Spikes (E.V.model m) (spins E.V.H 3) (E.V.ten S.T.A) ⋯.vac (Ising.fe (decide (m = 2)) E.V.H E.V.H - E.V.logLam m) 0.36 S.T.q S.T.g S.T.g2
  have hA := hE.V.tp_ten h.T.ok.1
  --> hA : tp (E.V.ten S.T.A) = E.V.ten S.T.A
  have nc := h.nc.sound hE
  --> nc : Wtd 1 (block 1 (spins E.V.H 1) (E.V.seen 1 S.C 1) (spins E.V.H 1) 1) (E.V.wt S.nc.b) S.nc.bound
  have nP := h.nP.sound hE
  --> nP : Wtd 1 (block 1 (spins E.V.H 1) (E.V.seen 1 (plain S.P1 0) 2) (spins E.V.H 2) 1) (E.V.wt S.nP.b) S.nP.bound
  have nM := h.nM.sound hE
  --> nM : Wtd 1 (block 1 (spins E.V.H 3) (E.V.seen 3 (plain S.N1 0) 3) (spins E.V.H 3) 1) (E.V.wt S.nM.b) S.nM.bound
  rw [E.V.seen_eq _ (by omega)] at nc nP
  --> nc : Wtd 1 (block 1 (spins E.V.H 1) (E.V.opd S.C) (spins E.V.H 1) 1) (E.V.wt S.nc.b) S.nc.bound
  --> nP : Wtd 1 (block 1 (spins E.V.H 1) (E.V.opd (plain S.P1 0)) (spins E.V.H 2) 1) (E.V.wt S.nP.b) S.nP.bound
  obtain ⟨z0, n0⟩ := h.zero.sound hE (.inl rfl)
  --> z0 : μ.Le |ip (stk (E.V.vec (2 - 2) S.zero.v)) (stk (op (spins E.V.H 2) (E.V.opd (plain S.T.A 0)) (E.V.vec (2 - 2) S.zero.v))) - S.zero.S.value| S.zero.S.slack
  --> n0 : μ.Le |ip (stk (E.V.vec (2 - 2) S.zero.v)) (stk (E.V.vec (2 - 2) S.zero.v)) - E.mid S.zero.vv| (E.rad S.zero.vv)
  obtain ⟨z1, n1⟩ := h.one.sound hE (.inr rfl)
  --> z1 : μ.Le |ip (stk (E.V.vec (3 - 2) S.one.v)) (stk (op (spins E.V.H 3) (E.V.opd (operand S.T.A 0 3 m)) (E.V.vec (3 - 2) S.one.v))) - S.one.S.value| S.one.S.slack
  --> n1 : μ.Le |ip (stk (E.V.vec (3 - 2) S.one.v)) (stk (E.V.vec (3 - 2) S.one.v)) - E.mid S.one.vv| (E.rad S.one.vv)
  apply hE.sketch at cc; apply hE.sketch at Ac; apply hE.sketch at Ac0; apply hE.sketch at Pc; apply hE.sketch at PP; apply hE.trace at vac
  --> cc : μ.Le (Cert.size (dg (E.V.wt 0) * (trf (spins E.V.H 1)ᵀ (E.V.opd (operand S.c 0 0 0) * E.V.opd S.C) - E.V.opd (operand S.zero.v 0 0 0)) * dg (E.V.wt 0))) (E.b S.cc)
  --> Ac : μ.Le (Cert.size (dg (E.V.wt S.nc.b) * (trf (spins E.V.H 1)ᵀ (E.V.opd (plain S.T.A 0) * E.V.opd S.C) - E.V.opd (plain S.P 1)) * dg (E.V.wt 0))) (E.b S.Ac)
  --> Ac0 : μ.Le (Cert.size (dg (E.V.wt 0) * (trf (spins E.V.H 1)ᵀ (E.V.opd (plain S.T.A 0) * E.V.opd S.C) - E.V.opd (plain S.P1 1)) * dg (E.V.wt 0))) (E.b S.Ac0)
  --> Pc : μ.Le (Cert.size (dg (E.V.wt 0) * (trf (spins E.V.H 1)ᵀ (E.V.opd (plain S.P 0) * E.V.opd S.C) - E.V.opd (plain S.one.v 0)) * dg (E.V.wt 0))) (E.b S.Pc)
  --> PP : μ.Le (Cert.size (dg (E.V.wt 0) * (trf (spins E.V.H 2)ᵀ (E.V.opd (plain S.P1 1) * E.V.opd (plain S.P1 0)) - E.V.opd (operand S.zero.v 0 0 0)) * dg (E.V.wt 0))) (E.b S.PP)
  --> vac : μ.Le |tr (E.V.opd (plain S.one.v 0) * E.V.opd unit * E.V.opd (plain 1 0)) - E.mid S.vacuum| (E.rad S.vacuum)
  simp only [h.C_eq, hE.seen, hE.V.wt_zero, dg_one, hE.V.rules, Nat.reduceLT, Nat.reduceSub, mul_one, one_mul, transpose_one, Views.vec, spins_two, spins_zero, trf_keep, trf_drop, trf_sum, ← only_mul,
    only_sub, size_only, op_drop, ip_only, only_zero, hE.V.spun hm] at nc nP nM z0 n0 z1 n1 cc Ac Ac0 Pc PP vac dP
  --> nc : Wtd 1 (block 1 1 (const (E.V.ten S.c 0)) 1 1) (E.V.wt S.nc.b) S.nc.bound
  --> nP : Wtd 1 (block 1 1 (E.V.ten S.P1) drop 1) (E.V.wt S.nP.b) S.nP.bound
  --> nM : Wtd 1 (block 1 (spins E.V.H 3) (E.V.undo S.N1) (spins E.V.H 3) 1) (E.V.wt S.nM.b) S.nM.bound
  --> z0 : μ.Le |ip (E.V.ten S.zero.v 0) (E0 (E.V.ten S.T.A) (E.V.ten S.zero.v 0)) - S.zero.S.value| S.zero.S.slack
  --> n0 : μ.Le |ip (E.V.ten S.zero.v 0) (E.V.ten S.zero.v 0) - E.mid S.zero.vv| (E.rad S.zero.vv)
  --> z1 : μ.Le |ip (stk (E.V.ten S.one.v)) (stk (E1 (E.V.model m).w (spins E.V.H 3) (E.V.ten S.T.A) (E.V.ten S.one.v))) - S.one.S.value| S.one.S.slack
  --> n1 : μ.Le |ip (stk (E.V.ten S.one.v)) (stk (E.V.ten S.one.v)) - E.mid S.one.vv| (E.rad S.one.vv)
  --> cc : μ.Le (hs (E.V.ten S.c 0 * E.V.ten S.c 0 - E.V.ten S.zero.v 0)) (E.b S.cc)
  --> Ac : μ.Le (Cert.size (dg (E.V.wt S.nc.b) * (E.V.ten S.T.A * const (E.V.ten S.c 0) - tp (E.V.ten S.P)))) (E.b S.Ac)
  --> Ac0 : μ.Le (Cert.size (E.V.ten S.T.A * const (E.V.ten S.c 0) - tp (E.V.ten S.P1))) (E.b S.Ac0)
  --> Pc : μ.Le (Cert.size (E.V.ten S.P * const (E.V.ten S.c 0) - E.V.ten S.one.v)) (E.b S.Pc)
  --> PP : μ.Le (hs (∑ s, (tp (E.V.ten S.P1) * E.V.ten S.P1) s - E.V.ten S.zero.v 0)) (E.b S.PP)
  --> vac : μ.Le |tr (E.V.ten S.one.v * E.V.ten 1) - E.mid S.vacuum| (E.rad S.vacuum)
  --> dP : μ.Le (Cert.size (E.V.ten S.P - E.V.ten S.P1)) (E.b S.dP)
  generalize E.V.ten S.c 0 = c at *
  --> c : Matrix E.V.Label E.V.Label ℝ;  hc : cᵀ = c
  --> nc : Wtd 1 (block 1 1 (const c) 1 1) (E.V.wt S.nc.b) S.nc.bound
  --> cc : μ.Le (hs (c * c - E.V.ten S.zero.v 0)) (E.b S.cc)
  --> Ac : μ.Le (Cert.size (dg (E.V.wt S.nc.b) * (E.V.ten S.T.A * const c - tp (E.V.ten S.P)))) (E.b S.Ac)
  --> Ac0 : μ.Le (Cert.size (E.V.ten S.T.A * const c - tp (E.V.ten S.P1))) (E.b S.Ac0)
  --> Pc : μ.Le (Cert.size (E.V.ten S.P * const c - E.V.ten S.one.v)) (E.b S.Pc)
  obtain ⟨-, p0, a0⟩ := h.rho0.sound n0 z0
  --> p0 : 0.5 ≤ ip (E.V.ten S.zero.v 0) (E.V.ten S.zero.v 0) / ip (E.V.ten S.zero.v 0) (E0 (E.V.ten S.T.A) (E.V.ten S.zero.v 0))
  --> a0 : μ.Le |ip (E.V.ten S.zero.v 0) (E.V.ten S.zero.v 0) / ip (E.V.ten S.zero.v 0) (E0 (E.V.ten S.T.A) (E.V.ten S.zero.v 0)) - 1 - S.rho0.value| S.rho0.error
  obtain ⟨-, p1, a1⟩ := h.rho1.sound z1 n1
  --> p1 : 0.5 ≤ ip (stk (E.V.ten S.one.v)) (stk (E1 (E.V.model m).w (spins E.V.H 3) (E.V.ten S.T.A) (E.V.ten S.one.v))) / ip (stk (E.V.ten S.one.v)) (stk (E.V.ten S.one.v))
  --> a1 : μ.Le |ip (stk (E.V.ten S.one.v)) (stk (E1 (E.V.model m).w (spins E.V.H 3) (E.V.ten S.T.A) (E.V.ten S.one.v))) / ip (stk (E.V.ten S.one.v)) (stk (E.V.ten S.one.v)) - 1 - S.rho1.value| S.rho1.error
  rw [← inv_div, ← Alg.rho0] at p0 a0
  --> p0 : 0.5 ≤ (Alg.rho0 (E.V.ten S.T.A) (E.V.ten S.zero.v 0))⁻¹
  --> a0 : μ.Le |(Alg.rho0 (E.V.ten S.T.A) (E.V.ten S.zero.v 0))⁻¹ - 1 - S.rho0.value| S.rho0.error
  rw [← Alg.rho1] at p1 a1
  --> p1 : 0.5 ≤ Alg.rho1 (E.V.model m).w (spins E.V.H 3) (E.V.ten S.T.A) (E.V.ten S.one.v)
  --> a1 : μ.Le |Alg.rho1 (E.V.model m).w (spins E.V.H 3) (E.V.ten S.T.A) (E.V.ten S.one.v) - 1 - S.rho1.value| S.rho1.error
  have d3 := ((Ac.mul nc.1).add Pc).mono fun i _ => (h.d1_eq i).ge
  --> d3 : μ.Le (S.nc.bound * Cert.size (dg (E.V.wt S.nc.b) * (E.V.ten S.T.A * const c - tp (E.V.ten S.P))) + Cert.size (E.V.ten S.P * const c - E.V.ten S.one.v)) S.d1
  have l1 := nc.vv hc (E.V.ten S.T.A) (E.V.ten S.P) (hE.V.tp_ten h.one.jobs.1)
  --> l1 : Cert.size (vv (E.V.ten S.T.A) c - E.V.ten S.one.v) ≤ S.nc.bound * Cert.size (dg (E.V.wt S.nc.b) * (E.V.ten S.T.A * const c - tp (E.V.ten S.P))) + Cert.size (E.V.ten S.P * const c - E.V.ten S.one.v)
  have d1 := d3.of_le (size_nonneg _) l1
  --> d1 : μ.Le (Cert.size (vv (E.V.ten S.T.A) c - E.V.ten S.one.v)) S.d1
  have d2 := (((Ac.mul (mul_nonneg zero_le_two nP.1)).add (Ac0.pow.hypot dP.pow)).mono fun i _ => (h.d2_eq i).ge).of_le (hs_nonneg _) ((nP.gram (Cert.const c * E.V.ten S.T.A) (E.V.ten S.P)).trans (by
    grw [s4_le, ← size_tp, ← size_tp (_ - _)]
    simp only [hs_block (β := 1) (.inr ⟨rfl, rfl⟩), tp_mul, tp_sub, tp_tp, tp_dg, tp_const, hA, hc, dg_one, mul_one, one_mul]
    --> ⊢ 2 * S.nP.bound * hs (block 1 1 (const c * E.V.ten S.T.A - E.V.ten S.P) drop (E.V.wt S.nP.b)) + √((Cert.size (const c * E.V.ten S.T.A - E.V.ten S.P1) ^ 2) ^ 2 + (Cert.size (E.V.ten S.P - E.V.ten S.P1) ^ 2) ^ 2) ≤ 2 * S.nP.bound * Cert.size ((const c * E.V.ten S.T.A - E.V.ten S.P) * dg (E.V.wt S.nc.b)) + √((Cert.size (const c * E.V.ten S.T.A - E.V.ten S.P1) ^ 2) ^ 2 + (Cert.size (E.V.ten S.P - E.V.ten S.P1) ^ 2) ^ 2)
    generalize (_ - _ : E.V.Family) = X
    --> X : E.V.Family
    --> ⊢ 2 * S.nP.bound * hs (block 1 1 X drop (E.V.wt S.nP.b)) + … ≤ 2 * S.nP.bound * Cert.size (X * dg (E.V.wt S.nc.b)) + …
    refine add_le_add (mul_le_mul_of_nonneg_left (le_of_pow_le_pow_left₀ two_ne_zero (size_nonneg _) ?_) (mul_nonneg zero_le_two nP.1)) le_rfl
    --> ⊢ hs (block 1 1 X drop (E.V.wt S.nP.b)) ^ 2 ≤ Cert.size (X * dg (E.V.wt S.nc.b)) ^ 2
    rw [Cert.size, hs_sq_eq_sum, hs_sq_eq_sum]
    --> ⊢ ∑ i, ∑ j, block 1 1 X drop (E.V.wt S.nP.b) i j ^ 2 ≤ ∑ i, ∑ j, stk (X * dg (E.V.wt S.nc.b)) i j ^ 2
    refine sum_le_sum fun p _ => (Fintype.sum_prod_type_right _).trans_le (sum_le_sum fun b _ => ?_)
    --> p : Col E.V.H × E.V.Label;  x✝¹ : p ∈ univ;  b : E.V.Label;  x✝ : b ∈ univ
    --> ⊢ ∑ x, block 1 1 X drop (E.V.wt S.nP.b) p (x, b) ^ 2 ≤ stk (X * dg (E.V.wt S.nc.b)) p b ^ 2
    have h1 := hE.V.wt_covers w2 hE.V.sizes.2.2.1 p.1 (fun i => (b i).2) (Nat.zero_le _)
    --> h1 : two16 (↑0 * ↑0) ≤ E.V.wt S.nc.b p.1 b * E.V.wt S.nP.B 0 b
    have h2 := congrFun₂ (hE.V.wt_inv h.nP.jobs.2) 0 b
    --> h2 : (E.V.wt S.nP.b * E.V.wt S.nP.B) 0 b = 1 0 b
    have := E.V.wt_pos S.nP.b 0 b
    --> this : 0 < E.V.wt S.nP.b 0 b
    simp [two16_zero, block_left, drop, stk, dg] at h1 h2 ⊢
    --> h2 : E.V.wt S.nP.b 0 b * E.V.wt S.nP.B 0 b = 1;  h1 : 1 ≤ E.V.wt S.nc.b p.1 b * E.V.wt S.nP.B 0 b
    --> ⊢ (E.V.wt S.nP.b 0 b * X p.1 p.2 b) ^ 2 ≤ (X p.1 p.2 b * E.V.wt S.nc.b p.1 b) ^ 2
    linear_combination X p.1 p.2 b ^ 2 * pow_le_pow_left₀ (b := E.V.wt S.nc.b p.1 b) this.le (by linear_combination E.V.wt S.nP.b 0 b * h1 + E.V.wt S.nc.b p.1 b * h2) 2))
  --> d2 : μ.Le (hs (block 1 1 (E.V.ten S.P) drop 1 * block 1 drop (tp (E.V.ten S.P)) 1 1 - block 1 1 (const c * E.V.ten S.T.A) drop 1 * block 1 drop (tp (const c * E.V.ten S.T.A)) 1 1)) S.d2
  simp only [block_outer, tp_tp, Pi.mul_apply, tp] at d2 PP
  --> PP : μ.Le (hs (∑ s, (E.V.ten S.P1 s)ᵀ * E.V.ten S.P1 s - E.V.ten S.zero.v 0)) (E.b S.PP)
  --> d2 : μ.Le (hs (stk (E.V.ten S.P) * (stk (E.V.ten S.P))ᵀ - stk (const c * E.V.ten S.T.A) * (stk (const c * E.V.ten S.T.A))ᵀ)) S.d2
  obtain ⟨AP, AP0, dN⟩ := h.corners
  --> AP : S.corner S.AP S.lift.a S.P S.N = 1;  AP0 : S.corner S.AP0 0 S.P1 S.N1 = 1
  --> dN : E.V.isSketch S.dN 0 1 (plain S.N 0) unit (plain S.N1 0) 0 = 1
  rw [h.corner_eq] at AP AP0
  --> AP : E.V.isSketch S.AP S.lift.a 4 (operand S.P 1 3 m) (operand S.T.A 0 3 m) (plain S.N 1) 0 = 1
  --> AP0 : E.V.isSketch S.AP0 0 4 (operand S.P1 1 3 m) (operand S.T.A 0 3 m) (plain S.N1 1) 0 = 1
  apply hE.corner (by omega) hA at AP; apply hE.corner (by omega) hA at AP0
  --> AP : μ.Le (Cert.size (dg (E.V.wt S.lift.a) * trf (spins E.V.H 4)ᵀ (tp (E.V.vertex m • trf (spins E.V.H 3) (E.V.ten S.T.A) * E.V.vertex m • trf (spins E.V.H 3) (E.V.ten S.P) - E.V.undo S.N)))) (E.b S.AP)
  --> AP0 : μ.Le (Cert.size (dg (E.V.wt 0) * trf (spins E.V.H 4)ᵀ (tp (E.V.vertex m • trf (spins E.V.H 3) (E.V.ten S.T.A) * E.V.vertex m • trf (spins E.V.H 3) (E.V.ten S.P1) - E.V.undo S.N1)))) (E.b S.AP0)
  replace AP := (AP.mul ((Real.sqrt_nonneg _).trans h.lift.bound_eq.ge)).of_le (hs_nonneg _) (h.lift.sound hE h.nM.jobs.2 _)
  --> AP : μ.Le (hs (block 1 (spins E.V.H 3) … (spins E.V.H 3) (E.V.wt S.nM.b))) fun i => S.lift.bound * E.b S.AP i
  rw [hE.V.rules.2.2.1, one_mul] at AP0
  --> AP0 : μ.Le (Cert.size (trf (spins E.V.H 4)ᵀ …)) (E.b S.AP0)
  replace AP0 := (dP.mul (c := 1.001) (by norm_num)).add (AP0.of_le (hs_nonneg _) (lift_plain _))
  --> AP0 : μ.Le (1.001 * Cert.size (E.V.ten S.P - E.V.ten S.P1) + hs (block 1 (spins E.V.H 3) … (spins E.V.H 3) 1)) fun i => 1.001 * E.b S.dP i + E.b S.AP0 i
  replace dN := (hE.sketch dN).of_le (hs_nonneg _) ((lift_plain (E.V.undo S.N - E.V.undo S.N1)).trans_eq (by
    --> ⊢ Cert.size (trf (spins E.V.H 4)ᵀ (tp (E.V.undo S.N - E.V.undo S.N1))) = Cert.size (dg (E.V.wt 0) * (trf (spins E.V.H 1)ᵀ (E.V.opd (plain S.N 0) * E.V.opd unit) - E.V.opd (plain S.N1 0)) * dg (E.V.wt 0))
    rw [← size_tp (_ * _)]
    --> ⊢ … = Cert.size (tp …)
    simp only [hE.V.rules, Nat.reduceLT, mul_one, one_mul, transpose_one, tp_sub, trf_sub, E.V.trf_undo]))
  --> dN : μ.Le (hs (block 1 (spins E.V.H 3) (E.V.undo S.N - E.V.undo S.N1) (spins E.V.H 3) 1)) (E.b S.dN)
  have r2 := (((AP.mul (mul_nonneg zero_le_two nM.1)).add (AP0.pow.hypot dN.pow)).add (hE.gram MM)).mono fun i _ => (h.r2_eq i).ge
  have R {t} (ht : 1 ≤ t) (e) := le_trans (hs_triangle ..) ((add_le_add ((hs_sub_comm ..).trans_le (nM.gram ..)) le_rfl).trans
    ((scaled_le (one_le_pow₀ ht) (AP.mul (mul_nonneg zero_le_two nM.1)).1 (hE.gram MM).1 (s4_corner e ht T.symm ..)).trans (mul_le_mul_of_nonneg_left (itself r2) (sq_nonneg t))))
  rw [hE.V.vertex_sq hm] at R
  have R3 := R (t := 3) (by norm_num) (((T.crude (h.q_eq ▸ h.exponent.1) h.modes).opLe ((T.symm.grow _ _).pair (T.symm.grow _ _))).mono (by norm_num))
  obtain ⟨ε0, ε1, lo, hi, ov, small⟩ := h.small
  --> ε0 : 0 ≤ S.eps;  ε1 : S.eps ^ 2 ≤ 1e-8;  lo : 0.9999 ≤ E.mid S.zero.vv;  hi : E.mid S.zero.vv ≤ 1.19
  --> ov : S.o * S.norm + 35 * S.eps + 1e-8 ≤ E.mid S.vacuum
  --> small : ∀ i < 3 * E.V.J, S.total i ≤ S.eps ^ 2 - 2 * |S.rho0.value| - |S.rho1.value|
  simp only [h.total_eq] at small
  --> small : ∀ i < 3 * E.V.J, E.b S.cc i + S.d1 i + S.d2 i + 9 * S.r2 i + (E.b S.PP i + 3 * E.b S.dP i) ^ 2 + 2 * S.rho0.error i + S.rho1.error i + (E.rad S.zero.vv i + E.rad S.one.vv i + E.rad S.vacuum i) ≤ …
  replace PP := PP.add (dP.mul zero_le_three)
  --> PP : μ.Le (hs … + 3 * Cert.size (E.V.ten S.P - E.V.ten S.P1)) fun i => E.b S.PP i + 3 * E.b S.dP i
  rw [show ∀ X : E.V.Family, tr (X * E.V.ten 1) = X 0 hE.V.vac hE.V.vac from fun X => by simp [tr, trace, mul_apply, hE.V.ten_one, ite_and]] at vac
  --> vac : μ.Le |E.V.ten S.one.v 0 ⋯.vac ⋯.vac - E.mid S.vacuum| (E.rad S.vacuum)
  have all := (((((cc.add d3).add d2).add (r2.mul (c := 9) (by norm_num))).add PP.pow).add (a0.mul zero_le_two)).add a1
  replace small := (all.add ((n0.add n1).add vac)).le small
  have tiny := (le_of_add_le_of_nonneg_right small all.1).trans (c := 1e-8) (by linarith only [ε1, abs_nonneg S.rho0.value, abs_nonneg S.rho1.value])
  --> tiny : |ip (E.V.ten S.zero.v 0) (E.V.ten S.zero.v 0) - E.mid S.zero.vv| + |ip (stk (E.V.ten S.one.v)) (stk (E.V.ten S.one.v)) - E.mid S.one.vv| + |E.V.ten S.one.v 0 ⋯.vac ⋯.vac - E.mid S.vacuum| ≤ 1e-8
  replace small := le_of_add_le_of_nonneg_left small ((n0.add n1).add vac).1
  replace n0 := And.intro n0.1 (abs_le.1 (itself n0))
  --> n0 : 0 ≤ … ∧ -|ip (E.V.ten S.zero.v 0) (E.V.ten S.zero.v 0) - E.mid S.zero.vv| ≤ ip (E.V.ten S.zero.v 0) (E.V.ten S.zero.v 0) - E.mid S.zero.vv ∧ ip (E.V.ten S.zero.v 0) (E.V.ten S.zero.v 0) - E.mid S.zero.vv ≤ |ip (E.V.ten S.zero.v 0) (E.V.ten S.zero.v 0) - E.mid S.zero.vv|
  replace n1 := And.intro n1.1 (abs_le.1 (itself n1))
  --> n1 : 0 ≤ … ∧ -|ip (stk (E.V.ten S.one.v)) (stk (E.V.ten S.one.v)) - E.mid S.one.vv| ≤ ip (stk (E.V.ten S.one.v)) (stk (E.V.ten S.one.v)) - E.mid S.one.vv ∧ ip (stk (E.V.ten S.one.v)) (stk (E.V.ten S.one.v)) - E.mid S.one.vv ≤ |ip (stk (E.V.ten S.one.v)) (stk (E.V.ten S.one.v)) - E.mid S.one.vv|
  replace vac := And.intro vac.1 (abs_le.1 (itself vac))
  --> vac : 0 ≤ … ∧ -|E.V.ten S.one.v 0 ⋯.vac ⋯.vac - E.mid S.vacuum| ≤ E.V.ten S.one.v 0 ⋯.vac ⋯.vac - E.mid S.vacuum ∧ E.V.ten S.one.v 0 ⋯.vac ⋯.vac - E.mid S.vacuum ≤ |E.V.ten S.one.v 0 ⋯.vac ⋯.vac - E.mid S.vacuum|
  have hk : Exponent 0.36 (0.9999 * S.T.q) (S.o ^ 2) S.Y S.k := ⟨by norm_num, h.q_eq ▸ h.exponent⟩
  have key := T.upper (P := E.V.ten S.P) (G := E.V.ten S.zero.v 0) (v := E.V.ten S.one.v) hk.2.1 h.modes hc
    (by rw [← hE.V.vertex_sq hm]; exact pair_gram T.symm ..) ε0 ε1 (by constructor <;> linarith only [lo, hi, tiny, n0, n1.1, vac.1])
    (le_trans (b := E.V.ten S.one.v 0 hE.V.vac hE.V.vac) (by
      --> ⊢ S.o * Cert.size (E.V.ten S.one.v) + 35 * S.eps ≤ E.V.ten S.one.v 0 ⋯.vac ⋯.vac
      have : Cert.size (E.V.ten S.one.v) ≤ S.norm := h.norm_eq ▸ Real.sqrt_le_sqrt (show ip _ _ ≤ _ by linarith only [tiny, n0.1, n1, vac.1])
      linarith only [mul_le_mul_of_nonneg_left this h.modes.1, ov, tiny, n0.1, n1.1, vac]) le_rfl)
  rw [show Alg.PP (E.V.ten S.T.A) c = stk (Cert.const c * E.V.ten S.T.A) from rfl] at key
  generalize Alg.rho0 (V := E.V.Label) (C := Col _) _ _ = x, Alg.rho1 (V := E.V.Label) (C := Col _) _ _ _ _ = y at key small p0 p1 a0 a1
  --> x y : ℝ;  p0 : 0.5 ≤ x⁻¹;  p1 : 0.5 ≤ y;  a0 : μ.Le |x⁻¹ - 1 - S.rho0.value| S.rho0.error
  --> a1 : μ.Le |y - 1 - S.rho1.value| S.rho1.error
  have x0 : 0 < x⁻¹ := p0.trans_lt' (by norm_num)
  have x1 : |x - 1| * 0.5 ≤ |x⁻¹ - 1| := by
    grw [p0, ← abs_of_pos x0, ← abs_mul, abs_of_pos x0, sub_one_mul, mul_inv_cancel₀ (inv_pos.1 x0).ne', abs_sub_comm]
  have x2 : |x - 1| ≤ 2 * |x⁻¹ - 1 - S.rho0.value| + 2 * |S.rho0.value| := by linear_combination 2 * (x1 + abs_sub_abs_le_abs_sub (x⁻¹ - 1) S.rho0.value)
  replace key := key ?_ ?_ ?_ ?_ (gram_close (X := E.V.ten S.P1) (by linarith only [hi, tiny, n0, n1.1, vac.1]) ?_ ε1) ?_ ?_ ?_
  · obtain ⟨_, _, _, _, _, hk, e⟩ := h.S.sound hk h.wide cc d1 (r2.of_le (hs_nonneg _) ((R le_rfl (key.1.mono (one_mul _).ge)).trans_eq (by rw [one_pow, one_mul]))) d2
    --> hk : Modes 0.36 S.T.q S.T.g S.T.g2 S.o S.Y w✝⁴ 0 w✝³ 0 w✝² w✝¹ w✝
    refine ⟨_, funext h.error_eq ▸ (e.add a0).add a1, ?_⟩
    linear_combination key.2 hk - h.centre_eq + Real.log_le_sub_one_of_pos x0 - Real.log_inv x + Real.log_le_sub_one_of_pos (p1.trans_lt' (by norm_num)) +
      le_abs_self (x⁻¹ - 1 - S.rho0.value) + le_abs_self (y - 1 - S.rho1.value)
  --> ⊢ hs (c * c - E.V.ten S.zero.v 0) ≤ S.eps ^ 2
  all_goals linarith only [small, x2, cc.1, Pc.1, mul_nonneg nc.1 Ac.1, l1, d2.1, r2.1, R3, PP.pow.1, abs_sub_abs_le_abs_sub (y - 1) S.rho1.value, abs_nonneg (x - 1), abs_nonneg (y - 1)]

#pace
theorem Tension.Ok.sound {S : Tension} (h : S.Ok E m x) (hE : E.Ok μ) : if m = 1 then Upper x else Lower x := by
  obtain ⟨a, la, ha⟩ := h.up.sound hE h.model
  --> a : ℝ;  la : μ.Le a S.up.error;  ha : Ising.fe (decide (m = 2)) E.V.H E.V.H ≤ S.up.centre + a
  obtain ⟨b, lb, hb⟩ := h.lo.sound hE (by have := h.model; /-> this : m = 1 ∨ m = 2  ⊢ 3 - m = 1 ∨ 3 - m = 2 -/ omega)
  --> b : ℝ;  lb : μ.Le b S.lo.error;  hb : S.lo.centre - b ≤ Ising.fe (decide (3 - m = 2)) E.V.H E.V.H
  have e := ((la.add lb).le h.enough).trans_eq h.room_eq
  --> e : a + b ≤ (if m = 1 then x - 6 / 5 else 6 / 5 - 5 * 186e-4 ^ (E.V.H + 1) - x) - S.up.centre + S.lo.centre
  obtain rfl | rfl := h.model <;> simp only [Nat.reduceSub, Nat.reduceEqDiff, if_true, if_false, decide_true, decide_false] at ha hb e ⊢
  --> h : S.Ok E 1 x;  ha : Ising.fe false E.V.H E.V.H ≤ S.up.centre + a
  --> hb : S.lo.centre - b ≤ Ising.fe true E.V.H E.V.H;  e : a + b ≤ x - 6 / 5 - S.up.centre + S.lo.centre
  --> ⊢ Upper x
  · exact (Ising.value_le E.V.H).trans (by linarith only [ha, hb, e])
  --> h : S.Ok E 2 x;  ha : Ising.fe true E.V.H E.V.H ≤ S.up.centre + a
  --> hb : S.lo.centre - b ≤ Ising.fe false E.V.H E.V.H
  --> e : a + b ≤ 6 / 5 - 5 * 186e-4 ^ (E.V.H + 1) - x - S.up.centre + S.lo.centre  ⊢ Lower x
  · exact (Ising.le_value _ hE.V.sizes.1).trans' (by rw [Ising.rho]; /-> ⊢ x ≤ 6 / 5 - (Ising.fe true E.V.H E.V.H - Ising.fe false E.V.H E.V.H) - 5 * 186e-4 ^ (E.V.H + 1) -/ linarith only [ha, hb, e])

end Prog

end

section -- Prog.Steps


/-! Owner: helper1. The meaning of `repeat`. -/
namespace Prog
section
variable {S T : Type}

variable {ok : ℕ → T → S → Prop} {out : S → T} {init last : T} {n : ℕ}

#pace
theorem Steps.invariant (h : Steps ok out init n last) (P : ℕ → T → Prop) (h0 : P 0 init)
    (hs : ∀ k < n, ∀ t s, P k t → ok k t s → P (k + 1) (out s)) : P n last := by
  induction h with
  --> hs : ∀ k < 0, ∀ (t : T) (s : S), P k t → ok k t s → P (k + 1) (out s)  ⊢ P 0 init
  | zero => exact h0
  --> s✝ : S;  a✝ : Steps ok out init k✝ t✝;  h : ok k✝ t✝ s✝
  --> ih : (∀ k < k✝, ∀ (t : T) (s : S), P k t → ok k t s → P (k + 1) (out s)) → P k✝ t✝
  --> hs : ∀ k < k✝ + 1, ∀ (t : T) (s : S), P k t → ok k t s → P (k + 1) (out s)  ⊢ P (k✝ + 1) (out s✝)
  | succ _ h ih => exact hs _ (Nat.lt_succ_self _) _ _ (ih fun k hk => hs k (by omega)) h

#pace
theorem Steps.seq (h : Steps ok out init n last) :
    ∃ t : ℕ → T, t 0 = init ∧ t n = last ∧ ∀ k < n, ∃ s, ok k (t k) s ∧ t (k + 1) = out s := by
  induction h with
  --> ⊢ ∃ t, t 0 = init ∧ t 0 = init ∧ ∀ k < 0, ∃ s, ok k (t k) s ∧ t (k + 1) = out s
  | zero => exact ⟨fun _ => init, rfl, rfl, nofun⟩
  | @succ n _ s _ h ih =>
    --> s : S;  a✝ : Steps ok out init n t✝;  h : ok n t✝ s
    --> ih : ∃ t, t 0 = init ∧ t n = t✝ ∧ ∀ k < n, ∃ s, ok k (t k) s ∧ t (k + 1) = out s
    --> ⊢ ∃ t, t 0 = init ∧ t (n + 1) = out s ∧ ∀ k < n + 1, ∃ s, ok k (t k) s ∧ t (k + 1) = out s
    obtain ⟨t, h0, rfl, ht⟩ := ih
    --> t : ℕ → T;  h0 : t 0 = init;  ht : ∀ k < n, ∃ s, ok k (t k) s ∧ t (k + 1) = out s
    --> a✝ : Steps ok out init n (t n);  h : ok n (t n) s
    refine ⟨fun k => if k ≤ n then t k else out s, by simpa, by simp, fun k hk => ?_⟩
    --> k : ℕ;  hk : k < n + 1
    --> ⊢ ∃ s_1, ok k ((fun k => if k ≤ n then t k else out s) k) s_1 ∧ (fun k => if k ≤ n then t k else out s) (k + 1) = out s_1
    rcases Nat.lt_succ_iff_lt_or_eq.1 hk with hk | rfl
    --> hk : k < n
    · simpa [hk.le, hk] using ht k hk
    --> ht : ∀ k_1 < k, ∃ s, ok k_1 (t k_1) s ∧ t (k_1 + 1) = out s;  a✝ : Steps ok out init k (t k)
    --> h : ok k (t k) s;  hk : k < k + 1
    --> ⊢ ∃ s_1, ok k ((fun k_1 => if k_1 ≤ k then t k_1 else out s) k) s_1 ∧ (fun k_1 => if k_1 ≤ k then t k_1 else out s) (k + 1) = out s_1
    · exact ⟨s, by simpa⟩

end
end Prog

end

section -- Trace.Level



/-! Owner: helper4. Powers of two and rounded products. -/
namespace Tr
open Finset Prog
variable {i j : ℤ} {n k : ℕ} {a b x y : ℝ}

#pace
theorem abs_add_le_of (h : |x| ≤ a) (h' : |y| ≤ b) : |x + y| ≤ a + b := (abs_add_le ..).trans (add_le_add h h')
#pace
theorem abs_sub_le_of (h : |x| ≤ a) (h' : |y| ≤ b) : |x - y| ≤ a + b := (abs_sub ..).trans (add_le_add h h')
#pace
theorem abs_mul_le_of (h : |x| ≤ a) (h' : |y| ≤ b) : |x * y| ≤ a * b := (abs_mul ..).trans_le (mul_le_mul h h' (abs_nonneg _) ((abs_nonneg _).trans h))
#pace
theorem abs_div_le_of (h : |x| ≤ a) : |x / 2 ^ k| ≤ a / 2 ^ k := by grw [abs_div, abs_pow, abs_two, h]
#pace
theorem abs_two_pow : |(2 : ℝ) ^ k| ≤ 2 ^ k := by simp

#pace
theorem lv_pos (i) : 0 < lv i := Real.rpow_pos_of_pos two_pos _
#pace
theorem lv_add (i j) : lv (i + j) = lv i * lv j := by simp only [lv, Int.cast_add, add_div, Real.rpow_add two_pos]
#pace
theorem lv_sub (i j) : lv (i - j) = lv i / lv j := by rw [eq_div_iff (lv_pos _).ne', ← lv_add, sub_add_cancel]
#pace
theorem lv_le (h : i ≤ j := by omega) : lv i ≤ lv j := by unfold lv; gcongr; norm_num
#pace
theorem two_pow (n : ℕ) : 2 ^ n = lv (1024 * n) := by simp [lv]

#pace
theorem mul_le_lv (ha : a ≤ lv i) (hb : b ≤ lv j) (h0 : 0 ≤ b) : a * b ≤ lv (i + j) := lv_add i j ▸ mul_le_mul ha hb h0 (lv_pos _).le
#pace
theorem lv_zero : lv 0 = 1 := (two_pow 0).symm.trans (pow_zero _)
#pace
theorem lv_pow (i) (n : ℕ) : lv i ^ n = lv (n * i) := by rw [lv, lv, ← Real.rpow_mul_natCast zero_le_two]; push_cast; ring_nf
#pace
theorem le_of_lv (h : lv i ≤ lv j) : i ≤ j := by simpa [lv, div_le_div_iff_of_pos_right] using h
#pace
theorem lv_eq (h : i = j := by omega) : lv i = lv j := h ▸ rfl

attribute [irreducible] lv

#pace
theorem high_carry (c v : ℕ) : (2 ^ 59 * trHigh c v + trCarry c v : ℝ) = c * v + 3 * 2 ^ 57 ∧ (trCarry c v : ℝ) ≤ 2 ^ 60 := by
  have h1 : 2 ^ 59 * trHigh c v + trCarry c v = c * v + 3 * 2 ^ 57 := by
    unfold trHigh trCarry
    --> ⊢ 2 ^ 59 * (c / 2 ^ 30 * (v / 2 ^ 29) + trCross c v / 2 ^ 30) + (trCross c v % 2 ^ 30 * 2 ^ 29 + c % 2 ^ 30 * (v % 2 ^ 29)) = c * v + 3 * 2 ^ 57
    linear_combination 2 ^ 29 * ((Nat.div_add_mod _ (2 ^ 30)).trans (trCross.eq_1 c v)) + congr($(c.div_add_mod (2 ^ 30)) * $(v.div_add_mod (2 ^ 29)))
  have h2 : trCarry c v ≤ 2 ^ 60 := by grw [trCarry, (Nat.mod_lt ..).le, (Nat.mod_lt ..).le, (Nat.mod_lt ..).le] <;> norm_num
  exact_mod_cast And.intro h1 h2

#pace
theorem high_spec (c v : ℕ) : |(trHigh c v - c * v / 2 ^ 59 : ℝ)| ≤ 5 / 4 := by
  have ⟨_, _⟩ := high_carry c v
  --> left✝ : 2 ^ 59 * ↑(trHigh c v) + ↑(trCarry c v) = ↑c * ↑v + 3 * 2 ^ 57
  --> right✝ : ↑(trCarry c v) ≤ 2 ^ 60
  refine abs_le.2 ⟨?_, ?_⟩ <;> linarith [(trCarry c v).cast_nonneg (α := ℝ)]

#pace
theorem ratio_spec {c : ℕ} (h : n = 1024 ∧ c ^ n ≤ 2 ^ k ∧ 2 ^ k ≤ (c + 1) ^ n) : c ≤ lv k ∧ lv k ≤ c + 1 := by
  obtain ⟨hn, h⟩ := h
  --> hn : n = 1024;  h : c ^ n ≤ 2 ^ k ∧ 2 ^ k ≤ (c + 1) ^ n
  rify [show (2 : ℝ) ^ k = lv k ^ n by rw [lv_pow, two_pow, hn]; rfl] at h
  --> h : ↑c ^ n ≤ lv ↑k ^ n ∧ lv ↑k ^ n ≤ (↑c + 1) ^ n
  exact ⟨le_of_pow_le_pow_left₀ (by omega) (lv_pos _).le h.1, le_of_pow_le_pow_left₀ (by omega) (by positivity) h.2⟩

#pace
theorem root_spec (k : ℕ) : |TrRoot k - 2 ^ 59 * lv k| ≤ 3 * k * lv k := by
  refine fix_induct _ (fun k (n : ℕ) => |n - 2 ^ 59 * lv k| ≤ 3 * k * lv k) (fun t k ih => ?_) k
  --> t : ℕ → ℕ;  ih : ∀ j < k, |↑(t j) - 2 ^ 59 * lv ↑j| ≤ 3 * ↑j * lv ↑j
  --> ⊢ |↑(if k = 0 then 2 ^ 59 else trHigh 576851091572156258 (t (k - 1))) - 2 ^ 59 * lv ↑k| ≤ 3 * ↑k * lv ↑k
  obtain _ | k := k
  --> ih : ∀ j < 0, |↑(t j) - 2 ^ 59 * lv ↑j| ≤ 3 * ↑j * lv ↑j
  --> ⊢ |↑(if 0 = 0 then 2 ^ 59 else trHigh 576851091572156258 (t (0 - 1))) - 2 ^ 59 * lv ↑0| ≤ 3 * ↑0 * lv ↑0
  · norm_num [lv_zero]
  --> ih : ∀ j < k + 1, |↑(t j) - 2 ^ 59 * lv ↑j| ≤ 3 * ↑j * lv ↑j
  --> ⊢ |↑(if k + 1 = 0 then 2 ^ 59 else trHigh 576851091572156258 (t (k + 1 - 1))) - 2 ^ 59 * lv ↑(k + 1)| ≤ 3 * ↑(k + 1) * lv ↑(k + 1)
  have h := ratio_spec (c := 576851091572156258) (n := 1024) (k := 60417) (by decide +kernel)
  --> h : ↑576851091572156258 ≤ lv ↑60417 ∧ lv ↑60417 ≤ ↑576851091572156258 + 1
  generalize 576851091572156258 = c at h
  --> c : ℕ;  h : ↑c ≤ lv ↑60417 ∧ lv ↑60417 ≤ ↑c + 1
  --> ⊢ |↑(if k + 1 = 0 then 2 ^ 59 else trHigh c (t (k + 1 - 1))) - 2 ^ 59 * lv ↑(k + 1)| ≤ 3 * ↑(k + 1) * lv ↑(k + 1)
  rw [lv_eq (j := 1024 * (59 : ℕ) + 1), lv_add, ← two_pow] at h
  --> h : ↑c ≤ 2 ^ 59 * lv 1 ∧ 2 ^ 59 * lv 1 ≤ ↑c + 1
  have h1 := high_spec c (t k)
  --> h1 : |↑(trHigh c (t k)) - ↑c * ↑(t k) / 2 ^ 59| ≤ 5 / 4
  have h2 := abs_mul_le_of ((Nat.abs_cast c).trans_le h.1) (ih k k.lt_succ_self)
  --> h2 : |↑c * (↑(t k) - 2 ^ 59 * lv ↑k)| ≤ 2 ^ 59 * lv 1 * (3 * ↑k * lv ↑k)
  have h3 := abs_mul_le_of (x := c - 2 ^ 59 * lv 1) (a := 1) (abs_le.2 ⟨by linarith only [h.2], by linarith only [h.1]⟩)
    ((abs_of_pos (lv_pos k)).trans_le (lv_le (j := k + 1)))
  --> h3 : |(↑c - 2 ^ 59 * lv 1) * lv ↑k| ≤ 1 * lv (↑k + 1)
  have h4 := lv_zero ▸ lv_le (i := 0) (j := k + 1)
  --> h4 : 1 ≤ lv (↑k + 1)
  simp only [k.succ_ne_zero, if_false, Nat.add_sub_cancel, Nat.cast_succ, lv_add, abs_le] at h1 h2 h3 h4 ⊢
  --> h1 : -(5 / 4) ≤ ↑(trHigh c (t k)) - ↑c * ↑(t k) / 2 ^ 59 ∧ ↑(trHigh c (t k)) - ↑c * ↑(t k) / 2 ^ 59 ≤ 5 / 4
  --> h2 : -(2 ^ 59 * lv 1 * (3 * ↑k * lv ↑k)) ≤ ↑c * (↑(t k) - 2 ^ 59 * lv ↑k) ∧ ↑c * (↑(t k) - 2 ^ 59 * lv ↑k) ≤ 2 ^ 59 * lv 1 * (3 * ↑k * lv ↑k)
  --> h3 : -(1 * (lv ↑k * lv 1)) ≤ (↑c - 2 ^ 59 * lv 1) * lv ↑k ∧ (↑c - 2 ^ 59 * lv 1) * lv ↑k ≤ 1 * (lv ↑k * lv 1)
  --> h4 : 1 ≤ lv ↑k * lv 1
  --> ⊢ -(3 * (↑k + 1) * (lv ↑k * lv 1)) ≤ ↑(trHigh c (t k)) - 2 ^ 59 * (lv ↑k * lv 1) ∧ ↑(trHigh c (t k)) - 2 ^ 59 * (lv ↑k * lv 1) ≤ 3 * (↑k + 1) * (lv ↑k * lv 1)
  exact ⟨by linarith only [h1.1, h2.1, h3.1, h4], by linarith only [h1.2, h2.2, h3.2, h4]⟩

#pace
theorem pow_spec (i k) (hk : k = i.toNat := by omega) : |TrPow k - lv i| ≤ lv i / 2 ^ 47 + 1 := by
  have := lv_pos i
  --> this : 0 < lv i
  obtain ⟨rfl, h⟩ | rfl : k = 0 ∧ i ≤ 0 ∨ i = k := by omega
  --> ⊢ |↑(TrPow 0) - lv i| ≤ lv i / 2 ^ 47 + 1
  · rw [TrPow, TrRoot, fix_eq]
    --> ⊢ |↑((if 0 % 1024 = 0 then 2 ^ 59 else trHigh 576851091572156258 ((fun j => if j < 0 % 1024 then fix (fun TrRoot k => if k = 0 then 2 ^ 59 else trHigh 576851091572156258 (TrRoot (k - 1))) j else 0) (0 % 1024 - 1))) * 2 ^ (0 / 1024 - 59) / 2 ^ (59 - 0 / 1024)) - lv i| ≤ lv i / 2 ^ 47 + 1
    norm_num [abs_le]
    --> ⊢ -1 ≤ 1 - lv i + lv i / 140737488355328 ∧ 1 ≤ lv i / 140737488355328 + 1 + lv i
    constructor <;> linarith [lv_zero ▸ lv_le h]
  --> ⊢ |↑(TrPow k) - lv ↑k| ≤ lv ↑k / 2 ^ 47 + 1
  have e : lv k = 2 ^ 59 * lv (k % 1024 : ℕ) * (2 ^ (k / 1024 - 59) / 2 ^ (59 - k / 1024)) := by simp only [two_pow, ← lv_add, ← lv_sub]; /-> ⊢ lv ↑k = lv (1024 * ↑59 + ↑(k % 1024) + (1024 * ↑(k / 1024 - 59) - 1024 * ↑(59 - k / 1024))) -/ exact lv_eq
  have h1 : _ ≤ 3 * (1024 : ℕ) * lv (k % 1024 : ℕ) := (root_spec (k % 1024)).trans (by gcongr; /-> ⊢ 0 ≤ lv ↑(k % 1024) -/ exacts [(lv_pos _).le, by omega])
  --> h1 : |↑(TrRoot (k % 1024)) - 2 ^ 59 * lv ↑(k % 1024)| ≤ 3 * ↑1024 * lv ↑(k % 1024)
  have h2 := Nat.abs_floor_sub_le (a := ((TrRoot (k % 1024) * 2 ^ (k / 1024 - 59) : ℕ) / (2 ^ (59 - k / 1024) : ℕ) : ℝ)) (by positivity)
  --> h2 : |↑⌊↑(TrRoot (k % 1024) * 2 ^ (k / 1024 - 59)) / ↑(2 ^ (59 - k / 1024))⌋₊ - ↑(TrRoot (k % 1024) * 2 ^ (k / 1024 - 59)) / ↑(2 ^ (59 - k / 1024))| ≤ 1
  rw [Nat.floor_div_eq_div] at h2
  --> h2 : |↑(TrRoot (k % 1024) * 2 ^ (k / 1024 - 59) / 2 ^ (59 - k / 1024)) - …| ≤ 1
  grw [abs_sub_le, TrPow, h2, e, add_comm]
  --> ⊢ |↑(TrRoot (k % 1024) * 2 ^ (k / 1024 - 59)) / ↑(2 ^ (59 - k / 1024)) - 2 ^ 59 * lv ↑(k % 1024) * (2 ^ (k / 1024 - 59) / 2 ^ (59 - k / 1024))| + 1 ≤ 2 ^ 59 * lv ↑(k % 1024) * (2 ^ (k / 1024 - 59) / 2 ^ (59 - k / 1024)) / 2 ^ 47 + 1
  simp only [Nat.cast_mul, Nat.cast_pow, Nat.cast_ofNat, mul_div_assoc, ← sub_mul] at h1 ⊢
  --> h1 : |↑(TrRoot (k % 1024)) - 2 ^ 59 * lv ↑(k % 1024)| ≤ 3 * 1024 * lv ↑(k % 1024)
  --> ⊢ |(↑(TrRoot (k % 1024)) - 2 ^ 59 * lv ↑(k % 1024)) * …| + 1 ≤ 2 ^ 59 * lv ↑(k % 1024) * (2 ^ (k / 1024 - 59) / 2 ^ (59 - k / 1024) / 2 ^ 47) + 1
  grw [abs_mul, h1, abs_of_pos (by positivity)]
  --> ⊢ 3 * 1024 * lv ↑(k % 1024) * … + 1 ≤ …
  linarith only [e, this]

#pace
theorem le_pow (h : i < k := by omega) : lv i ≤ TrPow k + 1 := by
  have h1 := (ratio_spec (c := 2049) (n := 1024) (k := 11265) (by decide +kernel)).1
  --> h1 : ↑2049 ≤ lv ↑11265
  have h2 := (mul_le_lv h1 le_rfl (lv_pos i).le).trans (lv_le (j := 1024 * (11 : ℕ) + k))
  --> h2 : ↑2049 * lv i ≤ lv (1024 * ↑11 + ↑k)
  rw [lv_add, ← two_pow, Nat.cast_ofNat] at h2
  --> h2 : 2049 * lv i ≤ 2 ^ 11 * lv ↑k
  linarith only [h2, neg_le_of_abs_le (pow_spec k k), lv_pos k]

#pace
theorem pow_le (k : ℕ) : TrPow k ≤ lv (k + 1) + 1 := by
  have h1 := (ratio_spec (c := 2049) (n := 1024) (k := 11265) (by decide +kernel)).1
  --> h1 : ↑2049 ≤ lv ↑11265
  have h2 := (mul_le_lv h1 le_rfl (lv_pos k).le).trans (lv_le (j := 1024 * (11 : ℕ) + (k + 1)))
  --> h2 : ↑2049 * lv ↑k ≤ lv (1024 * ↑11 + (↑k + 1))
  rw [lv_add, ← two_pow, Nat.cast_ofNat] at h2
  --> h2 : 2049 * lv ↑k ≤ 2 ^ 11 * lv (↑k + 1)
  linarith only [h2, le_of_abs_le (pow_spec k k), lv_pos k]

#pace
theorem le_lg (n : ℕ) : n ≤ lv (trLg n) := by
  have key (k) : n ≤ lv (if n < TrPow k then k + 1 else 1024 * n : ℕ) := by
    split
    --> h✝ : n < TrPow k  ⊢ ↑n ≤ lv ↑(k + 1)
    exacts [le_of_add_le_add_right ((pow_le k).trans' (mod_cast ‹_›)), le_of_le_of_eq (mod_cast n.lt_two_pow_self.le) (two_pow n)]
  exact key _

end Tr

end

section -- Trace.Arith



/-! Owner: helper4. Products of numbers with three planes. -/
namespace Tr
open Finset Prog
noncomputable section
variable {i j l : ℤ} {n k : ℕ} {a b x y : ℝ} {c v : ℕ → ℕ} {t u : ℕ → ℝ}

#pace
theorem prod_spec {c v : ℕ} (hc : |(c - 2 ^ 60 : ℝ)| ≤ b) (hv : |(v - 2 ^ 59 : ℝ)| ≤ 2 ^ 59) : ∃ h r : ℝ,
    trHigh c v = h + (2 * v + c) - 2 ^ 60 ∧ trCarry c v = r + 3 * 2 ^ 57 ∧ (c - 2 ^ 60) * (v - 2 ^ 59) = 2 ^ 59 * h + r ∧ |h| ≤ b + 2 ∧ |r| ≤ 5 * 2 ^ 57 := by
  have ⟨h1, h2⟩ := high_carry c v
  --> h1 : 2 ^ 59 * ↑(trHigh c v) + ↑(trCarry c v) = ↑c * ↑v + 3 * 2 ^ 57;  h2 : ↑(trCarry c v) ≤ 2 ^ 60
  have h3 := abs_le.1 ((abs_mul ..).trans_le (mul_le_mul hc hv (abs_nonneg _) ((abs_nonneg _).trans hc)))
  --> h3 : -(b * 2 ^ 59) ≤ (↑c - 2 ^ 60) * (↑v - 2 ^ 59) ∧ (↑c - 2 ^ 60) * (↑v - 2 ^ 59) ≤ b * 2 ^ 59
  have := (trCarry c v).cast_nonneg (α := ℝ)
  --> this : 0 ≤ ↑(trCarry c v)
  refine ⟨trHigh c v + 2 ^ 60 - (2 * v + c), trCarry c v - 3 * 2 ^ 57, ?_, ?_, ?_, abs_le.2 ⟨?_, ?_⟩, abs_le.2 ⟨?_, ?_⟩⟩ <;> linarith

#pace
theorem Near.mono {a' b'} (h : Near a b x t) (ha : a ≤ a') (hb : b ≤ b') : Near a' b' x t :=
  ⟨fun k => (h.le k).trans hb, h.one.trans ha, h.two.trans hb, by grw [h.three, hb]⟩

#pace
theorem Near.sum {S : Finset ℕ} {a b x : ℕ → ℝ} {t : ℕ → ℕ → ℝ} (h : ∀ i ∈ S, Near (a i) (b i) (x i) (t i)) :
    Near (∑ i ∈ S, a i) (∑ i ∈ S, b i) (∑ i ∈ S, x i) fun k => ∑ i ∈ S, t i k := by
  refine ⟨fun k => ?_, ?_, ?_, ?_⟩ <;> (try simp only [sum_mul, sum_div, ← sum_sub_distrib]) <;> refine (abs_sum_le_sum_abs ..).trans (sum_le_sum fun i hi => ?_)
  --> k i : ℕ;  hi : i ∈ S  ⊢ |t i k| ≤ b i
  exacts [(h i hi).le k, (h i hi).one, (h i hi).two, (h i hi).three]

#pace
theorem cast_sub_eq (h : (n - k : ℝ) = x) (hx : 0 ≤ x) : (n - k : ℕ) = x := (Nat.cast_sub (Nat.cast_le.1 (sub_nonneg.1 (h ▸ hx)))).trans h

#pace
theorem cast_div_mod (n k : ℕ) : (n / 2 ^ k : ℕ) = (n - (n % 2 ^ k : ℕ) : ℝ) / 2 ^ k ∧ |((n % 2 ^ k : ℕ) : ℝ)| ≤ 2 ^ k := by
  rw [eq_div_iff (by positivity), eq_sub_iff_add_eq, Nat.abs_cast]
  --> ⊢ ↑(n / 2 ^ k) * 2 ^ k + ↑(n % 2 ^ k) = ↑n ∧ ↑(n % 2 ^ k) ≤ 2 ^ k
  exact_mod_cast And.intro (n.div_add_mod' _) (n.mod_lt k.two_pow_pos).le

#pace
theorem abs_div_two (n k : ℕ) : |(n / 2 ^ k - (n / 2 ^ k : ℕ) : ℝ)| ≤ 1 := by
  rw [(cast_div_mod ..).1, ← sub_div, sub_sub_cancel]
  --> ⊢ |↑(n % 2 ^ k) / 2 ^ k| ≤ 1
  exact (abs_div_le_of (cast_div_mod ..).2).trans (div_self_le_one _)

#pace
theorem cast_sub_sub (a b : ℕ) : (a - b : ℕ) - (b - a : ℕ) = (a - b : ℝ) := by obtain h | h := a.le_total b <;> simp [h]

#pace
theorem InRange.top (h : InRange n v) : |planes v / 2 ^ 90 - (v 0 - 2 ^ 59)| ≤ 2 ^ 14 + 1 :=
  ((abs_add_le_of (abs_div_le_of (k := 45) (h.1 1)) (abs_div_le_of (k := 90) (h.1 2))).trans (by norm_num)).trans_eq' (congrArg _ (by rw [planes]; /-> ⊢ (↑(v 1) - 2 ^ 59) / 2 ^ 45 + (↑(v 2) - 2 ^ 59) / 2 ^ 90 = ((↑(v 0) - 2 ^ 59) * 2 ^ 90 + (↑(v 1) - 2 ^ 59) * 2 ^ 45 + (↑(v 2) - 2 ^ 59)) / 2 ^ 90 - (↑(v 0) - 2 ^ 59) -/ ring))

#pace
theorem Coef.near (hc : Coef a c) (hv : InRange n v) :
    Near ((n + 1) * (|(c 0 - 2 ^ 60 : ℝ)| + 3 * 2 ^ 46) * 2 ^ 31 + 7 / 3 * 2 ^ 90) (|(c 0 - 2 ^ 60 : ℝ)| + 3 * 2 ^ 46) (a * planes v) (term c v) := by
  obtain ⟨hb, c1, c2, ha⟩ := hc
  --> hb : |↑(c 0) - 2 ^ 60| ≤ 2 ^ 60;  c1 : |↑(c 1) - 2 ^ 60| ≤ 2 ^ 45;  c2 : |↑(c 2) - 2 ^ 60| ≤ 2 ^ 45
  --> ha : |a * 2 ^ 149 - ((↑(c 0) - 2 ^ 60) * 2 ^ 90 + (↑(c 1) - 2 ^ 60) * 2 ^ 45 + (↑(c 2) - 2 ^ 60))| ≤ 2 ^ 12
  generalize c0 : |(c 0 - 2 ^ 60 : ℝ)| = b at hb
  --> b : ℝ;  c0 : |↑(c 0) - 2 ^ 60| = b;  hb : b ≤ 2 ^ 60
  --> ⊢ Near ((↑n + 1) * (b + 3 * 2 ^ 46) * 2 ^ 31 + 7 / 3 * 2 ^ 90) (b + 3 * 2 ^ 46) (a * planes v) (term c v)
  have b0 : 0 ≤ b := c0 ▸ abs_nonneg _
  have v0 := hv.1 0
  --> v0 : |↑(v 0) - 2 ^ 59| ≤ 2 ^ 59
  have v1 := hv.1 1
  --> v1 : |↑(v 1) - 2 ^ 59| ≤ 2 ^ 59
  have v2 := hv.1 2
  --> v2 : |↑(v 2) - 2 ^ 59| ≤ 2 ^ 59
  obtain ⟨h00, r00, H00, R00, p00, _, _⟩ := prod_spec c0.le v0
  --> h00 r00 : ℝ;  H00 : ↑(trHigh (c 0) (v 0)) = h00 + (2 * ↑(v 0) + ↑(c 0)) - 2 ^ 60
  --> R00 : ↑(trCarry (c 0) (v 0)) = r00 + 3 * 2 ^ 57
  --> p00 : (↑(c 0) - 2 ^ 60) * (↑(v 0) - 2 ^ 59) = 2 ^ 59 * h00 + r00;  left✝ : |h00| ≤ b + 2
  --> right✝ : |r00| ≤ 5 * 2 ^ 57
  obtain ⟨h01, r01, H01, R01, p01, _, _⟩ := prod_spec c0.le v1
  --> h01 r01 : ℝ;  H01 : ↑(trHigh (c 0) (v 1)) = h01 + (2 * ↑(v 1) + ↑(c 0)) - 2 ^ 60
  --> R01 : ↑(trCarry (c 0) (v 1)) = r01 + 3 * 2 ^ 57
  --> p01 : (↑(c 0) - 2 ^ 60) * (↑(v 1) - 2 ^ 59) = 2 ^ 59 * h01 + r01;  left✝ : |h01| ≤ b + 2
  --> right✝ : |r01| ≤ 5 * 2 ^ 57
  obtain ⟨h02, r02, H02, -, p02, _, _⟩ := prod_spec c0.le v2
  --> h02 r02 : ℝ;  H02 : ↑(trHigh (c 0) (v 2)) = h02 + (2 * ↑(v 2) + ↑(c 0)) - 2 ^ 60
  --> p02 : (↑(c 0) - 2 ^ 60) * (↑(v 2) - 2 ^ 59) = 2 ^ 59 * h02 + r02;  left✝ : |h02| ≤ b + 2
  --> right✝ : |r02| ≤ 5 * 2 ^ 57
  obtain ⟨h10, r10, H10, R10, p10, _, _⟩ := prod_spec c1 v0
  --> h10 r10 : ℝ;  H10 : ↑(trHigh (c 1) (v 0)) = h10 + (2 * ↑(v 0) + ↑(c 1)) - 2 ^ 60
  --> R10 : ↑(trCarry (c 1) (v 0)) = r10 + 3 * 2 ^ 57
  --> p10 : (↑(c 1) - 2 ^ 60) * (↑(v 0) - 2 ^ 59) = 2 ^ 59 * h10 + r10;  left✝ : |h10| ≤ 2 ^ 45 + 2
  --> right✝ : |r10| ≤ 5 * 2 ^ 57
  obtain ⟨h11, r11, H11, -, p11, _, _⟩ := prod_spec c1 v1
  --> h11 r11 : ℝ;  H11 : ↑(trHigh (c 1) (v 1)) = h11 + (2 * ↑(v 1) + ↑(c 1)) - 2 ^ 60
  --> p11 : (↑(c 1) - 2 ^ 60) * (↑(v 1) - 2 ^ 59) = 2 ^ 59 * h11 + r11;  left✝ : |h11| ≤ 2 ^ 45 + 2
  --> right✝ : |r11| ≤ 5 * 2 ^ 57
  obtain ⟨h20, r20, H20, -, p20, _, _⟩ := prod_spec c2 v0
  --> h20 r20 : ℝ;  H20 : ↑(trHigh (c 2) (v 0)) = h20 + (2 * ↑(v 0) + ↑(c 2)) - 2 ^ 60
  --> p20 : (↑(c 2) - 2 ^ 60) * (↑(v 0) - 2 ^ 59) = 2 ^ 59 * h20 + r20;  left✝ : |h20| ≤ 2 ^ 45 + 2
  --> right✝ : |r20| ≤ 5 * 2 ^ 57
  obtain ⟨m, hm⟩ : ∃ m : ℕ → ℕ → ℝ, ∀ i j, (trCarry (c i) (v j) % 2 ^ 14 : ℕ) = m i j := ⟨_, fun _ _ => rfl⟩
  have mle (i j) := hm i j ▸ (cast_div_mod _ 14).2
  --> mle : ∀ (i j : ℕ), |m i j| ≤ 2 ^ 14
  have := mle 0 0
  --> this : |m 0 0| ≤ 2 ^ 14
  have := mle 0 1
  --> this : |m 0 1| ≤ 2 ^ 14
  have := mle 1 0
  --> this : |m 1 0| ≤ 2 ^ 14
  have t1 : |h01 + h10 + (r00 - m 0 0) / 2 ^ 14| ≤ b + 2 ^ 47 := by triangle; /-> ⊢ b + 2 + (2 ^ 45 + 2) + (5 * 2 ^ 57 + 2 ^ 14) / 2 ^ 14 ≤ b + 2 ^ 47 -/ linarith only
  have t2 : |h02 + h11 + (r01 - m 0 1) / 2 ^ 14| ≤ b + 5 * 2 ^ 44 := by triangle; /-> ⊢ b + 2 + (2 ^ 45 + 2) + (5 * 2 ^ 57 + 2 ^ 14) / 2 ^ 14 ≤ b + 5 * 2 ^ 44 -/ linarith only
  have t3 : |h02 + h11 + (r01 - m 0 1) / 2 ^ 14 + h20 + (r10 - m 1 0) / 2 ^ 14 + m 0 0 * 2 ^ 31| ≤ b + 47 * 2 ^ 42 := by triangle; /-> ⊢ b + 5 * 2 ^ 44 + (2 ^ 45 + 2) + (5 * 2 ^ 57 + 2 ^ 14) / 2 ^ 14 + 2 ^ 14 * 2 ^ 31 ≤ b + 47 * 2 ^ 42 -/ linarith only
  have sub {n k : ℕ} {x y} (h : |x| ≤ b + y) (hy : y ≤ 2 ^ 60) (e : (n - k : ℝ) = x + 2 ^ 61) := cast_sub_eq e (by linarith only [neg_abs_le x, h, hy, hb])
  --> sub : ∀ {n k : ℕ} {x y : ℝ}, |x| ≤ b + y → y ≤ 2 ^ 60 → ↑n - ↑k = x + 2 ^ 61 → ↑(n - k) = x + 2 ^ 61
  have e2 : trSecond (c 0) (c 1) (v 1) (v 2) = (_ : ℝ) := sub t2 (by norm_num) ?_
  --> e2 : ↑(trSecond (c 0) (c 1) (v 1) (v 2)) = h02 + h11 + (r01 - m 0 1) / 2 ^ 14 + 2 ^ 61
  have e1 : term c v 1 = _ := sub_eq_of_eq_add (sub t1 (by norm_num) ?_)
  --> e1 : term c v 1 = h01 + h10 + (r00 - m 0 0) / 2 ^ 14
  have e3 : term c v 2 = _ := sub_eq_of_eq_add (sub t3 (by norm_num) ?_)
  --> e3 : term c v 2 = h02 + h11 + (r01 - m 0 1) / 2 ^ 14 + h20 + (r10 - m 1 0) / 2 ^ 14 + m 0 0 * 2 ^ 31
  have e0 : term c v 0 = h00 := by rw [term, if_pos rfl, H00]; /-> ⊢ h00 + (2 * ↑(v 0) + ↑(c 0)) - 2 ^ 60 + 2 ^ 60 - (2 * ↑(v 0) + ↑(c 0)) = h00 -/ ring
  have three : |a * planes v - term c v 0 * 2 ^ 90 - term c v 1 * 2 ^ 45 - term c v 2| ≤ 5000 := by
    convert_to |((a * 2 ^ 149 - ((c 0 - 2 ^ 60) * 2 ^ 90 + (c 1 - 2 ^ 60) * 2 ^ 45 + (c 2 - 2 ^ 60))) * planes v + (r02 + r11 + r20) * 2 ^ 90 + (m 0 1 + m 1 0) * 2 ^ 135
      + ((c 1 - 2 ^ 60) * (v 2 - 2 ^ 59) + (c 2 - 2 ^ 60) * (v 1 - 2 ^ 59)) * 2 ^ 45 + (c 2 - 2 ^ 60) * (v 2 - 2 ^ 59)) / 2 ^ 149| ≤ _ using 2 <;> rw [planes]
    · rw [e0, e1, e3]
      linear_combination (2 ^ 90 * p00 + 2 ^ 45 * (p01 + p10) + p02 + p11 + p20) / 2 ^ 59
    --> ⊢ |((a * 2 ^ 149 - ((↑(c 0) - 2 ^ 60) * 2 ^ 90 + (↑(c 1) - 2 ^ 60) * 2 ^ 45 + (↑(c 2) - 2 ^ 60))) * ((↑(v 0) - 2 ^ 59) * 2 ^ 90 + (↑(v 1) - 2 ^ 59) * 2 ^ 45 + (↑(v 2) - 2 ^ 59)) + (r02 + r11 + r20) * 2 ^ 90 + (m 0 1 + m 1 0) * 2 ^ 135 + ((↑(c 1) - 2 ^ 60) * (↑(v 2) - 2 ^ 59) + (↑(c 2) - 2 ^ 60) * (↑(v 1) - 2 ^ 59)) * 2 ^ 45 + (↑(c 2) - 2 ^ 60) * (↑(v 2) - 2 ^ 59)) / 2 ^ 149| ≤ 5000
    · triangle; /-> ⊢ (2 ^ 12 * (2 ^ 59 * 2 ^ 90 + 2 ^ 59 * 2 ^ 45 + 2 ^ 59) + (5 * 2 ^ 57 + 5 * 2 ^ 57 + 5 * 2 ^ 57) * 2 ^ 90 + (2 ^ 14 + 2 ^ 14) * 2 ^ 135 + (2 ^ 45 * 2 ^ 59 + 2 ^ 45 * 2 ^ 59) * 2 ^ 45 + 2 ^ 45 * 2 ^ 59) / 2 ^ 149 ≤ 5000 -/ norm_num
  rw [← e1] at t1
  --> t1 : |term c v 1| ≤ b + 2 ^ 47
  rw [← e3] at t3
  --> t3 : |term c v 2| ≤ b + 47 * 2 ^ 42
  have two := abs_add_le_of three t3
  --> two : |a * planes v - term c v 0 * 2 ^ 90 - term c v 1 * 2 ^ 45 - term c v 2 + term c v 2| ≤ 5000 + (b + 47 * 2 ^ 42)
  rw [sub_add_cancel] at two
  --> two : |a * planes v - term c v 0 * 2 ^ 90 - term c v 1 * 2 ^ 45| ≤ 5000 + (b + 47 * 2 ^ 42)
  refine ⟨fun | 0 => ?_ | 1 => t1.trans ?_ | _ + 2 => t3.trans ?_, ?one, two.trans ?_, three.trans ?_⟩
  case one =>
    --> ⊢ |a * planes v - term c v 0 * 2 ^ 90| ≤ (↑n + 1) * (b + 3 * 2 ^ 46) * 2 ^ 31 + 7 / 3 * 2 ^ 90
    have := c0.le
    --> this : |↑(c 0) - 2 ^ 60| ≤ b
    have := abs_add_le_of (abs_mul_le_of hv.2 (abs_two_pow (k := 45))) v2
    --> this : |(↑(v 1) - 2 ^ 59) * 2 ^ 45 + (↑(v 2) - 2 ^ 59)| ≤ ↑n * 2 ^ 45 * 2 ^ 45 + 2 ^ 59
    convert_to |(((a * 2 ^ 149 - ((c 0 - 2 ^ 60) * 2 ^ 90 + (c 1 - 2 ^ 60) * 2 ^ 45 + (c 2 - 2 ^ 60))) + (c 1 - 2 ^ 60) * 2 ^ 45 + (c 2 - 2 ^ 60)) * planes v + r00 * 2 ^ 180
      + (c 0 - 2 ^ 60) * 2 ^ 90 * ((v 1 - 2 ^ 59) * 2 ^ 45 + (v 2 - 2 ^ 59))) / 2 ^ 149| ≤ _ using 2 <;> rw [planes]
    · linear_combination 2 ^ 31 * p00 - 2 ^ 90 * e0
    --> ⊢ |((a * 2 ^ 149 - ((↑(c 0) - 2 ^ 60) * 2 ^ 90 + (↑(c 1) - 2 ^ 60) * 2 ^ 45 + (↑(c 2) - 2 ^ 60)) + (↑(c 1) - 2 ^ 60) * 2 ^ 45 + (↑(c 2) - 2 ^ 60)) * ((↑(v 0) - 2 ^ 59) * 2 ^ 90 + (↑(v 1) - 2 ^ 59) * 2 ^ 45 + (↑(v 2) - 2 ^ 59)) + r00 * 2 ^ 180 + (↑(c 0) - 2 ^ 60) * 2 ^ 90 * ((↑(v 1) - 2 ^ 59) * 2 ^ 45 + (↑(v 2) - 2 ^ 59))) / 2 ^ 149| ≤ …
    · triangle; /-> ⊢ ((2 ^ 12 + 2 ^ 45 * 2 ^ 45 + 2 ^ 45) * (2 ^ 59 * 2 ^ 90 + 2 ^ 59 * 2 ^ 45 + 2 ^ 59) + 5 * 2 ^ 57 * 2 ^ 180 + b * 2 ^ 90 * (↑n * 2 ^ 45 * 2 ^ 45 + 2 ^ 59)) / 2 ^ 149 ≤ … -/ linarith only [b0, n.cast_nonneg (α := ℝ)]
  --> ⊢ |term c v 0| ≤ b + 3 * 2 ^ 46
  rw [e0]; triangle
  --> ⊢ b + 2 ≤ b + 3 * 2 ^ 46
  iterate 5 linarith only [b0, hb]
  --> ⊢ ↑(trSecond (c 0) (c 1) (v 1) (v 2) + trHigh (c 2) (v 0) + trCarry (c 1) (v 0) / 2 ^ 14 + trCarry (c 0) (v 0) % 2 ^ 14 * 2 ^ 31 + (2 ^ 60 - 3 * 2 ^ 43)) - ↑(2 * v 0 + c 2) = h02 + h11 + (r01 - m 0 1) / 2 ^ 14 + h20 + (r10 - m 1 0) / 2 ^ 14 + m 0 0 * 2 ^ 31 + 2 ^ 61
  all_goals simp only [Nat.cast_add, Nat.cast_mul, (cast_div_mod ..).1, hm, H01, H02, H10, H11, H20, R00, R01, R10]
  --> ⊢ ↑(trSecond (c 0) (c 1) (v 1) (v 2)) + (h20 + (2 * ↑(v 0) + ↑(c 2)) - 2 ^ 60) + (r10 + 3 * 2 ^ 57 - m 1 0) / 2 ^ 14 + m 0 0 * ↑(2 ^ 31) + ↑(2 ^ 60 - 3 * 2 ^ 43) - (↑2 * ↑(v 0) + ↑(c 2)) = …
  rw [e2]
  --> ⊢ h02 + h11 + (r01 - m 0 1) / 2 ^ 14 + 2 ^ 61 + … + (r10 + 3 * 2 ^ 57 - m 1 0) / 2 ^ 14 + m 0 0 * ↑(2 ^ 31) + ↑(2 ^ 60 - 3 * 2 ^ 43) - (↑2 * ↑(v 0) + ↑(c 2)) = …
  all_goals push_cast; ring

#pace
theorem Near.signed (h : Near a b ((-1) ^ n * x * y) t) : Near a b (x * y) ((-1) ^ n * t ·) := by
  rw [show x * y = (-1) ^ n * ((-1) ^ n * x * y) by simp [← mul_assoc, ← mul_pow]]
  --> ⊢ Near a b ((-1) ^ n * ((-1) ^ n * x * y)) fun x => (-1) ^ n * t x
  constructor <;> simp only [mul_assoc _ (t _), ← mul_sub, abs_mul, abs_neg_one_pow, one_mul, h.le, h.one, h.two, h.three, implies_true]

#pace
theorem run_eq {z : TrPlaces} {w B row} {b : ℕ} {v : ℕ → ℕ → ℕ} (e : trReads w B row = v) (hc : ∀ u < 6, Coef (t u) (z.coef u))
    (hv : ∀ i, InRange k (v i)) (hx : ∑ u ∈ range 6, (-1) ^ u * term (z.coef u) (v (z.pos u)) n = x) (h : |x| ≤ b) :
    (if n = 0 then trFast z w row B.n b else ∑ i ∈ range 3, trSlow z w B row n (i % 4) + b - 3 * 2 ^ 62 : ℕ) - b = x := by
  have key {n k : ℕ} (e : n - k = x + b) : (n - k : ℕ) - b = x := sub_eq_of_eq_add (cast_sub_eq e (by linarith only [neg_le_of_abs_le h]))
  have mv (i k) : v i k % 2 ^ 61 = v i k := Nat.mod_eq_of_lt (by rify; /-> hv : ∀ (i : ℕ), InRange k✝ (v i);  i : ℕ  ⊢ ↑(v i k) < 2 ^ 61 -/ linarith only [le_of_abs_le ((hv i).1 k)])
  have mc (u) (hu : u < 6) : z.coef u 0 % 2 ^ 62 = z.coef u 0 ∧ z.coef u 1 % 2 ^ 62 = z.coef u 1 := by
    constructor <;> exact Nat.mod_eq_of_lt (by rify; linarith only [le_of_abs_le (hc u hu).1, le_of_abs_le (hc u hu).2.1])
  subst hx
  --> h : |∑ u ∈ range 6, (-1) ^ u * term (z.coef u) (v (z.pos u)) n| ≤ ↑b
  --> key : ∀ {n_1 k : ℕ}, ↑n_1 - ↑k = ∑ u ∈ range 6, (-1) ^ u * term (z.coef u) (v (z.pos u)) n + ↑b → ↑(n_1 - k) - ↑b = ∑ u ∈ range 6, (-1) ^ u * term (z.coef u) (v (z.pos u)) n
  --> ⊢ … = ∑ u ∈ range 6, (-1) ^ u * term (z.coef u) (v (z.pos u)) n
  by_cases hn : n = 0 <;> [simp only [if_pos hn, trFast, trTerm]; rw [if_neg hn]] <;> with_reducible apply key
  --> hn : n = 0  ⊢ (long)
  · have this (u) : trRead w row B.n u = v u 0 := by simp only [← e, trReads, if_true, zero_add]
    simp only [this, mc, mv, Nat.reduceLT, hn, term, if_true, sum_range_succ, sum_range_zero]
    push_cast; ring
  --> hn : ¬n = 0  ⊢ ↑(… + b) - ↑(3 * 2 ^ 62) = … + ↑b
  have le (u hu) := abs_le.1 (((hc u hu).near (hv (z.pos u))).le n |>.trans (add_le_add (hc u hu).1 le_rfl))
  --> le : ∀ u < 6, -(2 ^ 60 + 3 * 2 ^ 46) ≤ term (z.coef u) (v (z.pos u)) n ∧ term (z.coef u) (v (z.pos u)) n ≤ 2 ^ 60 + 3 * 2 ^ 46
  have this (i) (hi : 2 * i + 1 < 6) : (trSlow z w B row n i : ℝ) = letI t u := term (z.coef u) (v (z.pos u)) n; t (2 * i) - t (2 * i + 1) + 2 ^ 62 := by
    simp only [trSlow, e, mv, mc _ hi, mc _ hi.le]
    with_reducible apply cast_sub_eq
    · simp only [term, if_neg hn, Nat.cast_add, Nat.cast_pow, Nat.cast_ofNat]; ring
    --> ⊢ 0 ≤ term (z.coef (2 * i)) (v (z.pos (2 * i))) n - term (z.coef (2 * i + 1)) (v (z.pos (2 * i + 1))) n + 2 ^ 62
    linarith only [(le _ hi).2, (le _ hi.le).1]
  simp only [sum_range_succ, sum_range_zero, Nat.reduceMod, Nat.cast_add, this 0 (by decide), this 1 (by decide), this 2 (by decide)]
  push_cast; ring

#pace
theorem value_eq (v : ℕ → ℕ) : trValue (v 0) (v 1) (v 2) = planes v / 2 ^ 90 := by
  rw [trValue, planes]
  --> ⊢ (if v 1 = 2 ^ 59 ∧ v 2 = 2 ^ 59 then ↑(v 0) - ↑(2 ^ 59) else ↑(v 0) - ↑(2 ^ 59) + (↑(v 1) - ↑(2 ^ 59) + (↑(v 2) - ↑(2 ^ 59)) / ↑(2 ^ 45)) / ↑(2 ^ 45)) = ((↑(v 0) - 2 ^ 59) * 2 ^ 90 + (↑(v 1) - 2 ^ 59) * 2 ^ 45 + (↑(v 2) - 2 ^ 59)) / 2 ^ 90
  split <;> push_cast [*] <;> ring

#pace
theorem signed (n k : ℕ) : (n - k : ℝ) = (if n < k then -1 else 1) * absDiff n k := by
  rw [absDiff_eq]
  --> ⊢ ↑n - ↑k = (if n < k then -1 else 1) * |↑n - ↑k|
  split_ifs with h <;> rify at h <;> [rw [abs_of_neg]; rw [abs_of_nonneg]] <;> linarith

#pace
theorem product_spec (hc : InRange k c) (hv : InRange k v) (h : trProduct (c 0) (v 0) n ≠ 0) :
    |trProduct (c 0) (v 0) n - 2 ^ 46 - planes c / 2 ^ 90 * (planes v / 2 ^ 90) * lv (1024 * (n - 1318))| ≤ 4 := by
  have e := congr($(signed (c 0) (2 ^ 59)) * $(signed (v 0) (2 ^ 59)))
  --> e : (↑(c 0) - ↑(2 ^ 59)) * (↑(v 0) - ↑(2 ^ 59)) = (if c 0 < 2 ^ 59 then -1 else 1) * ↑(absDiff (c 0) (2 ^ 59)) * ((if v 0 < 2 ^ 59 then -1 else 1) * ↑(absDiff (v 0) (2 ^ 59)))
  have key {c} (h : InRange k c) := And.intro h.top (And.intro (h.1 0) (absDiff_eq (c 0) (2 ^ 59)).symm)
  --> key : ∀ {c : ℕ → ℕ}, InRange k c → |planes c / 2 ^ 90 - (↑(c 0) - 2 ^ 59)| ≤ 2 ^ 14 + 1 ∧ |↑(c 0) - 2 ^ 59| ≤ 2 ^ 59 ∧ |↑(c 0) - ↑(2 ^ 59)| = ↑(absDiff (c 0) (2 ^ 59))
  simp only [Nat.cast_pow, Nat.cast_ofNat] at key e
  --> key : ∀ {c : ℕ → ℕ}, InRange k c → … ∧ |↑(c 0) - 2 ^ 59| ≤ 2 ^ 59 ∧ |↑(c 0) - 2 ^ 59| = ↑(absDiff (c 0) (2 ^ 59))
  --> e : (↑(c 0) - 2 ^ 59) * (↑(v 0) - 2 ^ 59) = …
  obtain ⟨⟨c1, c2, c3⟩, v1, v2, v3⟩ := And.intro (key hc) (key hv)
  --> c1 : |planes c / 2 ^ 90 - (↑(c 0) - 2 ^ 59)| ≤ 2 ^ 14 + 1;  c2 : |↑(c 0) - 2 ^ 59| ≤ 2 ^ 59
  --> c3 : |↑(c 0) - 2 ^ 59| = ↑(absDiff (c 0) (2 ^ 59))
  --> v1 : |planes v / 2 ^ 90 - (↑(v 0) - 2 ^ 59)| ≤ 2 ^ 14 + 1;  v2 : |↑(v 0) - 2 ^ 59| ≤ 2 ^ 59
  --> v3 : |↑(v 0) - 2 ^ 59| = ↑(absDiff (v 0) (2 ^ 59))
  simp only [trProduct] at h ⊢
  --> h : (if n ≤ 1259 ∧ absDiff (c 0) (2 ^ 59) + absDiff (v 0) (2 ^ 59) < 2 ^ 45 * min (P2 (1259 - n)) (2 ^ 14) then if (if c 0 < 2 ^ 59 then 0 else 1) = if v 0 < 2 ^ 59 then 0 else 1 then 2 ^ 46 + trHigh (absDiff (c 0) (2 ^ 59)) (absDiff (v 0) (2 ^ 59)) / P2 (1259 - n) else 2 ^ 46 - trHigh (absDiff (c 0) (2 ^ 59)) (absDiff (v 0) (2 ^ 59)) / P2 (1259 - n) else 0) ≠ 0
  --> ⊢ |↑(if n ≤ 1259 ∧ absDiff (c 0) (2 ^ 59) + absDiff (v 0) (2 ^ 59) < 2 ^ 45 * min (P2 (1259 - n)) (2 ^ 14) then if (if c 0 < 2 ^ 59 then 0 else 1) = if v 0 < 2 ^ 59 then 0 else 1 then 2 ^ 46 + trHigh (absDiff (c 0) (2 ^ 59)) (absDiff (v 0) (2 ^ 59)) / P2 (1259 - n) else 2 ^ 46 - trHigh (absDiff (c 0) (2 ^ 59)) (absDiff (v 0) (2 ^ 59)) / P2 (1259 - n) else 0) - 2 ^ 46 - …| ≤ 4
  replace h := (ite_ne_right_iff.1 h).1
  --> h : n ≤ 1259 ∧ absDiff (c 0) (2 ^ 59) + absDiff (v 0) (2 ^ 59) < 2 ^ 45 * min (P2 (1259 - n)) (2 ^ 14)
  rw [if_pos h, show lv _ = (2 ^ 59 * P2 (1259 - n) : ℝ)⁻¹ from eq_inv_of_mul_eq_one_left (by
    --> ⊢ lv (1024 * (↑n - 1318)) * (2 ^ 59 * ↑(P2 (1259 - n))) = 1
    simp only [P2, Nat.cast_pow, Nat.cast_ofNat, two_pow, ← lv_add, ← lv_zero]; /-> ⊢ lv (1024 * (↑n - 1318) + (1024 * 59 + 1024 * ↑(1259 - n))) = lv 0 -/ exact lv_eq)]
  --> ⊢ |↑(if … then … else …) - 2 ^ 46 - … * (2 ^ 59 * ↑(P2 (1259 - n)))⁻¹| ≤ 4
  have d0 : 1 ≤ P2 (1259 - n) := Nat.one_le_two_pow
  generalize absDiff (c 0) _ = a, absDiff (v 0) _ = b, P2 _ = d at *
  --> a b d : ℕ;  e : … = (if c 0 < 2 ^ 59 then -1 else 1) * ↑a * ((if v 0 < 2 ^ 59 then -1 else 1) * ↑b)
  --> c3 : |↑(c 0) - 2 ^ 59| = ↑a;  v3 : |↑(v 0) - 2 ^ 59| = ↑b
  --> h : n ≤ 1259 ∧ a + b < 2 ^ 45 * min d (2 ^ 14);  d0 : 1 ≤ d
  --> ⊢ |↑(if … then 2 ^ 46 + trHigh a b / d else 2 ^ 46 - trHigh a b / d) - 2 ^ 46 - … * (2 ^ 59 * ↑d)⁻¹| ≤ 4
  have h1 := high_spec a b
  --> h1 : |↑(trHigh a b) - ↑a * ↑b / 2 ^ 59| ≤ 5 / 4
  have h2 : a + b ≤ 2 ^ 45 * d := by omega
  have h3 := Nat.abs_floor_sub_le (a := (trHigh a b / d : ℝ)) (by positivity)
  --> h3 : |↑⌊↑(trHigh a b) / ↑d⌋₊ - ↑(trHigh a b) / ↑d| ≤ 1
  rify [Nat.floor_div_eq_div] at d0 h2 h3
  --> d0 : 1 ≤ ↑d;  h2 : ↑a + ↑b ≤ 2 ^ 45 * ↑d;  h3 : |↑(trHigh a b / d) - ↑(trHigh a b) / ↑d| ≤ 1
  have h4 : trHigh a b / d ≤ 2 ^ 46 := Nat.div_le_of_le_mul (by
    --> ⊢ trHigh a b ≤ d * 2 ^ 46
    rify; /-> ⊢ ↑(trHigh a b) ≤ ↑d * 2 ^ 46 -/ linarith only [le_of_abs_le h1, mul_le_mul_of_nonneg_left (v3 ▸ v2) a.cast_nonneg, h2, d0, b.cast_nonneg (α := ℝ)])
  generalize trHigh a b / d = z at *
  --> z : ℕ;  h3 : |↑z - ↑(trHigh a b) / ↑d| ≤ 1;  h4 : z ≤ 2 ^ 46
  --> ⊢ |↑(if … then 2 ^ 46 + z else 2 ^ 46 - z) - 2 ^ 46 - …| ≤ 4
  obtain ⟨σ, hσ, e1, e2⟩ : ∃ σ : ℝ, |σ| ≤ 1 ∧ (c 0 - 2 ^ 59) * (v 0 - 2 ^ 59) = σ * (a * b) ∧
      ((if (if c 0 < 2 ^ 59 then 0 else 1) = if v 0 < 2 ^ 59 then 0 else 1 then 2 ^ 46 + z else 2 ^ 46 - z : ℕ) - 2 ^ 46 : ℝ) = σ * z := by
    refine ⟨_, ?_, e.trans (mul_mul_mul_comm ..), ?_⟩ <;> clear * - h4 <;> split_ifs <;> first | contradiction | norm_num [↓Nat.cast_sub h4]
  have h5 := abs_sub_le_of (abs_mul_le_of hσ h1) (abs_div_le_of (k := 59) (abs_add_le_of (abs_mul_le_of c1 (abs_add_le_of v1 v3.le)) (abs_mul_le_of c3.le v1)))
  --> h5 : |σ * (↑(trHigh a b) - ↑a * ↑b / 2 ^ 59) - ((planes c / 2 ^ 90 - (↑(c 0) - 2 ^ 59)) * (planes v / 2 ^ 90 - (↑(v 0) - 2 ^ 59) + (↑(v 0) - 2 ^ 59)) + (↑(c 0) - 2 ^ 59) * (planes v / 2 ^ 90 - (↑(v 0) - 2 ^ 59))) / 2 ^ 59| ≤ 1 * (5 / 4) + ((2 ^ 14 + 1) * (2 ^ 14 + 1 + ↑b) + ↑a * (2 ^ 14 + 1)) / 2 ^ 59
  have d1 := one_pos.trans_le d0
  --> d1 : 0 < ↑d
  refine ((abs_add_le_of (abs_mul_le_of hσ h3) (abs_mul_le_of (h5.trans (c := 3 * (d : ℝ)) (by linarith only [h2, d0])) (abs_of_pos (inv_pos.2 d1)).le)).trans_eq
    (by field)).trans_eq' (congrArg _ ?_)
  --> ⊢ σ * (↑z - ↑(trHigh a b) / ↑d) + (σ * (↑(trHigh a b) - ↑a * ↑b / 2 ^ 59) - ((planes c / 2 ^ 90 - (↑(c 0) - 2 ^ 59)) * (planes v / 2 ^ 90 - (↑(v 0) - 2 ^ 59) + (↑(v 0) - 2 ^ 59)) + (↑(c 0) - 2 ^ 59) * (planes v / 2 ^ 90 - (↑(v 0) - 2 ^ 59))) / 2 ^ 59) * (↑d)⁻¹ = …
  linear_combination e1 / 2 ^ 59 / d - e2

end
end Tr

end

section -- Luck.Mean


/-! Owner: helper4. Expectations of programs that use a draw, and bets on them. -/
namespace Luck
open Finset Real Chance MeasureTheory ProbabilityTheory
noncomputable section
variable {S : Finset ℕ} {j k n K : ℕ} {m e x δ : ℝ}

#pace
theorem lintegral_parts {g : ℕ → Draw → ENNReal} (h : ∀ i ∈ S, Measurable (g i)) : ∫⁻ d, ∏ i ∈ S, g i (part d i) ∂law = ∏ i ∈ S, ∫⁻ d, g i d ∂law := by
  simp only [← S.prod_coe_sort]
  --> ⊢ ∫⁻ (d : Draw), ∏ i, g (↑i) (part d ↑i) ∂law = ∏ i, ∫⁻ (d : Draw), g (↑i) d ∂law
  exact (lintegral_prod_eq_prod_lintegral_of_indepFun _ _ ((indep_part.precomp Subtype.val_injective).comp _ fun i : S => h i i.2)
    fun i => (h i i.2).comp (measurable_part i)).trans (prod_congr rfl fun i _ => (law_part i).lintegral_comp (h i i.2))

#pace
theorem Bet.sum {f : ℕ → Draw → ℝ} (h : ∀ i ∈ S, Bet (f i)) : Bet fun d => ∑ i ∈ S, f i (part d i) := by
  refine ⟨S.measurable_sum fun i hi => (h i hi).1.comp (measurable_part i), ?_⟩
  --> ⊢ ∫⁻ (d : Draw), ENNReal.ofReal (rexp ((fun d => ∑ i ∈ S, f i (part d i)) d)) ∂law ≤ 1
  simp only [exp_sum, ENNReal.ofReal_prod_of_nonneg fun _ _ => exp_nonneg _]
  --> ⊢ ∫⁻ (d : Draw), ∏ i ∈ S, ENNReal.ofReal (rexp (f i (part d i))) ∂law ≤ 1
  exact (lintegral_parts fun i hi => (h i hi).1.exp.ennreal_ofReal).trans_le (prod_le_one' fun i hi => (h i hi).2)

#pace
/-- Repeat a bet until the return reaches `exp x`. -/
theorem Bet.stopped {f} (h : Bet f) (x n) : ∃ M : Draw → ENNReal, Measurable[past n] M ∧ ∫⁻ d, M d ∂law ≤ 1 ∧
    ∀ d, M d < .ofReal (exp x) → M d = .ofReal (exp (∑ i ∈ range n, f (part d i))) ∧ ∀ k < n, ∑ i ∈ range k, f (part d i) < x := by
  induction' n with n ih
  --> ⊢ ∃ M, Measurable M ∧ ∫⁻ (d : Draw), M d ∂law ≤ 1 ∧ ∀ (d : Draw), M d < ENNReal.ofReal (rexp x) → M d = ENNReal.ofReal (rexp (∑ i ∈ range 0, f (part d i))) ∧ ∀ k < 0, ∑ i ∈ range k, f (part d i) < x
  · exact ⟨1, measurable_const, by simp, by simp⟩
  --> ih : ∃ M, Measurable M ∧ ∫⁻ (d : Draw), M d ∂law ≤ 1 ∧ ∀ (d : Draw), M d < ENNReal.ofReal (rexp x) → M d = ENNReal.ofReal (rexp (∑ i ∈ range n, f (part d i))) ∧ ∀ k < n, ∑ i ∈ range k, f (part d i) < x
  --> ⊢ ∃ M, Measurable M ∧ ∫⁻ (d : Draw), M d ∂law ≤ 1 ∧ ∀ (d : Draw), M d < ENNReal.ofReal (rexp x) → M d = ENNReal.ofReal (rexp (∑ i ∈ range (n + 1), f (part d i))) ∧ ∀ k < n + 1, ∑ i ∈ range k, f (part d i) < x
  obtain ⟨M, hM, le, ih⟩ := ih
  --> M : Draw → ENNReal;  hM : Measurable M;  le : ∫⁻ (d : Draw), M d ∂law ≤ 1
  --> ih : ∀ (d : Draw), M d < ENNReal.ofReal (rexp x) → M d = ENNReal.ofReal (rexp (∑ i ∈ range n, f (part d i))) ∧ ∀ k < n, ∑ i ∈ range k, f (part d i) < x
  have sub (i) := (measurable_part i).comap_le
  --> sub : ∀ (i : ℕ), MeasurableSpace.comap (fun x => part x i) MeasurableSpace.pi ≤ MeasurableSpace.pi
  have all : past n ≤ .pi := iSup₂_le fun i _ => sub i
  have lt := measurableSet_lt hM (measurable_const (a := .ofReal (exp x)))
  --> lt : MeasurableSet {a | M a < ENNReal.ofReal (rexp x)}
  have hA := hM.indicator lt.compl
  --> hA : Measurable ({a | M a < ENNReal.ofReal (rexp x)}ᶜ.indicator M)
  have hB := hM.indicator lt
  --> hB : Measurable ({a | M a < ENNReal.ofReal (rexp x)}.indicator M)
  have hY := h.1.exp.ennreal_ofReal.comp (comap_measurable (part · n))
  --> hY : Measurable ((fun x => ENNReal.ofReal (rexp (f x))) ∘ fun x => part x n)
  have next : past n ≤ past (n + 1) := biSup_mono fun _ => Nat.lt_succ_of_lt
  refine ⟨_, (hA.mono next le_rfl).add ((hB.mono next le_rfl).mul (hY.mono (le_iSup₂_of_le n n.lt_succ_self le_rfl) le_rfl)), ?_, fun d hd => ?_⟩
  --> ⊢ ∫⁻ (d : Draw), ({a | M a < ENNReal.ofReal (rexp x)}ᶜ.indicator M + {a | M a < ENNReal.ofReal (rexp x)}.indicator M * (fun x => ENNReal.ofReal (rexp (f x))) ∘ fun x => part x n) d ∂law ≤ 1
  · have := indep_iSup_of_disjoint sub indep_part (S := .Iio n) (T := {n}) (by simp)
    --> this : Indep (⨆ i ∈ Set.Iio n, MeasurableSpace.comap (fun x => part x i) MeasurableSpace.pi) (⨆ i ∈ {n}, MeasurableSpace.comap (fun x => part x i) MeasurableSpace.pi) law
    rw [_root_.iSup_singleton] at this
    --> this : Indep … (MeasurableSpace.comap (fun x => part x n) MeasurableSpace.pi) law
    have := (lintegral_mul_eq_lintegral_mul_lintegral_of_independent_measurableSpace all (sub n) this hB hY).trans_le
      (mul_le_of_le_one_right' (((law_part n).lintegral_comp h.1.exp.ennreal_ofReal).trans_le h.2))
    --> this : ∫⁻ (ω : Draw), {a | M a < ENNReal.ofReal (rexp x)}.indicator M ω * ((fun x => ENNReal.ofReal (rexp (f x))) ∘ fun x => part x n) ω ∂law ≤ ∫⁻ (ω : Draw), {a | M a < ENNReal.ofReal (rexp x)}.indicator M ω ∂law
    refine (lintegral_add_left (hA.mono all le_rfl) _).trans_le ((add_le_add le_rfl this).trans ?_)
    --> ⊢ ∫⁻ (a : Draw), … M a ∂law + ∫⁻ (ω : Draw), … M ω ∂law ≤ 1
    simpa only [← lintegral_add_left (hA.mono all le_rfl), Set.indicator_compl_add_self_apply] using le
  --> d : Draw
  --> hd : ({a | M a < ENNReal.ofReal (rexp x)}ᶜ.indicator M + {a | M a < ENNReal.ofReal (rexp x)}.indicator M * (fun x => ENNReal.ofReal (rexp (f x))) ∘ fun x => part x n) d < ENNReal.ofReal (rexp x)
  --> ⊢ ({a | M a < ENNReal.ofReal (rexp x)}ᶜ.indicator M + {a | M a < ENNReal.ofReal (rexp x)}.indicator M * (fun x => ENNReal.ofReal (rexp (f x))) ∘ fun x => part x n) d = … ∧ …
  by_cases c : M d < .ofReal (exp x)
  swap; /-> c : ¬M d < ENNReal.ofReal (rexp x) -/ simp [Set.indicator, c] at hd
  --> c : M d < ENNReal.ofReal (rexp x)
  obtain ⟨e, ih⟩ := ih d c
  --> e : M d = ENNReal.ofReal (rexp (∑ i ∈ range n, f (part d i)))
  --> ih : ∀ k < n, ∑ i ∈ range k, f (part d i) < x
  exact ⟨by simp [c, sum_range_succ, exp_add, ENNReal.ofReal_mul (exp_nonneg _), ← e],
    Nat.forall_lt_succ_right.2 ⟨ih, exp_lt_exp.1 (ENNReal.ofReal_lt_ofReal_iff'.1 (e ▸ c)).1⟩⟩

#pace
/-- Ville's inequality. -/
theorem Bet.lost {f E} (h : Bet f) (hE : exp (-x) < law.real E) (n) : ∃ d ∈ E, ∀ k < n, ∑ i ∈ range k, f (part d i) < x := by
  obtain ⟨M, hM, le, key⟩ := h.stopped x n
  --> M : Draw → ENNReal;  hM : Measurable M;  le : ∫⁻ (d : Draw), M d ∂law ≤ 1
  --> key : ∀ (d : Draw), M d < ENNReal.ofReal (rexp x) → M d = ENNReal.ofReal (rexp (∑ i ∈ range n, f (part d i))) ∧ ∀ k < n, ∑ i ∈ range k, f (part d i) < x
  by_contra no
  --> no : ¬∃ d ∈ E, ∀ k < n, ∑ i ∈ range k, f (part d i) < x  ⊢ False
  have : .ofReal (exp x) * law E ≤ 1 := by
    grw [← le, ← mul_meas_ge_le_lintegral (hM.mono (iSup₂_le fun i _ => (measurable_part i).comap_le) le_rfl) (.ofReal (exp x))]
    --> ⊢ ENNReal.ofReal (rexp x) * law E ≤ ENNReal.ofReal (rexp x) * law {x_1 | ENNReal.ofReal (rexp x) ≤ M x_1}
    exact mul_le_mul_right (measure_mono fun d hd => not_lt.1 fun lt => no ⟨d, hd, (key d lt).2⟩) _
  replace := ENNReal.toReal_mono ENNReal.one_ne_top this
  --> this : (ENNReal.ofReal (rexp x) * law E).toReal ≤ ENNReal.toReal 1
  rw [ENNReal.toReal_ofReal_mul _ _ (exp_nonneg _)] at this
  --> this : rexp x * (law E).toReal ≤ ENNReal.toReal 1
  exact this.not_gt ((inv_lt_iff_one_lt_mul₀' (exp_pos _)).1 (exp_neg x ▸ hE))

#pace
theorem exp_le_one_add (h : |x| < 1) : exp (x - x ^ 2 / (2 * (1 - |x|))) ≤ 1 + x := by
  have h0 : 0 < 1 + x := by linarith [neg_abs_le x]
  rw [← le_log_iff_exp_le h0]
  --> ⊢ x - x ^ 2 / (2 * (1 - |x|)) ≤ log (1 + x)
  obtain hx | hx := le_total 0 x
  --> hx : 0 ≤ x
  · have := sub_pos.2 h
    --> this : 0 < 1 - |x|
    grw [← le_log_one_add_of_nonneg hx, ← abs_nonneg x, le_div_iff₀ (by linarith)]
    --> ⊢ (x - x ^ 2 / (2 * (1 - 0))) * (x + 2) ≤ 2 * x
    linarith [pow_nonneg hx 3]
  --> hx : x ≤ 0
  · grw [← sinh_le_self_iff.2 (log_nonpos h0.le (by linarith)), sinh_log h0, abs_of_nonpos hx, sub_neg_eq_add]
    --> ⊢ x - x ^ 2 / (2 * (1 + x)) ≤ (1 + x - (1 + x)⁻¹) / 2
    exact le_of_eq (by field)

#pace
theorem later_le (j) : later j ≤ .pi := iSup₂_le fun i _ => (measurable_uniform i).comap_le
#pace
theorem later_anti (h : j ≤ k) : later k ≤ later j := biSup_mono fun _ => h.trans

#pace
theorem integral_randint {F : ℕ → Draw → ℝ} (hn : 0 < n) (hm : ∀ u < n, Measurable[later (j + 1)] (F u)) (hi : ∀ u < n, Integrable (F u) law) :
    Measurable[later j] (fun d => F (randint d j n) d) ∧ ∫ d, F (randint d j n) d ∂law = (∑ u ∈ range n, ∫ d, F u d ∂law) / n := by
  let I (u : ℕ) : Draw → ℝ := Set.indicator {d | randint d j n = u} 1
  have e (d) : F (randint d j n) d = ∑ u ∈ range n, I u d * F u d := by simp [I, Set.indicator, randint_lt d j hn]
  have hI (u) : Measurable[⨆ i ∈ ({j} : Set ℕ), .comap (uniform · i) inferInstance] (I u) := by
    rw [_root_.iSup_singleton]
    let : MeasurableSpace Draw := .comap (uniform · j) inferInstance
    exact measurable_const.indicator ((measurable_from_nat (f := … (left out)
  have le (u) : Measurable (I u) := measurable_const.indicator (measurable_randint j n (.singleton u))
  simp only [e, sum_div, ← mem_range] at hm hi ⊢
  --> hm : ∀ u ∈ range n, Measurable (F u);  hi : ∀ u ∈ range n, Integrable (F u) law
  --> ⊢ (Measurable fun d => ∑ u ∈ range n, I u d * F u d) ∧ ∫ (d : Draw), ∑ u ∈ range n, I u d * F u d ∂law = ∑ i ∈ range n, (∫ (d : Draw), F i d ∂law) / ↑n
  refine ⟨measurable_sum _ fun u hu => ((hI u).mono (biSup_mono fun _ h => h.ge) le_rfl).mul ((hm u hu).mono (later_anti j.le_succ) le_rfl),
    (integral_finsetSum _ fun u hu => (hi u hu).bdd_mul (c := ‖(1 : ℝ)‖) (le u).aestronglyMeasurable (.of_forall fun _ => norm_indicator_le_norm_self ..)).trans
      (sum_congr rfl fun u hu => ?_)⟩
  --> u : ℕ;  hu : u ∈ range n  ⊢ ∫ (a : Draw), I u a * F u a ∂law = (∫ (d : Draw), F u d ∂law) / ↑n
  have := indep_iSup_of_disjoint (fun i => (measurable_uniform i).comap_le) indep_uniform (S := {j}) (T := .Ici (j + 1)) (by simp)
  --> this : Indep (⨆ i ∈ {j}, MeasurableSpace.comap (fun x => uniform x i) measurableSpace) (⨆ i ∈ Set.Ici (j + 1), MeasurableSpace.comap (fun x => uniform x i) measurableSpace) law
  rw [IndepFun.integral_fun_mul_eq_mul_integral (indep_of_indep_of_le_right (indep_of_indep_of_le_left this (hI u).comap_le) (hm u hu).comap_le)
    (le u).aestronglyMeasurable (hi u hu).1, integral_indicator_one (by exact measurable_randint j n (.singleton u)), law_randint j (mem_range.1 hu), one_div_mul_eq_div]

namespace Mean
variable {f : Draw → ℕ} {F : ℕ → Draw → ℕ} {μ : ℕ → ℝ}

#pace
theorem integrable (h : Mean j f K m e) : Integrable (fun d => (f d - K : ℝ)) law :=
  .of_bound (h.meas.mono (later_le j) le_rfl).aestronglyMeasurable K (.of_forall h.le)

#pace
theorem const (he : 0 ≤ e) : Mean j (fun _ => K) K 0 e := ⟨measurable_const, by simp, by simp; /-> ⊢ 0 ≤ ↑K * e -/ positivity⟩

#pace
theorem early (h : Mean k f K m e) (hk : j ≤ k := by omega) : Mean j f K m e := { h with meas := h.meas.mono (later_anti hk) le_rfl }

#pace
theorem mono (h : Mean j f K m e) (hx : |m - x| ≤ K * (δ - e)) : Mean j f K x δ := { h with near := by grw [abs_sub_le, h.near, hx]; linarith }

#pace
theorem congr (h : Mean j f K m e) (hx : m = x) : Mean j f K x e := hx ▸ h

#pace
theorem exact (h : Mean j f K m e) : ∃ x, Mean j f K x 0 ∧ |x| ≤ K ∧ |x - m| ≤ K * e :=
  ⟨_, { h with near := by simp }, by simpa using norm_integral_le_of_norm_le_const (μ := law) (f := fun d => (f d - K : ℝ)) (.of_forall h.le), h.near⟩

#pace
theorem abs_le (h : Mean j f K m e) : |m| ≤ K * (1 + e) := by
  obtain ⟨x, -, h1, h2⟩ := h.exact
  --> x : ℝ;  h1 : |x| ≤ ↑K;  h2 : |x - m| ≤ ↑K * e
  linarith [abs_sub_abs_le_abs_sub m x, abs_sub_comm m x]

#pace
theorem abs_sum_le (h : ∀ i < n, |μ i| ≤ x) : |∑ i ∈ range n, μ i| ≤ n * x :=
  (abs_sum_le_sum_abs ..).trans ((sum_le_sum fun i hi => h i (mem_range.1 hi)).trans (by simp))

#pace
theorem sum (h : ∀ i < n, Mean j (F i) K (μ i) e) : Mean j (fun d => ∑ i ∈ range n, F i d) (K * n) (∑ i ∈ range n, μ i) e := by
  have eq (d) : ((∑ i ∈ range n, F i d : ℕ) - (K * n : ℕ) : ℝ) = ∑ i ∈ range n, (F i d - K : ℝ) := by simp [mul_comm]
  constructor <;> simp only [eq]
  --> ⊢ Measurable fun d => ∑ i ∈ range n, (↑(F i d) - ↑K)
  · exact measurable_sum _ fun i hi => (h i (mem_range.1 hi)).meas
  --> ⊢ ∀ (d : Draw), |∑ i ∈ range n, (↑(F i d) - ↑K)| ≤ ↑(K * n)
  · exact fun d => by grw [abs_sum_le fun i hi => (h i hi).le d, mul_comm, Nat.cast_mul]
  --> ⊢ |∫ (d : Draw), ∑ i ∈ range n, (↑(F i d) - ↑K) ∂law - ∑ i ∈ range n, μ i| ≤ ↑(K * n) * e
  · grw [integral_finsetSum _ fun i hi => (h i (mem_range.1 hi)).integrable, ← sum_sub_distrib, abs_sum_le fun i hi => (h i hi).near, Nat.cast_mul]
    --> ⊢ ↑n * (↑K * e) ≤ ↑K * ↑n * e
    linarith

#pace
theorem bind (F : ℕ → Draw → ℕ) (hn : 0 < n) (h : ∀ u < n, Mean (j + 1) (F u) K (μ u) e) : Mean j (fun d => F (randint d j n) d) K ((∑ u ∈ range n, μ u) / n) e := by
  obtain ⟨h1, h2⟩ := integral_randint hn (fun u hu => (h u hu).meas) fun u hu => (h u hu).integrable
  --> h1 : Measurable fun d => ↑(F (randint d j n) d) - ↑K
  --> h2 : ∫ (d : Draw), ↑(F (randint d j n) d) - ↑K ∂law = (∑ u ∈ range n, ∫ (d : Draw), ↑(F u d) - ↑K ∂law) / ↑n
  refine ⟨h1, fun d => (h _ (randint_lt d j hn)).le d, ?_⟩
  --> ⊢ |∫ (d : Draw), ↑(F (randint d j n) d) - ↑K ∂law - (∑ u ∈ range n, μ u) / ↑n| ≤ ↑K * e
  rw [h2, ← sub_div, ← sum_sub_distrib, abs_div, Nat.abs_cast, div_le_iff₀' (by positivity)]
  --> ⊢ |∑ x ∈ range n, (∫ (d : Draw), ↑(F x d) - ↑K ∂law - μ x)| ≤ ↑n * (↑K * e)
  exact abs_sum_le fun u hu => (h u hu).near

#pace
theorem bet (h : Mean j f K m e) {Λ σ : ℝ} (hΛ : K < Λ) (hσ : |σ| = 1) {q : ℕ → ℝ}
    (hq : ∀ n : ℕ, |(n - K : ℝ)| ≤ K → (n - K) ^ 2 / (2 * (Λ - |(n - K : ℝ)|)) + K * e ≤ q n) : Bet fun d => (σ * (m - (f d - K)) - q (f d)) / Λ := by
  have h0 := K.cast_nonneg.trans_lt hΛ
  --> h0 : 0 < Λ
  have hf : Measurable f := by simpa using ((h.meas.mono (later_le j) le_rfl).add_const K).nat_floor
  have lt (d) : |-σ * (f d - K) / Λ| = |(f d - K : ℝ)| / Λ := by rw [abs_div, abs_mul, abs_neg, hσ, one_mul, abs_of_pos h0]
  have key (d) : exp ((σ * (m - (f d - K)) - q (f d)) / Λ) ≤ exp ((σ * m - K * e) / Λ) * (1 + -σ * (f d - K) / Λ) := by
    grw [← exp_le_one_add (lt d ▸ (div_lt_one h0).2 ((h.le d).trans_lt hΛ)), ← exp_add, ← hq _ (h.le d), lt, div_pow, mul_pow, neg_sq, ← sq_abs σ, hσ]
    --> ⊢ rexp ((σ * (m - (↑(f d) - ↑K)) - ((↑(f d) - ↑K) ^ 2 / (2 * (Λ - |↑(f d) - ↑K|)) + ↑K * e)) / Λ) ≤ rexp ((σ * m - ↑K * e) / Λ + (-σ * (↑(f d) - ↑K) / Λ - 1 ^ 2 * (↑(f d) - ↑K) ^ 2 / Λ ^ 2 / (2 * (1 - |↑(f d) - ↑K| / Λ))))
    exact exp_le_exp.2 (le_of_eq (by field))
  refine ⟨(measurable_from_nat (f := fun n => (σ * (m - (n - K)) - q n) / Λ)).comp hf, (lintegral_mono fun d => ENNReal.ofReal_le_ofReal (key d)).trans ?_⟩
  --> ⊢ ∫⁻ (a : Draw), ENNReal.ofReal (rexp ((σ * m - ↑K * e) / Λ) * (1 + -σ * (↑(f a) - ↑K) / Λ)) ∂law ≤ 1
  have i := (h.integrable.const_mul (-σ)).div_const Λ
  --> i : Integrable (fun x => -σ * (↑(f x) - ↑K) / Λ) law
  rw [← ofReal_integral_eq_lintegral_ofReal (by exact ((integrable_const 1).add i).const_mul _) (.of_forall fun d => (exp_nonneg _).trans (key d)), ENNReal.ofReal_le_one,
    integral_const_mul, integral_add (integrable_const 1) i, integral_div, integral_const_mul, integral_const, probReal_univ, one_smul, add_comm]
  --> ⊢ rexp ((σ * m - ↑K * e) / Λ) * ((-σ * ∫ (a : Draw), ↑(f a) - ↑K ∂law) / Λ + 1) ≤ 1
  grw [add_one_le_exp, ← exp_add, exp_le_one_iff, ← add_div, div_le_iff₀ h0]
  --> ⊢ σ * m - ↑K * e + -σ * ∫ (a : Draw), ↑(f a) - ↑K ∂law ≤ 0 * Λ
  have := h.near
  --> this : |∫ (d : Draw), ↑(f d) - ↑K ∂law - m| ≤ ↑K * e
  rw [← one_mul |_|, ← hσ, ← abs_mul] at this
  --> this : |σ * (∫ (d : Draw), ↑(f d) - ↑K ∂law - m)| ≤ ↑K * e
  linarith [neg_le_of_abs_le this]

end Mean
end
end Luck

end

section -- Trace.Helix



/-! Owner: helper4. Three chains, seen as one sequence of layers with normalised entries. -/
namespace Tr
open Finset Prog Mpo
noncomputable section

namespace Helix
variable (G : Helix) (s t n v y x a b : ℕ)

#pace
theorem sc_pos : 0 < G.sc v := by unfold sc; /-> ⊢ 0 < 2 ^ G.C.ex v / 2 ^ 200 -/ positivity
#pace
theorem wt_pos : 0 < G.wt s v := mul_pos (G.sc_pos _) (G.sc_pos _)
#pace
theorem bwd_nonneg : 0 ≤ G.bwd s v := mul_nonneg (by unfold fwd; positivity) (G.wt_pos ..).le
#pace
theorem mass_nonneg : 0 ≤ G.mass s y a b := sum_nonneg fun x _ => by have := G.bwd_nonneg (s + 3) x; /-> this : 0 ≤ G.bwd (s + 3) x  ⊢ 0 ≤ if G.C.row x = a ∧ G.C.col x = b then |G.M s y x| * G.bwd (s + 3) x else 0 -/ positivity
#pace
theorem bound_eq : G.C.bound v = G.fwd v * G.sc v := mul_div_assoc ..

variable {G s t n v x y} {c k l e : ℕ}

#pace
theorem loc (G : Helix) (s c k l) (h : s % 3 = c % 3 ∧ s / 3 = k ∧ k + l = G.C.W + 1 := by omega) : G.At s c k l := by
  obtain ⟨h1, h2, h3⟩ := h
  --> h1 : s % 3 = c % 3;  h2 : s / 3 = k;  h3 : k + l = G.C.W + 1
  have h4 : G.C.W + 1 - k = l := by omega
  have e : G.layer s = Ico (G.C.node (c % 3) l 0) (G.C.node (c % 3) l ((G.X (c % 3)).size l)) := by
    rw [← (G.rep c).size l (by omega), layer, trFirst, trFirst, h1, h2, h4]
    --> ⊢ Ico (G.C.first (c % 3 * (G.C.W + 2) + (l + 0))) (G.C.first (c % 3 * (G.C.W + 2) + (l + 1))) = Ico (G.C.node (c % 3) l 0) (G.C.node (c % 3) (l + 1) 0)
    rfl
  refine ⟨fun {v} => ?_, fun f => ?_, (G.mirror c).size _ _ h3, fun x => ?_, fun n x => ?_⟩ <;>
    simp only [e, op, trMirror, trFirst, h1, h2, h4, Chains.node, add_zero, Nat.add_sub_cancel_left, sum_Ico_eq_sum_range, mem_Ico]
  --> v : ℕ
  --> ⊢ G.C.first (c % 3 * (G.C.W + 2) + l) ≤ v ∧ v < G.C.first (c % 3 * (G.C.W + 2) + l) + (G.X (c % 3)).size l ↔ ∃ x < (G.X (c % 3)).size l, G.C.first (c % 3 * (G.C.W + 2) + l) + x = v
  generalize G.C.first _ = a
  --> a : ℕ  ⊢ a ≤ v ∧ v < a + (G.X (c % 3)).size l ↔ ∃ x < (G.X (c % 3)).size l, a + x = v
  exact ⟨fun h => ⟨v - a, by omega⟩, fun ⟨x, h⟩ => by omega⟩

#pace
theorem tag_lt (hs : s / 3 ≤ G.C.W + 1) (hv : v ∈ G.layer s) : G.C.row v < G.D ∧ G.C.col v < G.D := by
  obtain ⟨l, hl⟩ := Nat.le.dest hs
  --> l : ℕ;  hl : s / 3 + l = G.C.W + 1
  obtain ⟨x, hx, rfl⟩ := (G.loc s s (s / 3) l).mem.1 hv
  --> x : ℕ;  hx : x < (G.X (s % 3)).size l;  hv : G.C.node (s % 3) l x ∈ G.layer s
  --> ⊢ G.C.row (G.C.node (s % 3) l x) < G.D ∧ G.C.col (G.C.node (s % 3) l x) < G.D
  simpa only [(G.rep s).tag l (by omega) x hx] using (G.rep s).tame.tag_lt l (by omega) x hx

#pace
theorem entry (hs : s / 3 ≤ G.C.W) (hy : y ∈ G.layer s) (he : e ∈ G.outs y) :
    G.C.src e ∈ G.layer (s + 3) ∧ |G.val (s % 3) e - G.C.approx e| ≤ 1 / 2 ^ 137 ∧ (G.C.live e = 0 → G.val (s % 3) e = 0) := by
  obtain ⟨l, hl⟩ := Nat.le.dest hs
  --> l : ℕ;  hl : s / 3 + l = G.C.W
  obtain ⟨y, ly, rfl⟩ := (G.loc s s (s / 3) (l + 1)).mem.1 hy; replace hy := ly
  --> ly : y < (G.X (s % 3)).size (l + 1);  he : e ∈ G.outs (G.C.node (s % 3) (l + 1) y)
  --> hy : y < (G.X (s % 3)).size (l + 1)
  obtain ⟨⟨x, hx, h1⟩, h2⟩ := (G.rep s).entry l (by omega) y hy e he
  --> h2 : |G.val (s % 3) e - G.C.approx e| ≤ 1 / 2 ^ 137;  x : ℕ;  hx : x < (G.X (s % 3)).size l
  --> h1 : G.C.src e = G.C.node (s % 3) l x
  exact ⟨(G.loc (s + 3) s (s / 3 + 1) l).mem.2 ⟨x, hx, h1.symm⟩, h2, (G.rep s).dead l (by omega) y hy e he⟩

#pace
theorem M_eq (hs : s % 3 = c % 3) (hl : l ≤ G.C.W) (hy : y < (G.X (c % 3)).size (l + 1)) (hx : x < (G.X (c % 3)).size l) :
    G.M s (G.C.node (c % 3) (l + 1) y) (G.C.node (c % 3) l x) =
      (G.X (c % 3)).T l y x * G.sc (G.C.node (c % 3) (l + 1) y) / G.sc (G.C.node (c % 3) l x) := by
  rw [eq_div_iff (G.sc_pos _).ne', M, hs, outs, sc, sc, ← mul_div_assoc, ← mul_div_assoc, (G.rep c).T l hl y hy x hx, mul_comm]

#pace
theorem Opp.mirror (h : G.Opp s t) (hv : v ∈ G.layer s) : trMirror G.C s v ∈ G.layer t ∧ trMirror G.C t (trMirror G.C s v) = v ∧
    G.C.row (trMirror G.C s v) = G.C.row v ∧ G.C.col (trMirror G.C s v) = G.C.col v := by
  obtain ⟨h1, h2⟩ := h
  --> h1 : t % 3 = s % 3;  h2 : s / 3 + t / 3 = G.C.W + 1
  have A := G.loc s s (s / 3) (t / 3)
  --> A : G.At s s (s / 3) (t / 3)
  have B := G.loc t s (t / 3) (s / 3)
  --> B : G.At t s (t / 3) (s / 3)
  obtain ⟨x, hx, rfl⟩ := A.mem.1 hv
  --> x : ℕ;  hx : x < (G.X (s % 3)).size (t / 3);  hv : G.C.node (s % 3) (t / 3) x ∈ G.layer s
  --> ⊢ trMirror G.C s (G.C.node (s % 3) (t / 3) x) ∈ G.layer t ∧ trMirror G.C t (trMirror G.C s (G.C.node (s % 3) (t / 3) x)) = G.C.node (s % 3) (t / 3) x ∧ G.C.row (trMirror G.C s (G.C.node (s % 3) (t / 3) x)) = G.C.row (G.C.node (s % 3) (t / 3) x) ∧ G.C.col (trMirror G.C s (G.C.node (s % 3) (t / 3) x)) = G.C.col (G.C.node (s % 3) (t / 3) x)
  have hx' := hx.trans_eq A.size.symm
  --> hx' : x < (G.X (s % 3)).size (s / 3)
  simp only [A.mirror, B.mirror, (G.rep s).tag _ (by omega) x hx, (G.rep s).tag _ (by omega) x hx']
  --> ⊢ G.C.node (s % 3) (s / 3) x ∈ G.layer t ∧ True ∧ (G.X (s % 3)).row (s / 3) x = (G.X (s % 3)).row (t / 3) x ∧ (G.X (s % 3)).col (s / 3) x = (G.X (s % 3)).col (t / 3) x
  exact ⟨B.mem.2 ⟨x, hx', rfl⟩, trivial, (G.mirror s).tag _ _ h2 x hx'⟩

#pace
theorem Opp.M (h : G.Opp (s + 3) t) (hy : y ∈ G.layer s) (hx : x ∈ G.layer (s + 3)) :
    G.M t (trMirror G.C (s + 3) x) (trMirror G.C s y) * G.wt s y = G.M s y x * G.wt (s + 3) x := by
  obtain ⟨h1, h2⟩ := h
  --> h1 : t % 3 = (s + 3) % 3;  h2 : (s + 3) / 3 + t / 3 = G.C.W + 1
  have A := G.loc s s (s / 3) (t / 3 + 1)
  --> A : G.At s s (s / 3) (t / 3 + 1)
  have B := G.loc (s + 3) s (s / 3 + 1) (t / 3)
  --> B : G.At (s + 3) s (s / 3 + 1) (t / 3)
  obtain ⟨y, ly, rfl⟩ := A.mem.1 hy; replace hy := ly
  --> ly hy : y < (G.X (s % 3)).size (t / 3 + 1)
  --> ⊢ G.M t (trMirror G.C (s + 3) x) (trMirror G.C s (G.C.node (s % 3) (t / 3 + 1) y)) * G.wt s (G.C.node (s % 3) (t / 3 + 1) y) = G.M s (G.C.node (s % 3) (t / 3 + 1) y) x * G.wt (s + 3) x
  obtain ⟨x, lx, rfl⟩ := B.mem.1 hx; replace hx := lx
  --> lx hx : x < (G.X (s % 3)).size (t / 3)
  --> ⊢ G.M t (trMirror G.C (s + 3) (G.C.node (s % 3) (t / 3) x)) … * … = G.M s (G.C.node (s % 3) (t / 3 + 1) y) (G.C.node (s % 3) (t / 3) x) * G.wt (s + 3) (G.C.node (s % 3) (t / 3) x)
  rw [wt, wt, A.mirror, B.mirror, M_eq rfl (by omega) hy hx, M_eq (by omega) (by omega) (B.size ▸ hx) (A.size ▸ hy),
    (G.mirror s).T _ (s / 3) (by omega) y hy x hx]
  --> ⊢ (G.X (s % 3)).T (s / 3) x y * G.sc (G.C.node (s % 3) (s / 3 + 1) x) / G.sc (G.C.node (s % 3) (s / 3) y) * (G.sc (G.C.node (s % 3) (t / 3 + 1) y) * G.sc (G.C.node (s % 3) (s / 3) y)) = (G.X (s % 3)).T (s / 3) x y * G.sc (G.C.node (s % 3) (t / 3 + 1) y) / G.sc (G.C.node (s % 3) (t / 3) x) * (G.sc (G.C.node (s % 3) (t / 3) x) * G.sc (G.C.node (s % 3) (s / 3 + 1) x))
  field_simp [fun v => (G.sc_pos v).ne']

#pace
theorem tame (hs : s / 3 ≤ G.C.W) (hy : y ∈ G.layer s) : ∑ a ∈ range G.D, ∑ b ∈ range G.D, G.mass s y a b ^ 2 ≤ G.bwd s y ^ 2 := by
  obtain ⟨l, hl⟩ := Nat.le.dest hs
  --> l : ℕ;  hl : s / 3 + l = G.C.W
  have A := G.loc s s (s / 3) (l + 1)
  --> A : G.At s s (s / 3) (l + 1)
  have B := G.loc (s + 3) s (s / 3 + 1) l
  --> B : G.At (s + 3) s (s / 3 + 1) l
  obtain ⟨y, ly, rfl⟩ := A.mem.1 hy; replace hy := ly
  --> ly hy : y < (G.X (s % 3)).size (l + 1)
  --> ⊢ ∑ a ∈ range G.D, ∑ b ∈ range G.D, G.mass s (G.C.node (s % 3) (l + 1) y) a b ^ 2 ≤ G.bwd s (G.C.node (s % 3) (l + 1) y) ^ 2
  have e (s v) : G.bwd s v = G.C.bound (trMirror G.C s v) * G.sc v := by rw [bwd, wt, bound_eq]; /-> ⊢ G.fwd (trMirror G.C s v) * (G.sc v * G.sc (trMirror G.C s v)) = G.fwd (trMirror G.C s v) * G.sc (trMirror G.C s v) * G.sc v -/ ring
  rw [e, A.mirror, mul_pow]
  --> ⊢ … ≤ G.C.bound (G.C.node (s % 3) (s / 3) y) ^ 2 * G.sc (G.C.node (s % 3) (l + 1) y) ^ 2
  refine le_of_eq_of_le ?_ (mul_le_mul_of_nonneg_right ((G.rep s).tame.step _ hs y (A.size ▸ hy)) (sq_nonneg _))
  --> ⊢ … = (∑ a ∈ range G.D, ∑ b ∈ range G.D, (∑ x ∈ range ((G.X (s % 3)).size (s / 3 + 1)), if (G.X (s % 3)).row (s / 3 + 1) x = a ∧ (G.X (s % 3)).col (s / 3 + 1) x = b then |(G.X (s % 3)).T (s / 3) x y| * G.C.bound (G.C.node (s % 3) (s / 3 + 1) x) else 0) ^ 2) * …
  simp only [sum_mul, ← mul_pow, mass, B.sum, B.size]
  refine sum_congr rfl fun a _ => sum_congr rfl fun b _ => congrArg (· ^ 2) (sum_congr rfl fun x hx => ?_)
  --> a : ℕ;  x✝¹ : a ∈ range G.D;  b : ℕ;  x✝ : b ∈ range G.D;  x : ℕ
  --> hx : x ∈ range ((G.X (s % 3)).size l)
  --> ⊢ (if G.C.row (G.C.node (s % 3) l x) = a ∧ G.C.col (G.C.node (s % 3) l x) = b then |G.M s (G.C.node (s % 3) (l + 1) y) (G.C.node (s % 3) l x)| * G.bwd (s + 3) (G.C.node (s % 3) l x) else 0) = (if … then … else 0) * G.sc (G.C.node (s % 3) (l + 1) y)
  rw [mem_range] at hx
  --> hx : x < (G.X (s % 3)).size l
  simp only [(G.rep s).tag _ (by omega) x hx, (G.mirror s).tag l (s / 3 + 1) (by omega) x hx, e, B.mirror, M_eq rfl (by omega) hy hx,
    (G.mirror s).T l (s / 3) (by omega) y hy x hx, abs_mul, abs_div, abs_of_pos (G.sc_pos _), ite_mul, zero_mul]
  --> ⊢ (if … then |(G.X (s % 3)).T (s / 3) x y| * G.sc (G.C.node (s % 3) (l + 1) y) / G.sc (G.C.node (s % 3) l x) * (… * G.sc (G.C.node (s % 3) l x)) else 0) = if (G.X (s % 3)).row (s / 3 + 1) x = a ∧ (G.X (s % 3)).col (s / 3 + 1) x = b then |(G.X (s % 3)).T (s / 3) x y| * G.C.bound (G.C.node (s % 3) (s / 3 + 1) x) * G.sc (G.C.node (s % 3) (l + 1) y) else 0
  congr 1
  --> ⊢ |(G.X (s % 3)).T (s / 3) x y| * G.sc (G.C.node (s % 3) (l + 1) y) / G.sc (G.C.node (s % 3) l x) * (G.C.bound (G.C.node (s % 3) (s / 3 + 1) x) * G.sc (G.C.node (s % 3) l x)) = |(G.X (s % 3)).T (s / 3) x y| * G.C.bound (G.C.node (s % 3) (s / 3 + 1) x) * G.sc (G.C.node (s % 3) (l + 1) y)
  field_simp [fun v => (G.sc_pos v).ne']

#pace
theorem hs_op (hs : s / 3 = n + 1) (hn : n ≤ G.C.W) (hv : v ∈ G.layer s) : Alg.hs (G.op s n v) ≤ G.fwd v := by
  have A := G.loc s s (n + 1) (G.C.W - n)
  --> A : G.At s s (n + 1) (G.C.W - n)
  obtain ⟨x, hx, rfl⟩ := A.mem.1 hv
  --> x : ℕ;  hx : x < (G.X (s % 3)).size (G.C.W - n);  hv : G.C.node (s % 3) (G.C.W - n) x ∈ G.layer s
  --> ⊢ Alg.hs (G.op s n (G.C.node (s % 3) (G.C.W - n) x)) ≤ G.fwd (G.C.node (s % 3) (G.C.W - n) x)
  rw [A.op, Alg.hs_smul, abs_inv, abs_of_pos (G.sc_pos _), inv_mul_le_iff₀' (G.sc_pos _), ← bound_eq]
  --> ⊢ Alg.hs ((G.X (s % 3)).back G.D n (G.C.W - n) x) ≤ G.C.bound (G.C.node (s % 3) (G.C.W - n) x)
  exact (G.rep s).tame.hs_le (by omega) hx

#pace
theorem op_succ (hs : s / 3 ≤ G.C.W) (hx : x ∈ G.layer (s + 3)) : G.op (s + 3) (n + 1) x =
    glue fun a b => ∑ y ∈ G.layer s, (if G.C.row y = a ∧ G.C.col y = b then G.M s y x else 0) • G.op s n y := by
  obtain ⟨l, hl⟩ := Nat.le.dest hs
  --> l : ℕ;  hl : s / 3 + l = G.C.W
  have A := G.loc s s (s / 3) (l + 1)
  --> A : G.At s s (s / 3) (l + 1)
  have B := G.loc (s + 3) s (s / 3 + 1) l
  --> B : G.At (s + 3) s (s / 3 + 1) l
  obtain ⟨x, lx, rfl⟩ := B.mem.1 hx; replace hx := lx
  --> lx hx : x < (G.X (s % 3)).size l
  --> ⊢ G.op (s + 3) (n + 1) (G.C.node (s % 3) l x) = glue fun a b => ∑ y ∈ G.layer s, (if G.C.row y = a ∧ G.C.col y = b then G.M s y (G.C.node (s % 3) l x) else 0) • G.op s n y
  ext a b
  --> a b : Conf G.D (n + 1)  ⊢ G.op (s + 3) (n + 1) (G.C.node (s % 3) l x) a b = glue (fun a b => …) a b
  simp only [A.sum, A.op, B.op, glue, Mpo.back, Matrix.of_apply, Matrix.sum_apply, Matrix.smul_apply, smul_eq_mul, mul_sum]
  refine sum_congr rfl fun y hy => ?_
  --> y : ℕ;  hy : y ∈ range ((G.X (s % 3)).size (l + 1))  ⊢ (long)
  rw [mem_range] at hy
  --> hy : y < (G.X (s % 3)).size (l + 1)  ⊢ (long)
  simp only [(G.rep s).tag _ (by omega) y hy, M_eq rfl (by omega) hy hx, ite_mul, mul_ite, zero_mul, mul_zero]
  congr 1
  --> ⊢ (G.sc (G.C.node (s % 3) l x))⁻¹ * ((G.X (s % 3)).T l y x * (G.X (s % 3)).back G.D n (l + 1) y (Fin.tail a) (Fin.tail b)) = (G.X (s % 3)).T l y x * G.sc (G.C.node (s % 3) (l + 1) y) / G.sc (G.C.node (s % 3) l x) * ((G.sc (G.C.node (s % 3) (l + 1) y))⁻¹ * (G.X (s % 3)).back G.D n (l + 1) y (Fin.tail a) (Fin.tail b))
  field_simp [fun v => (G.sc_pos v).ne']

#pace
theorem wall (G : Helix) (s) (hs : s / 3 = 0 ∨ s / 3 = G.C.W + 1 := by omega) :
    G.layer s = {trFirst G.C s 0} ∧ G.C.row (trFirst G.C s 0) = 0 ∧ G.C.col (trFirst G.C s 0) = 0 := by
  have R := G.rep s
  --> R : G.C.Rep G.D (s % 3) (G.X (s % 3)) (G.val (s % 3))
  have h1 : trFirst G.C s 1 = trFirst G.C s 0 + _ := R.size (G.C.W + 1 - s / 3) (by omega)
  --> h1 : trFirst G.C s 1 = trFirst G.C s 0 + (G.X (s % 3)).size (G.C.W + 1 - s / 3)
  have h2 : _ → G.C.row (trFirst G.C s 0) = _ ∧ G.C.col (trFirst G.C s 0) = _ := R.tag (G.C.W + 1 - s / 3) (by omega) 0
  --> h2 : 0 < (G.X (s % 3)).size (G.C.W + 1 - s / 3) → G.C.row (trFirst G.C s 0) = (G.X (s % 3)).row (G.C.W + 1 - s / 3) 0 ∧ G.C.col (trFirst G.C s 0) = (G.X (s % 3)).col (G.C.W + 1 - s / 3) 0
  rcases hs with e | e <;> simpa [layer, h1, e, R.tame.size_first, R.tame.size_last, R.tame.tag_first, R.tame.tag_last] using h2

#pace
theorem op_zero (hs : s < 3) (hx : x ∈ G.layer (s + 3)) (a b) : G.op (s + 3) 0 x a b = G.M s (trFirst G.C s 0) x / G.sc (trFirst G.C s 0) := by
  have B := G.loc (s + 3) s 1 G.C.W
  --> B : G.At (s + 3) s 1 G.C.W
  obtain ⟨x, lx, rfl⟩ := B.mem.1 hx; replace hx := lx
  --> lx hx : x < (G.X (s % 3)).size G.C.W
  --> ⊢ G.op (s + 3) 0 (G.C.node (s % 3) G.C.W x) a b = G.M s (trFirst G.C s 0) (G.C.node (s % 3) G.C.W x) / G.sc (trFirst G.C s 0)
  rw [B.op, show trFirst G.C s 0 = G.C.node (s % 3) (G.C.W + 1) 0 by rw [trFirst, Nat.div_eq_of_lt hs]; /-> ⊢ G.C.first (s % 3 * (G.C.W + 2) + (G.C.W + 1 - 0 + 0)) = G.C.node (s % 3) (G.C.W + 1) 0 -/ rfl,
    M_eq rfl le_rfl (G.rep s).tame.size_last.ge hx, Mpo.back, Matrix.smul_apply, Matrix.of_apply, smul_eq_mul]
  --> ⊢ (G.sc (G.C.node (s % 3) G.C.W x))⁻¹ * (G.X (s % 3)).T G.C.W 0 x = (G.X (s % 3)).T G.C.W 0 x * G.sc (G.C.node (s % 3) (G.C.W + 1) 0) / G.sc (G.C.node (s % 3) G.C.W x) / G.sc (G.C.node (s % 3) (G.C.W + 1) 0)
  field_simp [fun v => (G.sc_pos v).ne']

#pace
theorem op_last (hs : s / 3 = G.C.W + 1) : G.op s G.C.W (trFirst G.C s 0) = (G.sc (trFirst G.C s 0))⁻¹ • (G.X (s % 3)).den G.D G.C.W := by
  simp only [op, hs, Nat.sub_self, den]

end Helix
end
end Tr

end

section -- Trace.Spec



namespace Tr
open Finset Prog
noncomputable section

namespace Index
variable (R : Index) (k s v a b o t c y e p q : ℕ)

variable {R s y a b}

#pace
theorem Tree.port (h : R.Tree s y) (ha : a < R.D) (hb : b < R.D) : R.port s a b y = if R.Fit 0 s y a b then R.edges (R.spot 0 s y a b) else ∅ := by
  obtain e | e | e : s % 3 = 0 ∨ s % 3 = 1 ∨ s % 3 = 2 := by omega
  all_goals
    ext
    simp [Index.port, Fit, spot, trSpot, trLeft, trRight, e, h.root.edges, (h.half b hb).edges, ha, hb, mem_ite]
    grind

end Index
end
end Tr

end

section -- Trace.Choose




/-! Owner: helper4. Random choices, and sums of trials. -/
namespace Tr
open Finset Prog Luck Chance
variable {w f κ : ℕ → ℕ} {j k n u K Λ : ℕ} {ε δ m x : ℝ} {r : TrRange}

#pace
theorem sum_set {A : Type} [AddCommMonoid A] (r : TrRange) (f : ℕ → A) : ∑ i ∈ r.set, f i = ∑ i ∈ range r.n, f (r.lo + i) := by
  rw [TrRange.set, sum_Ico_eq_sum_range, Nat.add_sub_cancel_left]

#pace
theorem add_mem_set : r.lo + k ∈ r.set ↔ k < r.n := by simp [TrRange.set]

#pace
theorem sums_eq (n w f) : trSums n w f = f (trSum · w) := congrArg f (funext (fix_prefixSum w))

#pace
theorem found (h : k ≤ n ∧ trSum k w ≤ u ∧ (k + 1 ≤ n → u < trSum (k + 1) w)) : Found w n u k :=
  have mono {a b} (h : a ≤ b) : trSum a w ≤ trSum b w := sum_le_sum_of_subset (range_mono h)
  ⟨h.1, fun _ hm => ⟨le_imp_le_of_lt_imp_lt fun lt => (h.2.2 (lt.trans_le hm)).trans_le (mono lt), fun le => (mono le).trans h.2.1⟩⟩

#pace
theorem search_spec (hn : n < 2 ^ 24) (w u) : Found w n u (trSearch (trSum · w) u n) := by
  delta trSearch
  --> ⊢ Found w n u (have go := fun l d => have m := min (l + d) n; if (fun x => trSum x w) m ≤ u then m else l; have four := fun l d => go (go (go (go l (8 * d)) (4 * d)) (2 * d)) d; have skip := fun l d => if n < d then l else four l d; skip (skip (skip (skip (skip (skip 0 (2 ^ 20)) (2 ^ 16)) (2 ^ 12)) 256) 16) 1)
  extract_lets +onlyGivenNames go four skip
  --> go four skip : ℕ → ℕ → ℕ
  --> ⊢ Found w n u (skip (skip (skip (skip (skip (skip 0 (2 ^ 20)) (2 ^ 16)) (2 ^ 12)) 256) 16) 1)
  let I (l d) := l ≤ n ∧ trSum l w ≤ u ∧ (l + d ≤ n → u < trSum (l + d) w)
  have h1 {l d} (h : I l (2 * d)) : I (go l d) d := by simp only [I, go, two_mul, ← add_assoc] at h ⊢; clear * - h; /-> h : l ≤ n ∧ trSum l w ≤ u ∧ (l + d + d ≤ n → u < trSum (l + d + d) w)  ⊢ (if trSum (min (l + d) n) w ≤ u then min (l + d) n else l) ≤ n ∧ trSum (if trSum (min (l + d) n) w ≤ u then min (l + d) n else l) w ≤ u ∧ ((if trSum (min (l + d) n) w ≤ u then min (l + d) n else l) + d ≤ n → u < trSum ((if trSum (min (l + d) n) w ≤ u then min (l + d) n else l) + d) w) -/ grind
  have h2 {l d} (h : I l (16 * d)) : I (skip l d) d := iteInduction (motive := (I · d)) (fun _ => ⟨h.1, h.2.1, by omega⟩) fun _ => by
    --> l d : ℕ;  h : I l (16 * d);  x✝ : ¬n < d  ⊢ I (four l d) d
    iterate 4 apply h1; try rw [← mul_assoc]
    --> ⊢ I l (2 * 8 * d)
    exact h
  exact found (h2 (h2 (h2 (h2 (h2 (h2 ⟨n.zero_le, u.zero_le, by omega⟩))))))

#pace
theorem sum_found (h : ∀ u, Found w n u (κ u)) (G : ℕ → ℕ → ℝ) (N) :
    ∑ u ∈ range N, (if κ u < n then G (κ u) (u - trSum (κ u) w) else 0) = ∑ k ∈ range n, ∑ i ∈ range (min (w k) (N - trSum k w)), G k i := by
  induction' N with N ih
  --> ⊢ (∑ u ∈ range 0, …) = ∑ k ∈ range n, ∑ i ∈ range (min (w k) (0 - trSum k w)), G k i
  · simp
  --> ih : (∑ u ∈ range N, if κ u < n then G (κ u) (u - trSum (κ u) w) else 0) = ∑ k ∈ range n, ∑ i ∈ range (min (w k) (N - trSum k w)), G k i
  --> ⊢ (∑ u ∈ range (N + 1), …) = ∑ k ∈ range n, ∑ i ∈ range (min (w k) (N + 1 - trSum k w)), G k i
  simp only [sum_range_succ, ih]
  --> ⊢ (∑ k ∈ range n, ∑ i ∈ range (min (w k) (N - trSum k w)), G k i + if κ N < n then G (κ N) (N - trSum (κ N) w) else 0) = …
  simp only [← mem_range, ← sum_ite_eq (range n) (κ N) fun k => G k (N - trSum k w), ← sum_add_distrib]
  --> ⊢ ∑ x ∈ range n, (∑ i ∈ range (min (w x) (N - trSum x w)), G x i + if κ N = x then G x (N - trSum x w) else 0) = …
  refine sum_congr rfl fun k hk => ?_
  --> k : ℕ;  hk : k ∈ range n
  --> ⊢ (∑ i ∈ range (min (w k) (N - trSum k w)), G k i + if κ N = k then G k (N - trSum k w) else 0) = …
  have := (h N).2 k (mem_range_le hk)
  --> this : trSum k w ≤ N ↔ k ≤ κ N
  have := (h N).2 (k + 1) (mem_range.1 hk)
  --> this : trSum (k + 1) w ≤ N ↔ k + 1 ≤ κ N
  have : trSum (k + 1) w = trSum k w + w k := sum_range_succ ..
  split <;> [rw [min_eq_right (by omega), ← sum_range_succ]; rw [add_zero]] <;> congr 2 <;> omega

#pace
theorem Worth.congr {F} (h : Worth j K F n m ε) (e : m = x) : Worth j K F n x ε := e ▸ h

#pace
theorem Worth.use {F} (h : Worth j K F n m ε) (hk : 0 < k ∧ k ≤ K) (hK : K < 256) : Mean j (F (256 * n + k)) K (k * m) ε := by
  simpa only [show (256 * n + k) % 256 = k by omega] using h (256 * n + k) (by omega) (by omega)

#pace
theorem choose_eq (hk : 0 < k) (hn : r.n < 2 ^ 24) (e : (fun i => k * w (r.lo + i)) = κ) (f j) : ∃ l, (0 < l ∧ l ≤ k ∧ (l = k ∨ trSum r.n κ + 2 ^ 40 ≤ 2 ^ 59 * l)) ∧
    ∀ d, letI i := trSearch (trSum · κ) (randint d j (2 ^ 59 * l)) r.n; trChoose r w f k d j = if i < r.n then 256 * f (r.lo + i) + l else 0 := by
  subst e
  --> ⊢ ∃ l, (0 < l ∧ l ≤ k ∧ (l = k ∨ (trSum r.n fun i => k * w (r.lo + i)) + 2 ^ 40 ≤ 2 ^ 59 * l)) ∧ ∀ (d : Draw), trChoose r w f k d j = if trSearch (fun x => trSum x fun i => k * w (r.lo + i)) (randint d j (2 ^ 59 * l)) r.n < r.n then 256 * f (r.lo + trSearch (fun x => trSum x fun i => k * w (r.lo + i)) (randint d j (2 ^ 59 * l)) r.n) + l else 0
  delta trChoose
  generalize hM : 2 ^ 59 = M, 2 ^ 40 = N
  --> M N : ℕ;  hM : 2 ^ 59 = M  ⊢ (long)
  extract_lets +onlyGivenNames κ first total l
  --> first total l : ℕ
  --> ⊢ ∃ l_1, (0 < l_1 ∧ l_1 ≤ k ∧ (l_1 = k ∨ … + N ≤ M * l_1)) ∧ ∀ (d : Draw), (have u := randint d j (M * l); have i := if u < first then 0 else if total ≤ u then r.n else trSums r.n κ fun Cum => trSearch Cum u r.n; if i < r.n then 256 * f (r.lo + i) + l else 0) = if trSearch … (randint d j (M * l_1)) r.n < r.n then 256 * f (r.lo + trSearch … (randint d j (M * l_1)) r.n) + l_1 else 0
  have M0 : 0 < M := by omega
  have t : total = trSum r.n κ ∨ total = M * k := ite_eq_or_eq ..
  have l0 : 0 < l := lt_min hk (Nat.succ_pos _)
  have l1 : l ≤ k := min_le_left ..
  have l2 : l = k ∨ total + N < M * l := (min_choice ..).imp_right fun (e : l = _) => e ▸ Nat.lt_mul_div_succ _ M0
  have l3 := Nat.mul_le_mul_left M l1
  --> l3 : M * l ≤ M * k
  refine ⟨l, ⟨l0, l1, show _ ∨ trSum _ κ + _ ≤ _ by omega⟩, fun d => congrArg (fun i => if i < r.n then 256 * f (r.lo + i) + l else 0) ?_⟩
  --> d : Draw
  --> ⊢ (if randint d j (M * l) < first then 0 else if total ≤ randint d j (M * l) then r.n else trSums r.n κ fun Cum => trSearch Cum (randint d j (M * l)) r.n) = trSearch … (randint d j (M * l)) r.n
  have lt := randint_lt d j (mul_pos M0 l0)
  --> lt : randint d j (M * l) < M * l
  obtain ⟨h1, h2⟩ := search_spec hn κ (randint d j (M * l))
  --> h1 : trSearch (fun x => trSum x κ) (randint d j (M * l)) r.n ≤ r.n
  --> h2 : ∀ m ≤ r.n, trSum m κ ≤ randint d j (M * l) ↔ m ≤ trSearch (fun x => trSum x κ) (randint d j (M * l)) r.n
  have h3 := And.intro (h2 1) (h2 _ le_rfl)
  --> h3 : (1 ≤ r.n → (trSum 1 κ ≤ randint d j (M * l) ↔ 1 ≤ trSearch (fun x => trSum x κ) (randint d j (M * l)) r.n)) ∧ (trSum r.n κ ≤ randint d j (M * l) ↔ r.n ≤ trSearch (fun x => trSum x κ) (randint d j (M * l)) r.n)
  rw [sums_eq, show first = if r.n = 0 then 0 else trSum 1 κ by rw [trSum, sum_range_one]]
  --> ⊢ (if randint d j (M * l) < if r.n = 0 then 0 else trSum 1 κ then 0 else if total ≤ randint d j (M * l) then r.n else trSearch (fun x => trSum x κ) (randint d j (M * l)) r.n) = …
  change _ = trSearch (trSum · κ) _ _
  --> ⊢ … = trSearch (fun x => trSum x κ) (randint d j (M * l)) r.n
  split_ifs <;> omega

#pace
theorem choose_mean (F : ℕ → Draw → ℕ) (π : ℕ → ℝ) {μ : ℕ → ℝ} (h0 : 0 ≤ ε ∧ ε ≤ 1 / 8 ∧ K < 256 ∧ F 0 = fun _ => K) (hk : 0 < k ∧ k ≤ K)
    (h : ∀ i ∈ r.set, Worth (j + 1) K F (f i) (μ i) ε) (h1 : ∑ i ∈ r.set, |π i| ≤ 1) (h2 : ∑ i ∈ r.set, |w i - 2 ^ 59 * π i| ≤ 7 * 2 ^ 55 * δ) (hn : r.n < 2 ^ 24)
    (hm : ∑ i ∈ r.set, π i * μ i = m) (hδ : δ ≤ 1 / 2 ^ 26 := by norm_num) : Mean j (fun d => F (trChoose r w f k d j) d) K (k * m) (ε + δ) := by
  let W i := k * w (r.lo + i)
  obtain ⟨l, ⟨l0, l1, l2⟩, e⟩ := choose_eq (κ := W) hk.1 hn rfl f j
  --> l : ℕ
  --> e : ∀ (d : Draw), trChoose r w f k d j = if trSearch (fun x => trSum x W) (randint d j (2 ^ 59 * l)) r.n < r.n then 256 * f (r.lo + trSearch (fun x => trSum x W) (randint d j (2 ^ 59 * l)) r.n) + l else 0
  --> l0 : 0 < l;  l1 : l ≤ k;  l2 : l = k ∨ trSum r.n W + 2 ^ 40 ≤ 2 ^ 59 * l
  replace h (i hi) := h _ (add_mem_set (k := i) |>.2 hi)
  --> h : ∀ i < r.n, Worth (j + 1) K F (f (r.lo + i)) (μ (r.lo + i)) ε
  have hκ := search_spec hn W
  --> hκ : ∀ (u : ℕ), Found W r.n u (trSearch (fun x => trSum x W) u r.n)
  simp only [e]
  --> ⊢ Mean j (fun d => F (if trSearch (fun x => trSum x W) (randint d j (2 ^ 59 * l)) r.n < r.n then 256 * f (r.lo + trSearch (fun x => trSum x W) (randint d j (2 ^ 59 * l)) r.n) + l else 0) d) K (↑k * m) (ε + δ)
  generalize trSearch _ = κ at hκ
  --> κ : ℕ → ℕ → ℕ;  hκ : ∀ (u : ℕ), Found W r.n u (κ u r.n)
  --> ⊢ Mean j (fun d => F (if κ (randint d j (2 ^ 59 * l)) r.n < r.n then 256 * f (r.lo + κ (randint d j (2 ^ 59 * l)) r.n) + l else 0) d) K (↑k * m) (ε + δ)
  refine (Mean.bind (fun u => F (if κ u r.n < r.n then 256 * f (r.lo + κ u r.n) + l else 0)) (e := ε)
    (μ := fun u => if κ u r.n < r.n then l * μ (r.lo + κ u r.n) else 0) (by positivity) fun u _ => ?_).mono ?_
  --> u : ℕ;  x✝ : u < 2 ^ 59 * l
  --> ⊢ Mean (j + 1) (F (if κ u r.n < r.n then 256 * f (r.lo + κ u r.n) + l else 0)) K (if κ u r.n < r.n then ↑l * μ (r.lo + κ u r.n) else 0) ε
  · split
    --> h✝ : κ u r.n < r.n  ⊢ Mean (j + 1) (F (256 * f (r.lo + κ u r.n) + l)) K (↑l * μ (r.lo + κ u r.n)) ε
    exacts [(h _ ‹_›).use ⟨l0, l1.trans hk.2⟩ h0.2.2.1, h0.2.2.2 ▸ .const h0.1]
  --> ⊢ |(∑ u ∈ range (2 ^ 59 * l), if κ u r.n < r.n then ↑l * μ (r.lo + κ u r.n) else 0) / ↑(2 ^ 59 * l) - ↑k * m| ≤ ↑K * (ε + δ - ε)
  simp only [sum_found hκ fun k _ => l * μ (r.lo + k), ← hm, sum_set, sum_const, card_range, nsmul_eq_mul] at h1 h2 ⊢
  --> h1 : ∑ i ∈ range r.n, |π (r.lo + i)| ≤ 1
  --> h2 : ∑ i ∈ range r.n, |↑(w (r.lo + i)) - 2 ^ 59 * π (r.lo + i)| ≤ 7 * 2 ^ 55 * δ
  --> ⊢ |(∑ x ∈ range r.n, ↑(min (W x) (2 ^ 59 * l - trSum x W)) * (↑l * μ (r.lo + x))) / ↑(2 ^ 59 * l) - ↑k * ∑ i ∈ range r.n, π (r.lo + i) * μ (r.lo + i)| ≤ ↑K * (ε + δ - ε)
  obtain ⟨v, hv⟩ : ∃ v : ℕ → ℕ, ∀ k, min (W k) (2 ^ 59 * l - trSum k W) = v k := ⟨_, fun _ => rfl⟩
  have cut (n) : trSum n v = min (2 ^ 59 * l) (trSum n W) := by
    generalize _ * l = N at hv
    --> N : ℕ;  hv : ∀ (k : ℕ), min (W k) (N - trSum k W) = v k  ⊢ trSum n v = min N (trSum n W)
    clear * - hv
    induction' n with n ih
    --> ⊢ trSum 0 v = min N (trSum 0 W)
    exacts [by simp [trSum], by simp only [trSum, sum_range_succ, ← hv n] at ih ⊢; /-> ih : ∑ k ∈ range n, v k = min N (∑ k ∈ range n, W k)  ⊢ ∑ k ∈ range n, v k + min (W n) (N - ∑ k ∈ range n, W k) = min N (∑ k ∈ range n, W k + W n) -/ omega]
  have K0 := hk.1.trans_le hk.2
  --> K0 : 0 < K
  have key (i) (hi : i ∈ range r.n) : |v i * (l * μ (r.lo + i)) / (2 ^ 59 * l : ℕ) - k * (π (r.lo + i) * μ (r.lo + i))| ≤
      (k * |w (r.lo + i) - 2 ^ 59 * π (r.lo + i)| + (W i - v i)) * (1 + 1 / 8) / 2 ^ 59 := by
    have := ((h i (mem_range.1 hi)).use ⟨K0, le_rfl⟩ h0.2.2.1).abs_le
    --> this : |↑K * μ (r.lo + i)| ≤ ↑K * (1 + ε)
    grw [abs_mul, Nat.abs_cast, mul_le_mul_iff_right₀ (by positivity), h0.2.1] at this
    --> this : |μ (r.lo + i)| ≤ 1 + 1 / 8
    exact (abs_div_le_of (abs_mul_le_of (abs_sub_le_of (abs_mul_le_of k.abs_cast.le le_rfl)
      (abs_of_nonneg (sub_nonneg.2 (Nat.cast_le.2 (hv i ▸ min_le_left ..)))).le) this)).trans_eq' (congrArg _ (by push_cast [W]; /-> ⊢ (↑k * (↑(w (r.lo + i)) - 2 ^ 59 * π (r.lo + i)) - (↑k * ↑(w (r.lo + i)) - ↑(v i))) * μ (r.lo + i) / 2 ^ 59 = ↑(v i) * (↑l * μ (r.lo + i)) / (576460752303423488 * ↑l) - ↑k * (π (r.lo + i) * μ (r.lo + i)) -/ field))
  have k0 := k.cast_nonneg (α := ℝ)
  --> k0 : 0 ≤ ↑k
  have h3 : ∑ i ∈ range r.n, _ ≤ _ := (sum_le_sum fun _ _ => abs_abs_sub_abs_le_abs_sub ..).trans h2
  --> h3 : ∑ i ∈ range r.n, ||↑(w (r.lo + i))| - |2 ^ 59 * π (r.lo + i)|| ≤ 7 * 2 ^ 55 * δ
  have δ0 : 0 ≤ δ := by linarith only [h2.trans' (sum_nonneg fun _ _ => abs_nonneg _)]
  replace h3 := abs_le.1 (abs_mul_le_of k.abs_cast.le ((abs_sum_le_sum_abs ..).trans h3))
  --> h3 : -(↑k * (7 * 2 ^ 55 * δ)) ≤ ↑k * ∑ i ∈ range r.n, (|↑(w (r.lo + i))| - |2 ^ 59 * π (r.lo + i)|) ∧ ↑k * ∑ i ∈ range r.n, (|↑(w (r.lo + i))| - |2 ^ 59 * π (r.lo + i)|) ≤ ↑k * (7 * 2 ^ 55 * δ)
  have h4 : ∑ i ∈ range r.n, (W i : ℝ) = k * ∑ i ∈ range r.n, (w (r.lo + i) : ℝ) := by simp [W, mul_sum]
  have h5 := (abs_sum_le_sum_abs ..).trans (sum_le_sum key)
  --> h5 : |∑ i ∈ range r.n, (↑(v i) * (↑l * μ (r.lo + i)) / ↑(2 ^ 59 * l) - ↑k * (π (r.lo + i) * μ (r.lo + i)))| ≤ ∑ i ∈ range r.n, (↑k * |↑(w (r.lo + i)) - 2 ^ 59 * π (r.lo + i)| + (↑(W i) - ↑(v i))) * (1 + 1 / 8) / 2 ^ 59
  have h6 : k * δ ≤ K * δ ∧ K * δ ≤ (256 : ℕ) * (1 / 2 ^ 26) := ⟨by grw [hk.2], by grw [hδ, h0.2.2.1.le]⟩
  have h7 := cut r.n ▸ min_choice ..
  --> h7 : trSum r.n v = 2 ^ 59 * l ∨ trSum r.n v = trSum r.n W
  simp only [hv, sum_add_distrib, sum_sub_distrib, ← sum_div, ← sum_mul, ← mul_sum, abs_mul, abs_pow, abs_two, Nat.abs_cast, Nat.cast_ofNat] at h3 h5 h6 ⊢
  --> h6 : ↑k * δ ≤ ↑K * δ ∧ ↑K * δ ≤ 256 * (1 / 2 ^ 26)
  --> h3 : -(↑k * (7 * 2 ^ 55 * δ)) ≤ ↑k * (∑ x ∈ range r.n, ↑(w (r.lo + x)) - 2 ^ 59 * ∑ i ∈ range r.n, |π (r.lo + i)|) ∧ ↑k * (∑ x ∈ range r.n, ↑(w (r.lo + x)) - 2 ^ 59 * ∑ i ∈ range r.n, |π (r.lo + i)|) ≤ ↑k * (7 * 2 ^ 55 * δ)
  --> h5 : |(∑ i ∈ range r.n, ↑(v i) * (↑l * μ (r.lo + i))) / ↑(2 ^ 59 * l) - ↑k * ∑ i ∈ range r.n, π (r.lo + i) * μ (r.lo + i)| ≤ (↑k * ∑ i ∈ range r.n, … + (∑ x ∈ range r.n, ↑(W x) - ∑ x ∈ range r.n, ↑(v x))) * (1 + 1 / 8) / 2 ^ 59
  --> ⊢ |(∑ x ∈ range r.n, ↑(v x) * (↑l * μ (r.lo + x))) / ↑(2 ^ 59 * l) - …| ≤ ↑K * (ε + δ - ε)
  rify [trSum] at h7 l2
  --> h7 : ∑ x ∈ range r.n, ↑(v x) = 2 ^ 59 * ↑l ∨ ∑ x ∈ range r.n, ↑(v x) = ∑ x ∈ range r.n, ↑(W x)
  --> l2 : ↑l = ↑k ∨ ∑ x ∈ range r.n, ↑(W x) + 2 ^ 40 ≤ 2 ^ 59 * ↑l
  generalize ∑ i ∈ range r.n, |w (r.lo + i) - 2 ^ 59 * π (r.lo + i)| = E at h2 h5
  --> E : ℝ;  h2 : E ≤ 7 * 2 ^ 55 * δ;  h5 : … ≤ (↑k * E + …) * (1 + 1 / 8) / 2 ^ 59
  obtain h7 | h7 := h7 <;> obtain l2 | l2 := l2 <;>
    linarith only [h3.1, h3.2, h4, h5, h6.1, h6.2, h7, l2, mul_le_mul_of_nonneg_left h1 k0, mul_le_mul_of_nonneg_left h2 k0, mul_nonneg k0 δ0]

#pace
theorem Estimates.sum {S : Finset ℕ} (F : ℕ → Draw → ℕ) {μ : ℕ → ℝ} (h : ∀ i ∈ S, Estimates Λ (F i) (μ i)) :
    Estimates Λ (fun d => ∑ i ∈ S, F i (part d i)) (∑ i ∈ S, μ i) := by
  choose! X Q h1 h2 using h
  --> X : ℕ → Draw → ℤ;  Q : ℕ → Draw → ℕ
  --> h1 : ∀ i ∈ S, ∀ (d : Draw), ↑(F i d) = ↑(Q i d) * 2 ^ 25 + X i d ∧ 2 ^ 13 * |X i d| ≤ ↑(Q i d)
  --> h2 : ∀ i ∈ S, ∀ (σ : ℝ), |σ| = 1 → Bet fun d => (σ * (μ i - ↑(X i d)) - ↑(Q i d) / 2 ^ 24) / ↑Λ
  refine ⟨fun d => ∑ i ∈ S, X i (part d i), fun d => ∑ i ∈ S, Q i (part d i), fun d => ?_, fun σ hσ => ?_⟩
  --> d : Draw
  --> ⊢ ↑((fun d => ∑ i ∈ S, F i (part d i)) d) = ↑((fun d => ∑ i ∈ S, Q i (part d i)) d) * 2 ^ 25 + (fun d => ∑ i ∈ S, X i (part d i)) d ∧ 2 ^ 13 * |(fun d => ∑ i ∈ S, X i (part d i)) d| ≤ ↑((fun d => ∑ i ∈ S, Q i (part d i)) d)
  · grw [abs_sum_le_sum_abs]
    --> ⊢ … ∧ 2 ^ 13 * ∑ i ∈ S, |X i (part d i)| ≤ …
    simp only [Nat.cast_sum, sum_mul, mul_sum, ← sum_add_distrib]
    --> ⊢ ∑ x ∈ S, ↑(F x (part d x)) = ∑ x ∈ S, (↑(Q x (part d x)) * 2 ^ 25 + X x (part d x)) ∧ ∑ i ∈ S, 2 ^ 13 * |X i (part d i)| ≤ ∑ x ∈ S, ↑(Q x (part d x))
    exact ⟨sum_congr rfl fun i hi => (h1 i hi _).1, sum_le_sum fun i hi => (h1 i hi _).2⟩
  --> σ : ℝ;  hσ : |σ| = 1
  --> ⊢ Bet fun d => (σ * (∑ i ∈ S, μ i - ↑((fun d => ∑ i ∈ S, X i (part d i)) d)) - ↑((fun d => ∑ i ∈ S, Q i (part d i)) d) / 2 ^ 24) / ↑Λ
  · simpa only [← sum_div, sum_sub_distrib, ← mul_sum, Nat.cast_sum, Int.cast_sum] using Bet.sum fun i hi => h2 i hi σ hσ

#pace
theorem Estimates.zero : Estimates Λ (fun _ => 0) 0 := .sum (S := ∅) 0 (μ := 0) (by simp)

#pace
theorem rounds_spec {b T P} (h : trRounds x b n T = 1) (I : ℕ → ℕ → Prop) (h0 : I 0 2) (step : ∀ k < n, ∀ s z, I k s → T k < 4 * 10 ^ 18 →
    s + (T k + 2 ^ 24) % 2 ^ 25 + ((T k + 2 ^ 24) / 2 ^ 37 + 1) * 2 ^ 32 = z → I (k + 1) z ∧
      (|(z % 2 ^ 32 : ℕ) - 2 - (k + 1 : ℕ) * (x + 2 ^ 24)| + (z / 2 ^ 32 : ℕ) / 4096 ≤ (k + 1 : ℕ) * b → P)) : P := by
  delta trRounds at h
  --> h : (have State := fun k => fix (fun State k => have s := State (k - 1); if k = 0 then 2 else if s < 2 then s else trRound x b k s (T (k - 1))) k; State n) = 1
  extract_lets S at h
  --> S : ℕ → ℕ;  h : S n = 1
  have e := fix_step (f := S) fun _ => rfl
  --> e : ∀ (k : ℕ), S k = have s := (fun j => if j < k then S j else 0) (k - 1); if k = 0 then 2 else if s < 2 then s else trRound x b k s (T (k - 1))
  clear_value S
  suffices ∀ k ≤ n, (S k = 1 → P) ∧ (2 ≤ S k → I k (S k)) from (this n le_rfl).1 h
  intro k hk
  --> k : ℕ;  hk : k ≤ n
  induction' k with k ih
  --> hk : 0 ≤ n  ⊢ (S 0 = 1 → P) ∧ (2 ≤ S 0 → I 0 (S 0))
  · simpa [e 0] using h0
  --> ih : k ≤ n → (S k = 1 → P) ∧ (2 ≤ S k → I k (S k));  hk : k + 1 ≤ n
  --> ⊢ (S (k + 1) = 1 → P) ∧ (2 ≤ S (k + 1) → I (k + 1) (S (k + 1)))
  replace ih := ih (Nat.le_of_lt hk)
  --> ih : (S k = 1 → P) ∧ (2 ≤ S k → I k (S k))
  simp only [e (k + 1), Nat.add_one_ne_zero, Nat.add_sub_cancel, Nat.lt_add_one, ↓reduceIte]
  --> ⊢ ((if S k < 2 then S k else trRound x b (k + 1) (S k) (T k)) = 1 → P) ∧ ((2 ≤ if S k < 2 then S k else trRound x b (k + 1) (S k) (T k)) → I (k + 1) (if S k < 2 then S k else trRound x b (k + 1) (S k) (T k)))
  split_ifs with lt
  --> lt : S k < 2  ⊢ (S k = 1 → P) ∧ (2 ≤ S k → I (k + 1) (S k))
  · exact ⟨ih.1, (lt.not_ge · |>.elim)⟩
  --> lt : ¬S k < 2
  --> ⊢ (trRound x b (k + 1) (S k) (T k) = 1 → P) ∧ (2 ≤ trRound x b (k + 1) (S k) (T k) → I (k + 1) (trRound x b (k + 1) (S k) (T k)))
  replace step (z) := step k hk _ z (ih.2 (not_lt.1 lt))
  --> step : ∀ (z : ℕ), T k < 4 * 10 ^ 18 → S k + (T k + 2 ^ 24) % 2 ^ 25 + … = z → …
  simp only [trRound, Nat.cast_lt]
  generalize hz : S k + _ + _ = z at step
  --> z : ℕ;  hz : S k + (T k + 2 ^ 24) % 2 ^ 25 + ((T k + 2 ^ 24) / 2 ^ 37 + 1) * 2 ^ 32 = z
  --> step : ∀ (z_1 : ℕ), T k < 4 * 10 ^ 18 → z = z_1 → I (k + 1) z_1 ∧ (|↑(z_1 % 2 ^ 32) - 2 - ↑(k + 1) * (x + 2 ^ 24)| + ↑(z_1 / 2 ^ 32) / 4096 ≤ ↑(k + 1) * b → P)
  --> ⊢ (long)
  replace hz : z ≠ 1 := by clear * - hz lt; omega
  split_ifs with ok c
  --> ok : T k < 4 * 10 ^ 18
  --> c : |↑(z % 2 ^ 32) - 2 - ↑(k + 1) * (x + ↑(2 ^ 24))| + ↑(z / 2 ^ 32) / 4096 ≤ ↑(k + 1) * b
  --> ⊢ (1 = 1 → P) ∧ (2 ≤ 1 → I (k + 1) 1)
  exacts [⟨fun _ => (step z ok rfl).2 (by rwa [Nat.cast_pow, Nat.cast_two] at c), by simp⟩, ⟨hz.elim, fun _ => (step z ok rfl).1⟩, by simp]

#pace
theorem Estimates.rounds {F E t} (h : Estimates Λ F m) (hΛ : 0 < Λ) (t0 : 0 ≤ t) (hE : Real.exp (-t) < law.real E) (x b n) :
    ∃ d ∈ E, n ≤ 64 → trRounds x b n (fun k => F (part d k)) = 1 → |m - x| ≤ b + t * Λ := by
  obtain ⟨X, Q, h1, h2⟩ := h
  --> X : Draw → ℤ;  Q : Draw → ℕ
  --> h1 : ∀ (d : Draw), ↑(F d) = ↑(Q d) * 2 ^ 25 + X d ∧ 2 ^ 13 * |X d| ≤ ↑(Q d)
  --> h2 : ∀ (σ : ℝ), |σ| = 1 → Bet fun d => (σ * (m - ↑(X d)) - ↑(Q d) / 2 ^ 24) / ↑Λ
  obtain ⟨σ, hσ, e⟩ : ∃ σ : ℝ, |σ| = 1 ∧ |m - x| = σ * (m - x) := (abs_choice (m - x)).elim (fun h => ⟨1, by simp [h]⟩) fun h => ⟨-1, by simp [h]⟩
  refine ((h2 σ hσ).lost hE (n + 1)).imp fun d => .imp_right fun h hn pass => rounds_spec pass (fun k s => s % 2 ^ 32 ≤ 2 + k * 2 ^ 25 ∧
    (s % 2 ^ 32 : ℕ) = 2 + k * 2 ^ 24 + ∑ i ∈ range k, X (part d i) ∧ ∑ i ∈ range k, Q (part d i) ≤ 4096 * (s / 2 ^ 32)) (by simp) fun k hk s z ih lt hz => ?_
  --> d : Draw
  --> h : ∀ k < n + 1, ∑ i ∈ range k, (σ * (m - ↑(X (part d i))) - ↑(Q (part d i)) / 2 ^ 24) / ↑Λ < t
  --> hn : n ≤ 64;  pass : (trRounds x b n fun k => F (part d k)) = 1;  k : ℕ;  hk : k < n;  s z : ℕ
  --> ih : s % 2 ^ 32 ≤ 2 + k * 2 ^ 25 ∧ ↑(s % 2 ^ 32) = 2 + ↑k * 2 ^ 24 + ∑ i ∈ range k, X (part d i) ∧ ∑ i ∈ range k, Q (part d i) ≤ 4096 * (s / 2 ^ 32)
  --> lt : F (part d k) < 4 * 10 ^ 18
  --> hz : s + (F (part d k) + 2 ^ 24) % 2 ^ 25 + ((F (part d k) + 2 ^ 24) / 2 ^ 37 + 1) * 2 ^ 32 = z
  --> ⊢ (z % 2 ^ 32 ≤ 2 + (k + 1) * 2 ^ 25 ∧ ↑(z % 2 ^ 32) = 2 + ↑(k + 1) * 2 ^ 24 + ∑ i ∈ range (k + 1), X (part d i) ∧ ∑ i ∈ range (k + 1), Q (part d i) ≤ 4096 * (z / 2 ^ 32)) ∧ (|↑(z % 2 ^ 32) - 2 - ↑(k + 1) * (x + 2 ^ 24)| + ↑(z / 2 ^ 32) / 4096 ≤ ↑(k + 1) * b → |m - x| ≤ b + t * ↑Λ)
  refine (and_iff_left_of_imp fun ⟨_, hX, hQ⟩ le => ?_).2 ?_
  --> ⊢ z % 2 ^ 32 ≤ 2 + (k + 1) * 2 ^ 25 ∧ …
  · have := h1 (part d k)
    --> this : ↑(F (part d k)) = ↑(Q (part d k)) * 2 ^ 25 + X (part d k) ∧ 2 ^ 13 * |X (part d k)| ≤ ↑(Q (part d k))
    rw [abs_eq_max_neg] at this
    --> this : … ∧ 2 ^ 13 * max (X (part d k)) (-X (part d k)) ≤ ↑(Q (part d k))
    rw [sum_range_succ, sum_range_succ]
    --> ⊢ z % 2 ^ 32 ≤ 2 + (k + 1) * 2 ^ 25 ∧ ↑(z % 2 ^ 32) = 2 + ↑(k + 1) * 2 ^ 24 + (∑ x ∈ range k, X (part d x) + X (part d k)) ∧ ∑ x ∈ range k, Q (part d x) + Q (part d k) ≤ 4096 * (z / 2 ^ 32)
    clear * - this hk hn ih lt hz
    have q : (F (part d k) + 2 ^ 24) / 2 ^ 25 = Q (part d k) := by clear hz ih; omega
    omega
  --> x✝ : z % 2 ^ 32 ≤ 2 + (k + 1) * 2 ^ 25 ∧ ↑(z % 2 ^ 32) = 2 + ↑(k + 1) * 2 ^ 24 + ∑ i ∈ range (k + 1), X (part d i) ∧ ∑ i ∈ range (k + 1), Q (part d i) ≤ 4096 * (z / 2 ^ 32)
  --> le : |↑(z % 2 ^ 32) - 2 - ↑(k + 1) * (x + 2 ^ 24)| + ↑(z / 2 ^ 32) / 4096 ≤ ↑(k + 1) * b
  --> left✝ : z % 2 ^ 32 ≤ 2 + (k + 1) * 2 ^ 25
  --> hX : ↑(z % 2 ^ 32) = 2 + ↑(k + 1) * 2 ^ 24 + ∑ i ∈ range (k + 1), X (part d i)
  --> hQ : ∑ i ∈ range (k + 1), Q (part d i) ≤ 4096 * (z / 2 ^ 32)  ⊢ |m - x| ≤ b + t * ↑Λ
  replace h := h (k + 1) (Nat.succ_lt_succ hk)
  --> h : ∑ i ∈ range (k + 1), (σ * (m - ↑(X (part d i))) - ↑(Q (part d i)) / 2 ^ 24) / ↑Λ < t
  have := le_abs_self (σ * ((z % 2 ^ 32 : ℕ) - 2 - (k + 1 : ℕ) * (x + 2 ^ 24)))
  --> this : σ * (↑(z % 2 ^ 32) - 2 - ↑(k + 1) * (x + 2 ^ 24)) ≤ |σ * (↑(z % 2 ^ 32) - 2 - ↑(k + 1) * (x + 2 ^ 24))|
  rw [abs_mul, hσ] at this
  --> this : σ * (↑(z % 2 ^ 32) - 2 - ↑(k + 1) * (x + 2 ^ 24)) ≤ 1 * |↑(z % 2 ^ 32) - 2 - ↑(k + 1) * (x + 2 ^ 24)|
  rw [← sum_div, div_lt_iff₀ (by positivity)] at h
  --> h : ∑ i ∈ range (k + 1), (σ * (m - ↑(X (part d i))) - ↑(Q (part d i)) / 2 ^ 24) < t * ↑Λ
  simp only [sum_sub_distrib, ← sum_div, ← mul_sum, sum_const, card_range, nsmul_eq_mul] at h
  --> h : σ * (↑(k + 1) * m - ∑ x ∈ range (k + 1), ↑(X (part d x))) - (∑ i ∈ range (k + 1), ↑(Q (part d i))) / 2 ^ 24 < t * ↑Λ
  generalize z % _ = u, z / _ = q at hX hQ le this
  --> u q : ℕ;  hX : ↑u = 2 + ↑(k + 1) * 2 ^ 24 + ∑ i ∈ range (k + 1), X (part d i)
  --> hQ : ∑ i ∈ range (k + 1), Q (part d i) ≤ 4096 * q
  --> le : |↑u - 2 - ↑(k + 1) * (x + 2 ^ 24)| + ↑q / 4096 ≤ ↑(k + 1) * b
  --> this : σ * (↑u - 2 - ↑(k + 1) * (x + 2 ^ 24)) ≤ 1 * |↑u - 2 - ↑(k + 1) * (x + 2 ^ 24)|
  rify at hX hQ le this h
  --> hX : ↑u = 2 + (↑k + 1) * 2 ^ 24 + ∑ x ∈ range (k + 1), ↑(X (part d x))
  --> hQ : ∑ x ∈ range (k + 1), ↑(Q (part d x)) ≤ 4096 * ↑q
  --> le : |↑u - 2 - (↑k + 1) * (x + 2 ^ 24)| + ↑q / 4096 ≤ (↑k + 1) * b
  --> this : σ * (↑u - 2 - (↑k + 1) * (x + 2 ^ 24)) ≤ 1 * |↑u - 2 - (↑k + 1) * (x + 2 ^ 24)|
  --> h : σ * ((↑k + 1) * m - …) - … < t * ↑Λ
  refine e ▸ le_of_mul_le_mul_left ?_ k.cast_add_one_pos
  --> ⊢ (↑k + 1) * (σ * (m - x)) ≤ (↑k + 1) * (b + t * ↑Λ)
  rw [hX] at le this
  --> le : |2 + (↑k + 1) * 2 ^ 24 + ∑ x ∈ range (k + 1), ↑(X (part d x)) - 2 - (↑k + 1) * (x + 2 ^ 24)| + ↑q / 4096 ≤ (↑k + 1) * b
  --> this : σ * (2 + (↑k + 1) * 2 ^ 24 + ∑ x ∈ range (k + 1), ↑(X (part d x)) - 2 - (↑k + 1) * (x + 2 ^ 24)) ≤ 1 * |2 + (↑k + 1) * 2 ^ 24 + ∑ x ∈ range (k + 1), ↑(X (part d x)) - 2 - (↑k + 1) * (x + 2 ^ 24)|
  linear_combination h.le + this + le + hQ / 2 ^ 24 + (by positivity : 0 ≤ k * (t * Λ))

#pace
theorem stat_spec {F b} (h : Mean j F K m ε) (hK : K < Λ) (hΛ : Λ ≤ 1024) (hb : 2 ^ 24 * (K * ε) ≤ (b : ℕ)) : Estimates Λ (fun d => trStat K Λ b (F d)) m := by
  let q (x) := 2 ^ 23 * absDiff x K ^ 2 / (Λ - absDiff x K)
  have lt {x : ℕ} (h : |(x - K : ℝ)| ≤ K) : absDiff x K < Λ := (Nat.cast_le.1 ((absDiff_eq ..).trans_le h)).trans_lt hK
  refine ⟨fun d => F d - K, fun d => q (F d) + b + 1, fun d => ?_, fun σ hσ => ?_⟩
  --> d : Draw
  --> ⊢ ↑((fun d => trStat K Λ b (F d)) d) = ↑((fun d => q (F d) + b + 1) d) * 2 ^ 25 + (fun d => ↑(F d) - ↑K) d ∧ 2 ^ 13 * |(fun d => ↑(F d) - ↑K) d| ≤ ↑((fun d => q (F d) + b + 1) d)
  · have : 2 ^ 13 * absDiff (F d) K ≤ q (F d) := (Nat.le_div_iff_mul_le (Nat.sub_pos_of_lt (lt (h.le d)))).2 (by grw [Nat.sub_le, hΛ, ← Nat.le_self_pow two_ne_zero]; /-> ⊢ 2 ^ 13 * absDiff (F d) K * 1024 ≤ 2 ^ 23 * absDiff (F d) K -/ omega)
    beta_reduce
    --> ⊢ ↑(trStat K Λ b (F d)) = ↑(q (F d) + b + 1) * 2 ^ 25 + (↑(F d) - ↑K) ∧ 2 ^ 13 * |↑(F d) - ↑K| ≤ ↑(q (F d) + b + 1)
    rw [show trStat K Λ b (F d) = (q (F d) + b + 1) * 2 ^ 25 + F d - K by rw [trStat], abs_eq_max_neg]
    --> ⊢ ↑((q (F d) + b + 1) * 2 ^ 25 + F d - K) = … ∧ 2 ^ 13 * max (↑(F d) - ↑K) (-(↑(F d) - ↑K)) ≤ ↑(q (F d) + b + 1)
    dsimp only [absDiff] at this ⊢
    --> this : 2 ^ 13 * (K + 2 * (F d - K) - F d) ≤ q (F d)
    omega
  --> σ : ℝ;  hσ : |σ| = 1
  --> ⊢ Bet fun d => (σ * (m - ↑((fun d => ↑(F d) - ↑K) d)) - ↑((fun d => q (F d) + b + 1) d) / 2 ^ 24) / ↑Λ
  simp only [Int.cast_sub, Int.cast_natCast]
  --> ⊢ Bet fun d => (σ * (m - (↑(F d) - ↑K)) - ↑(q (F d) + b + 1) / 2 ^ 24) / ↑Λ
  refine h.bet (q := fun x => (q x + b + 1 : ℕ) / 2 ^ 24) (Nat.cast_lt.2 hK) hσ fun x hx => ?_
  --> x : ℕ;  hx : |↑x - ↑K| ≤ ↑K
  --> ⊢ (↑x - ↑K) ^ 2 / (2 * (↑Λ - |↑x - ↑K|)) + ↑K * ε ≤ ↑(q x + b + 1) / 2 ^ 24
  have := Nat.lt_floor_add_one ((2 ^ 23 * absDiff x K ^ 2 : ℕ) / (Λ - absDiff x K : ℕ) : ℝ)
  --> this : ↑(2 ^ 23 * absDiff x K ^ 2) / ↑(Λ - absDiff x K) < ↑⌊↑(2 ^ 23 * absDiff x K ^ 2) / ↑(Λ - absDiff x K)⌋₊ + 1
  rw [Nat.floor_div_eq_div, Nat.cast_sub (lt hx).le] at this
  --> this : ↑(2 ^ 23 * absDiff x K ^ 2) / (↑Λ - ↑(absDiff x K)) < ↑(2 ^ 23 * absDiff x K ^ 2 / (Λ - absDiff x K)) + 1
  push_cast [absDiff_eq, sq_abs, ← div_div] at this ⊢
  --> this : 8388608 * (↑x - ↑K) ^ 2 / (↑Λ - |↑x - ↑K|) < ↑(8388608 * absDiff x K ^ 2 / (Λ - absDiff x K)) + 1
  --> ⊢ (↑x - ↑K) ^ 2 / 2 / (↑Λ - |↑x - ↑K|) + ↑K * ε ≤ (↑(q x) + ↑b + 1) / 2 ^ 24
  linear_combination (this + hb) / 2 ^ 24

#pace
theorem pick_spec (F : ℕ → ℕ → ℕ → Draw → ℕ) (G : ℕ → ℕ → ℝ) {T N} (hn : n < 2 ^ 24) (hε : 0 ≤ ε) (le : trSum n w ≤ T * N) (h : ∀ t, ∀ k < n, ∀ z < w k, Mean j (F t k z) K (G k z) ε) :
    ∃ μ : ℕ → ℝ, (∀ t u, Mean j (fun d => trPick n (trSum · w) (F t · · d) K u) K (μ u) ε) ∧ ∑ t ∈ range T, ∑ u ∈ range N, μ (t * N + u) = ∑ k ∈ range n, ∑ z ∈ range (w k), G k z := by
  have hκ := search_spec hn w
  --> hκ : ∀ (u : ℕ), Found w n u (trSearch (fun x => trSum x w) u n)
  simp only [trPick]
  --> ⊢ ∃ μ, (∀ (t u : ℕ), Mean j (fun d => if trSearch (fun x => trSum x w) u n < n then F t (trSearch (fun x => trSum x w) u n) (u - trSum (trSearch (fun x => trSum x w) u n) w) d else K) K (μ u) ε) ∧ …
  generalize trSearch _ = κ at hκ
  --> κ : ℕ → ℕ → ℕ;  hκ : ∀ (u : ℕ), Found w n u (κ u n)
  --> ⊢ ∃ μ, (∀ (t u : ℕ), Mean j (fun d => if κ u n < n then F t (κ u n) (u - trSum (κ u n) w) d else K) K (μ u) ε) ∧ …
  refine ⟨fun u => if κ u n < n then G (κ u n) (u - trSum (κ u n) w) else 0, fun t u => ?_, ?_⟩
  --> t u : ℕ  ⊢ Mean j … K ((fun u => if κ u n < n then G (κ u n) (u - trSum (κ u n) w) else 0) u) ε
  · beta_reduce
    --> ⊢ Mean j … K (if κ u n < n then G (κ u n) (u - trSum (κ u n) w) else 0) ε
    split_ifs with lt
    swap; /-> lt : ¬κ u n < n  ⊢ Mean j (fun d => K) K 0 ε -/ exact .const hε
    --> lt : κ u n < n
    --> ⊢ Mean j (fun d => F t (κ u n) (u - trSum (κ u n) w) d) K (G (κ u n) (u - trSum (κ u n) w)) ε
    exact h _ _ lt _ (Nat.sub_lt_left_of_lt_add (((hκ u).2 _ lt.le).2 le_rfl) ((not_le.1 (mt ((hκ u).2 _ lt).1 (Nat.lt_irrefl _))).trans_eq (sum_range_succ ..)))
  --> ⊢ ∑ t ∈ range T, ∑ u ∈ range N, (fun u => if κ u n < n then G (κ u n) (u - trSum (κ u n) w) else 0) (t * N + u) = …
  beta_reduce
  --> ⊢ (∑ t ∈ range T, ∑ u ∈ range N, if κ (t * N + u) n < n then G (κ (t * N + u) n) (t * N + u - trSum (κ (t * N + u) n) w) else 0) = …
  rw [← sum_groups fun u => if κ u n < n then G (κ u n) (u - trSum (κ u n) w) else 0, sum_found hκ]
  --> ⊢ ∑ k ∈ range n, ∑ i ∈ range (min (w k) (T * N - trSum k w)), G k i = ∑ k ∈ range n, ∑ z ∈ range (w k), G k z
  refine sum_congr rfl fun k hk => ?_
  --> k : ℕ;  hk : k ∈ range n
  --> ⊢ ∑ i ∈ range (min (w k) (T * N - trSum k w)), G k i = ∑ z ∈ range (w k), G k z
  rw [min_eq_left (Nat.le_sub_of_add_le' ?_)]
  --> ⊢ trSum k w + w k ≤ T * N
  exact (sum_range_succ ..).ge.trans ((sum_le_sum_of_subset (range_mono (mem_range.1 hk))).trans le)

#pace
theorem comb_spec (F : ℕ → ℕ → ℕ → Draw → ℕ) (G : ℕ → ℕ → ℝ) (v : ℕ → ℝ) (c : ℕ) {T N} (hn : n < 2 ^ 24) (hε : 0 ≤ ε) (hδ : 0 ≤ δ) (lt : trSum n w < T * N)
    (h : ∀ k < n, ∀ t z, Mean 2 (F t k z) K (G k z) ε) (hw : ∀ k, c ≤ w k) (near : ∀ k < n, |∑ z ∈ range (w k), G k z - v k| ≤ c * (K * δ)) :
    Mean 1 (fun d => trSums n w fun C => ∑ t ∈ range T, trPick n C (F t · · d) K (t * N + randint d 1 N)) (K * T) ((∑ k ∈ range n, v k) / N) (ε + δ) := by
  obtain ⟨μ, one, e⟩ := pick_spec F G hn hε lt.le fun t k hk z _ => h k hk t z
  --> μ : ℕ → ℝ
  --> one : ∀ (t u : ℕ), Mean 2 (fun d => trPick n (fun x => trSum x w) (fun x1 x2 => F t x1 x2 d) K u) K (μ u) ε
  --> e : ∑ t ∈ range T, ∑ u ∈ range N, μ (t * N + u) = ∑ k ∈ range n, ∑ z ∈ range (w k), G k z
  have pos := Nat.pos_of_lt_mul_left lt
  --> pos : 0 < N
  simp only [sums_eq]
  --> ⊢ Mean 1 (fun d => ∑ t ∈ range T, trPick n (fun x => trSum x w) (fun x1 x2 => F t x1 x2 d) K (t * N + randint d 1 N)) (K * T) ((∑ k ∈ range n, v k) / ↑N) (ε + δ)
  refine (Mean.bind _ pos fun u _ => .sum (n := T) fun t _ => one t (t * N + u)).mono ?_
  --> ⊢ |(∑ u ∈ range N, ∑ i ∈ range T, μ (i * N + u)) / ↑N - (∑ k ∈ range n, v k) / ↑N| ≤ ↑(K * T) * (ε + δ - ε)
  have : n * c ≤ T * N := by simpa using (card_nsmul_le_sum _ w c fun k _ => hw k).trans lt.le
  grw [sum_comm, e, ← sub_div, ← sum_sub_distrib, abs_div, Mean.abs_sum_le near, Nat.abs_cast, ← mul_assoc, ← Nat.cast_mul, this]
  --> ⊢ ↑(T * N) * (↑K * δ) / ↑N ≤ ↑(K * T) * (ε + δ - ε)
  exact le_of_eq (by push_cast; /-> ⊢ ↑T * ↑N * (↑K * δ) / ↑N = ↑K * ↑T * (ε + δ - ε) -/ field)

#pace
theorem trials_spec {F : ℕ → Draw → ℕ} (G : ℕ → ℝ) {N} (hn : n < 2 ^ 24) (hN : 0 < N) (hε : 0 ≤ ε) (h : ∀ k < n, w k ≠ 0 → Mean 1 (F k) K (G k) ε)
    (hf : ∀ F m, Mean 0 F K m ε → Estimates Λ (fun d => f (F d)) m) : Estimates Λ (trTrials n (trSum · w) N F K f) ((∑ k ∈ range n, w k * G k) / N) := by
  obtain ⟨μ, one, e⟩ := pick_spec (fun _ k _ => F k) (fun k _ => G k) hn hε (Nat.lt_mul_of_div_lt (trSum n w / N).lt_succ_self hN).le fun _ k hk _ hz => h k hk hz.ne_bot
  --> μ : ℕ → ℝ
  --> one : ∀ (t u : ℕ), Mean 1 (fun d => trPick n (fun x => trSum x w) (fun x1 x2 => F x1 d) K u) K (μ u) ε
  --> e : ∑ t ∈ range (trSum n w / N).succ, ∑ u ∈ range N, μ (t * N + u) = ∑ k ∈ range n, ∑ z ∈ range (w k), G k
  refine cast (congrArg _ ?_) (Estimates.sum (S := range (trSum n w / N + 1)) _ fun t _ => hf _ _ (.bind _ hN fun u _ => one 0 (t * N + u)))
  --> ⊢ ∑ i ∈ range (trSum n w / N + 1), (∑ u ∈ range N, μ (i * N + u)) / ↑N = (∑ k ∈ range n, ↑(w k) * G k) / ↑N
  simp only [← sum_div, e, sum_const, card_range, nsmul_eq_mul]

end Tr

end

section -- Trace.Exact


/-! Owner: helper4. The exact sweep, and the effect of errors on the trace. -/
namespace Tr
open Finset Prog Mpo
noncomputable section

namespace Helix
variable (G : Helix) (s : ℕ) (N : ℕ → ℕ → ℝ) (U V : Word → ℝ) (y p a b : ℕ) (w z : Word)

#pace
theorem sum_cube {A : Type} [AddCommMonoid A] (f : Word → A) :
    ∑ w ∈ G.cube s, f w = ∑ y ∈ G.layer s, ∑ p ∈ G.layer (s + 1), ∑ q ∈ G.layer (s + 2), f (y, p, q) := by simp only [cube, sum_product]

#pace
theorem sum_shift (f : ℕ → Word → ℝ) :
    ∑ w ∈ G.cube (s + 1), ∑ y ∈ G.layer s, f y w = ∑ w ∈ G.cube s, ∑ x ∈ G.layer (s + 3), f w.1 (w.2.1, w.2.2, x) := by
  rw [sum_comm]
  --> ⊢ ∑ y ∈ G.layer s, ∑ x ∈ G.cube (s + 1), f y x = ∑ w ∈ G.cube s, ∑ x ∈ G.layer (s + 3), f w.1 (w.2.1, w.2.2, x)
  simp only [sum_cube]

variable {G s N U V y p w z} {t k l : ℕ} {K : ℝ}

#pace
theorem mem_cube : w ∈ G.cube s ↔ w.1 ∈ G.layer s ∧ w.2.1 ∈ G.layer (s + 1) ∧ w.2.2 ∈ G.layer (s + 2) := by simp only [cube, mem_product]

#pace
theorem turn_eq (hs : s % 3 = 0) : G.turn s N V z = ∑ w ∈ G.cube s, G.kern s N w z * V w := by
  simp only [turn, step, cube, sum_product_right, mul_sum, kern, Fits, Ring, trLeft, trRight, Nat.add_mod s, hs, Nat.reduceAdd, Nat.reduceMod, Nat.reduceEqDiff,
    ↓reduceIte]
  refine sum_congr rfl fun q _ => sum_congr rfl fun p _ => sum_congr rfl fun y _ => ?_
  --> q : ℕ;  x✝² : q ∈ G.layer (s + 2);  p : ℕ;  x✝¹ : p ∈ G.layer (s + 1);  y : ℕ;  x✝ : y ∈ G.layer s
  --> ⊢ (long)
  simp only [ite_zero_mul, mul_ite_zero, ← ite_and]
  exact if_congr (by grind) (by ring) rfl

#pace
theorem Opp.symm (h : G.Opp s t) : G.Opp t s := ⟨h.1.symm, (add_comm ..).trans h.2⟩
#pace
theorem Opp.add (h : G.Opp s t) (c) (hs : s % 3 + c < 3 := by omega) : G.Opp (s + c) (t + c) := by unfold Opp at *; /-> h : t % 3 = s % 3 ∧ s / 3 + t / 3 = G.C.W + 1  ⊢ (t + c) % 3 = (s + c) % 3 ∧ (s + c) / 3 + (t + c) / 3 = G.C.W + 1 -/ omega

#pace
theorem Opp.flip (h : G.Opp s t) (hs : s % 3 = 0) (hw : w ∈ G.cube s) :
    G.flip s w ∈ G.cube t ∧ G.flip t (G.flip s w) = w ∧ (G.Ring (G.flip s w) ↔ G.Ring w) := by
  obtain ⟨hy, hp, hq⟩ := mem_cube.1 hw
  --> hy : w.1 ∈ G.layer s;  hp : w.2.1 ∈ G.layer (s + 1);  hq : w.2.2 ∈ G.layer (s + 2)
  simp only [Helix.flip, mem_cube, Ring, h.mirror hy, (h.add 1).mirror hp, (h.add 2).mirror hq, and_self]

#pace
theorem Opp.sum (h : G.Opp s t) (hs : s % 3 = 0) (f : Word → ℝ) : ∑ w ∈ G.cube t, f w = ∑ w ∈ G.cube s, f (G.flip s w) :=
  have ht := h.1.trans hs
  (sum_nbij' _ (G.flip t) (fun _ hw => (h.flip hs hw).1) (fun _ hw => (h.symm.flip ht hw).1) (fun _ hw => (h.flip hs hw).2.1)
    (fun _ hw => (h.symm.flip ht hw).2.1) fun _ _ => rfl).symm

#pace
theorem Opp.pair (h : G.Opp s t) (hs : s % 3 = 0) : G.pair t V U = G.pair s U V := by
  refine (h.sum hs _).trans (sum_congr rfl fun w hw => ?_)
  --> w : ℕ × ℕ × ℕ;  hw : w ∈ G.cube s
  --> ⊢ (if G.Ring (G.flip s w) then all3 G.wt t (G.flip s w) else 0) * V (G.flip t (G.flip s w)) * U (G.flip s w) = (if G.Ring w then all3 G.wt s w else 0) * U (G.flip s w) * V w
  obtain ⟨hy, hp, hq⟩ := mem_cube.1 hw
  --> hy : w.1 ∈ G.layer s;  hp : w.2.1 ∈ G.layer (s + 1);  hq : w.2.2 ∈ G.layer (s + 2)
  simp only [h.flip hs hw, mul_right_comm _ (V w)]
  --> ⊢ (if G.Ring w then all3 G.wt t (G.flip s w) else 0) * U (G.flip s w) * V w = …
  simp only [all3, Helix.flip, wt, h.mirror hy, (h.add 1).mirror hp, (h.add 2).mirror hq, mul_comm (G.sc (trMirror ..))]

#pace
theorem Opp.adjoint (h : G.Opp (s + 3) t) (hs : s % 3 = 0) {N' : ℕ → ℕ → ℝ}
    (hN : ∀ y ∈ G.layer s, ∀ x ∈ G.layer (s + 3), N' (trMirror G.C (s + 3) x) (trMirror G.C s y) * G.wt s y = N y x * G.wt (s + 3) x) :
    G.pair (s + 3) U (G.turn s N V) = G.pair (t + 3) V (G.turn t N' U) := by
  have h' : G.Opp s (t + 3) := by unfold Opp at *; /-> h : t % 3 = (s + 3) % 3 ∧ (s + 3) / 3 + t / 3 = G.C.W + 1  ⊢ (t + 3) % 3 = s % 3 ∧ s / 3 + (t + 3) / 3 = G.C.W + 1 -/ omega
  have hs' : (s + 3) % 3 = 0 := by omega
  rw [h'.pair hs]
  --> ⊢ G.pair (s + 3) U (G.turn s N V) = G.pair s (G.turn t N' U) V
  simp only [Helix.pair, turn_eq hs, turn_eq (h.1.trans hs'), h.sum hs', mul_sum, sum_mul]
  --> ⊢ ∑ x ∈ G.cube (s + 3), ∑ i ∈ G.cube s, (if G.Ring x then all3 G.wt (s + 3) x else 0) * U (G.flip (s + 3) x) * (G.kern s N i x * V i) = ∑ x ∈ G.cube s, ∑ i ∈ G.cube (s + 3), (if G.Ring x then all3 G.wt s x else 0) * (G.kern t N' (G.flip (s + 3) i) (G.flip s x) * U (G.flip (s + 3) i)) * V x
  refine sum_comm.trans (sum_congr rfl fun w hw => sum_congr rfl fun z hz => ?_)
  --> w : ℕ × ℕ × ℕ;  hw : w ∈ G.cube s;  z : ℕ × ℕ × ℕ;  hz : z ∈ G.cube (s + 3)
  --> ⊢ (if G.Ring z then all3 G.wt (s + 3) z else 0) * U (G.flip (s + 3) z) * (G.kern s N w z * V w) = (if G.Ring w then all3 G.wt s w else 0) * (G.kern t N' (G.flip (s + 3) z) (G.flip s w) * U (G.flip (s + 3) z)) * V w
  obtain ⟨w0, w1, w2⟩ := mem_cube.1 hw
  --> w0 : w.1 ∈ G.layer s;  w1 : w.2.1 ∈ G.layer (s + 1);  w2 : w.2.2 ∈ G.layer (s + 2)
  obtain ⟨z0, z1, z2⟩ := mem_cube.1 hz
  --> z0 : z.1 ∈ G.layer (s + 3);  z1 : z.2.1 ∈ G.layer (s + 3 + 1);  z2 : z.2.2 ∈ G.layer (s + 3 + 2)
  simp only [kern, h.flip hs' hz, h'.flip hs hw, ite_zero_mul, mul_ite_zero, ← ite_and]
  --> ⊢ (if (G.Ring w ∧ G.Ring z) ∧ G.Ring z then all3 G.wt (s + 3) z * U (G.flip (s + 3) z) * (N w.1 z.1 * G.M (s + 1) w.2.1 z.2.1 * G.M (s + 2) w.2.2 z.2.2 * V w) else 0) = if (G.Ring z ∧ G.Ring w) ∧ G.Ring w then all3 G.wt s w * (N' (G.flip (s + 3) z).1 (G.flip s w).1 * G.M (t + 1) (G.flip (s + 3) z).2.1 (G.flip s w).2.1 * G.M (t + 2) (G.flip (s + 3) z).2.2 (G.flip s w).2.2 * U (G.flip (s + 3) z)) * V w else 0
  refine if_congr ⟨fun h => ⟨h.1.symm, h.1.1⟩, fun h => ⟨h.1.symm, h.1.1⟩⟩ ?_ rfl
  --> ⊢ all3 G.wt (s + 3) z * U (G.flip (s + 3) z) * (N w.1 z.1 * G.M (s + 1) w.2.1 z.2.1 * G.M (s + 2) w.2.2 z.2.2 * V w) = all3 G.wt s w * (N' (G.flip (s + 3) z).1 (G.flip s w).1 * G.M (t + 1) (G.flip (s + 3) z).2.1 (G.flip s w).2.1 * G.M (t + 2) (G.flip (s + 3) z).2.2 (G.flip s w).2.2 * U (G.flip (s + 3) z)) * V w
  simp only [all3, Helix.flip]
  linear_combination -U (trMirror G.C (s + 3) z.1, trMirror G.C (s + 4) z.2.1, trMirror G.C (s + 5) z.2.2) * V w *
    congr($(hN _ w0 _ z0) * $((h.add 1).M w1 z1) * $((h.add 2).M w2 z2))

#pace
theorem cube_wall (G : Helix) (s) (hs : s = 0 ∨ s = 3 * G.C.W + 3) : G.cube s = {(trFirst G.C s 0, trFirst G.C (s + 1) 0, trFirst G.C (s + 2) 0)} ∧
    G.Ring (trFirst G.C s 0, trFirst G.C (s + 1) 0, trFirst G.C (s + 2) 0) = True := by
  simp only [cube, Ring, G.wall s, G.wall (s + 1), G.wall (s + 2), singleton_product_singleton, and_self]

#pace
theorem exact_eq (hk : k ≤ G.C.W) (hw : w ∈ G.cube (3 * k + 3)) : G.exact (k + 1) w =
    if G.Ring w then (G.op (3 * k + 3) k w.1 * G.op (3 * k + 1 + 3) k w.2.1 * G.op (3 * k + 2 + 3) k w.2.2).trace else 0 := by
  induction k generalizing w with (
    obtain ⟨w0, w1, w2⟩ := mem_cube.1 hw
    rw [exact, turn_eq (by omega)]
    refine (eq_ite_iff.2 <| (em (G.Ring w)).imp (fun r => ⟨r, ?_⟩) fun r => ⟨r, sum_eq_zero fun _ _ => by rw [kern, if_neg (r ·.2), zero_mul]⟩))
  | zero =>
    --> hk : 0 ≤ G.C.W;  hw : w ∈ G.cube (3 * 0 + 3);  w0 : w.1 ∈ G.layer (3 * 0 + 3)
    --> w1 : w.2.1 ∈ G.layer (3 * 0 + 3 + 1);  w2 : w.2.2 ∈ G.layer (3 * 0 + 3 + 2);  r : G.Ring w
    --> ⊢ ∑ w_1 ∈ G.cube (3 * 0), G.kern (3 * 0) (G.M (3 * 0)) w_1 w * G.exact 0 w_1 = (G.op (3 * 0 + 3) 0 w.1 * G.op (3 * 0 + 1 + 3) 0 w.2.1 * G.op (3 * 0 + 2 + 3) 0 w.2.2).trace
    simp only [G.cube_wall (3 * 0) (.inl rfl), sum_singleton, kern, eq_true r, and_self, if_true, exact, all3, Matrix.trace, Matrix.diag, Matrix.mul_apply,
      Fintype.sum_unique]
    --> ⊢ G.M (3 * 0) (trFirst G.C (3 * 0) 0) w.1 * G.M (3 * 0 + 1) (trFirst G.C (3 * 0 + 1) 0) w.2.1 * G.M (3 * 0 + 2) (trFirst G.C (3 * 0 + 2) 0) w.2.2 * (G.sc (trFirst G.C (3 * 0) 0) * G.sc (trFirst G.C (3 * 0 + 1) 0) * G.sc (trFirst G.C (3 * 0 + 2) 0))⁻¹ = G.op (3 * 0 + 3) 0 w.1 default default * G.op (3 * 0 + 1 + 3) 0 w.2.1 default default * G.op (3 * 0 + 2 + 3) 0 w.2.2 default default
    rw [op_zero (by omega) w0, op_zero (by omega) w1, op_zero (by omega) w2]
    --> ⊢ … = G.M (3 * 0) (trFirst G.C (3 * 0) 0) w.1 / G.sc (trFirst G.C (3 * 0) 0) * (G.M 1 (trFirst G.C 1 0) w.2.1 / G.sc (trFirst G.C 1 0)) * (G.M 2 (trFirst G.C 2 0) w.2.2 / G.sc (trFirst G.C 2 0))
    ring_nf
  | succ k ih =>
    --> ih : ∀ {w : Word}, k ≤ G.C.W → w ∈ G.cube (3 * k + 3) → G.exact (k + 1) w = if G.Ring w then (G.op (3 * k + 3) k w.1 * G.op (3 * k + 1 + 3) k w.2.1 * G.op (3 * k + 2 + 3) k w.2.2).trace else 0
    --> hk : k + 1 ≤ G.C.W;  hw : w ∈ G.cube (3 * (k + 1) + 3);  w0 : w.1 ∈ G.layer (3 * (k + 1) + 3)
    --> w1 : w.2.1 ∈ G.layer (3 * (k + 1) + 3 + 1);  w2 : w.2.2 ∈ G.layer (3 * (k + 1) + 3 + 2);  r : G.Ring w
    --> ⊢ ∑ w_1 ∈ G.cube (3 * (k + 1)), G.kern (3 * (k + 1)) (G.M (3 * (k + 1))) w_1 w * G.exact (k + 1) w_1 = (G.op (3 * (k + 1) + 3) (k + 1) w.1 * G.op (3 * (k + 1) + 1 + 3) (k + 1) w.2.1 * G.op (3 * (k + 1) + 2 + 3) (k + 1) w.2.2).trace
    rw [op_succ (by omega) w0, op_succ (by omega) w1, op_succ (by omega) w2, glue_mul, glue_mul, trace_glue]
    simp only [↓mul_sum, sum_mul, Matrix.trace_sum, sum_comm (s := range G.D) (t := G.layer _), cube, sum_product_right]
    refine sum_congr rfl fun q hq => sum_congr rfl fun p hp => sum_congr rfl fun y hy => ?_
    --> q : ℕ;  hq : q ∈ G.layer (3 * (k + 1) + 2);  p : ℕ;  hp : p ∈ G.layer (3 * (k + 1) + 1);  y : ℕ
    --> hy : y ∈ G.layer (3 * (k + 1))  ⊢ (long)
    simp only [ih (w := (y, p, q)) (by omega) (mem_cube.2 ⟨hy, hp, hq⟩), kern, eq_true r, and_true, smul_mul_smul, Matrix.trace_smul, smul_eq_mul]
    simp only [Ring, ite_and, ite_zero_mul, mul_ite_zero, sum_ite_irrel, sum_const_zero, sum_ite_eq, mem_range, tag_lt (by omega) hp, tag_lt (by omega) hq, if_true]
    simp only [← ite_and]
    exact if_congr (by clear * -; omega) rfl rfl

#pace
theorem pair_turn (h : k + l = G.C.W) : G.pair (3 * l + 3) (G.exact k) (G.turn (3 * l) (G.M (3 * l)) V) = G.pair (3 * l) (G.exact (k + 1)) V :=
  have o : G.Opp (3 * l + 3) (3 * k) ∧ G.Opp (3 * l) (3 * k + 3) := by unfold Opp; /-> ⊢ (3 * k % 3 = (3 * l + 3) % 3 ∧ (3 * l + 3) / 3 + 3 * k / 3 = G.C.W + 1) ∧ (3 * k + 3) % 3 = 3 * l % 3 ∧ 3 * l / 3 + (3 * k + 3) / 3 = G.C.W + 1 -/ omega
  (o.1.adjoint (by omega) fun _ hy _ => o.1.M hy).trans (o.2.pair (by omega))

#pace
theorem trace_eq (h : k + l = G.C.W + 1) :
    ((G.X 0).den G.D G.C.W * (G.X 1).den G.D G.C.W * (G.X 2).den G.D G.C.W).trace = G.pair (3 * l) (G.exact k) (G.exact l) := by
  induction k generalizing l with
  | zero =>
    --> h : 0 + l = G.C.W + 1  ⊢ … = G.pair (3 * l) (G.exact 0) (G.exact l)
    obtain rfl : l = G.C.W + 1 := by omega
    --> ⊢ … = G.pair (3 * (G.C.W + 1)) (G.exact 0) (G.exact (G.C.W + 1))
    have e := G.cube_wall _ (.inr rfl)
    --> e : G.cube (3 * G.C.W + 3) = {(trFirst G.C (3 * G.C.W + 3) 0, trFirst G.C (3 * G.C.W + 3 + 1) 0, trFirst G.C (3 * G.C.W + 3 + 2) 0)} ∧ G.Ring (trFirst G.C (3 * G.C.W + 3) 0, trFirst G.C (3 * G.C.W + 3 + 1) 0, trFirst G.C (3 * G.C.W + 3 + 2) 0) = True
    rw [pair, Nat.mul_succ, e.1, sum_singleton, exact_eq le_rfl (by simp [e]), op_last (by omega), op_last (by omega), op_last (by omega),
      show (3 * G.C.W + 3) % 3 = 0 by omega, show (3 * G.C.W + 1 + 3) % 3 = 1 by omega, show (3 * G.C.W + 2 + 3) % 3 = 2 by omega]
    simp only [e, if_true, exact, all3, wt, flip, smul_mul_smul, Matrix.trace_smul, smul_eq_mul]
    field_simp [fun v => (G.sc_pos v).ne']
  --> ih : ∀ {l : ℕ}, k + l = G.C.W + 1 → ((G.X 0).den G.D G.C.W * (G.X 1).den G.D G.C.W * (G.X 2).den G.D G.C.W).trace = G.pair (3 * l) (G.exact k) (G.exact l)
  --> h : k + 1 + l = G.C.W + 1  ⊢ … = G.pair (3 * l) (G.exact (k + 1)) (G.exact l)
  | succ k ih => exact (ih (l := l + 1) (by omega)).trans (pair_turn (by omega))

#pace
theorem seam (hW : G.C.W = 2 * k) (o U V) : G.pair (3 * k + 3) U (G.turn (3 * k) (G.M (3 * k)) V) =
    G.pair (3 * k + 3) U (G.turn (3 * k) (G.shared o (3 * k)) V) + G.pair (3 * k + 3) V (G.turn (3 * k) (G.shared o (3 * k)) U) := by
  have h : G.Opp (3 * k + 3) (3 * k) := by unfold Opp; /-> ⊢ 3 * k % 3 = (3 * k + 3) % 3 ∧ (3 * k + 3) / 3 + 3 * k / 3 = G.C.W + 1 -/ omega
  rw [← h.adjoint (U := U) (N := G.M (3 * k) - G.shared o (3 * k)) (N' := G.shared o _) (by omega) fun y hy x hx => ?_]
  --> ⊢ … = … + G.pair (3 * k + 3) U (G.turn (3 * k) (G.M (3 * k) - G.shared o (3 * k)) V)
  · simp only [pair, ← sum_add_distrib, ← mul_add, turn_eq (Nat.mul_mod_right 3 k), kern, ← add_mul, ite_add_ite, Pi.sub_apply, add_sub_cancel, add_zero]
  --> y : ℕ;  hy : y ∈ G.layer (3 * k);  x : ℕ;  hx : x ∈ G.layer (3 * k + 3)
  --> ⊢ G.shared o (3 * k) (trMirror G.C (3 * k + 3) x) (trMirror G.C (3 * k) y) * G.wt (3 * k) y = (G.M (3 * k) - G.shared o (3 * k)) y x * G.wt (3 * k + 3) x
  have e : trShare G.C o (3 * k) (trMirror G.C (3 * k + 3) x) (trMirror G.C (3 * k) y) + trShare G.C o (3 * k) y x = 2 := by
    simp only [trShare, h.mirror hx, h.symm.mirror hy]
    --> ⊢ ((if 3 * k = 3 * (G.C.W / 2) then min 2 (o (G.C.row y) (G.C.col y) + 1 - o (G.C.row x) (G.C.col x)) else 2) + if 3 * k = 3 * (G.C.W / 2) then min 2 (o (G.C.row x) (G.C.col x) + 1 - o (G.C.row y) (G.C.col y)) else 2) = 2
    split <;> omega
  rify at e
  --> e : ↑(trShare G.C o (3 * k) (trMirror G.C (3 * k + 3) x) (trMirror G.C (3 * k) y)) + ↑(trShare G.C o (3 * k) y x) = 2
  simp only [Pi.sub_apply, shared, mul_assoc, h.M hy hx]
  --> ⊢ ↑(trShare G.C o (3 * k) (trMirror G.C (3 * k + 3) x) (trMirror G.C (3 * k) y)) / 2 * (G.M (3 * k) y x * G.wt (3 * k + 3) x) = (G.M (3 * k) y x - ↑(trShare G.C o (3 * k) y x) / 2 * G.M (3 * k) y x) * G.wt (3 * k + 3) x
  linear_combination G.M (3 * k) y x * G.wt (3 * k + 3) x / 2 * e

#pace
theorem effect_succ (o n) : G.effect U o (n + 1) s V = G.effect U o n (s + 1) (G.step s (G.shared o s) V) := by
  simp only [effect, back, step, mul_sum, sum_mul, sum_shift, mul_assoc, mul_left_comm]

#pace
theorem error_eq {H : ℕ} (hW : G.C.W = 2 * H) (o) (V : ℕ → Word → ℝ) (h0 : ∀ w ∈ G.cube 0, V 0 w = G.exact 0 w) :
    ((G.X 0).den G.D G.C.W * (G.X 1).den G.D G.C.W * (G.X 2).den G.D G.C.W).trace / 2 - G.pair (3 * H + 3) (V (3 * H)) (V (3 * H + 3)) =
      ∑ s ∈ range (3 * H + 3), ∑ w ∈ G.cube (s + 1), G.infl o V (3 * H + 3) s w * (G.step s (G.shared o s) (V s) w - V (s + 1) w) := by
  have full {s} (hs : s ≠ 3 * H) : G.shared o s = G.M s := by ext; /-> ⊢ G.shared o s x✝¹ x✝ = G.M s x✝¹ x✝ -/ simp [shared, trShare, hW, hs]
  have three (U V n k) : G.effect U o (n + 3) (3 * k) V = G.effect U o n (3 * (k + 1)) (G.turn (3 * k) (G.shared o (3 * k)) V) := by
    rw [effect_succ, effect_succ, effect_succ, full (by omega), full (by omega)]
    --> ⊢ G.effect U o n (3 * k + 1 + 1 + 1) (G.step (3 * k + 1 + 1) (G.M (3 * k + 1 + 1)) (G.step (3 * k + 1) (G.M (3 * k + 1)) (G.step (3 * k) (G.shared o (3 * k)) V))) = …
    rfl
  have fwd (U n k) (hk : k ≤ H) : G.effect U o (3 * k + n) 0 (V 0) = G.effect U o n (3 * k) (G.exact k) := by
    induction k generalizing n with
    --> hk : 0 ≤ H  ⊢ G.effect U o (3 * 0 + n) 0 (V 0) = G.effect U o n (3 * 0) (G.exact 0)
    | zero => exact sum_congr rfl fun w hw => by rw [h0 w hw, mul_zero, zero_add]
    --> ih : ∀ (n : ℕ), k ≤ H → G.effect U o (3 * k + n) 0 (V 0) = G.effect U o n (3 * k) (G.exact k)
    --> hk : k + 1 ≤ H
    --> ⊢ G.effect U o (3 * (k + 1) + n) 0 (V 0) = G.effect U o n (3 * (k + 1)) (G.exact (k + 1))
    | succ k ih => rw [exact, ← full (by omega), ← three, ← ih _ (by omega)]; /-> ⊢ G.effect U o (3 * (k + 1) + n) 0 (V 0) = G.effect U o (3 * k + (n + 3)) 0 (V 0) -/ ring_nf
  have bwd (V k l) (hk : k ≤ H ∧ k + l = G.C.W + 1) : G.effect (‹ℕ → Word → ℝ› 0) o (3 * k) (3 * l) V = G.pair (3 * l) (G.exact k) V := by
    induction k generalizing l V with
    --> hk : 0 ≤ H ∧ 0 + l = G.C.W + 1  ⊢ G.effect (V✝ 0) o (3 * 0) (3 * l) V = G.pair (3 * l) (G.exact 0) V
    | zero => exact sum_congr rfl fun w hw => by rw [← h0 _ (Opp.flip (by unfold Opp; omega) (by omega) hw).1]; /-> w : ℕ × ℕ × ℕ;  hw : w ∈ G.cube (3 * l)  ⊢ G.back (V✝ 0) o (3 * 0) (3 * l) w * V w = (if G.Ring w then all3 G.wt (3 * l) w else 0) * V✝ 0 (G.flip (3 * l) w) * V w -/ rfl
    --> ih : ∀ (V : Word → ℝ) (l : ℕ), k ≤ H ∧ k + l = G.C.W + 1 → G.effect (V✝ 0) o (3 * k) (3 * l) V = G.pair (3 * l) (G.exact k) V
    --> hk : k + 1 ≤ H ∧ k + 1 + l = G.C.W + 1
    --> ⊢ G.effect (V✝ 0) o (3 * (k + 1)) (3 * l) V = G.pair (3 * l) (G.exact (k + 1)) V
    | succ k ih => rw [Nat.mul_succ, three, ih _ _ (by omega), full (by omega), Nat.mul_succ, pair_turn (by omega)]
  have tele (U t n) : ∑ s ∈ range n, ∑ w ∈ G.cube (s + 1), (if s < t then G.back U o (t - (s + 1)) (s + 1) w else 0) * (G.step s (G.shared o s) (V s) w - V (s + 1) w) =
      G.effect U o t 0 (V 0) - G.effect U o (t - n) (min t n) (V (min t n)) := by
    refine sum_range_induction _ (fun n => _ - G.effect U o (t - n) (min t n) (V (min t n))) (by simp) n fun s _ => ?_
    --> s : ℕ;  x✝ : s < n
    --> ⊢ G.effect U o t 0 (V 0) - G.effect U o (t - (s + 1)) (min t (s + 1)) (V (min t (s + 1))) = G.effect U o t 0 (V 0) - G.effect U o (t - s) (min t s) (V (min t s)) + …
    split_ifs with h
    --> h : s < t
    --> ⊢ … = … + ∑ x ∈ G.cube (s + 1), G.back U o (t - (s + 1)) (s + 1) x * (G.step s (G.shared o s) (V s) x - V (s + 1) x)
    · rw [show t - s = t - (s + 1) + 1 by omega, min_eq_right h, min_eq_right h.le, effect_succ]
      --> ⊢ G.effect U o t 0 (V 0) - G.effect U o (t - (s + 1)) (s + 1) (V (s + 1)) = G.effect U o t 0 (V 0) - G.effect U o (t - (s + 1)) (s + 1) (G.step s (G.shared o s) (V s)) + …
      simp [effect, mul_sub]
    --> h : ¬s < t  ⊢ … = … + ∑ x ∈ G.cube (s + 1), 0 * (G.step s (G.shared o s) (V s) x - V (s + 1) x)
    · simp (disch := omega) [Nat.sub_eq_zero_of_le]
  simp only [infl, sum_mul, sum_comm (t := range 2), tele]
  --> ⊢ … = ∑ x ∈ range 2, (G.effect (V (x * (3 * H + 3))) o (3 * G.C.W + 3 - x * (3 * H + 3)) 0 (V 0) - G.effect (V (x * (3 * H + 3))) o (3 * G.C.W + 3 - x * (3 * H + 3) - (3 * H + 3)) (min (3 * G.C.W + 3 - x * (3 * H + 3)) (3 * H + 3)) (V (min (3 * G.C.W + 3 - x * (3 * H + 3)) (3 * H + 3))))
  simp only [sum_range_succ, sum_range_zero, zero_mul, one_mul, Nat.sub_zero, show 3 * G.C.W + 3 = 3 * H + (3 * H + 3) by omega, Nat.add_sub_cancel,
    min_eq_right (Nat.le_add_left ..), min_eq_left (Nat.le_add_right ..)]
  --> ⊢ … = 0 + (G.effect (V 0) o (3 * H + (3 * H + 3)) 0 (V 0) - G.effect (V 0) o (3 * H) (3 * H + 3) (V (3 * H + 3))) + (G.effect (V (3 * H + 3)) o (3 * H) 0 (V 0) - G.effect (V (3 * H + 3)) o (3 * H - (3 * H + 3)) (3 * H) (V (3 * H)))
  have h : G.Opp (3 * H + 3) (3 * H) := by unfold Opp; /-> ⊢ 3 * H % 3 = (3 * H + 3) % 3 ∧ (3 * H + 3) / 3 + 3 * H / 3 = G.C.W + 1 -/ omega
  have e (U V) : G.effect U o 0 (3 * H) V = _ := h.pair (by omega)
  --> e : ∀ (U V : Word → ℝ), G.effect U o 0 (3 * H) V = G.pair (3 * H + 3) V U
  replace bwd (V) := bwd V H (H + 1) (by omega)
  --> bwd : ∀ (V_1 : Word → ℝ), G.effect (V 0) o (3 * H) (3 * (H + 1)) V_1 = G.pair (3 * (H + 1)) (G.exact H) V_1
  rw [trace_eq (k := H) (l := H + 1) (by omega), exact, fwd _ _ _ le_rfl, three, show G.effect _ o (3 * H) 0 _ = _ from fwd _ 0 H le_rfl, Nat.sub_self_add]
  --> ⊢ G.pair (3 * (H + 1)) (G.exact H) (G.turn (3 * H) (G.M (3 * H)) (G.exact H)) / 2 - … = 0 + (G.effect (V 0) o (3 * H) (3 * (H + 1)) (G.turn (3 * H) (G.shared o (3 * H)) (G.exact H)) - …) + (G.effect (V (3 * H + 3)) o 0 (3 * H) (G.exact H) - G.effect (V (3 * H + 3)) o 0 (3 * H) (V (3 * H)))
  simp only [Nat.mul_add, mul_one] at bwd ⊢
  --> bwd : ∀ (V_1 : Word → ℝ), G.effect (V 0) o (3 * H) (3 * H + 3) V_1 = G.pair (3 * H + 3) (G.exact H) V_1
  --> ⊢ G.pair (3 * H + 3) (G.exact H) … / 2 - … = 0 + (G.effect (V 0) o (3 * H) (3 * H + 3) … - …) + …
  simp only [bwd, e, seam hW o]
  --> ⊢ (G.pair (3 * H + 3) (G.exact H) … + G.pair (3 * H + 3) (G.exact H) (G.turn (3 * H) (G.shared o (3 * H)) (G.exact H))) / 2 - G.pair (3 * H + 3) (V (3 * H)) (V (3 * H + 3)) = 0 + (G.pair (3 * H + 3) (G.exact H) (G.turn (3 * H) (G.shared o (3 * H)) (G.exact H)) - G.pair (3 * H + 3) (G.exact H) (V (3 * H + 3))) + (G.pair (3 * H + 3) (G.exact H) (V (3 * H + 3)) - G.pair (3 * H + 3) (V (3 * H)) (V (3 * H + 3)))
  ring

end Helix
end
end Tr

end

section -- Trace.Walker



/-! Owner: helper4. The mean score of a walker is the influence of its word, divided by the potential `Φ`. -/
namespace Tr
open Finset Prog Luck Chance Helix

#pace
theorem path_zero (f g s a b c) : trPath f g s 0 a b c = g a b c := by
  delta trPath
  --> ⊢ (have Path := fun k => fix (fun Path k => if 2 < k then f (s + (k - 3)) (Path (k - 3)) (Path (k - 2)) (Path (k - 1)) else if k = 0 then a else if k = 1 then b else c) k; g (Path 0) (Path (0 + 1)) (Path (0 + 2))) = g a b c
  extract_lets P
  --> P : ℕ → ℕ  ⊢ g (P 0) (P (0 + 1)) (P (0 + 2)) = g a b c
  congr 1 <;> exact fix_eq ..

#pace
theorem path_succ (f g s n a b c) : trPath f g s (n + 1) a b c = trPath f g (s + 1) n b c (f s a b c) := by
  delta trPath
  extract_lets P Q
  --> P Q : ℕ → ℕ  ⊢ g (P (n + 1)) (P (n + 1 + 1)) (P (n + 1 + 2)) = g (Q n) (Q (n + 1)) (Q (n + 2))
  have hP := fix_step (f := P) fun _ => rfl
  --> hP : ∀ (k : ℕ), P k = if 2 < k then f (s + (k - 3)) ((fun j => if j < k then P j else 0) (k - 3)) ((fun j => if j < k then P j else 0) (k - 2)) ((fun j => if j < k then P j else 0) (k - 1)) else if k = 0 then a else if k = 1 then b else c
  have e (k) : Q k = P (k + 1) := by
    refine fix_eq_of _ (fun k => P (k + 1)) (fun t k h => ?_) k
    --> t : ℕ → ℕ;  h : ∀ j < k, t j = P (j + 1)
    --> ⊢ (if 2 < k then f (s + 1 + (k - 3)) (t (k - 3)) (t (k - 2)) (t (k - 1)) else if k = 0 then b else if k = 1 then c else f s a b c) = P (k + 1)
    rw [hP]
    --> ⊢ … = if 2 < k + 1 then f (s + (k + 1 - 3)) ((fun j => if j < k + 1 then P j else 0) (k + 1 - 3)) ((fun j => if j < k + 1 then P j else 0) (k + 1 - 2)) ((fun j => if j < k + 1 then P j else 0) (k + 1 - 1)) else if k + 1 = 0 then a else if k + 1 = 1 then b else c
    obtain _ | _ | _ | k := k <;> simp [h, hP 0, hP 1, hP 2, add_assoc, add_comm 1]
  simp only [e]

namespace Index
variable (R : Index) (s y p q : ℕ)

variable {R s y p q} {a b e j n o K : ℕ} {ε c : ℝ} {U : Word → ℝ}

#pace
theorem β_pos (R : Index) (o) : 0 < R.β o := lv_pos _

#pace
theorem Tree.sum_port (T : R.Tree s y) (f : ℕ → ℝ) : ∑ x ∈ R.layer (s + 3), (if R.Fits s y (p, q, x) then R.shared R.P.order s y x else 0) * f x =
    ∑ e ∈ R.port s (R.C.col q) (R.C.row p) y, R.coef s y e * f (R.dst e) := by
  rw [Index.port, sum_filter, ← sum_fiberwise_of_maps_to fun e he => (T.edge e he).1]
  --> ⊢ … = ∑ j ∈ R.layer (s + 3), ∑ i ∈ R.edges (R.P.root s y) with R.dst i = j, if trLeft R.C s y (R.dst i) = R.C.col q ∧ trRight R.C s y (R.dst i) = R.C.row p then R.coef s y i * f (R.dst i) else 0
  refine sum_congr rfl fun x hx => ?_
  --> x : ℕ;  hx : x ∈ R.layer (s + 3)  ⊢ … = ∑ i ∈ R.edges (R.P.root s y) with R.dst i = x, …
  rw [← T.sum x hx, ite_sum_zero, sum_mul]
  --> ⊢ ∑ i ∈ R.edges (R.P.root s y) with R.dst i = x, (if R.Fits s y (p, q, x) then R.coef s y i else 0) * f x = …
  exact sum_congr rfl fun e he => by rw [(mem_filter.1 he).2, ite_zero_mul]

#pace
theorem Tied.next (h : R.Tied s y p q) (T : R.Tree s y) (he : e ∈ R.port s (R.C.col q) (R.C.row p) y) : R.Tied (s + 1) p q (R.dst e) := by
  obtain ⟨he, f⟩ := mem_filter.1 he
  --> he : e ∈ R.edges (R.P.root s y)
  --> f : trLeft R.C s y (R.dst e) = R.C.col q ∧ trRight R.C s y (R.dst e) = R.C.row p
  obtain ⟨-, hp, hq⟩ := mem_cube.1 h.1
  --> hp : (y, p, q).2.1 ∈ R.layer (s + 1);  hq : (y, p, q).2.2 ∈ R.layer (s + 2)
  refine ⟨mem_cube.2 ⟨hp, hq, (T.edge e ‹_›).1⟩, ?_⟩
  --> ⊢ R.Fit 0 (s + 1) p (R.C.col (R.dst e)) (R.C.row q) ∧ R.Fit 1 (s + 1) q (R.C.col p) (R.C.row (R.dst e))
  replace h := h.2
  --> h : R.Fit 0 s y (R.C.col q) (R.C.row p) ∧ R.Fit 1 s p (R.C.col y) (R.C.row q)
  simp only [Fit, trLeft, trRight] at h f ⊢
  --> f : R.C.row (if s % 3 = 0 then y else R.dst e) = R.C.col q ∧ R.C.col (if s % 3 = 2 then R.dst e else y) = R.C.row p
  --> h : (((True ↔ (s + 0) % 3 = 0) → R.C.col q = R.C.row y) ∧ ((0 = 2 ↔ (s + 0) % 3 = 2) → R.C.row p = R.C.col y)) ∧ ((1 = 0 ↔ (s + 1) % 3 = 0) → R.C.col y = R.C.row p) ∧ ((1 = 2 ↔ (s + 1) % 3 = 2) → R.C.row q = R.C.col p)
  --> ⊢ (((True ↔ (s + 1 + 0) % 3 = 0) → R.C.col (R.dst e) = R.C.row p) ∧ ((0 = 2 ↔ (s + 1 + 0) % 3 = 2) → R.C.row q = R.C.col p)) ∧ ((1 = 0 ↔ (s + 1 + 1) % 3 = 0) → R.C.col p = R.C.row q) ∧ ((1 = 2 ↔ (s + 1 + 1) % 3 = 2) → R.C.row (R.dst e) = R.C.col q)
  clear * - h f
  grind

#pace
theorem Tree.odds (T : R.Tree s y) (he : e ∈ R.edges (R.P.root s y)) (i : ℤ) (n) (h : n = (i + 7168).toNat := by omega) :
    |trOdds (R.P.edge e) n - lv i * ((-1) ^ (R.P.edge e).neg * R.flow s y e)| ≤ 3 / 2 ^ 40 * lv i * R.size e + 4 := by
  obtain ⟨-, h1, h2⟩ := T.edge e he
  --> h1 : (R.P.edge e).mant ≤ 2 ^ 60
  --> h2 : |R.flow s y e - (-1) ^ (R.P.edge e).neg * ↑(R.P.edge e).mant / 2 ^ 60 * R.size e| ≤ R.size e / 2 ^ 39
  rw [trOdds]
  --> ⊢ |↑(trHigh (R.P.edge e).mant (TrPow (n - (R.P.edge e).weight))) - …| ≤ 3 / 2 ^ 40 * lv i * R.size e + 4
  dsimp only [size] at h2 ⊢
  --> h2 : |R.flow s y e - … * lv (8192 - ↑(R.P.edge e).weight)| ≤ lv (8192 - ↑(R.P.edge e).weight) / 2 ^ 39
  --> ⊢ … ≤ 3 / 2 ^ 40 * lv i * lv (8192 - ↑(R.P.edge e).weight) + 4
  generalize R.P.edge e = E at h1 h2
  --> E : TrEdge;  h1 : E.mant ≤ 2 ^ 60
  --> h2 : |R.flow s y e - (-1) ^ E.neg * ↑E.mant / 2 ^ 60 * lv (8192 - ↑E.weight)| ≤ lv (8192 - ↑E.weight) / 2 ^ 39
  --> ⊢ |↑(trHigh E.mant (TrPow (n - E.weight))) - lv i * ((-1) ^ E.neg * R.flow s y e)| ≤ 3 / 2 ^ 40 * lv i * lv (8192 - ↑E.weight) + 4
  have h3 := pow_spec (i + (8192 - E.weight) - 1024 * (1 : ℕ)) (n - E.weight)
  --> h3 : |↑(TrPow (n - E.weight)) - lv (i + (8192 - ↑E.weight) - 1024 * ↑1)| ≤ lv (i + (8192 - ↑E.weight) - 1024 * ↑1) / 2 ^ 47 + 1
  rw [lv_sub, lv_add, ← two_pow] at h3
  --> h3 : |↑(TrPow (n - E.weight)) - lv i * lv (8192 - ↑E.weight) / 2 ^ 1| ≤ lv i * lv (8192 - ↑E.weight) / 2 ^ 1 / 2 ^ 47 + 1
  refine (le_of_eq_of_le (congrArg _ ?_) (abs_sub_le_of (abs_add_le_of (high_spec E.mant (TrPow (n - E.weight)))
    (abs_div_le_of (k := 59) (abs_mul_le_of ((Nat.abs_cast _).trans_le (Nat.cast_le.2 h1)) h3)))
    (abs_mul_le_of (abs_neg_one_pow E.neg).le (abs_mul_le_of (abs_of_pos (lv_pos i)).le h2)))).trans (by push_cast; /-> ⊢ 5 / 4 + 1152921504606846976 * (lv i * lv (8192 - ↑E.weight) / 2 ^ 1 / 2 ^ 47 + 1) / 2 ^ 59 + 1 * (lv i * (lv (8192 - ↑E.weight) / 2 ^ 39)) ≤ … -/ linarith only [mul_pos (lv_pos i) (lv_pos (8192 - E.weight))])
  --> ⊢ … = ↑(trHigh E.mant (TrPow (n - E.weight))) - ↑E.mant * ↑(TrPow (n - E.weight)) / 2 ^ 59 + ↑E.mant * (↑(TrPow (n - E.weight)) - lv i * lv (8192 - ↑E.weight) / 2 ^ 1) / 2 ^ 59 - (-1) ^ E.neg * (lv i * (R.flow s y e - (-1) ^ E.neg * ↑E.mant / 2 ^ 60 * lv (8192 - ↑E.weight)))
  obtain e | e := neg_one_pow_eq_or ℝ E.neg <;> rw [e] <;> ring

#pace
theorem Leaf.take (L : R.Leaf s o y) (T : R.Tree s y) (sub : R.edges o ⊆ R.edges (R.P.root s y)) (F : ℕ → Draw → ℕ) {B : ℕ → ℝ} (h0 : 0 ≤ ε ∧ ε ≤ 1 / 8 ∧ K < 256 ∧ F 0 = fun _ => K)
    (h : ∀ e ∈ R.edges o, Worth (j + 1) K F (2 * R.dst e + (n + (R.P.edge e).neg) % 2) ((-1) ^ (n + (R.P.edge e).neg) * B e / (R.β (R.P.root (s + 3) (R.dst e)) * c)) ε) :
    Worth j K (fun l d => F (if l = 0 then 0 else trTake R.P (R.P.spot (l / 256)) n (l % 256) d j) d) o ((∑ e ∈ R.edges o, (-1) ^ n * (R.coef s y e * B e)) / (R.β o * c)) (ε + 30 / 2 ^ 40) := by
  intro l hl hk
  --> l : ℕ;  hl : l / 256 = o;  hk : 0 < l % 256 ∧ l % 256 ≤ K
  --> ⊢ Mean j (… l) K (↑(l % 256) * …) (ε + 30 / 2 ^ 40)
  simp only [hl, if_neg (by omega : l ≠ 0)]
  --> ⊢ Mean j (fun d => F (trTake R.P (R.P.spot o) n (l % 256) d j) d) K … (ε + 30 / 2 ^ 40)
  have pos := R.β_pos
  --> pos : ∀ (o : ℕ), 0 < R.β o
  have e : lv (1024 * (59 : ℕ) - (8192 - (R.P.spot o).weight)) = 2 ^ 59 / R.β o := by rw [lv_sub, two_pow, β]
  refine choose_mean F (fun e => (-1) ^ (R.P.edge e).neg * R.flow s y e / R.β o) h0 hk h ?_ ?_ (L.short.trans_lt (by simp))
    ((sum_congr rfl fun e _ => ?_).trans (sum_div ..).symm)
  --> ⊢ ∑ i ∈ (R.P.spot o).edges.set, |(-1) ^ (R.P.edge i).neg * R.flow s y i / R.β o| ≤ 1
  · simp only [abs_div, abs_mul, abs_neg_one_pow, one_mul, abs_of_pos (pos o), ← sum_div]
    --> ⊢ (∑ i ∈ (R.P.spot o).edges.set, |R.flow s y i|) / R.β o ≤ 1
    exact (div_le_one (pos o)).2 L.norm
  --> ⊢ ∑ i ∈ (R.P.spot o).edges.set, |↑(trOdds (R.P.edge i) (59392 + (R.P.spot o).weight)) - 2 ^ 59 * ((-1) ^ (R.P.edge i).neg * R.flow s y i / R.β o)| ≤ 7 * 2 ^ 55 * (30 / 2 ^ 40)
  · simp only [← mul_comm_div, ← e]
    --> ⊢ ∑ x ∈ (R.P.spot o).edges.set, |↑(trOdds (R.P.edge x) (59392 + (R.P.spot o).weight)) - lv (1024 * ↑59 - (8192 - ↑(R.P.spot o).weight)) * ((-1) ^ (R.P.edge x).neg * R.flow s y x)| ≤ 7 * 2 ^ 55 / 2 ^ 40 * 30
    refine (sum_le_sum fun e he => T.odds (sub he) _ _).trans ?_
    --> ⊢ ∑ i ∈ R.edges o, (3 / 2 ^ 40 * … * R.size i + 4) ≤ 7 * 2 ^ 55 / 2 ^ 40 * 30
    have := pos o
    --> this : 0 < R.β o
    grw [sum_add_distrib, ← mul_sum, e, L.size, edges, sum_set, sum_const, card_range, nsmul_eq_mul, L.short]
    --> ⊢ 3 / 2 ^ 40 * (2 ^ 59 / R.β o) * (4 * R.β o) + ↑(2 ^ 17) * 4 ≤ 7 * 2 ^ 55 / 2 ^ 40 * 30
    field_simp
    --> ⊢ 4 * (3 * 2 ^ 19 + ↑(2 ^ 17)) ≤ 2 ^ 15 * 7 * 30
    norm_num
  --> e : ℕ;  x✝ : e ∈ (R.P.spot o).edges.set
  --> ⊢ (-1) ^ (R.P.edge e).neg * R.flow s y e / R.β o * ((-1) ^ (n + (R.P.edge e).neg) * B e / (R.β (R.P.root (s + 3) (R.dst e)) * c)) = (-1) ^ n * (R.coef s y e * B e) / (R.β o * c)
  · rw [flow, pow_add]
    --> ⊢ (-1) ^ (R.P.edge e).neg * (R.coef s y e * R.β (R.P.root (s + 3) (R.dst e))) / R.β o * ((-1) ^ n * (-1) ^ (R.P.edge e).neg * B e / …) = …
    obtain e | e := neg_one_pow_eq_or ℝ (R.P.edge e).neg <;> rw [e] <;> field_simp [fun o => (pos o).ne']

#pace
theorem Splits.meet {f g} (A : R.Splits a f) (B : R.Splits b g) (hD : R.D ≤ 256) (F : ℕ → Draw → ℕ) {x : ℕ → ℝ} (h0 : 0 ≤ ε ∧ ε ≤ 1 / 8 ∧ K < 256 ∧ F 0 = fun _ => K)
    (h : ∀ t < R.D, Worth (j + 1) K F (R.child a t) ((∑ e ∈ R.edges (R.child a t), x e) / (R.β (R.child a t) * (R.β (R.child b t) * c))) ε) :
    Worth j K (fun l d => F (if l = 0 then l else trMeet R.P (R.P.spot (l / 256)) (R.P.spot b) (l % 256) d j) d) a ((∑ e ∈ R.edges a, x e) / (R.β a * (R.β b * c))) (ε + 1 / 2 ^ 40) := by
  intro l hl hk
  --> l : ℕ;  hl : l / 256 = a;  hk : 0 < l % 256 ∧ l % 256 ≤ K
  --> ⊢ Mean j (… l) K (↑(l % 256) * …) (ε + 1 / 2 ^ 40)
  simp only [hl, if_neg (by omega : l ≠ 0)]
  --> ⊢ Mean j (fun d => F (trMeet R.P (R.P.spot a) (R.P.spot b) (l % 256) d j) d) K … (ε + 1 / 2 ^ 40)
  have pos (a b) := mul_pos (R.β_pos a) (R.β_pos b)
  --> pos : ∀ (a b : ℕ), 0 < R.β a * R.β b
  let π t := R.β (R.child a t) * R.β (R.child b t) / (R.β a * R.β b)
  have p0 (t) : 0 < π t := div_pos (pos ..) (pos ..)
  have p1 : ∑ t ∈ (R.P.spot a).tags.set, π t ≤ 1 := by
    grw [sum_le_sum_of_subset_of_nonneg A.tags fun _ _ _ => (p0 _).le, ← sum_div, div_le_one (pos ..), Real.sum_mul_le_sqrt_mul_sqrt, A.norm, B.norm]
    --> ⊢ √(R.β a ^ 2) * √(R.β b ^ 2) ≤ R.β a * R.β b
    simp only [Real.sqrt_sq (R.β_pos _).le, le_refl]
  have short := (card_le_card A.tags).trans ((card_range _).trans_le hD)
  --> short : #(R.P.spot a).tags.set ≤ 256
  refine choose_mean F π h0 hk (fun t ht => h t (mem_range.1 (A.tags ht))) (by simpa only [abs_of_pos (p0 _)])
    ((sum_le_sum (g := fun t => 2 ^ 59 * π t / 2 ^ 47 + 1) fun t _ => ?_).trans ?_) (by rw [TrRange.set, Nat.card_Ico] at short; omega) ?_
  --> t : ℕ;  x✝ : t ∈ (R.P.spot a).tags.set
  --> ⊢ |↑(TrPow (60416 + (R.P.spot a).weight + (R.P.spot b).weight - ((R.P.spot ((R.P.spot a).child t)).weight + (R.P.spot ((R.P.spot b).child t)).weight))) - 2 ^ 59 * π t| ≤ 2 ^ 59 * π t / 2 ^ 47 + 1
  · simp only [π, β, two_pow 59, ← lv_add, ← lv_sub, child]
    --> ⊢ |… - lv (1024 * ↑59 + (8192 - ↑(R.P.spot ((R.P.spot a).child t)).weight + (8192 - ↑(R.P.spot ((R.P.spot b).child t)).weight) - (8192 - ↑(R.P.spot a).weight + (8192 - ↑(R.P.spot b).weight))))| ≤ lv (1024 * ↑59 + (8192 - ↑(R.P.spot ((R.P.spot a).child t)).weight + (8192 - ↑(R.P.spot ((R.P.spot b).child t)).weight) - (8192 - ↑(R.P.spot a).weight + (8192 - ↑(R.P.spot b).weight)))) / 2 ^ 47 + 1
    exact pow_spec ..
  --> ⊢ ∑ i ∈ (R.P.spot a).tags.set, (2 ^ 59 * π i / 2 ^ 47 + 1) ≤ 7 * 2 ^ 55 * (1 / 2 ^ 40)
  · grw [sum_add_distrib, ← sum_div, ← mul_sum, p1, sum_const, nsmul_one, short]
    --> ⊢ 2 ^ 59 * 1 / 2 ^ 47 + ↑256 ≤ 7 * 2 ^ 55 * (1 / 2 ^ 40)
    norm_num
  --> ⊢ ∑ i ∈ (R.P.spot a).tags.set, π i * ((∑ e ∈ R.edges (R.child a i), x e) / (R.β (R.child a i) * (R.β (R.child b i) * c))) = (∑ e ∈ R.edges a, x e) / (R.β a * (R.β b * c))
  rw [← sum_fiberwise_of_maps_to A.cover, sum_div]
  --> ⊢ … = ∑ i ∈ (R.P.spot a).tags.set, (∑ i ∈ R.edges a with f (R.dst i) = i, x i) / (R.β a * (R.β b * c))
  refine sum_congr rfl fun t ht => ?_
  --> t : ℕ;  ht : t ∈ (R.P.spot a).tags.set
  --> ⊢ π t * ((∑ e ∈ R.edges (R.child a t), x e) / (R.β (R.child a t) * (R.β (R.child b t) * c))) = (∑ i ∈ R.edges a with f (R.dst i) = t, x i) / (R.β a * (R.β b * c))
  simp only [A.edges t (mem_range.1 (A.tags ht)), π]
  --> ⊢ R.β (R.child a t) * R.β (R.child b t) / (R.β a * R.β b) * ((∑ x_1 ∈ R.edges a with f (R.dst x_1) = t, x x_1) / …) = (∑ x_1 ∈ R.edges a with f (R.dst x_1) = t, x x_1) / (R.β a * (R.β b * c))
  field_simp [fun o => (R.β_pos o).ne']

#pace
theorem Ok.move (ok : R.Ok) (hD : R.D ≤ 256) (hs : s < 3 * R.C.W + 3) (w : R.Tied s y p q) (F : ℕ → Draw → ℕ) (h0 : 0 ≤ ε ∧ ε ≤ 1 / 9 ∧ K < 256 ∧ F 0 = fun _ => K)
    (h : ∀ x a, R.Tied (s + 1) p q x → Worth (j + 3) K F (2 * x + a % 2) ((-1) ^ a * R.back U R.P.order n (s + 1) (p, q, x) / R.Φ (s + 1) p q x) ε) (ha : 0 < a % 256 ∧ a % 256 ≤ K) :
    Mean j (fun d => F (trMove R.C R.P s ⟨y, p, q⟩ a d j) d) K ((a % 256 : ℕ) * ((-1) ^ (a / 256) * R.back U R.P.order (n + 1) s (y, p, q) / R.Φ s y p q)) (ε + 1 / 2 ^ 35) := by
  obtain ⟨hy, hp, hq⟩ := mem_cube.1 w.1
  --> hy : (y, p, q).1 ∈ R.layer s;  hp : (y, p, q).2.1 ∈ R.layer (s + 1)
  --> hq : (y, p, q).2.2 ∈ R.layer (s + 2)
  dsimp only at hy hp hq
  --> hy : y ∈ R.layer s;  hp : p ∈ R.layer (s + 1);  hq : q ∈ R.layer (s + 2)
  have T := ok.tree hs hy
  --> T : R.Tree s y
  have tp := tag_lt (by omega) hp
  --> tp : R.C.row p < R.D ∧ R.C.col p < R.D
  have tq := tag_lt (by omega) hq
  --> tq : R.C.row q < R.D ∧ R.C.col q < R.D
  have port := (T.port tq.2 tp.1).trans (if_pos w.2.1)
  --> port : R.port s (R.C.col q) (R.C.row p) y = R.edges (R.spot 0 s y (R.C.col q) (R.C.row p))
  let G l d := F (if l = 0 then 0 else trTake R.P (R.P.spot (l / 256)) (a / 256) (l % 256) d (j + 2)) d
  have g0 : 0 ≤ ε + 30 / 2 ^ 40 ∧ ε + 30 / 2 ^ 40 ≤ 1 / 8 ∧ K < 256 ∧ G 0 = fun _ => K := ⟨by linarith only [h0.1], by linarith only [h0.2.1], h0.2.2⟩
  --> g0 : 0 ≤ ε + 30 / 2 ^ 40 ∧ ε + 30 / 2 ^ 40 ≤ 1 / 8 ∧ K < 256 ∧ G 0 = fun x => K
  have last {t u} (ht : t < R.D) (hu : u < R.D) (c) (sub : R.edges (R.child (R.child (R.P.root s y) t) u) ⊆ R.edges (R.spot 0 s y (R.C.col q) (R.C.row p)))
      (hc : ∀ x, (if s % 3 = 2 then R.C.col else R.C.row) x = t → (if s % 3 = 2 then R.C.row else R.C.col) x = u → R.Φ (s + 1) p q x = R.β (R.P.root (s + 3) x) * c) :
      Worth (j + 2) K G (R.child (R.child (R.P.root s y) t) u) _ _ :=
    (T.leaf t ht u hu).take (B := fun e => R.back U R.P.order n (s + 1) (p, q, R.dst e)) (c := c) T (sub.trans (port ▸ filter_subset ..)) F ⟨h0.1, by linarith only [h0.2.1], h0.2.2⟩ fun e he => by
      --> t u : ℕ;  ht : t < R.D;  hu : u < R.D;  c : ℝ
      --> sub : R.edges (R.child (R.child (R.P.root s y) t) u) ⊆ R.edges (R.spot 0 s y (R.C.col q) (R.C.row p))
      --> hc : ∀ (x : ℕ), (if s % 3 = 2 then R.C.col else R.C.row) x = t → (if s % 3 = 2 then R.C.row else R.C.col) x = u → R.Φ (s + 1) p q x = R.β (R.P.root (s + 3) x) * c
      --> e : ℕ;  he : e ∈ R.edges (R.child (R.child (R.P.root s y) t) u)
      --> ⊢ Worth (j + 2 + 1) K F (2 * R.dst e + (a / 256 + (R.P.edge e).neg) % 2) ((-1) ^ (a / 256 + (R.P.edge e).neg) * R.back U R.P.order n (s + 1) (p, q, R.dst e) / (R.β (R.P.root (s + 3) (R.dst e)) * c)) ε
      have := w.next T (port ▸ sub he)
      --> this : R.Tied (s + 1) p q (R.dst e)
      simp only [(T.half t ht).edges u hu, T.root.edges t ht, mem_filter] at he
      --> he : (e ∈ R.edges (R.P.root s y) ∧ (if s % 3 = 2 then R.C.col else R.C.row) (R.dst e) = t) ∧ (if s % 3 = 2 then R.C.row else R.C.col) (R.dst e) = u
      exact hc _ he.1.2 he.2 ▸ h _ _ this
  rw [back, T.sum_port, port, mul_sum]
  --> ⊢ Mean j … K (↑(a % 256) * ((∑ i ∈ R.edges (R.spot 0 s y (R.C.col q) (R.C.row p)), (-1) ^ (a / 256) * (R.coef s y i * R.back U R.P.order n (s + 1) ((y, p, q).2.1, (y, p, q).2.2, R.dst i))) / R.Φ s y p q)) (ε + 1 / 2 ^ 35)
  clear h port
  obtain e | e | e : s % 3 = 0 ∧ (s + 1) % 3 = 1 ∧ (s + 2) % 3 = 2 ∨ s % 3 = 1 ∧ (s + 1) % 3 = 2 ∧ (s + 2) % 3 = 0 ∨ s % 3 = 2 ∧ (s + 1) % 3 = 0 ∧ (s + 2) % 3 = 1 := by omega
  on_goal 1 =>
    have key := T.root.meet (ok.tree (by omega) hq).root (c := R.β (R.P.root (s + 1) p)) (ε := ε + 30 / 2 ^ 40 + 1 / 2 ^ 40) (j := j) hD
      (fun l d => G (if l = 0 then l else trMeet R.P (R.P.spot (l / 256)) (R.P.spot (R.P.root (s + 1) p)) (l % 256) d (j + 1)) d) ⟨by linarith only [h0.1], by linarith only [h0.2.1], h0.2.2⟩
      fun t ht => ((T.half t ht).meet (ok.tree (by omega) hp).root hD G g0 fun u hu => last ht hu _ ?_ ?_).congr (congrArg _ (congrArg _ (mul_comm ..)))
  on_goal 4 => have key := (T.half _ tq.2).meet ((ok.tree (by omega) hp).half _ tq.1) (c := R.β (R.P.root (s + 2) q)) hD G g0 fun u hu => last tq.2 hu _ ?_ ?_
  on_goal 7 => have key := last tp.1 tq.2 (R.β (R.P.root (s + 1) p) * R.β (R.P.root (s + 2) q)) ?_ ?_
  all_goals first
    | convert ((key.use ha h0.2.2.1).early (j := j)).mono ?_ using 2 <;> simp [ha.1.ne', G, trMove, Φ, spot, trSpot, e, mul_assoc, mul_comm (R.β (R.P.root (s + 2) q))]; linarith only [K.cast_nonneg (α := ℝ)]
    | simp +contextual [Φ, spot, trSpot, add_assoc, fun t ht => (T.half t ht).edges, T.root.edges, subset_iff, *]

#pace
theorem Ok.path (ok : R.Ok) (hD : R.D ≤ 256) {t} (ht : t ≤ 3 * R.C.W + 3) (hK : R.C.W < 80 ∧ 0 < K ∧ K < 256) {f : TrNodes → ℕ → Draw → ℕ}
    (hf : ∀ y p q c, R.Tied t y p q → c % 256 ≤ K → Mean (j + 3 * t) (f ⟨y, p, q⟩ c) K ((c % 256 : ℕ) * ((-1) ^ (c / 256) * R.back U R.P.order 0 t (y, p, q) / R.Φ t y p q)) (1 / 2 ^ 35))
    {c} (hn : s + n = t) (w : R.Tied s y p q) (h : a / 512 = y ∧ b / 512 = p ∧ c / 512 = q ∧ c ≠ 0) (hc : 0 < c % 256 ∧ c % 256 ≤ K) :
    Mean (j + 3 * s) (fun d => trPath (fun k a b c => if c = 0 then 0 else trMove R.C R.P k (trUnpack a b c) c d (j + 3 * k))
      (fun a b c => if c = 0 then K else f (trUnpack a b c) c d) s n a b c) K ((c % 256 : ℕ) * ((-1) ^ (c / 256) * R.back U R.P.order n s (y, p, q) / R.Φ s y p q)) ((n + 1) / 2 ^ 35) := by
  induction' n with n ih generalizing s a b c y p q <;> simp only [path_zero, path_succ, h, if_false, show trUnpack a b c = ⟨y, p, q⟩ by simp only [trUnpack, trNodes, h]]
  --> hn : s + 0 = t
  --> ⊢ Mean (j + 3 * s) (fun d => f { y := y, p := p, q := q } c d) K (↑(c % 256) * ((-1) ^ (c / 256) * R.back U R.P.order 0 s (y, p, q) / R.Φ s y p q)) ((↑0 + 1) / 2 ^ 35)
  · simpa only [← hn, add_zero, Nat.cast_zero, zero_add] using hf y p q c (hn ▸ w) hc.2
  --> hn : s + (n + 1) = t
  --> ⊢ Mean (j + 3 * s) (fun d => trPath … … (s + 1) n b c (trMove R.C R.P s { y := y, p := p, q := q } c d (j + 3 * s))) K (↑(c % 256) * ((-1) ^ (c / 256) * R.back U R.P.order (n + 1) s (y, p, q) / R.Φ s y p q)) ((↑(n + 1) + 1) / 2 ^ 35)
  rw [add_div, Nat.cast_succ]
  --> ⊢ Mean (j + 3 * s) … K … ((↑n + 1) / 2 ^ 35 + 1 / 2 ^ 35)
  refine ok.move hD (by omega) w (fun x d => trPath (fun k a b c => if c = 0 then 0 else trMove R.C R.P k (trUnpack a b c) c d (j + 3 * k))
    (fun a b c => if c = 0 then K else f (trUnpack a b c) c d) (s + 1) n b c x) ⟨by positivity, by grw [show n ≤ 3000 by omega]; norm_num, hK.2.2, funext fun d => ?_⟩ (fun x z w l e hl => ?_) hc
  --> d : Draw  ⊢ trPath … … (s + 1) n b c 0 = K
  · clear * -
    induction n generalizing s b c <;> simp only [path_zero, path_succ, if_true, *]
  --> x z : ℕ;  w : R.Tied (s + 1) p q x;  l : ℕ;  e : l / 256 = 2 * x + z % 2
  --> hl : 0 < l % 256 ∧ l % 256 ≤ K
  --> ⊢ Mean (j + 3 * s + 3) ((fun x d => trPath … … (s + 1) n b c x) l) K (↑(l % 256) * ((-1) ^ z * R.back U R.P.order n (s + 1) (p, q, x) / R.Φ (s + 1) p q x)) ((↑n + 1) / 2 ^ 35)
  refine (ih (s := s + 1) (by omega) w (by omega) hl).congr (congrArg _ (congrArg (· * _ / _) ?_))
  --> ⊢ (-1) ^ (l / 256) = (-1) ^ z
  simp [e, pow_add, ← neg_one_pow_eq_pow_mod_two]

end Index
end Tr

end

section -- Trace.Valid




/-! Owner: helper4. The audit shows that the layout is valid, so the words that are held correspond to the cells of the blocks. -/
namespace Tr
open Finset Prog Helix Index
noncomputable section

#pace
theorem index_lt {a b m n : ℕ} (ha : a < m) (hb : b < n) : a * n + b < m * n := by nlinarith

#pace
theorem abs_sum_sub_le {S : Finset ℕ} {f g e : ℕ → ℝ} (h : ∀ i ∈ S, |f i - g i| ≤ e i) : |∑ i ∈ S, f i - ∑ i ∈ S, g i| ≤ ∑ i ∈ S, e i :=
  sum_sub_distrib f g ▸ (abs_sum_le_sum_abs ..).trans (sum_le_sum h)

#pace
theorem reads_eq (w B r i k) : trReads w B r i k = if planeAt B k + i < planeEnd B k then w (r + (planeAt B k + i)) else w ((planeAt B k + i) % 16) := apply_ite ..

namespace Run
variable (R : Run) (s t c y p q g h k : ℕ)

variable {R s t c y p q g h k}

#pace
theorem zero (R : Run) (s) {a} : R.word s (a % 16) = 2 ^ 59 := R.computed.1 s _ (a.mod_lt (by decide))

#pace
theorem Block.valid (b : R.Block g h) : R.Valid (R.P.step g) g h (R.B g h) := by
  obtain ⟨i, e⟩ := Nat.le.dest (mem_Ico.1 b.2).1
  --> i : ℕ;  e : (R.P.kin g).lo + i = h
  obtain ⟨h1, h2, h3, h4, h5⟩ := Mpo.ite_one.1 (e ▸ Mpo.ite_one.1 ((R.audit.line_eq g).symm.trans (R.audit.valid g b.1)) i (add_mem_set.1 (e ▸ b.2)))
  --> h2 : (trView { C := R.C, S := R.S, P := R.P, Y := R.Y, word := R.word, unit := R.unit, tol := R.tol } g h).rows * (trView { C := R.C, S := R.S, P := R.P, Y := R.Y, word := R.word, unit := R.unit, tol := R.tol } g h).B.width < 2 ^ 24
  by_cases z : (R.B g h).n = 0
  --> z : (R.B g h).n = 0
  · have : R.cells g h = 0 := mul_eq_zero_of_right _ (by dsimp only [trView, B] at h1 z ⊢; /-> h1 : (R.Y.block (R.P.base g + h)).n ≤ (R.P.family g h).n ∧ (R.Y.block (R.P.base g + h)).second ≤ (R.Y.block (R.P.base g + h)).width ∧ (R.Y.block (R.P.base g + h)).width + (R.Y.block (R.P.base g + h)).n ≤ 2 * (R.Y.block (R.P.base g + h)).second ∧ (R.Y.block (R.P.base g + h)).second ≤ 2 * (R.Y.block (R.P.base g + h)).n;  z : (R.Y.block (R.P.base g + h)).n = 0  ⊢ (R.Y.block (R.P.base g + h)).width = 0 -/ arith h1 z)
    exact ⟨h1, h2, h3, by simp [z], h4, by simp [this], by simp [this]⟩
  --> z : ¬(R.B g h).n = 0
  obtain ⟨h5, h6, h7⟩ := Mpo.ite_one.1 ((if_neg z).symm.trans h5)
  obtain ⟨⟨a, m, i, h6⟩, key⟩ := Mpo.ite_one.1 h6
  --> e : (R.P.kin g).lo + i✝ = h
  refine ⟨h1, h2, h3, fun k hk => or_iff_not_imp_right.2 fun n => (h5 k (hk.trans_le (Nat.le_mul_of_pos_right _ ?_))).resolve_right n, h4,
    fun k hk => (congrArg _ (key _ (by arith hk : k / 16 < (R.cells g h + 15) / 16))).trans ?_, fun k hk => or_iff_not_imp_left.2 fun n => Mpo.ite_one.1 ((if_neg n).symm.trans
      (dite _ (R.tame g b.1 h b.2 · z k hk) fun n => h7 k (hk.trans_eq (if_neg n).symm)))⟩
  --> k : ℕ;  hk : k < (R.B g h).n;  n : ¬R.room (R.P.step g) g h k ≤ 64
  --> ⊢ 0 < min 1 ({ C := R.C, S := R.S, P := R.P, Y := R.Y, word := R.word, unit := R.unit, tol := R.tol }.P.thr (trView { C := R.C, S := R.S, P := R.P, Y := R.Y, word := R.word, unit := R.unit, tol := R.tol } g h).s - ((trView { C := R.C, S := R.S, P := R.P, Y := R.Y, word := R.word, unit := R.unit, tol := R.tol } g h).level + 64))
  · dsimp only [room, trView] at n ⊢
    --> n : ¬R.P.thr (R.P.step g) - ((R.P.group 1 g).level + (R.P.group 2 h).level + (R.P.member 0 ((R.P.family g h).lo + k)).depth) ≤ 64
    --> ⊢ 0 < min 1 (R.P.thr (R.P.step g) - ((R.P.group 1 g).level + (R.P.group 2 h).level + 64))
    arith n
  --> k : ℕ;  hk : k < R.cells g h
  --> ⊢ R.Y.job ({ C := R.C, S := R.S, P := R.P, Y := R.Y, word := R.word, unit := R.unit, tol := R.tol }.Y.key (trView { C := R.C, S := R.S, P := R.P, Y := R.Y, word := R.word, unit := R.unit, tol := R.tol } g h).B.lo) = { B := R.B g h, mids := (R.P.group 1 g).members, items := (R.P.group 2 h).members, slot := (R.P.family g h).lo, room := R.P.thr (R.P.step g) - ((R.P.group 1 g).level + (R.P.group 2 h).level) }
  exact (TrJob.mk.injEq ..).mpr ⟨(TrBlock.mk.injEq ..).mpr a, (TrRange.mk.injEq ..).mpr (Mpo.ite_one.1 m), (TrRange.mk.injEq ..).mpr (Mpo.ite_one.1 i), h6⟩

#pace
theorem line (l : R.Line s t c p q) {m i} (hm : R.mid s c p q = m) (hi : R.item s t p q = i) :
    R.Block m.group i.group ∧ R.Valid s m.group i.group (R.B m.group i.group) ∧ m.pos * (R.P.group 2 i.group).members.n + i.pos < R.rows m.group i.group ∧
      R.P.step m.group = s ∧ m.base = R.P.base m.group ∧ i.base = (R.P.group 2 i.group).members.n := by
  subst hm hi
  obtain ⟨m1, m2, m3, m4⟩ := R.ok.mid l.1
  --> m1 : R.Member 1 s p c (R.C.row q) (R.P.group 1 (R.ref 1 s p c (R.C.row q)).group).members
  --> m2 : (R.ref 1 s p c (R.C.row q)).base = R.P.base (R.ref 1 s p c (R.C.row q)).group
  --> m3 : (R.ref 1 s p c (R.C.row q)).group < R.P.count 1
  --> m4 : R.P.step (R.ref 1 s p c (R.C.row q)).group = s  ⊢ (long)
  obtain ⟨i1, i2⟩ := R.ok.item l.2
  --> i1 : R.Member 2 s q (R.C.col p) t (R.P.group 2 (R.ref 2 s q (R.C.col p) t).group).members
  --> i2 : (R.ref 2 s q (R.C.col p) t).base = (R.P.group 2 (R.ref 2 s q (R.C.col p) t).group).members.n
  --> ⊢ (long)
  have b : R.Block _ _ := ⟨m3, R.ok.kin l⟩
  --> b : R.Block (R.ref 1 s p c (R.C.row q)).group (R.item s t p q).group  ⊢ (long)
  exact ⟨b, by simpa only [m4] using b.valid, index_lt m1.pos i1.pos, m4, m2, i2⟩

#pace
theorem reads_lt (l : R.Line s t c p q) (i k) : letI a := absDiff (R.reads s (R.word s) (R.mid s c p q) (R.item s t p q) i k) (2 ^ 59)
    (a < 2 ^ 59 ∧ (k = 1 → a ≤ R.tol * 2 ^ 45)) ∧ ∀ w : ℕ → ℕ, (∀ b, b < 16 ∨ R.Y.off s + b < R.Y.start (s + 1) → w b = R.word s b) →
      R.reads s w (R.mid s c p q) (R.item s t p q) i k = R.reads s (R.word s) (R.mid s c p q) (R.item s t p q) i k := by
  obtain ⟨-, v, lt, e⟩ := line l rfl rfl
  --> v : R.Valid s (R.mid s c p q).group (R.item s t p q).group (R.B (R.mid s c p q).group (R.item s t p q).group)
  --> lt : (R.mid s c p q).pos * (R.P.group 2 (R.item s t p q).group).members.n + (R.item s t p q).pos < R.rows (R.mid s c p q).group (R.item s t p q).group
  --> e : R.P.step (R.mid s c p q).group = s ∧ (R.mid s c p q).base = R.P.base (R.mid s c p q).group ∧ (R.item s t p q).base = (R.P.group 2 (R.item s t p q).group).members.n
  obtain ⟨h1, -, -, h2⟩ := And.intro R.audit.steps.1 (R.audit.steps.2 s (Nat.lt_succ_of_le l.1.1))
  --> h1 : 512 ≤ { C := R.C, S := R.S, P := R.P, Y := R.Y, word := R.word, unit := R.unit, tol := R.tol }.tol
  --> h2 : { C := R.C, S := R.S, P := R.P, Y := R.Y, word := R.word, unit := R.unit, tol := R.tol }.Y.off s + 16 ≤ { C := R.C, S := R.S, P := R.P, Y := R.Y, word := R.word, unit := R.unit, tol := R.tol }.Y.start s
  obtain ⟨h3, -, -, -, h4, -, h5⟩ := v
  --> h4 : R.Y.start s ≤ 16 * (R.B (R.mid s c p q).group (R.item s t p q).group).lo ∧ 16 * (R.B (R.mid s c p q).group (R.item s t p q).group).lo + R.rows (R.mid s c p q).group (R.item s t p q).group * (R.B (R.mid s c p q).group (R.item s t p q).group).width ≤ R.Y.start (s + 1)
  simp only [reads, reads_eq, trRow, e, cells, B] at h1 h2 h3 h4 h5 ⊢
  --> h1 : 512 ≤ R.tol;  h2 : R.Y.off s + 16 ≤ R.Y.start s
  --> h4 : R.Y.start s ≤ 16 * (R.Y.block (R.P.base (R.mid s c p q).group + (R.item s t p q).group)).lo ∧ 16 * (R.Y.block (R.P.base (R.mid s c p q).group + (R.item s t p q).group)).lo + … * (R.Y.block (R.P.base (R.mid s c p q).group + (R.item s t p q).group)).width ≤ R.Y.start (s + 1)
  --> ⊢ (long)
  generalize R.Y.block _ = B, _ + (R.item s t p q).pos = r at lt h3 h4 h5 ⊢
  --> B : TrBlock;  r : ℕ;  lt : r < R.rows (R.mid s c p q).group (R.item s t p q).group
  --> h3 : B.n ≤ (R.P.family (R.mid s c p q).group (R.item s t p q).group).n ∧ B.second ≤ B.width ∧ B.width + B.n ≤ 2 * B.second ∧ B.second ≤ 2 * B.n
  --> h4 : R.Y.start s ≤ 16 * B.lo ∧ 16 * B.lo + … * B.width ≤ R.Y.start (s + 1)  ⊢ (long)
  split_ifs with h
  swap; /-> h : ¬planeAt B k + i < planeEnd B k  ⊢ (absDiff (R.word s ((planeAt B k + i) % 16)) (2 ^ 59) < 2 ^ 59 ∧ (k = 1 → absDiff (R.word s ((planeAt B k + i) % 16)) (2 ^ 59) ≤ R.tol * 2 ^ 45)) ∧ ∀ (w : ℕ → ℕ), … → w ((planeAt B k + i) % 16) = R.word s ((planeAt B k + i) % 16) -/ exact ⟨by simp [R.zero, absDiff], fun w hw => hw _ (.inl (Nat.mod_lt _ (by decide)))⟩
  --> h : planeAt B k + i < planeEnd B k
  --> ⊢ (absDiff (R.word s (16 * B.lo - R.Y.off s + r * B.width + (planeAt B k + i))) (2 ^ 59) < 2 ^ 59 ∧ (k = 1 → absDiff (R.word s (16 * B.lo - R.Y.off s + r * B.width + (planeAt B k + i))) (2 ^ 59) ≤ R.tol * 2 ^ 45)) ∧ ∀ (w : ℕ → ℕ), … → w (16 * B.lo - R.Y.off s + r * B.width + (planeAt B k + i)) = R.word s (16 * B.lo - R.Y.off s + r * B.width + (planeAt B k + i))
  have h6 : planeAt B k + i < B.width ∧ (k = 1 → B.n ≤ planeAt B k + i ∧ planeAt B k + i < B.second) := by clear * - h h3; grind [planeAt, planeEnd]
  replace lt := index_lt lt h6.1
  --> lt : r * B.width + (planeAt B k + i) < R.rows (R.mid s c p q).group (R.item s t p q).group * B.width
  replace h5 := (h5 _ lt).imp_right (And.imp_right And.left)
  --> h5 : absDiff (R.word s (16 * B.lo - R.Y.off s + (r * B.width + (planeAt B k + i)))) (2 ^ 59) < 2 ^ 54 ∨ absDiff (R.word s (16 * B.lo - R.Y.off s + (r * B.width + (planeAt B k + i)))) (2 ^ 59) < 2 ^ 59 ∧ ((r * B.width + (planeAt B k + i)) % B.width < B.n ∨ B.second ≤ (r * B.width + (planeAt B k + i)) % B.width ∨ absDiff (R.word s (16 * B.lo - R.Y.off s + (r * B.width + (planeAt B k + i)))) (2 ^ 59) ≤ R.tol * 2 ^ 45)
  rw [Nat.mul_add_mod_of_lt h6.1, ← add_assoc] at h5
  --> h5 : absDiff (R.word s (16 * B.lo - R.Y.off s + r * B.width + (planeAt B k + i))) (2 ^ 59) < 2 ^ 54 ∨ absDiff (R.word s (16 * B.lo - R.Y.off s + r * B.width + (planeAt B k + i))) (2 ^ 59) < 2 ^ 59 ∧ (planeAt B k + i < B.n ∨ B.second ≤ planeAt B k + i ∨ absDiff (R.word s (16 * B.lo - R.Y.off s + r * B.width + (planeAt B k + i))) (2 ^ 59) ≤ R.tol * 2 ^ 45)
  exact ⟨by arith h1 h5 h6, fun w hw => hw _ (by arith h2 h4 lt)⟩

#pace
theorem inRange (l : R.Line s t c p q) (i) : InRange R.tol (R.reads s (R.word s) (R.mid s c p q) (R.item s t p q) i) := by
  have := And.intro (fun k => (reads_lt l i k).1.1.le) ((reads_lt l i 1).1.2 rfl)
  --> this : (∀ (k : ℕ), absDiff (R.reads s (R.word s) (R.mid s c p q) (R.item s t p q) i k) (2 ^ 59) ≤ 2 ^ 59) ∧ absDiff (R.reads s (R.word s) (R.mid s c p q) (R.item s t p q) i 1) (2 ^ 59) ≤ R.tol * 2 ^ 45
  simpa only [InRange, ← Nat.cast_le (α := ℝ), absDiff_eq, Nat.cast_pow, Nat.cast_mul, Nat.cast_ofNat] using this

#pace
theorem stored_eq (hs : s ≤ R.S) (hw : (y, p, q) ∈ R.cube s) : R.stored s y p q =
    if R.Present s y p q then R.reads s (R.word s) (R.mid s (R.C.col y) p q) (R.item s (R.C.row y) p q) (R.slot s y p q).pos else fun _ => 2 ^ 59 := by
  obtain ⟨hy, hp, hq⟩ := mem_cube.1 hw
  --> hy : (y, p, q).1 ∈ R.layer s;  hp : (y, p, q).2.1 ∈ R.layer (s + 1)
  --> hq : (y, p, q).2.2 ∈ R.layer (s + 2)
  have := R.sizes
  --> this : R.C.W = 2 * R.H ∧ R.S = 3 * R.H + 3 ∧ R.D ≤ 256
  ext
  --> ⊢ R.stored s y p q x✝ = (if R.Present s y p q then … else fun x => 2 ^ 59) x✝
  rw [ite_apply]
  --> ⊢ R.stored s y p q x✝ = if R.Present s y p q then R.reads s (R.word s) (R.mid s (R.C.col y) p q) (R.item s (R.C.row y) p q) (R.slot s y p q).pos x✝ else 2 ^ 59
  exact if_congr (by simp [Present, Line, Has, hs, hy, hp, hq, tag_lt (by omega) hy, tag_lt (by omega) hp, tag_lt (by omega) hq, Index.ref]) rfl rfl

#pace
theorem cube_of (w : R.Present s y p q) : (y, p, q) ∈ R.cube s := mem_cube.2 ⟨w.1.2.1, w.2.1.2.1, w.2.2.2.1⟩

#pace
theorem At.cell_eq (a : R.At s y p q g h k) : R.cell g h k = ⟨(R.P.family g h).lo + (R.slot s y p q).pos, (R.P.group 1 g).members.lo + (R.mid s (R.C.col y) p q).pos,
    (R.P.group 2 h).members.lo + (R.item s (R.C.row y) p q).pos, (R.slot s y p q).pos, R.stored s y p q⟩ := by
  obtain ⟨w, rfl, rfl, lt, rfl⟩ := a
  --> w : R.Present s y p q
  --> lt : (R.slot s y p q).pos < (R.B (R.mid s (R.C.col y) p q).group (R.item s (R.C.row y) p q).group).n
  --> ⊢ (long)
  obtain ⟨-, v, -, e⟩ := line w.2 rfl rfl
  --> v : R.Valid s (R.mid s (R.C.col y) p q).group (R.item s (R.C.row y) p q).group (R.B (R.mid s (R.C.col y) p q).group (R.item s (R.C.row y) p q).group)
  --> e : R.P.step (R.mid s (R.C.col y) p q).group = s ∧ (R.mid s (R.C.col y) p q).base = R.P.base (R.mid s (R.C.col y) p q).group ∧ (R.item s (R.C.row y) p q).base = (R.P.group 2 (R.item s (R.C.row y) p q).group).members.n
  --> ⊢ (long)
  have h1 := lt.trans_le (le_trans (by have := v.le; arith this) v.le.2.1)
  --> h1 : (R.slot s y p q).pos < (R.B (R.mid s (R.C.col y) p q).group (R.item s (R.C.row y) p q).group).width
  --> ⊢ (long)
  have h2 := (R.ok.item w.2.2).1.pos
  --> h2 : (R.ref 2 s q (R.C.col p) (R.C.row y)).pos < (R.P.group 2 (R.ref 2 s q (R.C.col p) (R.C.row y)).group).members.n
  --> ⊢ (long)
  simp only [cell, view, trView, index_div h1, index_div h2, Nat.mul_add_mod_of_lt h1, Nat.mul_add_mod_of_lt h2, stored_eq w.1.1 (cube_of w), if_pos w, reads, trRow, e]

#pace
theorem At.cell (a : R.At s y p q g h k) : R.Cell s y p q g h (R.cell g h k) := by
  rw [a.cell_eq]
  --> ⊢ R.Cell s y p q g h { slot := (R.P.family g h).lo + (R.slot s y p q).pos, mid := (R.P.group 1 g).members.lo + (R.mid s (R.C.col y) p q).pos, item := (R.P.group 2 h).members.lo + (R.item s (R.C.row y) p q).pos, pos := (R.slot s y p q).pos, planes := R.stored s y p q }
  obtain ⟨w, rfl, rfl, -, -⟩ := a
  --> w : R.Present s y p q  ⊢ (long)
  exact ⟨(R.ok.slot w).1, (R.ok.mid w.2.1).1, (R.ok.item w.2.2).1, rfl⟩

#pace
theorem At.nodes (a : R.At s y p q g h k) : R.P.step g = s ∧ trNodesOf R.P (R.cell g h k) = ⟨y, p, q⟩ :=
  ⟨a.mids ▸ (R.ok.mid a.present.2.1).2.2.2, (TrNodes.mk.injEq ..).mpr ⟨a.cell.slot.node, a.cell.mid.node, a.cell.item.node⟩⟩

#pace
theorem At.lift (a : R.At s y p q g h k) (f) : R.lift g h f k = f s (y, p, q) := by simp only [Run.lift, a.nodes]

#pace
theorem At.tied (a : R.At s y p q g h k) : R.Tied s y p q := ⟨cube_of a.present, a.cell.slot.fit, a.cell.mid.fit⟩

#pace
theorem At.block (a : R.At s y p q g h k) : R.Block g h ∧ k < R.cells g h ∧ (R.cell g h k).pos < (R.B g h).n := by
  rw [a.cell_eq]
  --> ⊢ R.Block g h ∧ k < R.cells g h ∧ { slot := (R.P.family g h).lo + (R.slot s y p q).pos, mid := (R.P.group 1 g).members.lo + (R.mid s (R.C.col y) p q).pos, item := (R.P.group 2 h).members.lo + (R.item s (R.C.row y) p q).pos, pos := (R.slot s y p q).pos, planes := R.stored s y p q }.pos < (R.B g h).n
  obtain ⟨w, rfl, rfl, lt, rfl⟩ := a
  --> w : R.Present s y p q
  --> lt : (R.slot s y p q).pos < (R.B (R.mid s (R.C.col y) p q).group (R.item s (R.C.row y) p q).group).n
  --> ⊢ (long)
  obtain ⟨b, v, h, -⟩ := line w.2 rfl rfl
  --> b : R.Block (R.mid s (R.C.col y) p q).group (R.item s (R.C.row y) p q).group
  --> v : R.Valid s (R.mid s (R.C.col y) p q).group (R.item s (R.C.row y) p q).group (R.B (R.mid s (R.C.col y) p q).group (R.item s (R.C.row y) p q).group)
  --> h : (R.mid s (R.C.col y) p q).pos * (R.P.group 2 (R.item s (R.C.row y) p q).group).members.n + (R.item s (R.C.row y) p q).pos < R.rows (R.mid s (R.C.col y) p q).group (R.item s (R.C.row y) p q).group
  --> ⊢ (long)
  exact ⟨b, index_lt h (by have := v.le; arith this lt), lt⟩

#pace
theorem At.inRange (a : R.At s y p q g h k) : InRange R.tol (R.stored s y p q) := by
  rw [stored_eq a.present.1.1 a.tied.1, if_pos a.present]
  --> ⊢ InRange R.tol (R.reads s (R.word s) (R.mid s (R.C.col y) p q) (R.item s (R.C.row y) p q) (R.slot s y p q).pos)
  exact R.inRange a.present.2 _

#pace
theorem Block.at (b : R.Block g h) (hk : k < R.cells g h) (lt : (R.cell g h k).pos < (R.B g h).n) : ∃ s y p q, R.At s y p q g h k := by
  have h1 := Nat.div_lt_of_lt_mul (hk.trans_eq (mul_comm ..))
  --> h1 : k / (R.B g h).width < R.rows g h
  obtain ⟨s, y, p, q, w, e1, e2, e3, e4, e5⟩ := R.ok.onto g b.1 h b.2 _ (Nat.div_lt_of_lt_mul (h1.trans_eq (mul_comm ..)))
    _ ((k / (R.B g h).width).mod_lt (Nat.pos_of_lt_mul_left h1)) _ (lt.trans_le b.valid.le.1)
  --> s y p q : ℕ;  w : R.Present s y p q;  e1 : (R.mid s (R.C.col y) p q).group = g
  --> e2 : (R.item s (R.C.row y) p q).group = h
  --> e3 : (R.mid s (R.C.col y) p q).pos = k / (R.B g h).width / (R.P.group 2 h).members.n
  --> e4 : (R.item s (R.C.row y) p q).pos = k / (R.B g h).width % (R.P.group 2 h).members.n
  --> e5 : (R.slot s y p q).pos = (R.cell g h k).pos
  exact ⟨s, y, p, q, w, e1, e2, e5 ▸ lt, by rw [e3, e4, e5, Nat.div_add_mod']; /-> ⊢ k / (R.B g h).width * (R.B g h).width + (R.cell g h k).pos = k -/ exact Nat.div_add_mod' ..⟩

#pace
theorem held (hs : s ≤ R.S) (hw : (y, p, q) ∈ R.cube s) : (R.stored s y p q = fun _ => 2 ^ 59) ∨ ∃ g h k, R.At s y p q g h k := by
  rw [stored_eq hs hw, or_iff_not_imp_right, ite_eq_right_iff]
  --> ⊢ (¬∃ g h k, R.At s y p q g h k) → R.Present s y p q → R.reads s (R.word s) (R.mid s (R.C.col y) p q) (R.item s (R.C.row y) p q) (R.slot s y p q).pos = fun x => 2 ^ 59
  refine fun n w => funext fun k => (reads_eq ..).trans ((if_neg fun h => n ⟨_, _, _, w, rfl, rfl, ?_, rfl⟩).trans (R.zero s))
  --> n : ¬∃ g h k, R.At s y p q g h k;  w : R.Present s y p q;  k : ℕ
  --> h : planeAt (R.Y.block ((R.mid s (R.C.col y) p q).base + (R.item s (R.C.row y) p q).group)) k + (R.slot s y p q).pos < planeEnd (R.Y.block ((R.mid s (R.C.col y) p q).base + (R.item s (R.C.row y) p q).group)) k
  --> ⊢ (R.slot s y p q).pos < (R.B (R.mid s (R.C.col y) p q).group (R.item s (R.C.row y) p q).group).n
  obtain ⟨-, ⟨v⟩, -, -, e, -⟩ := line w.2 rfl rfl
  --> small✝ : R.cells (R.mid s (R.C.col y) p q).group (R.item s (R.C.row y) p q).group < 2 ^ 24
  --> cut✝ : (R.B (R.mid s (R.C.col y) p q).group (R.item s (R.C.row y) p q).group).n = (R.P.family (R.mid s (R.C.col y) p q).group (R.item s (R.C.row y) p q).group).n ∨ R.room s (R.mid s (R.C.col y) p q).group (R.item s (R.C.row y) p q).group (R.B (R.mid s (R.C.col y) p q).group (R.item s (R.C.row y) p q).group).n = 0
  --> light✝ : ∀ k < (R.B (R.mid s (R.C.col y) p q).group (R.item s (R.C.row y) p q).group).n, (R.B (R.mid s (R.C.col y) p q).group (R.item s (R.C.row y) p q).group).n + k < (R.B (R.mid s (R.C.col y) p q).group (R.item s (R.C.row y) p q).group).second ∨ R.room s (R.mid s (R.C.col y) p q).group (R.item s (R.C.row y) p q).group k ≤ 64
  --> inside✝ : R.Y.start s ≤ 16 * (R.B (R.mid s (R.C.col y) p q).group (R.item s (R.C.row y) p q).group).lo ∧ 16 * (R.B (R.mid s (R.C.col y) p q).group (R.item s (R.C.row y) p q).group).lo + R.rows (R.mid s (R.C.col y) p q).group (R.item s (R.C.row y) p q).group * (R.B (R.mid s (R.C.col y) p q).group (R.item s (R.C.row y) p q).group).width ≤ R.Y.start (s + 1)
  --> e : (R.mid s (R.C.col y) p q).base = R.P.base (R.mid s (R.C.col y) p q).group
  rw [e, ← B.eq_1] at h
  --> h : planeAt (R.B (R.mid s (R.C.col y) p q).group (R.item s (R.C.row y) p q).group) k + (R.slot s y p q).pos < planeEnd (R.B (R.mid s (R.C.col y) p q).group (R.item s (R.C.row y) p q).group) k
  generalize R.B _ _ = B at h v
  --> B : TrBlock;  h : planeAt B k + (R.slot s y p q).pos < planeEnd B k
  --> v : B.n ≤ (R.P.family (R.mid s (R.C.col y) p q).group (R.item s (R.C.row y) p q).group).n ∧ B.second ≤ B.width ∧ B.width + B.n ≤ 2 * B.second ∧ B.second ≤ 2 * B.n
  --> ⊢ (R.slot s y p q).pos < B.n
  clear * - h v
  grind [planeAt, planeEnd]

#pace
theorem sum_words (f : ℕ → Word → ℝ) (hf : ∀ s ≤ R.S, ∀ w ∈ R.cube s, f s w ≠ 0 → ∃ g h k, R.At s w.1 w.2.1 w.2.2 g h k) :
    ∑ s ∈ range (R.S + 1), ∑ w ∈ R.cube s, f s w = ∑ g ∈ range (R.P.count 1), ∑ h ∈ (R.P.kin g).set, R.inner g h (R.lift g h f) := by
  choose! g h k hf using hf
  --> g h k : ℕ → ℕ × ℕ × ℕ → ℕ
  --> hf : ∀ s ≤ R.S, ∀ w ∈ R.cube s, f s w ≠ 0 → R.At s w.1 w.2.1 w.2.2 (g s w) (h s w) (k s w)
  have key {a} (ha : a ∈ (range (R.S + 1)).sigma R.cube) := hf _ (mem_range_succ_iff.1 (mem_sigma.1 ha).1) _ (mem_sigma.1 ha).2
  --> key : ∀ {a : (_ : ℕ) × ℕ × ℕ × ℕ}, a ∈ (range (R.S + 1)).sigma R.cube → f a.fst a.snd ≠ 0 → R.At a.fst a.snd.1 a.snd.2.1 a.snd.2.2 (g a.fst a.snd) (h a.fst a.snd) (k a.fst a.snd)
  simp only [inner, sum_sigma']
  --> ⊢ ∑ x ∈ (range (R.S + 1)).sigma R.cube, f x.fst x.snd = ∑ x ∈ (range (R.P.count 1)).sigma fun a => (R.P.kin a).set.sigma fun a_1 => range (R.cells a a_1), if (R.cell x.fst x.snd.fst x.snd.snd).pos < (R.B x.fst x.snd.fst).n then R.lift x.fst x.snd.fst f x.snd.snd else 0
  refine sum_bij_ne_zero (fun a _ _ => ⟨g a.1 a.2, h a.1 a.2, k a.1 a.2⟩) (fun a ha n => by simp only [mem_sigma, mem_range, (key ha n).block, and_self])
    (fun ⟨_, _, _, _⟩ ha m ⟨_, _, _, _⟩ hb n e => ?_) (fun ⟨a, b, c⟩ hb n => ?_) fun a ha n => by simp only [(key ha n).block, (key ha n).lift, if_true]
  --> x✝¹ x✝ : (_ : ℕ) × ℕ × ℕ × ℕ;  fst✝⁵ fst✝⁴ fst✝³ snd✝¹ : ℕ
  --> ha : ⟨fst✝⁵, (fst✝⁴, fst✝³, snd✝¹)⟩ ∈ (range (R.S + 1)).sigma R.cube
  --> m : f ⟨fst✝⁵, (fst✝⁴, fst✝³, snd✝¹)⟩.fst ⟨fst✝⁵, (fst✝⁴, fst✝³, snd✝¹)⟩.snd ≠ 0
  --> fst✝² fst✝¹ fst✝ snd✝ : ℕ;  hb : ⟨fst✝², (fst✝¹, fst✝, snd✝)⟩ ∈ (range (R.S + 1)).sigma R.cube
  --> n : f ⟨fst✝², (fst✝¹, fst✝, snd✝)⟩.fst ⟨fst✝², (fst✝¹, fst✝, snd✝)⟩.snd ≠ 0
  --> ⊢ ⟨fst✝⁵, (fst✝⁴, fst✝³, snd✝¹)⟩ = ⟨fst✝², (fst✝¹, fst✝, snd✝)⟩
  · simp only [Sigma.ext_iff, heq_eq_eq] at e
    --> e : g fst✝⁵ (fst✝⁴, fst✝³, snd✝¹) = g fst✝² (fst✝¹, fst✝, snd✝) ∧ h fst✝⁵ (fst✝⁴, fst✝³, snd✝¹) = h fst✝² (fst✝¹, fst✝, snd✝) ∧ k fst✝⁵ (fst✝⁴, fst✝³, snd✝¹) = k fst✝² (fst✝¹, fst✝, snd✝)
    simpa [e, (key hb n).nodes, eq_comm] using (key ha m).nodes
  --> x✝ : (_ : ℕ) × (_ : ℕ) × ℕ;  a b c : ℕ
  --> hb : ⟨a, ⟨b, c⟩⟩ ∈ (range (R.P.count 1)).sigma fun a => (R.P.kin a).set.sigma fun a_1 => range (R.cells a a_1)
  --> n : (if (R.cell ⟨a, ⟨b, c⟩⟩.fst ⟨a, ⟨b, c⟩⟩.snd.fst ⟨a, ⟨b, c⟩⟩.snd.snd).pos < (R.B ⟨a, ⟨b, c⟩⟩.fst ⟨a, ⟨b, c⟩⟩.snd.fst).n then R.lift ⟨a, ⟨b, c⟩⟩.fst ⟨a, ⟨b, c⟩⟩.snd.fst f ⟨a, ⟨b, c⟩⟩.snd.snd else 0) ≠ 0
  --> ⊢ ∃ a_1, ∃ (_ : a_1 ∈ (range (R.S + 1)).sigma R.cube) (_ : f a_1.fst a_1.snd ≠ 0), ⟨g a_1.fst a_1.snd, ⟨h a_1.fst a_1.snd, k a_1.fst a_1.snd⟩⟩ = ⟨a, ⟨b, c⟩⟩
  simp only [mem_sigma, mem_range, ite_ne_right_iff] at hb n
  --> hb : a < R.P.count 1 ∧ b ∈ (R.P.kin a).set ∧ c < R.cells a b
  --> n : (R.cell a b c).pos < (R.B a b).n ∧ R.lift a b f c ≠ 0
  obtain ⟨s, y, p, q, A⟩ := Block.at ⟨hb.1, hb.2.1⟩ hb.2.2 n.1
  --> s y p q : ℕ;  A : R.At s y p q a b c
  simp only [A.lift] at n
  --> n : (R.cell a b c).pos < (R.B a b).n ∧ f s (y, p, q) ≠ 0
  obtain ⟨-, e1, e2, -, e3⟩ := hf s A.present.1.1 _ A.tied.1 n.2
  --> e1 : (R.mid s (R.C.col (y, p, q).1) (y, p, q).2.1 (y, p, q).2.2).group = g s (y, p, q)
  --> e2 : (R.item s (R.C.row (y, p, q).1) (y, p, q).2.1 (y, p, q).2.2).group = h s (y, p, q)
  --> e3 : ((R.mid s (R.C.col (y, p, q).1) (y, p, q).2.1 (y, p, q).2.2).pos * (R.P.group 2 (h s (y, p, q))).members.n + (R.item s (R.C.row (y, p, q).1) (y, p, q).2.1 (y, p, q).2.2).pos) * (R.B (g s (y, p, q)) (h s (y, p, q))).width + (R.slot s (y, p, q).1 (y, p, q).2.1 (y, p, q).2.2).pos = k s (y, p, q)
  exact ⟨⟨s, y, p, q⟩, mem_sigma.2 ⟨mem_range_succ_iff.2 A.present.1.1, A.tied.1⟩, n.2, by simp only [← e1, ← e2, ← e3, A.mids, A.items, A.eq]⟩

#pace
theorem Block.le (b : R.Block g h) {F G c : ℕ → ℝ} (le : ∀ {s y p q k}, R.At s y p q g h k → |F k - G k| ≤ c k) : |R.inner g h F - R.inner g h G| ≤ R.inner g h c := by
  refine abs_sum_sub_le fun k hk => ?_
  --> k : ℕ;  hk : k ∈ range (R.cells g h)
  --> ⊢ |(if (R.cell g h k).pos < (R.B g h).n then F k else 0) - if (R.cell g h k).pos < (R.B g h).n then G k else 0| ≤ if (R.cell g h k).pos < (R.B g h).n then c k else 0
  split_ifs with lt
  --> lt : (R.cell g h k).pos < (R.B g h).n  ⊢ |F k - G k| ≤ c k
  exacts [have ⟨_, _, _, _, a⟩ := b.at (mem_range.1 hk) lt; le a, by simp]

#pace
theorem Block.sum (b : R.Block g h) (F : ℕ → ℕ → ℕ → ℝ) : R.inner g h (fun k => F (R.cell g h k).mid (R.cell g h k).item (R.cell g h k).pos) =
    ∑ k ∈ range (R.B g h).n, ∑ m ∈ (R.P.group 1 g).members.set, ∑ i ∈ (R.P.group 2 h).members.set, F m i k := by
  simp only [inner, cells, rows, sum_groups, sum_comm (s := range (R.B g h).n), sum_set]
  refine sum_congr rfl fun m _ => sum_congr rfl fun i hi => (sum_subset_zero_on_sdiff (range_mono (by have := b.valid.le; arith this)) ?_ ?_).symm <;>
    simp only [mem_sdiff, mem_range] at hi ⊢ <;> intro k hk <;> have lt : k < (R.B g h).width := (by have := b.valid.le; arith this hk) <;>
    simp only [cell, view, trView, index_div lt, index_div hi, Nat.mul_add_mod_of_lt lt, Nat.mul_add_mod_of_lt hi, hk, if_true, if_false]

end Run
end
end Tr

end

section -- Trace.Word


/-! Owner: helper4. A word is the sum of its kept terms, rounded. -/
namespace Tr
open Finset Prog Helix Index
noncomputable section

#pace
theorem sevens_eq : trSevens trSum = trSum := by
  ext n f
  --> n : ℕ;  f : ℕ → ℕ  ⊢ trSevens trSum n f = trSum n f
  refine (sum_range_induction _ (fun k => trSum (min n (7 * k)) f) (by simp [trSum]) _ fun k _ => ?_).trans (by congr 1; /-> ⊢ min n (7 * ((n + 6) / 7)) = n -/ omega)
  --> k : ℕ;  x✝ : k < (n + 6) / 7
  --> ⊢ trSum (min n (7 * (k + 1))) f = trSum (min n (7 * k)) f + trSum (min 7 (n - 7 * k)) fun i => f (7 * k + i)
  rw [show min n (7 * k) = 7 * k by omega, trSum, trSum, trSum, ← sum_range_add]
  --> ⊢ ∑ k ∈ range (min n (7 * (k + 1))), f k = ∑ x ∈ range (7 * k + min 7 (n - 7 * k)), f x
  congr 2
  --> ⊢ min n (7 * (k + 1)) = 7 * k + min 7 (n - 7 * k)
  omega

#pace
theorem div_eq {r z n : ℕ} (hz : z < n) (hn : n ≤ 2 ^ 24) (h : r * n + z < 2 ^ 24) : trDiv (r * n + z) n = r := by
  rw [trDiv, TrInv]
  --> ⊢ (r * n + z) * (2 ^ 48 / n + 1) / 2 ^ 48 = r
  replace h : _ < 2 ^ 48 := (Nat.mul_lt_mul_of_lt_of_le h hn (by decide)).trans_eq (by decide)
  --> h : (r * n + z) * n < 2 ^ 48
  generalize 2 ^ 48 = N at h
  --> N : ℕ;  h : (r * n + z) * n < N  ⊢ (r * n + z) * (N / n + 1) / N = r
  have h1 := Nat.lt_mul_div_succ N hz.pos
  --> h1 : N < n * (N / n + 1)
  have h2 := N.mul_div_le n
  --> h2 : n * (N / n) ≤ N
  generalize N / n = q at h1 h2
  --> q : ℕ;  h1 : N < n * (q + 1);  h2 : n * q ≤ N  ⊢ (r * n + z) * (q + 1) / N = r
  refine Nat.div_eq_of_lt_le (by grw [h1, ← mul_assoc, ← Nat.le_add_right _ z]) (Nat.lt_of_mul_lt_mul_left (a := n) ?_)
  --> ⊢ n * ((r * n + z) * (q + 1)) < n * ((r + 1) * N)
  linarith only [h, Nat.mul_le_mul_left (r * n + z) h2, Nat.mul_le_mul_left N (Nat.add_one_le_of_lt hz)]

#pace
theorem computed {W : TrSweep} {P Y n m} (h : W.Ok P Y n m) : Computed P Y W.word (n + m) := by
  have c (s) (hs : s ≤ n) := h.causal s (Nat.lt_succ_of_le hs)
  --> c : ∀ s ≤ n, Y.off s = 0 ∧ 32 ≤ Y.start (s + 1)
  have := h.last_steps.invariant (fun k t => k = 0 → ∀ s a, W.Tape a = t.word s a) (fun _ _ _ => rfl) (by intros; /-> a✝⁴ : k✝ < m;  t✝ : TrState;  s✝¹ : TrStep;  a✝³ : k✝ = 0 → ∀ (s a : ℕ), W.Tape a = t✝.word s a;  a✝² : s✝¹.Ok P Y (n + k✝) t✝;  a✝¹ : k✝ + 1 = 0  ⊢ W.Tape a✝ = s✝¹.out.word s✝ a✝ -/ contradiction)
  --> this : m = 0 → ∀ (s a : ℕ), W.Tape a = W.last.word s a
  rw [show W.word = W.last.word from funext₂ fun s a => by simp only [h.word_eq, h.late_eq]; /-> s a : ℕ  ⊢ (if m = 0 then W.Tape a else W.last.word s a) = W.last.word s a -/ exact ite_eq_right_iff.2 (this · s a)]
  --> ⊢ Computed P Y W.last.word (n + m)
  refine (h.last_steps.invariant (fun k t => t.last = t.word (n + k) ∧ Computed P Y t.word (n + k))
    ⟨rfl, fun _ a ha => (fix_step h.Tape_eq a).trans (by rw [if_neg (by omega), if_neg ha.ne]), fun s hs a _ ha => ?_⟩ fun k _ t W ⟨e, z, ih⟩ h => ?_).2
  --> s : ℕ;  hs : s < n + 0;  a : ℕ;  x✝ : a ≥ 16;  ha : Y.start (s + 1) ≤ Y.off (s + 1) + a
  --> ⊢ ∃ w, (∀ (b : ℕ), b < 16 ∨ Y.off s + b < Y.start (s + 1) → w b = { last := W.Tape, word := fun k a => W.Tape a }.word s b) ∧ { last := W.Tape, word := fun k a => W.Tape a }.word (s + 1) a = trKernel P Y trSum w (Y.off s) (Y.off (s + 1) + a)
  · simp only [c s hs.le, c (s + 1) hs, zero_add] at ha ⊢
    --> ha : Y.start (s + 1) ≤ a
    --> ⊢ ∃ w, (∀ (b : ℕ), b < 16 ∨ b < Y.start (s + 1) → w b = W.Tape b) ∧ W.Tape a = trKernel P Y trSum w 0 a
    refine ⟨fun b => if b < a then W.Tape b else 0, fun b hb => if_pos (by omega), (fix_step h.Tape_eq a).trans ((if_pos ((c s hs.le).2.trans ha)).trans ?_)⟩
    --> ⊢ trKernel P Y (fun n f => trSerial m n f) (fun j => if j < a then W.Tape j else 0) 0 a = trKernel P Y trSum (fun b => if b < a then W.Tape b else 0) 0 a
    unfold trSerial
    --> ⊢ trKernel P Y (fun n f => if m = 0 then trSum n f else if n < 8 then trSum n f else trSevens (fun n f => trSevens trSum n f) n f) … 0 a = …
    simp only [sevens_eq, ite_self]
  --> h✝ : W✝.Ok P Y n m;  this : m = 0 → ∀ (s a : ℕ), W✝.Tape a = W✝.last.word s a;  k : ℕ;  x✝¹ : k < m
  --> t : TrState;  W : TrStep;  x✝ : t.last = t.word (n + k) ∧ Computed P Y t.word (n + k)
  --> h : W.Ok P Y (n + k) t;  e : t.last = t.word (n + k);  z : ∀ (s a : ℕ), a < 16 → t.word s a = 2 ^ 59
  --> ih : ∀ s < n + k, ∀ a ≥ 16, Y.start (s + 1) ≤ Y.off (s + 1) + a → ∃ w, (∀ (b : ℕ), b < 16 ∨ Y.off s + b < Y.start (s + 1) → w b = t.word s b) ∧ t.word (s + 1) a = trKernel P Y trSum w (Y.off s) (Y.off (s + 1) + a)
  --> ⊢ W.out.last = W.out.word (n + (k + 1)) ∧ Computed P Y W.out.word (n + (k + 1))
  simp only [h.out_eq, Computed, ← add_assoc, Nat.lt_succ_self, if_true, true_and]
  --> ⊢ (∀ (s a : ℕ), a < 16 → (if n + k < s then W.Word a else t.word s a) = 2 ^ 59) ∧ ∀ s < n + k + 1, ∀ a ≥ 16, Y.start (s + 1) ≤ Y.off (s + 1) + a → ∃ w, (∀ (b : ℕ), b < 16 ∨ Y.off s + b < Y.start (s + 1) → w b = if n + k < s then W.Word b else t.word s b) ∧ (if n + k < s + 1 then W.Word a else t.word (s + 1) a) = trKernel P Y trSum w (Y.off s) (Y.off (s + 1) + a)
  refine ⟨fun s a ha => by rw [h.Word_eq, if_pos ha, z s a ha, ite_self], fun s hs a h0 ha => ?_⟩
  --> s : ℕ;  hs : s < n + k + 1;  a : ℕ;  h0 : a ≥ 16;  ha : Y.start (s + 1) ≤ Y.off (s + 1) + a
  simp only [if_neg (Nat.le_of_lt_succ hs).not_gt]
  --> ⊢ ∃ w, (∀ (b : ℕ), … → w b = t.word s b) ∧ …
  obtain hs | rfl := Nat.lt_succ_iff_lt_or_eq.1 hs
  --> hs : s < n + k
  · rw [if_neg (by omega)]
    --> ⊢ ∃ w, … ∧ t.word (s + 1) a = …
    exact ih s hs a h0 ha
  --> hs : n + k < n + k + 1;  ha : Y.start (n + k + 1) ≤ Y.off (n + k + 1) + a
  --> ⊢ ∃ w, (∀ (b : ℕ), b < 16 ∨ Y.off (n + k) + b < Y.start (n + k + 1) → w b = t.word (n + k) b) ∧ (if n + k < n + k + 1 then W.Word a else t.word (n + k + 1) a) = trKernel P Y trSum w (Y.off (n + k)) (Y.off (n + k + 1) + a)
  · exact ⟨_, fun _ _ => rfl, by rw [if_pos hs, h.Word_eq, if_neg h0.not_gt, e, h.old_eq, h.new_eq]⟩

namespace Run
variable (R : Run) (s y p q g h e i k : ℕ)

variable {R s y p q g h e i k} {x : ℕ}

#pace
theorem thr_le (hs : s ≤ R.S) : R.unit + 21 ≤ R.P.thr s ∧ R.P.thr s ≤ 256 ∧ R.Y.off s + 16 ≤ R.Y.start s := R.audit.steps.2 s (Nat.lt_succ_of_le hs)

#pace
theorem word_spec {c room} (C : R.Cell (s + 1) p q x g h c) (w : R.Present (s + 1) p q x)
    (hr : room = R.P.thr (s + 1) - ((R.P.group 1 (R.mid (s + 1) (R.C.col p) q x).group).level + (R.P.group 2 (R.item (s + 1) (R.C.row p) q x).group).level + (R.slot (s + 1) p q x).depth)) :
    ∃ t, (∀ r, room ≤ r → r ≤ 256 → letI L := R.P.list (R.P.member 2 c.item).link r
      Near (((R.tol + 1) * L.bias + 57344 * L.n : ℕ) * 2 ^ 78) (L.bias * 2 ^ 47 : ℕ) (R.kept s (p, q, x) * 2 ^ 149) t) ∧
    ∀ v : ℕ → ℕ, (∀ b, b < 16 ∨ R.Y.off s + b < R.Y.start (s + 1) → v b = R.word s b) → ∀ n z,
      trWord R.P R.Y trSum v (R.Y.off s) n room (R.P.member 0 c.slot) (R.P.member 1 c.mid) (R.P.member 2 c.item).link = z → 0 < z → z - 2 ^ 59 = t n := by
  obtain ⟨hJ, hM, hI, -⟩ := C
  --> hJ : R.Is 0 (s + 1) p (R.C.col x) (R.C.row q) (R.P.family g h).n (R.P.member 0 c.slot)
  --> hM : R.Is 1 (s + 1) q (R.C.col p) (R.C.row x) (R.P.group 1 g).members.n (R.P.member 1 c.mid)
  --> hI : R.Is 2 (s + 1) x (R.C.col q) (R.C.row p) (R.P.group 2 h).members.n (R.P.member 2 c.item)
  generalize R.P.member 0 _ = J, R.P.member 1 _ = M, R.P.member 2 _ = I at hJ hM hI
  --> J M I : TrMember;  hJ : R.Is 0 (s + 1) p (R.C.col x) (R.C.row q) (R.P.family g h).n J
  --> hM : R.Is 1 (s + 1) q (R.C.col p) (R.C.row x) (R.P.group 1 g).members.n M
  --> hI : R.Is 2 (s + 1) x (R.C.col q) (R.C.row p) (R.P.group 2 h).members.n I
  --> ⊢ ∃ t, (∀ (r : ℕ), room ≤ r → r ≤ 256 → Near (↑((R.tol + 1) * (R.P.list I.link r).bias + 57344 * (R.P.list I.link r).n) * 2 ^ 78) (↑((R.P.list I.link r).bias * 2 ^ 47)) (R.kept s (p, q, x) * 2 ^ 149) t) ∧ ∀ (v : ℕ → ℕ), … → ∀ (n z : ℕ), trWord R.P R.Y trSum v (R.Y.off s) n room J M I.link = z → 0 < z → ↑z - 2 ^ 59 = t n
  obtain ⟨lo, n, a, L⟩ := hI.list rfl s.succ_ne_zero
  --> lo n : ℕ;  a : ℕ → ℕ → ℝ;  L : R.Listed (s + 1 - 1) x (R.C.col q) (R.C.row p) (R.P.list I.link) lo n a
  have r0 : room ≤ 256 := hr ▸ (Nat.sub_le ..).trans (thr_le w.1.1).2.1
  let Pass (d t c) := d + ((R.mid s c p q).depth + (R.item s t p q).depth) < room + M.depth
  have pass (d) {t c} (ht : t < R.D) (hc : c < R.D) : (d + ((R.P.left J.link c).depth + (R.P.right M.link t).depth) < room + M.depth ↔ Pass d t c) ∧
      (Pass d t c → R.Line s t c p q ∧ d < room ∧ R.P.left J.link c = R.mid s c p q ∧ R.P.right M.link t = R.item s t p q) := by
    have h1 : Same _ (R.mid s c p q) := hJ.left rfl s.succ_ne_zero c hc
    --> h1 : Same (R.P.left J.link c) (R.mid s c p q)
    have h2 : Same _ (R.item s t p q) ∧ _ ≤ (R.item s t p q).depth := hM.right rfl s.succ_ne_zero t ht
    --> h2 : Same (R.P.right M.link t) (R.item s t p q) ∧ M.depth ≤ (R.item s t p q).depth
    have h3 := hM.capped one_ne_zero
    --> h3 : M.depth ≤ 14
    have h4 (a b) : R.Line s t c p q := ⟨⟨Nat.le_of_succ_le w.1.1, w.1.2.1, hc, w.1.2.2.2.1, a⟩, Nat.le_of_succ_le w.1.1, w.2.1.2.1, w.2.1.2.2.1, ht, b⟩
    dsimp only [Pass, Same] at h1 h2 ⊢
    --> h1 : R.P.left J.link c = R.mid s c p q ∨ 511 ≤ (R.P.left J.link c).depth ∧ 511 ≤ (R.mid s c p q).depth
    --> h2 : (R.P.right M.link t = R.item s t p q ∨ 511 ≤ (R.P.right M.link t).depth ∧ 511 ≤ (R.item s t p q).depth) ∧ M.depth ≤ (R.item s t p q).depth
    --> ⊢ (… ↔ d + ((R.mid s c p q).depth + (R.item s t p q).depth) < room + M.depth) ∧ (d + ((R.mid s c p q).depth + (R.item s t p q).depth) < room + M.depth → …)
    generalize R.Line s t c p q = P at h4
    --> P : Prop;  h4 : (R.ref 1 s p c (R.C.row q)).depth < 511 → (R.ref 2 s q (R.C.col p) t).depth < 511 → P
    --> ⊢ (d + ((R.P.left J.link c).depth + (R.P.right M.link t).depth) < room + M.depth ↔ d + ((R.mid s c p q).depth + (R.item s t p q).depth) < room + M.depth) ∧ (d + ((R.mid s c p q).depth + (R.item s t p q).depth) < room + M.depth → P ∧ d < room ∧ R.P.left J.link c = R.mid s c p q ∧ R.P.right M.link t = R.item s t p q)
    clear * - h1 h2 h3 h4 r0
    grind
  let v (t c) := R.reads s (R.word s) (R.mid s c p q) (R.item s t p q)
  let f (d t c i) := if Pass d t c then Tr.planes (v t c i) else 0
  let t (c : TrChunk) (z : TrPlaces) (n) := if Pass c.depth c.row c.col then ∑ u ∈ range 6, (-1) ^ u * term (z.coef u) (v c.row c.col (z.pos u)) n else 0
  have near {c z a} (ok : R.ChunkOk c z a) : Near (((R.tol + 1) * c.bias + 57344 : ℕ) * 2 ^ 78) (c.bias * 2 ^ 47 : ℕ) (∑ u ∈ range 6, a u * f c.depth c.row c.col (z.pos u)) (t c z) := by
    by_cases h : Pass c.depth c.row c.col <;> simp only [t, f, h, if_true, if_false]
    swap; /-> hJ : R.Is 0 (s + 1) p (R.C.col x) (R.C.row q) (R.P.family g h✝).n J;  hI : R.Is 2 (s + 1) x (R.C.col q) (R.C.row p) (R.P.group 2 h✝).members.n I;  h : ¬Pass c.depth c.row c.col  ⊢ Near (↑((R.tol + 1) * c.bias + 57344) * 2 ^ 78) (↑(c.bias * 2 ^ 47)) (∑ x ∈ range 6, a x * 0) fun n => 0 -/ exact .mono (a := 0) (b := 0) (by constructor <;> simp) (by positivity) (by positivity)
    --> hJ : R.Is 0 (s + 1) p (R.C.col x) (R.C.row q) (R.P.family g h✝).n J
    --> hI : R.Is 2 (s + 1) x (R.C.col q) (R.C.row p) (R.P.group 2 h✝).members.n I
    --> h : Pass c.depth c.row c.col
    --> ⊢ Near … (↑(c.bias * 2 ^ 47)) (∑ x ∈ range 6, a x * planes (v c.row c.col (z.pos x))) fun n => ∑ u ∈ range 6, (-1) ^ u * term (z.coef u) (v c.row c.col (z.pos u)) n
    have := (Nat.cast_le (α := ℝ)).2 ok.bias
    --> this : ↑(∑ u ∈ range 6, (absDiff (z.coef u 0) (2 ^ 60) + 3 * 2 ^ 46)) ≤ ↑(c.bias * 2 ^ 47)
    simp only [Nat.cast_sum, Nat.cast_add, Nat.cast_mul, absDiff_eq, Nat.cast_pow, Nat.cast_ofNat, Nat.cast_one] at this ⊢
    --> this : ∑ x ∈ range 6, (|↑(z.coef x 0) - 2 ^ 60| + 3 * 2 ^ 46) ≤ ↑c.bias * 2 ^ 47
    --> ⊢ Near (((↑R.tol + 1) * ↑c.bias + 57344) * 2 ^ 78) (↑c.bias * 2 ^ 47) … …
    refine (Near.sum fun u hu => ((ok.coef u (mem_range.1 hu)).near (inRange ((pass _ ok.row ok.col).2 h).1 _)).signed).mono ?_ this
    --> ⊢ ∑ i ∈ range 6, ((↑R.tol + 1) * (|↑(z.coef i 0) - 2 ^ 60| + 3 * 2 ^ 46) * 2 ^ 31 + 7 / 3 * 2 ^ 90) ≤ ((↑R.tol + 1) * ↑c.bias + 57344) * 2 ^ 78
    grw [sum_add_distrib, ← sum_mul, ← mul_sum, this, sum_const, card_range]
    --> ⊢ (↑R.tol + 1) * (↑c.bias * 2 ^ 47) * 2 ^ 31 + 6 • (7 / 3 * 2 ^ 90) ≤ ((↑R.tol + 1) * ↑c.bias + 57344) * 2 ^ 78
    exact le_of_eq (by ring)
  have cut {r} (h1 : room ≤ r) (h2 : r ≤ 256) {F : ℕ → ℝ} (h : ∀ i, letI c := R.P.chunk (lo + i); ¬Pass c.depth c.row c.col → F i = 0) :
      ∑ i ∈ range (R.P.list I.link r).n, F i = ∑ i ∈ range n, F i := sum_subset (range_mono (L.cut r h2).2.1) fun i hi n => h i fun p =>
    have ok := L.chunk i (mem_range.1 hi)
    n (mem_range.2 ((L.cut r h2).2.2.2 i (mem_range.1 hi) (((pass _ ok.row ok.col).2 p).2.1.trans_le h1)))
  have ok {r i} (h : r ≤ 256) (hi : i ∈ range (R.P.list I.link r).n) := L.chunk i ((mem_range.1 hi).trans_le (L.cut r h).2.1)
  --> ok : ∀ {r i : ℕ}, r ≤ 256 → i ∈ range (R.P.list I.link r).n → R.ChunkOk (R.P.chunk (lo + i)) (R.P.at (lo + i)) (a i)
  refine ⟨fun k => ∑ i ∈ range n, t (R.P.chunk (lo + i)) (R.P.at (lo + i)) k, fun r h1 h2 => ?_, fun V hV k z hz pos => ?_⟩
  --> r : ℕ;  h1 : room ≤ r;  h2 : r ≤ 256
  --> ⊢ Near … … (R.kept s (p, q, x) * 2 ^ 149) fun k => ∑ i ∈ range n, t (R.P.chunk (lo + i)) (R.P.at (lo + i)) k
  · convert Near.sum fun i hi => near (ok h2 hi) using 1
    --> ⊢ … * 2 ^ 78 = ∑ i ∈ range (R.P.list I.link r).n, ↑((R.tol + 1) * (R.P.chunk (lo + i)).bias + 57344) * 2 ^ 78
    iterate 2 simp [(L.cut r h2).2.2.1, ← sum_mul, ← mul_sum, sum_add_distrib, mul_comm (57344 : ℝ)]
    swap; /-> ⊢ (fun k => …) = fun k => ∑ i ∈ range (R.P.list I.link r).n, t (R.P.chunk (lo + i)) (R.P.at (lo + i)) k -/ exact funext fun _ => (cut h1 h2 fun _ h => if_neg h).symm
    --> ⊢ R.kept s (p, q, x) * 2 ^ 149 = ∑ i ∈ range (R.P.list I.link r).n, ∑ u ∈ range 6, a i u * f (R.P.chunk (lo + i)).depth (R.P.chunk (lo + i)).row (R.P.chunk (lo + i)).col ((R.P.at (lo + i)).pos u)
    rw [cut h1 h2 fun _ h => by simp [f, h], L.sum, kept, sum_mul]
    refine sum_congr rfl fun y hy => ?_
    --> y : ℕ;  hy : y ∈ R.layer (s + 1 - 1)  ⊢ (long)
    rw [sum_mul, ← filter_filter, sum_filter (p := fun _ => _ < 256)]
    refine sum_congr rfl fun e he => ?_
    --> e : ℕ;  he : e ∈ {e ∈ R.port (s + 1 - 1) (R.C.col q) (R.C.row p) y | R.dst e = x}
    --> ⊢ (if R.Lost s y (p, q, x).1 (p, q, x).2.1 e then 0 else R.coef s y e * R.tensor s (y, (p, q, x).1, (p, q, x).2.1)) * 2 ^ 149 = if (R.P.edge e).depth < 256 then R.coef (s + 1 - 1) y e * f (R.P.edge e).depth (R.C.row y) (R.C.col y) (R.ref 0 (s + 1 - 1) y (R.C.col q) (R.C.row p)).pos else 0
    obtain ⟨he', rfl⟩ := mem_filter.1 he
    --> he' : e ∈ R.port (s + 1 - 1) (R.C.col q) (R.C.row p) y;  w : R.Present (s + 1) p q (R.dst e)
    --> hr : room = R.P.thr (s + 1) - ((R.P.group 1 (R.mid (s + 1) (R.C.col p) q (R.dst e)).group).level + (R.P.group 2 (R.item (s + 1) (R.C.row p) q (R.dst e)).group).level + (R.slot (s + 1) p q (R.dst e)).depth)
    --> hJ : R.Is 0 (s + 1) p (R.C.col (R.dst e)) (R.C.row q) (R.P.family g h).n J
    --> hM : R.Is 1 (s + 1) q (R.C.col p) (R.C.row (R.dst e)) (R.P.group 1 g).members.n M
    --> hI : R.Is 2 (s + 1) (R.dst e) (R.C.col q) (R.C.row p) (R.P.group 2 h).members.n I
    --> L : R.Listed (s + 1 - 1) (R.dst e) (R.C.col q) (R.C.row p) (R.P.list I.link) lo n a
    --> he : e ∈ {e_1 ∈ R.port (s + 1 - 1) (R.C.col q) (R.C.row p) y | R.dst e_1 = R.dst e}
    --> ⊢ (if R.Lost s y (p, q, R.dst e).1 (p, q, R.dst e).2.1 e then 0 else R.coef s y e * R.tensor s (y, (p, q, R.dst e).1, (p, q, R.dst e).2.1)) * 2 ^ 149 = …
    have lost : R.Lost s y p q e ↔ ¬((R.P.edge e).depth < 256 ∧ Pass (R.P.edge e).depth (R.C.row y) (R.C.col y)) := by
      have ty := tag_lt (by have := R.sizes; have h := w.1.1; arith this h) hy
      --> ty : R.C.row y < R.D ∧ R.C.col y < R.D
      have := And.intro (hM.right rfl s.succ_ne_zero _ ty.1).2 (And.intro hM.depth w.2.1.2.2.2.2)
      --> this : M.depth ≤ (R.P.ref 2 (s + 1 + 1) q (R.C.col p) (R.C.row y)).depth ∧ M.depth = (R.ref 1 (s + 1) q (R.C.col p) (R.C.row (R.dst e))).depth ∧ (R.ref 1 (s + 1) q (R.C.col p) (R.C.row (R.dst e))).depth < 511
      simp only [Lost, trKept, Pass, old, mid, item, slot, Index.ref, add_assoc, Nat.reduceAdd, ite_eq_right_iff] at this hr ⊢
      --> this : M.depth ≤ (R.P.ref 2 (s + 2) q (R.C.col p) (R.C.row y)).depth ∧ M.depth = (R.P.ref 1 (s + 2) q (R.C.col p) (R.C.row (R.dst e))).depth ∧ (R.P.ref 1 (s + 2) q (R.C.col p) (R.C.row (R.dst e))).depth < 511
      --> hr : room = R.P.thr (s + 1) - ((R.P.group 1 (R.P.ref 1 (s + 2) q (R.C.col p) (R.C.row (R.dst e))).group).level + ((R.P.group 2 (R.P.ref 2 (s + 3) (R.dst e) (R.C.col q) (R.C.row p)).group).level + (R.P.ref 0 (s + 1) p (R.C.col (R.dst e)) (R.C.row q)).depth))
      --> ⊢ (long)
      arith this hr
    simp only [lost, f, ite_not, mul_ite_zero, ite_zero_mul, ← ite_and]
    --> ⊢ (if (R.P.edge e).depth < 256 ∧ Pass (R.P.edge e).depth (R.C.row y) (R.C.col y) then R.coef s y e * R.tensor s (y, p, q) * 2 ^ 149 else 0) = if (R.P.edge e).depth < 256 ∧ Pass (R.P.edge e).depth (R.C.row y) (R.C.col y) then R.coef (s + 1 - 1) y e * planes (v (R.C.row y) (R.C.col y) …) else 0
    refine ite_congr rfl (fun h => ?_) fun _ => rfl
    --> hJ : R.Is 0 (s + 1) p (R.C.col (R.dst e)) (R.C.row q) (R.P.family g h✝).n J
    --> hI : R.Is 2 (s + 1) (R.dst e) (R.C.col q) (R.C.row p) (R.P.group 2 h✝).members.n I
    --> h : (R.P.edge e).depth < 256 ∧ Pass (R.P.edge e).depth (R.C.row y) (R.C.col y)
    --> ⊢ R.coef s y e * R.tensor s (y, p, q) * 2 ^ 149 = R.coef (s + 1 - 1) y e * planes (v (R.C.row y) (R.C.col y) (R.ref 0 (s + 1 - 1) y (R.C.col q) (R.C.row p)).pos)
    have ty := tag_lt (by have := R.sizes; have h := w.1.1; arith this h) hy
    --> ty : R.C.row y < R.D ∧ R.C.col y < R.D
    have l := ((pass _ ty.1 ty.2).2 h.2).1
    --> l : R.Line s (R.C.row y) (R.C.col y) p q
    have P : R.Present s y p q := ⟨⟨l.1.1, hy, w.2.2.2.2.1, w.2.2.2.2.2.1, (R.ok.ends w.1.1 hy e he' h.1).1⟩, l⟩
    rw [tensor, stored_eq l.1.1 (cube_of P), if_pos P, mul_assoc, div_mul_cancel₀ _ (by simp)]
    --> ⊢ R.coef s y e * planes (R.reads s (R.word s) (R.mid s (R.C.col y) p q) (R.item s (R.C.row y) p q) (R.slot s y p q).pos) = …
    rfl
  --> V : ℕ → ℕ;  hV : ∀ (b : ℕ), b < 16 ∨ R.Y.off s + b < R.Y.start (s + 1) → V b = R.word s b;  k z : ℕ
  --> hz : trWord R.P R.Y trSum V (R.Y.off s) k room J M I.link = z;  pos : 0 < z
  --> ⊢ ↑z - 2 ^ 59 = (fun k => ∑ i ∈ range n, t (R.P.chunk (lo + i)) (R.P.at (lo + i)) k) k
  subst hz
  --> pos : 0 < trWord R.P R.Y trSum V (R.Y.off s) k room J M I.link
  --> ⊢ ↑(trWord R.P R.Y trSum V (R.Y.off s) k room J M I.link) - 2 ^ 59 = …
  simp only [trWord, trSum, L.cut _ r0] at pos ⊢
  rw [Nat.cast_sub (Nat.lt_of_sub_pos pos).le, sum_mul, Nat.cast_add, Nat.cast_sum, Nat.cast_sum, add_sub_assoc, ← sum_sub_distrib,
    Nat.cast_pow, Nat.cast_two, add_sub_cancel_left, ← cut le_rfl r0 fun _ h => if_neg h]
  clear pos
  refine sum_congr rfl fun i hi => ?_
  --> i : ℕ;  hi : i ∈ range (R.P.list I.link room).n  ⊢ (long)
  replace ok := ok r0 hi
  --> ok : R.ChunkOk (R.P.chunk (lo + i)) (R.P.at (lo + i)) (a i)  ⊢ (long)
  generalize hz : R.P.at _ = z at ok
  --> z : TrPlaces;  hz : R.P.at (lo + i) = z;  ok : R.ChunkOk (R.P.chunk (lo + i)) z (a i)  ⊢ (long)
  rw [← TrPlan.at, hz]
  generalize R.P.chunk _ = c at ok
  --> c : TrChunk;  ok : R.ChunkOk c z (a i)  ⊢ (long)
  replace pass := pass c.depth ok.row ok.col
  --> pass : (c.depth + ((R.P.left J.link c.col).depth + (R.P.right M.link c.row).depth) < room + M.depth ↔ Pass c.depth c.row c.col) ∧ (Pass c.depth c.row c.col → R.Line s c.row c.col p q ∧ c.depth < room ∧ R.P.left J.link c.col = R.mid s c.col p q ∧ R.P.right M.link c.row = R.item s c.row p q)
  --> ⊢ (long)
  replace near := (near ok).le k
  --> near : |t c z k| ≤ ↑(c.bias * 2 ^ 47)  ⊢ (long)
  by_cases h : Pass c.depth c.row c.col <;> simp only [t, pass.1, h, if_true, if_false, sub_self] at near ⊢
  --> hJ : R.Is 0 (s + 1) p (R.C.col x) (R.C.row q) (R.P.family g h✝).n J
  --> hI : R.Is 2 (s + 1) x (R.C.col q) (R.C.row p) (R.P.group 2 h✝).members.n I
  --> h : Pass c.depth c.row c.col
  --> near : |∑ u ∈ range 6, (-1) ^ u * term (z.coef u) (v c.row c.col (z.pos u)) k| ≤ ↑(c.bias * 2 ^ 47)
  --> ⊢ (long)
  simp only [pass.2 h]
  exact run_eq (funext₂ fun i k => (reads_lt (pass.2 h).1 i k).2 V hV) ok.coef (inRange (pass.2 h).1) rfl near

#pace
theorem At.round (a : R.At (s + 1) p q x g h k) : |R.kept s (p, q, x) - R.tensor (s + 1) (p, q, x)| ≤ R.slack g h (R.cell g h k).item (R.cell g h k).pos := by
  have C := a.cell
  --> C : R.Cell (s + 1) p q x g h (R.cell g h k)
  rw [a.cell_eq] at C ⊢
  --> C : R.Cell (s + 1) p q x g h { slot := (R.P.family g h).lo + (R.slot (s + 1) p q x).pos, mid := (R.P.group 1 g).members.lo + (R.mid (s + 1) (R.C.col p) q x).pos, item := (R.P.group 2 h).members.lo + (R.item (s + 1) (R.C.row p) q x).pos, pos := (R.slot (s + 1) p q x).pos, planes := R.stored (s + 1) p q x }
  --> ⊢ (long)
  obtain ⟨w, rfl, rfl, lt, -⟩ := a
  --> w : R.Present (s + 1) p q x
  --> lt : (R.slot (s + 1) p q x).pos < (R.B (R.mid (s + 1) (R.C.col p) q x).group (R.item (s + 1) (R.C.row p) q x).group).n
  --> ⊢ (long)
  obtain ⟨t, near, eq⟩ := word_spec C w (congrArg _ (congrArg _ C.slot.depth))
  --> t : ℕ → ℝ  ⊢ (long)
  obtain ⟨-, v, hr, e⟩ := line w.2 rfl rfl
  --> v : R.Valid (s + 1) (R.mid (s + 1) (R.C.col p) q x).group (R.item (s + 1) (R.C.row p) q x).group (R.B (R.mid (s + 1) (R.C.col p) q x).group (R.item (s + 1) (R.C.row p) q x).group)
  --> hr : (R.mid (s + 1) (R.C.col p) q x).pos * (R.P.group 2 (R.item (s + 1) (R.C.row p) q x).group).members.n + (R.item (s + 1) (R.C.row p) q x).pos < R.rows (R.mid (s + 1) (R.C.col p) q x).group (R.item (s + 1) (R.C.row p) q x).group
  --> e : R.P.step (R.mid (s + 1) (R.C.col p) q x).group = s + 1 ∧ (R.mid (s + 1) (R.C.col p) q x).base = R.P.base (R.mid (s + 1) (R.C.col p) q x).group ∧ (R.item (s + 1) (R.C.row p) q x).base = (R.P.group 2 (R.item (s + 1) (R.C.row p) q x).group).members.n
  --> ⊢ (long)
  obtain ⟨⟨-, r0, off⟩, hm, hi⟩ := And.intro (thr_le w.1.1) (And.intro C.mid.pos C.item.pos)
  --> r0 : R.P.thr (s + 1) ≤ 256;  off : R.Y.off (s + 1) + 16 ≤ R.Y.start (s + 1)
  --> hm : (R.ref 1 (s + 1) q (R.C.col p) (R.C.row x)).pos < (R.P.group 1 (R.mid (s + 1) (R.C.col p) q x).group).members.n
  --> hi : (R.ref 2 (s + 1) x (R.C.col q) (R.C.row p)).pos < (R.P.group 2 (R.item (s + 1) (R.C.row p) q x).group).members.n
  --> ⊢ (long)
  have pos (k) := (reads_lt w.2 (R.slot (s + 1) p q x).pos k).1.1
  --> pos : ∀ (k : ℕ), absDiff (R.reads (s + 1) (R.word (s + 1)) (R.mid (s + 1) (R.C.col p) q x) (R.item (s + 1) (R.C.row p) q x) (R.slot (s + 1) p q x).pos k) (2 ^ 59) < 2 ^ 59
  --> ⊢ (long)
  rw [tensor, stored_eq w.1.1 (cube_of w), if_pos w]
  clear C
  dsimp only [mid, item] at *
  --> lt : (R.slot (s + 1) p q x).pos < (R.B (R.ref 1 (s + 1) q (R.C.col p) (R.C.row x)).group (R.ref 2 (s + 1) x (R.C.col q) (R.C.row p)).group).n
  --> v : R.Valid (s + 1) (R.ref 1 (s + 1) q (R.C.col p) (R.C.row x)).group (R.ref 2 (s + 1) x (R.C.col q) (R.C.row p)).group (R.B (R.ref 1 (s + 1) q (R.C.col p) (R.C.row x)).group (R.ref 2 (s + 1) x (R.C.col q) (R.C.row p)).group)
  --> hr : (R.ref 1 (s + 1) q (R.C.col p) (R.C.row x)).pos * (R.P.group 2 (R.ref 2 (s + 1) x (R.C.col q) (R.C.row p)).group).members.n + (R.ref 2 (s + 1) x (R.C.col q) (R.C.row p)).pos < R.rows (R.ref 1 (s + 1) q (R.C.col p) (R.C.row x)).group (R.ref 2 (s + 1) x (R.C.col q) (R.C.row p)).group
  --> e : R.P.step (R.ref 1 (s + 1) q (R.C.col p) (R.C.row x)).group = s + 1 ∧ (R.ref 1 (s + 1) q (R.C.col p) (R.C.row x)).base = R.P.base (R.ref 1 (s + 1) q (R.C.col p) (R.C.row x)).group ∧ (R.ref 2 (s + 1) x (R.C.col q) (R.C.row p)).base = (R.P.group 2 (R.ref 2 (s + 1) x (R.C.col q) (R.C.row p)).group).members.n
  --> hm : … < (R.P.group 1 (R.ref 1 (s + 1) q (R.C.col p) (R.C.row x)).group).members.n
  --> hi : … < (R.P.group 2 (R.ref 2 (s + 1) x (R.C.col q) (R.C.row p)).group).members.n
  --> pos : ∀ (k : ℕ), absDiff (R.reads (s + 1) (R.word (s + 1)) (R.ref 1 (s + 1) q (R.C.col p) (R.C.row x)) (R.ref 2 (s + 1) x (R.C.col q) (R.C.row p)) (R.slot (s + 1) p q x).pos k) (2 ^ 59) < 2 ^ 59
  --> ⊢ (long)
  generalize R.ref 1 _ _ _ _ = m, R.ref 2 _ _ _ _ = i, (R.slot ..).pos = j at *
  --> m i : TrRef;  j : ℕ;  lt : j < (R.B m.group i.group).n
  --> v : R.Valid (s + 1) m.group i.group (R.B m.group i.group)
  --> hr : m.pos * (R.P.group 2 i.group).members.n + i.pos < R.rows m.group i.group
  --> e : R.P.step m.group = s + 1 ∧ m.base = R.P.base m.group ∧ i.base = (R.P.group 2 i.group).members.n
  --> hm : m.pos < (R.P.group 1 m.group).members.n;  hi : i.pos < (R.P.group 2 i.group).members.n
  --> pos : ∀ (k : ℕ), absDiff (R.reads (s + 1) (R.word (s + 1)) m i j k) (2 ^ 59) < 2 ^ 59
  --> ⊢ |R.kept s (p, q, x) - planes (R.reads (s + 1) (R.word (s + 1)) m i j) / 2 ^ 149| ≤ R.slack m.group i.group ((R.P.group 2 i.group).members.lo + i.pos) j
  obtain ⟨B, hB⟩ : ∃ B, R.B m.group i.group = B := ⟨_, rfl⟩
  have key (k) (hk : k < 3) : R.reads (s + 1) (R.word (s + 1)) m i j k - 2 ^ 59 = if planeAt B k + j < planeEnd B k then t k else 0 := by
    replace pos := pos k
    --> pos : absDiff (R.reads (s + 1) (R.word (s + 1)) m i j k) (2 ^ 59) < 2 ^ 59
    obtain ⟨h1, small, -, -, ⟨h2, -⟩, job, -⟩ := v
    --> h1 : (R.B m.group i.group).n ≤ (R.P.family m.group i.group).n ∧ (R.B m.group i.group).second ≤ (R.B m.group i.group).width ∧ (R.B m.group i.group).width + (R.B m.group i.group).n ≤ 2 * (R.B m.group i.group).second ∧ (R.B m.group i.group).second ≤ 2 * (R.B m.group i.group).n
    --> small : R.cells m.group i.group < 2 ^ 24
    --> job : ∀ k < R.cells m.group i.group, R.Y.job (R.Y.key ((R.B m.group i.group).lo + k / 16)) = { B := R.B m.group i.group, mids := (R.P.group 1 m.group).members, items := (R.P.group 2 i.group).members, slot := (R.P.family m.group i.group).lo, room := R.P.thr (s + 1) - ((R.P.group 1 m.group).level + (R.P.group 2 i.group).level) }
    --> h2 : R.Y.start (s + 1) ≤ 16 * (R.B m.group i.group).lo
    simp only [reads, reads_eq, trRow, e, add_assoc _ (_ * _), hB, cells, R.zero] at pos h1 h2 job small ⊢
    --> pos : absDiff (if planeAt B k + j < planeEnd B k then R.word (s + 1) (16 * B.lo - R.Y.off (s + 1) + ((m.pos * (R.P.group 2 i.group).members.n + i.pos) * B.width + (planeAt B k + j))) else 2 ^ 59) (2 ^ 59) < 2 ^ 59
    --> h1 : B.n ≤ (R.P.family m.group i.group).n ∧ B.second ≤ B.width ∧ B.width + B.n ≤ 2 * B.second ∧ B.second ≤ 2 * B.n
    --> h2 : R.Y.start (s + 1) ≤ 16 * B.lo
    --> job : ∀ k < R.rows m.group i.group * B.width, R.Y.job (R.Y.key (B.lo + k / 16)) = { B := B, mids := (R.P.group 1 m.group).members, items := (R.P.group 2 i.group).members, slot := (R.P.family m.group i.group).lo, room := … }
    --> small : R.rows m.group i.group * B.width < 2 ^ 24
    --> ⊢ ↑(if planeAt B k + j < planeEnd B k then R.word (s + 1) (16 * B.lo - R.Y.off (s + 1) + ((m.pos * (R.P.group 2 i.group).members.n + i.pos) * B.width + (planeAt B k + j))) else 2 ^ 59) - 2 ^ 59 = …
    split_ifs at pos ⊢ with h
    swap; /-> h : ¬planeAt B k + j < planeEnd B k;  pos : absDiff (2 ^ 59) (2 ^ 59) < 2 ^ 59  ⊢ ↑(2 ^ 59) - 2 ^ 59 = 0 -/ norm_num
    --> h : planeAt B k + j < planeEnd B k;  pos : absDiff (R.word (s + 1) …) (2 ^ 59) < 2 ^ 59
    --> ⊢ ↑(R.word (s + 1) …) - 2 ^ 59 = t k
    generalize hz : planeAt B k + j = z at *
    --> z : ℕ;  hz : planeAt B k + j = z;  h : z < planeEnd B k
    --> pos : absDiff (R.word (s + 1) (16 * B.lo - R.Y.off (s + 1) + (… + z))) (2 ^ 59) < 2 ^ 59
    --> ⊢ ↑(R.word (s + 1) (16 * B.lo - R.Y.off (s + 1) + (… + z))) - 2 ^ 59 = t k
    have h3 : z < B.width ∧ (if z < B.n then 0 else if z < B.second then 1 else 2) = k ∧ (if z < B.n then z else if z < B.second then z - B.n else z - B.second) = j := by
      clear * - h hz h1 hk; grind [planeAt, planeEnd]
    replace job := job _ (index_lt hr h3.1)
    --> job : R.Y.job (R.Y.key (B.lo + ((m.pos * (R.P.group 2 i.group).members.n + i.pos) * B.width + z) / 16)) = …
    generalize hn : _ * B.width + z = n at *
    --> n : ℕ;  hn : (m.pos * (R.P.group 2 i.group).members.n + i.pos) * B.width + z = n
    --> pos : absDiff (R.word (s + 1) (16 * B.lo - R.Y.off (s + 1) + n)) (2 ^ 59) < 2 ^ 59
    --> job : R.Y.job (R.Y.key (B.lo + n / 16)) = …
    --> ⊢ ↑(R.word (s + 1) (16 * B.lo - R.Y.off (s + 1) + n)) - 2 ^ 59 = t k
    obtain ⟨V, hV, h4⟩ := R.computed.2 s w.1.1 (16 * B.lo - R.Y.off (s + 1) + n) (by arith off h2) (by arith off h2)
    --> V : ℕ → ℕ;  hV : ∀ (b : ℕ), b < 16 ∨ R.Y.off s + b < R.Y.start (s + 1) → V b = R.word s b
    --> h4 : R.word (s + 1) (16 * B.lo - R.Y.off (s + 1) + n) = trKernel R.P R.Y trSum V (R.Y.off s) (R.Y.off (s + 1) + (16 * B.lo - R.Y.off (s + 1) + n))
    refine eq V hV k _ ?_ (by rw [absDiff] at pos; /-> pos : 2 ^ 59 + 2 * (R.word (s + 1) (16 * B.lo - R.Y.off (s + 1) + n) - 2 ^ 59) - R.word (s + 1) (16 * B.lo - R.Y.off (s + 1) + n) < 2 ^ 59  ⊢ 0 < R.word (s + 1) (16 * B.lo - R.Y.off (s + 1) + n) -/ arith pos)
    --> ⊢ trWord R.P R.Y trSum V (R.Y.off s) k (R.P.thr (s + 1) - ((R.P.group 1 m.group).level + (R.P.group 2 i.group).level + (R.P.member 0 ((R.P.family m.group i.group).lo + j)).depth)) (R.P.member 0 ((R.P.family m.group i.group).lo + j)) (R.P.member 1 ((R.P.group 1 m.group).members.lo + m.pos)) (R.P.member 2 ((R.P.group 2 i.group).members.lo + i.pos)).link = R.word (s + 1) (16 * B.lo - R.Y.off (s + 1) + n)
    rw [h4, ← add_assoc, Nat.add_sub_cancel' (le_of_add_le_left (off.trans h2))]
    --> ⊢ … = trKernel R.P R.Y trSum V (R.Y.off s) (16 * B.lo + n)
    simp only [trKernel, Nat.mul_add_div (Nat.succ_pos 15), job, Nat.add_sub_cancel_left]
    have few := (Nat.le_mul_of_pos_right _ h3.1.pos).trans small.le
    --> few : R.rows m.group i.group ≤ 2 ^ 24  ⊢ (long)
    simp only [← hn, div_eq h3.1 ((Nat.le_mul_of_pos_left _ hr.pos).trans small.le) ((index_lt hr h3.1).trans small),
      div_eq hi ((Nat.le_mul_of_pos_left _ hm.pos).trans few) (hr.trans_le few), Nat.add_sub_cancel_left, h3, hm, if_true, Nat.sub_sub]
  have light := v.light j lt
  --> light : (R.B m.group i.group).n + j < (R.B m.group i.group).second ∨ R.room (s + 1) m.group i.group j ≤ 64
  have le := v.le
  --> le : (R.B m.group i.group).n ≤ (R.P.family m.group i.group).n ∧ (R.B m.group i.group).second ≤ (R.B m.group i.group).width ∧ (R.B m.group i.group).width + (R.B m.group i.group).n ≤ 2 * (R.B m.group i.group).second ∧ (R.B m.group i.group).second ≤ 2 * (R.B m.group i.group).n
  simp only [planes, key, Nat.reduceLT, planeAt, planeEnd, Nat.reduceEqDiff, ↓reduceIte, zero_add, hB ▸ lt, slack, shift, fine, trSlack]
  rw [sub_div' (by simp), ← sub_sub, ← sub_sub]
  have full := near 256 ((Nat.sub_le ..).trans r0) le_rfl
  --> full : Near (↑((R.tol + 1) * (R.P.list (R.P.member 2 ((R.P.group 2 i.group).members.lo + i.pos)).link 256).bias + 57344 * (R.P.list (R.P.member 2 ((R.P.group 2 i.group).members.lo + i.pos)).link 256).n) * 2 ^ 78) (↑((R.P.list (R.P.member 2 ((R.P.group 2 i.group).members.lo + i.pos)).link 256).bias * 2 ^ 47)) (R.kept s (p, q, x) * 2 ^ 149) t
  --> ⊢ (long)
  simp only [hB] at light le ⊢
  --> light : B.n + j < B.second ∨ R.room (s + 1) m.group i.group j ≤ 64
  --> le : B.n ≤ (R.P.family m.group i.group).n ∧ B.second ≤ B.width ∧ B.width + B.n ≤ 2 * B.second ∧ B.second ≤ 2 * B.n
  --> ⊢ (long)
  by_cases h1 : B.n + j < B.second <;> by_cases h2 : B.second + j < B.width <;> simp only [h1, h2, ↓reduceIte, one_ne_zero, zero_mul, sub_zero]
  on_goal 3 => arith h1 h2 le
  --> h1 : B.n + j < B.second;  h2 : B.second + j < B.width
  --> ⊢ |(R.kept s (p, q, x) * 2 ^ 149 - t 0 * 2 ^ 90 - t 1 * 2 ^ 45 - t 2) / 2 ^ 149| ≤ ↑(R.P.list (R.P.member 2 …).link 256).bias / 2 ^ 137
  map_tacs [have := full.three; have := full.two; have := (near 64 (light.resolve_left h1) (by decide)).one]
  --> this : |R.kept s (p, q, x) * 2 ^ 149 - t 0 * 2 ^ 90 - t 1 * 2 ^ 45 - t 2| ≤ ↑((R.P.list (R.P.member 2 ((R.P.group 2 i.group).members.lo + i.pos)).link 256).bias * 2 ^ 47) / 2 ^ 35
  all_goals exact (abs_div_le_of this).trans_eq (by push_cast; ring)

#pace
theorem tensor_held (hs : s ≤ R.S) (hw : (y, p, q) ∈ R.cube s) (h : R.tensor s (y, p, q) ≠ 0) : ∃ g h k, R.At s y p q g h k :=
  (held hs hw).resolve_left fun e => h (by norm_num [tensor, e, planes])

#pace
theorem kept_held (hs : s < R.S) (hw : (p, q, x) ∈ R.cube (s + 1)) (h : R.kept s (p, q, x) ≠ 0) : ∃ g h k, R.At (s + 1) p q x g h k := by
  obtain ⟨y, hy, h⟩ := exists_ne_zero_of_sum_ne_zero h
  --> y : ℕ;  hy : y ∈ R.layer s
  --> h : (∑ e ∈ R.port s (R.C.col (p, q, x).2.1) (R.C.row (p, q, x).1) y with R.dst e = (p, q, x).2.2, if R.Lost s y (p, q, x).1 (p, q, x).2.1 e then 0 else R.coef s y e * R.tensor s (y, (p, q, x).1, (p, q, x).2.1)) ≠ 0
  obtain ⟨e, he, h⟩ := exists_ne_zero_of_sum_ne_zero h
  --> e : ℕ
  --> he : e ∈ {e ∈ R.port s (R.C.col (p, q, x).2.1) (R.C.row (p, q, x).1) y | R.dst e = (p, q, x).2.2}
  --> h : (if … then 0 else …) ≠ 0
  obtain ⟨he', rfl⟩ := mem_filter.1 he
  --> hw : (p, q, R.dst e) ∈ R.cube (s + 1);  h✝¹ : R.kept s (p, q, R.dst e) ≠ 0
  --> h✝ : (∑ e_1 ∈ R.port s (R.C.col (p, q, R.dst e).2.1) (R.C.row (p, q, R.dst e).1) y with R.dst e_1 = (p, q, R.dst e).2.2, if R.Lost s y (p, q, R.dst e).1 (p, q, R.dst e).2.1 e_1 then 0 else R.coef s y e_1 * R.tensor s (y, (p, q, R.dst e).1, (p, q, R.dst e).2.1)) ≠ 0
  --> he : e ∈ {e_1 ∈ R.port s (R.C.col (p, q, R.dst e).2.1) (R.C.row (p, q, R.dst e).1) y | R.dst e_1 = (p, q, R.dst e).2.2}
  --> h : (if R.Lost s y (p, q, R.dst e).1 (p, q, R.dst e).2.1 e then 0 else R.coef s y e * R.tensor s (y, (p, q, R.dst e).1, (p, q, R.dst e).2.1)) ≠ 0
  --> he' : e ∈ R.port s (R.C.col (p, q, R.dst e).2.1) (R.C.row (p, q, R.dst e).1) y
  --> ⊢ ∃ g h k, R.At (s + 1) p q (R.dst e) g h k
  obtain ⟨h1, h⟩ := ite_ne_right_iff.1 (ite_ne_left_iff.1 h).1
  --> h1 : (R.P.edge e).depth < 256
  obtain ⟨h2, h3⟩ := (ite_ne_right_iff.1 h).1
  --> h2 : (R.P.ref 1 (s + 2) (p, q, R.dst e).2.1 (R.C.col (p, q, R.dst e).1) (R.C.row (R.dst e))).depth < 511
  obtain ⟨hp, hq, hx⟩ := mem_cube.1 hw
  --> hp : (p, q, R.dst e).1 ∈ R.layer (s + 1);  hq : (p, q, R.dst e).2.1 ∈ R.layer (s + 1 + 1)
  --> hx : (p, q, R.dst e).2.2 ∈ R.layer (s + 1 + 2)
  have T (k) {v} (hv : v ∈ R.layer (s + k)) (hk : k < 4 := by decide) := tag_lt (by have := R.sizes; have : k < 4 := hk; omega) hv
  --> T : ∀ (k : ℕ) {v : ℕ}, v ∈ R.layer (s + k) → autoParam (k < 4) kept_held._auto_1_1 → R.C.row v < R.D ∧ R.C.col v < R.D
  have m : R.Has 1 (s + 1) q _ _ := ⟨hs, hq, (T 1 hp).2, (T 3 hx).1, h2⟩
  --> m : R.Has 1 (s + 1) q (R.C.col (p, q, R.dst e).1) (R.C.row (p, q, R.dst e).2.2)
  have M := (R.ok.mid m).1
  --> M : R.Member 1 (s + 1) q (R.C.col (p, q, R.dst e).1) (R.C.row (p, q, R.dst e).2.2) (R.P.group 1 (R.ref 1 (s + 1) q (R.C.col (p, q, R.dst e).1) (R.C.row (p, q, R.dst e).2.2)).group).members
  have h4 := And.intro (M.depth ▸ (M.right rfl s.succ_ne_zero _ (T 0 hy).1).2) (thr_le hs).2.1
  --> h4 : (R.ref 1 (s + 1) q (R.C.col (p, q, R.dst e).1) (R.C.row (p, q, R.dst e).2.2)).depth ≤ (R.P.ref 2 (s + 1 + 1) q (R.C.col (p, q, R.dst e).1) (R.C.row y)).depth ∧ R.P.thr s.succ ≤ 256
  simp only [old, item, Index.ref, add_assoc s, Nat.reduceAdd, Nat.succ_eq_add_one] at h3 h4
  --> h3 : (R.P.edge e).depth + ((R.mid s (R.C.col y) p q).depth + (R.P.ref 2 (s + 2) q (R.C.col p) (R.C.row y)).depth) + ((R.P.group 1 (R.P.ref 1 (s + 2) q (R.C.col p) (R.C.row (R.dst e))).group).level + (R.P.group 2 (R.P.ref 2 (s + 3) (R.dst e) (R.C.col q) (R.C.row p)).group).level + (R.P.ref 0 (s + 1) p (R.C.col (R.dst e)) (R.C.row q)).depth) < R.P.thr (s + 1) + (R.P.ref 1 (s + 2) q (R.C.col p) (R.C.row (R.dst e))).depth
  --> h4 : (R.P.ref 1 (s + 2) q (R.C.col p) (R.C.row (R.dst e))).depth ≤ (R.P.ref 2 (s + 2) q (R.C.col p) (R.C.row y)).depth ∧ R.P.thr (s + 1) ≤ 256
  have w : R.Present (s + 1) p q (R.dst e) :=
    ⟨⟨hs, hp, (T 3 hx).2, (T 2 hq).1, by simp only [Index.ref, add_zero]; arith h3 h4⟩, m, hs, hx, (T 2 hq).2, (T 1 hp).1, (R.ok.ends hs hy e he' h1).2⟩
  refine ⟨_, _, _, w, rfl, rfl, Nat.lt_of_not_le fun n => ?_, rfl⟩
  --> n : (R.B (R.mid (s + 1) (R.C.col p) q (R.dst e)).group (R.item (s + 1) (R.C.row p) q (R.dst e)).group).n ≤ (R.slot (s + 1) p q (R.dst e)).pos
  --> ⊢ False
  obtain ⟨J, sorted⟩ := R.ok.slot w
  --> J : R.Member 0 (s + 1) p (R.C.col (R.dst e)) (R.C.row q) (R.P.family (R.mid (s + 1) (R.C.col p) q (R.dst e)).group (R.item (s + 1) (R.C.row p) q (R.dst e)).group)
  --> sorted : ∀ k < (R.slot (s + 1) p q (R.dst e)).pos, (R.P.member 0 ((R.P.family (R.mid (s + 1) (R.C.col p) q (R.dst e)).group (R.item (s + 1) (R.C.row p) q (R.dst e)).group).lo + k)).depth ≤ (R.slot (s + 1) p q (R.dst e)).depth
  have := And.intro (n.lt_or_eq.elim (sorted _) fun e => e ▸ J.depth.le) ((line w.2 rfl rfl).2.1.cut.resolve_left (n.trans_lt J.pos).ne)
  simp only [room, slot, mid, item, Index.ref, add_assoc s, Nat.reduceAdd] at this
  arith this h3 h4

end Run
end
end Tr

end

section -- Trace.Trial


/-! Owner: helper4. The trials of a block estimate the influence of the terms that its words lose. -/
namespace Tr
open Finset Prog Helix Index Luck Chance
noncomputable section

#pace
theorem sum_dealt {A : Type} [AddCommMonoid A] (P) (f : ℕ → A) : ∑ w ∈ range 64, ∑ i ∈ range (trDealt P w), f (64 * i + w) = ∑ g ∈ range (P.count 1), f g := by
  rw [sum_sigma']
  --> ⊢ ∑ x ∈ (range 64).sigma fun w => range (trDealt P w), f (64 * x.snd + x.fst) = ∑ g ∈ range (P.count 1), f g
  refine sum_nbij' _ (fun g => ⟨g % 64, g / 64⟩) ?_ ?_ ?_ ?_ fun _ _ => rfl <;> simp only [mem_sigma, mem_range, trDealt, Sigma.ext_iff, heq_eq_eq] <;> omega

#pace
theorem first_plane {E g h k} : letI V := trView E g h; (V.cell k).pos < V.B.n → (V.cell k).planes 0 = E.word V.s (V.lo + k) := fun lt =>
  (reads_eq ..).trans ((if_pos ((zero_add _).trans_lt lt)).trans (by simp [trView, planeAt, add_assoc, Nat.div_add_mod']))

#pace
theorem width_eq (l a b) : letI x := (a - 2 ^ 59) * P2 (l - 43) + b / P2 (45 - (l - 43)); letI y := (2 ^ 59 - a + 2 ^ 14) * P2 (l - 43)
    trWidth l a b / 2 = absDiff x y / P2 (43 - l) ∧ trWidth l a b % 2 = if x < y then 1 else 0 := by
  have key (n x y : ℕ) : (n * 2 + if x < y then 1 else 0) / 2 = n ∧ (n * 2 + if x < y then 1 else 0) % 2 = if x < y then 1 else 0 := by split <;> omega
  simp only [trWidth, key, and_self]

#pace
theorem narrow {l} (a) (h : l ≤ 53) : trWidth l a (2 ^ 59) / 2 = absDiff a (2 ^ 59) * 1024 / P2 (53 - l) := by
  have key (a b c u) : absDiff ((a - b) * u + c * u) ((b - a + c) * u) = absDiff a b * u := Nat.cast_injective (R := ℝ) <| by
    --> b c u : ℕ  ⊢ ↑(absDiff ((a - b) * u + c * u) ((b - a + c) * u)) = ↑(absDiff a b * u)
    simp only [Nat.cast_mul, absDiff_eq, Nat.cast_add, ← add_mul, ← sub_mul, add_sub_add_right_eq_sub, cast_sub_sub, abs_mul, Nat.abs_cast]
  have e (n) : n * 2 ^ (l - 43) / 2 ^ (43 - l) = n * 2 ^ 10 / 2 ^ (53 - l) := by
    rw [← Nat.mul_div_mul_right _ _ (10 - (l - 43)).two_pow_pos, mul_assoc, ← pow_add, ← pow_add, Nat.add_sub_cancel' (by omega), show 43 - l + (10 - (l - 43)) = 53 - l by omega]
  rw [(width_eq ..).1, P2, P2, Nat.pow_div (m := 59) (n := 45 - (l - 43)) (by omega) two_pos, show 59 - (45 - (l - 43)) = 14 + (l - 43) by omega, pow_add 2 14, key]
  --> ⊢ absDiff a (2 ^ 59) * 2 ^ (l - 43) / P2 (43 - l) = absDiff a (2 ^ 59) * 1024 / P2 (53 - l)
  exact e _

#pace
theorem le_top : ∀ x < 263, x ≤ trTop (TrBucket x) := by decide +kernel

#pace
/-- If any total is small, then the checks in `trWidths` passed. -/
theorem widths_spec {W : TrWalkers} {E find J K Λ N d g h} (hW : W.Ok E find J K Λ N) (zero : ∀ s {a}, E.word s (a % 16) = 2 ^ 59) (lt : W.total d < 2 ^ 62) (hg : g < E.P.count 1) (hh : h ∈ (E.P.kin g).set)
    (hs : E.P.step g < E.S) (hn : (E.Y.block (E.P.base g + h)).n ≠ 0) : letI V := trView E g h; ∃ w, (∀ f, trWidths E V W.Code W.Span f = f (trSum · w)) ∧
      ∀ k < V.rows * V.B.width, trTame E V k = 1 ∧ w k = if (V.cell k).pos < V.B.n then trWide E.P (V.cell k) / 2 * span W E.P V.s (V.cell k) else 0 := by
  have one {f : ℕ → ℕ} {n k b} (h : ∑ i ∈ range n, f i < b) (hk : k < n) : f k < b := (single_le_sum_of_canonicallyOrdered (mem_range.2 hk)).trans_lt h
  rw [hW.total_eq, sum_dealt _ fun g => W.line g (part d g)] at lt
  --> lt : ∑ g ∈ range (E.P.count 1), W.line g (part d g) < 2 ^ 62
  obtain ⟨i, e⟩ := Nat.le.dest (mem_Ico.1 hh).1
  --> i : ℕ;  e : (E.P.kin g).lo + i = h
  replace lt := one (((hW.line_eq ..).trans (if_pos hs)).symm.trans_lt (one lt hg)) (add_mem_set.1 (e ▸ hh))
  --> lt : (if (E.Y.block (E.P.base g + ((E.P.kin g).lo + i))).n = 0 then 0 else (fun h => W.block g h (part (part d g) h)) ((E.P.kin g).lo + i)) < 2 ^ 62
  rw [e, if_neg hn] at lt
  --> lt : (fun h => W.block g h (part (part d g) h)) h < 2 ^ 62
  refine Exists.elim (p := (trWidths E (trView E g h) W.Code W.Span · < 2 ^ 62)) ⟨_, (hW.block_eq ..).symm.trans_lt lt⟩ ?_
  --> ⊢ ∀ (a : (ℕ → ℕ) → ℕ), trWidths E (trView E g h) W.Code W.Span a < 2 ^ 62 → …
  delta trWidths
  extract_lets +onlyGivenNames B n top Row slow width
  --> B : TrBlock;  n top : ℕ;  Row : ℕ → ℕ;  slow : ℕ → ℕ → ℕ;  width : ℕ → ℕ
  --> ⊢ ∀ (a : (ℕ → ℕ) → ℕ), (trSums n width fun Cum => if Cum n < 2 ^ 62 then a Cum else 2 ^ 62) < 2 ^ 62 → ∃ w, (∀ (f : (ℕ → ℕ) → ℕ), (trSums n width fun Cum => if Cum n < 2 ^ 62 then f Cum else 2 ^ 62) = f fun x => trSum x w) ∧ …
  simp only [sums_eq]
  --> ⊢ ∀ (a : (ℕ → ℕ) → ℕ), (if trSum n width < 2 ^ 62 then a fun x => trSum x width else 2 ^ 62) < 2 ^ 62 → ∃ w, (∀ (f : (ℕ → ℕ) → ℕ), (if trSum n width < 2 ^ 62 then f fun x => trSum x width else 2 ^ 62) = f fun x => trSum x w) ∧ …
  intro f lt
  --> f : (ℕ → ℕ) → ℕ;  lt : (if trSum n width < 2 ^ 62 then f fun x => trSum x width else 2 ^ 62) < 2 ^ 62
  replace lt : trSum n width < 2 ^ 62 := by_contra fun n => lt.ne (if_neg n)
  refine ⟨width, fun f => if_pos lt, fun k hk => ?_⟩
  --> k : ℕ;  hk : k < (trView E g h).rows * (trView E g h).B.width
  --> ⊢ trTame E (trView E g h) k = 1 ∧ width k = …
  have key {a b : Prop} [Decidable a] [Decidable b] {x y z u : ℕ} (h : ite a x (ite b y z) < z) (f : y = u) (e : a → b ∧ y = x) : b ∧ ite a x (ite b y z) = u := by clear * - h e f; grind
  refine key (one (f := width) lt hk) (ite_congr rfl (fun c => ?_) fun _ => rfl) fun c => ⟨if_pos c.1, (if_pos c.2.1).trans (congrArg₂ Nat.mul (.trans ?_ (narrow _ c.2.2.2)) rfl)⟩
  --> c : ((trView E g h).cell k).pos < (trView E g h).B.n
  --> ⊢ … * W.Span (((trView E g h).slots.lo + if k % B.width < B.n then k % B.width else 0) * 16 + TrBucket (top - (W.Code ((trView E g h).slots.lo + if k % B.width < B.n then k % B.width else 0) + Row (k / B.width)) / 2 ^ 17)) = trWide E.P ((trView E g h).cell k) / 2 * …
  · rw [if_pos (by exact c), hW.Code_eq]
    --> ⊢ … * W.Span (((trView E g h).slots.lo + k % B.width) * 16 + TrBucket (top - (trCode E.P 0 ((trView E g h).slots.lo + k % B.width) + Row (k / B.width)) / 2 ^ 17)) = …
    rfl
  --> c : absDiff (E.word (trView E g h).s ((trView E g h).lo + k)) (2 ^ 59) < 2 ^ 54 ∧ k % B.width < B.n ∧ B.second ≤ B.n + k % B.width ∧ (W.Code ((trView E g h).slots.lo + if k % B.width < B.n then k % B.width else 0) + Row (k / B.width)) % 128 ≤ 53
  --> ⊢ … = trWidth ((W.Code ((trView E g h).slots.lo + if k % B.width < B.n then k % B.width else 0) + Row (k / B.width)) % 128) (E.word (trView E g h).s ((trView E g h).lo + k)) (2 ^ 59) / 2
  rw [trWide, first_plane c.2.1, show ((trView E g h).cell k).planes 1 = _ from (reads_eq ..).trans ((if_neg c.2.2.1.not_gt).trans (zero _)), if_pos c.2.1, hW.Code_eq]
  --> ⊢ trWidth (trCodes E.P ((trView E g h).cell k) % 128) … (2 ^ 59) / 2 = trWidth ((trCode E.P 0 ((trView E g h).slots.lo + k % B.width) + Row (k / B.width)) % 128) (E.word (trView E g h).s ((trView E g h).lo + k)) (2 ^ 59) / 2
  rfl

#pace
theorem sum_coin (N p : ℕ) (x : ℝ) : ∑ u ∈ range N, (if u < p then x else 0) = min (N : ℝ) p * x := by
  rw [← sum_filter, show {u ∈ range N | u < p} = range (min N p) by ext; /-> ⊢ a✝ ∈ {u ∈ range N | u < p} ↔ a✝ ∈ range (min N p) -/ simp]
  --> ⊢ ∑ a ∈ range (min N p), x = min ↑N ↑p * x
  simp

#pace
theorem round_mean {j N K x z : ℕ} (hN : 0 < N) (hx : x ≤ K * N) (hz : |(z - 1 : ℝ)| ≤ 1) :
    Mean j (fun d => letI m := x / N + if randint d j N < x % N then 1 else 0; K - m + z * m) K (x * (z - 1) / N) 0 := by
  let m u := x / N + if u < x % N then 1 else 0
  have e := x.div_add_mod N
  --> e : N * (x / N) + x % N = x
  refine (Mean.bind (fun u _ => K - m u + z * m u) (μ := fun u => m u * (z - 1)) hN fun u _ => ?_).congr ?_
  --> u : ℕ;  x✝ : u < N  ⊢ Mean (j + 1) (fun x => K - m u + z * m u) K (↑(m u) * (↑z - 1)) 0
  · have le : m u ≤ K := by dsimp only [m]; /-> ⊢ (x / N + if u < x % N then 1 else 0) ≤ K -/ split <;> nlinarith [(x % N).zero_le]
    have e : (K - m u + z * m u : ℕ) - K = m u * (z - 1 : ℝ) := by push_cast [le]; /-> ⊢ ↑K - ↑(m u) + ↑z * ↑(m u) - ↑K = ↑(m u) * (↑z - 1) -/ ring
    exact ⟨measurable_const, fun _ => by grw [e, abs_mul, hz, Nat.abs_cast, le, mul_one], by rw [e]; /-> ⊢ |∫ (d : Draw), ↑(m u) * (↑z - 1) ∂Chance.law - ↑(m u) * (↑z - 1)| ≤ ↑K * 0 -/ simp⟩
  --> ⊢ (∑ u ∈ range N, ↑(m u) * (↑z - 1)) / ↑N = ↑x * (↑z - 1) / ↑N
  simp only [← sum_mul, m, Nat.cast_add, Nat.cast_ite, Nat.cast_zero, sum_add_distrib, sum_coin, sum_const, card_range, nsmul_eq_mul]
  --> ⊢ (↑N * ↑(x / N) + min ↑N ↑(x % N) * ↑1) * (↑z - 1) / ↑N = ↑x * (↑z - 1) / ↑N
  rw [min_eq_right (Nat.cast_le.2 (x.mod_lt hN).le), Nat.cast_one, mul_one, ← Nat.cast_mul, ← Nat.cast_add, e]

#pace
theorem Index.Splits.le {R : Index} {o f t} (h : R.Splits o f) (ht : t < R.D) : (R.P.spot o).weight ≤ (R.P.spot (R.child o t)).weight := by
  have := le_of_lv (le_of_pow_le_pow_left₀ two_ne_zero (lv_pos _).le ((single_le_sum (fun t _ => sq_nonneg (R.β (R.child o t))) (mem_range.2 ht)).trans h.norm))
  --> this : 8192 - ↑(R.P.spot (R.child o t)).weight ≤ 8192 - ↑(R.P.spot o).weight
  omega

namespace Run
variable (R : Run) (s y p q e : ℕ)

variable {R s y p q e} {t k g h J K Λ N : ℕ} {W : TrWalkers}

#pace
theorem tied_ring (w : R.Tied t y p q) (h : t % 3 = 0) : R.Ring (y, p, q) := by
  have := w.2
  --> this : R.Fit 0 t y (R.C.col q) (R.C.row p) ∧ R.Fit 1 t p (R.C.col y) (R.C.row q)
  dsimp only [Fit, Helix.Ring] at this ⊢
  --> this : (((0 = 0 ↔ (t + 0) % 3 = 0) → R.C.col q = R.C.row y) ∧ ((0 = 2 ↔ (t + 0) % 3 = 2) → R.C.row p = R.C.col y)) ∧ ((1 = 0 ↔ (t + 1) % 3 = 0) → R.C.col y = R.C.row p) ∧ ((1 = 2 ↔ (t + 1) % 3 = 2) → R.C.row q = R.C.col p)
  --> ⊢ R.C.col y = R.C.row p ∧ R.C.col p = R.C.row q ∧ R.C.col q = R.C.row y
  clear * - this h
  grind

#pace
theorem find_eq : R.A.find t y p q = R.stored (3 * R.C.W + 3 - t) (trMirror R.C t y) (trMirror R.C (t + 1) p) (trMirror R.C (t + 2) q) := funext (R.audit.find_eq t y p q)

#pace
theorem chance_spec (hk : k < 2) (ht : 3 * R.C.W + 3 - k * R.S = t) (h3 : t % 3 = 0) (w : (y, p, q) ∈ R.cube t) :
    ∃ ρ, |ρ| ≤ 16 ∧ all3 R.wt t (y, p, q) / R.Φ t y p q = ρ ∧ ∀ a : ℕ, |(a : ℝ)| ≤ 2 ^ 59 → |trChance R.E t ⟨y, p, q⟩ a - ρ * a| ≤ 2 ^ 17 := by
  have gap (c) {v} (hv : v ∈ R.layer (t + c)) (hc : c < 3 := by decide) : 0 < trGap R.E (t + c) v := by
    obtain ⟨h1, h2⟩ := mem_Ico.1 hv
    --> h1 : trFirst R.C (t + c) 0 ≤ v;  h2 : v < trFirst R.C (t + c) 1
    subst ht
    --> h3 : (3 * R.C.W + 3 - k * R.S) % 3 = 0;  w : (y, p, q) ∈ R.cube (3 * R.C.W + 3 - k * R.S)
    --> hv : v ∈ R.layer (3 * R.C.W + 3 - k * R.S + c);  h1 : trFirst R.C (3 * R.C.W + 3 - k * R.S + c) 0 ≤ v
    --> h2 : v < trFirst R.C (3 * R.C.W + 3 - k * R.S + c) 1  ⊢ 0 < trGap R.E (3 * R.C.W + 3 - k * R.S + c) v
    exact Nat.add_sub_cancel' h1 ▸ Mpo.ite_one.1 ((R.audit.gaps_eq _).symm.trans (R.audit.norms k hk c hc)) _ (Nat.sub_lt_sub_right h1 h2)
  replace gap := (mem_cube.1 w).imp (gap 0 ·) (And.imp (gap 1 ·) (gap 2 ·))
  --> gap : 0 < trGap R.E (t + 0) (y, p, q).1 ∧ 0 < trGap R.E (t + 1) (y, p, q).2.1 ∧ 0 < trGap R.E (t + 2) (y, p, q).2.2
  obtain ⟨n, hn⟩ : ∃ n, trThree (trGap R.E) t ⟨y, p, q⟩ = n := ⟨_, rfl⟩
  have le : lv (4095 - n) ≤ 2 ^ 4 := (two_pow 4).ge.trans' lv_le
  refine ⟨lv (4095 - n), by grw [abs_of_pos (lv_pos _), le]; norm_num, ?_, fun a ha => ?_⟩
  --> ⊢ all3 R.wt t (y, p, q) / R.Φ t y p q = lv (4095 - ↑n)
  · simp only [trThree, trGap, trExp, add_zero] at hn gap
    --> hn : 419157 - (1024 * (R.C.ex y + R.C.ex (trMirror R.C t y)) + (R.P.spot (R.P.root t y)).weight) + (419157 - (1024 * (R.C.ex p + R.C.ex (trMirror R.C (t + 1) p)) + (R.P.spot (R.P.root (t + 1) p)).weight)) + (419157 - (1024 * (R.C.ex q + R.C.ex (trMirror R.C (t + 2) q)) + (R.P.spot (R.P.root (t + 2) q)).weight)) = n
    --> gap : 0 < 419157 - (1024 * (R.C.ex y + R.C.ex (trMirror R.C t y)) + (R.P.spot (R.P.root t y)).weight) ∧ 0 < 419157 - (1024 * (R.C.ex p + R.C.ex (trMirror R.C (t + 1) p)) + (R.P.spot (R.P.root (t + 1) p)).weight) ∧ 0 < 419157 - (1024 * (R.C.ex q + R.C.ex (trMirror R.C (t + 2) q)) + (R.P.spot (R.P.root (t + 2) q)).weight)
    simp [all3, wt, sc, Φ, β, spot, trSpot, Nat.add_mod t, h3, two_pow, ← lv_add, ← lv_sub]
    --> ⊢ lv (1024 * ↑(R.C.ex y) - 204800 + (1024 * ↑(R.C.ex (trMirror R.C t y)) - 204800) + (1024 * ↑(R.C.ex p) - 204800 + (1024 * ↑(R.C.ex (trMirror R.C (t + 1) p)) - 204800)) + (1024 * ↑(R.C.ex q) - 204800 + (1024 * ↑(R.C.ex (trMirror R.C (t + 2) q)) - 204800)) - (8192 - ↑(R.P.spot (R.P.root (t + 2) q)).weight + (8192 - ↑(R.P.spot (R.P.root t y)).weight + (8192 - ↑(R.P.spot (R.P.root (t + 1) p)).weight)))) = lv (4095 - ↑n)
    exact lv_eq (by arith hn gap)
  --> a : ℕ;  ha : |↑a| ≤ 2 ^ 59
  --> ⊢ |↑(trChance R.E t { y := y, p := p, q := q } a) - lv (4095 - ↑n) * ↑a| ≤ 2 ^ 17
  have := pow_spec (1024 * (59 : ℕ) + (4095 - n)) (64511 - n)
  --> this : |↑(TrPow (64511 - n)) - lv (1024 * ↑59 + (4095 - ↑n))| ≤ lv (1024 * ↑59 + (4095 - ↑n)) / 2 ^ 47 + 1
  rw [lv_add, ← two_pow] at this
  --> this : |↑(TrPow (64511 - n)) - 2 ^ 59 * lv (4095 - ↑n)| ≤ 2 ^ 59 * lv (4095 - ↑n) / 2 ^ 47 + 1
  rw [trChance, hn]
  --> ⊢ |↑(trHigh (TrPow (64511 - n)) a) - lv (4095 - ↑n) * ↑a| ≤ 2 ^ 17
  exact ((abs_add_le_of (high_spec (TrPow (64511 - n)) a) (abs_div_le_of (k := 59) (abs_mul_le_of this ha))).trans (by linarith only [le])).trans_eq' (congrArg _ (by ring))

#pace
theorem score_spec (hk : k < 2) (ht : 3 * R.C.W + 3 - k * R.S = t) (j y p q c) (w : R.Tied t y p q) (hc : c % 256 ≤ K) : Mean j (fun d => trScore R.E R.A.find K t ⟨y, p, q⟩ c (randint d j (2 ^ 59))) K
    ((c % 256 : ℕ) * ((-1) ^ (c / 256) * R.back (R.tensor (k * R.S)) R.P.order 0 t (y, p, q) / R.Φ t y p q)) (1 / 2 ^ 35) := by
  obtain ⟨h3, hs, e, o⟩ : t % 3 = 0 ∧ k * R.S ≤ R.S ∧ 3 * R.C.W + 3 - t = k * R.S ∧ R.Opp t (k * R.S) := by
    have := R.sizes
    --> this : R.C.W = 2 * R.H ∧ R.S = 3 * R.H + 3 ∧ R.D ≤ 256
    unfold Opp
    --> ⊢ t % 3 = 0 ∧ k * R.S ≤ R.S ∧ 3 * R.C.W + 3 - t = k * R.S ∧ k * R.S % 3 = t % 3 ∧ t / 3 + k * R.S / 3 = R.C.W + 1
    interval_cases k <;> arith this ht
  obtain ⟨ρ, h1, h2, h4⟩ := chance_spec hk ht h3 w.1
  --> ρ : ℝ;  h1 : |ρ| ≤ 16;  h2 : all3 R.wt t (y, p, q) / R.Φ t y p q = ρ
  --> h4 : ∀ (a : ℕ), |↑a| ≤ 2 ^ 59 → |↑(trChance R.E t { y := y, p := p, q := q } a) - ρ * ↑a| ≤ 2 ^ 17
  obtain ⟨hw, f, -⟩ := o.flip h3 w.1
  --> hw : R.flip t (y, p, q) ∈ R.cube (k * R.S);  f : R.flip (k * R.S) (R.flip t (y, p, q)) = (y, p, q)
  rw [back, if_pos (tied_ring w h3), mul_div_assoc, mul_div_right_comm, h2, tensor, Helix.flip]
  --> ⊢ Mean j … K (↑(c % 256) * ((-1) ^ (c / 256) * (ρ * (planes (R.stored (k * R.S) (trMirror R.C t (y, p, q).1, trMirror R.C (t + 1) (y, p, q).2.1, trMirror R.C (t + 2) (y, p, q).2.2).1 (trMirror R.C t (y, p, q).1, trMirror R.C (t + 1) (y, p, q).2.1, trMirror R.C (t + 2) (y, p, q).2.2).2.1 (trMirror R.C t (y, p, q).1, trMirror R.C (t + 1) (y, p, q).2.1, trMirror R.C (t + 2) (y, p, q).2.2).2.2) / 2 ^ 149)))) (1 / 2 ^ 35)
  simp only [trScore, find_eq, e]
  generalize hv : R.stored _ _ _ _ = v
  --> v : ℕ → ℕ
  --> hv : R.stored (k * R.S) (trMirror R.C t y) (trMirror R.C (t + 1) p) (trMirror R.C (t + 2) q) = v
  --> ⊢ (long)
  have ea : |(absDiff (v 0) (2 ^ 59) : ℝ)| = |(v 0 - 2 ^ 59 : ℝ)| := by rw [Nat.abs_cast, absDiff_eq, Nat.cast_pow, Nat.cast_two]
  obtain ⟨r, le⟩ : InRange R.tol v ∧ (absDiff (v 0) (2 ^ 59) < 2 ^ 54 ∨ trChance R.E t ⟨y, p, q⟩ (absDiff (v 0) (2 ^ 59)) ≤ 2 ^ 59 + 2 ^ 19) := by
    obtain z | ⟨g, h, i, a⟩ := held hs hw
    --> z : R.stored (k * R.S) (trMirror R.C t (y, p, q).1) (trMirror R.C (t + 1) (y, p, q).2.1) (trMirror R.C (t + 2) (y, p, q).2.2) = fun x => 2 ^ 59
    · norm_num [hv.symm.trans z, InRange, absDiff]
    --> g h i : ℕ
    --> a : R.At (k * R.S) (trMirror R.C t (y, p, q).1) (trMirror R.C (t + 1) (y, p, q).2.1) (trMirror R.C (t + 2) (y, p, q).2.2) g h i
    obtain ⟨b, hi, lt⟩ := a.block
    --> b : R.Block g h;  hi : i < R.cells g h;  lt : (R.cell g h i).pos < (R.B g h).n
    have := b.valid.tame i hi
    have e0 : v 0 = R.word (R.P.step g) (16 * (R.B g h).lo - R.Y.off (R.P.step g) + i) :=
      (congrFun (a.cell.planes.trans hv) 0).symm.trans (first_plane lt)
    simp only [Helix.flip, Prod.mk.injEq] at f
    --> f : trMirror R.C (k * R.S) (trMirror R.C t y) = y ∧ trMirror R.C (k * R.S + 1) (trMirror R.C (t + 1) p) = p ∧ trMirror R.C (k * R.S + 2) (trMirror R.C (t + 2) q) = q
    rw [← e0] at this
    --> this : absDiff (v 0) (2 ^ 59) < 2 ^ 54 ∨ absDiff (v 0) (2 ^ 59) < 2 ^ 59 ∧ (i % (R.B g h).width < (R.B g h).n ∨ (R.B g h).second ≤ i % (R.B g h).width ∨ absDiff (v 0) (2 ^ 59) ≤ R.tol * 2 ^ 45) ∧ (R.P.step g % R.S ≠ 0 ∨ (R.B g h).n ≤ i % (R.B g h).width ∨ trChance R.E (3 * R.C.W + 3 - R.P.step g) (trFlip R.C (R.P.step g) (trNodesOf R.P (R.cell g h i))) (absDiff (v 0) (2 ^ 59)) ≤ 2 ^ 59 + 2 ^ 19)
    simp only [a.nodes, ht, trFlip, trNodes, f, Nat.mul_mod_left, ne_self_iff_false, false_or] at this
    --> this : absDiff (v 0) (2 ^ 59) < 2 ^ 54 ∨ absDiff (v 0) (2 ^ 59) < 2 ^ 59 ∧ … ∧ ((R.B g h).n ≤ i % (R.B g h).width ∨ trChance R.E t { y := y, p := p, q := q } (absDiff (v 0) (2 ^ 59)) ≤ 2 ^ 59 + 2 ^ 19)
    exact ⟨hv ▸ a.inRange, this.imp_right (·.2.2.resolve_left lt.not_ge)⟩
  replace h4 := h4 _ (ea.trans_le (r.1 0))
  --> h4 : |↑(trChance R.E t { y := y, p := p, q := q } (absDiff (v 0) (2 ^ 59))) - ρ * ↑(absDiff (v 0) (2 ^ 59))| ≤ 2 ^ 17
  --> ⊢ (long)
  have sg := signed (v 0) (2 ^ 59)
  --> sg : ↑(v 0) - ↑(2 ^ 59) = (if v 0 < 2 ^ 59 then -1 else 1) * ↑(absDiff (v 0) (2 ^ 59))  ⊢ (long)
  generalize absDiff _ _ = a, trChance _ _ _ _ = n, c % 256 = l, c / 256 = c at h4 le sg hc
  --> a n l : ℕ;  h4 : |↑n - ρ * ↑a| ≤ 2 ^ 17;  le : a < 2 ^ 54 ∨ n ≤ 2 ^ 59 + 2 ^ 19
  --> sg : ↑(v 0) - ↑(2 ^ 59) = (if v 0 < 2 ^ 59 then -1 else 1) * ↑a;  hc : l ≤ K
  --> ⊢ Mean j (fun d => K - (l * min (2 ^ 59) n / 2 ^ 59 + if randint d j (2 ^ 59) < l * min (2 ^ 59) n % 2 ^ 59 then 1 else 0) + (c + if v 0 < 2 ^ 59 then 0 else 1) % 2 * 2 * (l * min (2 ^ 59) n / 2 ^ 59 + if randint d j (2 ^ 59) < l * min (2 ^ 59) n % 2 ^ 59 then 1 else 0)) K (↑l * ((-1) ^ c * (ρ * (planes v / 2 ^ 149)))) (1 / 2 ^ 35)
  have h5 : |min (2 ^ 59 : ℝ) n - n| ≤ 2 ^ 19 := by
    have := (le_abs_self ρ).trans h1
    --> this : ρ ≤ 16
    rify at le
    --> le : ↑a < 2 ^ 54 ∨ ↑n ≤ 2 ^ 59 + 2 ^ 19
    refine abs_le.2 ⟨le_sub_iff_add_le.2 (le_min ?_ (by simp)), by grw [min_le_right]; /-> ⊢ ↑n - ↑n ≤ 2 ^ 19 -/ simp⟩
    --> ⊢ -2 ^ 19 + ↑n ≤ 2 ^ 59
    obtain le | le := le <;> linarith only [le, le_of_abs_le h4, mul_le_mul_of_nonneg_right this a.cast_nonneg]
  obtain ⟨z1, z2⟩ : letI z : ℕ := (c + if v 0 < 2 ^ 59 then 0 else 1) % 2 * 2; |(z - 1 : ℝ)| ≤ 1 ∧ (z - 1 : ℝ) = (-1) ^ c * if v 0 < 2 ^ 59 then -1 else 1 := by
    rw [neg_one_pow_eq_pow_mod_two, Nat.add_mod]
    --> ⊢ |↑((c % 2 + (if v 0 < 2 ^ 59 then 0 else 1) % 2) % 2 * 2) - 1| ≤ 1 ∧ ↑((c % 2 + (if v 0 < 2 ^ 59 then 0 else 1) % 2) % 2 * 2) - 1 = (-1) ^ (c % 2) * if v 0 < 2 ^ 59 then -1 else 1
    obtain e | e := c.mod_two_eq_zero_or_one <;> split <;> norm_num [e]
  generalize _ % 2 * 2 = z at z1 z2
  --> z : ℕ;  z1 : |↑z - 1| ≤ 1;  z2 : ↑z - 1 = (-1) ^ c * if v 0 < 2 ^ 59 then -1 else 1
  --> ⊢ Mean j (fun d => … + z * …) K … (1 / 2 ^ 35)
  refine (round_mean (Nat.two_pow_pos 59) (Nat.mul_le_mul hc (min_le_left ..)) z1).mono ?_
  --> ⊢ |↑(l * min (2 ^ 59) n) * (↑z - 1) / ↑(2 ^ 59) - ↑l * …| ≤ ↑K * (1 / 2 ^ 35 - 0)
  simp only [Nat.cast_mul, Nat.cast_min, Nat.cast_pow, Nat.cast_two] at sg ⊢
  --> sg : ↑(v 0) - 2 ^ 59 = (if v 0 < 2 ^ 59 then -1 else 1) * ↑a
  --> ⊢ |↑l * min (2 ^ 59) ↑n * (↑z - 1) / 2 ^ 59 - …| ≤ ↑K * (1 / 2 ^ 35 - 0)
  refine (abs_mul_le_of (l.abs_cast.trans_le (Nat.cast_le.2 hc)) ((abs_div_le_of (k := 59) (abs_sub_le_of (abs_mul_le_of z1 (abs_add_le_of h5 h4))
    (abs_mul_le_of (abs_neg_one_pow c).le (abs_mul_le_of h1 r.top)))).trans (by norm_num))).trans_eq' (congrArg _ ?_)
  --> ⊢ ↑l * (((↑z - 1) * (min (2 ^ 59) ↑n - ↑n + (↑n - ρ * ↑a)) - (-1) ^ c * (ρ * (planes v / 2 ^ 90 - (↑(v 0) - 2 ^ 59)))) / 2 ^ 59) = …
  linear_combination l * ρ * ((-1) ^ c * sg - a * z2) / 2 ^ 59

#pace
theorem Φ_pos (R : Run) (s y p q) : 0 < R.Φ s y p q := mul_pos (lv_pos _) (mul_pos (lv_pos _) (lv_pos _))

variable (hW : W.Ok R.E R.A.find J K Λ N)
include hW

#pace
theorem walk_spec (hs : s < R.S) {x} (w : R.Tied (s + 1) p q x) (j : ℕ → ℕ) (c : ℕ) : Mean 2 (fun d => ∑ k ∈ range 2, letI t := 3 * R.C.W + 3 - k * R.S
    if s < t then W.walk (s + 1) t (512 * p) (512 * q) (256 * (2 * x + c % 2) + K) d (j t) else K) (K * 2) (K * ((-1) ^ c * R.sway s (p, q, x) / R.Φ (s + 1) p q x)) R.bias := by
  rw [sway, infl, mul_sum, sum_div, mul_sum]
  --> ⊢ Mean 2 … (K * 2) (∑ i ∈ range 2, ↑K * (((-1) ^ c * if s < 3 * R.C.W + 3 - i * R.S then R.back (R.tensor (i * R.S)) R.P.order (3 * R.C.W + 3 - i * R.S - (s + 1)) (s + 1) (p, q, x) else 0) / R.Φ (s + 1) p q x)) R.bias
  have hK := hW.sizes.2.2.2.2
  --> hK : R.E.C.W < 80 ∧ 0 < K ∧ K < 256
  refine Mean.sum fun k hk => ?_
  --> k : ℕ;  hk : k < 2
  --> ⊢ Mean 2 (fun d => …) K (↑K * (((-1) ^ c * if s < 3 * R.C.W + 3 - k * R.S then R.back (R.tensor (k * R.S)) R.P.order (3 * R.C.W + 3 - k * R.S - (s + 1)) (s + 1) (p, q, x) else 0) / R.Φ (s + 1) p q x)) R.bias
  split_ifs with lt
  swap; /-> lt : ¬s < 3 * R.C.W + 3 - k * R.S  ⊢ Mean 2 (fun d => K) K (↑K * ((-1) ^ c * 0 / R.Φ (s + 1) p q x)) R.bias -/ exact (Mean.const (e := R.bias) (by positivity)).congr (by simp)
  --> lt : s < 3 * R.C.W + 3 - k * R.S
  --> ⊢ Mean 2 (fun d => …) K (↑K * ((-1) ^ c * … / R.Φ (s + 1) p q x)) R.bias
  simp only [hW.walk_eq, hW.move_eq]
  refine ((R.ok.path R.sizes.2.2 (Nat.sub_le ..) hK (f := fun w c d => trScore R.E R.A.find K _ w c (randint d _ _)) (score_spec hk rfl _) (Nat.add_sub_cancel' lt) w
    (by arith hK) (by arith hK)).early).mono ?_
  --> ⊢ |↑((256 * (2 * x + c % 2) + K) % 256) * ((-1) ^ ((256 * (2 * x + c % 2) + K) / 256) * R.back (R.tensor (k * R.S)) R.P.order (3 * R.C.W + 3 - k * R.S - s.succ) s.succ (p, q, x) / R.Φ s.succ p q x) - ↑K * …| ≤ ↑K * (R.bias - (↑(3 * R.C.W + 3 - k * R.S - s.succ) + 1) / 2 ^ 35)
  rw [mul_comm 256, index_div hK.2.2, Nat.mul_add_mod_of_lt hK.2.2, neg_one_pow_congr (n := c) (by simp [Nat.even_iff]), sub_self, abs_zero]
  --> ⊢ 0 ≤ ↑K * (R.bias - (↑(3 * R.C.W + 3 - k * R.S - s.succ) + 1) / 2 ^ 35)
  grw [Nat.sub_le, Nat.sub_le]
  --> ⊢ 0 ≤ ↑K * (R.bias - (↑(3 * R.C.W + 3) + 1) / 2 ^ 35)
  exact le_of_eq (by push_cast; /-> ⊢ 0 = ↑K * (R.bias - (3 * ↑R.C.W + 3 + 1) / 2 ^ 35) -/ ring)

#pace
theorem sway_le (hs : s < R.S) {x} (w : R.Tied (s + 1) p q x) : |R.sway s (p, q, x) / R.Φ (s + 1) p q x| ≤ 2049 / 1024 := by
  have := (walk_spec hW hs w 0 0).abs_le
  --> this : |↑K * ((-1) ^ 0 * R.sway s (p, q, x) / R.Φ (s + 1) p q x)| ≤ ↑(K * 2) * (1 + R.bias)
  obtain ⟨h1 : R.C.W < _, h2, -⟩ := hW.sizes.2.2.2.2
  --> h1 : R.C.W < 80;  h2 : 0 < K
  grw [abs_mul, Nat.abs_cast, Nat.cast_mul, mul_assoc, mul_le_mul_iff_right₀ (Nat.cast_pos.2 h2), pow_zero, one_mul, bias, h1] at this
  --> this : |R.sway s (p, q, x) / R.Φ (s + 1) p q x| < ↑2 * (1 + (3 * ↑80 + 4) / 2 ^ 35)
  exact this.le.trans (by norm_num)

#pace
theorem spawn_spec (hs : s < R.S) (a : R.At s y p q g h k) (he : e ∈ R.port s (R.C.col q) (R.C.row p) y) (c) {n}
    (hn : 60416 + 1024 * R.P.thr (s + 1) ≤ n + (1024 * R.load s y p q + R.rest s y p q)) : |R.scale s y p q * R.loss s y p q e| ≤ 2.1 ∧ ∃ μ : ℕ → ℝ,
      (∀ j u, Mean 2 (fun d => W.spawn s (R.P.member 1 (R.cell g h k).mid) (R.P.member 2 (R.cell g h k).item) e (R.load s y p q) c j u d) (K * 2) (K * μ u) R.bias) ∧
      |∑ u ∈ range (TrPow (min 60416 (n - (R.P.edge e).weight)) / 2 ^ 16 + 2 ^ 32), μ u - 2 ^ 43 * (-1) ^ c * (R.scale s y p q * R.loss s y p q e)| ≤ 64 := by
  obtain ⟨-, M, I, -⟩ := a.cell
  --> M : R.Is 1 s p (R.C.col y) (R.C.row q) (R.P.group 1 g).members.n (R.P.member 1 (R.cell g h k).mid)
  --> I : R.Is 2 s q (R.C.col p) (R.C.row y) (R.P.group 2 h).members.n (R.P.member 2 (R.cell g h k).item)
  obtain ⟨hy, hp, hq⟩ := mem_cube.1 a.tied.1
  --> hy : (y, p, q).1 ∈ R.layer s;  hp : (y, p, q).2.1 ∈ R.layer (s + 1)
  --> hq : (y, p, q).2.2 ∈ R.layer (s + 2)
  have sz := R.sizes
  --> sz : R.C.W = 2 * R.H ∧ R.S = 3 * R.H + 3 ∧ R.D ≤ 256
  have T := R.ok.tree (by omega) hy
  --> T : R.Tree s (y, p, q).1
  have w := a.tied.next T he
  --> w : R.Tied (s + 1) p q (R.dst e)
  have tx := tag_lt (by omega) (mem_cube.1 w.1).2.2
  --> tx : R.C.row (p, q, R.dst e).2.2 < R.D ∧ R.C.col (p, q, R.dst e).2.2 < R.D
  have tq := tag_lt (by omega) hq
  --> tq : R.C.row (y, p, q).2.2 < R.D ∧ R.C.col (y, p, q).2.2 < R.D
  have le : (R.P.spot (R.spot 1 s p (R.C.col y) (R.C.row q))).weight ≤ (R.P.spot (trSpot R.P 0 (s + 1) p (R.C.col (R.dst e)) (R.C.row q))).weight ∧
      (R.P.spot (R.spot 2 s q (R.C.col p) (R.C.row y))).weight ≤ (R.P.spot (trSpot R.P 1 (s + 2) q (R.C.col p) (R.C.row (R.dst e)))).weight := by
    simp [spot, trSpot]
    constructor <;> split_ifs
    --> h✝¹ : (s + 1) % 3 = 2;  h✝ : (s + 1) % 3 = 0
    --> ⊢ (R.P.spot ((R.P.spot (R.P.root (s + 1) p)).child (R.C.row q))).weight ≤ (R.P.spot ((R.P.spot (R.P.root (s + 1) p)).child (R.C.row q))).weight
    exacts [le_rfl, ((R.ok.tree (by omega) hp).half _ tq.1).le tx.2, le_rfl, (R.ok.tree (by omega) hp).root.le tx.2, (R.ok.tree (by omega) hq).root.le tx.1, le_rfl]
  simp only [hW.spawn_eq, hW.start_eq, trSpawn, trStart, loss, ← ite_and, M.node, M.depth, I.node, I.depth]
  by_cases l : R.Lost s y p q e
  swap; /-> l : ¬R.Lost s y p q e  ⊢ (long) -/ exact ⟨by norm_num [l], 0, fun _ => by simpa [show ¬_ = _ from l] using Mean.const (by positivity), by simp [l]⟩
  --> l : R.Lost s y p q e  ⊢ (long)
  have drop : _ ≤ 1024 * R.load s y p q + _ + (R.P.spot (trSpot R.P 0 (s + 1) ..)).weight + (R.P.spot (trSpot R.P 1 (s + 2) ..)).weight := R.ok.drop hs a.present e he l
  --> drop : 1024 * R.P.thr (s + 1) ≤ 1024 * R.load s y p q + (R.P.edge e).weight + (R.P.spot (trSpot R.P 0 (s + 1) p (R.C.col (R.dst e)) (R.C.row q))).weight + (R.P.spot (trSpot R.P 1 (s + 2) q (R.C.col p) (R.C.row (R.dst e)))).weight
  --> ⊢ (long)
  have eΦ : R.Φ (s + 1) p q (R.dst e) = R.β (R.P.root (s + 3) _) * (R.β (trSpot R.P 0 (s + 1) ..) * R.β (trSpot R.P 1 (s + 2) ..)) := Φ.eq_1 ..
  --> eΦ : R.Φ (s + 1) p q (R.dst e) = R.β (R.P.root (s + 3) (R.dst e)) * (R.β (trSpot R.P 0 (s + 1) p (R.C.col (R.dst e)) (R.C.row q)) * R.β (trSpot R.P 1 (s + 2) q (R.C.col p) (R.C.row (R.dst e))))
  --> ⊢ (long)
  simp only [β, scale, eq_true l, if_true, and_true, dst, rest] at eΦ le drop hn ⊢
  --> hn : 60416 + 1024 * R.P.thr (s + 1) ≤ n + (1024 * R.load s y p q + ((R.P.spot (R.spot 1 s p (R.C.col y) (R.C.row q))).weight + (R.P.spot (R.spot 2 s q (R.C.col p) (R.C.row y))).weight))
  --> le : … ≤ (R.P.spot (trSpot R.P 0 (s + 1) p (R.C.col (R.P.edge e).node) (R.C.row q))).weight ∧ … ≤ (R.P.spot (trSpot R.P 1 (s + 2) q (R.C.col p) (R.C.row (R.P.edge e).node))).weight
  --> drop : 1024 * R.P.thr (s + 1) ≤ … + (R.P.spot (trSpot R.P 0 (s + 1) p (R.C.col (R.P.edge e).node) (R.C.row q))).weight + (R.P.spot (trSpot R.P 1 (s + 2) q (R.C.col p) (R.C.row (R.P.edge e).node))).weight
  --> eΦ : R.Φ (s + 1) p q (R.P.edge e).node = lv (8192 - ↑(R.P.spot (R.P.root (s + 3) (R.P.edge e).node)).weight) * (lv (8192 - ↑(R.P.spot (trSpot R.P 0 (s + 1) p (R.C.col (R.P.edge e).node) (R.C.row q))).weight) * lv (8192 - ↑(R.P.spot (trSpot R.P 1 (s + 2) q (R.C.col p) (R.C.row (R.P.edge e).node))).weight))
  --> ⊢ (long)
  generalize (R.P.spot (trSpot R.P 0 (s + 1) ..)).weight = w0, (R.P.spot (trSpot R.P 1 (s + 2) ..)).weight = w1, R.load .. = o, R.P.thr _ = t at eΦ le drop hn ⊢
  --> w0 w1 o t : ℕ;  eΦ : R.Φ (s + 1) p q (R.P.edge e).node = … * (lv (8192 - ↑w0) * lv (8192 - ↑w1))
  --> le : … ≤ w0 ∧ … ≤ w1;  drop : 1024 * t ≤ 1024 * o + (R.P.edge e).weight + w0 + w1
  --> hn : 60416 + 1024 * t ≤ n + (1024 * o + …)  ⊢ (long)
  generalize hm : min 60416 _ = n
  --> hn : 60416 + 1024 * t ≤ n✝ + …;  hm : min 60416 (n✝ - (R.P.edge e).weight) = n  ⊢ (long)
  obtain ⟨i, hi⟩ : ∃ i : ℤ, i = 52224 + 1024 * t - (1024 * o + w0 + w1) := ⟨_, rfl⟩
  replace he := (mem_filter.1 he).1
  --> he : e ∈ R.edges (R.P.root s y)  ⊢ (long)
  have h1 := abs_le.1 (T.odds he i (59392 + 1024 * t - (1024 * o + w0 + w1)) (by arith hi))
  --> h1 : -(3 / 2 ^ 40 * lv i * R.size e + 4) ≤ ↑(trOdds (R.P.edge e) (59392 + 1024 * t - (1024 * o + w0 + w1))) - lv i * ((-1) ^ (R.P.edge e).neg * R.flow s (y, p, q).1 e) ∧ ↑(trOdds (R.P.edge e) (59392 + 1024 * t - (1024 * o + w0 + w1))) - lv i * ((-1) ^ (R.P.edge e).neg * R.flow s (y, p, q).1 e) ≤ 3 / 2 ^ 40 * lv i * R.size e + 4
  --> ⊢ (long)
  have h2 : lv i * R.size e ≤ lv n := lv_add .. ▸ lv_le (by arith hi hn hm le drop)
  have h3 : lv n ≤ 2 ^ 59 := (two_pow _).ge.trans' (lv_le (by arith hm))
  have h4 := (abs_add_le_of (T.edge e he).2.2 (abs_mul_le_of (abs_div_le_of (k := 60) (abs_mul_le_of (abs_neg_one_pow (R.P.edge e).neg).le
    ((Nat.abs_cast _).trans_le (Nat.cast_le.2 (T.edge e he).2.1)))) (abs_of_pos (a := R.size e) (lv_pos _)).le))
  --> h4 : |R.flow s (y, p, q).1 e - (-1) ^ (R.P.edge e).neg * ↑(R.P.edge e).mant / 2 ^ 60 * R.size e + (-1) ^ (R.P.edge e).neg * ↑(R.P.edge e).mant / 2 ^ 60 * R.size e| ≤ R.size e / 2 ^ 39 + 1 * ↑(2 ^ 60) / 2 ^ 60 * R.size e
  --> ⊢ (long)
  rw [sub_add_cancel, Nat.cast_pow, Nat.cast_two] at h4
  --> h4 : |R.flow s (y, p, q).1 e| ≤ R.size e / 2 ^ 39 + 1 * 2 ^ 60 / 2 ^ 60 * R.size e  ⊢ (long)
  replace h4 := abs_le.1 (abs_mul_le_of (abs_of_pos (lv_pos i)).le (abs_mul_le_of (abs_neg_one_pow (R.P.edge e).neg).le h4))
  --> h4 : -(lv i * (1 * (R.size e / 2 ^ 39 + 1 * 2 ^ 60 / 2 ^ 60 * R.size e))) ≤ lv i * ((-1) ^ (R.P.edge e).neg * R.flow s (y, p, q).1 e) ∧ lv i * ((-1) ^ (R.P.edge e).neg * R.flow s (y, p, q).1 e) ≤ lv i * (1 * (R.size e / 2 ^ 39 + 1 * 2 ^ 60 / 2 ^ 60 * R.size e))
  --> ⊢ (long)
  have h5 := sway_le hW hs w
  --> h5 : |R.sway s (p, q, R.dst e) / R.Φ (s + 1) p q (R.dst e)| ≤ 2049 / 1024  ⊢ (long)
  have eq : lv (1024 * (t - o - 24)) * (R.coef s y e * R.sway s (p, q, R.dst e)) =
      lv i * ((-1) ^ (R.P.edge e).neg * R.flow s y e) * ((-1) ^ (R.P.edge e).neg * (R.sway s (p, q, R.dst e) / R.Φ (s + 1) p q (R.dst e))) / 2 ^ 59 := by
    rw [show lv _ = lv i * R.β (R.P.root (s + 3) (R.dst e)) / R.Φ (s + 1) p q (R.dst e) / 2 ^ 59 by
      simp only [dst, eΦ, β, two_pow, ← lv_add, ← lv_sub]; exact lv_eq (by arith hi), flow]
    --> ⊢ lv i * R.β (R.P.root (s + 3) (R.dst e)) / R.Φ (s + 1) p q (R.dst e) / 2 ^ 59 * … = lv i * ((-1) ^ (R.P.edge e).neg * (R.coef s y e * R.β (R.P.root (s + 3) (R.dst e)))) * … / 2 ^ 59
    obtain e | e := neg_one_pow_eq_or ℝ (R.P.edge e).neg <;> rw [e] <;> ring
  simp only [↓eq, show 1024 * t ≤ 1024 * o + w0 + w1 + (R.P.edge e).weight by arith drop, true_and]
  generalize lv i * (_ * R.flow ..) = x, trOdds .. = A at h1 h4
  --> x : ℝ;  A : ℕ
  --> h1 : -(3 / 2 ^ 40 * lv i * R.size e + 4) ≤ ↑A - x ∧ ↑A - x ≤ 3 / 2 ^ 40 * lv i * R.size e + 4
  --> h4 : -(lv i * (1 * (R.size e / 2 ^ 39 + 1 * 2 ^ 60 / 2 ^ 60 * R.size e))) ≤ x ∧ x ≤ lv i * (1 * (R.size e / 2 ^ 39 + 1 * 2 ^ 60 / 2 ^ 60 * R.size e))
  --> ⊢ (long)
  refine ⟨(abs_div_le_of (k := 59) (abs_mul_le_of (a := 2 ^ 59 + 2 ^ 20) (abs_le.2 ⟨?_, ?_⟩) (abs_mul_le_of (abs_neg_one_pow _).le h5))).trans (by norm_num),
    fun u => if u < A / 2 ^ 16 then (-1) ^ (c + (R.P.edge e).neg) * R.sway s (p, q, R.dst e) / R.Φ (s + 1) p q (R.dst e) else 0, fun j u => ?_, ?_⟩
  --> ⊢ -(2 ^ 59 + 2 ^ 20) ≤ x
  iterate 2 linarith only [h2, h3, h4.1, h4.2]
  --> j u : ℕ  ⊢ (long)
  · beta_reduce
    split
    --> h✝ : u < A / 2 ^ 16
    --> ⊢ Mean 2 (fun d => ∑ x ∈ range 2, if s < 3 * R.C.W + 3 - x * R.S then W.walk (s + 1) (3 * R.C.W + 3 - x * R.S) (512 * p) (512 * q) (256 * (2 * (R.P.edge e).node + (c + (R.P.edge e).neg) % 2) + K) d (1024 * (j + 256 * (3 * R.C.W + 3 - x * R.S))) else K) (K * 2) (↑K * ((-1) ^ (c + (R.P.edge e).neg) * R.sway s (p, q, R.dst e) / R.Φ (s + 1) p q (R.dst e))) R.bias
    exacts [walk_spec hW hs w (fun t => 1024 * (j + 256 * t)) _, .congr (.const (by positivity)) (mul_zero _).symm]
  --> ⊢ |∑ u ∈ range (TrPow n / 2 ^ 16 + 2 ^ 32), (fun u => if u < A / 2 ^ 16 then (-1) ^ (c + (R.P.edge e).neg) * R.sway s (p, q, R.dst e) / R.Φ (s + 1) p q (R.dst e) else 0) u - 2 ^ 43 * (-1) ^ c * (x * ((-1) ^ (R.P.edge e).neg * (R.sway s (p, q, R.dst e) / R.Φ (s + 1) p q (R.dst e))) / 2 ^ 59)| ≤ 64
  have h6 : |2 ^ 16 * min ((TrPow n / 2 ^ 16 + 2 ^ 32 : ℕ) : ℝ) (A / 2 ^ 16 : ℕ) - x| ≤ 30 * 2 ^ 16 := by
    have this (n : ℕ) : (2 ^ 16 * (n / 2 ^ 16 : ℕ) : ℝ) ≤ n ∧ n ≤ (2 ^ 16 * ((n / 2 ^ 16 : ℕ) + 1) : ℝ) := by clear * -; norm_cast; /-> ⊢ 2 ^ 16 * (n / 2 ^ 16) ≤ n ∧ n ≤ 2 ^ 16 * (n / 2 ^ 16 + 1) -/ omega
    rw [mul_min_of_nonneg _ _ (by positivity)]
    --> ⊢ |min (2 ^ 16 * ↑(TrPow n / 2 ^ 16 + 2 ^ 32)) (2 ^ 16 * ↑(A / 2 ^ 16)) - x| ≤ 30 * 2 ^ 16
    simp only [abs_le, le_sub_iff_add_le, sub_le_iff_le_add, le_min_iff, min_le_iff, Nat.cast_add, Nat.cast_pow, Nat.cast_ofNat]
    --> ⊢ (-(30 * 2 ^ 16) + x ≤ 2 ^ 16 * (↑(TrPow n / 2 ^ 16) + 2 ^ 32) ∧ -(30 * 2 ^ 16) + x ≤ 2 ^ 16 * ↑(A / 2 ^ 16)) ∧ (2 ^ 16 * (↑(TrPow n / 2 ^ 16) + 2 ^ 32) ≤ 30 * 2 ^ 16 + x ∨ 2 ^ 16 * ↑(A / 2 ^ 16) ≤ 30 * 2 ^ 16 + x)
    refine ⟨⟨?_, ?_⟩, .inr ?_⟩ <;> linarith only [h1.1, h1.2, h2, h3, h4.2, neg_le_of_abs_le (pow_spec n n rfl), (this A).1, (this A).2, (this (TrPow n)).2]
  rw [sum_coin]
  --> ⊢ |min ↑(TrPow n / 2 ^ 16 + 2 ^ 32) ↑(A / 2 ^ 16) * (… / R.Φ (s + 1) p q (R.dst e)) - …| ≤ 64
  exact ((abs_div_le_of (k := 16) (abs_mul_le_of h6 (abs_mul_le_of (abs_neg_one_pow (c + (R.P.edge e).neg)).le h5))).trans (by norm_num)).trans_eq' (congrArg _ (by ring))

#pace
omit hW in
theorem At.outs (hs : s < R.S) (a : R.At s y p q g h k) : (trOuts R.P (R.cell g h k).slot).set = R.port s (R.C.col q) (R.C.row p) y ∧ (trOuts R.P (R.cell g h k).slot).n < 2 ^ 24 := by
  obtain ⟨-, hy, hq, hp, -⟩ := a.present.1
  --> hy : y ∈ R.layer (s + 0);  hq : R.C.col q < R.D;  hp : R.C.row p < R.D
  have T := R.ok.tree (s := s) (by have := R.sizes; omega) hy
  --> T : R.Tree s y
  refine (and_iff_left_of_imp fun e => T.root.short.trans_le' ?_).2 (by rw [T.port hq hp, if_pos a.tied.2.1, trOuts, a.cell.slot.spot, edges])
  --> e : (trOuts R.P (R.cell g h k).slot).set = R.port s (R.C.col q) (R.C.row p) y
  --> ⊢ (trOuts R.P (R.cell g h k).slot).n ≤ (R.P.spot (R.P.root s y)).edges.n
  simpa only [edges, TrRange.set, Nat.card_Ico, Nat.add_sub_cancel_left] using card_le_card (e.trans_subset (filter_subset ..))

#pace
omit hW in
theorem At.code (a : R.At s y p q g h k) : letI x := R.cell g h k; letI l := R.load s y p q
    trCodes R.P x % 128 = l ∧ l ≤ 73 ∧ 1024 * (trCodes R.P x / 2 ^ 17) ≤ (R.P.spot (R.P.member 0 x.slot).spot).weight + (1024 * l + R.rest s y p q) := by
  obtain ⟨Y, M, I, -⟩ := a.cell
  --> Y : R.Is 0 s y (R.C.col q) (R.C.row p) (R.P.family g h).n (R.P.member 0 (R.cell g h k).slot)
  --> M : R.Is 1 s p (R.C.col y) (R.C.row q) (R.P.group 1 g).members.n (R.P.member 1 (R.cell g h k).mid)
  --> I : R.Is 2 s q (R.C.col p) (R.C.row y) (R.P.group 2 h).members.n (R.P.member 2 (R.cell g h k).item)
  have key {c l u v} (h : c = l * 131073 + 128 * (u + v) ∧ l ≤ 73) : c % 128 = l ∧ l ≤ 73 ∧ 1024 * (c / 2 ^ 17) ≤ u + (1024 * l + v) := by arith h
  with_reducible apply key
  --> ⊢ trCodes R.P (R.cell g h k) = R.load s y p q * 131073 + 128 * (… + R.rest s y p q) ∧ R.load s y p q ≤ 73
  have := And.intro Y.shift (And.intro M.shift (And.intro I.shift (add_le_add (M.capped one_ne_zero) (I.capped two_ne_zero))))
  --> this : ((R.P.member 0 (R.cell g h k).slot).shift = R.P.shift 0 y ∧ (R.P.member 0 (R.cell g h k).slot).shift < 16) ∧ ((R.P.member 1 (R.cell g h k).mid).shift = R.P.shift 1 p ∧ (R.P.member 1 (R.cell g h k).mid).shift < 16) ∧ ((R.P.member 2 (R.cell g h k).item).shift = R.P.shift 2 q ∧ (R.P.member 2 (R.cell g h k).item).shift < 16) ∧ (R.P.member 1 (R.cell g h k).mid).depth + (R.P.member 2 (R.cell g h k).item).depth ≤ 14 + 14
  simp only [trCodes, trCode, M.spot, I.spot, rest, load, old, ← M.depth, ← I.depth, Nat.reduceEqDiff, ↓reduceIte]
  arith this

#pace
theorem trial_spec (hs : s < R.S) (a : R.At s y p q g h k) : letI x := R.cell g h k; ∃ G : ℝ, Mean 1 (W.trial s x) (K * 2 * J) G (R.bias + 1 / 2 ^ 27) ∧
    span W R.P s x * G = K * (64 * (-1) ^ (trWide R.P x % 2) * (R.scale s y p q * R.lost s (y, p, q))) := by
  obtain ⟨out, short⟩ := a.outs hs
  --> out : (trOuts R.P (R.cell g h k).slot).set = R.port s (R.C.col q) (R.C.row p) y
  --> short : (trOuts R.P (R.cell g h k).slot).n < 2 ^ 24
  have e := hW.trial_eq s (R.cell g h k)
  have key {c t u v} (ht : t ≤ 256) (h : 1024 * c ≤ u + v) : 60416 + 1024 * t ≤ 54272 + 1024 * trTop (TrBucket (t + 6 - c)) + u + v := by
    have : t + 6 - c ≤ trTop (TrBucket (t + 6 - c)) := le_top _ (by arith ht)
    arith this h
  choose! _ μ h1 h2 using fun i hi => spawn_spec hW hs a (out.subset ((add_mem_set (k := i)).2 hi)) (trWide R.P (R.cell g h k) % 2) (key (thr_le (s := s + 1) hs).2.1 a.code.2.2)
  --> h✝ : ∀ i < (trOuts R.P (R.cell g h k).slot).n, |R.scale s y p q * R.loss s y p q ((trOuts R.P (R.cell g h k).slot).lo + i)| ≤ 2.1
  --> μ : ℕ → ℕ → ℝ
  --> h1 : ∀ i < (trOuts R.P (R.cell g h k).slot).n, ∀ (j u : ℕ), Mean 2 (fun d => W.spawn s (R.P.member 1 (R.cell g h k).mid) (R.P.member 2 (R.cell g h k).item) ((trOuts R.P (R.cell g h k).slot).lo + i) (R.load s y p q) (trWide R.P (R.cell g h k) % 2) j u d) (K * 2) (↑K * μ i u) R.bias
  simp only [funext e, span, a.code.1, lost, ← out, sum_set]
  clear * - hW h1 h2 short
  generalize R.cell g h k = x at *
  --> x : TrCell;  short : (trOuts R.P x.slot).n < 2 ^ 24
  --> h1 : ∀ i < (trOuts R.P x.slot).n, ∀ (j u : ℕ), Mean 2 (fun d => W.spawn s (R.P.member 1 x.mid) (R.P.member 2 x.item) ((trOuts R.P x.slot).lo + i) (R.load s y p q) (trWide R.P x % 2) j u d) (K * 2) (↑K * μ i u) R.bias
  --> h2 : ∀ i < (trOuts R.P x.slot).n, |∑ u ∈ range (TrPow (min 60416 (54272 + 1024 * trTop (TrBucket (R.P.thr (s + 1) + 6 - trCodes R.P x / 2 ^ 17)) + (R.P.spot (R.P.member 0 x.slot).spot).weight - (R.P.edge ((trOuts R.P x.slot).lo + i)).weight)) / 2 ^ 16 + 2 ^ 32), μ i u - 2 ^ 43 * (-1) ^ (trWide R.P x % 2) * (R.scale s y p q * R.loss s y p q ((trOuts R.P x.slot).lo + i))| ≤ 64
  --> ⊢ (long)
  generalize hb : TrBucket _ = b at *
  --> b : ℕ;  hb : TrBucket (R.P.thr (s + 1) + 6 - trCodes R.P x / 2 ^ 17) = b
  --> h2 : ∀ i < (trOuts R.P x.slot).n, |∑ u ∈ range (TrPow (min 60416 (54272 + 1024 * trTop b + … - …)) / 2 ^ 16 + 2 ^ 32), μ i u - …| ≤ 64
  --> ⊢ (long)
  replace hb : b < 16 := by grw [← hb, TrBucket, sum_le_card_nsmul _ _ 1 fun _ _ => min_le_left .., card_range]; /-> ⊢ 15 • 1 < 16 -/ decide
  have le := Nat.lt_mul_div_succ (trSum (trOuts R.P x.slot).n (trShares R.P x.slot b)) (mul_pos hW.sizes.1 (Nat.two_pow_pos 37))
  --> le : trSum (trOuts R.P x.slot).n (trShares R.P x.slot b) < J * 2 ^ 37 * (trSum (trOuts R.P x.slot).n (trShares R.P x.slot b) / (J * 2 ^ 37) + 1)
  --> ⊢ (long)
  have eq := hW.Span_eq (x.slot * 16 + b)
  --> eq : W.Span (x.slot * 16 + b) = trSum (trOuts R.E.P ((x.slot * 16 + b) / 16)).n (trShares R.E.P ((x.slot * 16 + b) / 16) ((x.slot * 16 + b) % 16)) / (J * 2 ^ 37) + 1
  --> ⊢ (long)
  rw [index_div hb, Nat.mul_add_mod_of_lt hb] at eq
  --> eq : W.Span (x.slot * 16 + b) = trSum (trOuts R.E.P x.slot).n (trShares R.E.P x.slot b) / (J * 2 ^ 37) + 1
  --> ⊢ (long)
  rw [← eq, mul_right_comm, mul_assoc] at le
  --> le : trSum (trOuts R.P x.slot).n (trShares R.P x.slot b) < J * (W.Span (x.slot * 16 + b) * 2 ^ 37)
  --> ⊢ (long)
  generalize W.Span .. = n at le
  --> n : ℕ;  le : trSum (trOuts R.P x.slot).n (trShares R.P x.slot b) < J * (n * 2 ^ 37)  ⊢ (long)
  have pos := Nat.pos_of_mul_pos_right (Nat.pos_of_lt_mul_left le)
  --> pos : 0 < n  ⊢ (long)
  have big (i) : 2 ^ 32 ≤ trShares R.P x.slot b i := by rw [trShares]; /-> ⊢ 2 ^ 32 ≤ (fun k => TrPow (min 60416 (54272 + 1024 * trTop b + (R.P.spot (R.P.member 0 x.slot).spot).weight - (R.P.edge ((trOuts R.P x.slot).lo + k)).weight)) / 2 ^ 16 + 2 ^ 32) i -/ exact Nat.le_add_left ..
  refine ⟨_, comb_spec _ (K * μ · ·) (fun i => K * (2 ^ 43 * (-1) ^ (trWide R.P x % 2) * (R.scale s y p q * R.loss s y p q ((trOuts R.P x.slot).lo + i))))
    (2 ^ 32) short (by positivity) (by positivity) le h1 big fun i hi => ?_, ?_⟩
  --> i : ℕ;  hi : i < (trOuts R.P x.slot).n
  --> ⊢ |∑ z ∈ range (trShares R.P x.slot b i), ↑K * μ i z - ↑K * (2 ^ 43 * (-1) ^ (trWide R.P x % 2) * (R.scale s y p q * R.loss s y p q ((trOuts R.P x.slot).lo + i)))| ≤ ↑(2 ^ 32) * (↑(K * 2) * (1 / 2 ^ 27))
  · simp only [← mul_sum, ← mul_sub, trShares]
    --> ⊢ |↑K * (∑ i_1 ∈ range (TrPow (min 60416 (54272 + 1024 * trTop b + (R.P.spot (R.P.member 0 x.slot).spot).weight - (R.P.edge ((trOuts R.P x.slot).lo + i)).weight)) / 2 ^ 16 + 2 ^ 32), μ i i_1 - 2 ^ 43 * (-1) ^ (trWide R.P x % 2) * …)| ≤ …
    exact (abs_mul_le_of K.abs_cast.le (h2 i hi)).trans_eq (by push_cast; /-> ⊢ ↑K * 64 = 4294967296 * (↑K * 2 * (1 / 2 ^ 27)) -/ ring)
  --> ⊢ ↑n * ((∑ k ∈ range (trOuts R.P x.slot).n, ↑K * (2 ^ 43 * (-1) ^ (trWide R.P x % 2) * (R.scale s y p q * R.loss s y p q ((trOuts R.P x.slot).lo + k)))) / ↑(n * 2 ^ 37)) = ↑K * (64 * (-1) ^ (trWide R.P x % 2) * (R.scale s y p q * ∑ i ∈ range (trOuts R.P x.slot).n, R.loss s y p q ((trOuts R.P x.slot).lo + i)))
  simp only [← mul_sum, Nat.cast_mul, Nat.cast_pow, Nat.cast_two]
  --> ⊢ ↑n * (↑K * (2 ^ 43 * (-1) ^ (trWide R.P x % 2) * …) / (↑n * 2 ^ 37)) = ↑K * (64 * (-1) ^ (trWide R.P x % 2) * (R.scale s y p q * ∑ i ∈ range (trOuts R.P x.slot).n, R.loss s y p q ((trOuts R.P x.slot).lo + i)))
  field

#pace
omit hW in
theorem At.width (a : R.At s y p q g h k) : letI x := trWide R.P (R.cell g h k); |R.tensor s (y, p, q) * 2 ^ (16 + R.load s y p q) - (-1) ^ (x % 2) * (x / 2 : ℕ)| ≤ 2.5 := by
  have le : (2 : ℝ) ^ (R.load s y p q - 43) ≤ 2 ^ 30 := pow_le_pow_right₀ one_le_two (Nat.sub_le_of_le_add a.code.2.1)
  have r := a.inRange.1 2
  --> r : |↑(R.stored s y p q 2) - 2 ^ 59| ≤ 2 ^ 59
  simp only [trWide, width_eq, a.code.1, a.cell.planes, tensor, planes]
  generalize R.load .. = l, R.stored s y p q = v at le r
  --> l : ℕ;  v : ℕ → ℕ;  le : 2 ^ (l - 43) ≤ 2 ^ 30;  r : |↑(v 2) - 2 ^ 59| ≤ 2 ^ 59
  --> ⊢ |((↑(v 0) - 2 ^ 59) * 2 ^ 90 + (↑(v 1) - 2 ^ 59) * 2 ^ 45 + (↑(v 2) - 2 ^ 59)) / 2 ^ 149 * 2 ^ (16 + l) - ((-1) ^ if (v 0 - 2 ^ 59) * P2 (l - 43) + v 1 / P2 (45 - (l - 43)) < (2 ^ 59 - v 0 + 2 ^ 14) * P2 (l - 43) then 1 else 0) * ↑(absDiff ((v 0 - 2 ^ 59) * P2 (l - 43) + v 1 / P2 (45 - (l - 43))) ((2 ^ 59 - v 0 + 2 ^ 14) * P2 (l - 43)) / P2 (43 - l))| ≤ 2.5
  clear * - le r
  have e1 : (2 : ℝ) ^ (16 + l) = 2 ^ 59 * 2 ^ (l - 43) / 2 ^ (43 - l) := eq_div_of_mul_eq (by simp) (by rw [← pow_add, ← pow_add]; /-> ⊢ 2 ^ (16 + l + (43 - l)) = 2 ^ (59 + (l - 43)) -/ exact congrArg _ (by omega))
  have e2 : (2 : ℝ) ^ (45 - (l - 43)) = 2 ^ 45 / 2 ^ (l - 43) := pow_sub₀ _ two_ne_zero (((pow_le_pow_iff_right₀ one_lt_two).1 le).trans (by decide))
  generalize hx : _ + v 1 / _ = x, hy : (_ + 2 ^ 14 : ℕ) * _ = y
  --> x : ℕ;  hx : (v 0 - 2 ^ 59) * P2 (l - 43) + v 1 / P2 (45 - (l - 43)) = x
  --> hy : (2 ^ 59 - v 0 + 2 ^ 14) * P2 (l - 43) = y
  --> ⊢ |… - ((-1) ^ if x < y then 1 else 0) * ↑(absDiff x y / P2 (43 - l))| ≤ 2.5
  generalize l - 43 = u, 43 - l = d at *
  --> u d : ℕ;  le : 2 ^ u ≤ 2 ^ 30;  e1 : 2 ^ (16 + l) = 2 ^ 59 * 2 ^ u / 2 ^ d
  --> e2 : 2 ^ (45 - u) = 2 ^ 45 / 2 ^ u;  hx : (v 0 - 2 ^ 59) * P2 u + v 1 / P2 (45 - u) = x
  --> hy : (2 ^ 59 - v 0 + 2 ^ 14) * P2 u = y
  --> ⊢ |… - ((-1) ^ if x < y then 1 else 0) * ↑(absDiff x y / P2 d)| ≤ 2.5
  dsimp only [P2] at hx hy ⊢
  --> hx : (v 0 - 2 ^ 59) * 2 ^ u + v 1 / 2 ^ (45 - u) = x;  hy : (2 ^ 59 - v 0 + 2 ^ 14) * 2 ^ u = y
  --> ⊢ |… - ((-1) ^ if x < y then 1 else 0) * ↑(absDiff x y / 2 ^ d)| ≤ 2.5
  have sg := signed x y
  --> sg : ↑x - ↑y = (if x < y then -1 else 1) * ↑(absDiff x y)
  generalize absDiff x y = n at sg
  --> n : ℕ;  sg : ↑x - ↑y = (if x < y then -1 else 1) * ↑n
  --> ⊢ |… - ((-1) ^ if x < y then 1 else 0) * ↑(n / 2 ^ d)| ≤ 2.5
  refine ((abs_add_le_of ((abs_div_le_of (k := d) (abs_add_le_of (abs_div_two (v 1) (45 - u)) (abs_div_le_of (k := 90) (abs_mul_le_of (abs_two_pow.trans le) r)))).trans
    (div_le_self (by norm_num) (one_le_pow₀ one_le_two))) (abs_mul_le_of (abs_neg_one_pow (if x < y then 1 else 0)).le (abs_div_two n d))).trans (by norm_num)).trans_eq' (congrArg _ ?_)
  --> ⊢ (↑(v 1) / 2 ^ (45 - u) - ↑(v 1 / 2 ^ (45 - u)) + 2 ^ u * (↑(v 2) - 2 ^ 59) / 2 ^ 90) / 2 ^ d + ((-1) ^ if x < y then 1 else 0) * (↑n / 2 ^ d - ↑(n / 2 ^ d)) = …
  simp only [← Nat.cast_inj (R := ℝ), Nat.cast_add, Nat.cast_mul, Nat.cast_pow, Nat.cast_two] at hx hy
  --> hx : ↑(v 0 - 2 ^ 59) * 2 ^ u + ↑(v 1 / 2 ^ (45 - u)) = ↑x
  --> hy : (↑(2 ^ 59 - v 0) + 2 ^ 14) * 2 ^ u = ↑y
  have e := cast_sub_sub (v 0) (2 ^ 59)
  --> e : ↑(v 0 - 2 ^ 59) - ↑(2 ^ 59 - v 0) = ↑(v 0) - ↑(2 ^ 59)
  simp only [e1, e2, div_div_eq_mul_div, pow_ite, pow_one, pow_zero, Nat.cast_pow, Nat.cast_two] at e ⊢
  --> e : ↑(v 0 - 2 ^ 59) - ↑(2 ^ 59 - v 0) = ↑(v 0) - 2 ^ 59
  --> ⊢ (↑(v 1) * 2 ^ u / 2 ^ 45 - ↑(v 1 / 2 ^ (45 - u)) + 2 ^ u * (↑(v 2) - 2 ^ 59) / 2 ^ 90) / 2 ^ d + (if x < y then -1 else 1) * (↑n / 2 ^ d - ↑(n / 2 ^ d)) = … * (2 ^ 59 * 2 ^ u / 2 ^ d) - (if x < y then -1 else 1) * ↑(n / 2 ^ d)
  linear_combination (hy - hx - sg + 2 ^ u * e) / 2 ^ d

#pace
theorem block_spec {d} (hd : W.total d < 2 ^ 62) (b : R.Block g h) (hs : R.P.step g < R.S) (h0 : (R.B g h).n ≠ 0) : ∃ m, Estimates Λ (W.block g h) m ∧
    |R.inner g h (R.lift g h fun s w => R.tensor s w * R.lost s w * R.gain) - N * m| ≤ R.inner g h fun k => ((trOuts R.P (R.cell g h k).slot).n / 3 + 1 : ℕ) := by
  obtain ⟨-, hJ, hΛ, N0, W0 : R.C.W < _, K0, -⟩ := hW.sizes
  --> hJ : K * 2 * J < Λ;  hΛ : Λ ≤ 1024;  N0 : 0 < N;  W0 : R.C.W < 80;  K0 : 0 < K
  obtain ⟨n, hn⟩ := Nat.le.dest (thr_le (s := _ + 1) hs).1
  --> n : ℕ;  hn : R.unit + 21 + n = R.P.thr (R.P.step g + 1)
  have ex (k) (hk : k < R.cells g h) (lt : (R.cell g h k).pos < (R.B g h).n) : ∃ G : ℝ, letI x := R.cell g h k
      Mean 1 (W.trial (R.P.step g) x) (K * 2 * J) G (R.bias + 1 / 2 ^ 27) ∧
      |R.lift g h (fun s w => R.tensor s w * R.lost s w * R.gain) k - (trWide R.P x / 2 * span W R.P (R.P.step g) x : ℕ) * G / K / 2 ^ (n + 10)| ≤ ((trOuts R.P x.slot).n / 3 + 1 : ℕ) := by
    obtain ⟨s, y, p, q, a⟩ := b.at hk lt
    --> s y p q : ℕ;  a : R.At s y p q g h k
    rw [a.nodes.1] at hs hn ⊢
    --> hn : R.unit + 21 + n = R.P.thr (s + 1);  hs : s < R.S
    --> ⊢ ∃ G, Mean 1 (W.trial s (R.cell g h k)) (K * 2 * J) G (R.bias + 1 / 2 ^ 27) ∧ |… - ↑(trWide R.P (R.cell g h k) / 2 * span W R.P s (R.cell g h k)) * G / ↑K / 2 ^ (n + 10)| ≤ …
    refine (trial_spec hW hs a).imp fun G => .imp_right fun e => ?_
    --> G : ℝ
    --> e : ↑(span W R.P s (R.cell g h k)) * G = ↑K * (64 * (-1) ^ (trWide R.P (R.cell g h k) % 2) * (R.scale s y p q * R.lost s (y, p, q)))
    --> ⊢ |R.lift g h (fun s w => R.tensor s w * R.lost s w * R.gain) k - ↑(trWide R.P (R.cell g h k) / 2 * span W R.P s (R.cell g h k)) * G / ↑K / 2 ^ (n + 10)| ≤ ↑((trOuts R.P (R.cell g h k).slot).n / 3 + 1)
    have le (e he) := (spawn_spec (e := e) hW hs a he 0 le_self_add).1
    --> le : ∀ e ∈ R.port s (R.C.col q) (R.C.row p) y, |R.scale s y p q * R.loss s y p q e| ≤ 2.1
    rw [a.lift, Nat.cast_mul, mul_assoc _ _ G, e,
      show R.gain = 2 ^ (16 + R.load s y p q) * R.scale s y p q / 2 ^ 4 / 2 ^ n by simp only [two_pow, ← lv_add, ← lv_sub]; /-> ⊢ R.gain = lv (1024 * ↑(16 + R.load s y p q) + 1024 * (↑(R.P.thr (s + 1)) - ↑(R.load s y p q) - 24) - 1024 * ↑4 - 1024 * ↑n) -/ exact lv_eq (by arith hn)]
    --> ⊢ |R.tensor s (y, p, q) * R.lost s (y, p, q) * (2 ^ (16 + R.load s y p q) * R.scale s y p q / 2 ^ 4 / 2 ^ n) - ↑(trWide R.P (R.cell g h k) / 2) * (↑K * (64 * (-1) ^ (trWide R.P (R.cell g h k) % 2) * (R.scale s y p q * R.lost s (y, p, q)))) / ↑K / 2 ^ (n + 10)| ≤ …
    simp only [lost, ← (a.outs hs).1, sum_set] at le ⊢
    --> le : ∀ e ∈ (trOuts R.P (R.cell g h k).slot).set, |R.scale s y p q * R.loss s y p q e| ≤ 2.1
    --> ⊢ |(R.tensor s (y, p, q) * ∑ i ∈ range (trOuts R.P (R.cell g h k).slot).n, R.loss s y p q ((trOuts R.P (R.cell g h k).slot).lo + i)) * … - ↑(trWide R.P (R.cell g h k) / 2) * (↑K * (… * (R.scale s y p q * ∑ i ∈ range (trOuts R.P (R.cell g h k).slot).n, R.loss s y p q ((trOuts R.P (R.cell g h k).slot).lo + i)))) / ↑K / 2 ^ (n + 10)| ≤ …
    generalize trOuts .. = r at le
    --> r : TrRange;  le : ∀ e ∈ r.set, |R.scale s y p q * R.loss s y p q e| ≤ 2.1
    --> ⊢ |(R.tensor s (y, p, q) * ∑ i ∈ range r.n, R.loss s y p q (r.lo + i)) * … - ↑(trWide R.P (R.cell g h k) / 2) * (↑K * (… * (R.scale s y p q * ∑ i ∈ range r.n, R.loss s y p q (r.lo + i)))) / ↑K / 2 ^ (n + 10)| ≤ ↑(r.n / 3 + 1)
    have := (Nat.cast_lt (α := ℝ)).2 (Nat.lt_mul_div_succ r.n three_pos)
    --> this : ↑r.n < ↑(3 * (r.n / 3 + 1))
    rw [Nat.cast_mul, Nat.cast_ofNat] at this
    --> this : ↑r.n < 3 * ↑(r.n / 3 + 1)
    refine (((abs_div_le_of (k := n) (abs_div_le_of (k := 4) (abs_mul_le_of a.width (Mean.abs_sum_le fun i hi => le _ (add_mem_set.2 hi))))).trans
      (div_le_self (by positivity) (one_le_pow₀ one_le_two))).trans (by linarith only [this, r.n.cast_nonneg (α := ℝ)])).trans_eq' (congrArg _ ?_)
    rw [← mul_sum]
    --> ⊢ (R.tensor s (y, p, q) * 2 ^ (16 + R.load s y p q) - … * ↑(trWide R.P (R.cell g h k) / 2)) * … / 2 ^ 4 / 2 ^ n = (R.tensor s (y, p, q) * ∑ i ∈ range r.n, R.loss s y p q (r.lo + i)) * (2 ^ (16 + R.load s y p q) * R.scale s y p q / 2 ^ 4 / 2 ^ n) - ↑(trWide R.P (R.cell g h k) / 2) * (↑K * (64 * (-1) ^ (trWide R.P (R.cell g h k) % 2) * (R.scale s y p q * ∑ i ∈ range r.n, R.loss s y p q (r.lo + i)))) / ↑K / 2 ^ (n + 10)
    field
  choose! G h1 h2 using ex
  --> G : ℕ → ℝ
  --> h1 : ∀ k < R.cells g h, (R.cell g h k).pos < (R.B g h).n → Mean 1 (W.trial (R.P.step g) (R.cell g h k)) (K * 2 * J) (G k) (R.bias + 1 / 2 ^ 27)
  --> h2 : ∀ k < R.cells g h, (R.cell g h k).pos < (R.B g h).n → |R.lift g h (fun s w => R.tensor s w * R.lost s w * R.gain) k - ↑(trWide R.P (R.cell g h k) / 2 * span W R.P (R.P.step g) (R.cell g h k)) * G k / ↑K / 2 ^ (n + 10)| ≤ ↑((trOuts R.P (R.cell g h k).slot).n / 3 + 1)
  obtain ⟨w, e, hw⟩ := widths_spec hW R.zero hd b.1 b.2 hs h0
  --> w : ℕ → ℕ
  --> e : ∀ (f : (ℕ → ℕ) → ℕ), trWidths R.E (trView R.E g h) W.Code W.Span f = f fun x => trSum x w
  --> hw : ∀ k < (trView R.E g h).rows * (trView R.E g h).B.width, trTame R.E (trView R.E g h) k = 1 ∧ w k = if ((trView R.E g h).cell k).pos < (trView R.E g h).B.n then trWide R.E.P ((trView R.E g h).cell k) / 2 * span W R.E.P (trView R.E g h).s ((trView R.E g h).cell k) else 0
  simp only [funext (hW.block_eq g h), e]
  --> ⊢ ∃ m, Estimates Λ (fun x => trTrials ((trView R.E g h).rows * (trView R.E g h).B.width) (fun x => trSum x w) (N * K * P2 (R.P.thr ((trView R.E g h).s + 1) - (R.unit + 11))) (fun k e => W.trial (trView R.E g h).s ((trView R.E g h).cell k) e) (K * 2 * J) W.Stat x) m ∧ …
  refine ⟨_, trials_spec G b.valid.small (mul_pos (mul_pos N0 K0) (Nat.two_pow_pos _)) (by positivity) (fun k hk hz => h1 k hk (ite_ne_right_iff.1 ((hw k hk).2.symm.trans_ne hz)).1)
    fun F m h => funext hW.Stat_eq ▸ stat_spec h hJ hΛ ?_, (b.le fun a => h2 _ a.block.2.1 a.block.2.2).trans_eq' (congrArg (|_ - ·|) ?_)⟩
  --> b : R.Block g h✝;  h0 : (R.B g h✝).n ≠ 0
  --> h1 : ∀ k < R.cells g h✝, (R.cell g h✝ k).pos < (R.B g h✝).n → Mean 1 (W.trial (R.P.step g) (R.cell g h✝ k)) (K * 2 * J) (G k) (R.bias + 1 / 2 ^ 27)
  --> h2 : ∀ k < R.cells g h✝, (R.cell g h✝ k).pos < (R.B g h✝).n → |R.lift g h✝ … k - ↑(trWide R.P (R.cell g h✝ k) / 2 * span W R.P (R.P.step g) (R.cell g h✝ k)) * G k / ↑K / 2 ^ (n + 10)| ≤ ↑((trOuts R.P (R.cell g h✝ k).slot).n / 3 + 1)
  --> e : ∀ (f : (ℕ → ℕ) → ℕ), trWidths R.E (trView R.E g h✝) W.Code W.Span f = f fun x => trSum x w
  --> hw : ∀ k < (trView R.E g h✝).rows * (trView R.E g h✝).B.width, trTame R.E (trView R.E g h✝) k = 1 ∧ w k = if ((trView R.E g h✝).cell k).pos < (trView R.E g h✝).B.n then trWide R.E.P ((trView R.E g h✝).cell k) / 2 * span W R.E.P (trView R.E g h✝).s ((trView R.E g h✝).cell k) else 0
  --> F : Draw → ℕ;  m : ℝ;  h : Mean 0 F (K * 2 * J) m (R.bias + 1 / 2 ^ 27)
  --> ⊢ 2 ^ 24 * (↑(K * 2 * J) * (R.bias + 1 / 2 ^ 27)) ≤ ↑((K * J + 1) / 2)
  · grw [bias, show R.C.W ≤ 80 by arith W0]
    --> ⊢ 2 ^ 24 * (↑(K * 2 * J) * ((3 * ↑80 + 4) / 2 ^ 35 + 1 / 2 ^ 27)) ≤ ↑((K * J + 1) / 2)
    have : K * J ≤ 2 * ((K * J + 1) / 2) := by arith
    generalize (K * J + 1) / 2 = z at this
    --> z : ℕ;  this : K * J ≤ 2 * z  ⊢ 2 ^ 24 * (↑(K * 2 * J) * ((3 * ↑80 + 4) / 2 ^ 35 + 1 / 2 ^ 27)) ≤ ↑z
    rify at this ⊢
    --> this : ↑K * ↑J ≤ 2 * ↑z  ⊢ 2 ^ 24 * (↑K * 2 * ↑J * ((3 * 80 + 4) / 2 ^ 35 + 1 / 2 ^ 27)) ≤ ↑z
    linarith only [this, (by positivity : (0 : ℝ) ≤ K * J)]
  --> ⊢ (R.inner g h fun {k} => ↑(trWide R.P (R.cell g h k) / 2 * span W R.P (R.P.step g) (R.cell g h k)) * G k / ↑K / 2 ^ (n + 10)) = ↑N * ((∑ k ∈ range …, ↑(w k) * G k) / ↑…)
  rw [mul_assoc, Nat.cast_mul, ← mul_div_assoc, mul_div_mul_left _ _ (by positivity), sum_div,
    show R.P.thr ((R.view g h).s + 1) - (R.unit + 11) = n + 10 from Nat.sub_eq_of_eq_add (hn.symm.trans (by arith))]
  --> ⊢ … = ∑ i ∈ …, ↑(w i) * G i / ↑(K * P2 (n + 10))
  refine sum_congr rfl fun k hk => ?_
  --> k : ℕ;  hk : k ∈ range ((trView R.E g h).rows * (trView R.E g h).B.width)
  --> ⊢ (if (R.cell g h k).pos < (R.B g h).n then … else 0) = ↑(w k) * G k / ↑(K * P2 (n + 10))
  rw [(hw k (mem_range.1 hk)).2, show (R.view g h).B = R.B g h from rfl, show (R.view g h).s = R.P.step g from rfl]
  --> ⊢ … = ↑(if ((trView R.E g h).cell k).pos < (R.B g h).n then trWide R.E.P ((trView R.E g h).cell k) / 2 * span W R.E.P (R.P.step g) ((trView R.E g h).cell k) else 0) * G k / ↑(K * P2 (n + 10))
  split <;> simp [P2, div_div]

end Run
end
end Tr

end

section -- Trace.Sound


/-! Owner: helper4. The roundings, the final product, and the sum over all blocks. -/
namespace Tr
open Finset Prog Helix Index Luck Chance

#pace
theorem mass_le (R : Index) (k g) (f : ℕ → ℕ) :
    ∑ i ∈ g.members.set, R.β (R.P.member k i).spot * f (R.P.member k i).link ≤ lv (trMass R.P k g f - 1024 * g.level) := by
  rw [lv_sub, le_div_iff₀' (lv_pos _), sum_set, mul_sum]
  --> ⊢ ∑ i ∈ range g.members.n, lv (1024 * ↑g.level) * (R.β (R.P.member k (g.members.lo + i)).spot * ↑(f (R.P.member k (g.members.lo + i)).link)) ≤ lv ↑(trMass R.P k g f)
  refine (le_lg _).trans' ((Nat.cast_sum ..).ge.trans' (sum_le_sum fun i _ => ?_))
  --> i : ℕ;  x✝ : i ∈ range g.members.n
  --> ⊢ … ≤ ↑((fun m => (TrPow (8193 + 1024 * g.level - (R.P.spot m.spot).weight) + 1) * f m.link) (R.P.member k (g.members.lo + i)))
  rw [← mul_assoc, β, ← lv_add, Nat.cast_mul, Nat.cast_succ]
  --> ⊢ lv (1024 * ↑g.level + (8192 - ↑(R.P.spot …).weight)) * … ≤ (↑(TrPow (8193 + 1024 * g.level - (R.P.spot (R.P.member k (g.members.lo + i)).spot).weight)) + 1) * ↑(f (R.P.member k (g.members.lo + i)).link)
  exact mul_le_mul_of_nonneg_right le_pow (Nat.cast_nonneg _)

namespace Run

variable {R : Run} {g h J K Λ N : ℕ} {W : TrWalkers}

#pace
theorem start (R : Run) : ∀ w ∈ R.cube 0, R.tensor 0 w = R.exact 0 w := by
  have h := R.audit.start
  --> h : trValue (R.A.first 0) (R.A.first 1) (R.A.first 2) * 2 ^ ∑ c ∈ range 3, { C := R.C, S := R.S, P := R.P, Y := R.Y, word := R.word, unit := R.unit, tol := R.tol }.C.ex (trFirst { C := R.C, S := R.S, P := R.P, Y := R.Y, word := R.word, unit := R.unit, tol := R.tol }.C c 0) = 2 ^ 659
  simp only [R.cube_wall 0 (.inl rfl), mem_singleton, forall_eq]
  --> ⊢ R.tensor 0 (trFirst R.C 0 0, trFirst R.C (0 + 1) 0, trFirst R.C (0 + 2) 0) = R.exact 0 (trFirst R.C 0 0, trFirst R.C (0 + 1) 0, trFirst R.C (0 + 2) 0)
  rw [← eq_div_iff (by positivity), value_eq, funext R.audit.first_eq, div_eq_iff (by positivity)] at h
  refine (congrArg (· / _) h).trans (eq_inv_of_mul_eq_one_left (.trans ?_ lv_zero))
  --> ⊢ (2 ^ 659 / 2 ^ ∑ c ∈ range 3, { C := R.C, S := R.S, P := R.P, Y := R.Y, word := R.word, unit := R.unit, tol := R.tol }.C.ex (trFirst { C := R.C, S := R.S, P := R.P, Y := R.Y, word := R.word, unit := R.unit, tol := R.tol }.C c 0)) * 2 ^ 90 / 2 ^ 149 * all3 (fun x => R.sc) 0 … = lv 0
  simp only [all3, sc, two_pow, ← lv_add, ← lv_sub, sum_range_succ, sum_range_zero, zero_add]
  --> ⊢ lv (1024 * ↑659 - 1024 * ↑(R.C.ex (trFirst R.C 0 0) + R.C.ex (trFirst R.C 1 0) + R.C.ex (trFirst R.C 2 0)) + 1024 * ↑90 - 1024 * ↑149 + (1024 * ↑(R.C.ex (trFirst R.C 0 0)) - 1024 * ↑200 + (1024 * ↑(R.C.ex (trFirst R.C 1 0)) - 1024 * ↑200) + (1024 * ↑(R.C.ex (trFirst R.C 2 0)) - 1024 * ↑200))) = lv 0
  exact lv_eq

#pace
theorem sum_share (R : Run) : ((R.X 0).den R.D R.C.W * (R.X 1).den R.D R.C.W * (R.X 2).den R.D R.C.W).trace / 2 * R.gain =
    ∑ g ∈ range (R.P.count 1), ∑ h ∈ (R.P.kin g).set, R.inner g h (R.lift g h R.share) := by
  obtain ⟨hW, hS, -⟩ := R.sizes
  --> hW : R.C.W = 2 * R.H;  hS : R.S = 3 * R.H + 3
  rw [← sum_words _ fun s hs w hw => not_imp_comm.1 fun n => ?_, eq_add_of_sub_eq (error_eq hW R.P.order _ R.start), ← hS]
  swap
  --> s : ℕ;  hs : s ≤ R.S;  w : ℕ × ℕ × ℕ;  hw : w ∈ R.cube s;  n : ¬∃ g h k, R.At s w.1 w.2.1 w.2.2 g h k
  --> ⊢ R.share s w = 0
  · have := not_imp_comm.1 (tensor_held hs hw) n
    --> this : R.tensor s (w.1, w.2.1, w.2.2) = 0
    cases s
    --> hs : 0 ≤ R.S;  hw : w ∈ R.cube 0;  n : ¬∃ g h k, R.At 0 w.1 w.2.1 w.2.2 g h k
    --> this : R.tensor 0 (w.1, w.2.1, w.2.2) = 0  ⊢ R.share 0 w = 0
    exacts [by simp [share, rounding, this], by simp [share, rounding, this, not_imp_comm.1 (kept_held hs hw) n]]
  --> ⊢ (∑ s ∈ range R.S, ∑ w ∈ R.cube (s + 1), R.infl R.P.order R.tensor R.S s w * (R.step s (R.shared R.P.order s) (R.tensor s) w - R.tensor (s + 1) w) + R.pair R.S (R.tensor (3 * R.H)) (R.tensor R.S)) * R.gain = ∑ s ∈ range (R.S + 1), ∑ w ∈ R.cube s, R.share s w
  simp only [share, ← add_mul, ← sum_mul, sum_add_distrib]
  --> ⊢ … = (∑ x ∈ range (R.S + 1), ∑ x_1 ∈ R.cube x, R.rounding x x_1 + ∑ x ∈ range (R.S + 1), ∑ x_1 ∈ R.cube x, R.tensor x x_1 * if x < R.S then R.lost x x_1 else R.back (R.tensor (3 * R.H)) R.P.order 0 x x_1) * R.gain
  rw [sum_range_succ', sum_range_succ]
  --> ⊢ … = (∑ k ∈ range R.S, ∑ x ∈ R.cube (k + 1), R.rounding (k + 1) x + ∑ x ∈ R.cube 0, R.rounding 0 x + ((∑ x ∈ range R.S, …) + ∑ x ∈ R.cube R.S, R.tensor R.S x * if R.S < R.S then R.lost R.S x else R.back (R.tensor (3 * R.H)) R.P.order 0 R.S x)) * R.gain
  simp only [rounding, sum_const_zero, add_zero, lt_irrefl, if_false, ← add_assoc, ← sum_add_distrib]
  --> ⊢ … = (∑ x ∈ range R.S, (∑ x_1 ∈ R.cube (x + 1), R.sway x x_1 * (R.kept x x_1 - R.tensor (x + 1) x_1) + …) + ∑ x ∈ R.cube R.S, R.tensor R.S x * …) * R.gain
  refine congrArg₂ (fun a b => (a + b) * _) (sum_congr rfl fun s hs => ?_) (sum_congr rfl fun _ _ => mul_comm ..)
  --> s : ℕ;  hs : s ∈ range R.S
  --> ⊢ … = ∑ x ∈ R.cube (s + 1), R.sway s x * (R.kept s x - R.tensor (s + 1) x) + ∑ x ∈ R.cube s, R.tensor s x * if s < R.S then R.lost s x else R.back (R.tensor (3 * R.H)) R.P.order 0 s x
  rw [mem_range] at hs
  --> hs : s < R.S
  have T {y} := R.ok.tree (s := s) (y := y) (by omega)
  --> T : ∀ {y : ℕ}, y ∈ R.layer s → R.Tree s y
  simp only [if_pos hs, ← sub_eq_iff_eq_add', ← sum_sub_distrib, ← mul_sub, sub_sub_sub_cancel_right]
  --> ⊢ ∑ x ∈ R.cube (s + 1), R.infl R.P.order R.tensor R.S s x * (R.step s (R.shared R.P.order s) (R.tensor s) x - R.kept s x) = ∑ x ∈ R.cube s, R.tensor s x * R.lost s x
  simp only [step, kept, ← sum_sub_distrib, mul_sum, sum_shift]
  --> ⊢ ∑ x ∈ R.cube s, ∑ x_1 ∈ R.layer (s + 3), R.infl R.P.order R.tensor R.S s (x.2.1, x.2.2, x_1) * ((if R.Fits s x.1 (x.2.1, x.2.2, x_1) then R.shared R.P.order s x.1 x_1 else 0) * R.tensor s (x.1, x.2.1, x.2.2) - ∑ x_2 ∈ R.port s (R.C.col x.2.2) (R.C.row x.2.1) x.1 with R.dst x_2 = x_1, if R.Lost s x.1 x.2.1 x.2.2 x_2 then 0 else R.coef s x.1 x_2 * R.tensor s (x.1, x.2.1, x.2.2)) = …
  refine sum_congr rfl fun (y, p, q) hw => ?_
  --> x✝ : ℕ × ℕ × ℕ;  y p q : ℕ;  hw : (y, p, q) ∈ R.cube s  ⊢ (long)
  replace T := T (mem_cube.1 hw).1
  --> T : R.Tree s (y, p, q).1  ⊢ (long)
  simp only [mul_sub, sum_sub_distrib, mul_left_comm (R.sway ..), T.sum_port, lost, mul_sum]
  --> ⊢ (∑ x ∈ R.port s (R.C.col q) (R.C.row p) y, R.coef s y x * (R.sway s (p, q, R.dst x) * R.tensor s (y, p, q)) - ∑ x ∈ R.layer (s + 3), ∑ i ∈ R.port s (R.C.col q) (R.C.row p) y with R.dst i = x, R.infl R.P.order R.tensor R.S s (p, q, x) * if R.Lost s y p q i then 0 else R.coef s y i * R.tensor s (y, p, q)) = ∑ i ∈ R.port s (R.C.col q) (R.C.row p) y, R.tensor s (y, p, q) * R.loss s y p q i
  rw [sub_eq_iff_comm, ← sum_sub_distrib, ← sum_fiberwise_of_maps_to (s := R.port ..) fun e he => (T.edge e (mem_filter.1 he).1).1]
  --> ⊢ ∑ j ∈ R.layer (s + 3), ∑ i ∈ R.port s (R.C.col q) (R.C.row p) (y, p, q).1 with R.dst i = j, (R.coef s y i * (R.sway s (p, q, R.dst i) * R.tensor s (y, p, q)) - …) = ∑ x ∈ R.layer (s + 3), ∑ i ∈ R.port s (R.C.col q) (R.C.row p) y with R.dst i = x, R.infl R.P.order R.tensor R.S s (p, q, x) * if R.Lost s y p q i then 0 else R.coef s y i * R.tensor s (y, p, q)
  refine sum_congr rfl fun x _ => sum_congr rfl fun e he => ?_
  --> x : ℕ;  x✝ : x ∈ R.layer (s + 3);  e : ℕ
  --> he : e ∈ {x_1 ∈ R.port s (R.C.col q) (R.C.row p) y | R.dst x_1 = x}
  --> ⊢ R.coef s y e * (R.sway s (p, q, R.dst e) * R.tensor s (y, p, q)) - R.tensor s (y, p, q) * R.loss s y p q e = … * if R.Lost s y p q e then 0 else R.coef s y e * R.tensor s (y, p, q)
  rw [loss, ← (mem_filter.1 he).2]
  --> ⊢ (… - R.tensor s (y, p, q) * if R.Lost s y p q e then R.coef s y e * R.sway s (p, q, R.dst e) else 0) = R.infl R.P.order R.tensor R.S s (p, q, R.dst e) * …
  split <;> ring

#pace
theorem dot_spec (b : R.Block g h) (hs : R.P.step g = R.S) :
    |R.inner g h (R.lift g h fun s w => R.tensor s w * R.back (R.tensor (3 * R.H)) R.P.order 0 s w * R.gain) - 512 * trDot R.E R.A.find g h| ≤ R.inner g h fun _ => 2048 := by
  delta trDot
  extract_lets +onlyGivenNames V n exp fast value slow Term minus
  --> V : TrView;  n : ℕ;  exp : TrNodes → ℕ;  fast : TrCell → ℕ;  value : (ℕ → ℕ) → ℝ;  slow : TrCell → ℝ
  --> Term : ℕ → ℕ;  minus : ℕ
  --> ⊢ |… - 512 * (↑(∑ k ∈ range n, (Term k - 2 ^ 46)) - ↑minus + if minus < 2 ^ 46 then 0 else ∑ k ∈ range n, if Term k = 0 then slow (V.cell k) else 0)| ≤ R.inner g h fun x => 2048
  rw [ite_eq_right_iff.2 fun e => (sum_eq_zero fun k hk => if_neg (by have := (single_le_sum_of_canonicallyOrdered hk).trans_lt e; arith this)).symm]
  --> ⊢ |… - 512 * (… + ∑ x ∈ range n, if Term x = 0 then slow (V.cell x) else 0)| ≤ R.inner g h fun x => 2048
  refine (b.le (G := fun k => 512 * (Term k - 2 ^ 46 + if Term k = 0 then slow (V.cell k) else 0)) fun {s y p q k} a => ?_).trans_eq' (congrArg (|_ - ·|) ?_)
  swap
  --> ⊢ (R.inner g h fun k => 512 * (↑(Term k) - 2 ^ 46 + if Term k = 0 then slow (V.cell k) else 0)) = …
  · rw [inner, sum_congr rfl fun k _ => ite_eq_left_iff.2 fun n => by norm_num [show Term k = _ from if_neg n], ← mul_sum]
    --> ⊢ 512 * ∑ i ∈ range (R.cells g h), (↑(Term i) - 2 ^ 46 + if Term i = 0 then slow (V.cell i) else 0) = …
    simp only [sum_add_distrib, show R.cells g h = n from rfl, minus, Nat.cast_sum, ← sum_sub_distrib, cast_sub_sub, Nat.cast_pow, Nat.cast_ofNat]
  --> s y p q k : ℕ;  a : R.At s y p q g h k
  --> ⊢ |R.lift g h (fun s w => …) k - 512 * (↑(Term k) - 2 ^ 46 + if Term k = 0 then slow (V.cell k) else 0)| ≤ 2048
  obtain rfl := hs.symm.trans a.nodes.1
  --> a : R.At R.S y p q g h k
  obtain ⟨h3, hs, e, o⟩ : R.S % 3 = 0 ∧ 3 * R.H ≤ R.S ∧ 3 * R.C.W + 3 - R.S = 3 * R.H ∧ R.Opp R.S (3 * R.H) := by have := R.sizes; unfold Opp; /-> this : R.C.W = 2 * R.H ∧ R.S = 3 * R.H + 3 ∧ R.D ≤ 256  ⊢ R.S % 3 = 0 ∧ 3 * R.H ≤ R.S ∧ 3 * R.C.W + 3 - R.S = 3 * R.H ∧ 3 * R.H % 3 = R.S % 3 ∧ R.S / 3 + 3 * R.H / 3 = R.C.W + 1 -/ arith this
  have r : InRange R.tol (R.A.find R.S y p q) := by
    rw [find_eq, e]
    --> ⊢ InRange R.tol (R.stored (3 * R.H) (trMirror R.C R.S y) (trMirror R.C (R.S + 1) p) (trMirror R.C (R.S + 2) q))
    exact (held hs (o.flip h3 a.tied.1).1).elim (fun e => e ▸ by norm_num [InRange]) fun ⟨_, _, _, a⟩ => a.inRange
  have wt : all3 R.wt R.S (y, p, q) * R.gain = 2 ^ 127 * lv (1024 * (exp ⟨y, p, q⟩ - 1318)) := by
    simp only [all3, wt, sc, two_pow, ← lv_add, ← lv_sub, exp, trThree, trExp]
    exact lv_eq (by arith)
  have two (n : ℕ) : TrTwo n = lv (1024 * (n - 1318)) := by
    rw [TrTwo, show (0.5 : ℝ) = 2⁻¹ by norm_num, inv_pow, two_pow, two_pow, ← div_eq_mul_inv, ← lv_sub]
    --> ⊢ lv (1024 * ↑n - 1024 * ↑1318) = lv (1024 * (↑n - 1318))
    exact lv_eq (by arith)
  rw [a.lift, back, if_pos (tied_ring a.tied h3), tensor, tensor, Helix.flip, ← e, ← find_eq, show Term k = _ from if_pos a.block.2.2]
  --> ⊢ |planes (R.stored R.S (y, p, q).1 (y, p, q).2.1 (y, p, q).2.2) / 2 ^ 149 * (all3 R.wt R.S (y, p, q) * (planes (R.A.find R.S (y, p, q).1 (y, p, q).2.1 (y, p, q).2.2) / 2 ^ 149)) * R.gain - 512 * (↑(fast (V.cell k)) - 2 ^ 46 + if fast (V.cell k) = 0 then slow (V.cell k) else 0)| ≤ 2048
  simp only [fast, value, slow, V, a.nodes, a.cell.planes, value_eq, two]
  by_cases z : R.stored R.S y p q 0 = 2 ^ 59 ∧ V.B.second ≤ V.B.n + (V.cell k).pos <;> simp only [V] at z
  --> z : R.stored R.S y p q 0 = 2 ^ 59 ∧ (trView R.E g h).B.second ≤ (trView R.E g h).B.n + ((trView R.E g h).cell k).pos
  --> ⊢ (long)
  · have e (l) (hl : l ≠ 0) : R.stored R.S y p q l = 2 ^ 59 := a.cell.planes ▸ (reads_eq ..).trans ((if_neg (by
      --> l : ℕ;  hl : l ≠ 0
      --> ⊢ ¬planeAt (R.E.Y.block (R.E.P.base g + h)) l + k % (R.E.Y.block (R.E.P.base g + h)).width < planeEnd (R.E.Y.block (R.E.P.base g + h)) l
      have := And.intro z.2 b.valid.le; clear * - this hl; dsimp only [trView, B] at this; grind [planeAt, planeEnd])).trans (R.zero _))
    norm_num [z, planes, e]
  --> z : ¬(R.stored R.S y p q 0 = 2 ^ 59 ∧ (trView R.E g h).B.second ≤ (trView R.E g h).B.n + ((trView R.E g h).cell k).pos)
  --> ⊢ (long)
  simp only [z, if_false]
  split_ifs with z
  --> z : trProduct (R.A.find R.S y p q 0) (R.stored R.S y p q 0) (exp { y := y, p := p, q := q }) = 0
  --> ⊢ |planes (R.stored R.S y p q) / 2 ^ 149 * (all3 R.wt R.S (y, p, q) * (planes (R.A.find R.S y p q) / 2 ^ 149)) * R.gain - 512 * (↑(trProduct (R.A.find R.S y p q 0) (R.stored R.S y p q 0) (exp { y := y, p := p, q := q })) - 2 ^ 46 + ((planes fun k => R.A.find R.S y p q k) / 2 ^ 90 * (planes (R.stored R.S y p q) / 2 ^ 90) * lv (1024 * (↑(exp { y := y, p := p, q := q }) - 1318)) + ↑(2 ^ 46)))| ≤ 2048
  · rw [z, abs_eq_zero.2 (by push_cast; /-> ⊢ … - 512 * (0 - 2 ^ 46 + (… + 70368744177664)) = 0 -/ linear_combination planes (R.A.find R.S y p q) * planes (R.stored R.S y p q) / 2 ^ 149 / 2 ^ 149 * wt)]
    --> ⊢ 0 ≤ 2048
    norm_num
  --> z : ¬trProduct (R.A.find R.S y p q 0) (R.stored R.S y p q 0) (exp { y := y, p := p, q := q }) = 0
  --> ⊢ |planes (R.stored R.S y p q) / 2 ^ 149 * (all3 R.wt R.S (y, p, q) * (planes (R.A.find R.S y p q) / 2 ^ 149)) * R.gain - 512 * (↑(trProduct (R.A.find R.S y p q 0) (R.stored R.S y p q 0) (exp { y := y, p := p, q := q })) - 2 ^ 46 + 0)| ≤ 2048
  refine ((abs_mul_le_of (abs_two_pow (k := 9)) (product_spec r a.inRange z)).trans (by norm_num)).trans_eq' (abs_eq_abs.2 (.inr ?_))
  --> ⊢ 2 ^ 9 * (… - planes (R.A.find R.S y p q) / 2 ^ 90 * (planes (R.stored R.S y p q) / 2 ^ 90) * lv (1024 * (↑(exp { y := y, p := p, q := q }) - 1318))) = -(planes (R.stored R.S y p q) / 2 ^ 149 * (all3 R.wt R.S (y, p, q) * (planes (R.A.find R.S y p q) / 2 ^ 149)) * R.gain - 512 * (↑(trProduct (R.A.find R.S y p q 0) (R.stored R.S y p q 0) (exp { y := y, p := p, q := q })) - 2 ^ 46 + 0))
  linear_combination planes (R.A.find R.S y p q) * planes (R.stored R.S y p q) / 2 ^ 149 / 2 ^ 149 * wt

variable (hW : W.Ok R.E R.A.find J K Λ N)
include hW

#pace
theorem rounding_le (b : R.Block g h) : |R.inner g h (R.lift g h fun s w => R.rounding s w * R.gain)| +
    R.inner g h (fun k => (if R.P.step g < R.S then (trOuts R.P (R.cell g h k).slot).n / 3 + 1 else 2048 : ℕ)) ≤ R.A.charge g h := by
  let β k i := R.β (R.P.member k i).spot
  have pos := lv_pos
  --> pos : ∀ (i : ℤ), 0 < lv i
  have h1 := (ratio_spec (c := 2049) (n := 1024) (k := 11265) (by decide +kernel)).1
  --> h1 : ↑2049 ≤ lv ↑11265
  let F m i k := β 1 m * (1 : ℕ) * (β 2 i * trSlack R.P R.tol (R.P.member 2 i).link (R.fine g h k)) * (β 0 ((R.P.family g h).lo + k) * (lv 11265 / 2 ^ 10) * R.gain / 2 ^ R.shift g h k)
  have := b.le (F := R.lift g h fun s w => R.rounding s w * R.gain) (G := 0) (c := fun k => F (R.cell g h k).mid (R.cell g h k).item (R.cell g h k).pos) fun {s y p q k} a => by
    --> s y p q k : ℕ;  a : R.At s y p q g h k
    --> ⊢ |R.lift g h (fun s w => R.rounding s w * R.gain) k - 0 k| ≤ F (R.cell g h k).mid (R.cell g h k).item (R.cell g h k).pos
    rw [a.lift, Pi.zero_apply, sub_zero]
    --> ⊢ |R.rounding s (y, p, q) * R.gain| ≤ F (R.cell g h k).mid (R.cell g h k).item (R.cell g h k).pos
    obtain _ | s := s
    --> a : R.At 0 y p q g h k
    --> ⊢ |R.rounding 0 (y, p, q) * R.gain| ≤ F (R.cell g h k).mid (R.cell g h k).item (R.cell g h k).pos
    · simp only [rounding, zero_mul, abs_zero, F, β, Index.β, lv]
      positivity
    --> a : R.At (s + 1) y p q g h k
    --> ⊢ |R.rounding (s + 1) (y, p, q) * R.gain| ≤ F (R.cell g h k).mid (R.cell g h k).item (R.cell g h k).pos
    have p := R.Φ_pos (s + 1) y p q
    --> a : R.At (s + 1) y p✝ q g h k;  p : 0 < R.Φ (s + 1) y p✝ q
    --> ⊢ |R.rounding (s + 1) (y, p✝, q) * R.gain| ≤ F (R.cell g h k).mid (R.cell g h k).item (R.cell g h k).pos
    rw [rounding, ← div_mul_cancel₀ (R.sway ..) p.ne']
    --> ⊢ |R.sway s (y, p✝, q) / R.Φ (s + 1) y p✝ q * R.Φ (s + 1) y p✝ q * (R.kept s (y, p✝, q) - R.tensor (s + 1) (y, p✝, q)) * R.gain| ≤ …
    refine (abs_mul_le_of (abs_mul_le_of (abs_mul_le_of ((sway_le hW a.present.1.1 a.tied).trans (div_le_div_of_nonneg_right h1 (by simp))) (abs_of_pos p).le) a.round)
      (abs_of_pos (pos _)).le).trans_eq ?_
    --> ⊢ lv ↑11265 / 1024 * R.Φ (s + 1) y p✝ q * R.slack g h (R.cell g h k).item (R.cell g h k).pos * lv (1024 * (9 + ↑R.unit)) = …
    simp only [F, β, show _ + (R.cell g h k).pos = (R.cell g h k).slot from rfl, a.cell.slot.spot, a.cell.mid.spot, a.cell.item.spot, Φ, slack,
      show ∀ s v a b, R.spot 2 s v a b = R.P.root (s + 2) v from fun _ _ _ _ => rfl, Nat.cast_ofNat]
    ring
  --> this : |R.inner g h (R.lift g h fun s w => R.rounding s w * R.gain) - R.inner g h 0| ≤ R.inner g h fun k => F (R.cell g h k).mid (R.cell g h k).item (R.cell g h k).pos
  rw [show R.inner g h 0 = 0 by simp [inner], sub_zero, b.sum] at this
  --> this : |…| ≤ ∑ k ∈ range (R.B g h).n, ∑ m ∈ (R.P.group 1 g).members.set, ∑ i ∈ (R.P.group 2 h).members.set, F m i k
  refine (add_le_add this (b.sum fun _ _ k => (if R.P.step g < R.S then (trOuts R.P ((R.P.family g h).lo + k)).n / 3 + 1 else 2048 : ℕ)).le).trans ?_
  --> ⊢ ∑ k ∈ range (R.B g h).n, ∑ m ∈ (R.P.group 1 g).members.set, ∑ i ∈ (R.P.group 2 h).members.set, F m i k + ∑ k ∈ range (R.B g h).n, ∑ m ∈ (R.P.group 1 g).members.set, ∑ i ∈ (R.P.group 2 h).members.set, ↑(if R.P.step g < R.S then (trOuts R.P ((R.P.family g h).lo + k)).n / 3 + 1 else 2048) ≤ ↑(R.A.charge g h)
  rw [R.audit.charge_eq]
  --> ⊢ … ≤ ↑(trCharge { C := R.C, S := R.S, P := R.P, Y := R.Y, word := R.word, unit := R.unit, tol := R.tol } R.N g h)
  delta trCharge
  simp only [trView, ← sum_add_distrib (s := range _), Nat.cast_sum, Nat.cast_add]
  refine sum_le_sum fun k _ => add_le_add ?_ (by simp only [↓sum_set, sum_const, card_range, nsmul_eq_mul, mul_assoc, Nat.cast_mul, trOuts]; /-> k : ℕ;  x✝ : k ∈ range (R.B g h).n  ⊢ ↑(R.P.group 1 g).members.n * (↑(R.P.group 2 h).members.n * ↑(if R.P.step g < R.S then (R.P.spot (R.P.member 0 ((R.P.family g h).lo + k)).spot).edges.n / 3 + 1 else 2048)) ≤ ↑(R.P.group 1 g).members.n * (↑(R.P.group 2 h).members.n * ↑(if R.P.step g < R.S then (R.P.spot (R.P.member 0 ((R.P.family g h).lo + k)).spot).edges.n / 3 + 1 else 2048)) -/ rfl)
  --> k : ℕ;  x✝ : k ∈ range (R.B g h).n  ⊢ (long)
  rw [Nat.cast_one]
  simp only [F, ← sum_mul, ← mul_sum]
  rw [sum_mul _ (β 1)]
  simp only [β, Index.β, two_pow, ← lv_add, ← lv_sub, R.noise.Mids_eq, R.noise.Items_eq]
  refine (mul_le_lv (mul_le_lv (mass_le R.toIndex 1 _ fun _ => 1) (mass_le R.toIndex 2 _ (trSlack R.P R.tol · (R.fine g h k))) (sum_nonneg fun _ _ => mul_nonneg (pos _).le (Nat.cast_nonneg _)))
    le_rfl (pos _).le).trans (le_pow ?_)
  by_cases a : (R.B g h).n + k < (R.B g h).second <;> by_cases b : (R.B g h).second + k < (R.B g h).width
  --> a : (R.B g h).n + k < (R.B g h).second;  b : (R.B g h).second + k < (R.B g h).width  ⊢ (long)
  all_goals simp only [B] at a b; simp only [shift, fine, B, a, b, if_true, if_false, one_ne_zero]; arith

#pace
theorem block_le {d} (hd : W.total d < 2 ^ 62) (b : R.Block g h) : ∃ m, Estimates Λ (fun d => if R.P.step g < R.S then if (R.B g h).n = 0 then 0 else W.block g h d else 0) m ∧
    |R.inner g h (R.lift g h R.share) - (512 * (if R.P.step g = R.S then R.A.dot g h else 0) + N * m)| ≤ (if (R.B g h).n = 0 then 0 else R.A.charge g h : ℕ) := by
  by_cases z : (R.B g h).n = 0 <;> simp only [R.audit.dot_eq, z, if_true, if_false, ite_self]
  --> z : (R.B g h).n = 0
  --> ⊢ ∃ m, Estimates Λ (fun d => 0) m ∧ |R.inner g h (R.lift g h R.share) - (512 * 0 + ↑N * m)| ≤ ↑0
  · exact ⟨0, .zero, by simp [inner, z]⟩
  --> z : ¬(R.B g h).n = 0
  --> ⊢ ∃ m, Estimates Λ (fun d => if R.P.step g < R.S then W.block g h d else 0) m ∧ |R.inner g h (R.lift g h R.share) - ((512 * if R.P.step g = R.S then trDot { C := R.C, S := R.S, P := R.P, Y := R.Y, word := R.word, unit := R.unit, tol := R.tol } R.A.find g h else 0) + ↑N * m)| ≤ ↑(R.A.charge g h)
  have e : R.inner g h (R.lift g h R.share) = _ := (sum_congr rfl fun _ _ => ite_add_zero).trans sum_add_distrib
  have key {x c} (le) := (abs_add_le_of (y := x - c) le_rfl le).trans (rounding_le hW b)
  --> key : ∀ {x c : ℝ}, (|x - c| ≤ R.inner g h fun k => ↑(if R.P.step g < R.S then (trOuts R.P (R.cell g h k).slot).n / 3 + 1 else 2048)) → |R.inner g h (R.lift g h fun s w => R.rounding s w * R.gain) + (x - c)| ≤ ↑(R.A.charge g h)
  simp only [e, add_sub_assoc]
  obtain lt | lt | lt := lt_trichotomy (R.P.step g) R.S
  --> lt : R.P.step g < R.S  ⊢ (long)
  · simp only [lt, lt.ne, if_true, if_false, mul_zero, zero_add] at key ⊢
    --> key : ∀ {x c : ℝ}, (|x - c| ≤ R.inner g h fun k => ↑(… + 1)) → …  ⊢ (long)
    exact (block_spec hW hd b lt z).imp fun _ => .imp_right key
  --> lt : R.P.step g = R.S  ⊢ (long)
  all_goals simp only [if_neg (show ¬R.P.step g < R.S by arith lt)] at key ⊢; refine ⟨0, .zero, key ?_⟩; rw [mul_zero, add_zero]
  --> key : ∀ {x c : ℝ}, (|x - c| ≤ R.inner g h fun k => ↑2048) → …
  --> ⊢ |(∑ x ∈ range (R.cells g h), if (R.cell g h x).pos < (R.B g h).n then R.tensor (R.P.step g) ((trNodesOf R.P (R.cell g h x)).y, (trNodesOf R.P (R.cell g h x)).p, (trNodesOf R.P (R.cell g h x)).q) * R.back (R.tensor (3 * R.H)) R.P.order 0 (R.P.step g) ((trNodesOf R.P (R.cell g h x)).y, (trNodesOf R.P (R.cell g h x)).p, (trNodesOf R.P (R.cell g h x)).q) * R.gain else 0) - 512 * …| ≤ R.inner g h fun k => ↑2048
  · rw [if_pos lt]
    --> ⊢ |… - 512 * …| ≤ R.inner g h fun k => ↑2048
    exact dot_spec b lt
  --> lt : R.S < R.P.step g;  key : ∀ {x c : ℝ}, (|x - c| ≤ R.inner g h fun k => ↑2048) → …
  --> ⊢ |(∑ x ∈ range (R.cells g h), if (R.cell g h x).pos < (R.B g h).n then R.tensor (R.P.step g) ((trNodesOf R.P (R.cell g h x)).y, (trNodesOf R.P (R.cell g h x)).p, (trNodesOf R.P (R.cell g h x)).q) * R.back (R.tensor (3 * R.H)) R.P.order 0 (R.P.step g) ((trNodesOf R.P (R.cell g h x)).y, (trNodesOf R.P (R.cell g h x)).p, (trNodesOf R.P (R.cell g h x)).q) * R.gain else 0) - 512 * …| ≤ R.inner g h fun k => ↑2048
  · exact (b.le (G := 0) fun a => (lt.not_ge (a.nodes.1.trans_le a.present.1.1)).elim).trans_eq' (congrArg (|_ - ·|) (by simp [inner, lt.ne']))

#pace
theorem sound {c b x t d n} (hd : W.total d < 2 ^ 62) (t0 : 0 ≤ t) (hp : Real.exp (-20.73 * t) < law.real {d | trTest R.A R.unit Λ N n c b x (fun k => W.total (part d k)) = 1}) :
    |((R.X 0).den R.D R.C.W * (R.X 1).den R.D R.C.W * (R.X 2).den R.D R.C.W).trace - c| ≤ b + t * x := by
  choose! m h1 h2 using fun g hg h hh => block_le (g := g) (h := h) hW hd ⟨mem_range.1 hg, hh⟩
  --> m : ℕ → ℕ → ℝ
  --> h1 : ∀ g ∈ range (R.P.count 1), ∀ h ∈ (R.P.kin g).set, Estimates Λ (fun d => if R.P.step g < R.S then if (R.B g h).n = 0 then 0 else W.block g h d else 0) (m g h)
  --> h2 : ∀ g ∈ range (R.P.count 1), ∀ h ∈ (R.P.kin g).set, |R.inner g h (R.lift g h R.share) - ((512 * if R.P.step g = R.S then R.A.dot g h else 0) + ↑N * m g h)| ≤ ↑(if (R.B g h).n = 0 then 0 else R.A.charge g h)
  replace h1 := Estimates.sum _ fun g hg => .sum _ (h1 g hg)
  --> h1 : Estimates Λ (fun d => ∑ i ∈ range (R.P.count 1), ∑ i_1 ∈ (R.P.kin i).set, if R.P.step i < R.S then if (R.B i i_1).n = 0 then 0 else W.block i i_1 (part (part d i) i_1) else 0) (∑ i ∈ range (R.P.count 1), ∑ i_1 ∈ (R.P.kin i).set, m i i_1)
  replace h2 := abs_sum_sub_le fun g hg => abs_sum_sub_le (h2 g hg)
  --> h2 : |∑ i ∈ range (R.P.count 1), ∑ i_1 ∈ (R.P.kin i).set, R.inner i i_1 (R.lift i i_1 R.share) - ∑ i ∈ range (R.P.count 1), ∑ i_1 ∈ (R.P.kin i).set, ((512 * if R.P.step i = R.S then R.A.dot i i_1 else 0) + ↑N * m i i_1)| ≤ ∑ i ∈ range (R.P.count 1), ∑ i_1 ∈ (R.P.kin i).set, ↑(if (R.B i i_1).n = 0 then 0 else R.A.charge i i_1)
  simp only [← R.sum_share, sum_add_distrib, ← mul_sum, ← Nat.cast_sum, ← ite_sum_zero] at h1 h2
  --> h1 : Estimates Λ (fun d => ∑ x ∈ range (R.P.count 1), if R.P.step x < R.S then ∑ x_1 ∈ (R.P.kin x).set, if (R.B x x_1).n = 0 then 0 else W.block x x_1 (part (part d x) x_1) else 0) …
  --> h2 : |((R.X 0).den R.D R.C.W * (R.X 1).den R.D R.C.W * (R.X 2).den R.D R.C.W).trace / 2 * R.gain - ((512 * ∑ i ∈ range (R.P.count 1), if R.P.step i = R.S then ∑ x ∈ (R.P.kin i).set, R.A.dot i x else 0) + ↑N * ∑ i ∈ range (R.P.count 1), ∑ i_1 ∈ (R.P.kin i).set, m i i_1)| ≤ ↑(∑ x ∈ range (R.P.count 1), ∑ x_1 ∈ (R.P.kin x).set, if (R.B x x_1).n = 0 then 0 else R.A.charge x x_1)
  generalize ∑ g ∈ _, ∑ h ∈ (R.P.kin g).set, m g h = m, Matrix.trace (n := Conf R.D R.C.W) (R := ℝ) _ = Z at h1 h2
  --> m Z : ℝ;  h1 : Estimates Λ … m;  h2 : |Z / 2 * R.gain - (… + ↑N * m)| ≤ …  ⊢ |Z - c| ≤ b + t * x
  replace h1 : Estimates Λ W.total m := by
    refine cast (congrArg (Estimates Λ · m) (funext fun d => ?_)) h1
    --> hd : W.total d✝ < 2 ^ 62
    --> ⊢ (∑ x ∈ range (R.P.count 1), if R.P.step x < R.S then ∑ x_1 ∈ (R.P.kin x).set, if (R.B x x_1).n = 0 then 0 else W.block x x_1 (part (part d x) x_1) else 0) = W.total d
    rw [hW.total_eq, sum_dealt _ fun g => W.line g (part d g)]
    --> ⊢ … = ∑ g ∈ range (R.E.P.count 1), W.line g (part d g)
    simp only [hW.line_eq, trBlocks, sum_set]
  replace h2 : |Z * 2 ^ (8 + R.unit) - (512 * R.A.product + N * m)| ≤ R.A.errors := by
    rw [R.audit.product_eq, R.audit.errors_eq, sum_dealt, sum_dealt _ fun g => trBlocks _ g (R.A.charge g)]
    --> ⊢ |Z * 2 ^ (8 + R.unit) - (512 * ∑ g ∈ range ({ C := R.C, S := R.S, P := R.P, Y := R.Y, word := R.word, unit := R.unit, tol := R.tol }.P.count 1), R.A.dots g + ↑N * m)| ≤ ↑(∑ g ∈ range ({ C := R.C, S := R.S, P := R.P, Y := R.Y, word := R.word, unit := R.unit, tol := R.tol }.P.count 1), trBlocks { C := R.C, S := R.S, P := R.P, Y := R.Y, word := R.word, unit := R.unit, tol := R.tol } g (R.A.charge g))
    rw [show R.gain = 2 ^ (8 + R.unit + 1) from (two_pow _ ▸ lv_eq (by arith)), pow_succ', ← mul_assoc, div_mul_cancel₀ _ two_ne_zero] at h2
    --> h2 : |Z * 2 ^ (8 + R.unit) - …| ≤ …
    simpa only [R.audit.dots_eq, trBlocks, sum_set] using h2
  obtain ⟨-, hΛ, -, N0, -⟩ := hW.sizes
  --> hΛ : K * 2 * J < Λ;  N0 : 0 < N
  obtain ⟨d, hd, le⟩ := h1.rounds hΛ.pos (by positivity) (neg_mul 20.73 t ▸ hp) ((c * 2 ^ (8 + R.unit) - 512 * R.A.product) / N) ((b * 2 ^ (8 + R.unit) - R.A.errors) / N) n
  --> hd✝ : W.total d✝ < 2 ^ 62
  --> hd : d ∈ {d | (trTest R.A R.unit Λ N n c b x fun k => W.total (part d k)) = 1}
  --> le : n ≤ 64 → (trRounds ((c * 2 ^ (8 + R.unit) - 512 * R.A.product) / ↑N) ((b * 2 ^ (8 + R.unit) - ↑R.A.errors) / ↑N) n fun k => W.total (part d k)) = 1 → |m - (c * 2 ^ (8 + R.unit) - 512 * R.A.product) / ↑N| ≤ (b * 2 ^ (8 + R.unit) - ↑R.A.errors) / ↑N + 20.73 * t * ↑Λ
  obtain ⟨pass, hn, hx⟩ := Mpo.ite_one.1 hd
  --> pass : (trRounds ((c * 2 ^ (8 + R.unit) - 512 * R.A.product) / ↑N) ((b * 2 ^ (8 + R.unit) - ↑R.A.errors) / ↑N) n fun k => W.total (part d k)) = 1
  --> hn : n ≤ 64;  hx : 20.73 * ↑Λ * ↑N ≤ x * 2 ^ (8 + R.unit)
  refine ((abs_div_le_of (k := 8 + R.unit) (abs_add_le_of h2 (abs_mul_le_of (Nat.abs_cast N).le (le hn pass)))).trans ?_).trans_eq' (congrArg _ (by field))
  --> ⊢ (↑R.A.errors + ↑N * ((b * 2 ^ (8 + R.unit) - ↑R.A.errors) / ↑N + 20.73 * t * ↑Λ)) / 2 ^ (8 + R.unit) ≤ b + t * x
  rw [div_le_iff₀ (by positivity), mul_add, mul_div_cancel₀ _ (by positivity)]
  --> ⊢ ↑R.A.errors + (b * 2 ^ (8 + R.unit) - ↑R.A.errors + ↑N * (20.73 * t * ↑Λ)) ≤ (b + t * x) * 2 ^ (8 + R.unit)
  linear_combination t * hx

end Run
end Tr

end

section -- Index.Arith




/-! Owner: helper3. Links, norms, floats and limbs. -/
namespace Tr.Built
open Finset Prog Mpo
variable {l t n k p w D : ℕ} {f : ℕ → ℕ} {a m : ℝ}

#pace
theorem mem_set {r : TrRange} : t ∈ r.set ↔ ∃ i < r.n, r.lo + i = t := mem_Ico.trans ⟨fun h => ⟨t - r.lo, by omega⟩, by omega⟩

#pace
theorem cell_eq (h : (trTags l).lo + (trTags l).n ≤ 256) (ht : t < 256) (z) :
    trCell l t z = if t ∈ (trTags l).set then l / 2 ^ 17 + (t - (trTags l).lo) else z := by
  simp only [trCell, trTags, TrRange.set, mem_Ico] at h ⊢
  --> h : (256 - l % 256) % 256 + l / 256 % 512 ≤ 256
  --> ⊢ (if (l % 256 + t) % 256 < l / 256 % 512 then l / 2 ^ 17 + (l % 256 + t) % 256 else z) = if (256 - l % 256) % 256 ≤ t ∧ t < (256 - l % 256) % 256 + l / 256 % 512 then l / 2 ^ 17 + (t - (256 - l % 256) % 256) else z
  have := l.mod_lt (y := 256) (by decide)
  --> this : l % 256 < 256
  generalize l % 256 = a, l / 256 % 512 = b, l / 2 ^ 17 = c at *
  --> a b c : ℕ;  h : (256 - a) % 256 + b ≤ 256;  this : a < 256
  --> ⊢ (if (a + t) % 256 < b then c + (a + t) % 256 else z) = if (256 - a) % 256 ≤ t ∧ t < (256 - a) % 256 + b then c + (t - (256 - a) % 256) else z
  exact if_ctx_congr (by omega) (by omega) fun _ => rfl

#pace
theorem allTags (h : trAllTags D l f = 1) (hD : D ≤ 256) (ht : t < D) : f t = 1 ∨ ∀ z, trCell l t z = z := by
  obtain ⟨h1, h2⟩ := ite_one.1 h
  --> h1 : (trTags l).lo + (trTags l).n ≤ D;  h2 : ∀ i < (trTags l).n, f ((trTags l).lo + i) = 1
  refine (em _).imp (fun h => ?_) fun h z => (cell_eq (h1.trans hD) (ht.trans_le hD) z).trans (if_neg h)
  --> h : t ∈ (trTags l).set  ⊢ f t = 1
  obtain ⟨i, hi, rfl⟩ := mem_set.1 h
  --> i : ℕ;  hi : i < (trTags l).n;  ht : (trTags l).lo + i < D;  h : (trTags l).lo + i ∈ (trTags l).set
  --> ⊢ f ((trTags l).lo + i) = 1
  exact h2 i hi

#pace
theorem mono_of_pred (h : ∀ i < n, f (i - 1) ≤ f i) (h1 : k ≤ l) (h2 : l < n) : f k ≤ f l :=
  h1.eq_or_lt.elim (· ▸ le_rfl) fun h1 => chain_of_pred (R := (f · ≤ f ·)) (fun i => h (i + 1)) (fun _ _ _ => le_trans) _ _ h1 h2

#pace
theorem tiles (h : ∀ i < n, f (l + i) ≤ f (l + i + 1)) :
    f l ≤ f (l + n) ∧ (t ∈ Ico (f l) (f (l + n)) ↔ ∃ i < n, t ∈ Ico (f (l + i)) (f (l + i + 1))) := by
  induction n with
  --> h : ∀ i < 0, f (l + i) ≤ f (l + i + 1)
  --> ⊢ f l ≤ f (l + 0) ∧ (t ∈ Ico (f l) (f (l + 0)) ↔ ∃ i < 0, t ∈ Ico (f (l + i)) (f (l + i + 1)))
  | zero => simp
  | succ n ih =>
    --> ih : (∀ i < n, f (l + i) ≤ f (l + i + 1)) → f l ≤ f (l + n) ∧ (t ∈ Ico (f l) (f (l + n)) ↔ ∃ i < n, t ∈ Ico (f (l + i)) (f (l + i + 1)))
    --> h : ∀ i < n + 1, f (l + i) ≤ f (l + i + 1)
    --> ⊢ f l ≤ f (l + (n + 1)) ∧ (t ∈ Ico (f l) (f (l + (n + 1))) ↔ ∃ i < n + 1, t ∈ Ico (f (l + i)) (f (l + i + 1)))
    obtain ⟨h1, h2⟩ := ih fun i hi => h i (Nat.le.step hi)
    --> h1 : f l ≤ f (l + n);  h2 : t ∈ Ico (f l) (f (l + n)) ↔ ∃ i < n, t ∈ Ico (f (l + i)) (f (l + i + 1))
    have := h n n.lt_succ_self
    --> this : f (l + n) ≤ f (l + n + 1)
    rw [Nat.exists_lt_succ_right, ← h2]
    --> ⊢ f l ≤ f (l + (n + 1)) ∧ (t ∈ Ico (f l) (f (l + (n + 1))) ↔ t ∈ Ico (f l) (f (l + n)) ∨ t ∈ Ico (f (l + n)) (f (l + n + 1)))
    simp only [mem_Ico, ← add_assoc]
    --> ⊢ f l ≤ f (l + n + 1) ∧ (f l ≤ t ∧ t < f (l + n + 1) ↔ f l ≤ t ∧ t < f (l + n) ∨ f (l + n) ≤ t ∧ t < f (l + n + 1))
    omega

#pace
theorem norm_spec (h : trNormOk p w n f = 1) : ∑ i ∈ range n, lv (8192 - f i) ^ p + lv (8192 - w) ^ p / 2 ^ 32 ≤ lv (8192 - w) ^ p := by
  have h0 := (pow_pos (lv_pos (8192 - w)) p).le
  --> h0 : 0 ≤ lv (8192 - ↑w) ^ p
  have key (i) : lv (8192 - f i) ^ p * (2 ^ 40 - 1 / 2 ^ 7) ≤ (TrPow (40960 + p * w - p * f i) + 1 : ℕ) * lv (8192 - w) ^ p := by
    have h1 := mul_le_mul_of_nonneg_right (neg_le_of_abs_le (pow_spec (40960 + p * w - p * f i) (40960 + p * w - p * f i))) h0
    --> h1 : -(lv (40960 + ↑p * ↑w - ↑p * ↑(f i)) / 2 ^ 47 + 1) * lv (8192 - ↑w) ^ p ≤ (↑(TrPow (40960 + p * w - p * f i)) - lv (40960 + ↑p * ↑w - ↑p * ↑(f i))) * lv (8192 - ↑w) ^ p
    have h2 : lv (40960 + p * w - p * f i) * lv (8192 - w) ^ p = 2 ^ 40 * lv (8192 - f i) ^ p := by
      simp only [lv_pow, two_pow, ← lv_add]
      --> ⊢ lv (40960 + ↑p * ↑w - ↑p * ↑(f i) + ↑p * (8192 - ↑w)) = lv (1024 * ↑40 + ↑p * (8192 - ↑(f i)))
      exact lv_eq (by ring)
    push_cast
    --> ⊢ lv (8192 - ↑(f i)) ^ p * (2 ^ 40 - 1 / 2 ^ 7) ≤ (↑(TrPow (40960 + p * w - p * f i)) + 1) * lv (8192 - ↑w) ^ p
    linarith only [h1, h2]
  replace key := sum_le_sum fun i (_ : i ∈ range n) => key i
  --> key : ∑ i ∈ range n, … ≤ ∑ i ∈ range n, …
  replace h := mul_le_mul_of_nonneg_right (Nat.cast_le (α := ℝ) |>.2 (ite_one.1 h).le) h0
  --> h : ↑(∑ i ∈ range n, (TrPow (40960 + p * w - p * f i) + 1) + 512) * lv (8192 - ↑w) ^ p ≤ ↑(2 ^ 40) * lv (8192 - ↑w) ^ p
  rw [← sum_mul, ← sum_mul] at key
  --> key : (∑ i ∈ range n, lv (8192 - ↑(f i)) ^ p) * (2 ^ 40 - 1 / 2 ^ 7) ≤ (∑ i ∈ range n, …) * lv (8192 - ↑w) ^ p
  push_cast at h key
  --> h : (∑ x ∈ range n, (↑(TrPow (40960 + p * w - p * f x)) + 1) + 512) * lv (8192 - ↑w) ^ p ≤ 1099511627776 * lv (8192 - ↑w) ^ p
  --> key : … ≤ (∑ x ∈ range n, (↑(TrPow (40960 + p * w - p * f x)) + 1)) * lv (8192 - ↑w) ^ p
  linarith only [h, key, h0]

#pace
theorem mant_spec (hn : n ≤ 2) (hm : |m - t| ≤ 4) (h1 : 48128 ≤ k) (h2 : k ≤ 63488) (e : l = trHigh (n * t) (TrPow k) * 4096) (h3 : 2 ^ 21 + l ≤ 2 ^ 60) :
    |n * m * lv k / 2 ^ 47 - l| ≤ 2 ^ 21 := by
  replace h1 := mul_le_mul_of_nonneg_left ((two_pow 47).trans_le (lv_le (j := k))) (n * t).cast_nonneg
  --> h1 : ↑(n * t) * 2 ^ 47 ≤ ↑(n * t) * lv ↑k
  replace h2 := abs_le.1 (abs_mul_le_of (abs_mul_le_of ((Nat.abs_cast n).trans_le (Nat.cast_le.2 hn)) hm) ((abs_of_pos (lv_pos k)).trans_le ((lv_le (j := 1024 * (62 : ℕ))).trans (two_pow 62).ge)))
  --> h2 : -(↑2 * 4 * 2 ^ 62) ≤ ↑n * (m - ↑t) * lv ↑k ∧ ↑n * (m - ↑t) * lv ↑k ≤ ↑2 * 4 * 2 ^ 62
  have h4 := abs_le.1 (abs_mul_le_of (Nat.abs_cast (n * t)).le (pow_spec k k))
  --> h4 : -(↑(n * t) * (lv ↑k / 2 ^ 47 + 1)) ≤ ↑(n * t) * (↑(TrPow k) - lv ↑k) ∧ ↑(n * t) * (↑(TrPow k) - lv ↑k) ≤ ↑(n * t) * (lv ↑k / 2 ^ 47 + 1)
  have h5 := abs_le.1 (high_spec (n * t) (TrPow k))
  --> h5 : -(5 / 4) ≤ ↑(trHigh (n * t) (TrPow k)) - ↑(n * t) * ↑(TrPow k) / 2 ^ 59 ∧ ↑(trHigh (n * t) (TrPow k)) - ↑(n * t) * ↑(TrPow k) / 2 ^ 59 ≤ 5 / 4
  rify at h1 h2 h3 h4 h5 e
  --> h2 : -(2 * 4 * 2 ^ 62) ≤ ↑n * (m - ↑t) * lv ↑k ∧ ↑n * (m - ↑t) * lv ↑k ≤ 2 * 4 * 2 ^ 62
  --> h1 : ↑n * ↑t * 2 ^ 47 ≤ ↑n * ↑t * lv ↑k;  h3 : 2 ^ 21 + ↑l ≤ 2 ^ 60
  --> h4 : -(↑n * ↑t * (lv ↑k / 2 ^ 47 + 1)) ≤ ↑n * ↑t * (↑(TrPow k) - lv ↑k) ∧ ↑n * ↑t * (↑(TrPow k) - lv ↑k) ≤ ↑n * ↑t * (lv ↑k / 2 ^ 47 + 1)
  --> h5 : -(5 / 4) ≤ ↑(trHigh (n * t) (TrPow k)) - ↑n * ↑t * ↑(TrPow k) / 2 ^ 59 ∧ ↑(trHigh (n * t) (TrPow k)) - ↑n * ↑t * ↑(TrPow k) / 2 ^ 59 ≤ 5 / 4
  --> e : ↑l = ↑(trHigh (n * t) (TrPow k)) * 4096
  exact abs_le.2 ⟨by linarith only [h1, h2.1, h3, h4.1, h4.2, h5.1, h5.2, e], by linarith only [h1, h2.2, h3, h4.1, h5.1, e]⟩

#pace
theorem float_spec {C : Chains} {B j} (h : trFloatOk C B j = 1) (hn : j.share ≤ 2) (hm : |m - C.mant j.entry| ≤ 4)
    (e : a = j.share / 2 * ((-1) ^ C.neg j.entry * m * 2 ^ ((C.power j.entry - 7136) / 16 : ℝ)) * lv (8192 - B.weight (C.src j.entry + 2))) :
    |a| ≤ lv (8192 - j.weight) ∧ (trEdge C B j).mant ≤ 2 ^ 60 ∧
      |a - (-1) ^ C.neg j.entry * (trEdge C B j).mant / 2 ^ 60 * lv (8192 - j.weight)| ≤ lv (8192 - j.weight) / 2 ^ 39 := by
  obtain ⟨-, h1, h2, h3⟩ := ite_one.1 h
  --> h1 : 48128 ≤ trShift C B j;  h2 : trShift C B j ≤ 63488
  --> h3 : 2 ^ 21 + trMant C j (trShift C B j) ≤ 2 ^ 60
  have h4 := mant_spec hn hm h1 h2 (trMant.eq_1 ..) h3
  --> h4 : |↑j.share * m * lv ↑(trShift C B j) / 2 ^ 47 - ↑(trMant C j (trShift C B j))| ≤ 2 ^ 21
  have h5 : (2 : ℝ) ^ ((C.power j.entry - 7136) / 16 : ℝ) * lv (8192 - B.weight (C.src j.entry + 2)) * 2 ^ 106 = lv (trShift C B j) * lv (8192 - j.weight) := by
    clear * - h1
    generalize e : trShift C B j = k at h1 ⊢
    --> k : ℕ;  e : trShift C B j = k;  h1 : 48128 ≤ k  ⊢ … = lv ↑k * lv (8192 - ↑j.weight)
    rw [trShift] at e
    --> e : 64 * C.power j.entry + j.weight - (348160 + B.weight (C.src j.entry + 2)) = k
    replace e : 348160 + k + B.weight (C.src j.entry + 2) = 64 * C.power j.entry + j.weight := by omega
    rw [mul_assoc, two_pow, ← lv_add, ← lv_add, lv, lv, ← Real.rpow_add two_pos]
    --> ⊢ 2 ^ ((↑(C.power j.entry) - 7136) / 16 + ↑(8192 - ↑(B.weight (C.src j.entry + 2)) + 1024 * ↑106) / 1024) = 2 ^ (↑(↑k + (8192 - ↑j.weight)) / 1024)
    exact congrArg _ (by rify at e ⊢; /-> e : 348160 + ↑k + ↑(B.weight (C.src j.entry + 2)) = 64 * ↑(C.power j.entry) + ↑j.weight  ⊢ (↑(C.power j.entry) - 7136) / 16 + (… + 1024 * 106) / 1024 = (↑k + (8192 - ↑j.weight)) / 1024 -/ linarith only [e])
  dsimp only [trEdge]
  --> ⊢ |a| ≤ lv (8192 - ↑j.weight) ∧ trMant C j (trShift C B j) ≤ 2 ^ 60 ∧ |a - (-1) ^ C.neg j.entry * ↑(trMant C j (trShift C B j)) / 2 ^ 60 * lv (8192 - ↑j.weight)| ≤ lv (8192 - ↑j.weight) / 2 ^ 39
  generalize trMant C j _ = M at h3 h4 ⊢
  --> M : ℕ;  h3 : 2 ^ 21 + M ≤ 2 ^ 60;  h4 : |↑j.share * m * lv ↑(trShift C B j) / 2 ^ 47 - ↑M| ≤ 2 ^ 21
  --> ⊢ |a| ≤ lv (8192 - ↑j.weight) ∧ M ≤ 2 ^ 60 ∧ |a - (-1) ^ C.neg j.entry * ↑M / 2 ^ 60 * lv (8192 - ↑j.weight)| ≤ lv (8192 - ↑j.weight) / 2 ^ 39
  replace h4 := abs_mul_le_of (abs_neg_one_pow (C.neg j.entry)).le (abs_div_le_of (k := 60) (abs_mul_le_of h4 (abs_of_pos (lv_pos (8192 - j.weight))).le))
  --> h4 : |(-1) ^ C.neg j.entry * ((… - ↑M) * lv (8192 - ↑j.weight) / 2 ^ 60)| ≤ 1 * (2 ^ 21 * lv (8192 - ↑j.weight) / 2 ^ 60)
  have h6 : |a - (-1) ^ C.neg j.entry * M / 2 ^ 60 * lv (8192 - j.weight)| ≤ lv (8192 - j.weight) / 2 ^ 39 :=
    le_of_eq_of_le (congrArg _ (by linear_combination e + j.share * (-1) ^ C.neg j.entry * m / 2 ^ 107 * h5)) (h4.trans_eq (by ring))
  refine ⟨?_, Nat.le_of_add_left_le h3, h6⟩
  --> ⊢ |a| ≤ lv (8192 - ↑j.weight)
  replace h6 := (abs_sub_abs_le_abs_sub ..).trans h6
  --> h6 : |a| - |(-1) ^ C.neg j.entry * ↑M / 2 ^ 60 * lv (8192 - ↑j.weight)| ≤ lv (8192 - ↑j.weight) / 2 ^ 39
  simp only [abs_mul, abs_div, abs_pow, abs_neg, abs_one, one_pow, Nat.abs_cast, abs_two, abs_of_pos (lv_pos _)] at h6
  --> h6 : |a| - 1 * ↑M / 2 ^ 60 * lv (8192 - ↑j.weight) ≤ lv (8192 - ↑j.weight) / 2 ^ 39
  rify at h3
  --> h3 : 2 ^ 21 + ↑M ≤ 2 ^ 60
  linarith only [h6, mul_le_mul_of_nonneg_right h3 (lv_pos (8192 - j.weight)).le]

#pace
theorem limb_spec {C : Chains} {X val e} (R : C.Rep D k X val) (hn : n ≤ 2) (ha : |a - C.approx e| ≤ 1 / 2 ^ 137) {u} :
    Coef ((-1) ^ u * (n / 2 * a)) fun i => trSigned ((C.neg e + u) % 2) (trLimb (C.digit e) n i) := by
  generalize hc : trLimb (C.digit e) n = c
  --> c : ℕ → ℕ;  hc : trLimb (C.digit e) n = c
  --> ⊢ Coef ((-1) ^ u * (↑n / 2 * a)) fun i => trSigned ((C.neg e + u) % 2) (c i)
  obtain ⟨h0, h1, h2, h3⟩ : c 0 ≤ 2 ^ 60 ∧ c 1 ≤ 2 ^ 45 ∧ c 2 ≤ 2 ^ 45 ∧ c 0 * 2 ^ 90 + c 1 * 2 ^ 45 + c 2 = 16 * n * ∑ l ∈ range 6, C.digit e l * 2 ^ (120 - 24 * l) := by
    have h := R.digit_lt e
    --> h : ∀ (l : ℕ), C.digit e (l + 1) < 2 ^ 24
    have := And.intro (R.top_lt e) <| And.intro (h 0) <| And.intro (h 1) <| And.intro (h 2) <| And.intro (h 3) (h 4)
    --> this : C.digit e 0 < 2 ^ 25 ∧ C.digit e (0 + 1) < 2 ^ 24 ∧ C.digit e (1 + 1) < 2 ^ 24 ∧ C.digit e (2 + 1) < 2 ^ 24 ∧ C.digit e (3 + 1) < 2 ^ 24 ∧ C.digit e (4 + 1) < 2 ^ 24
    subst hc
    --> ⊢ trLimb (C.digit e) n 0 ≤ 2 ^ 60 ∧ trLimb (C.digit e) n 1 ≤ 2 ^ 45 ∧ trLimb (C.digit e) n 2 ≤ 2 ^ 45 ∧ trLimb (C.digit e) n 0 * 2 ^ 90 + trLimb (C.digit e) n 1 * 2 ^ 45 + trLimb (C.digit e) n 2 = …
    clear * - hn this
    simp only [trLimb, sum_range_succ, sum_range_zero, Nat.reduceAdd, Nat.reduceMul, Nat.reduceSub, Nat.reduceEqDiff, ↓reduceIte] at this ⊢
    --> this : C.digit e 0 < 2 ^ 25 ∧ C.digit e 1 < 2 ^ 24 ∧ C.digit e 2 < 2 ^ 24 ∧ C.digit e 3 < 2 ^ 24 ∧ C.digit e 4 < 2 ^ 24 ∧ C.digit e 5 < 2 ^ 24
    --> ⊢ (long)
    interval_cases n <;> refine ⟨?_, ?_, ?_, ?_⟩ <;> omega
  have sign {a} (h : a ≤ 2 ^ 60) : (trSigned ((C.neg e + u) % 2) a - 2 ^ 60 : ℝ) = (-1) ^ (C.neg e + u) * a := by
    have := (C.neg e + u).mod_lt two_pos
    --> this : (C.neg e + u) % 2 < 2
    rw [neg_one_pow_eq_pow_mod_two]
    --> ⊢ ↑(trSigned ((C.neg e + u) % 2) a) - 2 ^ 60 = (-1) ^ ((C.neg e + u) % 2) * ↑a
    generalize _ % 2 = z at this
    --> z : ℕ;  this : z < 2  ⊢ ↑(trSigned z a) - 2 ^ 60 = (-1) ^ z * ↑a
    clear * - h this
    unfold trSigned
    --> ⊢ ↑(2 ^ 60 + a - 2 * a * z) - 2 ^ 60 = (-1) ^ z * ↑a
    interval_cases z <;> rw [Nat.cast_sub (by omega)] <;> push_cast <;> ring
  simp only [Coef, sign h0, sign (h1.trans (by decide)), sign (h2.trans (by decide)), abs_mul (_ ^ _), abs_neg_one_pow, one_mul, Nat.abs_cast]
  --> ⊢ ↑(c 0) ≤ 2 ^ 60 ∧ ↑(c 1) ≤ 2 ^ 45 ∧ ↑(c 2) ≤ 2 ^ 45 ∧ |(-1) ^ u * (↑n / 2 * a) * 2 ^ 149 - ((-1) ^ (C.neg e + u) * ↑(c 0) * 2 ^ 90 + (-1) ^ (C.neg e + u) * ↑(c 1) * 2 ^ 45 + (-1) ^ (C.neg e + u) * ↑(c 2))| ≤ 2 ^ 12
  refine ⟨mod_cast h0, mod_cast h1, mod_cast h2,
    le_of_eq_of_le (b := |(-1) ^ u * (n * 2 ^ 148 * (a - C.approx e))|) (congrArg _ ?_) (by grw [abs_mul, abs_neg_one_pow, abs_mul, abs_mul, ha, Nat.abs_cast, hn]; /-> ⊢ 1 * (↑2 * |2 ^ 148| * (1 / 2 ^ 137)) ≤ 2 ^ 12 -/ norm_num)⟩
  --> ⊢ … = (-1) ^ u * (↑n * 2 ^ 148 * (a - C.approx e))
  simp only [Chains.approx, sum_range_succ, sum_range_zero] at h3 ⊢
  --> h3 : c 0 * 2 ^ 90 + c 1 * 2 ^ 45 + c 2 = 16 * n * (0 + C.digit e 0 * 2 ^ (120 - 24 * 0) + C.digit e 1 * 2 ^ (120 - 24 * 1) + C.digit e 2 * 2 ^ (120 - 24 * 2) + C.digit e 3 * 2 ^ (120 - 24 * 3) + C.digit e 4 * 2 ^ (120 - 24 * 4) + C.digit e 5 * 2 ^ (120 - 24 * 5))
  --> ⊢ … = (-1) ^ u * (↑n * 2 ^ 148 * (a - (-1) ^ C.neg e * (0 + ↑(C.digit e 0) / 2 ^ (24 * (0 + 1)) + ↑(C.digit e 1) / 2 ^ (24 * (1 + 1)) + ↑(C.digit e 2) / 2 ^ (24 * (2 + 1)) + ↑(C.digit e 3) / 2 ^ (24 * (3 + 1)) + ↑(C.digit e 4) / 2 ^ (24 * (4 + 1)) + ↑(C.digit e 5) / 2 ^ (24 * (5 + 1)))))
  rify at h3
  --> h3 : ↑(c 0) * 2 ^ 90 + ↑(c 1) * 2 ^ 45 + ↑(c 2) = 16 * ↑n * (0 + ↑(C.digit e 0) * 2 ^ (120 - 24 * 0) + ↑(C.digit e 1) * 2 ^ (120 - 24 * 1) + ↑(C.digit e 2) * 2 ^ (120 - 24 * 2) + ↑(C.digit e 3) * 2 ^ (120 - 24 * 3) + ↑(C.digit e 4) * 2 ^ (120 - 24 * 4) + ↑(C.digit e 5) * 2 ^ (120 - 24 * 5))
  linear_combination -(-1) ^ (C.neg e + u) * h3

end Tr.Built

end

section -- Index.Tree


/-! Owner: helper3. The tree of a node. -/
namespace Tr
open Finset Prog Mpo
noncomputable section

namespace Built
variable (G : Built) (s y e j : ℕ)

variable {G s y e j} {o z t n : ℕ}

#pace
theorem edges_eq : G.R.edges o = Ico (G.B.ptr o) (G.B.ptr (o + 1)) := by
  ext
  --> ⊢ a✝ ∈ G.R.edges o ↔ a✝ ∈ Ico (G.B.ptr o) (G.B.ptr (o + 1))
  simp only [Index.edges, TrRange.set, trPlan, trNode, mem_Ico]
  --> ⊢ G.B.ptr o ≤ a✝ ∧ a✝ < G.B.ptr o + (G.B.ptr (o + 1) - G.B.ptr o) ↔ G.B.ptr o ≤ a✝ ∧ a✝ < G.B.ptr (o + 1)
  omega

#pace
theorem all (hy : y ∈ G.layer s) {f} (h : trAll G.C n f = 1) (hs : s < n) : f s y = 1 := by
  obtain ⟨h1, h2⟩ := mem_Ico.1 hy
  --> h1 : trFirst G.C s 0 ≤ y;  h2 : y < trFirst G.C s 1
  exact Nat.add_sub_cancel' h1 ▸ allNodes_iff.1 h s hs _ (Nat.sub_lt_sub_right h1 h2)

#pace
theorem split {f} (h : trSplitOk G.data o z f = 1) (hz : G.B.ptr (z + 1) = 0) (hf : ∀ t, f t z = 1) :
    (∀ t < G.D, f t (G.R.child o t) = 1) ∧ (∀ e ∈ G.R.edges o, ∃ t < G.D, e ∈ G.R.edges (G.R.child o t)) ∧
      ∀ tag : ℕ → ℕ, (∀ t < G.D, ∀ e ∈ G.R.edges (G.R.child o t), tag (G.R.dst e) = t) → G.R.Splits o tag := by
  obtain ⟨h1, h2, h3, h4, h5, short, h6, h7⟩ := ite_one.1 h
  --> h1 : G.data.B.none o % 2 = z;  h2 : 20480 + G.data.B.weight o ≤ G.data.B.weight z
  --> h3 : (trTags (G.data.B.link o)).lo + (trTags (G.data.B.link o)).n ≤ G.data.D
  --> h4 : G.data.B.ptr (G.data.B.link o / 2 ^ 17) = G.data.B.ptr o
  --> h5 : G.data.B.ptr (G.data.B.link o / 2 ^ 17 + (trTags (G.data.B.link o)).n) = G.data.B.ptr (o + 1)
  --> short : G.data.B.ptr (o + 1) - G.data.B.ptr o < 2 ^ 24
  --> h6 : (trNormOk 2 (G.data.B.weight o) (trTags (G.data.B.link o)).n fun i => G.data.B.weight (G.data.B.link o / 2 ^ 17 + i)) = 1
  --> h7 : ∀ i < (trTags (G.data.B.link o)).n, G.data.B.ptr (G.data.B.link o / 2 ^ 17 + i) ≤ G.data.B.ptr (G.data.B.link o / 2 ^ 17 + i + 1) ∧ f ((trTags (G.data.B.link o)).lo + i) (G.data.B.link o / 2 ^ 17 + i) = 1
  dsimp only at h1 h2 h3 h4 h5 h6 h7
  --> h1 : G.B.none o % 2 = z;  h2 : 20480 + G.B.weight o ≤ G.B.weight z
  --> h3 : (trTags (G.B.link o)).lo + (trTags (G.B.link o)).n ≤ G.D
  --> h4 : G.B.ptr (G.B.link o / 2 ^ 17) = G.B.ptr o
  --> h5 : G.B.ptr (G.B.link o / 2 ^ 17 + (trTags (G.B.link o)).n) = G.B.ptr (o + 1)
  --> h6 : (trNormOk 2 (G.B.weight o) (trTags (G.B.link o)).n fun i => G.B.weight (G.B.link o / 2 ^ 17 + i)) = 1
  --> h7 : ∀ i < (trTags (G.B.link o)).n, G.B.ptr (G.B.link o / 2 ^ 17 + i) ≤ G.B.ptr (G.B.link o / 2 ^ 17 + i + 1) ∧ f ((trTags (G.B.link o)).lo + i) (G.B.link o / 2 ^ 17 + i) = 1
  have cell {t} (ht : t < G.D) : G.R.child o t = _ := cell_eq (h3.trans G.small) (ht.trans_le G.small) _
  --> cell : ∀ {t : ℕ}, t < G.D → G.R.child o t = if t ∈ (trTags (G.B.link o)).set then G.B.link o / 2 ^ 17 + (t - (trTags (G.B.link o)).lo) else G.B.none o % 2
  rw [h1] at cell
  --> cell : ∀ {t : ℕ}, t < G.D → G.R.child o t = if t ∈ (trTags (G.B.link o)).set then … else z
  have sub : (trTags (G.B.link o)).set ⊆ range G.D := fun t ht => mem_range.2 ((mem_Ico.1 ht).2.trans_le h3)
  have child {i} (hi : i < (trTags (G.B.link o)).n) : G.R.child o ((trTags (G.B.link o)).lo + i) = G.B.link o / 2 ^ 17 + i := by
    rw [cell (by omega), if_pos (mem_set.2 ⟨i, hi, rfl⟩), Nat.add_sub_cancel_left]
  have tile (e) := (tiles (t := e) fun i hi => (h7 i hi).1).2
  --> tile : ∀ (e : ℕ), e ∈ Ico (G.B.ptr (G.B.link o / 2 ^ 17)) (G.B.ptr (G.B.link o / 2 ^ 17 + (trTags (G.B.link o)).n)) ↔ ∃ i < (trTags (G.B.link o)).n, e ∈ Ico (G.B.ptr (G.B.link o / 2 ^ 17 + i)) (G.B.ptr (G.B.link o / 2 ^ 17 + i + 1))
  simp only [h4, h5, ← edges_eq] at tile
  --> tile : ∀ (e : ℕ), e ∈ G.R.edges o ↔ ∃ i < (trTags (G.B.link o)).n, e ∈ G.R.edges (G.B.link o / 2 ^ 17 + i)
  have down (t) (ht : t < G.D) : f t (G.R.child o t) = 1 ∧ G.R.edges (G.R.child o t) ⊆ G.R.edges o := by
    by_cases e : t ∈ (trTags (G.B.link o)).set
    --> e : t ∈ (trTags (G.B.link o)).set
    · obtain ⟨i, hi, rfl⟩ := mem_set.1 e
      --> i : ℕ;  hi : i < (trTags (G.B.link o)).n;  ht : (trTags (G.B.link o)).lo + i < G.D
      --> e : (trTags (G.B.link o)).lo + i ∈ (trTags (G.B.link o)).set
      --> ⊢ f ((trTags (G.B.link o)).lo + i) (G.R.child o ((trTags (G.B.link o)).lo + i)) = 1 ∧ G.R.edges (G.R.child o ((trTags (G.B.link o)).lo + i)) ⊆ G.R.edges o
      exact child hi ▸ ⟨(h7 i hi).2, fun e he => (tile e).2 ⟨i, hi, he⟩⟩
    --> e : t ∉ (trTags (G.B.link o)).set
    · simp [cell ht, e, hf, edges_eq, hz]
  have up (e) (he : e ∈ G.R.edges o) : ∃ t < G.D, e ∈ G.R.edges (G.R.child o t) ∧ t ∈ (trTags (G.B.link o)).set :=
    let ⟨i, hi, he⟩ := (tile e).1 he
    ⟨_ + i, (Nat.add_lt_add_left hi _).trans_le h3, child hi ▸ he, mem_set.2 ⟨i, hi, rfl⟩⟩
  refine ⟨fun t ht => (down t ht).1, fun e he => (up e he).imp fun _ => And.imp_right And.left, fun tag h => ⟨short, sub, fun e he => ?_, fun t ht => ?_, ?_⟩⟩
  --> tag : ℕ → ℕ;  h : ∀ t < G.D, ∀ e ∈ G.R.edges (G.R.child o t), tag (G.R.dst e) = t;  e : ℕ
  --> he : e ∈ G.R.edges o  ⊢ tag (G.R.dst e) ∈ (G.R.P.spot o).tags.set
  · obtain ⟨t, ht, he, m⟩ := up e he
    --> t : ℕ;  ht : t < G.D;  he : e ∈ G.R.edges (G.R.child o t);  m : t ∈ (trTags (G.B.link o)).set
    exact h t ht e he ▸ m
  --> tag : ℕ → ℕ;  h : ∀ t < G.D, ∀ e ∈ G.R.edges (G.R.child o t), tag (G.R.dst e) = t;  t : ℕ
  --> ht : t < G.R.D  ⊢ G.R.edges (G.R.child o t) = {e ∈ G.R.edges o | tag (G.R.dst e) = t}
  · refine ext fun e => .trans ⟨fun he => ⟨(down t ht).2 he, h t ht e he⟩, fun ⟨he, m⟩ => ?_⟩ mem_filter.symm
    --> e : ℕ;  x✝ : e ∈ G.R.edges o ∧ tag (G.R.dst e) = t;  he : e ∈ G.R.edges o;  m : tag (G.R.dst e) = t
    --> ⊢ e ∈ G.R.edges (G.R.child o t)
    obtain ⟨u, hu, he, -⟩ := up e he
    --> u : ℕ;  hu : u < G.D;  he : e ∈ G.R.edges (G.R.child o u)
    rwa [← m, h u hu e he]
  --> tag : ℕ → ℕ;  h : ∀ t < G.D, ∀ e ∈ G.R.edges (G.R.child o t), tag (G.R.dst e) = t
  --> ⊢ ∑ t ∈ range G.R.D, G.R.β (G.R.child o t) ^ 2 ≤ G.R.β o ^ 2
  rw [← sum_sdiff sub, add_comm]
  --> ⊢ ∑ x ∈ (trTags (G.B.link o)).set, G.R.β (G.R.child o x) ^ 2 + ∑ x ∈ range G.D \ (trTags (G.B.link o)).set, G.R.β (G.R.child o x) ^ 2 ≤ G.R.β o ^ 2
  refine (add_le_add ?_ ?_).trans (norm_spec h6)
  --> ⊢ … ≤ ∑ i ∈ range (trTags (G.B.link o)).n, lv (8192 - ↑(G.B.weight (G.B.link o / 2 ^ 17 + i))) ^ 2
  · rw [TrRange.set, sum_Ico_eq_sum_range, Nat.add_sub_cancel_left]
    --> ⊢ ∑ k ∈ range (trTags (G.B.link o)).n, G.R.β (G.R.child o ((trTags (G.B.link o)).lo + k)) ^ 2 ≤ …
    exact sum_le_sum fun i hi => child (mem_range.1 hi) ▸ le_rfl
  --> ⊢ … ≤ lv (8192 - ↑(G.R.P.spot o).weight) ^ 2 / 2 ^ 32
  rw [sum_congr rfl fun t ht => by rw [cell (mem_range.1 (mem_sdiff.1 ht).1), if_neg (mem_sdiff.1 ht).2], sum_const]
  --> ⊢ #(range G.D \ (trTags (G.B.link o)).set) • G.R.β z ^ 2 ≤ lv (8192 - ↑(G.R.P.spot o).weight) ^ 2 / 2 ^ 32
  refine (nsmul_le_nsmul_left (m := 2 ^ 8) (sq_nonneg _) ((card_le_card sdiff_subset).trans ((card_range _).trans_le G.small))).trans ?_
  --> ⊢ 2 ^ 8 • G.R.β z ^ 2 ≤ lv (8192 - ↑(G.R.P.spot o).weight) ^ 2 / 2 ^ 32
  simp only [nsmul_eq_mul, Nat.cast_pow, Nat.cast_two, Index.β, lv_pow, two_pow, ← lv_add, ← lv_sub, trPlan, trNode]
  --> ⊢ lv (1024 * ↑8 + 2 * (8192 - ↑(G.B.weight z))) ≤ lv (2 * (8192 - ↑(G.B.weight o)) - 1024 * ↑32)
  exact lv_le

#pace
theorem leaf (hs : s / 3 ≤ G.C.W) (hy : y ∈ G.layer s) (h : trLeafOk G.data s y t o = 1) :
    G.R.Leaf s o y ∧ Set.InjOn G.ent (G.R.edges o) ∧ ∀ j ∈ G.R.edges o, G.Arc s y j ∧ trPair G.C s (G.R.dst j) = t := by
  simp only [trLeafOk, ite_one] at h
  obtain ⟨h1, h2, h3⟩ := h
  --> h1 : G.B.ptr (o + 1) - G.B.ptr o ≤ 2 ^ 17
  --> h2 : (trNormOk 1 (G.B.weight o) (G.B.ptr (o + 1) - G.B.ptr o) fun i => (G.B.arc (G.B.ptr o + i)).weight) = 1
  have arc (j) (hj : j ∈ G.R.edges o) : G.Arc s y j ∧ trPair G.C s (G.R.dst j) = t := by
    obtain ⟨i, hi, rfl⟩ : ∃ i < _, G.B.ptr o + i = j := mem_set.1 hj
    --> i : ℕ;  hi : i < (G.R.P.spot o).edges.n;  hj : G.B.ptr o + i ∈ G.R.edges o
    --> ⊢ G.Arc s y (G.B.ptr o + i) ∧ trPair G.C s (G.R.dst (G.B.ptr o + i)) = t
    obtain ⟨a1, a2, -, a3, a4, a5, a6, a7, a8, a9⟩ := h3 i hi
    --> a1 : G.C.ptr y ≤ (G.B.arc (G.B.ptr o + i)).entry
    --> a2 : (G.B.arc (G.B.ptr o + i)).entry < G.C.ptr (y + 1)
    --> a3 : trPair G.C s (G.C.src (G.B.arc (G.B.ptr o + i)).entry) = t
    --> a4 : (G.B.arc (G.B.ptr o + i)).share = trPart G.data s y (G.C.src (G.B.arc (G.B.ptr o + i)).entry)
    --> a5 : (G.B.arc (G.B.ptr o + i)).share ≠ 0;  a6 : G.C.live (G.B.arc (G.B.ptr o + i)).entry ≠ 0
    --> a7 : (G.B.arc (G.B.ptr o + i)).weight = G.B.size (G.B.arc (G.B.ptr o + i)).entry
    --> a8 : trFloatOk G.C G.B (G.B.arc (G.B.ptr o + i)) = 1
    --> a9 : G.S ≤ s ∨ G.B.place (G.B.arc (G.B.ptr o + i)).entry < 6 * G.B.chunks ∧ G.B.entry (G.B.place (G.B.arc (G.B.ptr o + i)).entry) = (G.B.arc (G.B.ptr o + i)).entry
    have he := mem_Ico.2 ⟨a1, a2⟩
    --> he : (G.B.arc (G.B.ptr o + i)).entry ∈ Ico (G.C.ptr y) (G.C.ptr (y + 1))
    refine ⟨⟨he, (G.entry hs hy he).1, ⟨a6, a4 ▸ a5⟩, a7, ?_, a9⟩, a3⟩
    --> ⊢ |G.R.flow s y (G.B.ptr o + i)| ≤ G.R.size (G.B.ptr o + i) ∧ (G.R.P.edge (G.B.ptr o + i)).mant ≤ 2 ^ 60 ∧ |G.R.flow s y (G.B.ptr o + i) - (-1) ^ (G.R.P.edge (G.B.ptr o + i)).neg * ↑(G.R.P.edge (G.B.ptr o + i)).mant / 2 ^ 60 * G.R.size (G.B.ptr o + i)| ≤ G.R.size (G.B.ptr o + i) / 2 ^ 39
    obtain ⟨x, hx, e⟩ := (G.loc s s (s / 3) (G.C.W - s / 3 + 1) (by clear * - hs; omega)).mem.1 hy
    --> x : ℕ;  hx : x < (G.X (s % 3)).size (G.C.W - s / 3 + 1)
    --> e : G.C.node (s % 3) (G.C.W - s / 3 + 1) x = y
    obtain ⟨m, b1, b2⟩ := (G.rep s).float _ (Nat.sub_le ..) x hx _ (e ▸ he) (ite_one.1 a8).1
    --> m : ℝ;  b1 : |m - ↑(G.C.mant (G.B.arc (G.B.ptr o + i)).entry)| ≤ 4
    --> b2 : G.val (s % 3) (G.B.arc (G.B.ptr o + i)).entry = (-1) ^ G.C.neg (G.B.arc (G.B.ptr o + i)).entry * m * 2 ^ ((↑(G.C.power (G.B.arc (G.B.ptr o + i)).entry) - 7136) / 16)
    exact float_spec a8 (a4.trans_le ((ite_le_sup ..).trans (by simp))) b1 (by rw [← b2, a4]; /-> ⊢ G.R.flow s y (G.B.ptr o + i) = ↑(trPart G.data s y (G.C.src (G.B.arc (G.B.ptr o + i)).entry)) / 2 * G.val (s % 3) (G.B.arc (G.B.ptr o + i)).entry * lv (8192 - ↑(G.B.weight (G.C.src (G.B.arc (G.B.ptr o + i)).entry + 2))) -/ rfl)
  have h0 : 0 < G.R.β o := lv_pos _
  replace h2 : ∑ j ∈ G.R.edges o, G.R.size j ≤ G.R.β o := by
    have := norm_spec h2
    --> this : ∑ i ∈ range (G.B.ptr (o + 1) - G.B.ptr o), lv (8192 - ↑(G.B.arc (G.B.ptr o + i)).weight) ^ 1 + lv (8192 - ↑(G.B.weight o)) ^ 1 / 2 ^ 32 ≤ lv (8192 - ↑(G.B.weight o)) ^ 1
    simp only [pow_one] at this
    --> this : ∑ x ∈ range (G.B.ptr (o + 1) - G.B.ptr o), lv (8192 - ↑(G.B.arc (G.B.ptr o + x)).weight) + lv (8192 - ↑(G.B.weight o)) / 2 ^ 32 ≤ lv (8192 - ↑(G.B.weight o))
    rw [edges_eq, sum_Ico_eq_sum_range]
    --> ⊢ ∑ k ∈ range (G.B.ptr (o + 1) - G.B.ptr o), G.R.size (G.B.ptr o + k) ≤ G.R.β o
    exact le_of_add_le_of_nonneg_left this (div_nonneg h0.le (by norm_num))
  refine ⟨⟨h1, (sum_le_sum fun j hj => (arc j hj).1.float.1).trans h2, by linarith only [h0, h2]⟩, StrictMonoOn.injOn fun a ha b hb => ?_, arc⟩
  --> a : ℕ;  ha : a ∈ ↑(G.R.edges o);  b : ℕ;  hb : b ∈ ↑(G.R.edges o)  ⊢ a < b → G.ent a < G.ent b
  obtain ⟨i, hi, rfl⟩ := mem_set.1 ha
  --> i : ℕ;  hi : i < (G.R.P.spot o).edges.n;  ha : (G.R.P.spot o).edges.lo + i ∈ ↑(G.R.edges o)
  --> ⊢ (G.R.P.spot o).edges.lo + i < b → G.ent ((G.R.P.spot o).edges.lo + i) < G.ent b
  obtain ⟨j, hj, rfl⟩ := mem_set.1 hb
  --> j : ℕ;  hj : j < (G.R.P.spot o).edges.n;  hb : (G.R.P.spot o).edges.lo + j ∈ ↑(G.R.edges o)
  --> ⊢ (G.R.P.spot o).edges.lo + i < (G.R.P.spot o).edges.lo + j → G.ent ((G.R.P.spot o).edges.lo + i) < G.ent ((G.R.P.spot o).edges.lo + j)
  exact fun h => chain_of_pred (R := fun i j => G.ent (G.B.ptr o + i) < G.ent (G.B.ptr o + j))
    (fun i hi => (h3 _ hi).2.2.1.resolve_left (by simp)) (fun _ _ _ => lt_trans) i j (Nat.lt_of_add_lt_add_left h) hj

#pace
theorem node (hs : s < 3 * G.C.W + 3) (hy : y ∈ G.layer s) : G.Node s y := by
  have h := all hy G.ok.trees hs
  --> h : trTreeOk { C := G.C, D := G.D, S := G.S, B := G.B, order := G.order } s y = 1
  obtain ⟨h1, h2, count, h⟩ := ite_one.1 h
  --> h1 : y < { C := G.C, D := G.D, S := G.S, B := G.B, order := G.order }.B.nodes
  --> h2 : { C := G.C, D := G.D, S := G.S, B := G.B, order := G.order }.B.layer y = s
  --> h : (trSplitOk … (y + 2) 1 fun t half => trSplitOk { C := G.C, D := G.D, S := G.S, B := G.B, order := G.order } half 0 fun u o => trLeafOk { C := G.C, D := G.D, S := G.S, B := G.B, order := G.order } s y (t * 256 + u) o) = 1
  replace hs : s / 3 ≤ G.C.W := by clear * - hs; omega
  have d := G.ok.dummies
  dsimp only at d count
  --> count : (G.B.ptr (y + 2) + ∑ i ∈ range (G.C.ptr (y + 1) - G.C.ptr y), if G.C.live (G.C.ptr y + i) ≠ 0 ∧ trPart { C := G.C, D := G.D, S := G.S, B := G.B, order := G.order } s y (G.C.src (G.C.ptr y + i)) ≠ 0 then 1 else 0) = G.B.ptr (y + 3)
  --> d : G.B.ptr 0 = 0 ∧ G.B.ptr 1 = 0 ∧ G.B.ptr 2 = 0 ∧ G.B.link 1 = 2 ^ 17 ∧ G.B.none 1 = 0 ∧ G.B.weight 0 = 1044480 ∧ G.B.weight 1 = 1024000 ∧ ∀ k < 3, 511 ≤ (G.B.ref k (k / 2)).depth
  obtain ⟨r1, r2, r3⟩ := split h d.2.2.1 fun t => by simp [trSplitOk, trTags, trNormOk, d]
  --> r1 : ∀ t < G.D, (trSplitOk { C := G.C, D := G.D, S := G.S, B := G.B, order := G.order } (G.R.child (y + 2) t) 0 fun u o => trLeafOk { C := G.C, D := G.D, S := G.S, B := G.B, order := G.order } s y (t * 256 + u) o) = 1
  --> r2 : ∀ e ∈ G.R.edges (y + 2), ∃ t < G.D, e ∈ G.R.edges (G.R.child (y + 2) t)
  --> r3 : ∀ (tag : ℕ → ℕ), (∀ t < G.D, ∀ e ∈ G.R.edges (G.R.child (y + 2) t), tag (G.R.dst e) = t) → G.R.Splits (y + 2) tag
  have half (t ht) := split (r1 t ht) d.2.1 fun u => by simp [trLeafOk, trNormOk, d]
  --> half : ∀ t < G.D, (∀ t_1 < G.D, trLeafOk { C := G.C, D := G.D, S := G.S, B := G.B, order := G.order } s y (t * 256 + t_1) (G.R.child (G.R.child (y + 2) t) t_1) = 1) ∧ (∀ e ∈ G.R.edges (G.R.child (y + 2) t), ∃ t_1 < G.D, e ∈ G.R.edges (G.R.child (G.R.child (y + 2) t) t_1)) ∧ ∀ (tag : ℕ → ℕ), (∀ t_1 < G.D, ∀ e ∈ G.R.edges (G.R.child (G.R.child (y + 2) t) t_1), tag (G.R.dst e) = t_1) → G.R.Splits (G.R.child (y + 2) t) tag
  have leaf (t ht u hu) := leaf hs hy ((half t ht).1 u hu)
  --> leaf : ∀ t < G.D, ∀ u < G.D, G.R.Leaf s (G.R.child (G.R.child (y + 2) t) u) y ∧ Set.InjOn G.ent ↑(G.R.edges (G.R.child (G.R.child (y + 2) t) u)) ∧ ∀ j ∈ G.R.edges (G.R.child (G.R.child (y + 2) t) u), G.Arc s y j ∧ trPair G.C s (G.R.dst j) = t * 256 + u
  have tag (t) (ht : t < G.D) (u) (hu : u < G.D) (j) (hj : j ∈ G.R.edges (G.R.child (G.R.child (y + 2) t) u)) :
      (if s % 3 = 2 then G.C.col else G.C.row) (G.R.dst j) = t ∧ (if s % 3 = 2 then G.C.row else G.C.col) (G.R.dst j) = u := by
    obtain ⟨a, e⟩ := (leaf t ht u hu).2.2 j hj
    --> a : G.Arc s y j;  e : trPair G.C s (G.R.dst j) = t * 256 + u
    have := And.intro G.small (G.tag_lt (by simpa) a.dst)
    --> this : G.D ≤ 256 ∧ G.C.row (G.R.dst j) < G.D ∧ G.C.col (G.R.dst j) < G.D
    clear * - e this hu
    simp only [trPair] at e
    --> e : (if s % 3 = 2 then G.C.col (G.R.dst j) * 256 + G.C.row (G.R.dst j) else G.C.row (G.R.dst j) * 256 + G.C.col (G.R.dst j)) = t * 256 + u
    split_ifs at e ⊢ <;> omega
  have path (j) (hj : j ∈ G.R.edges (y + 2)) := (r2 j hj).imp fun t h => And.intro h.1 ((half t h.1).2.1 j h.2)
  --> path : ∀ j ∈ G.R.edges (y + 2), ∃ a < G.D, ∃ t < G.D, j ∈ G.R.edges (G.R.child (G.R.child (y + 2) a) t)
  have arc (j hj) : G.Arc s y j := let ⟨t, ht, u, hu, h⟩ := path j hj; ((leaf t ht u hu).2.2 j h).1
  have inj : Set.InjOn G.ent (G.R.edges (y + 2)) := fun i hi j hj e => by
    --> i : ℕ;  hi : i ∈ ↑(G.R.edges (y + 2));  j : ℕ;  hj : j ∈ ↑(G.R.edges (y + 2));  e : G.ent i = G.ent j
    --> ⊢ i = j
    obtain ⟨t, ht, u, hu, h1⟩ := path i hi
    --> t : ℕ;  ht : t < G.D;  u : ℕ;  hu : u < G.D;  h1 : i ∈ G.R.edges (G.R.child (G.R.child (y + 2) t) u)
    obtain ⟨a, ha, b, hb, h2⟩ := path j hj
    --> a : ℕ;  ha : a < G.D;  b : ℕ;  hb : b < G.D;  h2 : j ∈ G.R.edges (G.R.child (G.R.child (y + 2) a) b)
    obtain ⟨rfl, rfl⟩ := tag a ha b hb j h2
    --> ha : (if s % 3 = 2 then G.C.col else G.C.row) (G.R.dst j) < G.D
    --> hb : (if s % 3 = 2 then G.C.row else G.C.col) (G.R.dst j) < G.D
    --> h2 : j ∈ G.R.edges (G.R.child (G.R.child (y + 2) ((if s % 3 = 2 then G.C.col else G.C.row) (G.R.dst j))) ((if s % 3 = 2 then G.C.row else G.C.col) (G.R.dst j)))
    obtain ⟨rfl, rfl⟩ := (show G.R.dst i = G.R.dst j from congrArg G.C.src e) ▸ tag t ht u hu i h1
    --> ht : (if s % 3 = 2 then G.C.col else G.C.row) (G.R.dst j) < G.D
    --> hu : (if s % 3 = 2 then G.C.row else G.C.col) (G.R.dst j) < G.D
    --> h1 : i ∈ G.R.edges (G.R.child (G.R.child (y + 2) ((if s % 3 = 2 then G.C.col else G.C.row) (G.R.dst j))) ((if s % 3 = 2 then G.C.row else G.C.col) (G.R.dst j)))
    exact (leaf _ ht _ hu).2.1 h1 h2 e
  have im : (G.R.edges (y + 2)).image G.ent = {e ∈ G.outs y | G.C.live e ≠ 0 ∧ trPart G.data s y (G.C.src e) ≠ 0} := by
    refine eq_of_subset_of_card_le (image_subset_iff.2 fun j hj => mem_filter.2 ⟨(arc j hj).mem, (arc j hj).alive⟩) ?_
    --> ⊢ #({e ∈ G.outs y | G.C.live e ≠ 0 ∧ trPart G.data s y (G.C.src e) ≠ 0}) ≤ #(image G.ent (G.R.edges (y + 2)))
    rw [card_image_of_injOn inj, edges_eq, Nat.card_Ico, card_filter, Helix.outs, sum_Ico_eq_sum_range]
    --> ⊢ (∑ k ∈ range (G.C.ptr (y + 1) - G.C.ptr y), if G.C.live (G.C.ptr y + k) ≠ 0 ∧ trPart G.data s y (G.C.src (G.C.ptr y + k)) ≠ 0 then 1 else 0) ≤ G.B.ptr (y + 2 + 1) - G.B.ptr (y + 2)
    exact Nat.le_sub_of_add_le' count.le
  have onto (e) (he : e ∈ G.outs y) : G.coef s y e = 0 ∨ ∃ j ∈ G.R.edges (y + 2), G.ent j = e := by
    rw [← mem_image, im, mem_filter, coef, trPart, or_iff_not_imp_left]
    --> ⊢ ¬↑(trShare G.C G.order s y (G.C.src e)) / 2 * G.val (s % 3) e = 0 → e ∈ G.outs y ∧ G.C.live e ≠ 0 ∧ trShare G.data.C G.data.order s y (G.C.src e) ≠ 0
    exact fun h => ⟨he, mt (G.entry hs hy he).2.2 (right_ne_zero_of_mul h), by simpa using left_ne_zero_of_mul h⟩
  refine ⟨h1, h2, ⟨r3 _ fun t ht j hj => ((half t ht).2.1 j hj).elim fun u h => (tag t ht u h.1 j h.2).1,
    fun t ht => (half t ht).2.2 _ fun u hu j hj => (tag t ht u hu j hj).2, fun t ht u hu => (leaf t ht u hu).1,
    fun j hj => ⟨(arc j hj).dst, (arc j hj).float.2⟩, fun x _ => ?_⟩, arc, inj, onto⟩
  --> x : ℕ;  x✝ : x ∈ G.R.layer (s + 3)
  --> ⊢ ∑ e ∈ G.R.edges (G.R.P.root s y) with G.R.dst e = x, G.R.coef s y e = G.R.shared G.R.P.order s y x
  rw [Helix.shared, Helix.M, ← sum_filter, mul_sum]
  --> ⊢ … = ∑ i ∈ G.R.outs y with G.R.C.src i = x, ↑(trShare G.R.C G.R.P.order s y x) / 2 * G.R.val (s % 3) i
  refine sum_of_injOn G.ent (inj.mono (coe_subset.2 (filter_subset ..))) (fun j hj => mem_filter.2 ((mem_filter.1 hj).imp_left fun h => (arc j h).mem))
    (fun e he h => ?_) fun j hj => (mem_filter.1 hj).2 ▸ rfl
  --> e : ℕ;  he : e ∈ {a ∈ G.R.outs y | G.R.C.src a = x}
  --> h : e ∉ G.ent '' ↑({e ∈ G.R.edges (G.R.P.root s y) | G.R.dst e = x})
  --> ⊢ ↑(trShare G.R.C G.R.P.order s y x) / 2 * G.R.val (s % 3) e = 0
  obtain ⟨h1, rfl⟩ := mem_filter.1 he
  --> h1 : e ∈ G.R.outs y;  x✝ : G.R.C.src e ∈ G.R.layer (s + 3)
  --> he : e ∈ {a ∈ G.R.outs y | G.R.C.src a = G.R.C.src e}
  --> h : e ∉ G.ent '' ↑({e_1 ∈ G.R.edges (G.R.P.root s y) | G.R.dst e_1 = G.R.C.src e})
  --> ⊢ ↑(trShare G.R.C G.R.P.order s y (G.R.C.src e)) / 2 * G.R.val (s % 3) e = 0
  exact (onto e h1).resolve_right fun ⟨j, hj, e⟩ => h ⟨j, mem_filter.2 ⟨hj, congrArg G.C.src e⟩, e⟩

end Built
end
end Tr

end

section -- Index.Main


/-! Owner: helper3. Members, groups and lists. -/
namespace Tr.Built
open Finset Prog Mpo
noncomputable section
variable (G : Built) (k s v a b p : ℕ)

variable {G k s v a b p} {y j g i t : ℕ}

#pace
theorem role (hs : s ≤ G.S) (hv : v ∈ G.layer (s + k)) (ht : t < G.D) (hk : k < 3) : trRoleOk G.data G.R.P k s v t = 1 := by
  have h := all hv G.ok.roles (Nat.add_lt_add_of_le_of_lt hs hk)
  --> h : (if ∀ k_1 < 3, ∀ t < { C := G.C, D := G.D, S := G.S, B := G.B, order := G.order }.D, s + k < k_1 ∨ { C := G.C, D := G.D, S := G.S, B := G.B, order := G.order }.S + k_1 < s + k ∨ trRoleOk { C := G.C, D := G.D, S := G.S, B := G.B, order := G.order } (trPlan G.C G.B G.thr G.order) k_1 (s + k - k_1) v t = 1 then 1 else 0) = 1
  simpa [hs.not_gt] using ite_one.1 h k hk t ht

#pace
theorem mem (h : G.R.Has k s v a b) (hk : k < 3 := by decide) : G.Mem k s v a b (G.R.ref k s v a b) (G.member k s v a b) (trKey G.C k s v a b) := by
  obtain ⟨hs, hv, ha, hb, h⟩ := h
  --> hs : s ≤ G.R.S;  hv : v ∈ G.R.layer (s + k);  ha : a < G.R.D;  hb : b < G.R.D
  --> h : (G.R.ref k s v a b).depth < 511
  have h1 := allTags (t := if k = 2 then b else a) (ite_one.1 (role (t := if k = 2 then a else b) hs hv (by split <;> assumption) hk)).1 G.small (by split <;> assumption)
  replace h1 := (if_neg h.not_ge).symm.trans (h1.resolve_right fun e => h.not_ge ((G.ok.dummies.2.2.2.2.2.2.2 k hk).trans_eq congr((G.B.ref k $(e _)).depth).symm))
  have e (a b : ℕ) : (if k = 2 then if k = 2 then a else b else if k = 2 then b else a) = a := by split <;> rfl
  rw [e, e] at h1
  --> h1 : trMemberOk G.data ((fun role a b => trSpot G.R.P role (s + k) v a b) k a b) k s v a b (trRefs G.data.B k (G.data.B.row k (s + k) v (if k = 2 then a else b)) (if k = 2 then b else a)) = 1
  obtain ⟨f1, f2, a1, a2, a3, a4, a5, a6, a7, a8, b0, b1, b2⟩ := ite_one.1 h1
  --> f1 : min 1 k ≠ min 1 ((s + k) % 3) ∨ a = G.data.C.row v
  --> f2 : k / 2 ≠ (s + k) % 3 / 2 ∨ b = G.data.C.col v
  --> a1 : (trRefs G.data.B k (G.data.B.row k (s + k) v (if k = 2 then a else b)) (if k = 2 then b else a)).pos < (G.data.B.group k (trRefs G.data.B k (G.data.B.row k (s + k) v (if k = 2 then a else b)) (if k = 2 then b else a)).group).members.n
  --> a2 : (G.data.B.member k ((G.data.B.group k (trRefs G.data.B k (G.data.B.row k (s + k) v (if k = 2 then a else b)) (if k = 2 then b else a)).group).members.lo + (trRefs G.data.B k (G.data.B.row k (s + k) v (if k = 2 then a else b)) (if k = 2 then b else a)).pos)).depth = (trRefs G.data.B k (G.data.B.row k (s + k) v (if k = 2 then a else b)) (if k = 2 then b else a)).depth
  --> a3 : (G.data.B.member k ((G.data.B.group k (trRefs G.data.B k (G.data.B.row k (s + k) v (if k = 2 then a else b)) (if k = 2 then b else a)).group).members.lo + (trRefs G.data.B k (G.data.B.row k (s + k) v (if k = 2 then a else b)) (if k = 2 then b else a)).pos)).node = v
  --> a5 : (trRefs G.data.B k (G.data.B.row k (s + k) v (if k = 2 then a else b)) (if k = 2 then b else a)).group < G.data.B.groups k
  --> a6 : G.data.B.key k (trRefs G.data.B k (G.data.B.row k (s + k) v (if k = 2 then a else b)) (if k = 2 then b else a)).group = trKey G.data.C k s v a b
  --> a7 : k = 0 ∨ (trRefs G.data.B k (G.data.B.row k (s + k) v (if k = 2 then a else b)) (if k = 2 then b else a)).depth ≤ 14
  --> a8 : k = 2 ∨ (G.data.B.member k ((G.data.B.group k (trRefs G.data.B k (G.data.B.row k (s + k) v (if k = 2 then a else b)) (if k = 2 then b else a)).group).members.lo + (trRefs G.data.B k (G.data.B.row k (s + k) v (if k = 2 then a else b)) (if k = 2 then b else a)).pos)).link = G.data.B.row (k + 1) (s + k) v (if k = 0 then b else a)
  --> b0 : k ≠ 0 ∨ G.data.B.find (trKey G.data.C k s v a b) = (trRefs G.data.B k (G.data.B.row k (s + k) v (if k = 2 then a else b)) (if k = 2 then b else a)).group
  dsimp only at hs ha hb f1 f2
  --> hs : s ≤ G.S;  ha : a < G.D;  hb : b < G.D;  f1 : min 1 k ≠ min 1 ((s + k) % 3) ∨ a = G.C.row v
  --> f2 : k / 2 ≠ (s + k) % 3 / 2 ∨ b = G.C.col v
  have := And.intro G.small (G.tag_lt (by have := G.short; clear * - hs hk this; omega) hv)
  --> this : G.D ≤ 256 ∧ G.C.row v < G.D ∧ G.C.col v < G.D
  refine ⟨?_, a1, a2, a3, a4, a5, a6, a7, a8, b0.neg_resolve_left, b1.neg_resolve_left, b2.neg_resolve_left, ?_, ?_⟩
  --> ⊢ G.R.Fit k s v a b
  · clear * - f1 f2 hk
    dsimp only [Index.Fit]
    --> ⊢ ((k = 0 ↔ (s + k) % 3 = 0) → a = G.C.row v) ∧ ((k = 2 ↔ (s + k) % 3 = 2) → b = G.C.col v)
    omega
  --> ⊢ a * 256 + G.C.row v < 2 ^ 16 ∧ G.C.col v * 256 + b < 2 ^ 16
  all_goals clear * - this ha hb; omega

#pace
theorem heavy (hs : s ≤ G.S) (hv : v ∈ G.layer (s + k)) (ha : a < G.D) (hb : b < G.D) (hk : k < 2) (h : k ≤ (s + k) % 3 ∧ G.R.Fit k s v a b) :
    1024 * min 256 ((G.R.ref k s v a b).depth - 14 * k) ≤ G.B.weight (G.R.spot k s v a b) + 1024 * G.B.shift (k + 1) v := by
  have h1 := (ite_one.1 (role hs hv hb (Nat.le.step hk))).2
  dsimp only [Index.Fit] at h h1
  --> h : k ≤ (s + k) % 3 ∧ ((k = 0 ↔ (s + k) % 3 = 0) → a = G.C.row v) ∧ ((k = 2 ↔ (s + k) % 3 = 2) → b = G.C.col v)
  obtain ⟨h1, h2⟩ := ((h1.resolve_left h.1.not_gt).resolve_left hk.ne).resolve_left (by clear * - h hk; /-> ⊢ ¬((s + k) % 3 ≠ 2 ∧ b ≠ G.C.col v) -/ omega)
  --> h1 : (if 1024 * min 256 ((trRefs G.B k (G.B.row k (s + k) v b) (G.C.row v)).depth - 14 * k) ≤ G.B.weight (trSpot (trPlan G.C G.B G.thr G.order) k (s + k) v (G.C.row v) b) + 1024 * G.B.shift (k + 1) v then 1 else 0) = 1
  --> h2 : k = 1 ∨ (s + k) % 3 = 0 ∨ (trAllTags G.D (G.B.link (trSpot (trPlan G.C G.B G.thr G.order) 1 (s + k) v 0 b)) fun a => if 1024 * min 256 ((trRefs G.B k (G.B.row k (s + k) v b) a).depth - 14 * k) ≤ G.B.weight (trSpot (trPlan G.C G.B G.thr G.order) k (s + k) v a b) + 1024 * G.B.shift (k + 1) v then 1 else 0) = 1
  rw [show G.R.ref k s v a b = trRef G.B k (s + k) v a b from rfl, trRef, if_neg hk.ne, if_neg hk.ne]
  --> ⊢ 1024 * min 256 ((trRefs G.B k (G.B.row k (s + k) v b) a).depth - 14 * k) ≤ …
  obtain rfl | ⟨rfl, e⟩ : a = G.C.row v ∨ k = 0 ∧ s % 3 ≠ 0 := by clear * - h hk; omega
  --> ⊢ 1024 * min 256 ((trRefs G.B k (G.B.row k (s + k) v b) (G.C.row v)).depth - 14 * k) ≤ G.B.weight (G.R.spot k s v (G.C.row v) b) + 1024 * G.B.shift (k + 1) v
  · exact ite_one.1 h1
  --> ⊢ 1024 * min 256 ((trRefs G.B 0 (G.B.row 0 (s + 0) v b) a).depth - 14 * 0) ≤ G.B.weight (G.R.spot 0 s v a b) + 1024 * G.B.shift (0 + 1) v
  refine (allTags ((h2.resolve_left nofun).resolve_left e) G.small ha).elim ite_one.1 fun h => (Nat.mul_le_mul_left _ (min_le_left ..)).trans (le_add_right ?_)
  --> h : ∀ (z : ℕ), trCell (G.B.link (trSpot (trPlan G.C G.B G.thr G.order) 1 (s + 0) v 0 b)) a z = z
  --> ⊢ 1024 * 256 ≤ G.B.weight (G.R.spot 0 s v a b)
  rw [show G.R.spot 0 s v a b = G.R.child (trSpot G.R.P 1 (s + 0) v 0 b) a by simp [Index.spot, trSpot, e], show G.R.child _ a = _ % 2 from h _]
  --> ⊢ 1024 * 256 ≤ G.B.weight (G.B.none (trSpot (trPlan G.C G.B G.thr G.order) 1 (s + 0) v 0 b) % 2)
  have d := G.ok.dummies
  dsimp only at d
  --> d : G.B.ptr 0 = 0 ∧ G.B.ptr 1 = 0 ∧ G.B.ptr 2 = 0 ∧ G.B.link 1 = 2 ^ 17 ∧ G.B.none 1 = 0 ∧ G.B.weight 0 = 1044480 ∧ G.B.weight 1 = 1024000 ∧ ∀ k < 3, 511 ≤ (G.B.ref k (k / 2)).depth
  generalize G.B.none _ = z
  --> z : ℕ  ⊢ 1024 * 256 ≤ G.B.weight (z % 2)
  rcases z.mod_two_eq_zero_or_one with e | e <;> simp [e, d]

#pace
theorem genuine (hg : g < G.B.groups k) (hi : i < (G.B.group k g).members.n) (hk : k < 3 := by decide) :
    ∃ s v a b, G.R.Has k s v a b ∧ (G.R.ref k s v a b).group = g ∧ (G.R.ref k s v a b).pos = i :=
  let ⟨h1, h2, h3, h4, h5, h6⟩ := ite_one.1 (ite_one.1 ((ite_one.1 (G.ok.groups k hk g hg)).1 i hi)).1
  ⟨_, _, _, _, ⟨h1, mem_Ico.2 (ite_one.1 h2), h3, h4, h5⟩, ite_one.1 h6⟩

#pace
theorem kin (hg : g < G.B.groups 1) : letI x := G.B.key 1 g / 2 ^ 16
    (G.B.kin g).set = Ico (G.B.related x) (G.B.related (x + 1)) ∧ ∀ h ∈ (G.B.kin g).set, h < G.B.groups 2 ∧ G.B.key 2 h / 2 ^ 16 = x := by
  obtain ⟨h1, h2, h3, h4⟩ := ite_one.1 ((ite_one.1 (G.ok.groups 1 (by decide) g hg)).2.neg_resolve_left rfl)
  --> h1 : ({ C := G.C, D := G.D, S := G.S, B := G.B, order := G.order }.B.kin g).lo = { C := G.C, D := G.D, S := G.S, B := G.B, order := G.order }.B.related ({ C := G.C, D := G.D, S := G.S, B := G.B, order := G.order }.B.key 1 g / 2 ^ 16)
  --> h2 : ({ C := G.C, D := G.D, S := G.S, B := G.B, order := G.order }.B.kin g).lo + ({ C := G.C, D := G.D, S := G.S, B := G.B, order := G.order }.B.kin g).n = { C := G.C, D := G.D, S := G.S, B := G.B, order := G.order }.B.related ({ C := G.C, D := G.D, S := G.S, B := G.B, order := G.order }.B.key 1 g / 2 ^ 16 + 1)
  --> h3 : ({ C := G.C, D := G.D, S := G.S, B := G.B, order := G.order }.B.kin g).lo + ({ C := G.C, D := G.D, S := G.S, B := G.B, order := G.order }.B.kin g).n ≤ { C := G.C, D := G.D, S := G.S, B := G.B, order := G.order }.B.groups 2
  --> h4 : ∀ i < ({ C := G.C, D := G.D, S := G.S, B := G.B, order := G.order }.B.kin g).n, { C := G.C, D := G.D, S := G.S, B := G.B, order := G.order }.B.key 2 (({ C := G.C, D := G.D, S := G.S, B := G.B, order := G.order }.B.kin g).lo + i) / 2 ^ 16 = { C := G.C, D := G.D, S := G.S, B := G.B, order := G.order }.B.key 1 g / 2 ^ 16
  exact ⟨congrArg₂ _ h1 h2, fun h m => ⟨(mem_Ico.1 m).2.trans_le h3, let ⟨i, hi, e⟩ := mem_set.1 m; e ▸ h4 i hi⟩⟩

#pace
theorem list (h : G.R.Has 2 (s + 1) v a b) : trListOk G.data ⟨s, v, a, b⟩ (G.group 2 (s + 1) v a b).level (G.cuts s v a b) = 1 := ((mem h).item rfl).2.2.2.2

#pace
theorem place (h : G.R.Has 2 (s + 1) v a b) (hp : p ∈ G.places s v a b) :
    Coef ((-1) ^ (p % 6) * G.exact s p) ((G.B.places (p / 6) (G.B.chunk (p / 6)).head).coef (p % 6)) ∧ (G.B.place (G.B.entry p) = p → G.Used s v a b p (G.B.source p) (G.B.entry p)) := by
  rw [mem_Ico] at hp
  --> hp : (G.whole s v a b).lo * 6 ≤ p ∧ p < (G.whole s v a b).lo * 6 + (G.whole s v a b).n * 6
  have hc : trChunkOk _ _ _ ((G.whole s v a b).lo + _) = 1 := ((ite_one.1 (list h)).2 (p / 6 - (G.whole s v a b).lo) (show _ < (G.whole s v a b).n by omega)).2
  --> hc : trChunkOk G.data { s := s, v := v, a := a, b := b } (G.group 2 (s + 1) v a b).level ((G.whole s v a b).lo + (p / 6 - (G.whole s v a b).lo)) = 1
  rw [Nat.add_sub_cancel' (by omega)] at hc
  --> hc : trChunkOk G.data { s := s, v := v, a := a, b := b } (G.group 2 (s + 1) v a b).level (p / 6) = 1
  obtain ⟨-, -, h1, h2, h3, -, -, h4⟩ := ite_one.1 hc
  --> h1 : (G.data.B.chunk (p / 6)).depth < 256
  --> h2 : { s := s, v := v, a := a, b := b }.s % 3 ≠ 0 ∨ (G.data.B.chunk (p / 6)).row = { s := s, v := v, a := a, b := b }.a
  --> h3 : { s := s, v := v, a := a, b := b }.s % 3 = 2 ∨ (G.data.B.chunk (p / 6)).col = { s := s, v := v, a := a, b := b }.b
  replace h4 := h4 (p % 6) (Nat.mod_lt _ (by decide))
  simp only [Nat.div_add_mod, ite_one] at h4
  unfold exact
  --> ⊢ Coef ((-1) ^ (p % 6) * if G.B.place (G.B.entry p) = p then G.coef s (G.B.source p) (G.B.entry p) else 0) … ∧ …
  by_cases e : G.B.place (G.B.entry p) = p <;> simp only [e, ↓reduceIte, ite_one] at h4 ⊢
  swap
  --> e : ¬G.B.place (G.B.entry p) = p
  --> h4 : (G.B.places (p / 6) (G.B.chunk (p / 6)).head).coef (p % 6) 0 = 2 ^ 60 ∧ (G.B.places (p / 6) (G.B.chunk (p / 6)).head).coef (p % 6) 1 = 2 ^ 60 ∧ (G.B.places (p / 6) (G.B.chunk (p / 6)).head).coef (p % 6) 2 = 2 ^ 60
  --> ⊢ Coef ((-1) ^ (p % 6) * 0) … ∧ (False → …)
  · norm_num [Coef, h4]
  --> e : G.B.place (G.B.entry p) = p  ⊢ Coef ((-1) ^ (p % 6) * …) … ∧ (True → …)
  obtain ⟨a1, a2, a3, a4, a5, a6, a7, a8, a9, b1, b2⟩ := h4
  --> a1 : trFirst G.C s 0 ≤ G.B.source p;  a2 : G.B.source p < trFirst G.C s 1
  --> a3 : G.C.ptr (G.B.source p) ≤ G.B.entry p;  a4 : G.B.entry p < G.C.ptr (G.B.source p + 1)
  --> a5 : G.C.src (G.B.entry p) = v;  a6 : G.C.row (G.B.source p) = (G.B.chunk (p / 6)).row
  --> a7 : G.C.col (G.B.source p) = (G.B.chunk (p / 6)).col
  --> a8 : (trRef G.B 0 s (G.B.source p) a b).depth < 511
  --> a9 : (trRef G.B 0 s (G.B.source p) a b).pos = (G.B.places (p / 6) (G.B.chunk (p / 6)).head).pos (p % 6)
  --> b1 : 1024 * ((G.B.chunk (p / 6)).depth + (G.group 2 (s + 1) v a b).level) ≤ G.B.size (G.B.entry p) + 1024 * G.B.shift 0 (G.B.source p)
  replace a1 := mem_Ico.2 ⟨a1, a2⟩
  --> a1 : G.B.source p ∈ Ico (trFirst G.C s 0) (trFirst G.C s 1)
  replace a3 := mem_Ico.2 ⟨a3, a4⟩
  --> a3 : G.B.entry p ∈ Ico (G.C.ptr (G.B.source p)) (G.C.ptr (G.B.source p + 1))
  refine ⟨?_, fun _ => ⟨a1, a3, ⟨a5, ?_⟩, ⟨a6, a7, a9⟩, a8, h1, b1⟩⟩
  --> ⊢ Coef ((-1) ^ (p % 6) * G.coef s (G.B.source p) (G.B.entry p)) ((G.B.places (p / 6) (G.B.chunk (p / 6)).head).coef (p % 6))
  · simp only [Coef, b2, coef, a5]
    exact limb_spec (G.rep s) ((ite_le_sup ..).trans (by simp)) (G.entry (by have := h.1.trans G.short; clear * - this; omega) a1 a3).2.1
  --> x✝ : True  ⊢ trLeft G.C s (G.B.source p) v = a ∧ trRight G.C s (G.B.source p) v = b
  have := (mem h).fit
  --> this : G.R.Fit 2 (s + 1) v a b
  dsimp only [Index.Fit, trLeft, trRight] at this h2 h3 ⊢
  --> h2 : s % 3 ≠ 0 ∨ (G.B.chunk (p / 6)).row = a;  h3 : s % 3 = 2 ∨ (G.B.chunk (p / 6)).col = b
  --> this : ((2 = 0 ↔ (s + 1 + 2) % 3 = 0) → a = G.C.row v) ∧ ((2 = 2 ↔ (s + 1 + 2) % 3 = 2) → b = G.C.col v)
  --> ⊢ G.C.row (if s % 3 = 0 then G.B.source p else v) = a ∧ G.C.col (if s % 3 = 2 then v else G.B.source p) = b
  clear * - this h2 h3 a6 a7
  constructor <;> split <;> omega

#pace
theorem placed (hs : s < G.S) (hy : y ∈ G.layer s) (hj : j ∈ G.R.port s a b y) : letI p := G.B.place (G.ent j)
    G.R.Has 2 (s + 1) (G.R.dst j) a b ∧ p ∈ G.places s (G.R.dst j) a b ∧ G.B.entry p = G.ent j ∧ G.B.source p = y ∧ G.Used s (G.R.dst j) a b p y (G.ent j) := by
  obtain ⟨h, rfl, rfl⟩ := mem_filter.1 hj
  --> h : j ∈ G.R.edges (G.R.P.root s y)
  --> hj : j ∈ G.R.port s (trLeft G.R.C s y (G.R.dst j)) (trRight G.R.C s y (G.R.dst j)) y
  --> ⊢ G.R.Has 2 (s + 1) (G.R.dst j) (trLeft G.R.C s y (G.R.dst j)) (trRight G.R.C s y (G.R.dst j)) ∧ G.B.place (G.ent j) ∈ G.places s (G.R.dst j) (trLeft G.R.C s y (G.R.dst j)) (trRight G.R.C s y (G.R.dst j)) ∧ … ∧ … ∧ G.Used s (G.R.dst j) (trLeft G.R.C s y (G.R.dst j)) (trRight G.R.C s y (G.R.dst j)) (G.B.place (G.ent j)) y (G.ent j)
  have N := node (hs.trans_le G.short) hy
  --> N : G.Node s y
  obtain ⟨h1, h2⟩ := (N.arc j h).placed.resolve_left hs.not_ge
  --> h1 : G.B.place (G.ent j) < 6 * G.B.chunks;  h2 : G.B.entry (G.B.place (G.ent j)) = G.ent j
  replace h1 := G.ok.owned _ (Nat.div_lt_of_lt_mul h1)
  --> h1 : trOwned { C := G.C, D := G.D, S := G.S, B := G.B, order := G.order } (G.B.place (G.ent j) / 6) ({ C := G.C, D := G.D, S := G.S, B := G.B, order := G.order }.B.site (G.B.place (G.ent j) / 6)) = 1
  generalize TrBuild.site _ _ = i at h1
  --> i : TrSite
  --> h1 : trOwned { C := G.C, D := G.D, S := G.S, B := G.B, order := G.order } (G.B.place (G.ent j) / 6) i = 1
  obtain ⟨t, v, a, b⟩ := i
  --> t v : ℕ;  h1 : trOwned … (G.B.place (G.ent j) / 6) { s := t, v := v, a := a, b := b } = 1
  obtain ⟨a1, a2, a3, a4, a5, a6⟩ := ite_one.1 h1
  --> a1 : { s := t, v := v, a := a, b := b }.s + 1 ≤ { C := G.C, D := G.D, S := G.S, B := G.B, order := G.order }.S
  --> a2 : trIn { C := G.C, D := G.D, S := G.S, B := G.B, order := G.order }.C ({ s := t, v := v, a := a, b := b }.s + 1 + 2) { s := t, v := v, a := a, b := b }.v = 1
  --> a3 : { s := t, v := v, a := a, b := b }.a < { C := G.C, D := G.D, S := G.S, B := G.B, order := G.order }.D
  --> a4 : { s := t, v := v, a := a, b := b }.b < { C := G.C, D := G.D, S := G.S, B := G.B, order := G.order }.D
  --> a5 : (trRef { C := G.C, D := G.D, S := G.S, B := G.B, order := G.order }.B 2 ({ s := t, v := v, a := a, b := b }.s + 1 + 2) { s := t, v := v, a := a, b := b }.v { s := t, v := v, a := a, b := b }.a { s := t, v := v, a := a, b := b }.b).depth < 511
  have has : G.R.Has 2 (t + 1) v a b := ⟨a1, mem_Ico.2 (ite_one.1 a2), a3, a4, a5⟩
  have hp : G.B.place (G.ent j) ∈ G.places t v a b := mem_Ico.2 ((by omega : ∀ l n p : ℕ, l ≤ p / 6 ∧ p / 6 < l + n → l * 6 ≤ p ∧ p < l * 6 + n * 6) _ _ _ (ite_one.1 a6))
  have U := h2 ▸ (place has hp).2 (by rw [h2])
  --> U : G.Used t v a b (G.B.place (G.ent j)) (G.B.source (G.B.place (G.ent j))) (G.ent j)
  generalize G.B.source _ = z at U ⊢
  --> z : ℕ;  U : G.Used t v a b (G.B.place (G.ent j)) z (G.ent j)  ⊢ … ∧ … ∧ … ∧ z = y ∧ …
  have M := node (a1.trans G.short) U.layer
  --> M : G.Node { s := t, v := v, a := a, b := b }.s z
  have le {y z e} (hy : y < G.B.nodes) (h1 : e ∈ G.outs y) (h2 : e ∈ G.outs z) : y ≤ z := not_lt.1 fun h => (mem_Ico.1 h2).2.not_ge <|
    (mono_of_pred (fun | 0, _ => le_rfl | i + 1, h => G.ok.ptr i h.le) h hy).trans (mem_Ico.1 h1).1
  obtain rfl := (le N.lt (N.arc j h).mem U.mem).antisymm (le M.lt U.mem (N.arc j h).mem)
  --> U : G.Used t v a b (G.B.place (G.ent j)) y (G.ent j)
  --> M : G.Node { s := t, v := v, a := a, b := b }.s y  ⊢ … ∧ … ∧ … ∧ y = y ∧ …
  obtain rfl := N.layer.symm.trans M.layer
  --> h1 : trOwned … (G.B.place (G.ent j) / 6) { s := s, v := v, a := a, b := b } = 1
  --> a1 : { s := s, v := v, a := a, b := b }.s + 1 ≤ { C := G.C, D := G.D, S := G.S, B := G.B, order := G.order }.S
  --> a2 : trIn … ({ s := s, v := v, a := a, b := b }.s + 1 + 2) { s := s, v := v, a := a, b := b }.v = 1
  --> a3 : { s := s, v := v, a := a, b := b }.a < { C := G.C, D := G.D, S := G.S, B := G.B, order := G.order }.D
  --> a4 : { s := s, v := v, a := a, b := b }.b < { C := G.C, D := G.D, S := G.S, B := G.B, order := G.order }.D
  --> a5 : (trRef … 2 ({ s := s, v := v, a := a, b := b }.s + 1 + 2) { s := s, v := v, a := a, b := b }.v { s := s, v := v, a := a, b := b }.a { s := s, v := v, a := a, b := b }.b).depth < 511
  --> has : G.R.Has 2 (s + 1) v a b;  hp : G.B.place (G.ent j) ∈ G.places s v a b
  --> U : G.Used s v a b (G.B.place (G.ent j)) y (G.ent j)
  --> M : G.Node { s := s, v := v, a := a, b := b }.s y
  obtain ⟨rfl, rfl, rfl⟩ := U.site
  --> h1 : trOwned … (G.B.place (G.ent j) / 6) { s := s, v := G.C.src (G.ent j), a := trLeft G.C s y (G.C.src (G.ent j)), b := trRight G.C s y (G.C.src (G.ent j)) } = 1
  --> a1 : { s := s, v := G.C.src (G.ent j), a := trLeft G.C s y (G.C.src (G.ent j)), b := trRight G.C s y (G.C.src (G.ent j)) }.s + 1 ≤ …
  --> a2 : trIn … ({ s := s, v := G.C.src (G.ent j), a := trLeft G.C s y (G.C.src (G.ent j)), b := trRight G.C s y (G.C.src (G.ent j)) }.s + 1 + 2) { s := s, v := G.C.src (G.ent j), a := trLeft G.C s y (G.C.src (G.ent j)), b := trRight G.C s y (G.C.src (G.ent j)) }.v = 1
  --> a3 : { s := s, v := G.C.src (G.ent j), a := trLeft G.C s y (G.C.src (G.ent j)), b := trRight G.C s y (G.C.src (G.ent j)) }.a < …
  --> a4 : { s := s, v := G.C.src (G.ent j), a := trLeft G.C s y (G.C.src (G.ent j)), b := trRight G.C s y (G.C.src (G.ent j)) }.b < …
  --> has : G.R.Has 2 (s + 1) (G.C.src (G.ent j)) (trLeft G.C s y (G.C.src (G.ent j))) (trRight G.C s y (G.C.src (G.ent j)))
  --> hp : G.B.place (G.ent j) ∈ G.places s (G.C.src (G.ent j)) (trLeft G.C s y (G.C.src (G.ent j))) (trRight G.C s y (G.C.src (G.ent j)))
  --> U : G.Used s (G.C.src (G.ent j)) (trLeft G.C s y (G.C.src (G.ent j))) (trRight G.C s y (G.C.src (G.ent j))) (G.B.place (G.ent j)) y (G.ent j)
  --> M : G.Node { s := s, v := G.C.src (G.ent j), a := trLeft G.C s y (G.C.src (G.ent j)), b := trRight G.C s y (G.C.src (G.ent j)) }.s y
  exact ⟨has, hp, h2, rfl, U⟩

#pace
theorem listed (h : G.R.Has 2 (s + 1) v a b) :
    G.R.Listed s v a b (trList (G.cuts s v a b)) (G.whole s v a b).lo (G.whole s v a b).n fun i u => G.exact s (((G.whole s v a b).lo + i) * 6 + u) := by
  obtain ⟨h1, h2⟩ := ite_one.1 (list h)
  --> h2 : ∀ k < ((G.cuts s v a b).at (G.cuts s v a b).span).n, (G.data.B.chunk (((G.cuts s v a b).at (G.cuts s v a b).span).lo + (k - 1))).depth ≤ (G.data.B.chunk (((G.cuts s v a b).at (G.cuts s v a b).span).lo + k)).depth ∧ trChunkOk G.data { s := s, v := v, a := a, b := b } (G.group 2 (s + 1) v a b).level (((G.cuts s v a b).at (G.cuts s v a b).span).lo + k) = 1
  simp only [ite_one, ← whole.eq_1] at h1 h2
  --> h2 : ∀ k < (G.whole s v a b).n, (G.B.chunk ((G.whole s v a b).lo + (k - 1))).depth ≤ (G.B.chunk ((G.whole s v a b).lo + k)).depth ∧ trChunkOk G.data { s := s, v := v, a := a, b := b } (G.group 2 (s + 1) v a b).level ((G.whole s v a b).lo + k) = 1
  --> h1 : ∀ r < (G.cuts s v a b).span + 1, ((G.cuts s v a b).at r).lo = (G.whole s v a b).lo ∧ ((G.cuts s v a b).at r).n ≤ (G.whole s v a b).n ∧ G.B.cum (G.whole s v a b).lo + ((G.cuts s v a b).at r).bias = G.B.cum ((G.whole s v a b).lo + ((G.cuts s v a b).at r).n) ∧ (((G.cuts s v a b).at r).n = (G.whole s v a b).n ∨ (G.cuts s v a b).first + r ≤ (G.B.chunk ((G.whole s v a b).lo + ((G.cuts s v a b).at r).n)).depth)
  refine ⟨fun i hi => ?_, fun r _ => ?_, fun f => .symm ?_⟩
  --> i : ℕ;  hi : i < (G.whole s v a b).n
  --> ⊢ G.R.ChunkOk (G.R.P.chunk ((G.whole s v a b).lo + i)) (G.R.P.at ((G.whole s v a b).lo + i)) fun u => …
  · obtain ⟨a1, a2, -, -, -, -, a3, -⟩ := ite_one.1 (h2 i hi).2
    --> a1 : (G.data.B.chunk ((G.whole s v a b).lo + i)).row < G.data.D
    --> a2 : (G.data.B.chunk ((G.whole s v a b).lo + i)).col < G.data.D
    --> a3 : ∑ u ∈ range 6, (absDiff ((G.data.B.places ((G.whole s v a b).lo + i) (G.data.B.chunk ((G.whole s v a b).lo + i)).head).coef u 0) (2 ^ 60) + 3 * 2 ^ 46) ≤ (G.data.B.chunk ((G.whole s v a b).lo + i)).bias * 2 ^ 47
    refine ⟨a1, a2, fun u hu => ?_, a3⟩
    --> u : ℕ;  hu : u < 6  ⊢ Coef ((-1) ^ u * …) ((G.R.P.at ((G.whole s v a b).lo + i)).coef u)
    have := (place (p := ((G.whole s v a b).lo + i) * 6 + u) h (mem_Ico.2 (by omega))).1
    --> this : Coef ((-1) ^ ((((G.whole s v a b).lo + i) * 6 + u) % 6) * G.exact s (((G.whole s v a b).lo + i) * 6 + u)) ((G.B.places ((((G.whole s v a b).lo + i) * 6 + u) / 6) (G.B.chunk ((((G.whole s v a b).lo + i) * 6 + u) / 6)).head).coef ((((G.whole s v a b).lo + i) * 6 + u) % 6))
    rwa [index_div hu, Nat.mul_add_mod_of_lt hu] at this
  --> r : ℕ;  x✝ : r ≤ 256
  --> ⊢ (trList (G.cuts s v a b) r).lo = (G.whole s v a b).lo ∧ (trList (G.cuts s v a b) r).n ≤ (G.whole s v a b).n ∧ (trList (G.cuts s v a b) r).bias = ∑ i ∈ range (trList (G.cuts s v a b) r).n, (G.R.P.chunk ((G.whole s v a b).lo + i)).bias ∧ ∀ i < (G.whole s v a b).n, (G.R.P.chunk ((G.whole s v a b).lo + i)).depth < r → i < (trList (G.cuts s v a b) r).n
  · obtain ⟨a1, a2, a3, a4⟩ := h1 _ (Nat.lt_succ_of_le (min_le_right (r - (G.cuts s v a b).first) _))
    --> a1 : ((G.cuts s v a b).at (min (r - (G.cuts s v a b).first) (G.cuts s v a b).span)).lo = (G.whole s v a b).lo
    --> a2 : ((G.cuts s v a b).at (min (r - (G.cuts s v a b).first) (G.cuts s v a b).span)).n ≤ (G.whole s v a b).n
    --> a3 : G.B.cum (G.whole s v a b).lo + ((G.cuts s v a b).at (min (r - (G.cuts s v a b).first) (G.cuts s v a b).span)).bias = G.B.cum ((G.whole s v a b).lo + ((G.cuts s v a b).at (min (r - (G.cuts s v a b).first) (G.cuts s v a b).span)).n)
    --> a4 : ((G.cuts s v a b).at (min (r - (G.cuts s v a b).first) (G.cuts s v a b).span)).n = (G.whole s v a b).n ∨ (G.cuts s v a b).first + min (r - (G.cuts s v a b).first) (G.cuts s v a b).span ≤ (G.B.chunk ((G.whole s v a b).lo + ((G.cuts s v a b).at (min (r - (G.cuts s v a b).first) (G.cuts s v a b).span)).n)).depth
    refine ⟨a1, a2, Nat.add_left_cancel (a3.trans ?_), fun i hi e => not_le.1 fun l => ?_⟩
    --> ⊢ G.B.cum ((G.whole s v a b).lo + ((G.cuts s v a b).at (min (r - (G.cuts s v a b).first) (G.cuts s v a b).span)).n) = G.B.cum (G.whole s v a b).lo + …
    · rw [trList]
      --> ⊢ … = G.B.cum (G.whole s v a b).lo + ∑ i ∈ range ((G.cuts s v a b).at (min (r - (G.cuts s v a b).first) (G.cuts s v a b).span)).n, …
      generalize TrList.n _ = n at a2 ⊢
      --> n : ℕ;  a2 : n ≤ (G.whole s v a b).n
      --> ⊢ G.B.cum ((G.whole s v a b).lo + n) = G.B.cum (G.whole s v a b).lo + ∑ i ∈ range n, …
      induction n with
      --> a2 : 0 ≤ (G.whole s v a b).n
      --> ⊢ G.B.cum ((G.whole s v a b).lo + 0) = G.B.cum (G.whole s v a b).lo + ∑ i ∈ range 0, …
      | zero => rfl
      --> ih : n ≤ (G.whole s v a b).n → G.B.cum ((G.whole s v a b).lo + n) = G.B.cum (G.whole s v a b).lo + ∑ i ∈ range n, (G.R.P.chunk ((G.whole s v a b).lo + i)).bias
      --> a2 : n + 1 ≤ (G.whole s v a b).n
      --> ⊢ G.B.cum ((G.whole s v a b).lo + (n + 1)) = G.B.cum (G.whole s v a b).lo + ∑ i ∈ range (n + 1), …
      | succ n ih => rw [sum_range_succ, ← add_assoc, ← add_assoc, ← ih (Nat.le_of_lt a2)]; /-> ⊢ G.B.cum ((G.whole s v a b).lo + n + 1) = G.B.cum ((G.whole s v a b).lo + n) + (G.R.P.chunk ((G.whole s v a b).lo + n)).bias -/ exact (ite_one.1 (h2 n a2).2).2.2.2.2.2.1
    --> i : ℕ;  hi : i < (G.whole s v a b).n;  e : (G.R.P.chunk ((G.whole s v a b).lo + i)).depth < r
    --> l : (trList (G.cuts s v a b) r).n ≤ i  ⊢ False
    have := ((a4.resolve_left (l.trans_lt hi).ne).trans (mono_of_pred (f := fun i => (G.B.chunk (_ + i)).depth) (fun i hi => (h2 i hi).1) l hi)).trans_lt e
    --> this : (G.cuts s v a b).first + min (r - (G.cuts s v a b).first) (G.cuts s v a b).span < r
    rw [trList, min_eq_right (by clear * - this; omega)] at l
    --> l : ((G.cuts s v a b).at (G.cuts s v a b).span).n ≤ i
    exact hi.not_ge l
  --> f : ℕ → ℕ → ℕ → ℕ → ℝ  ⊢ (long)
  have N {y} := node (y := y) (h.1.trans G.short)
  --> N : ∀ {y : ℕ}, y ∈ G.layer s → G.Node s y  ⊢ (long)
  rw [sum_sigma']
  refine (sum_of_injOn (t := G.places s v a b) (g := fun p => G.exact s p * f (G.B.chunk (p / 6)).depth (G.B.chunk (p / 6)).row (G.B.chunk (p / 6)).col
    ((G.B.places (p / 6) (G.B.chunk (p / 6)).head).pos (p % 6))) (fun x => G.B.place (G.ent x.2)) ?_ ?_ (fun p hp e => mul_eq_zero_of_left (ite_eq_right_iff.2 fun u => ?_) _) ?_).trans ?_
  --> ⊢ Set.InjOn (fun x => G.B.place (G.ent x.snd)) ↑((G.R.layer s).sigma fun y => {e ∈ G.R.port s a b y | G.R.dst e = v ∧ (G.R.P.edge e).depth < 256})
  · simp only [Set.InjOn, mem_coe, mem_sigma, mem_filter]
    --> ⊢ ∀ ⦃x₁ : (_ : ℕ) × ℕ⦄, x₁.fst ∈ G.layer s ∧ x₁.snd ∈ G.R.port s a b x₁.fst ∧ G.R.dst x₁.snd = v ∧ ((trPlan G.C G.B G.thr G.order).edge x₁.snd).depth < 256 → ∀ ⦃x₂ : (_ : ℕ) × ℕ⦄, x₂.fst ∈ G.layer s ∧ x₂.snd ∈ G.R.port s a b x₂.fst ∧ G.R.dst x₂.snd = v ∧ ((trPlan G.C G.B G.thr G.order).edge x₂.snd).depth < 256 → G.B.place (G.ent x₁.snd) = G.B.place (G.ent x₂.snd) → x₁ = x₂
    rintro ⟨y, i⟩ ⟨hy, hi, -⟩ ⟨z, j⟩ ⟨hz, hj, -⟩ e
    --> y i : ℕ;  hy : ⟨y, i⟩.fst ∈ G.layer s;  hi : ⟨y, i⟩.snd ∈ G.R.port s a b ⟨y, i⟩.fst;  z j : ℕ
    --> hz : ⟨z, j⟩.fst ∈ G.layer s;  hj : ⟨z, j⟩.snd ∈ G.R.port s a b ⟨z, j⟩.fst
    --> e : G.B.place (G.ent ⟨y, i⟩.snd) = G.B.place (G.ent ⟨z, j⟩.snd)  ⊢ ⟨y, i⟩ = ⟨z, j⟩
    obtain ⟨-, -, a1, a2, -⟩ := placed h.1 hy hi
    --> a1 : G.B.entry (G.B.place (G.ent ⟨y, i⟩.snd)) = G.ent ⟨y, i⟩.snd
    --> a2 : G.B.source (G.B.place (G.ent ⟨y, i⟩.snd)) = ⟨y, i⟩.fst
    obtain ⟨-, -, b1, b2, -⟩ := placed h.1 hz hj
    --> b1 : G.B.entry (G.B.place (G.ent ⟨z, j⟩.snd)) = G.ent ⟨z, j⟩.snd
    --> b2 : G.B.source (G.B.place (G.ent ⟨z, j⟩.snd)) = ⟨z, j⟩.fst
    rw [e] at a1 a2
    --> a1 : G.B.entry (G.B.place (G.ent ⟨z, j⟩.snd)) = G.ent ⟨y, i⟩.snd
    --> a2 : G.B.source (G.B.place (G.ent ⟨z, j⟩.snd)) = ⟨y, i⟩.fst
    obtain rfl : y = z := a2.symm.trans b2
    --> ⊢ ⟨y, i⟩ = ⟨y, j⟩
    exact congrArg _ ((N hy).inj (mem_filter.1 hi).1 (mem_filter.1 hj).1 (a1.symm.trans b1))
  --> ⊢ Set.MapsTo (fun x => G.B.place (G.ent x.snd)) ↑((G.R.layer s).sigma fun y => {e ∈ G.R.port s a b y | G.R.dst e = v ∧ (G.R.P.edge e).depth < 256}) ↑(G.places s v a b)
  · simp only [Set.MapsTo, mem_coe, mem_sigma, mem_filter]
    --> ⊢ ∀ ⦃x : (_ : ℕ) × ℕ⦄, x.fst ∈ G.layer s ∧ x.snd ∈ G.R.port s a b x.fst ∧ G.R.dst x.snd = v ∧ ((trPlan G.C G.B G.thr G.order).edge x.snd).depth < 256 → G.B.place (G.ent x.snd) ∈ G.places s v a b
    exact fun x ⟨hy, hj, e, _⟩ => e ▸ (placed h.1 hy hj).2.1
  --> p : ℕ;  hp : p ∈ G.places s v a b
  --> e : p ∉ (fun x => G.B.place (G.ent x.snd)) '' ↑((G.R.layer s).sigma fun y => {e ∈ G.R.port s a b y | G.R.dst e = v ∧ (G.R.P.edge e).depth < 256})
  --> u : G.B.place (G.B.entry p) = p  ⊢ G.coef s (G.B.source p) (G.B.entry p) = 0
  · have U := (place h hp).2 u
    --> U : G.Used s v a b p (G.B.source p) (G.B.entry p)
    refine ((N U.layer).onto _ U.mem).resolve_right fun ⟨j, hj, m⟩ => e ⟨⟨G.B.source p, j⟩, ?_, (congrArg G.B.place m).trans u⟩
    --> x✝ : ∃ j ∈ G.R.edges (G.B.source p + 2), G.ent j = G.B.entry p;  j : ℕ
    --> hj : j ∈ G.R.edges (G.B.source p + 2);  m : G.ent j = G.B.entry p
    --> ⊢ ⟨G.B.source p, j⟩ ∈ ↑((G.R.layer s).sigma fun y => {e ∈ G.R.port s a b y | G.R.dst e = v ∧ (G.R.P.edge e).depth < 256})
    have d : G.R.dst j = v := (congrArg G.C.src m).trans U.site.1
    exact mem_sigma.2 ⟨U.layer, mem_filter.2 ⟨mem_filter.2 ⟨hj, d.symm ▸ U.site.2⟩, d, show (G.B.chunk (G.B.place (G.ent j) / 6)).depth < _ by rw [m, u]; /-> ⊢ (G.B.chunk (p / 6)).depth < 256 -/ exact U.depth⟩⟩
  · simp only [mem_sigma, mem_filter]
    rintro x ⟨hy, hj, -⟩
    --> x : (_ : ℕ) × ℕ;  hy : x.fst ∈ G.layer s;  hj : x.snd ∈ G.R.port s a b x.fst  ⊢ (long)
    obtain ⟨-, -, a1, a2, U⟩ := placed h.1 hy hj
    --> a1 : G.B.entry (G.B.place (G.ent x.snd)) = G.ent x.snd
    --> a2 : G.B.source (G.B.place (G.ent x.snd)) = x.fst
    --> U : G.Used s (G.R.dst x.snd) a b (G.B.place (G.ent x.snd)) x.fst (G.ent x.snd)  ⊢ (long)
    simp only [exact, a1, a2, if_true, U.tags]
    rfl
  --> ⊢ ∑ j ∈ G.places s v a b, G.exact s j * f (G.B.chunk (j / 6)).depth (G.B.chunk (j / 6)).row (G.B.chunk (j / 6)).col ((G.B.places (j / 6) (G.B.chunk (j / 6)).head).pos (j % 6)) = ∑ i ∈ range (G.whole s v a b).n, ∑ u ∈ range 6, … * f (G.R.P.chunk ((G.whole s v a b).lo + i)).depth (G.R.P.chunk ((G.whole s v a b).lo + i)).row (G.R.P.chunk ((G.whole s v a b).lo + i)).col ((G.R.P.at ((G.whole s v a b).lo + i)).pos u)
  rw [sum_Ico_eq_sum_range, Nat.add_sub_cancel_left, sum_groups]
  refine sum_congr rfl fun i _ => sum_congr rfl fun u hu => ?_
  --> i : ℕ;  x✝ : i ∈ range (G.whole s v a b).n;  u : ℕ;  hu : u ∈ range 6  ⊢ (long)
  rw [← add_assoc, ← add_mul, index_div (mem_range.1 hu), Nat.mul_add_mod_of_lt (mem_range.1 hu)]
  --> ⊢ … * f (G.B.chunk ((G.whole s v a b).lo + i)).depth (G.B.chunk ((G.whole s v a b).lo + i)).row (G.B.chunk ((G.whole s v a b).lo + i)).col ((G.B.places ((G.whole s v a b).lo + i) (G.B.chunk ((G.whole s v a b).lo + i)).head).pos u) = G.exact s (((G.whole s v a b).lo + i) * 6 + u) * …
  rfl

#pace
theorem is (h : G.R.Has k s v a b) (hk : k < 3 := by decide) : G.R.Member k s v a b (G.group k s v a b).members := by
  have m := mem h hk
  --> m : G.Mem k s v a b (G.R.ref k s v a b) (G.member k s v a b) (trKey G.C k s v a b)
  refine ⟨m.fit, m.pos, m.depth, m.node, m.spot.1, m.spot.2, fun e => m.depth.trans_le (m.capped.resolve_left e), ?_, ?_, ?_⟩ <;> rintro rfl hs
  --> h : G.R.Has 0 s v a b;  hk : 0 < 3
  --> m : G.Mem 0 s v a b (G.R.ref 0 s v a b) (G.member 0 s v a b) (trKey G.C 0 s v a b);  hs : s ≠ 0
  --> ⊢ ∀ c < G.R.D, Index.Same (G.R.P.left (G.R.P.member 0 ((G.group 0 s v a b).members.lo + (G.R.ref 0 s v a b).pos)).link c) (G.R.P.ref 1 s v c b)
  · exact fun c _ => .inl (congrArg (trRefs G.B 1 · c) (m.link.resolve_left nofun))
  --> h : G.R.Has 1 s v a b;  hk : 1 < 3
  --> m : G.Mem 1 s v a b (G.R.ref 1 s v a b) (G.member 1 s v a b) (trKey G.C 1 s v a b);  hs : s ≠ 0
  --> ⊢ ∀ t < G.R.D, Index.Same (G.R.P.right (G.R.P.member 1 ((G.group 1 s v a b).members.lo + (G.R.ref 1 s v a b).pos)).link t) (G.R.P.ref 2 (s + 1) v a t) ∧ (G.R.P.member 1 ((G.group 1 s v a b).members.lo + (G.R.ref 1 s v a b).pos)).depth ≤ (G.R.P.ref 2 (s + 1) v a t).depth
  · intro t ht
    --> t : ℕ;  ht : t < G.R.D
    rw [← show _ = G.R.P.ref 2 (s + 1) v a t from congrArg (trRefs G.B 2 · t) (m.link.resolve_left nofun)]
    --> ⊢ Index.Same … (trRefs G.B 2 (G.member 1 s v a b).link t) ∧ … ≤ (trRefs G.B 2 (G.member 1 s v a b).link t).depth
    refine ⟨.inl rfl, m.depth.trans_le ((allTags (m.mid rfl).2.2 G.small ht).elim ite_one.1 fun e => ?_)⟩
    --> e : ∀ (z : ℕ), trCell (G.member 1 s v a b).link t z = z
    --> ⊢ (G.R.ref 1 s v a b).depth ≤ (trRefs G.B 2 (G.member 1 s v a b).link t).depth
    exact h.2.2.2.2.le.trans ((G.ok.dummies.2.2.2.2.2.2.2 2 .refl).trans_eq congr((G.B.ref 2 $(e _)).depth).symm)
  --> h : G.R.Has 2 s v a b;  hk : 2 < 3
  --> m : G.Mem 2 s v a b (G.R.ref 2 s v a b) (G.member 2 s v a b) (trKey G.C 2 s v a b);  hs : s ≠ 0
  --> ⊢ ∃ lo n x, G.R.Listed (s - 1) v a b (G.R.P.list (G.R.P.member 2 ((G.group 2 s v a b).members.lo + (G.R.ref 2 s v a b).pos)).link) lo n x
  · obtain ⟨s, rfl⟩ := Nat.exists_eq_succ_of_ne_zero hs
    --> h : G.R.Has 2 s.succ v a b
    --> m : G.Mem 2 s.succ v a b (G.R.ref 2 s.succ v a b) (G.member 2 s.succ v a b) (trKey G.C 2 s.succ v a b)
    --> hs : s.succ ≠ 0
    --> ⊢ ∃ lo n x, G.R.Listed (s.succ - 1) v a b (G.R.P.list (G.R.P.member 2 ((G.group 2 s.succ v a b).members.lo + (G.R.ref 2 s.succ v a b).pos)).link) lo n x
    exact ⟨_, _, _, listed h⟩

#pace
theorem key_parts (ha : a < 2 ^ 16) (hb : b < 2 ^ 16) : letI x := s * 2 ^ 32 + (a * 2 ^ 16 + b)
    x / 2 ^ 32 = s ∧ x / 2 ^ 16 = s * 2 ^ 16 + a ∧ x % 2 ^ 16 = b := by omega

#pace
theorem name (h : G.R.Has k s v a b) (hk : k < 3 := by decide) : letI x := G.B.key k (G.R.ref k s v a b).group; letI l := a * 256 + G.C.row v; letI r := G.C.col v * 256 + b
    x / 2 ^ 32 = s ∧ x / 2 ^ 16 = s * 2 ^ 16 + (if k = 2 then l else r) ∧ x % 2 ^ 16 = if k = 2 then r else l := by
  have m := mem h hk
  --> m : G.Mem k s v a b (G.R.ref k s v a b) (G.member k s v a b) (trKey G.C k s v a b)
  simp only [m.name, trKey]
  split
  --> h✝ : k = 2
  --> ⊢ (s * 2 ^ 32 + ((a * 256 + G.C.row v) * 2 ^ 16 + (G.C.col v * 256 + b))) / 2 ^ 32 = s ∧ (s * 2 ^ 32 + ((a * 256 + G.C.row v) * 2 ^ 16 + (G.C.col v * 256 + b))) / 2 ^ 16 = s * 2 ^ 16 + (a * 256 + G.C.row v) ∧ (s * 2 ^ 32 + ((a * 256 + G.C.row v) * 2 ^ 16 + (G.C.col v * 256 + b))) % 2 ^ 16 = G.C.col v * 256 + b
  exacts [key_parts m.bonds.1 m.bonds.2, key_parts m.bonds.2 m.bonds.1]

#pace
theorem digits (h : s * k + a = t * k + b) (ha : a < k) (hb : b < k) : s = t ∧ a = b :=
  ⟨by rw [← index_div (i := s) ha, h, index_div hb], by rw [← Nat.mul_add_mod_of_lt (a := s) ha, h, Nat.mul_add_mod_of_lt hb]⟩

#pace
theorem sound (hthr : ∀ s ≤ G.S, G.thr s ≤ 256) : G.R.Ok where
  tree hs hy := (node hs hy).tree
  mid h := ⟨is h, ((mem h).mid rfl).1, (mem h).lt, (name h).1⟩
  item h := ⟨is h, ((mem h).item rfl).1⟩
  kin h := by
    --> ⊢ (G.R.item s✝ t✝ p✝ q✝).group ∈ (G.R.P.kin (G.R.mid s✝ c✝ p✝ q✝).group).set
    have := ((mem h.2).item rfl).2.imp_right And.left
    --> this : G.B.related (trKey G.C 2 s✝ q✝ (G.R.C.col p✝) t✝ / 2 ^ 16) ≤ (G.R.ref 2 s✝ q✝ (G.R.C.col p✝) t✝).group ∧ (G.R.ref 2 s✝ q✝ (G.R.C.col p✝) t✝).group < G.B.related (trKey G.C 2 s✝ q✝ (G.R.C.col p✝) t✝ / 2 ^ 16 + 1)
    rwa [← (mem h.2).name, (name h.2).2.1.trans (name h.1).2.1.symm, ← mem_Ico, ← (kin (mem h.1).lt).1] at this
  slot {s y p q} h := by
    --> ⊢ G.R.Member 0 s y (G.R.C.col q) (G.R.C.row p) (G.R.P.family (G.R.mid s (G.R.C.col y) p q).group (G.R.item s (G.R.C.row y) p q).group) ∧ ∀ k < (G.R.slot s y p q).pos, (G.R.P.member 0 ((G.R.P.family (G.R.mid s (G.R.C.col y) p q).group (G.R.item s (G.R.C.row y) p q).group).lo + k)).depth ≤ (G.R.slot s y p q).depth
    have m := mem h.1
    --> m : G.Mem 0 s y (G.R.C.col q) (G.R.C.row p) (G.R.ref 0 s y (G.R.C.col q) (G.R.C.row p)) (G.member 0 s y (G.R.C.col q) (G.R.C.row p)) (trKey G.C 0 s y (G.R.C.col q) (G.R.C.row p))
    rw [show G.R.P.family (G.R.mid s (G.C.col y) p q).group (G.R.item s (G.C.row y) p q).group = (G.group 0 s y (G.C.col q) (G.C.row p)).members from ?_]
    --> ⊢ G.R.Member 0 s y (G.R.C.col q) (G.R.C.row p) (G.group 0 s y (G.C.col q) (G.C.row p)).members ∧ ∀ k < (G.R.slot s y p q).pos, (G.R.P.member 0 ((G.group 0 s y (G.C.col q) (G.C.row p)).members.lo + k)).depth ≤ (G.R.slot s y p q).depth
    · exact ⟨is h.1, fun k hk => (mono_of_pred (f := fun i => (G.B.member 0 (_ + i)).depth)
        (fun i hi => (ite_one.1 ((ite_one.1 (G.ok.groups 0 three_pos _ m.lt)).1 i hi)).2.neg_resolve_left rfl) hk.le m.pos).trans_eq m.depth⟩
    --> ⊢ G.R.P.family (G.R.mid s (G.C.col y) p q).group (G.R.item s (G.C.row y) p q).group = (G.group 0 s y (G.C.col q) (G.C.row p)).members
    have e := And.intro (m.slot rfl) m.name
    --> e : G.B.find (trKey G.C 0 s y (G.R.C.col q) (G.R.C.row p)) = (G.R.ref 0 s y (G.R.C.col q) (G.R.C.row p)).group ∧ G.B.key 0 (G.R.ref 0 s y (G.R.C.col q) (G.R.C.row p)).group = trKey G.C 0 s y (G.R.C.col q) (G.R.C.row p)
    change trFamily G.B _ _ = _
    --> ⊢ trFamily G.B (G.B.key 1 (G.R.mid s (G.C.col y) p q).group) (G.B.key 2 (G.R.item s (G.C.row y) p q).group) = …
    simp only [trKey, Nat.reduceEqDiff, if_false] at e
    --> e : G.B.find (s * 2 ^ 32 + ((G.C.col y * 256 + G.C.row p) * 2 ^ 16 + (G.C.col q * 256 + G.C.row y))) = (G.R.ref 0 s y (G.C.col q) (G.C.row p)).group ∧ G.B.key 0 (G.R.ref 0 s y (G.C.col q) (G.C.row p)).group = s * 2 ^ 32 + ((G.C.col y * 256 + G.C.row p) * 2 ^ 16 + (G.C.col q * 256 + G.C.row y))
    simp only [trFamily, name h.2.1, name h.2.2, Nat.reduceEqDiff, ↓reduceIte, e, m.lt, and_self]
  onto g hg h hh i hi j hj k hk := by
    --> ⊢ ∃ s y p q, G.R.Present s y p q ∧ (G.R.mid s (G.R.C.col y) p q).group = g ∧ (G.R.item s (G.R.C.row y) p q).group = h ∧ (G.R.mid s (G.R.C.col y) p q).pos = i ∧ (G.R.item s (G.R.C.row y) p q).pos = j ∧ (G.R.slot s y p q).pos = k
    obtain ⟨h1, e1⟩ := (kin hg).2 h hh
    --> h1 : h < G.B.groups 2;  e1 : G.B.key 2 h / 2 ^ 16 = G.B.key 1 g / 2 ^ 16
    obtain ⟨h2, e2⟩ := (ite_ne_right_iff.1 (Nat.ne_zero_of_lt hk)).1
    --> h2 : G.B.find (G.B.key 1 g / 2 ^ 32 * 2 ^ 32 + (G.B.key 1 g % 2 ^ 16 * 2 ^ 16 + G.B.key 2 h % 2 ^ 16)) < G.B.groups 0
    --> e2 : G.B.key 0 (G.B.find (G.B.key 1 g / 2 ^ 32 * 2 ^ 32 + (G.B.key 1 g % 2 ^ 16 * 2 ^ 16 + G.B.key 2 h % 2 ^ 16))) = G.B.key 1 g / 2 ^ 32 * 2 ^ 32 + (G.B.key 1 g % 2 ^ 16 * 2 ^ 16 + G.B.key 2 h % 2 ^ 16)
    obtain ⟨s, y, a0, b0, m0, g0, p0⟩ := genuine h2 (hk.trans_eq (if_pos ⟨h2, e2⟩))
    --> s y a0 b0 : ℕ;  m0 : G.R.Has 0 s y a0 b0
    --> g0 : (G.R.ref 0 s y a0 b0).group = G.B.find (G.B.key 1 g / 2 ^ 32 * 2 ^ 32 + (G.B.key 1 g % 2 ^ 16 * 2 ^ 16 + G.B.key 2 h % 2 ^ 16))
    --> p0 : (G.R.ref 0 s y a0 b0).pos = k
    obtain ⟨s1, p, a1, b1, m1, rfl, p1⟩ := genuine (k := 1) hg hi
    --> s1 p a1 b1 : ℕ;  m1 : G.R.Has 1 s1 p a1 b1;  p1 : (G.R.ref 1 s1 p a1 b1).pos = i
    --> hg : (G.R.ref 1 s1 p a1 b1).group < G.R.P.count 1
    --> hh : h ∈ (G.R.P.kin (G.R.ref 1 s1 p a1 b1).group).set
    --> hi : i < (G.R.P.group 1 (G.R.ref 1 s1 p a1 b1).group).members.n
    --> hk : k < (G.R.P.family (G.R.ref 1 s1 p a1 b1).group h).n
    --> e1 : G.B.key 2 h / 2 ^ 16 = G.B.key 1 (G.R.ref 1 s1 p a1 b1).group / 2 ^ 16
    --> h2 : G.B.find (G.B.key 1 (G.R.ref 1 s1 p a1 b1).group / 2 ^ 32 * 2 ^ 32 + (G.B.key 1 (G.R.ref 1 s1 p a1 b1).group % 2 ^ 16 * 2 ^ 16 + G.B.key 2 h % 2 ^ 16)) < G.B.groups 0
    --> e2 : G.B.key 0 (G.B.find (G.B.key 1 (G.R.ref 1 s1 p a1 b1).group / 2 ^ 32 * 2 ^ 32 + (G.B.key 1 (G.R.ref 1 s1 p a1 b1).group % 2 ^ 16 * 2 ^ 16 + G.B.key 2 h % 2 ^ 16))) = G.B.key 1 (G.R.ref 1 s1 p a1 b1).group / 2 ^ 32 * 2 ^ 32 + (G.B.key 1 (G.R.ref 1 s1 p a1 b1).group % 2 ^ 16 * 2 ^ 16 + G.B.key 2 h % 2 ^ 16)
    --> g0 : (G.R.ref 0 s y a0 b0).group = G.B.find (G.B.key 1 (G.R.ref 1 s1 p a1 b1).group / 2 ^ 32 * 2 ^ 32 + (G.B.key 1 (G.R.ref 1 s1 p a1 b1).group % 2 ^ 16 * 2 ^ 16 + G.B.key 2 h % 2 ^ 16))
    --> ⊢ ∃ s y p_1 q, G.R.Present s y p_1 q ∧ (G.R.mid s (G.R.C.col y) p_1 q).group = (G.R.ref 1 s1 p a1 b1).group ∧ (G.R.item s (G.R.C.row y) p_1 q).group = h ∧ (G.R.mid s (G.R.C.col y) p_1 q).pos = i ∧ (G.R.item s (G.R.C.row y) p_1 q).pos = j ∧ (G.R.slot s y p_1 q).pos = k
    obtain ⟨s2, q, a2, b2, m2, rfl, p2⟩ := genuine h1 hj
    --> s2 q a2 b2 : ℕ;  m2 : G.R.Has 2 s2 q a2 b2;  p2 : (G.R.ref 2 s2 q a2 b2).pos = j
    --> hj : j < (G.R.P.group 2 (G.R.ref 2 s2 q a2 b2).group).members.n
    --> h1 : (G.R.ref 2 s2 q a2 b2).group < G.B.groups 2
    --> hh : (G.R.ref 2 s2 q a2 b2).group ∈ (G.R.P.kin (G.R.ref 1 s1 p a1 b1).group).set
    --> hk : k < (G.R.P.family (G.R.ref 1 s1 p a1 b1).group (G.R.ref 2 s2 q a2 b2).group).n
    --> e1 : G.B.key 2 (G.R.ref 2 s2 q a2 b2).group / 2 ^ 16 = G.B.key 1 (G.R.ref 1 s1 p a1 b1).group / 2 ^ 16
    --> h2 : G.B.find (… + (… + G.B.key 2 (G.R.ref 2 s2 q a2 b2).group % 2 ^ 16)) < G.B.groups 0
    --> e2 : G.B.key 0 (G.B.find (… + (… + G.B.key 2 (G.R.ref 2 s2 q a2 b2).group % 2 ^ 16))) = … + (… + G.B.key 2 (G.R.ref 2 s2 q a2 b2).group % 2 ^ 16)
    --> g0 : (G.R.ref 0 s y a0 b0).group = G.B.find (… + (… + G.B.key 2 (G.R.ref 2 s2 q a2 b2).group % 2 ^ 16))
    --> ⊢ ∃ s y p_1 q_1, G.R.Present s y p_1 q_1 ∧ (G.R.mid s (G.R.C.col y) p_1 q_1).group = (G.R.ref 1 s1 p a1 b1).group ∧ (G.R.item s (G.R.C.row y) p_1 q_1).group = (G.R.ref 2 s2 q a2 b2).group ∧ (G.R.mid s (G.R.C.col y) p_1 q_1).pos = i ∧ (G.R.item s (G.R.C.row y) p_1 q_1).pos = j ∧ (G.R.slot s y p_1 q_1).pos = k
    have n := name m0
    --> n : G.B.key 0 (G.R.ref 0 s y a0 b0).group / 2 ^ 32 = s ∧ (G.B.key 0 (G.R.ref 0 s y a0 b0).group / 2 ^ 16 = s * 2 ^ 16 + if 0 = 2 then a0 * 256 + G.C.row y else G.C.col y * 256 + b0) ∧ G.B.key 0 (G.R.ref 0 s y a0 b0).group % 2 ^ 16 = if 0 = 2 then G.C.col y * 256 + b0 else a0 * 256 + G.C.row y
    rw [g0, e2] at n
    simp only [name m1, name m2, Nat.reduceEqDiff, ↓reduceIte, key_parts (mem m1).bonds.1 (mem m2).bonds.2] at n e1
    --> n : s1 = s ∧ s1 * 2 ^ 16 + (a1 * 256 + G.C.row p) = s * 2 ^ 16 + (G.C.col y * 256 + b0) ∧ G.C.col q * 256 + b2 = a0 * 256 + G.C.row y
    --> e1 : s2 * 2 ^ 16 + (a2 * 256 + G.C.row q) = s1 * 2 ^ 16 + (G.C.col p * 256 + b1)
    obtain ⟨rfl, e3, e4⟩ := n
    --> m0 : G.R.Has 0 s1 y a0 b0;  p0 : (G.R.ref 0 s1 y a0 b0).pos = k
    --> g0 : (G.R.ref 0 s1 y a0 b0).group = …
    --> e3 : s1 * 2 ^ 16 + (a1 * 256 + G.C.row p) = s1 * 2 ^ 16 + (G.C.col y * 256 + b0)
    --> e4 : G.C.col q * 256 + b2 = a0 * 256 + G.C.row y
    obtain ⟨rfl, e5⟩ := digits e1 (mem m2).bonds.1 (mem m1).bonds.2
    --> e5 : a2 * 256 + G.C.row q = G.C.col p * 256 + b1;  m1 : G.R.Has 1 s2 p a1 b1
    --> p1 : (G.R.ref 1 s2 p a1 b1).pos = i;  hg : (G.R.ref 1 s2 p a1 b1).group < G.R.P.count 1
    --> hi : i < (G.R.P.group 1 (G.R.ref 1 s2 p a1 b1).group).members.n
    --> hh : (G.R.ref 2 s2 q a2 b2).group ∈ (G.R.P.kin (G.R.ref 1 s2 p a1 b1).group).set
    --> hk : k < (G.R.P.family (G.R.ref 1 s2 p a1 b1).group (G.R.ref 2 s2 q a2 b2).group).n
    --> h2 : G.B.find (G.B.key 1 (G.R.ref 1 s2 p a1 b1).group / 2 ^ 32 * 2 ^ 32 + (G.B.key 1 (G.R.ref 1 s2 p a1 b1).group % 2 ^ 16 * 2 ^ 16 + …)) < G.B.groups 0
    --> e2 : G.B.key 0 (G.B.find (G.B.key 1 (G.R.ref 1 s2 p a1 b1).group / 2 ^ 32 * 2 ^ 32 + (G.B.key 1 (G.R.ref 1 s2 p a1 b1).group % 2 ^ 16 * 2 ^ 16 + …))) = G.B.key 1 (G.R.ref 1 s2 p a1 b1).group / 2 ^ 32 * 2 ^ 32 + (G.B.key 1 (G.R.ref 1 s2 p a1 b1).group % 2 ^ 16 * 2 ^ 16 + …)
    --> e1 : s2 * 2 ^ 16 + (a2 * 256 + G.C.row q) = s2 * 2 ^ 16 + (G.C.col p * 256 + b1)
    --> m0 : G.R.Has 0 s2 y a0 b0;  p0 : (G.R.ref 0 s2 y a0 b0).pos = k
    --> g0 : (G.R.ref 0 s2 y a0 b0).group = G.B.find (G.B.key 1 (G.R.ref 1 s2 p a1 b1).group / 2 ^ 32 * 2 ^ 32 + (G.B.key 1 (G.R.ref 1 s2 p a1 b1).group % 2 ^ 16 * 2 ^ 16 + …))
    --> e3 : s2 * 2 ^ 16 + (a1 * 256 + G.C.row p) = s2 * 2 ^ 16 + (G.C.col y * 256 + b0)
    --> ⊢ ∃ s y p_1 q_1, G.R.Present s y p_1 q_1 ∧ … = (G.R.ref 1 s2 p a1 b1).group ∧ …
    obtain ⟨rfl, rfl⟩ := digits (Nat.add_left_cancel e3) (mem m1).tags.1 (mem m0).tags.2
    --> m1 : G.R.Has 1 s2 p (G.C.col y) b1;  p1 : (G.R.ref 1 s2 p (G.C.col y) b1).pos = i
    --> hg : (G.R.ref 1 s2 p (G.C.col y) b1).group < G.R.P.count 1
    --> hi : i < (G.R.P.group 1 (G.R.ref 1 s2 p (G.C.col y) b1).group).members.n
    --> hh : (G.R.ref 2 s2 q a2 b2).group ∈ (G.R.P.kin (G.R.ref 1 s2 p (G.C.col y) b1).group).set
    --> hk : k < (G.R.P.family (G.R.ref 1 s2 p (G.C.col y) b1).group (G.R.ref 2 s2 q a2 b2).group).n
    --> h2 : G.B.find (G.B.key 1 (G.R.ref 1 s2 p (G.C.col y) b1).group / 2 ^ 32 * 2 ^ 32 + (G.B.key 1 (G.R.ref 1 s2 p (G.C.col y) b1).group % 2 ^ 16 * 2 ^ 16 + …)) < G.B.groups 0
    --> e2 : G.B.key 0 (G.B.find (G.B.key 1 (G.R.ref 1 s2 p (G.C.col y) b1).group / 2 ^ 32 * 2 ^ 32 + (G.B.key 1 (G.R.ref 1 s2 p (G.C.col y) b1).group % 2 ^ 16 * 2 ^ 16 + …))) = G.B.key 1 (G.R.ref 1 s2 p (G.C.col y) b1).group / 2 ^ 32 * 2 ^ 32 + (G.B.key 1 (G.R.ref 1 s2 p (G.C.col y) b1).group % 2 ^ 16 * 2 ^ 16 + …)
    --> m0 : G.R.Has 0 s2 y a0 (G.C.row p);  p0 : (G.R.ref 0 s2 y a0 (G.C.row p)).pos = k
    --> g0 : (G.R.ref 0 s2 y a0 (G.C.row p)).group = G.B.find (G.B.key 1 (G.R.ref 1 s2 p (G.C.col y) b1).group / 2 ^ 32 * 2 ^ 32 + (G.B.key 1 (G.R.ref 1 s2 p (G.C.col y) b1).group % 2 ^ 16 * 2 ^ 16 + …))
    --> e3 : s2 * 2 ^ 16 + (G.C.col y * 256 + G.C.row p) = s2 * 2 ^ 16 + (G.C.col y * 256 + G.C.row p)
    --> ⊢ ∃ s y_1 p_1 q_1, G.R.Present s y_1 p_1 q_1 ∧ (G.R.mid s (G.R.C.col y_1) p_1 q_1).group = (G.R.ref 1 s2 p (G.C.col y) b1).group ∧ (G.R.item s (G.R.C.row y_1) p_1 q_1).group = (G.R.ref 2 s2 q a2 b2).group ∧ (G.R.mid s (G.R.C.col y_1) p_1 q_1).pos = i ∧ (G.R.item s (G.R.C.row y_1) p_1 q_1).pos = j ∧ (G.R.slot s y_1 p_1 q_1).pos = k
    obtain ⟨rfl, rfl⟩ := digits e4 (mem m2).tags.2 (mem m0).tags.1
    --> m0 : G.R.Has 0 s2 y (G.C.col q) (G.C.row p);  p0 : (G.R.ref 0 s2 y (G.C.col q) (G.C.row p)).pos = k
    --> m2 : G.R.Has 2 s2 q a2 (G.C.row y);  p2 : (G.R.ref 2 s2 q a2 (G.C.row y)).pos = j
    --> hj : j < (G.R.P.group 2 (G.R.ref 2 s2 q a2 (G.C.row y)).group).members.n
    --> h1 : (G.R.ref 2 s2 q a2 (G.C.row y)).group < G.B.groups 2
    --> hh : (G.R.ref 2 s2 q a2 (G.C.row y)).group ∈ (G.R.P.kin (G.R.ref 1 s2 p (G.C.col y) b1).group).set
    --> hk : k < (G.R.P.family (G.R.ref 1 s2 p (G.C.col y) b1).group (G.R.ref 2 s2 q a2 (G.C.row y)).group).n
    --> h2 : G.B.find (… + (… + G.B.key 2 (G.R.ref 2 s2 q a2 (G.C.row y)).group % 2 ^ 16)) < G.B.groups 0
    --> e2 : G.B.key 0 (G.B.find (… + (… + G.B.key 2 (G.R.ref 2 s2 q a2 (G.C.row y)).group % 2 ^ 16))) = … + (… + G.B.key 2 (G.R.ref 2 s2 q a2 (G.C.row y)).group % 2 ^ 16)
    --> e4 : G.C.col q * 256 + G.C.row y = G.C.col q * 256 + G.C.row y
    --> g0 : (G.R.ref 0 s2 y (G.C.col q) (G.C.row p)).group = G.B.find (… + (… + G.B.key 2 (G.R.ref 2 s2 q a2 (G.C.row y)).group % 2 ^ 16))
    --> ⊢ ∃ s y_1 p_1 q_1, G.R.Present s y_1 p_1 q_1 ∧ … ∧ … = (G.R.ref 2 s2 q a2 (G.C.row y)).group ∧ …
    obtain ⟨rfl, rfl⟩ := digits e5 (mem m2).tags.1 (mem m1).tags.2
    --> m2 : G.R.Has 2 s2 q (G.C.col p) (G.C.row y);  p2 : (G.R.ref 2 s2 q (G.C.col p) (G.C.row y)).pos = j
    --> hj : j < (G.R.P.group 2 (G.R.ref 2 s2 q (G.C.col p) (G.C.row y)).group).members.n
    --> h1 : (G.R.ref 2 s2 q (G.C.col p) (G.C.row y)).group < G.B.groups 2
    --> m1 : G.R.Has 1 s2 p (G.C.col y) (G.C.row q);  p1 : (G.R.ref 1 s2 p (G.C.col y) (G.C.row q)).pos = i
    --> hg : (G.R.ref 1 s2 p (G.C.col y) (G.C.row q)).group < G.R.P.count 1
    --> hi : i < (G.R.P.group 1 (G.R.ref 1 s2 p (G.C.col y) (G.C.row q)).group).members.n
    --> e5 : G.C.col p * 256 + G.C.row q = G.C.col p * 256 + G.C.row q
    --> e1 : s2 * 2 ^ 16 + (G.C.col p * 256 + G.C.row q) = s2 * 2 ^ 16 + (G.C.col p * 256 + G.C.row q)
    --> hh : (G.R.ref 2 s2 q (G.C.col p) (G.C.row y)).group ∈ (G.R.P.kin (G.R.ref 1 s2 p (G.C.col y) (G.C.row q)).group).set
    --> hk : k < (G.R.P.family (G.R.ref 1 s2 p (G.C.col y) (G.C.row q)).group (G.R.ref 2 s2 q (G.C.col p) (G.C.row y)).group).n
    --> h2 : G.B.find (G.B.key 1 (G.R.ref 1 s2 p (G.C.col y) (G.C.row q)).group / 2 ^ 32 * 2 ^ 32 + (G.B.key 1 (G.R.ref 1 s2 p (G.C.col y) (G.C.row q)).group % 2 ^ 16 * 2 ^ 16 + G.B.key 2 (G.R.ref 2 s2 q (G.C.col p) (G.C.row y)).group % 2 ^ 16)) < G.B.groups 0
    --> g0 : … = G.B.find (G.B.key 1 (G.R.ref 1 s2 p (G.C.col y) (G.C.row q)).group / 2 ^ 32 * 2 ^ 32 + (G.B.key 1 (G.R.ref 1 s2 p (G.C.col y) (G.C.row q)).group % 2 ^ 16 * 2 ^ 16 + G.B.key 2 (G.R.ref 2 s2 q (G.C.col p) (G.C.row y)).group % 2 ^ 16))
    --> ⊢ ∃ s y_1 p_1 q_1, G.R.Present s y_1 p_1 q_1 ∧ … = (G.R.ref 1 s2 p (G.C.col y) (G.C.row q)).group ∧ … = (G.R.ref 2 s2 q (G.C.col p) (G.C.row y)).group ∧ …
    exact ⟨_, y, p, q, ⟨m0, m1, m2⟩, rfl, rfl, p1, p2, p0⟩
  drop {s y p q} hs h j hj := by
    obtain ⟨hx, -, -, -, U⟩ := placed hs h.1.2.1 hj
    --> hx : G.R.Has 2 (s + 1) (G.R.dst j) (G.R.C.col q) (G.R.C.row p)
    --> U : G.Used s (G.R.dst j) (G.R.C.col q) (G.R.C.row p) (G.B.place (G.ent j)) y (G.ent j)  ⊢ (long)
    have a1 := U.level.trans (Nat.add_le_add_right ((node (hs.trans_le G.short) h.1.2.1).arc j (mem_filter.1 hj).1).size.ge _)
    --> a1 : 1024 * ((G.B.chunk (G.B.place (G.ent j) / 6)).depth + (G.group 2 (s + 1) (G.R.dst j) (G.R.C.col q) (G.R.C.row p)).level) ≤ (G.R.P.edge j).weight + 1024 * G.B.shift 0 y
    --> ⊢ (long)
    have a2 := U.depth
    --> a2 : (G.B.chunk (G.B.place (G.ent j) / 6)).depth < 256  ⊢ (long)
    have lt := G.tag_lt (by have := hx.1.trans G.short; clear * - this; omega) hx.2.1
    --> lt : G.C.row (G.R.dst j) < G.D ∧ G.C.col (G.R.dst j) < G.D  ⊢ (long)
    have fit := And.intro (mem hx).fit (And.intro (mem h.2.1).fit (mem h.2.2).fit)
    --> fit : G.R.Fit 2 (s + 1) (G.R.dst j) (G.R.C.col q) (G.R.C.row p) ∧ G.R.Fit 1 s p (G.R.C.col y) (G.R.C.row q) ∧ G.R.Fit 2 s q (G.R.C.col p) (G.R.C.row y)
    --> ⊢ (long)
    generalize G.R.dst j = x at a1 lt fit ⊢
    --> x : ℕ;  a1 : 1024 * (… + (G.group 2 (s + 1) x (G.R.C.col q) (G.R.C.row p)).level) ≤ …
    --> lt : G.C.row x < G.D ∧ G.C.col x < G.D;  fit : G.R.Fit 2 (s + 1) x (G.R.C.col q) (G.R.C.row p) ∧ …
    --> ⊢ (long)
    replace fit : G.R.Fit 0 (s + 1) p (G.C.col x) (G.C.row q) ∧ G.R.Fit 1 (s + 1) q (G.C.col p) (G.C.row x) := by
      clear * - fit
      obtain e | e | e : s % 3 = 0 ∨ s % 3 = 1 ∨ s % 3 = 2 := by clear fit; omega
      all_goals simp [Index.Fit, Nat.add_mod, e] at fit ⊢; omega
    have a3 := heavy (k := 0) hs h.2.1.2.1 lt.2 h.2.1.2.2.2.1 two_pos ⟨Nat.zero_le _, fit.1⟩
    --> a3 : 1024 * min 256 ((G.R.ref 0 s.succ p (G.C.col x) (G.R.C.row q)).depth - 14 * 0) ≤ G.B.weight (G.R.spot 0 s.succ p (G.C.col x) (G.R.C.row q)) + 1024 * G.B.shift (0 + 1) p
    --> ⊢ (long)
    have a4 (e) := ((mem (k := 1) ⟨hs, h.2.2.2.1, h.2.2.2.2.1, lt.1, e⟩).mid rfl).2.1
    --> a4 : (G.R.ref 1 s.succ q (G.R.C.col p) (G.C.row x)).depth < 511 → 1024 * (G.group 1 s.succ q (G.R.C.col p) (G.C.row x)).level ≤ G.B.weight (G.R.spot 1 s.succ q (G.R.C.col p) (G.C.row x)) + 1024 * ((G.R.ref 1 s.succ q (G.R.C.col p) (G.C.row x)).depth + G.B.shift 2 q)
    --> ⊢ (long)
    have a5 := ((s + 2) % 3).eq_zero_or_pos.imp (fun e => (fit.2.2 (by simp [add_assoc, e])).symm ▸ ((mem h.2.2).item rfl).2.2.2.1.neg_resolve_left e)
      fun e => heavy (k := 1) hs h.2.2.2.1 h.2.2.2.2.1 lt.1 one_lt_two ⟨e, fit.2⟩
    --> a5 : (trRef G.B 1 (s + 2) q (G.R.C.col p) (G.C.row x)).depth < 511 ∨ 1024 * min 256 ((G.R.ref 1 s.succ q (G.R.C.col p) (G.C.row x)).depth - 14 * 1) ≤ G.B.weight (G.R.spot 1 s.succ q (G.R.C.col p) (G.C.row x)) + 1024 * G.B.shift (1 + 1) q
    --> ⊢ (long)
    replace hthr := hthr _ hs
    --> hthr : G.thr s.succ ≤ 256  ⊢ (long)
    clear * - a1 a2 a3 a4 a5 hthr
    generalize (G.R.mid ..).depth + _ = old
    --> old : ℕ
    --> ⊢ trKept G.R.C G.R.P s p q x (G.R.P.edge j).depth old = 0 → 1024 * G.R.P.thr (s + 1) ≤ 1024 * (old + (G.R.P.shift 0 y + G.R.P.shift 1 p + G.R.P.shift 2 q)) + (G.R.P.edge j).weight + (G.R.P.spot (G.R.spot 0 (s + 1) p (G.R.C.col x) (G.R.C.row q))).weight + (G.R.P.spot (G.R.spot 1 (s + 1) q (G.R.C.col p) (G.R.C.row x))).weight
    intro h
    --> h : trKept G.R.C G.R.P s p q x (G.R.P.edge j).depth old = 0
    replace h := mt (ite_eq_right_iff.1 (ite_eq_right_iff.1 h a2)) one_ne_zero
    --> h : ¬((G.R.P.ref 1 (s + 2) q (G.R.C.col p) (G.R.C.row x)).depth < 511 ∧ (G.R.P.edge j).depth + old + ((G.R.P.group 1 (G.R.P.ref 1 (s + 2) q (G.R.C.col p) (G.R.C.row x)).group).level + (G.R.P.group 2 (G.R.P.ref 2 (s + 3) x (G.R.C.col q) (G.R.C.row p)).group).level + (G.R.P.ref 0 (s + 1) p (G.R.C.col x) (G.R.C.row q)).depth) < G.R.P.thr (s + 1) + (G.R.P.ref 1 (s + 2) q (G.R.C.col p) (G.R.C.row x)).depth)
    dsimp only [group, Index.ref, Index.spot, trPlan, trEdge, trNode, ent] at *
    --> a2 : (G.B.chunk (G.B.place (G.B.arc j).entry / 6)).depth < 256
    --> a1 : 1024 * ((G.B.chunk (G.B.place (G.B.arc j).entry / 6)).depth + (G.B.group 2 (trRef G.B 2 (s + 1 + 2) x (G.C.col q) (G.C.row p)).group).level) ≤ (G.B.arc j).weight + 1024 * G.B.shift 0 y
    --> h : ¬((trRef G.B 1 (s + 2) q (G.C.col p) (G.C.row x)).depth < 511 ∧ (G.B.chunk (G.B.place (G.B.arc j).entry / 6)).depth + old + ((G.B.group 1 (trRef G.B 1 (s + 2) q (G.C.col p) (G.C.row x)).group).level + (G.B.group 2 (trRef G.B 2 (s + 3) x (G.C.col q) (G.C.row p)).group).level + (trRef G.B 0 (s + 1) p (G.C.col x) (G.C.row q)).depth) < G.thr (s + 1) + (trRef G.B 1 (s + 2) q (G.C.col p) (G.C.row x)).depth)
    --> ⊢ (long)
    simp only [Nat.succ_eq_add_one, add_assoc s, Nat.reduceAdd, add_zero] at *
    --> hthr : G.thr (s + 1) ≤ 256
    --> a1 : 1024 * (… + (G.B.group 2 (trRef G.B 2 (s + 3) x (G.C.col q) (G.C.row p)).group).level) ≤ …
    --> ⊢ (long)
    omega
  ends hs hy j hj _ := let ⟨h, _, _, _, U⟩ := placed hs hy hj; ⟨U.slot, h.2.2.2.2⟩

end
end Tr.Built

#pace
theorem Prog.TrIndex.Ok.sound {I : TrIndex} {G : Tr.Helix} {S thr order shifts} (h : I.Ok G.C G.D S thr order shifts) (hD : G.D ≤ 256) (hS : S ≤ 3 * G.C.W + 3)
    (ht : ∀ s ≤ S, I.P.thr s ≤ 256) : ∃ coef, Tr.Index.Ok ⟨G, S, I.P, coef⟩ := by
  have := h.checked
  --> this : I.checked.Ok { C := G.C, D := G.D, S := S, B := I.B, order := order } I.P
  rw [h.P_eq] at this ht ⊢
  --> ht : ∀ s ≤ S, (trPlan G.C I.B thr order).thr s ≤ 256
  --> this : I.checked.Ok { C := G.C, D := G.D, S := S, B := I.B, order := order } (trPlan G.C I.B thr order)
  --> ⊢ ∃ coef, { toHelix := G, S := S, P := trPlan G.C I.B thr order, coef := coef }.Ok
  exact ⟨_, Tr.Built.sound (G := ⟨G, S, I.B, thr, order, this, hD, hS⟩) ht⟩

end

section -- Trace.Main




#pace
/-! Owner: helper4. The likelier a claim is to pass the test, the nearer it is to the truth. -/
theorem Prog.Trace.Ok.sound {t : Trace} {C : Chains} {D H : ℕ} {copies tune shifts} {c b extra s : ℝ} (h : t.Ok C D copies tune shifts) (hW : C.W = 2 * H) (X : ℕ → Mpo)
    (hX : ∀ c < 3, ∃ val, C.Rep D c (X c) val ∧ (X c).Mirror (2 * H)) (s0 : 0 ≤ s) (_ : s ≤ 1) (hp : Real.exp (-20.73 * s) < Chance.law.real {d | t.test c b extra d = 1}) :
    |((X 0).den D (2 * H) * (X 1).den D (2 * H) * (X 2).den D (2 * H)).trace - c| ≤ b + s * extra := by
  choose! val rep mirror using hX
  --> val : ℕ → ℕ → ℝ;  rep : ∀ c < 3, C.Rep D c (X c) (val c);  mirror : ∀ c < 3, (X c).Mirror (2 * H)
  have hS := h.S_eq
  --> hS : t.S = 3 * (C.W / 2) + 3
  obtain ⟨long, hD⟩ := h.sizes
  --> long : copies ≤ t.S;  hD : t.tags ≤ 256
  obtain rfl := h.tags_eq
  --> h : t.Ok C t.tags copies tune shifts;  rep : ∀ c < 3, C.Rep t.tags c (X c) (val c)
  --> ⊢ |((X 0).den t.tags (2 * H) * (X 1).den t.tags (2 * H) * (X 2).den t.tags (2 * H)).trace - c| ≤ b + s * extra
  obtain ⟨coef, ok⟩ := TrIndex.Ok.sound (G := ⟨C, _, X, val, fun s => rep _ (by omega), fun s => hW ▸ mirror _ (by omega)⟩) h.index hD (by dsimp only; /-> ⊢ t.S ≤ 3 * C.W + 3 -/ omega)
    fun s hs => ((h.E_eq ▸ h.audit).steps.2 s (Nat.lt_succ_of_le hs)).2.1
  --> coef : ℕ → ℕ → ℕ → ℝ
  --> ok : { C := C, D := t.tags, X := X, val := val, rep := ⋯, mirror := ⋯, S := t.S, P := t.index.P, coef := coef }.Ok
  simp only [h.test_eq] at hp
  --> hp : Real.exp (-20.73 * s) < Chance.law.real {d | (trTest t.audit t.unit t.stake t.worth (tune 28) c b extra fun k => t.walkers.total (Chance.part d k)) = 1}
  obtain ⟨d, hd⟩ := MeasureTheory.nonempty_of_measureReal_ne_zero (hp.trans' (by positivity)).ne'
  --> d : Chance.Draw
  --> hd : d ∈ {d | (trTest t.audit t.unit t.stake t.worth (tune 28) c b extra fun k => t.walkers.total (Chance.part d k)) = 1}
  obtain ⟨d, hd⟩ : ∃ d, t.walkers.total d < 2 ^ 62 := Tr.rounds_spec (Mpo.ite_one.1 hd).1 ⊤ trivial fun _ _ _ _ _ lt _ => ⟨trivial, fun _ => ⟨_, lt.trans (by decide)⟩⟩
  have w := h.E_eq ▸ h.walkers
  --> w : t.walkers.Ok { C := C, S := t.S, P := t.index.P, Y := t.lay.out, word := t.sweep.word, unit := t.unit, tol := t.tol } t.audit.find t.J t.K t.stake t.worth
  have c := Nat.sub_add_cancel long ▸ Tr.computed h.sweep
  --> hp : Real.exp (-20.73 * s) < Chance.law.real {d | (trTest t.audit t.unit t.stake t.worth (tune 28) c✝ b extra …) = 1}
  --> hd✝ : d✝ ∈ {d | (trTest t.audit t.unit t.stake t.worth (tune 28) c✝ b extra …) = 1}
  --> c : Tr.Computed t.index.P t.lay.out t.sweep.word t.S
  --> ⊢ |((X 0).den t.tags (2 * H) * (X 1).den t.tags (2 * H) * (X 2).den t.tags (2 * H)).trace - c✝| ≤ b + s * extra
  exact hW ▸ Tr.Run.sound (R := ⟨_, _, _, _, _, H, _, _, ⟨hW, by dsimp only; omega, hD⟩, ok, h.noise, h.E_eq ▸ h.audit, c,
    fun _ hg _ hh hs hn k hk => ((Tr.widths_spec w (fun s a => c.1 s _ (a.mod_lt (by decide))) hd hg hh hs hn).choose_spec.2 k hk).1⟩) w hd s0 hp

end

section -- Sketch.Arith



/-! Owner: helper1. Shifts and loops. -/
namespace Sketch
open Finset Prog
variable {a n p q o i up down : ℕ} {T U f : ℕ → ℕ}

#pace
theorem ite_one {p : Prop} [Decidable p] : (if p then 1 else 0) = 1 ↔ p := by simp

#pace
theorem ite_zero {p : Prop} [Decidable p] : (if p then 0 else 1) = 0 ↔ p := by simp

#pace
theorem shift_add (n) : a * 2 ^ (up + n) / 2 ^ down / 2 ^ n = a * 2 ^ up / 2 ^ down := by
  rw [Nat.div_div_eq_div_mul, pow_add, ← mul_assoc, Nat.mul_div_mul_right _ _ (Nat.two_pow_pos _)]

#pace
theorem shift_up : a * 2 ^ (down + n) / 2 ^ down = a * 2 ^ n := Nat.div_eq_of_eq_mul_left (Nat.two_pow_pos _) (by ring)

#pace
theorem shift_down : a * 2 ^ up / 2 ^ (up + n) = a / 2 ^ n := by rw [pow_add, mul_comm, Nat.mul_div_mul_left _ _ (Nat.two_pow_pos _)]

#pace
theorem skShift_eq : skShift a up down = a * 2 ^ up / 2 ^ down := by
  have (h : ¬down ≤ up) : a / 2 ^ (down - up) = a * 2 ^ up / 2 ^ down := by rw [← shift_down (up := up)]; congr; /-> ⊢ up + (down - up) = down -/ omega
  simp only [skShift, P2]
  --> ⊢ (if a = 0 then 0 else if down ≤ up then a * 2 ^ (up - down) else if down < up + 64 then a / 2 ^ (down - up) else if a ≤ 18446744073709551615 then 0 else a / 2 ^ (down - up)) = a * 2 ^ up / 2 ^ down
  split_ifs with h h
  --> h : a = 0  ⊢ 0 = a * 2 ^ up / 2 ^ down
  · simp [h]
  --> h✝ : ¬a = 0;  h : down ≤ up  ⊢ a * 2 ^ (up - down) = a * 2 ^ up / 2 ^ down
  · rw [← shift_up (down := down), Nat.add_sub_of_le h]
  --> h✝¹ : ¬a = 0;  h : ¬down ≤ up;  h✝ : down < up + 64  ⊢ a / 2 ^ (down - up) = a * 2 ^ up / 2 ^ down
  all_goals rw [← this h]
  --> h✝¹ : ¬down < up + 64;  h✝ : a ≤ 18446744073709551615  ⊢ 0 = a / 2 ^ (down - up)
  exact (Nat.div_eq_of_lt (lt_of_lt_of_le (b := 2 ^ 64) (by omega) (Nat.pow_le_pow_right two_pos (by omega)))).symm

#pace
theorem skWindow_eq : skWindow a up down n = a * 2 ^ up / 2 ^ down % 2 ^ n := by
  rcases le_or_gt down up with h | h
  --> h : down ≤ up
  · obtain ⟨s, rfl⟩ := Nat.le.dest h
    --> s : ℕ;  h : down ≤ down + s  ⊢ skWindow a (down + s) down n = a * 2 ^ (down + s) / 2 ^ down % 2 ^ n
    simp [skWindow, skShift_eq, P2, shift_up]
    --> ⊢ (if n ≤ s then 0 else a % 2 ^ (n - s) * 2 ^ s) = a * 2 ^ s % 2 ^ n
    split <;> rename_i h
    --> h : n ≤ s  ⊢ 0 = a * 2 ^ s % 2 ^ n
    · exact (Nat.mod_eq_zero_of_dvd ((pow_dvd_pow 2 h).mul_left a)).symm
    --> h : ¬n ≤ s  ⊢ a % 2 ^ (n - s) * 2 ^ s = a * 2 ^ s % 2 ^ n
    rw [← Nat.mul_mod_mul_right, pow_sub_mul_pow _ (le_of_not_ge h)]
  --> h : up < down
  rw [skWindow, if_neg (by omega)]
  --> ⊢ skShift a 0 (down - up) % P2 (n - (up - down)) * P2 (up - down) = a * 2 ^ up / 2 ^ down % 2 ^ n
  obtain ⟨s, rfl⟩ := Nat.le.dest h.le
  --> s : ℕ;  h : up < up + s
  --> ⊢ skShift a 0 (up + s - up) % P2 (n - (up - (up + s))) * P2 (up - (up + s)) = a * 2 ^ up / 2 ^ (up + s) % 2 ^ n
  simp [skShift_eq, P2, shift_down]

#pace
theorem div_le_succ (a b : ℕ) : (a / b : ℝ) ≤ (a / b : ℕ) + 1 := Nat.floor_div_eq_div (K := ℝ) a b ▸ (Nat.lt_floor_add_one _).le

#pace
theorem le_skUp : (a * 2 ^ up / 2 ^ down : ℝ) ≤ skUp a up down := by
  rcases a.eq_zero_or_pos with rfl | h
  --> ⊢ ↑0 * 2 ^ up / 2 ^ down ≤ ↑(skUp 0 up down)
  · simp
  --> h : a > 0
  rw [skUp, skShift_eq, min_eq_right (a := a) h]
  --> ⊢ ↑a * 2 ^ up / 2 ^ down ≤ ↑(a * 2 ^ up / 2 ^ down + Nat.succ 0)
  push_cast
  --> ⊢ ↑a * 2 ^ up / 2 ^ down ≤ ↑(a * 2 ^ up / 2 ^ down) + 1
  grw [← div_le_succ]
  --> ⊢ ↑a * 2 ^ up / 2 ^ down ≤ ↑(a * 2 ^ up) / ↑(2 ^ down)
  push_cast
  --> ⊢ ↑a * 2 ^ up / 2 ^ down ≤ ↑a * 2 ^ up / 2 ^ down
  rfl

#pace
theorem skSum_eq : skSum p q f = ∑ i ∈ Ico p q, f i := (sum_Ico_eq_sum_range ..).symm

#pace
theorem skAll_iff : skAll p q f = 1 ↔ ∀ i ∈ Ico p q, f i = 1 := by
  have (n : ℕ) : 1 - n = 1 ↔ n = 0 := by omega
  simp only [skAll, this, skSum_eq, sum_eq_zero_iff, ite_zero]

#pace
theorem skRun_eq (h : i ≤ n) : skRun T p n i = T (p + i) := congrArg T (by omega)

#pace
theorem sum_blocks (u) : ∑ i ∈ Ico p (p + u * n), f i = ∑ i ∈ range n, ∑ d ∈ range u, f (p + u * i + d) := by
  simp only [sum_Ico_eq_sum_range, Nat.add_sub_cancel_left, mul_comm u, sum_groups, add_assoc]

#pace
theorem sum_shift {M} {j : ℕ} [AddCommMonoid M] (f : ℕ → M) : ∑ u ∈ Ico (j + p) (j + q), f u = ∑ u ∈ Ico p q, f (j + u) := by
  rw [sum_Ico_add, add_comm p, add_comm q]

#pace
theorem prefix_sub (h : ∀ i, T i = ∑ j ∈ range i, f j) : T q - T p = ∑ i ∈ Ico p q, f i := by
  rcases le_total p q with e | e <;> simp [h, ← sum_range_add_sum_Ico f e, e]

#pace
theorem skAt_eq : skAt p q = (p + q) % 2 ^ 32 := (Nat.add_mod ..).symm

#pace
theorem stop_lt {c} [Decidable c] : (if c then skStop else a) < 2 ^ 64 ↔ ¬c ∧ a < 2 ^ 64 := by split <;> simp [*, skStop]

#pace
theorem skLess_eq (h : skLess p q < 2 ^ 64) : skLess p q + q = p := by
  have := (stop_lt.1 h).1
  --> this : ¬p < q
  rw [skLess, if_neg this]
  --> ⊢ p - q + q = p
  omega

#pace
theorem fix_congr {F G : (ℕ → ℕ) → ℕ → ℕ} (h : ∀ p < n, ∀ T, F T p = G T p) (hp : p < n) : fix F p = fix G p := by
  induction p using Nat.strong_induction_on with | _ p ih
  --> ih : ∀ m < p, m < n → fix F m = fix G m
  rw [fix_eq, fix_eq G, h p hp, funext fun j => ite_congr rfl (fun a => ih j a (a.trans hp)) fun _ => rfl]

end Sketch

end

section -- Sketch.Cells


/-! Owner: helper1. Norms that are ℓ¹ within a tag and ℓ² across tags. -/
namespace Sketch
open Finset
variable {ι κ τ σ : Type} {K : Finset τ} {I : Finset κ}

section
variable {w v : τ → ℝ}

#pace
theorem l2_nonneg : 0 ≤ l2 K w := Real.sqrt_nonneg _

#pace
theorem l2_sq : l2 K w ^ 2 = ∑ t ∈ K, w t ^ 2 := Real.sq_sqrt (sum_nonneg fun _ _ => sq_nonneg _)

#pace
theorem l2_mono (h : ∀ t ∈ K, |w t| ≤ v t) : l2 K w ≤ l2 K v :=
  Real.sqrt_le_sqrt (sum_le_sum fun t ht => sq_le_sq.2 ((h t ht).trans (le_abs_self _)))

#pace
theorem l2_mono' (h0 : ∀ t, 0 ≤ w t) (h : ∀ t ∈ K, w t ≤ v t) : l2 K w ≤ l2 K v :=
  l2_mono fun t ht => (abs_of_nonneg (h0 t)).trans_le (h t ht)

#pace
theorem l2_abs : l2 K (fun t => |w t|) = l2 K w := by simp only [l2, sq_abs]

#pace
theorem le_l2 {t : τ} (ht : t ∈ K) : w t ≤ l2 K w :=
  Real.le_sqrt_of_sq_le (single_le_sum (fun t _ => sq_nonneg (w t)) ht)

#pace
theorem l2_mul {c : ℝ} (hc : 0 ≤ c) : l2 K (fun t => c * w t) = c * l2 K w := by
  simp only [l2, mul_pow, ← mul_sum, Real.sqrt_mul (sq_nonneg c), Real.sqrt_sq hc]

#pace
theorem l2_add : l2 K (fun t => w t + v t) ≤ l2 K w + l2 K v := by
  refine Real.sqrt_le_iff.2 ⟨add_nonneg l2_nonneg l2_nonneg, ?_⟩
  --> ⊢ ∑ t ∈ K, (fun t => w t + v t) t ^ 2 ≤ (l2 K w + l2 K v) ^ 2
  simp only [add_sq, sum_add_distrib, l2_sq, mul_assoc, ← mul_sum]
  --> ⊢ ∑ x ∈ K, w x ^ 2 + 2 * ∑ i ∈ K, w i * v i + ∑ x ∈ K, v x ^ 2 ≤ ∑ t ∈ K, w t ^ 2 + 2 * (l2 K w * l2 K v) + ∑ t ∈ K, v t ^ 2
  gcongr
  --> ⊢ ∑ i ∈ K, w i * v i ≤ l2 K w * l2 K v
  exact Real.sum_mul_le_sqrt_mul_sqrt ..

#pace
theorem l2_sum {g : κ → τ → ℝ} : l2 K (fun t => ∑ i ∈ I, g i t) ≤ ∑ i ∈ I, l2 K (g i) :=
  sum_fn I g ▸ le_sum_of_subadditive (l2 K) (by simp [l2]) (fun _ _ => l2_add) I g

#pace
theorem l2_le_sum {g : κ → τ → ℝ} {c b : κ → ℝ} (hg : ∀ i ∈ I, l2 K (g i) ≤ b i) (h : ∀ t ∈ K, |w t| ≤ ∑ i ∈ I, |c i * g i t|) :
    l2 K w ≤ ∑ i ∈ I, |c i * b i| := by
  refine (l2_mono h).trans (l2_sum.trans (sum_le_sum fun i hi => ?_))
  --> i : κ;  hi : i ∈ I  ⊢ (l2 K fun t => |c i * g i t|) ≤ |c i * b i|
  simp only [abs_mul, l2_mul (abs_nonneg _), l2_abs]
  --> ⊢ |c i| * l2 K (g i) ≤ |c i| * |b i|
  grw [hg i hi, ← le_abs_self (b i)]

#pace
theorem l2_le_sqrt {m : ℕ} {w : ℕ → ℝ} {c : ℝ} (h : ∀ i < m, |w i| ≤ c) : l2 (range m) w ≤ √m * c := by
  rcases m.eq_zero_or_pos with rfl | hm
  --> h : ∀ i < 0, |w i| ≤ c  ⊢ l2 (range 0) w ≤ √↑0 * c
  · simp [l2]
  --> hm : m > 0
  grw [l2_mono fun i hi => h i (mem_range.1 hi)]
  --> ⊢ (l2 (range m) fun i => c) ≤ √↑m * c
  simp [l2, (abs_nonneg _).trans (h 0 hm)]

#pace
theorem l2_product {w : τ × κ → ℝ} : l2 (K ×ˢ I) w = l2 K fun t => l2 I fun i => w (t, i) := by
  rw [l2, l2]
  --> ⊢ √(∑ t ∈ K ×ˢ I, w t ^ 2) = √(∑ t ∈ K, (l2 I fun i => w (t, i)) ^ 2)
  simp only [l2_sq, sum_product]

#pace
theorem l2_comm {w : τ → κ → ℝ} : (l2 K fun t => l2 I (w t)) = l2 I fun i => l2 K (w · i) := by
  rw [l2, l2]
  --> ⊢ √(∑ t ∈ K, l2 I (w t) ^ 2) = √(∑ t ∈ I, (l2 K fun x => w x t) ^ 2)
  simp only [l2_sq, sum_comm (s := K)]

end

namespace Cells
variable (A : Cells ι τ) (B : Cells κ σ) {w v : ι → ℝ}

variable [DecidableEq τ] [DecidableEq σ]

variable {A B}

#pace
theorem mem_of_cell {x t} (h : x ∈ A.cell t) : x ∈ A.nodes := (mem_filter.1 h).1

#pace
theorem sum_abs_nonneg {S : Finset ι} : 0 ≤ ∑ x ∈ S, |w x| := sum_nonneg fun _ _ => abs_nonneg _

#pace
theorem abs_norm : |A.norm w| = A.norm w := abs_of_nonneg l2_nonneg

#pace
theorem norm_le_sum {g : κ → ι → ℝ} (h : ∀ x ∈ A.nodes, |w x| ≤ ∑ i ∈ I, |g i x|) : A.norm w ≤ ∑ i ∈ I, A.norm (g i) :=
  le_trans (l2_mono' (fun _ => sum_abs_nonneg) fun _ _ => (sum_le_sum fun x hx => h x (mem_of_cell hx)).trans_eq sum_comm) l2_sum

#pace
theorem norm_le_add {u : ι → ℝ} (h : ∀ x ∈ A.nodes, w x = u x + v x) : A.norm w ≤ A.norm u + A.norm v :=
  le_trans (l2_mono' (fun _ => sum_abs_nonneg) fun _ _ =>
    (sum_le_sum fun x hx => h x (mem_of_cell hx) ▸ abs_add_le (u x) (v x)).trans_eq sum_add_distrib) l2_add

#pace
theorem norm_le_mul {c : ℝ} (hc : 0 ≤ c) (h : ∀ x ∈ A.nodes, |w x| ≤ c * |v x|) : A.norm w ≤ c * A.norm v :=
  le_of_le_of_eq (l2_mono' (fun _ => sum_abs_nonneg) fun _ _ => (sum_le_sum fun x hx => h x (mem_of_cell hx)).trans (mul_sum ..).ge) (l2_mul hc)

#pace
theorem norm_le_l2 (h : ∀ x ∈ A.nodes, |w x| ≤ v x) : A.norm w ≤ l2 A.tags fun t => ∑ x ∈ A.cell t, v x :=
  l2_mono' (fun _ => sum_abs_nonneg) fun _ _ => sum_le_sum fun x hx => h x (mem_of_cell hx)

#pace
theorem norm_map (φ : ι ≃ κ) (ψ : τ → σ) (hψ : ∀ t ∈ A.tags, ψ t ∈ B.tags) (h : ∀ x ∈ A.nodes, φ x ∈ B.nodes ∧ B.tag (φ x) = ψ (A.tag x)) :
    A.norm w ≤ B.norm fun y => w (φ.symm y) := by
  refine Real.sqrt_le_sqrt ((sum_fiberwise_of_maps_to hψ _).ge.trans (sum_le_sum fun s _ => ?_))
  --> s : σ;  x✝ : s ∈ B.tags
  --> ⊢ ∑ i ∈ A.tags with ψ i = s, (fun t => ∑ x ∈ A.cell t, |w x|) i ^ 2 ≤ (fun t => ∑ x ∈ B.cell t, |(fun y => w (φ.symm y)) x|) s ^ 2
  refine (sum_sq_le_sq_sum_of_nonneg fun _ _ => sum_abs_nonneg).trans (pow_le_pow_left₀ (sum_nonneg fun _ _ => sum_abs_nonneg) ?_ 2)
  --> ⊢ ∑ i ∈ A.tags with ψ i = s, ∑ x ∈ A.cell i, |w x| ≤ (fun t => ∑ x ∈ B.cell t, |(fun y => w (φ.symm y)) x|) s
  simp only [cell, sum_fiberwise_eq_sum_filter]
  --> ⊢ ∑ x ∈ A.nodes with A.tag x ∈ {i ∈ A.tags | ψ i = s}, |w x| ≤ ∑ x ∈ B.nodes with B.tag x = s, |w (φ.symm x)|
  refine (sum_le_sum_of_subset_of_nonneg (fun x hx => ?_) fun _ _ _ => abs_nonneg _).trans_eq (sum_map _ φ.symm.toEmbedding _)
  --> x : ι;  hx : x ∈ {i ∈ A.nodes | A.tag i ∈ {i ∈ A.tags | ψ i = s}}
  --> ⊢ x ∈ map φ.symm.toEmbedding ({x ∈ B.nodes | B.tag x = s})
  simp_all

#pace
theorem norm_le_l1 : A.norm w ≤ ∑ x ∈ A.nodes, |w x| := by
  grw [norm_map (B := ⟨A.nodes, {()}, fun _ => ()⟩) (.refl _) (fun _ => ()) (by simp) (by simp)]
  --> ⊢ ({ nodes := A.nodes, tags := {()}, tag := fun x => () }.norm fun y => w ((Equiv.refl ι).symm y)) ≤ ∑ x ∈ A.nodes, |w x|
  simp [norm, l2, cell, sum_abs_nonneg]

#pace
theorem prod_cell (t) : (A.prod B).cell t = A.cell t.1 ×ˢ B.cell t.2 := by
  simp only [cell, prod, ← filter_product, Prod.ext_iff, Prod.map_fst, Prod.map_snd]

#pace
theorem norm_prod {w : ι × κ → ℝ} : (A.prod B).norm w ≤ A.norm fun x => B.norm fun y => w (x, y) := by
  refine l2_product.trans_le (l2_mono' (fun _ => l2_nonneg) fun t _ => ?_)
  --> t : τ;  x✝ : t ∈ A.tags
  --> ⊢ (l2 B.tags fun i => ∑ x ∈ (A.prod B).cell (t, i), |w x|) ≤ ∑ x ∈ A.cell t, |(fun x => B.norm fun y => w (x, y)) x|
  simp only [prod_cell, sum_product, abs_norm]
  --> ⊢ (l2 B.tags fun i => ∑ x ∈ A.cell t, ∑ y ∈ B.cell i, |w (x, y)|) ≤ ∑ x ∈ A.cell t, B.norm fun y => w (x, y)
  exact l2_sum

#pace
theorem norm_swap {w : ι × κ → ℝ} : (A.prod B).norm w ≤ (B.prod A).norm fun p => w p.swap :=
  norm_map (.prodComm ..) .swap (by simp +contextual [prod]) (by simp +contextual [prod])

#pace
theorem norm_prod_le {w : ι × κ → ℝ} {c : ℝ} (hc : 0 ≤ c) (h : ∀ x ∈ A.nodes, ∑ y ∈ B.nodes, |w (x, y)| ≤ c * v x) :
    (A.prod B).norm w ≤ c * A.norm v :=
  norm_prod.trans (norm_le_mul hc fun x hx => by grw [abs_norm, norm_le_l1, h x hx, ← le_abs_self])

#pace
theorem norm_mono (h : ∀ x ∈ A.nodes, |w x| ≤ v x) : A.norm w ≤ A.norm v :=
  (norm_le_mul zero_le_one fun x hx => by grw [h x hx, one_mul, ← le_abs_self]).trans_eq (one_mul _)

#pace
theorem norm_rows {w : ι × κ → ℝ} : (A.prod B).norm w ≤ A.norm fun x => ∑ y ∈ B.nodes, |w (x, y)| :=
  norm_prod.trans (norm_mono fun _ _ => abs_norm.trans_le norm_le_l1)

#pace
theorem norm_four {B C E : Cells ι τ} {w : (ι × ι) × ι × ι → ℝ} (u v : ι → ι → ι → ι → ℝ) (h : ∀ a b c e, w ((a, b), c, e) = u a c b e + v b e c a) :
    ((A.prod B).prod (C.prod E)).norm w ≤ (A.prod C).norm (fun p => B.norm fun r => ∑ z ∈ E.nodes, |u p.1 p.2 r z|) +
      (B.prod E).norm fun p => C.norm fun r => ∑ z ∈ A.nodes, |v p.1 p.2 r z| := by
  refine (norm_map (B := (A.prod C).prod (B.prod E)) (.prodProdProdComm ..) (Equiv.prodProdProdComm ..) (by simp +contextual [prod]) (by simp +contextual [prod])).trans
    ((norm_le_add fun _ _ => h ..).trans (add_le_add (norm_prod.trans ?_) (norm_swap.trans (norm_prod.trans ?_))))
  --> ⊢ ((A.prod C).norm fun x => (B.prod E).norm fun y => u (x, y).1.1 (x, y).1.2 (x, y).2.1 (x, y).2.2) ≤ (A.prod C).norm …
  exacts [norm_mono fun _ _ => abs_norm.trans_le norm_rows, norm_mono fun _ _ => abs_norm.trans_le (norm_swap.trans norm_rows)]

#pace
/-- The norm of a product of matrices. -/
theorem norm_join {ρ : Type} [DecidableEq ρ] {M : Finset ρ} {a : ι → ρ} {b : κ → ρ} {v : κ → ℝ} (ha : ∀ x ∈ A.nodes, a x ∈ M) :
    (A.prod B).norm (fun p => if a p.1 = b p.2 then w p.1 * v p.2 else 0) ≤
      norm ⟨A.nodes, A.tags ×ˢ M, fun x => (A.tag x, a x)⟩ w * norm ⟨B.nodes, M ×ˢ B.tags, fun y => (b y, B.tag y)⟩ v := by
  refine Real.sqrt_le_iff.2 ⟨mul_nonneg l2_nonneg l2_nonneg, (sum_product ..).trans_le ?_⟩
  --> ⊢ ∑ x ∈ A.tags, ∑ y ∈ B.tags, (fun t => ∑ x ∈ (A.prod B).cell t, |(fun p => …) x|) (x, y) ^ 2 ≤ (… * …) ^ 2
  rw [mul_pow, norm, norm, l2_sq, l2_sq, sum_product, sum_product_right, sum_mul_sum]
  --> ⊢ … ≤ ∑ i ∈ A.tags, ∑ j ∈ B.tags, (∑ y ∈ M, (∑ x ∈ ….cell (i, y), |w x|) ^ 2) * ∑ x ∈ M, (∑ x ∈ ….cell (x, j), |v x|) ^ 2
  refine sum_le_sum fun p _ => sum_le_sum fun q _ => le_of_eq_of_le (congrArg (· ^ 2) ?_) (sum_mul_sq_le_sq_mul_sq ..)
  --> p : τ;  x✝¹ : p ∈ A.tags;  q : σ;  x✝ : q ∈ B.tags
  --> ⊢ … (p, q) = ∑ i ∈ M, (∑ x ∈ … (p, i), |w x|) * ∑ x ∈ … (i, q), |v x|
  simp only [prod_cell, sum_product, sum_mul_sum]
  --> ⊢ ∑ x ∈ A.cell p, ∑ x_1 ∈ B.cell q, |if a x = b x_1 then w x * v x_1 else 0| = ∑ x ∈ M, ∑ i ∈ … (p, x), ∑ j ∈ … (x, q), |w i| * |v j|
  rw [← sum_fiberwise_of_maps_to fun x hx => ha x (mem_of_cell hx)]
  --> ⊢ ∑ j ∈ M, ∑ i ∈ A.cell p with a i = j, ∑ x ∈ B.cell q, |if a i = b x then w i * v x else 0| = …
  refine sum_congr rfl fun m _ => sum_congr (by simp [cell, filter_filter]) fun x hx => ?_
  --> m : ρ;  x✝ : m ∈ M;  x : ι
  --> hx : x ∈ { nodes := A.nodes, tags := A.tags ×ˢ M, tag := fun x => (A.tag x, a x) }.cell (p, m)
  --> ⊢ ∑ x_1 ∈ B.cell q, |if a x = b x_1 then w x * v x_1 else 0| = ∑ j ∈ … (m, q), |w x| * |v j|
  obtain rfl : a x = m := congrArg Prod.snd (mem_filter.1 hx).2
  --> ⊢ … = ∑ j ∈ … (a x, q), |w x| * |v j|
  simp only [cell, sum_filter, apply_ite abs, abs_mul, abs_zero, ← ite_and, Prod.mk.injEq, and_comm, @eq_comm _ (a x)]

end Cells

attribute [irreducible] l2

end Sketch

end

section -- Sketch.Job





/-! Owner: helper1. The two chains of a product, with global numbers for the nodes, and in the units of the program. -/
namespace Sketch
open Finset Prog

namespace Job
variable (J : Job) (s k x y : ℕ)

variable {J s k x y} {o l v e : ℕ}

#pace
theorem unit_pos : 0 < J.unit x := by rw [unit]; /-> ⊢ 0 < 2 ^ J.C.ex (J.N.mirror x) / 2 ^ 200 -/ positivity

#pace
theorem after_nonneg : 0 ≤ J.after x := by rw [after, unit, Chains.bound]; /-> ⊢ 0 ≤ ↑(J.C.norm x) / 2 ^ 24 * 2 ^ J.C.ex x / 2 ^ 200 * (2 ^ J.C.ex (J.N.mirror x) / 2 ^ 200) -/ positivity

#pace
theorem before_nonneg : 0 ≤ J.before x := by rw [before, unit, Chains.bound]; /-> ⊢ 0 ≤ ↑(J.C.norm (J.N.mirror x)) / 2 ^ 24 * 2 ^ J.C.ex (J.N.mirror x) / 2 ^ 200 / (2 ^ J.C.ex (J.N.mirror x) / 2 ^ 200) -/ positivity

#pace
theorem mag_nonneg : 0 ≤ J.mag s x y := by unfold mag edge; /-> ⊢ 0 ≤ ∑ e ∈ J.into x with J.C.src e = y, (fun e => |J.val s e|) e -/ positivity

#pace
theorem side (hs : s < 2) (j) : (2 * j + s) % 2 = s ∧ (2 * j + s) / 2 = j ∧ skOther (2 * j + s) = 2 * j + (1 - s) := by rw [skOther]; /-> ⊢ (2 * j + s) % 2 = s ∧ (2 * j + s) / 2 = j ∧ 2 * j + s + 1 - 2 * ((2 * j + s) % 2) = 2 * j + (1 - s) -/ omega

#pace
theorem valid (h : v ∈ J.nodes s k) : s < 2 ∧ k ≤ J.C.W + 1 := (mem_filter.1 h).2

#pace
theorem nodes_eq (h : s < 2 ∧ k ≤ J.C.W + 1) : J.nodes s k = Ico (J.node s k 0) (J.node s k ((J.X s).size k)) :=
  (filter_true_of_mem fun _ _ => h).trans (congrArg _ ((J.rep h.1).size k h.2))

#pace
theorem sum_nodes {M} [AddCommMonoid M] (f : ℕ → M) (h : s < 2 ∧ k ≤ J.C.W + 1 := by omega) :
    ∑ v ∈ J.nodes s k, f v = ∑ x ∈ range ((J.X s).size k), f (J.node s k x) := by
  simp [nodes_eq h, sum_Ico_eq_sum_range, Chains.node]

#pace
theorem node_mem (hx : x < (J.X s).size k) (h : s < 2 ∧ k ≤ J.C.W + 1 := by omega) : J.node s k x ∈ J.nodes s k := by
  simpa [nodes_eq h, Chains.node]

#pace
theorem exists_node (h : v ∈ J.nodes s k) : ∃ x < (J.X s).size k, v = J.node s k x := by
  simp only [nodes_eq (valid h), mem_Ico, Chains.node] at h
  --> h : J.C.first ((2 * J.j + s) * (J.C.W + 2) + k) + 0 ≤ v ∧ v < J.C.first ((2 * J.j + s) * (J.C.W + 2) + k) + (J.X s).size k
  obtain ⟨x, rfl⟩ := Nat.le.dest h.1
  --> x : ℕ
  --> h : … ≤ … + 0 + x ∧ J.C.first ((2 * J.j + s) * (J.C.W + 2) + k) + 0 + x < J.C.first ((2 * J.j + s) * (J.C.W + 2) + k) + (J.X s).size k
  --> ⊢ ∃ x_1 < (J.X s).size k, J.C.first ((2 * J.j + s) * (J.C.W + 2) + k) + 0 + x = J.node s k x_1
  exact ⟨x, by omega, rfl⟩

#pace
theorem layer_ok (h : v ∈ J.nodes s k) : v < J.N.count ∧ J.N.chain v = 2 * J.j + s ∧ J.N.layer v = k := by
  have := valid h; have := J.lt
  --> this✝ : s < 2 ∧ k ≤ J.C.W + 1;  this : J.j < 2
  exact ite_one.1 (skAll_iff.1 (J.ok.layers k (by omega) _ (by omega)) v (mem_filter.1 h).1)

#pace
theorem each {f} (hf : J.A.each f = 1) (h : v ∈ J.nodes s k) : f (2 * J.j + s) k v = 1 := by
  rw [J.ok.each_eq, ite_one] at hf
  --> hf : ∀ v < J.N.count, f (J.N.chain v) (J.N.layer v) v = 1
  simpa only [layer_ok h] using hf v (layer_ok h).1

#pace
theorem node_ok (h : v ∈ J.nodes s k) : J.Node s k v := by
  have := each J.ok.nodes h
  --> this : skNodeOk J.C J.N J.P (2 * J.j + s) k v = 1
  simp only [skNodeOk, ite_one, side (valid h).1] at this
  obtain ⟨a, b, c, d, e, f, g, h, i, j, k, l, m, n, o⟩ := this
  --> h✝ : v ∈ J.nodes s k✝
  --> a : J.N.mirror v + skFirst J.C (2 * J.j + s) k✝ = v + skFirst J.C (2 * J.j + s) (J.C.W + 1 - k✝)
  --> b : J.N.scale v = J.C.ex v + J.C.ex (J.N.mirror v);  c : J.C.unit v + J.C.ex (J.N.mirror v) = 1024
  --> d : k✝ ≠ 0 ∨ J.C.ex (J.N.mirror v) = 201;  e : J.N.norm v = J.C.norm (J.N.mirror v)
  --> f : 0 < J.N.norm v;  g : J.N.tag v % 256 = if s = 0 then J.C.row v else J.C.col v
  --> h : J.N.tag (J.N.mirror v) = J.N.tag v
  --> i : J.N.tag v / 256 = J.N.classOf J.j k✝ (if s = 0 then J.C.col v else J.C.row v)
  --> j : J.N.tag v / 256 < J.N.classes J.j k✝
  --> k : J.N.tag v / 256 = s ∨ 2 ≤ J.N.tag v / 256 ∧ J.N.tagOf J.j k✝ (J.N.tag v / 256) = if s = 0 then J.C.col v else J.C.row v
  --> l : J.N.group v = J.N.groups (2 * J.j + s) k✝ + J.N.tag v / 256;  m : 16 ≤ J.P.fine v
  --> n : J.P.copy v 0 = 0
  --> o : skStart J.N (skFirst J.C (2 * J.j + s) k✝) ≤ skStart J.N v ∧ skStart J.N (v + 1) ≤ skStart J.N (skFirst J.C (2 * J.j + s) (k✝ + 1))
  --> ⊢ J.Node s k✝ v
  exact ⟨a, b, c, d, by rw [before, unit, Chains.bound, e]; field_simp, f, g, h, j, ⟨_, rfl, i, k⟩, l, m, n, o⟩

#pace
theorem before_pos (h : v ∈ J.nodes s k) : 0 < J.before v ∧ J.before v ≤ 1 :=
  ⟨(node_ok h).before ▸ div_pos (Nat.cast_pos.2 (node_ok h).pos) (by positivity), by grw [before, unit, Chains.bound, (J.rep two_pos).norm_lt]; field_simp; /-> ⊢ ↑(2 ^ 24) ≤ 2 ^ 24 -/ norm_num⟩

#pace
theorem cls_iff (hx : x ∈ J.nodes 0 k) (hy : y ∈ J.nodes 1 k) : J.cls x = J.cls y ↔ J.C.col x = J.C.row y := by
  have := (node_ok hx).cls; have := (node_ok hy).cls
  --> this✝ : ∃ t, (t = if 0 = 0 then J.C.col x else J.C.row x) ∧ J.cls x = J.N.classOf J.j k t ∧ (J.cls x = 0 ∨ 2 ≤ J.cls x ∧ J.N.tagOf J.j k (J.cls x) = t)
  --> this : ∃ t, (t = if 1 = 0 then J.C.col y else J.C.row y) ∧ J.cls y = J.N.classOf J.j k t ∧ (J.cls y = 1 ∨ 2 ≤ J.cls y ∧ J.N.tagOf J.j k (J.cls y) = t)
  grind

#pace
theorem two_le (hx : x ∈ J.nodes 0 k) (hy : y ∈ J.nodes 1 k) (e : J.cls x = J.cls y) : 2 ≤ J.cls x ∧ 2 ≤ J.cls y := by
  obtain ⟨_, -, -, _⟩ := (node_ok hx).cls
  --> right✝ : J.cls x = 0 ∨ 2 ≤ J.cls x ∧ J.N.tagOf J.j k (J.cls x) = w✝
  obtain ⟨_, -, -, _⟩ := (node_ok hy).cls
  --> right✝¹ : J.cls x = 0 ∨ 2 ≤ J.cls x ∧ J.N.tagOf J.j k (J.cls x) = w✝¹
  --> right✝ : J.cls y = 1 ∨ 2 ≤ J.cls y ∧ J.N.tagOf J.j k (J.cls y) = w✝
  omega

#pace
theorem tag_lt (h : v ∈ J.nodes s k) : J.C.row v < J.D ∧ J.C.col v < J.D := by
  obtain ⟨x, hx, rfl⟩ := exists_node h
  --> x : ℕ;  hx : x < (J.X s).size k;  h : J.node s k x ∈ J.nodes s k
  --> ⊢ J.C.row (J.node s k x) < J.D ∧ J.C.col (J.node s k x) < J.D
  simpa only [(J.rep (valid h).1).tag k (valid h).2 x hx] using (J.rep (valid h).1).tame.tag_lt k (valid h).2 x hx

#pace
theorem entry (h : x ∈ J.nodes s (k + 1)) (he : e ∈ J.into x) :
    J.C.src e ∈ J.nodes s k ∧ |J.val s e - J.C.approx e| ≤ 1 / 2 ^ 137 ∧ (J.C.live e = 0 → J.val s e = 0) := by
  obtain ⟨x, hx, rfl⟩ := exists_node h
  --> hx : x < (J.X s).size (k + 1);  h : J.node s (k + 1) x ∈ J.nodes s (k + 1)
  --> he : e ∈ J.into (J.node s (k + 1) x)
  have hs := valid h
  --> hs : s < 2 ∧ k + 1 ≤ J.C.W + 1
  obtain ⟨⟨y, hy, e⟩, h⟩ := (J.rep hs.1).entry k (by omega) x hx e he
  --> he : e✝ ∈ J.into (J.node s (k + 1) x);  h : |J.val s e✝ - J.C.approx e✝| ≤ 1 / 2 ^ 137;  y : ℕ
  --> hy : y < (J.X s).size k;  e : J.C.src e✝ = J.C.node (2 * J.j + s) k y
  --> ⊢ J.C.src e✝ ∈ J.nodes s k ∧ |J.val s e✝ - J.C.approx e✝| ≤ 1 / 2 ^ 137 ∧ (J.C.live e✝ = 0 → J.val s e✝ = 0)
  exact ⟨e ▸ node_mem hy, h, (J.rep hs.1).dead k (by omega) x hx _ he⟩

#pace
theorem edge_eq {T : ℝ} {g : ℕ → ℝ} (hx : x ∈ J.nodes s l) (hy : y ∈ J.nodes s k)
    (h : T * 2 ^ J.C.unit x = 2 ^ J.C.unit y * ∑ e ∈ J.into x, if J.C.src e = y then g e else 0) : J.edge x y g = T * J.unit y / J.unit x := by
  rw [eq_div_of_mul_eq (by positivity) h, edge, sum_filter, unit, unit]
  --> ⊢ (∑ a ∈ J.into x, if J.C.src a = y then g a else 0) = (2 ^ J.C.unit y * ∑ e ∈ J.into x, if J.C.src e = y then g e else 0) / 2 ^ J.C.unit x * (2 ^ J.C.ex (J.N.mirror y) / 2 ^ 200) / (2 ^ J.C.ex (J.N.mirror x) / 2 ^ 200)
  field_simp
  --> ⊢ … * 2 ^ J.C.unit x * 2 ^ J.C.ex (J.N.mirror x) = (∑ a ∈ J.into x, if J.C.src a = y then g a else 0) * 2 ^ J.C.unit y * 2 ^ J.C.ex (J.N.mirror y)
  simp only [mul_assoc, ← pow_add, (node_ok hx).unit, (node_ok hy).unit]

#pace
theorem mirror_node (hs : s < 2) (hx : x < (J.X s).size k) (e : k + l = J.C.W + 1) :
    J.N.mirror (J.node s k x) = J.node s l x ∧ J.N.mirror (J.node s l x) = J.node s k x ∧ x < (J.X s).size l := by
  have hl := hx.trans_eq ((J.rep hs).abs.choose_spec.2.1.size k l e)
  --> hl : x < { size := (J.X s).size, row := (J.X s).row, col := (J.X s).col, T := ⋯.choose }.size l
  have := And.intro (node_ok (node_mem hx)).mirror (node_ok (node_mem (J := J) (s := s) hl)).mirror
  --> this : J.N.mirror (J.node s k x) + skFirst J.C (2 * J.j + s) k = J.node s k x + skFirst J.C (2 * J.j + s) (J.C.W + 1 - k) ∧ J.N.mirror (J.node s l x) + skFirst J.C (2 * J.j + s) l = J.node s l x + skFirst J.C (2 * J.j + s) (J.C.W + 1 - l)
  refine and_assoc.1 ⟨?_, hl⟩
  --> ⊢ J.N.mirror (J.node s k x) = J.node s l x ∧ J.N.mirror (J.node s l x) = J.node s k x
  simp only [← e, Nat.add_sub_cancel, Nat.add_sub_cancel_left, skFirst, Chains.node] at this ⊢
  --> this : J.N.mirror (J.C.first ((2 * J.j + s) * (J.C.W + 2) + k) + x) + J.C.first ((2 * J.j + s) * (J.C.W + 2) + k) = J.C.first ((2 * J.j + s) * (J.C.W + 2) + k) + x + J.C.first ((2 * J.j + s) * (J.C.W + 2) + l) ∧ J.N.mirror (J.C.first ((2 * J.j + s) * (J.C.W + 2) + l) + x) + J.C.first ((2 * J.j + s) * (J.C.W + 2) + l) = J.C.first ((2 * J.j + s) * (J.C.W + 2) + l) + x + J.C.first ((2 * J.j + s) * (J.C.W + 2) + k)
  --> ⊢ J.N.mirror (J.C.first ((2 * J.j + s) * (J.C.W + 2) + k) + x) = J.C.first ((2 * J.j + s) * (J.C.W + 2) + l) + x ∧ J.N.mirror (J.C.first ((2 * J.j + s) * (J.C.W + 2) + l) + x) = J.C.first ((2 * J.j + s) * (J.C.W + 2) + k) + x
  omega

#pace
theorem mirror_mem (h : v ∈ J.nodes s k) (e : k + l = J.C.W + 1) : J.N.mirror v ∈ J.nodes s l ∧ J.N.mirror (J.N.mirror v) = v := by
  obtain ⟨x, hx, rfl⟩ := exists_node h
  --> x : ℕ;  hx : x < (J.X s).size k;  h : J.node s k x ∈ J.nodes s k
  --> ⊢ J.N.mirror (J.node s k x) ∈ J.nodes s l ∧ J.N.mirror (J.N.mirror (J.node s k x)) = J.node s k x
  have hs := (valid h).1
  --> hs : s < 2
  simpa only [mirror_node hs hx e, and_true] using node_mem (mirror_node hs hx e).2.2

#pace
theorem sum_mirror (e : k + l = J.C.W + 1) (f : ℕ → ℝ) : ∑ v ∈ J.nodes s k, f (J.N.mirror v) = ∑ v ∈ J.nodes s l, f v :=
  have e' := (add_comm l k).trans e
  sum_nbij' _ _ (fun _ h => (mirror_mem h e).1) (fun _ h => (mirror_mem h e').1) (fun _ h => (mirror_mem h e).2) (fun _ h => (mirror_mem h e').2) fun _ _ => rfl

#pace
theorem after_eq (h : v ∈ J.nodes s k) : J.after v = 2 ^ J.N.scale v / 2 ^ (200 + 200) * J.before (J.N.mirror v) := by
  simp only [after, before, unit, (mirror_mem h (Nat.add_sub_of_le (valid h).2)).2, (node_ok h).scale, pow_add]
  --> ⊢ J.C.bound v * (2 ^ J.C.ex (J.N.mirror v) / 2 ^ 200) = 2 ^ J.C.ex v * 2 ^ J.C.ex (J.N.mirror v) / (2 ^ 200 * 2 ^ 200) * (J.C.bound v / (2 ^ J.C.ex v / 2 ^ 200))
  field_simp

#pace
theorem tame (h : y ∈ J.nodes s k) (e : k + l = J.C.W) : (J.full s (k + 1)).norm (fun x => J.mag s x y * J.after x) ≤ J.after y ∧
    (J.full s l).norm (fun x => J.mag s (J.N.mirror y) x * J.before x) ≤ J.before (J.N.mirror y) ∧
    ∀ x ∈ J.nodes s (k + 1), J.mag s x y * J.after x = 2 ^ J.N.scale y / 2 ^ (200 + 200) * (J.mag s (J.N.mirror y) (J.N.mirror x) * J.before (J.N.mirror x)) := by
  obtain ⟨y, hy, rfl⟩ := exists_node h
  --> hy : y < (J.X s).size k;  h : J.node s k y ∈ J.nodes s k
  --> ⊢ ((J.full s (k + 1)).norm fun x => J.mag s x (J.node s k y) * J.after x) ≤ J.after (J.node s k y) ∧ ((J.full s l).norm fun x => J.mag s (J.N.mirror (J.node s k y)) x * J.before x) ≤ J.before (J.N.mirror (J.node s k y)) ∧ ∀ x ∈ J.nodes s (k + 1), J.mag s x (J.node s k y) * J.after x = 2 ^ J.N.scale (J.node s k y) / 2 ^ (200 + 200) * (J.mag s (J.N.mirror (J.node s k y)) (J.N.mirror x) * J.before (J.N.mirror x))
  have hs := (valid h).1
  --> hs : s < 2
  have u (x) := unit_pos (J := J) (x := x)
  --> u : ∀ (x : ℕ), 0 < J.unit x
  obtain ⟨B, hT, hM, hB⟩ := (J.rep hs).abs
  --> B : ℕ → ℕ → ℕ → ℝ
  --> hT : { size := (J.X s).size, row := (J.X s).row, col := (J.X s).col, T := B }.Tame J.D J.C.W fun k x => J.C.bound (J.C.node (2 * J.j + s) k x)
  --> hM : { size := (J.X s).size, row := (J.X s).row, col := (J.X s).col, T := B }.Mirror J.C.W
  --> hB : ∀ k ≤ J.C.W, ∀ x < (J.X s).size (k + 1), ∀ y < (J.X s).size k, B k x y * 2 ^ J.C.unit (J.C.node (2 * J.j + s) (k + 1) x) = 2 ^ J.C.unit (J.C.node (2 * J.j + s) k y) * ∑ e ∈ Ico (J.C.ptr (J.C.node (2 * J.j + s) (k + 1) x)) (J.C.ptr (J.C.node (2 * J.j + s) (k + 1) x + 1)), if J.C.src e = J.C.node (2 * J.j + s) k y then |J.val s e| else 0
  have mag {k x y} (hx : x < (J.X s).size (k + 1)) (hy : y < (J.X s).size k) (hk : k ≤ J.C.W) : J.mag s (J.node s (k + 1) x) (J.node s k y) = _ :=
    edge_eq (node_mem hx) (node_mem hy) (hB k hk x hx y hy)
  --> mag : ∀ {k x y : ℕ}, x < (J.X s).size (k + 1) → y < (J.X s).size k → k ≤ J.C.W → J.mag s (J.node s (k + 1) x) (J.node s k y) = B k x y * J.unit (J.node s k y) / J.unit (J.node s (k + 1) x)
  have key (n c) (w : ℕ → ℝ) (hn : n = k + 1 ∨ n = l) (hc : 0 < c) (hw : ∀ x < (J.X s).size (k + 1), w (J.node s n x) = c * (B k x y * J.C.bound (J.node s (k + 1) x))) :
      (J.full s n).norm w ≤ J.C.bound (J.node s k y) * c := by
    grw [mul_comm, ← Real.sqrt_le_iff.2 ⟨hT.nonneg .., hT.step k (by omega) y hy⟩, ← sum_product', ← l2, ← l2_mul hc.le, Cells.norm]
    refine le_of_eq (congrArg (l2 _) (funext fun t => ?_))
    --> t : ℕ × ℕ  ⊢ (long)
    rw [Cells.cell, sum_filter, full, sum_nodes, mul_sum]
    refine sum_congr (by rcases hn with rfl | rfl; exacts [rfl, congrArg _ (hM.size _ _ (by omega))]) fun x hx => ?_
    --> x : ℕ
    --> hx : x ∈ range ({ size := (J.X s).size, row := (J.X s).row, col := (J.X s).col, T := B }.size (k + 1))
    --> ⊢ (long)
    rw [mem_range] at hx
    --> hx : x < { size := (J.X s).size, row := (J.X s).row, col := (J.X s).col, T := B }.size (k + 1)
    --> ⊢ (long)
    simp only [hw x hx, abs_mul, abs_of_pos hc, abs_of_nonneg (hT.nonneg ..), mul_ite, mul_zero, Prod.ext_iff]
    --> ⊢ (if J.C.row (J.node s n x) = t.1 ∧ J.C.col (J.node s n x) = t.2 then c * (|B k x y| * J.C.bound (J.C.node (2 * J.j + s) (k + 1) x)) else 0) = if (J.X s).row (k + 1) x = t.1 ∧ (J.X s).col (k + 1) x = t.2 then c * (|B k x y| * J.C.bound (J.C.node (2 * J.j + s) (k + 1) x)) else 0
    rcases hn with rfl | rfl
    --> hw : ∀ x < (J.X s).size (k + 1), w (J.node s (k + 1) x) = c * (B k x y * J.C.bound (J.node s (k + 1) x))
    --> ⊢ (if J.C.row (J.node s (k + 1) x) = t.1 ∧ J.C.col (J.node s (k + 1) x) = t.2 then … else 0) = …
    · simp only [(J.rep hs).tag _ (by omega) x hx]
    --> e : k + n = J.C.W
    · have := hM.tag _ n (by omega) x hx
      --> this : { size := (J.X s).size, row := (J.X s).row, col := (J.X s).col, T := B }.row (k + 1) x = { size := (J.X s).size, row := (J.X s).row, col := (J.X s).col, T := B }.row n x ∧ { size := (J.X s).size, row := (J.X s).row, col := (J.X s).col, T := B }.col (k + 1) x = { size := (J.X s).size, row := (J.X s).row, col := (J.X s).col, T := B }.col n x
      dsimp only at this
      --> this : (J.X s).row (k + 1) x = (J.X s).row n x ∧ (J.X s).col (k + 1) x = (J.X s).col n x
      simp only [(J.rep hs).tag n (by omega) x (mirror_node hs hx (by omega)).2.2, this]
  have my := mirror_node hs hy (l := l + 1) (by omega)
  --> my : J.N.mirror (J.node s k y) = J.node s (l + 1) y ∧ J.N.mirror (J.node s (l + 1) y) = J.node s k y ∧ y < (J.X s).size (l + 1)
  have mx {x} (hx : x < (J.X s).size (k + 1)) := mirror_node hs hx (l := l) (by omega)
  --> mx : ∀ {x : ℕ}, x < (J.X s).size (k + 1) → J.N.mirror (J.node s (k + 1) x) = J.node s l x ∧ J.N.mirror (J.node s l x) = J.node s (k + 1) x ∧ x < (J.X s).size l
  simp only [before, after, my]
  refine ⟨key _ _ _ (.inl rfl) (u _) fun x hx => ?_, key _ _ _ (.inr rfl) (inv_pos.2 (u _)) fun x hx => ?_, fun x h' => ?_⟩
  --> x : ℕ;  hx : x < (J.X s).size (k + 1)
  --> ⊢ J.mag s (J.node s (k + 1) x) (J.node s k y) * (J.C.bound (J.node s (k + 1) x) * J.unit (J.node s (k + 1) x)) = J.unit (J.node s k y) * (B k x y * J.C.bound (J.node s (k + 1) x))
  · rw [mag hx hy (by omega)]
    --> ⊢ B k x y * J.unit (J.node s k y) / J.unit (J.node s (k + 1) x) * … = …
    field_simp [(u _).ne']
  --> x : ℕ;  hx : x < (J.X s).size (k + 1)
  --> ⊢ J.mag s (J.node s (l + 1) y) (J.node s l x) * (J.C.bound (J.N.mirror (J.node s l x)) / J.unit (J.node s l x)) = (J.unit (J.node s (l + 1) y))⁻¹ * (B k x y * J.C.bound (J.node s (k + 1) x))
  · rw [mag my.2.2 (mx hx).2.2 (by omega), (mx hx).2.1, show B k x y = B l y x from hM.T k l e x hx y hy]
    --> ⊢ B l y x * J.unit (J.node s l x) / J.unit (J.node s (l + 1) y) * (J.C.bound (J.node s (k + 1) x) / J.unit (J.node s l x)) = (J.unit (J.node s (l + 1) y))⁻¹ * (B l y x * J.C.bound (J.node s (k + 1) x))
    field_simp [(u _).ne']
  --> x : ℕ;  h' : x ∈ J.nodes s (k + 1)
  --> ⊢ J.mag s x (J.node s k y) * (J.C.bound x * J.unit x) = … * (J.mag s (J.node s (l + 1) y) (J.N.mirror x) * (J.C.bound (J.N.mirror (J.N.mirror x)) / J.unit (J.N.mirror x)))
  obtain ⟨x, hx, rfl⟩ := exists_node h'
  --> hx : x < (J.X s).size (k + 1);  h' : J.node s (k + 1) x ∈ J.nodes s (k + 1)
  --> ⊢ J.mag s (J.node s (k + 1) x) (J.node s k y) * (J.C.bound (J.node s (k + 1) x) * J.unit (J.node s (k + 1) x)) = … * (J.mag s (J.node s (l + 1) y) (J.N.mirror (J.node s (k + 1) x)) * (J.C.bound (J.N.mirror (J.N.mirror (J.node s (k + 1) x))) / J.unit (J.N.mirror (J.node s (k + 1) x))))
  simp only [mx hx, mag hx hy (by omega), mag my.2.2 (mx hx).2.2 (by omega), show B k x y = B l y x from hM.T k l e x hx y hy, unit, my, (node_ok h).scale, pow_add]
  field_simp

#pace
theorem before_le (h : x ∈ J.nodes s (k + 1)) : (J.full s k).norm (fun y => J.mag s x y * J.before y) ≤ J.before x := by
  have := valid h
  --> this : s < 2 ∧ k + 1 ≤ J.C.W + 1
  obtain ⟨a, b⟩ := mirror_mem h (l := J.C.W - k) (by omega)
  --> a : J.N.mirror x ∈ J.nodes s (J.C.W - k);  b : J.N.mirror (J.N.mirror x) = x
  exact b ▸ (tame a (by omega)).2.1

#pace
theorem le_weight (h : x ∈ J.nodes s k) {a up down : ℕ} : a / 2 ^ down * (2 ^ up * J.after x / 2 ^ J.P.unit) ≤ J.A.weight x a up down := by
  have (n : ℕ) : (n / 2 ^ 24 : ℝ) ≤ ((n + (2 ^ 24 - 1)) / 2 ^ 24 : ℕ) := (div_le_iff₀ (by positivity)).2 (mod_cast by omega)
  grw [J.ok.weight_eq, skWeight, ← this, Nat.cast_mul, ← le_skUp, after, unit, Chains.bound, (node_ok h).scale, show J.P.unit + 400 = J.P.unit + 200 + 200 from rfl]
  --> ⊢ ↑a / 2 ^ down * (2 ^ up * (↑(J.C.norm x) / 2 ^ 24 * 2 ^ J.C.ex x / 2 ^ 200 * (2 ^ J.C.ex (J.N.mirror x) / 2 ^ 200)) / 2 ^ J.P.unit) ≤ ↑a * 2 ^ (J.C.ex x + J.C.ex (J.N.mirror x) + up) / 2 ^ (J.P.unit + 200 + 200 + down) * ↑(J.C.norm x) / 2 ^ 24
  exact le_of_eq (by simp only [pow_add]; /-> ⊢ … = ↑a * (2 ^ J.C.ex x * 2 ^ J.C.ex (J.N.mirror x) * 2 ^ up) / (2 ^ J.P.unit * 2 ^ 200 * 2 ^ 200 * 2 ^ down) * ↑(J.C.norm x) / 2 ^ 24 -/ field_simp)

end Job
end Sketch

end

section -- Sketch.Slots


/-! Owner: helper1. The slots of a node: they are its edges, sorted, and a cut is an interval of them. -/
namespace Sketch.Job
open Finset Prog
variable (J : Job) (s k x y u key n : ℕ)

variable {J s k x y u key n} {v i t : ℕ}

#pace
theorem run_ok {e tag} (h : J.A.inRun x t e tag = 1) : t < 2 ^ 31 ∧ J.Run x e tag (J.P.runOf t) t := by
  have ok := J.ok.runs
  --> ok : ∀ i < J.N.runs, J.A.run (J.N.runNode i) i = 1
  simp only [J.ok.inRun_eq, J.ok.run_eq, ite_one] at h ok
  --> h : t < 2 ^ 31 ∧ J.P.runOf t < J.N.runs ∧ J.N.runNode (J.P.runOf t) = x ∧ J.N.runTag (J.P.runOf t) = tag ∧ J.N.runStart (J.P.runOf t) ≤ t ∧ t < J.N.runStart (J.P.runOf t + 1) ∧ J.N.runEntry (J.P.runOf t) + t = e + J.N.runStart (J.P.runOf t)
  generalize J.P.runOf t = i at *
  --> i : ℕ
  --> h : t < 2 ^ 31 ∧ i < J.N.runs ∧ J.N.runNode i = x ∧ J.N.runTag i = tag ∧ J.N.runStart i ≤ t ∧ t < J.N.runStart (i + 1) ∧ J.N.runEntry i + t = e + J.N.runStart i
  --> ⊢ t < 2 ^ 31 ∧ J.Run x e tag i t
  obtain ⟨lt, hi, rfl, rfl, a, b, h⟩ := h
  --> lt : t < 2 ^ 31;  hi : i < J.N.runs;  a : J.N.runStart i ≤ t;  b : t < J.N.runStart (i + 1)
  --> h : J.N.runEntry i + t = e + J.N.runStart i
  --> ⊢ t < 2 ^ 31 ∧ J.Run (J.N.runNode i) e (J.N.runTag i) i t
  obtain ⟨c, d, e, f, g, -⟩ := ok i hi
  --> h : J.N.runEntry i + t = e✝ + J.N.runStart i;  c : J.N.find (J.N.runNode i) (J.N.runTag i) = i
  --> d : J.N.fan (J.N.runNode i) 0 ≤ i;  e : i < J.N.fan (J.N.runNode i + 1) 0
  --> f : J.N.runStart (J.N.fan (J.N.runNode i) (J.N.runTag i / 256)) ≤ J.N.runStart i
  --> g : J.N.runStart (i + 1) ≤ J.N.runStart (J.N.fan (J.N.runNode i) (J.N.runTag i / 256 + 1))
  --> ⊢ t < 2 ^ 31 ∧ J.Run (J.N.runNode i) e✝ (J.N.runTag i) i t
  refine ⟨lt, h, rfl, rfl, c, mem_Ico.2 ⟨a, b⟩, mem_Ico.2 ⟨d, e⟩, mem_Ico.2 (by omega), ?_⟩
  --> ⊢ skFanOk J.N J.P (J.N.runNode i) (J.N.runTag i / 256) = 1
  clear * - ok hi
  induction i with obtain ⟨a, b, c⟩ | h := (ok _ hi).2.2.2.2.2 <;> try exact h
  --> hi : 0 < J.N.runs;  a : 0 < 0;  b : J.N.runNode (0 - 1) = J.N.runNode 0
  --> c : J.N.runTag (0 - 1) / 256 = J.N.runTag 0 / 256
  --> ⊢ skFanOk J.N J.P (J.N.runNode 0) (J.N.runTag 0 / 256) = 1
  | zero => cases a
  --> ih : i < J.N.runs → skFanOk J.N J.P (J.N.runNode i) (J.N.runTag i / 256) = 1;  hi : i + 1 < J.N.runs
  --> a : 0 < i + 1;  b : J.N.runNode (i + 1 - 1) = J.N.runNode (i + 1)
  --> c : J.N.runTag (i + 1 - 1) / 256 = J.N.runTag (i + 1) / 256
  --> ⊢ skFanOk J.N J.P (J.N.runNode (i + 1)) (J.N.runTag (i + 1) / 256) = 1
  | succ i ih => exact b ▸ c ▸ ih (by omega)

variable (hx : x ∈ J.nodes s (k + 1))
include hx

#pace
theorem list_ok : (∀ u ∈ J.slots x, J.Slot s x u) ∧ (2 ≤ J.cls x → #{e ∈ J.into x | J.C.live e ≠ 0 ∧ 2 ≤ J.cls (J.C.src e)} = #(J.slots x)) := by
  have h := each J.ok.lists hx
  --> h : J.A.list (2 * J.j + s) x = 1
  have two (v : ℕ) : 512 ≤ J.N.tag v ↔ 2 ≤ J.cls v := by rw [cls]; /-> ⊢ 512 ≤ J.N.tag v ↔ 2 ≤ J.N.tag v / 256 -/ omega
  simp only [J.ok.list_eq, ite_eq_iff, zero_ne_one, and_true, and_false, or_false, skAll_iff, side (valid hx).1, two] at h
  refine ⟨fun u hu => ?_, fun e => by rw [slots, Nat.card_Ico, h.1, if_pos e, skSum_eq, card_filter, Nat.add_sub_cancel_left]⟩
  --> u : ℕ;  hu : u ∈ J.slots x  ⊢ J.Slot s x u
  obtain ⟨a, b, c, d, e, f, g, i, j, l, m, o⟩ := h.2 u hu
  --> a : J.C.ptr x ≤ J.Z.entry (J.P.sorted u)
  --> b : J.Z.entry (J.P.sorted u) < if 2 ≤ J.cls x then J.C.ptr (x + 1) else 0
  --> c : J.C.live (J.Z.entry (J.P.sorted u)) ≠ 0;  d : 2 ≤ J.cls (J.C.src (J.Z.entry (J.P.sorted u)))
  --> e : J.P.dst u = x;  f : J.P.source u = J.N.tag (J.C.src (J.Z.entry (J.P.sorted u))) / 256
  --> g : J.P.order u / 64 + J.C.neg (J.Z.entry (J.P.sorted u)) = (1 - s) * (J.N.tag (J.C.src (J.Z.entry (J.P.sorted u))) / 256) * 2 + 1
  --> i : u = skStart J.N x ∨ J.P.order (u - 1) * 2 ^ 32 + J.P.sorted (u - 1) < J.P.order u * 2 ^ 32 + J.P.sorted u
  --> j : J.A.inRun x (J.P.sorted u) (J.Z.entry (J.P.sorted u)) (J.N.tag (J.C.src (J.Z.entry (J.P.sorted u)))) = 1
  --> l : skLevel (J.P.order u) ≤ 52;  m : J.P.signed (J.P.sorted u) = J.P.order u % 128
  refine ⟨mem_Ico.2 ⟨a, b.trans_le (by split <;> simp)⟩, ⟨c, d⟩, (ite_ne_right_iff.1 b.ne_zero).1, e, f, ⟨g, (J.rep two_pos).neg_lt _⟩, i, ⟨(run_ok j).1, l⟩, (run_ok j).2, m,
    fun {n j} a b c => ?_⟩
  --> n j : ℕ;  a : J.lev u < n;  b : n ≤ J.top x (J.P.order u / 128);  c : j ≤ skExtra J.P x n
  --> ⊢ J.P.origin (J.P.copy x j + u) = u * 8 + j ∧ J.P.level x ≤ J.lev u ∧ 52 ≤ J.lev u + J.P.room (J.A.input x (J.src u))
  obtain ⟨d, e, f, g⟩ := o.resolve_left (a.trans_le b).not_ge
  --> d : J.P.origin u = u * 8;  e : J.P.level x ≤ skLevel (J.P.order u)
  --> f : 52 ≤ skLevel (J.P.order u) + J.P.room (J.A.input x (J.C.src (J.Z.entry (J.P.sorted u))))
  --> g : J.P.top (J.P.block (J.N.group x) + J.P.order u / 128) ≤ J.P.fine x ∨ ∀ i ∈ Ico 1 (skExtra J.P x (J.P.top (J.P.block (J.N.group x) + J.P.order u / 128)) + 1), J.P.origin (J.P.copy x i + u) = u * 8 + i
  refine ⟨?_, e, f⟩
  --> ⊢ J.P.origin (J.P.copy x j + u) = u * 8 + j
  clear * - b c d g hx
  simp only [skExtra, top, mem_Ico] at b c g
  --> b : n ≤ J.P.top (J.P.block (J.N.group x) + J.P.order u / 128);  c : j ≤ (n + 8 - J.P.fine x) / 9
  --> g : … ∨ ∀ (i : ℕ), 1 ≤ i ∧ i < (J.P.top … + 8 - J.P.fine x) / 9 + 1 → …
  rcases j with _ | j
  --> c : 0 ≤ (n + 8 - J.P.fine x) / 9  ⊢ J.P.origin (J.P.copy x 0 + u) = u * 8 + 0
  exacts [by rwa [(node_ok hx).copy, zero_add], g.resolve_left (by omega) _ (by omega)]

#pace
theorem slot_ok (hu : u ∈ J.slots x) : J.Slot s x u := (list_ok hx).1 u hu

#pace
theorem src_mem (hu : u ∈ J.slots x) : J.src u ∈ J.nodes s k := (entry hx (slot_ok hx hu).mem).1

#pace
theorem sum_link (g f : ℕ → ℝ) : ∑ y ∈ J.nodes s k, J.link x y g * f y = ∑ u ∈ J.slots x, g u * f (J.src u) :=
  .trans (sum_congr rfl fun _ _ => (sum_mul ..).trans (sum_congr rfl (by simp +contextual))) (sum_fiberwise_of_maps_to (fun _ => src_mem hx) _)

#pace
theorem slot_mono (hu : u ∈ J.slots x) (hv : v ∈ J.slots x) (h : u ≤ v) : J.P.order u * 2 ^ 32 + J.P.sorted u + v ≤ J.P.order v * 2 ^ 32 + J.P.sorted v + u := by
  induction v, h using Nat.le_induction with
  --> hv : u ∈ J.slots x
  --> ⊢ J.P.order u * 2 ^ 32 + J.P.sorted u + u ≤ J.P.order u * 2 ^ 32 + J.P.sorted u + u
  | base => rfl
  | succ v h ih =>
    --> ih : v ∈ J.slots x → J.P.order u * 2 ^ 32 + J.P.sorted u + v ≤ J.P.order v * 2 ^ 32 + J.P.sorted v + u
    --> hv : v + 1 ∈ J.slots x
    --> ⊢ J.P.order u * 2 ^ 32 + J.P.sorted u + (v + 1) ≤ J.P.order (v + 1) * 2 ^ 32 + J.P.sorted (v + 1) + u
    have := (slot_ok hx hv).sorted
    --> this : v + 1 = skStart J.N x ∨ J.P.order (v + 1 - 1) * 2 ^ 32 + J.P.sorted (v + 1 - 1) < J.P.order (v + 1) * 2 ^ 32 + J.P.sorted (v + 1)
    simp only [slots, mem_Ico, Nat.add_sub_cancel] at *
    --> hu : skStart J.N x ≤ u ∧ u < skStart J.N (x + 1)
    --> ih : skStart J.N x ≤ v ∧ v < skStart J.N (x + 1) → …
    --> hv : skStart J.N x ≤ v + 1 ∧ v + 1 < skStart J.N (x + 1)
    --> this : v + 1 = skStart J.N x ∨ J.P.order v * 2 ^ 32 + J.P.sorted v < J.P.order (v + 1) * 2 ^ 32 + J.P.sorted (v + 1)
    omega

#pace
theorem ent_inj : Set.InjOn J.ent (J.slots x) := fun u hu v hv e => by
  --> ⊢ u = v
  have a := slot_ok hx hu; have b := slot_ok hx hv
  --> a : J.Slot s x u;  b : J.Slot s x v
  have c : J.P.sorted u = J.P.sorted v := by
    have c := a.run.entry; have d := b.run.entry
    --> c : J.N.runEntry (J.P.runOf (J.P.sorted u)) + J.P.sorted u = J.ent u + J.N.runStart (J.P.runOf (J.P.sorted u))
    --> d : J.N.runEntry (J.P.runOf (J.P.sorted v)) + J.P.sorted v = J.ent v + J.N.runStart (J.P.runOf (J.P.sorted v))
    rw [← a.run.find, src, e, ← src, b.run.find] at c
    --> c : J.N.runEntry (J.P.runOf (J.P.sorted v)) + J.P.sorted u = J.ent v + J.N.runStart (J.P.runOf (J.P.sorted v))
    omega
  have := (c ▸ a.signed).symm.trans b.signed; have d := a.order.1; have := b.order.1
  --> this✝ : J.P.order u % 128 = J.P.order v % 128
  --> d : J.P.order u / 64 + J.C.neg (J.ent u) = (1 - s) * J.cls (J.src u) * 2 + 1
  --> this : J.P.order v / 64 + J.C.neg (J.ent v) = (1 - s) * J.cls (J.src v) * 2 + 1
  rw [src, e, ← src] at d
  --> d : J.P.order u / 64 + J.C.neg (J.ent v) = (1 - s) * J.cls (J.src v) * 2 + 1
  have : J.P.order u = J.P.order v := by omega
  have a := slot_mono hx hu hv; have b := slot_mono hx hv hu
  --> a : u ≤ v → J.P.order u * 2 ^ 32 + J.P.sorted u + v ≤ J.P.order v * 2 ^ 32 + J.P.sorted v + u
  --> b : v ≤ u → J.P.order v * 2 ^ 32 + J.P.sorted v + u ≤ J.P.order u * 2 ^ 32 + J.P.sorted u + v
  simp only [this, c, add_le_add_iff_left] at a b
  --> a : u ≤ v → v ≤ u;  b : v ≤ u → u ≤ v
  omega

#pace
theorem link_eq (f : ℝ → ℝ) (hf : f 0 = 0) : J.link x y (f <| J.coef s ·) = if 2 ≤ J.cls x ∧ 2 ≤ J.cls y then J.edge x y (f <| J.val s ·) else 0 := by
  split <;> rename_i h
  swap
  --> h : ¬(2 ≤ J.cls x ∧ 2 ≤ J.cls y)  ⊢ (J.link x y fun x => f (J.coef s x)) = 0
  · exact sum_eq_zero fun u hu => let ⟨a, b⟩ := mem_filter.1 hu; (h ⟨(slot_ok hx a).two, b ▸ (slot_ok hx a).cls.2⟩).elim
  --> h : 2 ≤ J.cls x ∧ 2 ≤ J.cls y
  --> ⊢ (J.link x y fun x => f (J.coef s x)) = J.edge x y fun x => f (J.val s x)
  obtain ⟨a, b⟩ := h
  --> a : 2 ≤ J.cls x;  b : 2 ≤ J.cls y
  have : (J.slots x).image J.ent = _ := eq_of_subset_of_card_le (image_subset_iff.2 fun u hu => mem_filter.2 ⟨(slot_ok hx hu).mem, (slot_ok hx hu).cls⟩)
    (((list_ok hx).2 a).trans_le (card_image_of_injOn (ent_inj hx)).ge)
  --> this : image J.ent (J.slots x) = {e ∈ J.into x | J.C.live e ≠ 0 ∧ 2 ≤ J.cls (J.C.src e)}
  rw [link, edge, sum_filter, sum_filter]
  --> ⊢ (∑ a ∈ J.slots x, if J.src a = y then f (J.coef s a) else 0) = ∑ a ∈ J.into x, if J.C.src a = y then f (J.val s a) else 0
  refine (sum_image (f := fun e => if J.C.src e = y then f (J.val s e) else 0) (ent_inj hx)).symm.trans (this ▸ sum_filter_of_ne fun e he h => ?_)
  --> e : ℕ;  he : e ∈ J.into x;  h : (if J.C.src e = y then f (J.val s e) else 0) ≠ 0
  --> ⊢ J.C.live e ≠ 0 ∧ 2 ≤ J.cls (J.C.src e)
  obtain ⟨rfl, c⟩ := ite_ne_right_iff.1 h
  --> c : f (J.val s e) ≠ 0;  b : 2 ≤ J.cls (J.C.src e)
  --> h : (if J.C.src e = J.C.src e then f (J.val s e) else 0) ≠ 0
  exact ⟨fun e => c (by rwa [(entry hx he).2.2 e]), b⟩

#pace
theorem cut_eq {lo minus plus} (hn : n ≤ 52) (h : J.A.cutOk (skStart J.N x) (skStart J.N (x + 1)) key n lo minus plus = 1) :
    J.cut x key n = Ico lo (lo + minus + plus) ∧ ∀ u ∈ J.cut x key n, J.C.neg (J.ent u) = if u < lo + minus then 1 else 0 := by
  simp only [J.ok.cutOk_eq, skCutOk, ite_one] at h
  have mono (u v : ℕ) (h : skStart J.N x ≤ u ∧ u ≤ v ∧ v < skStart J.N (x + 1)) : J.P.order u ≤ J.P.order v := by
    have hv : v ∈ J.slots x := mem_Ico.2 (by omega)
    have := slot_mono hx (mem_Ico.2 (by omega)) hv h.2.1; have := (slot_ok hx hv).lt
    --> this✝ : J.P.order u * 2 ^ 32 + J.P.sorted u + v ≤ J.P.order v * 2 ^ 32 + J.P.sorted v + u
    --> this : J.P.sorted v < 2 ^ 31 ∧ J.lev v ≤ 52
    omega
  have at' {u a z : ℕ} (hu : u ∈ J.slots x) (h : skStart J.N x ≤ a ∧ a ≤ skStart J.N (x + 1) ∧ (a = skStart J.N x ∨ J.P.order (a - 1) < z) ∧
      (a = skStart J.N (x + 1) ∨ z ≤ J.P.order a)) : u < a ↔ J.P.order u < z := by
    have b := mem_Ico.1 hu; have c := mono u (a - 1); have d := mono a u
    --> b : skStart J.N x ≤ u ∧ u < skStart J.N (x + 1)
    --> c : skStart J.N x ≤ u ∧ u ≤ a - 1 ∧ a - 1 < skStart J.N (x + 1) → J.P.order u ≤ J.P.order (a - 1)
    --> d : skStart J.N x ≤ a ∧ a ≤ u ∧ u < skStart J.N (x + 1) → J.P.order a ≤ J.P.order u
    clear * - h b c d
    omega
  refine ⟨ext fun u => mem_filter.trans ((and_congr_right fun hu => ?_).trans (and_iff_right_of_imp (Ico_subset_Ico h.1.1 h.2.2.2.1 ·))), fun u hu => ?_⟩
  --> u : ℕ;  hu : u ∈ J.slots x  ⊢ J.P.order u / 128 = key ∧ J.lev u < n ↔ u ∈ Ico lo (lo + minus + plus)
  · rw [mem_Ico, ← not_lt, at' hu h.1, at' hu h.2.2, lev, skLevel]
    --> ⊢ J.P.order u / 128 = key ∧ max (J.P.order u % 128) (127 - J.P.order u % 128) - 64 < n ↔ ¬J.P.order u < key * 128 + (64 - n) ∧ J.P.order u < key * 128 + (64 + n)
    clear h
    omega
  --> u : ℕ;  hu : u ∈ J.cut x key n
  obtain ⟨hu, e, -⟩ := mem_filter.1 hu
  --> hu : u ∈ J.slots x;  e : J.P.order u / 128 = key
  have := (slot_ok hx hu).order
  --> this : J.P.order u / 64 + J.C.neg (J.ent u) = (1 - s) * J.cls (J.src u) * 2 + 1 ∧ J.C.neg (J.ent u) < 2
  simp only [at' hu h.2.1]
  --> ⊢ J.C.neg (J.ent u) = if J.P.order u < key * 128 + 64 then 1 else 0
  clear h
  split <;> omega

variable (hu : u ∈ J.slots x)
include hu

#pace
theorem coef_near : ∃ d, J.C.digit (J.ent u) = d ∧ (d 1 < 2 ^ 24 ∧ d 2 < 2 ^ 24 ∧ d 3 < 2 ^ 24 ∧ d 4 < 2 ^ 24 ∧ d 5 < 2 ^ 24) ∧
    |J.coef s u * 2 ^ 144 - (-1) ^ J.C.neg (J.ent u) * (d 0 * 2 ^ 120 + d 1 * 2 ^ 96 + d 2 * 2 ^ 72 + d 3 * 2 ^ 48 + d 4 * 2 ^ 24 + d 5 : ℕ)| ≤ 128 := by
  have h := (J.rep two_pos).digit_lt (J.ent u); have := (entry hx (slot_ok hx hu).mem).2.1
  --> h : ∀ (l : ℕ), J.C.digit (J.ent u) (l + 1) < 2 ^ 24
  --> this : |J.val s (J.ent u) - J.C.approx (J.ent u)| ≤ 1 / 2 ^ 137
  refine ⟨_, rfl, ⟨h 0, h 1, h 2, h 3, h 4⟩, ?_⟩
  --> ⊢ |J.coef s u * 2 ^ 144 - (-1) ^ J.C.neg (J.ent u) * ↑(J.C.digit (J.ent u) 0 * 2 ^ 120 + J.C.digit (J.ent u) 1 * 2 ^ 96 + J.C.digit (J.ent u) 2 * 2 ^ 72 + J.C.digit (J.ent u) 3 * 2 ^ 48 + J.C.digit (J.ent u) 4 * 2 ^ 24 + J.C.digit (J.ent u) 5)| ≤ 128
  simp only [Chains.approx, sum_range_succ, sum_range_zero, abs_le, coef] at this ⊢
  --> ⊢ -128 ≤ J.val s (J.ent u) * 2 ^ 144 - … ∧ J.val s (J.ent u) * 2 ^ 144 - (-1) ^ J.C.neg (J.ent u) * ↑(J.C.digit (J.ent u) 0 * 2 ^ 120 + J.C.digit (J.ent u) 1 * 2 ^ 96 + J.C.digit (J.ent u) 2 * 2 ^ 72 + J.C.digit (J.ent u) 3 * 2 ^ 48 + J.C.digit (J.ent u) 4 * 2 ^ 24 + J.C.digit (J.ent u) 5) ≤ 128
  push_cast at this ⊢
  constructor <;> linarith

#pace
theorem trunc_le (hn : n ≤ 4) : |J.coef s u - J.trunc u n| ≤ 1025 / 2 ^ (38 + 18 * n) ∧ |J.trunc u n| ≤ 1.00001 * |J.coef s u| := by
  obtain ⟨d, e, lt, h⟩ := coef_near hx hu
  --> d : ℕ → ℕ;  e : J.C.digit (J.ent u) = d
  --> lt : d 1 < 2 ^ 24 ∧ d 2 < 2 ^ 24 ∧ d 3 < 2 ^ 24 ∧ d 4 < 2 ^ 24 ∧ d 5 < 2 ^ 24
  --> h : |J.coef s u * 2 ^ 144 - (-1) ^ J.C.neg (J.ent u) * ↑(d 0 * 2 ^ 120 + d 1 * 2 ^ 96 + d 2 * 2 ^ 72 + d 3 * 2 ^ 48 + d 4 * 2 ^ 24 + d 5)| ≤ 128
  generalize hm : _ + d 5 = m at h
  --> m : ℕ;  hm : d 0 * 2 ^ 120 + d 1 * 2 ^ 96 + d 2 * 2 ^ 72 + d 3 * 2 ^ 48 + d 4 * 2 ^ 24 + d 5 = m
  --> h : |J.coef s u * 2 ^ 144 - (-1) ^ J.C.neg (J.ent u) * ↑m| ≤ 128
  obtain ⟨a, ha⟩ : ∃ a, ∑ j ∈ range (n + 1), skDigit d j * 2 ^ (72 - 18 * j) = a := ⟨_, rfl⟩
  have b : a * 2 ^ 44 ≤ m ∧ m < a * 2 ^ 44 + 2 ^ (116 - 18 * n) := by
    have : skDigit d 0 = d 0 * 16 + d 1 / 2 ^ 20 ∧ skDigit d 1 + d 1 / 2 ^ 20 * 2 ^ 18 = d 1 / 4 ∧ skDigit d 2 = d 1 % 4 * 2 ^ 16 + d 2 / 2 ^ 8 ∧
        skDigit d 3 = d 2 % 2 ^ 8 * 2 ^ 10 + d 3 / 2 ^ 14 ∧ skDigit d 4 = d 3 % 2 ^ 14 * 16 + d 4 / 2 ^ 20 := by
      clear ha hm
      simp [skDigit]
      --> ⊢ (d 0 * 16777216 + d 1) / 4 % 262144 + d 1 / 1048576 * 262144 = d 1 / 4 ∧ (d 1 * 16777216 + d 2) / 256 % 262144 = d 1 % 4 * 65536 + d 2 / 256 ∧ (d 2 * 16777216 + d 3) / 16384 % 262144 = d 2 % 256 * 1024 + d 3 / 16384 ∧ (d 3 * 16777216 + d 4) / 1048576 % 262144 = d 3 % 16384 * 16 + d 4 / 1048576
      and_intros <;> omega
    interval_cases n <;> simp [sum_range_succ] at ha ⊢ <;> omega
  have : J.trunc u n = (-1) ^ J.C.neg (J.ent u) * a / 2 ^ 100 := by
    simp only [← ha, trunc, digit, e, Nat.cast_sum, mul_sum, sum_div]
    --> ⊢ ∑ x ∈ range (n + 1), (-1) ^ J.C.neg (J.ent u) * ↑(skDigit d x) / 2 ^ (28 + 18 * x) = ∑ i ∈ range (n + 1), (-1) ^ J.C.neg (J.ent u) * ↑(skDigit d i * 2 ^ (72 - 18 * i)) / 2 ^ 100
    refine sum_congr rfl fun j hj => ?_
    --> j : ℕ;  hj : j ∈ range (n + 1)
    --> ⊢ (-1) ^ J.C.neg (J.ent u) * ↑(skDigit d j) / 2 ^ (28 + 18 * j) = (-1) ^ J.C.neg (J.ent u) * ↑(skDigit d j * 2 ^ (72 - 18 * j)) / 2 ^ 100
    rw [show 100 = 28 + 18 * j + (72 - 18 * j) by have := mem_range.1 hj; omega, pow_add _ (_ + _)]
    --> ⊢ … = … / (2 ^ (28 + 18 * j) * 2 ^ (72 - 18 * j))
    push_cast
    --> ⊢ … = (-1) ^ J.C.neg (J.ent u) * (↑(skDigit d j) * 2 ^ (72 - 18 * j)) / …
    field_simp
  have z : a = 0 ∨ 1 ≤ a := a.eq_zero_or_pos
  rw [this]
  --> ⊢ |J.coef s u - (-1) ^ J.C.neg (J.ent u) * ↑a / 2 ^ 100| ≤ 1025 / 2 ^ (38 + 18 * n) ∧ |(-1) ^ J.C.neg (J.ent u) * ↑a / 2 ^ 100| ≤ 1.00001 * |J.coef s u|
  clear * - h b z hn
  rify at b z
  --> b : ↑a * 2 ^ 44 ≤ ↑m ∧ ↑m < ↑a * 2 ^ 44 + 2 ^ (116 - 18 * n);  z : ↑a = 0 ∨ 1 ≤ ↑a
  rw [abs_le] at h ⊢
  --> h : -128 ≤ … ∧ J.coef s u * 2 ^ 144 - (-1) ^ J.C.neg (J.ent u) * ↑m ≤ 128
  --> ⊢ (-(1025 / 2 ^ (38 + 18 * n)) ≤ … ∧ J.coef s u - … ≤ 1025 / 2 ^ (38 + 18 * n)) ∧ |(-1) ^ J.C.neg (J.ent u) * ↑a / 2 ^ 100| ≤ 1.00001 * |J.coef s u|
  rcases neg_one_pow_eq_or ℝ (J.C.neg (J.ent u)) with e | e <;> rw [e] at h ⊢ <;> refine ⟨by interval_cases n <;> push_cast at b ⊢ <;> constructor <;> linarith, abs_le.2 ?_⟩ <;>
    cases z <;> constructor <;> linarith [le_abs_self (J.coef s u), neg_le_abs (J.coef s u)]

#pace
theorem size_le : |J.coef s u| * J.before (J.src u) ≤ J.Z.size (J.Z.Edge (J.P.sorted u)) / 2 ^ 58 := by
  obtain ⟨d, e, lt, h⟩ := coef_near hx hu
  --> d : ℕ → ℕ;  e : J.C.digit (J.ent u) = d
  --> lt : d 1 < 2 ^ 24 ∧ d 2 < 2 ^ 24 ∧ d 3 < 2 ^ 24 ∧ d 4 < 2 ^ 24 ∧ d 5 < 2 ^ 24
  --> h : |J.coef s u * 2 ^ 144 - (-1) ^ J.C.neg (J.ent u) * ↑(d 0 * 2 ^ 120 + d 1 * 2 ^ 96 + d 2 * 2 ^ 72 + d 3 * 2 ^ 48 + d 4 * 2 ^ 24 + d 5)| ≤ 128
  have le := (before_pos (src_mem hx hu)).2
  --> le : J.before (J.src u) ≤ 1
  have he : J.N.edge (J.P.sorted u) % 2 ^ 28 = J.ent u := by simp only [ent, J.edges.entry_eq, J.edges.Edge_eq]; omega
  have (a x : ℕ) : a + 1 ≤ (a / P2 x + 1) * P2 x := Nat.lt_mul_of_div_lt (lt_add_one _) (Nat.two_pow_pos x)
  have top (a x w : ℕ) : ((a * 64 + x % 64) * 2 ^ 46 + w % 2 ^ 46) / 2 ^ 52 = a := by omega
  simp only [J.edges.size_eq, J.edges.Edge_eq, index_div (Nat.mod_lt _ (Nat.two_pow_pos 46)), top, Nat.mul_add_mod_self_right, Nat.mod_mod, he, e]
  --> ⊢ |J.coef s u| * J.before (J.src u) ≤ ↑(((d 0 * J.N.norm (J.C.src (J.ent u)) * 2 ^ 10 + (d 1 * J.N.norm (J.C.src (J.ent u)) + d 2) / 2 ^ 14 + 1) / P2 (J.N.log (d 0 * J.N.norm (J.C.src (J.ent u)) * 2 ^ 10 + (d 1 * J.N.norm (J.C.src (J.ent u)) + d 2) / 2 ^ 14 + 1) % 64) + 1) * P2 (J.N.log (d 0 * J.N.norm (J.C.src (J.ent u)) * 2 ^ 10 + (d 1 * J.N.norm (J.C.src (J.ent u)) + d 2) / 2 ^ 14 + 1) % 64)) / 2 ^ 58
  rw [(node_ok (src_mem hx hu)).before, src] at le ⊢
  --> le : ↑(J.N.norm (J.C.src (J.ent u))) / 2 ^ 24 ≤ 1
  --> ⊢ |J.coef s u| * (↑(J.N.norm (J.C.src (J.ent u))) / 2 ^ 24) ≤ …
  generalize J.N.norm _ = n at *
  --> n : ℕ;  le : ↑n / 2 ^ 24 ≤ 1
  --> ⊢ |J.coef s u| * (↑n / 2 ^ 24) ≤ ↑(((d 0 * n * 2 ^ 10 + (d 1 * n + d 2) / 2 ^ 14 + 1) / P2 (J.N.log (d 0 * n * 2 ^ 10 + (d 1 * n + d 2) / 2 ^ 14 + 1) % 64) + 1) * P2 (J.N.log (d 0 * n * 2 ^ 10 + (d 1 * n + d 2) / 2 ^ 14 + 1) % 64)) / 2 ^ 58
  grw [← this]
  --> ⊢ |J.coef s u| * (↑n / 2 ^ 24) ≤ ↑(d 0 * n * 2 ^ 10 + (d 1 * n + d 2) / 2 ^ 14 + 1 + 1) / 2 ^ 58
  replace h := (abs_sub_abs_le_abs_sub ..).trans h
  --> h : |J.coef s u * 2 ^ 144| - |…| ≤ 128
  have a := div_le_succ (d 1 * n + d 2) (2 ^ 14)
  --> a : ↑(d 1 * n + d 2) / ↑(2 ^ 14) ≤ ↑((d 1 * n + d 2) / 2 ^ 14) + 1
  simp only [abs_mul, abs_neg_one_pow, Nat.abs_cast, abs_pow (2 : ℝ), abs_two] at h
  --> h : |J.coef s u| * 2 ^ 144 - 1 * … ≤ 128
  push_cast at h a ⊢
  --> h : |J.coef s u| * 2 ^ 144 - 1 * (↑(d 0) * 1329227995784915872903807060280344576 + ↑(d 1) * 79228162514264337593543950336 + ↑(d 2) * 4722366482869645213696 + ↑(d 3) * 281474976710656 + ↑(d 4) * 16777216 + ↑(d 5)) ≤ 128
  --> a : (↑(d 1) * ↑n + ↑(d 2)) / 16384 ≤ ↑((d 1 * n + d 2) / 16384) + 1
  --> ⊢ |J.coef s u| * (↑n / 2 ^ 24) ≤ (↑(d 0) * ↑n * 1024 + ↑((d 1 * n + d 2) / 16384) + 1 + 1) / 2 ^ 58
  rify at lt
  --> lt : ↑(d 1) < 2 ^ 24 ∧ ↑(d 2) < 2 ^ 24 ∧ ↑(d 3) < 2 ^ 24 ∧ ↑(d 4) < 2 ^ 24 ∧ ↑(d 5) < 2 ^ 24
  grw [show |J.coef s u| ≤ d 0 / 2 ^ 24 + d 1 / 2 ^ 48 + (d 2 + 2) / 2 ^ 72 by linarith]
  --> ⊢ (↑(d 0) / 2 ^ 24 + ↑(d 1) / 2 ^ 48 + (↑(d 2) + 2) / 2 ^ 72) * (↑n / 2 ^ 24) ≤ …
  linarith [mul_le_of_le_one_left (d 2).cast_nonneg le]

end Sketch.Job

end

section -- Sketch.Word



/-! Owner: helper1. What words stand for, and how they are rounded. -/
namespace Sketch
open Finset Prog
variable {a c n t l bits down : ℕ} {w f : ℕ → ℕ}

#pace
theorem lane_lt (h : a < 2 ^ 64) (t) : skLane a t < 2 ^ 32 := by rw [skLane]; /-> ⊢ (if t = 0 then a % 2 ^ 32 else a / 2 ^ 32) < 2 ^ 32 -/ split <;> omega

#pace
theorem lane_pack (f : ℕ → ℕ) (h : skPack (f 0) (f 1) < 2 ^ 64) (ht : t < 2) : skLane (skPack (f 0) (f 1)) t = f t := by
  have := (stop_lt.1 h).1
  --> this : ¬2 ^ 32 ≤ f 0
  rw [skPack, if_neg this, skLane]
  --> ⊢ (if t = 0 then (f 0 + f 1 * 2 ^ 32) % 2 ^ 32 else (f 0 + f 1 * 2 ^ 32) / 2 ^ 32) = f t
  interval_cases t <;> split <;> omega

#pace
theorem holds_light (a c : ℕ → ℕ) (hb : bits = 24 ∨ bits = 28) (ht : t < 2) (h : w 0 < 2 ^ 64) (e : w 0 = skPack (skTop (a 0) (c 0) bits) (skTop (a 1) (c 1) bits)) :
    Holds (plane w t) 1 (worth (a t) (c t) / 2 ^ bits) := by
  have lt := lane_lt h t
  --> lt : skLane (w 0) t < 2 ^ 32
  have := e ▸ lane_pack (fun t => skTop (a t) (c t) bits) (e ▸ h) ht
  --> this : skLane (w 0) t = skTop (a t) (c t) bits
  simp only [Holds, Nat.lt_one_iff, forall_eq, zero_add, sum_range_one, plane, show skItem 0 t = 0 by rw [skItem]; omega, skHalf, Nat.sub_zero, skPlane, if_true, worth, abs_le]
  --> ⊢ -(1.001 / 2 ^ (27 * 0 + 1)) ≤ (↑(skLane (w 0) t) - 2147483647.5 * ↑1) / 2 ^ 0 - (↑(a t) - 2147483647.5 * ↑(c t)) / 2 ^ bits ∧ (↑(skLane (w 0) t) - 2147483647.5 * ↑1) / 2 ^ 0 - (↑(a t) - 2147483647.5 * ↑(c t)) / 2 ^ bits ≤ 1.001 / 2 ^ (27 * 0 + 1)
  generalize skLane _ t = x at *
  --> x : ℕ;  lt : x < 2 ^ 32;  this : x = skTop (a t) (c t) bits
  --> ⊢ -(1.001 / 2 ^ (27 * 0 + 1)) ≤ (↑x - 2147483647.5 * ↑1) / 2 ^ 0 - … ∧ (↑x - 2147483647.5 * ↑1) / 2 ^ 0 - … ≤ 1.001 / 2 ^ (27 * 0 + 1)
  clear h e
  have : |2 * a t + c t + 2 ^ (32 + bits) - (c t * 2 ^ 32 + (2 * x + 1) * 2 ^ bits : ℤ)| ≤ 2 ^ bits := by
    simp only [skTop, skLess, skStop, abs_le] at this ⊢
    --> this : x = (if a t + (2 ^ (31 + bits) + c t / 2) < c t * 2 ^ 31 then 2 ^ 63 + 2 ^ 63 else a t + (2 ^ (31 + bits) + c t / 2) - c t * 2 ^ 31) / 2 ^ bits
    --> ⊢ -2 ^ bits ≤ … ∧ 2 * ↑(a t) + ↑(c t) + 2 ^ (32 + bits) - (↑(c t) * 2 ^ 32 + (2 * ↑x + 1) * 2 ^ bits) ≤ 2 ^ bits
    rcases hb with rfl | rfl <;> split at this <;> omega
  rw [abs_le] at this
  --> this : -2 ^ bits ≤ … ∧ 2 * ↑(a t) + ↑(c t) + 2 ^ (32 + bits) - (↑(c t) * 2 ^ 32 + (2 * ↑x + 1) * 2 ^ bits) ≤ 2 ^ bits
  rify at this
  rcases hb with rfl | rfl <;> constructor <;> push_cast at this ⊢ <;> linarith

#pace
theorem exact_worth : Exact (skExact a c) (worth a c) := fun h => by
  --> ⊢ worth a c = (↑(skExact a c) - 2 ^ 63) / 2
  have : skExact a c + c * 2 ^ 32 = 2 ^ 63 + 2 * a + c := by
    simp only [skExact, skStop] at h ⊢
    --> h : (if a + (2 ^ 62 - c * 2 ^ 31) < c * 2 ^ 31 - 2 ^ 62 then (2 ^ 63 + 2 ^ 63) ^ 4 else 2 * (a + (2 ^ 62 - c * 2 ^ 31) - (c * 2 ^ 31 - 2 ^ 62)) + c) < 2 ^ 256
    --> ⊢ (if a + (2 ^ 62 - c * 2 ^ 31) < c * 2 ^ 31 - 2 ^ 62 then (2 ^ 63 + 2 ^ 63) ^ 4 else 2 * (a + (2 ^ 62 - c * 2 ^ 31) - (c * 2 ^ 31 - 2 ^ 62)) + c) + c * 2 ^ 32 = 2 ^ 63 + 2 * a + c
    split_ifs at h ⊢ <;> omega
  rify at this
  --> this : ↑(skExact a c) + ↑c * 2 ^ 32 = 2 ^ 63 + 2 * ↑a + ↑c
  rw [worth]
  --> ⊢ ↑a - 2147483647.5 * ↑c = (↑(skExact a c) - 2 ^ 63) / 2
  linarith

#pace
theorem exact_zero : Exact (2 ^ 63) 0 := fun _ => by norm_num

#pace
theorem skPart_one : skPart a down 1 = a / 2 ^ down := by simp [skPart, skShift_eq]

#pace
theorem scaled_eq (h : 11 ≤ skDown bits n) : skScaled a bits n l + skPart (2 ^ 63) (skDown bits n) l = skPart a (skDown bits n) l + 2 ^ 52 := by
  have : skPart (2 ^ 63) (skDown bits n) l ≤ 2 ^ 52 := by
    rw [skPart, skShift_eq, skWindow_eq]
    --> ⊢ (if l = 1 then 2 ^ 63 * 2 ^ 0 / 2 ^ skDown bits n else 2 ^ 63 * 2 ^ 27 / 2 ^ skDown bits n % 2 ^ 27) ≤ 2 ^ 52
    split
    --> h✝ : l = 1  ⊢ 2 ^ 63 * 2 ^ 0 / 2 ^ skDown bits n ≤ 2 ^ 52
    exacts [Nat.div_le_div_left (Nat.pow_le_pow_right two_pos h) (by decide), by omega]
  simp only [skScaled]
  --> ⊢ (if a = 2 ^ 63 then 2 ^ 52 else if l = 1 ∧ n = 1 then a / 2 ^ skDown bits 1 + (2 ^ 52 - 2 ^ 63 / 2 ^ skDown bits 1) else if l = 1 ∧ n = 3 then a / 2 ^ skDown bits 3 + (2 ^ 52 - 2 ^ 63 / 2 ^ skDown bits 3) else skPart a (skDown bits n) l + 2 ^ 52 - skPart (2 ^ 63) (skDown bits n) l) + skPart (2 ^ 63) (skDown bits n) l = skPart a (skDown bits n) l + 2 ^ 52
  generalize 2 ^ 63 = x, 2 ^ 52 = y at *
  --> x y : ℕ;  this : skPart x (skDown bits n) l ≤ y
  --> ⊢ (if a = x then y else if l = 1 ∧ n = 1 then a / 2 ^ skDown bits 1 + (y - x / 2 ^ skDown bits 1) else if l = 1 ∧ n = 3 then a / 2 ^ skDown bits 3 + (y - x / 2 ^ skDown bits 3) else skPart a (skDown bits n) l + y - skPart x (skDown bits n) l) + skPart x (skDown bits n) l = skPart a (skDown bits n) l + y
  split_ifs with e e e
  --> e : a = x  ⊢ y + skPart x (skDown bits n) l = skPart a (skDown bits n) l + y
  · rw [e, add_comm]
  --> e✝ : ¬a = x;  e : l = 1 ∧ n = 1  ⊢ … + skPart x (skDown bits n) l = skPart a (skDown bits n) l + y
  all_goals (try simp only [e, skPart_one] at this ⊢); omega

#pace
theorem parts_le (a d : ℕ → ℕ) (hn : n ≤ 14) : letI A (l) := ∑ p ∈ range n, skPart (a p) (d p) l; letI S : ℝ := ∑ p ∈ range n, a p / 2 ^ d p
    S - A 1 ∈ Set.Icc 0 14 ∧ S * 2 ^ 27 - (2 ^ 27 * A 1 + A 2 : ℕ) ∈ Set.Icc 0 14 := by
  have key (a : ℕ → ℕ) : ∑ p ∈ range n, (a p / 2 ^ d p : ℝ) - (∑ p ∈ range n, a p / 2 ^ d p : ℕ) ∈ Set.Icc 0 14 := by
    rw [Nat.cast_sum, ← sum_sub_distrib]
    --> ⊢ ∑ x ∈ range n, (↑(a x) / 2 ^ d x - ↑(a x / 2 ^ d x)) ∈ Set.Icc 0 14
    refine ⟨sum_nonneg fun _ _ => by grw [Nat.cast_div_le]; simp, (sum_le_card_nsmul _ _ 1 fun p _ => ?_).trans (by simpa)⟩
    --> p : ℕ;  x✝ : p ∈ range n  ⊢ ↑(a p) / 2 ^ d p - ↑(a p / 2 ^ d p) ≤ 1
    grw [sub_le_iff_le_add', ← div_le_succ]
    --> ⊢ ↑(a p) / 2 ^ d p ≤ ↑(a p) / ↑(2 ^ d p)
    simp
  have (a d : ℕ) : 2 ^ 27 * (a / 2 ^ d) + skPart a d 2 = a * 2 ^ 27 / 2 ^ d := by
    have := shift_add (a := a) (up := 0) (down := d) 27
    --> this : a * 2 ^ (0 + 27) / 2 ^ d / 2 ^ 27 = a * 2 ^ 0 / 2 ^ d
    rw [pow_zero, mul_one] at this
    --> this : a * 2 ^ (0 + 27) / 2 ^ d / 2 ^ 27 = a / 2 ^ d
    rw [← this, skPart, if_neg (by decide), skWindow_eq, Nat.div_add_mod]
  simp only [skPart_one, mul_sum, ← sum_add_distrib, this, sum_mul, div_mul_eq_mul_div]
  --> ⊢ ∑ p ∈ range n, ↑(a p) / 2 ^ d p - ↑(∑ x ∈ range n, a x / 2 ^ d x) ∈ Set.Icc 0 14 ∧ ∑ x ∈ range n, ↑(a x) * 2 ^ 27 / 2 ^ d x - ↑(∑ x ∈ range n, a x * 2 ^ 27 / 2 ^ d x) ∈ Set.Icc 0 14
  have scaled (c : ℕ) := key (a · * c)
  --> scaled : ∀ (c : ℕ), ∑ p ∈ range n, ↑(a p * c) / 2 ^ d p - ↑(∑ p ∈ range n, a p * c / 2 ^ d p) ∈ Set.Icc 0 14
  simp only [Nat.cast_mul] at scaled
  --> scaled : ∀ (c : ℕ), ∑ x ∈ range n, ↑(a x) * ↑c / 2 ^ d x - ↑(∑ p ∈ range n, a p * c / 2 ^ d p) ∈ Set.Icc 0 14
  rw [show (2 ^ 27 : ℝ) = (2 ^ 27 : ℕ) by norm_num]
  --> ⊢ … ∧ ∑ x ∈ range n, ↑(a x) * ↑(2 ^ 27) / 2 ^ d x - … ∈ Set.Icc 0 14
  exact ⟨key a, scaled _⟩

#pace
theorem wide_acc {f : ℕ → ℕ → ℕ} (z : ℕ → ℕ → ℝ) (hb : bits = 24 ∨ bits = 28) (hn : n ≤ 4) (h : ∀ j ≤ n, ∀ l < 3, Exact (f j l) (z j l)) :
    Wide (skAcc f bits n) (∑ j ∈ range (n + 1), ∑ l ∈ range 3, z j l / 2 ^ (bits + 18 * j) / 2 ^ skPlane l) := fun lt => by
  --> ⊢ skAcc f bits n 2 < 2 ^ 32 ∧ |2 ^ 32 * ∑ j ∈ range (n + 1), ∑ l ∈ range 3, z j l / 2 ^ (bits + 18 * j) / 2 ^ skPlane l + 2 ^ 63 - ↑(skAcc f bits n 1)| ≤ 14 ∧ |2 ^ 27 * (2 ^ 32 * ∑ j ∈ range (n + 1), ∑ l ∈ range 3, z j l / 2 ^ (bits + 18 * j) / 2 ^ skPlane l + 2 ^ 63 - ↑(skAcc f bits n 1) + 15.5) - ↑(skAcc f bits n 2)| ≤ 14
  obtain ⟨d, hd⟩ : ∃ d : ℕ → ℕ, ∀ p, skDown bits (p + 1) = d p := ⟨_, fun _ => rfl⟩
  obtain ⟨a, ha⟩ : ∃ a : ℕ → ℕ, ∀ p, f ((p + 1) / 3) ((p + 1) % 3) = a p := ⟨_, fun _ => rfl⟩
  have down (p) : 18 * ((p + 1) / 3) + skPlane ((p + 1) % 3) - (31 - bits) = d p := by
    rw [← hd, skDown, add_assoc, (by decide : ∀ l < 3, skPlane l = 27 * l + (l + 1) / 2 * 5) _ (Nat.mod_lt _ three_pos)]
  have le (p) : 11 ≤ d p ∧ d p ≤ 6 * p + 65 := by rw [← down, skPlane]; /-> ⊢ 11 ≤ (18 * ((p + 1) / 3) + if (p + 1) % 3 = 0 then 0 else 27 * ((p + 1) % 3) + 5) - (31 - bits) ∧ (18 * ((p + 1) / 3) + if (p + 1) % 3 = 0 then 0 else 27 * ((p + 1) % 3) + 5) - (31 - bits) ≤ 6 * p + 65 -/ split <;> omega
  obtain ⟨T, hT⟩ : ∃ T : ℕ → ℕ → ℕ, ∀ l p, skScaled (a p) bits (p + 1) l = T l p := ⟨_, fun _ _ => rfl⟩
  have term (l p) := scaled_eq (a := a p) (l := l) ((le p).1.trans (hd p).ge)
  --> term : ∀ (l p : ℕ), skScaled (a p) bits (p + 1) l + skPart (2 ^ 63) (skDown bits (p + 1)) l = skPart (a p) (skDown bits (p + 1)) l + 2 ^ 52
  simp only [skAcc, hd, ha, hT, Nat.reduceEqDiff, ↓reduceIte] at term lt ⊢
  --> term : ∀ (l p : ℕ), T l p + skPart (2 ^ 63) (d p) l = skPart (a p) (d p) l + 2 ^ 52
  --> lt : skLess (skLess (f 0 0) (2 ^ 63 - 2 ^ (32 + bits)) * 2 ^ (31 - bits) + ∑ x ∈ range (3 * n + 2), T 1 x) ((3 * n + 2) * 2 ^ 52) < 2 ^ 64
  --> ⊢ (long)
  have e1 := skLess_eq lt
  --> e1 : skLess (skLess (f 0 0) (2 ^ 63 - 2 ^ (32 + bits)) * 2 ^ (31 - bits) + ∑ x ∈ range (3 * n + 2), T 1 x) ((3 * n + 2) * 2 ^ 52) + (3 * n + 2) * 2 ^ 52 = skLess (f 0 0) (2 ^ 63 - 2 ^ (32 + bits)) * 2 ^ (31 - bits) + ∑ x ∈ range (3 * n + 2), T 1 x
  --> ⊢ (long)
  have e0 := skLess_eq (p := f 0 0) (q := 2 ^ 63 - 2 ^ (32 + bits)) (by rcases hb with rfl | rfl <;> omega)
  --> e0 : skLess (f 0 0) (2 ^ 63 - 2 ^ (32 + bits)) + (2 ^ 63 - 2 ^ (32 + bits)) = f 0 0  ⊢ (long)
  have (p) (hp : p ∈ range (3 * n + 2)) : z ((p + 1) / 3) ((p + 1) % 3) / 2 ^ (bits + 18 * ((p + 1) / 3)) / 2 ^ skPlane ((p + 1) % 3) =
      (a p / 2 ^ d p - (2 ^ 63 : ℕ) / 2 ^ d p) / 2 ^ 32 := by
    have := single_le_sum (fun p _ => (T 1 p).zero_le) hp
    --> this : T 1 p ≤ ∑ x ∈ range (3 * n + 2), T 1 x
    have := mem_range.1 hp; have := le p; have := down p; have e := term 1 p; have := Nat.div_le_self (2 ^ 63) (2 ^ d p)
    --> this✝² : p < 3 * n + 2;  this✝¹ : 11 ≤ d p ∧ d p ≤ 6 * p + 65
    --> this✝ : 18 * ((p + 1) / 3) + skPlane ((p + 1) % 3) - (31 - bits) = d p
    --> e : T 1 p + skPart (2 ^ 63) (d p) 1 = skPart (a p) (d p) 1 + 2 ^ 52;  this : 2 ^ 63 / 2 ^ d p ≤ 2 ^ 63
    rw [skPart_one, skPart_one] at e
    --> e : T 1 p + 2 ^ 63 / 2 ^ d p = a p / 2 ^ d p + 2 ^ 52
    rw [h _ (by omega) _ (by omega), ha, div_div _ (2 ^ _), ← pow_add, show bits + _ + _ = d p + 31 by omega]
    --> ⊢ (↑(a p) - 2 ^ 63) / 2 / 2 ^ (d p + 31) = (↑(a p) / 2 ^ d p - ↑(2 ^ 63) / 2 ^ d p) / 2 ^ 32
    · push_cast; /-> ⊢ (↑(a p) - 2 ^ 63) / 2 / 2 ^ (d p + 31) = (↑(a p) / 2 ^ d p - 9223372036854775808 / 2 ^ d p) / 2 ^ 32 -/ ring
    --> ⊢ f ((p + 1) / 3) ((p + 1) % 3) < 2 ^ 256
    exact ha p ▸ (Nat.lt_mul_of_div_lt (show a p / 2 ^ d p < 2 ^ 66 by omega) (Nat.two_pow_pos _)).trans_le ((pow_add ..).ge.trans (Nat.pow_le_pow_right two_pos (by omega)))
  have e := sum_groups (fun p => z (p / 3) (p % 3) / 2 ^ (bits + 18 * (p / 3)) / 2 ^ skPlane (p % 3)) (n + 1) 3
  --> e : ∑ k ∈ range ((n + 1) * 3), z (k / 3) (k % 3) / 2 ^ (bits + 18 * (k / 3)) / 2 ^ skPlane (k % 3) = ∑ k ∈ range (n + 1), ∑ t ∈ range 3, z ((k * 3 + t) / 3) ((k * 3 + t) % 3) / 2 ^ (bits + 18 * ((k * 3 + t) / 3)) / 2 ^ skPlane ((k * 3 + t) % 3)
  --> ⊢ (long)
  rw [sum_congr rfl fun _ _ => sum_congr rfl fun l hl => by rw [index_div (mem_range.1 hl), Nat.mul_add_mod_of_lt (mem_range.1 hl)]] at e
  --> e : … = ∑ x ∈ range (n + 1), ∑ l ∈ range 3, z x l / 2 ^ (bits + 18 * x) / 2 ^ skPlane l  ⊢ (long)
  rw [← e, show (n + 1) * 3 = 3 * n + 2 + 1 by ring, sum_range_succ' _ (3 * n + 2), sum_congr rfl this, ← sum_div, sum_sub_distrib, h 0 n.zero_le 0 three_pos
    (by rcases hb with rfl | rfl <;> omega)]
  have s (l) := sum_congr (s₁ := range (3 * n + 2)) rfl fun p _ => term l p
  --> s : ∀ (l : ℕ), ∑ p ∈ range (3 * n + 2), (T l p + skPart (2 ^ 63) (d p) l) = ∑ p ∈ range (3 * n + 2), (skPart (a p) (d p) l + 2 ^ 52)
  --> ⊢ (long)
  simp only [sum_add_distrib, sum_const, card_range, smul_eq_mul] at s
  --> s : ∀ (l : ℕ), ∑ x ∈ range (3 * n + 2), T l x + ∑ x ∈ range (3 * n + 2), skPart (2 ^ 63) (d x) l = ∑ x ∈ range (3 * n + 2), skPart (a x) (d x) l + (3 * n + 2) * 2 ^ 52
  --> ⊢ (long)
  have A := parts_le a d (n := 3 * n + 2) (by omega)
  --> A : ∑ p ∈ range (3 * n + 2), ↑(a p) / 2 ^ d p - ↑((fun l => ∑ p ∈ range (3 * n + 2), skPart (a p) (d p) l) 1) ∈ Set.Icc 0 14 ∧ (∑ p ∈ range (3 * n + 2), ↑(a p) / 2 ^ d p) * 2 ^ 27 - ↑(2 ^ 27 * (fun l => ∑ p ∈ range (3 * n + 2), skPart (a p) (d p) l) 1 + (fun l => ∑ p ∈ range (3 * n + 2), skPart (a p) (d p) l) 2) ∈ Set.Icc 0 14
  --> ⊢ (long)
  have B := parts_le (fun _ => 2 ^ 63) d (n := 3 * n + 2) (by omega)
  --> B : ∑ p ∈ range (3 * n + 2), ↑(2 ^ 63) / 2 ^ d p - ↑((fun l => ∑ p ∈ range (3 * n + 2), skPart (2 ^ 63) (d p) l) 1) ∈ Set.Icc 0 14 ∧ (∑ p ∈ range (3 * n + 2), ↑(2 ^ 63) / 2 ^ d p) * 2 ^ 27 - ↑(2 ^ 27 * (fun l => ∑ p ∈ range (3 * n + 2), skPart (2 ^ 63) (d p) l) 1 + (fun l => ∑ p ∈ range (3 * n + 2), skPart (2 ^ 63) (d p) l) 2) ∈ Set.Icc 0 14
  --> ⊢ (long)
  have s1 := s 1; have s2 := s 2
  --> s1 : ∑ x ∈ range (3 * n + 2), T 1 x + ∑ x ∈ range (3 * n + 2), skPart (2 ^ 63) (d x) 1 = ∑ x ∈ range (3 * n + 2), skPart (a x) (d x) 1 + (3 * n + 2) * 2 ^ 52
  --> s2 : ∑ x ∈ range (3 * n + 2), T 2 x + ∑ x ∈ range (3 * n + 2), skPart (2 ^ 63) (d x) 2 = ∑ x ∈ range (3 * n + 2), skPart (a x) (d x) 2 + (3 * n + 2) * 2 ^ 52
  --> ⊢ (long)
  clear * - A B s1 s2 e0 e1 hb
  simp only [Set.mem_Icc] at A B
  generalize ∑ p ∈ range _, skPart (a p) (d p) 2 = u, ∑ p ∈ range _, skPart (2 ^ 63) (d p) 2 = v, ∑ p ∈ range _, T 2 p = x at *
  --> u v x : ℕ;  s2 : x + v = u + (3 * n + 2) * 2 ^ 52
  --> A : (0 ≤ … - ↑(∑ p ∈ range (3 * n + 2), skPart (a p) (d p) 1) ∧ ∑ p ∈ range (3 * n + 2), ↑(a p) / 2 ^ d p - ↑(∑ p ∈ range (3 * n + 2), skPart (a p) (d p) 1) ≤ 14) ∧ 0 ≤ … - ↑(2 ^ 27 * ∑ p ∈ range (3 * n + 2), skPart (a p) (d p) 1 + u) ∧ (∑ p ∈ range (3 * n + 2), ↑(a p) / 2 ^ d p) * 2 ^ 27 - ↑(2 ^ 27 * ∑ p ∈ range (3 * n + 2), skPart (a p) (d p) 1 + u) ≤ 14
  --> B : (0 ≤ … - ↑(∑ p ∈ range (3 * n + 2), skPart (2 ^ 63) (d p) 1) ∧ ∑ p ∈ range (3 * n + 2), ↑(2 ^ 63) / 2 ^ d p - ↑(∑ p ∈ range (3 * n + 2), skPart (2 ^ 63) (d p) 1) ≤ 14) ∧ 0 ≤ … - ↑(2 ^ 27 * ∑ p ∈ range (3 * n + 2), skPart (2 ^ 63) (d p) 1 + v) ∧ (∑ p ∈ range (3 * n + 2), ↑(2 ^ 63) / 2 ^ d p) * 2 ^ 27 - ↑(2 ^ 27 * ∑ p ∈ range (3 * n + 2), skPart (2 ^ 63) (d p) 1 + v) ≤ 14
  --> ⊢ (long)
  have : u ≤ 14 * 2 ^ 27 ∧ v ≤ 14 * 2 ^ 27 := by rify at A B ⊢; /-> A : (0 ≤ … - ∑ x ∈ range (3 * n + 2), ↑(skPart (a x) (d x) 1) ∧ … - ∑ x ∈ range (3 * n + 2), ↑(skPart (a x) (d x) 1) ≤ 14) ∧ 0 ≤ … - (2 ^ 27 * ∑ x ∈ range (3 * n + 2), ↑(skPart (a x) (d x) 1) + ↑u) ∧ … - (2 ^ 27 * ∑ x ∈ range (3 * n + 2), ↑(skPart (a x) (d x) 1) + ↑u) ≤ 14  ⊢ ↑u ≤ 14 * 2 ^ 27 ∧ ↑v ≤ 14 * 2 ^ 27 -/ constructor <;> linarith
  have e2 : skLess (2 ^ 31 - 2 ^ 26 + x) ((3 * n + 2) * 2 ^ 52) + v = 31 * 2 ^ 26 + u := by rw [skLess, if_neg] <;> omega
  refine ⟨by omega, ?_⟩
  rcases hb with rfl | rfl <;> simp only [Nat.reducePow, Nat.reduceAdd, Nat.reduceSub, abs_le, skPlane, Nat.zero_mod, Nat.zero_div, mul_zero, if_true, Nat.cast_ofNat] at * <;>
    rify at A B s1 e0 e1 e2 <;> and_intros <;> linarith

#pace
theorem holds_wide {W : ℕ → ℕ → ℕ} {z} (hW : Wide (W t) z) (hn : n ≤ 3) (ht : t < 2) (h : w 0 < 2 ^ 64) (e : w 0 = skPack (W 0 1 / 2 ^ 32) (W 1 1 / 2 ^ 32))
    (hl : ∀ l < n, l ≠ 0 → w (skItem l t) = W t l) : Holds (plane w t) n z := fun l h' => by
  --> ⊢ |∑ i ∈ range (l + 1), plane w t i / 2 ^ skPlane i - z| ≤ 1.001 / 2 ^ (27 * l + 1)
  have lt := lane_lt h t
  --> lt : skLane (w 0) t < 2 ^ 32
  replace e := e ▸ lane_pack (W · 1 / 2 ^ 32) (e ▸ h) ht
  --> e : skLane (w 0) t = W t 1 / 2 ^ 32
  obtain ⟨a, b⟩ := hW (by omega)
  --> a : W t 2 < 2 ^ 32
  --> b : |2 ^ 32 * z + 2 ^ 63 - ↑(W t 1)| ≤ 14 ∧ |2 ^ 27 * (2 ^ 32 * z + 2 ^ 63 - ↑(W t 1) + 15.5) - ↑(W t 2)| ≤ 14
  have (i) (hi : i ∈ range (l + 1)) : plane w t i = worth (if i = 0 then W t 1 / 2 ^ 32 else W t i % 2 ^ 32) 1 := by
    rw [mem_range] at hi
    --> hi : i < l + 1
    split
    --> h✝ : i = 0  ⊢ plane w t i = worth (W t 1 / 2 ^ 32) 1
    · rw [‹i = 0›, plane, show skItem 0 t = 0 by rw [skItem]; omega, ← e]; /-> ⊢ worth (skLane (w 0) (skHalf 0 t)) 1 = worth (skLane (w 0) t) 1 -/ rfl
    --> h✝ : ¬i = 0  ⊢ plane w t i = worth (W t i % 2 ^ 32) 1
    · rw [plane, hl i (by omega) ‹_›, skLane, skHalf, if_pos (by omega)]
  rw [sum_congr rfl fun i hi => by rw [this i hi]]
  --> ⊢ |∑ i ∈ range (l + 1), worth (if i = 0 then W t 1 / 2 ^ 32 else W t i % 2 ^ 32) 1 / 2 ^ skPlane i - z| ≤ 1.001 / 2 ^ (27 * l + 1)
  have c := And.intro (Nat.div_add_mod (W t 1) (2 ^ 32)) (And.intro (Nat.mod_lt (W t 1) (Nat.two_pow_pos 32)) (W t 1 % 2 ^ 32).zero_le)
  --> c : 2 ^ 32 * (W t 1 / 2 ^ 32) + W t 1 % 2 ^ 32 = W t 1 ∧ W t 1 % 2 ^ 32 < 2 ^ 32 ∧ 0 ≤ W t 1 % 2 ^ 32
  have : l < 3 := by omega
  interval_cases l <;> simp only [sum_range_succ, sum_range_zero, skPlane, worth, abs_le, Nat.mod_eq_of_lt a, Nat.reduceEqDiff, ↓reduceIte, Nat.cast_one] at b ⊢ <;>
    generalize W t 1 / _ = x, W t 1 % _ = y at c ⊢ <;> rify at c <;> constructor <;> linarith

end Sketch

end

section -- Sketch.Gather


/-! Owner: helper1. The inner loops. -/
namespace Sketch
open Finset Prog
variable {E : SkEnv} {term : ℕ → SkTerm} {done : ℕ → ℕ → ℕ → ℕ} {a b c p q n o t old gain : ℕ}

#pace
theorem links (h : p ≤ t) (hn : t < p + n) : (skLink term done p)^[n] (fun _ _ _ _ => skStop) t a b c =
    done (a + ∑ u ∈ Ico p (t + 1), (term u).a) (b + ∑ u ∈ Ico p (t + 1), (term u).b) (c + ∑ u ∈ Ico p (t + 1), (term u).c) := by
  induction n generalizing t a b c with
  --> hn : t < p + 0  ⊢ (skLink term done p)^[0] (fun x x_1 x_2 x_3 => skStop) t a b c = …
  | zero => omega
  | succ n ih =>
    --> ih : ∀ {a b c t : ℕ}, p ≤ t → t < p + n → (skLink term done p)^[n] (fun x x_1 x_2 x_3 => skStop) t a b c = done (a + ∑ u ∈ Ico p (t + 1), (term u).a) (b + ∑ u ∈ Ico p (t + 1), (term u).b) (c + ∑ u ∈ Ico p (t + 1), (term u).c)
    --> hn : t < p + (n + 1)  ⊢ (skLink term done p)^[n + 1] (fun x x_1 x_2 x_3 => skStop) t a b c = …
    rw [Function.iterate_succ_apply', skLink]
    --> ⊢ (fun t a b c => have f := term t; have x := a + f.a; have y := b + f.b; have z := c + f.c; if p < t then (skLink term done p)^[n] (fun x x_1 x_2 x_3 => skStop) (t - 1) x y z else done (x - 0) (y - 0) (z - 0)) t a b c = …
    simp only [sum_Ico_succ_top h, Nat.sub_zero]
    --> ⊢ (if p < t then (skLink term done p)^[n] (fun x x_1 x_2 x_3 => skStop) (t - 1) (a + (term t).a) (b + (term t).b) (c + (term t).c) else done (a + (term t).a) (b + (term t).b) (c + (term t).c)) = done (a + (∑ u ∈ Ico p t, (term u).a + (term t).a)) (b + (∑ u ∈ Ico p t, (term u).b + (term t).b)) (c + (∑ u ∈ Ico p t, (term u).c + (term t).c))
    split
    --> h✝ : p < t
    --> ⊢ (skLink term done p)^[n] (fun x x_1 x_2 x_3 => skStop) (t - 1) (a + (term t).a) (b + (term t).b) (c + (term t).c) = done (a + (∑ u ∈ Ico p t, (term u).a + (term t).a)) (b + (∑ u ∈ Ico p t, (term u).b + (term t).b)) (c + (∑ u ∈ Ico p t, (term u).c + (term t).c))
    · rw [ih (by omega) (by omega), Nat.sub_add_cancel (by omega)]; /-> ⊢ done (a + (term t).a + ∑ u ∈ Ico p t, (term u).a) (b + (term t).b + ∑ u ∈ Ico p t, (term u).b) (c + (term t).c + ∑ u ∈ Ico p t, (term u).c) = … -/ ac_rfl
    --> h✝ : ¬p < t
    --> ⊢ done (a + (term t).a) (b + (term t).b) (c + (term t).c) = done (a + (∑ u ∈ Ico p t, (term u).a + (term t).a)) (b + (∑ u ∈ Ico p t, (term u).b + (term t).b)) (c + (∑ u ∈ Ico p t, (term u).c + (term t).c))
    · simp [Ico_eq_empty ‹_›]

#pace
theorem three (L) : (skThree L).add = L.add^[3] := (rfl)

#pace
theorem four (L) : (skFour L).add = L.add^[4] := (rfl)

#pace
theorem five (L) : (skFive L).add = L.add^[5] := (rfl)

#pace
theorem seven (L) : (skSeven L).add = L.add^[7] := (rfl)

#pace
theorem chained {outer inner} (ho : ∀ L, SkLinks.add (outer L) = (SkLinks.add L)^[a]) (hi : ∀ L, SkLinks.add (inner L) = (SkLinks.add L)^[b]) :
    skChained outer inner term done p = (skLink term done p)^[b * a] fun _ _ _ _ => skStop := by
  rw [Function.iterate_mul, ← hi ⟨_⟩]
  --> ⊢ skChained outer inner term done p = (inner { add := skLink term done p }).add^[a] fun x x_1 x_2 x_3 => skStop
  exact congrFun (ho _) _

#pace
theorem skLoops_eq : skLoops E t o p n = ∑ u ∈ Ico p (p + 7 * n), E.A.Slot u / 2 ^ 35 * skLane (E.In (skAt (E.A.Slot u) o)) t := by
  simp only [sum_blocks, skLoops]
  --> ⊢ (if n = 0 then 0 else skLoop E t o p n) = ∑ i ∈ range n, ∑ d ∈ range 7, E.A.Slot (p + 7 * i + d) / 2 ^ 35 * skLane (E.In (skAt (E.A.Slot (p + 7 * i + d)) o)) t
  split
  --> h✝ : n = 0
  --> ⊢ 0 = ∑ i ∈ range n, ∑ d ∈ range 7, E.A.Slot (p + 7 * i + d) / 2 ^ 35 * skLane (E.In (skAt (E.A.Slot (p + 7 * i + d)) o)) t
  · simp [*]
  --> h✝ : ¬n = 0  ⊢ skLoop E t o p n = …
  exact sum_congr rfl fun i _ => by simp [skRun_eq, sum_range_succ_comm, add_assoc]

#pace
theorem gather_eq {lo minus plus} (A : SkAudit) (x : ℕ → ℕ) (h0 : minus + plus ≠ 0) (pre : ∀ i, A.Pre i = ∑ u ∈ range i, A.Slot u / 2 ^ 35)
    (lt : ∀ u ∈ Ico lo (lo + minus + plus), x u < 2 ^ 64) : ∃ (b : ℕ → ℕ) (c : ℕ),
      (∀ t, worth (b t) c = ∑ u ∈ Ico lo (lo + minus + plus), (if u < lo + minus then -1 else 1) * (A.Slot u / 2 ^ 35 : ℕ) * worth (skLane (x u) t) 1) ∧
      ∀ (E : SkEnv) o, E.A = A → (∀ u ∈ Ico lo (lo + minus + plus), E.In (skAt (A.Slot u) o) = x u) →
        skLight E (skLoops E 0) (skLoops E 1) o lo minus plus = skBoth (b 0) (b 1) c ∧ ∀ t < 2, skOne E (skLoops E 0) (skLoops E 1) t o lo minus plus = skExact (b t) c := by
  obtain ⟨d, hd⟩ : ∃ d : ℕ → ℕ, ∀ u, A.Slot u / 2 ^ 35 = d u := ⟨_, fun _ => rfl⟩
  simp only [skLight, skOne, skEnds, skLoops_eq, skSum_eq, hd]
  generalize hm : lo + minus = mid at *
  --> mid : ℕ;  hm : lo + minus = mid;  lt : ∀ u ∈ Ico lo (mid + plus), x u < 2 ^ 64  ⊢ (long)
  generalize hh : mid + plus = hi at *
  --> hi : ℕ;  hh : mid + plus = hi;  lt : ∀ u ∈ Ico lo hi, x u < 2 ^ 64  ⊢ (long)
  obtain ⟨T, hT⟩ : ∃ T : ℕ → ℕ → ℕ, ∀ t u, T t u = d u * if u < mid then 2 ^ 32 - 1 - skLane (x u) t else skLane (x u) t := ⟨_, fun _ _ => rfl⟩
  have le {u} (t hu) := Nat.le_sub_one_of_lt (lane_lt (lt u (mem_Ico.2 hu)) t)
  --> le : ∀ {u : ℕ} (t : ℕ), lo ≤ u ∧ u < hi → skLane (x u) t ≤ 2 ^ 32 - 1  ⊢ (long)
  refine ⟨(∑ u ∈ Ico lo hi, T · u), ∑ u ∈ Ico lo hi, d u, fun t => ?_, ?_⟩
  --> t : ℕ
  --> ⊢ worth ((fun x => ∑ u ∈ Ico lo hi, T x u) t) (∑ u ∈ Ico lo hi, d u) = ∑ x_1 ∈ Ico lo hi, (if x_1 < mid then -1 else 1) * ↑(d x_1) * worth (skLane (x x_1) t) 1
  · rw [worth, Nat.cast_sum, Nat.cast_sum, mul_sum, ← sum_sub_distrib]
    --> ⊢ ∑ x ∈ Ico lo hi, (↑(T t x) - 2147483647.5 * ↑(d x)) = …
    refine sum_congr rfl fun u hu => ?_
    --> u : ℕ;  hu : u ∈ Ico lo hi
    --> ⊢ ↑(T t u) - 2147483647.5 * ↑(d u) = (if u < mid then -1 else 1) * ↑(d u) * worth (skLane (x u) t) 1
    rw [hT, worth, Nat.cast_mul, Nat.cast_ite, Nat.cast_sub (le t (mem_Ico.1 hu))]
    --> ⊢ (↑(d u) * if u < mid then ↑(2 ^ 32 - 1) - ↑(skLane (x u) t) else ↑(skLane (x u) t)) - 2147483647.5 * ↑(d u) = … * (↑(skLane (x u) t) - 2147483647.5 * ↑1)
    split <;> norm_num <;> ring
  rintro E o rfl hx
  --> E : SkEnv;  o : ℕ;  pre : ∀ (i : ℕ), E.A.Pre i = ∑ u ∈ range i, E.A.Slot u / 2 ^ 35
  --> hd : ∀ (u : ℕ), E.A.Slot u / 2 ^ 35 = d u;  hx : ∀ u ∈ Ico lo hi, E.In (skAt (E.A.Slot u) o) = x u
  --> ⊢ (long)
  simp only [mem_Ico, prefix_sub pre, hd] at hx ⊢
  --> hx : ∀ (u : ℕ), lo ≤ u ∧ u < hi → E.In (skAt (E.A.Slot u) o) = x u  ⊢ (long)
  have chain {p q a b c : ℕ} {done} (h : lo ≤ p ∧ p < q ∧ q ≤ hi ∧ q ≤ p + 20) : skChained skFour skFive (skTerms E o mid) done p (q - 1) a b c =
      done (a + ∑ u ∈ Ico p q, T 0 u) (b + ∑ u ∈ Ico p q, T 1 u) (c + ∑ u ∈ Ico p q, d u) := by
    rw [chained four five, links (by omega) (by omega), Nat.sub_add_cancel (by omega)]
    --> ⊢ done (a + ∑ u ∈ Ico p q, (skTerms E o mid u).a) (b + ∑ u ∈ Ico p q, (skTerms E o mid u).b) (c + ∑ u ∈ Ico p q, (skTerms E o mid u).c) = …
    simp only [skTerms, skTerm, hd]
    --> ⊢ done (a + ∑ x ∈ Ico p q, d x * ((if x < mid then 18446744073709551615 - E.In (skAt (E.A.Slot x) o) else E.In (skAt (E.A.Slot x) o)) % 2 ^ 32)) (b + ∑ x ∈ Ico p q, d x * ((if x < mid then 18446744073709551615 - E.In (skAt (E.A.Slot x) o) else E.In (skAt (E.A.Slot x) o)) / 2 ^ 32)) (c + ∑ x ∈ Ico p q, d x) = done (a + ∑ u ∈ Ico p q, T 0 u) (b + ∑ u ∈ Ico p q, T 1 u) (c + ∑ x ∈ Ico p q, d x)
    congr! 3 with u hu u hu <;> rw [mem_Ico] at hu <;> have := lt u (mem_Ico.2 (by omega)) <;> rw [hT, hx u (by omega), skLane] <;> congr 1 <;> split <;> grind only
  obtain ⟨p, q, hp, hq, h⟩ : ∃ p q, lo + 7 * (minus / 7) = p ∧ hi - 7 * (plus / 7) = q ∧ q + 7 * (plus / 7) = hi := ⟨_, _, rfl, rfl, by omega⟩
  have neg (t) : (∑ u ∈ Ico lo p, d u) * (2 ^ 32 - 1) - ∑ u ∈ Ico lo p, d u * skLane (E.In (skAt (E.A.Slot u) o)) t = ∑ u ∈ Ico lo p, T t u := by
    refine Nat.sub_eq_of_eq_add ((sum_mul ..).trans (.trans (sum_congr rfl fun u hu => ?_) sum_add_distrib))
    --> u : ℕ;  hu : u ∈ Ico lo p  ⊢ d u * (2 ^ 32 - 1) = T t u + d u * skLane (E.In (skAt (E.A.Slot u) o)) t
    rw [mem_Ico] at hu
    --> hu : lo ≤ u ∧ u < p
    rw [hT, if_pos (by omega), hx u (by omega), ← mul_add, Nat.sub_add_cancel (le t (by omega))]
  have pos (t) : ∑ u ∈ Ico q hi, d u * skLane (E.In (skAt (E.A.Slot u) o)) t = ∑ u ∈ Ico q hi, T t u := sum_congr rfl fun u hu => by
    --> t u : ℕ;  hu : u ∈ Ico q hi  ⊢ d u * skLane (E.In (skAt (E.A.Slot u) o)) t = T t u
    rw [mem_Ico] at hu
    --> hu : q ≤ u ∧ u < hi
    rw [hT, if_neg (by omega), hx u (by omega)]
  have all (f : ℕ → ℕ) : ∑ u ∈ Ico lo p, f u + ∑ u ∈ Ico q hi, f u + ∑ u ∈ Ico p q, f u = ∑ u ∈ Ico lo hi, f u := by
    rw [add_right_comm, sum_Ico_consecutive, sum_Ico_consecutive] <;> omega
  have rest (t) : ∑ u ∈ Ico p q, d u * (letI y := skLane (E.In (skAt (E.A.Slot u) o)) t; if u < mid then 2 ^ 32 - 1 - y else y) = ∑ u ∈ Ico p q, T t u :=
    sum_congr rfl fun u hu => by rw [mem_Ico] at hu; /-> t u : ℕ;  hu : p ≤ u ∧ u < q  ⊢ (d u * if u < mid then 2 ^ 32 - 1 - skLane (E.In (skAt (E.A.Slot u) o)) t else skLane (E.In (skAt (E.A.Slot u) o)) t) = T t u -/ rw [hT, hx u (by omega)]
  simp only [hp, hq, h, neg, pos, rest]
  refine ⟨?_, fun t ht => ?_⟩
  · split
    --> h✝ : minus + plus ≤ 20
    --> ⊢ skChained skFour skFive (skTerms E o mid) skBoth lo (hi - 1) 0 0 0 = skBoth (∑ u ∈ Ico lo hi, T 0 u) (∑ u ∈ Ico lo hi, T 1 u) (∑ x ∈ Ico lo hi, d x)
    · rw [chain (by omega)]; /-> ⊢ skBoth (0 + ∑ u ∈ Ico lo hi, T 0 u) (0 + ∑ u ∈ Ico lo hi, T 1 u) (0 + ∑ u ∈ Ico lo hi, d u) = … -/ simp only [zero_add]
    --> h✝ : ¬minus + plus ≤ 20  ⊢ (long)
    simp only [← all]
    split
    --> h✝ : p < q  ⊢ (long)
    · exact chain (by omega)
    --> h✝ : ¬p < q  ⊢ (long)
    · simp [Ico_eq_empty ‹¬p < q›]
  --> t : ℕ;  ht : t < 2
  --> ⊢ skExact (((if 1 - t = 0 then 0 else ∑ u ∈ Ico lo p, T 0 u + ∑ u ∈ Ico q hi, T 0 u) + if 1 - t = 1 then 0 else ∑ u ∈ Ico lo p, T 1 u + ∑ u ∈ Ico q hi, T 1 u) + ∑ u ∈ Ico p q, T t u) (∑ x ∈ Ico lo p, d x + ∑ x ∈ Ico (if 1 - t = 2 then q else p) hi, d x) = skExact (∑ u ∈ Ico lo hi, T t u) (∑ x ∈ Ico lo hi, d x)
  rw [if_neg (show 1 - t ≠ 2 by omega), sum_Ico_consecutive d (by omega) (by omega), ← all (T t)]
  --> ⊢ skExact … (∑ i ∈ Ico lo hi, d i) = skExact (∑ u ∈ Ico lo p, T t u + ∑ u ∈ Ico q hi, T t u + ∑ u ∈ Ico p q, T t u) (∑ x ∈ Ico lo hi, d x)
  interval_cases t <;> simp
#pace
theorem Line.worth {N ω X} (h : Line N p old gain ω) (hX : ∀ u < old, ∀ s < 2, X u s < 2 ^ 32) :
    worth (line N p old gain X) (N (p + old)) / 2 ^ 24 = ∑ u ∈ range old, ∑ s ∈ range 2, ω (u * 2 + s) * worth (X u s) 1 := by
  rw [h.1, line, Sketch.worth, Nat.cast_sum, Nat.cast_sum, mul_sum, ← sum_sub_distrib, sum_div]
  --> ⊢ ∑ i ∈ range old, (↑(skTwo (N (p + i)) (X i 0) (X i 1) + gain * 2048 * (2 ^ 33 - 2 - (X i 0 + X i 1))) - 2147483647.5 * ↑(skTwo (N (p + i)) 1 1 + gain * 4096)) / 2 ^ 24 = …
  refine sum_congr rfl fun u hu => ?_
  --> u : ℕ;  hu : u ∈ range old
  --> ⊢ (↑(skTwo (N (p + u)) (X u 0) (X u 1) + gain * 2048 * (2 ^ 33 - 2 - (X u 0 + X u 1))) - 2147483647.5 * ↑(skTwo (N (p + u)) 1 1 + gain * 4096)) / 2 ^ 24 = …
  have a := h.2 u (mem_range.1 hu); have b := hX u (mem_range.1 hu)
  --> a : ∀ s < 2, ↑(skLane (N (p + u)) s) = 2 ^ 24 * ω (u * 2 + s) + ↑gain * 2048
  --> b : ∀ s < 2, X u s < 2 ^ 32
  simp only [Nat.forall_lt_succ_right, skLane, one_ne_zero, ↓reduceIte] at a b
  --> a : ((∀ m < 0, ↑(if m = 0 then N (p + u) % 2 ^ 32 else N (p + u) / 2 ^ 32) = 2 ^ 24 * ω (u * 2 + m) + ↑gain * 2048) ∧ ↑(N (p + u) % 2 ^ 32) = 2 ^ 24 * ω (u * 2 + 0) + ↑gain * 2048) ∧ ↑(N (p + u) / 2 ^ 32) = 2 ^ 24 * ω (u * 2 + 1) + ↑gain * 2048
  --> b : ((∀ m < 0, X u m < 2 ^ 32) ∧ X u 0 < 2 ^ 32) ∧ X u 1 < 2 ^ 32
  simp only [skTwo, Nat.cast_add, Nat.cast_mul, Nat.cast_sub (show X u 0 + X u 1 ≤ 2 ^ 33 - 2 by omega), a, sum_range_succ, Sketch.worth]
  norm_num
  --> ⊢ ((16777216 * ω (u * 2) + ↑gain * 2048) * ↑(X u 0) + (16777216 * ω (u * 2 + 1) + ↑gain * 2048) * ↑(X u 1) + ↑gain * 2048 * (8589934590 - (↑(X u 0) + ↑(X u 1))) - 4294967295 / 2 * (16777216 * ω (u * 2) + ↑gain * 2048 + (16777216 * ω (u * 2 + 1) + ↑gain * 2048) + ↑gain * 4096)) / 16777216 = ω (u * 2) * (↑(X u 0) - 4294967295 / 2) + ω (u * 2 + 1) * (↑(X u 1) - 4294967295 / 2)
  ring

#pace
theorem skMix_eq (x : ℕ → ℕ) (h : 0 < old ∧ old ≤ 21) (hx : ∀ u < old, o + u < 2 ^ 32 ∧ E.In (o + u) = x u ∧ x u < 2 ^ 64) :
    letI f (t) := skTop (line (E.Noise t) p old gain fun u => skLane (x u)) (E.Noise t (p + old)) 24
    skMix E old gain o p = skPack (f 0) (f 1) := by
  have (u) (hu : u ∈ range old) : E.In (skAt (o + 2 ^ 32 - p % 2 ^ 32) (p + u)) = x u := by
    obtain ⟨_, e, -⟩ := hx u (mem_range.1 hu)
    --> left✝ : o + u < 2 ^ 32;  e : E.In (o + u) = x u
    exact e ▸ congrArg _ (by rw [skAt_eq]; /-> ⊢ (o + 2 ^ 32 - p % 2 ^ 32 + (p + u)) % 2 ^ 32 = o + u -/ omega)
  have e := sum_tsub_distrib (range old) (f := fun _ => 2 ^ 33 - 2) (g := fun u => x u % 2 ^ 32 + x u / 2 ^ 32) fun u hu => by have := hx u (mem_range.1 hu); /-> u : ℕ;  hu : u ∈ range old;  this : o + u < 2 ^ 32 ∧ E.In (o + u) = x u ∧ x u < 2 ^ 64  ⊢ x u % 2 ^ 32 + x u / 2 ^ 32 ≤ 2 ^ 33 - 2 -/ omega
  --> e : ∑ x_1 ∈ range old, (2 ^ 33 - 2 - (x x_1 % 2 ^ 32 + x x_1 / 2 ^ 32)) = ∑ x ∈ range old, (2 ^ 33 - 2) - ∑ x_1 ∈ range old, (x x_1 % 2 ^ 32 + x x_1 / 2 ^ 32)
  simp only [skMix, chained seven three]
  rw [links (by omega) (by omega), Nat.sub_add_cancel (by omega)]
  simp +contextual only [sum_Ico_eq_sum_range, Nat.add_sub_cancel_left, skPairs, skTerm, this, zero_add, line, skLane, one_ne_zero, ↓reduceIte,
    sum_add_distrib, ← mul_sum, e, sum_const, card_range, smul_eq_mul]

end Sketch

end

section -- Sketch.Tables




/-! Owner: helper1. The words of a sweep as a function of the noise, and where the vectors are. -/
namespace Sketch.Job
open Finset Prog
variable (J : Job) (g : ℕ → ℕ → ℕ) (s k t R x r i : ℕ)
noncomputable section

variable {J g s k t R x r i} {p l u v w : ℕ}

#pace
theorem env_P : (J.env g t p).P = J.P ∧ (J.env g t p).A = J.A := ⟨rfl, rfl⟩

#pace
theorem env_In (h : i < p) : (J.env g t p).In i = J.table g i := (if_neg (by omega)).trans (if_pos h)

#pace
theorem le_of_steps {f : ℕ → ℕ} (h : ∀ i < p, f i ≤ f (i + 1)) (a : u ≤ v) (b : v ≤ p) : f u ≤ f v := by
  induction v, a using Nat.le_induction with
  --> b : u ≤ p  ⊢ f u ≤ f u
  | base => rfl
  --> ih : v ≤ p → f u ≤ f v;  b : v + 1 ≤ p  ⊢ f u ≤ f (v + 1)
  | succ v _ ih => exact (ih (by omega)).trans (h v b)

#pace
theorem between {f : ℕ → ℕ} (h : f 0 = 0) (hp : p < f u) : ∃ t < u, f t ≤ p ∧ p < f (t + 1) := by
  induction u with
  --> hp : p < f 0  ⊢ ∃ t < 0, f t ≤ p ∧ p < f (t + 1)
  | zero => omega
  --> ih : p < f u → ∃ t < u, f t ≤ p ∧ p < f (t + 1);  hp : p < f (u + 1)
  --> ⊢ ∃ t < u + 1, f t ≤ p ∧ p < f (t + 1)
  | succ u ih => exact (lt_or_ge ..).elim (fun a => (ih a).imp fun _ => .imp_left Nat.lt_succ_of_lt) fun a => ⟨u, u.lt_succ_self, a, hp⟩

#pace
theorem sum_le_inj {M} [AddCommMonoid M] [PartialOrder M] [IsOrderedAddMonoid M] {S T : Finset ℕ} {f g : ℕ → M} (π : ℕ → ℕ) (hπ : Set.InjOn π S)
    (h : ∀ a ∈ S, π a ∈ T ∧ f a ≤ g (π a)) (h0 : ∀ b, 0 ≤ g b) : ∑ a ∈ S, f a ≤ ∑ b ∈ T, g b :=
  (sum_le_sum fun a ha => (h a ha).2).trans ((sum_image hπ).ge.trans (sum_le_sum_of_subset_of_nonneg (image_subset_iff.2 fun a ha => (h a ha).1) fun b _ _ => h0 b))

#pace
theorem term_lt {S : Finset ℕ} {f : ℕ → ℕ} (h : ∑ i ∈ S, f i < p) (hi : i ∈ S) : f i < p := (single_le_sum_of_canonicallyOrdered hi).trans_lt h

#pace
theorem listed {b n} (h : skListed J.P R b n r t = 1) : J.P.spect R = r ∧ J.P.cls R = t ∧
    ∀ u v, u ≤ 64 * b + n ∧ 64 * b + n < v ∧ v ≤ 64 * b + 64 → R ∈ Ico (J.P.bound u) (J.P.bound v) :=
  let ⟨_, a, b, c, d⟩ := ite_one.1 h
  ⟨c, d, fun _ _ h => mem_Ico.2 ⟨(le_of_steps J.ok.bounds h.1 (by omega)).trans a, b.trans_le (le_of_steps J.ok.bounds h.2.1 (by omega))⟩⟩

#pace
theorem info_eq (ht : t < 3 * J.C.W + 3) (hp : J.P.begin t ≤ p ∧ p < J.P.begin (t + 1)) : ∀ i < 8, J.P.info (p / 1024) i = J.A.field t i := by
  obtain ⟨-, -, _, h⟩ := J.ok.fits.2 t ht
  --> left✝ : J.P.begin (t + 1) % 1024 = 0
  --> h : ∀ b < J.P.begin (t + 1) / 1024 - J.P.begin t / 1024, ∀ i < 8, J.P.info (J.P.begin t / 1024 + b) i = J.A.field t i
  rw [← Nat.add_sub_of_le (Nat.div_le_div_right hp.1)]
  --> ⊢ ∀ i < 8, J.P.info (J.P.begin t / 1024 + (p / 1024 - J.P.begin t / 1024)) i = J.A.field t i
  exact h _ (by omega)

#pace
theorem addr_lt (ht : t < 3 * J.C.W + 3) (hv : v < J.P.size t) (hw : w < J.A.Half (t / 3)) : J.P.begin t + v * J.A.Half (t / 3) + w < J.P.begin (t + 1) := by
  nlinarith [(J.ok.fits.2 t ht).1]

#pace
theorem table_congr {g'} (ht : t < 3 * J.C.W + 3) (e : ∀ l < t / 3, g l = g' l) (hp : p < J.P.begin (t + 1)) : J.table g p = J.table g' p := by
  refine fix_congr (fun p hp T => ?_) hp
  --> hp✝ : p✝ < J.P.begin (t + 1);  T : ℕ → ℕ
  --> ⊢ skWord J.P J.A (J.noise g 0) (J.noise g 1) T p = skWord J.P J.A (J.noise g' 0) (J.noise g' 1) T p
  obtain ⟨u, hu, h⟩ := between J.ok.fits.1 hp
  --> u : ℕ;  hu : u < t + 1;  h : J.P.begin u ≤ p ∧ p < J.P.begin (u + 1)
  have (c i : ℕ) (hi : ¬J.P.start (u / 3) ≤ i) : J.noise g c i = J.noise g' c i := by
    refine fix_congr (fun i hi T => ?_) (not_le.1 hi)
    --> hi✝ : ¬J.P.start (u / 3) ≤ i✝;  hi : i < J.P.start (u / 3)
    --> ⊢ skNoise J.P J.S (g (J.P.rowAt i)) c T i = skNoise J.P J.S (g' (J.P.rowAt i)) c T i
    obtain ⟨l, hl, h⟩ := between J.ok.noise.1 hi
    --> l : ℕ;  hl : l < u / 3;  h : J.P.start l ≤ i ∧ i < J.P.start (l + 1)
    rw [ite_one.1 (skAll_iff.1 (J.ok.noise.2 l (by omega)) i (mem_Ico.2 h)), e l (by omega)]
  simp +contextual only [skWord, show J.P.info (p / 1024) 5 = J.P.start (u / 3) from (info_eq (by omega) h 5 (by omega)).trans (J.ok.field_eq ..), this, not_false_eq_true]

#pace
theorem table_eq : J.table g p = if 0 < p ∧ 18446744073709551615 < J.table g (p - 1) then skStop else
    skEntry { J.env g 0 p with Noise := fun c i => if J.P.info (p / 1024) 5 ≤ i then skStop else if c = 0 then J.noise g 0 i else J.noise g 1 i }
      (J.P.info (p / 1024)) (skLess p (J.P.info (p / 1024) 1)) :=
  (fix_eq ..).trans (if_congr (and_congr_right fun h => by simp only [Nat.sub_one_lt h.ne', if_true, table]) rfl rfl)

#pace
theorem Fits.lt (h : J.Fits g) (ht : t < 3 * J.C.W + 3) (hp : p < J.P.begin (t + 1)) : J.table g p < 2 ^ 64 :=
  Nat.decreasingInduction (motive := fun p _ => J.table g p < 2 ^ 64) (fun p _ h => by simpa [Nat.lt_succ_iff] using (stop_lt.1 (table_eq.symm.trans_lt h)).1) h
    (Nat.le_sub_one_of_lt (hp.trans_le (le_of_steps (fun t ht => le_self_add.trans (J.ok.fits.2 t ht).1) ht le_rfl)))

#pace
theorem entry_eq (E s a) : letI H := SkPlan.head (SkEnv.P E) (s 2 + a / s 3)
    skEntry E s a = if H % 2 = 1 then oddWord E H (s 1 + · * s 3 + a % s 3) (wideWord E s (H / 16) (a % s 3)) else lightWord E s (E.P.decode H) (a % s 3) := by
  unfold wideWord skEntry lightWord oddWord skCall
  generalize E.P.head _ = H
  --> H : ℕ  ⊢ (long)
  obtain h | h : H % 2 = 1 ∨ H % 2 ≠ 1 ∧ H % 16 ≠ 1 := by omega
  all_goals by_cases e : s 0 = 1 <;> simp only [h, e, ne_eq, not_true, not_false_iff, and_true, and_false, false_and, ↓reduceIte]

#pace
theorem Fits.entry (h : J.Fits g) (ht : t < 3 * J.C.W + 3) (hv : v < J.P.size t) (hw : w < J.A.Half (t / 3)) :
    letI a (v) := J.P.begin t + v * J.A.Half (t / 3) + w; letI E := J.env g t (a v); letI H := J.P.head (J.P.base t + v)
    J.table g (a v) = if H % 2 = 1 then oddWord E H a (wideWord E (J.A.field t) (H / 16) w) else lightWord E (J.A.field t) (J.P.decode H) w := by
  have a := addr_lt ht hv hw
  --> a : J.P.begin t + v * J.A.Half (t / 3) + w < J.P.begin (t + 1)
  have e : J.A.field t 1 = J.P.begin t ∧ J.A.field t 2 = J.P.base t ∧ J.A.field t 3 = J.A.Half (t / 3) := by simp [J.ok.field_eq]
  have (a b : ℕ) : skLess (a + b + w) a = b + w := by simp [skLess, add_assoc]
  rw [table_eq, if_neg (stop_lt.1 (table_eq.symm.trans_lt (h.lt ht a))).1, entry_eq]
  unfold wideWord skMixes
  simp only [lightWord, info_eq ht ⟨by omega, a⟩, Nat.reduceLT, e, this, index_div hw, Nat.mul_add_mod_of_lt hw, env]
  rfl

#pace
theorem Fits.read (h : J.Fits g) (ht : t < 3 * J.C.W + 3) (hv : skPos J.P R x i < J.P.size t) (hw : w < J.A.Half (t / 3)) (hp : J.P.begin (t + 1) ≤ p) :
    letI a := J.P.begin t + skPos J.P R x i * J.A.Half (t / 3) + w
    a < 2 ^ 32 ∧ (J.env g (t + 1) p).In a = J.word g t R x w i ∧ J.word g t R x w i < 2 ^ 64 :=
  have a := addr_lt ht hv hw
  ⟨a.trans (J.ok.fits.2 t ht).2.1, env_In (a.trans_le hp), h.lt ht a⟩

#pace
theorem row_ok (hx : x ∈ J.nodes s k) (hr : r ∈ J.spects s k x) (h0 : u < J.room s x r) : J.Row s (J.row s x r) x r := by
  obtain ⟨hr, h⟩ := mem_filter.1 hr
  --> hr : r ∈ J.nodes (1 - s) (k + s - 1);  h : s = 0 ∧ 0 < k ∨ s = 1 ∧ J.cls r = J.cls x
  have := skAll_iff.1 (each J.ok.rows hr) ((1 - s) * J.cls x); have a := (valid hx).2; have b := (node_ok hx).lt
  --> this : (1 - s) * J.cls x ∈ Ico 0 (if (2 * J.j + (1 - s)) % 2 = 0 then 1 else if J.C.W < k + s - 1 then 0 else J.N.classes ((2 * J.j + (1 - s)) / 2) (k + s - 1 + 1)) → skRowOk J.N J.P (skOther (2 * J.j + (1 - s))) (k + s - 1 + (2 * J.j + (1 - s)) % 2) r ((1 - s) * J.cls x) = 1
  --> a : k ≤ J.C.W + 1;  b : J.cls x < J.N.classes J.j k
  simp only [side (valid hr).1, mem_Ico] at this
  --> this : (0 ≤ (1 - s) * J.cls x ∧ (1 - s) * J.cls x < if 1 - s = 0 then 1 else if J.C.W < k + s - 1 then 0 else J.N.classes J.j (k + s - 1 + 1)) → skRowOk J.N J.P (2 * J.j + (1 - (1 - s))) (k + s - 1 + (1 - s)) r ((1 - s) * J.cls x) = 1
  replace this := this ⟨Nat.zero_le _, by rcases h with ⟨rfl, h⟩ | ⟨rfl, -⟩ <;> [rwa [if_neg (by omega), if_neg (by omega), Nat.sub_add_cancel (by exact h), Nat.sub_zero, one_mul]; simp]⟩
  --> this : skRowOk J.N J.P (2 * J.j + (1 - (1 - s))) (k + s - 1 + (1 - s)) r ((1 - s) * J.cls x) = 1
  simp only [skRowOk, ← row.eq_1, h0.ne_zero, if_false, ite_eq_iff (b := 0), zero_ne_one, and_false, or_false, show 1 - (1 - s) = s by omega, side (valid hx).1] at this
  rw [show J.N.groups _ _ + _ = J.N.group x by rcases h with ⟨rfl, h⟩ | ⟨rfl, h⟩ <;> [simp [(node_ok hx).group, Nat.sub_add_cancel h]; simpa [(node_ok hx).group]]] at this
  --> this : (J.P.level r + J.P.room (J.row s x r) ≤ 52 ∧ J.P.key (J.row s x r) = (1 - s) * (J.N.tag r / 256) ∧ J.P.room (J.row s x r) ≤ J.P.top (J.P.block (J.N.group x) + J.P.key (J.row s x r))) ∧ skListed J.P (J.row s x r) (J.N.group x) (52 - J.P.room (J.row s x r)) r ((1 - s) * J.cls x) = 1
  exact ⟨this.1.1, this.1.2.1, this.1.2.2, this.2⟩

#pace
theorem live_ok (hx : x ∈ J.nodes s k) (hr : r ∈ J.live s k x) : J.Row s (J.row s x r) x r := row_ok hx (mem_filter.1 hr).1 (mem_filter.1 hr).2

#pace
theorem planes_le : 0 < J.planes R x ∧ J.planes R x ≤ 3 := by rw [planes]; /-> ⊢ (0 < if J.P.room R ≤ J.P.level x + J.P.gap 1 then 1 else if J.P.room R ≤ J.P.level x + J.P.gap 2 then 2 else 3) ∧ (if J.P.room R ≤ J.P.level x + J.P.gap 1 then 1 else if J.P.room R ≤ J.P.level x + J.P.gap 2 then 2 else 3) ≤ 3 -/ split_ifs <;> omega

#pace
theorem lt_planes (h : J.P.level x < J.P.room R) (hl : l < 3) : l < J.planes R x ↔ J.P.level x + J.P.gap l < J.P.room R := by
  have := J.ok.even
  --> this : J.P.gap 0 = 0 ∧ J.P.gap 1 ≤ J.P.gap 2 ∧ J.P.gap 2 ≤ 52 ∧ J.P.gap 3 = 52 ∧ ∀ k < J.C.W + 1, J.S.m k % 2 = 0 ∧ 0 < J.S.m k
  rw [planes]
  --> ⊢ (l < if J.P.room R ≤ J.P.level x + J.P.gap 1 then 1 else if J.P.room R ≤ J.P.level x + J.P.gap 2 then 2 else 3) ↔ …
  interval_cases l <;> split_ifs <;> omega

#pace
theorem row_mem (hx : x ∈ J.nodes s k) (hr : r ∈ J.live s k x) (hl : l < J.planes (J.row s x r) x) :
    J.row s x r ∈ Ico (J.P.bound (64 * J.N.group x)) (J.P.bound (64 * J.N.group x + (52 - (J.P.level x + J.P.gap l)))) :=
  (listed (live_ok hx hr).listed).2.2 _ _ (by have := (lt_planes (mem_filter.1 hr).2 (hl.trans_le planes_le.2)).1 hl; have := (live_ok hx hr).le; /-> this✝ : J.P.level x + J.P.gap l < J.P.room (J.row s x r);  this : J.P.level r + J.P.room (J.row s x r) ≤ 52  ⊢ 64 * J.N.group x ≤ 64 * J.N.group x + (52 - J.P.room (J.row s x r)) ∧ 64 * J.N.group x + (52 - J.P.room (J.row s x r)) < 64 * J.N.group x + (52 - (J.P.level x + J.P.gap l)) ∧ 64 * J.N.group x + (52 - (J.P.level x + J.P.gap l)) ≤ 64 * J.N.group x + 64 -/ omega)

#pace
theorem round_sum : ∑ R ∈ Ico u v, J.A.round x R (R + 1) = J.A.round x u v := by
  have (a b c : ℕ) (f) : skSum a (min b c) f = ∑ R ∈ Ico a b, if R < c then f R else 0 := by rw [skSum_eq, ← sum_filter, Ico_filter_lt]
  have {t a b} : ∑ R ∈ Ico u v, J.A.cells x t R (R + 1) a b = J.A.cells x t u v a b := by
    simp only [J.ok.cells_eq, this, Nat.Ico_succ_singleton, sum_singleton, sum_comm (t := range 5)]
  by_cases h : J.N.layer x = 0 <;> simp only [J.ok.round_eq, h, ↓reduceIte, this, sum_const_zero]

#pace
theorem chunk_ok (hx : x ∈ J.nodes s k) (hr : r ∈ J.live s k x) : J.A.round x (J.row s x r) (J.row s x r + 1) < 2 ^ 64 ∧
    ∃ i ∈ Ico (J.P.chunk (skFirst J.C (2 * J.j + s) k)) (J.P.chunk (skFirst J.C (2 * J.j + s) (k + 1))), J.row s x r ∈ Ico (J.P.lead i) (J.P.lead i + 32) ∧ J.P.owner i = x := by
  have h := row_mem hx hr planes_le.1
  --> h : J.row s x r ∈ Ico (J.P.bound (64 * J.N.group x)) (J.P.bound (64 * J.N.group x + (52 - (J.P.level x + J.P.gap 0))))
  rw [J.ok.even.1, add_zero, mem_Ico] at h
  --> h : J.P.bound (64 * J.N.group x) ≤ J.row s x r ∧ J.row s x r < J.P.bound (64 * J.N.group x + (52 - J.P.level x))
  obtain ⟨a, b, c, d, e⟩ := ite_one.1 (skAll_iff.1 ((J.ok.chunked_eq ..).symm.trans (each J.ok.halves hx)) ((J.row s x r - J.P.bound (64 * J.N.group x)) / 32) (mem_Ico.2 (by omega)))
  --> a : J.P.chunk (skFirst J.C (2 * J.j + s) k) ≤ J.P.chunk x + (J.row s x r - J.P.bound (64 * J.N.group x)) / 32
  --> b : J.P.chunk x + (J.row s x r - J.P.bound (64 * J.N.group x)) / 32 < J.P.chunk (skFirst J.C (2 * J.j + s) (k + 1))
  --> c : J.P.owner (J.P.chunk x + (J.row s x r - J.P.bound (64 * J.N.group x)) / 32) = x
  --> d : J.P.lead (J.P.chunk x + (J.row s x r - J.P.bound (64 * J.N.group x)) / 32) = J.P.bound (64 * J.N.group x) + 32 * ((J.row s x r - J.P.bound (64 * J.N.group x)) / 32)
  --> e : J.A.Round (J.P.chunk x + (J.row s x r - J.P.bound (64 * J.N.group x)) / 32) ≤ 18446744073709551615
  generalize J.P.chunk x + _ = i at *
  --> i : ℕ;  a : J.P.chunk (skFirst J.C (2 * J.j + s) k) ≤ i
  --> b : i < J.P.chunk (skFirst J.C (2 * J.j + s) (k + 1));  c : J.P.owner i = x
  --> d : J.P.lead i = J.P.bound (64 * J.N.group x) + 32 * ((J.row s x r - J.P.bound (64 * J.N.group x)) / 32)
  --> e : J.A.Round i ≤ 18446744073709551615
  have m : J.row s x r ∈ Ico (J.P.lead i) (J.P.lead i + 32) := mem_Ico.2 (by omega)
  rw [J.ok.Round_eq, ← round_sum, c] at e
  --> e : ∑ R ∈ Ico (J.P.lead i) (J.P.lead i + 32), J.A.round x R (R + 1) ≤ 18446744073709551615
  exact ⟨(term_lt (Nat.lt_succ_of_le e) m :), i, mem_Ico.2 ⟨a, b⟩, m, c⟩

#pace
theorem cells_ok {wide light} (hx : x ∈ J.nodes s k) (hr : r ∈ J.live s k x) (ht : t < 3 * J.C.W + 3) (h : J.A.cells x t u w wide light < 2 ^ 64) (hR : J.row s x r ∈ Ico u w) :
    letI R := J.row s x r
    ∃ b, b * J.A.Weight R ≤ J.A.cells x t u w wide light ∧ J.Placed t R x ∧ b < 2 ^ 64 ∧ ∀ g, J.Fits g → J.Cell g t R x (wide R · = b) (light R (skPos J.P R x 0) · = b) := by
  obtain ⟨f, e, hf⟩ : ∃ f : ℕ → ℕ → ℕ, J.A.cells x t u w wide light = ∑ i ∈ range 5, skSum u (min w (J.P.bound (64 * J.N.group x + (52 - (J.P.level x + J.P.gap ((i + 1) / 2))))))
      (fun R => f i R * (J.A.Weight R + 1)) ∧ ∀ i R, f i R < 2 ^ 64 → letI v := skPos J.P R x; letI H (i) := J.P.head (J.P.base t + v i); letI G := H i / 16
      v i < J.P.size t ∧ if H i % 2 = 1 then H i / 2 % 8 = i ∧ if i ≠ 0 then v i < v 0 ∧ H 0 = G * 16 + 1 else
        (J.P.node G = x ∧ J.P.rowOf G = R ∧ J.P.planes G = J.planes R x) ∧ wide R G = f i R else
        J.P.room R ≤ J.P.level x + J.P.gap 1 ∧ light R (v i) (J.P.decode (H i)) = f i R := by
    refine ⟨_, J.ok.cells_eq .., fun i R => ?_⟩
    --> i R : ℕ  ⊢ (long)
    simp only [← planes.eq_1, ← skPos.eq_1]
    have : ¬skStop < 2 ^ 64 := lt_irrefl _
    clear h
    split_ifs <;> simp_all only [not_le, not_not, and_self, implies_true, false_implies]
  simp only [e, skSum_eq] at h ⊢
  --> h : ∑ x_1 ∈ range 5, ∑ R ∈ Ico u (min w (J.P.bound (64 * J.N.group x + (52 - (J.P.level x + J.P.gap ((x_1 + 1) / 2)))))), f x_1 R * (J.A.Weight R + 1) < 2 ^ 64
  --> ⊢ ∃ b, b * J.A.Weight (J.row s x r) ≤ ∑ x_1 ∈ range 5, ∑ R ∈ Ico u (min w (J.P.bound (64 * J.N.group x + (52 - (J.P.level x + J.P.gap ((x_1 + 1) / 2)))))), f x_1 R * (J.A.Weight R + 1) ∧ …
  have mem (i : ℕ) (hi : (i + 1) / 2 < J.planes (J.row s x r) x) := mem_Ico.2 ((mem_Ico.1 hR).imp_right (lt_min · (mem_Ico.1 (row_mem hx hr hi)).2))
  --> mem : ∀ (i : ℕ), (i + 1) / 2 < J.planes (J.row s x r) x → J.row s x r ∈ Ico u (min w (J.P.bound (64 * J.N.group x + (52 - (J.P.level x + J.P.gap ((i + 1) / 2))))))
  dsimp only at hf
  --> hf : ∀ (i R : ℕ), f i R < 2 ^ 64 → skPos J.P R x i < J.P.size t ∧ if … % 2 = 1 then … / 2 % 8 = i ∧ if i ≠ 0 then skPos J.P R x i < skPos J.P R x 0 ∧ J.P.head (J.P.base t + skPos J.P R x 0) = … / 16 * 16 + 1 else (J.P.node (… / 16) = x ∧ J.P.rowOf (… / 16) = R ∧ J.P.planes (… / 16) = J.planes R x) ∧ wide R (… / 16) = f i R else … ∧ light R (skPos J.P R x i) (J.P.decode (J.P.head (J.P.base t + skPos J.P R x i))) = f i R
  generalize J.row s x r = R at *
  --> R : ℕ;  hR : R ∈ Ico u w;  mem : ∀ (i : ℕ), (i + 1) / 2 < J.planes R x → R ∈ …
  --> ⊢ ∃ b, b * J.A.Weight R ≤ … ∧ J.Placed t R x ∧ b < 2 ^ 64 ∧ ∀ (g : ℕ → ℕ → ℕ), J.Fits g → J.Cell g t R x (fun x => wide R x = b) fun x_1 => light R (skPos J.P R x 0) x_1 = b
  have le := @planes_le J R x
  --> le : 0 < J.planes R x ∧ J.planes R x ≤ 3
  have small (i : ℕ) (hi : (i + 1) / 2 < J.planes R x) : f i R < 2 ^ 64 :=
    (term_lt (term_lt h (i := i) (mem_range.2 (by omega))) (mem i hi)).trans_le' (Nat.le_mul_of_pos_right _ (Nat.succ_pos _))
  replace hf (i hi) := hf i R (small i hi)
  --> hf : ∀ (i : ℕ), (i + 1) / 2 < J.planes R x → …
  refine ⟨f 0 R, ?_, fun i hi => (hf i hi).1, small 0 le.1, fun g hg i Q hi wide light => ?_⟩
  --> ⊢ f 0 R * J.A.Weight R ≤ …
  · grw [← single_le_sum_of_canonicallyOrdered (i := 0) (by simp), ← single_le_sum_of_canonicallyOrdered (mem 0 le.1), ← Nat.le_add_right]
  --> e : J.A.cells x t u w wide✝ light✝ = …
  --> hf : ∀ (i : ℕ), (i + 1) / 2 < J.planes R x → skPos J.P R x i < J.P.size t ∧ if … then … ∧ if i ≠ 0 then … else … ∧ wide✝ R … = f i R else … ∧ light✝ R (skPos J.P R x i) … = f i R
  --> g : ℕ → ℕ → ℕ;  hg : J.Fits g;  i : ℕ;  Q : ℝ → Prop;  hi : i / 2 < J.A.Half (t / 3)
  --> wide : ∀ (G : ℕ), J.P.node G = x ∧ J.P.rowOf G = R ∧ J.P.planes G = J.planes R x → (fun x => wide✝ R x = f 0 R) G → ∃ W, (∀ p ≥ J.P.begin t, ∀ c < 2, ∀ (l : ℕ), wideWord (J.env g t p) (J.A.field t) G (i / 2) c l = W c l) ∧ ∃ z, Wide (W (i % 2)) z ∧ Q z
  --> light : ∀ (h : SkHead), J.P.room R ≤ J.P.level x + J.P.gap 1 → (fun x_1 => light✝ R (skPos J.P R x 0) x_1 = f 0 R) h → ∀ p ≥ J.P.begin t, ∃ a c n, (n = 24 ∨ n = 28) ∧ lightWord (J.env g t p) (J.A.field t) h (i / 2) = skPack (skTop (a 0) (c 0) n) (skTop (a 1) (c 1) n) ∧ Q (worth (a (i % 2)) (c (i % 2)) / 2 ^ n)
  --> ⊢ ∃ z, Holds (J.lane g t R x i) (J.planes R x) z ∧ Q z
  clear e h
  obtain ⟨lt, h⟩ := hf 0 le.1
  --> lt : skPos J.P R x 0 < J.P.size t
  have e := hg.entry ht lt hi; have fit := hg.lt ht (addr_lt ht lt hi); have two := i.mod_lt two_pos
  --> fit : J.table g (J.P.begin t + skPos J.P R x 0 * J.A.Half (t / 3) + i / 2) < 2 ^ 64;  two : i % 2 < 2
  dsimp only at e
  split at h <;> rename_i odd
  --> odd : J.P.head (J.P.base t + skPos J.P R x 0) % 2 = 1
  · obtain ⟨zero, hG, b⟩ : _ ∧ _ ∧ _ := h
    --> zero : J.P.head (J.P.base t + skPos J.P R x 0) / 2 % 8 = 0
    --> hG : J.P.node (J.P.head (J.P.base t + skPos J.P R x 0) / 16) = x ∧ J.P.rowOf (J.P.head (J.P.base t + skPos J.P R x 0) / 16) = R ∧ J.P.planes (J.P.head (J.P.base t + skPos J.P R x 0) / 16) = J.planes R x
    --> b : wide✝ R (J.P.head (J.P.base t + skPos J.P R x 0) / 16) = f 0 R
    obtain ⟨W, hW, z, hz, q⟩ := wide _ hG b
    --> W : ℕ → ℕ → ℕ
    --> hW : ∀ p ≥ J.P.begin t, ∀ c < 2, ∀ (l : ℕ), wideWord (J.env g t p) (J.A.field t) (J.P.head (J.P.base t + skPos J.P R x 0) / 16) (i / 2) c l = W c l
    --> z : ℝ;  hz : Wide (W (i % 2)) z;  q : Q z
    replace hW (a b : ℕ) := hW (J.P.begin t + a + b) (by omega)
    --> hW : ∀ (a b c : ℕ), c < 2 → ∀ (l : ℕ), wideWord (J.env g t (J.P.begin t + a + b)) (J.A.field t) … (i / 2) c l = W c l
    have item (c l : ℕ) (hc : c < 2) (hl : l < J.planes R x) (l0 : l ≠ 0) : skPos J.P R x (skItem l c) < skPos J.P R x 0 ∧ J.word g t R x (i / 2) (skItem l c) = W c l := by
      obtain ⟨a, b, c⟩ : (skItem l c + 1) / 2 = l ∧ (skItem l c + 1) % 2 = c ∧ skItem l c ≠ 0 := by rw [skItem]; /-> ⊢ (2 * l + c - 1 + 1) / 2 = l ∧ (2 * l + c - 1 + 1) % 2 = c ∧ 2 * l + c - 1 ≠ 0 -/ omega
      --> ⊢ skPos J.P R x (skItem l c✝) < skPos J.P R x 0 ∧ J.word g t R x (i / 2) (skItem l c✝) = W c✝ l
      obtain ⟨lt, h⟩ := hf _ (a.trans_lt hl)
      --> lt : skPos J.P R x (skItem l c✝) < J.P.size t
      simp only [if_pos c, show ¬J.P.room R ≤ J.P.level x + J.P.gap 1 from fun e => by rw [planes, if_pos e] at hl; omega, false_and, if_false_right] at h
      --> h : J.P.head (J.P.base t + skPos J.P R x (skItem l c✝)) % 2 = 1 ∧ J.P.head (J.P.base t + skPos J.P R x (skItem l c✝)) / 2 % 8 = skItem l c✝ ∧ skPos J.P R x (skItem l c✝) < skPos J.P R x 0 ∧ J.P.head (J.P.base t + skPos J.P R x 0) = J.P.head (J.P.base t + skPos J.P R x (skItem l c✝)) / 16 * 16 + 1
      rw [word, hg.entry ht lt hi, if_pos h.1, oddWord, if_neg fun _ => by omega]
      --> ⊢ … ∧ skCell (J.P.head (J.P.base t + skPos J.P R x (skItem l c✝)) / 2 % 8) (wideWord (J.env g t ((fun v => J.P.begin t + v * J.A.Half (t / 3) + i / 2) (skPos J.P R x (skItem l c✝)))) (J.A.field t) (J.P.head (J.P.base t + skPos J.P R x (skItem l c✝)) / 16) (i / 2)) = W c✝ l
      simp only [h.2.1, h.2.2.1, skCell, a, b, c, max_eq_right (Nat.one_le_iff_ne_zero.2 l0), ↓reduceIte, true_and]
      --> ⊢ wideWord (J.env g t (J.P.begin t + skPos J.P R x (skItem l c✝) * J.A.Half (t / 3) + i / 2)) (J.A.field t) … (i / 2) c✝ l = W c✝ l
      rw [← hW _ _ _ hc, h.2.2.2, index_div (by decide)]
    refine ⟨z, holds_wide hz le.2 two fit (e.trans ?_) fun l a b => (item _ l two a b).2, q⟩
    simp only [odd, oddWord, skCell, zero, hG, hW, Nat.reduceLT, if_true, env_P, Nat.reduceAdd, Nat.reduceMod]
    split
    --> h✝ : J.P.head (J.P.base t + skPos J.P R x 0) % 16 = 1 ∧ 1 < J.planes R x
    --> ⊢ skPack ((J.env g t (J.P.begin t + skPos J.P R x 0 * J.A.Half (t / 3) + i / 2)).In (J.P.begin t + skPos J.P R x 1 * J.A.Half (t / 3) + i / 2) / 2 ^ 32) ((J.env g t (J.P.begin t + skPos J.P R x 0 * J.A.Half (t / 3) + i / 2)).In (J.P.begin t + skPos J.P R x 2 * J.A.Half (t / 3) + i / 2) / 2 ^ 32) = skPack (W 0 1 / 2 ^ 32) (W 1 1 / 2 ^ 32)
    · have (c : ℕ) (hc : c < 2) := item c 1 hc (by omega) one_ne_zero
      --> this : ∀ c < 2, skPos J.P R x (skItem 1 c) < skPos J.P R x 0 ∧ J.word g t R x (i / 2) (skItem 1 c) = W c 1
      rw [← (this 0 two_pos).2, ← (this 1 one_lt_two).2, env_In, env_In]
      --> ⊢ skPack (J.table g … / 2 ^ 32) (J.table g … / 2 ^ 32) = skPack (J.word g t R x (i / 2) (skItem 1 0) / 2 ^ 32) (J.word g t R x (i / 2) (skItem 1 1) / 2 ^ 32)
      exacts [rfl, by gcongr; exacts [hi.pos, (this 1 one_lt_two).1], by gcongr; /-> ⊢ 0 < J.A.Half (t / 3) -/ exacts [hi.pos, (this 0 two_pos).1]]
    --> h✝ : ¬(J.P.head (J.P.base t + skPos J.P R x 0) % 16 = 1 ∧ 1 < J.planes R x)
    --> ⊢ skPack (W 0 1 / 2 ^ 32) (W 1 (max 1 (1 / 2)) / 2 ^ 32) = skPack (W 0 1 / 2 ^ 32) (W 1 1 / 2 ^ 32)
    · rfl
  --> odd : ¬J.P.head (J.P.base t + skPos J.P R x 0) % 2 = 1
  --> h : J.P.room R ≤ J.P.level x + J.P.gap 1 ∧ light✝ R (skPos J.P R x 0) (J.P.decode (J.P.head (J.P.base t + skPos J.P R x 0))) = f 0 R
  obtain ⟨a, c, n, hn, e', q⟩ := light _ h.1 h.2 _ (le_self_add.trans le_self_add)
  --> a c : ℕ → ℕ;  n : ℕ;  hn : n = 24 ∨ n = 28
  --> e' : lightWord (J.env g t (J.P.begin t + ?m.1205 + ?m.1216)) (J.A.field t) (J.P.decode (J.P.head (J.P.base t + skPos J.P R x 0))) (i / 2) = skPack (skTop (a 0) (c 0) n) (skTop (a 1) (c 1) n)
  --> q : Q (worth (a (i % 2)) (c (i % 2)) / 2 ^ n)
  rw [planes, if_pos h.1]
  --> ⊢ ∃ z, Holds (J.lane g t R x i) 1 z ∧ Q z
  exact ⟨_, holds_light a c hn two fit (e.trans ((if_neg odd).trans e')), q⟩

#pace
theorem m_eq (hk : k ≤ J.C.W) : J.S.m k = J.A.Half k * 2 ∧ 0 < J.A.Half k := by
  have := J.ok.even.2.2.2.2 k (by omega)
  --> this : J.S.m k % 2 = 0 ∧ 0 < J.S.m k
  rw [J.ok.Half_eq]
  --> ⊢ J.S.m k = J.S.m k / 2 * 2 ∧ 0 < J.S.m k / 2
  omega

end
end Sketch.Job

end

section -- Sketch.Omega



/-! Owner: helper1. The first vector, and the random matrices. -/
namespace Sketch.Job
open Finset Prog
variable {J : Job} {g : ℕ → ℕ → ℕ} {k b w c i : ℕ}

#pace
theorem noise_line (hk : k < J.C.W) (hb : skNoiseAt J.P J.A.Half k (b + 1) ≤ J.P.start (k + 1)) (hw : w < J.A.Half (k + 1)) (hc : c < 2) (p) :
    Line ((J.env g (3 * (k + 1)) p).Noise c) (skNoiseAt J.P J.A.Half k b + w * (J.A.Half k + 1)) (J.A.Half k) (J.S.gain k)
      (omega J.S k (g k) (J.P.tags k b / 256) (J.P.tags k b % 256) (w * 2 + c)) := by
  obtain ⟨a, ha⟩ : ∃ a, skNoiseAt J.P J.A.Half k b + w * (J.A.Half k + 1) = a := ⟨_, rfl⟩
  rw [ha]
  --> ⊢ Line ((J.env g (3 * (k + 1)) p).Noise c) a (J.A.Half k) (J.S.gain k) …
  rw [skNoiseAt] at ha hb
  --> hb : J.P.start k + (b + 1) * J.A.Half (k + 1) * (J.A.Half k + 1) ≤ J.P.start (k + 1)
  --> ha : J.P.start k + b * J.A.Half (k + 1) * (J.A.Half k + 1) + w * (J.A.Half k + 1) = a
  have lt {u : ℕ} (hu : u < J.A.Half k + 1) : a + u < J.P.start (k + 1) := by nlinarith
  have read {u : ℕ} (hu : u < J.A.Half k + 1) : (J.env g (3 * (k + 1)) p).Noise c (a + u) = J.noise g c (a + u) := by
    interval_cases c <;> simp [env, J.ok.field_eq, (lt hu).not_ge]
  have row {u : ℕ} (hu : u < J.A.Half k + 1) := ite_one.1 (skAll_iff.1 (J.ok.noise.2 k hk) (a + u) (mem_Ico.2 ⟨by omega, lt hu⟩))
  --> row : ∀ {u : ℕ}, u < J.A.Half k + 1 → J.P.rowAt (a + u) = k
  have sub (u : ℕ) : a + u - J.P.start k = (b * J.A.Half (k + 1) + w) * (J.A.Half k + 1) + u := by rw [add_mul]; /-> ⊢ a + u - J.P.start k = b * J.A.Half (k + 1) * (J.A.Half k + 1) + w * (J.A.Half k + 1) + u -/ omega
  have eq (p) : J.noise g c p = skNoise J.P J.S (g (J.P.rowAt p)) c (fun j => if j < p then J.noise g c j else 0) p := fix_eq ..
  refine ⟨have hu := (J.A.Half k).lt_succ_self; ?_, fun u h s hs => have hu := Nat.lt_add_one_of_lt h; ?_⟩ <;> rw [read hu, eq] <;>
    simp only [skNoise, row hu, sub, ← J.ok.Half_eq, index_div hu, Nat.mul_add_mod_of_lt hu, index_div hw, Nat.mul_add_mod_of_lt hw]
  --> hu : J.A.Half k < (J.A.Half k).succ  ⊢ (long)
  · exact (if_neg (lt_irrefl _)).trans (sum_congr rfl fun u hu => by simp [mem_range.1 hu, read (Nat.lt_succ_of_lt (mem_range.1 hu))])
  --> u : ℕ;  h : u < J.A.Half k;  s : ℕ;  hs : s < 2;  hu : u < J.A.Half k + 1  ⊢ (long)
  have lane (f : ℕ → ℕ) (h : f 0 < 2 ^ 32) : skLane (f 0 + f 1 * 2 ^ 32) s = f s := by rw [skLane]; /-> ⊢ (if s = 0 then (f 0 + f 1 * 2 ^ 32) % 2 ^ 32 else (f 0 + f 1 * 2 ^ 32) / 2 ^ 32) = f s -/ interval_cases s <;> split <;> omega
  have := J.gain k hk
  --> this : J.S.gain k < 2 ^ 19  ⊢ (long)
  rw [if_pos h, lane (fun t => ite _ (_ + ite (_ = _ + t) _ _) (_ * gauss _ (_ / _ ^ t))), omega, index_div hs, Nat.mul_add_mod_of_lt hs]
  · have := (m_eq (k := k + 1) hk).1
    --> this : J.S.m (k + 1) = J.A.Half (k + 1) * 2  ⊢ (long)
    split_ifs <;> first | omega | push_cast; ring
  --> ⊢ (if J.P.tags k b = 0 ∧ u < J.A.Half (k + 1) then J.S.gain k * 2048 + if w * 2 + c = u * 2 + 0 then 2 ^ 24 else 0 else J.S.gain k * gauss J.S.Alias (g k (noiseIndex (J.P.tags k b / 256) (J.P.tags k b % 256) (w * 2 + c) u) / (2 ^ 31) ^ 0)) < 2 ^ 32
  split_ifs
  --> h✝¹ : J.P.tags k b = 0 ∧ u < J.A.Half (k + 1);  h✝ : w * 2 + c = u * 2 + 0
  --> ⊢ J.S.gain k * 2048 + 2 ^ 24 < 2 ^ 32
  exacts [by omega, by omega, (Nat.mul_lt_mul'' this (gauss_lt ..)).trans (by decide)]

#pace
theorem acc_congr {f f' : ℕ → ℕ} (h : ∀ l, f l = f' l) : skAcc (fun _ l => f l) b 0 i = skAcc (fun _ l => f' l) b 0 i := by rw [funext h]

#pace
theorem mixes_ok {x} (hx : x ∈ J.nodes 1 k) (hk : k ≤ J.C.W) : J.A.mixed (k - 1) x = 1 := (if_neg (by omega)).symm.trans (each J.ok.mixes hx)

variable (hg : J.Fits g)
include hg

#pace
theorem start_good : J.Good g 1 0 0 0 fun _ _ => 2 ^ 12 * J.P.one := fun x hx r hr => by
  --> ⊢ J.Placed 0 (J.row 1 x r) x ∧ Holds (J.lane g 0 (J.row 1 x r) x 0) (J.planes (J.row 1 x r) x) ((fun x x_1 => 2 ^ 12 * ↑J.P.one) x r)
  obtain ⟨b, -, a, lt, h⟩ := cells_ok hx hr (by simp [layer_ok hx]) ((ite_one.1 ((J.ok.mixed_eq ..).symm.trans (mixes_ok hx (Nat.zero_le _)))).trans_lt (by decide))
    ((listed (live_ok hx hr).listed).2.2 _ _ (by omega))
  --> b : ℕ;  a : J.Placed (3 * J.N.layer x) (J.row 1 x r) x;  lt : b < 2 ^ 64
  simp only [layer_ok hx, mul_zero, lt_irrefl, false_and, if_false] at a h
  --> a : J.Placed 0 (J.row 1 x r) x
  refine ⟨a, exists_eq_right.1 (h g hg 0 _ (m_eq (Nat.zero_le _)).2 (fun G hG _ => ?_) fun _ _ e => (e.not_gt lt).elim)⟩
  --> G : ℕ;  hG : J.P.node G = x ∧ J.P.rowOf G = J.row 1 x r ∧ J.P.planes G = J.planes (J.row 1 x r) x
  --> x✝ : (fun x_1 => (if True ∨ 0 < if J.P.tags (0 - 1) (J.P.noise (J.P.spect (J.row 1 x r)) x) = J.N.tag (J.P.spect (J.row 1 x r)) % 256 * 256 + J.N.tag x % 256 ∧ skNoiseAt J.P J.A.Half (0 - 1) (J.P.noise (J.P.spect (J.row 1 x r)) x + 1) ≤ J.P.start (0 - 1 + 1) then skNoiseAt J.P J.A.Half (0 - 1) (J.P.noise (J.P.spect (J.row 1 x r)) x) + 1 else 0 then 0 else skStop) = b) G
  --> ⊢ ∃ W, (∀ p ≥ J.P.begin 0, ∀ c < 2, ∀ (l : ℕ), wideWord (J.env g 0 p) (J.A.field 0) G (0 / 2) c l = W c l) ∧ ∃ z, Wide (W (0 % 2)) z ∧ z = (fun x x_1 => 2 ^ 12 * ↑J.P.one) x r
  refine ⟨fun c => skAcc (fun _ l => 2 ^ 63 + (1 - (c + l)) * J.P.one * 2 ^ 37) 24 0, fun _ _ c _ l => ?_, _,
    wide_acc (fun _ l => (1 - l : ℕ) * J.P.one * 2 ^ 36) (.inl rfl) (by decide) fun _ _ _ _ _ => by simp; ring, by simp [sum_range_succ, skPlane]; /-> ⊢ ↑J.P.one * 2 ^ 36 / 2 ^ 24 = 2 ^ 12 * ↑J.P.one -/ ring⟩
  --> x✝¹ : x✝² ≥ J.P.begin 0;  c : ℕ;  x✝ : c < 2;  l : ℕ
  --> ⊢ wideWord (J.env g 0 x✝²) (J.A.field 0) G (0 / 2) c l = (fun c => skAcc (fun x l => 2 ^ 63 + (1 - (c + l)) * J.P.one * 2 ^ 37) 24 0) c l
  have : J.A.field 0 0 = 3 ∧ J.A.field 0 6 = J.P.one := by simp [J.ok.field_eq]
  simp only [wideWord, skMixes, this, env_P, hG, Nat.reduceEqDiff, ↓reduceIte, Nat.zero_div, zero_add]
  --> ⊢ skAcc (fun j l => if l < J.planes (J.row 1 x r) x then … else 2 ^ 63) 24 0 l = skAcc (fun x l => 2 ^ 63 + (1 - (c + l)) * J.P.one * 2 ^ 37) 24 0 l
  generalize skAcc = F
  --> F : (ℕ → ℕ → ℕ) → ℕ → ℕ → ℕ → ℕ  ⊢ F … 24 0 l = F … 24 0 l
  refine congrArg (F · 24 0 l) (funext₂ fun _ l => ?_)
  --> x✝² : x✝³ ≥ J.P.begin 0  ⊢ (if l < J.planes (J.row 1 x r) x then … else 2 ^ 63) = …
  rw [ite_eq_left_iff]
  --> ⊢ ¬l < J.planes (J.row 1 x r) x → 2 ^ 63 = 2 ^ 63 + (1 - (c + l)) * J.P.one * 2 ^ 37
  intro h
  --> h : ¬l < J.planes (J.row 1 x r) x
  rw [show 1 - (c + l) = 0 by have := @planes_le J (J.row 1 x r) x; omega, zero_mul, zero_mul, add_zero]

#pace
theorem mix_good {z} (hk : k < J.C.W) (hi : i / 2 < J.A.Half (k + 1)) (good : J.Good g 1 (k + 1) (3 * k + 2) 0 z) : J.Good g 1 (k + 1) (3 * (k + 1)) i
    fun x r => ∑ j ∈ range (J.S.m k), omega J.S k (g k) (J.tag 0 r) (J.tag 1 x) i j * J.vec g k j x r := fun x hx r hr => by
  --> ⊢ J.Placed (3 * (k + 1)) (J.row 1 x r) x ∧ Holds (J.lane g (3 * (k + 1)) (J.row 1 x r) x i) (J.planes (J.row 1 x r) x) ((fun x r => ∑ j ∈ range (J.S.m k), omega J.S k (g k) (J.tag 0 r) (J.tag 1 x) i j * J.vec g k j x r) x r)
  obtain ⟨b, -, a, lt, h⟩ := cells_ok hx hr (by rw [(layer_ok hx).2.2]; omega) ((ite_one.1 ((J.ok.mixed_eq ..).symm.trans (mixes_ok hx hk))).trans_lt (by decide))
    ((listed (live_ok hx hr).listed).2.2 _ _ (by omega))
  --> b : ℕ;  a : J.Placed (3 * J.N.layer x) (J.row 1 x r) x;  lt : b < 2 ^ 64
  have spect := (listed (live_ok hx hr).listed).1; have two := i.mod_lt two_pos
  --> spect : J.P.spect (J.row 1 x r) = r;  two : i % 2 < 2
  have read {p u l c : ℕ} (hp : J.P.begin (3 * (k + 1)) ≤ p) (hu : u < J.A.Half k) (hl : l < J.planes (J.row 1 x r) x) (hc : c < 2) :=
    hg.read (by omega) ((good x hx r hr).1 (skItem l c) (by rw [skItem]; omega)) (hu.trans_eq (by congr 1; omega)) hp
  simp only [layer_ok hx, Nat.add_sub_cancel, spect, show (3 * k + 2) / 3 = k by omega, show 3 * k + 2 + 1 = 3 * (k + 1) from rfl, vec, hr, if_true] at a h read ⊢
  --> a : J.Placed (3 * (k + 1)) (J.row 1 x r) x
  --> ⊢ … ∧ Holds … (J.planes (J.row 1 x r) x) (∑ x_1 ∈ range (J.S.m k), omega J.S k (g k) (J.tag 0 r) (J.tag 1 x) i x_1 * J.stored g (3 * k + 2) (J.row 1 x r) x x_1)
  generalize J.row 1 x r = R at *
  --> R : ℕ;  spect : J.P.spect R = r;  a : J.Placed (3 * (k + 1)) R x
  --> read : ∀ {p u l c : ℕ}, J.P.begin (3 * (k + 1)) ≤ p → u < J.A.Half k → l < J.planes R x → c < 2 → J.P.begin (3 * k + 2) + skPos J.P R x (skItem l c) * J.A.Half k + u < 2 ^ 32 ∧ (J.env g (3 * (k + 1)) p).In (J.P.begin (3 * k + 2) + skPos J.P R x (skItem l c) * J.A.Half k + u) = J.word g (3 * k + 2) R x u (skItem l c) ∧ J.word g (3 * k + 2) R x u (skItem l c) < 2 ^ 64
  --> ⊢ J.Placed (3 * (k + 1)) R x ∧ Holds (J.lane g (3 * (k + 1)) R x i) (J.planes R x) (∑ x_1 ∈ range (J.S.m k), … * J.stored g (3 * k + 2) R x x_1)
  have f : letI f := J.A.field (3 * (k + 1)); f 0 = 0 ∧ f 4 = J.A.Half k ∧ f 6 = J.S.gain k ∧ f 7 = J.P.begin (3 * k + 2) := by simp [J.ok.field_eq]; /-> ⊢ J.P.begin (3 * (k + 1) - 1) = J.P.begin (3 * k + 2) -/ rfl
  refine ⟨a, ?_⟩
  --> ⊢ Holds (J.lane g (3 * (k + 1)) R x i) (J.planes R x) (∑ x_1 ∈ range (J.S.m k), omega J.S k (g k) (J.tag 0 r) (J.tag 1 x) i x_1 * J.stored g (3 * k + 2) R x x_1)
  let a := skNoiseAt J.P J.A.Half k (J.P.noise r x) + i / 2 * (J.A.Half k + 1)
  let N := (J.env g (3 * (k + 1)) 0).Noise
  let y (p l) := worth (line ((J.env g (3 * (k + 1)) p).Noise (i % 2)) a (J.A.Half k) (J.S.gain k) fun u c => skLane (J.word g (3 * k + 2) R x u (skItem l c)) (skHalf l c))
  have sum (p) (h : J.P.tags k (J.P.noise r x) = J.N.tag r % 256 * 256 + J.N.tag x % 256 ∧ _) := sum_congr (s₁ := range (J.planes R x)) rfl fun l hl =>
    congrArg (· / 2 ^ skPlane l) (show y p l _ / _ = _ from (noise_line hk h.2 hi two p).worth fun u hu c hc => lane_lt (read le_rfl hu (mem_range.1 hl) hc).2.2 _)
  replace sum (p h) := (sum p h).trans (c := ∑ j ∈ range (J.S.m k), omega J.S k (g k) (J.tag 0 r) (J.tag 1 x) i j * J.stored g (3 * k + 2) R x j) <| by
    --> p : ℕ
    --> h : J.P.tags k (J.P.noise r x) = J.N.tag r % 256 * 256 + J.N.tag x % 256 ∧ skNoiseAt J.P J.A.Half k (J.P.noise r x + 1) ≤ J.P.start (k + 1)
    --> ⊢ ∑ l ∈ range (J.planes R x), (∑ u ∈ range (J.A.Half k), ∑ s ∈ range 2, omega J.S k (g k) (J.P.tags k (J.P.noise r x) / 256) (J.P.tags k (J.P.noise r x) % 256) (i / 2 * 2 + i % 2) (u * 2 + s) * worth (skLane (J.word g (3 * k + 2) R x u (skItem l s)) (skHalf l s)) 1) / 2 ^ skPlane l = ∑ j ∈ range (J.S.m k), omega J.S k (g k) (J.tag 0 r) (J.tag 1 x) i j * J.stored g (3 * k + 2) R x j
    simp only [h.1, index_div (Nat.mod_lt _ (show 0 < 256 by decide)), Nat.mul_add_mod_self_right, Nat.mod_mod, Nat.div_add_mod', sum_div, sum_comm (s := range (J.planes ..)), (m_eq hk.le).1, sum_groups]
    --> ⊢ ∑ x_1 ∈ range (J.A.Half k), ∑ y ∈ range 2, ∑ x_2 ∈ range (J.planes R x), omega J.S k (g k) (J.N.tag r % 256) (J.N.tag x % 256) i (x_1 * 2 + y) * worth (skLane (J.word g (3 * k + 2) R x x_1 (skItem x_2 y)) (skHalf x_2 y)) 1 / 2 ^ skPlane x_2 = ∑ k_1 ∈ range (J.A.Half k), ∑ t ∈ range 2, omega J.S k (g k) (J.tag 0 r) (J.tag 1 x) i (k_1 * 2 + t) * J.stored g (3 * k + 2) R x (k_1 * 2 + t)
    congr! 2 with u _ c hc
    --> u : ℕ;  a✝ : u ∈ range (J.A.Half k);  c : ℕ;  hc : c ∈ range 2
    --> ⊢ ∑ x_1 ∈ range (J.planes R x), omega J.S k (g k) (J.N.tag r % 256) (J.N.tag x % 256) i (u * 2 + c) * worth (skLane (J.word g (3 * k + 2) R x u (skItem x_1 c)) (skHalf x_1 c)) 1 / 2 ^ skPlane x_1 = omega J.S k (g k) (J.tag 0 r) (J.tag 1 x) i (u * 2 + c) * J.stored g (3 * k + 2) R x (u * 2 + c)
    simp only [stored, lane, plane, index_div (mem_range.1 hc), Nat.mul_add_mod_of_lt (mem_range.1 hc), mul_sum, mul_div_assoc, (node_ok hx).tag, (node_ok (mem_filter.1 (mem_filter.1 hr).1).1).tag]
  refine exists_eq_right.1 (h g hg i _ (by simpa) (fun G hG e => ?_) fun h one e p hp => ?_) <;> have ok := not_not.1 (stop_lt.1 ((ite_not ..).trans_lt (e.trans_lt lt))).1
  --> G : ℕ;  hG : J.P.node G = x ∧ J.P.rowOf G = R ∧ J.P.planes G = J.planes R x
  --> e : (fun x_1 => (if k + 1 = 0 ∨ 0 < if J.P.tags k (J.P.noise r x) = J.N.tag r % 256 * 256 + J.N.tag x % 256 ∧ skNoiseAt J.P J.A.Half k (J.P.noise r x + 1) ≤ J.P.start (k + 1) then skNoiseAt J.P J.A.Half k (J.P.noise r x) + 1 else 0 then 0 else skStop) = b) G
  --> ok : k + 1 = 0 ∨ 0 < if J.P.tags k (J.P.noise r x) = J.N.tag r % 256 * 256 + J.N.tag x % 256 ∧ skNoiseAt J.P J.A.Half k (J.P.noise r x + 1) ≤ J.P.start (k + 1) then skNoiseAt J.P J.A.Half k (J.P.noise r x) + 1 else 0
  --> ⊢ ∃ W, (∀ p ≥ J.P.begin (3 * (k + 1)), ∀ c < 2, ∀ (l : ℕ), wideWord (J.env g (3 * (k + 1)) p) (J.A.field (3 * (k + 1))) G (i / 2) c l = W c l) ∧ ∃ z, Wide (W (i % 2)) z ∧ z = ∑ x_1 ∈ range (J.S.m k), …
  · replace ok := (ite_ne_right_iff.1 (ok.resolve_left k.succ_ne_zero).ne').1
    --> ok : J.P.tags k (J.P.noise r x) = J.N.tag r % 256 * 256 + J.N.tag x % 256 ∧ skNoiseAt J.P J.A.Half k (J.P.noise r x + 1) ≤ J.P.start (k + 1)
    refine ⟨fun c => skAcc (fun _ l => if l < J.planes R x then skExact (line (N c) a (J.A.Half k) (J.S.gain k) fun u c => skLane (J.word g (3 * k + 2) R x u (skItem l c)) (skHalf l c))
      (N c (a + J.A.Half k)) else 2 ^ 63) 24 0, fun p hp c _ l => ?_, _, wide_acc (fun _ l => if l < J.planes R x then y 0 l (N (i % 2) (a + J.A.Half k)) else 0) (.inl rfl) (by decide)
      fun _ _ _ _ => by split; exacts [exact_worth, exact_zero], .trans ?_ (sum 0 ok)⟩
    --> p : ℕ;  hp : p ≥ J.P.begin (3 * (k + 1));  c : ℕ;  x✝ : c < 2;  l : ℕ
    --> ⊢ … = (fun c => skAcc (fun x_1 l => if l < J.planes R x then skExact (line (N c) a (J.A.Half k) (J.S.gain k) fun u c => skLane (J.word g (3 * k + 2) R x u (skItem l c)) (skHalf l c)) (N c (a + J.A.Half k)) else 2 ^ 63) 24 0) c l
    · simp only [wideWord, skMixes, f, env_P, hG, Nat.reduceEqDiff, ↓reduceIte]
      --> ⊢ skAcc (fun j l => if l < J.planes R x then skLine (J.env g (3 * (k + 1)) p) (J.A.Half k) (J.S.gain k) (J.P.begin (3 * k + 2) + J.A.look G (skItem l 0 + 5) * J.A.Half k) (J.P.begin (3 * k + 2) + J.A.look G (skItem l 1 + 5) * J.A.Half k) (skHalf l 1) c (J.A.look G 10 + i / 2 * (J.A.Half k + 1)) else 2 ^ 63) 24 0 l = skAcc … 24 0 l
      refine acc_congr fun l => ite_congr rfl (fun hl => ?_) fun _ => rfl
      --> hl : l < J.planes R x
      --> ⊢ skLine (J.env g (3 * (k + 1)) p) (J.A.Half k) (J.S.gain k) (J.P.begin (3 * k + 2) + J.A.look G (skItem l 0 + 5) * J.A.Half k) (J.P.begin (3 * k + 2) + J.A.look G (skItem l 1 + 5) * J.A.Half k) (skHalf l 1) c (J.A.look G 10 + i / 2 * (J.A.Half k + 1)) = skExact (line (N c) a (J.A.Half k) (J.S.gain k) fun u c => skLane (J.word g (3 * k + 2) R x u (skItem l c)) (skHalf l c)) (N c (a + J.A.Half k))
      have (c : ℕ) (hc : c < 2) : J.A.look G (skItem l c + 5) = skPos J.P R x (skItem l c) := by
        simp [J.ok.look_eq, hG, show skItem l c + 5 < 10 by have := @planes_le J R x; rw [skItem]; /-> this : 0 < J.planes R x ∧ J.planes R x ≤ 3  ⊢ 2 * l + c - 1 + 5 < 10 -/ omega]
      simp +contextual only [skLine, this, Nat.reduceLT, show J.A.look G 10 = skNoiseAt J.P J.A.Half k (J.P.noise r x) by simp [J.ok.look_eq, J.ok.rest_eq, hG, spect, layer_ok hx],
        fun u c hu => read (u := u) (c := c) hp (mem_range.1 hu) hl, line, skHalf, Nat.zero_sub]
      rfl
    --> ⊢ ∑ j ∈ range (0 + 1), ∑ l ∈ range 3, (if l < J.planes R x then y 0 l (N (i % 2) (a + J.A.Half k)) else 0) / 2 ^ (24 + 18 * j) / 2 ^ skPlane l = ∑ l ∈ range (J.planes R x), y 0 l ((J.env g (3 * (k + 1)) 0).Noise (i % 2) (skNoiseAt J.P J.A.Half k (J.P.noise r x) + i / 2 * (J.A.Half k + 1) + J.A.Half k)) / 2 ^ 24 / 2 ^ skPlane l
    simp only [zero_add, sum_range_one, ite_div, zero_div, ← mem_range, sum_ite_mem, range_inter_range, min_eq_right planes_le.2]
    --> ⊢ ∑ x ∈ range (J.planes R x), y 0 x (N (i % 2) (a + J.A.Half k)) / 2 ^ (24 + 18 * 0) / 2 ^ skPlane x = …
    rfl
  --> h : SkHead;  one : J.P.room R ≤ J.P.level x + J.P.gap 1
  --> e : (fun x_1 => (if 0 < k + 1 ∧ J.A.Half k ≤ 21 ∧ x_1.some ≠ 0 ∧ x_1.input = J.P.begin (3 * k + 2) + skPos J.P R x 0 * J.A.Half k ∧ (if J.P.tags k (J.P.noise r x) = J.N.tag r % 256 * 256 + J.N.tag x % 256 ∧ skNoiseAt J.P J.A.Half k (J.P.noise r x + 1) ≤ J.P.start (k + 1) then skNoiseAt J.P J.A.Half k (J.P.noise r x) + 1 else 0) = x_1.noise + 1 then 0 else skStop) = b) h
  --> p : ℕ;  hp : p ≥ J.P.begin (3 * (k + 1))
  --> ok : 0 < k + 1 ∧ J.A.Half k ≤ 21 ∧ h.some ≠ 0 ∧ h.input = J.P.begin (3 * k + 2) + skPos J.P R x 0 * J.A.Half k ∧ (if J.P.tags k (J.P.noise r x) = J.N.tag r % 256 * 256 + J.N.tag x % 256 ∧ skNoiseAt J.P J.A.Half k (J.P.noise r x + 1) ≤ J.P.start (k + 1) then skNoiseAt J.P J.A.Half k (J.P.noise r x) + 1 else 0) = h.noise + 1
  --> ⊢ ∃ a c n, (n = 24 ∨ n = 28) ∧ lightWord (J.env g (3 * (k + 1)) p) (J.A.field (3 * (k + 1))) h (i / 2) = skPack (skTop (a 0) (c 0) n) (skTop (a 1) (c 1) n) ∧ worth (a (i % 2)) (c (i % 2)) / 2 ^ n = ∑ x_1 ∈ range (J.S.m k), …
  obtain ⟨-, le, some, input, e⟩ := ok
  --> le : J.A.Half k ≤ 21;  some : h.some ≠ 0
  --> input : h.input = J.P.begin (3 * k + 2) + skPos J.P R x 0 * J.A.Half k;  e : … = h.noise + 1
  have ok := (ite_ne_right_iff.1 (e.trans_ne (Nat.succ_ne_zero _))).1
  --> ok : J.P.tags k (J.P.noise r x) = J.N.tag r % 256 * 256 + J.N.tag x % 256 ∧ skNoiseAt J.P J.A.Half k (J.P.noise r x + 1) ≤ J.P.start (k + 1)
  rw [if_pos ok, add_left_inj] at e
  --> e : skNoiseAt J.P J.A.Half k (J.P.noise r x) = h.noise
  simp only [lightWord, some, f, zero_ne_one, if_false, input]
  --> ⊢ ∃ a c n, (n = 24 ∨ n = 28) ∧ skMix (J.env g (3 * (k + 1)) p) (J.A.Half k) (J.S.gain k) (J.P.begin (3 * k + 2) + skPos J.P R x 0 * J.A.Half k) (h.noise + i / 2 * (J.A.Half k + 1)) = … ∧ …
  rw [skMix_eq (J.word g (3 * k + 2) R x · 0) ⟨(m_eq hk.le).2, le⟩ fun u hu => by simpa only [show skItem 0 0 = 0 from rfl] using read hp hu planes_le.1 two_pos, ← e]
  refine ⟨fun c => line (N c) a (J.A.Half k) (J.S.gain k) fun u => skLane (J.word g (3 * k + 2) R x u 0), fun c => N c (a + J.A.Half k), 24, .inl rfl, rfl, .trans ?_ (sum p ok)⟩
  --> ⊢ worth ((fun c => line (N c) a (J.A.Half k) (J.S.gain k) fun u => skLane (J.word g (3 * k + 2) R x u 0)) (i % 2)) ((fun c => N c (a + J.A.Half k)) (i % 2)) / 2 ^ 24 = ∑ l ∈ range (J.planes R x), y p l ((J.env g (3 * (k + 1)) p).Noise (i % 2) (skNoiseAt J.P J.A.Half k (J.P.noise r x) + i / 2 * (J.A.Half k + 1) + J.A.Half k)) / 2 ^ 24 / 2 ^ skPlane l
  rw [planes, if_pos one, sum_range_one]
  --> ⊢ … = y p 0 … / 2 ^ 24 / 2 ^ skPlane 0
  exact (div_one _).symm

end Sketch.Job

end

section -- Sketch.Half


/-! Owner: helper1. A half step, and its rounding error. -/
namespace Sketch.Job
open Finset Prog
variable {J : Job} {g : ℕ → ℕ → ℕ} {z : ℕ → ℕ → ℝ} {s k x r R u n j l i lo minus plus : ℕ}

#pace
theorem holds_sum {U : Finset ℕ} {f : ℕ → ℕ → ℝ} {z : ℕ → ℝ} (d σ : ℕ → ℕ) (h : ∀ u ∈ U, ∃ n, l < n ∧ Holds (f u) n (z u)) :
    |∑ i ∈ range (l + 1), (∑ u ∈ U, (-1) ^ σ u * d u * f u i) / 2 ^ skPlane i - ∑ u ∈ U, (-1) ^ σ u * d u * z u| ≤ (∑ u ∈ U, d u : ℕ) * (1.001 / 2 ^ (27 * l + 1)) := by
  simp only [sum_div, sum_comm (t := U), mul_div_assoc, ← mul_sum, ← sum_sub_distrib, ← mul_sub, Nat.cast_sum, sum_mul]
  --> ⊢ |∑ x ∈ U, (-1) ^ σ x * ↑(d x) * (∑ i ∈ range (l + 1), f x i / 2 ^ skPlane i - z x)| ≤ ∑ i ∈ U, ↑(d i) * (1.001 / 2 ^ (27 * l + 1))
  refine (abs_sum_le_sum_abs ..).trans (sum_le_sum fun u hu => (h u hu).elim fun _ h => ?_)
  --> u : ℕ;  hu : u ∈ U;  h : l < x✝ ∧ Holds (f u) x✝ (z u)
  --> ⊢ |(-1) ^ σ u * ↑(d u) * (∑ i ∈ range (l + 1), f u i / 2 ^ skPlane i - z u)| ≤ ↑(d u) * (1.001 / 2 ^ (27 * l + 1))
  grw [abs_mul, h.2 l h.1, abs_mul, abs_neg_one_pow, one_mul, Nat.abs_cast]

#pace
theorem holds_nested {U : ℕ → Finset ℕ} {f : ℕ → ℕ → ℝ} {z : ℕ → ℝ} (d σ : ℕ → ℕ) (h3 : U 3 = ∅) (hU : ∀ l < 3, U (l + 1) ⊆ U l)
    (h : ∀ l < 3, ∀ u ∈ U l, ∃ n, l < n ∧ Holds (f u) n (z u)) :
    |∑ l ∈ range 3, (∑ u ∈ U l, (-1) ^ σ u * d u * f u l) / 2 ^ skPlane l - ∑ u ∈ U 0, (-1) ^ σ u * d u * z u| ≤
      ∑ l ∈ range 3, (∑ u ∈ U l, d u - ∑ u ∈ U (l + 1), d u : ℕ) * (1.001 / 2 ^ (27 * l + 1) : ℝ) := by
  refine le_trans ?_ (sum_le_sum fun l hl => Nat.eq_sub_of_add_eq (sum_sdiff (f := d) (hU l (mem_range.1 hl))) ▸
    holds_sum d σ fun u hu => h l (mem_range.1 hl) u (mem_sdiff.1 hu).1)
  --> ⊢ … ≤ ∑ i ∈ range 3, |∑ i_1 ∈ range (i + 1), (∑ u ∈ U i \ U (i + 1), (-1) ^ σ u * ↑(d u) * f u i_1) / 2 ^ skPlane i_1 - ∑ u ∈ U i \ U (i + 1), (-1) ^ σ u * ↑(d u) * z u|
  refine le_of_eq_of_le (congrArg _ ?_) (abs_sum_le_sum_abs ..)
  --> ⊢ … = ∑ i ∈ range 3, (… - …)
  simp only [sum_range_succ, sum_range_zero, sum_sdiff_eq_sub (hU 0 three_pos), sum_sdiff_eq_sub (hU 1 (by decide)), Nat.reduceAdd, h3, sdiff_empty]
  ring

#pace
theorem terms_mono {j' l'} (h : j' ≤ j ∧ J.P.gap l' ≤ J.P.gap l) : J.terms R x j l ⊆ J.terms R x j' l' := by
  simp only [subset_iff, terms, cut, mem_filter, and_assoc]
  --> ⊢ ∀ ⦃x_1 : ℕ⦄, x_1 ∈ J.slots x ∧ J.P.order x_1 / 128 = J.P.key R ∧ J.lev x_1 < J.P.room R - J.P.gap l ∧ j ≤ skExtra J.P x (J.P.room R - J.P.gap l) → x_1 ∈ J.slots x ∧ J.P.order x_1 / 128 = J.P.key R ∧ J.lev x_1 < J.P.room R - J.P.gap l' ∧ j' ≤ skExtra J.P x (J.P.room R - J.P.gap l')
  exact fun _ => .imp_right (by unfold skExtra; /-> ⊢ J.P.order x✝ / 128 = J.P.key R ∧ J.lev x✝ < J.P.room R - J.P.gap l ∧ j ≤ (J.P.room R - J.P.gap l + 8 - J.P.fine x) / 9 → J.P.order x✝ / 128 = J.P.key R ∧ J.lev x✝ < J.P.room R - J.P.gap l' ∧ j' ≤ (J.P.room R - J.P.gap l' + 8 - J.P.fine x) / 9 -/ omega)

#pace
theorem pre_eq (i) : J.A.Pre i = ∑ u ∈ range i, J.A.Slot u / 2 ^ 35 := (J.ok.Pre_eq i).trans (fix_prefixSum ..)

#pace
theorem spect_mem (hr : r ∈ J.spects s (k + 1) x) : r ∈ J.nodes (1 - s) (k + s) := by simpa only [Nat.succ_add_sub_one] using (mem_filter.1 hr).1

variable (hx : x ∈ J.nodes s (k + 1)) (hr : r ∈ J.spects s (k + 1) x) (hR : J.row s x r = R)
include hx

#pace
theorem third : (3 * k + s) / 3 = k ∧ (3 * k + s + 1) / 3 = k ∧ J.A.field (3 * k + s + 1) 0 = 1 ∧ J.A.field (3 * k + s + 1) 3 = J.A.Half k := by
  have := (valid hx).1
  --> this : s < 2
  interval_cases s <;> simp [J.ok.field_eq, add_assoc, Nat.mul_add_div]

include hr hR

#pace
theorem input_ok (hu : u ∈ J.terms R x j l) : letI R' := J.row (1 - s) r (J.src u)
    J.src u ∈ J.live (1 - s) (k + s) r ∧ J.P.level x + J.P.gap l < J.P.room R ∧ J.P.level r + J.P.gap l < J.P.room R' ∧ J.A.Slot (J.P.copy x j + u) / 2 ^ 35 = J.digit u j ∧
    ∀ i w, skAt (J.A.Slot (J.P.copy x j + u)) (J.P.off r i * J.A.Half k + w) = (J.P.begin (3 * k + s) + skPos J.P R' r i * J.A.Half k + w) % 2 ^ 32 := by
  simp only [terms, cut, mem_filter] at hu
  --> hu : (u ∈ J.slots x ∧ J.P.order u / 128 = J.P.key R ∧ J.lev u < J.P.room R - J.P.gap l) ∧ j ≤ skExtra J.P x (J.P.room R - J.P.gap l)
  obtain ⟨⟨hu, key, lt⟩, hj⟩ := hu
  --> hj : j ≤ skExtra J.P x (J.P.room R - J.P.gap l);  hu : u ∈ J.slots x
  --> key : J.P.order u / 128 = J.P.key R;  lt : J.lev u < J.P.room R - J.P.gap l
  have row := hR ▸ row_ok hx hr (u := 0) (by rw [room, hR]; /-> ⊢ 0 < J.P.room R -/ omega)
  --> row : J.Row s R x r
  obtain ⟨a, b, c⟩ := (slot_ok hx hu).used lt (key ▸ (Nat.sub_le ..).trans row.top) hj
  --> a : J.P.origin (J.P.copy x j + u) = u * 8 + j;  b : J.P.level x ≤ J.lev u
  --> c : 52 ≤ J.lev u + J.P.room (J.A.input x (J.src u))
  have e : J.src u ∈ J.spects (1 - s) (k + s) r ∧ J.A.input x (J.src u) = J.row (1 - s) r (J.src u) := by
    have := (slot_ok hx hu).order; have := row.key
    --> this✝ : J.P.order u / 64 + J.C.neg (J.ent u) = (1 - s) * J.cls (J.src u) * 2 + 1 ∧ J.C.neg (J.ent u) < 2
    --> this : J.P.key R = (1 - s) * J.cls r
    obtain ⟨rfl, -⟩ | ⟨rfl, e⟩ := (mem_filter.1 hr).2 <;> simp [spects, src_mem hx hu, J.ok.input_eq, skInput, layer_ok hx, Job.row, ← cls.eq_1] <;> [omega; rw [e]]
  have := row.le; have := (node_ok hx).fine
  --> this✝ : J.P.level r + J.P.room R ≤ 52;  this : 16 ≤ J.P.fine x
  rw [skExtra] at hj
  --> hj : j ≤ (J.P.room R - J.P.gap l + 8 - J.P.fine x) / 9
  rw [e.2] at c
  --> c : 52 ≤ J.lev u + J.P.room (J.row (1 - s) r (J.src u))
  refine ⟨mem_filter.2 ⟨e.1, by unfold room; omega⟩, by omega, by omega, ?_⟩
  --> ⊢ J.A.Slot (J.P.copy x j + u) / 2 ^ 35 = J.digit u j ∧ ∀ (i w : ℕ), skAt (J.A.Slot (J.P.copy x j + u)) (J.P.off r i * J.A.Half k + w) = (J.P.begin (3 * k + s) + skPos J.P (J.row (1 - s) r (J.src u)) r i * J.A.Half k + w) % 2 ^ 32
  have h8 : j < 8 ∧ j ≠ 7 := by omega
  simp only [J.ok.Slot_eq, a, J.ok.slot_eq, index_div h8.1, Nat.mul_add_mod_of_lt h8.1, h8.2, if_false, (slot_ok hx hu).dst, J.ok.From_eq, layer_ok hx, side (valid hx).1,
    index_div (Nat.mod_lt _ (Nat.two_pow_pos 32)), ← ent.eq_1, ← src.eq_1, e.2, Nat.add_sub_cancel, digit, skPos, skAt_eq]
  clear * -
  generalize J.P.addr _ = a, J.A.Half k = h
  --> a h : ℕ
  --> ⊢ (skDigit (J.C.digit (J.ent u)) j * 2 ^ 35 + (h * 2 ^ 32 + J.P.begin (3 * k + s) % 2 ^ 32 + a * h) % 2 ^ 32) / 2 ^ 35 = skDigit (J.C.digit (J.ent u)) j ∧ ∀ (i w : ℕ), (skDigit (J.C.digit (J.ent u)) j * 2 ^ 35 + (h * 2 ^ 32 + J.P.begin (3 * k + s) % 2 ^ 32 + a * h) % 2 ^ 32 + (J.P.off r i * h + w)) % 2 ^ 32 = (J.P.begin (3 * k + s) + (a + J.P.off r i) % 2 ^ 32 * h + w) % 2 ^ 32
  refine ⟨by omega, fun i w => ?_⟩
  --> i w : ℕ
  have := Nat.mod_mul_mod (a + J.P.off r i) h (2 ^ 32)
  --> this : (a + J.P.off r i) % 2 ^ 32 * h % 2 ^ 32 = (a + J.P.off r i) * h % 2 ^ 32
  rw [add_mul] at this
  --> this : (a + J.P.off r i) % 2 ^ 32 * h % 2 ^ 32 = (a * h + J.P.off r i * h) % 2 ^ 32
  omega

#pace
theorem terms_eq (h : J.A.cutOk (skStart J.N x) (skStart J.N (x + 1)) (J.P.key R) (J.P.room R - J.P.gap l) lo minus plus = 1) (hj : j ≤ skExtra J.P x (J.P.room R - J.P.gap l)) :
    J.terms R x j l = Ico lo (lo + minus + plus) ∧ (∀ u ∈ J.terms R x j l, J.C.neg (J.ent u) = if u < lo + minus then 1 else 0) ∧
    J.A.Pre (J.P.copy x j + lo + minus + plus) - J.A.Pre (J.P.copy x j + lo) = ∑ u ∈ J.terms R x j l, J.digit u j := by
  have := (filter_true_of_mem fun _ _ => hj : J.terms R x j l = _) ▸ cut_eq hx (by by_contra; have := (hR ▸ row_ok hx hr (u := 0) (by rw [room, hR]; omega)).le; omega) h
  --> this : {_u ∈ J.cut x (J.P.key R) (J.P.room R - J.P.gap l) | j ≤ skExtra J.P x (J.P.room R - J.P.gap l)} = Ico lo (lo + minus + plus) ∧ ∀ u ∈ {_u ∈ J.cut x (J.P.key R) (J.P.room R - J.P.gap l) | j ≤ skExtra J.P x (J.P.room R - J.P.gap l)}, J.C.neg (J.ent u) = if u < lo + minus then 1 else 0
  refine ⟨this.1, this.2, ?_⟩
  --> ⊢ J.A.Pre (J.P.copy x j + lo + minus + plus) - J.A.Pre (J.P.copy x j + lo) = ∑ u ∈ J.terms R x j l, J.digit u j
  rw [prefix_sub pre_eq, add_assoc _ lo, add_assoc _ (lo + _), sum_shift, ← this.1]
  --> ⊢ ∑ u ∈ J.cut x (J.P.key R) (J.P.room R - J.P.gap l) with j ≤ skExtra J.P x (J.P.room R - J.P.gap l), J.A.Slot (J.P.copy x j + u) / 2 ^ 35 = ∑ u ∈ J.terms R x j l, J.digit u j
  exact sum_congr rfl fun u hu => (input_ok hx hr hR hu).2.2.2.1

variable (hg : J.Fits g) (good : J.Good g (1 - s) (k + s) (3 * k + s) i z) (hi : i / 2 < J.A.Half k)
include good

#pace
theorem input_holds (j l) (hl : l < 3) (u) (hu : u ∈ J.terms R x j l) : ∃ n, l < n ∧ Holds (J.lane g (3 * k + s) (J.row (1 - s) r (J.src u)) r i) n (z r (J.src u)) :=
  have h := input_ok hx hr hR hu
  ⟨_, (lt_planes (mem_filter.1 h.1).2 hl).2 h.2.2.1, (good r (spect_mem hr) _ h.1).2⟩

include hg hi

#pace
theorem gather (h : J.A.cutOk (skStart J.N x) (skStart J.N (x + 1)) (J.P.key R) (J.P.room R - J.P.gap l) lo minus plus = 1) (hj : j ≤ skExtra J.P x (J.P.room R - J.P.gap l))
    (h0 : minus + plus ≠ 0) (n) (hn : (n + 1) / 2 ≤ l ∧ l < 3) : ∃ (b : ℕ → ℕ) (c : ℕ),
    (∀ t, worth (b t) c = ∑ u ∈ J.terms R x j l, (-1) ^ J.C.neg (J.ent u) * J.digit u j * worth (skLane (J.word g (3 * k + s) (J.row (1 - s) r (J.src u)) r (i / 2) n) t) 1) ∧
    ∀ p ≥ J.P.begin (3 * k + s + 1), letI E := J.env g (3 * k + s + 1) p; letI o := J.P.off r n * J.A.Half k + i / 2
      skLight E (skLoops E 0) (skLoops E 1) o (J.P.copy x j + lo) minus plus = skBoth (b 0) (b 1) c ∧
      ∀ t < 2, skOne E (skLoops E 0) (skLoops E 1) t o (J.P.copy x j + lo) minus plus = skExact (b t) c := by
  obtain ⟨e, neg, -⟩ := terms_eq hx hr hR h hj
  --> e : J.terms R x j l = Ico lo (lo + minus + plus)
  --> neg : ∀ u ∈ J.terms R x j l, J.C.neg (J.ent u) = if u < lo + minus then 1 else 0
  have read {p u} (hu : u ∈ J.terms R x j l) := have h := input_ok hx hr hR hu; hg.read (p := p) (by have := valid hx; omega)
    ((good r (spect_mem hr) _ h.1).1 n (hn.1.trans_lt ((lt_planes (mem_filter.1 h.1).2 hn.2).2 h.2.2.1))) (hi.trans_eq (by rw [(third hx).1]))
  have := gather_eq (lo := J.P.copy x j + lo) J.A (fun u => J.word g (3 * k + s) (J.row (1 - s) r (J.src (u - J.P.copy x j))) r (i / 2) n) h0 pre_eq
  simp only [add_assoc (J.P.copy x j), ← map_add_left_Ico, ← e, forall_mem_map, sum_map, addLeftEmbedding_apply, Nat.add_sub_cancel_left, add_lt_add_iff_left, third hx] at this read
  --> read : ∀ {p u : ℕ}, u ∈ J.terms R x j l → J.P.begin (3 * k + s + 1) ≤ p → J.P.begin (3 * k + s) + skPos J.P (J.row (1 - s) r (J.src u)) r n * J.A.Half k + i / 2 < 2 ^ 32 ∧ (J.env g (3 * k + s + 1) p).In (J.P.begin (3 * k + s) + skPos J.P (J.row (1 - s) r (J.src u)) r n * J.A.Half k + i / 2) = J.word g (3 * k + s) (J.row (1 - s) r (J.src u)) r (i / 2) n ∧ J.word g (3 * k + s) (J.row (1 - s) r (J.src u)) r (i / 2) n < 2 ^ 64
  obtain ⟨b, c, h1, h2⟩ := this fun u hu => (read hu le_rfl).2.2
  --> b : ℕ → ℕ;  c : ℕ
  --> h1 : ∀ (t : ℕ), worth (b t) c = ∑ x_1 ∈ J.terms R x j l, (if x_1 < lo + minus then -1 else 1) * ↑(J.A.Slot (J.P.copy x j + x_1) / 2 ^ 35) * worth (skLane (J.word g (3 * k + s) (J.row (1 - s) r (J.src x_1)) r (i / 2) n) t) 1
  --> h2 : ∀ (E : SkEnv) (o : ℕ), E.A = J.A → (∀ x_1 ∈ J.terms R x j l, E.In (skAt (J.A.Slot (J.P.copy x j + x_1)) o) = J.word g (3 * k + s) (J.row (1 - s) r (J.src x_1)) r (i / 2) n) → skLight E (skLoops E 0) (skLoops E 1) o (J.P.copy x j + lo) minus plus = skBoth (b 0) (b 1) c ∧ ∀ t < 2, skOne E (skLoops E 0) (skLoops E 1) t o (J.P.copy x j + lo) minus plus = skExact (b t) c
  refine ⟨b, c, fun t => (h1 t).trans (sum_congr rfl fun u hu => ?_), fun p hp => h2 _ _ rfl fun u hu => ?_⟩
  --> t u : ℕ;  hu : u ∈ J.terms R x j l
  --> ⊢ (if u < lo + minus then -1 else 1) * ↑(J.A.Slot (J.P.copy x j + u) / 2 ^ 35) * … = (-1) ^ J.C.neg (J.ent u) * ↑(J.digit u j) * worth (skLane (J.word g (3 * k + s) (J.row (1 - s) r (J.src u)) r (i / 2) n) t) 1
  · simp only [neg u hu, input_ok hx hr hR hu, pow_ite, pow_one, pow_zero]
  --> p : ℕ;  hp : p ≥ J.P.begin (3 * k + s + 1);  u : ℕ;  hu : u ∈ J.terms R x j l
  --> ⊢ (J.env g (3 * k + s + 1) p).In (skAt (J.A.Slot (J.P.copy x j + u)) (J.P.off r n * J.A.Half k + i / 2)) = J.word g (3 * k + s) (J.row (1 - s) r (J.src u)) r (i / 2) n
  · simp only [input_ok hx hr hR hu, Nat.mod_eq_of_lt (read hu hp).1, read hu hp]

#pace
theorem wide_term {G c} (hG : J.P.node G = x ∧ J.P.spect (J.P.rowOf G) = r) (hl : l < 3) (hc : c < 2) (j)
    (h : J.A.cutOk (skStart J.N x) (skStart J.N (x + 1)) (J.P.key R) (J.P.room R - J.P.gap l) (J.P.cut G l).lo (J.P.cut G l).minus (J.P.cut G l).plus = 1 ∧
      J.P.digits G l = if (J.P.cut G l).minus + (J.P.cut G l).plus = 0 then 0 else skExtra J.P x (J.P.room R - J.P.gap l) + 1) :
    (¬j < J.P.digits G l → J.terms R x j l = ∅) ∧ J.A.mass G j l = ∑ u ∈ J.terms R x j l, J.digit u j ∧
    ∃ f, (∀ p ≥ J.P.begin (3 * k + s + 1), letI E := J.env g (3 * k + s + 1) p; skWide E (skLoops E 0) (skLoops E 1) G (J.A.Half k) (i / 2) c j l = f) ∧
      Exact f (∑ u ∈ J.terms R x j l, (-1) ^ J.C.neg (J.ent u) * J.digit u j * plane (J.word g (3 * k + s) (J.row (1 - s) r (J.src u)) r (i / 2)) c l) := by
  by_cases hj : j < J.P.digits G l <;> simp only [J.ok.mass_eq, skWide, env_P, hj, hl, hG, true_and, ↓reduceIte] <;> rw [h.2] at hj
  --> hj : j < if (J.P.cut G l).minus + (J.P.cut G l).plus = 0 then 0 else skExtra J.P x (J.P.room R - J.P.gap l) + 1
  --> ⊢ (long)
  · split_ifs at hj with h0
    --> h0 : (J.P.cut G l).minus + (J.P.cut G l).plus = 0;  hj : j < 0  ⊢ (long)
    · cases hj
    --> h0 : ¬(J.P.cut G l).minus + (J.P.cut G l).plus = 0
    --> hj : j < skExtra J.P x (J.P.room R - J.P.gap l) + 1  ⊢ (long)
    obtain ⟨b, m, h1, h2⟩ := gather hx hr hR hg good hi h.1 (Nat.le_of_lt_succ hj) h0 (skItem l c) (by rw [skItem]; /-> ⊢ (2 * l + c - 1 + 1) / 2 ≤ l ∧ l < 3 -/ omega)
    --> b : ℕ → ℕ;  m : ℕ
    --> h1 : ∀ (t : ℕ), worth (b t) m = ∑ u ∈ J.terms R x j l, (-1) ^ J.C.neg (J.ent u) * ↑(J.digit u j) * worth (skLane (J.word g (3 * k + s) (J.row (1 - s) r (J.src u)) r (i / 2) (skItem l c)) t) 1
    --> ⊢ (long)
    refine ⟨by simp, (terms_eq hx hr hR h.1 (by omega)).2.2, _, fun p hp => ?_, h1 _ ▸ exact_worth⟩
    --> p : ℕ;  hp : p ≥ J.P.begin (3 * k + s + 1)
    --> ⊢ skOne (J.env g (3 * k + s + 1) p) … … (skHalf l c) (J.P.off r (skItem l c) * J.A.Half k + i / 2) ((if j = 0 then 0 else J.A.look G (j + 10)) + (J.P.cut G l).lo) (J.P.cut G l).minus (J.P.cut G l).plus = skExact (b (skHalf l c)) m
    rw [show ite (j = 0) 0 _ = J.P.copy x j by split <;> simp [J.ok.look_eq, J.ok.rest_eq, (node_ok hx).copy, *], (h2 p hp).2 _ (by rw [skHalf]; /-> ⊢ c - l < 2 -/ omega)]
  --> hj : ¬j < if (J.P.cut G l).minus + (J.P.cut G l).plus = 0 then 0 else skExtra J.P x (J.P.room R - J.P.gap l) + 1
  --> ⊢ (¬False → J.terms R x j l = ∅) ∧ 0 = ∑ u ∈ J.terms R x j l, J.digit u j ∧ ∃ f, (∀ p ≥ J.P.begin (3 * k + s + 1), 2 ^ 63 = f) ∧ …
  have : J.terms R x j l = ∅ := eq_empty_of_forall_notMem fun u hu => by
    --> u : ℕ;  hu : u ∈ J.terms R x j l  ⊢ False
    have a := (mem_filter.1 hu).2
    --> a : j ≤ skExtra J.P x (J.P.room R - J.P.gap l)
    rw [(terms_eq hx hr hR h.1 a).1, mem_Ico] at hu
    --> hu : (J.P.cut G l).lo ≤ u ∧ u < (J.P.cut G l).lo + (J.P.cut G l).minus + (J.P.cut G l).plus
    split at hj <;> omega
  rw [this]
  --> ⊢ (¬False → ∅ = ∅) ∧ 0 = ∑ u ∈ ∅, J.digit u j ∧ ∃ f, … ∧ Exact f (∑ u ∈ ∅, …)
  exact ⟨fun _ => rfl, rfl, _, fun _ _ => rfl, exact_zero⟩

#pace
theorem half_wide {G} (row : J.Row s R x r) (hG : J.P.node G = x ∧ J.P.rowOf G = R ∧ J.P.planes G = J.planes R x) (lt : J.A.error x R G < 2 ^ 64) : ∃ W : ℕ → ℕ → ℕ,
    (∀ p ≥ J.P.begin (3 * k + s + 1), ∀ c < 2, ∀ l, wideWord (J.env g (3 * k + s + 1) p) (J.A.field (3 * k + s + 1)) G (i / 2) c l = W c l) ∧
      ∃ y, Wide (W (i % 2)) y ∧ J.Near s R x (J.A.error x R G) (z r) y := by
  simp only [J.ok.error_eq] at lt ⊢
  have ok (l : ℕ) (hl : l < 3) := not_not.1 (stop_lt.1 ((ite_not ..).trans_lt (term_lt lt (mem_range.2 hl) :))).1
  --> ok : ∀ l < 3, J.A.cutOk (skStart J.N x) (skStart J.N (x + 1)) (J.P.key R) (J.P.room R - J.P.gap l) (J.P.cut G l).lo (J.P.cut G l).minus (J.P.cut G l).plus = 1 ∧ J.P.digits G l = if (J.P.cut G l).minus + (J.P.cut G l).plus = 0 then 0 else skExtra J.P x (J.P.room R - J.P.gap l) + 1
  --> ⊢ (long)
  choose! none mass f hf exact using fun c j l hl (hc : c < 2) => wide_term hx hr hR hg good hi ⟨hG.1, hG.2.1 ▸ (listed row.listed).1⟩ hl hc j (ok l hl)
  --> none : ∀ (c j l : ℕ), l < 3 → c < 2 → ¬j < J.P.digits G l → J.terms R x j l = ∅
  --> mass : ∀ (c j l : ℕ), l < 3 → c < 2 → J.A.mass G j l = ∑ u ∈ J.terms R x j l, J.digit u j
  --> f : ℕ → ℕ → ℕ → ℕ
  --> hf : ∀ (c j l : ℕ), l < 3 → c < 2 → ∀ p ≥ J.P.begin (3 * k + s + 1), skWide (J.env g (3 * k + s + 1) p) (skLoops (J.env g (3 * k + s + 1) p) 0) (skLoops (J.env g (3 * k + s + 1) p) 1) G (J.A.Half k) (i / 2) c j l = f c j l
  --> exact : ∀ (c j l : ℕ), l < 3 → c < 2 → Exact (f c j l) (∑ u ∈ J.terms R x j l, (-1) ^ J.C.neg (J.ent u) * ↑(J.digit u j) * plane (J.word g (3 * k + s) (J.row (1 - s) r (J.src u)) r (i / 2)) c l)
  --> ⊢ (long)
  have gap := J.ok.even; have := row.le
  --> gap : J.P.gap 0 = 0 ∧ J.P.gap 1 ≤ J.P.gap 2 ∧ J.P.gap 2 ≤ 52 ∧ J.P.gap 3 = 52 ∧ ∀ k < J.C.W + 1, J.S.m k % 2 = 0 ∧ 0 < J.S.m k
  --> this : J.P.level r + J.P.room R ≤ 52  ⊢ (long)
  have le : J.P.digits G 0 - 1 ≤ skExtra J.P x (J.P.room R) := by rw [(ok 0 three_pos).2, gap.1]; /-> ⊢ (if (J.P.cut G 0).minus + (J.P.cut G 0).plus = 0 then 0 else skExtra J.P x (J.P.room R - 0) + 1) - 1 ≤ skExtra J.P x (J.P.room R) -/ split <;> simp
  refine ⟨fun c => skAcc (f c) 28 (J.P.digits G 0 - 1), fun p hp c hc l => ?_, _,
    wide_acc _ (.inr rfl) (le.trans (by have := (node_ok hx).fine; rw [skExtra]; omega)) fun j _ l hl => exact _ j l hl (i.mod_lt two_pos), ?_⟩
  --> p : ℕ;  hp : p ≥ J.P.begin (3 * k + s + 1);  c : ℕ;  hc : c < 2;  l : ℕ
  --> ⊢ … = (fun c => skAcc (f c) 28 (J.P.digits G 0 - 1)) c l
  · simp only [wideWord, third hx, if_true, skAcc, env_P, hf c _ _ (Nat.mod_lt _ three_pos) hc p hp, hf c _ _ three_pos hc p hp]
  have h3 (j) : J.terms R x j 3 = ∅ := by simp [terms, cut, show J.P.room R - J.P.gap 3 = 0 by omega]
  have := @after_nonneg J x
  --> this : 0 ≤ J.after x  ⊢ (long)
  grw [Near, sum_subset (range_mono (Nat.succ_le_succ le)) fun j _ hj => sum_eq_zero fun l _ => ?_, sum_ite_of_true fun l hl => ok l (mem_range.1 hl)]
  swap
  --> j : ℕ;  x✝¹ : j ∈ range (skExtra J.P x (J.P.room R)).succ;  hj : j ∉ range (J.P.digits G 0 - 1).succ
  --> l : ℕ;  x✝ : l ∈ range 3
  --> ⊢ (∑ u ∈ J.terms R x j l, (-1) ^ J.C.neg (J.ent u) * ↑(J.digit u j) * plane (J.word g (3 * k + s) (J.row (1 - s) r (J.src u)) r (i / 2)) (i % 2) l) / 2 ^ (28 + 18 * j) / 2 ^ skPlane l = 0
  · simp only [subset_empty.1 (none 0 j 0 three_pos two_pos (by rw [mem_range] at hj; omega) ▸ terms_mono (j := j) (l := l) (by omega)), sum_empty, zero_div]
  push_cast
  grw [← le_weight hx]
  simp only [← sum_mul, ← mul_assoc, Nat.cast_add, add_div, sum_add_distrib, mul_add]
  gcongr (?_ + ?_) * _
  · simp only [trunc, sum_mul, sum_comm (t := range (skExtra .. + 1)), ← sum_sub_distrib, mul_sum]
    refine (abs_sum_le_sum_abs ..).trans (sum_le_sum fun j hj => ?_)
    --> j : ℕ;  hj : j ∈ range (skExtra J.P x (J.P.room R)).succ
    --> ⊢ |∑ x_1 ∈ range 3, (∑ u ∈ J.terms R x j x_1, (-1) ^ J.C.neg (J.ent u) * ↑(J.digit u j) * plane (J.word g (3 * k + s) (J.row (1 - s) r (J.src u)) r (i / 2)) (i % 2) x_1) / 2 ^ (28 + 18 * j) / 2 ^ skPlane x_1 - ∑ x ∈ J.terms R x 0 0, (-1) ^ J.C.neg (J.ent x) * ↑(J.digit x j) / 2 ^ (28 + 18 * j) * z r (J.src x)| ≤ ∑ i ∈ range 3, 1.001 * (↑(J.A.mass G j i - J.A.mass G j (i + 1)) / 2 ^ (18 * j + 27 * i + 29))
    simp only [div_right_comm _ (2 ^ (28 + _) : ℝ), div_mul_eq_mul_div, ← sum_div, ← sub_div, abs_div, abs_pow, abs_two]
    --> ⊢ |∑ i_1 ∈ range 3, (∑ u ∈ J.terms R x j i_1, … * plane … (i % 2) i_1) / 2 ^ skPlane i_1 - ∑ i ∈ J.terms R x 0 0, (-1) ^ J.C.neg (J.ent i) * ↑(J.digit i j) * z r (J.src i)| / 2 ^ (28 + 18 * j) ≤ …
    grw [show J.terms R x 0 0 = J.terms R x j 0 by simp [terms, gap.1, mem_range_succ_iff.1 hj],
      holds_nested (f := fun u => plane _ _) _ _ (h3 j) (fun l hl => terms_mono (by interval_cases l <;> simp [gap])) (input_holds hx hr hR good j), sum_div]
    --> ⊢ ∑ i ∈ range 3, ↑(∑ u ∈ J.terms R x j i, J.digit u j - ∑ u ∈ J.terms R x j (i + 1), J.digit u j) * (1.001 / 2 ^ (27 * i + 1)) / 2 ^ (28 + 18 * j) ≤ …
    refine sum_le_sum fun l hl => ?_
    --> l : ℕ;  hl : l ∈ range 3
    --> ⊢ ↑(∑ u ∈ J.terms R x j l, J.digit u j - ∑ u ∈ J.terms R x j (l + 1), J.digit u j) * (1.001 / 2 ^ (27 * l + 1)) / 2 ^ (28 + 18 * j) ≤ 1.001 * (↑(J.A.mass G j l - J.A.mass G j (l + 1)) / 2 ^ (18 * j + 27 * l + 29))
    rw [mem_range] at hl
    --> hl : l < 3
    rw [mass 0 j l hl two_pos, show J.A.mass G j (l + 1) = _ from (Nat.lt_or_eq_of_le hl).elim (mass 0 j _ · two_pos) fun e : l + 1 = 3 => by simp [e, h3, J.ok.mass_eq]]
    --> ⊢ … ≤ 1.001 * (↑(∑ u ∈ J.terms R x j l, J.digit u j - ∑ u ∈ J.terms R x j (l + 1), J.digit u j) / 2 ^ (18 * j + 27 * l + 29))
    exact le_of_eq (by ring)
  --> ⊢ ↑s * (1.001 / 2 ^ (27 * (J.planes R x - 1) + 1)) ≤ 1.001 * ∑ x_1 ∈ range 3, ∑ x_2 ∈ range (skExtra J.P x (J.P.room R) + 1), ↑((1 - x_2) * if J.P.planes G = x_1 + 1 then J.N.chain x % 2 * 268435456 else 0) / 2 ^ (18 * x_2 + 27 * x_1 + 29)
  obtain ⟨a, b⟩ := @planes_le J R x
  --> a : 0 < J.planes R x;  b : J.planes R x ≤ 3
  simp only [sum_range_succ', hG, layer_ok hx, side (valid hx).1]
  interval_cases J.planes R x <;> simp <;> linarith

#pace
theorem half_step (hl : r ∈ J.live s (k + 1) x) : ∃ b, b * J.A.Weight R ≤ J.A.round x R (R + 1) ∧
    J.Placed (3 * k + s + 1) R x ∧ ∃ y, Holds (J.lane g (3 * k + s + 1) R x i) (J.planes R x) y ∧ J.Near s R x b (z r) y := by
  have lt := (chunk_ok hx hl).1
  --> lt : J.A.round x (J.row s x r) (J.row s x r + 1) < 2 ^ 64
  simp only [J.ok.round_eq, layer_ok hx, side (valid hx).1, if_neg k.succ_ne_zero, show 3 * (k + 1) + s - 2 = 3 * k + s + 1 by omega] at lt ⊢
  replace lt := cells_ok hx hl (by have := valid hx; omega) lt (by simp)
  have row := hR ▸ live_ok hx hl
  --> row : J.Row s R x r  ⊢ (long)
  rw [hR] at lt
  obtain ⟨b, le, placed, lt, cell⟩ := lt
  --> b : ℕ;  placed : J.Placed (3 * k + s + 1) R x;  lt : b < 2 ^ 64  ⊢ (long)
  refine ⟨b, le, placed, ?_⟩
  --> ⊢ ∃ y, Holds (J.lane g (3 * k + s + 1) R x i) (J.planes R x) y ∧ J.Near s R x b (z r) y
  clear le
  refine cell g hg i _ (by rwa [(third hx).2.1]) (fun G hG e => e ▸ half_wide hx hr hR hg good hi row hG (e.trans_lt lt)) fun h light e p hp => ?_
  --> h : SkHead;  light : J.P.room R ≤ J.P.level x + J.P.gap 1
  --> e : (fun x_1 => (if J.P.room R ≤ J.P.fine x ∧ x_1.off = J.P.off (J.P.spect R) 0 ∧ min 1 x_1.some = min 1 (x_1.cut.minus + x_1.cut.plus) ∧ J.A.cutOk (skStart J.N x) (skStart J.N (x + 1)) (J.P.key R) (J.P.room R) x_1.cut.lo x_1.cut.minus x_1.cut.plus = 1 then J.A.weight x (J.A.Pre (x_1.cut.lo + x_1.cut.minus + x_1.cut.plus) - J.A.Pre x_1.cut.lo + s * 2 ^ 28) (2 * J.P.room R) 29 else skStop) = b) h
  --> p : ℕ;  hp : p ≥ J.P.begin (3 * k + s + 1)
  --> ⊢ ∃ a c n, (n = 24 ∨ n = 28) ∧ lightWord (J.env g (3 * k + s + 1) p) (J.A.field (3 * k + s + 1)) h (i / 2) = skPack (skTop (a 0) (c 0) n) (skTop (a 1) (c 1) n) ∧ J.Near s R x b (z r) (worth (a (i % 2)) (c (i % 2)) / 2 ^ n)
  have ok := not_not.1 (stop_lt.1 ((ite_not ..).trans_lt (e.trans_lt lt))).1
  --> ok : J.P.room R ≤ J.P.fine x ∧ h.off = J.P.off (J.P.spect R) 0 ∧ min 1 h.some = min 1 (h.cut.minus + h.cut.plus) ∧ J.A.cutOk (skStart J.N x) (skStart J.N (x + 1)) (J.P.key R) (J.P.room R) h.cut.lo h.cut.minus h.cut.plus = 1
  replace e := (if_pos ok).symm.trans e
  --> e : J.A.weight x (J.A.Pre (h.cut.lo + h.cut.minus + h.cut.plus) - J.A.Pre h.cut.lo + s * 2 ^ 28) (2 * J.P.room R) 29 = b
  obtain ⟨fine, off, some, cut⟩ := ok
  --> fine : J.P.room R ≤ J.P.fine x;  off : h.off = J.P.off (J.P.spect R) 0
  --> some : min 1 h.some = min 1 (h.cut.minus + h.cut.plus)
  --> cut : J.A.cutOk (skStart J.N x) (skStart J.N (x + 1)) (J.P.key R) (J.P.room R) h.cut.lo h.cut.minus h.cut.plus = 1
  rw [← (J.P.room R).sub_zero, ← J.ok.even.1] at cut
  --> cut : J.A.cutOk (skStart J.N x) (skStart J.N (x + 1)) (J.P.key R) (J.P.room R - J.P.gap 0) h.cut.lo h.cut.minus h.cut.plus = 1
  have t := terms_eq hx hr hR cut (Nat.zero_le _)
  --> t : J.terms R x 0 0 = Ico h.cut.lo (h.cut.lo + h.cut.minus + h.cut.plus) ∧ (∀ u ∈ J.terms R x 0 0, J.C.neg (J.ent u) = if u < h.cut.lo + h.cut.minus then 1 else 0) ∧ J.A.Pre (J.P.copy x 0 + h.cut.lo + h.cut.minus + h.cut.plus) - J.A.Pre (J.P.copy x 0 + h.cut.lo) = ∑ u ∈ J.terms R x 0 0, J.digit u 0
  simp only [(node_ok hx).copy, zero_add] at t
  --> t : … ∧ … ∧ J.A.Pre (h.cut.lo + h.cut.minus + h.cut.plus) - J.A.Pre h.cut.lo = ∑ u ∈ J.terms R x 0 0, J.digit u 0
  have near : J.Near s R x b (z r) ((∑ u ∈ J.terms R x 0 0, (-1) ^ J.C.neg (J.ent u) * J.digit u 0 * J.lane g (3 * k + s) (J.row (1 - s) r (J.src u)) r i 0) / 2 ^ 28) := by
    have h := holds_sum (J.digit · 0) (J.C.neg <| J.ent ·) (input_holds hx hr hR good 0 0 three_pos); have := @after_nonneg J x
    --> e : J.A.weight x (J.A.Pre (h✝.cut.lo + h✝.cut.minus + h✝.cut.plus) - J.A.Pre h✝.cut.lo + s * 2 ^ 28) (2 * J.P.room R) 29 = b
    --> off : h✝.off = J.P.off (J.P.spect R) 0;  some : min 1 h✝.some = min 1 (h✝.cut.minus + h✝.cut.plus)
    --> cut : J.A.cutOk (skStart J.N x) (skStart J.N (x + 1)) (J.P.key R) (J.P.room R - J.P.gap 0) h✝.cut.lo h✝.cut.minus h✝.cut.plus = 1
    --> t : J.terms R x 0 0 = Ico h✝.cut.lo (h✝.cut.lo + h✝.cut.minus + h✝.cut.plus) ∧ (∀ u ∈ J.terms R x 0 0, J.C.neg (J.ent u) = if u < h✝.cut.lo + h✝.cut.minus then 1 else 0) ∧ J.A.Pre (h✝.cut.lo + h✝.cut.minus + h✝.cut.plus) - J.A.Pre h✝.cut.lo = ∑ u ∈ J.terms R x 0 0, J.digit u 0
    --> h : |∑ i_1 ∈ range (0 + 1), (∑ u ∈ J.terms R x 0 0, (-1) ^ J.C.neg (J.ent u) * ↑(J.digit u 0) * J.lane g (3 * k + s) (J.row (1 - s) r (J.src u)) r i i_1) / 2 ^ skPlane i_1 - ∑ u ∈ J.terms R x 0 0, (-1) ^ J.C.neg (J.ent u) * ↑(J.digit u 0) * z r (J.src u)| ≤ ↑(∑ u ∈ J.terms R x 0 0, J.digit u 0) * (1.001 / 2 ^ (27 * 0 + 1))
    --> this : 0 ≤ J.after x
    simp only [Near, planes, light, show skExtra J.P x (J.P.room R) = 0 by rw [skExtra]; omega, trunc, zero_add, sum_range_one, skPlane, if_true, pow_zero, div_one,
      mul_zero, add_zero, div_mul_eq_mul_div, ← sum_div, ← sub_div, abs_div, abs_pow, abs_two] at h ⊢
    --> h : |∑ u ∈ J.terms R x 0 0, … * J.lane g (3 * k + s) (J.row (1 - s) r (J.src u)) r i 0 - …| ≤ … * (1.001 / 2 ^ 1)
    --> ⊢ (|∑ u ∈ J.terms R x 0 0, … - ∑ i ∈ J.terms R x 0 0, (-1) ^ J.C.neg (J.ent i) * ↑(J.digit i 0) * z r (J.src i)| / 2 ^ 28 + ↑s * (1.001 / 2 ^ (27 * (1 - 1) + 1))) * (2 ^ (2 * J.P.room R) * J.after x / 2 ^ J.P.unit) ≤ 1.001 * ↑b
    grw [h, ← e, ← le_weight hx, t.2.2]
    --> ⊢ (↑(∑ u ∈ J.terms R x 0 0, J.digit u 0) * (1.001 / 2 ^ 1) / 2 ^ 28 + …) * … ≤ 1.001 * (↑(∑ u ∈ J.terms R x 0 0, J.digit u 0 + s * 2 ^ 28) / 2 ^ 29 * (2 ^ (2 * J.P.room R) * J.after x / 2 ^ J.P.unit))
    exact le_of_eq (by push_cast; /-> ⊢ ((∑ x ∈ J.terms R x 0 0, ↑(J.digit x 0)) * (1.001 / 2 ^ 1) / 2 ^ 28 + ↑s * (1.001 / 2 ^ 1)) * … = 1.001 * ((∑ x ∈ J.terms R x 0 0, ↑(J.digit x 0) + ↑s * 268435456) / 2 ^ 29 * …) -/ ring)
  simp only [lightWord, third hx, if_true, off, (listed row.listed).1]
  --> ⊢ ∃ a c n, (n = 24 ∨ n = 28) ∧ (if h.some = 0 then 2 ^ 63 + 2 ^ 31 else skLight (J.env g (3 * k + s + 1) p) (skLoops (J.env g (3 * k + s + 1) p) 0) (skLoops (J.env g (3 * k + s + 1) p) 1) (J.P.off r 0 * J.A.Half k + i / 2) h.cut.lo h.cut.minus h.cut.plus) = … ∧ …
  split
  --> h✝ : h.some = 0  ⊢ ∃ a c n, (n = 24 ∨ n = 28) ∧ 2 ^ 63 + 2 ^ 31 = … ∧ …
  · rw [t.1, Ico_eq_empty (by omega)] at near
    --> near : J.Near s R x b (z r) ((∑ u ∈ ∅, …) / 2 ^ 28)
    exact ⟨fun _ => 0, fun _ => 0, 28, .inr rfl, by decide, by simpa [worth] using near⟩
  --> h✝ : ¬h.some = 0  ⊢ ∃ a c n, (n = 24 ∨ n = 28) ∧ … = … ∧ …
  obtain ⟨a, c, h1, h2⟩ := gather hx hr hR hg good hi cut (Nat.zero_le _) (by omega) 0 (by decide)
  --> a : ℕ → ℕ;  c : ℕ
  --> h1 : ∀ (t : ℕ), worth (a t) c = ∑ u ∈ J.terms R x 0 0, (-1) ^ J.C.neg (J.ent u) * ↑(J.digit u 0) * worth (skLane (J.word g (3 * k + s) (J.row (1 - s) r (J.src u)) r (i / 2) 0) t) 1
  have e := (h2 p hp).1
  --> e : skLight (J.env g (3 * k + s + 1) p) (skLoops (J.env g (3 * k + s + 1) p) 0) (skLoops (J.env g (3 * k + s + 1) p) 1) (J.P.off r 0 * J.A.Half k + i / 2) (J.P.copy x 0 + h.cut.lo) h.cut.minus h.cut.plus = skBoth (a 0) (a 1) c
  rw [(node_ok hx).copy, zero_add] at e
  --> e : skLight (J.env g (3 * k + s + 1) p) … … (J.P.off r 0 * J.A.Half k + i / 2) h.cut.lo h.cut.minus h.cut.plus = skBoth (a 0) (a 1) c
  refine ⟨a, fun _ => c, 28, .inr rfl, e, ?_⟩
  --> ⊢ J.Near s R x b (z r) (worth (a (i % 2)) ((fun x => c) (i % 2)) / 2 ^ 28)
  have (t R x : ℕ) : J.lane g t R x i 0 = worth (skLane (J.word g t R x (i / 2) 0) (i % 2)) 1 := by
    rw [lane, plane, show skItem 0 (i % 2) = 0 by rw [skItem]; omega, skHalf, Nat.sub_zero]
  simpa only [h1, this] using near

end Sketch.Job

end

section -- Sketch.Net




/-! Owner: helper1. Layered networks with tagged nodes: the operator that a state stands for, and how it changes with the network. -/
namespace Sketch
open Finset Alg Cells
variable {ι κ : Type}

#pace
theorem move_apply (T : ι → ι → ℝ) (S a x) : move T S a x = ∑ y ∈ S, T x y * a y := by simp [move]

namespace Gram
variable {G H : ι → ι → ℝ} (h : Gram G)
include h

#pace
theorem comap (f : κ → ι) : Gram fun x y => G (f x) (f y) := let ⟨_, I, v, e⟩ := h; ⟨_, I, (v · ∘ f), e ▸ rfl⟩

#pace
theorem mul (h' : Gram H) : Gram fun x y => G x y * H x y :=
  let ⟨_, I, v, e⟩ := h; let ⟨_, K, w, e'⟩ := h'
  ⟨_, I ×ˢ K, fun i x => v i.1 x * w i.2 x, by simp only [e, e', sum_mul_sum, sum_product, mul_mul_mul_comm _ (v ..)]⟩

#pace
theorem move (T S) : Gram (move₂ T S G) :=
  let ⟨_, I, v, e⟩ := h
  ⟨_, I, fun i x => ∑ y ∈ S, T x y * v i y, by ext; simp only [sum_mul_sum]; /-> x✝¹ x✝ : ι  ⊢ move₂ T S G x✝¹ x✝ = ∑ x ∈ I, ∑ i ∈ S, ∑ j ∈ S, T x✝¹ i * v x i * (T x✝ j * v x j) -/ simp only [move₂, e, mul_sum, sum_comm (t := I), mul_mul_mul_comm _ (v ..)]⟩

#pace
theorem symm (x y) : G x y = G y x := let ⟨_, _, _, e⟩ := h; by simp only [e, mul_comm]

#pace
theorem sq_le {S x} {w : ι → ℝ} : (∑ y ∈ S, w y * G x y) ^ 2 ≤ G x x * ∑ y ∈ S, w y * ∑ z ∈ S, w z * G y z := by
  obtain ⟨_, I, v, rfl⟩ := h
  --> I : Finset w✝;  v : w✝ → ι → ℝ
  --> ⊢ (∑ y ∈ S, w y * (fun x y => ∑ i ∈ I, v i x * v i y) x y) ^ 2 ≤ (fun x y => ∑ i ∈ I, v i x * v i y) x x * ∑ y ∈ S, w y * ∑ z ∈ S, w z * (fun x y => ∑ i ∈ I, v i x * v i y) y z
  have (f : _ → ℝ) : ∑ y ∈ S, w y * ∑ i ∈ I, f i * v i y = ∑ i ∈ I, (∑ y ∈ S, w y * v i y) * f i := by
    simp only [mul_sum, sum_mul, sum_comm (t := I), mul_assoc, mul_comm (f _)]
  simp only [this]
  --> ⊢ (∑ i ∈ I, (∑ y ∈ S, w y * v i y) * v i x) ^ 2 ≤ (∑ i ∈ I, v i x * v i x) * ∑ i ∈ I, (∑ y ∈ S, w y * v i y) * ∑ y ∈ S, w y * v i y
  simpa only [← sq] using (sum_mul_sq_le_sq_mul_sq ..).trans_eq (mul_comm ..)

end Gram

namespace Net
variable {D W n k : ℕ} (A : Net ι D W) (T U : ι → ι → ℝ)

variable {A T U} {ρ : ℝ} {a b : ι → ℝ}

#pace
theorem mat_sub : A.mat T n k a - A.mat T n k b = A.mat T n k (a - b) := Matrix.ext fun _ _ => (map_sub (A.entry ..) a b).symm

#pace
theorem mat_move {S} : A.mat T n k (move U S a) = ∑ y ∈ S, a y • A.mat T n k (U · y) := by
  rw [show move U S a = ∑ y ∈ S, a y • (U · y) from funext fun _ => by simp [move_apply, mul_comm]]
  --> ⊢ A.mat T n k (∑ y ∈ S, a y • fun x => U x y) = ∑ y ∈ S, a y • A.mat T n k fun x => U x y
  ext
  --> i✝ j✝ : Conf D n
  --> ⊢ A.mat T n k (∑ y ∈ S, a y • fun x => U x y) i✝ j✝ = (∑ y ∈ S, a y • A.mat T n k fun x => U x y) i✝ j✝
  simp [mat, Matrix.sum_apply]

#pace
theorem mat_congr (h : ∀ x ∈ (A.layer k).nodes, a x = b x) : A.mat T n k a = A.mat T n k b := by
  ext p q
  --> p q : Conf D n  ⊢ A.mat T n k a p q = A.mat T n k b p q
  cases n
  --> p q : Conf D 0  ⊢ A.mat T 0 k a p q = A.mat T 0 k b p q
  · simpa [mat, entry] using sum_congr rfl fun x hx => congrArg (A.out x * ·) (h x (mem_of_cell hx))
  --> p q : Conf D (n✝ + 1)  ⊢ A.mat T (n✝ + 1) k a p q = A.mat T (n✝ + 1) k b p q
  · exact congrArg (A.entry T _ (k + 1) _ _) (funext fun _ => by simpa only [move_apply] using sum_congr rfl fun x hx => congrArg (T _ x * ·) (h x (mem_of_cell hx)))

#pace
theorem hs_glue (f : ℕ × ℕ → Matrix (Conf D n) (Conf D n) ℝ) : hs (Mpo.glue fun p q => f (p, q)) = l2 (A.layer k).tags fun t => hs (f t) := by
  rw [l2, A.tags, sum_product, ← Mpo.hs_glue, Real.sqrt_sq (hs_nonneg _)]

#pace
theorem zero_mem : 0 ∈ (A.layer k).tags := by simp [A.tags, A.pos]

#pace
theorem sum_mirror (e : k + n = W + 1) (f : ι → ℝ) : ∑ x ∈ (A.layer k).nodes, f (A.mirror x) = ∑ x ∈ (A.layer n).nodes, f x :=
  have e' := (add_comm n k).trans e
  sum_nbij' _ _ (fun _ h => (A.twin e h).1) (fun _ h => (A.twin e' h).1) (fun _ h => (A.twin e h).2.1) (fun _ h => (A.twin e' h).2.1) fun _ _ => rfl

#pace
theorem norm_mirror (e : k + n = W + 1) : (A.layer k).norm (a <| A.mirror ·) = (A.layer n).norm a := by
  simp +contextual only [Cells.norm, A.tags, cell, sum_filter, ← sum_mirror e, A.twin e]

#pace
theorem Tame.move_le (h : A.Tame T ρ) (hk : k ≤ W) {S} (hS : S ⊆ (A.layer k).nodes) :
    (A.layer (k + 1)).norm (fun x => move T S a x * A.mu x) ≤ ρ * ∑ y ∈ S, |a y * A.mu y| := by
  simp only [move_apply, sum_mul, mul_sum]
  --> ⊢ ((A.layer (k + 1)).norm fun x => ∑ i ∈ S, T x i * a i * A.mu x) ≤ ∑ i ∈ S, ρ * |a i * A.mu i|
  refine (norm_le_sum fun x _ => abs_sum_le_sum_abs _ S).trans (sum_le_sum fun y hy => ?_)
  --> y : ι;  hy : y ∈ S  ⊢ ((A.layer (k + 1)).norm fun x => T x y * a y * A.mu x) ≤ ρ * |a y * A.mu y|
  have := h.one
  --> this : 1 ≤ ρ
  grw [← mul_one (ρ * _), ← A.tame (W - k) _ (A.twin (by omega) (hS hy)).1, ← norm_mirror (k := k + 1) (n := W - k) (by omega)]
  --> ⊢ … ≤ ρ * |a y * A.mu y| * (A.layer (k + 1)).norm fun x => A.back (A.mirror y) (A.mirror x)
  refine norm_le_mul (by positivity) fun x hx => ?_
  --> x : ι;  hx : x ∈ (A.layer (k + 1)).nodes
  --> ⊢ |T x y * a y * A.mu x| ≤ ρ * |a y * A.mu y| * |A.back (A.mirror y) (A.mirror x)|
  grw [mul_right_comm, abs_mul, h.mu hx (hS hy), abs_mul, ← le_abs_self (A.back ..)]
  --> ⊢ ρ * |A.mu y| * A.back (A.mirror y) (A.mirror x) * |a y| ≤ ρ * (|a y| * |A.mu y|) * A.back (A.mirror y) (A.mirror x)
  linarith

#pace
theorem Tame.hs_le (h : A.Tame T ρ) (e : k + n = W + 1) : hs (A.mat T n k a) ≤ ρ ^ n * (A.layer k).norm fun x => a x * A.mu x := by
  induction n generalizing k a with
  | zero =>
    --> e : k + 0 = W + 1  ⊢ hs (A.mat T 0 k a) ≤ ρ ^ 0 * (A.layer k).norm fun x => a x * A.mu x
    obtain rfl : k = _ := e
    --> ⊢ hs (A.mat T 0 (W + 1) a) ≤ ρ ^ 0 * (A.layer (W + 1)).norm fun x => a x * A.mu x
    grw [Cells.norm, ← le_l2 zero_mem]
    --> ⊢ hs (A.mat T 0 (W + 1) a) ≤ ρ ^ 0 * ∑ x ∈ (A.layer (W + 1)).cell 0, |a x * A.mu x|
    refine le_trans (b := |∑ x ∈ (A.layer (W + 1)).cell 0, A.out x * a x|) (by simp [hs, nrm, dotProduct, flat, mat, entry, Real.sqrt_mul_self_eq_abs]) ?_
    --> ⊢ |∑ x ∈ (A.layer (W + 1)).cell 0, A.out x * a x| ≤ ρ ^ 0 * ∑ x ∈ (A.layer (W + 1)).cell 0, |a x * A.mu x|
    rw [pow_zero, one_mul]
    --> ⊢ |∑ x ∈ (A.layer (W + 1)).cell 0, A.out x * a x| ≤ ∑ x ∈ (A.layer (W + 1)).cell 0, |a x * A.mu x|
    exact (abs_sum_le_sum_abs ..).trans (sum_le_sum fun x hx => by grw [abs_mul, abs_mul, ← le_abs_self (A.mu x), A.last x (mem_of_cell hx), mul_comm])
  | succ n ih =>
    --> ih : ∀ {k : ℕ} {a : ι → ℝ}, k + n = W + 1 → hs (A.mat T n k a) ≤ ρ ^ n * (A.layer k).norm fun x => a x * A.mu x
    --> e : k + (n + 1) = W + 1
    --> ⊢ hs (A.mat T (n + 1) k a) ≤ ρ ^ (n + 1) * (A.layer k).norm fun x => a x * A.mu x
    have := h.one
    --> this : 1 ≤ ρ
    rw [Cells.norm, ← l2_mul (by positivity)]
    --> ⊢ hs (A.mat T (n + 1) k a) ≤ l2 (A.layer k).tags fun t => ρ ^ (n + 1) * ∑ x ∈ (A.layer k).cell t, |a x * A.mu x|
    refine (hs_glue fun t => A.mat T n (k + 1) (move T ((A.layer k).cell t) a)).trans_le (l2_mono' (fun _ => hs_nonneg _) fun t _ => ?_)
    --> t : ℕ × ℕ;  x✝ : t ∈ (A.layer k).tags  ⊢ hs (A.mat T n (k + 1) ((move T ((A.layer k).cell t)) a)) ≤ …
    grw [ih (by omega), h.move_le (by omega) fun _ => mem_of_cell, pow_succ, mul_assoc]

#pace
theorem same_nonneg {x y} : 0 ≤ A.same k x y := by rw [same]; /-> ⊢ 0 ≤ if x ∈ (A.layer k).nodes ∧ y ∈ (A.layer k).nodes ∧ (A.layer k).tag x = (A.layer k).tag y then 1 else 0 -/ positivity

#pace
open Classical in
theorem same_eq : A.same k = fun x y => ∑ t ∈ (A.layer k).tags, (if x ∈ (A.layer k).cell t then 1 else 0) * if y ∈ (A.layer k).cell t then 1 else 0 := by
  ext x y
  --> x y : ι  ⊢ A.same k x y = …
  by_cases h : y ∈ (A.layer k).nodes <;> simp [same, cell, h, A.tag_mem]

#pace
theorem sum_same : ∑ t ∈ (A.layer k).tags, (∑ y ∈ (A.layer k).cell t, a y) * ∑ y ∈ (A.layer k).cell t, b y =
    ∑ x ∈ (A.layer k).nodes, ∑ y ∈ (A.layer k).nodes, a x * b y * A.same k x y := by
  simp only [cell, sum_filter, sum_mul_sum, sum_comm (s := (A.layer k).tags)]
  --> ⊢ (∑ x ∈ (A.layer k).nodes, ∑ y ∈ (A.layer k).nodes, ∑ x_1 ∈ (A.layer k).tags, (if (A.layer k).tag x = x_1 then a x else 0) * if (A.layer k).tag y = x_1 then b y else 0) = …
  simp +contextual [same, A.tag_mem]

#pace
theorem gram (k) : Gram (A.overlap k) := k.rec ⟨_, _, _, same_eq⟩ fun _ h => .mul ⟨_, _, _, same_eq⟩ (h.move ..)

#pace
theorem overlap_nonneg {x y} : 0 ≤ A.overlap k x y := by
  induction k generalizing x y with
  --> ⊢ 0 ≤ A.overlap 0 x y
  | zero => exact same_nonneg
  --> ih : ∀ {x y : ι}, 0 ≤ A.overlap k x y  ⊢ 0 ≤ A.overlap (k + 1) x y
  | succ k ih => exact mul_nonneg same_nonneg (sum_nonneg fun _ _ => sum_nonneg fun _ _ => mul_nonneg (mul_nonneg (A.nonneg ..) (A.nonneg ..)) ih)

#pace
theorem overlap_le {x y} : A.overlap k x y ≤ A.same k x y := by
  induction k generalizing x y with
  --> ⊢ A.overlap 0 x y ≤ A.same 0 x y
  | zero => rfl
  | succ k ih =>
    --> ih : ∀ {x y : ι}, A.overlap k x y ≤ A.same k x y  ⊢ A.overlap (k + 1) x y ≤ A.same (k + 1) x y
    simp only [overlap, same, ite_zero_mul, one_mul]
    --> ⊢ (if x ∈ (A.layer (k + 1)).nodes ∧ y ∈ (A.layer (k + 1)).nodes ∧ (A.layer (k + 1)).tag x = (A.layer (k + 1)).tag y then move₂ A.back (A.layer k).nodes (A.overlap k) x y else 0) ≤ if x ∈ (A.layer (k + 1)).nodes ∧ y ∈ (A.layer (k + 1)).nodes ∧ (A.layer (k + 1)).tag x = (A.layer (k + 1)).tag y then 1 else 0
    split <;> [rename_i h; rfl]
    --> h : x ∈ (A.layer (k + 1)).nodes ∧ y ∈ (A.layer (k + 1)).nodes ∧ (A.layer (k + 1)).tag x = (A.layer (k + 1)).tag y
    --> ⊢ move₂ A.back (A.layer k).nodes (A.overlap k) x y ≤ 1
    grw [← mul_le_one₀ (A.tame k x h.1) l2_nonneg (A.tame k y h.2.1), Cells.norm, l2, l2, ← Real.sum_mul_le_sqrt_mul_sqrt, sum_same, move₂]
    --> ⊢ ∑ y_1 ∈ (A.layer k).nodes, ∑ y' ∈ (A.layer k).nodes, A.back x y_1 * A.back y y' * A.overlap k y_1 y' ≤ ∑ x_1 ∈ (A.layer k).nodes, ∑ y_1 ∈ (A.layer k).nodes, |A.back x x_1| * |A.back y y_1| * A.same k x_1 y_1
    gcongr <;> simp only [overlap_nonneg, A.nonneg, le_abs_self, ih]

#pace
theorem cov_le {I : Finset κ} {a : κ → ι → ℝ} {x x'} : A.cov (k + 1) (I ×ˢ (A.layer k).tags) (fun p => move T ((A.layer k).cell p.2) (a p.1)) x x' ≤
    move₂ (|T · ·|) (A.layer k).nodes (A.cov k I a) x x' * A.same (k + 1) x x' := by
  refine mul_le_mul_of_nonneg_right ?_ same_nonneg
  --> ⊢ ∑ i ∈ I ×ˢ (A.layer k).tags, |… i x| * |(fun p => (move T ((A.layer k).cell p.2)) (a p.1)) i x'| ≤ …
  simp only [move_apply, sum_product]
  --> ⊢ ∑ x_1 ∈ I, ∑ x_2 ∈ (A.layer k).tags, |∑ x_3 ∈ (A.layer k).cell x_2, T x x_3 * a x_1 x_3| * |∑ x ∈ (A.layer k).cell x_2, T x' x * a x_1 x| ≤ …
  grw [abs_sum_le_sum_abs, abs_sum_le_sum_abs]
  --> ⊢ ∑ x_1 ∈ I, ∑ x_2 ∈ (A.layer k).tags, (∑ i ∈ (A.layer k).cell x_2, |T x i * a x_1 i|) * ∑ i ∈ (A.layer k).cell x_2, |T x' i * a x_1 i| ≤ …
  simp only [sum_same]
  --> ⊢ ∑ x_1 ∈ I, ∑ x_2 ∈ (A.layer k).nodes, ∑ y ∈ (A.layer k).nodes, |T x x_2 * a x_1 x_2| * |T x' y * a x_1 y| * A.same k x_2 y ≤ …
  simp only [move₂, cov, ← mul_assoc, mul_sum, sum_mul, sum_comm (s := I), abs_mul, mul_right_comm _ |a _ _| |T _ _|, le_rfl]

#pace
theorem rest_cov {I : Finset κ} {a : κ → ι → ℝ} : A.rest n (k + 1) (A.cov (k + 1) (I ×ˢ (A.layer k).tags) fun p => move T ((A.layer k).cell p.2) (a p.1)) ≤
    ∑ y ∈ (A.layer k).nodes, ∑ y' ∈ (A.layer k).nodes, A.cov k I a y y' * A.rest n (k + 1) fun x x' => |T x y| * |T x' y'| := by
  refine (sum_le_sum fun x _ => sum_le_sum fun y _ => mul_le_mul_of_nonneg_right (cov_le.trans (mul_le_of_le_one_right
    (by unfold move₂ cov same; positivity) (by rw [same]; split <;> simp))) (mul_nonneg (by positivity) overlap_nonneg)).trans_eq ?_
  --> ⊢ ∑ i ∈ (A.layer (k + 1)).nodes, ∑ i_1 ∈ (A.layer (k + 1)).nodes, move₂ (fun x1 x2 => |T x1 x2|) (A.layer k).nodes (A.cov k I a) i i_1 * (|A.mu i| * |A.mu i_1| * A.overlap n (A.mirror i) (A.mirror i_1)) = …
  simp only [rest, move₂, sum_mul, mul_sum, sum_comm (s := (A.layer (k + 1)).nodes) (t := (A.layer k).nodes)]
  iterate 4 refine sum_congr rfl fun _ _ => ?_
  --> x✝⁷ : ι;  x✝⁶ : x✝⁷ ∈ (A.layer k).nodes;  x✝⁵ : ι;  x✝⁴ : x✝⁵ ∈ (A.layer k).nodes;  x✝³ : ι
  --> x✝² : x✝³ ∈ (A.layer (k + 1)).nodes;  x✝¹ : ι;  x✝ : x✝¹ ∈ (A.layer (k + 1)).nodes
  --> ⊢ |T x✝³ x✝⁷| * |T x✝¹ x✝⁵| * A.cov k I a x✝⁷ x✝⁵ * (|A.mu x✝³| * |A.mu x✝¹| * A.overlap n (A.mirror x✝³) (A.mirror x✝¹)) = A.cov k I a x✝⁷ x✝⁵ * (|T x✝³ x✝⁷| * |T x✝¹ x✝⁵| * (|A.mu x✝³| * |A.mu x✝¹| * A.overlap n (A.mirror x✝³) (A.mirror x✝¹)))
  ring

#pace
theorem rest_nonneg {y y'} : 0 ≤ A.rest n k fun x x' => |T x y| * |T x' y'| :=
  sum_nonneg fun _ _ => sum_nonneg fun _ _ => mul_nonneg (by positivity) (mul_nonneg (by positivity) overlap_nonneg)

#pace
theorem Tame.sq_le (h : A.Tame T ρ) (e : k + n = W + 1) (I : Finset κ) (a : κ → ι → ℝ) : ∑ i ∈ I, hs (A.mat T n k (a i)) ^ 2 ≤ (ρ ^ n) ^ 2 * A.rest n k (A.cov k I a) := by
  have twin {k n x y} (e : k + n = W + 1) : A.same k x y * A.same n (A.mirror x) (A.mirror y) = A.same k x y := by
    rw [same]
    --> ⊢ (if x ∈ (A.layer k).nodes ∧ y ∈ (A.layer k).nodes ∧ (A.layer k).tag x = (A.layer k).tag y then 1 else 0) * A.same n (A.mirror x) (A.mirror y) = if x ∈ (A.layer k).nodes ∧ y ∈ (A.layer k).nodes ∧ (A.layer k).tag x = (A.layer k).tag y then 1 else 0
    split <;> simp [same, A.twin e, *]
  induction n generalizing k κ with
  | zero =>
    --> e : k + 0 = W + 1  ⊢ ∑ i ∈ I, hs (A.mat T 0 k (a i)) ^ 2 ≤ (ρ ^ 0) ^ 2 * A.rest 0 k (A.cov k I a)
    obtain rfl : k = _ := id e
    --> e : W + 1 + 0 = W + 1
    --> ⊢ ∑ i ∈ I, hs (A.mat T 0 (W + 1) (a i)) ^ 2 ≤ (ρ ^ 0) ^ 2 * A.rest 0 (W + 1) (A.cov (W + 1) I a)
    refine (sum_le_sum fun i _ => pow_le_pow_left₀ (hs_nonneg _) (h.hs_le e) 2).trans_eq ?_
    --> ⊢ ∑ i ∈ I, (ρ ^ 0 * (A.layer (W + 1)).norm fun x => a i x * A.mu x) ^ 2 = …
    simp only [pow_zero, one_pow, one_mul, Cells.norm, l2_sq]
    --> ⊢ ∑ x ∈ I, ∑ t ∈ (A.layer (W + 1)).tags, (∑ x_1 ∈ (A.layer (W + 1)).cell t, |a x x_1 * A.mu x_1|) ^ 2 = …
    simp only [sq, sum_same]
    --> ⊢ ∑ x ∈ I, ∑ x_1 ∈ (A.layer (W + 1)).nodes, ∑ y ∈ (A.layer (W + 1)).nodes, |a x x_1 * A.mu x_1| * |a x y * A.mu y| * A.same (W + 1) x_1 y = …
    simp only [rest, cov, overlap, sum_mul, sum_comm (s := I), abs_mul]
    --> ⊢ ∑ x ∈ (A.layer (W + 1)).nodes, ∑ y ∈ (A.layer (W + 1)).nodes, ∑ x_1 ∈ I, |a x_1 x| * |A.mu x| * (|a x_1 y| * |A.mu y|) * A.same (W + 1) x y = ∑ x ∈ (A.layer (W + 1)).nodes, ∑ y ∈ (A.layer (W + 1)).nodes, ∑ i ∈ I, |a i x| * |a i y| * A.same (W + 1) x y * (|A.mu x| * |A.mu y| * A.same 0 (A.mirror x) (A.mirror y))
    iterate 3 refine sum_congr rfl fun _ _ => ?_
    --> x✝⁵ : ι;  x✝⁴ : x✝⁵ ∈ (A.layer (W + 1)).nodes;  x✝³ : ι;  x✝² : x✝³ ∈ (A.layer (W + 1)).nodes
    --> x✝¹ : κ;  x✝ : x✝¹ ∈ I
    --> ⊢ |a x✝¹ x✝⁵| * |A.mu x✝⁵| * (|a x✝¹ x✝³| * |A.mu x✝³|) * A.same (W + 1) x✝⁵ x✝³ = |a x✝¹ x✝⁵| * |a x✝¹ x✝³| * A.same (W + 1) x✝⁵ x✝³ * (|A.mu x✝⁵| * |A.mu x✝³| * A.same 0 (A.mirror x✝⁵) (A.mirror x✝³))
    nth_rw 1 [← twin e]
    --> ⊢ … * (A.same (W + 1) x✝⁵ x✝³ * …) = |a x✝¹ x✝⁵| * |a x✝¹ x✝³| * A.same (W + 1) x✝⁵ x✝³ * (|A.mu x✝⁵| * |A.mu x✝³| * A.same 0 (A.mirror x✝⁵) (A.mirror x✝³))
    ring
  | succ n ih =>
    --> ih : ∀ {κ : Type} {k : ℕ}, k + n = W + 1 → ∀ (I : Finset κ) (a : κ → ι → ℝ), ∑ i ∈ I, hs (A.mat T n k (a i)) ^ 2 ≤ (ρ ^ n) ^ 2 * A.rest n k (A.cov k I a)
    --> e : k + (n + 1) = W + 1
    --> ⊢ ∑ i ∈ I, hs (A.mat T (n + 1) k (a i)) ^ 2 ≤ (ρ ^ (n + 1)) ^ 2 * A.rest (n + 1) k (A.cov k I a)
    simp only [show ∀ i, hs (A.mat T (n + 1) k (a i)) = _ from fun i => A.hs_glue (k := k) fun t => A.mat T n (k + 1) (move T ((A.layer k).cell t) (a i)), l2_sq]
    --> ⊢ ∑ x ∈ I, ∑ t ∈ (A.layer k).tags, hs (A.mat T n (k + 1) ((move T ((A.layer k).cell t)) (a x))) ^ 2 ≤ …
    grw [← sum_product', ih (by omega), rest_cov, pow_succ ρ, mul_pow, mul_assoc, rest, mul_sum _ _ (ρ ^ 2)]
    --> ⊢ ((ρ ^ n) ^ 2 * ∑ y ∈ (A.layer k).nodes, ∑ y' ∈ (A.layer k).nodes, A.cov k I a y y' * A.rest n (k + 1) fun x x' => |T x y| * |T x' y'|) ≤ (ρ ^ n) ^ 2 * ∑ i ∈ (A.layer k).nodes, ρ ^ 2 * ∑ y ∈ (A.layer k).nodes, A.cov k I a i y * (|A.mu i| * |A.mu y| * A.overlap (n + 1) (A.mirror i) (A.mirror y))
    gcongr with y hy
    --> y : ι;  hy : y ∈ (A.layer k).nodes
    --> ⊢ (∑ y' ∈ (A.layer k).nodes, …) ≤ ρ ^ 2 * ∑ y_1 ∈ (A.layer k).nodes, A.cov k I a y y_1 * (|A.mu y| * |A.mu y_1| * A.overlap (n + 1) (A.mirror y) (A.mirror y_1))
    rw [mul_sum]
    --> ⊢ … ≤ ∑ i ∈ (A.layer k).nodes, ρ ^ 2 * (A.cov k I a y i * (|A.mu y| * |A.mu i| * A.overlap (n + 1) (A.mirror y) (A.mirror i)))
    refine sum_le_sum fun y' hy' => le_trans (b := A.cov k I a y y' * (ρ * |A.mu y| * (ρ * |A.mu y'|) * move₂ A.back (A.layer n).nodes (A.overlap n) (A.mirror y) (A.mirror y')))
      (mul_le_mul_of_nonneg_left ?_ (by unfold cov same; positivity)) ?_
    --> y' : ι;  hy' : y' ∈ (A.layer k).nodes
    --> ⊢ (A.rest n (k + 1) fun x x' => |T x y| * |T x' y'|) ≤ ρ * |A.mu y| * (ρ * |A.mu y'|) * move₂ A.back (A.layer n).nodes (A.overlap n) (A.mirror y) (A.mirror y')
    · simp only [move₂, ← sum_mirror (show k + 1 + n = W + 1 by omega), mul_sum]
      --> ⊢ … ≤ ∑ x ∈ (A.layer (k + 1)).nodes, ∑ i ∈ (A.layer (k + 1)).nodes, ρ * |A.mu y| * (ρ * |A.mu y'|) * (A.back (A.mirror y) (A.mirror x) * A.back (A.mirror y') (A.mirror i) * A.overlap n (A.mirror x) (A.mirror i))
      refine sum_le_sum fun x hx => sum_le_sum fun x' hx' => ?_
      --> x : ι;  hx : x ∈ (A.layer (k + 1)).nodes;  x' : ι;  hx' : x' ∈ (A.layer (k + 1)).nodes
      --> ⊢ (fun x x' => |T x y| * |T x' y'|) x x' * (|A.mu x| * |A.mu x'| * A.overlap n (A.mirror x) (A.mirror x')) ≤ ρ * |A.mu y| * (ρ * |A.mu y'|) * (A.back (A.mirror y) (A.mirror x) * A.back (A.mirror y') (A.mirror x') * A.overlap n (A.mirror x) (A.mirror x'))
      have := mul_le_mul_of_nonneg_right (mul_le_mul (h.mu hx hy) (h.mu hx' hy') (abs_nonneg _) ((abs_nonneg _).trans (h.mu hx hy))) (@overlap_nonneg _ _ _ n A (A.mirror x) (A.mirror x'))
      --> this : |T x y * A.mu x| * |T x' y' * A.mu x'| * A.overlap n (A.mirror x) (A.mirror x') ≤ ρ * |A.mu y| * A.back (A.mirror y) (A.mirror x) * (ρ * |A.mu y'| * A.back (A.mirror y') (A.mirror x')) * A.overlap n (A.mirror x) (A.mirror x')
      simp only [abs_mul] at this
      --> this : |T x y| * |A.mu x| * (|T x' y'| * |A.mu x'|) * … ≤ …
      linarith
    --> y' : ι;  hy' : y' ∈ (A.layer k).nodes
    --> ⊢ A.cov k I a y y' * (ρ * |A.mu y| * (ρ * |A.mu y'|) * move₂ A.back (A.layer n).nodes (A.overlap n) (A.mirror y) (A.mirror y')) ≤ ρ ^ 2 * (A.cov k I a y y' * (|A.mu y| * |A.mu y'| * A.overlap (n + 1) (A.mirror y) (A.mirror y')))
    nth_rw 1 [cov, ← twin e, cov, overlap]
    --> ⊢ (∑ i ∈ I, |a i y| * |a i y'|) * (A.same k y y' * A.same (n + 1) (A.mirror y) (A.mirror y')) * … ≤ ρ ^ 2 * ((∑ i ∈ I, |a i y| * |a i y'|) * A.same k y y' * (|A.mu y| * |A.mu y'| * (fun x y => A.same (n + 1) x y * move₂ A.back (A.layer n).nodes (A.overlap n) x y) (A.mirror y) (A.mirror y')))
    linarith

#pace
theorem Tame.family (hT : A.Tame T ρ) (hU : A.Tame U ρ) (e : k + n = W + 1) (I : Finset κ) (a : κ → ι → ℝ)
    (ha : ∀ x y, A.cov k I a x y ≤ (ρ ^ k) ^ 2 * (|A.fw x| * |A.fw y| * A.overlap k x y)) :
    l2 I (fun i => hs (A.mat T n k (a i) - A.mat U n k (a i))) ≤ ρ ^ W * ∑ l ∈ Ico k (W + 1), √(A.gap (T - U) l) := by
  have h0 (n : ℕ) := pow_nonneg (zero_le_one.trans hT.one) n
  --> h0 : ∀ (n : ℕ), 0 ≤ ρ ^ n
  induction n generalizing k κ with
  --> e : k + 0 = W + 1
  --> ⊢ (l2 I fun i => hs (A.mat T 0 k (a i) - A.mat U 0 k (a i))) ≤ ρ ^ W * ∑ l ∈ Ico k (W + 1), √(A.gap (T - U) l)
  | zero => simp [show A.mat T 0 = A.mat U 0 from rfl, ← e, l2, hs, nrm, dotProduct, flat]
  | succ n ih =>
    --> ih : ∀ {κ : Type} {k : ℕ}, k + n = W + 1 → ∀ (I : Finset κ) (a : κ → ι → ℝ), (∀ (x y : ι), A.cov k I a x y ≤ (ρ ^ k) ^ 2 * (|A.fw x| * |A.fw y| * A.overlap k x y)) → (l2 I fun i => hs (A.mat T n k (a i) - A.mat U n k (a i))) ≤ ρ ^ W * ∑ l ∈ Ico k (W + 1), √(A.gap (T - U) l)
    --> e : k + (n + 1) = W + 1  ⊢ (l2 I fun i => hs (A.mat T (n + 1) k (a i) - A.mat U (n + 1) k (a i))) ≤ …
    let b (T : ι → ι → ℝ) (p : κ × ℕ × ℕ) := move T ((A.layer k).cell p.2) (a p.1)
    simp only [show ∀ i, hs (A.mat T (n + 1) k (a i) - A.mat U (n + 1) k (a i)) = _ from fun i =>
      A.hs_glue (k := k) fun t => A.mat T n (k + 1) (b T (i, t)) - A.mat U n (k + 1) (b U (i, t))]
    --> ⊢ (l2 I fun i => l2 (A.layer k).tags fun t => hs (A.mat T n (k + 1) (b T (i, t)) - A.mat U n (k + 1) (b U (i, t)))) ≤ …
    grw [← l2_product (w := fun p => hs (A.mat T n (k + 1) (b T p) - A.mat U n (k + 1) (b U p))),
      l2_mono' (fun _ => hs_nonneg _) fun p _ => hs_triangle _ (A.mat T n (k + 1) (b U p)) _, l2_add, ih (by omega) _ (b U),
      sum_eq_sum_Ico_succ_bot (show k < W + 1 by omega), mul_add]
    --> ⊢ (l2 (I ×ˢ (A.layer k).tags) fun p => hs (A.mat T n (k + 1) (b T p) - A.mat T n (k + 1) (b U p))) + ρ ^ W * ∑ l ∈ Ico (k + 1) (W + 1), √(A.gap (T - U) l) ≤ ρ ^ W * √(A.gap (T - U) k) + ρ ^ W * ∑ k ∈ Ico (k + 1) (W + 1), √(A.gap (T - U) k)
    · gcongr
      --> ⊢ … ≤ ρ ^ W * √(A.gap (T - U) k)
      simp only [mat_sub, show ∀ p, b T p - b U p = b (T - U) p from fun _ => funext fun _ => by simp [b, move_apply, sub_mul]]
      --> ⊢ (l2 (I ×ˢ (A.layer k).tags) fun p => hs (A.mat T n (k + 1) (b (T - U) p))) ≤ ρ ^ W * √(A.gap (T - U) k)
      grw [l2, hT.sq_le (by omega), rest_cov, ha, ← Real.sqrt_sq (h0 W), ← Real.sqrt_mul (sq_nonneg _), gap, show W - k = n by omega, congrArg (ρ ^ ·) (show W = n + k by omega)]
      --> ⊢ √((ρ ^ n) ^ 2 * ∑ y ∈ (A.layer k).nodes, ∑ y' ∈ (A.layer k).nodes, (ρ ^ k) ^ 2 * (|A.fw y| * |A.fw y'| * A.overlap k y y') * A.rest n (k + 1) fun x x' => |(T - U) x y| * |(T - U) x' y'|) ≤ √((ρ ^ (n + k)) ^ 2 * ∑ y ∈ (A.layer k).nodes, ∑ y' ∈ (A.layer k).nodes, |A.fw y| * |A.fw y'| * A.overlap k y y' * A.rest n (k + 1) fun x x' => |(T - U) x y| * |(T - U) x' y'|)
      exacts [by simp only [pow_add, mul_pow, mul_assoc, mul_sum, le_rfl], rest_nonneg]
    --> ⊢ ∀ (x y : ι), A.cov (k + 1) (I ×ˢ (A.layer k).tags) (b U) x y ≤ (ρ ^ (k + 1)) ^ 2 * (|A.fw x| * |A.fw y| * A.overlap (k + 1) x y)
    · refine fun x x' => cov_le.trans ?_
      --> x x' : ι
      --> ⊢ move₂ (fun x1 x2 => |U x1 x2|) (A.layer k).nodes (A.cov k I a) x x' * A.same (k + 1) x x' ≤ (ρ ^ (k + 1)) ^ 2 * (|A.fw x| * |A.fw x'| * A.overlap (k + 1) x x')
      simp only [overlap, same, ite_zero_mul, mul_ite_zero, one_mul, mul_one]
      --> ⊢ (if x ∈ (A.layer (k + 1)).nodes ∧ x' ∈ (A.layer (k + 1)).nodes ∧ (A.layer (k + 1)).tag x = (A.layer (k + 1)).tag x' then … else 0) ≤ if x ∈ (A.layer (k + 1)).nodes ∧ x' ∈ (A.layer (k + 1)).nodes ∧ (A.layer (k + 1)).tag x = (A.layer (k + 1)).tag x' then (ρ ^ (k + 1)) ^ 2 * (|A.fw x| * |A.fw x'| * move₂ A.back (A.layer k).nodes (A.overlap k) x x') else 0
      split <;> [rename_i h; rfl]
      --> h : x ∈ (A.layer (k + 1)).nodes ∧ x' ∈ (A.layer (k + 1)).nodes ∧ (A.layer (k + 1)).tag x = (A.layer (k + 1)).tag x'
      --> ⊢ move₂ (fun x1 x2 => |U x1 x2|) (A.layer k).nodes (A.cov k I a) x x' ≤ (ρ ^ (k + 1)) ^ 2 * (|A.fw x| * |A.fw x'| * move₂ A.back (A.layer k).nodes (A.overlap k) x x')
      simp only [move₂, mul_sum]
      --> ⊢ ∑ x_1 ∈ (A.layer k).nodes, ∑ x_2 ∈ (A.layer k).nodes, |U x x_1| * |U x' x_2| * A.cov k I a x_1 x_2 ≤ ∑ x_1 ∈ (A.layer k).nodes, ∑ i ∈ (A.layer k).nodes, (ρ ^ (k + 1)) ^ 2 * (|A.fw x| * |A.fw x'| * (A.back x x_1 * A.back x' i * A.overlap k x_1 i))
      refine sum_le_sum fun y hy => sum_le_sum fun y' hy' => ?_
      --> y : ι;  hy : y ∈ (A.layer k).nodes;  y' : ι;  hy' : y' ∈ (A.layer k).nodes
      --> ⊢ |U x y| * |U x' y'| * A.cov k I a y y' ≤ (ρ ^ (k + 1)) ^ 2 * (|A.fw x| * |A.fw x'| * (A.back x y * A.back x' y' * A.overlap k y y'))
      have := mul_le_mul_of_nonneg_right (mul_le_mul (hU.fw h.1 hy) (hU.fw h.2.1 hy') (abs_nonneg _) ((abs_nonneg _).trans (hU.fw h.1 hy))) (@overlap_nonneg _ _ _ k A y y')
      --> this : |U x y * A.fw y| * |U x' y' * A.fw y'| * A.overlap k y y' ≤ ρ * |A.fw x| * A.back x y * (ρ * |A.fw x'| * A.back x' y') * A.overlap k y y'
      simp only [abs_mul] at this
      --> this : |U x y| * |A.fw y| * (|U x' y'| * |A.fw y'|) * A.overlap k y y' ≤ …
      grw [ha, pow_succ ρ]
      --> ⊢ |U x y| * |U x' y'| * ((ρ ^ k) ^ 2 * (|A.fw y| * |A.fw y'| * A.overlap k y y')) ≤ (ρ ^ k * ρ) ^ 2 * …
      linarith [mul_le_mul_of_nonneg_left this (sq_nonneg (ρ ^ k))]

#pace
theorem Tame.sub_le (hT : A.Tame T ρ) (hU : A.Tame U ρ) {z c} (hz : (A.layer 0).cell 0 = {z}) (hc : ∀ y ∈ (A.layer 0).nodes, |c| ≤ A.fw y) :
    hs (c • A.mat T W 1 (T · z) - c • A.mat U W 1 (U · z)) ≤ ρ ^ W * ∑ l ∈ range (W + 1), √(A.gap (T - U) l) := by
  grw [range_eq_Ico, ← hT.family hU (zero_add _) {()} (fun _ _ => c) fun x y => ?_, ← le_l2 (mem_singleton_self _)]
  swap
  --> x y : ι  ⊢ A.cov 0 {()} (fun x x_1 => c) x y ≤ (ρ ^ 0) ^ 2 * (|A.fw x| * |A.fw y| * A.overlap 0 x y)
  · simp only [cov, overlap, same, mul_ite_zero]
    --> ⊢ (if x ∈ (A.layer 0).nodes ∧ y ∈ (A.layer 0).nodes ∧ (A.layer 0).tag x = (A.layer 0).tag y then (∑ x ∈ {()}, |c| * |c|) * 1 else 0) ≤ if x ∈ (A.layer 0).nodes ∧ y ∈ (A.layer 0).nodes ∧ (A.layer 0).tag x = (A.layer 0).tag y then (ρ ^ 0) ^ 2 * (|A.fw x| * |A.fw y| * 1) else 0
    split <;> [rename_i h; rfl]
    --> h : x ∈ (A.layer 0).nodes ∧ y ∈ (A.layer 0).nodes ∧ (A.layer 0).tag x = (A.layer 0).tag y
    --> ⊢ (∑ x ∈ {()}, |c| * |c|) * 1 ≤ (ρ ^ 0) ^ 2 * (|A.fw x| * |A.fw y| * 1)
    simpa using mul_le_mul ((hc x h.1).trans (le_abs_self _)) ((hc y h.2.1).trans (le_abs_self _))
  --> ⊢ … ≤ hs ((A.mat T (W + 1) 0 fun x => c) - A.mat U (W + 1) 0 fun x => c)
  refine le_trans ?_ (A.hs_glue (k := 0) fun t => A.mat T W 1 (move T ((A.layer 0).cell t) fun _ => c) - A.mat U W 1 (move U ((A.layer 0).cell t) fun _ => c)).ge
  --> ⊢ … ≤ l2 (A.layer 0).tags fun t => hs (A.mat T W 1 ((move T ((A.layer 0).cell t)) fun x => c) - A.mat U W 1 ((move U ((A.layer 0).cell t)) fun x => c))
  grw [← le_l2 zero_mem]
  --> ⊢ … ≤ hs (A.mat T W 1 ((move T ((A.layer 0).cell 0)) fun x => c) - A.mat U W 1 ((move U ((A.layer 0).cell 0)) fun x => c))
  simp [hz, mat_move]

#pace
theorem push_mat (ω : Layer) (m) (a : ℕ → ι → ℝ) (i) :
    push ω m (fun j => A.mat T (n + 1) k (a j)) i =
      A.mat T n (k + 1) (move T (A.layer k).nodes fun y => ∑ j ∈ range m, ω ((A.layer k).tag y).1 ((A.layer k).tag y).2 i j * a j y) := by
  ext p q
  --> p q : Conf D n  ⊢ push ω m (fun j => A.mat T (n + 1) k (a j)) i p q = A.mat T n (k + 1) … p q
  simp only [push, mat, entry, Matrix.of_apply, Fin.tail_cons, Fin.cons_zero, LinearMap.comp_apply, ← smul_eq_mul, ← map_smul (A.entry ..), ← map_sum (A.entry ..)]
  --> ⊢ (A.entry T n (k + 1) p q) (∑ x, ∑ x_1, ∑ x_2 ∈ range m, ω (↑x) (↑x_1) i x_2 • (move T ((A.layer k).cell (↑x, ↑x_1))) (a x_2)) = (A.entry T n (k + 1) p q) ((move T (A.layer k).nodes) fun y => ∑ x ∈ range m, ω ((A.layer k).tag y).1 ((A.layer k).tag y).2 i x • a x y)
  refine congrArg _ (funext fun x => ?_)
  --> x : ι  ⊢ … x = (move T (A.layer k).nodes) (fun y => …) x
  rw [move_apply, ← sum_fiberwise_of_maps_to (A.tag_mem k), A.tags, sum_product]
  --> ⊢ … = ∑ x_1 ∈ range D, ∑ y ∈ range D, ∑ i_1 ∈ (A.layer k).nodes with (A.layer k).tag i_1 = (x_1, y), T x i_1 * ∑ x ∈ range m, ω ((A.layer k).tag i_1).1 ((A.layer k).tag i_1).2 i x • a x i_1
  simp only [Finset.sum_apply, Pi.smul_apply, move_apply, sum_range (n := D), smul_eq_mul, mul_sum, sum_comm (s := range m)]
  --> ⊢ ∑ x_1, ∑ x_2, ∑ y ∈ (A.layer k).cell (↑x_1, ↑x_2), ∑ x_3 ∈ range m, ω (↑x_1) (↑x_2) i x_3 * (T x y * a x_3 y) = ∑ i_1, ∑ i_2, ∑ x_1 ∈ (A.layer k).nodes with (A.layer k).tag x_1 = (↑i_1, ↑i_2), ∑ i_3 ∈ range m, T x x_1 * (ω ((A.layer k).tag x_1).1 ((A.layer k).tag x_1).2 i i_3 * a i_3 x_1)
  congr! 4 with p _ q _ y hy
  --> p : Fin D;  a✝² : p ∈ univ;  q : Fin D;  a✝¹ : q ∈ univ;  y : ι
  --> hy : y ∈ {i ∈ (A.layer k).nodes | (A.layer k).tag i = (↑p, ↑q)};  a✝ : x✝ ∈ range m
  --> ⊢ ω (↑p) (↑q) i x✝ * (T x y * a x✝ y) = T x y * (ω ((A.layer k).tag y).1 ((A.layer k).tag y).2 i x✝ * a x✝ y)
  rw [(mem_filter.1 hy).2, mul_left_comm]

end Net
end Sketch

end

section -- Sketch.Pair



/-! Owner: helper1. The network of pairs of nodes. With the exact coefficients it is the product of the two operators. -/
namespace Sketch.Job
open Finset Prog Cells
variable (J : Job)

#pace
theorem ends (s k) (h : s < 2 ∧ (k = 0 ∨ k = J.C.W + 1) := by omega) : (J.X s).size k = 1 ∧ J.nodes s k = {J.node s k 0} ∧ J.C.row (J.node s k 0) = 0 ∧ J.C.col (J.node s k 0) = 0 := by
  have t := (J.rep h.1).tame
  --> t : (J.X s).Tame J.D J.C.W fun k x => J.C.bound (J.C.node (2 * J.j + s) k x)
  obtain ⟨a, b⟩ : (J.X s).size k = 1 ∧ (J.X s).row k 0 = 0 ∧ (J.X s).col k 0 = 0 := by
    rcases h.2 with rfl | rfl
    --> h : s < 2 ∧ (0 = 0 ∨ 0 = J.C.W + 1)  ⊢ (J.X s).size 0 = 1 ∧ (J.X s).row 0 0 = 0 ∧ (J.X s).col 0 0 = 0
    exacts [⟨t.size_first, t.tag_first⟩, ⟨t.size_last, t.tag_last⟩]
  refine ⟨a, ?_, by simpa only [(J.rep h.1).tag k (by omega) 0 (by omega)]⟩
  --> ⊢ J.nodes s k = {J.node s k 0}
  rw [nodes_eq (by omega), a]
  --> ⊢ Ico (J.node s k 0) (J.node s k 1) = {J.node s k 0}
  exact Nat.Ico_succ_singleton _

#pace
theorem ends_cls {k} (h : k = 0 ∨ k = J.C.W + 1) : J.cls (J.node 0 k 0) = J.cls (J.node 1 k 0) :=
  (cls_iff (k := k) (by simp [J.ends 0 k]) (by simp [J.ends 1 k])).2 (by simp only [J.ends 0 k, J.ends 1 k])

#pace
theorem flow_nonneg {s x y} : 0 ≤ J.flow s x y := by unfold flow link; /-> ⊢ 0 ≤ ∑ u ∈ J.slots x with J.src u = y, (fun x => |J.coef s x|) u -/ positivity

#pace
theorem hop_nonneg {s x y} : 0 ≤ J.hop s x y := div_nonneg (mul_nonneg J.flow_nonneg before_nonneg) before_nonneg

#pace
theorem hop_le {s k x} (hx : x ∈ J.nodes s (k + 1)) : (J.full s k).norm (J.hop s x) ≤ 1 := by
  have := (before_pos hx).1
  --> this : 0 < J.before x
  grw [← inv_mul_le_one_of_le₀ (before_le hx) before_nonneg]
  --> ⊢ (J.full s k).norm (J.hop s x) ≤ (J.before x)⁻¹ * (J.full s k).norm fun y => J.mag s x y * J.before y
  refine norm_le_mul (by positivity) fun y _ => ?_
  --> y : ℕ;  x✝ : y ∈ (J.full s k).nodes  ⊢ |J.hop s x y| ≤ (J.before x)⁻¹ * |J.mag s x y * J.before y|
  rw [abs_of_nonneg J.hop_nonneg, hop, flow, link_eq hx abs abs_zero, div_eq_inv_mul]
  --> ⊢ (J.before x)⁻¹ * ((if 2 ≤ J.cls x ∧ 2 ≤ J.cls y then J.edge x y fun x => |J.val s x| else 0) * J.before y) ≤ …
  gcongr
  --> ⊢ … * J.before y ≤ |J.mag s x y * J.before y|
  split <;> [exact le_abs_self _; simp only [zero_mul, abs_nonneg]]

#pace
-- late
noncomputable abbrev net : Net (ℕ × ℕ) J.D J.C.W where
  layer k := (J.cells 0 k).prod (J.cells 1 k)
  mu p := J.after p.1 * J.after p.2
  fw p := J.before p.1 * J.before p.2
  out p := J.unit p.1 * J.unit p.2
  back x y := if J.cls y.1 = J.cls y.2 ∧ J.cls x.1 = J.cls x.2 then J.hop 0 x.1 y.1 * J.hop 1 x.2 y.2 else 0
  mirror p := (J.N.mirror p.1, J.N.mirror p.2)
  tags _ := rfl
  tag_mem _ _ h := mem_product.2 ⟨mem_range.2 (tag_lt (mem_product.1 h).1).1, mem_range.2 (tag_lt (mem_product.1 h).2).2⟩
  nonneg _ _ := ite_nonneg (mul_nonneg J.hop_nonneg J.hop_nonneg) le_rfl
  tame k x h := by
    --> ⊢ (((J.cells 0 k).prod (J.cells 1 k)).norm fun y => if J.cls y.1 = J.cls y.2 ∧ J.cls x.1 = J.cls x.2 then J.hop 0 x.1 y.1 * J.hop 1 x.2 y.2 else 0) ≤ 1
    grw [← (norm_join (A := J.cells 0 k) (B := J.cells 1 k) (b := J.C.row) fun _ h => mem_range.2 (tag_lt h).2).trans
      (mul_le_one₀ (J.hop_le (mem_product.1 h).1) l2_nonneg (J.hop_le (mem_product.1 h).2))]
    --> ⊢ … ≤ ((J.cells 0 k).prod (J.cells 1 k)).norm fun p => if J.C.col p.1 = J.C.row p.2 then J.hop 0 x.1 p.1 * J.hop 1 x.2 p.2 else 0
    refine (norm_le_mul zero_le_one fun y hy => ?_).trans_eq (one_mul _)
    --> y : ℕ × ℕ;  hy : y ∈ ((J.cells 0 k).prod (J.cells 1 k)).nodes
    --> ⊢ |…| ≤ 1 * |if J.C.col y.1 = J.C.row y.2 then J.hop 0 x.1 y.1 * J.hop 1 x.2 y.2 else 0|
    simp only [cls_iff (mem_product.1 hy).1 (mem_product.1 hy).2, ite_and, one_mul]
    --> ⊢ |if J.C.col y.1 = J.C.row y.2 then if J.cls x.1 = J.cls x.2 then J.hop 0 x.1 y.1 * J.hop 1 x.2 y.2 else 0 else 0| ≤ …
    split_ifs <;> simp only [abs_zero, abs_nonneg, le_rfl]
  twin {k l x} e h := by
    --> ⊢ (J.N.mirror x.1, J.N.mirror x.2) ∈ ((J.cells 0 l).prod (J.cells 1 l)).nodes ∧ (J.N.mirror (J.N.mirror x.1, J.N.mirror x.2).1, J.N.mirror (J.N.mirror x.1, J.N.mirror x.2).2) = x ∧ ((J.cells 0 l).prod (J.cells 1 l)).tag (J.N.mirror x.1, J.N.mirror x.2) = ((J.cells 0 k).prod (J.cells 1 k)).tag x
    have {s v} (h : v ∈ J.nodes s k) : J.tag s (J.N.mirror v) = J.tag s v := by rw [← (node_ok h).tag, ← (node_ok (mirror_mem h e).1).tag, (node_ok h).twin]
    obtain ⟨a, b⟩ := mem_product.1 h
    --> a : x.1 ∈ (J.cells 0 k).nodes;  b : x.2 ∈ (J.cells 1 k).nodes
    simp [Cells.prod, cells, Prod.map, mirror_mem a e, mirror_mem b e, this a, this b]
  pos := (tag_lt (node_mem (J.ends 0 0).1.ge)).1.pos
  last p hp := by
    --> ⊢ |J.unit p.1 * J.unit p.2| ≤ J.after p.1 * J.after p.2
    have {s v} (h : v ∈ J.nodes s (J.C.W + 1)) : |J.unit v| ≤ J.after v := by
      have := valid h
      --> this : s < 2 ∧ J.C.W + 1 ≤ J.C.W + 1
      obtain rfl := mem_singleton.1 ((J.ends s (J.C.W + 1)).2.1 ▸ h)
      --> h : J.node s (J.C.W + 1) 0 ∈ J.nodes s (J.C.W + 1)
      --> ⊢ |J.unit (J.node s (J.C.W + 1) 0)| ≤ J.after (J.node s (J.C.W + 1) 0)
      exact (abs_of_pos unit_pos).trans_le (le_mul_of_one_le_left unit_pos.le (J.rep this.1).tame.last)
    exact (abs_mul ..).trans_le (mul_le_mul (this (mem_product.1 hp).1) (this (mem_product.1 hp).2) (abs_nonneg _) after_nonneg)

#pace
theorem ends_cell {k} (h : k = 0 ∨ k = J.C.W + 1) : ((J.cells 0 k).prod (J.cells 1 k)).cell 0 = {(J.node 0 k 0, J.node 1 k 0)} := by
  rw [prod_cell]
  --> ⊢ (J.cells 0 k).cell 0.1 ×ˢ (J.cells 1 k).cell 0.2 = {(J.node 0 k 0, J.node 1 k 0)}
  simp [cell, cells, J.ends 0 k, J.ends 1 k, filter_singleton, tag]

variable {J} {s k n x y r a b : ℕ}

#pace
theorem pair_eq {g x y} : J.pair g x y = if J.cls y.1 = J.cls y.2 ∧ J.cls x.1 = J.cls x.2 then J.link x.1 y.1 (g 0 x.1 y.2) * J.link x.2 y.2 (g 1 x.2 x.1) else 0 := by
  rw [pair, mul_comm, kernel, kernel, ite_zero_mul_ite_zero]
  --> ⊢ (if (J.cls y.2 = if 0 = 0 then J.cls y.1 else J.cls x.1) ∧ J.cls x.1 = if 1 = 0 then J.cls y.2 else J.cls x.2 then … else 0) = if J.cls y.1 = J.cls y.2 ∧ J.cls x.1 = J.cls x.2 then J.link x.1 y.1 (g 0 x.1 y.2) * J.link x.2 y.2 (g 1 x.2 x.1) else 0
  exact if_congr (eq_comm.and .rfl) rfl rfl

#pace
theorem whole_eq (hx : x < (J.X 0).size (k + 1)) (hy : y < (J.X 1).size (k + 1)) (ha : a < (J.X 0).size k) (hb : b < (J.X 1).size k) (h : k ≤ J.C.W) :
    J.whole (J.node 0 (k + 1) x, J.node 1 (k + 1) y) (J.node 0 k a, J.node 1 k b) = letI T (s x y) := (J.X s).T k x y * J.unit (J.node s k y) / J.unit (J.node s (k + 1) x)
      if J.cls (J.node 0 k a) = J.cls (J.node 1 k b) ∧ J.cls (J.node 0 (k + 1) x) = J.cls (J.node 1 (k + 1) y) then T 0 x a * T 1 y b else 0 := by
  have {s x y} (hs : s < 2) (hx hy c) := (link_eq (node_mem (k := k + 1) hx) id rfl).trans ((if_pos c).trans (edge_eq (node_mem hx) (node_mem hy) ((J.rep hs).T k h x hx y hy)))
  --> this : ∀ {s x y : ℕ}, s < 2 → x < (J.X s).size (k + 1) → y < (J.X s).size k → 2 ≤ J.cls (J.node s (k + 1) x) ∧ 2 ≤ J.cls (J.node s k y) → (J.link (J.node s (k + 1) x) (J.node s k y) fun x => id (J.coef s x)) = (J.X s).T k x y * J.unit (J.node s k y) / J.unit (J.node s (k + 1) x)
  refine pair_eq.trans (ite_congr rfl (fun c => ?_) fun _ => rfl)
  --> c : J.cls (J.node 0 k a) = J.cls (J.node 1 k b) ∧ J.cls (J.node 0 (k + 1) x) = J.cls (J.node 1 (k + 1) y)
  --> ⊢ J.link ….1 (J.node 0 k a, J.node 1 k b).1 (J.coef 0) * J.link (J.node 0 (k + 1) x, J.node 1 (k + 1) y).2 (J.node 0 k a, J.node 1 k b).2 (J.coef 1) = …
  have a := two_le (node_mem ha) (node_mem hb) c.1; have b := two_le (node_mem hx) (node_mem hy) c.2
  --> ha : a✝ < (J.X 0).size k;  hb : b✝ < (J.X 1).size k
  --> c : J.cls (J.node 0 k a✝) = J.cls (J.node 1 k b✝) ∧ J.cls (J.node 0 (k + 1) x) = J.cls (J.node 1 (k + 1) y)
  --> a : 2 ≤ J.cls (J.node 0 k a✝) ∧ 2 ≤ J.cls (J.node 1 k b✝)
  --> b : 2 ≤ J.cls (J.node 0 (k + 1) x) ∧ 2 ≤ J.cls (J.node 1 (k + 1) y)
  --> ⊢ J.link … (J.node 0 k a✝, J.node 1 k b✝).1 (J.coef 0) * J.link … (J.node 0 k a✝, J.node 1 k b✝).2 (J.coef 1) = … 0 x a✝ * … 1 y b✝
  exact congrArg₂ _ (this two_pos hx ha ⟨b.1, a.1⟩) (this one_lt_two hy hb ⟨b.2, a.2⟩)

#pace
theorem mat_whole (e : k + n = J.C.W) (ha : a < (J.X 0).size k) (hb : b < (J.X 1).size k) : J.net.mat J.whole n (k + 1) (J.whole · (J.node 0 k a, J.node 1 k b)) =
    (if J.cls (J.node 0 k a) = J.cls (J.node 1 k b) then J.unit (J.node 0 k a) * J.unit (J.node 1 k b) else 0) • ((J.X 0).back J.D n k a * (J.X 1).back J.D n k b) := by
  have u (x) := (unit_pos (J := J) (x := x)).ne'
  --> u : ∀ (x : ℕ), J.unit x ≠ 0
  induction n generalizing k a b with (split <;> rename_i h; on_goal 2 => ext; simp [pair_eq, h, Net.mat, ← Pi.zero_def])
  | zero =>
    --> e : k + 0 = J.C.W;  h : J.cls (J.node 0 k a) = J.cls (J.node 1 k b)
    --> ⊢ (J.net.mat J.whole 0 (k + 1) …) = (J.unit (J.node 0 k a) * J.unit (J.node 1 k b)) • ((J.X 0).back J.D 0 k a * (J.X 1).back J.D 0 k b)
    obtain rfl : k = _ := e
    --> ha : a < (J.X 0).size J.C.W;  hb : b < (J.X 1).size J.C.W
    --> h : J.cls (J.node 0 J.C.W a) = J.cls (J.node 1 J.C.W b)
    --> ⊢ (J.net.mat J.whole 0 (J.C.W + 1) fun x => J.whole x (J.node 0 J.C.W a, J.node 1 J.C.W b)) = (J.unit (J.node 0 J.C.W a) * J.unit (J.node 1 J.C.W b)) • ((J.X 0).back J.D 0 J.C.W a * (J.X 1).back J.D 0 J.C.W b)
    ext
    --> i✝ j✝ : Conf J.D 0  ⊢ J.net.mat J.whole 0 (J.C.W + 1) (fun x => …) i✝ j✝ = (… • …) i✝ j✝
    simp [Net.mat, Net.entry, ends_cell, Mpo.back, Matrix.mul_apply, h, J.ends_cls (.inr rfl), whole_eq (J.ends 0 (J.C.W + 1)).1.ge (J.ends 1 (J.C.W + 1)).1.ge ha hb]
    --> ⊢ J.unit (J.node 0 (J.C.W + 1) 0) * J.unit (J.node 1 (J.C.W + 1) 0) * ((J.X 0).T J.C.W 0 a * J.unit (J.node 0 J.C.W a) / J.unit (J.node 0 (J.C.W + 1) 0) * ((J.X 1).T J.C.W 0 b * J.unit (J.node 1 J.C.W b) / J.unit (J.node 1 (J.C.W + 1) 0))) = J.unit (J.node 0 J.C.W a) * J.unit (J.node 1 J.C.W b) * ((J.X 0).T J.C.W 0 a * (J.X 1).T J.C.W 0 b)
    field_simp [u]
  | succ n ih =>
    --> ih : ∀ {k a b : ℕ}, k + n = J.C.W → a < (J.X 0).size k → b < (J.X 1).size k → (J.net.mat J.whole n (k + 1) fun x => J.whole x (J.node 0 k a, J.node 1 k b)) = (if J.cls (J.node 0 k a) = J.cls (J.node 1 k b) then J.unit (J.node 0 k a) * J.unit (J.node 1 k b) else 0) • ((J.X 0).back J.D n k a * (J.X 1).back J.D n k b)
    --> e : k + (n + 1) = J.C.W;  h : J.cls (J.node 0 k a) = J.cls (J.node 1 k b)
    --> ⊢ (J.net.mat J.whole (n + 1) (k + 1) …) = (J.unit (J.node 0 k a) * J.unit (J.node 1 k b)) • ((J.X 0).back J.D (n + 1) k a * (J.X 1).back J.D (n + 1) k b)
    rw [Mpo.back_glue, Mpo.back_glue, Mpo.glue_mul]
    --> ⊢ … = … • Mpo.glue fun a_1 c => ∑ b_1 ∈ range J.D, (∑ x ∈ range ((J.X 0).size (k + 1)), (if (J.X 0).row (k + 1) x = a_1 ∧ (J.X 0).col (k + 1) x = b_1 then (J.X 0).T k x a else 0) • (J.X 0).back J.D n (k + 1) x) * ∑ x ∈ range ((J.X 1).size (k + 1)), (if (J.X 1).row (k + 1) x = b_1 ∧ (J.X 1).col (k + 1) x = c then (J.X 1).T k x b else 0) • (J.X 1).back J.D n (k + 1) x
    ext p q
    --> p q : Conf J.D (n + 1)  ⊢ J.net.mat J.whole (n + 1) (k + 1) (fun x => …) p q = (… • …) p q
    refine (congrFun₂ J.net.mat_move _ _).trans ?_
    --> ⊢ (∑ y ∈ (J.net.layer (k + 1)).cell (↑(p 0), ↑(q 0)), J.whole y (J.node 0 k a, J.node 1 k b) • J.net.mat J.whole n (k + 1 + 1) fun x => J.whole x y) (Fin.tail p) (Fin.tail q) = …
    simp only [Mpo.glue, sum_mul_sum, smul_mul_smul_comm, sum_comm (s := range J.D), ← sum_smul, ite_zero_mul_ite_zero]
    simp only [Matrix.smul_apply, Matrix.of_apply, Matrix.sum_apply, smul_sum]
    rw [cell, sum_filter]
    refine (sum_product ..).trans ((sum_nodes _).trans (sum_congr rfl fun x hx => (sum_nodes _).trans (sum_congr rfl fun y hy => ?_)))
    --> x : ℕ;  hx : x ∈ range ((J.X 0).size (k + 1));  y : ℕ;  hy : y ∈ range ((J.X 1).size (k + 1))
    --> ⊢ (long)
    rw [mem_range] at hx hy
    --> hx : x < (J.X 0).size (k + 1);  hy : y < (J.X 1).size (k + 1)  ⊢ (long)
    rw [ih (by omega) hx hy, sum_eq_single_of_mem _ (mem_range.2 ((J.rep two_pos).tame.tag_lt _ (by omega) x hx).2) fun _ _ _ => if_neg (by omega)]
    simp only [h, Cells.prod, cells, tag, Prod.map, Prod.mk.injEq, ↓reduceIte, one_ne_zero, whole_eq hx hy ha hb (by omega), true_and,
      cls_iff (node_mem hx) (node_mem hy), (J.rep two_pos).tag _ (by omega) x hx, (J.rep one_lt_two).tag _ (by omega) y hy, Matrix.smul_apply, smul_eq_mul, and_true]
    split_ifs <;> first | omega | simp only [zero_mul, mul_zero] | field_simp [u]

#pace
theorem flow_mirror (hx : x ∈ J.nodes s (k + 1)) (hy : y ∈ J.nodes s k) : J.flow s x y * J.after x = J.after y * J.hop s (J.N.mirror y) (J.N.mirror x) := by
  obtain ⟨l, e⟩ := Nat.le.dest (Nat.le_of_succ_le_succ (valid hx).2)
  --> l : ℕ;  e : k + l = J.C.W
  have h := (mirror_mem (l := l + 1) hy (by omega)).1
  --> h : J.N.mirror y ∈ J.nodes s (l + 1)
  simp only [hop, flow, link_eq hx abs abs_zero, link_eq h abs abs_zero, cls, (node_ok hx).twin, (node_ok hy).twin, and_comm, ← mag.eq_1, after_eq hy]
  --> ⊢ (if 2 ≤ J.N.tag x / 256 ∧ 2 ≤ J.N.tag y / 256 then J.mag s x y else 0) * J.after x = 2 ^ J.N.scale y / 2 ^ (200 + 200) * J.before (J.N.mirror y) * ((if 2 ≤ J.N.tag x / 256 ∧ 2 ≤ J.N.tag y / 256 then J.mag s (J.N.mirror y) (J.N.mirror x) else 0) * J.before (J.N.mirror x) / J.before (J.N.mirror y))
  split_ifs <;> [rw [(tame hy e).2.2 x hx]; simp]
  --> h✝ : 2 ≤ J.N.tag x / 256 ∧ 2 ≤ J.N.tag y / 256
  --> ⊢ 2 ^ J.N.scale y / 2 ^ (200 + 200) * (… * J.before (J.N.mirror x)) = 2 ^ J.N.scale y / 2 ^ (200 + 200) * J.before (J.N.mirror y) * (J.mag s (J.N.mirror y) (J.N.mirror x) * J.before (J.N.mirror x) / J.before (J.N.mirror y))
  field_simp [(before_pos h).1.ne']

#pace
theorem flow_before (hx : x ∈ J.nodes s k) : J.flow s x y * J.before y = J.before x * J.hop s x y := (mul_div_cancel₀ _ (before_pos hx).1.ne').symm

#pace
theorem cls_mirror (h : x ∈ J.nodes s k) : J.cls (J.N.mirror x) = J.cls x := congrArg (· / 256) (node_ok h).twin

#pace
theorem room_le (hx : x ∈ J.nodes s k) (hr : r ∈ J.spects s k x) : J.room s x r ≤ 52 := not_lt.1 fun h => h.not_ge (le_add_self.trans (row_ok hx hr h).le)

#pace
theorem extra_le (hx : x ∈ J.nodes s k) (h : n ≤ 52) : skExtra J.P x n ≤ 4 := by have := (node_ok hx).fine; rw [skExtra]; /-> this : 16 ≤ J.P.fine x  ⊢ (n + 8 - J.P.fine x) / 9 ≤ 4 -/ omega

#pace
theorem used_le (hx : x ∈ J.nodes s (k + 1)) (hr : r ∈ J.spects s (k + 1) x) : |J.link x y (J.used x (J.room s x r))| ≤ 1.00001 * J.flow s x y := by
  refine (abs_sum_le_sum_abs ..).trans ((sum_le_sum fun u hu => ?_).trans (mul_sum ..).ge)
  --> u : ℕ;  hu : u ∈ {u ∈ J.slots x | J.src u = y}
  --> ⊢ |J.used x (J.room s x r) u| ≤ 1.00001 * |J.coef s u|
  rw [used]
  --> ⊢ |if J.lev u < J.room s x r then J.trunc u (skExtra J.P x (J.room s x r)) else 0| ≤ 1.00001 * |J.coef s u|
  split
  --> h✝ : J.lev u < J.room s x r  ⊢ |J.trunc u (skExtra J.P x (J.room s x r))| ≤ 1.00001 * |J.coef s u|
  exacts [(trunc_le hx (mem_filter.1 hu).1 (extra_le hx (room_le hx hr))).2, abs_zero.trans_le (by positivity)]

#pace
theorem spect_zero (h : r ∈ J.nodes 1 k) : r ∈ J.spects 0 (k + 1) x := mem_filter.2 ⟨h, by simp⟩

#pace
theorem spect_one (h : r ∈ J.nodes 0 k) (e : J.cls r = J.cls x) : r ∈ J.spects 1 k x := mem_filter.2 ⟨h, .inr ⟨rfl, e⟩⟩

#pace
theorem pair_tame {g} (hg : ∀ {s k x r y}, x ∈ J.nodes s (k + 1) → r ∈ J.spects s (k + 1) x → |J.link x y (g s x r)| ≤ 1.00001 * J.flow s x y) :
    J.net.Tame (J.pair g) (1.00001 ^ 2) := by
  refine ⟨by norm_num, fun {k x y} hx hy => ?_, fun {k x y} hx hy => ?_⟩ <;>
  · obtain ⟨a, b⟩ := mem_product.1 hx
    obtain ⟨c, d⟩ := mem_product.1 hy
    simp only [pair_eq, cls_mirror a, cls_mirror b, cls_mirror c, cls_mirror d, and_comm (a := J.cls x.1 = _)]
    split <;> [rename_i h; simp]
    grw [abs_mul, abs_mul, hg b (spect_one a h.2), le_abs_self (1.00001 * _), hg a (spect_zero d)]
    simp only [abs_mul, abs_of_nonneg J.flow_nonneg, abs_of_nonneg after_nonneg, abs_of_nonneg before_nonneg, abs_of_pos (by norm_num : (0 : ℝ) < 1.00001)]
    linarith [congr($(flow_mirror a c) * $(flow_mirror b d)), congr($(flow_before (y := y.1) a) * $(flow_before (y := y.2) b))]

#pace
theorem whole_tame : J.net.Tame J.whole (1.00001 ^ 2) := pair_tame fun _ _ => (abs_sum_le_sum_abs ..).trans (le_mul_of_one_le_left J.flow_nonneg (by norm_num))

#pace
theorem pruned_tame : J.net.Tame J.pruned (1.00001 ^ 2) := pair_tame used_le

#pace
theorem sum_steps (hx : x ∈ J.nodes s (k + 1)) {p f : ℕ → ℝ} (S) (h0 : ∀ t, 0 ≤ f t) (h : ∀ u ∈ J.slots x, p (J.src u) ≠ 0 → J.P.sorted u ∈ S ∧ p (J.src u) ≤ f (J.P.sorted u)) :
    ∑ y ∈ J.nodes s k, J.hop s x y * p y ≤ (∑ t ∈ S, (J.Z.size (J.Z.Edge t) / 2 ^ 22 + 1 : ℕ) * f t) / 2 ^ 36 / J.before x := by
  simp only [hop, div_mul_eq_mul_div, ← sum_div, mul_assoc, flow, sum_link hx]
  --> ⊢ (∑ u ∈ J.slots x, |J.coef s u| * (J.before (J.src u) * p (J.src u))) / J.before x ≤ …
  rw [div_le_div_iff_of_pos_right (before_pos hx).1, sum_div, ← sum_filter_of_ne fun u _ h => right_ne_zero_of_mul (right_ne_zero_of_mul h)]
  --> ⊢ ∑ x ∈ J.slots x with p (J.src x) ≠ 0, |J.coef s x| * (J.before (J.src x) * p (J.src x)) ≤ ∑ i ∈ S, ↑(J.Z.size (J.Z.Edge i) / 2 ^ 22 + 1) * f i / 2 ^ 36
  refine sum_le_inj J.P.sorted ((ent_inj hx).of_comp.mono (filter_subset ..)) (fun u hu => ?_) fun t => by have := h0 t; /-> t : ℕ;  this : 0 ≤ f t  ⊢ 0 ≤ ↑(J.Z.size (J.Z.Edge t) / 2 ^ 22 + 1) * f t / 2 ^ 36 -/ positivity
  --> u : ℕ;  hu : u ∈ {x ∈ J.slots x | p (J.src x) ≠ 0}
  --> ⊢ J.P.sorted u ∈ S ∧ |J.coef s u| * (J.before (J.src u) * p (J.src u)) ≤ ↑(J.Z.size (J.Z.Edge (J.P.sorted u)) / 2 ^ 22 + 1) * f (J.P.sorted u) / 2 ^ 36
  obtain ⟨hu, e⟩ := mem_filter.1 hu
  --> hu : u ∈ J.slots x;  e : p (J.src u) ≠ 0
  have := h0 (J.P.sorted u); have := @before_nonneg J (J.src u)
  --> this✝ : 0 ≤ f (J.P.sorted u);  this : 0 ≤ J.before (J.src u)
  refine (h u hu e).imp_right fun h => ?_
  --> h : p (J.src u) ≤ f (J.P.sorted u)
  --> ⊢ |J.coef s u| * (J.before (J.src u) * p (J.src u)) ≤ ↑(J.Z.size (J.Z.Edge (J.P.sorted u)) / 2 ^ 22 + 1) * f (J.P.sorted u) / 2 ^ 36
  grw [h, ← mul_assoc, size_le hx hu, Nat.cast_succ, ← div_le_succ]
  --> ⊢ ↑(J.Z.size (J.Z.Edge (J.P.sorted u))) / 2 ^ 58 * f (J.P.sorted u) ≤ ↑(J.Z.size (J.Z.Edge (J.P.sorted u))) / ↑(2 ^ 22) * f (J.P.sorted u) / 2 ^ 36
  push_cast
  --> ⊢ … ≤ … / 4194304 * f (J.P.sorted u) / 2 ^ 36
  linarith

end Sketch.Job

end

section -- Sketch.Odds


/-! Owner: helper1. Programs with finitely many outcomes, and their random choices. -/
namespace Sketch
open Finset Prog Chance MeasureTheory ProbabilityTheory
variable {α β : Type} {n p q : ℕ}

#pace
theorem expect_nonneg {g : α → ℝ} {f} (h : ∀ a, 0 ≤ g a) : 0 ≤ expect g f := integral_nonneg fun _ => h _

#pace
theorem expect_const {g : α → ℝ} {a} : (expect g fun _ => a) = g a := by simp [expect]

variable [MeasurableSpace α] [MeasurableSpace β] {f : Draw → α}

#pace
theorem Tidy.const {a : α} : Tidy fun _ => a := ⟨measurable_const, Set.finite_range_const⟩

#pace
theorem Tidy.part (h : Tidy f) (i) : Tidy fun d => f (part d i) := ⟨h.1.comp (measurable_part i), h.2.subset (Set.range_comp_subset_range _ f)⟩

#pace
theorem Tidy.pi {f : Fin n → Draw → α} (h : ∀ i, Tidy (f i)) : Tidy fun d i => f i d :=
  ⟨measurable_pi_iff.2 fun i => (h i).1, (Set.Finite.pi fun i => (h i).2).subset (Set.range_subset_iff.2 fun d _ _ => ⟨d, rfl⟩)⟩

section
variable [Countable α] [MeasurableSingletonClass α] {F : α → Draw → ℕ} {g : ℕ → ℝ}

#pace
theorem Tidy.bind (h : Tidy f) (hF : ∀ a, Tidy (F a)) : Tidy fun d => F (f d) d :=
  ⟨(measurable_from_prod_countable_right (f := F.uncurry) fun a => (hF a).1).comp (h.1.prodMk measurable_id),
    (h.2.biUnion fun a _ => (hF a).2).subset (Set.range_subset_iff.2 fun d => Set.mem_biUnion ⟨d, rfl⟩ ⟨d, rfl⟩)⟩

#pace
theorem Tidy.integrable (h : Tidy f) (g : α → ℝ) : Integrable (fun d => g (f d)) law :=
  (h.2.image (‖g ·‖)).bddAbove.elim fun c hc => .of_bound (Measurable.of_discrete.comp h.1).aestronglyMeasurable c (.of_forall fun d => hc ⟨_, ⟨d, rfl⟩, rfl⟩)

#pace
theorem Tidy.expect_part (h : Tidy f) {g : α → ℝ} : (expect g fun d => f (Chance.part d n)) = expect g f :=
  (integral_map (measurable_part n).aemeasurable (Measurable.of_discrete.comp h.1).aestronglyMeasurable).symm.trans (by rw [(law_part n).map_eq]; /-> ⊢ ∫ (y : Draw), (g ∘ f) y ∂law = expect g f -/ rfl)

#pace
theorem Tidy.weights (h : Tidy f) : ∃ (S : Finset α) (w : α → ℝ), (∀ a, 0 ≤ w a) ∧ ∑ a ∈ S, w a = 1 ∧ ∀ g, expect g f = ∑ a ∈ S, w a * g a := by
  have (g : α → ℝ) : expect g f = ∑ a ∈ h.2.toFinset, (law.map f).real {a} • g a := by
    rw [← setIntegral_finset _ .finset, Measure.restrict_eq_self_of_ae_mem ((ae_map_iff h.1.aemeasurable .of_discrete).2 (by simp)), integral_map h.1.aemeasurable .of_discrete, expect]
  exact ⟨_, _, fun _ => measureReal_nonneg, by simpa [expect] using (this 1).symm, this⟩

#pace
theorem Tidy.expect_bind (h : Tidy f) (hF : ∀ a, Tidy (F a)) (hi : IndepFun f (Chance.part · n) law) :
    (expect g fun d => F (f d) (Chance.part d n)) = expect (fun a => expect g (F a)) f := by
  have m : Measurable fun p : α × Draw => g (F p.1 p.2) := measurable_from_prod_countable_right fun a => measurable_from_nat.comp (hF a).1
  have e := hi.map_prod_eq_prod_map_map h.1.aemeasurable (measurable_part n).aemeasurable
  --> e : Measure.map (fun ω => (f ω, Chance.part ω n)) law = (Measure.map f law).prod (Measure.map (fun x => Chance.part x n) law)
  have p := (h.1.prodMk (measurable_part n)).aemeasurable (μ := law)
  --> p : AEMeasurable (fun a => (f a, Chance.part a n)) law
  have i := (integrable_map_measure m.aestronglyMeasurable p).2 ((h.bind fun a => (hF a).part n).integrable g)
  --> i : Integrable (fun p => g (F p.1 p.2)) (Measure.map (fun a => (f a, Chance.part a n)) law)
  refine (integral_map p m.aestronglyMeasurable).symm.trans ?_
  --> ⊢ ∫ (y : α × Draw), g (F y.1 y.2) ∂Measure.map (fun a => (f a, Chance.part a n)) law = expect (fun a => expect g (F a)) f
  rw [e, (law_part n).map_eq] at i ⊢
  --> i : Integrable (fun p => g (F p.1 p.2)) ((Measure.map f law).prod law)
  --> ⊢ ∫ (y : α × Draw), g (F y.1 y.2) ∂(Measure.map f law).prod law = expect (fun a => expect g (F a)) f
  exact (integral_prod _ i).trans (integral_map h.1.aemeasurable .of_discrete)

end

variable {F : ℕ → Draw → ℕ} {g : ℕ → ℝ} {w : ℕ → ℕ}

#pace
theorem expect_prod (h : ∀ i, Tidy (F i)) : ∫ d, ∏ i : Fin n, g (F i (part d i)) ∂law = ∏ i : Fin n, expect g (F i) := by
  have m (i : Fin n) {μ : Measure Draw} := ((measurable_from_nat (f := g)).comp (h i).1).aestronglyMeasurable (μ := μ)
  --> m : ∀ (i : Fin n) {μ : Measure Draw}, AEStronglyMeasurable (g ∘ F ↑i) μ
  refine ((indep_part.precomp Fin.val_injective).integral_fun_prod_comp (fun _ => (measurable_part _).aemeasurable) fun i => m i).trans (prod_congr rfl fun i _ => ?_)
  --> i : Fin n;  x✝ : i ∈ univ  ⊢ ∫ (ω : Draw), (g ∘ F ↑i) (part ω ↑i) ∂law = expect g (F ↑i)
  exact (h i).expect_part

#pace
theorem Tidy.sum (h : ∀ i, Tidy (F i)) : Tidy fun d => ∑ i ∈ range n, F i (Chance.part d i) := by
  simpa only [sum_range] using (pi fun i : Fin n => (h i).part i).bind fun a => const (a := ∑ i, a i)

#pace
theorem expect_pow {x : ℝ} (h : ∀ i, Tidy (F i)) : (expect (x ^ ·) fun d => ∑ i ∈ range n, F i (part d i)) = ∏ i ∈ range n, expect (x ^ ·) (F i) := by
  simp only [prod_range, ← expect_prod h]
  --> ⊢ … = ∫ (d : Draw), ∏ i, x ^ F (↑i) (part d ↑i) ∂law
  simp only [expect, prod_pow_eq_pow_sum, sum_range]

#pace
theorem Tidy.randint (h : n ≠ 0) : Tidy (randint · 0 n) := ⟨measurable_randint .., (Set.finite_Iio n).subset (Set.range_subset_iff.2 fun _ => randint_lt _ _ h.bot_lt)⟩

#pace
theorem Tidy.skThen (h : ∀ i, Tidy (F i)) : Tidy (skThen n · F) := by
  by_cases e : n = 0 <;> simp only [Prog.skThen, e, ↓reduceIte]
  --> e : n = 0  ⊢ Tidy fun x => 0
  exacts [const, (randint e).bind fun i => (h i).part 0]

#pace
theorem expect_then (h : ∀ i, Tidy (F i)) : n * expect g (skThen n · F) = ∑ r ∈ range n, expect g (F r) := by
  by_cases e : n = 0
  --> e : n = 0
  · simp [e]
  --> e : ¬n = 0
  let m (i : List ℕ × ℕ) : MeasurableSpace Draw := .comap (· i) inferInstance
  have i := indep_iSup_of_disjoint (m := m) (μ := law) (fun i => (measurable_pi_apply i).comap_le) (iIndepFun_infinitePi fun _ => measurable_id) (disjoint_compl_right (a := {([], 0)}))
  --> i : Indep (⨆ i ∈ {([], 0)}, m i) (⨆ i ∈ {([], 0)}ᶜ, m i) law
  have {S : Set _} {i} (h : i ∈ S) : Measurable[⨆ i ∈ S, m i] (· i) := .of_comap_le (le_biSup m h)
  have a : Measurable fun u : unitInterval => ⌊(n : ℝ) * u⌋₊ % n := … (left out)
  simp only [skThen, e, if_false]
  --> ⊢ (↑n * expect g fun x => F (randint x 0 n) (part x 0)) = ∑ r ∈ range n, expect g (F r)
  rw [(Tidy.randint e).expect_bind h (indep_of_indep_of_le_right (indep_of_indep_of_le_left i (a.comp (this (Set.mem_singleton _))).comap_le)
    ((@measurable_pi_iff _ _ _ (_) _ (part · 0)).2 fun _ => this (by simp)).comap_le), expect]
  --> ⊢ ↑n * ∫ (d : Draw), expect g (F (randint d 0 n)) ∂law = ∑ r ∈ range n, expect g (F r)
  have (f : ℕ → ℝ) (d) : f (randint d 0 n) = ∑ r ∈ range n, {d | randint d 0 n = r}.indicator (fun _ => f r) d := by simp [Set.indicator, randint_lt d 0 (Ne.bot_lt e)]
  --> this : ∀ (f : ℕ → ℝ) (d : Draw), f (randint d 0 n) = ∑ r ∈ range n, {d | randint d 0 n = r}.indicator (fun x => f r) d
  have m (r : ℕ) : MeasurableSet {d | randint d 0 n = r} := measurable_randint 0 n (.singleton r)
  rw [funext (this (expect g <| F ·)), integral_finsetSum _ fun r _ => (integrable_const _).indicator (m r), mul_sum]
  --> ⊢ ∑ i ∈ range n, ↑n * ∫ (a : Draw), {d | randint d 0 n = i}.indicator (fun x => expect g (F i)) a ∂law = ∑ r ∈ range n, expect g (F r)
  exact sum_congr rfl fun r hr => by simp [m, law_randint 0 (mem_range.1 hr), e]

#pace
theorem expect_pick {π : ℕ → ℕ} (h : ∀ i, Tidy (F i)) (hπ : ∀ i ∈ Ico p q, ∀ r < w i, π (∑ j ∈ Ico p i, w j + r) = i) :
    (∑ i ∈ Ico p q, w i : ℕ) * expect g (skThen (∑ i ∈ Ico p q, w i) · fun r d => F (π r) d) = ∑ i ∈ Ico p q, w i * expect g (F i) := by
  rw [expect_then fun _ => h _]
  --> ⊢ ∑ r ∈ range (∑ i ∈ Ico p q, w i), expect g (F (π r)) = ∑ i ∈ Ico p q, ↑(w i) * expect g (F i)
  induction q with
  --> hπ : ∀ i ∈ Ico p 0, ∀ r < w i, π (∑ j ∈ Ico p i, w j + r) = i
  --> ⊢ ∑ r ∈ range (∑ i ∈ Ico p 0, w i), expect g (F (π r)) = ∑ i ∈ Ico p 0, ↑(w i) * expect g (F i)
  | zero => simp
  | succ q ih =>
    --> ih : (∀ i ∈ Ico p q, ∀ r < w i, π (∑ j ∈ Ico p i, w j + r) = i) → ∑ r ∈ range (∑ i ∈ Ico p q, w i), expect g (F (π r)) = ∑ i ∈ Ico p q, ↑(w i) * expect g (F i)
    --> hπ : ∀ i ∈ Ico p (q + 1), ∀ r < w i, π (∑ j ∈ Ico p i, w j + r) = i
    --> ⊢ ∑ r ∈ range (∑ i ∈ Ico p (q + 1), w i), expect g (F (π r)) = ∑ i ∈ Ico p (q + 1), ↑(w i) * expect g (F i)
    rcases lt_or_ge q p with e | e
    --> e : q < p
    · simp [e]
    --> e : p ≤ q
    simp +contextual [sum_Ico_succ_top e, sum_range_add, ih fun i hi => hπ i (Ico_subset_Ico_right q.le_succ hi), fun r hr => hπ q (by simpa) r (mem_range.1 hr), -mem_range]

#pace
theorem skScan_eq {r} (hn : n < 8) (h : r < w (p + n)) : skScan w p (∑ j ∈ range n, w (p + j) + r) = p + n := by
  let f (next : ℕ → ℕ → ℕ) (i r : ℕ) := if r < w i then i else next (i + 1) (r - w i)
  suffices ∀ m, n ≤ m → f^[m] (fun i _ => i) p (∑ j ∈ range n, w (p + j) + r) = p + n from this 7 (by omega)
  --> ⊢ ∀ (m : ℕ), n ≤ m → f^[m] (fun i x => i) p (∑ j ∈ range n, w (p + j) + r) = p + n
  clear hn
  induction n generalizing p with rintro (_ | m) hm <;> try first | rfl | omega
  --> h : r < w (p + 0);  m : ℕ;  hm : 0 ≤ m + 1
  --> ⊢ f^[m + 1] (fun i x => i) p (∑ j ∈ range 0, w (p + j) + r) = p + 0
  | zero => simpa only [Function.iterate_succ_apply', sum_range_zero, zero_add] using! if_pos h
  | succ n ih =>
    --> ih : ∀ {p : ℕ}, r < w (p + n) → ∀ (m : ℕ), n ≤ m → f^[m] (fun i x => i) p (∑ j ∈ range n, w (p + j) + r) = p + n
    --> h : r < w (p + (n + 1));  m : ℕ;  hm : n + 1 ≤ m + 1
    --> ⊢ f^[m + 1] (fun i x => i) p (∑ j ∈ range (n + 1), w (p + j) + r) = p + (n + 1)
    rw [Function.iterate_succ_apply', sum_range_succ', add_right_comm, add_zero]
    --> ⊢ f (f^[m] fun i x => i) p (∑ k ∈ range n, w (p + (k + 1)) + r + w p) = p + (n + 1)
    exact (if_neg (by omega)).trans (by simpa only [Nat.add_sub_cancel, add_right_comm p 1, add_assoc p] using ih (p := p + 1) (by rwa [add_right_comm]) m (by omega))

#pace
theorem expect_choose (hn : n ≤ 8) (h : ∀ i, Tidy (F i)) : (∑ i ∈ range n, w i : ℕ) * expect g (skChoose w n · F) = ∑ i ∈ range n, w i * expect g (F i) := by
  simp only [skChoose, range_eq_Ico]
  --> ⊢ (↑(∑ x ∈ Ico 0 n, w x) * expect g fun x => skThen (∑ x ∈ Ico 0 n, w x) x fun r d => F (skScan w 0 r) d) = ∑ x ∈ Ico 0 n, ↑(w x) * expect g (F x)
  exact expect_pick h fun i hi r hr => by simpa using skScan_eq (p := 0) (w := w) ((mem_Ico.1 hi).2.trans_le hn) (by rwa [zero_add])

variable {S : SkSums} (h : S.Ok n w)
include h

#pace
theorem sums_eq (b) : S.Coarse b = ∑ i ∈ range (8 * b), w i := by
  simp only [h.Coarse_eq, fix_prefixSum, h.Block_eq, h.upto_eq, h.weight_eq, mul_comm 8, sum_groups]

#pace
theorem sums_at (i) : S.at i = ∑ j ∈ range i, w j := by simp only [h.at_eq, sums_eq h, h.upto_eq, h.weight_eq, ← sum_range_add, Nat.div_add_mod]

#pace
theorem Tidy.sample {a b} (hF : ∀ i, Tidy (F i)) : Tidy (S.sample p q a b · F) := by simpa only [h.sample_eq] using skThen fun _ => hF _

#pace
theorem expect_sample (hF : ∀ i, Tidy (F i)) : (S.at q - S.at p : ℕ) * expect g (S.sample p q (S.at p) (S.at q) · F) = ∑ i ∈ Ico p q, w i * expect g (F i) := by
  simp only [h.sample_eq, prefix_sub (sums_at h)]
  --> ⊢ (↑(∑ i ∈ Ico p q, w i) * expect g fun x => skThen (∑ i ∈ Ico p q, w i) x fun r d => F (S.pick p q (S.at p + r)) d) = …
  refine expect_pick hF fun i hi r hr => ?_
  --> i : ℕ;  hi : i ∈ Ico p q;  r : ℕ;  hr : r < w i  ⊢ S.pick p q (S.at p + (∑ j ∈ Ico p i, w j + r)) = i
  rw [mem_Ico] at hi
  --> hi : p ≤ i ∧ i < q
  rw [sums_at h, ← add_assoc, sum_range_add_sum_Ico _ hi.1]
  --> ⊢ S.pick p q (∑ k ∈ range i, w k + r) = i
  have m {a b : ℕ} (h : a ≤ b) := sum_le_sum_of_subset (f := w) (range_mono h)
  --> m : ∀ {a b : ℕ}, a ≤ b → ∑ x ∈ range a, w x ≤ ∑ x ∈ range b, w x
  have (b : ℕ) : S.Coarse b ≤ ∑ j ∈ range i, w j + r ∧ ∑ j ∈ range i, w j + r < S.Coarse (b + 1) ↔ b = i / 8 := by
    have (a : ℕ) := And.intro (@m a i) (@m (i + 1) a)
    --> this : ∀ (a : ℕ), (a ≤ i → ∑ x ∈ range a, w x ≤ ∑ x ∈ range i, w x) ∧ (i + 1 ≤ a → ∑ x ∈ range (i + 1), w x ≤ ∑ x ∈ range a, w x)
    replace := And.intro (this (8 * b)) (this (8 * (b + 1)))
    --> this : ((8 * b ≤ i → ∑ x ∈ range (8 * b), w x ≤ ∑ x ∈ range i, w x) ∧ (i + 1 ≤ 8 * b → ∑ x ∈ range (i + 1), w x ≤ ∑ x ∈ range (8 * b), w x)) ∧ (8 * (b + 1) ≤ i → ∑ x ∈ range (8 * (b + 1)), w x ≤ ∑ x ∈ range i, w x) ∧ (i + 1 ≤ 8 * (b + 1) → ∑ x ∈ range (i + 1), w x ≤ ∑ x ∈ range (8 * (b + 1)), w x)
    simp only [sums_eq h, sum_range_succ] at this ⊢
    --> this : (… ∧ (i + 1 ≤ 8 * b → ∑ x ∈ range i, w x + w i ≤ ∑ x ∈ range (8 * b), w x)) ∧ … ∧ (i + 1 ≤ 8 * (b + 1) → ∑ x ∈ range i, w x + w i ≤ ∑ x ∈ range (8 * (b + 1)), w x)
    --> ⊢ ∑ i ∈ range (8 * b), w i ≤ ∑ i ∈ range i, w i + r ∧ ∑ i ∈ range i, w i + r < ∑ i ∈ range (8 * (b + 1)), w i ↔ b = i / 8
    omega
  simp +contextual only [h.pick_eq, this, sum_ite_eq', mem_range, show i / 8 < q + skStop by omega, if_true, ite_self, funext h.weight_eq]
  --> ⊢ skScan w (8 * (i / 8)) (∑ k ∈ range i, w k + r - S.Coarse (i / 8)) = i
  rw [← sums_at h, h.at_eq, add_assoc, Nat.add_sub_cancel_left, h.upto_eq, funext h.weight_eq, skScan_eq (by omega) (by rwa [Nat.div_add_mod]), Nat.div_add_mod]

end Sketch

end

section -- Sketch.Marks



/-! Owner: helper1. The probability of a mark is at least the size of the term that is dropped, divided by the total. -/
namespace Sketch.Job
open Finset Prog
variable {J : Job} {F : ℕ → Chance.Draw → ℕ} {next : ℕ → ℕ} {G : ℕ → ℝ} {s k x y r u a b n : ℕ}

#pace
theorem tidy_edge (h : ∀ i, Tidy (F i)) : Tidy (J.M.edge a b · F) := by simpa only [J.marks.edge_eq] using .sample J.edges.steps h

#pace
theorem tidy_fan : Tidy (J.M.fan a b · next) := by simpa only [J.marks.fan_eq] using tidy_edge fun _ => .const

#pace
theorem tidy_among : Tidy (J.M.among a b · next) := by simpa only [J.marks.among_eq] using .sample J.marks.fans fun _ => tidy_fan

#pace
theorem tidy_partner : Tidy (J.M.partner a b · next) := by simpa only [J.marks.partner_eq, skChoose] using .skThen fun _ => tidy_among

#pace
theorem tidy_dropped : Tidy (J.M.dropped a · next) := by simpa only [J.marks.dropped_eq, skChoose] using .skThen fun _ => tidy_partner

#pace
theorem tidy_mark : Tidy (J.M.mark a ·) := by simpa only [J.marks.mark_eq, skChoose] using .skThen fun _ => .sample J.marks.slots fun _ => tidy_dropped

#pace
theorem exists_slot (h : J.hop s x y ≠ 0) : ∃ u ∈ J.slots x, J.src u = y := by
  contrapose! h
  --> h : ∀ u ∈ J.slots x, J.src u ≠ y  ⊢ J.hop s x y = 0
  simp [hop, flow, link, filter_false_of_mem h]

#pace
theorem edge_le (hG : ∀ m, 0 ≤ G m) (hx : x ∈ J.nodes s (k + 1)) (hF : ∀ i, Tidy (F i)) {p : ℕ → ℝ}
    (h : ∀ u ∈ J.slots x, p (J.src u) ≠ 0 → J.P.sorted u ∈ Ico (J.N.runStart a) (J.N.runStart b) ∧ p (J.src u) ≤ expect G (F (J.P.sorted u))) :
    ∑ y ∈ J.nodes s k, J.hop s x y * p y ≤ (J.Z.At b - J.Z.At a : ℕ) * expect G (J.M.edge a b · F) / 2 ^ 36 / J.before x := by
  simpa only [J.marks.edge_eq, J.edges.At_eq, expect_sample J.edges.steps hF] using sum_steps hx _ (fun _ => expect_nonneg hG) h

#pace
theorem below_le (hG : ∀ m, 0 ≤ G m) (hn : n < 53) {I : Finset ℕ} {q : ℕ → ℝ} (h : ∀ r ∈ I, q r ≠ 0 → letI z := skFanned J.N r; letI R := J.P.fan r b
    z ∈ J.nodes s k ∧ q r ≤ J.after z * J.Z.fan z b * expect G (J.M.fan z b · next) / 2 ^ 36 ∧ J.P.room R ≤ n ∧ skListed J.P R a (J.P.room R) r b = 1) :
    ∑ r ∈ I, q r * (2 ^ 120 / 2 ^ J.P.unit / 2 ^ (2 * n)) ≤ J.M.Below (a * 53 + n) * expect G (J.M.partner a n · next) := by
  simp only [J.marks.Below_eq, index_div hn, Nat.mul_add_mod_of_lt hn, J.marks.partner_eq]
  --> ⊢ … ≤ ↑(∑ x ∈ range (n / 8 + 1), J.M.band a n x) * expect G fun x => skChoose (fun x => J.M.band a n x) (n / 8 + 1) x fun b d => J.M.among (64 * a + 8 * b) (64 * a + min n (8 * b + 7) + 1) d next
  replace h (r hr) := (mem_filter (p := (q · ≠ 0)).1 hr).elim (h r)
  --> h : ∀ r ∈ {x ∈ I | q x ≠ 0}, …
  rw [expect_choose (by omega) fun _ => tidy_among, ← sum_filter_of_ne fun _ _ => left_ne_zero_of_mul,
    ← sum_fiberwise_of_maps_to fun r hr => mem_range_succ_iff.2 (Nat.div_le_div_right (c := 8) (h r hr).2.2.1)]
  --> ⊢ ∑ j ∈ range (n / 8).succ, ∑ i ∈ {x ∈ I | q x ≠ 0} with J.P.room (J.P.fan i b) / 8 = j, q i * … ≤ ∑ i ∈ range (n / 8 + 1), ↑(J.M.band a n i) * expect G fun x => J.M.among (64 * a + 8 * i) (64 * a + min n (8 * i + 7) + 1) x next
  refine sum_le_sum fun c _ => ?_
  --> c : ℕ;  x✝ : c ∈ range (n / 8).succ
  --> ⊢ ∑ i ∈ {x ∈ I | q x ≠ 0} with J.P.room (J.P.fan i b) / 8 = c, … ≤ ↑(J.M.band a n c) * expect G fun x => J.M.among (64 * a + 8 * c) (64 * a + min n (8 * c + 7) + 1) x next
  have := fun f => expect_nonneg (f := f) hG
  --> this : ∀ (f : Chance.Draw → ℕ), 0 ≤ expect G f
  grw [J.marks.band_eq, ← le_skUp, mul_div_assoc _ (2 ^ (16 * c) : ℝ), mul_right_comm]
  on_goal 2 => exact this _
  --> ⊢ … ≤ (↑(J.M.At (64 * a + min n (8 * c + 7) + 1) - J.M.At (64 * a + 8 * c)) * …) * (2 ^ (16 * c) / 2 ^ (2 * n))
  simp only [J.marks.among_eq, J.marks.At_eq]
  --> ⊢ … ≤ (↑(J.M.fans.at (J.P.bound (64 * a + min n (8 * c + 7) + 1)) - J.M.fans.at (J.P.bound (64 * a + 8 * c))) * expect G fun x => J.M.fans.sample (J.P.bound (64 * a + 8 * c)) (J.P.bound (64 * a + min n (8 * c + 7) + 1)) (J.M.fans.at (J.P.bound (64 * a + 8 * c))) (J.M.fans.at (J.P.bound (64 * a + min n (8 * c + 7) + 1))) x fun R d => J.M.fan (skFanned J.N (J.P.spect R)) (J.P.cls R) d next) * (2 ^ (16 * c) / 2 ^ (2 * n))
  rw [expect_sample J.marks.fans fun _ => tidy_fan, sum_mul]
  --> ⊢ … ≤ ∑ i ∈ Ico (J.P.bound (64 * a + 8 * c)) …, (↑(J.M.Load i) * expect G fun x => J.M.fan (skFanned J.N (J.P.spect i)) (J.P.cls i) x next) * (2 ^ (16 * c) / 2 ^ (2 * n))
  refine sum_le_inj (J.P.fan · b) (Set.LeftInvOn.injOn fun r hr => (listed (h r (mem_filter.1 hr).1).2.2.2).1) (fun r hr => ?_)
    fun _ => mul_nonneg (mul_nonneg (Nat.cast_nonneg _) (this _)) (by positivity)
  --> r : ℕ;  hr : r ∈ {i ∈ {x ∈ I | q x ≠ 0} | J.P.room (J.P.fan i b) / 8 = c}
  --> ⊢ J.P.fan r b ∈ … ∧ q r * (2 ^ 120 / 2 ^ J.P.unit / 2 ^ (2 * n)) ≤ (↑(J.M.Load (J.P.fan r b)) * expect G fun x => J.M.fan (skFanned J.N (J.P.spect (J.P.fan r b))) (J.P.cls (J.P.fan r b)) x next) * (2 ^ (16 * c) / 2 ^ (2 * n))
  obtain ⟨hr, e⟩ := mem_filter.1 hr
  --> hr : r ∈ {x ∈ I | q x ≠ 0};  e : J.P.room (J.P.fan r b) / 8 = c
  obtain ⟨hz, le, _, h⟩ := h r hr
  --> hz : skFanned J.N r ∈ J.nodes s k
  --> le : q r ≤ (J.after (skFanned J.N r) * ↑(J.Z.fan (skFanned J.N r) b) * expect G fun x => J.M.fan (skFanned J.N r) b x next) / 2 ^ 36
  --> left✝ : J.P.room (J.P.fan r b) ≤ n;  h : skListed J.P (J.P.fan r b) a (J.P.room (J.P.fan r b)) r b = 1
  refine ⟨(listed h).2.2 _ _ (by omega), ?_⟩
  --> ⊢ q r * (2 ^ 120 / 2 ^ J.P.unit / 2 ^ (2 * n)) ≤ (↑(J.M.Load (J.P.fan r b)) * expect G fun x => J.M.fan (skFanned J.N (J.P.spect (J.P.fan r b))) (J.P.cls (J.P.fan r b)) x next) * (2 ^ (16 * c) / 2 ^ (2 * n))
  simp only [J.marks.Load_eq, listed h, e, mul_comm c]
  --> ⊢ … ≤ (↑(J.A.weight (skFanned J.N r) (J.Z.fan (skFanned J.N r) b) 84 (16 * c)) * expect G fun x => J.M.fan (skFanned J.N r) b x next) * (2 ^ (16 * c) / 2 ^ (2 * n))
  grw [le, ← le_weight hz]
  --> ⊢ (J.after (skFanned J.N r) * ↑(J.Z.fan (skFanned J.N r) b) * …) / 2 ^ 36 * (2 ^ 120 / 2 ^ J.P.unit / 2 ^ (2 * n)) ≤ (↑(J.Z.fan (skFanned J.N r) b) / 2 ^ (16 * c) * (2 ^ 84 * J.after (skFanned J.N r) / 2 ^ J.P.unit) * expect G fun x => J.M.fan (skFanned J.N r) b x next) * (2 ^ (16 * c) / 2 ^ (2 * n))
  exacts [le_of_eq (by field), this _]

section
variable (hx : x ∈ J.nodes s (k + 1))
include hx

#pace
theorem fanned (hr : r ∈ J.nodes (1 - s) (k + s)) : skFanned J.N r ∈ J.nodes (1 - s) ((if s = 0 then J.C.W - k else k) + 1) ∧ skFanned J.N (skFanned J.N r) = r := by
  obtain ⟨a, b⟩ := valid hx
  --> a : s < 2;  b : k + 1 ≤ J.C.W + 1
  have := mirror_mem (l := J.C.W - k + 1 - s) hr (by omega)
  --> this : J.N.mirror r ∈ J.nodes (1 - s) (J.C.W - k + 1 - s) ∧ J.N.mirror (J.N.mirror r) = r
  interval_cases s <;> simp_all [skFanned, layer_ok hr, layer_ok this.1]

#pace
theorem partner_le (hG : ∀ m, 0 ≤ G m) (hn : n < 53) {p : ℕ → ℕ → ℝ} (h : ∀ r ∈ J.nodes (1 - s) (k + s), ∀ v ∈ J.slots (skFanned J.N r), p r (J.src v) = G (next (J.P.sorted v))) :
    letI a := J.M.Block x + J.cls y
    ∑ r ∈ J.nodes (1 - s) (k + s) with J.room s x r ≤ n, J.pull s k x y r (p r) * (2 ^ 120 / 2 ^ J.P.unit / 2 ^ (2 * n)) ≤ J.M.Below (a * 53 + n) * expect G (J.M.partner a n · next) := by
  refine below_le (b := if s = 0 then J.cls x else J.cls y) hG hn fun r hr e => ⟨(fanned hx (mem_filter.1 hr).1).1, ?_⟩
  --> r : ℕ;  hr : r ∈ {r ∈ J.nodes (1 - s) (k + s) | J.room s x r ≤ n};  e : J.pull s k x y r (p r) ≠ 0
  --> ⊢ (long)
  obtain ⟨hr, le⟩ := mem_filter.1 hr
  --> hr : r ∈ J.nodes (1 - s) (k + s);  le : J.room s x r ≤ n  ⊢ (long)
  obtain ⟨hz, twice⟩ := fanned hx hr
  --> hz : skFanned J.N r ∈ J.nodes (1 - s) ((if s = 0 then J.C.W - k else k) + 1)
  --> twice : skFanned J.N (skFanned J.N r) = r  ⊢ (long)
  obtain ⟨c, e⟩ := ite_ne_right_iff.1 e
  --> c : J.cls r = if s = 0 then J.cls y else J.cls x
  --> e : (J.after (skFanned J.N r) * J.before (skFanned J.N r) * ∑ v ∈ J.nodes (1 - s) (if s = 0 then J.C.W - k else k), J.hop (1 - s) (skFanned J.N r) v * if J.cls v = if s = 0 then J.cls x else J.cls y then p r v else 0) ≠ 0
  --> ⊢ (long)
  constructor
  --> ⊢ J.pull s k x y r (p r) ≤ (J.after (skFanned J.N r) * ↑(J.Z.fan (skFanned J.N r) (if s = 0 then J.cls x else J.cls y)) * expect G fun x_1 => J.M.fan (skFanned J.N r) (if s = 0 then J.cls x else J.cls y) x_1 next) / 2 ^ 36
  · have := (before_pos hz).1; have := @after_nonneg J (skFanned J.N r)
    --> this✝ : 0 < J.before (skFanned J.N r);  this : 0 ≤ J.after (skFanned J.N r)
    simp only [pull, if_pos c, J.edges.fan_eq, J.marks.fan_eq]
    generalize ite (s = 0) (J.cls x) _ = b
    --> b : ℕ
    --> ⊢ (J.after (skFanned J.N r) * J.before (skFanned J.N r) * ∑ v ∈ J.nodes (1 - s) (if s = 0 then J.C.W - k else k), J.hop (1 - s) (skFanned J.N r) v * if J.cls v = b then p r v else 0) ≤ (J.after (skFanned J.N r) * ↑(J.Z.At (J.N.fan (skFanned J.N r) (b + 1)) - J.Z.At (J.N.fan (skFanned J.N r) b)) * expect G fun x => J.M.edge (J.N.fan (skFanned J.N r) b) (J.N.fan (skFanned J.N r) (b + 1)) x fun t d => next t) / 2 ^ 36
    grw [edge_le (a := J.N.fan (skFanned J.N r) b) (b := J.N.fan (skFanned J.N r) (b + 1)) hG hz (fun t => .const (a := next t)) fun v hv e => ?_]
    --> ⊢ … * ((… * expect G fun x => J.M.edge (J.N.fan (skFanned J.N r) b) (J.N.fan (skFanned J.N r) (b + 1)) x fun t x => next t) / 2 ^ 36 / J.before (skFanned J.N r)) ≤ (J.after (skFanned J.N r) * ↑(J.Z.At (J.N.fan (skFanned J.N r) (b + 1)) - J.Z.At (J.N.fan (skFanned J.N r) b)) * …) / 2 ^ 36
    · exact le_of_eq (by field_simp)
    --> v : ℕ;  hv : v ∈ J.slots (skFanned J.N r);  e : (if J.cls (J.src v) = b then p r (J.src v) else 0) ≠ 0
    --> ⊢ J.P.sorted v ∈ Ico (J.N.runStart (J.N.fan (skFanned J.N r) b)) (J.N.runStart (J.N.fan (skFanned J.N r) (b + 1))) ∧ (if J.cls (J.src v) = b then p r (J.src v) else 0) ≤ expect G fun x => next (J.P.sorted v)
    obtain ⟨rfl, -⟩ := ite_ne_right_iff.1 e
    --> e : (if J.cls (J.src v) = J.cls (J.src v) then p r (J.src v) else 0) ≠ 0
    --> ⊢ J.P.sorted v ∈ Ico (J.N.runStart (J.N.fan (skFanned J.N r) (J.cls (J.src v)))) (J.N.runStart (J.N.fan (skFanned J.N r) (J.cls (J.src v) + 1))) ∧ (if J.cls (J.src v) = J.cls (J.src v) then p r (J.src v) else 0) ≤ …
    exact ⟨(slot_ok hz hv).run.fan, by rw [if_pos rfl, expect_const, h r hr v hv]⟩
  --> ⊢ J.P.room (J.P.fan r (if s = 0 then J.cls x else J.cls y)) ≤ n ∧ skListed J.P (J.P.fan r (if s = 0 then J.cls x else J.cls y)) (J.M.Block x + J.cls y) (J.P.room (J.P.fan r (if s = 0 then J.cls x else J.cls y))) r (if s = 0 then J.cls x else J.cls y) = 1
  obtain ⟨_, -, e⟩ := exists_ne_zero_of_sum_ne_zero (right_ne_zero_of_mul e)
  --> e : (J.hop (1 - s) (skFanned J.N r) w✝ * if J.cls w✝ = if s = 0 then J.cls x else J.cls y then p r w✝ else 0) ≠ 0
  obtain ⟨v, hv, rfl⟩ := exists_slot (left_ne_zero_of_mul e)
  --> v : ℕ;  hv : v ∈ J.slots (skFanned J.N r)
  --> e : (J.hop (1 - s) (skFanned J.N r) (J.src v) * if J.cls (J.src v) = if s = 0 then J.cls x else J.cls y then p r (J.src v) else 0) ≠ 0
  have := (slot_ok hz hv).run.listed; have hs := (valid hx).1
  --> this : skFanOk J.N J.P (skFanned J.N r) (J.N.tag (J.src v) / 256) = 1;  hs : s < 2
  simp only [← cls.eq_1, (ite_ne_right_iff.1 (right_ne_zero_of_mul e)).1, skFanOk, twice, layer_ok hr, side (valid hr).1, c, ite_eq_iff (b := 0), zero_ne_one, and_false, or_false] at this
  rw [J.marks.Block_eq, (node_ok hx).group]
  --> ⊢ … ∧ skListed J.P … (J.P.block (J.N.groups (2 * J.j + s) (k + 1) + J.cls x) + J.cls y) … r … = 1
  interval_cases s <;> exact this.imp_left (·.trans_le (by simpa [room, row] using le))

variable (hu : u ∈ J.slots x)
include hu

#pace
theorem part_le (hr : r ∈ J.nodes (1 - s) (k + s)) (e : J.cls r = if s = 0 then J.cls (J.src u) else J.cls x) : ∃ c < J.M.parts u, letI n := skLimit J.P x (J.lev u) c
    J.room s x r ≤ n ∧ |J.coef s u - J.used x (J.room s x r) u| * J.before (J.src u) * (2 ^ 16 * 2 ^ (2 * n) * J.after x / 2 ^ J.P.unit) ≤
      (if c = 0 then J.A.weight x (J.Z.size (J.Z.Edge (J.P.sorted u))) (2 * J.lev u) 42 else if J.lev u < n then J.M.Ulp x else 0 : ℕ) := by
  have := @after_nonneg J x; have := @before_nonneg J (J.src u); have hs := (valid hx).1
  --> this✝ : 0 ≤ J.after x;  this : 0 ≤ J.before (J.src u);  hs : s < 2
  simp only [J.marks.parts_eq, (slot_ok hx hu).dst, J.marks.Block_eq, ← lev.eq_1, ← top.eq_1, used]
  --> ⊢ ∃ c < if J.top x (J.P.order u / 128) ≤ J.lev u then 1 else if J.top x (J.P.order u / 128) ≤ J.P.fine x then 2 else 6, … ∧ |J.coef s u - if J.lev u < J.room s x r then J.trunc u (skExtra J.P x (J.room s x r)) else 0| * J.before (J.src u) * … ≤ …
  rcases le_or_gt (J.room s x r) (J.lev u) with h | h
  --> h : J.room s x r ≤ J.lev u
  · refine ⟨0, by positivity, h, ?_⟩
    --> ⊢ … * (2 ^ 16 * 2 ^ (2 * skLimit J.P x (J.lev u) 0) * J.after x / 2 ^ J.P.unit) ≤ ↑(if 0 = 0 then … else if J.lev u < skLimit J.P x (J.lev u) 0 then J.M.Ulp x else 0)
    grw [if_neg h.not_gt, sub_zero, size_le hx hu, if_pos rfl, ← le_weight hx, skLimit, if_pos rfl]
    --> ⊢ ↑… / 2 ^ 58 * (2 ^ 16 * 2 ^ (2 * J.lev u) * J.after x / 2 ^ J.P.unit) ≤ ↑(J.Z.size (J.Z.Edge (J.P.sorted u))) / 2 ^ 42 * (2 ^ (2 * J.lev u) * J.after x / 2 ^ J.P.unit)
    exact le_of_eq (by ring)
  --> h : J.lev u < J.room s x r
  have row := row_ok hx (mem_filter.2 (by interval_cases s <;> simp_all)) h
  --> row : J.Row s (J.row s x r) x r
  have top := row.top; have le := row.le; have fine := (node_ok hx).fine
  --> top : J.P.room (J.row s x r) ≤ J.top x (J.P.key (J.row s x r))
  --> le : J.P.level r + J.P.room (J.row s x r) ≤ 52;  fine : 16 ≤ J.P.fine x
  rw [show J.P.key _ = J.P.order u / 128 by have := row.key; have := (slot_ok hx hu).order; interval_cases s <;> simp at e <;> omega] at top
  --> top : J.P.room (J.row s x r) ≤ J.top x (J.P.order u / 128)
  unfold room at *
  --> h : J.lev u < J.P.room (J.row s x r)
  --> ⊢ ∃ c < …, J.P.room (J.row s x r) ≤ skLimit J.P x (J.lev u) c ∧ |J.coef s u - if J.lev u < J.P.room (J.row s x r) then J.trunc u (skExtra J.P x (J.P.room (J.row s x r))) else 0| * J.before (J.src u) * … ≤ …
  generalize J.P.room _ = n at *
  --> n : ℕ;  h : J.lev u < n;  top : n ≤ J.top x (J.P.order u / 128);  le : J.P.level r + n ≤ 52
  --> ⊢ ∃ c < …, n ≤ skLimit J.P x (J.lev u) c ∧ |J.coef s u - if J.lev u < n then J.trunc u (skExtra J.P x n) else 0| * J.before (J.src u) * … ≤ …
  have a : n ≤ min 52 (J.P.fine x + 9 * skExtra J.P x n) := by rw [skExtra]; /-> ⊢ n ≤ min 52 (J.P.fine x + 9 * ((n + 8 - J.P.fine x) / 9)) -/ omega
  refine ⟨skExtra J.P x n + 1, by rw [skExtra]; split_ifs <;> omega, ?_⟩
  --> ⊢ n ≤ skLimit J.P x (J.lev u) (skExtra J.P x n + 1) ∧ … * (2 ^ 16 * 2 ^ (2 * skLimit J.P x (J.lev u) (skExtra J.P x n + 1)) * J.after x / 2 ^ J.P.unit) ≤ ↑(if skExtra J.P x n + 1 = 0 then … else if J.lev u < skLimit J.P x (J.lev u) (skExtra J.P x n + 1) then J.M.Ulp x else 0)
  simp only [skLimit, Nat.succ_ne_zero, Nat.add_sub_cancel, ↓reduceIte, h, a, h.trans_le a, true_and]
  --> ⊢ |J.coef s u - J.trunc u (skExtra J.P x n)| * J.before (J.src u) * (2 ^ 16 * 2 ^ (2 * min 52 (J.P.fine x + 9 * skExtra J.P x n)) * J.after x / 2 ^ J.P.unit) ≤ ↑(J.M.Ulp x)
  grw [(trunc_le hx hu (extra_le hx (by omega))).1, (before_pos (src_mem hx hu)).2, pow_le_pow_right₀ one_le_two (Nat.mul_le_mul_left 2 (min_le_right ..)), J.marks.Ulp_eq, ← le_weight hx]
  --> ⊢ 1025 / 2 ^ (38 + 18 * skExtra J.P x n) * 1 * (2 ^ 16 * 2 ^ (2 * (J.P.fine x + 9 * skExtra J.P x n)) * J.after x / 2 ^ J.P.unit) ≤ ↑1025 / 2 ^ 22 * (2 ^ (2 * J.P.fine x) * J.after x / 2 ^ J.P.unit)
  exact le_of_eq (by push_cast; /-> ⊢ … = 1025 / 2 ^ 22 * … -/ field)

#pace
theorem dropped_le (hG : ∀ m, 0 ≤ G m) {p : ℕ → ℕ → ℝ} (hp : ∀ r v, 0 ≤ p r v) (h : ∀ r ∈ J.nodes (1 - s) (k + s), ∀ v ∈ J.slots (skFanned J.N r), p r (J.src v) = G (next (J.P.sorted v))) :
    ∑ r ∈ J.nodes (1 - s) (k + s), |J.coef s u - J.used x (J.room s x r) u| * (J.before (J.src u) * J.after x * (2 ^ 136 / 2 ^ (2 * J.P.unit)) * J.pull s k x (J.src u) r (p r)) ≤
      J.M.slot u * expect G (J.M.dropped u · next) := by
  have : J.M.parts u ≤ 8 ∧ J.M.slot u = ∑ c ∈ range (J.M.parts u), J.M.share u c := by
    simp only [J.marks.slot_eq]
    --> ⊢ J.M.parts u ≤ 8 ∧ (if J.M.parts u = 6 then ∑ c ∈ range 6, J.M.share u c else J.M.share u 0 + if J.M.parts u = 1 then 0 else J.M.share u 1) = …
    rw [J.marks.parts_eq]
    refine iteInduction (motive := fun n => n ≤ 8 ∧ ite (n = 6) _ (_ + ite (n = 1) _ _) = ∑ c ∈ range n, J.M.share u c) (by simp) fun _ => ?_
    --> x✝ : ¬J.P.top (J.M.Block (J.P.dst u) + J.P.order u / 128) ≤ skLevel (J.P.order u)  ⊢ (long)
    split <;> simp [sum_range_succ]
  simp only [this.2, J.marks.dropped_eq]
  --> ⊢ … ≤ ↑(∑ c ∈ range (J.M.parts u), J.M.share u c) * expect G fun x => skChoose (fun c => J.M.share u c) (J.M.parts u) x fun c d => J.M.partner (J.M.Block (J.P.dst u) + J.P.source u) (skLimit J.P (J.P.dst u) (skLevel (J.P.order u)) c) d next
  rw [expect_choose this.1 fun _ => tidy_partner]
  --> ⊢ … ≤ ∑ i ∈ range (J.M.parts u), ↑(J.M.share u i) * expect G fun x => J.M.partner … (skLimit J.P (J.P.dst u) (skLevel (J.P.order u)) i) x next
  simp only [J.marks.share_eq, (slot_ok hx hu).dst, (slot_ok hx hu).source, ← lev.eq_1, Nat.cast_mul, mul_right_comm _ _ (expect G _)]
  --> ⊢ … ≤ ∑ x_1 ∈ range (J.M.parts u), (↑(J.M.Below ((J.M.Block x + J.cls (J.src u)) * 53 + skLimit J.P x (J.lev u) x_1)) * expect G fun x_2 => J.M.partner (J.M.Block x + J.cls (J.src u)) (skLimit J.P x (J.lev u) x_1) x_2 next) * ↑(if x_1 = 0 then J.A.weight x (J.Z.size (J.Z.Edge (J.P.sorted u))) (2 * J.lev u) 42 else if J.lev u < skLimit J.P x (J.lev u) x_1 then J.M.Ulp x else 0)
  refine le_trans ?_ (sum_le_sum fun c _ => mul_le_mul_of_nonneg_right (partner_le hx hG (by have := (slot_ok hx hu).lt; rw [skLimit]; split <;> omega) h) (Nat.cast_nonneg _))
  --> ⊢ … ≤ ∑ i ∈ range (J.M.parts u), (∑ r ∈ J.nodes (1 - s) (k + s) with J.room s x r ≤ skLimit J.P x (J.lev u) i, J.pull s k x (J.src u) r (p r) * (2 ^ 120 / 2 ^ J.P.unit / 2 ^ (2 * skLimit J.P x (J.lev u) i))) * ↑(if i = 0 then … else if J.lev u < skLimit J.P x (J.lev u) i then J.M.Ulp x else 0)
  simp only [sum_filter, sum_mul, sum_comm (s := range _)]
  --> ⊢ … ≤ ∑ y ∈ J.nodes (1 - s) (k + s), ∑ x_1 ∈ range (J.M.parts u), (if J.room s x y ≤ skLimit J.P x (J.lev u) x_1 then J.pull s k x (J.src u) y (p y) * (2 ^ 120 / 2 ^ J.P.unit / 2 ^ (2 * skLimit J.P x (J.lev u) x_1)) else 0) * ↑(if x_1 = 0 then … else if J.lev u < skLimit J.P x (J.lev u) x_1 then J.M.Ulp x else 0)
  refine sum_le_sum fun r hr => ?_
  --> r : ℕ;  hr : r ∈ J.nodes (1 - s) (k + s)
  --> ⊢ … ≤ ∑ x_1 ∈ range (J.M.parts u), (if J.room s x r ≤ skLimit J.P x (J.lev u) x_1 then J.pull s k x (J.src u) r (p r) * … else 0) * …
  obtain e | e : 0 = J.pull s k x (J.src u) r (p r) ∨ 0 < J.pull s k x (J.src u) r (p r) :=
    (ite_nonneg (mul_nonneg (mul_nonneg after_nonneg before_nonneg) (sum_nonneg fun _ _ => mul_nonneg J.hop_nonneg (ite_nonneg (hp ..) le_rfl))) le_rfl).eq_or_lt
  · simp [← e]
  obtain ⟨c, hc, a, b⟩ := part_le hx hu hr (ite_ne_right_iff.1 e.ne').1
  --> c : ℕ;  hc : c < J.M.parts u;  a : J.room s x r ≤ skLimit J.P x (J.lev u) c
  --> b : |J.coef s u - J.used x (J.room s x r) u| * J.before (J.src u) * (2 ^ 16 * 2 ^ (2 * skLimit J.P x (J.lev u) c) * J.after x / 2 ^ J.P.unit) ≤ ↑(if c = 0 then J.A.weight x (J.Z.size (J.Z.Edge (J.P.sorted u))) (2 * J.lev u) 42 else if J.lev u < skLimit J.P x (J.lev u) c then J.M.Ulp x else 0)
  grw [← single_le_sum (fun _ _ => by positivity) (mem_range.2 hc), if_pos a, ← b]
  --> ⊢ … ≤ J.pull s k x (J.src u) r (p r) * (2 ^ 120 / 2 ^ J.P.unit / 2 ^ (2 * skLimit J.P x (J.lev u) c)) * (|J.coef s u - J.used x (J.room s x r) u| * J.before (J.src u) * (2 ^ 16 * 2 ^ (2 * skLimit J.P x (J.lev u) c) * J.after x / 2 ^ J.P.unit))
  exact le_of_eq (by field)

#pace
theorem node_eq : letI t := 2 * J.P.sorted u; t + 1 < 2 ^ 32 ∧ J.K.node t 0 = J.src u ∧ J.K.node t 1 = J.N.mirror x ∧ J.K.node (t + 1) 0 = J.N.mirror x ∧ J.K.node (t + 1) 1 = J.src u :=
  ⟨by have := (slot_ok hx hu).lt; omega, by simp [J.walks.node_eq, Nat.mul_add_div, add_assoc, (slot_ok hx hu).run.node, src, ent]⟩

end

#pace
theorem mark_le (hk : k ≤ J.C.W) {γ : ℕ × ℕ → ℕ × ℕ → ℝ} (h0 : ∀ y x, 0 ≤ γ y x) :
    ∑ y ∈ (J.net.layer k).nodes, ∑ x ∈ (J.net.layer (k + 1)).nodes, |(J.whole - J.pruned) x y| * (|J.net.fw y| * |J.net.mu x| * (2 ^ 136 / 2 ^ (2 * J.P.unit)) / 1.00001 * γ y (J.net.mirror x)) ≤
      J.M.total (k * 2 + J.j) * expect (fun m => γ (J.tips m 0) (J.tips m 1)) (J.M.mark (k * 2 + J.j) ·) := by
  simp only [J.marks.mark_eq, show J.M.total (k * 2 + J.j) = ∑ s ∈ range 2, J.M.side (k * 2 + J.j) s by simp [sum_range_succ, J.marks.total_eq]]
  rw [expect_choose (by decide) fun _ => .sample J.marks.slots fun _ => tidy_dropped]
  let δ (s x y r) := J.link x y fun u => |J.coef s u - J.used x (J.room s x r) u|
  refine le_trans ?_ (sum_le_sum (f := fun s => ∑ x ∈ J.nodes s (k + 1), ∑ r ∈ J.nodes (1 - s) (k + s), ∑ y ∈ J.nodes s k, δ s x y r * (J.before y * J.after x * (2 ^ 136 / 2 ^ (2 * J.P.unit)) *
    J.pull s k x y r fun v => if s = 0 then γ (y, r) (J.N.mirror x, v) else γ (v, y) (J.N.mirror r, J.N.mirror x))) fun s hs => ?_)
  · simp only [sum_range_succ, sum_range_zero, zero_add, pull, ↓reduceIte, one_ne_zero, Nat.reduceSub, add_zero, ← sum_mirror (show k + 1 + (J.C.W - k) = J.C.W + 1 by omega),
      mul_sum, ite_sum_zero, Cells.prod, cells, sum_product]
    simp only [sum_comm (t := J.nodes 0 k), sum_comm (s := J.nodes 1 (k + 1)), sum_comm (s := J.nodes 0 (k + 1)) (t := J.nodes 1 k), ← sum_add_distrib]
    refine sum_le_sum fun a ha => sum_le_sum fun b hb => sum_le_sum fun x hx => sum_le_sum fun y hy => ?_
    --> a : ℕ;  ha : a ∈ J.nodes 0 k;  b : ℕ;  hb : b ∈ J.nodes 1 k;  x : ℕ;  hx : x ∈ J.nodes 0 (k + 1)
    --> y : ℕ;  hy : y ∈ J.nodes 1 (k + 1)  ⊢ (long)
    have le (s x y r) : |J.link x y (J.coef s) - J.link x y (J.used x (J.room s x r))| ≤ δ s x y r := by rw [link, link, ← sum_sub_distrib]; /-> ⊢ |∑ x_1 ∈ J.slots x with J.src x_1 = y, (J.coef s x_1 - J.used x (J.room s x r) x_1)| ≤ δ s x y r -/ exact abs_sum_le_sum_abs ..
    have m := mirror_mem hb (Nat.add_sub_of_le (valid hb).2)
    --> m : J.N.mirror b ∈ J.nodes 1 (J.C.W + 1 - k) ∧ J.N.mirror (J.N.mirror b) = b  ⊢ (long)
    have e : J.after (J.N.mirror b) * J.before (J.N.mirror b) = J.after b * J.before b := by
      rw [after_eq m.1, after_eq hb, (node_ok m.1).scale, (node_ok hb).scale, m.2, add_comm, mul_right_comm]
    simp only [Pi.sub_apply, pair_eq, skFanned, layer_ok hb, layer_ok hx, side one_lt_two, side two_pos, ↓reduceIte, one_ne_zero, cls_mirror hy, e]
    split_ifs <;> try first | omega | simp only [sub_self, abs_zero, zero_mul, mul_zero, add_zero, le_rfl]
    --> h✝⁴ : J.cls a = J.cls b ∧ J.cls x = J.cls y;  h✝³ : J.cls b = J.cls a;  h✝² : J.cls y = J.cls x
    --> h✝¹ : J.cls x = J.cls y;  h✝ : J.cls a = J.cls b  ⊢ (long)
    have := h0 (a, b) (J.N.mirror x, J.N.mirror y)
    --> this : 0 ≤ γ (a, b) (J.N.mirror x, J.N.mirror y)  ⊢ (long)
    have n (s x y) := @flow_nonneg J s x y; have d (s x y r) := (abs_nonneg _).trans (le s x y r)
    --> n : ∀ (s x y : ℕ), 0 ≤ J.flow s x y;  d : ∀ (s x y r : ℕ), 0 ≤ δ s x y r  ⊢ (long)
    grw [abs_sub_le _ (J.link x a (J.used x (J.room 0 x b)) * J.link y b (J.coef 1)), ← sub_mul, ← mul_sub, abs_mul, abs_mul, le, le, used_le hx (spect_zero hb),
      show |J.link y b (J.coef 1)| ≤ 1.00001 * J.flow 1 y b from (abs_sum_le_sum_abs ..).trans (le_mul_of_one_le_left J.flow_nonneg (by norm_num))] <;> try with_reducible apply d
    simp only [abs_mul, abs_of_nonneg after_nonneg, abs_of_nonneg before_nonneg]
    linear_combination 2 ^ 136 / 2 ^ (2 * J.P.unit) * γ (a, b) (J.N.mirror x, J.N.mirror y) * J.before b * J.after x *
      (δ 0 x a b * J.before a * flow_mirror hy hb + δ 1 y b x * J.after y * flow_before (y := a) hx)
  --> s : ℕ;  hs : s ∈ range 2  ⊢ (long)
  simp only [J.marks.side_eq, J.marks.Before_eq]
  rw [expect_sample J.marks.slots fun _ => tidy_dropped]
  refine le_trans ?_ (sum_le_sum_of_subset_of_nonneg (biUnion_subset (s := J.nodes s (k + 1)) (t := J.slots).2 fun x hx => ?_) fun _ _ _ => mul_nonneg (Nat.cast_nonneg _) (expect_nonneg fun _ => h0 ..))
  swap
  --> x : ℕ;  hx : x ∈ J.nodes s (k + 1)
  --> ⊢ J.slots x ⊆ Ico (J.M.first (k * 2 + J.j) s) (J.M.first (k * 2 + J.j + 2) s)
  · simp only [J.marks.first_eq, show k * 2 + J.j + 2 = (k + 1) * 2 + J.j by ring, index_div J.lt, Nat.mul_add_mod_of_lt J.lt]
    --> ⊢ J.slots x ⊆ Ico (skStart J.N (skFirst J.C (2 * J.j + s) (k + 1))) (skStart J.N (skFirst J.C (2 * J.j + s) (k + 1 + 1)))
    exact (node_ok hx).start.elim Ico_subset_Ico
  rw [sum_biUnion fun x hx y hy e => disjoint_left.2 fun u a b => e ((slot_ok hx a).dst.symm.trans (slot_ok hy b).dst)]
  refine sum_le_sum fun x hx => ?_
  --> x : ℕ;  hx : x ∈ J.nodes s (k + 1)
  --> ⊢ ∑ r ∈ J.nodes (1 - s) (k + s), ∑ y ∈ J.nodes s k, δ s x y r * (J.before y * J.after x * (2 ^ 136 / 2 ^ (2 * J.P.unit)) * J.pull s k x y r fun v => if s = 0 then γ (y, r) (J.N.mirror x, v) else γ (v, y) (J.N.mirror r, J.N.mirror x)) ≤ ∑ i ∈ J.slots x, ↑(J.M.slot i) * expect … fun x => J.M.dropped i x fun t => if s = 0 then 2 * J.P.sorted i + (2 * t + 1) * 2 ^ 32 else 2 * t + 2 * J.P.sorted i * 2 ^ 32
  simp only [δ, sum_link hx]
  --> ⊢ ∑ x_1 ∈ J.nodes (1 - s) (k + s), ∑ u ∈ J.slots x, |J.coef s u - J.used x (J.room s x x_1) u| * (J.before (J.src u) * J.after x * (2 ^ 136 / 2 ^ (2 * J.P.unit)) * J.pull s k x (J.src u) x_1 fun v => if s = 0 then γ (J.src u, x_1) (J.N.mirror x, v) else γ (v, J.src u) (J.N.mirror x_1, J.N.mirror x)) ≤ …
  refine sum_comm.trans_le (sum_le_sum fun u hu => dropped_le hx hu (fun _ => h0 ..) (fun _ _ => ite_nonneg (h0 ..) (h0 ..)) fun r hr v hv => ?_)
  --> u : ℕ;  hu : u ∈ J.slots x;  r : ℕ;  hr : r ∈ J.nodes (1 - s) (k + s);  v : ℕ
  --> hv : v ∈ J.slots (skFanned J.N r)
  --> ⊢ (if s = 0 then γ (J.src u, r) (J.N.mirror x, J.src v) else γ (J.src v, J.src u) (J.N.mirror r, J.N.mirror x)) = γ (J.tips (if s = 0 then 2 * J.P.sorted u + (2 * J.P.sorted v + 1) * 2 ^ 32 else 2 * J.P.sorted v + 2 * J.P.sorted u * 2 ^ 32) 0) (J.tips (if s = 0 then 2 * J.P.sorted u + (2 * J.P.sorted v + 1) * 2 ^ 32 else 2 * J.P.sorted v + 2 * J.P.sorted u * 2 ^ 32) 1)
  have a := node_eq hx hu; have b := node_eq (fanned hx hr).1 hv
  --> a : 2 * J.P.sorted u + 1 < 2 ^ 32 ∧ J.K.node (2 * J.P.sorted u) 0 = J.src u ∧ J.K.node (2 * J.P.sorted u) 1 = J.N.mirror x ∧ J.K.node (2 * J.P.sorted u + 1) 0 = J.N.mirror x ∧ J.K.node (2 * J.P.sorted u + 1) 1 = J.src u
  --> b : 2 * J.P.sorted v + 1 < 2 ^ 32 ∧ J.K.node (2 * J.P.sorted v) 0 = J.src v ∧ J.K.node (2 * J.P.sorted v) 1 = J.N.mirror (skFanned J.N r) ∧ J.K.node (2 * J.P.sorted v + 1) 0 = J.N.mirror (skFanned J.N r) ∧ J.K.node (2 * J.P.sorted v + 1) 1 = J.src v
  have c := Nat.lt_of_succ_lt a.1; have d := Nat.lt_of_succ_lt b.1; have := mem_range.1 hs
  --> c : 2 * J.P.sorted u < 2 ^ 32;  d : 2 * J.P.sorted v < 2 ^ 32;  this : s < 2
  interval_cases s <;> simp only [↓reduceIte, one_ne_zero, tips, add_comm _ (_ * 2 ^ 32), index_div c, index_div d, Nat.mul_add_mod_of_lt c, Nat.mul_add_mod_of_lt d, a, b] <;>
    simp [skFanned, layer_ok hr, mirror_mem hr (Nat.add_sub_of_le (valid hr).2)]

end Sketch.Job

end

section -- Sketch.Batch



/-! Owner: helper1. If two random marks are likely to meet, a batch of `K` by `K` of them is likely to have a hit. -/
namespace Sketch
open Finset Chance MeasureTheory
variable {α : Type} {K : ℕ} {x y : ℝ}

#pace
theorem hit_nonneg (n) : 0 ≤ hit n := by rw [hit]; /-> ⊢ 0 ≤ if n = 0 then 0 else 1 -/ positivity

#pace
theorem one_sub_pow_le (h0 : 0 ≤ x) (h1 : x ≤ 1) : (1 - x) ^ K ≤ 1 - K * x + K ^ 2 / 2 * x ^ 2 := by
  induction K with
  --> ⊢ (1 - x) ^ 0 ≤ 1 - ↑0 * x + ↑0 ^ 2 / 2 * x ^ 2
  | zero => simp
  | succ K ih =>
    --> ih : (1 - x) ^ K ≤ 1 - ↑K * x + ↑K ^ 2 / 2 * x ^ 2
    --> ⊢ (1 - x) ^ (K + 1) ≤ 1 - ↑(K + 1) * x + ↑(K + 1) ^ 2 / 2 * x ^ 2
    have := sub_nonneg.2 h1
    --> this : 0 ≤ 1 - x
    grw [pow_succ, ih, Nat.cast_succ]
    --> ⊢ (1 - ↑K * x + ↑K ^ 2 / 2 * x ^ 2) * (1 - x) ≤ 1 - (↑K + 1) * x + (↑K + 1) ^ 2 / 2 * x ^ 2
    linarith [show 0 ≤ K ^ 2 * x ^ 3 + x ^ 2 by positivity]

#pace
theorem one_sub_prod {a : α → ℝ} (S) (h : ∀ i, 0 ≤ a i ∧ a i ≤ 1) : letI s := ∑ i ∈ S, a i; letI p := ∏ i ∈ S, (1 - a i); 0 ≤ p ∧ p ≤ 1 ∧ 1 - p ≤ s := by
  induction S using cons_induction with
  --> ⊢ 0 ≤ ∏ i ∈ ∅, (1 - a i) ∧ ∏ i ∈ ∅, (1 - a i) ≤ 1 ∧ 1 - ∏ i ∈ ∅, (1 - a i) ≤ ∑ i ∈ ∅, a i
  | empty => simp
  | cons i S _ ih =>
    --> i : α;  h✝ : i ∉ S
    --> ih : 0 ≤ ∏ i ∈ S, (1 - a i) ∧ ∏ i ∈ S, (1 - a i) ≤ 1 ∧ 1 - ∏ i ∈ S, (1 - a i) ≤ ∑ i ∈ S, a i
    --> ⊢ 0 ≤ ∏ i ∈ cons i S h✝, (1 - a i) ∧ ∏ i ∈ cons i S h✝, (1 - a i) ≤ 1 ∧ 1 - ∏ i ∈ cons i S h✝, (1 - a i) ≤ ∑ i ∈ cons i S h✝, a i
    rw [sum_cons, prod_cons]
    --> ⊢ 0 ≤ (1 - a i) * ∏ x ∈ S, (1 - a x) ∧ (1 - a i) * ∏ x ∈ S, (1 - a x) ≤ 1 ∧ 1 - (1 - a i) * ∏ x ∈ S, (1 - a x) ≤ a i + ∑ x ∈ S, a x
    and_intros <;> nlinarith [h i]

#pace
theorem pow_le_exp (h0 : 0 ≤ x) (h1 : x ≤ 1) (h : 1 - x ≤ y) : x ^ K ≤ Real.exp (-K * y) + K * (y + x - 1) := by
  have a : x ^ K ≤ Real.exp (K * (x - 1)) := by grw [Real.exp_nat_mul, ← Real.add_one_le_exp, sub_add_cancel]; /-> ⊢ 0 ≤ x - 1 + 1 -/ linarith
  have b : 0 ≤ K * (y + x - 1) := mul_nonneg K.cast_nonneg (by linarith)
  have := Real.exp_le_one_iff.2 (mul_nonpos_of_nonneg_of_nonpos K.cast_nonneg (sub_nonpos.2 h1))
  --> this : Real.exp (↑K * (x - 1)) ≤ 1
  grw [a, show -K * y = K * (x - 1) + -(K * (y + x - 1)) by ring, Real.exp_add, ← Real.add_one_le_exp (-_)]
  --> ⊢ Real.exp (↑K * (x - 1)) ≤ Real.exp (↑K * (x - 1)) * (-(↑K * (y + x - 1)) + 1) + ↑K * (y + x - 1)
  nlinarith

#pace
theorem Tidy.le [MeasurableSpace α] [Countable α] [MeasurableSingletonClass α] {f : Draw → α} (h : Tidy f) {g u v w : α → ℝ} (a b c e : ℝ)
    (hg : ∀ m, g m ≤ a + b * u m + c * v m + e * w m) : expect g f ≤ a + b * expect u f + c * expect v f + e * expect w f := by
  obtain ⟨S, p, h0, h1, e⟩ := h.weights
  --> hg : ∀ (m : α), g m ≤ a + b * u m + c * v m + e✝ * w m;  S : Finset α;  p : α → ℝ
  --> h0 : ∀ (a : α), 0 ≤ p a;  h1 : ∑ a ∈ S, p a = 1;  e : ∀ (g : α → ℝ), expect g f = ∑ a ∈ S, p a * g a
  --> ⊢ expect g f ≤ a + b * expect u f + c * expect v f + e✝ * expect w f
  grw [e, sum_le_sum fun m _ => mul_le_mul_of_nonneg_left (hg m) (h0 m)]
  --> ⊢ ∑ i ∈ S, p i * (a + b * u i + c * v i + e✝ * w i) ≤ a + b * expect u f + c * expect v f + e✝ * expect w f
  simp only [e, mul_add, sum_add_distrib, mul_left_comm (p _), ← mul_sum, ← sum_mul, h1, one_mul, le_rfl]

variable {f : Draw → ℕ} {H : ℕ → ℕ → Draw → ℕ} (hf : Tidy f) (hH : ∀ m n, Tidy (H m n))
include hf

#pace
theorem Tidy.mono {g u : ℕ → ℝ} (a b : ℝ) (h : ∀ m, g m ≤ a + b * u m) : expect g f ≤ a + b * expect u f := by
  simpa using hf.le (g := g) (u := u) (v := 0) (w := 0) a b 0 0 (by simpa)

include hH

#pace
theorem batch_eq : Tidy (batch f H K) ∧
    expect (x ^ ·) (batch f H K) = expect (fun m : Fin K → ℕ => expect (fun n => ∏ i, expect (x ^ ·) (H (m i) n)) f ^ K) fun d i => f (part d i) := by
  let G (m : Fin K → ℕ) (n i : ℕ) := H (if h : i < K then m ⟨i, h⟩ else 0) n
  have a (m n) := Tidy.sum (n := K) (F := G m n) fun _ => hH ..
  --> a : ∀ (m : Fin K → ℕ) (n : ℕ), Tidy fun d => ∑ i ∈ range K, G m n i (part d i)
  have b (m) := (hf.part 0).bind fun n => (a m n).part 1
  --> b : ∀ (m : Fin K → ℕ), Tidy fun d => ∑ i ∈ range K, G m (f (part d 0)) i (part (part d 1) i)
  have c (m) := Tidy.sum (n := K) fun _ => b m
  --> c : ∀ (m : Fin K → ℕ), Tidy fun d => ∑ i ∈ range K, ∑ i_1 ∈ range K, G m (f (part (part d i) 0)) i_1 (part (part (part d i) 1) i_1)
  have p := Tidy.pi fun i : Fin K => hf.part i
  --> p : Tidy fun d i => f (part d ↑i)
  have i := indep_part.indepFun zero_ne_one
  --> i : ProbabilityTheory.IndepFun (fun d => part d 0) (fun d => part d 1) law
  have := And.intro ((p.part 0).bind fun m => (c m).part 1) ((p.part 0).expect_bind (g := (x ^ ·)) c (i.comp p.1 measurable_id))
  simp only [p.expect_part, fun m => expect_pow (n := K) (x := x) fun _ => b m, fun m => (hf.part 0).expect_bind (g := (x ^ ·)) (a m) (i.comp hf.1 measurable_id), hf.expect_part,
    fun m n => expect_pow (n := K) (x := x) (F := G m n) fun _ => hH .., prod_const, card_range] at this
  unfold batch
  --> ⊢ (Tidy fun d => ∑ j ∈ range K, ∑ i ∈ range K, H (f (part (part d 0) i)) (f (part (part (part d 1) j) 0)) (part (part (part (part d 1) j) 1) i)) ∧ (expect (fun x_1 => x ^ x_1) fun d => ∑ j ∈ range K, ∑ i ∈ range K, H (f (part (part d 0) i)) (f (part (part (part d 1) j) 0)) (part (part (part (part d 1) j) 1) i)) = …
  simpa only [sum_range, prod_range, G, Fin.is_lt, dite_true] using this

#pace
theorem batch_le {κ : ℕ → ℕ → ℝ} (hκ : Gram κ) (h : ∀ m n, 0 ≤ κ m n ∧ κ m n ≤ 1 ∧ κ m n ≤ expect hit (H m n)) (h0 : 0 ≤ x) {s : ℝ} (s0 : 0 ≤ s) (s1 : s ≤ 1) (h4 : s * (K * x) ≤ 2)
    (hx : x ^ 2 ≤ expect (fun m => expect (κ m) f) f) :
    expect ((1 - s) ^ ·) (batch f H K) ≤ 1 - (K * x) ^ 2 * (s - s ^ 2 * (K * x + (K * x) ^ 2 / 2)) := by
  have q0 := sub_nonneg.2 s1
  --> q0 : 0 ≤ 1 - s
  obtain ⟨t, t0, t1, e⟩ : ∃ t, 0 ≤ t ∧ t ≤ 1 ∧ t * expect (fun m => expect (κ m) f) f = x ^ 2 :=
    have := (sq_nonneg x).trans hx
    ⟨_, by positivity, div_le_one_of_le₀ hx this, div_mul_cancel_of_imp fun e => (e ▸ hx).antisymm (sq_nonneg x)⟩
  obtain ⟨r, hr, r0, r1⟩ : ∃ r, r = s * t ∧ 0 ≤ r ∧ r ≤ s := ⟨_, rfl, by positivity, mul_le_of_le_one_right s0 t1⟩
  obtain ⟨φ, hφ⟩ : ∃ φ : ℕ → ℝ, ∀ m, r * expect (κ m) f = φ m := ⟨_, fun _ => rfl⟩
  obtain ⟨mean, flip, le⟩ : expect φ f = s * x ^ 2 ∧ (∀ n, expect (1 - r * κ · n) f = 1 - φ n) ∧ ∀ m, φ m ≤ s * x := by
    obtain ⟨S, w, -, h1, e'⟩ := hf.weights
    --> S : Finset ℕ;  w : ℕ → ℝ;  h1 : ∑ a ∈ S, w a = 1;  e' : ∀ (g : ℕ → ℝ), expect g f = ∑ a ∈ S, w a * g a
    simp only [← hφ, e', mul_sub, mul_left_comm _ r, ← mul_sum, sum_sub_distrib, mul_one, h1] at e ⊢
    --> e : t * ∑ a ∈ S, w a * ∑ a_1 ∈ S, w a_1 * κ a a_1 = x ^ 2
    --> ⊢ r * ∑ i ∈ S, w i * ∑ a ∈ S, w a * κ i a = s * x ^ 2 ∧ (∀ (n : ℕ), 1 - r * ∑ i ∈ S, w i * κ i n = 1 - r * ∑ a ∈ S, w a * κ n a) ∧ ∀ (m : ℕ), r * ∑ a ∈ S, w a * κ m a ≤ s * x
    refine ⟨by rw [hr, mul_assoc, e], fun n => by simp only [hκ.symm n], fun m => le_of_sq_le_sq ?_ (by positivity)⟩
    --> m : ℕ  ⊢ (r * ∑ a ∈ S, w a * κ m a) ^ 2 ≤ (s * x) ^ 2
    have := (sq_nonneg x).trans hx
    --> this : 0 ≤ expect (fun m => expect (κ m) f) f
    simp only [e'] at this
    --> this : 0 ≤ ∑ a ∈ S, w a * ∑ a_1 ∈ S, w a_1 * κ a a_1
    grw [mul_pow, hκ.sq_le, (h m m).2.1]
    --> ⊢ r ^ 2 * (1 * ∑ y ∈ S, w y * ∑ z ∈ S, w z * κ y z) ≤ (s * x) ^ 2
    grw [mul_pow s, ← e, hr, mul_pow s, pow_le_of_le_one t0 t1 two_ne_zero]
    --> ⊢ s ^ 2 * t * … ≤ s ^ 2 * (t * ∑ a ∈ S, w a * ∑ a_1 ∈ S, w a_1 * κ a a_1)
    linarith
  have pos (m) : 0 ≤ φ m := hφ m ▸ mul_nonneg (by positivity) (expect_nonneg fun n => (h m n).1)
  have one (m) : φ m ≤ 1 := by nlinarith [hφ m, hf.mono (g := κ m) (u := 0) 1 0 (by simp [h])]
  have quad {g : ℕ → ℝ} (h : ∀ m, g m ≤ 1 - K * φ m + K ^ 2 / 2 * φ m ^ 2) := hf.mono (g := g) (u := φ) 1 (K ^ 2 * s * x / 2 - K) fun m => by
    --> g : ℕ → ℝ;  h : ∀ (m : ℕ), g m ≤ 1 - ↑K * φ m + ↑K ^ 2 / 2 * φ m ^ 2;  m : ℕ
    --> ⊢ g m ≤ 1 + (↑K ^ 2 * s * x / 2 - ↑K) * φ m
    grw [h, sq (φ m), mul_le_mul_of_nonneg_left (le m) (pos m)]
    --> ⊢ 1 - ↑K * φ m + ↑K ^ 2 / 2 * (φ m * (s * x)) ≤ 1 + (↑K ^ 2 * s * x / 2 - ↑K) * φ m
    linarith
  --> quad : ∀ {g : ℕ → ℝ}, (∀ (m : ℕ), g m ≤ 1 - ↑K * φ m + ↑K ^ 2 / 2 * φ m ^ 2) → expect g f ≤ 1 + (↑K ^ 2 * s * x / 2 - ↑K) * expect φ f
  have p := Tidy.pi fun i : Fin K => hf.part i
  --> p : Tidy fun d i => f (part d ↑i)
  have prod (g : ℕ → ℝ) : expect (fun m : Fin K → ℕ => ∏ i, g (m i)) (fun d i => f (part d i)) = expect g f ^ K := (expect_prod fun _ => hf).trans (by simp)
  have sum : expect (fun m : Fin K → ℕ => ∑ i, φ (m i)) (fun d i => f (part d i)) = K * expect φ f :=
    (integral_finsetSum _ fun _ _ => (hf.part _).integrable φ).trans ((sum_congr rfl fun _ _ => hf.expect_part).trans (by simp))
  rw [(batch_eq hf hH).2]
  --> ⊢ (expect (fun m => expect (fun n => ∏ i, expect (fun x => (1 - s) ^ x) (H (m i) n)) f ^ K) fun d i => f (part d ↑i)) ≤ …
  refine (p.le (u := fun m => ∏ i, Real.exp (-K * φ (m i))) (v := fun m => ∑ i, φ (m i)) (w := fun m => expect (fun n => ∏ i, (1 - r * κ (m i) n)) f)
    (-K) 1 K K fun m => ?_).trans ?_
  --> m : Fin K → ℕ
  --> ⊢ … ≤ -↑K + 1 * ∏ i, Real.exp (-↑K * φ (m i)) + ↑K * ∑ i, φ (m i) + ↑K * expect (fun n => ∏ i, (1 - r * κ (m i) n)) f
  · have a (n) := one_sub_prod (a := fun i => r * κ (m i) n) univ fun i => by constructor <;> nlinarith [h (m i) n]
    --> a : ∀ (n : ℕ), 0 ≤ ∏ i, (1 - r * κ (m i) n) ∧ ∏ i, (1 - r * κ (m i) n) ≤ 1 ∧ 1 - ∏ i, (1 - r * κ (m i) n) ≤ ∑ i, r * κ (m i) n
    have nn (m n) : 0 ≤ expect ((1 - s) ^ ·) (H m n) := expect_nonneg fun _ => by positivity
    grw [hf.mono (u := fun n => ∏ i, (1 - r * κ (m i) n)) 0 1 fun n => ?_, zero_add, one_mul,
      pow_le_exp (y := ∑ i, φ (m i)) (expect_nonneg fun n => (a n).1) (by simpa using hf.mono (u := 0) 1 0 (by simp [a])), mul_sum, Real.exp_sum]
    --> ⊢ ∏ x, Real.exp (-↑K * φ (m x)) + ↑K * (∑ i, φ (m i) + … - 1) ≤ -↑K + 1 * ∏ i, Real.exp (-↑K * φ (m i)) + ↑K * ∑ i, φ (m i) + ↑K * expect (fun n => ∏ i, (1 - r * κ (m i) n)) f
    · linarith
    --> ⊢ 1 - expect (fun n => ∏ i, (1 - r * κ (m i) n)) f ≤ ∑ i, φ (m i)
    · obtain ⟨S, w, h0, h1, e⟩ := hf.weights
      --> S : Finset ℕ;  w : ℕ → ℝ;  h0 : ∀ (a : ℕ), 0 ≤ w a;  h1 : ∑ a ∈ S, w a = 1
      --> e : ∀ (g : ℕ → ℝ), expect g f = ∑ a ∈ S, w a * g a
      simpa only [← hφ, e, mul_sub, mul_one, sum_sub_distrib, h1, mul_sum, sum_comm (s := S), mul_left_comm (w _)] using sum_le_sum (s := S) fun n _ => mul_le_mul_of_nonneg_left (a n).2.2 (h0 n)
    --> ⊢ 0 ≤ expect (fun n => ∏ i, expect (fun x => (1 - s) ^ x) (H (m i) n)) f
    · exact expect_nonneg fun _ => prod_nonneg fun _ _ => nn ..
    --> n : ℕ  ⊢ ∏ i, expect (fun x => (1 - s) ^ x) (H (m i) n) ≤ 0 + 1 * ∏ i, (1 - r * κ (m i) n)
    rw [zero_add, one_mul]
    --> ⊢ ∏ i, expect (fun x => (1 - s) ^ x) (H (m i) n) ≤ ∏ i, (1 - r * κ (m i) n)
    refine prod_le_prod (fun _ _ => nn ..) fun i _ => ((hH ..).mono (u := hit) 1 (-s) ?_).trans (by nlinarith [h (m i) n])
    --> i : Fin K;  x✝ : i ∈ univ  ⊢ ∀ (m : ℕ), (1 - s) ^ m ≤ 1 + -s * hit m
    rintro (_ | n)
    --> ⊢ (1 - s) ^ 0 ≤ 1 + -s * hit 0
    exacts [by simp [hit], (pow_le_of_le_one q0 (sub_le_self _ s0) n.succ_ne_zero).trans (by simp [hit])]
  --> ⊢ (((-↑K + 1 * expect (fun m => ∏ i, Real.exp (-↑K * φ (m i))) fun d i => f (part d ↑i)) + ↑K * expect (fun m => ∑ i, φ (m i)) fun d i => f (part d ↑i)) + ↑K * expect (fun m => expect (fun n => ∏ i, (1 - r * κ (m i) n)) f) fun d i => f (part d ↑i)) ≤ …
  have swap (g : (Fin K → ℕ) → ℕ → ℝ) : expect (fun m => expect (g m) f) (fun d i => f (part d i)) = expect (fun n => expect (g · n) fun d i => f (part d i)) f := by
    obtain ⟨S, w, -, -, e⟩ := hf.weights
    --> S : Finset ℕ;  w : ℕ → ℝ;  e : ∀ (g : ℕ → ℝ), expect g f = ∑ a ∈ S, w a * g a
    obtain ⟨_, _, -, -, e'⟩ := p.weights
    --> w✝¹ : Finset (Fin K → ℕ);  w✝ : (Fin K → ℕ) → ℝ
    --> e' : ∀ (g : (Fin K → ℕ) → ℝ), (expect g fun d i => f (part d ↑i)) = ∑ a ∈ w✝¹, w✝ a * g a
    simp only [e, e', mul_sum, sum_comm (s := S), mul_left_comm (w _)]
  have a := quad (g := fun m => Real.exp (-K * φ m)) fun m => by
    --> m : ℕ  ⊢ Real.exp (-↑K * φ m) ≤ 1 - ↑K * φ m + ↑K ^ 2 / 2 * φ m ^ 2
    have := mul_nonneg K.cast_nonneg (pos m)
    --> this : 0 ≤ ↑K * φ m
    grw [neg_mul, Real.exp_neg, ← Real.quadratic_le_exp_of_nonneg this, inv_le_iff_one_le_mul₀ (by positivity)]
    --> ⊢ 1 ≤ (1 - ↑K * φ m + ↑K ^ 2 / 2 * φ m ^ 2) * (1 + ↑K * φ m + (↑K * φ m) ^ 2 / 2)
    linarith [pow_nonneg this 4]
  --> a : expect (fun m => Real.exp (-↑K * φ m)) f ≤ 1 + (↑K ^ 2 * s * x / 2 - ↑K) * expect φ f
  simp only [swap, sum, prod fun m => Real.exp (-K * φ m), fun n => prod (1 - r * κ · n), flip]
  --> ⊢ -↑K + 1 * expect (fun m => Real.exp (-↑K * φ m)) f ^ K + ↑K * (↑K * expect φ f) + ↑K * expect (fun n => (1 - φ n) ^ K) f ≤ …
  grw [quad fun m => one_sub_pow_le (pos m) (one m)]
  --> ⊢ … + ↑K * (1 + (↑K ^ 2 * s * x / 2 - ↑K) * expect φ f) ≤ …
  rw [mean] at a ⊢
  --> a : expect (fun m => Real.exp (-↑K * φ m)) f ≤ 1 + (↑K ^ 2 * s * x / 2 - ↑K) * (s * x ^ 2)
  --> ⊢ … + ↑K * (↑K * (s * x ^ 2)) + ↑K * (1 + (↑K ^ 2 * s * x / 2 - ↑K) * (s * x ^ 2)) ≤ …
  have b : 0 ≤ expect (fun m => Real.exp (-K * φ m)) f := expect_nonneg fun _ => Real.exp_nonneg _
  have c : 0 ≤ K * s * x ^ 2 / 2 * (2 - s * (K * x)) := mul_nonneg (by positivity) (sub_nonneg.2 h4)
  grw [a.trans_eq (c := 1 - K * s * x ^ 2 / 2 * (2 - s * (K * x))) (by ring), one_sub_pow_le c (by linarith),
    pow_le_pow_left₀ c (mul_le_mul_of_nonneg_left (sub_le_self _ (by positivity)) (by positivity))]
  --> ⊢ -↑K + 1 * (1 - ↑K * (↑K * s * x ^ 2 / 2 * (2 - s * (↑K * x))) + ↑K ^ 2 / 2 * (↑K * s * x ^ 2 / 2 * 2) ^ 2) + ↑K * (↑K * (s * x ^ 2)) + … ≤ …
  linarith

end Sketch

end

section -- Sketch.Walks



/-! Owner: helper1. Two marks meet with probability at least their overlap. So if few meet, pruning changes little. -/
namespace Sketch.Job
open Finset Prog Chance MeasureTheory
variable {J : Job} {F : ℕ → Draw → ℕ} {next : Draw → ℕ → ℕ → ℕ → ℕ → ℕ} {p : ℕ → ℝ} {s k x y a b n i : ℕ}

#pace
theorem Wins.mono {p q f} (h : Wins p f) (e : q ≤ p) : Wins q f := ⟨h.1, e.trans h.2⟩

#pace
theorem share_pos : 0 < J.K.share i := J.walks.share_eq i ▸ Nat.succ_pos _

#pace
theorem tidy_source (h : ∀ i, Tidy (F i)) : Tidy (J.K.source i · F) := by simpa only [J.walks.source_eq] using tidy_edge fun _ => h _

#pace
theorem tidy_run (h : ∀ i, Tidy (F i)) : Tidy (J.K.run i · F) := by simpa only [J.walks.run_eq] using .sample J.walks.squares h

#pace
theorem wins_source (hx : x ∈ J.nodes s (k + 1)) (h : ∀ y, Wins (p y) (F y)) :
    Wins (2 ^ 15 / J.K.share i * ∑ y ∈ J.nodes s k, J.hop s x y * if J.N.find x (J.N.tag y) = i then p y else 0) (J.K.source i · F) := by
  refine ⟨tidy_source (h · |>.1), ?_⟩
  --> ⊢ … ≤ expect hit fun x => J.K.source i x F
  have := expect_nonneg (f := (J.K.source i · F)) hit_nonneg
  --> this : 0 ≤ expect hit fun x => J.K.source i x F
  by_cases e : J.N.runNode i = x
  --> e : J.N.runNode i = x
  · simp only [J.walks.source_eq] at this ⊢
    --> this : 0 ≤ expect hit fun x => J.M.edge i (i + 1) x fun t d => F (J.C.src (J.Z.entry t)) d
    --> ⊢ … ≤ expect hit fun x => J.M.edge i (i + 1) x fun t d => F (J.C.src (J.Z.entry t)) d
    have := (node_ok hx).pos; have := @share_pos J i
    --> this✝ : 0 < J.N.norm x;  this : 0 < J.K.share i
    grw [edge_le (a := i) (b := i + 1) hit_nonneg hx (fun t => (h (J.C.src (J.Z.entry t))).1) fun u hu e => ?_]
    --> ⊢ 2 ^ 15 / ↑(J.K.share i) * ((↑(J.Z.At (i + 1) - J.Z.At i) * expect hit fun x => J.M.edge i (i + 1) x fun t => F (J.C.src (J.Z.entry t))) / 2 ^ 36 / J.before x) ≤ …
    · refine le_of_eq_of_le ?_ (mul_le_of_le_one_left ‹_› (div_le_one_of_le₀ (div_le_succ (8 * (J.Z.At (i + 1) - J.Z.At i)) (J.N.norm x)) (by positivity)))
      --> ⊢ … = ↑(8 * (J.Z.At (i + 1) - J.Z.At i)) / ↑(J.N.norm x) / (↑(8 * (J.Z.At (i + 1) - J.Z.At i) / J.N.norm x) + 1) * …
      rw [(node_ok hx).before, ← Nat.cast_add_one, ← e, ← J.walks.share_eq]
      --> ⊢ 2 ^ 15 / ↑(J.K.share i) * (… / (↑(J.N.norm (J.N.runNode i)) / 2 ^ 24)) = ↑(8 * (J.Z.At (i + 1) - J.Z.At i)) / ↑(J.N.norm (J.N.runNode i)) / ↑(J.K.share i) * …
      push_cast
      --> ⊢ … = 8 * ↑(J.Z.At (i + 1) - J.Z.At i) / ↑(J.N.norm (J.N.runNode i)) / ↑(J.K.share i) * …
      field
    --> u : ℕ;  hu : u ∈ J.slots x;  e : (if J.N.find x (J.N.tag (J.src u)) = i then p (J.src u) else 0) ≠ 0
    --> ⊢ J.P.sorted u ∈ Ico (J.N.runStart i) (J.N.runStart (i + 1)) ∧ (if J.N.find x (J.N.tag (J.src u)) = i then p (J.src u) else 0) ≤ expect hit (F (J.C.src (J.Z.entry (J.P.sorted u))))
    obtain ⟨rfl, -⟩ := ite_ne_right_iff.1 e
    --> e✝ : J.N.runNode (J.N.find x (J.N.tag (J.src u))) = x
    --> this✝ : 0 ≤ expect hit fun x_1 => J.M.edge (J.N.find x (J.N.tag (J.src u))) (J.N.find x (J.N.tag (J.src u)) + 1) x_1 fun t d => F (J.C.src (J.Z.entry t)) d
    --> this : 0 < J.K.share (J.N.find x (J.N.tag (J.src u)))
    --> e : (if J.N.find x (J.N.tag (J.src u)) = J.N.find x (J.N.tag (J.src u)) then p (J.src u) else 0) ≠ 0
    --> ⊢ J.P.sorted u ∈ Ico (J.N.runStart (J.N.find x (J.N.tag (J.src u)))) (J.N.runStart (J.N.find x (J.N.tag (J.src u)) + 1)) ∧ (if J.N.find x (J.N.tag (J.src u)) = J.N.find x (J.N.tag (J.src u)) then p (J.src u) else 0) ≤ …
    exact ⟨(slot_ok hx hu).run.find ▸ (slot_ok hx hu).run.mem, (if_pos rfl).trans_le (h _).2⟩
  --> e : ¬J.N.runNode i = x
  grw [sum_steps hx (f := 0) ∅ (by simp) fun u hu h => by exact (e ((ite_ne_right_iff.1 h).1 ▸ (slot_ok hx hu).run.find ▸ (slot_ok hx hu).run.node)).elim]
  --> ⊢ 2 ^ 15 / ↑(J.K.share i) * ((∑ t ∈ ∅, ↑(J.Z.size (J.Z.Edge t) / 2 ^ 22 + 1) * 0 t) / 2 ^ 36 / J.before x) ≤ …
  simpa

#pace
theorem wins_run (hx : x ∈ J.nodes s k) (h : ∀ i, Wins (p i) (F i)) :
    Wins (∑ i ∈ Ico (J.N.fan x 0) (J.N.fan (x + 1) 0), (J.K.share i ^ 2 : ℕ) / (2 ^ 30 + 2 ^ 22 : ℕ) * p i) (J.K.run x · F) := by
  refine ⟨tidy_run (h · |>.1), ?_⟩
  --> ⊢ ∑ i ∈ …, … ≤ expect hit fun x_1 => J.K.run x x_1 F
  simp only [div_mul_eq_mul_div, ← sum_div, J.walks.run_eq]
  --> ⊢ (∑ i ∈ …, ↑(J.K.share i ^ 2) * p i) / ↑(2 ^ 30 + 2 ^ 22) ≤ expect hit fun x_1 => J.K.squares.sample (J.N.fan x 0) (J.N.fan (x + 1) 0) (J.K.At x) (J.K.At (x + 1)) x_1 F
  grw [div_le_iff₀' (by positivity), ← J.walks.tame x (layer_ok hx).1, J.walks.At_eq, J.walks.At_eq, expect_sample J.walks.squares (h · |>.1)]
  --> ⊢ ∑ i ∈ …, ↑(J.K.share i ^ 2) * p i ≤ ∑ i ∈ Ico (J.N.fan x 0) (J.N.fan (x + 1) 0), ↑(J.K.share i ^ 2) * expect hit (F i)
  exacts [by gcongr; exact (h _).2, expect_nonneg hit_nonneg]

#pace
theorem Wins.flip {p f} (h : Wins p f) : Wins (2 * a * b / (a * a + b * b) * p) (skThen (a * a + b * b) · fun r d => if r < 2 * a * b then f d else 0) := by
  have t (r) : Tidy fun d => if r < 2 * a * b then f d else 0 := by split; /-> h✝ : r < 2 * a * b  ⊢ Tidy fun d => f d -/ exacts [h.1, .const]
  have e (r) : (expect hit fun d => if r < 2 * a * b then f d else 0) = if r ∈ range (2 * a * b) then expect hit f else 0 := by split <;> simp [*, expect_const, hit]
  refine ⟨.skThen t, (div_mul_eq_mul_div ..).trans_le (div_le_of_le_mul₀ (by positivity) (expect_nonneg hit_nonneg) ?_)⟩
  --> ⊢ 2 * ↑a * ↑b * p ≤ (expect hit …) * (↑a * ↑a + ↑b * ↑b)
  have := expect_then (g := hit) (n := a * a + b * b) t
  --> this : (↑(a * a + b * b) * expect hit fun x => skThen (a * a + b * b) x fun i d => if i < 2 * a * b then f d else 0) = ∑ r ∈ range (a * a + b * b), expect hit fun d => if r < 2 * a * b then f d else 0
  simp only [e, sum_ite_mem, range_inter_range, min_eq_right (show 2 * a * b ≤ a * a + b * b by linarith [two_mul_le_add_sq a b])] at this
  --> this : … = ∑ x ∈ range (2 * a * b), expect hit f
  grw [h.2, mul_comm _ (_ + _)]
  --> ⊢ 2 * ↑a * ↑b * expect hit f ≤ (↑a * ↑a + ↑b * ↑b) * expect hit …
  simpa using this.ge

#pace
-- late
def Walks (J : Job) (n : ℕ) (f : Draw → ℕ → ℕ → ℕ → ℕ → ℕ) : Prop := ∀ k a b x y, Wins ((256 / 257) ^ n * J.net.overlap k (a, b) (x, y)) (f · a b x y)

#pace
theorem same_of {p q} (h : J.net.overlap k p q ≠ 0) : (p.1 ∈ J.nodes 0 k ∧ p.2 ∈ J.nodes 1 k) ∧ (q.1 ∈ J.nodes 0 k ∧ q.2 ∈ J.nodes 1 k) ∧
    J.N.tag p.1 % 256 = J.N.tag q.1 % 256 ∧ J.N.tag p.2 % 256 = J.N.tag q.2 % 256 := by
  obtain ⟨⟨a, b, c⟩, -⟩ := (@ite_ne_right_iff _ _ (_) _ _).1 ((Net.overlap_nonneg.lt_of_ne' h).trans_le Net.overlap_le).ne'
  --> a : p ∈ (J.net.layer k).nodes;  b : q ∈ (J.net.layer k).nodes
  --> c : (J.net.layer k).tag p = (J.net.layer k).tag q
  replace a := mem_product.1 a; replace b := mem_product.1 b
  --> a : p.1 ∈ (J.cells 0 k).nodes ∧ p.2 ∈ (J.cells 1 k).nodes
  --> b : q.1 ∈ (J.cells 0 k).nodes ∧ q.2 ∈ (J.cells 1 k).nodes
  rw [(node_ok a.1).tag, (node_ok a.2).tag, (node_ok b.1).tag, (node_ok b.2).tag]
  --> ⊢ … ∧ … ∧ J.tag 0 p.1 = J.tag 0 q.1 ∧ J.tag 1 p.2 = J.tag 1 q.2
  exact ⟨a, b, Prod.ext_iff.1 c⟩

#pace
theorem le_sum_sum {S T} {f : ℕ → ℕ → ℝ} {a} (h : ∀ i j, 0 ≤ f i j) (e : a ≠ 0 → ∃ i ∈ S, ∃ j ∈ T, a = f i j) : a ≤ ∑ i ∈ S, ∑ j ∈ T, f i j := by
  rw [← sum_product']
  --> ⊢ a ≤ ∑ x ∈ S ×ˢ T, f x.1 x.2
  obtain rfl | ⟨i, hi, j, hj, rfl⟩ := or_iff_not_imp_left.2 e
  --> e : 0 ≠ 0 → ∃ i ∈ S, ∃ j ∈ T, 0 = f i j  ⊢ 0 ≤ ∑ x ∈ S ×ˢ T, f x.1 x.2
  exacts [sum_nonneg fun _ _ => h .., single_le_sum (fun p _ => h p.1 p.2) (mk_mem_product hi hj)]

#pace
theorem wins_half (h : J.Walks n next) (ha : a ∈ J.nodes 0 (k + 1) ∧ b ∈ J.nodes 1 (k + 1)) (hx : x ∈ J.nodes 0 (k + 1) ∧ y ∈ J.nodes 1 (k + 1)) :
    letI f (x y) : ℝ := J.K.share (J.N.find x (J.N.tag y)) ^ 2
    Wins (∑ p ∈ (J.net.layer k).nodes, ∑ q ∈ (J.net.layer k).nodes, 2 * (256 / 257) ^ (n + 2) * (f a p.1 * f y q.2 / (f a p.1 * f y q.2 + f x q.1 * f b p.2)) *
      (J.net.back (a, b) p * J.net.back (x, y) q * J.net.overlap k p q)) (J.K.half next · a b x y) := by
  simp only [J.walks.half_eq, J.walks.accept_eq]
  refine (wins_run ha.1 fun i => wins_run hx.2 fun j => .flip <| wins_source ha.1 fun a => wins_source ha.2 fun b => wins_source hx.1 fun x => wins_source hx.2 (h k a b x)).mono ?_
  simp only [mul_sum, ite_sum_zero, Cells.prod, cells, sum_product]
  simp only [sum_comm (s := Ico _ _) (t := J.nodes _ _)]
  refine sum_le_sum fun a' _ => sum_le_sum fun b' _ => sum_le_sum fun x' _ => sum_le_sum fun y' _ => ?_
  --> a' : ℕ;  x✝³ : a' ∈ J.nodes 0 k;  b' : ℕ;  x✝² : b' ∈ J.nodes 1 k;  x' : ℕ;  x✝¹ : x' ∈ J.nodes 0 k
  --> y' : ℕ;  x✝ : y' ∈ J.nodes 1 k  ⊢ (long)
  have := @hop_nonneg J 0 a a'; have := @hop_nonneg J 1 b b'; have := @hop_nonneg J 0 x x'; have := @hop_nonneg J 1 y y'
  --> this✝² : 0 ≤ J.hop 0 a a';  this✝¹ : 0 ≤ J.hop 1 b b';  this✝ : 0 ≤ J.hop 0 x x'
  --> this : 0 ≤ J.hop 1 y y'  ⊢ (long)
  have : 0 ≤ J.net.overlap k (a', b') (x', y') := Net.overlap_nonneg
  refine le_sum_sum (fun _ _ => by positivity) fun e => ?_
  obtain ⟨⟨hu, hv⟩, e⟩ := (mul_ne_zero_iff.1 (right_ne_zero_of_mul e)).imp_left mul_ne_zero_iff.1
  --> e : J.net.overlap k (a', b') (x', y') ≠ 0
  --> hu : (if J.cls a' = J.cls b' ∧ J.cls a = J.cls b then J.hop 0 a a' * J.hop 1 b b' else 0) ≠ 0
  --> hv : (if J.cls x' = J.cls y' ∧ J.cls x = J.cls y then J.hop 0 x x' * J.hop 1 y y' else 0) ≠ 0
  --> ⊢ (long)
  obtain ⟨c, hu⟩ := ite_ne_right_iff.1 hu
  --> c : J.cls a' = J.cls b' ∧ J.cls a = J.cls b;  hu : J.hop 0 a a' * J.hop 1 b b' ≠ 0  ⊢ (long)
  obtain ⟨d, hv⟩ := ite_ne_right_iff.1 hv
  --> d : J.cls x' = J.cls y' ∧ J.cls x = J.cls y;  hv : J.hop 0 x x' * J.hop 1 y y' ≠ 0  ⊢ (long)
  obtain ⟨u, mu, rfl⟩ := exists_slot (left_ne_zero_of_mul hu)
  --> u : ℕ;  mu : u ∈ J.slots a;  x✝ : J.src u ∈ J.nodes 0 k;  this✝ : 0 ≤ J.hop 0 a (J.src u)
  --> this : 0 ≤ J.net.overlap k (J.src u, b') (x', y');  e : J.net.overlap k (J.src u, b') (x', y') ≠ 0
  --> hu✝ : (if J.cls (J.src u) = J.cls b' ∧ J.cls a = J.cls b then J.hop 0 a (J.src u) * J.hop 1 b b' else 0) ≠ 0
  --> c : J.cls (J.src u) = J.cls b' ∧ J.cls a = J.cls b;  hu : J.hop 0 a (J.src u) * J.hop 1 b b' ≠ 0
  --> ⊢ (long)
  obtain ⟨v, mv, rfl⟩ := exists_slot (right_ne_zero_of_mul hv)
  --> v : ℕ;  mv : v ∈ J.slots y;  x✝ : J.src v ∈ J.nodes 1 k;  this✝ : 0 ≤ J.hop 1 y (J.src v)
  --> hv✝ : (if J.cls x' = J.cls (J.src v) ∧ J.cls x = J.cls y then J.hop 0 x x' * J.hop 1 y (J.src v) else 0) ≠ 0
  --> d : J.cls x' = J.cls (J.src v) ∧ J.cls x = J.cls y;  hv : J.hop 0 x x' * J.hop 1 y (J.src v) ≠ 0
  --> this : 0 ≤ J.net.overlap k (J.src u, b') (x', J.src v)
  --> e : J.net.overlap k (J.src u, b') (x', J.src v) ≠ 0  ⊢ (long)
  replace hu := (slot_ok ha.1 mu).run; replace hv := (slot_ok hx.2 mv).run; replace e := (same_of e).2.2
  --> hu : J.Run a (J.ent u) (J.N.tag (J.src u)) (J.P.runOf (J.P.sorted u)) (J.P.sorted u)
  --> hv : J.Run y (J.ent v) (J.N.tag (J.src v)) (J.P.runOf (J.P.sorted v)) (J.P.sorted v)
  --> e : J.N.tag (J.src u, b').1 % 256 = J.N.tag (x', J.src v).1 % 256 ∧ J.N.tag (J.src u, b').2 % 256 = J.N.tag (x', J.src v).2 % 256
  --> ⊢ (long)
  have cross : skCross (J.N.tag (J.src u)) (J.N.tag (J.src v)) = J.N.tag b' ∧ skCross (J.N.tag (J.src v)) (J.N.tag (J.src u)) = J.N.tag x' := by
    simp only [skCross, cls] at c d e ⊢
    --> c : J.N.tag (J.src u) / 256 = J.N.tag b' / 256 ∧ J.N.tag a / 256 = J.N.tag b / 256
    --> d : J.N.tag x' / 256 = J.N.tag (J.src v) / 256 ∧ J.N.tag x / 256 = J.N.tag y / 256
    --> e : J.N.tag (J.src u) % 256 = J.N.tag x' % 256 ∧ J.N.tag b' % 256 = J.N.tag (J.src v) % 256
    --> ⊢ J.N.tag (J.src u) / 256 * 256 + J.N.tag (J.src v) % 256 = J.N.tag b' ∧ J.N.tag (J.src v) / 256 * 256 + J.N.tag (J.src u) % 256 = J.N.tag x'
    clear * - c d e
    omega
  refine ⟨_, hu.all, _, hv.all, ?_⟩
  simp only [J.walks.cross_eq, J.walks.both_eq, hu.eq, hv.eq, hu.find, hv.find, cross, if_true, c, d, and_self]
  push_cast
  clear * -
  field_simp (disch := first | exact Nat.cast_ne_zero.2 (by with_reducible exact share_pos.ne') | norm_num1)
  ring

#pace
theorem Walks.stride (h : J.Walks n next) {f} (e : ∀ d a b x y, f d a b x y = J.K.stride next d a b x y) : J.Walks (n + 2) f := fun k a b x y => by
  --> ⊢ Wins ((256 / 257) ^ (n + 2) * J.net.overlap k (a, b) (x, y)) fun x_1 => f x_1 a b x y
  have t {a b x y} : Tidy (J.K.half next · a b x y) := by
    simp only [J.walks.half_eq, J.walks.accept_eq]
    exact tidy_run fun _ => tidy_run fun _ => (Wins.flip ⟨tidy_source fun a => tidy_source fun b => tidy_source fun x => tidy_source (h 0 a b x · |>.1), le_rfl⟩).1
  by_cases l : J.N.layer a = 0 <;> simp only [e, J.walks.stride_eq, l, ↓reduceIte]
  --> l : J.N.layer a = 0  ⊢ Wins ((256 / 257) ^ (n + 2) * J.net.overlap k (a, b) (x, y)) fun x => 1
  · exact ⟨.const, by grw [Net.overlap_le, Net.same, expect_const]; /-> ⊢ ((256 / 257) ^ (n + 2) * if (a, b) ∈ (J.net.layer k).nodes ∧ (x, y) ∈ (J.net.layer k).nodes ∧ (J.net.layer k).tag (a, b) = (J.net.layer k).tag (x, y) then 1 else 0) ≤ hit 1 -/ split <;> norm_num [hit, pow_le_one₀]⟩
  --> l : ¬J.N.layer a = 0
  --> ⊢ Wins … fun x_1 => skThen 2 x_1 fun c d => J.K.half next d (if c = 0 then a else x) (if c = 0 then b else y) (if c = 0 then x else a) (if c = 0 then y else b)
  refine ⟨.skThen fun _ => t, (em (J.net.overlap k (a, b) (x, y) = 0)).elim (fun e => by simp [e, expect_nonneg hit_nonneg]) fun e => ?_⟩
  --> e : ¬J.net.overlap k (a, b) (x, y) = 0
  --> ⊢ (256 / 257) ^ (n + 2) * J.net.overlap k (a, b) (x, y) ≤ expect hit …
  obtain ⟨ha, hx, -⟩ := same_of e
  --> ha : (a, b).1 ∈ J.nodes 0 k ∧ (a, b).2 ∈ J.nodes 1 k
  --> hx : (x, y).1 ∈ J.nodes 0 k ∧ (x, y).2 ∈ J.nodes 1 k
  obtain ⟨k, rfl⟩ := Nat.exists_eq_add_one_of_ne_zero ((layer_ok ha.1).2.2 ▸ l)
  --> e : ¬J.net.overlap (k + 1) (a, b) (x, y) = 0
  --> ha : (a, b).1 ∈ J.nodes 0 (k + 1) ∧ (a, b).2 ∈ J.nodes 1 (k + 1)
  --> hx : (x, y).1 ∈ J.nodes 0 (k + 1) ∧ (x, y).2 ∈ J.nodes 1 (k + 1)
  --> ⊢ (256 / 257) ^ (n + 2) * J.net.overlap (k + 1) (a, b) (x, y) ≤ …
  refine le_of_mul_le_mul_left ?_ (Nat.cast_pos.2 Nat.two_pos)
  --> ⊢ ↑2 * ((256 / 257) ^ (n + 2) * J.net.overlap (k + 1) (a, b) (x, y)) ≤ ↑2 * …
  rw [expect_then fun _ => t, sum_range_succ, sum_range_one]
  --> ⊢ … ≤ (expect hit fun x_1 => J.K.half next x_1 (if 0 = 0 then a else x) (if 0 = 0 then b else y) (if 0 = 0 then x else a) (if 0 = 0 then y else b)) + expect hit fun x_1 => J.K.half next x_1 (if 1 = 0 then a else x) (if 1 = 0 then b else y) (if 1 = 0 then x else a) (if 1 = 0 then y else b)
  simp only [one_ne_zero, ↓reduceIte] at ha hx ⊢
  --> ha : a ∈ J.nodes 0 (k + 1) ∧ b ∈ J.nodes 1 (k + 1)
  --> hx : x ∈ J.nodes 0 (k + 1) ∧ y ∈ J.nodes 1 (k + 1)
  --> ⊢ … ≤ (expect hit fun x_1 => J.K.half next x_1 a b x y) + expect hit fun x_1 => J.K.half next x_1 x y a b
  grw [← (wins_half h ha hx).2, ← (wins_half h hx ha).2]
  rw [Net.overlap] at e ⊢
  --> e : ¬(fun x y => J.net.same (k + 1) x y * move₂ J.net.back (J.net.layer k).nodes (J.net.overlap k) x y) (a, b) (x, y) = 0
  --> ⊢ (long)
  beta_reduce
  rw [Net.same, @if_pos _ (_) ((@ite_ne_right_iff _ _ (_) _ _).1 (left_ne_zero_of_mul e)).1, add_comm (∑ _ ∈ _, _), sum_comm]
  generalize J.net.back = B
  --> B : ℕ × ℕ → ℕ × ℕ → ℝ  ⊢ (long)
  simp only [move₂, mul_sum, ← sum_add_distrib]
  refine sum_le_sum fun p _ => sum_le_sum fun q _ => le_of_eq ?_
  --> p : ℕ × ℕ;  x✝¹ : p ∈ ((J.cells 0 k).prod (J.cells 1 k)).nodes;  q : ℕ × ℕ
  --> x✝ : q ∈ ((J.cells 0 k).prod (J.cells 1 k)).nodes  ⊢ (long)
  rw [(Net.gram k).symm q, mul_comm (B (x, y) q), ← add_mul, ← mul_add, add_comm (_ * _), ← add_div, add_comm (_ * _), div_self]
  --> ⊢ ↑2 * ((256 / 257) ^ (n + 2) * (1 * (B (a, b) p * B (x, y) q * J.net.overlap k p q))) = 2 * (256 / 257) ^ (n + 2) * 1 * (B (a, b) p * B (x, y) q * J.net.overlap k p q)
  exacts [by ring, by norm_cast; /-> ⊢ ¬J.K.share (J.N.find a (J.N.tag p.1)) ^ 2 * J.K.share (J.N.find y (J.N.tag q.2)) ^ 2 + J.K.share (J.N.find x (J.N.tag q.1)) ^ 2 * J.K.share (J.N.find b (J.N.tag p.2)) ^ 2 = 0 -/ simp [share_pos.ne']]

#pace
theorem walk_six : J.Walks 12 J.K.walk6 :=
  have : J.Walks 0 fun _ _ _ _ _ => 1 := fun _ _ _ _ _ => ⟨.const, by grw [Net.overlap_le, Net.same, expect_const]; /-> ⊢ ((256 / 257) ^ 0 * if (x✝³, x✝²) ∈ (J.net.layer x✝⁴).nodes ∧ (x✝¹, x✝) ∈ (J.net.layer x✝⁴).nodes ∧ (J.net.layer x✝⁴).tag (x✝³, x✝²) = (J.net.layer x✝⁴).tag (x✝¹, x✝) then 1 else 0) ≤ hit 1 -/ split <;> simp [hit]⟩
  this.stride J.walks.walk1_eq |>.stride J.walks.walk2_eq |>.stride J.walks.walk3_eq |>.stride J.walks.walk4_eq |>.stride J.walks.walk5_eq |>.stride J.walks.walk6_eq

#pace
-- late
noncomputable def odds (J : Job) (k m n : ℕ) : ℝ := J.net.overlap k (J.tips m 0) (J.tips n 0) * J.net.overlap (J.C.W - k) (J.tips m 1) (J.tips n 1) * ((256 / 257) ^ 12) ^ 2

#pace
theorem wins_meet (k m n) : Wins (J.odds k m n) fun d => if J.K.key m = J.K.key n then J.K.meet m n d else 0 := by
  split <;> rename_i e
  --> e : J.K.key m = J.K.key n  ⊢ Wins (J.odds k m n) fun d => J.K.meet m n d
  · have h (k way) : Wins (_ * J.net.overlap k (J.tips m way) (J.tips n way)) (J.K.walk m n way) := funext (J.walks.walk_eq m n way) ▸ walk_six ..
    --> h : ∀ (k way : ℕ), Wins ((256 / 257) ^ 12 * J.net.overlap k (J.tips m way) (J.tips n way)) (J.K.walk m n way)
    simp only [J.walks.meet_eq]
    --> ⊢ Wins (J.odds k m n) fun d => if J.K.walk m n 0 (part d 0) = 0 then 0 else J.K.walk m n 1 (part d 1)
    refine ⟨((h 0 0).1.part 0).bind (F := fun a d => if a = 0 then 0 else J.K.walk m n 1 (part d 1)) fun _ => by split; exacts [.const, (h 0 1).1.part 1], ?_⟩
    --> ⊢ J.odds k m n ≤ expect hit fun d => if J.K.walk m n 0 (part d 0) = 0 then 0 else J.K.walk m n 1 (part d 1)
    have := expect_prod (n := 2) (g := hit) (h 0 · |>.1)
    --> this : ∫ (d : Draw), ∏ i, hit (J.K.walk m n (↑i) (part d ↑i)) ∂law = ∏ i, expect hit (J.K.walk m n ↑i)
    simp only [Fin.prod_univ_two] at this
    --> this : ∫ (d : Draw), hit (J.K.walk m n (↑0) (part d ↑0)) * hit (J.K.walk m n (↑1) (part d ↑1)) ∂law = expect hit (J.K.walk m n ↑0) * expect hit (J.K.walk m n ↑1)
    refine le_trans (le_of_eq (by rw [odds]; ring)) ((mul_le_mul (h k 0).2 (h (J.C.W - k) 1).2 (mul_nonneg (by positivity) Net.overlap_nonneg) (expect_nonneg hit_nonneg)).trans
      (this.ge.trans_eq (congrArg _ (funext fun d => ?_))))
    --> d : Draw
    --> ⊢ hit (J.K.walk m n (↑0) (part d ↑0)) * hit (J.K.walk m n (↑1) (part d ↑1)) = hit ((fun d => …) d)
    dsimp only
    --> ⊢ … = hit (if J.K.walk m n 0 (part d 0) = 0 then 0 else J.K.walk m n 1 (part d 1))
    split <;> simp [hit, *]
  --> e : ¬J.K.key m = J.K.key n  ⊢ Wins (J.odds k m n) fun d => 0
  refine ⟨.const, le_of_eq_of_le (not_not.1 fun h => e ?_) (expect_nonneg hit_nonneg)⟩
  --> h : ¬J.odds k m n = 0  ⊢ J.K.key m = J.K.key n
  obtain ⟨a, b⟩ := (mul_ne_zero_iff.1 (left_ne_zero_of_mul h)).imp same_of same_of
  --> a : ((J.tips m 0).1 ∈ J.nodes 0 k ∧ (J.tips m 0).2 ∈ J.nodes 1 k) ∧ ((J.tips n 0).1 ∈ J.nodes 0 k ∧ (J.tips n 0).2 ∈ J.nodes 1 k) ∧ J.N.tag (J.tips m 0).1 % 256 = J.N.tag (J.tips n 0).1 % 256 ∧ J.N.tag (J.tips m 0).2 % 256 = J.N.tag (J.tips n 0).2 % 256
  --> b : ((J.tips m 1).1 ∈ J.nodes 0 (J.C.W - k) ∧ (J.tips m 1).2 ∈ J.nodes 1 (J.C.W - k)) ∧ ((J.tips n 1).1 ∈ J.nodes 0 (J.C.W - k) ∧ (J.tips n 1).2 ∈ J.nodes 1 (J.C.W - k)) ∧ J.N.tag (J.tips m 1).1 % 256 = J.N.tag (J.tips n 1).1 % 256 ∧ J.N.tag (J.tips m 1).2 % 256 = J.N.tag (J.tips n 1).2 % 256
  simp only [tips] at a b
  --> a : (J.K.node (m % 2 ^ 32) 0 ∈ J.nodes 0 k ∧ J.K.node (m / 2 ^ 32) 0 ∈ J.nodes 1 k) ∧ (J.K.node (n % 2 ^ 32) 0 ∈ J.nodes 0 k ∧ J.K.node (n / 2 ^ 32) 0 ∈ J.nodes 1 k) ∧ J.N.tag (J.K.node (m % 2 ^ 32) 0) % 256 = J.N.tag (J.K.node (n % 2 ^ 32) 0) % 256 ∧ J.N.tag (J.K.node (m / 2 ^ 32) 0) % 256 = J.N.tag (J.K.node (n / 2 ^ 32) 0) % 256
  --> b : (J.K.node (m % 2 ^ 32) 1 ∈ J.nodes 0 (J.C.W - k) ∧ J.K.node (m / 2 ^ 32) 1 ∈ J.nodes 1 (J.C.W - k)) ∧ (J.K.node (n % 2 ^ 32) 1 ∈ J.nodes 0 (J.C.W - k) ∧ J.K.node (n / 2 ^ 32) 1 ∈ J.nodes 1 (J.C.W - k)) ∧ J.N.tag (J.K.node (m % 2 ^ 32) 1) % 256 = J.N.tag (J.K.node (n % 2 ^ 32) 1) % 256 ∧ J.N.tag (J.K.node (m / 2 ^ 32) 1) % 256 = J.N.tag (J.K.node (n / 2 ^ 32) 1) % 256
  simp only [J.walks.key_eq, J.walks.tags_eq, a, b]

#pace
theorem batch_def : J.K.batch i = batch (J.M.mark i ·) (fun m n d => if J.K.key m = J.K.key n then J.K.meet m n d else 0) (J.K.Pool i) := funext (J.walks.batch_eq i)

#pace
theorem shows (hk : k ≤ J.C.W) : Shows J.K J.M (k * 2 + J.j) (2 ^ 136 / 2 ^ (2 * J.P.unit) / 1.00001 * (256 / 257) ^ 12 * √(J.net.gap (J.whole - J.pruned) k)) := by
  have o {k p q} : 0 ≤ J.net.overlap k p q := Net.overlap_nonneg
  have l {k p q} : J.net.overlap k p q ≤ 1 := by grw [Net.overlap_le, Net.same]; /-> ⊢ (if p ∈ (J.net.layer k).nodes ∧ q ∈ (J.net.layer k).nodes ∧ (J.net.layer k).tag p = (J.net.layer k).tag q then 1 else 0) ≤ 1 -/ split <;> simp
  have h (m n) : 0 ≤ J.odds k m n ∧ J.odds k m n ≤ 1 ∧ _ :=
    ⟨mul_nonneg (mul_nonneg o o) (sq_nonneg _), mul_le_one₀ (mul_le_one₀ l o l) (sq_nonneg _) (by norm_num), (J.wins_meet k m n).2⟩
  --> h : ∀ (m n : ℕ), 0 ≤ J.odds k m n ∧ J.odds k m n ≤ 1 ∧ J.odds k m n ≤ expect hit fun d => if J.K.key m = J.K.key n then J.K.meet m n d else 0
  have one {g : ℕ → ℝ} (h : ∀ m, g m ≤ 1) : expect g (J.M.mark (k * 2 + J.j) ·) ≤ 1 := by simpa using tidy_mark.mono (u := 0) 1 0 (by simpa)
  refine ⟨_, ⟨Real.sqrt_nonneg _, Real.sqrt_le_one.2 (one fun m => one (h m · |>.2.1))⟩, ?_, fun x hx s hs h4 => batch_def ▸ batch_le tidy_mark (wins_meet k · · |>.1)
    ((((Net.gram k).comap _).mul ((Net.gram _).comap _)).mul ⟨_, {()}, fun _ _ => (256 / 257) ^ 12, by simp [sq]⟩) h hx.1 hs.1 hs.2 h4
    ((Real.le_sqrt hx.1 (expect_nonneg fun m => expect_nonneg (h m · |>.1))).1 hx.2)⟩
  --> ⊢ … * √(J.net.gap (J.whole - J.pruned) k) ≤ ↑(J.M.total (k * 2 + J.j)) * √(expect (fun m => expect (J.odds k m) fun x => J.M.mark (k * 2 + J.j) x) fun x => J.M.mark (k * 2 + J.j) x)
  have le {γ} := mark_le (γ := γ) hk
  --> le : ∀ {γ : ℕ × ℕ → ℕ × ℕ → ℝ}, (∀ (y x : ℕ × ℕ), 0 ≤ γ y x) → ∑ y ∈ (J.net.layer k).nodes, ∑ x ∈ (J.net.layer (k + 1)).nodes, |(J.whole - J.pruned) x y| * (|J.net.fw y| * |J.net.mu x| * (2 ^ 136 / 2 ^ (2 * J.P.unit)) / 1.00001 * γ y (J.net.mirror x)) ≤ ↑(J.M.total (k * 2 + J.j)) * expect (fun m => γ (J.tips m 0) (J.tips m 1)) fun x => J.M.mark (k * 2 + J.j) x
  have c0 : (0 : ℝ) ≤ 2 ^ 136 / 2 ^ (2 * J.P.unit) := by positivity
  generalize (2 ^ 136 / _ : ℝ) = c at le c0 ⊢
  --> c : ℝ
  --> le : ∀ {γ : ℕ × ℕ → ℕ × ℕ → ℝ}, (∀ (y x : ℕ × ℕ), 0 ≤ γ y x) → ∑ y ∈ (J.net.layer k).nodes, ∑ x ∈ (J.net.layer (k + 1)).nodes, |(J.whole - J.pruned) x y| * (|J.net.fw y| * |J.net.mu x| * c / 1.00001 * γ y (J.net.mirror x)) ≤ …
  --> c0 : 0 ≤ c  ⊢ c / 1.00001 * (256 / 257) ^ 12 * √(J.net.gap (J.whole - J.pruned) k) ≤ …
  rw [← Real.sqrt_sq (x := _ * _ ^ 12) (by positivity), ← Real.sqrt_sq (Nat.cast_nonneg _), ← Real.sqrt_mul (sq_nonneg _), ← Real.sqrt_mul (sq_nonneg _)]
  --> ⊢ √((c / 1.00001 * (256 / 257) ^ 12) ^ 2 * J.net.gap (J.whole - J.pruned) k) ≤ √(↑(J.M.total (k * 2 + J.j)) ^ 2 * expect … fun x => J.M.mark (k * 2 + J.j) x)
  refine Real.sqrt_le_sqrt ?_
  --> ⊢ … * J.net.gap (J.whole - J.pruned) k ≤ ↑(J.M.total (k * 2 + J.j)) ^ 2 * …
  have := le (γ := fun y x => J.M.total (k * 2 + J.j) * expect (fun n => J.net.overlap k y (J.tips n 0) * J.net.overlap (J.C.W - k) x (J.tips n 1)) (J.M.mark (k * 2 + J.j) ·))
    fun _ _ => mul_nonneg (Nat.cast_nonneg _) (expect_nonneg fun _ => mul_nonneg o o)
  replace := (sum_le_sum fun y _ => sum_le_sum fun x _ => mul_le_mul_of_nonneg_left (mul_le_mul_of_nonneg_left
    (le (γ := fun y' x' => J.net.overlap k y y' * J.net.overlap (J.C.W - k) (J.net.mirror x) x') fun _ _ => mul_nonneg o o) (by positivity)) (abs_nonneg _)).trans this
  refine le_of_eq_of_le ?_ ((mul_le_mul_of_nonneg_left this (sq_nonneg ((256 / 257) ^ 12))).trans_eq ?_)
  --> ⊢ … = ((256 / 257) ^ 12) ^ 2 * ∑ i ∈ (J.net.layer k).nodes, ∑ i_1 ∈ (J.net.layer (k + 1)).nodes, |(J.whole - J.pruned) i_1 i| * (|J.net.fw i| * |J.net.mu i_1| * c / 1.00001 * ∑ y ∈ (J.net.layer k).nodes, ∑ x ∈ (J.net.layer (k + 1)).nodes, |(J.whole - J.pruned) x y| * (|J.net.fw y| * |J.net.mu x| * c / 1.00001 * (J.net.overlap k i y * J.net.overlap (J.C.W - k) (J.net.mirror i_1) (J.net.mirror x))))
  · simp only [Net.gap, Net.rest, mul_sum]
    refine sum_congr rfl fun _ _ => sum_comm.trans ?_
    --> x✝¹ : ℕ × ℕ;  x✝ : x✝¹ ∈ ((J.cells 0 k).prod (J.cells 1 k)).nodes  ⊢ (long)
    iterate 3 refine sum_congr rfl fun _ _ => ?_
    --> x✝⁶ : x✝⁷ ∈ ((J.cells 0 k).prod (J.cells 1 k)).nodes
    --> x✝⁴ : x✝⁵ ∈ ((J.cells 0 (k + 1)).prod (J.cells 1 (k + 1))).nodes
    --> x✝² : x✝³ ∈ ((J.cells 0 k).prod (J.cells 1 k)).nodes
    --> x✝ : x✝¹ ∈ ((J.cells 0 (k + 1)).prod (J.cells 1 (k + 1))).nodes  ⊢ (long)
    ring
  --> ⊢ ((256 / 257) ^ 12) ^ 2 * (↑(J.M.total (k * 2 + J.j)) * expect (fun m => ↑(J.M.total (k * 2 + J.j)) * expect (fun n => J.net.overlap k (J.tips m 0) (J.tips n 0) * J.net.overlap (J.C.W - k) (J.tips m 1) (J.tips n 1)) fun x => J.M.mark (k * 2 + J.j) x) fun x => J.M.mark (k * 2 + J.j) x) = …
  simp only [expect, odds, integral_mul_const, integral_const_mul]
  ring

#pace
theorem rarely {f : Draw → ℕ} {x : ℝ} (c : Tidy f) (h : expect ((2⁻¹ : ℝ) ^ ·) f ≤ Real.exp (-x / 2)) : law.real {d | 1.39 * (f (part d i) : ℝ) + 43.7000001 < x} ≤ 1 / 3e9 := by
  have := ((mul_meas_ge_le_integral_of_nonneg (.of_forall fun _ => by positivity) ((c.part i).integrable ((2⁻¹ : ℝ) ^ ·)) (Real.exp (-x / 2) * 3e9)).trans_eq c.expect_part).trans h
  --> this : Real.exp (-x / 2) * 3e9 * law.real {x_1 | Real.exp (-x / 2) * 3e9 ≤ 2⁻¹ ^ f (part x_1 i)} ≤ Real.exp (-x / 2)
  rw [mul_assoc, mul_le_iff_le_one_right (Real.exp_pos _), ← le_div_iff₀' (by norm_num)] at this
  --> this : law.real {x_1 | Real.exp (-x / 2) * 3e9 ≤ 2⁻¹ ^ f (part x_1 i)} ≤ 1 / 3e9
  refine le_trans (measureReal_mono fun d hd => ?_) this
  --> d : Draw;  hd : d ∈ {d | 1.39 * ↑(f (part d i)) + 43.7000001 < x}
  --> ⊢ d ∈ {x_1 | Real.exp (-x / 2) * 3e9 ≤ 2⁻¹ ^ f (part x_1 i)}
  simp only [Set.mem_ofPred] at hd ⊢
  --> hd : 1.39 * ↑(f (part d i)) + 43.7000001 < x  ⊢ Real.exp (-x / 2) * 3e9 ≤ 2⁻¹ ^ f (part d i)
  have h1 : Real.log (3e9 ^ 2) ≤ Real.log (2 ^ 63) := Real.log_le_log (by norm_num) (by norm_num)
  rw [← Real.log_le_log_iff (by positivity) (by positivity), Real.log_mul (by positivity) (by norm_num)]
  --> ⊢ Real.log (Real.exp (-x / 2)) + Real.log 3e9 ≤ Real.log (2⁻¹ ^ f (part d i))
  simp only [Real.log_pow, Real.log_exp, Real.log_inv, Nat.cast_ofNat] at h1 ⊢
  --> h1 : 2 * Real.log 3e9 ≤ 63 * Real.log 2  ⊢ -x / 2 + Real.log 3e9 ≤ ↑(f (part d i)) * -Real.log 2
  have h2 := (f (part d i)).cast_nonneg (α := ℝ)
  --> h2 : 0 ≤ ↑(f (part d i))
  linarith [Real.log_two_lt_d9, mul_le_mul_of_nonneg_left Real.log_two_lt_d9.le h2]

#pace
theorem tidy_batch (g) : Tidy (J.K.batch g) := batch_def ▸ (batch_eq (x := 0) tidy_mark (wins_meet 0 · · |>.1)).1

#pace
theorem tidy_hits : Tidy (J.K.hits n) := funext (J.walks.hits_eq n) ▸ Tidy.sum fun _ => .sum tidy_batch

#pace
theorem hits_le {y : ℕ → ℝ} {q c : ℝ} (q0 : 0 ≤ q) (h : ∀ g ∈ range (2 * J.C.W + 2), expect (q ^ ·) (J.K.batch g) ≤ 1 - y g ^ 2 * c) :
    expect (q ^ ·) (J.K.hits n) ≤ Real.exp (-n * (l2 (range (2 * J.C.W + 2)) y ^ 2 * c)) := by
  have b (_ : ℕ) := Tidy.sum (n := 2 * J.C.W + 2) J.tidy_batch
  --> b : ∀ (x : ℕ), Tidy fun d => ∑ i ∈ range (2 * J.C.W + 2), J.K.batch i (part d i)
  have nn (g) : 0 ≤ expect (q ^ ·) (J.K.batch g) := expect_nonneg fun _ => by positivity
  grw [funext (J.walks.hits_eq n), expect_pow b, expect_pow tidy_batch, prod_const, card_range, prod_le_prod (fun _ _ => nn _) fun g hg => (h g hg).trans (Real.one_sub_le_exp_neg _),
    ← Real.exp_sum, sum_neg_distrib, ← sum_mul, ← l2_sq, ← Real.exp_nat_mul]
  --> ⊢ Real.exp (↑n * -…) ≤ Real.exp (-↑n * (l2 (range (2 * J.C.W + 2)) y ^ 2 * c))
  exacts [Real.exp_le_exp.2 (by linarith), prod_nonneg fun _ _ => nn _]

#pace
theorem tidy_round (x) : Tidy (J.K.round n · x) := by
  simpa only [J.walks.round_eq] using tidy_hits.bind (F := fun a _ => if x = 0 then 0 else x + 3000000 * a - n * (3 * J.K.mils ^ 2)) fun _ => .const

#pace
theorem expect_retry {f} (g) (h : Tidy f) : Tidy (J.K.retry k f) ∧ expect g (J.K.retry k f) = expect (fun x => expect g (J.K.round (k * J.K.batches) · x)) f := by
  have t := @tidy_round J (k * J.K.batches)
  --> t : ∀ (x : ℕ), Tidy fun x_1 => J.K.round (k * J.K.batches) x_1 x
  rw [J.walks.retry_eq]
  --> ⊢ (Tidy fun d => J.K.round (k * J.K.batches) (part d 1) (f (part d 0))) ∧ (expect g fun d => J.K.round (k * J.K.batches) (part d 1) (f (part d 0))) = …
  exact ⟨(h.part 0).bind fun x => (t x).part 1, ((h.part 0).expect_bind t ((indep_part.indepFun zero_ne_one).comp h.1 measurable_id)).trans h.expect_part⟩

#pace
/-- The exponential of the debt is a supermartingale. -/
theorem test_le {l c : ℝ} (l0 : 0 ≤ l) (c0 : 0 ≤ c) (h : ∀ n : ℕ, expect (Real.exp (-l) ^ ·) (J.K.hits n) ≤ Real.exp (-n * (l * J.K.rate ^ 2 + c))) :
    law.real {d | J.K.test d = 1} ≤ Real.exp (-(l * (7 / 3 * (1 + J.K.rate) ^ 2) + J.K.batches * c)) := by
  let φ (x : ℕ) := Real.exp (-(l * x / 3000000))
  have round (n x : ℕ) (hx : x ≠ 0) : expect φ (J.K.round n · x) ≤ Real.exp (-(l * x / 3000000) - n * c) := by
    simp only [J.walks.round_eq, if_neg hx]
    --> ⊢ (expect φ fun x_1 => x + 3000000 * J.K.hits n x_1 - n * (3 * J.K.mils ^ 2)) ≤ …
    refine (tidy_hits.mono (g := fun a => φ (x + 3000000 * a - n * (3 * J.K.mils ^ 2))) (u := (Real.exp (-l) ^ ·)) 0 (Real.exp (l * (n * J.K.rate ^ 2 - x / 3000000))) fun a => ?_).trans ?_
    --> a : ℕ
    --> ⊢ φ (x + 3000000 * a - n * (3 * J.K.mils ^ 2)) ≤ 0 + Real.exp (l * (↑n * J.K.rate ^ 2 - ↑x / 3000000)) * Real.exp (-l) ^ a
    · have := mul_le_mul_of_nonneg_left (Nat.cast_le.2 (le_tsub_add (b := x + 3000000 * a) (a := n * (3 * J.K.mils ^ 2)))) l0
      --> this : l * ↑(x + 3000000 * a) ≤ l * ↑(x + 3000000 * a - n * (3 * J.K.mils ^ 2) + n * (3 * J.K.mils ^ 2))
      rw [zero_add, ← Real.exp_nat_mul, ← Real.exp_add, J.walks.rate_eq]
      --> ⊢ … ≤ Real.exp (l * (↑n * (↑J.K.mils / 1000) ^ 2 - ↑x / 3000000) + ↑a * -l)
      push_cast at this
      --> this : l * (↑x + 3000000 * ↑a) ≤ l * (↑(x + 3000000 * a - n * (3 * J.K.mils ^ 2)) + ↑n * (3 * ↑J.K.mils ^ 2))
      exact Real.exp_le_exp.2 (by linarith)
    --> ⊢ 0 + Real.exp (l * (↑n * J.K.rate ^ 2 - ↑x / 3000000)) * expect (fun x => Real.exp (-l) ^ x) (J.K.hits n) ≤ …
    grw [h, zero_add, ← Real.exp_add]
    --> ⊢ Real.exp (l * (↑n * J.K.rate ^ 2 - ↑x / 3000000) + -↑n * (l * J.K.rate ^ 2 + c)) ≤ …
    exact Real.exp_le_exp.2 (by linarith)
  let P (f) := Tidy f ∧ expect φ f ≤ Real.exp (-(l * (7 / 3 * (1 + J.K.rate) ^ 2) + J.K.batches * c))
  have retry {k f} (h : P f) : P (J.K.retry k f) := (expect_retry φ h.1).imp_right fun e => by
    --> k : ℕ;  f : Draw → ℕ;  h : P f
    --> e : expect φ (J.K.retry k f) = expect (fun x => expect φ fun x_1 => J.K.round (k * J.K.batches) x_1 x) f
    --> ⊢ expect φ (J.K.retry k f) ≤ Real.exp (-(l * (7 / 3 * (1 + J.K.rate) ^ 2) + ↑J.K.batches * c))
    grw [e, h.1.mono (u := φ) 0 1 fun x => ?_, h.2, zero_add, one_mul]
    --> x : ℕ  ⊢ (expect φ fun x_1 => J.K.round (k * J.K.batches) x_1 x) ≤ 0 + 1 * φ x
    obtain rfl | hx := eq_or_ne x 0
    --> ⊢ (expect φ fun x => J.K.round (k * J.K.batches) x 0) ≤ 0 + 1 * φ 0
    · simp [J.walks.round_eq, expect_const]
    --> hx : x ≠ 0
    grw [round _ x hx, sub_le_self _ (by positivity), zero_add, one_mul]
  have twice {f} (k) (h : P f) : P (J.K.twice k f) := J.walks.twice_eq k f ▸ retry (retry h)
  have first : P (J.K.retry 1 fun _ => 7 * (1000 + J.K.mils) ^ 2) := (expect_retry φ .const).imp_right fun e => by
    --> e : expect φ (J.K.retry 1 fun x => 7 * (1000 + J.K.mils) ^ 2) = expect (fun x => expect φ fun x_1 => J.K.round (1 * J.K.batches) x_1 x) fun x => 7 * (1000 + J.K.mils) ^ 2
    --> ⊢ expect φ (J.K.retry 1 fun x => 7 * (1000 + J.K.mils) ^ 2) ≤ …
    grw [e, expect_const, round _ _ (by positivity), J.walks.rate_eq]
    --> ⊢ Real.exp (-(l * ↑(7 * (1000 + J.K.mils) ^ 2) / 3000000) - ↑(1 * J.K.batches) * c) ≤ Real.exp (-(l * (7 / 3 * (1 + ↑J.K.mils / 1000) ^ 2) + ↑J.K.batches * c))
    exact Real.exp_le_exp.2 (by push_cast; /-> ⊢ -(l * (7 * (1000 + ↑J.K.mils) ^ 2) / 3000000) - 1 * ↑J.K.batches * c ≤ -… -/ linarith)
  --> first : P (J.K.retry 1 fun x => 7 * (1000 + J.K.mils) ^ 2)
  obtain ⟨t, le⟩ := twice 24 (twice 9 (twice 3 (twice 1 first)))
  --> t : Tidy (J.K.twice 24 (J.K.twice 9 (J.K.twice 3 (J.K.twice 1 (J.K.retry 1 fun x => 7 * (1000 + J.K.mils) ^ 2)))))
  --> le : expect φ (J.K.twice 24 (J.K.twice 9 (J.K.twice 3 (J.K.twice 1 (J.K.retry 1 fun x => 7 * (1000 + J.K.mils) ^ 2))))) ≤ Real.exp (-(l * (7 / 3 * (1 + J.K.rate) ^ 2) + ↑J.K.batches * c))
  grw [← le, expect, ← mul_meas_ge_le_integral_of_nonneg (.of_forall fun _ => Real.exp_nonneg _) (t.integrable φ) 1, one_mul]
  --> ⊢ law.real {d | J.K.test d = 1} ≤ law.real {x | 1 ≤ Real.exp (-(l * ↑(J.K.twice 24 (J.K.twice 9 (J.K.twice 3 (J.K.twice 1 (J.K.retry 1 fun x => 7 * (1000 + J.K.mils) ^ 2)))) x) / 3000000))}
  simp only [J.walks.test_eq, ite_one]
  --> ⊢ law.real {d | (8 * J.K.mils + 2000) ^ 2 + 3000000 ≤ J.K.batches * J.K.mils ^ 2 ∧ J.K.twice 24 (J.K.twice 9 (J.K.twice 3 (J.K.twice 1 (J.K.retry 1 fun d => 7 * (1000 + J.K.mils) ^ 2)))) d = 0} ≤ law.real {x | 1 ≤ Real.exp (-(l * ↑(J.K.twice 24 (J.K.twice 9 (J.K.twice 3 (J.K.twice 1 (J.K.retry 1 fun d => 7 * (1000 + J.K.mils) ^ 2)))) x) / 3000000))}
  exact measureReal_mono fun d hd => by simp [hd.2]

#pace
theorem exists_tilt {r t n : ℝ} (r0 : 0 ≤ r) (t0 : 0 ≤ t) (t1 : t ≤ 1) (hn : (8 * r + 2) ^ 2 + 3 ≤ n * r ^ 2) : letI R := r * (1 + 3 * t)
    ∃ l ≥ 0, ∃ c ≥ 0, l * R ≤ 2 ∧ R ^ 2 * (l - l ^ 2 / 2 - l ^ 2 * (R + R ^ 2 / 2)) = l * r ^ 2 + c ∧ 20.73 * t ≤ l * (7 / 3 * (1 + r) ^ 2) + n * c := by
  refine ⟨(9 * t + 27 / 2 * t ^ 2) / ((1 + 3 * t) * (1 + r * (1 + 3 * t))) ^ 2, by positivity, ?_⟩
  set l := _ / ((1 + 3 * t) * (1 + r * (1 + 3 * t))) ^ 2 with hl
  refine ⟨l * (r ^ 2 * ((6 * t + 9 * t ^ 2) / 4)), by positivity, ?_, by rw [hl]; field, ?_⟩
  --> ⊢ l * (r * (1 + 3 * t)) ≤ 2
  · rw [hl, div_mul_eq_mul_div, div_le_iff₀ (by positivity), mul_pow, ← mul_assoc 2]
    --> ⊢ (9 * t + 27 / 2 * t ^ 2) * (r * (1 + 3 * t)) ≤ 2 * (1 + 3 * t) ^ 2 * (1 + r * (1 + 3 * t)) ^ 2
    exact mul_le_mul (by linarith [sq_nonneg t]) (by linarith [sq_nonneg (r * (1 + 3 * t) + 1 / 2)]) (by positivity) (by positivity)
  --> ⊢ 20.73 * t ≤ l * (7 / 3 * (1 + r) ^ 2) + n * (l * (r ^ 2 * ((6 * t + 9 * t ^ 2) / 4)))
  grw [mul_left_comm n, ← mul_assoc n, ← hn, ← mul_add, hl, div_mul_eq_mul_div, le_div_iff₀ (by positivity)]
  --> ⊢ 20.73 * t * ((1 + 3 * t) * (1 + r * (1 + 3 * t))) ^ 2 ≤ (9 * t + 27 / 2 * t ^ 2) * (7 / 3 * (1 + r) ^ 2 + ((8 * r + 2) ^ 2 + 3) * ((6 * t + 9 * t ^ 2) / 4))
  have m (a b : ℕ) : 0 ≤ t ^ a * r ^ b := by positivity
  have d (a b) := mul_le_of_le_one_right (m a b) t1
  --> d : ∀ (a b : ℕ), t ^ a * r ^ b * t ≤ t ^ a * r ^ b
  linarith [m 1 0, m 2 0, m 3 0, m 4 0, m 1 1, m 2 1, m 3 1, d 3 1, m 1 2, d 2 2, d 3 2, d 4 2, m 5 2]

#pace
theorem le_bound {e : ℕ → ℝ} {t : ℝ} (t0 : 0 ≤ t) (t1 : t ≤ 1) (hp : Real.exp (-20.73 * t) < law.real {d | J.K.test d = 1}) (h : ∀ g ∈ range (2 * J.C.W + 2), Shows J.K J.M g (e g)) :
    (1.06 * ∑ g ∈ range (2 * J.C.W + 2), e g) * 2 ^ (2 * J.P.unit) / 2 ^ 136 ≤ J.K.bound * (1 + 3 * t) := by
  choose! b hb le h using h
  --> b : ℕ → ℝ;  hb : ∀ g ∈ range (2 * J.C.W + 2), b g ∈ Set.Icc 0 1
  --> le : ∀ g ∈ range (2 * J.C.W + 2), e g ≤ ↑(J.M.total g) * b g
  --> h : ∀ g ∈ range (2 * J.C.W + 2), ∀ x ∈ Set.Icc 0 (b g), ∀ s ∈ Set.Icc 0 1, s * (↑(J.K.Pool g) * x) ≤ 2 → expect (fun x => (1 - s) ^ x) (J.K.batch g) ≤ 1 - (↑(J.K.Pool g) * x) ^ 2 * (s - s ^ 2 * (↑(J.K.Pool g) * x + (↑(J.K.Pool g) * x) ^ 2 / 2))
  have r0 : 0 ≤ J.K.rate := by rw [J.walks.rate_eq]; /-> ⊢ 0 ≤ ↑J.K.mils / 1000 -/ positivity
  suffices l2 (range (2 * J.C.W + 2)) (fun g => J.K.Pool g * b g) ≤ J.K.rate * (1 + 3 * t) by
    --> this : (l2 (range (2 * J.C.W + 2)) fun g => ↑(J.K.Pool g) * b g) ≤ J.K.rate * (1 + 3 * t)
    rw [J.walks.bound_eq, div_mul_eq_mul_div, mul_right_comm _ _ (1 + _), mul_assoc _ _ (1 + _), add_mul, mul_right_comm J.K.rate]
    --> ⊢ … ≤ 1.06 * (J.K.rate * (1 + 3 * t) * √(∑ g ∈ range (2 * J.C.W + 2), if J.K.Pool g = 0 then 0 else (↑(J.M.total g) / ↑(J.K.Pool g)) ^ 2) + (∑ g ∈ range (2 * J.C.W + 2), if J.K.Pool g = 0 then ↑(J.M.total g) else 0) * (1 + 3 * t)) * 2 ^ (2 * J.P.unit) / 2 ^ 136
    grw [← this, l2, sum_congr rfl fun g _ => (ite_eq_right_iff (y := (J.M.total g / J.K.Pool g : ℝ) ^ 2)).2 fun e : J.K.Pool g = 0 => show 0 = _ by simp [e],
      ← Real.sum_mul_le_sqrt_mul_sqrt, ← t0, mul_zero, add_zero, mul_one, ← sum_add_distrib]
    --> ⊢ … ≤ (1.06 * ∑ x ∈ range (2 * J.C.W + 2), (↑(J.K.Pool x) * b x * (↑(J.M.total x) / ↑(J.K.Pool x)) + if J.K.Pool x = 0 then ↑(J.M.total x) else 0)) * 2 ^ (2 * J.P.unit) / 2 ^ 136
    gcongr with g hg
    --> g : ℕ;  hg : g ∈ range (2 * J.C.W + 2)
    --> ⊢ e g ≤ ↑(J.K.Pool g) * b g * (↑(J.M.total g) / ↑(J.K.Pool g)) + if J.K.Pool g = 0 then ↑(J.M.total g) else 0
    grw [le g hg]
    --> ⊢ ↑(J.M.total g) * b g ≤ …
    split
    --> h✝ : J.K.Pool g = 0
    --> ⊢ ↑(J.M.total g) * b g ≤ ↑(J.K.Pool g) * b g * (↑(J.M.total g) / ↑(J.K.Pool g)) + ↑(J.M.total g)
    exacts [by simpa [‹J.K.Pool g = 0›] using mul_le_of_le_one_right (Nat.cast_nonneg _) (hb g hg).2, le_of_eq (by field)]
  by_contra! lt
  --> lt : J.K.rate * (1 + 3 * t) < l2 (range (2 * J.C.W + 2)) fun g => ↑(J.K.Pool g) * b g  ⊢ False
  obtain ⟨x, x0, x1, e⟩ : ∃ x, 0 ≤ x ∧ x ≤ 1 ∧ l2 (range (2 * J.C.W + 2)) (fun g => J.K.Pool g * (x * b g)) = J.K.rate * (1 + 3 * t) :=
    have r0 : 0 ≤ J.K.rate * (1 + 3 * t) := by positivity
    have := r0.trans_lt lt; have x0 := div_nonneg r0 this.le
    ⟨_, x0, (div_le_one this).2 lt.le, by simp only [mul_left_comm _ (_ / _), l2_mul x0, div_mul_cancel₀ _ this.ne']⟩
  obtain ⟨d, hd⟩ := nonempty_of_measureReal_ne_zero ((Real.exp_pos _).trans hp).ne'
  --> d : Draw;  hd : d ∈ {d | J.K.test d = 1}
  simp only [J.walks.test_eq, ite_one] at hd
  --> hd : d ∈ {d | (8 * J.K.mils + 2000) ^ 2 + 3000000 ≤ J.K.batches * J.K.mils ^ 2 ∧ J.K.twice 24 (J.K.twice 9 (J.K.twice 3 (J.K.twice 1 (J.K.retry 1 fun d => 7 * (1000 + J.K.mils) ^ 2)))) d = 0}
  replace hd := (Nat.cast_le (α := ℝ)).2 hd.1
  --> hd : ↑((8 * J.K.mils + 2000) ^ 2 + 3000000) ≤ ↑(J.K.batches * J.K.mils ^ 2)
  push_cast at hd
  --> hd : (8 * ↑J.K.mils + 2000) ^ 2 + 3000000 ≤ ↑J.K.batches * ↑J.K.mils ^ 2
  obtain ⟨l, l0, c, c0, two, eq, big⟩ := exists_tilt (n := J.K.batches) r0 t0 t1 (by rw [J.walks.rate_eq]; /-> ⊢ (8 * (↑J.K.mils / 1000) + 2) ^ 2 + 3 ≤ ↑J.K.batches * (↑J.K.mils / 1000) ^ 2 -/ linear_combination hd / 1000000)
  --> l : ℝ;  l0 : l ≥ 0;  c : ℝ;  c0 : c ≥ 0;  two : l * (J.K.rate * (1 + 3 * t)) ≤ 2
  --> eq : (J.K.rate * (1 + 3 * t)) ^ 2 * (l - l ^ 2 / 2 - l ^ 2 * (J.K.rate * (1 + 3 * t) + (J.K.rate * (1 + 3 * t)) ^ 2 / 2)) = l * J.K.rate ^ 2 + c
  --> big : 20.73 * t ≤ l * (7 / 3 * (1 + J.K.rate) ^ 2) + ↑J.K.batches * c
  refine hp.not_ge ((test_le l0 c0 fun n => ?_).trans (Real.exp_le_exp.2 (by linarith only [big])))
  --> n : ℕ  ⊢ expect (fun x => Real.exp (-l) ^ x) (J.K.hits n) ≤ Real.exp (-↑n * (l * J.K.rate ^ 2 + c))
  rw [← eq]
  --> ⊢ … ≤ Real.exp (-↑n * ((J.K.rate * (1 + 3 * t)) ^ 2 * (l - l ^ 2 / 2 - l ^ 2 * (J.K.rate * (1 + 3 * t) + (J.K.rate * (1 + 3 * t)) ^ 2 / 2))))
  generalize J.K.rate * (1 + 3 * t) = R at e two ⊢
  --> R : ℝ;  e : (l2 (range (2 * J.C.W + 2)) fun g => ↑(J.K.Pool g) * (x * b g)) = R;  two : l * R ≤ 2
  --> ⊢ … ≤ Real.exp (-↑n * (R ^ 2 * (l - l ^ 2 / 2 - l ^ 2 * (R + R ^ 2 / 2))))
  refine (hits_le (Real.exp_nonneg _) fun g hg => ?_).trans_eq (by rw [e])
  --> g : ℕ;  hg : g ∈ range (2 * J.C.W + 2)
  --> ⊢ expect (fun x => Real.exp (-l) ^ x) (J.K.batch g) ≤ 1 - (↑(J.K.Pool g) * (x * b g)) ^ 2 * …
  have := (le_l2 hg).trans_eq e; have b0 := (hb g hg).1
  --> this : ↑(J.K.Pool g) * (x * b g) ≤ R;  b0 : 0 ≤ b g
  have s0 : 0 ≤ 1 - Real.exp (-l) := by simpa
  have s1 : 1 - Real.exp (-l) ≤ l := sub_le_comm.1 (Real.one_sub_le_exp_neg l)
  have s2 : l - l ^ 2 / 2 ≤ 1 - Real.exp (-l) := by
    grw [le_sub_comm, Real.exp_neg, ← Real.quadratic_le_exp_of_nonneg l0, inv_le_iff_one_le_mul₀ (by positivity)]
    --> ⊢ 1 ≤ (1 - (l - l ^ 2 / 2)) * (1 + l + l ^ 2 / 2)
    linarith only [pow_nonneg l0 4]
  grw [← sub_sub_cancel 1 (Real.exp _), h g hg (x * b g) ⟨by positivity, mul_le_of_le_one_left b0 x1⟩ _ ⟨s0, sub_le_self _ (Real.exp_nonneg _)⟩ (two.trans' (by gcongr))]
  --> ⊢ 1 - (↑(J.K.Pool g) * (x * b g)) ^ 2 * (1 - Real.exp (-l) - (1 - Real.exp (-l)) ^ 2 * (↑(J.K.Pool g) * (x * b g) + (↑(J.K.Pool g) * (x * b g)) ^ 2 / 2)) ≤ …
  gcongr _ - _ * (?_ - ?_ ^ 2 * (?_ + ?_ ^ 2 / 2))

end Sketch.Job

end

section -- Sketch.Slips


/-! Owner: helper1. A slip is drawn with probability at least its size over the total. So if few slips meet, the rounding errors are nearly orthogonal. -/
namespace Sketch.Job
open Finset Prog Chance MeasureTheory
variable {J : Job} {f : Draw → ℕ} {F : ℕ → Draw → ℕ} {G : ℕ → ℝ} {s k n x R a u h : ℕ}

#pace
theorem tidy_next (h : Tidy f) (hF : ∀ a, Tidy (F a)) : Tidy (skNext f · F) := (h.part 0).bind fun a => (hF a).part 1

#pace
theorem Wins.next (h : Tidy f) (hF : ∀ a, Wins (G a) (F a)) : Wins (expect G f) (skNext f · F) := by
  refine ⟨tidy_next h (hF · |>.1), le_of_le_of_eq ?_ (((h.part 0).expect_bind (hF · |>.1) ((indep_part.indepFun zero_ne_one).comp h.1 measurable_id)).trans h.expect_part).symm⟩
  --> ⊢ expect G f ≤ expect (fun a => expect hit (F a)) f
  simpa using h.mono (g := G) (u := (expect hit <| F ·)) 0 1 fun a => by simpa using (hF a).2

#pace
theorem tidy_tips : Tidy (J.L.tips x R ·) := by
  rw [funext (J.slips.tips_eq x R)]
  --> ⊢ Tidy fun x_1 => (fun x_2 => let r := J.N.mirror (J.P.spect R); if J.N.chain x % 2 = 0 then J.M.fan r (J.P.cls R) x_2 fun t => J.C.src (J.Z.entry t) * J.N.count + J.N.mirror x else J.N.mirror x * J.N.count + r) x_1
  by_cases h : J.N.chain x % 2 = 0 <;> simp only [h, ↓reduceIte]
  --> h : J.N.chain x % 2 = 0  ⊢ Tidy fun x_1 => J.M.fan (J.N.mirror (J.P.spect R)) (J.P.cls R) x_1 …
  exacts [tidy_fan, .const]

#pace
theorem tidy_within (h : ∀ i, Tidy (F i)) : Tidy (J.L.within x a n u · F) := by simpa only [J.slips.within_eq] using .skThen fun _ => h _

#pace
theorem tidy_slip : Tidy (J.L.slip h ·) := by simpa only [J.slips.slip_eq] using .sample J.slips.chunks fun _ => tidy_within fun _ => tidy_within fun _ => tidy_tips

#pace
theorem expect_within (hn : n ≤ 8) (h : ∀ i, Tidy (F i)) {f : ℕ → ℝ} (e : ∀ a, J.A.round x a (a + u) * expect G (F a) = ∑ R ∈ Ico a (a + u), f R) :
    J.A.round x a (a + u * n) * expect G (J.L.within x a (J.A.round x a (a + u * n)) u · F) = ∑ R ∈ Ico a (a + u * n), f R := by
  have {M : Type} [AddCommMonoid M] (f : ℕ → M) (n) : ∑ R ∈ Ico a (a + u * n), f R = ∑ i ∈ range n, ∑ R ∈ Ico (a + u * i) (a + u * i + u), f R := by
    induction n with
    --> hn : n ≤ 8
    --> ⊢ ∑ R ∈ Ico a (a + u * 0), f R = ∑ i ∈ range 0, ∑ R ∈ Ico (a + u * i) (a + u * i + u), f R
    | zero => simp
    --> ih : ∑ R ∈ Ico a (a + u * n), f R = ∑ i ∈ range n, ∑ R ∈ Ico (a + u * i) (a + u * i + u), f R
    --> ⊢ ∑ R ∈ Ico a (a + u * (n + 1)), f R = ∑ i ∈ range (n + 1), ∑ R ∈ Ico (a + u * i) (a + u * i + u), f R
    | succ n ih => rw [sum_range_succ, ← ih, sum_Ico_consecutive _ le_self_add le_self_add, mul_add_one, add_assoc]
  rw [← round_sum, this, this]
  --> ⊢ (↑(∑ i ∈ range n, ∑ R ∈ Ico (a + u * i) (a + u * i + u), J.A.round x R (R + 1)) * expect G fun x_1 => J.L.within x a (∑ i ∈ range n, ∑ R ∈ Ico (a + u * i) (a + u * i + u), J.A.round x R (R + 1)) u x_1 F) = ∑ i ∈ range n, ∑ R ∈ Ico (a + u * i) (a + u * i + u), f R
  simp only [round_sum, J.slips.within_eq, ← e]
  --> ⊢ (↑(∑ x_1 ∈ range n, J.A.round x (a + u * x_1) (a + u * x_1 + u)) * expect G fun x_1 => skThen (∑ x_2 ∈ range n, J.A.round x (a + u * x_2) (a + u * x_2 + u)) x_1 fun r d => F (a + u * skScan (fun x_2 => J.A.round x (a + u * x_2) (a + u * x_2 + u)) 0 r) d) = ∑ x_1 ∈ range n, ↑(J.A.round x (a + u * x_1) (a + u * x_1 + u)) * expect G (F (a + u * x_1))
  exact expect_choose hn fun i => h (a + u * i)

#pace
theorem slip_le (hs : s < 2) (hG : ∀ m, 0 ≤ G m) : letI h := k * 4 + (2 * J.j + s)
    ∑ x ∈ J.nodes s (k + 1), ∑ r ∈ J.live s (k + 1) x, J.cost G x (J.row s x r) ≤ J.L.total h * expect G (J.L.slip h ·) := by
  have lt : 2 * J.j + s < 4 := by have := J.lt; /-> this : J.j < 2 -/ omega
  have nn (p : (_ : ℕ) × ℕ) : 0 ≤ J.cost G p.1 p.2 := mul_nonneg (Nat.cast_nonneg _) (expect_nonneg hG)
  simp only [J.slips.total_eq, J.slips.slip_eq, J.slips.Before_eq]
  rw [expect_sample J.slips.chunks fun _ => tidy_within fun _ => tidy_within fun _ => tidy_tips]
  --> ⊢ … ≤ ∑ i ∈ Ico (J.L.first (k * 4 + (2 * J.j + s))) (J.L.first (k * 4 + (2 * J.j + s) + 4)), ↑(J.A.Round i) * expect G fun x => J.L.within (J.P.owner i) (J.P.lead i) (J.A.Round i) 4 x fun x x_1 => J.L.within (J.P.owner i) x (J.A.round (J.P.owner i) x (x + 4)) 1 x_1 fun x x_2 => J.L.tips (J.P.owner i) x x_2
  simp only [J.ok.Round_eq, J.slips.first_eq, add_right_comm (k * 4) _ 4, ← add_one_mul, index_div lt, Nat.mul_add_mod_of_lt lt]
  refine le_trans ?_ (sum_le_sum fun i _ => (expect_within (u := 4) (f := J.cost G (J.P.owner i)) le_rfl (fun _ => tidy_within fun _ => tidy_tips) fun _ =>
    by exact expect_within (n := 4) (u := 1) (by decide) (fun _ => tidy_tips) fun _ => by simp [cost]).ge)
  --> ⊢ … ≤ ∑ i ∈ Ico (J.P.chunk (skFirst J.C (2 * J.j + s) (k + 1))) (J.P.chunk (skFirst J.C (2 * J.j + s) (k + 1 + 1))), ∑ R ∈ Ico (J.P.lead i) (J.P.lead i + 4 * 8), J.cost G (J.P.owner i) R
  rw [sum_congr rfl fun x hx => (sum_image (Set.LeftInvOn.injOn fun r hr => (listed (live_ok hx hr).listed).1)).symm, sum_sigma', sum_sigma']
  --> ⊢ ∑ x ∈ (J.nodes s (k + 1)).sigma fun x => image (J.row s x) (J.live s (k + 1) x), J.cost G x.fst x.snd ≤ ∑ x ∈ (Ico … …).sigma fun i => …, J.cost G (J.P.owner x.fst) x.snd
  refine (sum_le_sum_of_subset_of_nonneg (fun ⟨x, R⟩ h => ?_) fun p _ _ => nn p).trans (sum_image_le_of_nonneg (g := fun p : (_ : ℕ) × ℕ => ⟨J.P.owner p.1, p.2⟩) fun p _ => nn p)
  --> x✝ : (_ : ℕ) × ℕ;  x R : ℕ
  --> h : ⟨x, R⟩ ∈ (J.nodes s (k + 1)).sigma fun x => image (J.row s x) (J.live s (k + 1) x)
  --> ⊢ ⟨x, R⟩ ∈ image (fun p => ⟨J.P.owner p.fst, p.snd⟩) (… …)
  simp only [mem_sigma, mem_image] at h ⊢
  --> h : x ∈ J.nodes s (k + 1) ∧ ∃ a ∈ J.live s (k + 1) x, J.row s x a = R
  --> ⊢ ∃ a, (a.fst ∈ Ico … … ∧ a.snd ∈ Ico (J.P.lead a.fst) (J.P.lead a.fst + 4 * 8)) ∧ ⟨J.P.owner a.fst, a.snd⟩ = ⟨x, R⟩
  obtain ⟨hx, r, hr, rfl⟩ := h
  --> hx : x ∈ J.nodes s (k + 1);  r : ℕ;  hr : r ∈ J.live s (k + 1) x
  --> ⊢ ∃ a, … ∧ ⟨J.P.owner a.fst, a.snd⟩ = ⟨x, J.row s x r⟩
  obtain ⟨-, i, a, b, rfl⟩ := chunk_ok hx hr
  --> i : ℕ
  --> a : i ∈ Ico (J.P.chunk (skFirst J.C (2 * J.j + s) (k + 1))) (J.P.chunk (skFirst J.C (2 * J.j + s) (k + 1 + 1)))
  --> hx : J.P.owner i ∈ J.nodes s (k + 1);  hr : r ∈ J.live s (k + 1) (J.P.owner i)
  --> b : J.row s (J.P.owner i) r ∈ Ico (J.P.lead i) (J.P.lead i + 32)
  --> ⊢ ∃ a, … ∧ ⟨J.P.owner a.fst, a.snd⟩ = ⟨J.P.owner i, J.row s (J.P.owner i) r⟩
  exact ⟨⟨i, _⟩, ⟨a, b⟩, rfl⟩

#pace
theorem wins_trial (k) : Wins (expect (fun m => expect (fun n => (256 / 257) ^ 12 * J.net.overlap k (J.unpair m) (J.unpair n)) (J.L.slip h ·)) (J.L.slip h ·)) (J.L.trial h ·) := by
  simp only [J.slips.trial_eq, J.slips.meet_eq]
  --> ⊢ Wins … fun x => skNext (fun x => J.L.slip h x) x fun m d => skNext (fun x => J.L.slip h x) d fun n d => if J.N.tag (m % J.N.count) % 256 = J.N.tag (n % J.N.count) % 256 ∧ J.N.tag (m / J.N.count) % 256 = J.N.tag (n / J.N.count) % 256 then J.K.walk6 d (m % J.N.count) (m / J.N.count) (n % J.N.count) (n / J.N.count) else 0
  refine .next tidy_slip fun m => .next tidy_slip fun n => ?_
  --> m n : ℕ  ⊢ Wins ((256 / 257) ^ 12 * …) fun d => …
  split <;> rename_i e
  --> e : J.N.tag (m % J.N.count) % 256 = J.N.tag (n % J.N.count) % 256 ∧ J.N.tag (m / J.N.count) % 256 = J.N.tag (n / J.N.count) % 256
  --> ⊢ Wins … fun d => …
  exacts [walk_six .., ⟨.const, (mul_eq_zero_of_right _ (not_not.1 fun h => e (same_of h).2.2)).trans_le (expect_nonneg hit_nonneg)⟩]

#pace
theorem growth (h : n ≤ 250) : (1.00001 ^ 2 : ℝ) ^ n ≤ 1.006 := (pow_le_pow_right₀ (by norm_num) h).trans (by norm_num)

#pace
theorem slip_hs {e : ℕ × ℕ → ℝ} {c : ℝ} (hW : J.C.W ≤ 250) (hk : k + n = J.C.W) (hc : 0 ≤ c)
    (le : ∀ γ : ℕ × ℕ → ℝ, (∀ p, 0 ≤ γ p) → ∑ p ∈ (J.net.layer (k + 1)).nodes, |e p| * |J.net.mu p| * γ (J.net.mirror p) ≤ c * expect (γ <| J.unpair ·) (J.L.slip h ·)) :
    Alg.hs (J.net.mat J.pruned n (k + 1) e) ≤ 1.035 * c * cosine J.L h := by
  have := (sum_le_sum fun p _ => mul_le_mul_of_nonneg_left (le (J.net.overlap n (J.net.mirror p)) fun _ => Net.overlap_nonneg) (by positivity)).trans
    (le (fun p => c * expect (J.net.overlap n p <| J.unpair ·) (J.L.slip h ·)) fun _ => mul_nonneg hc (expect_nonneg fun _ => Net.overlap_nonneg))
  --> this : ∑ i ∈ (J.net.layer (k + 1)).nodes, |e i| * |J.net.mu i| * ∑ p ∈ (J.net.layer (k + 1)).nodes, |e p| * |J.net.mu p| * J.net.overlap n (J.net.mirror i) (J.net.mirror p) ≤ c * expect (fun x => c * expect (fun x_1 => J.net.overlap n (J.unpair x) (J.unpair x_1)) fun x => J.L.slip h x) fun x => J.L.slip h x
  replace : J.net.rest n (k + 1) (J.net.cov (k + 1) {()} fun _ => e) ≤ _ := this.trans' <| sum_le_sum fun p _ => by
    --> p : ℕ × ℕ;  x✝ : p ∈ (J.net.layer (k + 1)).nodes
    --> ⊢ ∑ y ∈ (J.net.layer (k + 1)).nodes, J.net.cov (k + 1) {()} (fun x => e) p y * (|J.net.mu p| * |J.net.mu y| * J.net.overlap n (J.net.mirror p) (J.net.mirror y)) ≤ |e p| * |J.net.mu p| * ∑ p_1 ∈ (J.net.layer (k + 1)).nodes, |e p_1| * |J.net.mu p_1| * J.net.overlap n (J.net.mirror p) (J.net.mirror p_1)
    rw [mul_sum]
    --> ⊢ … ≤ ∑ i ∈ (J.net.layer (k + 1)).nodes, |e p| * |J.net.mu p| * (|e i| * |J.net.mu i| * J.net.overlap n (J.net.mirror p) (J.net.mirror i))
    refine sum_le_sum fun q _ => ?_
    --> q : ℕ × ℕ;  x✝ : q ∈ (J.net.layer (k + 1)).nodes
    --> ⊢ J.net.cov (k + 1) {()} (fun x => e) p q * (|J.net.mu p| * |J.net.mu q| * J.net.overlap n (J.net.mirror p) (J.net.mirror q)) ≤ |e p| * |J.net.mu p| * (|e q| * |J.net.mu q| * J.net.overlap n (J.net.mirror p) (J.net.mirror q))
    have : 0 ≤ J.net.overlap n (J.net.mirror p) (J.net.mirror q) := Net.overlap_nonneg
    grw [Net.cov, sum_singleton, show J.net.same (k + 1) p q ≤ 1 by rw [Net.same]; /-> ⊢ (if p ∈ (J.net.layer (k + 1)).nodes ∧ q ∈ (J.net.layer (k + 1)).nodes ∧ (J.net.layer (k + 1)).tag p = (J.net.layer (k + 1)).tag q then 1 else 0) ≤ 1 -/ split <;> simp]
    --> ⊢ |e p| * |e q| * 1 * … ≤ …
    exact le_of_eq (by ring)
  --> this : J.net.rest n (k + 1) (J.net.cov (k + 1) {()} fun x => e) ≤ …
  have a := pruned_tame.sq_le (show k + 1 + n = J.C.W + 1 by omega) {()} fun _ => e
  --> a : ∑ i ∈ {()}, Alg.hs (J.net.mat J.pruned n (k + 1) e) ^ 2 ≤ ((1.00001 ^ 2) ^ n) ^ 2 * J.net.rest n (k + 1) (J.net.cov (k + 1) {()} fun x => e)
  have b := (J.wins_trial (h := h) n).2
  --> b : (expect (fun m => expect (fun n_1 => (256 / 257) ^ 12 * J.net.overlap n (J.unpair m) (J.unpair n_1)) fun x => J.L.slip h x) fun x => J.L.slip h x) ≤ expect hit fun x => J.L.trial h x
  refine le_of_sq_le_sq ?_ (by rw [cosine]; /-> ⊢ 0 ≤ 1.035 * c * √(expect hit fun x => J.L.trial h x) -/ positivity)
  --> ⊢ Alg.hs (J.net.mat J.pruned n (k + 1) e) ^ 2 ≤ (1.035 * c * cosine J.L h) ^ 2
  rw [mul_pow, cosine, Real.sq_sqrt (expect_nonneg hit_nonneg)]
  --> ⊢ Alg.hs (J.net.mat J.pruned n (k + 1) e) ^ 2 ≤ (1.035 * c) ^ 2 * expect hit fun x => J.L.trial h x
  have mul (c : ℝ) (G : ℕ → ℝ) (f) : expect (c * G ·) f = c * expect G f := integral_const_mul ..
  simp only [mul] at this b
  --> this : … ≤ c * (c * expect (fun x => …) fun x => J.L.slip h x)
  --> b : ((256 / 257) ^ 12 * expect (fun x => expect (fun x_1 => J.net.overlap n (J.unpair x) (J.unpair x_1)) fun x => J.L.slip h x) fun x => J.L.slip h x) ≤ expect hit fun x => J.L.trial h x
  generalize hE : expect (fun m => expect _ _) _ = E at this b
  --> E : ℝ
  --> hE : (expect (fun m => expect (fun x => J.net.overlap n (J.unpair m) (J.unpair x)) fun x => J.L.slip h x) fun x => J.L.slip h x) = E
  --> this : J.net.rest n (k + 1) (J.net.cov (k + 1) {()} fun x => e) ≤ c * (c * E)
  --> b : (256 / 257) ^ 12 * E ≤ expect hit fun x => J.L.trial h x
  have h0 : 0 ≤ E := hE ▸ expect_nonneg fun _ => expect_nonneg fun _ => Net.overlap_nonneg
  grw [sum_singleton, this, growth (by omega)] at a
  --> a : Alg.hs (J.net.mat J.pruned n (k + 1) e) ^ 2 ≤ 1.006 ^ 2 * (c * (c * E))
  grw [a, ← b]
  --> ⊢ 1.006 ^ 2 * (c * (c * E)) ≤ (1.035 * c) ^ 2 * ((256 / 257) ^ 12 * E)
  linarith [mul_nonneg (sq_nonneg c) h0]

#pace
theorem cosine_le : cosine J.L h ≤ 1 := Real.sqrt_le_one.2 (by simpa using (J.wins_trial (h := h) 0).1.mono (g := hit) (u := 0) 1 0 fun _ => by rw [hit]; /-> ⊢ (if x✝ = 0 then 0 else 1) ≤ 1 + 0 * 0 x✝ -/ split <;> simp)

#pace
theorem size_nonneg : 0 ≤ J.L.size h := by rw [J.slips.size_eq]; /-> ⊢ 0 ≤ √↑(J.S.m (h / 4)) * ↑(J.L.total h) * 2 ^ (2 * J.P.unit) / 2 ^ 120 -/ positivity

#pace
theorem le_slips (hp : 1 / 10 ^ 9 < law.real {d | J.L.test d = 1}) : ∑ h ∈ range (4 * J.C.W + 4), J.L.size h * cosine J.L h ≤ J.L.bound := by
  have nn (h) : 0 ≤ expect hit (J.L.trial h ·) := expect_nonneg hit_nonneg
  suffices ∑ h ∈ range (4 * J.C.W + 4), J.L.trials h * expect hit (J.L.trial h ·) ≤ J.L.mean by
    --> this : (∑ h ∈ range (4 * J.C.W + 4), ↑(J.L.trials h) * expect hit fun x => J.L.trial h x) ≤ ↑J.L.mean
    grw [J.slips.bound_eq, Real.sqrt_mul (Nat.cast_nonneg _), ← this, ← Real.sum_sqrt_mul_sqrt_le _ (fun h => mul_nonneg (Nat.cast_nonneg _) (nn h)) fun _ => by positivity, ← sum_add_distrib]
    --> ⊢ … ≤ ∑ x ∈ range (4 * J.C.W + 4), (√(↑(J.L.trials x) * expect hit fun x_1 => J.L.trial x x_1) * √(if J.L.trials x = 0 then 0 else J.L.size x ^ 2 / ↑(J.L.trials x)) + if J.L.trials x = 0 then J.L.size x else 0)
    gcongr with h
    --> h : ℕ;  a✝ : h ∈ range (4 * J.C.W + 4)
    --> ⊢ J.L.size h * cosine J.L h ≤ √(↑(J.L.trials h) * expect hit fun x => J.L.trial h x) * √(if J.L.trials h = 0 then 0 else J.L.size h ^ 2 / ↑(J.L.trials h)) + if J.L.trials h = 0 then J.L.size h else 0
    split
    --> h✝ : J.L.trials h = 0
    --> ⊢ J.L.size h * cosine J.L h ≤ √(↑(J.L.trials h) * expect hit fun x => J.L.trial h x) * √0 + J.L.size h
    · simpa using mul_le_of_le_one_right size_nonneg cosine_le
    --> h✝ : ¬J.L.trials h = 0  ⊢ J.L.size h * cosine J.L h ≤ … * √(J.L.size h ^ 2 / ↑(J.L.trials h)) + 0
    rw [Real.sqrt_mul' _ (nn h), Real.sqrt_div (sq_nonneg _), Real.sqrt_sq size_nonneg, cosine]
    --> ⊢ J.L.size h * √(expect hit fun x => J.L.trial h x) ≤ √↑(J.L.trials h) * √(expect hit fun x => J.L.trial h x) * (J.L.size h / √↑(J.L.trials h)) + 0
    exact le_of_eq (by field)
  by_contra! lt
  --> lt : ↑J.L.mean < ∑ h ∈ range (4 * J.C.W + 4), ↑(J.L.trials h) * expect hit fun x => J.L.trial h x
  --> ⊢ False
  have t (h) := (J.wins_trial (h := h) 0).1
  --> t : ∀ (h : ℕ), Tidy fun x => J.L.trial h x
  have (n i : ℕ) : law.real {d | J.L.few n (part d i) = 1} ≤ 1 / 3e9 := by
    simp only [J.slips.few_eq, ite_one, J.slips.hits_eq]
    --> ⊢ law.real {d | 1.39 * ↑(∑ x ∈ range (4 * J.C.W + 4), ∑ i_1 ∈ range (n * J.L.trials x), J.L.trial x (part (part (part d i) x) i_1)) + 43.7000001 < ↑(n * J.L.mean)} ≤ 1 / 3e9
    have b (h) := Tidy.sum (n := n * J.L.trials h) fun _ => t h
    --> b : ∀ (h : ℕ), Tidy fun d => ∑ i ∈ range (n * J.L.trials h), J.L.trial h (part d i)
    have c := fun x => rarely (i := i) (x := x) (Tidy.sum (n := 4 * J.C.W + 4) b)
    --> c : ∀ (x : ℝ), (expect (fun x => 2⁻¹ ^ x) fun d => ∑ i ∈ range (4 * J.C.W + 4), ∑ i_1 ∈ range (n * J.L.trials i), J.L.trial i (part (part d i) i_1)) ≤ Real.exp (-x / 2) → law.real {d | 1.39 * ↑(∑ i_1 ∈ range (4 * J.C.W + 4), ∑ i_2 ∈ range (n * J.L.trials i_1), J.L.trial i_1 (part (part (part d i) i_1) i_2)) + 43.7000001 < x} ≤ 1 / 3e9
    refine c _ ?_
    --> ⊢ (expect (fun x => 2⁻¹ ^ x) fun d => ∑ i ∈ range (4 * J.C.W + 4), ∑ i_1 ∈ range (n * J.L.trials i), J.L.trial i (part (part d i) i_1)) ≤ Real.exp (-↑(n * J.L.mean) / 2)
    rw [expect_pow b]
    --> ⊢ (∏ i ∈ range (4 * J.C.W + 4), expect (fun x => 2⁻¹ ^ x) fun d => ∑ i_1 ∈ range (n * J.L.trials i), J.L.trial i (part d i_1)) ≤ Real.exp (-↑(n * J.L.mean) / 2)
    refine (prod_le_prod (g := fun h => Real.exp (-(2⁻¹ * expect hit (J.L.trial h ·))) ^ (n * J.L.trials h)) (fun _ _ => expect_nonneg fun _ => by positivity) fun h _ => ?_).trans ?_
    --> h : ℕ;  x✝ : h ∈ range (4 * J.C.W + 4)
    --> ⊢ (expect (fun x => 2⁻¹ ^ x) fun d => ∑ i ∈ range (n * J.L.trials h), J.L.trial h (part d i)) ≤ Real.exp (-(2⁻¹ * expect hit fun x => J.L.trial h x)) ^ (n * J.L.trials h)
    · rw [expect_pow fun _ => t h, prod_const, card_range]
      --> ⊢ (expect (fun x => 2⁻¹ ^ x) fun x => J.L.trial h x) ^ (n * J.L.trials h) ≤ …
      refine pow_le_pow_left₀ (expect_nonneg fun _ => by positivity) (((t h).mono (u := hit) 1 (-2⁻¹) fun m => ?_).trans (le_trans (by linarith) (Real.one_sub_le_exp_neg _))) _
      --> m : ℕ  ⊢ 2⁻¹ ^ m ≤ 1 + -2⁻¹ * hit m
      rw [hit]
      --> ⊢ 2⁻¹ ^ m ≤ 1 + -2⁻¹ * if m = 0 then 0 else 1
      split
      --> h✝ : m = 0  ⊢ 2⁻¹ ^ m ≤ 1 + -2⁻¹ * 0
      exacts [by simp [*], (pow_le_of_le_one (by norm_num) (by norm_num) ‹_›).trans (by norm_num)]
    --> ⊢ ∏ i ∈ range (4 * J.C.W + 4), Real.exp (-(2⁻¹ * expect hit fun x => J.L.trial i x)) ^ (n * J.L.trials i) ≤ Real.exp (-↑(n * J.L.mean) / 2)
    grw [Nat.cast_mul, lt]
    --> ⊢ … ≤ Real.exp (-(↑n * ∑ h ∈ range (4 * J.C.W + 4), ↑(J.L.trials h) * expect hit fun x => J.L.trial h x) / 2)
    simp only [← Real.exp_nat_mul, ← Real.exp_sum, mul_sum, ← sum_neg_distrib, sum_div, Nat.cast_mul]
    --> ⊢ Real.exp (∑ x ∈ range (4 * J.C.W + 4), ↑n * ↑(J.L.trials x) * -(2⁻¹ * expect hit fun x_1 => J.L.trial x x_1)) ≤ Real.exp (∑ i ∈ range (4 * J.C.W + 4), -(↑n * (↑(J.L.trials i) * expect hit fun x => J.L.trial i x)) / 2)
    exact Real.exp_le_exp.2 (sum_le_sum fun _ _ => by linarith)
  simp only [J.slips.test_eq, ite_one, Set.ofPred_or] at hp
  --> hp : 1 / 10 ^ 9 < law.real ({a | J.L.few 1 (part a 3) = 1} ∪ ({a | J.L.few 3 (part a 4) = 1} ∪ {a | J.L.few 20 (part a 5) = 1}))
  grw [measureReal_union_le, measureReal_union_le, this, this, this] at hp
  --> hp : 1 / 10 ^ 9 < 1 / 3e9 + (1 / 3e9 + 1 / 3e9)
  norm_num at hp

end Sketch.Job

end

section -- Sketch.Gap


/-! Owner: helper1. What rounding does to the product. -/
namespace Sketch.Job
open Finset Prog Cells Alg
variable {J : Job} {g : ℕ → ℕ → ℕ} {z : ℕ → ℕ → ℝ} {s k n x r i : ℕ}

#pace
theorem weight_nonneg : 0 ≤ J.weight s x r := ite_nonneg (by positivity) after_nonneg

#pace
theorem unpair_eq (h : x ∈ J.nodes s k) : J.unpair (n * J.N.count + J.N.mirror x) = (J.N.mirror x, n) := by
  have := (layer_ok (mirror_mem h (Nat.add_sub_of_le (valid h).2)).1).1
  --> this : J.N.mirror x < J.N.count
  rw [unpair, index_div this, Nat.mul_add_mod_of_lt this]

#pace
theorem fan_le {γ : ℕ × ℕ → ℝ} (h0 : ∀ p, 0 ≤ γ p) (hx : x ∈ J.nodes 0 (k + 1)) (hl : r ∈ J.live 0 (k + 1) x) :
    ∑ z ∈ J.nodes 1 (k + 1), |J.kernel 1 z x (J.used z (J.room 1 z x)) r| * J.after z * γ (J.N.mirror x, J.N.mirror z) ≤
      1.00001 * (J.weight 0 x r * expect (γ <| J.unpair ·) (J.L.tips x (J.row 0 x r) ·)) := by
  have hr : r ∈ J.nodes 1 k := (spect_mem (mem_filter.1 hl).1 :)
  obtain ⟨l, e⟩ := Nat.le.dest (valid hx).2
  --> l : ℕ;  e : k + 1 + l = J.C.W + 1
  have h := (mirror_mem (l := l + 1) hr (by omega)).1; have := @after_nonneg J r
  --> h : J.N.mirror r ∈ J.nodes 1 (l + 1);  this : 0 ≤ J.after r
  trans 1.00001 * J.after r * ∑ y ∈ J.nodes 1 l, J.hop 1 (J.N.mirror r) y * if J.cls x = J.cls y then γ (J.N.mirror x, y) else 0
  --> ⊢ … ≤ 1.00001 * J.after r * ∑ y ∈ J.nodes 1 l, J.hop 1 (J.N.mirror r) y * if J.cls x = J.cls y then γ (J.N.mirror x, y) else 0
  · rw [← sum_mirror e, mul_sum]
    --> ⊢ … ≤ ∑ i ∈ J.nodes 1 (k + 1), 1.00001 * J.after r * (J.hop 1 (J.N.mirror r) (J.N.mirror i) * if J.cls x = J.cls (J.N.mirror i) then γ (J.N.mirror x, J.N.mirror i) else 0)
    refine sum_le_sum fun z hz => ?_
    --> z : ℕ;  hz : z ∈ J.nodes 1 (k + 1)
    --> ⊢ … ≤ 1.00001 * J.after r * (J.hop 1 (J.N.mirror r) (J.N.mirror z) * if J.cls x = J.cls (J.N.mirror z) then γ (J.N.mirror x, J.N.mirror z) else 0)
    simp only [kernel, cls_mirror hz, one_ne_zero, if_false]
    --> ⊢ |if J.cls x = J.cls z then J.link z r (J.used z (J.room 1 z x)) else 0| * J.after z * γ (J.N.mirror x, J.N.mirror z) ≤ 1.00001 * J.after r * (… * if J.cls x = J.cls z then γ (J.N.mirror x, J.N.mirror z) else 0)
    split <;> [skip; simp]
    --> h✝ : J.cls x = J.cls z
    --> ⊢ |…| * J.after z * γ (J.N.mirror x, J.N.mirror z) ≤ 1.00001 * J.after r * (… * γ (J.N.mirror x, J.N.mirror z))
    grw [used_le hz (spect_one hx ‹_›), mul_assoc 1.00001, flow_mirror hz hr]
    --> ⊢ 1.00001 * (J.after r * …) * γ (J.N.mirror x, J.N.mirror z) ≤ 1.00001 * J.after r * (J.hop 1 (J.N.mirror r) (J.N.mirror z) * γ (J.N.mirror x, J.N.mirror z))
    exacts [by linarith, after_nonneg, h0 _]
  --> ⊢ (1.00001 * J.after r * ∑ y ∈ J.nodes 1 l, J.hop 1 (J.N.mirror r) y * if J.cls x = J.cls y then γ (J.N.mirror x, y) else 0) ≤ …
  simp only [J.slips.tips_eq, layer_ok hx, side two_pos, if_true, listed (live_ok hx hl).listed, Nat.sub_zero, one_mul]
  --> ⊢ … ≤ 1.00001 * (J.weight 0 x r * expect (fun x => γ (J.unpair x)) fun x_1 => J.M.fan (J.N.mirror r) (J.cls x) x_1 fun t => J.C.src (J.Z.entry t) * J.N.count + J.N.mirror x)
  grw [edge_le (a := J.N.fan (J.N.mirror r) (J.cls x)) (b := J.N.fan (J.N.mirror r) (J.cls x + 1)) (h0 <| J.unpair ·) h
    (fun t => .const (a := J.C.src (J.Z.entry t) * J.N.count + J.N.mirror x)) fun u hu e => ?_]
  · simp only [weight, if_true, J.edges.fan_eq, J.marks.fan_eq, after_eq hr, pow_add]
    exact le_of_eq (by field_simp [(before_pos h).1.ne'])
  --> u : ℕ;  hu : u ∈ J.slots (J.N.mirror r)
  --> e : (if J.cls x = J.cls (J.src u) then γ (J.N.mirror x, J.src u) else 0) ≠ 0
  --> ⊢ J.P.sorted u ∈ Ico (J.N.runStart (J.N.fan (J.N.mirror r) (J.cls x))) (J.N.runStart (J.N.fan (J.N.mirror r) (J.cls x + 1))) ∧ (if J.cls x = J.cls (J.src u) then γ (J.N.mirror x, J.src u) else 0) ≤ expect (fun x => γ (J.unpair x)) fun x_1 => J.C.src (J.Z.entry (J.P.sorted u)) * J.N.count + J.N.mirror x
  rw [(ite_ne_right_iff.1 e).1, if_pos rfl, expect_const, unpair_eq hx]
  --> ⊢ J.P.sorted u ∈ Ico (J.N.runStart (J.N.fan (J.N.mirror r) (J.cls (J.src u)))) (J.N.runStart (J.N.fan (J.N.mirror r) (J.cls (J.src u) + 1))) ∧ γ (J.N.mirror x, J.src u) ≤ γ (J.N.mirror x, J.C.src (J.Z.entry (J.P.sorted u)))
  exact ⟨(slot_ok h hu).run.fan, le_rfl⟩

#pace
theorem weight_le (hx : x ∈ J.nodes s (k + 1)) (hr : r ∈ J.live s (k + 1) x) : J.weight s x r ≤ J.A.Weight (J.row s x r) * (2 ^ J.P.unit * 2 ^ (2 * J.room s x r) / 2 ^ 120) := by
  have h := spect_mem (mem_filter.1 hr).1; have := (valid hx).1
  --> h : r ∈ J.nodes (1 - s) (k + s);  this : s < 2
  simp only [J.ok.Weight_eq, listed (live_ok hx hr).listed, layer_ok h, side (valid h).1, if_neg (mul_ne_zero two_ne_zero (mem_filter.1 hr).2.ne_zero), weight]
  --> ⊢ (if s = 0 then ↑(J.Z.fan (J.N.mirror r) (J.cls x)) * 2 ^ J.N.scale r / 2 ^ 200 / 2 ^ 236 else J.after r) ≤ ↑(if 1 - s = 0 then skWeight J.C J.N J.P.unit r 1 120 (2 * J.P.room (J.row s x r)) else skUp (J.Z.fan (J.N.mirror r) ((1 - s) * J.cls x)) (J.N.scale r) (J.P.unit + 2 * J.P.room (J.row s x r) + 316)) * …
  interval_cases s <;> simp only [Nat.reduceSub, one_ne_zero, ↓reduceIte, one_mul] <;> [grw [← le_skUp, show 316 = 200 + 116 from rfl]; grw [← J.ok.weight_eq, ← le_weight h]] <;>
    exact le_of_eq (by simp only [pow_add, Nat.cast_one, room]; field_simp)

#pace
theorem sum_kernel (hx : x ∈ J.nodes s (k + 1)) (hr : r ∈ J.nodes (1 - s) (k + s)) (f : ℕ → ℝ) : ∑ y ∈ J.nodes s k, J.kernel s x r (J.used x (J.room s x r)) y * f y =
    if r ∈ J.live s (k + 1) x then ∑ u ∈ J.terms (J.row s x r) x 0 0, J.trunc u (skExtra J.P x (J.room s x r)) * f (J.src u) else 0 := by
  have (S) (f : ℕ → ℝ) : (if r ∈ J.live s (k + 1) x then ∑ u ∈ S, f u else 0) = ∑ u ∈ S with r ∈ J.live s (k + 1) x, f u := by split <;> simp [*]
  simp only [kernel, ite_zero_mul]
  --> ⊢ (∑ y ∈ J.nodes s k, if J.cls r = if s = 0 then J.cls y else J.cls x then J.link x y (J.used x (J.room s x r)) * f y else 0) = …
  simp only [← mul_ite_zero, sum_link hx]
  --> ⊢ (∑ u ∈ J.slots x, J.used x (J.room s x r) u * if J.cls r = if s = 0 then J.cls (J.src u) else J.cls x then f (J.src u) else 0) = …
  simp only [used, ite_zero_mul, mul_ite_zero, ← sum_filter, this]
  --> ⊢ ∑ a ∈ {a ∈ J.slots x | J.cls r = if s = 0 then J.cls (J.src a) else J.cls x} with J.lev a < J.room s x r, J.trunc a (skExtra J.P x (J.room s x r)) * f (J.src a) = ∑ u ∈ J.terms (J.row s x r) x 0 0 with r ∈ J.live s (k + 1) x, …
  refine sum_congr (ext fun u => ?_) fun _ _ => rfl
  --> u : ℕ
  --> ⊢ u ∈ {a ∈ … | J.lev a < J.room s x r} ↔ u ∈ {u ∈ J.terms (J.row s x r) x 0 0 | r ∈ J.live s (k + 1) x}
  have a (h) := (input_ok (u := u) (j := 0) (l := 0) hx (r := r) h rfl · |>.2.1); have b (h) := (row_ok (u := J.lev u) hx (r := r) h · |>.key)
  --> a : r ∈ J.spects s (k + 1) x → u ∈ J.terms (J.row s x r) x 0 0 → J.P.level x + J.P.gap 0 < J.P.room (J.row s x r)
  --> b : r ∈ J.spects s (k + 1) x → J.lev u < J.room s x r → J.P.key (J.row s x r) = (1 - s) * J.cls r
  have c := (slot_ok (u := u) hx · |>.order); have := (valid hx).1
  --> c : u ∈ J.slots x → J.P.order u / 64 + J.C.neg (J.ent u) = (1 - s) * J.cls (J.src u) * 2 + 1 ∧ J.C.neg (J.ent u) < 2
  --> this : s < 2
  simp only [terms, cut, live, spects, mem_filter, Nat.succ_add_sub_one, hr, J.ok.even.1, room] at a b ⊢
  --> a : True ∧ (s = 0 ∧ 0 < k + 1 ∨ s = 1 ∧ J.cls r = J.cls x) → (u ∈ J.slots x ∧ J.P.order u / 128 = J.P.key (J.row s x r) ∧ J.lev u < J.P.room (J.row s x r) - 0) ∧ 0 ≤ skExtra J.P x (J.P.room (J.row s x r) - 0) → J.P.level x + 0 < J.P.room (J.row s x r)
  --> b : True ∧ (s = 0 ∧ 0 < k + 1 ∨ s = 1 ∧ J.cls r = J.cls x) → J.lev u < J.P.room (J.row s x r) → …
  --> ⊢ (u ∈ J.slots x ∧ J.cls r = if s = 0 then J.cls (J.src u) else J.cls x) ∧ J.lev u < J.P.room (J.row s x r) ↔ ((u ∈ J.slots x ∧ J.P.order u / 128 = J.P.key (J.row s x r) ∧ J.lev u < J.P.room (J.row s x r) - 0) ∧ 0 ≤ skExtra J.P x (J.P.room (J.row s x r) - 0)) ∧ (True ∧ (s = 0 ∧ 0 < k + 1 ∨ s = 1 ∧ J.cls r = J.cls x)) ∧ J.P.level x < J.P.room (J.row s x r)
  clear * - a b c this
  interval_cases s <;> grind only

variable (hg : J.Fits g) (hi : i / 2 < J.A.Half k)
include hg hi

#pace
theorem half_good (hs : s < 2) (good : J.Good g (1 - s) (k + s) (3 * k + s) i z) : ∃ y, J.Good g s (k + 1) (3 * k + s + 1) i y ∧ ∀ (G : ℕ → ℝ) (w : ℕ → ℕ → ℝ), (∀ m, 0 ≤ G m) →
    (∀ x ∈ J.nodes s (k + 1), ∀ r ∈ J.live s (k + 1) x, w x r ≤ 1.00001 * (J.weight s x r * expect G (J.L.tips x (J.row s x r) ·))) →
    ∑ x ∈ J.nodes s (k + 1), ∑ r ∈ J.nodes (1 - s) (k + s),
      |(if s = 0 then y x r else J.vec g k i x r) - ∑ y ∈ J.nodes s k, J.kernel s x r (J.used x (J.room s x r)) y * z r y| * J.after x * w x r ≤
        letI h := k * 4 + (2 * J.j + s); 1.00001 * 1.001 * 2 ^ (2 * J.P.unit) / 2 ^ 120 * J.L.total h * expect G (J.L.slip h ·) := by
  choose! b hb placed y holds near using fun x hx r (hr : r ∈ J.live s (k + 1) x) => half_step hx (mem_filter.1 hr).1 rfl hg good hi hr
  --> b : ℕ → ℕ → ℕ
  --> hb : ∀ x ∈ J.nodes s (k + 1), ∀ r ∈ J.live s (k + 1) x, b x r * J.A.Weight (J.row s x r) ≤ J.A.round x (J.row s x r) (J.row s x r + 1)
  --> placed : ∀ x ∈ J.nodes s (k + 1), ∀ r ∈ J.live s (k + 1) x, J.Placed (3 * k + s + 1) (J.row s x r) x
  --> y : ℕ → ℕ → ℝ
  --> holds : ∀ x ∈ J.nodes s (k + 1), ∀ r ∈ J.live s (k + 1) x, Holds (J.lane g (3 * k + s + 1) (J.row s x r) x i) (J.planes (J.row s x r) x) (y x r)
  --> near : ∀ x ∈ J.nodes s (k + 1), ∀ r ∈ J.live s (k + 1) x, J.Near s (J.row s x r) x (b x r) (z r) (y x r)
  refine ⟨fun x r => if r ∈ J.live s (k + 1) x then y x r else 0, fun x hx r hr => ⟨placed x hx r hr, by simpa only [if_pos hr] using holds x hx r hr⟩, fun G w hG hw => ?_⟩
  --> G : ℕ → ℝ;  w : ℕ → ℕ → ℝ;  hG : ∀ (m : ℕ), 0 ≤ G m
  --> hw : ∀ x ∈ J.nodes s (k + 1), ∀ r ∈ J.live s (k + 1) x, w x r ≤ 1.00001 * (J.weight s x r * expect G fun x_1 => J.L.tips x (J.row s x r) x_1)
  --> ⊢ ∑ x ∈ J.nodes s (k + 1), ∑ r ∈ J.nodes (1 - s) (k + s), |(if s = 0 then (fun x r => if r ∈ J.live s (k + 1) x then y x r else 0) x r else J.vec g k i x r) - …| * J.after x * w x r ≤ …
  grw [mul_assoc, ← slip_le hs hG, mul_sum]
  --> ⊢ … ≤ ∑ i ∈ J.nodes s (k + 1), … * ∑ r ∈ J.live s (k + 1) i, J.cost G i (J.row s i r)
  refine sum_le_sum fun x hx => ?_
  --> x : ℕ;  hx : x ∈ J.nodes s (k + 1)  ⊢ … ≤ … * ∑ r ∈ J.live s (k + 1) x, J.cost G x (J.row s x r)
  rw [mul_sum, sum_congr rfl fun r hr => by rw [sum_kernel hx hr], ← sum_subset (s₁ := J.live s (k + 1) x) (fun _ h => spect_mem (mem_filter.1 h).1)
    fun r _ h => by interval_cases s <;> simp [vec, h]]
  --> ⊢ ∑ x_1 ∈ J.live s (k + 1) x, |(if s = 0 then … x x_1 else J.vec g k i x x_1) - if x_1 ∈ J.live s (k + 1) x then ∑ u ∈ J.terms (J.row s x x_1) x 0 0, J.trunc u (skExtra J.P x (J.room s x x_1)) * z x_1 (J.src u) else 0| * J.after x * w x x_1 ≤ ∑ i ∈ J.live s (k + 1) x, … * J.cost G x (J.row s x i)
  refine sum_le_sum fun r hr => ?_
  --> r : ℕ;  hr : r ∈ J.live s (k + 1) x
  --> ⊢ |(if s = 0 then … x r else J.vec g k i x r) - if r ∈ J.live s (k + 1) x then ∑ u ∈ J.terms (J.row s x r) x 0 0, J.trunc u (skExtra J.P x (J.room s x r)) * z r (J.src u) else 0| * J.after x * w x r ≤ … * J.cost G x (J.row s x r)
  have := @weight_nonneg J s x r; have := @after_nonneg J x; have := expect_nonneg (f := (J.L.tips x (J.row s x r) ·)) hG
  --> this✝¹ : 0 ≤ J.weight s x r;  this✝ : 0 ≤ J.after x
  --> this : 0 ≤ expect G fun x_1 => J.L.tips x (J.row s x r) x_1
  have : |(if s = 0 then y x r else J.vec g k i x r) - y x r| ≤ s * (1.001 / 2 ^ (27 * (J.planes (J.row s x r) x - 1) + 1)) := by
    interval_cases s <;> [simp; simpa [vec, hr, stored, Nat.sub_add_cancel planes_le.1] using holds x hx r hr _ (Nat.sub_one_lt planes_le.1.ne')]
  simp only [if_pos hr]
  --> ⊢ |(if s = 0 then y x r else J.vec g k i x r) - …| * J.after x * w x r ≤ …
  grw [hw x hx r hr, abs_sub_le _ (y x r), this, weight_le hx hr, cost, ← hb x hx r hr]
  --> ⊢ (↑s * (1.001 / 2 ^ (27 * (J.planes (J.row s x r) x - 1) + 1)) + |y x r - …|) * J.after x * (1.00001 * (↑(J.A.Weight (J.row s x r)) * (2 ^ J.P.unit * 2 ^ (2 * J.room s x r) / 2 ^ 120) * expect G fun x_1 => J.L.tips x (J.row s x r) x_1)) ≤ … * (↑(b x r * J.A.Weight (J.row s x r)) * expect G fun x_1 => J.L.tips x (J.row s x r) x_1)
  simp only [← mul_assoc _ _ (expect G _)]
  --> ⊢ (… * (1.00001 * (↑(J.A.Weight (J.row s x r)) * …)) * …) ≤ … * ↑(b x r * J.A.Weight (J.row s x r)) * …
  refine mul_le_mul_of_nonneg_right ?_ ‹_›
  --> ⊢ (↑s * (1.001 / 2 ^ (27 * (J.planes (J.row s x r) x - 1) + 1)) + |y x r - ∑ u ∈ J.terms (J.row s x r) x 0 0, J.trunc u (skExtra J.P x (J.room s x r)) * z r (J.src u)|) * J.after x * (1.00001 * (↑(J.A.Weight (J.row s x r)) * (2 ^ J.P.unit * 2 ^ (2 * J.room s x r) / 2 ^ 120))) ≤ 1.00001 * 1.001 * 2 ^ (2 * J.P.unit) / 2 ^ 120 * ↑(b x r * J.A.Weight (J.row s x r))
  refine le_of_eq_of_le ?_ ((mul_le_mul_of_nonneg_right (near x hx r hr) (a := 1.00001 * (2 : ℝ) ^ J.P.unit * 2 ^ J.P.unit / 2 ^ 120 * J.A.Weight (J.row s x r)) (by positivity)).trans_eq ?_)
  --> ⊢ … = (|y x r - ∑ u ∈ J.terms (J.row s x r) x 0 0, J.trunc u (skExtra J.P x (J.P.room (J.row s x r))) * z r (J.src u)| + ↑s * (1.001 / 2 ^ (27 * (J.planes (J.row s x r) x - 1) + 1))) * (2 ^ (2 * J.P.room (J.row s x r)) * J.after x / 2 ^ J.P.unit) * (1.00001 * 2 ^ J.P.unit * 2 ^ J.P.unit / 2 ^ 120 * ↑(J.A.Weight (J.row s x r)))
  exacts [by rw [add_comm, room]; field_simp, by push_cast; /-> ⊢ 1.001 * ↑(b x r) * … = 1.00001 * 1.001 * 2 ^ (2 * J.P.unit) / 2 ^ 120 * (↑(b x r) * ↑(J.A.Weight (J.row s x r))) -/ ring]

#pace
omit hg hi in
theorem slip_nonneg : 0 ≤ J.slip k := sum_nonneg fun _ _ => mul_nonneg size_nonneg (Real.sqrt_nonneg _)

#pace
theorem cross (hW : J.C.W ≤ 250) (good : J.Good g 1 k (3 * k) i z) : (∃ z, J.Good g 1 (k + 1) (3 * k + 2) i z) ∧ ∀ n, k + n = J.C.W →
    hs (J.net.mat J.pruned n (k + 1) (fun p => J.vec g k i p.2 p.1) - J.net.mat J.pruned n (k + 1) (move J.pruned (J.net.layer k).nodes fun p => z p.2 p.1)) ≤
      1.04 * (J.slip k / √(J.S.m k)) := by
  obtain ⟨G, good, h0⟩ := half_good hg hi two_pos good
  --> G : ℕ → ℕ → ℝ;  good : J.Good g 0 (k + 1) (3 * k + 0 + 1) i G
  obtain ⟨_, good, h1⟩ := half_good hg hi one_lt_two good
  --> good : J.Good g 1 (k + 1) (3 * k + 1 + 1) i w✝
  refine ⟨⟨_, good⟩, fun n e => ?_⟩
  --> n : ℕ;  e : k + n = J.C.W
  let K (s x r) := J.kernel s x r (J.used x (J.room s x r))
  grw [hs_triangle _ (J.net.mat J.pruned n (k + 1) fun p => ∑ y ∈ J.nodes 1 k, K 1 p.2 p.1 y * G p.1 y), Net.mat_sub, Net.mat_sub]
  --> ⊢ hs (J.net.mat J.pruned n (k + 1) ((fun p => J.vec g k i p.2 p.1) - fun p => ∑ y ∈ J.nodes 1 k, K 1 p.2 p.1 y * G p.1 y)) + hs (J.net.mat J.pruned n (k + 1) ((fun p => ∑ y ∈ J.nodes 1 k, K 1 p.2 p.1 y * G p.1 y) - … fun p => z p.2 p.1)) ≤ 1.04 * (J.slip k / √↑(J.S.m k))
  have a {E} (le : ∀ γ : ℕ × ℕ → ℝ, (∀ p, 0 ≤ γ p) → _) := slip_hs (e := E) hW e (by positivity) fun γ h => le_trans (le γ h) <|
    h1 _ (fun x r => J.after r * γ (J.N.mirror r, J.N.mirror x)) (h <| J.unpair ·) fun x hx r hr => by
      --> E : ℕ × ℕ → ℝ
      --> le : ∀ (γ : ℕ × ℕ → ℝ), (∀ (p : ℕ × ℕ), 0 ≤ γ p) → ∑ p ∈ (J.net.layer (k + 1)).nodes, |E p| * |J.net.mu p| * γ (J.net.mirror p) ≤ ∑ x ∈ J.nodes 1 (k + 1), ∑ r ∈ J.nodes (1 - 1) (k + 1), |(if 1 = 0 then w✝ x r else J.vec g k i x r) - ∑ y ∈ J.nodes 1 k, J.kernel 1 x r (J.used x (J.room 1 x r)) y * G r y| * J.after x * (J.after r * γ (J.N.mirror r, J.N.mirror x))
      --> γ : ℕ × ℕ → ℝ;  h : ∀ (p : ℕ × ℕ), 0 ≤ γ p;  x : ℕ;  hx : x ∈ J.nodes 1 (k + 1);  r : ℕ
      --> hr : r ∈ J.live 1 (k + 1) x
      --> ⊢ J.after r * γ (J.N.mirror r, J.N.mirror x) ≤ 1.00001 * (J.weight 1 x r * expect (fun x => γ (J.unpair x)) fun x_1 => J.L.tips x (J.row 1 x r) x_1)
      simp only [weight, J.slips.tips_eq, layer_ok hx, side one_lt_two, one_ne_zero, if_false, listed (live_ok hx hr).listed, expect_const, unpair_eq (spect_mem (mem_filter.1 hr).1)]
      --> ⊢ J.after r * γ (J.N.mirror r, J.N.mirror x) ≤ 1.00001 * (J.after r * γ (J.N.mirror r, J.N.mirror x))
      exact le_mul_of_one_le_left (mul_nonneg after_nonneg (h _)) (by norm_num)
  have b {E} (le : ∀ γ : ℕ × ℕ → ℝ, (∀ p, 0 ≤ γ p) → _) := slip_hs (e := E) hW e (by positivity) fun γ h => le_trans (le γ h) <| h0 _ _ (h <| J.unpair ·) fun _ hx _ => fan_le h hx
  refine (add_le_add (a fun γ h => ?_) (b fun γ h => ?_)).trans ?_ <;> clear a b h0 h1
  --> γ : ℕ × ℕ → ℝ;  h : ∀ (p : ℕ × ℕ), 0 ≤ γ p
  --> ⊢ ∑ p ∈ (J.net.layer (k + 1)).nodes, |… p| * |J.net.mu p| * γ (J.net.mirror p) ≤ ∑ x ∈ J.nodes 1 (k + 1), ∑ r ∈ J.nodes (1 - 1) (k + 1), |(if 1 = 0 then w✝ x r else J.vec g k i x r) - ∑ y ∈ J.nodes 1 k, J.kernel 1 x r (J.used x (J.room 1 x r)) y * G r y| * J.after x * (J.after r * γ (J.N.mirror r, J.N.mirror x))
  · refine (sum_product_right ..).trans_le (sum_le_sum fun x _ => sum_le_sum fun r _ => le_of_eq ?_)
    --> x : ℕ;  x✝¹ : x ∈ (J.cells 1 (k + 1)).nodes;  r : ℕ;  x✝ : r ∈ (J.cells 0 (k + 1)).nodes
    --> ⊢ |… (r, x)| * |J.net.mu (r, x)| * γ (J.net.mirror (r, x)) = …
    simp only [abs_mul, abs_of_nonneg after_nonneg, one_ne_zero, if_false, Pi.sub_apply, K]
    --> ⊢ |J.vec g k i x r - ∑ x_1 ∈ J.nodes 1 k, J.kernel 1 x r (J.used x (J.room 1 x r)) x_1 * G r x_1| * (J.after r * J.after x) * γ (J.N.mirror r, J.N.mirror x) = |J.vec g k i x r - …| * J.after x * …
    ring
  --> γ : ℕ × ℕ → ℝ;  h : ∀ (p : ℕ × ℕ), 0 ≤ γ p
  --> ⊢ ∑ p ∈ (J.net.layer (k + 1)).nodes, |… p| * |J.net.mu p| * γ (J.net.mirror p) ≤ ∑ x ∈ J.nodes 0 (k + 1), ∑ r ∈ J.nodes (1 - 0) (k + 0), |(if 0 = 0 then G x r else J.vec g k i x r) - ∑ y ∈ J.nodes 0 k, J.kernel 0 x r (J.used x (J.room 0 x r)) y * z r y| * J.after x * ∑ z ∈ J.nodes 1 (k + 1), |J.kernel 1 z x (J.used z (J.room 1 z x)) r| * J.after z * γ (J.N.mirror x, J.N.mirror z)
  · refine (sum_product ..).trans_le (sum_le_sum fun x _ => ?_)
    --> x : ℕ;  x✝ : x ∈ (J.cells 0 (k + 1)).nodes
    --> ⊢ ∑ y ∈ (J.cells 1 (k + 1)).nodes, |… (x, y)| * |J.net.mu (x, y)| * γ (J.net.mirror (x, y)) ≤ …
    simp only [mul_sum]
    refine (sum_le_sum fun y _ => ?_).trans_eq sum_comm
    --> y : ℕ;  x✝ : y ∈ (J.cells 1 (k + 1)).nodes
    --> ⊢ |(… - (move J.pruned ((J.cells 0 k).prod (J.cells 1 k)).nodes) fun p => z p.2 p.1) (x, y)| * |J.after x * J.after y| * γ (J.N.mirror x, J.N.mirror y) ≤ ∑ y_1 ∈ J.nodes (1 - 0) (k + 0), |(if True then G x y_1 else J.vec g k i x y_1) - ∑ y ∈ J.nodes 0 k, J.kernel 0 x y_1 (J.used x (J.room 0 x y_1)) y * z y_1 y| * J.after x * (|J.kernel 1 y x (J.used y (J.room 1 y x)) y_1| * J.after y * γ (J.N.mirror x, J.N.mirror y))
    simp only [Pi.sub_apply, move_apply, Cells.prod, cells, sum_product_right, pair, mul_assoc (J.kernel ..), ← mul_sum, K, ← sum_sub_distrib, ← mul_sub]
    --> ⊢ |∑ x_1 ∈ J.nodes 1 k, J.kernel 1 y x (J.used y (J.room 1 y x)) x_1 * (G x x_1 - ∑ i ∈ J.nodes 0 k, J.kernel 0 x x_1 (J.used x (J.room 0 x x_1)) i * z x_1 i)| * |J.after x * J.after y| * γ (J.N.mirror x, J.N.mirror y) ≤ …
    have := h (J.N.mirror x, J.N.mirror y)
    --> this : 0 ≤ γ (J.N.mirror x, J.N.mirror y)
    grw [abs_sum_le_sum_abs, sum_mul, sum_mul]
    --> ⊢ ∑ i ∈ J.nodes 1 k, |J.kernel 1 y x (J.used y (J.room 1 y x)) i * (G x i - ∑ i_1 ∈ J.nodes 0 k, J.kernel 0 x i (J.used x (J.room 0 x i)) i_1 * z i i_1)| * |J.after x * J.after y| * γ (J.N.mirror x, J.N.mirror y) ≤ …
    simp only [abs_mul, abs_of_nonneg after_nonneg, if_true]
    exact sum_le_sum fun _ _ => le_of_eq (by ring)
  --> ⊢ 1.035 * (1.00001 * 1.001 * 2 ^ (2 * J.P.unit) / 2 ^ 120 * ↑(J.L.total (k * 4 + (2 * J.j + 1)))) * cosine J.L (k * 4 + (2 * J.j + 1)) + 1.035 * (1.00001 * 1.001 * 2 ^ (2 * J.P.unit) / 2 ^ 120 * ↑(J.L.total (k * 4 + (2 * J.j + 0)))) * cosine J.L (k * 4 + (2 * J.j + 0)) ≤ 1.04 * (J.slip k / √↑(J.S.m k))
  have := (J.ok.even.2.2.2.2 k (by omega)).2
  --> this : 0 < J.S.m k
  grw [← show (1.035 * 1.00001 * 1.001 : ℝ) ≤ 1.04 by norm_num]
  on_goal 2 => exact div_nonneg slip_nonneg (Real.sqrt_nonneg _)
  --> ⊢ … ≤ 1.035 * 1.00001 * 1.001 * (J.slip k / √↑(J.S.m k))
  simp only [slip, sum_range_succ, sum_range_zero, zero_add, J.slips.size_eq]
  --> ⊢ … ≤ 1.035 * 1.00001 * 1.001 * ((√↑(J.S.m ((k * 4 + (2 * J.j + 0)) / 4)) * ↑(J.L.total (k * 4 + (2 * J.j + 0))) * 2 ^ (2 * J.P.unit) / 2 ^ 120 * cosine J.L (k * 4 + (2 * J.j + 0)) + √↑(J.S.m ((k * 4 + (2 * J.j + 1)) / 4)) * ↑(J.L.total (k * 4 + (2 * J.j + 1))) * 2 ^ (2 * J.P.unit) / 2 ^ 120 * cosine J.L (k * 4 + (2 * J.j + 1))) / √↑(J.S.m k))
  rw [index_div (by have := J.lt; omega), index_div (by have := J.lt; /-> this : J.j < 2  ⊢ 2 * J.j + 1 < 4 -/ omega)]
  --> ⊢ … ≤ 1.035 * 1.00001 * 1.001 * ((√↑(J.S.m k) * … * 2 ^ (2 * J.P.unit) / 2 ^ 120 * cosine J.L (k * 4 + (2 * J.j + 0)) + √↑(J.S.m k) * … * 2 ^ (2 * J.P.unit) / 2 ^ 120 * cosine J.L (k * 4 + (2 * J.j + 1))) / √↑(J.S.m k))
  exact le_of_eq (by field)

end Sketch.Job

end

section -- Sketch.Sound



/-! Owner: helper1. The sketch engine is sound. See docs/SKETCH.md. -/
namespace Sketch
open Finset Prog Alg

namespace Job

#pace
-- late
noncomputable def state (J : Job) (g : ℕ → ℕ → ℕ) (n k : ℕ) : State J.D n := fun i => J.net.mat J.pruned n (k + 1) fun p => J.vec g k i p.2 p.1

variable {J : Job} {g g' : ℕ → ℕ → ℕ} {n k i x r : ℕ}

#pace
theorem half_lt (hk : k ≤ J.C.W) (hi : i < J.S.m k) : i / 2 < J.A.Half k := by have := m_eq hk; /-> this : J.S.m k = J.A.Half k * 2 ∧ 0 < J.A.Half k -/ omega

#pace
theorem placed (hx : x ∈ J.nodes 1 (k + 1)) (hr : r ∈ J.live 1 (k + 1) x) : J.Placed (3 * k + 2) (J.row 1 x r) x := by
  have lt := (chunk_ok hx hr).1
  --> lt : J.A.round x (J.row 1 x r) (J.row 1 x r + 1) < 2 ^ 64
  simp only [J.ok.round_eq, layer_ok hx, side one_lt_two, if_neg k.succ_ne_zero] at lt
  exact (cells_ok hx hr (by have := valid hx; omega) lt (by simp)).elim fun _ h => h.2.1

#pace
theorem state_congr (hk : k ≤ J.C.W) (hi : i < J.S.m k) (e : ∀ l < k, g l = g' l) : J.state g n k i = J.state g' n k i := by
  refine Net.mat_congr fun p hp => ite_congr rfl (fun h => sum_congr rfl fun l hl => ?_) fun _ => rfl
  --> p : ℕ × ℕ;  hp : p ∈ (J.net.layer (k + 1)).nodes;  h : p.1 ∈ J.live 1 (k + 1) p.2;  l : ℕ
  --> hl : l ∈ range (J.planes (J.row 1 p.2 p.1) p.2)
  --> ⊢ J.lane g (3 * k + 2) (J.row 1 p.2 p.1) p.2 i l / 2 ^ skPlane l = J.lane g' (3 * k + 2) (J.row 1 p.2 p.1) p.2 i l / 2 ^ skPlane l
  have t : (3 * k + 2) / 3 = k := by omega
  simp only [lane, plane, word, mem_range] at hl ⊢
  --> hl : l < J.planes (J.row 1 p.2 p.1) p.2
  --> ⊢ worth (skLane (J.table g (J.P.begin (3 * k + 2) + skPos J.P (J.row 1 p.2 p.1) p.2 (skItem l (i % 2)) * J.A.Half ((3 * k + 2) / 3) + i / 2)) (skHalf l (i % 2))) 1 / 2 ^ skPlane l = worth (skLane (J.table g' (J.P.begin (3 * k + 2) + skPos J.P (J.row 1 p.2 p.1) p.2 (skItem l (i % 2)) * J.A.Half ((3 * k + 2) / 3) + i / 2)) (skHalf l (i % 2))) 1 / 2 ^ skPlane l
  rw [table_congr (by omega) (t.symm ▸ e) (addr_lt (by omega) (placed (mem_product.1 hp).2 h _ (by rw [skItem]; omega)) (t.symm ▸ half_lt hk hi))]

#pace
theorem table_of {s : SkSweep} {d} (h : s.Ok J.C J.N J.P J.A J.S d) : s.All = J.table (rawNoise d) := by
  rw [funext h.All_eq, funext h.Even_eq, funext h.Odd_eq]
  --> ⊢ (fix fun All p => skWord J.P J.A (fix fun Even i => skNoise J.P J.S (fun w => rawNoise d (J.P.rowAt i) w) 0 Even i) (fix fun Odd i => skNoise J.P J.S (fun w => rawNoise d (J.P.rowAt i) w) 1 Odd i) All p) = J.table (rawNoise d)
  rfl

#pace
theorem ends_live (h : k = 0 ∨ k = J.C.W + 1) : J.node 0 k 0 ∈ J.live 1 k (J.node 1 k 0) ↔ J.P.level (J.node 1 k 0) < J.P.room (J.P.row (J.node 0 k 0) 0) := by
  rw [live, mem_filter, and_iff_right (spect_one (node_mem (J.ends 0 k).1.ge) (J.ends_cls h)), room, row, Nat.sub_self, zero_mul]

#pace
theorem state_last {s : SkSweep} {d} (h : s.Ok J.C J.N J.P J.A J.S d) (p q) : J.state (rawNoise d) 0 J.C.W i p q = s.product J.j i := by
  have val (g R x) : skValue J.P (fun a => J.table g (J.P.begin (3 * J.C.W + 2) + a)) (J.A.Half J.C.W) R x i =
      if J.P.level x < J.P.room R then J.stored g (3 * J.C.W + 2) R x i else 0 := by
    split <;> [skip; exact sum_eq_zero fun _ _ => if_neg (by omega)]
    --> h✝ : J.P.level x < J.P.room R  ⊢ … = J.stored g (3 * J.C.W + 2) R x i
    rw [stored, ← min_eq_right planes_le.2, ← range_inter_range, ← sum_ite_mem]
    --> ⊢ … = ∑ i_1 ∈ range 3, if i_1 ∈ range (J.planes R x) then J.lane g (3 * J.C.W + 2) R x i i_1 / 2 ^ skPlane i_1 else 0
    exact sum_congr rfl fun l hl => if_congr (mem_range.trans (lt_planes ‹_› (mem_range.1 hl))).symm (by simp [lane, plane, word, worth, Nat.mul_add_div, add_assoc]) rfl
  rw [h.product_eq, table_of h, show 400 = 200 + 200 from rfl]
  --> ⊢ J.state (rawNoise d) 0 J.C.W i p q = let r := skFirst J.C (2 * J.j) (J.C.W + 1); let x := skFirst J.C (2 * J.j + 1) (J.C.W + 1); skValue J.P (fun a => J.table (rawNoise d) (J.P.begin (3 * J.C.W + 2) + a)) (J.A.Half J.C.W) (J.P.row r 0) x i * 2 ^ (J.C.ex (J.N.mirror r) + J.C.ex (J.N.mirror x)) / 2 ^ (200 + 200)
  simp only [val, state, Net.mat, Net.entry, J.ends_cell (.inr rfl), sum_singleton, Matrix.of_apply, LinearMap.smul_apply, LinearMap.proj_apply, vec, J.ends_live (.inr rfl)]
  simp only [row, unit, node, Chains.node, skFirst, add_zero, Nat.sub_self, zero_mul, pow_add, smul_eq_mul]
  field_simp
  rfl
#pace
theorem prune (hW : J.C.W ≤ 250) : hs ((J.X 0).den J.D J.C.W * (J.X 1).den J.D J.C.W - (2⁻¹ * 2⁻¹ : ℝ) • J.net.mat J.pruned J.C.W 1 (J.pruned · (J.node 0 0 0, J.node 1 0 0))) ≤
    1.006 * ∑ k ∈ range (J.C.W + 1), √(J.net.gap (J.whole - J.pruned) k) := by
  have two {s} (hs : s < 2) : J.unit (J.node s 0 0) = 2 := by
    rw [unit, (node_ok (node_mem (J.ends s 0).1.ge)).first.resolve_left (· rfl)]
    --> ⊢ 2 ^ 201 / 2 ^ 200 = 2
    norm_num
  have half {s v} (h : v ∈ J.nodes s 0) : 2⁻¹ ≤ J.before v := by
    have hs := (valid h).1
    --> hs : s < 2
    rw [(J.ends s 0).2.1, mem_singleton] at h
    --> h : v = J.node s 0 0
    rw [h, before, two hs, (mirror_node hs (J.ends s 0).1.ge (zero_add _)).1]
    --> ⊢ 2⁻¹ ≤ J.C.bound (J.node s (J.C.W + 1) 0) / 2
    linarith [(J.rep hs).tame.last]
  grw [← growth hW, ← whole_tame.sub_le pruned_tame (c := 2⁻¹ * 2⁻¹) (J.ends_cell (.inl rfl)) fun y hy =>
    (abs_of_pos (by norm_num)).trans_le (mul_le_mul (half (mem_product.1 hy).1) (half (mem_product.1 hy).2) (by norm_num) before_nonneg),
    mat_whole (zero_add _) (J.ends 0 0).1.ge (J.ends 1 0).1.ge, if_pos (J.ends_cls (.inl rfl)), two two_pos, two one_lt_two, smul_smul]
  --> ⊢ … ≤ hs ((2⁻¹ * 2⁻¹ * (2 * 2)) • ((J.X 0).back J.D J.C.W 0 0 * (J.X 1).back J.D J.C.W 0 0) - (2⁻¹ * 2⁻¹) • J.net.mat J.pruned J.C.W 1 fun x => J.pruned x (J.node 0 0 0, J.node 1 0 0))
  norm_num [Mpo.den]

variable (hg : J.Fits g) (hW : J.C.W ≤ 250)
include hg hW

#pace
theorem sweep_good (hk : k ≤ J.C.W) : ∃ z, J.Good g 1 (k + 1) (3 * k + 2) 0 z := by
  have hi : 0 / 2 < _ := (m_eq hk).2
  --> hi : 0 / 2 < J.A.Half k
  induction k with
  --> hk : 0 ≤ J.C.W;  hi : 0 / 2 < J.A.Half 0  ⊢ ∃ z, J.Good g 1 (0 + 1) (3 * 0 + 2) 0 z
  | zero => exact (cross hg hi hW (start_good hg)).1
  --> ih : k ≤ J.C.W → 0 / 2 < J.A.Half k → ∃ z, J.Good g 1 (k + 1) (3 * k + 2) 0 z;  hk : k + 1 ≤ J.C.W
  --> hi : 0 / 2 < J.A.Half (k + 1)  ⊢ ∃ z, J.Good g 1 (k + 1 + 1) (3 * (k + 1) + 2) 0 z
  | succ k ih => exact (ih (by omega) (m_eq (by omega)).2).elim fun _ h => (cross hg hi hW (mix_good hg hk hi h)).1

#pace
theorem sweep_push (e : k + 1 + n = J.C.W) (hi : i < J.S.m (k + 1)) :
    hs (J.state g n (k + 1) i - push (omega J.S k (g k)) (J.S.m k) (J.state g (n + 1) k) i) ≤ 1.04 * J.slip (k + 1) / √(J.S.m (k + 1)) := by
  have hk : k < J.C.W := by omega
  rw [mul_div_assoc, show push _ _ (J.state g (n + 1) k) i = _ from Net.push_mat ..]
  --> ⊢ hs (J.state g n (k + 1) i - J.net.mat J.pruned n (k + 1 + 1) ((move J.pruned (J.net.layer (k + 1)).nodes) fun y => ∑ j ∈ range (J.S.m k), omega J.S k (g k) ((J.net.layer (k + 1)).tag y).1 ((J.net.layer (k + 1)).tag y).2 i j * J.vec g k j y.2 y.1)) ≤ 1.04 * (J.slip (k + 1) / √↑(J.S.m (k + 1)))
  exact (sweep_good hg hW hk.le).elim fun _ h => (cross hg (half_lt hk hi) hW (mix_good hg hk (half_lt hk hi) h)).2 n e

#pace
theorem sweep_first (pos : 0 < J.P.one) (h0 : J.P.level (J.node 1 0 0) < J.P.room (J.P.row (J.node 0 0 0) 0)) :
    hs ((J.X 0).den J.D J.C.W * (J.X 1).den J.D J.C.W - (2 ^ 14 * J.P.one : ℝ)⁻¹ • J.state g J.C.W 0 0) ≤
      1.006 * ∑ k ∈ range (J.C.W + 1), √(J.net.gap (J.whole - J.pruned) k) + (2 ^ 14 * J.P.one : ℝ)⁻¹ * (1.04 * J.slip 0) := by
  have hm := m_eq J.C.W.zero_le
  --> hm : J.S.m 0 = J.A.Half 0 * 2 ∧ 0 < J.A.Half 0
  have := (cross (i := 0) hg hm.2 hW (start_good hg)).2 _ (zero_add _)
  --> this : hs ((J.net.mat J.pruned J.C.W (0 + 1) fun p => J.vec g 0 0 p.2 p.1) - J.net.mat J.pruned J.C.W (0 + 1) ((move J.pruned (J.net.layer 0).nodes) fun p => 2 ^ 12 * ↑J.P.one)) ≤ 1.04 * (J.slip 0 / √↑(J.S.m 0))
  rw [Net.mat_move, show (J.net.layer 0).nodes = {(J.node 0 0 0, J.node 1 0 0)} from congrArg₂ (· ×ˢ ·) (J.ends 0 0).2.1 (J.ends 1 0).2.1, sum_singleton] at this
  --> this : hs (… - (2 ^ 12 * ↑J.P.one) • J.net.mat J.pruned J.C.W (0 + 1) fun x => J.pruned x (J.node 0 0 0, J.node 1 0 0)) ≤ 1.04 * (J.slip 0 / √↑(J.S.m 0))
  refine (hs_triangle ..).trans (add_le_add (prune hW) ?_)
  --> ⊢ hs (((2⁻¹ * 2⁻¹) • J.net.mat J.pruned J.C.W 1 fun x => J.pruned x (J.node 0 0 0, J.node 1 0 0)) - …) ≤ …
  grw [show (2⁻¹ * 2⁻¹ : ℝ) = (2 ^ 14 * J.P.one : ℝ)⁻¹ * (2 ^ 12 * J.P.one) by field, mul_smul, ← smul_sub, hs_smul, abs_of_pos (by positivity), hs_sub_comm, state, this,
    div_le_self slip_nonneg (Real.one_le_sqrt.2 (Nat.one_le_cast.2 (by omega)))]

end Job

#pace
theorem Measures.of_steps {D W S} {r : ℝ} {F : Chance.Draw → ℝ} (hD : D ≤ 4096) (Φ : (ℕ → ℕ → ℕ) → (n : ℕ) → ℕ → State D n) (ε : ℕ → ℝ)
    (hm : ∀ k ≤ W, 0 < Schedule.m S k) (hΦ : ∀ g g' n k, k ≤ W → (∀ l < k, g l = g' l) → ∀ t < S.m k, Φ g n k t = Φ g' n k t)
    (h : ∀ d, F d < 1 → letI Ψ := Φ (rawNoise d); r ≤ hs (Ψ W 0 0) ∧ size (S.m W) (Ψ 0 W) + ∑ k ∈ range W, ε k ≤ F d ∧
      ∀ n k, k + 1 + n = W → ∀ t < S.m (k + 1), hs (Ψ n (k + 1) t - push (omega S k (rawNoise d k)) (S.m k) (Ψ (n + 1) k) t) ≤ ε k / √(S.m (k + 1))) :
    Measures S W r F := by
  let Ψ (g n k t) := if t < S.m k then Φ g n k t else 0
  refine fun d₀ h₀ => of_path hD Ψ (fun g g' n k _ e => funext fun t => ite_congr rfl (hΦ g g' n k (by omega) e t) fun _ => rfl) ?_ (fun d hd => ?_) d₀ h₀
  --> d₀ : Chance.Draw;  h₀ : F d₀ < 1  ⊢ r ≤ size (S.m 0) (Ψ 0 W 0)
  · have := hm 0 W.zero_le
    --> this : 0 < S.m 0
    grw [size, ← l2, ← le_l2 (mem_range.2 this), (h d₀ h₀).1, hΦ _ 0 _ _ W.zero_le (by simp) _ this, show Ψ 0 W 0 0 = _ from if_pos this]
  --> d₀ : Chance.Draw;  h₀ : F d₀ < 1;  d : Chance.Draw;  hd : F d < 1
  --> ⊢ total S.m (omega S) (Ψ (rawNoise d)) (rawNoise d) W 0 ≤ F d
  obtain ⟨-, a, b⟩ := h d hd
  --> a : size (S.m W) (Φ (rawNoise d) 0 W) + ∑ k ∈ range W, ε k ≤ F d
  --> b : ∀ (n k : ℕ), k + 1 + n = W → ∀ t < S.m (k + 1), hs (Φ (rawNoise d) n (k + 1) t - push (omega S k (rawNoise d k)) (S.m k) (Φ (rawNoise d) (n + 1) k) t) ≤ ε k / √↑(S.m (k + 1))
  suffices ∀ n k, k + n = W → total S.m (omega S) (Ψ (rawNoise d)) (rawNoise d) n k ≤ size (S.m W) (Φ (rawNoise d) 0 W) + ∑ l ∈ Ico k W, ε l by
    --> this : ∀ (n k : ℕ), k + n = W → total S.m (omega S) (Ψ (rawNoise d)) (rawNoise d) n k ≤ size (S.m W) (Φ (rawNoise d) 0 W) + ∑ l ∈ Ico k W, ε l
    grw [this W 0 (zero_add W), ← a, range_eq_Ico]
  intro n k e
  --> n k : ℕ;  e : k + n = W
  induction n generalizing k with
  --> e : k + 0 = W
  --> ⊢ total S.m (omega S) (Ψ (rawNoise d)) (rawNoise d) 0 k ≤ size (S.m W) (Φ (rawNoise d) 0 W) + ∑ l ∈ Ico k W, ε l
  | zero => exact e ▸ le_of_eq (by simpa [total, size] using congrArg _ (sum_congr rfl fun t ht => congrArg (hs · ^ 2) (if_pos (mem_range.1 ht))))
  | succ n ih =>
    --> ih : ∀ (k : ℕ), k + n = W → total S.m (omega S) (Ψ (rawNoise d)) (rawNoise d) n k ≤ size (S.m W) (Φ (rawNoise d) 0 W) + ∑ l ∈ Ico k W, ε l
    --> e : k + (n + 1) = W  ⊢ total S.m (omega S) (Ψ (rawNoise d)) (rawNoise d) (n + 1) k ≤ …
    have := hm (k + 1) (by omega)
    --> this : 0 < S.m (k + 1)
    grw [total, ih _ (by omega), sum_eq_sum_Ico_succ_bot (a := k) (by omega), add_assoc, add_comm (ε k), add_le_add_iff_left, add_le_add_iff_left, size, ← l2]
    --> ⊢ (l2 (range (S.m (k + 1))) fun j => hs ((Ψ (rawNoise d) n (k + 1) - push (omega S k (rawNoise d k)) (S.m k) (Ψ (rawNoise d) (n + 1) k)) j)) ≤ ε k
    refine (l2_le_sqrt fun t ht => le_of_eq_of_le ?_ (b n k (by omega) t ht)).trans_eq (by field_simp)
    --> t : ℕ;  ht : t < S.m (k + 1)
    --> ⊢ |hs (… t)| = hs (Φ (rawNoise d) n (k + 1) t - push (omega S k (rawNoise d k)) (S.m k) (Φ (rawNoise d) (n + 1) k) t)
    simp +contextual only [abs_of_nonneg (hs_nonneg _), Pi.sub_apply, push, Ψ, ← mem_range, mem_range.2 ht, if_true]

#pace
theorem _root_.Prog.Sketcher.Ok.sound {t : Sketcher} {C D S tune W x} (h : t.Ok C D S tune x) (hW : C.W = W) (X : ℕ → Mpo)
    (hX : ∀ c < 4, ∃ val, C.Scaled C.unit D c (X c) val) (hp : 1 / 10 ^ 9 < Chance.law.real {d | t.test d = 1})
    {u : ℝ} (t0 : 0 ≤ u) (t1 : u ≤ 1) (hq : Real.exp (-20.73 * u) < Chance.law.real {d | t.test d = 1}) :
    Measures S W (hs ((X 0).den D W * (X 1).den D W + (X 2).den D W * (X 3).den D W) - x * (1 + 3 * u)) t.sweep := by
  subst hW
  --> ⊢ Measures S C.W (hs ((X 0).den D C.W * (X 1).den D C.W + (X 2).den D C.W * (X 3).den D C.W) - x * (1 + 3 * u)) t.sweep
  simp only [h.test_eq, ite_one] at hp hq
  --> hp : 1 / 10 ^ 9 < Chance.law.real {d | t.walks.test d = 1 ∧ t.slips.test d = 1}
  --> hq : Real.exp (-20.73 * u) < Chance.law.real {d | t.walks.test d = 1 ∧ t.slips.test d = 1}
  replace hp := hp.trans_le (MeasureTheory.measureReal_mono fun _ h => h.2)
  --> hp : 1 / 10 ^ 9 < Chance.law.real fun x => t.slips.test x = 1
  replace hq := hq.trans_le (MeasureTheory.measureReal_mono fun _ h => h.1)
  --> hq : Real.exp (-20.73 * u) < Chance.law.real fun x => t.walks.test x = 1
  choose! val rep using hX
  --> val : ℕ → ℕ → ℝ;  rep : ∀ c < 4, C.Scaled C.unit D c (X c) (val c)
  obtain ⟨pos, hW, hD, gain⟩ := h.sizes
  --> pos : 0 < t.P.one;  hW : C.W ≤ 250;  hD : D ≤ 4096;  gain : ∀ k < C.W, S.gain k < 2 ^ 19
  let J (j : Fin 2) : Job := ⟨C, _, _, _, _, _, _, _, _, S, D, j, (X <| 2 * j + ·), (val <| 2 * j + ·), j.2, gain, h.Z, h.audit, h.marks, h.walks, h.slips, fun _ => rep _ (by omega)⟩
  let Ψ (j g n k) : State D n := (J j).state g n k
  let c := (2 ^ 14 * t.P.one : ℝ)⁻¹
  have le : ∑ k ∈ range C.W, ∑ j, c * (1.04 * (J j).slip (k + 1)) ≤ t.rounding := by
    have : _ ≤ t.slips.bound := (J 0).le_slips hp
    --> this : ∑ h ∈ range (4 * (J 0).C.W + 4), (J 0).L.size h * Job.cosine (J 0).L h ≤ t.slips.bound
    rw [show 4 * (J 0).C.W + 4 = (C.W + 1) * 4 by ring, sum_groups, sum_range_succ'] at this
    --> this : ∑ k ∈ range C.W, ∑ t ∈ range 4, (J 0).L.size ((k + 1) * 4 + t) * Job.cosine (J 0).L ((k + 1) * 4 + t) + ∑ t ∈ range 4, (J 0).L.size (0 * 4 + t) * Job.cosine (J 0).L (0 * 4 + t) ≤ t.slips.bound
    grw [h.rounding_eq, ← le_of_add_le_of_nonneg_left this (sum_nonneg fun _ _ => mul_nonneg Job.size_nonneg (Real.sqrt_nonneg _)), mul_sum, sum_div]
    --> ⊢ … ≤ ∑ i ∈ range C.W, (1.04 * ∑ t ∈ range 4, (J 0).L.size ((i + 1) * 4 + t) * Job.cosine (J 0).L ((i + 1) * 4 + t)) / ↑(2 ^ 14 * t.P.one)
    refine sum_le_sum fun k _ => le_of_eq ?_
    --> k : ℕ;  x✝ : k ∈ range C.W
    --> ⊢ … = (1.04 * ∑ t ∈ range 4, (J 0).L.size ((k + 1) * 4 + t) * Job.cosine (J 0).L ((k + 1) * 4 + t)) / ↑(2 ^ 14 * t.P.one)
    simp [sum_range_succ, J, c, Job.slip]
    ring
  refine .of_steps hD (fun g n k i => ∑ j, c • Ψ j g n k i) (fun k => ∑ j, c * (1.04 * (J j).slip (k + 1)))
    (fun k _ => (h.audit.even.2.2.2.2 k (by omega)).2) (fun g g' n k hk e i hi => sum_congr rfl fun j _ => congrArg _ ((J j).state_congr hk hi e)) fun d hd => ?_
  --> d : Chance.Draw;  hd : t.sweep d < 1  ⊢ (long)
  obtain ⟨s, ok, e⟩ := h.sweep_run d
  --> s : SkSweep;  ok : s.Ok C t.index.N t.P t.audit S d;  e : t.sweep d = s.result + t.rounding  ⊢ (long)
  rw [e, ok.result_eq] at hd ⊢
  --> hd : (if s.All (t.P.begin (3 * C.W + 3) - 1) ≤ 18446744073709551615 then √(∑ t ∈ range (S.m C.W), (s.product 0 t + s.product 1 t) ^ 2) / ↑(2 ^ 14 * t.P.one) else 1) + t.rounding < 1
  --> ⊢ (long)
  split_ifs at hd ⊢ with fits
  on_goal 2 => exact (hd.not_ge (le_add_of_nonneg_right (le.trans' (sum_nonneg fun k _ => sum_nonneg fun j _ => by have := @Job.slip_nonneg (J j) (k + 1); positivity)))).elim
  --> fits : s.All (t.P.begin (3 * C.W + 3) - 1) ≤ 18446744073709551615
  --> hd : √(∑ t ∈ range (S.m C.W), (s.product 0 t + s.product 1 t) ^ 2) / ↑(2 ^ 14 * t.P.one) + t.rounding < 1
  --> ⊢ (long)
  have run (j) : (J j).Fits (rawNoise d) := Nat.lt_succ_of_le ((J j).table_of ok ▸ fits)
  have tri {n} (f : Fin 2 → Matrix (Conf D n) (Conf D n) ℝ) : hs (∑ j, f j) ≤ ∑ j, hs (f j) := by simpa using hs_add_le _ _
  refine ⟨?_, add_le_add ?_ le, fun n k e i hi => ?_⟩
  --> ⊢ … - x * (1 + 3 * u) ≤ hs (∑ j, c • Ψ j (rawNoise d) C.W 0 0)
  · have := (tri fun j => (X (2 * j)).den D C.W * (X (2 * j + 1)).den D C.W - c • Ψ j (rawNoise d) C.W 0 0).trans
      (sum_le_sum fun j _ => (J j).sweep_first (run j) hW pos (h.start j j.2))
    --> this : hs (∑ j, ((X (2 * ↑j)).den D C.W * (X (2 * ↑j + 1)).den D C.W - c • Ψ j (rawNoise d) C.W 0 0)) ≤ ∑ i, (1.006 * ∑ k ∈ range ((J i).C.W + 1), √((J i).net.gap ((J i).whole - (J i).pruned) k) + (2 ^ 14 * ↑(J i).P.one)⁻¹ * (1.04 * (J i).slip 0))
    rw [sum_sub_distrib, Fin.sum_univ_two, sum_add_distrib] at this
    --> this : hs ((X (2 * ↑0)).den D C.W * (X (2 * ↑0 + 1)).den D C.W + (X (2 * ↑1)).den D C.W * (X (2 * ↑1 + 1)).den D C.W - ∑ x, c • Ψ x (rawNoise d) C.W 0 0) ≤ ∑ x, 1.006 * ∑ k ∈ range ((J x).C.W + 1), √((J x).net.gap ((J x).whole - (J x).pruned) k) + ∑ x, (2 ^ 14 * ↑(J x).P.one)⁻¹ * (1.04 * (J x).slip 0)
    refine sub_le_comm.1 (sub_le_iff_le_add.2 ((congrArg hs (sub_add_cancel _ _)).ge.trans ((hs_add_le ..).trans (add_le_add
      (this.trans ?_) le_rfl))))
    --> ⊢ ∑ x, 1.006 * ∑ k ∈ range ((J x).C.W + 1), √((J x).net.gap ((J x).whole - (J x).pruned) k) + ∑ x, (2 ^ 14 * ↑(J x).P.one)⁻¹ * (1.04 * (J x).slip 0) ≤ x * (1 + 3 * u)
    grw [← h.small, h.slack_eq, add_mul _ _ (1 + _)]
    --> ⊢ … ≤ t.walks.bound * (1 + 3 * u) + (1.04 * ∑ h ∈ range 4, t.slips.size h) / ↑(2 ^ 14 * t.P.one) * (1 + 3 * u)
    refine add_le_add ?_ (le_trans ?_ (le_mul_of_one_le_right (div_nonneg (mul_nonneg (by norm_num) (sum_nonneg fun _ _ => (J 0).size_nonneg)) (Nat.cast_nonneg _)) (by linarith only [t0])))
    on_goal 2 =>
      --> ⊢ ∑ x, (2 ^ 14 * ↑(J x).P.one)⁻¹ * (1.04 * (J x).slip 0) ≤ (1.04 * ∑ h ∈ range 4, t.slips.size h) / ↑(2 ^ 14 * t.P.one)
      grw [← sum_le_sum (g := t.slips.size) fun h _ => mul_le_of_le_one_right (J 0).size_nonneg ((J 0).cosine_le (h := h))]
      --> ⊢ … ≤ (1.04 * ∑ i ∈ range 4, t.slips.size i * Job.cosine (J 0).L i) / ↑(2 ^ 14 * t.P.one)
      exact le_of_eq (by simp [sum_range_succ, J, Job.slip]; ring)
    --> ⊢ … ≤ t.walks.bound * (1 + 3 * u)
    let e (j k) := √((J j).net.gap ((J j).whole - (J j).pruned) k)
    refine le_trans ?_ ((J 0).le_bound (e := fun g => 2 ^ 136 / 2 ^ (2 * t.P.unit) / 1.00001 * (256 / 257) ^ 12 * e (.ofNat 2 g) (g / 2)) t0 t1 hq fun g hg =>
      (g.div_add_mod' 2).subst (motive := (Job.Shows _ _ · _)) ((J (.ofNat 2 g)).shows (Nat.le_of_lt_succ (Nat.div_lt_of_lt_mul (mem_range.1 hg)))))
    --> ⊢ … ≤ (1.06 * ∑ g ∈ range (2 * (J 0).C.W + 2), 2 ^ 136 / 2 ^ (2 * t.P.unit) / 1.00001 * (256 / 257) ^ 12 * e (Fin.ofNat 2 g) (g / 2)) * 2 ^ (2 * (J 0).P.unit) / 2 ^ 136
    have (n : ℕ) : ∑ g ∈ range (2 * n), e (.ofNat 2 g) (g / 2) = ∑ j, ∑ k ∈ range n, e j k := by
      induction n <;> simp [mul_add, sum_range_succ, Nat.mul_add_div, *, - Fin.ofNat_eq_cast]
      --> a✝ : ∑ g ∈ range (2 * n✝), e (Fin.ofNat 2 g) (g / 2) = ∑ j, ∑ k ∈ range n✝, e j k
      --> ⊢ ∑ k ∈ range n✝, e 0 k + ∑ k ∈ range n✝, e 1 k + e (Fin.ofNat 2 (2 * n✝)) n✝ + e (Fin.ofNat 2 (2 * n✝ + 1)) n✝ = ∑ k ∈ range n✝, e 0 k + e 0 n✝ + (∑ k ∈ range n✝, e 1 k + e 1 n✝)
      simp [Fin.ofNat]
      --> ⊢ … + e 0 n✝ + e 1 n✝ = …
      ring
    rw [← mul_sum, ← mul_sum, ← mul_add_one 2, this, ← mul_assoc, mul_right_comm, mul_div_right_comm]
    --> ⊢ 1.006 * ∑ i, ∑ k ∈ range ((J i).C.W + 1), √((J i).net.gap ((J i).whole - (J i).pruned) k) ≤ 1.06 * (… * (256 / 257) ^ 12) * 2 ^ (2 * (J 0).P.unit) / 2 ^ 136 * ∑ j, ∑ k ∈ range ((J 0).C.W + 1), e j k
    exact mul_le_mul_of_nonneg_right (by simp only [J]; field_simp; norm_num) (by positivity)
  --> ⊢ (size (S.m C.W) fun i => ∑ j, c • Ψ j (rawNoise d) 0 C.W i) ≤ √(∑ t ∈ range (S.m C.W), (s.product 0 t + s.product 1 t) ^ 2) / ↑(2 ^ 14 * t.P.one)
  · rw [size, ← l2, ← l2, div_eq_inv_mul, ← l2_mul (by positivity), l2, l2]
    --> ⊢ √(∑ t ∈ range (S.m C.W), hs (∑ j, c • Ψ j (rawNoise d) 0 C.W t) ^ 2) ≤ √(∑ t_1 ∈ range (S.m C.W), ((↑(2 ^ 14 * t.P.one))⁻¹ * (s.product 0 t_1 + s.product 1 t_1)) ^ 2)
    have last (j i p q) : Ψ j (rawNoise d) 0 C.W i p q = s.product j i := (J j).state_last ok p q
    norm_num [hs_sq_eq_sum, last, mul_add, c]
  --> n k : ℕ;  e : k + 1 + n = C.W;  i : ℕ;  hi : i < S.m (k + 1)
  --> ⊢ hs (∑ j, c • Ψ j (rawNoise d) n (k + 1) i - push (omega S k (rawNoise d k)) (S.m k) (fun i => ∑ j, c • Ψ j (rawNoise d) (n + 1) k i) i) ≤ (∑ j, c * (1.04 * (J j).slip (k + 1))) / √↑(S.m (k + 1))
  simp only [sum_div, mul_div_assoc c]
  --> ⊢ … ≤ ∑ x, c * (1.04 * (J x).slip (k + 1) / √↑(S.m (k + 1)))
  refine le_of_eq_of_le (congrArg hs ?_) ((tri fun j => c • (Ψ j _ n _ i - _)).trans (sum_le_sum fun j _ => (hs_smul ..).trans_le
    (mul_le_mul (abs_of_pos (by positivity)).le ((J j).sweep_push (run j) hW e hi) (hs_nonneg _) (by positivity))))
  --> ⊢ … - … = ∑ j, c • (Ψ j (rawNoise d) n (k + 1) i - push (omega (J j).S k (rawNoise d k)) ((J j).S.m k) ((J j).state (rawNoise d) (n + 1) k) i)
  ext
  --> i✝ j✝ : Conf D n  ⊢ (… - …) i✝ j✝ = (∑ j, …) i✝ j✝
  simp only [push, Fin.sum_univ_two, Matrix.sub_apply, Matrix.add_apply, Matrix.smul_apply, Matrix.of_apply, smul_eq_mul, mul_add, mul_left_comm (omega ..), sum_add_distrib, ← mul_sum]
  simp only [Ψ, J]
  ring

end Sketch

end

section -- Cert.Main





/-! Owner: helper3. The engines prove the claims. -/
namespace Prog
open Mpo Sketch MeasureTheory

#pace
theorem _root_.Sketch.Measures.max {S W r F} (h : Measures S W r F) : Measures S W (max r 0) F := fun d hd =>
  let ⟨D, hD, Φ, G, hr, h⟩ := h d hd
  ⟨D, hD, Φ, G, max_le hr (Real.sqrt_nonneg _), h⟩

#pace
theorem Job.Ok.chains {s : Job} {V j k} (h : s.Ok V j k) (hV : V.Ok V.H V.n V.tensor V.weight) : s.prep.out.W = 2 * V.H ∧ ∃ X : ℕ → Mpo,
    (∀ c < 4 - k, ∃ val, s.prep.out.Scaled s.prep.out.unit (2 * V.n) c (X c) val ∧ (X c).Mirror (2 * V.H)) ∧ ∀ c < 4 - k, V.den j k c = (X c).den _ _ := by
  have : Nonempty Mpo := ⟨0, 0, 0, 0⟩
  choose! X val h1 h2 h3 using fun c hc => h.prep.sound hc (hV.view_fast (h.fast c hc))
  --> X : ℕ → Mpo;  val : ℕ → ℕ → ℝ
  --> h1 : ∀ c < 4 - k, s.prep.out.Scaled s.prep.out.unit (2 * V.n) c (X c) (val c)
  --> h2 : ∀ c < 4 - k, (X c).Mirror (2 * V.H)
  --> h3 : ∀ c < 4 - k, (X c).den (2 * V.n) (2 * V.H) = (virt V.H (V.view (s.Chain c) s.turn)).den (2 * V.n) (2 * V.H)
  simp only [h.Chain_eq, h.turn_eq] at h3
  --> h3 : ∀ c < 4 - k, (X c).den (2 * V.n) (2 * V.H) = (virt V.H (V.view (V.chain j k c) (V.Mode j k % 2))).den (2 * V.n) (2 * V.H)
  exact ⟨by rw [h.prep.out_eq], X, fun c hc => ⟨_, h1 c hc, h2 c hc⟩, fun c hc => (h3 c hc).symm⟩

#pace
theorem Claims.Ok.sound {C : Claims} {T : Tension} {H n tensor m x} (h : C.Ok H n tensor) (hT : T.Ok C.E m x)
    (hp : (1 : ℝ) / 10 ^ 9 < Chance.law.real {d | C.holds d = 1 ∧ True}) : if m = 1 then Upper x else Lower x := by
  have hV : C.V.Ok C.V.H C.V.n C.V.tensor C.V.weight := { h.V with H_eq := rfl, n_eq := rfl, tensor_eq := rfl, weight_eq := rfl }
  have key (d) (hd : C.holds d = 1) (j) (hj : j < C.V.J) (k) (hk : k < 2) (e : k ≤ C.V.Mode j 1) : C.job j k d ≤ C.Bound j k := by
    simp only [h.holds_eq, h.task_eq, Mpo.ite_one] at hd
    --> hd : ∀ p < 2, ∀ q < 8 - 7 * p, ∀ a < 7, ∀ b < 7, C.V.J ≤ C.Task (392 * p + 49 * q + 7 * a + b) / 2 ∨ C.V.Mode (C.Task (392 * p + 49 * q + 7 * a + b) / 2) 1 < C.Task (392 * p + 49 * q + 7 * a + b) % 2 ∨ C.job (C.Task (392 * p + 49 * q + 7 * a + b) / 2) (C.Task (392 * p + 49 * q + 7 * a + b) % 2) d ≤ C.Bound (C.Task (392 * p + 49 * q + 7 * a + b) / 2) (C.Task (392 * p + 49 * q + 7 * a + b) % 2)
    obtain ⟨h1, h2⟩ := h.placed (j * 2 + k) (by omega)
    --> h1 : C.Task (C.Place (j * 2 + k)) = j * 2 + k;  h2 : C.Place (j * 2 + k) < 441
    generalize C.Place _ = p at h1 h2
    --> p : ℕ;  h1 : C.Task p = j * 2 + k;  h2 : p < 441
    simpa only [show 392 * (p / 392) + 49 * (p % 392 / 49) + 7 * (p % 49 / 7) + p % 7 = p by omega, h1, index_div hk, Nat.mul_add_mod_of_lt hk, hj.not_ge, e.not_gt, false_or]
      using hd (p / 392) (by omega) (p % 392 / 49) (by omega) (p % 49 / 7) (by omega) (p % 7) (by omega)
  simp only [h.job_eq] at key
  --> key : ∀ (d : Chance.Draw), C.holds d = 1 → ∀ j < C.V.J, ∀ k < 2, k ≤ C.V.Mode j 1 → (if k = 0 then C.sk j d else C.tr j (Chance.part d (j + C.V.J))) ≤ C.Bound j k
  obtain ⟨t, t0, t1, likely⟩ := _root_.Luck.shares (Nat.mul_pos three_pos hV.sizes.2.2.2.1) hp
  --> t : ℕ → ℝ;  t0 : ∀ (j : ℕ), 0 ≤ t j;  t1 : ∑ j ∈ Finset.range (3 * C.V.J), t j = 1
  --> likely : ∀ j < 3 * C.V.J, ∀ (P : Set Chance.Draw), (∀ d ∈ {d | C.holds d = 1 ∧ True}, Chance.part d j ∈ P) → 1 / 10 ^ 9 < Chance.law.real P ∧ t j ≤ 1 ∧ Real.exp (-20.73 * t j) < Chance.law.real P
  let μ : Mix _ := ⟨t, t0, t1⟩
  have pass {j p x} [Decidable p] (hj : j < C.V.J) (e : (if p then x else 1) ≤ C.Bound j 0) : p ∧ x ≤ C.Bound j 0 := by
    have := (h.luck.line j (hj.trans_le h.enough)).2.1
    --> this : 0 < C.luck.copies j
    split_ifs at e with e'
    --> e' : p;  e : x ≤ C.Bound j 0
    exacts [⟨e', e⟩, ((h.small j hj).1.2.not_ge (one_le_mul_of_one_le_of_one_le e (Nat.one_le_cast.2 (by omega)))).elim]
  obtain ⟨d, hd, -⟩ := nonempty_of_measureReal_ne_zero (hp.trans' (by norm_num)).ne'
  --> d : Chance.Draw;  hd : C.holds d = 1
  rw [h.E_eq] at hT
  --> hT : T.Ok { V := C.V, b := fun j i => C.Bound j 0 * C.luck.factor j j i + C.Bound j 2 * lucky 1 3 (j + 2 * C.V.J) i, mid := C.mid, rad := fun j i => lucky (C.Bound j 1) (C.Bound j 3) (j + C.V.J) i, rows := C.rows } m x
  refine hT.sound (μ := μ) ⟨hV, fun j (hj : j < C.V.J) => ⟨Alg.hs_nonneg _, show _ ≤ μ.avg _ from ?_⟩, fun j (hj : j < C.V.J) e => ⟨abs_nonneg _, show _ ≤ μ.avg _ from ?_⟩, fun j hj => ?_⟩
  --> j : ℕ;  hj : j < C.V.J  ⊢ (long)
  · have h1 (d hd) : C.sk j d ≤ _ := key d hd j hj 0 two_pos (Nat.zero_le _)
    --> h1 : ∀ (d : Chance.Draw), C.holds d = 1 → C.sk j d ≤ C.Bound j 0  ⊢ (long)
    obtain ⟨s, hs, e⟩ := (h.sk_run j).resolve_left fun e => (pass (x := 0) hj (((if_false ..).trans (e d).symm).trans_le (h1 d hd))).1
    --> s : SketchJob
    --> hs : s.Ok C.V j (C.luck.schedule j) (fun i => C.Tune j 0 i) (C.Bound j 2) (C.luck.copies j) (C.Bound j 0)
    --> e : ∀ (d : Chance.Draw), C.sk j d = if s.s.test (Chance.part d (j + 2 * C.V.J)) = 1 then s.c.test (Chance.part d j) else 1
    --> ⊢ (long)
    replace h1 (d hd) := pass hj ((e d).ge.trans (h1 d hd))
    --> h1 : ∀ (d : Chance.Draw), C.holds d = 1 → s.s.test (Chance.part d (j + 2 * C.V.J)) = 1 ∧ s.c.test (Chance.part d j) ≤ C.Bound j 0
    --> ⊢ (long)
    obtain ⟨hW, X, hX, den⟩ := hs.p.chains hV
    --> hW : s.p.prep.out.W = 2 * C.V.H;  X : ℕ → Mpo
    --> hX : ∀ c < 4 - 0, ∃ val, s.p.prep.out.Scaled s.p.prep.out.unit (2 * C.V.n) c (X c) val ∧ (X c).Mirror (2 * C.V.H)
    --> den : ∀ c < 4 - 0, C.V.den j 0 c = (X c).den (2 * C.V.n) (2 * C.V.H)  ⊢ (long)
    have a := likely j (by omega) {d | s.c.test d ≤ C.Bound j 0} fun d hd => (h1 d hd.1).2
    --> a : 1 / 10 ^ 9 < Chance.law.real {d | s.c.test d ≤ C.Bound j 0} ∧ t j ≤ 1 ∧ Real.exp (-20.73 * t j) < Chance.law.real {d | s.c.test d ≤ C.Bound j 0}
    --> ⊢ (long)
    have b := likely (j + 2 * C.V.J) (by omega) {d | s.s.test d = 1} fun d hd => (h1 d hd.1).1
    --> b : 1 / 10 ^ 9 < Chance.law.real {d | s.s.test d = 1} ∧ t (j + 2 * C.V.J) ≤ 1 ∧ Real.exp (-20.73 * t (j + 2 * C.V.J)) < Chance.law.real {d | s.s.test d = 1}
    --> ⊢ (long)
    have := _root_.Luck.job_le h.luck (hj.trans_le h.enough) (h.small j hj).1 hs.c (hs.s.sound hW X (hX · · |>.imp fun _ => And.left) b.1 (t0 _) b.2.1 b.2.2) (t0 j) a.2.1 a.2.2
    --> this : Alg.hs ((X 0).den (2 * C.V.n) (2 * C.V.H) * (X 1).den (2 * C.V.n) (2 * C.V.H) + (X 2).den (2 * C.V.n) (2 * C.V.H) * (X 3).den (2 * C.V.n) (2 * C.V.H)) - C.Bound j 2 * (1 + 3 * t (j + 2 * C.V.J)) ≤ C.Bound j 0 * (C.luck.lo j + t j * C.luck.extra j)
    --> ⊢ (long)
    simp (disch := omega) only [← hV.norm_eq, den, h.luck.factor_eq, lucky, μ.avg_rules, μ.avg_ite]
    --> ⊢ Alg.hs ((X 0).den (2 * C.V.n) (2 * C.V.H) * (X 1).den (2 * C.V.n) (2 * C.V.H) + (X 2).den (2 * C.V.n) (2 * C.V.H) * (X 3).den (2 * C.V.n) (2 * C.V.H)) ≤ C.Bound j 0 * (C.luck.lo j + μ.t j * C.luck.extra j) + C.Bound j 2 * (1 + μ.t (j + 2 * C.V.J) * 3)
    linear_combination this
  --> j : ℕ;  hj : j < C.V.J
  --> e : { V := C.V, b := fun j i => C.Bound j 0 * C.luck.factor j j i + C.Bound j 2 * lucky 1 3 (j + 2 * C.V.J) i, mid := C.mid, rad := fun j i => lucky (C.Bound j 1) (C.Bound j 3) (j + C.V.J) i, rows := C.rows }.V.Mode j 1 ≠ 0
  --> ⊢ (long)
  · have h1 (d hd) : C.tr j _ ≤ _ := key d hd j hj 1 one_lt_two (Nat.pos_of_ne_zero e)
    --> h1 : ∀ (d : Chance.Draw), C.holds d = 1 → C.tr j (Chance.part d (j + C.V.J)) ≤ C.Bound j 1  ⊢ (long)
    obtain ⟨s, hs, e⟩ := (h.tr_run j).resolve_left fun e => ((h1 d hd).trans_lt (h.small j hj).2.1).ne (e _)
    --> s : TraceJob;  hs : s.Ok C.V j C.copies (fun i => C.Tune j 1 i) C.Shifts
    --> e : ∀ (d : Chance.Draw), C.tr j d = ↑(if s.t.test (C.mid j) (C.Bound j 1) (C.Bound j 3) d = 1 then 0 else 1)
    --> ⊢ (long)
    obtain ⟨hW, X, hX, den⟩ := hs.p.chains hV
    --> hW : s.p.prep.out.W = 2 * C.V.H;  X : ℕ → Mpo
    --> hX : ∀ c < 4 - 1, ∃ val, s.p.prep.out.Scaled s.p.prep.out.unit (2 * C.V.n) c (X c) val ∧ (X c).Mirror (2 * C.V.H)
    --> den : ∀ c < 4 - 1, C.V.den j 1 c = (X c).den (2 * C.V.n) (2 * C.V.H)  ⊢ (long)
    rw [show s.p.prep.out.unit = s.p.prep.out.ex by rw [hs.p.prep.out_eq]; rfl] at hX
    --> hX : ∀ c < 4 - 1, ∃ val, s.p.prep.out.Scaled s.p.prep.out.ex (2 * C.V.n) c (X c) val ∧ (X c).Mirror (2 * C.V.H)
    --> ⊢ (long)
    have a := likely (j + C.V.J) (by omega) {d | s.t.test (C.mid j) (C.Bound j 1) (C.Bound j 3) d = 1}
      fun d hd => by_contra fun n => ((h1 d hd.1).trans_lt (h.small j hj).2.1).ne ((e _).trans (Nat.cast_eq_one.2 (if_neg n)))
    --> a : 1 / 10 ^ 9 < Chance.law.real {d | s.t.test (C.mid j) (C.Bound j 1) (C.Bound j 3) d = 1} ∧ t (j + C.V.J) ≤ 1 ∧ Real.exp (-20.73 * t (j + C.V.J)) < Chance.law.real {d | s.t.test (C.mid j) (C.Bound j 1) (C.Bound j 3) d = 1}
    --> ⊢ (long)
    simpa (disch := omega) only [← hV.trace_eq, den, lucky, μ.avg_rules, μ.avg_ite] using hs.t.sound hW X hX (t0 _) a.2.1 a.2.2
  --> j : ℕ
  --> hj : j < { V := C.V, b := fun j i => C.Bound j 0 * C.luck.factor j j i + C.Bound j 2 * lucky 1 3 (j + 2 * C.V.J) i, mid := C.mid, rad := fun j i => lucky (C.Bound j 1) (C.Bound j 3) (j + C.V.J) i, rows := C.rows }.V.slots
  --> ⊢ (long)
  have h1 := (h.sums j hj).1.ne
  --> h1 : C.rows j ≠ 1000  ⊢ (long)
  simp only [h.rows_eq] at h1 ⊢
  --> h1 : (if C.V.Mode j 2 = 0 then 0 else C.schur j) ≠ 1000
  --> ⊢ C.V.Rows j (if C.V.Mode j 2 = 0 then 0 else C.schur j)
  split_ifs at h1 ⊢ with e
  --> e : C.V.Mode j 2 = 0;  h1 : 0 ≠ 1000  ⊢ C.V.Rows j 0
  · exact ⟨by omega, by omega⟩
  --> e : ¬C.V.Mode j 2 = 0;  h1 : C.schur j ≠ 1000  ⊢ C.V.Rows j (C.schur j)
  obtain ⟨s, hs, e⟩ := (h.schur_run j).resolve_left h1
  --> s : Schur;  hs : s.Ok C.V.F C.V.H (C.V.view (8 * j + 7) 0) C.V.G (8 * j + 7) (C.V.Mode j 2)
  --> e : C.schur j = s.bound
  exact e ▸ hV.rows hs (h.sums j hj).2

end Prog

end

section -- Out.LoVMain




#pace
theorem main : Facts → Lower (1.18121494022563584319892797828716) :=
  fun h => (Prog.bridge h).elim fun _ h => h.C.sound h.t h.passes

end
```

## Numerical facts for the upper bound

The proof assumes some finite numerical facts, as the proposition `Facts`, with their definitions in the namespace `Numerics`. They were checked in ball arithmetic by a generated program, which isn't shown.

Some assertions are random. `Passes d` says that those hold for a draw `d` of independent uniform numbers, whose law is `Chance.law`. Of them, `Facts` says only that they hold with probability above 10⁻⁹.

## Proof for the upper bound

What is the same as in the lower bound's proof, or nearly so, is left out.

```lean
-- Left out here: 2418 repetitive declarations («_aux_Proof___elabRules_command#pace_1», instCharZeroReal_proof, instAddLeftMonoReal_proof, …, sound).
section
theorem main : Facts → Upper (1.1812149402256358431989279784130993) :=
  fun h => (Prog.bridge h).elim fun _ h => h.C.sound h.t h.passes

end
```
